# Mean lifetime of a random walk among random traps: bounds proved in Lean

## Problem

Each site of the square lattice, the origin included, is independently a trap with probability 1/4. A simple random walk starts at the origin. The number is the expected number of steps that it takes before it first stands on a trap, which is 0 if the origin is a trap. It equals the sum over n ≥ 0 of E[(3/4)^R(n)], where R(n) is the number of distinct sites that the walk visits at times 0 to n.

## Result

The exact value is between 4.292525669335416732 and 4.292525713795542310. The bounds differ by 1.0e-8 of the upper one. This result is probabilistic: some of the numerical facts use random numbers, and the proof shows that the chance of a false bound passing is at most 10⁻⁹.

## The claim in Lean 4

```lean
import Mathlib

namespace Problem

noncomputable section

abbrev Site := ℤ × ℤ

def step : Fin 4 → Site := ![(1, 0), (-1, 0), (0, 1), (0, -1)]

/-- The sites visited by the walk with steps `w`, the origin included. -/
def visited {n : ℕ} (w : Fin n → Fin 4) : Finset Site :=
  (Finset.range (n + 1)).image fun t => ∑ k : Fin n with k.val < t, step (w k)

/-- The probability of meeting no trap at times `0` to `n`. -/
def survival (n : ℕ) : ℝ := (∑ w : Fin n → Fin 4, (3 / 4 : ℝ) ^ (visited w).card) / 4 ^ n

end

end Problem

noncomputable def value : ℝ :=
  ∑' n : ℕ, Problem.survival n

def Lower (b : ℝ) : Prop := b ≤ value

def Upper (b : ℝ) : Prop := value ≤ b
```

## Numerical facts for the lower bound

The proof assumes some finite numerical facts, as the proposition `Facts`, with their definitions in the namespace `Numerics`. They were checked in ball arithmetic by a generated program, which isn't shown.

Some assertions are random. `Passes d` says that those hold for a draw `d` of independent uniform numbers, whose law is `Chance.law`. Of them, `Facts` says only that they hold with probability above 10⁻⁹.

## Proof for the lower bound

Comments that start with `-->` or `/->` are Lean's own output: what is new in the first goal and its hypotheses before the next tactic, apart from very long entries. In them, … is a subterm that hasn't changed since that goal or hypothesis was last shown.

```lean
section -- T.Base


namespace RW
open Lean Elab Command in
/-- Makes the equations of definitions by cases simp lemmas. -/
elab "simp_eqns" fs:(colGt ident)* : command => fs.forM fun f => do
  for e in (← liftTermElabM do Meta.getEqnsFor? (← realizeGlobalConstNoOverloadWithInfo f)).get! do
    elabCommand (← `(attribute [simp] $(mkIdent e)))

macro "mem" "[" l:Lean.Parser.Tactic.simpLemma,* "]" : tactic =>
  `(tactic| simp (maxDischargeDepth := 12) only [*, add_mem, sub_mem, neg_mem, mul_mem, pow_mem, one_mem, zero_mem,
    Subalgebra.smul_mem, Submodule.smul_mem, sum_mem, implies_true, and_true, $l,*])

/-! Shortcuts for instance search. -/
section
variable {M N : Type*} [AddCommMonoid M] [AddCommMonoid N] [Module ℂ M] [Module ℂ N]
instance : AddHomClass (M →ₗ[ℂ] N) M N := inferInstance
instance : ZeroHomClass (M →ₗ[ℂ] N) M N := inferInstance
instance : AddMonoidHomClass (M →ₗ[ℂ] N) M N := inferInstance
instance : MulActionHomClass (M →ₗ[ℂ] N) ℂ M N := inferInstance
variable {A B : Type*} [Semiring A] [Semiring B] [Algebra ℂ A] [Algebra ℂ B]
instance : AddHomClass (A →ₐ[ℂ] B) A B := inferInstance
instance : ZeroHomClass (A →ₐ[ℂ] B) A B := inferInstance
instance : MulHomClass (A →ₐ[ℂ] B) A B := inferInstance
instance : OneHomClass (A →ₐ[ℂ] B) A B := inferInstance
instance : MonoidHomClass (A →ₐ[ℂ] B) A B := inferInstance
instance : AddMonoidHomClass (A →ₐ[ℂ] B) A B := inferInstance
instance : MulActionHomClass (A →ₐ[ℂ] B) ℂ A B := inferInstance
instance : AddMemClass (Subalgebra ℂ A) A := inferInstance
instance : MulMemClass (Subalgebra ℂ A) A := inferInstance
instance : ZeroMemClass (Subalgebra ℂ A) A := inferInstance
instance : OneMemClass (Subalgebra ℂ A) A := inferInstance
end

macro "shortcut" ts:term,* : command => do
  return ⟨Lean.mkNullNode (← ts.getElems.mapM fun t => `(noncomputable instance : $t := inferInstance))⟩

attribute [instance high] DivisionSemiring.to_moduleIsTorsionFree
attribute [gcongr high] mul_le_mul_of_nonneg_left mul_le_mul_of_nonneg_right mul_le_mul
shortcut Lean.Grind.IsCharP ℂ 0, Lean.Grind.NoNatZeroDivisors ℂ, Lean.Grind.IsCharP ℝ 0, Lean.Grind.NoNatZeroDivisors ℝ,
  NoZeroDivisors ℂ, NoZeroDivisors ℝ, CharZero ℝ, IsOrderedRing ℝ, IsStrictOrderedRing ℝ, AddLeftMono ℝ, AddRightMono ℝ,
  AddLeftStrictMono ℝ, AddRightStrictMono ℝ, AddLeftReflectLE ℝ, AddRightReflectLE ℝ, AddLeftReflectLT ℝ,
  AddRightReflectLT ℝ, PosMulMono ℝ, MulPosMono ℝ, PosMulStrictMono ℝ, MulPosStrictMono ℝ, PosMulReflectLT ℝ,
  MulPosReflectLT ℝ, PosMulReflectLE ℝ, MulPosReflectLE ℝ, ZeroLEOneClass ℝ, ExistsAddOfLE ℝ, Nontrivial ℝ,
  NeZero (1 : ℝ), NeZero (1 : ℂ), IsLeftCancelAdd ℝ, IsRightCancelAdd ℝ, IsLeftCancelAdd ℂ, IsRightCancelAdd ℂ,
  IsLeftCancelMulZero ℝ, IsRightCancelMulZero ℝ, IsLeftCancelMulZero ℂ, IsRightCancelMulZero ℂ, IsReduced ℝ, IsReduced ℂ,
  AddLeftMono ℕ, AddRightMono ℕ, AddLeftStrictMono ℕ, AddRightStrictMono ℕ, AddLeftReflectLE ℕ, AddRightReflectLE ℕ,
  AddLeftReflectLT ℕ, AddRightReflectLT ℕ, PosMulMono ℕ, MulPosMono ℕ, AddLeftMono ℤ, AddRightMono ℤ,
  AddLeftStrictMono ℤ, AddRightStrictMono ℤ, AddLeftReflectLE ℤ, AddRightReflectLE ℤ, AddLeftReflectLT ℤ,
  AddRightReflectLT ℤ, Nonempty ℕ, Nonempty ℤ, Nonempty ℝ, Nonempty ℂ

attribute [simp] sq_nonneg
set_option hygiene false in
macro "setup" : command => `(open Finset ComplexConjugate
  set_option autoImplicit false
  set_option maxHeartbeats 100000
  attribute [-simp] Complex.coe_smul mul_eq_mul_left_iff mul_eq_mul_right_iff inner_self_eq_norm_sq_to_K)
open Lean Meta in
/-- Turns off simp lemmas and instances that the section does not need. -/
elab "skip_all" a:str b:str : command => do
  let f (s : StrLit) := (s.getString.splitOn " ").map (·.toName)
  modifyEnv (simpExtension.modifyState · fun s => { s with erased := (f a).foldl (·.insert <| .decl ·) s.erased })
  modifyEnv (instanceExtension.modifyState · fun s => { s with erased := (f b).foldl .insert s.erased })
macro "only" hs:(colGt ident)* : tactic => `(tactic| clear * - $hs*)
macro "pos" : term => `(by positivity)

section
open Lean Meta Mathlib.Meta.Positivity
/-- Looks inside `h`, through quantifiers and structures, for a proof of `0 < e` or `0 ≤ e`. -/
meta def findPos (e : Expr) : ℕ → Expr → Array Expr → MetaM (Bool × Expr)
  | 0, _, _ => failure
  | n + 1, h, gs => do
    let (xs, _, t) ← forallMetaTelescope (← instantiateMVars (← inferType h)).cleanupAnnotations
    let h := mkAppN h xs; let t := t.headBeta; let c := t.getAppFn.constName
    if c == ``LE.le || c == ``LT.lt then
      guard (t.appFn!.appArg!.nat? == some 0); guard (← withReducible (isDefEq t.appArg! e))
      for g in (gs ++ xs).reverse do
        unless ← g.mvarId!.isAssigned do withDefault g.mvarId!.assumption <|> do g.mvarId!.assign (← solve (← inferType g))
      return (c == ``LT.lt, ← instantiateMVars h)
    guard (c == ``And || c.getRoot == `RW && isStructure (← getEnv) c)
    (getStructureFields (← getEnv) c).toList.firstM fun f => do findPos e n (← mkProjection h f) (gs ++ xs)

/-- Lets `positivity` use hypotheses more freely, and the lemmas `f_pos` and `f_nonneg` about our functions `f`. -/
@[positivity _] meta def evalOwn : PositivityExt where eval {_ _} _ p e := match p with
  | none => pure .none
  | some _ => do
    let mut hs := (← getLCtx).foldl (fun l d => if d.isImplementationDetail then l else d.toExpr :: l) []
    let e' := (← instantiateMVars e).headBeta
    unless e'.getAppFn.isFVar do
      let .const c _ := e'.getAppFn | failure
      guard (c ∉ [``HAdd.hAdd, ``HMul.hMul, ``HDiv.hDiv, ``HPow.hPow, ``OfNat.ofNat, ``Nat.cast, ``Inv.inv, ``ite, ``norm,
        ``Real.sqrt, ``abs, ``OfScientific.ofScientific, ``Finset.sum, ``Finset.prod])
      for n in [c.appendAfter "_nonneg", c.appendAfter "_pos"] do
        if (← getEnv).contains n then hs := (← mkConstWithFreshMVarLevels n) :: hs
    let (s, h) ← withNewMCtxDepth (allowLevelAssignments := true) (hs.firstM (findPos e' 7 · #[]))
    return if s then .positive h else .nonnegative h
end

end RW
end
section -- T.Stage
skip_all "AddLECancellable.add_tsub_cancel_left AddLECancellable.add_tsub_cancel_right CharP.cast_eq_zero Classical.imp_iff_left_iff Classical.imp_iff_right_iff EuclideanDomain.div_self EuclideanDomain.mod_self EuclideanDomain.zero_mod Field.mod_eq Fin.val_eq_zero FiniteMultiplicity.neg_iff FiniteMultiplicity.not_of_isUnit_left Finset.diag_mem_sym2_mem_iff Finset.filter_eq_self Finset.forall_mem_const Finset.forall_mem_not_eq Finset.forall_mem_not_eq' Finset.image_add_right Finset.image_id' Finset.image_mul_right Finset.insert_eq_of_mem Finset.isUnit_iff_singleton_aux Finset.le_sup_iff Finset. … (8795 more characters)

/-! Digits, ragged enumerations, and the interface of the fixed-point engine. -/
namespace RW
setup

def dig (l : List ℕ) (k : ℕ) := l.getD k 0
def enc : List ℕ → List ℕ → ℕ | r :: rs, d :: ds => d + r * enc rs ds | _, _ => 0
def dec : List ℕ → ℕ → List ℕ | [], _ => [] | r :: rs, j => j % r :: dec rs (j / r)
def grid : List ℕ → Finset (List ℕ) | [] => {[]} | r :: rs => (range r ×ˢ grid rs).image fun p => p.1 :: p.2

section
variable {r d j k : ℕ} {l rs : List ℕ} {M : Type} [AddCommMonoid M]
@[simp] lemma dig_zero : dig (d :: l) 0 = d := (rfl)
@[simp] lemma dig_succ : dig (d :: l) (k + 1) = dig l k := (rfl)
@[simp] lemma grid_nil : grid [] = {[]} := rfl
@[simp] lemma cons_mem_grid : d :: l ∈ grid (r :: rs) ↔ d < r ∧ l ∈ grid rs := by simp [grid]
@[simp ↓] lemma all_grid {P : _ → Prop} : (∀ l ∈ grid (r :: rs), P l) ↔ ∀ d < r, ∀ l ∈ grid rs, P (d :: l) := by
  simp [grid]; /-> ⊢ (∀ (l : List ℕ) (x : ℕ) (x_1 : List ℕ), x < r → x_1 ∈ grid rs → x :: x_1 = l → P l) ↔ ∀ d < r, ∀ l ∈ grid rs, P (d :: l) -/ grind
@[simp ↓] lemma sum_grid (f : _ → M) : ∑ l ∈ grid (r :: rs), f l = ∑ d ∈ range r, ∑ l ∈ grid rs, f (d :: l) := by
  rw [grid, sum_image (by simp +contextual [Set.InjOn]), sum_product]

lemma divmod (h : d < r) (k) : (k * r + d) / r = k ∧ (k * r + d) % r = d ∧ (d + r * k) / r = k ∧ (d + r * k) % r = d ∧ d % r = d := by
  simp [add_comm _ d, mul_comm k, Nat.add_mul_div_left _ _ h.pos, Nat.mod_eq_of_lt, h]
lemma pair_lt (a : k < j) (b : d < r) : k * r + d < j * r := by nlinarith

lemma dec_enc (h : l ∈ grid rs) : enc rs l < rs.prod ∧ dec rs (enc rs l) = l := by
  induction rs generalizing l <;> cases l <;> simp [grid] at h
  --> h : True  ⊢ enc [] [] < [].prod ∧ dec [] (enc [] []) = []
  · decide
  --> head✝¹ : ℕ
  --> tail_ih✝ : ∀ {l : List ℕ}, l ∈ grid tail✝¹ → enc tail✝¹ l < tail✝¹.prod ∧ dec tail✝¹ (enc tail✝¹ l) = l
  --> head✝ : ℕ;  h : head✝ < head✝¹ ∧ tail✝ ∈ grid tail✝¹
  --> ⊢ enc (head✝¹ :: tail✝¹) (head✝ :: tail✝) < (head✝¹ :: tail✝¹).prod ∧ dec (head✝¹ :: tail✝¹) (enc (head✝¹ :: tail✝¹) (head✝ :: tail✝)) = head✝ :: tail✝
  · rename_i ih _ _; have := ih h.2; simp only [enc, dec, divmod h.1, this]; simp; /-> ih : ∀ {l : List ℕ}, l ∈ grid tail✝¹ → enc tail✝¹ l < tail✝¹.prod ∧ dec tail✝¹ (enc tail✝¹ l) = l;  this : enc tail✝¹ tail✝ < tail✝¹.prod ∧ dec tail✝¹ (enc tail✝¹ tail✝) = tail✝  ⊢ head✝ + head✝¹ * enc tail✝¹ tail✝ < head✝¹ * tail✝¹.prod -/ nlinarith

lemma enc_dec (h : j < rs.prod) : dec rs j ∈ grid rs ∧ enc rs (dec rs j) = j := by
  induction rs generalizing j with
  --> h : j < [].prod  ⊢ dec [] j ∈ grid [] ∧ enc [] (dec [] j) = j
  | nil => simp_all [enc, dec]
  --> r : ℕ;  ih : ∀ {j : ℕ}, j < rs.prod → dec rs j ∈ grid rs ∧ enc rs (dec rs j) = j
  --> h : j < (r :: rs).prod  ⊢ dec (r :: rs) j ∈ grid (r :: rs) ∧ enc (r :: rs) (dec (r :: rs) j) = j
  | cons r rs ih => simp [enc, dec, ih (Nat.div_lt_of_lt_mul h), Nat.mod_add_div, Nat.mod_lt _ (Nat.pos_of_lt_mul_right h)]

lemma sum_dec (f : _ → M) : ∑ l ∈ grid rs, f l = ∑ j ∈ range rs.prod, f (dec rs j) := by
  apply sum_nbij' (enc rs) (dec rs) <;> simp +contextual [enc_dec, dec_enc]
attribute [irreducible] grid
end

/-- The item `i < N` owns the `sz i` positions from `pos i`. -/
structure Rag (sz ps : ℕ → ℕ) (find : ℕ → ℕ → ℕ → ℕ) (own : ℕ → ℕ) (N : ℕ) : Prop where
  zero : ps 0 = 0
  succ i : ps (i + 1) = ps i + sz i
  find_eq p i n : find p i n = if n < 2 then i else if p < ps (i + n / 2) then find p i (n / 2) else find p (i + n / 2) (n - n / 2)
  own_eq p : own p = find p 0 N

macro "rag " p:ident f:ident o:ident : tactic => `(tactic|
  exact ⟨by rw [$p:ident]; simp, fun _ => by rw [$p:ident]; simp, $f, $o⟩)

namespace Rag
variable {sz ps own : ℕ → ℕ} {find : ℕ → ℕ → ℕ → ℕ} {N i j d p a n : ℕ} (R : Rag sz ps find own N)
include R
lemma mono : Monotone ps := monotone_nat_of_le_succ (by simp [R.succ])
lemma le (h : i < j) : ps i + sz i ≤ ps j := R.succ i ▸ R.mono h

lemma le_find (p i n j) : j ≤ find p i n ↔ j ≤ i ∨ j < i + n ∧ ps j ≤ p := by
  induction n using Nat.strong_induction_on generalizing i with | _ n ih
  --> ih : ∀ m < n, ∀ (i : ℕ), j ≤ find p i m ↔ j ≤ i ∨ j < i + m ∧ ps j ≤ p
  have := @R.mono _ _ _ _ _ j (i + n / 2); have := @R.mono _ _ _ _ _ (i + n / 2) j
  --> this✝ : j ≤ i + n / 2 → ps j ≤ ps (i + n / 2);  this : i + n / 2 ≤ j → ps (i + n / 2) ≤ ps j
  rw [R.find_eq]; split_ifs; omega; /-> h✝¹ : ¬n < 2;  h✝ : p < ps (i + n / 2)  ⊢ j ≤ find p i (n / 2) ↔ j ≤ i ∨ j < i + n ∧ ps j ≤ p -/ all_goals rw [ih] <;> omega

lemma find_pos (h : d < sz i) (l : a ≤ i ∧ i < a + n) : find (ps i + d) a n = i := by
  have := R.le_find (ps i + d) a n i; have := R.le_find (ps i + d) a n (i + 1); have := R.succ i; /-> this✝¹ : i ≤ find (ps i + d) a n ↔ i ≤ a ∨ i < a + n ∧ ps i ≤ ps i + d;  this✝ : i + 1 ≤ find (ps i + d) a n ↔ i + 1 ≤ a ∨ i + 1 < a + n ∧ ps (i + 1) ≤ ps i + d;  this : ps (i + 1) = ps i + sz i -/ omega

lemma own_pos (l : i < N) (h : d < sz i) : own (ps i + d) = i := by rw [R.own_eq, R.find_pos h]; /-> ⊢ 0 ≤ i ∧ i < 0 + N -/ omega

lemma ex (h : p < ps (a + n) - ps a) : ∃ i < n, ∃ d < sz (a + i), ps a + p = ps (a + i) + d := by
  induction n with
  --> h : p < ps (a + 0) - ps a  ⊢ ∃ i < 0, ∃ d < sz (a + i), ps a + p = ps (a + i) + d
  | zero => simp at h
  | succ n ih =>
    --> ih : p < ps (a + n) - ps a → ∃ i < n, ∃ d < sz (a + i), ps a + p = ps (a + i) + d
    --> h : p < ps (a + (n + 1)) - ps a  ⊢ ∃ i < n + 1, ∃ d < sz (a + i), ps a + p = ps (a + i) + d
    rw [← add_assoc, R.succ] at h
    --> h : p < ps (a + n) + sz (a + n) - ps a
    exact if l : p < ps (a + n) - ps a then (ih l).imp fun _ h => ⟨by omega, h.2⟩ else ⟨n, by simp, ps a + p - ps (a + n), by omega⟩

lemma sum {M} [AddCommMonoid M] (a n) (f : ℕ → M) :
    ∑ e ∈ range (ps (a + n) - ps a), f e = ∑ i ∈ range n, ∑ d ∈ range (sz (a + i)), f (ps (a + i) - ps a + d) := by
  induction n with
  --> ⊢ ∑ e ∈ range (ps (a + 0) - ps a), f e = ∑ i ∈ range 0, ∑ d ∈ range (sz (a + i)), f (ps (a + i) - ps a + d)
  | zero => simp
  --> ih : ∑ e ∈ range (ps (a + n) - ps a), f e = ∑ i ∈ range n, ∑ d ∈ range (sz (a + i)), f (ps (a + i) - ps a + d)
  --> ⊢ ∑ e ∈ range (ps (a + (n + 1)) - ps a), f e = ∑ i ∈ range (n + 1), …
  | succ n ih => rw [← add_assoc, R.succ, Nat.sub_add_comm (R.mono (by simp)), sum_range_add, ih, sum_range_succ]
end Rag

/-- The item `i < N` has the place `ps i` in the class `cls i`. -/
structure Enum (cls ps cnt : ℕ → ℕ) (own : ℕ → ℕ → ℕ) (N : ℕ) : Prop where
  out : (∀ i, ps i = i.count (cls · = cls i) ∧ cnt i = N.count (cls · = i)) ∧ ∀ c, ∀ x < cnt c, own c x = ∑ j ∈ range N, if cls j = c ∧ ps j = x then j else 0
macro "enum " p:ident c:ident o:ident u:ident : tactic => `(tactic|
  exact ⟨by simp [$p:ident, $c:ident, $u:ident, Nat.count_eq_card_filter_range], fun _ _ h => by rw [$o:ident, if_pos h]⟩)

/-- Class, sub-block, row, column, and a number that is close to the one stored there. -/
abbrev View := List ℕ → List ℕ → ℕ → ℕ → ℂ → Prop
structure Form where (cr sr : List ℕ) (rows wid : List ℕ → List ℕ → ℕ)
structure Pat where (a b : List ℕ) (xa ya xb yb n neg : ℕ)
structure Stage where
  (tr : List ℕ) (col : ℕ) (ok : List ℕ → List ℕ → ℕ) (ca cb : List ℕ → List ℕ → List ℕ) (pat : List ℕ → List ℕ → ℕ → ℕ → List ℕ → Pat)

def Form.In (F : Form) (c s x y) := c ∈ grid F.cr ∧ s ∈ grid F.sr ∧ x < F.rows c s ∧ y < F.wid c s
def Pat.Dot (p : Pat) (col : ℕ) (A B : List ℕ → ℕ → ℕ → ℂ → Prop) (v : ℂ) := ∃ a b : ℕ → ℂ,
  (∀ e < p.n, (if col = 0 then A p.a p.xa (p.ya + e) (a e) else A p.a (p.xa + e) p.ya (a e)) ∧ B p.b p.xb (p.yb + e) (b e)) ∧
  v = (if p.neg = 0 then 1 else -1) * ∑ e ∈ range p.n, a e * b e
def Stage.Sum (S : Stage) (A : List ℕ → View) (B : View) : View := fun c s x y z => ∃ v : List ℕ → ℂ,
  (∀ t ∈ grid S.tr, if S.ok c t = 0 then v t = 0 else (S.pat c s x y t).Dot S.col (A t (S.ca c t)) (B (S.cb c t)) (v t)) ∧
  z = ∑ t ∈ grid S.tr, v t
def Form.Has (F : Form) (V U : View) := ∀ ⦃c s x y z⦄, F.In c s x y → U c s x y z → V c s x y z

section
variable {p q : Prop} {P : ℕ → Prop} {n : ℕ}
@[simp high] lemma flag_zero [Decidable p] : (if p then 0 else 1) = 0 ↔ p := by simp
lemma any_iff [DecidablePred P] : (∑ i ∈ range n, if P i then 1 else 0) ≠ 0 ↔ ∃ i < n, P i := by simp
lemma every_iff [DecidablePred P] : (∑ i ∈ range n, if P i then 0 else 1) = 0 ↔ ∀ i < n, P i := by simp
lemma not_or_imp' : ¬p ∨ q ↔ p → q := imp_iff_not_or.symm
lemma all_fin : (∀ k < 4, P k) ↔ ∀ k : Fin 4, P k := by simp [Fin.forall_iff]
lemma fin_add (k : Fin 4) : (∀ d : Fin 4, (k.1 + d) % 4 = (k + d).1) ∧ (k.1 + 1) % 4 = (k + 1).1 ∧ (k.1 + 2) % 4 = (k + 2).1 ∧ (k.1 + 3) % 4 = (k + 3).1 :=
  ⟨fun _ => rfl, rfl, rfl, rfl⟩
lemma most_eq {r f : ℕ → ℕ} (h : ∀ e, r e = if e = 0 then 0 else max (r (e - 1)) (f (e - 1))) (n) : r n = (range n).sup f := by
  induction n with | zero => exact h 0 | succ n ih => rw [h]; /-> ih : r n = (range n).sup f  ⊢ (if n + 1 = 0 then 0 else max (r (n + 1 - 1)) (f (n + 1 - 1))) = (range (n + 1)).sup f -/ simp [range_add_one, ih, max_comm]
lemma fast_eq (f : ℕ → ℕ) : ∑ k ∈ range ((n + 6) / 7), ∑ e ∈ range (min (n - 7 * k) 7 % 8), f (7 * k + e) = ∑ e ∈ range n, f e := by
  refine (sum_range_induction _ (fun k => ∑ e ∈ range (min (7 * k) n), f e) (by simp) _ fun k h => ?_).trans (by congr; /-> ⊢ min (7 * ((n + 6) / 7)) n = n -/ omega)
  --> k : ℕ;  h : k < (n + 6) / 7
  --> ⊢ ∑ e ∈ range (min (7 * (k + 1)) n), f e = ∑ e ∈ range (min (7 * k) n), f e + …
  rw [min_eq_left (a := 7 * k) (by omega), ← sum_range_add]; congr 2; /-> ⊢ min (7 * (k + 1)) n = 7 * k + min (n - 7 * k) 7 % 8 -/ omega
end

lemma dead (x a b : ℕ) : (if min x 0 % 7 = 3 ∧ min x 0 % 11 = 5 ∧ min x 0 % 13 = 5 ∧ min x 0 % 17 = 1 ∧ min x 0 % 19 = 1 ∧ min x 0 % 23 = 1 then a else b) = b := by simp
open Lean Elab Meta Command
/-- Proves that a getter, called with 0 and its dummy arguments, reads its table. -/
def mkGetter (g : Name) : TermElabM Unit := do
  lambdaTelescope (← getConstInfo g).value! fun xs b => do
    let ns ← xs.mapM (·.fvarId!.getUserName); let z := (ns.findIdx? (· == `zz)).get!; let d := (ns.findIdx? (· == `dd0)).get!
    let ys := (xs.take d).eraseIdx! z; let r := mkAppN (.const (g.getPrefix.str (g.getString!.drop 4).copy) []) ys
    let lhs := mkAppN (.const g []) ((xs.take d).set! z (mkNatLit 0)); let mut b := b.replaceFVars (xs.drop d) (.replicate (xs.size - d) (.const `Numerics.o0 []))
    b := b.replaceFVar xs[z]! (mkNatLit 0)
    while b.isLet do b := b.letBody!.instantiate1 b.letValue!
    let r := if (← getEnv).contains r.getAppFn.constName then r else b.appArg!
    let p := mkAppN (.const ``dead []) #[xs[z + 1]!, b.appFn!.appArg!, b.appArg!]
    let n := `RW ++ g.componentsRev.head!.appendAfter "_eq"
    addDecl (.thmDecl ⟨⟨n, [], ← mkForallFVars ys (← mkEq (mkAppN lhs (.replicate (xs.size - d) (.const `Numerics.o0 []))) r)⟩, ← mkLambdaFVars ys p, [n]⟩)
    addSimpTheorem simpExtension n false false .global 1000

/-- Proves `f.eq`, the definition of `f` without getters, and `f.iff` if it is a predicate. -/
def cleanEq (f : Name) : MetaM Unit := do
  let val := (← getConstInfo f).value!
  let go xs (p : Expr) := do
    let t ← inferType p; let r := t.appArg!.headBeta; let mut s : SimpTheorems := {}
    let gs := r.getUsedConstants.filter fun g => g.getString!.startsWith "get_" || g.getString!.startsWith "run" || g == ``Min.min
    for g in gs do
      if g.getString!.startsWith "run" then
        let e := mkConst (← getUnfoldEqnFor? g).get!
        s ← s.add (.other g) #[] (← forallTelescope (← inferType e) fun ys _ => do mkLambdaFVars ys.pop (← mkAppM ``most_eq #[mkAppN e ys.pop]))
      else s ← s.addConst (if g == ``Min.min then ``fast_eq else .str `RW (g.getString! ++ "_eq")) false
    let ctx ← Simp.mkContext { Simp.neutralConfig with dsimp := false, letToHave := true } #[s] (← getSimpCongrTheorems)
    let r ← if gs.isEmpty then pure { expr := r } else Prod.fst <$> simp r ctx
    addDecl (.thmDecl ⟨⟨f ++ `eq, [], ← mkForallFVars xs (t.appFn!.app r.expr)⟩, ← instantiateMVars (← mkLambdaFVars xs (← mkEqTrans p (← r.getProof))), [f ++ `eq]⟩)
    let b ← zetaReduce r.expr
    unless b.isAppOf ``ite && b.appArg! == mkNatLit 1 && b.appFn!.appArg! == mkNatLit 0 do return
    let l ← [f ++ `eq, ``flag_zero, ``any_iff, ``every_iff, ``not_or_imp', ``all_fin, ``fin_add].foldlM (·.addConst ·) ({} : SimpTheorems)
    let e ← mkEq t.appFn!.appArg! (mkNatLit 0); let (r, _) ← simp e (← Simp.mkContext {} #[l] (← getSimpCongrTheorems))
    withImplicitBinderInfos xs do
      addDecl (.thmDecl ⟨⟨f ++ `iff, [], ← mkForallFVars xs (mkIff e r.expr)⟩, ← instantiateMVars (← mkLambdaFVars xs (← mkIffOfEq (← r.getProof))), [f ++ `iff]⟩)
  if let some e ← getUnfoldEqnFor? f then forallTelescope (← getConstInfo e).type fun xs _ => go xs (mkAppN (.const e []) xs)
  else lambdaTelescope val fun xs _ => do go xs (← xs.foldlM mkCongrFun (← mkExpectedTypeHint (← mkEqRefl val) (← mkEq (.const f []) val)))

/-- Turns each `let x` of `f` into a definition `x`, and proves `f.ret`, which says what `f` returns. -/
partial def liftScope (f : Name) : TermElabM Unit := do
  if f.getString!.startsWith "get_" then return ← mkGetter f
  unless f.getString!.endsWith "Scope" do cleanEq f; return ← setIrreducibleAttribute f
  lambdaTelescope (← getConstInfo f).value! fun xs b => do
    let val := (← getConstInfo f).value!; let N := mkConst ``Nat
    let delta (xs : Array Expr) v a b : MetaM _ := do xs.foldlM mkCongrFun (← mkExpectedTypeHint (← mkEqRefl v) (← mkEq a b))
    let trans := mkAppN (.const ``Eq.trans [1]); let lhs := mkAppN (.const f []) xs
    letTelescope b.consumeMData (preserveNondepLet := false) fun ys r => do
      -- replaces the variables in `v` by their constants, with a proof
      let put (l : Array (Expr × Expr × Expr)) (v : Expr) : MetaM _ := do
        let s := (collectFVars {} v).fvarSet; let l := l.filter (s.contains ·.1.fvarId!); let zs := l.map (·.1)
        let V ← zs.foldrM (fun z e => return .lam `x (← inferType z) e .default) (v.abstract zs)
        return (v.replaceFVars zs (l.map (·.2.1)), ← l.foldlM (fun p (z, c, h) => do
          let #[.forallE _ A B _, f, g] := (← inferType p).getAppArgs | failure
          return mkAppN (.const ``congr [1, 1]) #[A, B, f, g, z, c, p, h]) (← mkEqRefl V))
      let mut l := #[]
      for y in ys do
        let d ← y.fvarId!.getDecl; let (v, p) ← put l d.value
        let xs ← xs.filterM fun y => return v.containsFVar y.fvarId! || (← inferType y).isConstOf ``Nat
        let n := `Numerics ++ d.userName; let val ← mkLambdaFVars xs v; let c := mkAppN (.const n []) xs
        addDecl (.defnDecl ⟨⟨n, [], ← mkForallFVars xs d.type⟩, val, .regular (getMaxHeight (← getEnv) val + 1), .safe, [n]⟩)
        modifyEnv (addNoncomputable · n); enableRealizationsForConst n
        l := l.push (y, c, trans #[d.type, y, v, c, p, ← delta xs val val (.const n [])])
        liftScope n
      let (v, p) ← put l r; let p ← mkLetFVars ys (← mkExpectedTypeHint p (← mkEq r v)) false
      addDecl (.thmDecl ⟨⟨f ++ `ret, [], ← mkForallFVars xs (← mkEq lhs v)⟩, ← mkLambdaFVars xs (trans #[N, lhs, b, v, ← delta xs val (.const f []) val, p]), [f ++ `ret]⟩)
  setIrreducibleAttribute f
elab "equations" fs:(colGt ident)* : command => fs.forM fun f => liftTermElabM (liftScope (`Numerics ++ f.getId))

end RW
end
section -- N.Pre


namespace RW
noncomputable section
setup
open Numerics
equations two get_two floorOf


end
end RW
end
section -- N.Gen



namespace RW
noncomputable section
setup
open Numerics
equations sint pm1 nTy nMu muTy pOrd pW kW pCo pTo pMul pRest stS inIrr get_dTh link tau iEdge cpDot cpN cpS iRho dRho1 dRho2 rhoDen pid get_dN gN get_dN0 gN0 get_dIx gIx get_dCm gCm get_dL gL get_dE gE gG gNorm gScale dGen iW gDot gLink iSlice excess harm rank yaSz yaPos get_yaPos yaFind yaOwn yRow ybSz ybPos get_ybPos ybFind ybOwn yTab yNum yVal iCoef qEqn lapEqn moA moB moFits genBad topDot iOne stR cpR linkR cmR gW gV
class GenFacts : Prop where
  edges : (∀ u : ℕ, u < (8 : ℕ) → (∀ v : ℕ, v < (8 : ℕ) → (∀ w : ℕ, w < (8 : ℕ) → (∀ p : ℕ, p < (6 : ℕ) → (∀ n : ℕ, n < (3 : ℕ) → (∀ s : ℕ, s < (7 : ℕ) → (∀ z : ℕ, z < (7 : ℕ) → ((∑ q ∈ Finset.range (6 : ℕ), (if ((pOrd q) ≠ n) then (0 : ℝ) else (if ((pMul p q) = (0 : ℕ)) then (0 : ℝ) else ((sint (pMul p q)) * (∑ m ∈ Finset.range (7 : ℕ), (if ((dEdge u v (q % (5 : ℕ)) s m) = (0 : ℕ)) then (0 : ℝ) else ((sint (dEdge u v (q % (5 : ℕ)) s m)) * ((Nat.cast (inIrr v m) : ℝ) * (iEdge (pRest p q) v w m z))))))))) = (((tau (pOrd p) n u v w) * (Nat.cast (if (((pOrd p) = (2 : ℕ)) ∧ (n = (1 : ℕ))) then (link (1 : ℕ) u v) else (1 : ℕ)) : ℝ)) * (iEdge p u w s z))))))))))
  source : (∀ u : ℕ, u < (8 : ℕ) → (∀ v : ℕ, v < (8 : ℕ) → (∀ s : ℕ, s < (7 : ℕ) → (∀ z : ℕ, z < (7 : ℕ) → (((link (1 : ℕ) u u) = (2 : ℕ)) ∧ (((link (1 : ℕ) u v) = (link (1 : ℕ) v u)) ∧ ((((iEdge (1 : ℕ) u v s z) + (iEdge (2 : ℕ) u v s z)) = ((2 : ℝ) * (iEdge (0 : ℕ) u v s z))) ∧ (∀ p : ℕ, p < (6 : ℕ) → (((iEdge p u u s z) = (if ((p % (5 : ℕ)) < (3 : ℕ)) then (iEdge (0 : ℕ) u u s z) else (0 : ℝ))) ∧ ((((link (pOrd p) u v) ≠ (0 : ℕ)) ∧ (((z + (pW p)) % (16 : ℕ)) = s)) ∨ ((iEdge p u v s z) = (0 : ℝ))))))))))))
  copies : (∀ t : ℕ, t < nTy → (((tyCop t) ≤ (8 : ℕ)) ∧ (∀ c : ℕ, c < (tyCop t) → (((cpU t c) < (8 : ℕ)) ∧ (((cpN t c) > (0 : ℝ)) ∧ (∀ d : ℕ, d < (tyCop t) → (∀ s : ℕ, s < (7 : ℕ) → ((cpDot t c d s) = (if (c = d) then (((pm1 (cpS t c)) * (Nat.cast (inIrr (cpU t c) s) : ℝ)) * (cpN t c)) else (0 : ℝ))))))))))
  states : (∀ t : ℕ, t < nTy → (((tyDen t) > (0 : ℕ)) ∧ (((tyDim t) > (0 : ℕ)) ∧ (∀ v : ℕ, v < (tyDim t) → (((stN t v) > (0 : ℕ)) ∧ (∀ k : ℕ, k < (4 : ℕ) → (∀ w : ℕ, w < (tyDim t) → (((dA t k v w) = (0 : ℕ)) ∨ (((stW t v) + (17 : ℕ)) = ((stW t w) + (kW k)))))))))))
  rhos : (∀ t : ℕ, t < nTy → (∀ k : ℕ, k < (4 : ℕ) → (∀ l : ℕ, l < (4 : ℕ) → (∀ v : ℕ, v < (tyDim t) → (∀ w : ℕ, w < (tyDim t) → (if (((k * l) = (0 : ℕ)) ∧ (((k + l) % (2 : ℕ)) = (1 : ℕ))) then (((rhoDen t) ≠ (0 : ℝ)) ∧ (((((stW t v) % (2 : ℕ)) = ((stW t w) % (2 : ℕ))) ∨ ((iRho t (k + l) v w) = (0 : ℝ))) ∧ ((dRho2 t k l v w) = (if ((v = w) ∧ (t ≠ (0 : ℕ))) then ((pm1 k) * (rhoDen t)) else (0 : ℝ))))) else ((0 : ℕ) = (0 : ℕ))))))))
  comps : (∀ o : ℕ, o < (3 : ℕ) → (∀ t : ℕ, t < nTy → (∀ r : ℕ, r < nTy → (((gN o r t) = (gN o t r)) ∧ (((gN0 o r t) = (gN0 o t r)) ∧ (((gN0 o t r) ≤ (gN o t r)) ∧ ((∀ c : ℕ, c < (tyCop t) → (∀ d : ℕ, d < (tyCop r) → (((gLink o t r c d) = (0 : ℕ)) ∨ (((gIx o t r c d) < (gN o t r)) ∧ ((gCm o t r (gIx o t r c d)) = ((c * (8 : ℕ)) + d)))))) ∧ (∀ e : ℕ, e < (gN o t r) → ((((gCm o t r e) / (8 : ℕ)) < (tyCop t)) ∧ ((((gCm o t r e) % (8 : ℕ)) < (tyCop r)) ∧ (((gLink o t r ((gCm o t r e) / (8 : ℕ)) ((gCm o t r e) % (8 : ℕ))) ≠ (0 : ℕ)) ∧ (((gIx o t r ((gCm o t r e) / (8 : ℕ)) ((gCm o t r e) % (8 : ℕ))) = e) ∧ (∀ h : ℕ, h < (gN o t r) → ((iW (0 : ℕ) o r t h (gIx o r t ((gCm o t r e) % (8 : ℕ)) ((gCm o t r e) / (8 : ℕ)))) = ((pm1 (gE o t r h)) * (iW (0 : ℕ) o t r h e))))))))))))))))
  gens : (∀ o : ℕ, o < (3 : ℕ) → (∀ t : ℕ, t < nTy → (∀ r : ℕ, r < nTy → (∀ h : ℕ, h < (gN o t r) → (((gL o r t h) = (gL o t r h)) ∧ (((gE o r t h) = (gE o t r h)) ∧ (((gG o r t h) = (gG o t r h)) ∧ (((gL o t r h) < (nL)) ∧ ((if (h < (gN0 o t r)) then ((gL o t r h) = (0 : ℕ)) else ((gL o t r h) > (0 : ℕ))) ∧ ((if ((h < (gN0 o t r)) ∧ ((h + (gN0 o t r)) < (gN o t r))) then (((gL o t r (h + (gN0 o t r))) = (2 : ℕ)) ∧ (((gG o t r (h + (gN0 o t r))) = (gG o t r h)) ∧ ((gE o t r (h + (gN0 o t r))) = (gE o t r h)))) else ((0 : ℕ) = (0 : ℕ))) ∧ (∀ g : ℕ, g < (gN o t r) → (if (h = g) then ((gDot o t r h g) ≠ (0 : ℝ)) else ((gDot o t r h g) = (0 : ℝ))))))))))))))
  eqns : (∀ p : ℕ, p < (6 : ℕ) → (∀ t : ℕ, t < nTy → (∀ r : ℕ, r < nTy → (∀ h : ℕ, h < (gN (pOrd p) t r) → (∀ v : ℕ, v < (tyDim t) → (∀ w : ℕ, w < (tyDim r) → ((genBad p t r h v w) = (0 : ℕ))))))))
  tops : (∀ o : ℕ, o < (3 : ℕ) → (∀ t : ℕ, t < nTy → (∀ r : ℕ, r < nTy → (psd (gN o t r) fun h g : ℕ => ((if ((gL o t r h) = (gL o t r g)) then (topDot o t r (gL o t r h) h g) else (0 : ℝ)) - (if (h = g) then (0.000000001 : ℝ) else (0 : ℝ)))))))
  ones : (∀ t : ℕ, t < nTy → (((gN0 (0 : ℕ) t t) > (0 : ℕ)) ∧ (((iOne t) ≠ (0 : ℝ)) ∧ (∀ v : ℕ, v < (tyDim t) → (∀ w : ℕ, w < (tyDim t) → ((iSlice (0 : ℕ) t t (0 : ℕ) v w) = (if (v = w) then (iOne t) else (0 : ℝ))))))))
  vac : (((tyDim (0 : ℕ)) = (1 : ℕ)) ∧ (((stW (0 : ℕ) (0 : ℕ)) = (512 : ℕ)) ∧ (((gN (0 : ℕ) (0 : ℕ) (0 : ℕ)) = (1 : ℕ)) ∧ (((iOne (0 : ℕ)) = (1 : ℝ)) ∧ (((gG (0 : ℕ) (0 : ℕ) (0 : ℕ) (0 : ℕ)) = (0 : ℕ)) ∧ (((muEta (0 : ℕ)) = (0 : ℕ)) ∧ (∀ i : ℕ, i < nMu → (if (i = (0 : ℕ)) then ((muTy i) = (0 : ℕ)) else ((muTy i) > (0 : ℕ))))))))))
theorem yaRag : Rag yaSz yaPos yaFind yaOwn 8000 := by rag yaPos.eq yaFind.eq yaOwn.eq
theorem ybRag : Rag ybSz ybPos ybFind ybOwn (yaPos 8000) := by rag ybPos.eq ybFind.eq ybOwn.eq

end
end RW
end
section -- N.Idx




namespace RW
noncomputable section
setup
open Numerics
equations band hSg zLo zOf inSys gMate hrCls get_hrCls hrUpto hrPos hrCnt hrOwn hHit hHits hChunks hWin bandSz cgSz cgPos get_cgPos cgFind cgOwn colSz colEnd colPos colTiles colWid colFind cbSz cbPos get_cbPos cbFind cbOwn colPack colRec get_colPos colBad
class IdxFacts : Prop where
  vac : ((∀ o : ℕ, o < (3 : ℕ) → ((((gN o (0 : ℕ) (0 : ℕ)) = (1 : ℕ)) ∧ (((gN0 o (0 : ℕ) (0 : ℕ)) = (1 : ℕ)) ∧ (((gG o (0 : ℕ) (0 : ℕ) (0 : ℕ)) = (0 : ℕ)) ∧ (((gL o (0 : ℕ) (0 : ℕ) (0 : ℕ)) = (0 : ℕ)) ∧ ((iSlice (((5 : ℕ) * o) / (2 : ℕ)) (0 : ℕ) (0 : ℕ) (0 : ℕ) (0 : ℕ) (0 : ℕ)) = (1 : ℝ)))))) ∨ (o = (1 : ℕ)))) ∧ (∀ t : ℕ, t < nTy → ((gE (0 : ℕ) t t (0 : ℕ)) = (0 : ℕ))))
  wins : ((nTy ≤ (40 : ℕ)) ∧ (∀ t : ℕ, t < (41 : ℕ) → (∀ n : ℕ, n < (3 : ℕ) → (∀ c : ℕ, c < (40 : ℕ) → (((((hWin ((((120 : ℕ) * t) + ((40 : ℕ) * n)) + c)) / (1024 : ℕ)) + ((hWin ((((120 : ℕ) * t) + ((40 : ℕ) * n)) + c)) % (1024 : ℕ))) ≤ (hChunks c)) ∧ (∀ x : ℕ, x < (hrCnt c) → (((hHit t n c x) = (0 : ℕ)) ∨ ((((hWin ((((120 : ℕ) * t) + ((40 : ℕ) * n)) + c)) / (1024 : ℕ)) ≤ (x / (8 : ℕ))) ∧ ((x / (8 : ℕ)) < (((hWin ((((120 : ℕ) * t) + ((40 : ℕ) * n)) + c)) / (1024 : ℕ)) + ((hWin ((((120 : ℕ) * t) + ((40 : ℕ) * n)) + c)) % (1024 : ℕ))))))))))))
  cols : (∀ i : ℕ, i < nMu → (∀ j : ℕ, j < nMu → (∀ s : ℕ, s < (9 : ℕ) → (((inSys (s / (3 : ℕ)) (s % (3 : ℕ)) i j) = (0 : ℕ)) ∨ (∀ h : ℕ, h < (gN (s % (3 : ℕ)) (muTy i) (muTy j)) → ((colBad (s / (3 : ℕ)) (s % (3 : ℕ)) i j h) = (0 : ℕ)))))))
theorem hrEnum : Enum hrCls hrPos hrCnt hrOwn (8 * nMu) := by enum hrPos.eq hrCnt.eq hrOwn.eq hrUpto.eq
theorem cgRag : Rag cgSz cgPos cgFind cgOwn 225 := by rag cgPos.eq cgFind.eq cgOwn.eq
theorem cbRag : Rag cbSz cbPos cbFind cbOwn 225 := by rag cbPos.eq cbFind.eq cbOwn.eq

end
end RW
end
section -- N.Rad





namespace RW
noncomputable section
setup
open Numerics
equations zIn zPow zDeg nK zLam zKa zVar zDil zExp zProb zNode zDisc lapF lapD nSlots nNodes zSeries zFac heatLow heatH outE outZero zAbs zRowF lagr inE zrSz zrPos get_zrPos zrFind zrOwn zRow zGuess zWeight zMiss zPart zUsed srcPart
class RadFacts : Prop where
  signs : (∀ zs : ℕ, zs < (7 : ℕ) → (((zOm zs) > (0 : ℝ)) ∧ (((zTail zs) > (|(zExp zs)|)) ∧ (((zTail zs) ≥ zLam) ∧ (if (zs < (3 : ℕ)) then (((zLo (zIn zs) (24 : ℕ)) = (zDeg zs)) ∧ ((zReg (zIn zs)) = (zDeg zs))) else (((zReg (zIn zs)) < (zLo (zIn zs) (24 : ℕ))) ∧ (∀ i : ℕ, i < (zLo (zIn zs) (24 : ℕ)) → ((i < (zReg (zIn zs))) ∨ (((zNode (zIn zs) i) > (0 : ℝ)) ∧ ((zScale (zIn zs) i) = (1 : ℝ)))))))))))
theorem zrRag : Rag zrSz zrPos zrFind zrOwn 7 := by rag zrPos.eq zrFind.eq zrOwn.eq

end
end RW
end
section -- N.Cst




namespace RW
noncomputable section
setup
open Numerics
equations kqSz kqPos get_kqPos kqFind kqOwn teCls get_teCls teUpto tePos teCnt teOwn kIx kEps kTerm kS kTau kPair kOne kHalf kSlack kCF kC gjN gjMu gjIx gjSz gjPos get_gjPos gjFind gjOwn gjTab gjInv kX0F kX0 get_teOwn kY0F kY0 kX1F kX1 kY1F kY1 kX2F kX2 kY2F kY2 kXF kX kGF kG kPick
class CstFacts : Prop where
  small : ((nMu ≤ (2048 : ℕ)) ∧ (∀ o : ℕ, o < (3 : ℕ) → (∀ t : ℕ, t < nTy → (∀ r : ℕ, r < nTy → (((gN0 o t r) ≤ (2 : ℕ)) ∧ (∀ h : ℕ, h < (gN0 o t r) → (∀ n : ℕ, n < (3 : ℕ) → (∀ s : ℕ, s < nTy → (∀ a : ℕ, a < (2 : ℕ) → (∀ b : ℕ, b < (2 : ℕ) → ((|(kS o n t s r h a b)|) ≤ (1000 : ℝ))))))))))))
  newton : (∀ i : ℕ, i < nMu → (∀ j : ℕ, j < nMu → (∀ o : ℕ, o < (3 : ℕ) → (∀ h : ℕ, h < (gN0 o (muTy i) (muTy j)) → (((|(kX (kIx o i j h))|) ≤ (10000000000000.0 : ℝ)) ∧ ((|((kOne o i j h) - (∑ n ∈ Finset.range (o + (1 : ℕ)), (∑ s ∈ Finset.range ((2 : ℕ) * nTy), (∑ a ∈ Finset.range (gN0 n (muTy i) (s / (2 : ℕ))), (∑ b ∈ Finset.range (gN0 (o - n) (s / (2 : ℕ)) (muTy j)), (((pm1 s) * (kS o n (muTy i) (s / (2 : ℕ)) (muTy j) h a b)) * (∑ x ∈ Finset.range (teCnt s), ((kC (kIx n i (teOwn s x) a)) * (kX (kIx (o - n) (teOwn s x) j b))))))))))|) ≤ (0.000000000000000000000000000000000000000000000000000001 : ℝ)))))))
theorem kqRag : Rag kqSz kqPos kqFind kqOwn (3 * (nMu * nMu)) := by rag kqPos.eq kqFind.eq kqOwn.eq
theorem teEnum : Enum teCls tePos teCnt teOwn nMu := by enum tePos.eq teCnt.eq teOwn.eq teUpto.eq
theorem gjRag : Rag gjSz gjPos gjFind gjOwn nTy := by rag gjPos.eq gjFind.eq gjOwn.eq

end
end RW
end
section -- N.Fix




namespace RW
noncomputable section
setup
open Numerics
equations nDist nScl logUnit nPw nMant get_nScl get_nMant nDown nUp nSq nFind nLog nBigs get_nBigs nBig nLgs get_nLgs nPart nLg rLog rFix nShf get_nShf get_nDist nMov nHigh get_nHigh nMul nSgn nTurn cMul2 nOff fixOk nAdd
class FixFacts : Prop where
  mant : (((nMant (0 : ℕ)) < (2147483648 : ℕ)) ∧ (∀ j : ℕ, j < (4096 : ℕ) → (((nPw ((1175551 : ℕ) + j)) ≤ (Nat.cast (nMant j) : ℝ)) ∧ ((Nat.cast (nMant j) : ℝ) ≤ (nPw ((1175552 : ℕ) + j))))))


end
end RW
end
section -- N.Dec




namespace RW
noncomputable section
setup
open Numerics
equations fC dCs mHas dfHas lyPos lyDeg lyEdge get_wE wRow wnSz wnPos get_wnPos wnFind wnOwn wOff get_wnOwn get_wOff get_wc
theorem wnRag : Rag wnSz wnPos wnFind wnOwn (nWin ) := by rag wnPos.eq wnFind.eq wnOwn.eq

end
end RW
end
section -- N.Hl






namespace RW
noncomputable section
setup
open Numerics
equations 
class HlFacts : Prop where
  zones : ((∀ z : ℕ, z < (24 : ℕ) → (((z > (2 : ℕ)) ∨ ((zSize ((168 : ℕ) + z)) = (1 : ℕ))) ∧ ((((zSize z) = (0 : ℕ)) ∧ ((zLo (0 : ℕ) (24 : ℕ)) ≤ (zLo (3 : ℕ) z))) ∨ (((zSize z) = (zSize ((72 : ℕ) + z))) ∧ ((zLo (0 : ℕ) z) = (zLo (3 : ℕ) z)))))) ∧ ((zOm (3 : ℕ)) = (zOm (0 : ℕ))))
  first : (∀ i : ℕ, i < nMu → ((tyBand (muTy i)) ≤ (band i)))
  some : ((∀ z : ℕ, z < (24 : ℕ) → (∀ s : ℕ, s < (zSize z) → ((zOf (0 : ℕ) ((zLo (0 : ℕ) z) + s)) = z))) ∧ (((0 : ℕ) < (zLo (0 : ℕ) (24 : ℕ))) ∧ ((∀ zs : ℕ, zs < (7 : ℕ) → (((0 : ℕ) < (zSize ((24 : ℕ) * zs))) ∧ ((0 : ℕ) < (zReg zs)))) ∧ (((zReg (3 : ℕ)) = (256 : ℕ)) ∧ (((zReg (4 : ℕ)) = (256 : ℕ)) ∧ ((kX (kIx (2 : ℕ) (0 : ℕ) (0 : ℕ) (0 : ℕ))) = (0 : ℝ)))))))


end
end RW
end
section -- N.Raw







namespace RW
noncomputable section
setup
open Numerics
equations 


end
end RW
end
section -- N.Info







namespace RW
noncomputable section
setup
open Numerics
equations aGenForm aGenVal aRadForm aRadVal aSrcForm aSrcVal aConForm aConVal aRawForm aTForm aTTerm aKhForm aKhTerm aThForm aThTerm aLeForm aLeTerm aLForm aLTerm aLhForm aLhTerm aUeForm aUeTerm aUForm aUTerm aUhForm aUhTerm aG1Form aG1Term aG2Form aG2Term aG3Form aG3Term aG4Form aG4Term aG5Form aG5Term aG6Form aG6Term aQ1Form aQ1Term aQ2Form aQ2Term aQ3Form aQ3Term aQ4Form aQ4Term aQ5Form aQ5Term aQ6Form aQ6Term aP1Form aP1Term aP2Form aP2Term aF1Form aF1Term aF2Form aF2Term aF3Form aF3Term aF4Form aF4Term aR1Form aR1Term aR2Form aR2Term aR3Form aR3Term aR4Form aR4Term aRForm aRTerm aM1Form aM1Term aMForm aMTerm info inpVal


end
end RW
end
section -- N.Static




namespace RW
noncomputable section
setup
open Numerics
equations clsSz clsPos get_clsPos clsFind clsOwn blkSz blkPos get_blkPos blkFind blkOwn trmSz trmPos get_trmPos trmFind trmOwn actSz actPos get_actPos actFind actOwn consts twoR coded l1 wmax unit rad get_aNC get_aG bCls get_clsOwn get_bCls bInfo bFirst get_hKind planes planeWid bStride bSize get_bSize memSz memPos get_memPos memFind memOwn memPage get_memPage memNear lay get_aNT tInfo tCls tOff get_hM tMode kerExp tExp tField actField nAct tRec tBias tSh tDiv tZero lowMul frac get_tSh tLow cRec cMul cAdd cSub cLow get_hF get_cLow get_cAdd get_cSub merge termErr get_hR tErr tBad stored bVal InpWord Inp InpErr get_Inp InpDist InpRows InpBad InpChunk InpCor
class StaticFacts : Prop where
  blocks : (∀ b : ℕ, b < (blkPos (nArr)) → (((bInfo (1 : ℕ) b) ≤ (wmax (bCls b))) ∧ (((memSz b) = (0 : ℕ)) ∨ (((aAl (clsOwn (bCls b))) = (0 : ℕ)) ∨ ((((lay b) % (8 : ℕ)) = (0 : ℕ)) ∧ (((((lay b) / (16777216 : ℕ)) % (8 : ℕ)) = (0 : ℕ)) ∧ ((((lay b) / (16777216 : ℕ)) + (memSz b)) < (4294967296 : ℕ))))))))
  heads : (∀ c : ℕ, c < (clsPos (nArr)) → (((trmSz c) = (0 : ℕ)) ∨ (((actPos (trmPos (c + (1 : ℕ)))) ≤ ((actPos (trmPos c)) + (aCap (clsOwn c) (0 : ℕ)))) ∧ (((hF c) ≤ (40 : ℕ)) ∧ ((((hKind c) < (2 : ℕ)) ∨ ((aCap (clsOwn c) (3 : ℕ)) > (0 : ℕ))) ∧ ((∀ t : ℕ, t < (trmSz c) → (((tMode c t) = (0 : ℕ)) ∨ ((tBad c t) = (0 : ℕ)))) ∧ (((∑ t ∈ Finset.range (trmSz c), (if ((tInfo (2 : ℕ) c t) = (0 : ℕ)) then (0 : ℝ) else (tErr c t))) + (if ((hKind c) ≠ (3 : ℕ)) then (unit c) else (0 : ℝ))) ≤ (rad c))))))))
  inputs : (∀ b : ℕ, b < (blkPos (nInp)) → (∀ x : ℕ, x < (bInfo (0 : ℕ) b) → (∀ y : ℕ, y < (bInfo (1 : ℕ) b) → ((InpErr b x y) ≤ (rad (bCls b))))))
  ranges : (InpBad = (0 : ℕ))
theorem clsRag : Rag clsSz clsPos clsFind clsOwn (nArr ) := by rag clsPos.eq clsFind.eq clsOwn.eq
theorem blkRag : Rag blkSz blkPos blkFind blkOwn (nArr ) := by rag blkPos.eq blkFind.eq blkOwn.eq
theorem trmRag : Rag trmSz trmPos trmFind trmOwn (clsPos (nArr )) := by rag trmPos.eq trmFind.eq trmOwn.eq
theorem actRag : Rag actSz actPos actFind actOwn (trmPos (clsPos (nArr ))) := by rag actPos.eq actFind.eq actOwn.eq
theorem memRag : Rag memSz memPos memFind memOwn (blkPos (nArr )) := by rag memPos.eq memFind.eq memOwn.eq

end
end RW
end
section -- N.Top









namespace RW
noncomputable section
setup
open Numerics
equations aGenB aGenOk aRadB aRadOk aSrcB aSrcOk aConB aConOk aRawB aRawC aRawP aRawWord get_lay aRaw get_aRaw aRawDist aRawRows aRawBad aRawAt aRawOk aRawGet tRaw tVal tHeat tCentre kTF kT kV4F kV4 kV5F kV5 kV6F kV6 kV7F kV7 kV8F kV8 kV9F kV9 aTB aTC aTP aTDot aTSlow get_zSize get_colRec get_cRec get_tRec get_tBias get_tDiv get_tZero aTRaw get_cMul aTWord aT get_aT aTDist aTRows aTBad aTOk aKhB aKhC aKhP aKhDot aKhSlow get_hrCnt get_hrOwn get_muTy aKhRaw aKhWord aKh get_aKh aKhDist aKhRows aKhBad aKhChunk aKhCor aKhOk aThB aThC aThP aThDot aThSlow get_hSg aThRaw aThWord aTh get_aTh aThDist aThRows aThBad aThChunk aThCor aThOk aLeB aLeC aLeP aLeDot get_aKhCor get_aThCor aLeFast aLeSlow get_cpU get_hrPos get_hWin aLeRaw aLeWord aLe get_aLe aLeDist aLeRows aLeBad aLeOk aLB aLC aLP aLDot aLSlow aLRaw aLWord aL get_aL aLDist aLRows aLBad aLOk aLhB aLhC aLhP aLhDot aLhSlow aLhRaw aLhWord aLh get_aLh aLhDist aLhRows aLhBad aLhChunk aLhCor aLhOk aUeB aUeC aUeP aUeDot get_aLhCor aUeFast aUeSlow aUeRaw aUeWord aUe get_aUe aUeDist aUeRows aUeBad aUeOk aUB aUC aUP aUDot aUSlow aURaw aUWord aU get_aU aUDist aURows aUBad aUOk
class TopFacts : Prop where
  ok_aGen : (aGenOk = (0 : ℕ))
  ok_aRad : (aRadOk = (0 : ℕ))
  ok_aSrc : (aSrcOk = (0 : ℕ))
  ok_aCon : (aConOk = (0 : ℕ))
  ok_aRaw : (aRawOk = (0 : ℕ))
  vev : ((∀ zs : ℕ, zs < (3 : ℕ) → ((tCentre zs (0 : ℕ) (0 : ℕ) (0 : ℕ) (0 : ℕ)) = (1 : ℝ))) ∧ ((tVal (2 : ℕ) (0 : ℕ) (0 : ℕ) (0 : ℕ) (0 : ℕ)) = (0 : ℝ)))
  low : (∀ i : ℕ, i < nMu → (∀ j : ℕ, j < nMu → (∀ o : ℕ, o < (3 : ℕ) → (∀ h : ℕ, h < (gN o (muTy i) (muTy j)) → (∀ k : ℕ, k < ((gL o (muTy i) (muTy j) h) / (2 : ℕ)) → ((tRaw o i j h k) = (0 : ℝ)))))))
  ok_aT : (aTOk = (0 : ℕ))
  ok_aKh : (aKhOk = (0 : ℕ))
  ok_aTh : (aThOk = (0 : ℕ))
  ok_aLe : (aLeOk = (0 : ℕ))
  ok_aL : (aLOk = (0 : ℕ))
  ok_aLh : (aLhOk = (0 : ℕ))
  ok_aUe : (aUeOk = (0 : ℕ))
  ok_aU : (aUOk = (0 : ℕ))


end
end RW
end
section -- N.Sq









namespace RW
noncomputable section
setup
open Numerics
equations SqScope
class SqFacts : Prop where
  ok : ((SqScope (0 : ℕ)) = (0 : ℕ))


end
end RW
end
section -- N.Cor







namespace RW
noncomputable section
setup
open Numerics
equations aQ1B aQ1C aQ1P aQ1Dot aQ1Slow aQ1Raw aQ1Word aQ1 get_aQ1 aQ1Dist aQ1Rows aQ1Bad aQ1Ok aQ2B aQ2C aQ2P aQ2Dot aQ2Slow aQ2Raw aQ2Word aQ2 get_aQ2 aQ2Dist aQ2Rows aQ2Bad aQ2Ok aQ3B aQ3C aQ3P aQ3Dot aQ3Slow aQ3Raw aQ3Word aQ3 get_aQ3 aQ3Dist aQ3Rows aQ3Bad aQ3Chunk aQ3Cor aQ3Ok aQ4B aQ4C aQ4P aQ4Dot aQ4Slow aQ4Raw aQ4Word aQ4 get_aQ4 aQ4Dist aQ4Rows aQ4Bad aQ4Chunk aQ4Cor aQ4Ok aQ5B aQ5C aQ5P aQ5Dot get_aQ3Cor get_aQ4Cor aQ5Fast aQ5Slow aQ5Raw aQ5Word aQ5 get_aQ5 aQ5Dist aQ5Rows aQ5Bad aQ5Ok aQ6B aQ6C aQ6P aQ6Dot aQ6Slow aQ6Raw aQ6Word aQ6 get_aQ6 aQ6Dist aQ6Rows aQ6Bad aQ6Ok aP1B aP1C aP1P aP1Dot aP1Slow aP1Raw aP1Word aP1 get_aP1 aP1Dist aP1Rows aP1Bad aP1Chunk aP1Cor aP1Ok aP2B aP2C aP2P aP2Dot get_aP1Cor aP2Fast aP2Slow aP2Raw aP2Word aP2 get_aP2 aP2Dist aP2Rows aP2Bad aP2Ok
class CorFacts : Prop where
  ok_aQ1 : (aQ1Ok = (0 : ℕ))
  ok_aQ2 : (aQ2Ok = (0 : ℕ))
  ok_aQ3 : (aQ3Ok = (0 : ℕ))
  ok_aQ4 : (aQ4Ok = (0 : ℕ))
  ok_aQ5 : (aQ5Ok = (0 : ℕ))
  ok_aQ6 : (aQ6Ok = (0 : ℕ))
  ok_aP1 : (aP1Ok = (0 : ℕ))
  ok_aP2 : (aP2Ok = (0 : ℕ))


end
end RW
end
section -- N.Val










namespace RW
noncomputable section
setup
open Numerics
equations ValScope
class ValFacts : Prop where
  ok : ((ValScope (0 : ℕ)) = (0 : ℕ))


end
end RW
end
section -- N.Res








namespace RW
noncomputable section
setup
open Numerics
equations aR1B aR1C aR1P aR1Dot aR1Slow aR1Raw aR1Word aR1 get_aR1 aR1Dist aR1Rows aR1Bad aR1Ok aR2B aR2C aR2P aR2Dot aR2Slow aR2Raw aR2Word aR2 get_aR2 aR2Dist aR2Rows aR2Bad aR2Ok aUhB aUhC aUhP aUhDot aUhSlow aUhRaw aUhWord aUh get_aUh aUhDist aUhRows aUhBad aUhChunk aUhCor aUhOk aR3B aR3C aR3P aR3Dot get_aUhCor aR3Fast aR3Slow aR3Raw aR3Word aR3 get_aR3 aR3Dist aR3Rows aR3Bad aR3Ok aR4B aR4C aR4P aR4Dot aR4Slow aR4Raw aR4Word aR4 get_aR4 aR4Dist aR4Rows aR4Bad aR4Ok aRB aRC aRP aRDot aRSlow aRRaw aRWord aR get_aR aRDist aRRows aRBad aROk aM1B aM1C aM1P aM1Dot aM1Slow aM1Raw aM1Word aM1 get_aM1 aM1Dist aM1Rows aM1Bad aM1Ok aMB aMC aMP aMDot aMSlow aMRaw aMWord aM get_aM aMDist aMRows aMBad aMOk
class ResFacts : Prop where
  ok_aR1 : (aR1Ok = (0 : ℕ))
  ok_aR2 : (aR2Ok = (0 : ℕ))
  ok_aUh : (aUhOk = (0 : ℕ))
  ok_aR3 : (aR3Ok = (0 : ℕ))
  ok_aR4 : (aR4Ok = (0 : ℕ))
  ok_aR : (aROk = (0 : ℕ))
  ok_aM1 : (aM1Ok = (0 : ℕ))
  ok_aM : (aMOk = (0 : ℕ))


end
end RW
end
section -- N.Sym






namespace RW
noncomputable section
setup
open Numerics
equations wQ wZ wSym symOf wCan get_pW wRest wPar wOrb wCls pSym zSign cnt monId uI uJ uN oPart sAct wKey wGood wMul wOnly tsW tsOk yD yN yFit yRaw yHas yInt yDen yReal tSign ySym tsSym
class SymFacts : Prop where
  orbits : (∀ o : ℕ, o < (3 : ℕ) → (∀ w : ℕ, w < (4096 : ℕ) → ((¬((wGood w) = (0 : ℕ))) ∨ (((∑ s ∈ Finset.range (4 : ℕ), (wMul o (wSym (sAct o s) w))) = (4 : ℕ)) ∧ ((∀ s : ℕ, s < (4 : ℕ) → (((wKey o (wSym (sAct o s) w)) = (wKey o w)) ∧ ((wCan o (wSym (sAct o s) w)) = (wCan o w)))) ∧ (∀ t : ℕ, t < (4 : ℕ) → ((∑ s ∈ Finset.range (4 : ℕ), (wOnly o (wSym (sAct o t) w) (wSym (sAct o s) w))) = (4 : ℕ))))))))
  gens : (∀ a : ℕ, a < ((40 : ℕ) * nTy) → ((¬((tsOk a) = (0 : ℕ))) ∨ (∀ b : ℕ, b < ((40 : ℕ) * nTy) → ((¬((tsOk b) = (0 : ℕ))) ∨ (∀ p : ℕ, p < (6 : ℕ) → (∀ h : ℕ, h < (yN p a b) → (∀ k : ℕ, k < (2 : ℕ) → ((¬((yHas p a b h k) = (0 : ℕ))) ∨ ((ySym p a b h k) = (0 : ℕ))))))))))
  types : (∀ t : ℕ, t < nTy → (((tyDim t) ≤ (40 : ℕ)) ∧ (∀ v : ℕ, v < (tyDim t) → (∀ s : ℕ, s < (4 : ℕ) → ((tsSym s (((40 : ℕ) * t) + v)) = (0 : ℕ))))))


end
end RW
end
section -- N.Sta





namespace RW
noncomputable section
setup
open Numerics
equations nSt sT sW get_secLo get_sW sX sP sG get_atE atSt atL1 atDen atSym atOk get_sP atBar atX
class StaFacts : Prop where
  states : (∀ a : ℕ, a < nSt → (((sI a) < nMu) ∧ (((sV a) < (tyDim (muTy (sI a)))) ∧ (((sNum (sI a) (sV a)) = a) ∧ (((secLo (sW a)) ≤ a) ∧ ((sX a) < (secN (sW a))))))))
  nums : (∀ i : ℕ, i < nMu → (∀ v : ℕ, v < (tyDim (muTy i)) → (((sNum i v) < nSt) ∧ (((sI (sNum i v)) = i) ∧ ((sV (sNum i v)) = v)))))
  secs : (∀ w : ℕ, w < (8192 : ℕ) → (∀ x : ℕ, x < (secN w) → ((((secLo w) + x) < nSt) ∧ ((sW ((secLo w) + x)) = w))))
  atoms : (∀ k : ℕ, k < nSt → (∀ n : ℕ, n < (2 : ℕ) → ((atOk (n * nSt) k) = (0 : ℕ))))
  plain : (∀ k : ℕ, k < nSt → (∀ x : ℕ, x < (secN (sW k)) → (((atDen (nSt + k) ((2 : ℕ) * x)) = (if (x = (sX k)) then (1024 : ℕ) else (0 : ℕ))) ∧ ((atDen (nSt + k) (((2 : ℕ) * x) + (1 : ℕ))) = (0 : ℕ)))))


end
end RW
end
section -- N.Box





namespace RW
noncomputable section
setup
open Numerics
equations get_grList get_grLo grAt grN grW get_fmLo fmN fmVac fmPar get_grAt fmHas get_dBox get_bxTab bxOf get_bxN get_bxLo get_bxHi get_bxF get_atP bxHas get_fmPar bxDeg get_cnt bxY bxNy
class BoxFacts : Prop where
  sizes : (((nGrp) ≤ (65536 : ℕ)) ∧ (∀ c : ℕ, c < (54 : ℕ) → (((bxN c) < (4096 : ℕ)) ∧ (∀ x : ℕ, x < (bxN c) → (((bxHi c x) ≤ (64 : ℕ)) ∧ ((fmLo ((bxF c x) + (1 : ℕ))) ≤ (nGrp)))))))
  groups : (∀ g : ℕ, g < (nGrp) → (((grN g) < (256 : ℕ)) ∧ (∀ t : ℕ, t < (grN g) → (((grAt g t) < nSt) ∧ ((sW (grAt g t)) = (grW g))))))


end
end RW
end
section -- N.Wts








namespace RW
noncomputable section
setup
open Numerics
equations lAmp legW rhoSq fMajor fNice lSecR lSec lLegR lLeg get_lAmp fmAmp fTop get_lLeg legMax get_fmAmp get_fmVac get_bxU bxWt
class WtsFacts : Prop where
  forms : (∀ f : ℕ, f < (nForm) → (((fSet f) < (2 : ℕ)) ∧ (∀ k : ℕ, k < nSt → (∀ s : ℕ, s < (4 : ℕ) → ((lAmp f (atP s (((fSet f) * nSt) + k))) = (lAmp f k))))))
  rho : (((0 : ℝ) ≤ (dRhoMax)) ∧ (∀ t : ℕ, t < nTy → (∀ k : ℕ, k < (4 : ℕ) → ((rhoSq t k) ≤ ((dRhoMax) ^ (2 : ℕ))))))
  nice : (∀ f : ℕ, f < (nNice) → ((fNice f (fTwin f (0 : ℕ)) (fTwin f (1 : ℕ))) = (0 : ℕ)))
  lSec_ : (∀ w : ℕ, w < (nWt) → (∀ c : ℕ, c < (32 : ℕ) → ((lSecR w c) ≤ (nPw (lSec w c)))))
  lLeg_ : (∀ w : ℕ, w < (nWt) → (∀ n : ℕ, n < (65 : ℕ) → ((lLegR w n) ≤ (nPw (lLeg w n)))))


end
end RW
end
section -- N.Ylist






namespace RW
noncomputable section
setup
open Numerics
equations tsE yMask yBits yCount yNth yNorm ylSz ylPos get_ylPos ylFind ylOwn yT yLine yS yOk
class YlistFacts : Prop where
  lists : (∀ a : ℕ, a < ((40 : ℕ) * nTy) → ((¬((tsOk a) = (0 : ℕ))) ∨ (∀ b : ℕ, b < ((40 : ℕ) * nTy) → ((¬((tsOk b) = (0 : ℕ))) ∨ (∀ p : ℕ, p < (6 : ℕ) → (∀ k : ℕ, k < (2 : ℕ) → ((yOk p a b k) = (0 : ℕ))))))))
theorem ylRag : Rag ylSz ylPos ylFind ylOwn ((480 * nTy) * (40 * nTy)) := by rag ylPos.eq ylFind.eq ylOwn.eq

end
end RW
end
section -- N.View










namespace RW
noncomputable section
setup
open Numerics
equations hZs hReg kCut hNm hRd zHas hSw hZone get_hSw get_hZone hIx hCls get_hZs get_zLo hAdr get_band hTerm
class ViewFacts : Prop where
  slots : (∀ l : ℕ, l < (9 : ℕ) → (((dCut l (0 : ℕ)) ≤ (dCut l (1 : ℕ))) ∧ (((dCut l (1 : ℕ)) ≤ (kCut l)) ∧ (((hReg l) ≤ (256 : ℕ)) ∧ (((dCut l (0 : ℕ)) ≤ (32 : ℕ)) ∧ ((((dCut l (0 : ℕ)) = (hReg l)) ∨ (((l + (1 : ℕ)) / (2 : ℕ)) ≠ (3 : ℕ))) ∧ (((hReg (8 : ℕ)) < (64 : ℕ)) ∧ (∀ k : ℕ, k < ((hReg l) + ((l % (4 : ℕ)) / (3 : ℕ))) → ((zHas (hZs l) k) = (0 : ℕ))))))))))
  boxes : (∀ k : ℕ, k < nSt → (∀ c : ℕ, c < (54 : ℕ) → (∀ n : ℕ, n < (min ((2 : ℕ) * (dCut (c / (6 : ℕ)) (0 : ℕ))) ((64 : ℕ) - ((c % (2 : ℕ)) * (63 : ℕ)))) → ((bxHas c (bxOf c k n) k n) = (0 : ℕ)))))


end
end RW
end
section -- N.Lift














namespace RW
noncomputable section
setup
open Numerics
equations lRadR lRad get_lRad get_lRow lKeep rSig gMul gBase gSum gLogR gLog get_gLog gExp gTabR gTab eLog lSt get_hNm get_yT get_nTurn get_nSgn get_yS liftDot get_sI get_sT get_hTerm get_uN get_hCls get_nOff get_nMul get_yLine get_gTab get_hU get_tsE get_gExp liftSum get_tSign liftAt rSt lRhoR lRho
class LiftFacts : Prop where
  lRad_ : (∀ l : ℕ, l < (9 : ℕ) → (∀ x : ℕ, x < (1800 : ℕ) → ((lRadR l x) ≤ (nPw (lRad l x)))))
  same : (∀ a : ℕ, a < nSt → ((lRow (3 : ℕ) (0 : ℕ) (sI a)) = (lRow (3 : ℕ) (1 : ℕ) (sI a))))
  gLog_ : (∀ l : ℕ, l < (9 : ℕ) → (∀ u : ℕ, u < (65536 : ℕ) → ((gLogR l u) ≤ (nPw (gLog l u)))))
  scales : (∀ u : ℕ, u < (65536 : ℕ) → (∀ l : ℕ, l < (9 : ℕ) → ((((2 : ℕ) * (kCut l)) ≤ (uN u)) ∨ ((nPw ((4096 : ℕ) * (gExp l u))) ≤ ((2.5 : ℝ) * (gSum l u))))))
  gTab_ : (∀ p : ℕ, p < (1179648 : ℕ) → ((fixOk (gTab p) (gTabR p)) = (0 : ℕ)))
  lRho_ : (∀ l : ℕ, l < (9 : ℕ) → (∀ s : ℕ, s < (2 : ℕ) → (∀ k : ℕ, k < nSt → ((lRhoR l s k) ≤ (nPw (lRho l s k))))))
  rhos : (∀ k : ℕ, k < nSt → (((lRho (3 : ℕ) (0 : ℕ) k) = (lRho (3 : ℕ) (1 : ℕ) k)) ∧ (∀ l : ℕ, l < (9 : ℕ) → (∀ u : ℕ, u < (2 : ℕ) → (∀ s : ℕ, s < (4 : ℕ) → ((lRho l u (atP s k)) = (lRho l u k)))))))


end
end RW
end
section -- N.Plane








namespace RW
noncomputable section
setup
open Numerics
equations get_wCls wSwap get_plW plD get_plD get_plK get_plL get_plCol get_plLo plNy plOk secOk rwSz rwPos get_rwPos rwFind rwOwn plRow rwRec plSz plPos get_plPos plFind plOwn get_plRow get_plN plAt get_atBar get_monId get_sG get_plE plWord
class PlaneFacts : Prop where
  few : (((2 : ℕ) * nSt) < (65536 : ℕ))
theorem rwRag : Rag rwSz rwPos rwFind rwOwn ((nPl ) * nSt) := by rag rwPos.eq rwFind.eq rwOwn.eq
theorem plRag : Rag plSz plPos plFind plOwn (nPl ) := by rag plPos.eq plFind.eq plOwn.eq

end
end RW
end
section -- N.Tail
















namespace RW
noncomputable section
setup
open Numerics
equations mAmp mGen mTy mCol mDiag mCnt mBand mFac mVal mPair mSmall get_mThr mRow mSlot mWt mMass mSum vKap vThe fMean fRate fRateOk fTail fPort fPlain qLet
class TailFacts : Prop where
  rates : (((zReg (3 : ℕ)) = (256 : ℕ)) ∧ (((zReg (4 : ℕ)) = (256 : ℕ)) ∧ (((nL) ≤ (500 : ℕ)) ∧ (∀ l : ℕ, l < (9 : ℕ) → (((0 : ℝ) < (dAl l (0 : ℕ))) ∧ ((((zTail (hZs l)) * (dAl l (0 : ℕ))) ≤ (0.85 : ℝ)) ∧ (((0 : ℝ) < (dAl l (1 : ℕ))) ∧ ((dAl l (1 : ℕ)) ≤ (4 : ℝ)))))))))
  frobs : (∀ i : ℕ, i < (nFact) → (((fKind i) < (2 : ℕ)) ∨ ((∀ a : ℕ, a < (4 : ℕ) → (∀ b : ℕ, b < (4 : ℕ) → ((fRateOk i a b) = (0 : ℕ)))) ∧ (((fPlain (fF i)) = (0 : ℕ)) ∧ (((fPlain (fG i)) = (0 : ℕ)) ∧ (((∑ t ∈ Finset.range (4 : ℕ), (if ((fLet i) = (qLet t)) then (1 : ℕ) else (0 : ℕ))) ≠ (0 : ℕ)) ∧ ((fKind i) < (5 : ℕ))))))))


end
end RW
end
section -- N.Win




namespace RW
noncomputable section
setup
open Numerics
equations lamR alR ghC ghA ghB hasLeg cco nbr bitPos mPos pfT wT wCut wIn wLo wSrc wSol wGh wNb wFlat wBump wSite wOk wA wB wFF wPow wF rSub scSub wKidOk wTree
class WinFacts : Prop where
  ghosts : (∀ t : ℕ, t < (8192 : ℕ) → ((((ghC (t - (1 : ℕ))) * (268435456 : ℝ)) ≤ (Nat.cast (ghA t) : ℝ)) ∧ (((ghB t) = (0 : ℕ)) ∨ ((Nat.cast (ghB t) : ℝ) ≤ (((ghC (t - (1 : ℕ))) * (lamR * ((Nat.cast (t - (1 : ℕ)) : ℝ) / (4096 : ℝ)))) * (268435456 : ℝ))))))
  wins : (∀ n : ℕ, n < (nWin) → ((wOk n) = (0 : ℕ)))
  trees : (∀ n : ℕ, n < (nTree) → ((wTree n) = (0 : ℕ)))


end
end RW
end
section -- N.Cell





namespace RW
noncomputable section
setup
open Numerics
equations fSink fEasy vGeo vMeet fOk pEnd0 pEnd1 pSrc pTgt pLet pN pNice pOk pLeg pConv pFrom pInto pCore vDom ceWord coWord ceInst ceOk coInst ceC coC sqStep sqTerm sqC2 sqC3 sqC4 sqC5
class CellFacts : Prop where
  facts : (∀ i : ℕ, i < (nFact) → ((fOk i) = (0 : ℕ)))
  unit : (((vTh (0 : ℕ)) = (0 : ℕ)) ∧ (((vTilt (0 : ℕ)) = (0 : ℕ)) ∧ ((∀ c : ℕ, c < (32 : ℕ) → ((vSec (1 : ℕ) c) = (1 : ℝ))) ∧ ((0 : ℝ) ≤ (dBeta)))))
  cells : (∀ c : ℕ, c < (nCell) → ((ceOk c) = (0 : ℕ)))
  cors : (∀ c : ℕ, c < (nCor) → (∀ j : ℕ, j < (5 : ℕ) → ((coInst c j) = (0 : ℕ))))
  square : ((∀ u : ℕ, u < (2 : ℕ) → (∀ v : ℕ, v < (2 : ℕ) → (((sqTerm u v (0 : ℕ) (3 : ℕ) (3 : ℕ) (0 : ℕ)) = (0 : ℕ)) ∧ (((sqTerm u v (1 : ℕ) (7 : ℕ) (10 : ℕ) (0 : ℕ)) = (0 : ℕ)) ∧ (((sqTerm u v (2 : ℕ) (6 : ℕ) (11 : ℕ) (0 : ℕ)) = (0 : ℕ)) ∧ ((sqTerm u v (3 : ℕ) (6 : ℕ) (4 : ℕ) (10 : ℕ)) = (0 : ℕ))))))) ∧ ((∀ u : ℕ, u < (2 : ℕ) → ((fSink (sqK u) u (fF (sqK u)) (fG (sqK u))) = (0 : ℕ))) ∧ ((((fG (sqK (0 : ℕ))) / (4096 : ℕ)) = (1 : ℕ)) ∧ (((fG (sqK (1 : ℕ))) < (nNice)) ∧ (((((sqC5 (0 : ℕ) (0 : ℕ) (2 : ℕ))) + ((sqC5 (0 : ℕ) (1 : ℕ) (2 : ℕ)))) + ((((2 : ℝ) * (dBeta)) * (sqC5 (1 : ℕ) (1 : ℕ) (2 : ℕ))))) ≤ (dTail (0 : ℕ)))))))


end
end RW
end
section -- N.Kr













namespace RW
noncomputable section
setup
open Numerics
equations krInt krCo krVal krTabR krPowR feVal feCo feTabR krTab feTab krPow krLgR krLg feLgR feLg lFarR lFar krGap krDamp krMax get_uI get_uJ get_feLg get_krMax krLog get_krTab get_feTab get_krPow krWord get_plLen plStart plCols jbPair get_jbPl get_plFirst jbLen jbCol jbSide jbHalf jbOk
class KrFacts : Prop where
  krTab_ : (∀ p : ℕ, p < (262144 : ℕ) → ((fixOk (krTab p) (krTabR p)) = (0 : ℕ)))
  feTab_ : (∀ p : ℕ, p < (64 : ℕ) → ((fixOk (feTab p) (feTabR p)) = (0 : ℕ)))
  krPow_ : (∀ p : ℕ, p < (64 : ℕ) → ((fixOk (krPow p) (krPowR p)) = (0 : ℕ)))
  krLg_ : (∀ i : ℕ, i < (64 : ℕ) → (∀ j : ℕ, j < (64 : ℕ) → (∀ r : ℕ, r < (64 : ℕ) → ((krLgR i j r) ≤ (nPw (krLg i j r))))))
  feLg_ : (∀ f : ℕ, f < (4 : ℕ) → (∀ g : ℕ, g < (4 : ℕ) → ((feLgR f g) ≤ (nPw (feLg f g)))))
  lFar_ : (∀ n : ℕ, n < (128 : ℕ) → ((lFarR n) ≤ (nPw (lFar n))))
  sizes : (((lSig) ≤ (4096 : ℕ)) ∧ (((hReg (8 : ℕ)) ≤ (dCut (3 : ℕ) (0 : ℕ))) ∧ (((plPos (nPl)) < (268435456 : ℕ)) ∧ ((plFirst (0 : ℕ)) ≤ (nPl)))))


end
end RW
end
section -- N.Tab















namespace RW
noncomputable section
setup
open Numerics
equations get_rwRec get_plOwn get_atX get_atN get_atL1 get_sX get_eLog get_nBig get_krDamp get_nLg get_nUp get_lRho get_wZ get_symOf get_plOf get_wCan get_zSign get_atS get_grN get_grW get_wOrb get_cMul2 get_jbLo get_jbW get_fPort get_fmN get_fKind get_secN rowScope


end
end RW
end
section -- N.Ker










namespace RW
noncomputable section
setup
open Numerics
equations kerX kerS kerV kerW cNorm cSeed cStep cRoot cDiv


end
end RW
end
section -- N.Job















namespace RW
noncomputable section
setup
open Numerics
equations get_colE get_atDen jobScope jobsOk fNorm
class JobFacts : Prop where
  jobs : (∀ t : ℕ, t < (nGram) → ((jobScope (dGram t (0 : ℕ)) (dGram t (1 : ℕ)) (dGram t (2 : ℕ))) = (0 : ℕ)))
  norms : (∀ i : ℕ, i < (nFact) → (((1 : ℕ) < (fKind i)) ∨ (((fEasy i) = (0 : ℕ)) ∨ (∀ o : ℕ, o < (if ((fLet i) = (1 : ℕ)) then (1 : ℕ) else (3 : ℕ)) → ((fNorm i o) = (0 : ℕ))))))


end
end RW
end
section -- N.Aut





namespace RW
noncomputable section
setup
open Numerics
equations roK pfOk mSub roleOk shiftOk egMask egC egC2 egF egZ egM kapR caB caM lpOk legOk goodOk edgeOk lvQ dfOk lyEnds lyOk rootG nJn jnOk rootOk exitOk halfOk
class AutFacts : Prop where
  layers : (∀ l : ℕ, l < (nLayer) → ((lyOk l) = (0 : ℕ)))
  half : ((halfOk (dHalf (0 : ℕ)) (dHalf (1 : ℕ)) (dHalf (2 : ℕ)) (dHalf (3 : ℕ)) (dHalf (4 : ℕ)) (dHalf (5 : ℕ))) = (0 : ℕ))


end
end RW
end
section -- N.Plan





namespace RW
noncomputable section
setup
open Numerics
equations rMap rStep ndInv ndKap upOk rJoin ndOk area mdA massR srcOk mdInv mdSide mdOk caOk mdIn mdTm mdWt cvOk caseScope
class PlanFacts : Prop where
  cases : (∀ c : ℕ, c < (nCase) → ((caOk c) = (0 : ℕ)))
  cover : (∀ a : ℕ, a < (1000 : ℕ) → (((kOf a) < (999 : ℕ)) ∧ (((cvOk (1 : ℕ) a (kOf a)) = (0 : ℕ)) ∧ (((cvOk (1 : ℕ) a ((kOf a) + (1 : ℕ))) = (0 : ℕ)) ∧ (∀ b : ℕ, b < (1000 : ℕ) → (if ((kOf a) ≤ b) then ((¬((kOf b) ≤ a)) ∨ ((cvOk (0 : ℕ) a b) = (0 : ℕ))) else ((kOf b) ≤ a)))))))
  sums : (∀ i : ℕ, i < ((nCase) * (5 : ℕ)) → ((caseScope (i / (5 : ℕ)) (i % (5 : ℕ))) = (0 : ℕ)))
  total : ((((1.001 : ℝ) * (∑ c ∈ Finset.range (nCase), (∑ j ∈ Finset.range (5 : ℕ), (dCase c j))))) ≤ (dTail (1 : ℕ)))
equations caseScope.ndG

end
end RW
end
section -- N.End




namespace RW
noncomputable section
setup
open Numerics
equations 
class EndFacts : Prop where
  lower : (((4292525669335416732 : ℝ) / (1000000000000000000 : ℝ)) ≤ (((64 : ℝ) / (15 : ℝ)) * (((dValue (0 : ℕ)) + (dValue (1 : ℕ))) - ((((dValue (2 : ℕ)) + (dTail (0 : ℕ))) + (dTail (1 : ℕ))) + (0.0000000000000000000002 : ℝ)))))
  upper : ((((64 : ℝ) / (15 : ℝ)) * (((dValue (0 : ℕ)) + (dValue (1 : ℕ))) + ((((dValue (2 : ℕ)) + (dTail (0 : ℕ))) + (dTail (1 : ℕ))) + (0.0000000000000000000002 : ℝ)))) ≤ ((4292525713795542310 : ℝ) / (1000000000000000000 : ℝ)))


end
end RW
end
section -- N.All






… (28 more lines like those above)

namespace RW
theorem facts_ok {p : Prop} (h : ∀ [GenFacts] [IdxFacts] [RadFacts] [CstFacts] [FixFacts] [HlFacts] [StaticFacts] [TopFacts] [SqFacts] [CorFacts] [ValFacts] [ResFacts] [SymFacts] [StaFacts] [BoxFacts] [WtsFacts] [YlistFacts] [ViewFacts] [LiftFacts] [PlaneFacts] [TailFacts] [WinFacts] [CellFacts] [KrFacts] [JobFacts] [AutFacts] [PlanFacts] [EndFacts], 1 / 10 ^ 9 < Chance.law.real {d | Passes d} → p) : Facts → p :=
  And.rec fun Gen0 => And.rec fun Gen1 => And.rec fun Gen2 => And.rec fun Gen3 => And.rec fun Gen4 => And.rec fun Gen5 => And.rec fun Gen6 => And.rec fun Gen7 => And.rec fun Gen8 => And.rec fun Gen9 => And.rec fun Gen10 => And.rec fun Idx0 => And.rec fun Idx1 => And.rec fun Idx2 => And.rec fun Rad0 => And.rec fun Cst0 => And.rec fun Cst1 => And.rec fun Fix0 => And.rec fun Hl0 => And.rec fun Hl1 => And.rec fun Hl2 => And.rec fun Static0 => And.rec fun Static1 => And.rec fun Static2 => And.rec fun Static3 => And.rec fun Top0 => And.rec fun Top1 => And.rec fun Top2 => And.rec fun Top3 => And.rec  … (2465 more characters)

end RW
end
section -- T.Alg
skip_all "AddGroupSeminormClass.map_neg_eq_map AddLeftCancelMonoid.add_eq_zero AddRightCancelMonoid.add_eq_zero AffineBasis.linear_combination_coord_eq_self AffineBasis.sum_coord_apply_eq_one Algebra.algebraMap_self Algebra.ofId_self BooleanRing.mul_add_mul EmbeddingLike.map_eq_zero_iff Finset.diag_mem_sym2_mem_iff Finset.forall_mem_const Finset.forall_mem_not_eq Finset.forall_mem_not_eq' Finset.insert_eq_of_mem Finset.sum_boole Finset.sum_const Finset.sum_dite_eq Finset.sum_dite_eq' Finset.sum_dite_irrel Finset.sum_ite_eq Finset.sum_ite_eq' Finset.sum_ite_irrel Finset.sum_ite_mem Finset.sum_i … (16743 more characters)

/-! The polynomial superalgebra `𝒜` with variables `y leg component`. -/
namespace RW
noncomputable section
open Finset

abbrev Site := ℤ × ℤ
inductive Leg | site (x : Site) (d : Fin 4) | phi (x : Site) | aux (k : ℕ) deriving DecidableEq, Inhabited
inductive Cp | a | b | c | d deriving DecidableEq, Inhabited
shortcut Nonempty Leg, Nonempty Cp

namespace Cp
instance : Fintype Cp := ⟨{a, b, c, d}, fun μ => by cases μ <;> simp⟩
lemma sum {M} [AddCommMonoid M] (f : Cp → M) : ∑ μ, f μ = f a + (f b + (f c + f d)) := by
  simp [show (univ : Finset Cp) = {a, b, c, d} from rfl]
lemma all {P : Cp → Prop} : (∀ μ, P μ) ↔ P a ∧ P b ∧ P c ∧ P d :=
  ⟨fun h => by simp [h], fun h μ => by cases μ <;> simp [h]⟩
@[simp] lemma card : Fintype.card Cp = 4 := rfl
def sg : Cp → ℂ | a | b => 1 | c | d => -1
def sgn : Cp → Cp → ℂ | a | b => fun _ => 1 | c | d => sg
def bar : Cp → Cp | a => b | b => a | c => d | d => c
def eta : Cp → ℂ | a | b | d => 1 | c => -1
simp_eqns sg sgn bar eta
def gm (μ ν : Cp) : ℂ := if ν = μ.bar then μ.eta else 0
@[simp] lemma bar_bar (μ : Cp) : μ.bar.bar = μ := by cases μ <;> rfl
@[simp] lemma sg_sq (μ : Cp) : μ.sg * μ.sg = 1 := by cases μ <;> simp
@[simp] lemma sgn_sq (μ ν : Cp) : μ.sgn ν * μ.sgn ν = 1 := by cases μ <;> simp
lemma sgn_comm : ∀ μ ν : Cp, μ.sgn ν = ν.sgn μ := by simp [all]
lemma gm_comm : ∀ μ ν : Cp, gm ν μ = μ.sgn ν * gm μ ν := by simp [all, gm]
end Cp

inductive SRel : FreeAlgebra ℂ (Leg × Cp) → FreeAlgebra ℂ (Leg × Cp) → Prop
  | mk (v w : Leg × Cp) : SRel (.ι ℂ v * .ι ℂ w) (v.2.sgn w.2 • (.ι ℂ w * .ι ℂ v))

def 𝒜 := RingQuot SRel
instance : Ring 𝒜 := inferInstanceAs (Ring (RingQuot SRel))
instance : Algebra ℂ 𝒜 := inferInstanceAs (Algebra ℂ (RingQuot SRel))
shortcut Semiring 𝒜, NonAssocSemiring 𝒜, NonUnitalNonAssocSemiring 𝒜, AddCommGroup 𝒜, AddCommMonoid 𝒜, AddMonoid 𝒜,
  AddZeroClass 𝒜, Monoid 𝒜, Semigroup 𝒜, MulOneClass 𝒜, MulZeroClass 𝒜, Add 𝒜, Mul 𝒜, Zero 𝒜, One 𝒜, Module ℂ 𝒜,
  DistribSMul ℂ 𝒜, SMulZeroClass ℂ 𝒜, MulAction ℂ 𝒜, SMul ℂ 𝒜, IsScalarTower ℂ 𝒜 𝒜, SMulCommClass ℂ 𝒜 𝒜,
  IsLeftCancelAdd 𝒜, IsRightCancelAdd 𝒜, Module.IsTorsionFree ℂ 𝒜, Nonempty 𝒜

def mkA : FreeAlgebra ℂ (Leg × Cp) →ₐ[ℂ] 𝒜 := RingQuot.mkAlgHom ℂ SRel
def y (i : Leg) (μ : Cp) : 𝒜 := mkA (.ι ℂ (i, μ))

lemma y_comm (i j μ ν) : y i μ * y j ν = μ.sgn ν • (y j ν * y i μ) := by
  have : mkA _ = mkA _ := RingQuot.mkAlgHom_rel ℂ (SRel.mk (i, μ) (j, ν))
  --> this : mkA (FreeAlgebra.ι ℂ (i, μ) * FreeAlgebra.ι ℂ (j, ν)) = mkA ((i, μ).2.sgn (j, ν).2 • (FreeAlgebra.ι ℂ (j, ν) * FreeAlgebra.ι ℂ (i, μ)))
  simpa [y] using this

lemma exists_lift {R : Type} [Semiring R] [Algebra ℂ R] (F : Leg → Cp → R)
    (h : ∀ i j μ ν, F i μ * F j ν = μ.sgn ν • (F j ν * F i μ)) : ∃ φ : 𝒜 →ₐ[ℂ] R, ∀ i μ, φ (y i μ) = F i μ :=
  ⟨RingQuot.liftAlgHom ℂ ⟨FreeAlgebra.lift ℂ fun v => F v.1 v.2, by rintro _ _ ⟨v, w⟩; /-> v w : Leg × Cp  ⊢ ((FreeAlgebra.lift ℂ) fun v => F v.1 v.2) (FreeAlgebra.ι ℂ v * FreeAlgebra.ι ℂ w) = ((FreeAlgebra.lift ℂ) fun v => F v.1 v.2) (v.2.sgn w.2 • (FreeAlgebra.ι ℂ w * FreeAlgebra.ι ℂ v)) -/ simpa using h ..⟩,
    fun i μ => (RingQuot.liftAlgHom_mkAlgHom_apply ..).trans (by simp)⟩

def lift {R : Type} [Semiring R] [Algebra ℂ R] (F : Leg → Cp → R) (h) := (exists_lift F h).choose
@[simp] lemma lift_y {R : Type} [Semiring R] [Algebra ℂ R] (F : Leg → Cp → R) (h i μ) :
    lift F h (y i μ) = F i μ := (exists_lift F h).choose_spec i μ

/-- The polynomials in the legs `S`. -/
def Sup (S : Set Leg) : Subalgebra ℂ 𝒜 := Algebra.adjoin ℂ {f | ∃ i ∈ S, ∃ μ, f = y i μ}

variable {S T : Set Leg} {f g : 𝒜} {i j : Leg} {μ ν o : Cp}

lemma y_mem (h : i ∈ S) : y i μ ∈ Sup S := Algebra.subset_adjoin ⟨i, h, μ, rfl⟩

lemma Sup.mono (hf : f ∈ Sup S) (h : S ⊆ T) : f ∈ Sup T :=
  Algebra.adjoin_le (by rintro _ ⟨i, hi, μ, rfl⟩; exact y_mem (h hi)) hf

@[simp] lemma Sup.univ (f : 𝒜) : f ∈ Sup .univ := by
  obtain ⟨f, rfl⟩ : ∃ g, mkA g = f := RingQuot.mkAlgHom_surjective ℂ SRel f
  --> ⊢ mkA f ∈ Sup Set.univ
  induction f with
  --> r✝ : ℂ  ⊢ mkA ((algebraMap ℂ (FreeAlgebra ℂ (Leg × Cp))) r✝) ∈ Sup Set.univ
  | grade0 => simp
  --> v : Leg × Cp  ⊢ mkA (FreeAlgebra.ι ℂ v) ∈ Sup Set.univ
  | grade1 v => exact y_mem trivial
  --> a : mkA a✝ ∈ Sup Set.univ;  b : mkA b✝ ∈ Sup Set.univ  ⊢ mkA (a✝ * b✝) ∈ Sup Set.univ
  | mul _ _ a b => simpa using mul_mem a b
  --> a : mkA a✝ ∈ Sup Set.univ;  b : mkA b✝ ∈ Sup Set.univ  ⊢ mkA (a✝ + b✝) ∈ Sup Set.univ
  | add _ _ a b => simpa using add_mem a b

attribute [irreducible] 𝒜 y lift
attribute [local simp] mul_add add_mul mul_assoc smul_smul

@[elab_as_elim] lemma Sup.ind {P : ∀ f ∈ Sup S, Prop} (one : P 1 (one_mem _))
    (lin : ∀ (c : ℂ) f g {hf hg}, P f hf → P g hg → P (c • f + g) (add_mem (Subalgebra.smul_mem _ hf c) hg))
    (mul : ∀ i μ f (hi : i ∈ S) hf, P f hf → P (y i μ * f) (mul_mem (y_mem hi) hf)) {f} (hf : f ∈ Sup S) :
    P f hf := by
  have z : P 0 (zero_mem _) := by simpa using lin (-1) _ _ one one
  --> z : P 0 ⋯
  suffices ∀ g hg, P g hg → P (f * g) (mul_mem hf hg) by simpa using this _ _ one
  induction hf using Algebra.adjoin_induction with intro g hg h
  --> a : x✝ ∈ {f | ∃ i ∈ S, ∃ μ, f = y i μ};  g : 𝒜;  hg : g ∈ Sup S;  h : P g hg  ⊢ P (x✝ * g) ⋯
  | mem _ a => obtain ⟨i, hi, μ, rfl⟩ := a; /-> i : Leg;  hi : i ∈ S;  μ : Cp  ⊢ P (y i μ * g) ⋯ -/ exact mul _ _ _ hi _ h
  --> c : ℂ;  g : 𝒜;  hg : g ∈ Sup S;  h : P g hg  ⊢ P ((algebraMap ℂ 𝒜) c * g) ⋯
  | algebraMap c => simpa [Algebra.smul_def] using lin c _ _ h z
  --> hx✝ : x✝ ∈ Algebra.adjoin ℂ {f | ∃ i ∈ S, ∃ μ, f = y i μ}
  --> hy✝ : y✝ ∈ Algebra.adjoin ℂ {f | ∃ i ∈ S, ∃ μ, f = y i μ}
  --> a : ∀ (g : 𝒜) (hg : g ∈ Sup S), P g hg → P (x✝ * g) ⋯
  --> b : ∀ (g : 𝒜) (hg : g ∈ Sup S), P g hg → P (y✝ * g) ⋯;  g : 𝒜;  hg : g ∈ Sup S;  h : P g hg
  --> ⊢ P ((x✝ + y✝) * g) ⋯
  | add _ _ _ _ a b => simpa using lin 1 _ _ (a _ _ h) (b _ _ h)
  --> hx✝ : x✝ ∈ Algebra.adjoin ℂ {f | ∃ i ∈ S, ∃ μ, f = y i μ}
  --> hy✝ : y✝ ∈ Algebra.adjoin ℂ {f | ∃ i ∈ S, ∃ μ, f = y i μ}
  --> a : ∀ (g : 𝒜) (hg : g ∈ Sup S), P g hg → P (x✝ * g) ⋯
  --> b : ∀ (g : 𝒜) (hg : g ∈ Sup S), P g hg → P (y✝ * g) ⋯;  g : 𝒜;  hg : g ∈ Sup S;  h : P g hg
  --> ⊢ P (x✝ * y✝ * g) ⋯
  | mul _ _ _ _ a b => simpa using a _ _ (b _ _ h)

@[elab_as_elim, induction_eliminator] lemma 𝒜.ind {P : 𝒜 → Prop} (one : P 1)
    (lin : ∀ (c : ℂ) f g, P f → P g → P (c • f + g)) (mul : ∀ i μ f, P f → P (y i μ * f)) (f) : P f :=
  Sup.ind (P := fun f _ => P f) one (fun c f g _ _ => lin c f g) (fun i μ f _ _ => mul i μ f) (Sup.univ f)

lemma y_lcomm (i j μ ν f) : y i μ * (y j ν * f) = μ.sgn ν • (y j ν * (y i μ * f)) := by
  simpa using congr($(y_comm i j μ ν) * f)

lemma Sup.map (hf : f ∈ Sup S) (φ : 𝒜 →ₐ[ℂ] 𝒜) (h : ∀ i ∈ S, ∀ μ, φ (y i μ) ∈ Sup T) : φ f ∈ Sup T :=
  Algebra.adjoin_le (S := (Sup T).comap φ) (by rintro _ ⟨i, hi, μ, rfl⟩; exact h i hi μ) hf

lemma Sup.eq {R} [Semiring R] [Algebra ℂ R] (hf : f ∈ Sup S) (φ ψ : 𝒜 →ₐ[ℂ] R)
    (h : ∀ i ∈ S, ∀ μ, φ (y i μ) = ψ (y i μ)) : φ f = ψ f := by
  induction hf using Sup.ind <;> simp [*]

/-- The constant term. -/
def ct : 𝒜 →ₐ[ℂ] ℂ := lift 0 (by simp)
@[simp] lemma ct_y : ct (y i μ) = 0 := lift_y ..

instance : Nontrivial 𝒜 := ct.toRingHom.domain_nontrivial

lemma Sup.empty (hf : f ∈ Sup ∅) : ct f • 1 = f := by
  simpa [Algebra.smul_def] using Sup.eq hf ((Algebra.ofId ℂ 𝒜).comp ct) (.id ℂ _) (by simp)

def scale (s : Cp → ℂ) : 𝒜 →ₐ[ℂ] 𝒜 := lift (fun i μ => s μ • y i μ) fun i j μ ν => by
  --> ⊢ s μ • y i μ * s ν • y j ν = μ.sgn ν • (s ν • y j ν * s μ • y i μ)
  simp [y_comm i j]; /-> ⊢ (s ν * (s μ * μ.sgn ν)) • (y j ν * y i μ) = (μ.sgn ν * (s μ * s ν)) • (y j ν * y i μ) -/ module
@[simp] lemma scale_y (s) : scale s (y i μ) = s μ • y i μ := lift_y ..
@[simp] lemma scale_one : scale (fun _ => 1) f = f := by induction f <;> simp [*]
lemma scale_comm (s t) : scale s (scale t f) = scale t (scale s f) := by
  induction f <;> simp [*]; /-> i✝ : Leg;  μ✝ : Cp;  a✝ : (scale s) ((scale t) f✝) = (scale t) ((scale s) f✝)  ⊢ (t μ✝ * s μ✝) • (y i✝ μ✝ * (scale t) ((scale s) f✝)) = (s μ✝ * t μ✝) • (y i✝ μ✝ * (scale t) ((scale s) f✝)) -/ module
lemma Sup.scale (hf : f ∈ Sup S) (s) : scale s f ∈ Sup S :=
  Sup.map hf _ fun i h μ => by simp [Subalgebra.smul_mem, y_mem h]

notation "par" => scale Cp.sg
@[simp] lemma par_par : par (par f) = f := by induction f <;> simp [*]

lemma mul_y (f i μ) : f * y i μ = y i μ * scale μ.sgn f := by
  induction f with simp [*]
  --> j : Leg;  ν : Cp;  a✝ : f✝ * y i μ = y i μ * (scale μ.sgn) f✝
  --> ⊢ y j ν * (y i μ * (scale μ.sgn) f✝) = μ.sgn ν • (y i μ * (y j ν * (scale μ.sgn) f✝))
  | mul j ν => rw [y_lcomm, Cp.sgn_comm]

lemma scale_of_par (h : par f = μ.sg • f) : scale ν.sgn f = μ.sgn ν • f := by
  rw [Cp.sgn_comm]; /-> ⊢ (scale ν.sgn) f = ν.sgn μ • f -/ cases ν <;> simp [h]

lemma comm_of_par (h : par f = μ.sg • f) (g) : f * g = scale μ.sgn g * f := by
  induction g with
  --> j : Leg;  ν : Cp;  ih : f * g = (scale μ.sgn) g * f
  --> ⊢ f * (y j ν * g) = (scale μ.sgn) (y j ν * g) * f
  | mul j ν g ih => rw [← mul_assoc, mul_y, scale_of_par h]; /-> ⊢ y j ν * μ.sgn ν • f * g = (scale μ.sgn) (y j ν * g) * f -/ simp [ih]
  | _ => simp [*]

lemma comm_of_even (h : par f = f) (g) : f * g = g * f := by
  simpa using comm_of_par (μ := .a) (by simpa) g

def hom (F : Leg → Cp → 𝒜) (h : ∀ i μ, par (F i μ) = μ.sg • F i μ) : 𝒜 →ₐ[ℂ] 𝒜 :=
  lift F fun i j μ ν => by rw [comm_of_par (h i μ), scale_of_par (h j ν), Cp.sgn_comm]; /-> ⊢ μ.sgn ν • F j ν * F i μ = μ.sgn ν • (F j ν * F i μ) -/ simp
@[simp] lemma hom_y (F h) : hom F h (y i μ) = F i μ := lift_y ..

/-- Linear substitution of legs. -/
def subst (M : Leg → Leg →₀ ℂ) : 𝒜 →ₐ[ℂ] 𝒜 := hom (fun i μ => (M i).linearCombination ℂ (y · μ)) fun i μ => by
  --> ⊢ par ((Finsupp.linearCombination ℂ fun x => y x μ) (M i)) = μ.sg • (Finsupp.linearCombination ℂ fun x => y x μ) (M i)
  induction M i using Finsupp.induction_linear <;> simp [*, mul_comm]
@[simp] lemma subst_y (M) : subst M (y i μ) = (M i).linearCombination ℂ (y · μ) := hom_y ..

def ren (r : Leg → Leg) := subst fun i => .single (r i) 1
@[simp] lemma ren_y (r) : ren r (y i μ) = y (r i) μ := by simp [ren]
@[simp] lemma ren_ren (r s) : ren r (ren s f) = ren (fun i => r (s i)) f := by induction f <;> simp [*]
@[simp] lemma ct_subst (M) : ct (subst M f) = ct f := by
  induction f <;> simp [*, Finsupp.linearCombination_apply, Finsupp.sum]
@[simp] lemma ct_ren (r) : ct (ren r f) = ct f := ct_subst _
@[simp] lemma ct_scale (s) : ct (scale s f) = ct f := by induction f <;> simp [*]
lemma scale_subst (s M) : scale s (subst M f) = subst M (scale s f) :=
  Sup.eq (Sup.univ f) ((scale s).comp _) ((subst M).comp _) fun i _ μ => by
    --> ⊢ ((scale s).comp (subst M)) (y i μ) = ((subst M).comp (scale s)) (y i μ)
    simp; /-> ⊢ (scale s) ((Finsupp.linearCombination ℂ fun x => y x μ) (M i)) = s μ • (Finsupp.linearCombination ℂ fun x => y x μ) (M i) -/ induction M i using Finsupp.induction_linear <;> simp [*, mul_comm]
lemma Sup.ren (hf : f ∈ Sup S) {r} (h : ∀ i ∈ S, r i ∈ T) : ren r f ∈ Sup T :=
  Sup.map hf _ fun i hi μ => by simp [y_mem (h i hi)]

lemma exists_der (o : Cp) (u : Leg → Cp → 𝒜) (h : ∀ i μ, par (u i μ) = (o.sg * μ.sg) • u i μ) :
    ∃ D : 𝒜 →ₗ[ℂ] 𝒜, D 1 = 0 ∧ (∀ i μ, D (y i μ) = u i μ) ∧ ∀ f g, D (f * g) = D f * g + scale o.sgn f * D g := by
  have hu (i j μ ν) : u i μ * y j ν = (ν.sgn o * ν.sgn μ) • (y j ν * u i μ) := by
    rw [mul_y]; /-> ⊢ y j ν * (scale ν.sgn) (u i μ) = (ν.sgn o * ν.sgn μ) • (y j ν * u i μ) -/ cases ν <;> simp [h]
  obtain ⟨φ, hφ⟩ := exists_lift (fun i μ => !![o.sgn μ • y i μ, u i μ; 0, y i μ]) fun i j μ ν => by
    --> i j : Leg;  μ ν : Cp
    --> ⊢ !![o.sgn μ • y i μ, u i μ; 0, y i μ] * !![o.sgn ν • y j ν, u j ν; 0, y j ν] = μ.sgn ν • (!![o.sgn ν • y j ν, u j ν; 0, y j ν] * !![o.sgn μ • y i μ, u i μ; 0, y i μ])
    simp [hu, y_comm i j, Cp.sgn_comm _ o, Cp.sgn_comm ν μ]
    --> ⊢ (o.sgn μ * (o.sgn ν * μ.sgn ν)) • (y j ν * y i μ) = (μ.sgn ν * (o.sgn ν * o.sgn μ)) • (y j ν * y i μ) ∧ o.sgn μ • (y i μ * u j ν) + (o.sgn ν * μ.sgn ν) • (y j ν * u i μ) = (μ.sgn ν * o.sgn ν) • (y j ν * u i μ) + (μ.sgn ν * (o.sgn μ * μ.sgn ν)) • (y i μ * u j ν)
    constructor <;> match_scalars <;> grind [μ.sgn_sq ν]
  --> φ : 𝒜 →ₐ[ℂ] Matrix (Fin 2) (Fin 2) 𝒜
  --> hφ : ∀ (i : Leg) (μ : Cp), φ (y i μ) = !![o.sgn μ • y i μ, u i μ; 0, y i μ]
  have (f : 𝒜) : φ f 0 0 = scale o.sgn f ∧ φ f 1 0 = 0 ∧ φ f 1 1 = f := by
    induction f <;> simp [*, Matrix.mul_apply, -Matrix.cons_mul]
  exact ⟨Matrix.entryLinearMap ℂ 𝒜 0 1 ∘ₗ φ.toLinearMap, by simp [*, Matrix.mul_apply, add_comm]⟩

lemma exists_dv (κ : Leg → ℂ) (μ : Cp) : ∃ D : 𝒜 →ₗ[ℂ] 𝒜, D 1 = 0 ∧ (∀ j ν, D (y j ν) = (κ j * μ.gm ν) • 1) ∧
    ∀ f g, D (f * g) = D f * g + scale μ.sgn f * D g :=
  exists_der μ _ fun j => by cases μ <;> simp [Cp.all, Cp.gm]

/-- Wick contraction with the component `μ` of a field that has the covariances `κ`. -/
def dv (κ : Leg → ℂ) (μ : Cp) : 𝒜 →ₗ[ℂ] 𝒜 := (exists_dv κ μ).choose
variable {κ κ' : Leg → ℂ}
@[simp] lemma dv_one : dv κ μ 1 = 0 := (exists_dv κ μ).choose_spec.1
@[simp] lemma dv_y : dv κ μ (y j ν) = (κ j * μ.gm ν) • 1 := (exists_dv κ μ).choose_spec.2.1 ..
@[simp] lemma dv_mul : dv κ μ (f * g) = dv κ μ f * g + scale μ.sgn f * dv κ μ g := (exists_dv κ μ).choose_spec.2.2 ..

lemma dv_add : dv (κ + κ') μ f = dv κ μ f + dv κ' μ f := by induction f <;> simp [*] <;> module
lemma dv_smul (c : ℂ) : dv (c • κ) μ f = c • dv κ μ f := by induction f <;> simp [*] <;> module
@[simp] lemma dv_zero : dv 0 μ f = 0 := by simpa using dv_smul (κ := 0) 0
lemma dv_congr (hf : f ∈ Sup S) (h : ∀ i ∈ S, κ i = κ' i) : dv κ μ f = dv κ' μ f := by
  induction hf using Sup.ind <;> simp [*]
lemma dv_eq_zero (hf : f ∈ Sup S) (h : ∀ i ∈ S, κ i = 0) : dv κ μ f = 0 := (dv_congr hf h).trans dv_zero
lemma dv_sum {ι} (s : Finset ι) (κ : ι → Leg → ℂ) : dv (∑ k ∈ s, κ k) μ f = ∑ k ∈ s, dv (κ k) μ f :=
  map_sum (AddMonoidHom.mk' (dv · μ f) fun _ _ => dv_add) ..
lemma Sup.dv (hf : f ∈ Sup S) : dv κ μ f ∈ Sup S := by
  induction hf using Sup.ind <;> simp <;> mem [y_mem]
lemma dv_comm : dv κ μ (dv κ' ν f) = μ.sgn ν • dv κ' ν (dv κ μ f) := by
  induction f with simp [*]
  --> c✝ : ℂ;  a✝¹ : (dv κ μ) ((dv κ' ν) f✝) = μ.sgn ν • (dv κ' ν) ((dv κ μ) f✝)
  --> a✝ : (dv κ μ) ((dv κ' ν) g✝) = μ.sgn ν • (dv κ' ν) ((dv κ μ) g✝)
  --> ⊢ (c✝ * μ.sgn ν) • (dv κ' ν) ((dv κ μ) f✝) = (μ.sgn ν * c✝) • (dv κ' ν) ((dv κ μ) f✝)
  | lin => module
  | mul i o =>
    --> i : Leg;  o : Cp;  a✝ : (dv κ μ) ((dv κ' ν) f✝) = μ.sgn ν • (dv κ' ν) ((dv κ μ) f✝)
    --> ⊢ (κ' i * ν.gm o) • (dv κ μ) f✝ + ((ν.sgn o * (κ i * μ.gm o)) • (dv κ' ν) f✝ + (ν.sgn o * (μ.sgn ν * μ.sgn o)) • (y i o * (dv κ' ν) ((dv κ μ) f✝))) = (μ.sgn ν * (κ i * μ.gm o)) • (dv κ' ν) f✝ + ((μ.sgn ν * (μ.sgn o * (κ' i * ν.gm o))) • (dv κ μ) f✝ + (μ.sgn ν * (μ.sgn o * ν.sgn o)) • (y i o * (dv κ' ν) ((dv κ μ) f✝)))
    have : ∀ μ ν o : Cp, ν.gm o * μ.sgn o = ν.gm o * μ.sgn ν := by simp [Cp.all, Cp.gm]
    match_scalars <;> grind only [this μ ν o, this ν μ o, μ.sgn_comm ν, μ.sgn_sq ν]
lemma par_dv : par (dv κ μ f) = μ.sg • dv κ μ (par f) := by
  induction f with simp [*]
  --> c✝ : ℂ;  a✝¹ : par ((dv κ μ) f✝) = μ.sg • (dv κ μ) (par f✝)
  --> a✝ : par ((dv κ μ) g✝) = μ.sg • (dv κ μ) (par g✝)
  --> ⊢ (c✝ * μ.sg) • (dv κ μ) (par f✝) = (μ.sg * c✝) • (dv κ μ) (par f✝)
  | lin => module
  --> i : Leg;  o : Cp;  a✝ : par ((dv κ μ) f✝) = μ.sg • (dv κ μ) (par f✝)
  --> ⊢ (κ i * μ.gm o) • par f✝ + (μ.sgn o * (μ.sg * o.sg)) • (y i o * (dv κ μ) (par f✝)) = (μ.sg * (o.sg * (κ i * μ.gm o))) • par f✝ + (μ.sg * (o.sg * μ.sgn o)) • (y i o * (dv κ μ) (par f✝))
  | mul i o => cases μ <;> cases o <;> simp [Cp.gm]
@[simp] lemma dv_lin (v : Leg →₀ ℂ) :
    dv κ μ (v.linearCombination ℂ (y · ν)) = (v.linearCombination ℂ κ * μ.gm ν) • 1 := by
  induction v using Finsupp.induction_linear <;> simp [*, add_smul]
@[simp] lemma scale_lin (s) (v : Leg →₀ ℂ) :
    scale s (v.linearCombination ℂ (y · ν)) = s ν • v.linearCombination ℂ (y · ν) := by
  simpa using scale_subst (f := y default ν) s fun _ => v
lemma dv_subst (M) : dv κ μ (subst M f) = subst M (dv (fun i => (M i).linearCombination ℂ κ) μ f) := by
  induction f <;> simp [*]
lemma dv_ren (r) : dv κ μ (ren r f) = ren r (dv (fun i => κ (r i)) μ f) := by simp [ren, dv_subst]

/-- An odd map `μ ↦ c μ • t μ` of the components. -/
structure Od where
  t : Cp → Cp
  c : Cp → ℤ
  odd : ∀ μ, (t μ).sg = -μ.sg := by simp [Cp.all]
  inv : ∀ μ, t (t μ) = μ := by decide

lemma exists_Q (q : Od) : ∃ D : 𝒜 →ₗ[ℂ] 𝒜, D 1 = 0 ∧ (∀ j ν, D (y j ν) = (q.c ν : ℂ) • y j (q.t ν)) ∧
    ∀ f g, D (f * g) = D f * g + par f * D g :=
  exists_der .c _ fun j => by simp [q.odd, mul_comm]

def Od.op (q : Od) : 𝒜 →ₗ[ℂ] 𝒜 := (exists_Q q).choose
variable {q : Od}
@[simp] lemma op_one : q.op 1 = 0 := (exists_Q q).choose_spec.1
@[simp] lemma op_y : q.op (y j ν) = (q.c ν : ℂ) • y j (q.t ν) := (exists_Q q).choose_spec.2.1 ..
@[simp] lemma op_mul : q.op (f * g) = q.op f * g + par f * q.op g := (exists_Q q).choose_spec.2.2 ..
attribute [irreducible] dv Od.op ct scale hom subst Sup

@[simp] lemma ct_op : ct (q.op f) = 0 := by induction f <;> simp [*]
lemma par_op : par (q.op f) = -q.op (par f) := by induction f <;> simp [*, q.odd] <;> module
lemma Sup.op (hf : f ∈ Sup S) : q.op f ∈ Sup S := by
  induction hf using Sup.ind <;> simp <;> mem [y_mem]
lemma op_subst (M) : q.op (subst M f) = subst M (q.op f) := by
  have (v : Leg →₀ ℂ) (ν) : q.op (v.linearCombination ℂ (y · ν)) = (q.c ν : ℂ) • v.linearCombination ℂ (y · (q.t ν)) := by
    induction v using Finsupp.induction_linear <;> simp [*, mul_comm]
  induction f <;> simp [*]

/-- The four supersymmetries Q1, Q2, Q3, Q4 (numbered from 0). -/
def Q (k : Fin 4) : Od where
  t | .a => ![.c, .d, .d, .c] k | .b => ![.d, .c, .c, .d] k | .c => ![.a, .b, .b, .a] k | .d => ![.b, .a, .a, .b] k
  c | .a => ![1, 1, 0, 0] k | .b => ![0, 0, 1, 1] k | .c => ![0, -1, 0, -1] k | .d => ![1, 0, 1, 0] k
  odd := by fin_cases k <;> simp [Cp.all]
  inv := by decide +revert
@[simp] lemma Q_t (k) : (Q k).t .a = ![.c, .d, .d, .c] k ∧ (Q k).t .b = ![.d, .c, .c, .d] k ∧
    (Q k).t .c = ![.a, .b, .b, .a] k ∧ (Q k).t .d = ![.b, .a, .a, .b] k := ⟨rfl, rfl, rfl, rfl⟩
@[simp] lemma Q_c (k) : (Q k).c .a = ![1, 1, 0, 0] k ∧ (Q k).c .b = ![0, 0, 1, 1] k ∧
    (Q k).c .c = ![0, -1, 0, -1] k ∧ (Q k).c .d = ![1, 0, 1, 0] k := ⟨rfl, rfl, rfl, rfl⟩

lemma op_dv (k) : (Q k).op (dv κ μ f) = ((Q k).c μ : ℂ) • dv κ ((Q k).t μ) f + μ.sg • dv κ μ ((Q k).op f) := by
  induction f with simp [*]
  --> c✝ : ℂ
  --> a✝¹ : (Q k).op ((dv κ μ) f✝) = ↑((Q k).c μ) • (dv κ ((Q k).t μ)) f✝ + μ.sg • (dv κ μ) ((Q k).op f✝)
  --> a✝ : (Q k).op ((dv κ μ) g✝) = ↑((Q k).c μ) • (dv κ ((Q k).t μ)) g✝ + μ.sg • (dv κ μ) ((Q k).op g✝)
  --> ⊢ (c✝ * ↑((Q k).c μ)) • (dv κ ((Q k).t μ)) f✝ + (c✝ * μ.sg) • (dv κ μ) ((Q k).op f✝) + (↑((Q k).c μ) • (dv κ ((Q k).t μ)) g✝ + μ.sg • (dv κ μ) ((Q k).op g✝)) = (↑((Q k).c μ) * c✝) • (dv κ ((Q k).t μ)) f✝ + ↑((Q k).c μ) • (dv κ ((Q k).t μ)) g✝ + ((μ.sg * c✝) • (dv κ μ) ((Q k).op f✝) + μ.sg • (dv κ μ) ((Q k).op g✝))
  | lin => module
  | mul i ν =>
    --> i : Leg;  ν : Cp
    --> a✝ : (Q k).op ((dv κ μ) f✝) = ↑((Q k).c μ) • (dv κ ((Q k).t μ)) f✝ + μ.sg • (dv κ μ) ((Q k).op f✝)
    --> ⊢ (long)
    have h : ∀ μ ν, (Q k).c μ * ((Q k).t μ).gm ν + μ.sg * (Q k).c ν * μ.gm ((Q k).t ν) = 0 := by
      fin_cases k <;> simp [Cp.all, Cp.gm]
    have h2 (μ ν : Cp) : μ.sgn ((Q k).t ν) = μ.sg * μ.sgn ν := by cases μ <;> simp [Od.odd]
    have h3 : ∀ μ ν : Cp, μ.sg * ν.sg * μ.gm ν = μ.gm ν := by simp [Cp.all, Cp.gm]
    simp only [h2, Cp.sgn_comm _ ν]
    match_scalars <;> grind only [h μ ν, h3 μ ν, μ.sg_sq]

@[ext] structure Ker where
  k : Leg → Leg → ℂ
  symm : ∀ i j, k i j = k j i
instance : CoeFun Ker fun _ => Leg → Leg → ℂ := ⟨Ker.k⟩
instance : Add Ker := ⟨fun K L => ⟨K.k + L.k, fun i j => by simp [K.symm i, L.symm i]⟩⟩
variable {K L : Ker}
@[simp] lemma Ker.add_k : (K + L).k = K.k + L.k := rfl

lemma exists_heat (K : Ker) : ∃ H : 𝒜 →ₗ[ℂ] 𝒜, H 1 = 1 ∧ ∀ i μ f, H (y i μ * f) = y i μ * H f + dv (K i) μ (H f) := by
  obtain ⟨φ, hφ⟩ := exists_lift (fun i μ => LinearMap.mulLeft ℂ (y i μ) + dv (K i) μ) fun i j μ ν => by
    --> i j : Leg;  μ ν : Cp
    --> ⊢ (LinearMap.mulLeft ℂ (y i μ) + dv (K.k i) μ) * (LinearMap.mulLeft ℂ (y j ν) + dv (K.k j) ν) = μ.sgn ν • ((LinearMap.mulLeft ℂ (y j ν) + dv (K.k j) ν) * (LinearMap.mulLeft ℂ (y i μ) + dv (K.k i) μ))
    ext f
    --> f : 𝒜  ⊢ (… * …) f = (μ.sgn ν • …) f
    simp [y_lcomm i j, dv_comm (μ := μ), K.symm j, Cp.sgn_comm ν, Cp.gm_comm μ ν]
    --> ⊢ μ.sgn ν • (y j ν * (y i μ * f)) + ((K.k i j * μ.gm ν) • f + μ.sgn ν • (y j ν * (dv (K.k i) μ) f)) + (y i μ * (dv (K.k j) ν) f + μ.sgn ν • (dv (K.k j) ν) ((dv (K.k i) μ) f)) = μ.sgn ν • (y j ν * (y i μ * f)) + ((μ.sgn ν * (K.k i j * (μ.sgn ν * μ.gm ν))) • f + y i μ * (dv (K.k j) ν) f) + (μ.sgn ν • (y j ν * (dv (K.k i) μ) f) + μ.sgn ν • (dv (K.k j) ν) ((dv (K.k i) μ) f))
    match_scalars <;> grind only [μ.sgn_sq ν]
  --> φ : 𝒜 →ₐ[ℂ] 𝒜 →ₗ[ℂ] 𝒜
  --> hφ : ∀ (i : Leg) (μ : Cp), φ (y i μ) = LinearMap.mulLeft ℂ (y i μ) + dv (K.k i) μ
  exact ⟨φ.toLinearMap.flip 1, by simp [hφ]⟩

/-- Convolution with the Gaussian of covariance `K`. -/
def heat (K : Ker) : 𝒜 →ₗ[ℂ] 𝒜 := (exists_heat K).choose
@[simp] lemma heat_one : heat K 1 = 1 := (exists_heat K).choose_spec.1
@[simp] lemma heat_y_mul : heat K (y i μ * f) = y i μ * heat K f + dv (K i) μ (heat K f) :=
  (exists_heat K).choose_spec.2 ..
attribute [irreducible] heat
@[simp] lemma heat_y : heat K (y i μ) = y i μ := by simpa using heat_y_mul (f := 1)

lemma heat_dv : heat K (dv κ μ f) = dv κ μ (heat K f) := by
  induction f with simp [*]
  --> i✝ : Leg;  a✝ : (heat K) ((dv κ μ) f✝) = (dv κ μ) ((heat K) f✝)
  --> ⊢ (κ i✝ * μ.gm μ✝) • (heat K) f✝ + (μ.sgn μ✝ • (y i✝ μ✝ * (dv κ μ) ((heat K) f✝)) + μ.sgn μ✝ • (dv (K.k i✝) μ✝) ((dv κ μ) ((heat K) f✝))) = (κ i✝ * μ.gm μ✝) • (heat K) f✝ + μ.sgn μ✝ • (y i✝ μ✝ * (dv κ μ) ((heat K) f✝)) + (dv κ μ) ((dv (K.k i✝) μ✝) ((heat K) f✝))
  | mul => rw [dv_comm (μ := μ)]; /-> ⊢ … = … + μ.sgn μ✝ • (dv (K.k i✝) μ✝) ((dv κ μ) ((heat K) f✝)) -/ module
lemma heat_heat : heat K (heat L f) = heat (K + L) f := by induction f <;> simp [*, heat_dv, dv_add, add_assoc]
lemma par_heat : par (heat K f) = heat K (par f) := by induction f <;> simp [*, par_dv]
lemma op_heat (k) : (Q k).op (heat K f) = heat K ((Q k).op f) := by induction f <;> simp [*, op_dv]; module
lemma Sup.heat (hf : f ∈ Sup S) : heat K f ∈ Sup S := by
  induction hf using Sup.ind <;> simp <;> mem [y_mem, Sup.dv]
lemma heat_congr (hf : f ∈ Sup S) (h : ∀ i ∈ S, ∀ j ∈ S, K i j = L i j) : heat K f = heat L f := by
  induction hf using Sup.ind with simp [*]
  --> i : Leg;  μ : Cp;  hi : i ∈ S;  a✝ : (heat K) f = (heat L) f
  --> ⊢ (dv (K.k i) μ) ((heat L) f) = (dv (L.k i) μ) ((heat L) f)
  | mul i μ f hi hf => exact dv_congr (Sup.heat hf) (h i hi)
lemma heat_eq (hf : f ∈ Sup S) (h : ∀ i ∈ S, ∀ j ∈ S, K i j = 0) : heat K f = f := by
  induction hf using Sup.ind with simp [*]
  --> i : Leg;  μ : Cp;  hi : i ∈ S;  a✝ : (heat K) f = f  ⊢ (dv (K.k i) μ) f = 0
  | mul i μ f hi hf => exact dv_eq_zero hf (h i hi)
lemma heat_mul (hf : f ∈ Sup S) (hg : g ∈ Sup T) (h : ∀ i ∈ S, ∀ j ∈ T, K i j = 0) :
    heat K (f * g) = heat K f * heat K g := by
  induction hf using Sup.ind with simp [*]
  --> i : Leg;  μ : Cp;  hi : i ∈ S;  a✝ : (heat K) (f * g) = (heat K) f * (heat K) g
  --> ⊢ (scale μ.sgn) ((heat K) f) * (dv (K.k i) μ) ((heat K) g) = 0
  | mul i μ f hi hf => simp [dv_eq_zero (Sup.heat hg) (h i hi)]

lemma heat_lin (v : Leg →₀ ℂ) : heat K (v.linearCombination ℂ (y · μ) * f) =
    v.linearCombination ℂ (y · μ) * heat K f + dv (v.linearCombination ℂ K) μ (heat K f) := by
  induction v using Finsupp.induction_linear <;> simp [*, dv_add, dv_smul]; abel

lemma heat_subst {M : Leg → Leg →₀ ℂ} (hf : f ∈ Sup S)
    (h : ∀ i ∈ S, ∀ j ∈ S, (M j).linearCombination ℂ ((M i).linearCombination ℂ K) = L i j) :
    heat K (subst M f) = subst M (heat L f) := by
  induction hf using Sup.ind with simp [*, heat_lin]
  --> i : Leg;  μ : Cp;  hi : i ∈ S;  a✝ : (heat K) ((subst M) f) = (subst M) ((heat L) f)
  --> ⊢ (dv ((Finsupp.linearCombination ℂ K.k) (M i)) μ) ((subst M) ((heat L) f)) = (subst M) ((dv (L.k i) μ) ((heat L) f))
  | mul i μ f hi hf => rw [dv_subst, dv_congr (Sup.heat hf) (h i hi)]

lemma heat_ren {r : Leg → Leg} (hf : f ∈ Sup S) (h : ∀ i ∈ S, ∀ j ∈ S, K (r i) (r j) = L i j) :
    heat K (ren r f) = ren r (heat L f) := heat_subst hf (by simpa)

/-- Gaussian expectation. -/
def gauss (K : Ker) : 𝒜 →ₗ[ℂ] ℂ := ct.toLinearMap ∘ₗ heat K
lemma gauss_def : gauss K f = ct (heat K f) := rfl
attribute [local simp] gauss_def
@[simp] lemma gauss_one : gauss K 1 = 1 := by simp
lemma gauss_y : gauss K (y i μ * f) = gauss K (dv (K i) μ f) := by simp [heat_dv]
@[simp] lemma gauss_op (k) : gauss K ((Q k).op f) = 0 := by simp [← op_heat]
@[simp] lemma gauss_par : gauss K (par f) = gauss K f := by simp [← par_heat]
lemma gauss_congr (hf : f ∈ Sup S) (h : ∀ i ∈ S, ∀ j ∈ S, K i j = L i j) : gauss K f = gauss L f := by
  simp [heat_congr hf h]
lemma gauss_mul (hf : f ∈ Sup S) (hg : g ∈ Sup T) (h : ∀ i ∈ S, ∀ j ∈ T, K i j = 0) :
    gauss K (f * g) = gauss K f * gauss K g := by simp [heat_mul hf hg h]
lemma gauss_subst {M : Leg → Leg →₀ ℂ} (hf : f ∈ Sup S)
    (h : ∀ i ∈ S, ∀ j ∈ S, (M j).linearCombination ℂ ((M i).linearCombination ℂ K) = L i j) :
    gauss K (subst M f) = gauss L f := by simp [heat_subst hf h]
lemma gauss_ren {r : Leg → Leg} (hf : f ∈ Sup S) (h : ∀ i ∈ S, ∀ j ∈ S, K (r i) (r j) = L i j) :
    gauss K (ren r f) = gauss L f := gauss_subst hf (by simpa)
lemma gauss_heat : gauss K (heat L f) = gauss (K + L) f := by simp [heat_heat]

open Classical in
/-- Sets the legs `S` to zero. -/
def kill (S : Set Leg) := subst fun i => if i ∈ S then 0 else .single i 1
lemma kill_y [Decidable (i ∈ S)] : kill S (y i μ) = if i ∈ S then 0 else y i μ := by split <;> simp [kill, *]
lemma kill_eq (hf : f ∈ Sup T) (h : ∀ i ∈ T, i ∉ S) : kill S f = f :=
  Sup.eq hf _ (.id ℂ _) fun i hi μ => by simp [kill, h i hi]
lemma Sup.kill (hf : f ∈ Sup T) : kill S f ∈ Sup (T \ S) :=
  Sup.map hf _ fun i hi μ => by by_cases i ∈ S <;> simp [RW.kill, *, y_mem]
@[simp] lemma ct_kill : ct (kill S f) = ct f := ct_subst _
lemma kill_all (hf : f ∈ Sup S) : kill S f = ct f • 1 := by
  simpa using (Sup.empty (f := kill S f) (by simpa using Sup.kill (S := S) hf)).symm
lemma gauss_kill (hf : f ∈ Sup T) (h : ∀ i ∈ T, ∀ j ∈ T, i ∉ S → j ∉ S → K i j = L i j)
    (h0 : ∀ i ∈ T, ∀ j ∈ T, i ∈ S → L i j = 0) : gauss K (kill S f) = gauss L f :=
  gauss_subst hf fun i hi j hj => by split_ifs <;> simp [*]; /-> h✝¹ : i ∉ S;  h✝ : j ∈ S  ⊢ 0 = L.k i j -/ rw [L.symm, h0] <;> assumption

end
end RW
end
section -- T.Fock
skip_all "AddGroupSeminormClass.map_neg_eq_map AddLECancellable.add_tsub_cancel_left AddLECancellable.add_tsub_cancel_right AddLeftCancelMonoid.add_eq_zero AddRightCancelMonoid.add_eq_zero BooleanRing.mul_add_mul CompTriple.comp_eq Complex.norm_ofNat Complex.ofReal_ofNat Complex.re_ofNat EmbeddingLike.apply_eq_iff_eq EmbeddingLike.map_eq_one_iff EmbeddingLike.map_eq_zero_iff Finset.cons_eq_insert Finset.diag_mem_sym2_mem_iff Finset.erase_eq_of_notMem Finset.filter_const Finset.filter_false Finset.filter_true Finset.forall_mem_const Finset.forall_mem_not_eq Finset.forall_mem_not_eq' Finset.inse … (21420 more characters)

/-! Monomials, the Fock product, functions of the degrees of the legs, and the homotopy. -/
namespace RW
noncomputable section
setup
attribute [local simp] mul_add add_mul mul_assoc smul_smul

abbrev Var := Leg × Cp
abbrev Mon := Multiset Var
variable {S T : Set Leg} {f g f' g' : 𝒜} {i j : Leg} {μ ν : Cp} {m m' : Mon} {q q' : Od}

def Pm (f g : 𝒜) := f = g ∨ f = -g
lemma Pm.rfl : Pm f f := .inl (Eq.refl _)
lemma Pm.trans (h : Pm f g) (h' : Pm g g') : Pm f g' := by rcases h with h | h <;> rcases h' with h' | h' <;> simp [Pm, *]
lemma Pm.symm (h : Pm f g) : Pm g f := by rcases h with h | h <;> simp [Pm, *]
lemma Pm.mul (h : Pm f g) (h' : Pm f' g') : Pm (f * f') (g * g') := by
  rcases h with h | h <;> rcases h' with h' | h' <;> simp [Pm, *]
lemma Pm.smul (h : Pm f g) : ∃ u : ℂ, ‖u‖ = 1 ∧ f = u • g := by
  rcases h with h | h
  --> h : f = g
  exacts [⟨1, by simpa⟩, ⟨-1, by simpa⟩]

def word (l : List Var) := (l.map fun v => y v.1 v.2).prod
lemma word_perm {l l' : List Var} (h : l.Perm l') : Pm (word l) (word l') := by
  induction h with
  --> ⊢ Pm (word []) (word [])
  | nil => exact .rfl
  --> v : Var;  a✝ : l₁✝.Perm l₂✝;  h : Pm (word l₁✝) (word l₂✝)  ⊢ Pm (word (v :: l₁✝)) (word (v :: l₂✝))
  | cons v _ h => exact Pm.rfl.mul h
  --> v w : Var  ⊢ Pm (word (w :: v :: l✝)) (word (v :: w :: l✝))
  | swap v w => simp [word, y_lcomm w.1]; /-> ⊢ Pm (w.2.sgn v.2 • (y v.1 v.2 * (y w.1 w.2 * (List.map (fun v => y v.1 v.2) l✝).prod))) (y v.1 v.2 * (y w.1 w.2 * (List.map (fun v => y v.1 v.2) l✝).prod)) -/ cases v.2 <;> cases w.2 <;> simp [Pm]
  --> a✝¹ : l₁✝.Perm l₂✝;  a✝ : l₂✝.Perm l₃✝;  a : Pm (word l₁✝) (word l₂✝);  b : Pm (word l₂✝) (word l₃✝)
  --> ⊢ Pm (word l₁✝) (word l₃✝)
  | trans _ _ a b => exact a.trans b

@[irreducible] def mon (m : Mon) := word m.toList
@[simp] lemma mon_zero : mon 0 = 1 := by simp [mon, word]
lemma mon_add (m m') : Pm (mon (m + m')) (mon m * mon m') := by
  simpa [mon, word] using word_perm (l := (m + m').toList) (l' := m.toList ++ m'.toList)
    (by simp [← Multiset.coe_eq_coe, ← Multiset.coe_add])
lemma mon_cons (v : Var) (m) : Pm (mon (v ::ₘ m)) (y v.1 v.2 * mon m) := by simpa [mon, word] using mon_add {v} m

def On (S : Set Leg) (m : Mon) := ∀ v ∈ m, v.1 ∈ S
@[simp] lemma on_zero : On S 0 := by simp [On]
@[simp] lemma on_cons {v} : On S (v ::ₘ m) ↔ v.1 ∈ S ∧ On S m := Multiset.forall_mem_cons
@[simp] lemma on_add : On S (m + m') ↔ On S m ∧ On S m' := by simp [On, or_imp, forall_and]
lemma On.le (h : On S m) (l : m' ≤ m) : On S m' := fun v hv => h v (Multiset.mem_of_le l hv)
lemma On.erase (h : On S m) {v} : On S (m.erase v) := h.le (m.erase_le v)
lemma On.mono (h : On S m) (l : S ⊆ T) : On T m := fun v hv => l (h v hv)
lemma On.mem (h : On S m) : mon m ∈ Sup S := by
  induction m using Multiset.induction with
  --> h : On S 0  ⊢ mon 0 ∈ Sup S
  | empty => simp
  --> v : Var;  m : Multiset Var;  ih : On S m → mon m ∈ Sup S;  h : On S (v ::ₘ m)
  --> ⊢ mon (v ::ₘ m) ∈ Sup S
  | cons v m ih => simp at h; obtain ⟨u, -, e⟩ := (mon_cons v m).smul; /-> h : v.1 ∈ S ∧ On S m;  u : ℂ;  e : mon (v ::ₘ m) = u • (y v.1 v.2 * mon m) -/ mem [y_mem]

lemma Sup.span (hf : f ∈ Sup S) : f ∈ Submodule.span ℂ (mon '' {m | On S m}) := by
  induction hf using Sup.ind with
  --> ⊢ 1 ∈ Submodule.span ℂ (mon '' {m | On S m})
  | one => exact Submodule.subset_span ⟨0, by simp⟩
  --> c✝ : ℂ;  hf✝ : f✝ ∈ Sup S;  hg✝ : g✝ ∈ Sup S;  a✝¹ : f✝ ∈ Submodule.span ℂ (mon '' {m | On S m})
  --> a✝ : g✝ ∈ Submodule.span ℂ (mon '' {m | On S m})
  --> ⊢ c✝ • f✝ + g✝ ∈ Submodule.span ℂ (mon '' {m | On S m})
  | lin => mem [y_mem]
  | mul i μ f hi _ h =>
    --> i : Leg;  μ : Cp;  hi : i ∈ S;  h : f ∈ Submodule.span ℂ (mon '' {m | On S m})
    --> ⊢ y i μ * f ∈ Submodule.span ℂ (mon '' {m | On S m})
    refine (Submodule.mem_comap (f := .mulLeft ℂ (y i μ))).1 (Submodule.span_le.2 ?_ h)
    --> ⊢ mon '' {m | On S m} ⊆ ↑(Submodule.comap (LinearMap.mulLeft ℂ (y i μ)) (Submodule.span ℂ (mon '' {m | On S m})))
    rintro _ ⟨m, h, rfl⟩
    --> m : Mon;  h : m ∈ {m | On S m}
    --> ⊢ mon m ∈ ↑(Submodule.comap (LinearMap.mulLeft ℂ (y i μ)) (Submodule.span ℂ (mon '' {m | On S m})))
    obtain ⟨u, -, e⟩ := (mon_cons (i, μ) m).symm.smul
    --> u : ℂ;  e : y (i, μ).1 (i, μ).2 * mon m = u • mon ((i, μ) ::ₘ m)
    simp [e]
    --> ⊢ u • mon ((i, μ) ::ₘ m) ∈ Submodule.span ℂ (mon '' {m | On S m})
    exact Submodule.smul_mem _ _ (Submodule.subset_span ⟨_, on_cons.2 ⟨hi, h⟩, rfl⟩)

@[elab_as_elim] lemma Sup.indM {P : ∀ f ∈ Sup S, Prop} (mon : ∀ m (h : On S m), P (mon m) h.mem)
    (lin : ∀ (c : ℂ) f g {hf hg}, P f hf → P g hg → P (c • f + g) (add_mem (Subalgebra.smul_mem _ hf c) hg))
    {f} (hf : f ∈ Sup S) : P f hf := by
  have z : P 0 (zero_mem _) := by simpa using lin (-1) _ _ (mon 0 on_zero) (mon 0 on_zero)
  --> z : P 0 ⋯
  refine (Submodule.span_induction (p := fun f _ => ∃ h, P f h) ?_ ⟨_, z⟩ ?_ ?_ (Sup.span hf)).2
  --> ⊢ ∀ x ∈ RW.mon '' {m | On S m}, ∃ (h : x ∈ Sup S), P x h
  · rintro _ ⟨m, h, rfl⟩; /-> m : Mon;  h : m ∈ {m | On S m}  ⊢ ∃ (h : RW.mon m ∈ Sup S), P (RW.mon m) h -/ exact ⟨_, mon m h⟩
  --> ⊢ ∀ (x y : 𝒜), x ∈ Submodule.span ℂ (RW.mon '' {m | On S m}) → y ∈ Submodule.span ℂ (RW.mon '' {m | On S m}) → (∃ (h : x ∈ Sup S), P x h) → (∃ (h : y ∈ Sup S), P y h) → ∃ (h : x + y ∈ Sup S), P (x + y) h
  · rintro _ _ - - ⟨a, b⟩ ⟨c, d⟩; /-> a : x✝ ∈ Sup S;  b : P x✝ a;  c : y✝ ∈ Sup S;  d : P y✝ c  ⊢ ∃ (h : x✝ + y✝ ∈ Sup S), P (x✝ + y✝) h -/ exact ⟨add_mem a c, by simpa using lin 1 _ _ b d⟩
  --> ⊢ ∀ (a : ℂ), ∀ x ∈ Submodule.span ℂ (RW.mon '' {m | On S m}), (∃ (h : x ∈ Sup S), P x h) → ∃ (h : a • x ∈ Sup S), P (a • x) h
  · rintro c _ - ⟨a, b⟩; /-> c : ℂ;  a : x✝ ∈ Sup S;  b : P x✝ a  ⊢ ∃ (h : c • x✝ ∈ Sup S), P (c • x✝) h -/ exact ⟨Subalgebra.smul_mem _ a c, by simpa using lin c _ _ b z⟩

def pd (i : Leg) (μ : Cp) : 𝒜 →ₗ[ℂ] 𝒜 := μ.bar.eta • dv (Pi.single i 1) μ.bar
@[simp] lemma pd_one : pd i μ 1 = 0 := by simp [pd]
@[simp] lemma pd_y : pd i μ (y j ν) = if j = i ∧ ν = μ then 1 else 0 := by
  have : ∀ μ : Cp, μ.eta * μ.eta = 1 := by simp [Cp.all]
  by_cases j = i <;> by_cases ν = μ <;> simp [pd, Cp.gm, *]
@[simp] lemma Cp.sgn_bar : μ.bar.sgn = μ.sgn := by cases μ <;> rfl
@[simp] lemma pd_mul : pd i μ (f * g) = pd i μ f * g + scale μ.sgn f * pd i μ g := by simp [pd]
lemma Sup.pd (hf : f ∈ Sup S) : pd i μ f ∈ Sup S := Subalgebra.smul_mem _ (Sup.dv hf) _
lemma pd_eq_zero (hf : f ∈ Sup S) (h : i ∉ S) : pd i μ f = 0 := by
  simp [pd, dv_eq_zero (κ := Pi.single i 1) hf (by grind)]
lemma dv_eq_sum {J : Finset Leg} (hf : f ∈ Sup J) (κ μ) : dv κ μ f = ∑ j ∈ J, (μ.eta * κ j) • pd j μ.bar f := by
  rw [dv_congr (κ' := ∑ j ∈ J, κ j • Pi.single j 1) hf (by simp +contextual [Pi.single_apply]), dv_sum]
  --> ⊢ ∑ k ∈ J, (dv (κ k • Pi.single k 1) μ) f = ∑ j ∈ J, (μ.eta * κ j) • (pd j μ.bar) f
  cases μ <;> simp [pd, dv_smul]
lemma pd_ren {r : Leg → Leg} (hf : f ∈ Sup S) (h : ∀ j ∈ S, r j = r i → j = i) :
    pd (r i) μ (ren r f) = ren r (pd i μ f) := by
  simp only [pd, LinearMap.smul_apply, dv_ren, map_smul]; rw [dv_congr hf]; /-> ⊢ ∀ i_1 ∈ S, Pi.single (r i) 1 (r i_1) = Pi.single i 1 i_1 -/ grind
attribute [irreducible] pd

grind_pattern Cp.sgn_sq => μ.sgn ν
grind_pattern Cp.sg_sq => μ.sg
macro "modg" : tactic => `(tactic| match_scalars <;> first | ring1 | grind)

lemma y_pd_mon : y i μ * pd i μ (mon m) = (m.count (i, μ) : ℂ) • mon m := by
  induction m using Multiset.induction with
  --> ⊢ y i μ * (pd i μ) (mon 0) = ↑(Multiset.count (i, μ) 0) • mon 0
  | empty => simp
  | cons v m ih =>
    --> v : Var;  m : Multiset Var;  ih : y i μ * (pd i μ) (mon m) = ↑(Multiset.count (i, μ) m) • mon m
    --> ⊢ y i μ * (pd i μ) (mon (v ::ₘ m)) = ↑(Multiset.count (i, μ) (v ::ₘ m)) • mon (v ::ₘ m)
    obtain ⟨u, -, e⟩ := (mon_cons v m).smul
    --> u : ℂ;  e : mon (v ::ₘ m) = u • (y v.1 v.2 * mon m)
    simp [e, y_lcomm i, ih, Multiset.count_cons, Prod.ext_iff, eq_comm (a := i), eq_comm (a := μ)]
    --> ⊢ (if v.1 = i ∧ v.2 = μ then u • (y i μ * mon m) else 0) + (u * (μ.sgn v.2 * (μ.sgn v.2 * ↑(Multiset.count (i, μ) m)))) • (y v.1 v.2 * mon m) = (↑(Multiset.count (i, μ) m) * u + if v.1 = i ∧ v.2 = μ then u else 0) • (y v.1 v.2 * mon m)
    split <;> simp [*] <;> modg

lemma pd_mon (m : Mon) (i μ) : ∃ u : ℂ, ‖u‖ ≤ m.count (i, μ) ∧ pd i μ (mon m) = u • mon (m.erase (i, μ)) := by
  induction m using Multiset.induction with
  --> ⊢ ∃ u, ‖u‖ ≤ ↑(Multiset.count (i, μ) 0) ∧ (pd i μ) (mon 0) = u • mon (Multiset.erase 0 (i, μ))
  | empty => simp
  | cons v m ih =>
    --> v : Var;  m : Multiset Var
    --> ih : ∃ u, ‖u‖ ≤ ↑(Multiset.count (i, μ) m) ∧ (pd i μ) (mon m) = u • mon (m.erase (i, μ))
    --> ⊢ ∃ u, ‖u‖ ≤ ↑(Multiset.count (i, μ) (v ::ₘ m)) ∧ (pd i μ) (mon (v ::ₘ m)) = u • mon ((v ::ₘ m).erase (i, μ))
    obtain ⟨c, hc, ih⟩ := ih
    --> c : ℂ;  hc : ‖c‖ ≤ ↑(Multiset.count (i, μ) m);  ih : (pd i μ) (mon m) = c • mon (m.erase (i, μ))
    obtain ⟨u, hu, e⟩ := (mon_cons v m).smul
    --> u : ℂ;  hu : ‖u‖ = 1;  e : mon (v ::ₘ m) = u • (y v.1 v.2 * mon m)
    obtain ⟨u', hu', e'⟩ := (mon_cons v (m.erase (i, μ))).symm.smul
    --> u' : ℂ;  hu' : ‖u'‖ = 1;  e' : y v.1 v.2 * mon (m.erase (i, μ)) = u' • mon (v ::ₘ m.erase (i, μ))
    refine ⟨u * ((if v = (i, μ) then 1 else 0) + c * μ.sgn v.2 * u'), ?_, ?_⟩
    --> ⊢ ‖u * ((if v = (i, μ) then 1 else 0) + c * μ.sgn v.2 * u')‖ ≤ ↑(Multiset.count (i, μ) (v ::ₘ m))
    · have : ∀ μ ν : Cp, ‖μ.sgn ν‖ = 1 := by simp [Cp.all]
      grw [norm_mul, norm_add_le]; split <;> simp [*, add_comm, Ne.symm]; /-> h✝ : v = (i, μ)  ⊢ ‖c‖ + 1 ≤ 1 + ↑(Multiset.count (i, μ) m) -/ linarith
    --> ⊢ (pd i μ) (mon (v ::ₘ m)) = (u * ((if v = (i, μ) then 1 else 0) + c * μ.sgn v.2 * u')) • mon ((v ::ₘ m).erase (i, μ))
    · have : v.1 = i ∧ v.2 = μ ↔ v = (i, μ) := by grind
      by_cases h : (i, μ) ∈ m
      --> h : (i, μ) ∈ m
      · simp [e, ih, e', this, add_smul, Multiset.erase_cons_tail_of_mem h]; /-> ⊢ (if v = (i, μ) then u • mon m else 0) = if v = (i, μ) then u • mon (v ::ₘ m.erase (i, μ)) else 0 -/ simp +contextual [h]
      --> h : (i, μ) ∉ m
      · simp [h] at hc; /-> hc : c = 0 -/ simp +contextual [e, ih, hc, this]

lemma gauss_mon {J : Finset Leg} (h : On J m) (i μ) : ∃ u : Leg → ℂ, (∀ j, ‖u j‖ ≤ m.count (j, μ.bar)) ∧
    ∀ K, gauss K (mon ((i, μ) ::ₘ m)) = ∑ j ∈ J, u j * (K i j * gauss K (mon (m.erase (j, μ.bar)))) := by
  choose c hc e using (pd_mon m · μ.bar)
  --> c : Leg → ℂ;  hc : ∀ (x : Leg), ‖c x‖ ≤ ↑(Multiset.count (x, μ.bar) m)
  --> e : ∀ (x : Leg), (pd x μ.bar) (mon m) = c x • mon (Multiset.erase m (x, μ.bar))
  obtain ⟨u, hu, e'⟩ := (mon_cons (i, μ) m).smul
  --> u : ℂ;  hu : ‖u‖ = 1;  e' : mon ((i, μ) ::ₘ m) = u • (y (i, μ).1 (i, μ).2 * mon m)
  have : ‖μ.eta‖ = 1 := by cases μ <;> simp
  refine ⟨(u * μ.eta * c ·), by simp [*], fun K => ?_⟩
  --> K : Ker  ⊢ (gauss K) (mon ((i, μ) ::ₘ m)) = ∑ j ∈ J, (fun x => u * μ.eta * c x) j * …
  simp [e', gauss_y, dv_eq_sum h.mem, e, mul_sum, mul_left_comm]

def fac (m : Mon) : ℝ := ∏ v ∈ m.toFinset, (m.count v).factorial
lemma fac_pos (m) : 0 < fac m := by unfold fac; /-> ⊢ 0 < ∏ v ∈ Multiset.toFinset m, ↑(Multiset.count v m).factorial -/ positivity
@[simp] lemma fac_zero : fac 0 = 1 := by simp [fac]
lemma fac_cons (v m) : fac (v ::ₘ m) = (m.count v + 1) * fac m := by
  rw [fac, fac, ← prod_insert_of_eq_one_if_notMem (s := m.toFinset) (a := v) (by simp +contextual), Multiset.toFinset_cons,
    ← mul_prod_erase _ _ (mem_insert_self ..), ← mul_prod_erase _ _ (mem_insert_self ..),
    prod_congr rfl fun w h => by rw [Multiset.count_cons_of_ne (ne_of_mem_erase h)]]
  --> ⊢ ↑(Multiset.count v (v ::ₘ m)).factorial * ∏ w ∈ (insert v m.toFinset).erase v, ↑(Multiset.count w m).factorial = (↑(Multiset.count v m) + 1) * (↑(Multiset.count v m).factorial * ∏ x ∈ (insert v m.toFinset).erase v, ↑(Multiset.count x m).factorial)
  simp [Nat.factorial]
attribute [irreducible] fac

lemma exists_conj : ∃ φ : 𝒜 →+* 𝒜, (∀ i μ, φ (y i μ) = y i μ) ∧ ∀ (c : ℂ) f, φ (c • f) = conj c • φ f := by
  have h : ∀ μ ν : Cp, conj (μ.sgn ν) = μ.sgn ν := by simp [Cp.all]
  have h (i j μ ν) : y i μ * y j ν = conj (μ.sgn ν) • (y j ν * y i μ) := by rw [h, y_comm]
  let A := Algebra.compHom 𝒜 (starRingEnd ℂ)
  obtain ⟨φ, h⟩ := @exists_lift 𝒜 _ A y h
  --> φ : 𝒜 →ₐ[ℂ] 𝒜;  h : ∀ (i : Leg) (μ : Cp), φ (y i μ) = y i μ
  refine ⟨@AlgHom.toRingHom _ _ _ _ _ _ (_) (_) φ, h, fun c f => ?_⟩
  --> c : ℂ;  f : 𝒜  ⊢ φ.toRingHom (c • f) = (starRingEnd ℂ) c • φ.toRingHom f
  obtain ⟨φ, e⟩ := φ
  --> φ : 𝒜 →+* 𝒜;  e : ∀ (r : ℂ), (↑↑φ).toFun ((algebraMap ℂ 𝒜) r) = (algebraMap ℂ 𝒜) r
  --> h : ∀ (i : Leg) (μ : Cp), { toRingHom := φ, commutes' := e } (y i μ) = y i μ
  --> ⊢ { toRingHom := φ, commutes' := e }.toRingHom (c • f) = (starRingEnd ℂ) c • { toRingHom := φ, commutes' := e }.toRingHom f
  subst A
  simp only [Algebra.smul_def, map_mul]
  --> ⊢ φ ((algebraMap ℂ 𝒜) c) * φ f = (algebraMap ℂ 𝒜) ((starRingEnd ℂ) c) * φ f
  exact congr($(e c) * _)

lemma exists_ip : ∃ ip : 𝒜 →ₗ⋆[ℂ] 𝒜 →ₗ[ℂ] ℂ, (∀ g, ip 1 g = ct g) ∧ ∀ i μ f g, ip (y i μ * f) g = ip f (pd i μ g) := by
  obtain ⟨c, h1, h2⟩ := exists_conj
  --> c : 𝒜 →+* 𝒜;  h1 : ∀ (i : Leg) (μ : Cp), c (y i μ) = y i μ
  --> h2 : ∀ (c_1 : ℂ) (f : 𝒜), c (c_1 • f) = (starRingEnd ℂ) c_1 • c f
  obtain ⟨φ, h⟩ := exists_lift (fun i μ => MulOpposite.op (pd i μ)) fun i j μ ν => MulOpposite.unop_injective <| by
    --> i j : Leg;  μ ν : Cp
    --> ⊢ MulOpposite.unop (MulOpposite.op (pd i μ) * MulOpposite.op (pd j ν)) = MulOpposite.unop (μ.sgn ν • (MulOpposite.op (pd j ν) * MulOpposite.op (pd i μ)))
    ext f; simp [pd]; rw [dv_comm, Cp.sgn_bar, Cp.sgn_comm, Cp.sgn_bar]; /-> f : 𝒜  ⊢ (ν.bar.eta * μ.bar.eta) • μ.sgn ν • (dv (Pi.single i 1) μ.bar) ((dv (Pi.single j 1) ν.bar) f) = (μ.sgn ν * (μ.bar.eta * ν.bar.eta)) • (dv (Pi.single i 1) μ.bar) ((dv (Pi.single j 1) ν.bar) f) -/ module
  --> φ : 𝒜 →ₐ[ℂ] (𝒜 →ₗ[ℂ] 𝒜)ᵐᵒᵖ;  h : ∀ (i : Leg) (μ : Cp), φ (y i μ) = MulOpposite.op (pd i μ)
  exact ⟨⟨⟨fun f => ct.toLinearMap ∘ₗ (φ (c f)).unop, by intros; ext; simp⟩, by intros; ext; simp [h2]⟩, by simp [*]⟩

def em (m : Mon) := ((√(fac m))⁻¹ : ℂ) • mon m
def ip := exists_ip.choose

lemma ip_spec : (∀ f g, conj (ip g f) = ip f g) ∧ ∀ m m', mon m ≠ 0 → ip (em m) (em m') = if m = m' then 1 else 0 := by
  obtain ⟨h1, h2⟩ := exists_ip.choose_spec
  --> h1 : ∀ (g : 𝒜), (exists_ip.choose 1) g = ct g
  --> h2 : ∀ (i : Leg) (μ : Cp) (f g : 𝒜), (exists_ip.choose (y i μ * f)) g = (exists_ip.choose f) ((pd i μ) g)
  unfold ip; generalize exists_ip.choose = ip at *
  --> ip : 𝒜 →ₗ⋆[ℂ] 𝒜 →ₗ[ℂ] ℂ;  h1 : ∀ (g : 𝒜), (ip 1) g = ct g
  --> h2 : ∀ (i : Leg) (μ : Cp) (f g : 𝒜), (ip (y i μ * f)) g = (ip f) ((pd i μ) g)
  have h3 (i μ f g) : ip f (y i μ * g) = ip (pd i μ f) g := by
    have h : ∀ μ ν : Cp, conj (μ.sgn ν) = ν.sgn μ := by simp [Cp.all]
    induction f generalizing g <;> simp [*]
    --> a✝ : ∀ (g : 𝒜), (ip f✝) (y i μ * g) = (ip ((pd i μ) f✝)) g
    --> ⊢ (ip f✝) (if i = i✝ ∧ μ = μ✝ then g else 0) = (ip (if i✝ = i ∧ μ✝ = μ then f✝ else 0)) g
    simp only [eq_comm (a := i), eq_comm (a := μ)]; /-> ⊢ (ip f✝) (if i✝ = i ∧ μ✝ = μ then g else 0) = (ip (if i✝ = i ∧ μ✝ = μ then f✝ else 0)) g -/ split <;> simp
  refine ⟨fun f g => ?_, fun m m' h => ?_⟩
  --> f g : 𝒜  ⊢ (starRingEnd ℂ) ((ip g) f) = (ip f) g
  · induction f generalizing g <;> simp [*]
    --> ⊢ (starRingEnd ℂ) ((ip g) 1) = ct g
    induction g <;> simp [*]
  --> m m' : Mon;  h : mon m ≠ 0
  split_ifs with e
  --> e : m = m'  ⊢ (ip (em m)) (em m') = 1
  · subst e
    --> ⊢ (ip (em m)) (em m) = 1
    suffices ip (mon m) (mon m) = fac m by
      --> this : (ip (mon m)) (mon m) = ↑(fac m)
      simp [em, this]; norm_cast; have := fac_pos m; field_simp; /-> this : 0 < fac m  ⊢ fac m = √(fac m) ^ 2 -/ rw [Real.sq_sqrt this.le]
    induction m using Multiset.induction with
    --> h : mon 0 ≠ 0  ⊢ (ip (mon 0)) (mon 0) = ↑(fac 0)
    | empty => simp [h1]
    | cons v m ih =>
      --> v : Var;  m : Multiset Var;  ih : mon m ≠ 0 → (ip (mon m)) (mon m) = ↑(fac m);  h : mon (v ::ₘ m) ≠ 0
      --> ⊢ (ip (mon (v ::ₘ m))) (mon (v ::ₘ m)) = ↑(fac (v ::ₘ m))
      have h : y v.1 v.2 * mon m ≠ 0 := by rcases mon_cons v m with e | e <;> simpa [e] using h
      have e : pd v.1 v.2 (y v.1 v.2 * mon m) = (1 + v.2.sgn v.2 * m.count v) • mon m := by simp [y_pd_mon, add_smul]
      have := y_pd_mon (m := v ::ₘ m) (i := v.1) (μ := v.2)
      --> this : y v.1 v.2 * (pd v.1 v.2) (mon (v ::ₘ m)) = ↑(Multiset.count (v.1, v.2) (v ::ₘ m)) • mon (v ::ₘ m)
      rcases mon_cons v m with e' | e' <;> simp [e', e, -pd_mul, smul_left_inj h] at this <;>
        simp [e', h2, e, -pd_mul, this, ih (right_ne_zero_of_mul h), fac_cons]
  --> e : ¬m = m'  ⊢ (ip (em m)) (em m') = 0
  · obtain ⟨v, hv⟩ := not_forall.1 (mt Multiset.ext.2 e)
    --> v : Var;  hv : ¬Multiset.count v m = Multiset.count v m'
    have := (h2 v.1 v.2 _ (mon m')).trans (h3 v.1 v.2 (mon m) _).symm
    --> this : (ip (y v.1 v.2 * (pd v.1 v.2) (mon m))) (mon m') = (ip (mon m)) (y v.1 v.2 * (pd v.1 v.2) (mon m'))
    simp [y_pd_mon, hv, mul_eq_mul_right_iff] at this
    --> this : (ip (mon m)) (mon m') = 0
    simp [em, this]

lemma ip_expand (hf : f ∈ Sup S) : ∃ (D : Finset Mon) (c : Mon → ℂ), (∀ m ∈ D, On S m) ∧ f = ∑ m ∈ D, c m • em m ∧
    ∀ c : Mon → ℂ, ip (∑ m ∈ D, c m • em m) (∑ m ∈ D, c m • em m) = (∑ m ∈ D, ‖c m‖ ^ 2 : ℝ) := by
  classical
  obtain ⟨c, h, rfl⟩ := (Finsupp.mem_span_image_iff_linearCombination ℂ).1 (Sup.span hf)
  --> c : Mon →₀ ℂ;  h : c ∈ Finsupp.supported ℂ ℂ {m | On S m}
  --> hf : (Finsupp.linearCombination ℂ mon) c ∈ Sup S
  --> ⊢ ∃ D c_1, (∀ m ∈ D, On S m) ∧ (Finsupp.linearCombination ℂ mon) c = ∑ m ∈ D, c_1 m • em m ∧ …
  refine ⟨{m ∈ c.support | mon m ≠ 0}, fun m => c m * √(fac m), fun m e => h (mem_filter.1 e).1, ?_, fun c => ?_⟩
  --> ⊢ (Finsupp.linearCombination ℂ mon) c = ∑ m ∈ c.support with mon m ≠ 0, (fun m => c m * ↑√(fac m)) m • em m
  · rw [sum_filter_of_ne (by simp [em])]
    --> ⊢ (Finsupp.linearCombination ℂ mon) c = ∑ x ∈ c.support, (fun m => c m * ↑√(fac m)) x • em x
    exact sum_congr rfl fun m _ => by simp [em, (Real.sqrt_pos.2 (fac_pos m)).ne']
  --> h : c✝ ∈ Finsupp.supported ℂ ℂ {m | On S m};  hf : (Finsupp.linearCombination ℂ mon) c✝ ∈ Sup S
  --> c : Mon → ℂ
  --> ⊢ (ip (∑ m ∈ c✝.support with mon m ≠ 0, c m • em m)) (∑ m ∈ c✝.support with mon m ≠ 0, c m • em m) = ↑(∑ m ∈ c✝.support with mon m ≠ 0, ‖c m‖ ^ 2)
  · simp only [LinearMap.map_sum₂, Complex.ofReal_sum]
    --> ⊢ ∑ i ∈ c✝.support with mon i ≠ 0, (ip (c i • em i)) … = ∑ i ∈ c✝.support with mon i ≠ 0, ↑(‖c i‖ ^ 2)
    refine sum_congr rfl fun m h => ?_
    --> m : Mon;  h : m ∈ {m ∈ c✝.support | mon m ≠ 0}
    --> ⊢ (ip (c m • em m)) (∑ m ∈ c✝.support with mon m ≠ 0, c m • em m) = ↑(‖c m‖ ^ 2)
    simp [ip_spec.2 m _ (mem_filter.1 h).2, ↓h, Complex.mul_conj']

@[reducible] def core : InnerProductSpace.Core ℂ 𝒜 where
  inner f g := ip f g
  conj_inner_symm := ip_spec.1
  add_left := by simp
  smul_left := by simp
  re_inner_nonneg f := by
    --> ⊢ 0 ≤ RCLike.re ((ip f) f)
    obtain ⟨D, c, -, rfl, h⟩ := ip_expand (Sup.univ f)
    --> D : Finset Mon;  c : Mon → ℂ
    --> h : ∀ (c : Mon → ℂ), (ip (∑ m ∈ D, c m • em m)) (∑ m ∈ D, c m • em m) = ↑(∑ m ∈ D, ‖c m‖ ^ 2)
    --> ⊢ 0 ≤ RCLike.re ((ip (∑ m ∈ D, c m • em m)) (∑ m ∈ D, c m • em m))
    simp only [h, RCLike.re_to_complex, Complex.ofReal_re]; /-> ⊢ 0 ≤ ∑ m ∈ D, ‖c m‖ ^ 2 -/ positivity
  definite f e := by
    --> ⊢ f = 0
    obtain ⟨D, c, -, rfl, h⟩ := ip_expand (Sup.univ f)
    --> D : Finset Mon;  c : Mon → ℂ
    --> h : ∀ (c : Mon → ℂ), (ip (∑ m ∈ D, c m • em m)) (∑ m ∈ D, c m • em m) = ↑(∑ m ∈ D, ‖c m‖ ^ 2)
    --> e : (ip (∑ m ∈ D, c m • em m)) (∑ m ∈ D, c m • em m) = 0  ⊢ ∑ m ∈ D, c m • em m = 0
    simp only [h, Complex.ofReal_eq_zero, sum_eq_zero_iff_of_nonneg fun _ _ => sq_nonneg (_ : ℝ)] at e
    --> e : ∀ i ∈ D, ‖c i‖ ^ 2 = 0
    exact sum_eq_zero fun m h => by simp at e; /-> h : m ∈ D;  e : ∀ i ∈ D, c i = 0 -/ simp [e m h]

instance (priority := 50) : NormedAddCommGroup 𝒜 := core.toNormedAddCommGroup
instance : InnerProductSpace ℂ 𝒜 := .ofCore core.toCore
shortcut Norm 𝒜, Inner ℂ 𝒜, SeminormedAddGroup 𝒜, NormSMulClass ℂ 𝒜
notation "⟪" f ", " g "⟫" => inner ℂ f g
attribute [simp high] inner_zero_left inner_zero_right inner_neg_left inner_neg_right inner_add_left inner_add_right inner_smul_left inner_smul_right inner_sum sum_inner norm_smul

@[simp] lemma one_inner : ⟪1, g⟫ = ct g := exists_ip.choose_spec.1 g
lemma y_inner : ⟪y i μ * f, g⟫ = ⟪f, pd i μ g⟫ := exists_ip.choose_spec.2 ..
lemma inner_y : ⟪f, y i μ * g⟫ = ⟪pd i μ f, g⟫ := by rw [← inner_conj_symm, y_inner, inner_conj_symm]
lemma inner_em (h : mon m ≠ 0) : ⟪em m, em m'⟫ = if m = m' then 1 else 0 := ip_spec.2 _ _ h
lemma norm_sq (f : 𝒜) : ‖f‖ ^ 2 = ⟪f, f⟫.re := norm_sq_eq_re_inner (𝕜 := ℂ) f
lemma norm_eq (f : 𝒜) : ‖f‖ = √⟪f, f⟫.re := rfl
instance : NormOneClass 𝒜 := ⟨by rw [norm_eq, one_inner]; /-> ⊢ √(ct 1).re = 1 -/ simp⟩

lemma expand (hf : f ∈ Sup S) : ∃ (D : Finset Mon) (c : Mon → ℂ), (∀ m ∈ D, On S m) ∧ f = ∑ m ∈ D, c m • em m ∧
    ∀ c : Mon → ℂ, ‖∑ m ∈ D, c m • em m‖ = √(∑ m ∈ D, ‖c m‖ ^ 2) := by
  obtain ⟨D, c, a, b, h⟩ := ip_expand hf
  --> D : Finset Mon;  c : Mon → ℂ;  a : ∀ m ∈ D, On S m;  b : f = ∑ m ∈ D, c m • em m
  --> h : ∀ (c : Mon → ℂ), (ip (∑ m ∈ D, c m • em m)) (∑ m ∈ D, c m • em m) = ↑(∑ m ∈ D, ‖c m‖ ^ 2)
  exact ⟨D, c, a, b, fun c => congr(√$(h c).re)⟩
attribute [irreducible] ip

lemma inner_mul (h : Disjoint S T) (hf : f ∈ Sup S) (hf' : f' ∈ Sup S) (hg : g ∈ Sup T) (hg' : g' ∈ Sup T) :
    ⟪f * g, f' * g'⟫ = ⟪f, f'⟫ * ⟪g, g'⟫ := by
  induction hf using Sup.ind generalizing f' with
  --> ⊢ ⟪1 * g, f' * g'⟫ = ⟪1, f'⟫ * ⟪g, g'⟫
  | one => induction hf' using Sup.ind <;> simp_all [inner_y, pd_eq_zero hg, Set.disjoint_left]
  --> c✝ : ℂ;  hf✝ : f✝ ∈ Sup S;  hg✝ : g✝ ∈ Sup S
  --> a✝¹ : ∀ {f' : 𝒜}, f' ∈ Sup S → ⟪f✝ * g, f' * g'⟫ = ⟪f✝, f'⟫ * ⟪g, g'⟫
  --> a✝ : ∀ {f' : 𝒜}, f' ∈ Sup S → ⟪g✝ * g, f' * g'⟫ = ⟪g✝, f'⟫ * ⟪g, g'⟫
  --> ⊢ ⟪(c✝ • f✝ + g✝) * g, f' * g'⟫ = ⟪c✝ • f✝ + g✝, f'⟫ * ⟪g, g'⟫
  | lin => simp [*]
  --> i : Leg;  μ : Cp;  hi : i ∈ S;  ih : ∀ {f' : 𝒜}, f' ∈ Sup S → ⟪f * g, f' * g'⟫ = ⟪f, f'⟫ * ⟪g, g'⟫
  --> ⊢ ⟪y i μ * f * g, f' * g'⟫ = ⟪y i μ * f, f'⟫ * ⟪g, g'⟫
  | mul i μ f hi _ ih => simp [y_inner, pd_eq_zero hg' (h.notMem_of_mem_left hi), ih (Sup.pd hf')]

lemma norm_mul_eq (h : Disjoint S T) (a : f ∈ Sup S) (b : g ∈ Sup T) : ‖f * g‖ = ‖f‖ * ‖g‖ := by
  simpa [inner_self_eq_norm_sq_to_K, ← mul_pow, mul_nonneg] using congr(√‖$(inner_mul h a a b b)‖)

lemma inner_ren {r} (h : S.InjOn r) (hf : f ∈ Sup S) (hg : g ∈ Sup S) : ⟪ren r f, ren r g⟫ = ⟪f, g⟫ := by
  induction hf using Sup.ind generalizing g with simp [*, y_inner]
  --> i : Leg;  μ : Cp;  hi : i ∈ S;  ih : ∀ {g : 𝒜}, g ∈ Sup S → ⟪(ren r) f, (ren r) g⟫ = ⟪f, g⟫
  --> ⊢ ⟪(ren r) f, (pd (r i) μ) ((ren r) g)⟫ = ⟪f, (pd i μ) g⟫
  | mul i μ f hi _ ih => rw [pd_ren hg fun j hj => h hj hi, ih (Sup.pd hg)]

def Od.adj (q : Od) : Od := { q with c μ := q.c (q.t μ) }
@[simp] lemma Od.adj_eq : q.adj.t = q.t ∧ q.adj.c = fun μ => q.c (q.t μ) := ⟨rfl, rfl⟩

lemma op_inner : ⟪q.op f, g⟫ = ⟪f, q.adj.op g⟫ := by
  have (i : Leg) (μ g) : pd i μ (q.adj.op g) = (q.c μ : ℂ) • pd i (q.t μ) g + μ.sg • q.adj.op (pd i μ g) := by
    induction g with simp [*, -ite_mul]
    --> c✝ : ℂ;  a✝¹ : (pd i μ) (q.adj.op f✝) = ↑(q.c μ) • (pd i (q.t μ)) f✝ + μ.sg • q.adj.op ((pd i μ) f✝)
    --> a✝ : (pd i μ) (q.adj.op g✝) = ↑(q.c μ) • (pd i (q.t μ)) g✝ + μ.sg • q.adj.op ((pd i μ) g✝)
    --> ⊢ (c✝ * ↑(q.c μ)) • (pd i (q.t μ)) f✝ + (c✝ * μ.sg) • q.adj.op ((pd i μ) f✝) + (↑(q.c μ) • (pd i (q.t μ)) g✝ + μ.sg • q.adj.op ((pd i μ) g✝)) = (↑(q.c μ) * c✝) • (pd i (q.t μ)) f✝ + ↑(q.c μ) • (pd i (q.t μ)) g✝ + ((μ.sg * c✝) • q.adj.op ((pd i μ) f✝) + μ.sg • q.adj.op ((pd i μ) g✝))
    | lin => module
    | mul j ν =>
      --> j : Leg;  ν : Cp
      --> a✝ : (pd i μ) (q.adj.op f✝) = ↑(q.c μ) • (pd i (q.t μ)) f✝ + μ.sg • q.adj.op ((pd i μ) f✝)  ⊢ (long)
      have h2 (μ ν : Cp) : μ.sgn (q.t ν) = μ.sg * μ.sgn ν := by cases μ <;> simp [Od.odd]
      simp [Function.Involutive.eq_iff q.inv, h2, Cp.sgn_comm _ ν]
      split_ifs <;> simp <;> match_scalars <;> grind [q.inv μ]
  induction f generalizing g <;> simp [*, y_inner]
  --> i✝ : Leg;  μ✝ : Cp;  a✝ : ∀ {g : 𝒜}, ⟪q.op f✝, g⟫ = ⟪f✝, q.adj.op g⟫
  --> ⊢ (starRingEnd ℂ) μ✝.sg * ⟪f✝, q.adj.op ((pd i✝ μ✝) g)⟫ = μ✝.sg * ⟪f✝, q.adj.op ((pd i✝ μ✝) g)⟫
  cases ‹Cp› <;> simp [mul_comm]

lemma exists_dg : ∃ D : (Multiset Leg → ℝ) → 𝒜 →ₗ[ℂ] 𝒜, (∀ w, D w 1 = (w 0 : ℂ) • 1) ∧
    ∀ w i μ f, D w (y i μ * f) = y i μ * D (fun l => w (i ::ₘ l)) f := by
  obtain ⟨φ, h⟩ := exists_lift (R := Module.End ℂ (Multiset Leg → 𝒜))
    (fun i μ => .pi fun l => .mulLeft ℂ (y i μ) ∘ₗ .proj (i ::ₘ l)) fun i j μ ν => by
      --> i j : Leg;  μ ν : Cp
      --> ⊢ ((LinearMap.pi fun l => LinearMap.mulLeft ℂ (y i μ) ∘ₗ LinearMap.proj (i ::ₘ l)) * LinearMap.pi fun l => LinearMap.mulLeft ℂ (y j ν) ∘ₗ LinearMap.proj (j ::ₘ l)) = μ.sgn ν • ((LinearMap.pi fun l => LinearMap.mulLeft ℂ (y j ν) ∘ₗ LinearMap.proj (j ::ₘ l)) * LinearMap.pi fun l => LinearMap.mulLeft ℂ (y i μ) ∘ₗ LinearMap.proj (i ::ₘ l))
      ext; /-> x✝¹ : Multiset Leg → 𝒜;  x✝ : Multiset Leg  ⊢ … x✝¹ x✝ = (μ.sgn ν • …) x✝¹ x✝ -/ simp [y_lcomm i j, Multiset.cons_swap i j]
  --> φ : 𝒜 →ₐ[ℂ] Module.End ℂ (Multiset Leg → 𝒜)
  --> h : ∀ (i : Leg) (μ : Cp), φ (y i μ) = LinearMap.pi fun l => LinearMap.mulLeft ℂ (y i μ) ∘ₗ LinearMap.proj (i ::ₘ l)
  exact ⟨fun w => .proj 0 ∘ₗ φ.toLinearMap.flip fun l => (w l : ℂ) • 1, by simp, fun w i μ f => by
    --> w : Multiset Leg → ℝ;  i : Leg;  μ : Cp;  f : 𝒜
    --> ⊢ ((fun w => LinearMap.proj 0 ∘ₗ φ.toLinearMap.flip fun l => ↑(w l) • 1) w) (y i μ * f) = y i μ * ((fun w => LinearMap.proj 0 ∘ₗ φ.toLinearMap.flip fun l => ↑(w l) • 1) fun l => w (i ::ₘ l)) f
    have (F : _) (l) : φ f F (i ::ₘ l) = φ f (fun l => F (i ::ₘ l)) l := by
      induction f generalizing l <;> simp [*]; rw [Multiset.cons_swap]; /-> a✝ : ∀ (l : Multiset Leg), (φ f✝) F (i ::ₘ l) = (φ f✝) (fun l => F (i ::ₘ l)) l  ⊢ y i✝ μ✝ * (φ f✝) F (i ::ₘ i✝ ::ₘ l) = y i✝ μ✝ * (φ f✝) (fun l => F (i ::ₘ l)) (i✝ ::ₘ l) -/ simp [*]
    simpa [h] using congr(y i μ * $(this _ 0))⟩

/-- Multiplies each monomial by a function of its legs. -/
def dg := exists_dg.choose
variable {w w' w'' : Multiset Leg → ℝ}
@[simp] lemma dg_one : dg w 1 = (w 0 : ℂ) • 1 := exists_dg.choose_spec.1 w
@[simp] lemma dg_y_mul : dg w (y i μ * f) = y i μ * dg (fun l => w (i ::ₘ l)) f := exists_dg.choose_spec.2 ..
attribute [irreducible] dg
@[simp] lemma dg_y : dg w (y i μ) = (w {i} : ℂ) • y i μ := by simpa using dg_y_mul (f := 1)
def legs (m : Mon) := m.map (·.1)
@[simp] lemma legs_zero : legs 0 = 0 := rfl
@[simp] lemma legs_cons (v) : legs (v ::ₘ m) = v.1 ::ₘ legs m := Multiset.map_cons ..
@[simp] lemma legs_add : legs (m + m') = legs m + legs m' := Multiset.map_add ..
@[simp] lemma card_legs : (legs m).card = m.card := Multiset.card_map ..
lemma on_iff : On S m ↔ ∀ i ∈ legs m, i ∈ S := Multiset.forall_mem_map_iff.symm
@[simp] lemma dg_mon : dg w (mon m) = (w (legs m) : ℂ) • mon m := by
  induction m using Multiset.induction generalizing w with
  --> ⊢ (dg w) (mon 0) = ↑(w (legs 0)) • mon 0
  | empty => simp
  --> v : Var;  m : Multiset Var;  ih : ∀ {w : Multiset Leg → ℝ}, (dg w) (mon m) = ↑(w (legs m)) • mon m
  --> ⊢ (dg w) (mon (v ::ₘ m)) = ↑(w (legs (v ::ₘ m))) • mon (v ::ₘ m)
  | cons v m ih => rcases mon_cons v m with e | e <;> simp [*]
@[simp] lemma dg_em : dg w (em m) = (w (legs m) : ℂ) • em m := by simp [em, mul_comm]
@[simp] lemma dg_const (c : ℝ) : dg (fun _ => c) f = (c : ℂ) • f := by
  induction f <;> simp [*, -Complex.coe_smul, mul_comm]
attribute [-simp] Complex.coe_smul
lemma dg_dg : dg w (dg w' f) = dg (fun l => w l * w' l) f := by induction f generalizing w w' <;> simp [*, mul_comm]
lemma dg_add : dg (fun l => w l + w' l) f = dg w f + dg w' f := by induction f generalizing w w' <;> simp [*] <;> module
lemma dg_sum {ι} (s : Finset ι) (w : ι → _ → ℝ) : dg (fun l => ∑ k ∈ s, w k l) f = ∑ k ∈ s, dg (w k) f := by
  induction s using cons_induction <;> simp [*, dg_add]
lemma op_dg : q.op (dg w f) = dg w (q.op f) := by induction f generalizing w <;> simp [*]
lemma scale_dg (s) : scale s (dg w f) = dg w (scale s f) := by induction f generalizing w <;> simp [*]
@[simp] lemma ct_dg : ct (dg w f) = w 0 * ct f := by induction f <;> simp [*]; /-> c✝ : ℂ;  a✝¹ : ct ((dg w) f✝) = ↑(w 0) * ct f✝;  a✝ : ct ((dg w) g✝) = ↑(w 0) * ct g✝  ⊢ c✝ * (↑(w 0) * ct f✝) = ↑(w 0) * (c✝ * ct f✝) -/ ring
lemma dg_ren (r) : dg w (ren r f) = ren r (dg (fun l => w (l.map r)) f) := by induction f generalizing w <;> simp [*]
lemma Sup.dg (hf : f ∈ Sup S) : dg w f ∈ Sup S := by
  induction hf using Sup.ind generalizing w <;> simp <;> mem [y_mem]
lemma dg_congr (hf : f ∈ Sup S) (h : ∀ l, (∀ i ∈ l, i ∈ S) → w l = w' l) : dg w f = dg w' f := by
  induction hf using Sup.ind generalizing w w' with
  --> ⊢ (dg w) 1 = (dg w') 1
  | one => simp [h]
  --> c✝ : ℂ;  hf✝ : f✝ ∈ Sup S;  hg✝ : g✝ ∈ Sup S
  --> a : ∀ {w w' : Multiset Leg → ℝ}, (∀ (l : Multiset Leg), (∀ i ∈ l, i ∈ S) → w l = w' l) → (dg w) f✝ = (dg w') f✝
  --> b : ∀ {w w' : Multiset Leg → ℝ}, (∀ (l : Multiset Leg), (∀ i ∈ l, i ∈ S) → w l = w' l) → (dg w) g✝ = (dg w') g✝
  --> ⊢ (dg w) (c✝ • f✝ + g✝) = (dg w') (c✝ • f✝ + g✝)
  | lin _ _ _ a b => simp [a h, b h]
  --> i : Leg;  μ : Cp;  hi : i ∈ S
  --> ih : ∀ {w w' : Multiset Leg → ℝ}, (∀ (l : Multiset Leg), (∀ i ∈ l, i ∈ S) → w l = w' l) → (dg w) f = (dg w') f
  --> ⊢ (dg w) (y i μ * f) = (dg w') (y i μ * f)
  | mul i μ f hi _ ih => rw [dg_y_mul, dg_y_mul, ih fun l hl => h _ (by simpa [hi])]
lemma dg_mul (hf : f ∈ Sup S) (hg : g ∈ Sup T)
    (h : ∀ l l', (∀ i ∈ l, i ∈ S) → (∀ i ∈ l', i ∈ T) → w (l + l') = w' l * w'' l') :
    dg w (f * g) = dg w' f * dg w'' g := by
  induction hf using Sup.ind generalizing w w' with
  --> ⊢ (dg w) (1 * g) = (dg w') 1 * (dg w'') g
  | one => simpa [← dg_dg] using dg_congr hg fun l => h 0 l (by simp)
  --> c✝ : ℂ;  hf✝ : f✝ ∈ Sup S;  hg✝ : g✝ ∈ Sup S
  --> a : ∀ {w w' : Multiset Leg → ℝ}, (∀ (l l' : Multiset Leg), (∀ i ∈ l, i ∈ S) → (∀ i ∈ l', i ∈ T) → w (l + l') = w' l * w'' l') → (dg w) (f✝ * g) = (dg w') f✝ * (dg w'') g
  --> b : ∀ {w w' : Multiset Leg → ℝ}, (∀ (l l' : Multiset Leg), (∀ i ∈ l, i ∈ S) → (∀ i ∈ l', i ∈ T) → w (l + l') = w' l * w'' l') → (dg w) (g✝ * g) = (dg w') g✝ * (dg w'') g
  --> ⊢ (dg w) ((c✝ • f✝ + g✝) * g) = (dg w') (c✝ • f✝ + g✝) * (dg w'') g
  | lin _ _ _ a b => simp [a h, b h]
  --> i : Leg;  μ : Cp;  hi : i ∈ S
  --> ih : ∀ {w w' : Multiset Leg → ℝ}, (∀ (l l' : Multiset Leg), (∀ i ∈ l, i ∈ S) → (∀ i ∈ l', i ∈ T) → w (l + l') = w' l * w'' l') → (dg w) (f * g) = (dg w') f * (dg w'') g
  --> ⊢ (dg w) (y i μ * f * g) = (dg w') (y i μ * f) * (dg w'') g
  | mul i μ f hi _ ih => simp; /-> ⊢ y i μ * (dg fun l => w (i ::ₘ l)) (f * g) = y i μ * ((dg fun l => w' (i ::ₘ l)) f * (dg w'') g) -/ rw [ih fun l l' a b => by simpa using h (i ::ₘ l) l' (by simpa [hi]) b]
lemma dg_inner : ⟪dg w f, g⟫ = ⟪f, dg w g⟫ := by
  have hf := Sup.univ f; have hg := Sup.univ g
  --> hf : f ∈ Sup Set.univ;  hg : g ∈ Sup Set.univ
  induction hf using Sup.indM with simp [*]
  --> m : Mon;  h✝ : On Set.univ m  ⊢ ↑(w (legs m)) * ⟪mon m, g⟫ = ⟪mon m, (dg w) g⟫
  | mon m => induction hg using Sup.indM with
    --> c✝ : ℂ;  hf✝ : f✝ ∈ Sup Set.univ;  hg✝ : g✝ ∈ Sup Set.univ
    --> a : ↑(w (legs m)) * ⟪mon m, f✝⟫ = ⟪mon m, (dg w) f✝⟫
    --> b : ↑(w (legs m)) * ⟪mon m, g✝⟫ = ⟪mon m, (dg w) g✝⟫
    --> ⊢ ↑(w (legs m)) * ⟪mon m, c✝ • f✝ + g✝⟫ = ⟪mon m, (dg w) (c✝ • f✝ + g✝)⟫
    | lin _ _ _ a b => simp [← a, ← b]; /-> ⊢ ↑(w (legs m)) * (c✝ * ⟪mon m, f✝⟫) = c✝ * (↑(w (legs m)) * ⟪mon m, f✝⟫) -/ ring
    | mon m' =>
      --> m' : Mon;  h✝ : On Set.univ m'  ⊢ ↑(w (legs m)) * ⟪mon m, mon m'⟫ = ⟪mon m, (dg w) (mon m')⟫
      have := @inner_em m m'
      --> this : mon m ≠ 0 → ⟪em m, em m'⟫ = if m = m' then 1 else 0
      by_cases a : m = m' <;> by_cases b : mon m = 0 <;> simp_all [mul_comm, em, (Real.sqrt_pos.2 (fac_pos _)).ne']
lemma norm_dg_le {c : ℝ} (hf : f ∈ Sup S) (hc : 0 ≤ c) (h : ∀ l, (∀ i ∈ l, i ∈ S) → |w l| ≤ c * |w' l|) :
    ‖dg w f‖ ≤ c * ‖dg w' f‖ := by
  obtain ⟨D, a, hD, rfl, e⟩ := expand hf
  --> D : Finset Mon;  a : Mon → ℂ;  hD : ∀ m ∈ D, On S m
  --> e : ∀ (c : Mon → ℂ), ‖∑ m ∈ D, c m • em m‖ = √(∑ m ∈ D, ‖c m‖ ^ 2);  hf : ∑ m ∈ D, a m • em m ∈ Sup S
  --> ⊢ ‖(dg w) (∑ m ∈ D, a m • em m)‖ ≤ c * ‖(dg w') (∑ m ∈ D, a m • em m)‖
  rw [← Complex.norm_of_nonneg hc, ← norm_smul]
  --> ⊢ ‖(dg w) (∑ m ∈ D, a m • em m)‖ ≤ ‖↑c • (dg w') (∑ m ∈ D, a m • em m)‖
  simp only [map_sum, map_smul, dg_em, smul_sum, smul_smul, e]
  --> ⊢ √(∑ m ∈ D, ‖a m * ↑(w (legs m))‖ ^ 2) ≤ √(∑ m ∈ D, ‖↑c * (a m * ↑(w' (legs m)))‖ ^ 2)
  gcongr 3 with m hm
  --> m : Mon;  hm : m ∈ D  ⊢ ‖a m * ↑(w (legs m))‖ ≤ ‖↑c * (a m * ↑(w' (legs m)))‖
  simp; /-> ⊢ ‖a m‖ * |w (legs m)| ≤ |c| * (‖a m‖ * |w' (legs m)|) -/ grw [h _ (on_iff.1 (hD m hm)), abs_of_nonneg hc, mul_left_comm]

/-- The total degree. -/
notation "𝐍" => dg fun l => (Multiset.card l : ℝ)

lemma op_anti (r : ℂ) (h : ∀ i μ, q.op (q'.op (y i μ)) + q'.op (q.op (y i μ)) = r • y i μ) (f) :
    q.op (q'.op f) + q'.op (q.op f) = r • 𝐍 f := by
  induction f with
  --> ⊢ q.op (q'.op 1) + q'.op (q.op 1) = r • (dg fun l => ↑l.card) 1
  | one => simp
  --> c : ℂ;  a : q.op (q'.op f✝) + q'.op (q.op f✝) = r • (dg fun l => ↑l.card) f✝
  --> b : q.op (q'.op g✝) + q'.op (q.op g✝) = r • (dg fun l => ↑l.card) g✝
  --> ⊢ q.op (q'.op (c • f✝ + g✝)) + q'.op (q.op (c • f✝ + g✝)) = r • (dg fun l => ↑l.card) (c • f✝ + g✝)
  | lin c _ _ a b => simp; /-> ⊢ c • q.op (q'.op f✝) + q.op (q'.op g✝) + (c • q'.op (q.op f✝) + q'.op (q.op g✝)) = (r * c) • (dg fun l => ↑l.card) f✝ + r • (dg fun l => ↑l.card) g✝ -/ linear_combination (norm := module) c • a + b
  | mul i μ f ih =>
    --> i : Leg;  μ : Cp;  ih : q.op (q'.op f) + q'.op (q.op f) = r • (dg fun l => ↑l.card) f
    --> ⊢ q.op (q'.op (y i μ * f)) + q'.op (q.op (y i μ * f)) = r • (dg fun l => ↑l.card) (y i μ * f)
    linear_combination (norm := (simp [dg_add, Od.odd]; module)) congr($(h i μ) * f + y i μ * $ih)

lemma op_adj (k f) : (Q k).op ((Q k).adj.op f) + (Q k).adj.op ((Q k).op f) = 𝐍 f := by
  rw [op_anti 1, one_smul]; /-> ⊢ ∀ (i : Leg) (μ : Cp), (Q k).op ((Q k).adj.op (y i μ)) + (Q k).adj.op ((Q k).op (y i μ)) = 1 • y i μ -/ fin_cases k <;> simp [Cp.all, Od.adj]

lemma op_adj' {k} (hk : k = 1 ∨ k = 3) (f) : (Q k).adj.op ((Q 0).op f) = -(Q 0).op ((Q k).adj.op f) := by
  rw [eq_neg_iff_add_eq_zero, op_anti 0, zero_smul]; /-> ⊢ ∀ (i : Leg) (μ : Cp), (Q k).adj.op ((Q 0).op (y i μ)) + (Q 0).op ((Q k).adj.op (y i μ)) = 0 • y i μ -/ rcases hk with rfl | rfl <;> simp [Cp.all, Od.adj]

lemma norm_adj (k f) : ‖(Q k).adj.op f‖ ≤ ‖dg (√·.card) f‖ := by
  apply le_of_sq_le_sq _ (norm_nonneg _)
  --> ⊢ ‖(Q k).adj.op f‖ ^ 2 ≤ ‖(dg fun x => √↑x.card) f‖ ^ 2
  rw [norm_sq (dg _ _), ← dg_inner, dg_dg]
  --> ⊢ ‖(Q k).adj.op f‖ ^ 2 ≤ ⟪(dg fun l => √↑l.card * √↑l.card) f, f⟫.re
  simp only [Real.mul_self_sqrt, Nat.cast_nonneg]
  --> ⊢ ‖(Q k).adj.op f‖ ^ 2 ≤ ⟪(dg fun l => ↑l.card) f, f⟫.re
  rw [← op_adj k, inner_add_left, op_inner, ← inner_conj_symm _ f, ← op_inner (f := f), inner_conj_symm]
  --> ⊢ ‖(Q k).adj.op f‖ ^ 2 ≤ (⟪(Q k).adj.op f, (Q k).adj.op f⟫ + ⟪(Q k).op f, (Q k).op f⟫).re
  simp only [Complex.add_re, ← norm_sq]; /-> ⊢ ‖(Q k).adj.op f‖ ^ 2 ≤ ‖(Q k).adj.op f‖ ^ 2 + ‖(Q k).op f‖ ^ 2 -/ simp

/-- An inverse of `Q 0 ∘ Q k`. -/
def hty (k : Fin 4) := (Q k).adj.op ∘ₗ (Q 0).adj.op ∘ₗ dg fun l => (l.card ^ 2)⁻¹

lemma Sup.hty (hf : f ∈ Sup S) (k) : hty k f ∈ Sup S := Sup.op (Sup.op (Sup.dg hf))
lemma hty_dg (k) : hty k (dg w f) = dg w (hty k f) := by simp [hty, op_dg, dg_dg, mul_comm]
lemma norm_hty (k f) : ‖hty k f‖ ≤ ‖dg (·.card⁻¹) f‖ := by
  simp only [hty, LinearMap.comp_apply]
  --> ⊢ ‖(Q k).adj.op ((Q 0).adj.op ((dg fun l => (↑l.card ^ 2)⁻¹) f))‖ ≤ ‖(dg fun x => (↑x.card)⁻¹) f‖
  grw [norm_adj, ← op_dg, norm_adj, dg_dg, dg_dg]
  --> ⊢ ‖(dg fun l => √↑l.card * √↑l.card * (↑l.card ^ 2)⁻¹) f‖ ≤ ‖(dg fun x => (↑x.card)⁻¹) f‖
  apply le_of_eq; congr! 4; simp; /-> x✝ : Multiset Leg  ⊢ ↑x✝.card * (↑x✝.card ^ 2)⁻¹ = (↑x✝.card)⁻¹ -/ field_simp

def Closed (Λ : 𝒜 →ₗ[ℂ] ℂ) := ∀ k f, Λ ((Q k).op f) = 0
variable {Λ : 𝒜 →ₗ[ℂ] ℂ}

lemma ct_add_dg (f) (h : ∀ l, w l = if l = 0 then 0 else 1) : ct f • 1 + dg w f = f := by
  induction f with simp [h]
  --> c : ℂ;  a : ct f✝ • 1 + (dg w) f✝ = f✝;  b : ct g✝ • 1 + (dg w) g✝ = g✝
  --> ⊢ (c * ct f✝ + ct g✝) • 1 + (c • (dg w) f✝ + (dg w) g✝) = c • f✝ + g✝
  | lin c _ _ a b => linear_combination (norm := module) c • a + b

lemma Closed.local (h : Closed Λ) (hf : (Q 0).op f = 0) : Λ f = ct f * Λ 1 := by
  rw (occs := [1]) [← ct_add_dg (w := fun l => l.card * (l.card : ℝ)⁻¹) f fun l => by split <;> simp [*], ← dg_dg, ← op_adj 0]
  --> ⊢ Λ (ct f • 1 + ((Q 0).op ((Q 0).adj.op ((dg fun l => (↑l.card)⁻¹) f)) + (Q 0).adj.op ((Q 0).op ((dg fun l => (↑l.card)⁻¹) f)))) = ct f * Λ 1
  simp [h 0, op_dg (f := f), hf]

lemma Closed.homotopy (h : Closed Λ) {k} (hk : k = 1 ∨ k = 3) (f) :
    Λ f = ct f * Λ 1 + Λ (hty k ((Q 0).op ((Q k).op f))) := by
  rw (occs := [1]) [← ct_add_dg (w := fun l => l.card * (l.card * (l.card ^ 2 : ℝ)⁻¹)) f fun l => by split <;> simp [*, sq],
    ← dg_dg, ← op_adj k]
  --> ⊢ Λ (ct f • 1 + ((Q k).op ((Q k).adj.op ((dg fun l => ↑l.card * (↑l.card ^ 2)⁻¹) f)) + (Q k).adj.op ((Q k).op ((dg fun l => ↑l.card * (↑l.card ^ 2)⁻¹) f)))) = …
  rw [op_dg (q := Q k), ← dg_dg (f := (Q k).op f), ← op_adj 0]
  --> ⊢ Λ (ct f • 1 + (… + (Q k).adj.op ((Q 0).op ((Q 0).adj.op ((dg fun l => (↑l.card ^ 2)⁻¹) ((Q k).op f))) + (Q 0).adj.op ((Q 0).op ((dg fun l => (↑l.card ^ 2)⁻¹) ((Q k).op f)))))) = …
  simp [h _, op_adj' hk, hty, ← op_dg]

/-- `Λ` has norm at most `Z` on the polynomials in `S` with the weights `w`. -/
def Du (S : Set Leg) (w : Multiset Leg → ℝ) (Λ : 𝒜 →ₗ[ℂ] ℂ) (Z : ℝ) := 0 ≤ Z ∧ ∀ f ∈ Sup S, ‖Λ f‖ ≤ Z * ‖dg w f‖

lemma Du.of_sum {Z : ℝ} (a : Mon → ℝ) (hZ : 0 ≤ Z) (h0 : ∀ m, On S m → 0 ≤ a m)
    (h : ∀ m, On S m → ‖Λ (em m)‖ ^ 2 ≤ a m * w (legs m) ^ 2)
    (hs : ∀ D : Finset Mon, (∀ m ∈ D, On S m) → ∑ m ∈ D, a m ≤ Z ^ 2) : Du S w Λ Z := ⟨hZ, fun f hf => by
  --> ⊢ ‖Λ f‖ ≤ Z * ‖(dg w) f‖
  obtain ⟨D, c, hD, rfl, e⟩ := expand hf
  --> D : Finset Mon;  c : Mon → ℂ;  hD : ∀ m ∈ D, On S m
  --> e : ∀ (c : Mon → ℂ), ‖∑ m ∈ D, c m • em m‖ = √(∑ m ∈ D, ‖c m‖ ^ 2);  hf : ∑ m ∈ D, c m • em m ∈ Sup S
  --> ⊢ ‖Λ (∑ m ∈ D, c m • em m)‖ ≤ Z * ‖(dg w) (∑ m ∈ D, c m • em m)‖
  simp only [map_sum, map_smul, dg_em, smul_smul, e]
  --> ⊢ ‖∑ x ∈ D, c x • Λ (em x)‖ ≤ Z * √(∑ m ∈ D, ‖c m * ↑(w (legs m))‖ ^ 2)
  grw [norm_sum_le, ← Real.sqrt_sq hZ, ← hs D hD, ← Real.sqrt_mul' _ (by positivity)]
  --> ⊢ ∑ i ∈ D, ‖c i • Λ (em i)‖ ≤ √((∑ m ∈ D, a m) * ∑ m ∈ D, ‖c m * ↑(w (legs m))‖ ^ 2)
  refine Real.le_sqrt_of_sq_le (sum_sq_le_sum_mul_sum_of_sq_le_mul _ (fun m hm => h0 m (hD m hm)) (by simp) fun m hm => ?_)
  --> m : Mon;  hm : m ∈ D  ⊢ ‖c m • Λ (em m)‖ ^ 2 ≤ a m * ‖c m * ↑(w (legs m))‖ ^ 2
  simp [mul_pow]; /-> ⊢ ‖c m‖ ^ 2 * ‖Λ (em m)‖ ^ 2 ≤ a m * (‖c m‖ ^ 2 * w (legs m) ^ 2) -/ grw [h m (hD m hm), mul_left_comm]⟩

/-- The product of weights of the single legs. -/
def wt (w : Leg → ℕ → ℝ) (l : Multiset Leg) : ℝ := ∏ i ∈ l.toFinset, w i (l.count i)
@[simp] lemma wt_zero (w) : wt w 0 = 1 := by simp [wt]
lemma wt_add (w) {l l'} (h : Disjoint l l') : wt w (l + l') = wt w l * wt w l' := by
  rw [wt, Multiset.toFinset_add, prod_union (by simpa)]
  --> ⊢ (∏ x ∈ l.toFinset, w x (Multiset.count x (l + l'))) * ∏ x ∈ l'.toFinset, w x (Multiset.count x (l + l')) = wt w l * wt w l'
  congr 1 <;> refine prod_congr rfl ?_
  --> ⊢ ∀ x ∈ l.toFinset, w x (Multiset.count x (l + l')) = w x (Multiset.count x l)
  · simp +contextual [Multiset.disjoint_left.1 h]
  --> ⊢ ∀ x ∈ l'.toFinset, w x (Multiset.count x (l + l')) = w x (Multiset.count x l')
  · simp +contextual [Multiset.disjoint_right.1 h]
lemma wt_mul (w) (h : Disjoint S T) (hf : f ∈ Sup S) (hg : g ∈ Sup T) : dg (wt w) (f * g) = dg (wt w) f * dg (wt w) g :=
  dg_mul hf hg fun l l' a b => wt_add w (Multiset.disjoint_left.2 fun c d => h.notMem_of_mem_left (a _ c) (b _ d))

end
end RW
end
section -- T.Det
skip_all "AddLECancellable.add_tsub_cancel_left AddLECancellable.add_tsub_cancel_right AffineBasis.linear_combination_coord_eq_self AffineBasis.sum_coord_apply_eq_one Bool.or_eq_left_iff_imp Bool.or_eq_right_iff_imp Bool.or_self BooleanRing.mul_add_mul CanonicallyOrderedAdd.mul_pos Complex.norm_ofNat Complex.ofReal_ofNat EuclideanDomain.div_self Even.all Finset.diag_mem_sym2_mem_iff Finset.erase_eq_of_notMem Finset.filter_const Finset.filter_true Finset.forall_mem_const Finset.forall_mem_not_eq Finset.forall_mem_not_eq' Finset.image_add_right Finset.image_id' Finset.image_mul_right Finset.inse … (21868 more characters)

/-! Sums of squares of Gaussian moments: the chain rule for the determinant. -/
namespace RW
noncomputable section
setup

lemma sum_le_inj {α β} {s : Finset α} {t : Finset β} {f : α → ℝ} {g : β → ℝ} (e : α → β) (e' : β → α)
    (h : ∀ a ∈ s, e a ∈ t ∧ e' (e a) = a ∧ f a ≤ g (e a)) (h0 : ∀ b ∈ t, 0 ≤ g b) : s.sum f ≤ t.sum g := by
  classical
  grw [← sum_le_sum_of_subset_of_nonneg (s := s.image e) (by grind) fun b h _ => h0 b h,
    sum_image (Set.LeftInvOn.injOn fun a ha => (h a ha).2.1)]
  --> ⊢ s.sum f ≤ ∑ x ∈ s, g (e x)
  exact sum_le_sum fun a ha => (h a ha).2.2

section
variable {ι R : Type} [DecidableEq ι] [CommRing R] {S A B : Finset ι} {p : ι → R}
/-- The probability of the subset `c` of `S`. -/
def ber (S : Finset ι) (p : ι → R) (c : Finset ι) := ∏ i ∈ S, if i ∈ c then p i else 1 - p i

lemma sum_prod_ite (f g : ι → R) : ∑ c ∈ S.powerset, ∏ i ∈ S, (if i ∈ c then f i else g i) = ∏ i ∈ S, (f i + g i) := by
  rw [prod_add]; congr! 1 with c h; rw [prod_ite]; /-> c : Finset ι;  h : c ∈ S.powerset  ⊢ (∏ x ∈ S with x ∈ c, f x) * ∏ x ∈ S with x ∉ c, g x = (∏ i ∈ c, f i) * ∏ i ∈ S \ c, g i -/ congr <;> grind

lemma sum_ber₂ (a : A ⊆ S) (b : B ⊆ S) : ∑ c ∈ S.powerset, (if A ⊆ c ∧ Disjoint B c then ber S p c else 0) =
    ∏ i ∈ A ∪ B, ((if i ∈ B then 0 else p i) + if i ∈ A then 0 else 1 - p i) := by
  rw [prod_subset (union_subset a b) (by simp +contextual), ← sum_prod_ite]
  --> ⊢ … = ∑ c ∈ S.powerset, ∏ i ∈ S, if i ∈ c then if i ∈ B then 0 else p i else if i ∈ A then 0 else 1 - p i
  congr! 1 with c h
  --> c : Finset ι;  h : c ∈ S.powerset  ⊢ (if A ⊆ c ∧ Disjoint B c then ber S p c else 0) = …
  rw [← if_congr (P := ∀ i ∈ S, if i ∈ c then i ∉ B else i ∉ A) (by grind [disjoint_left]) rfl rfl, ber, ← prod_ite_zero]
  --> ⊢ (∏ i ∈ S, if if i ∈ c then i ∉ B else i ∉ A then if i ∈ c then p i else 1 - p i else 0) = …
  congr! 1; /-> x✝ : ι;  a✝ : x✝ ∈ S  ⊢ (if if x✝ ∈ c then x✝ ∉ B else x✝ ∉ A then if x✝ ∈ c then p x✝ else 1 - p x✝ else 0) = if x✝ ∈ c then if x✝ ∈ B then 0 else p x✝ else if x✝ ∈ A then 0 else 1 - p x✝ -/ split_ifs <;> simp_all

lemma sum_ber (a : A ⊆ S) : ∑ c ∈ S.powerset, (if A ⊆ c then ber S p c else 0) = ∏ i ∈ A, p i := by
  simpa +contextual using sum_ber₂ (p := p) a (empty_subset _)
@[simp] lemma sum_ber₀ : ∑ c ∈ S.powerset, ber S p c = 1 := by simpa using sum_ber (p := p) (empty_subset S)
end

variable {J J' : Finset Leg} {K : Leg → Leg → ℝ} {H : Mon → ℝ} {t t' c f : Leg → ℝ} {m a b M : Mon} {i s : Leg} {A B U : ℝ}
  {D D' : Finset Mon} {S : Set Leg} {v : Var}

def Cp.fer (μ : Cp) : Bool := μ = .c ∨ μ = .d
@[simp] lemma Cp.fer_bar : ∀ μ : Cp, μ.bar.fer = μ.fer := by decide
lemma mon_cons_zero : mon (v ::ₘ m) = 0 ↔ y v.1 v.2 * mon m = 0 := by rcases mon_cons v m with e | e <;> simp [e]
lemma mon_fer (h : v.2.fer) (e : v ∈ m) : mon (v ::ₘ m) = 0 := by
  obtain ⟨m, rfl⟩ := Multiset.exists_cons_of_mem e
  --> m : Multiset Var;  e : v ∈ v ::ₘ m  ⊢ mon (v ::ₘ v ::ₘ m) = 0
  have := y_lcomm v.1 v.1 v.2 v.2 (mon m)
  --> this : y v.1 v.2 * (y v.1 v.2 * mon m) = v.2.sgn v.2 • (y v.1 v.2 * (y v.1 v.2 * mon m))
  rw [show v.2.sgn v.2 = -1 by revert h; cases v.2 <;> simp [Cp.fer]] at this
  --> this : y v.1 v.2 * (y v.1 v.2 * mon m) = -1 • (y v.1 v.2 * (y v.1 v.2 * mon m))
  rw [mon_cons_zero]; /-> ⊢ y v.1 v.2 * mon (v ::ₘ m) = 0 -/ rcases mon_cons v m with e | e <;> simp [e] <;> linear_combination (norm := module) (1 / 2 : ℂ) • this

/-- `H` is at most the moments of the kernel `K`. -/
structure Mom (J : Finset Leg) (K : Leg → Leg → ℝ) (H : Mon → ℝ) : Prop where
  H0 : ∀ m, 0 ≤ H m
  K0 : ∀ i ∈ J, ∀ j ∈ J, 0 ≤ K i j
  one : H 0 ≤ 1
  fer m : mon m = 0 → H m = 0
  le : ∀ m, On J m → ∀ i ∈ J, ∀ μ, H ((i, μ) ::ₘ m) ≤ ∑ j ∈ J, K i j * (m.count (j, μ.bar) * H (m.erase (j, μ.bar)))

lemma Ker.mom (K : Ker) (J) : Mom J (‖K · ·‖) (‖gauss K <| mon ·‖) := ⟨by simp, by simp, by simp, by simp +contextual, fun m h i _ μ => by
  --> ⊢ ‖(gauss K) (mon ((i, μ) ::ₘ m))‖ ≤ ∑ j ∈ J, ‖K.k i j‖ * (↑(Multiset.count (j, μ.bar) m) * ‖(gauss K) (mon (Multiset.erase m (j, μ.bar)))‖)
  obtain ⟨u, hu, e⟩ := gauss_mon h i μ
  --> u : Leg → ℂ;  hu : ∀ (j : Leg), ‖u j‖ ≤ ↑(Multiset.count (j, μ.bar) m)
  --> e : ∀ (K : Ker), (gauss K) (mon ((i, μ) ::ₘ m)) = ∑ j ∈ J, u j * (K.k i j * (gauss K) (mon (Multiset.erase m (j, μ.bar))))
  grw [e, norm_sum_le]; gcongr; simp; /-> x✝ : i✝ ∈ J;  e : ∀ (K : Ker), (gauss K) (mon ((i✝, μ) ::ₘ m)) = ∑ j ∈ J, u j * (K.k i✝ j * …)  ⊢ ‖u i‖ * (‖K.k i✝ i‖ * ‖(gauss K) (mon (Multiset.erase m (i, μ.bar)))‖) ≤ ‖K.k i✝ i‖ * (↑(Multiset.count (i, μ.bar) m) * ‖(gauss K) (mon (Multiset.erase m (i, μ.bar)))‖) -/ grw [hu, mul_left_comm]⟩

open Classical in
def haf (k : Var → Var → ℝ) (m : Mon) : ℝ :=
  if h : ∃ v, v ∈ m then ((m.erase h.choose).map fun w => k h.choose w * haf k ((m.erase h.choose).erase w)).sum else 1
termination_by m.card
decreasing_by exact Multiset.card_erase_le.trans_lt (Multiset.card_erase_lt_of_mem h.choose_spec)

open Multiset in
lemma haf_cons {k} (hk : ∀ v w, k v w = k w v) : haf k (v ::ₘ m) = (m.map fun w => k v w * haf k (m.erase w)).sum := by
  induction m using WellFoundedLT.induction generalizing v with | _ m ih
  --> ih : ∀ y < m, ∀ {v : Var}, haf k (v ::ₘ y) = (Multiset.map (fun w => k v w * haf k (Multiset.erase y w)) y).sum
  have h : ∃ u, u ∈ v ::ₘ m := by simp
  rw [haf, dif_pos h]; have e := h.choose_spec; generalize h.choose = u at e
  --> u : Var;  e : u ∈ v ::ₘ m
  --> ⊢ (Multiset.map (fun w => k u w * haf k (((v ::ₘ m).erase u).erase w)) ((v ::ₘ m).erase u)).sum = …
  obtain rfl | e := Multiset.mem_cons.1 e; /-> h : ∃ u_1, u_1 ∈ u ::ₘ m;  e : u ∈ u ::ₘ m  ⊢ (Multiset.map (fun w => k u w * haf k (((u ::ₘ m).erase u).erase w)) ((u ::ₘ m).erase u)).sum = (Multiset.map (fun w => k u w * haf k (Multiset.erase m w)) m).sum -/ simp
  --> e : u ∈ m
  obtain ⟨m, rfl⟩ := exists_cons_of_mem e
  --> m : Multiset Var;  ih : ∀ y < u ::ₘ m, …;  h : ∃ u_1, u_1 ∈ v ::ₘ u ::ₘ m;  e✝ : u ∈ v ::ₘ u ::ₘ m
  --> e : u ∈ u ::ₘ m
  --> ⊢ (Multiset.map (fun w => k u w * haf k (((v ::ₘ u ::ₘ m).erase u).erase w)) ((v ::ₘ u ::ₘ m).erase u)).sum = (Multiset.map (fun w => k v w * haf k ((u ::ₘ m).erase w)) (u ::ₘ m)).sum
  have this (u v) : (m.map fun w => k u w * haf k ((v ::ₘ m).erase w)) = m.map fun w =>
      (m.map fun x => k u w * (k v x * haf k ((m.erase w).erase x))).sum - k u w * (k v w * haf k ((m.erase w).erase w)) := map_congr rfl fun w h => by
    --> ih : ∀ y < u✝ ::ₘ m, …;  h✝ : ∃ u, u ∈ v✝ ::ₘ u✝ ::ₘ m;  e✝ : u✝ ∈ v✝ ::ₘ u✝ ::ₘ m;  e : u✝ ∈ u✝ ::ₘ m
    --> w : Var;  h : w ∈ m
    --> ⊢ k u w * haf k ((v ::ₘ m).erase w) = (Multiset.map (fun x => k u w * (k v x * haf k ((m.erase w).erase x))) m).sum - k u w * (k v w * haf k ((m.erase w).erase w))
    rw [erase_cons_tail_of_mem h, ih _ ((m.erase_le _).trans_lt (m.lt_cons_self _)), ← sum_map_erase h]; /-> ⊢ k u w * (Multiset.map (fun w_1 => k v w_1 * haf k ((m.erase w).erase w_1)) (m.erase w)).sum = … + (Multiset.map (fun x => k u w * (k v x * haf k ((m.erase w).erase x))) (m.erase w)).sum - k u w * (k v w * haf k ((m.erase w).erase w)) -/ simp [sum_map_mul_left]
  simp [erase_cons_tail_of_mem e, this, hk u v]; rw [sum_map_sum_map]; /-> ⊢ (Multiset.map (fun b => (Multiset.map (fun a => k u a * (k v b * haf k ((m.erase a).erase b))) m).sum) m).sum - (Multiset.map (fun i => k u i * (k v i * haf k ((m.erase i).erase i))) m).sum = (Multiset.map (fun i => (Multiset.map (fun x => k v i * (k u x * haf k ((m.erase i).erase x))) m).sum) m).sum - (Multiset.map (fun i => k v i * (k u i * haf k ((m.erase i).erase i))) m).sum -/ simp [mul_left_comm, erase_comm]

lemma exists_haf (hK : ∀ i j, K i j = K j i) (K0 : ∀ i ∈ J, ∀ j ∈ J, 0 ≤ K i j) : ∃ H, Mom J K H ∧ H 0 = 1 ∧ ∀ m, On J m → ∀ i ∈ J, ∀ μ,
    mon ((i, μ) ::ₘ m) ≠ 0 → H ((i, μ) ::ₘ m) = ∑ j ∈ J, K i j * (m.count (j, μ.bar) * H (m.erase (j, μ.bar))) := by
  classical
  let k (v w : Var) := if w.2 = v.2.bar then |K v.1 w.1| else 0
  have n (m) : 0 ≤ haf k m := by fun_induction haf; /-> h✝ : ∃ v, v ∈ x✝;  ih1✝ : ∀ (w : Var), 0 ≤ haf k ((Multiset.erase x✝ ⋯.choose).erase w)  ⊢ 0 ≤ (Multiset.map (fun w => k h✝.choose w * haf k ((Multiset.erase x✝ h✝.choose).erase w)) (Multiset.erase x✝ h✝.choose)).sum -/ exacts [Multiset.sum_nonneg (Multiset.forall_mem_map_iff.2 fun _ _ => pos), pos]
  suffices e : _ from ⟨fun m => if mon m = 0 then 0 else haf k m, ⟨fun _ => pos, K0, by rw [haf]; simp, fun _ h => if_pos h, fun m a i b μ =>
    if h : mon ((i, μ) ::ₘ m) = 0 then by rw [if_pos h]; exact sum_nonneg fun _ _ => pos else by exact (e m a i b μ h).le⟩, by dsimp; rw [haf]; simp, e⟩
  --> ⊢ ∀ (m : Mon), On (↑J) m → ∀ i ∈ J, ∀ (μ : Cp), mon ((i, μ) ::ₘ m) ≠ 0 → (fun m => if mon m = 0 then 0 else haf k m) ((i, μ) ::ₘ m) = ∑ j ∈ J, K i j * (↑(Multiset.count (j, μ.bar) m) * (fun m => if mon m = 0 then 0 else haf k m) (Multiset.erase m (j, μ.bar)))
  intro m a i b μ h
  --> m : Mon;  a : On (↑J) m;  i : Leg;  b : i ∈ J;  μ : Cp;  h : mon ((i, μ) ::ₘ m) ≠ 0
  have this (w) : mon (m.erase w) ≠ 0 := fun e => h <| by
    --> w : Var;  e : mon (Multiset.erase m w) = 0  ⊢ mon ((i, μ) ::ₘ m) = 0
    suffices mon m = 0 by simp [mon_cons_zero, this]
    by_cases h : w ∈ m; rw [← Multiset.cons_erase h, mon_cons_zero, e, mul_zero]; /-> h : w ∉ m -/ simpa [h] using e
  simp only [h, this, if_false]
  --> ⊢ haf k ((i, μ) ::ₘ m) = ∑ x ∈ J, K i x * (↑(Multiset.count (x, μ.bar) m) * haf k (Multiset.erase m (x, μ.bar)))
  rw [haf_cons (by only hK; grind [Cp.bar_bar]), sum_multiset_map_count]
  --> ⊢ ∑ m_1 ∈ Multiset.toFinset m, Multiset.count m_1 m • (k (i, μ) m_1 * haf k (Multiset.erase m m_1)) = …
  refine sum_bij_ne_zero (fun w _ _ => w.1) (fun w h _ => a w (Multiset.mem_toFinset.1 h)) (by simp +contextual [k]) (fun j hj e => ⟨(j, μ.bar), ?_⟩) fun w h => ?_
  --> j : Leg;  hj : j ∈ J
  --> e : K i j * (↑(Multiset.count (j, μ.bar) m) * haf k (Multiset.erase m (j, μ.bar))) ≠ 0
  --> ⊢ ∃ (_ : (j, μ.bar) ∈ Multiset.toFinset m) (_ : Multiset.count (j, μ.bar) m • (k (i, μ) (j, μ.bar) * haf k (Multiset.erase m (j, μ.bar))) ≠ 0), (j, μ.bar).1 = j
  · simp at e; /-> e : ¬K i j = 0 ∧ (j, μ.bar) ∈ m ∧ ¬haf k (Multiset.erase m (j, μ.bar)) = 0 -/ simp [k, e]
  --> w : Var;  h : w ∈ Multiset.toFinset m
  --> ⊢ Multiset.count w m • (k (i, μ) w * haf k (Multiset.erase m w)) ≠ 0 → Multiset.count w m • (k (i, μ) w * haf k (Multiset.erase m w)) = K i w.1 * (↑(Multiset.count (w.1, μ.bar) m) * haf k (Multiset.erase m (w.1, μ.bar)))
  · rw [Multiset.mem_toFinset] at h; simp [k, abs_of_nonneg (K0 i b _ (a w h)), h]; intro e; /-> h : w ∈ m;  e : w.2 = μ.bar  ⊢ ¬K i w.1 = 0 → ¬haf (fun v w => if w.2 = v.2.bar then |K v.1 w.1| else 0) (Multiset.erase m w) = 0 → (if w.2 = μ.bar then ↑(Multiset.count w m) * (K i w.1 * haf (fun v w => if w.2 = v.2.bar then |K v.1 w.1| else 0) (Multiset.erase m w)) else 0) = K i w.1 * (↑(Multiset.count (w.1, μ.bar) m) * haf (fun v w => if w.2 = v.2.bar then |K v.1 w.1| else 0) (Multiset.erase m (w.1, μ.bar))) -/ simp [← e, mul_left_comm]

def tp (t : Leg → ℝ) (m : Mon) := ((legs m).map t).prod
@[simp] lemma tp_zero : tp t 0 = 1 := rfl
@[simp] lemma tp_cons : tp t (v ::ₘ m) = t v.1 * tp t m := by simp [tp]
@[simp] lemma tp_add : tp t (a + m) = tp t a * tp t m := by simp [tp]
lemma tp_eq : tp t m = ∏ i ∈ (legs m).toFinset, t i ^ (legs m).count i := prod_multiset_map_count ..
lemma tp_nonneg (h : ∀ i, 0 ≤ t i) : 0 ≤ tp t m := by rw [tp_eq]; /-> ⊢ 0 ≤ ∏ i ∈ (legs m).toFinset, t i ^ Multiset.count i (legs m) -/ positivity
lemma tp_pos (h : ∀ i, 0 < t i) : 0 < tp t m := by rw [tp_eq]; /-> ⊢ 0 < ∏ i ∈ (legs m).toFinset, t i ^ Multiset.count i (legs m) -/ positivity
lemma count_legs : (legs m).count i = ∑ μ, m.count (i, μ) := by
  induction m using Multiset.induction <;> simp [*, Multiset.count_cons, sum_add_distrib, Prod.ext_iff, ite_and]
lemma fac_add (h : ∀ v ∈ a, v ∉ m) : fac (a + m) = fac a * fac m := by
  induction a using Multiset.induction <;> simp_all [fac_cons, mul_assoc]

lemma Mom.tau (h : Mom J K H) (ht : ∀ i, 0 < t i) (hK : ∀ i ∈ J, ∑ j ∈ J, K i j / t j ≤ t i) (hm : On J m) :
    H m ≤ tp t m * √(fac m) := by
  induction m using WellFoundedLT.induction with | _ m ih
  --> ih : ∀ y < m, On (↑J) y → H y ≤ tp t y * √(fac y)
  obtain rfl | e := eq_or_ne m 0; /-> ih : ∀ y < 0, On (↑J) y → H y ≤ tp t y * √(fac y);  hm : On (↑J) 0  ⊢ H 0 ≤ tp t 0 * √(fac 0) -/ simpa using h.one
  --> e : m ≠ 0
  obtain ⟨v, hv, mx⟩ := Multiset.exists_max_image m.count e
  --> v : Var;  hv : v ∈ m;  mx : ∀ z ∈ m, Multiset.count z m ≤ Multiset.count v m
  obtain ⟨m, rfl⟩ := Multiset.exists_cons_of_mem hv
  --> m : Multiset Var;  ih : ∀ y < v ::ₘ m, On (↑J) y → H y ≤ tp t y * √(fac y);  hm : On (↑J) (v ::ₘ m)
  --> e : v ::ₘ m ≠ 0;  hv : v ∈ v ::ₘ m
  --> mx : ∀ z ∈ v ::ₘ m, Multiset.count z (v ::ₘ m) ≤ Multiset.count v (v ::ₘ m)
  --> ⊢ H (v ::ₘ m) ≤ tp t (v ::ₘ m) * √(fac (v ::ₘ m))
  have mx (w) : m.count w ≤ m.count v + 1 := by
    by_cases e : w ∈ m
    --> e : w ∈ m
    · grw [Multiset.count_le_count_cons w v, mx w (by simp [e])]; /-> ⊢ Multiset.count v (v ::ₘ m) ≤ Multiset.count v m + 1 -/ simp
    --> e : w ∉ m
    · simp [e]
  obtain ⟨hv, hm⟩ := on_cons.1 hm
  --> hv : v.1 ∈ ↑J;  hm : On (↑J) m
  grw [h.le m hm _ hv v.2, tp_cons, ← hK _ hv, sum_mul, sum_mul]
  --> ⊢ ∑ j ∈ J, K v.1 j * (↑(Multiset.count (j, v.2.bar) m) * H (m.erase (j, v.2.bar))) ≤ ∑ i ∈ J, K v.1 i / t i * tp t m * √(fac (v ::ₘ m))
  gcongr 1 with j hj
  --> j : Leg;  hj : j ∈ J  ⊢ … ≤ K v.1 j / t j * tp t m * √(fac (v ::ₘ m))
  by_cases e : (j, v.2.bar) ∈ m
  --> e : (j, v.2.bar) ∈ m
  · obtain ⟨m, rfl⟩ := Multiset.exists_cons_of_mem e
    --> m : Multiset (Leg × Cp);  ih : ∀ y < v ::ₘ (j, v.2.bar) ::ₘ m, On (↑J) y → H y ≤ tp t y * √(fac y)
    --> hm✝ : On (↑J) (v ::ₘ (j, v.2.bar) ::ₘ m);  e✝ : v ::ₘ (j, v.2.bar) ::ₘ m ≠ 0
    --> hv : v ∈ v ::ₘ (j, v.2.bar) ::ₘ m
    --> mx✝ : ∀ z ∈ v ::ₘ (j, v.2.bar) ::ₘ m, Multiset.count z (v ::ₘ (j, v.2.bar) ::ₘ m) ≤ Multiset.count v (v ::ₘ (j, v.2.bar) ::ₘ m)
    --> mx : ∀ (w : Var), Multiset.count w ((j, v.2.bar) ::ₘ m) ≤ Multiset.count v ((j, v.2.bar) ::ₘ m) + 1
    --> hm : On (↑J) ((j, v.2.bar) ::ₘ m);  e : (j, v.2.bar) ∈ (j, v.2.bar) ::ₘ m
    --> ⊢ K v.1 j * (↑(Multiset.count (j, v.2.bar) ((j, v.2.bar) ::ₘ m)) * H (((j, v.2.bar) ::ₘ m).erase (j, v.2.bar))) ≤ K v.1 j / t j * tp t ((j, v.2.bar) ::ₘ m) * √(fac (v ::ₘ (j, v.2.bar) ::ₘ m))
    have mx := mx (j, v.2.bar); rw [Multiset.count_cons_self] at mx ⊢; rify at mx
    --> mx : ↑(Multiset.count (j, v.2.bar) m) + 1 ≤ ↑(Multiset.count v ((j, v.2.bar) ::ₘ m)) + 1
    --> ⊢ K v.1 j * (↑(Multiset.count (j, v.2.bar) m + 1) * …) ≤ …
    grw [Multiset.erase_cons_head, ih m ((m.lt_cons_self _).trans (Multiset.lt_cons_self ..)) (on_cons.1 hm).2, fac_cons, ← mx,
      fac_cons, ← mul_assoc (_ + 1), Real.sqrt_mul pos, Real.sqrt_mul_self pos]
    --> ⊢ K v.1 j * (… * (tp t m * √(fac m))) ≤ … * ((↑(Multiset.count (j, v.2.bar) m) + 1) * √(fac m))
    simp; field_simp; /-> ⊢ K v.1 j ≤ K v.1 j -/ rfl
  --> e : (j, v.2.bar) ∉ m
  · simp [e]; /-> ⊢ 0 ≤ K v.1 j / t j * tp t m * √(fac (v ::ₘ m)) -/ positivity

/-- Bounds on the two-point functions at `i` of two copies that are coupled by `t`. -/
def Cert (J : Finset Leg) (K : Leg → Leg → ℝ) (t : Leg → ℝ) (i : Leg) (A B : ℝ) := ∃ u v : Leg → ℝ, u i ≤ A ∧ v i ≤ B ∧
  ∀ k ∈ J, 0 ≤ u k ∧ 0 ≤ v k ∧ K k i + ∑ j ∈ J, K k j * t j * v j ≤ u k ∧ ∑ j ∈ J, K k j * t j * u j ≤ v k

def den (t A B : ℝ) := (1 - t * B) ^ 2 - (t * A) ^ 2
lemma den_pos {t : ℝ} (ht : 0 ≤ t) (hA : 0 ≤ A) (h : t * (A + B) < 1) : 0 < den t A B := by
  rw [den, sub_pos]; gcongr; /-> ⊢ t * A < 1 - t * B -/ linarith

lemma Cert.update {τ : ℝ} (c : Cert J K t i A B) (h : Mom J K H) (hi : i ∈ J) (hτ : 0 ≤ τ) (l : τ * (A + B) < 1)
    (e : ∀ j ∈ J, t' j ≤ t j + if j = i then τ else 0) :
    Cert J K t' i (A / den τ A B) ((τ * A ^ 2 + B * (1 - τ * B)) / den τ A B) := by
  obtain ⟨u, v, a, b, c⟩ := c
  --> u v : Leg → ℝ;  a : u i ≤ A;  b : v i ≤ B
  --> c : ∀ k ∈ J, 0 ≤ u k ∧ 0 ≤ v k ∧ K k i + ∑ j ∈ J, K k j * t j * v j ≤ u k ∧ ∑ j ∈ J, K k j * t j * u j ≤ v k
  have hA := (c i hi).1.trans a
  --> hA : 0 ≤ A
  have : 0 ≤ 1 - τ * B := by nlinarith
  obtain ⟨P, Q, hP, hQ, e1, e2, e3, e4⟩ : ∃ P Q, 0 ≤ P ∧ 0 ≤ Q ∧ Q = 1 + τ * (Q * B + P * A) ∧ P = τ * (Q * A + P * B) ∧
      Q * A + P * B = A / den τ A B ∧ Q * B + P * A = (τ * A ^ 2 + B * (1 - τ * B)) / den τ A B :=
    ⟨τ * A / den τ A B, (1 - τ * B) / den τ A B, pos, pos, by and_intros <;> field_simp <;> grind only [den]⟩
  refine ⟨fun j => Q * u j + P * v j, fun j => Q * v j + P * u j, by grw [← e3, ← a, ← b], by grw [← e4, ← a, ← b],
    fun k hk => ⟨pos, pos, ?_⟩⟩
  --> k : Leg;  hk : k ∈ J
  --> ⊢ K k i + ∑ j ∈ J, K k j * t' j * (fun j => Q * v j + P * u j) j ≤ (fun j => Q * u j + P * v j) k ∧ ∑ j ∈ J, K k j * t' j * (fun j => Q * u j + P * v j) j ≤ (fun j => Q * v j + P * u j) k
  have (u v : Leg → ℝ) (_ : ∀ j ∈ J, 0 ≤ u j ∧ 0 ≤ v j) : ∑ j ∈ J, K k j * t' j * (Q * u j + P * v j) ≤
      Q * ∑ j ∈ J, K k j * t j * u j + P * ∑ j ∈ J, K k j * t j * v j + K k i * τ * (Q * u i + P * v i) := by
    refine (sum_le_sum fun j hj => by grw [e j hj]).trans_eq ?_
    --> ⊢ ∑ i_1 ∈ J, K k i_1 * (t i_1 + if i_1 = i then τ else 0) * (Q * u i_1 + P * v i_1) = …
    simp [mul_add, add_mul, sum_add_distrib, hi, mul_sum, mul_left_comm]; /-> ⊢ ∑ x ∈ J, Q * (K k x * t x * u x) + Q * (K k i * τ * u i) + (∑ x ∈ J, P * (K k x * t x * v x) + P * (K k i * τ * v i)) = ∑ i ∈ J, Q * (K k i * t i * u i) + ∑ i ∈ J, P * (K k i * t i * v i) + (Q * (K k i * τ * u i) + P * (K k i * τ * v i)) -/ ring
  grw [this u v fun _ _ => ⟨pos, pos⟩, this v u fun _ _ => ⟨pos, pos⟩, a, b]
  --> ⊢ K k i + (Q * ∑ j ∈ J, K k j * t j * v j + P * ∑ j ∈ J, K k j * t j * u j + K k i * τ * (Q * B + P * A)) ≤ (fun j => Q * u j + P * v j) k ∧ Q * ∑ j ∈ J, K k j * t j * u j + P * ∑ j ∈ J, K k j * t j * v j + K k i * τ * (Q * A + P * B) ≤ (fun j => Q * v j + P * u j) k
  obtain ⟨-, -, c, d⟩ := c k hk
  --> c : K k i + ∑ j ∈ J, K k j * t j * v j ≤ u k;  d : ∑ j ∈ J, K k j * t j * u j ≤ v k
  exact ⟨by linear_combination Q * c + P * d - K k i * e1, by linear_combination Q * d + P * c - K k i * e2⟩

lemma Cert.mono (c : Cert J K t i A B) (h : Mom J K H) (hi : i ∈ J) (e : ∀ j ∈ J, t' j ≤ t j) : Cert J K t' i A B := by
  simpa [den] using c.update (t' := t') h hi le_rfl (by simp) (by simpa)

def ZZ (H : Mon → ℝ) (t : Leg → ℝ) (D : Finset Mon) (a b : Mon) := ∑ m ∈ D, tp t m / fac m * (H (m + a) * H (m + b))
lemma ZZ_comm : ZZ H t D a b = ZZ H t D b a := by simp [ZZ, mul_comm]
lemma ZZ_nonneg (h : Mom J K H) (ht : ∀ i, 0 ≤ t i) : 0 ≤ ZZ H t D a b := by unfold ZZ; /-> ⊢ 0 ≤ ∑ m ∈ D, tp t m / fac m * (H (m + a) * H (m + b)) -/ positivity

lemma sum_count_le {F : Mon → ℝ} {τ} (ht : ∀ i, 0 ≤ t i) (hF : ∀ m, 0 ≤ F m) (h : ∀ m, v ::ₘ m ∈ D → m ∈ D' ∧ t v.1 ≤ τ) (hτ : 0 ≤ τ) :
    ∑ m ∈ D, m.count v * (tp t m / fac m * F m) ≤ τ * ∑ m ∈ D', tp t m / fac m * F (v ::ₘ m) := by
  rw [← sum_filter_of_ne (p := (v ∈ ·)) (by simp +contextual), mul_sum]
  --> ⊢ ∑ x ∈ D with v ∈ x, ↑(Multiset.count v x) * (tp t x / fac x * F x) ≤ ∑ i ∈ D', τ * (tp t i / fac i * F (v ::ₘ i))
  refine sum_le_inj (·.erase v) (v ::ₘ ·) (fun m e => ?_) fun _ _ => pos
  --> m : Mon;  e : m ∈ {x ∈ D | v ∈ x}
  --> ⊢ Multiset.erase m v ∈ D' ∧ v ::ₘ Multiset.erase m v = m ∧ ↑(Multiset.count v m) * (tp t m / fac m * F m) ≤ τ * (tp t (Multiset.erase m v) / fac (Multiset.erase m v) * F (v ::ₘ Multiset.erase m v))
  rw [mem_filter] at e; obtain ⟨m, rfl⟩ := Multiset.exists_cons_of_mem e.2
  --> m : Multiset Var;  e : v ::ₘ m ∈ D ∧ v ∈ v ::ₘ m
  --> ⊢ (v ::ₘ m).erase v ∈ D' ∧ v ::ₘ (v ::ₘ m).erase v = v ::ₘ m ∧ ↑(Multiset.count v (v ::ₘ m)) * (tp t (v ::ₘ m) / fac (v ::ₘ m) * F (v ::ₘ m)) ≤ τ * (tp t ((v ::ₘ m).erase v) / fac ((v ::ₘ m).erase v) * F (v ::ₘ (v ::ₘ m).erase v))
  simp [fac_cons, h m e.1]; grw [(h m e.1).2]; field_simp; /-> ⊢ τ * tp t m * F (v ::ₘ m) ≤ τ * tp t m * F (v ::ₘ m) -/ rfl

def Down (S : Set Leg) (D : Finset Mon) := (∀ m ∈ D, On S m) ∧ ∀ v m, v ::ₘ m ∈ D → m ∈ D

lemma exists_down (h : ∀ m ∈ D, On S m) : ∃ D', D ⊆ D' ∧ Down S D' :=
  ⟨D.biUnion Iic, by grind, by grind [On.le], by grind [Multiset.le_cons_self]⟩

lemma Mom.step (h : Mom J K H) (ht : ∀ i, 0 ≤ t i) (hD : ∀ m ∈ D, On J m) (d : ∀ v m, v ::ₘ m ∈ D → m ∈ D')
    (ha : On {s} a) (hs : s ∈ J) (hi : i ∈ J) (μ : Cp) (ht' : ∀ i, 0 ≤ t' i) (l : ∀ m ∈ D, ∀ v ∈ m, v.2.fer = μ.fer → t v.1 ≤ t' v.1) :
    ZZ H t D ((i, μ) ::ₘ a) b ≤ K i s * (a.count (s, μ.bar) * ZZ H t D (a.erase (s, μ.bar)) b) + ∑ j ∈ J, K i j * t' j * ZZ H t D' a ((j, μ.bar) ::ₘ b) := by
  have e (m v) : (m + a).count v * H ((m + a).erase v) = a.count v * H (m + a.erase v) + m.count v * H (m.erase v + a) := by
    simp [add_mul]; rw [add_comm]; congr 1
    --> ⊢ ↑(Multiset.count v a) * H (Multiset.erase (m + a) v) = ↑(Multiset.count v a) * H (m + Multiset.erase a v)
    · by_cases h : v ∈ a <;> simp [h, Multiset.erase_add_right_pos]
    --> ⊢ ↑(Multiset.count v m) * H (Multiset.erase (m + a) v) = ↑(Multiset.count v m) * H (Multiset.erase m v + a)
    · by_cases h : v ∈ m <;> simp [h, Multiset.erase_add_left_pos]
  rw [← sum_eq_single_of_mem (f := fun s => K i s * (a.count (s, μ.bar) * ZZ H t D (a.erase (s, μ.bar)) b)) s hs
    fun j _ n => by simp [mt (ha (j, μ.bar)) n], ← sum_add_distrib]
  --> ⊢ ZZ H t D ((i, μ) ::ₘ a) b ≤ ∑ x ∈ J, (K i x * (↑(Multiset.count (x, μ.bar) a) * ZZ H t D (Multiset.erase a (x, μ.bar)) b) + K i x * t' x * ZZ H t D' a ((x, μ.bar) ::ₘ b))
  refine (sum_le_sum fun m hm => by grw [Multiset.add_cons, h.le _ (on_add.2 ⟨hD m hm, ha.mono (by simpa)⟩) i hi]).trans ?_
  --> ⊢ ∑ i_1 ∈ D, tp t i_1 / fac i_1 * ((∑ j ∈ J, K i j * (↑(Multiset.count (j, μ.bar) (i_1 + a)) * H (Multiset.erase (i_1 + a) (j, μ.bar)))) * H (i_1 + b)) ≤ …
  simp only [sum_mul, mul_sum, e]; rw [sum_comm]
  --> ⊢ ∑ y ∈ J, ∑ x ∈ D, tp t x / fac x * (K i y * (↑(Multiset.count (y, μ.bar) a) * H (x + Multiset.erase a (y, μ.bar)) + ↑(Multiset.count (y, μ.bar) x) * H (Multiset.erase x (y, μ.bar) + a)) * H (x + b)) ≤ …
  gcongr with j hj
  --> j : Leg;  hj : j ∈ J
  --> ⊢ ∑ x ∈ D, tp t x / fac x * (K i j * (↑(Multiset.count (j, μ.bar) a) * H (x + Multiset.erase a (j, μ.bar)) + ↑(Multiset.count (j, μ.bar) x) * H (Multiset.erase x (j, μ.bar) + a)) * H (x + b)) ≤ K i j * (↑(Multiset.count (j, μ.bar) a) * ZZ H t D (Multiset.erase a (j, μ.bar)) b) + K i j * t' j * ZZ H t D' a ((j, μ.bar) ::ₘ b)
  have := sum_count_le (F := fun m => H (m.erase (j, μ.bar) + a) * H (m + b)) ht (fun _ => pos) (fun m h => ⟨d (j, μ.bar) m h, l _ h _ (by simp) (by simp)⟩) pos
  --> this : ∑ m ∈ D, ↑(Multiset.count (j, μ.bar) m) * (tp t m / fac m * (H (Multiset.erase m (j, μ.bar) + a) * H (m + b))) ≤ t' (j, μ.bar).1 * ∑ m ∈ D', tp t m / fac m * (H (((j, μ.bar) ::ₘ m).erase (j, μ.bar) + a) * H ((j, μ.bar) ::ₘ m + b))
  simp [ZZ] at this ⊢
  --> this : … ≤ t' j * ∑ x ∈ D', tp t x / fac x * (H (x + a) * H ((j, μ.bar) ::ₘ (x + b)))
  --> ⊢ … ≤ K i j * (↑(Multiset.count (j, μ.bar) a) * ∑ m ∈ D, tp t m / fac m * (H (m + Multiset.erase a (j, μ.bar)) * H (m + b))) + K i j * t' j * ∑ x ∈ D', tp t x / fac x * (H (x + a) * H ((j, μ.bar) ::ₘ (x + b)))
  grw [mul_assoc (K i j), ← this]; simp only [mul_sum, ← sum_add_distrib]; gcongr 1; /-> x : Mon;  a✝ : x ∈ D  ⊢ … ≤ K i j * (↑(Multiset.count (j, μ.bar) a) * (tp t x / fac x * (H (x + Multiset.erase a (j, μ.bar)) * H (x + b)))) + K i j * (↑(Multiset.count (j, μ.bar) x) * (tp t x / fac x * (H (Multiset.erase x (j, μ.bar) + a) * H (x + b)))) -/ linarith

lemma Cert.two (c : Cert J K t' s A B) (h : Mom J K H) (ht : ∀ i, 0 ≤ t i) (ht' : ∀ i, 0 ≤ t' i) (d : Down J D) (hs : s ∈ J)
    (ha : On {s} a) (hb : On {s} b) (μ : Cp) (l : ∀ m ∈ D, ∀ v ∈ m, v.2.fer = μ.fer → t v.1 ≤ t' v.1) : ZZ H t D ((s, μ) ::ₘ a) b ≤
    A * (a.count (s, μ.bar) * ZZ H t D (a.erase (s, μ.bar)) b) + B * (b.count (s, μ) * ZZ H t D (b.erase (s, μ)) a) := by
  obtain ⟨u, v, hA, hB, c⟩ := c
  --> u v : Leg → ℝ;  hA : u s ≤ A;  hB : v s ≤ B
  --> c : ∀ k ∈ J, 0 ≤ u k ∧ 0 ≤ v k ∧ K k s + ∑ j ∈ J, K k j * t' j * v j ≤ u k ∧ ∑ j ∈ J, K k j * t' j * u j ≤ v k
  obtain ⟨N, hN⟩ := (D.image (·.card + 1)).exists_le
  --> N : ℕ;  hN : ∀ i ∈ image (fun x => Multiset.card x + 1) D, i ≤ N
  grw [← hA, ← hB]; rw (occs := [1]) [← filter_true_of_mem (s := D) (p := (·.card < N)) (by simpa using hN)]
  --> ⊢ ZZ H t ({x ∈ D | Multiset.card x < N}) ((s, μ) ::ₘ a) b ≤ u s * … + v s * …
  suffices ∀ i ∈ J, ZZ H t {m ∈ D | m.card < N} ((i, μ) ::ₘ a) b ≤ u i * (a.count (s, μ.bar) * ZZ H t D (a.erase (s, μ.bar)) b) +
    v i * (b.count (s, μ) * ZZ H t D (b.erase (s, μ)) a) from this s hs
  clear hN
  induction N generalizing a b μ with intro i hi
  --> i : Leg;  hi : i ∈ J  ⊢ ZZ H t ({m ∈ D | Multiset.card m < 0}) ((i, μ) ::ₘ a) b ≤ …
  | zero => rw [ZZ]; simp; /-> ⊢ 0 ≤ u i * (↑(Multiset.count (s, μ.bar) a) * ZZ H t D (Multiset.erase a (s, μ.bar)) b) + v i * (↑(Multiset.count (s, μ) b) * ZZ H t D (Multiset.erase b (s, μ)) a) -/ positivity
  | succ N ih =>
    --> ih : ∀ {a b : Mon}, On {s} a → On {s} b → ∀ (μ : Cp), (∀ m ∈ D, ∀ v ∈ m, v.2.fer = μ.fer → t v.1 ≤ t' v.1) → ∀ i ∈ J, ZZ H t ({m ∈ D | Multiset.card m < N}) ((i, μ) ::ₘ a) b ≤ u i * (↑(Multiset.count (s, μ.bar) a) * ZZ H t D (Multiset.erase a (s, μ.bar)) b) + v i * (↑(Multiset.count (s, μ) b) * ZZ H t D (Multiset.erase b (s, μ)) a)
    --> i : Leg;  hi : i ∈ J  ⊢ ZZ H t ({m ∈ D | Multiset.card m < N + 1}) ((i, μ) ::ₘ a) b ≤ …
    have (a b : Mon) : ZZ H t {m ∈ D | m.card < N + 1} a b ≤ ZZ H t D a b := sum_le_sum_of_subset_of_nonneg (by simp) fun _ _ _ => pos
    grw [h.step (D' := {m ∈ D | m.card < N}) ht (by simp +contextual [d.1]) (fun v m => by simp +contextual [d.2 v m]) ha hs hi μ ht' fun m h => l m (mem_filter.1 h).1,
      this, ← (c i hi).2.2.1, ← (c i hi).2.2.2, add_mul, add_assoc, sum_mul, sum_mul, ← sum_add_distrib]
    --> ⊢ K i s * … + ∑ j ∈ J, K i j * t' j * ZZ H t ({m ∈ D | Multiset.card m < N}) a ((j, μ.bar) ::ₘ b) ≤ K i s * (↑(Multiset.count (s, μ.bar) a) * ZZ H t D (Multiset.erase a (s, μ.bar)) b) + ∑ x ∈ J, (K i x * t' x * v x * (↑(Multiset.count (s, μ.bar) a) * ZZ H t D (Multiset.erase a (s, μ.bar)) b) + K i x * t' x * u x * …)
    gcongr with j hj
    --> j : Leg;  hj : j ∈ J  ⊢ … ≤ K i j * t' j * v j * … + K i j * t' j * u j * …
    grw [ZZ_comm, ih hb ha _ (by rwa [Cp.fer_bar]) j hj, Cp.bar_bar]; /-> ⊢ K i j * t' j * (u j * … + v j * (↑(Multiset.count (s, μ.bar) a) * ZZ H t D (Multiset.erase a (s, μ.bar)) b)) ≤ K i j * t' j * v j * (↑(Multiset.count (s, μ.bar) a) * ZZ H t D (Multiset.erase a (s, μ.bar)) b) + K i j * t' j * u j * (↑(Multiset.count (s, μ) b) * ZZ H t D (Multiset.erase b (s, μ)) a) -/ linarith

def us (A B : ℝ) : List Cp → ℝ | [] => 1 | [_] => B | μ :: ν :: _ => B ^ 2 + (if μ = ν then B else A) ^ 2
simp_eqns us
lemma us_nonneg (h : 0 ≤ U) (o) : 0 ≤ us A U o := by unfold us; /-> ⊢ 0 ≤ match o with | [] => 1 | [head] => U | μ :: ν :: tail => U ^ 2 + (if μ = ν then U else A) ^ 2 -/ split <;> positivity
def ins (s : Leg) (o : List Cp) : Mon := o.foldr (fun μ m => (s, μ) ::ₘ m) 0
variable {o : List Cp}

lemma Cert.ins (c : Cert J K t' s A B) (h : Mom J K H) (ht : ∀ i, 0 ≤ t i) (ht' : ∀ i, 0 ≤ t' i) (d : Down J D) (hs : s ∈ J) (ho : o.length ≤ 2)
    (l : ∀ μ ∈ o, ∀ m ∈ D, ∀ v ∈ m, v.2.fer = μ.fer → t v.1 ≤ t' v.1 := by simp) : ZZ H t D (ins s o) (ins s o) ≤ us A B o * ZZ H t D 0 0 := by
  have e (μ e a b ha hb) := c.two (a := a) (b := b) h ht ht' d hs ha hb μ (l μ e)
  --> e : ∀ μ ∈ o, ∀ (a b : Mon), On {s} a → On {s} b → ZZ H t D ((s, μ) ::ₘ a) b ≤ A * (↑(Multiset.count (s, μ.bar) a) * ZZ H t D (Multiset.erase a (s, μ.bar)) b) + B * (↑(Multiset.count (s, μ) b) * ZZ H t D (Multiset.erase b (s, μ)) a)
  have e1 (μ h ν) := e μ h 0 {(s, ν)} on_zero (by simp [On])
  --> e1 : ∀ μ ∈ o, ∀ (ν : Cp), ZZ H t D ((s, μ) ::ₘ 0) {(s, ν)} ≤ A * (↑(Multiset.count (s, μ.bar) 0) * ZZ H t D (Multiset.erase 0 (s, μ.bar)) {(s, ν)}) + B * (↑(Multiset.count (s, μ) {(s, ν)}) * ZZ H t D (Multiset.erase {(s, ν)} (s, μ)) 0)
  have : 0 ≤ A ∧ 0 ≤ B := let ⟨_, _, a, b, c⟩ := c; ⟨(c s hs).1.trans a, (c s hs).2.1.trans b⟩
  simp +contextual [Multiset.count_singleton] at e1
  --> e1 : ∀ μ ∈ o, ∀ (ν : Cp), ZZ H t D {(s, μ)} {(s, ν)} ≤ if μ = ν then B * ZZ H t D 0 0 else 0
  match o with
  --> ho : [].length ≤ 2;  l : ∀ μ ∈ [], ∀ m ∈ D, ∀ v ∈ m, v.2.fer = μ.fer → t v.1 ≤ t' v.1
  --> e : ∀ μ ∈ [], …
  --> e1 : ∀ μ ∈ [], ∀ (ν : Cp), ZZ H t D {(s, μ)} {(s, ν)} ≤ if μ = ν then B * ZZ H t D 0 0 else 0
  --> ⊢ ZZ H t D (RW.ins s []) (RW.ins s []) ≤ us A B [] * ZZ H t D 0 0
  | [] => simp [RW.ins]
  --> μ : Cp;  ho : [μ].length ≤ 2;  l : ∀ μ_1 ∈ [μ], ∀ m ∈ D, ∀ v ∈ m, v.2.fer = μ_1.fer → t v.1 ≤ t' v.1
  --> e : ∀ μ_1 ∈ [μ], ∀ (a b : Mon), On {s} a → On {s} b → ZZ H t D ((s, μ_1) ::ₘ a) b ≤ A * (↑(Multiset.count (s, μ_1.bar) a) * ZZ H t D (Multiset.erase a (s, μ_1.bar)) b) + B * (↑(Multiset.count (s, μ_1) b) * ZZ H t D (Multiset.erase b (s, μ_1)) a)
  --> e1 : ∀ μ_1 ∈ [μ], ∀ (ν : Cp), ZZ H t D {(s, μ_1)} {(s, ν)} ≤ if μ_1 = ν then B * ZZ H t D 0 0 else 0
  --> ⊢ ZZ H t D (RW.ins s [μ]) (RW.ins s [μ]) ≤ us A B [μ] * ZZ H t D 0 0
  | [μ] => simpa [RW.ins] using e1 μ (by simp) μ
  | [μ, ν] =>
  --> μ ν : Cp;  ho : [μ, ν].length ≤ 2
  --> l : ∀ μ_1 ∈ [μ, ν], ∀ m ∈ D, ∀ v ∈ m, v.2.fer = μ_1.fer → t v.1 ≤ t' v.1
  --> e : ∀ μ_1 ∈ [μ, ν], ∀ (a b : Mon), On {s} a → On {s} b → ZZ H t D ((s, μ_1) ::ₘ a) b ≤ A * (↑(Multiset.count (s, μ_1.bar) a) * ZZ H t D (Multiset.erase a (s, μ_1.bar)) b) + B * (↑(Multiset.count (s, μ_1) b) * ZZ H t D (Multiset.erase b (s, μ_1)) a)
  --> e1 : ∀ μ_1 ∈ [μ, ν], ∀ (ν : Cp), ZZ H t D {(s, μ_1)} {(s, ν)} ≤ if μ_1 = ν then B * ZZ H t D 0 0 else 0
  --> ⊢ ZZ H t D (RW.ins s [μ, ν]) (RW.ins s [μ, ν]) ≤ us A B [μ, ν] * ZZ H t D 0 0
  refine (e μ (by simp) {(s, ν)} {(s, μ), (s, ν)} (by simp [On]) (by simp [On])).trans ?_
  --> ⊢ A * (↑(Multiset.count (s, μ.bar) {(s, ν)}) * ZZ H t D (Multiset.erase {(s, ν)} (s, μ.bar)) {(s, μ), (s, ν)}) + B * (↑(Multiset.count (s, μ) {(s, μ), (s, ν)}) * ZZ H t D (Multiset.erase {(s, μ), (s, ν)} (s, μ)) {(s, ν)}) ≤ us A B [μ, ν] * ZZ H t D 0 0
  have a := ZZ_comm.trans_le (e μ (by simp) {(s, ν)} 0 (by simp [On]) on_zero)
  --> a : ZZ H t D 0 ((s, μ) ::ₘ {(s, ν)}) ≤ A * (↑(Multiset.count (s, μ.bar) {(s, ν)}) * ZZ H t D (Multiset.erase {(s, ν)} (s, μ.bar)) 0) + B * (↑(Multiset.count (s, μ) 0) * ZZ H t D (Multiset.erase 0 (s, μ)) {(s, ν)})
  simp +contextual [Multiset.count_singleton] at a ⊢
  --> a : ZZ H t D 0 ((s, μ) ::ₘ {(s, ν)}) ≤ if μ.bar = ν then A * ZZ H t D 0 0 else 0
  --> ⊢ (if μ.bar = ν then A * ZZ H t D 0 ((s, μ) ::ₘ {(s, ν)}) else 0) + B * (((if μ = ν then 1 else 0) + 1) * ZZ H t D {(s, ν)} {(s, ν)}) ≤ (B ^ 2 + if μ = ν then B ^ 2 else A ^ 2) * ZZ H t D 0 0
  have := (by decide : ∀ μ : Cp, μ ≠ μ.bar) μ
  --> this : μ ≠ μ.bar
  grw [e1 ν (by simp), if_pos (refl ν)]; obtain rfl | b := eq_or_ne μ.bar ν
  --> ho : [μ, μ.bar].length ≤ 2
  --> l : ∀ μ_1 ∈ [μ, μ.bar], ∀ m ∈ D, ∀ v ∈ m, v.2.fer = μ_1.fer → t v.1 ≤ t' v.1
  --> e : ∀ μ_1 ∈ [μ, μ.bar], …
  --> e1 : ∀ μ_1 ∈ [μ, μ.bar], ∀ (ν : Cp), ZZ H t D {(s, μ_1)} {(s, ν)} ≤ if μ_1 = ν then B * ZZ H t D 0 0 else 0
  --> a : ZZ H t D 0 ((s, μ) ::ₘ {(s, μ.bar)}) ≤ if μ.bar = μ.bar then A * ZZ H t D 0 0 else 0
  --> ⊢ (if μ.bar = μ.bar then A * ZZ H t D 0 ((s, μ) ::ₘ {(s, μ.bar)}) else 0) + B * (((if μ = μ.bar then 1 else 0) + 1) * (B * ZZ H t D 0 0)) ≤ (B ^ 2 + if μ = μ.bar then B ^ 2 else A ^ 2) * ZZ H t D 0 0
  · simp [this] at a ⊢; grw [a]; /-> a : ZZ H t D 0 ((s, μ) ::ₘ {(s, μ.bar)}) ≤ A * ZZ H t D 0 0  ⊢ A * (A * ZZ H t D 0 0) + B * (B * ZZ H t D 0 0) ≤ (B ^ 2 + A ^ 2) * ZZ H t D 0 0 -/ linarith
  --> b : μ.bar ≠ ν  ⊢ … + B * (((if μ = ν then 1 else 0) + 1) * (B * ZZ H t D 0 0)) ≤ …
  · rw [if_neg b]; /-> ⊢ 0 + B * (((if μ = ν then 1 else 0) + 1) * (B * ZZ H t D 0 0)) ≤ (B ^ 2 + if μ = ν then B ^ 2 else A ^ 2) * ZZ H t D 0 0 -/ split <;> linarith [(pos : 0 ≤ A ^ 2 * ZZ H t D 0 0)]

def ff (τ A B : ℝ) := ((1 + τ * B) ^ 2 + (τ * A) ^ 2) / den τ A B
def Fac (J : Finset Leg) (K : Leg → Leg → ℝ) (t : Leg → ℝ) (i : Leg) (τ f : ℝ) :=
  ∃ A B, Cert J K t i A B ∧ τ * (A + B) < 1 ∧ ff τ A B ≤ f

lemma Cert.bose {τ} (c : Cert J K t i A B) (l : τ * (A + B) < 1) (h : Mom J K H) (ht : ∀ i, 0 ≤ t i) (d : Down J D) (hi : i ∈ J) (hτ : 0 ≤ τ)
    (z : t i = 0) (n : ∀ m ∈ D, (i, .c) ∉ m ∧ (i, .d) ∉ m) : den τ A B * ZZ H (Function.update t i τ) D 0 0 ≤ ZZ H t D 0 0 := by
  have : 0 ≤ A ∧ 0 ≤ B := let ⟨_, _, a, b, c⟩ := c; ⟨(c i hi).1.trans a, (c i hi).2.1.trans b⟩
  have e (x m) : tp (Function.update t i x) m = x ^ (legs m).count i * tp (fun j => if j = i then 1 else t j) m := by
    induction m using Multiset.induction with
    --> ⊢ tp (Function.update t i x) 0 = x ^ Multiset.count i (legs 0) * tp (fun j => if j = i then 1 else t j) 0
    | empty => simp
    --> v : Var;  m : Multiset Var
    --> ih : tp (Function.update t i x) m = x ^ Multiset.count i (legs m) * tp (fun j => if j = i then 1 else t j) m
    --> ⊢ tp (Function.update t i x) (v ::ₘ m) = x ^ Multiset.count i (legs (v ::ₘ m)) * tp (fun j => if j = i then 1 else t j) (v ::ₘ m)
    | cons v m ih => by_cases e : v.1 = i <;> simp [ih, e, Ne.symm] <;> ring
  suffices AntitoneOn (fun x => den x A B * ZZ H (Function.update t i x) D 0 0) (.Icc 0 τ) by
    --> this : AntitoneOn (fun x => den x A B * ZZ H (Function.update t i x) D 0 0) (Set.Icc 0 τ)
    simpa [show den 0 A B = 1 by simp [den], z ▸ Function.update_eq_self i t] using @this 0 (by simpa) τ (by simpa) hτ
  have df : Differentiable ℝ fun x => den x A B * ZZ H (Function.update t i x) D 0 0 := by simp only [ZZ, e, den]; /-> ⊢ Differentiable ℝ fun x => ((1 - x * B) ^ 2 - (x * A) ^ 2) * ∑ x_1 ∈ D, x ^ Multiset.count i (legs x_1) * tp (fun j => if j = i then 1 else t j) x_1 / fac x_1 * (H (x_1 + 0) * H (x_1 + 0)) -/ fun_prop
  refine antitoneOn_of_deriv_nonpos (convex_Icc ..) df.continuous.continuousOn df.differentiableOn fun x hx => ?_
  --> x : ℝ;  hx : x ∈ interior (Set.Icc 0 τ)
  --> ⊢ deriv (fun x => den x A B * ZZ H (Function.update t i x) D 0 0) x ≤ 0
  rw [interior_Icc] at hx; obtain ⟨x0, x1⟩ := hx
  --> x0 : 0 < x;  x1 : x < τ
  have ht' (j) : 0 ≤ Function.update t i x j := by rw [Function.update_apply]; /-> ⊢ 0 ≤ if j = i then x else t j -/ positivity
  have l : x * (A + B) < 1 := by grw [x1.le, l]
  have d1 : HasDerivAt (den · A B) (-2 * (x * A ^ 2 + B * (1 - x * B))) x :=
    ((((hasDerivAt_mul_const B).const_sub 1).pow 2).sub ((hasDerivAt_mul_const A).pow 2)).congr_deriv (by simp [den]; /-> ⊢ -(2 * (1 - x * B) * B) - 2 * (x * A) * A = -(2 * (x * A ^ 2 + B * (1 - x * B))) -/ ring)
  have d2 : HasDerivAt (fun x => ZZ H (Function.update t i x) D 0 0)
      ((∑ m ∈ D, (legs m).count i * (tp (Function.update t i x) m / fac m * (H (m + 0) * H (m + 0)))) / x) x := by
    simp only [ZZ, e, sum_div]
    --> ⊢ HasDerivAt (fun x => ∑ x_1 ∈ D, x ^ Multiset.count i (legs x_1) * tp (fun j => if j = i then 1 else t j) x_1 / fac x_1 * (H (x_1 + 0) * H (x_1 + 0))) (∑ i_1 ∈ D, ↑(Multiset.count i (legs i_1)) * (x ^ Multiset.count i (legs i_1) * tp (fun j => if j = i then 1 else t j) i_1 / fac i_1 * (H (i_1 + 0) * H (i_1 + 0))) / x) x
    refine .fun_sum fun m _ => ((((hasDerivAt_pow _ x).mul_const _).div_const _).mul_const _).congr_deriv ?_
    --> m : Mon;  x✝ : m ∈ D
    --> ⊢ ↑(Multiset.count i (legs m)) * x ^ (Multiset.count i (legs m) - 1) * tp (fun j => if j = i then 1 else t j) m / fac m * (H (m + 0) * H (m + 0)) = ↑(Multiset.count i (legs m)) * (x ^ Multiset.count i (legs m) * tp (fun j => if j = i then 1 else t j) m / fac m * (H (m + 0) * H (m + 0))) / x
    cases (legs m).count i <;> simp; /-> n✝ : ℕ  ⊢ (↑n✝ + 1) * x ^ n✝ * … / fac m * (H m * H m) = (↑n✝ + 1) * (x ^ (n✝ + 1) * … / fac m * (H m * H m)) / x -/ field
  have k (μ) := (c.update (t' := Function.update t i x) h hi x0.le l fun j _ => by by_cases e : j = i <;> simp [e, z]).ins (o := [μ]) h ht' ht' d hi (by simp)
  --> k : ∀ (μ : Cp), ZZ H (Function.update t i x) D (RW.ins i [μ]) (RW.ins i [μ]) ≤ us (A / den x A B) ((x * A ^ 2 + B * (1 - x * B)) / den x A B) [μ] * ZZ H (Function.update t i x) D 0 0
  have this (μ) := sum_count_le (F := fun m => H m * H m) ht' (fun _ => pos) (fun m h => ⟨d.2 (i, μ) m h, le_rfl⟩) pos
  --> this : ∀ (μ : Cp), ∑ m ∈ D, ↑(Multiset.count (i, μ) m) * (tp (Function.update t i x) m / fac m * (H m * H m)) ≤ Function.update t i x (i, μ).1 * ∑ m ∈ D, tp (Function.update t i x) m / fac m * (H ((i, μ) ::ₘ m) * H ((i, μ) ::ₘ m))
  rw [(d1.fun_mul d2).deriv]
  --> ⊢ -2 * (x * A ^ 2 + B * (1 - x * B)) * ZZ H (Function.update t i x) D 0 0 + den x A B * ((∑ m ∈ D, ↑(Multiset.count i (legs m)) * (tp (Function.update t i x) m / fac m * (H (m + 0) * H (m + 0)))) / x) ≤ 0
  simp +contextual [count_legs, Cp.sum, n, add_mul, sum_add_distrib, ZZ, RW.ins, add_comm _ ({_} : Mon)] at k this ⊢
  --> k : ∀ (μ : Cp), ∑ x_1 ∈ D, tp (Function.update t i x) x_1 / fac x_1 * (H ((i, μ) ::ₘ x_1) * H ((i, μ) ::ₘ x_1)) ≤ (x * A ^ 2 + B * (1 - x * B)) / den x A B * ∑ x_1 ∈ D, tp (Function.update t i x) x_1 / fac x_1 * (H x_1 * H x_1)
  --> this : ∀ (μ : Cp), … ≤ x * …
  --> ⊢ den x A B * ((∑ x_1 ∈ D, ↑(Multiset.count (i, Cp.a) x_1) * (tp (Function.update t i x) x_1 / fac x_1 * (H x_1 * H x_1)) + ∑ x_1 ∈ D, ↑(Multiset.count (i, Cp.b) x_1) * (tp (Function.update t i x) x_1 / fac x_1 * (H x_1 * H x_1))) / x) ≤ 2 * (x * A ^ 2 + B * (1 - x * B)) * ∑ x_1 ∈ D, tp (Function.update t i x) x_1 / fac x_1 * (H x_1 * H x_1)
  grw [this, this, k, k]; field_simp; /-> ⊢ ((x * A ^ 2 + B * (1 - x * B)) * ∑ x_1 ∈ D, tp (Function.update t i x) x_1 * H x_1 ^ 2 / fac x_1) * (1 + 1) ≤ ((x * A ^ 2 + B * (1 - x * B)) * ∑ x_1 ∈ D, tp (Function.update t i x) x_1 * H x_1 ^ 2 / fac x_1) * 2 -/ linarith

lemma Mom.fermi (h : Mom J K H) (ht : ∀ i, 0 ≤ t i) (f : v.2.fer) :
    ZZ H t D a a ≤ ZZ H t {m ∈ D | v ∉ m} a a + t v.1 * ZZ H t {m ∈ D.image (·.erase v) | v ∉ m} (v ::ₘ a) (v ::ₘ a) := by
  simp only [ZZ, Multiset.add_cons, ← Multiset.cons_add]
  --> ⊢ ∑ m ∈ D, tp t m / fac m * (H (m + a) * H (m + a)) ≤ ∑ m ∈ D with v ∉ m, tp t m / fac m * (H (m + a) * H (m + a)) + t v.1 * ∑ x ∈ … with v ∉ x, tp t x / fac x * (H (v ::ₘ x + a) * H (v ::ₘ x + a))
  grw [sum_filter, sum_filter_of_ne (by intro m _ a b; /-> m : Mon;  a✝ : m ∈ image (fun x => Multiset.erase x v) D;  a : tp t m / fac m * (H (v ::ₘ m + a✝¹) * H (v ::ₘ m + a✝¹)) ≠ 0;  b : v ∈ m  ⊢ False -/ simp [h.fer _ (mon_fer f (Multiset.mem_add.2 (.inl b)))] at a),
    ← sum_count_le (D := D) (F := fun m => H (m + a) * H (m + a)) ht (fun _ => pos) (fun m h => ⟨mem_image.2 ⟨_, h, by simp⟩, le_rfl⟩) pos, ← sum_add_distrib]
  --> ⊢ … ≤ ∑ x ∈ D, ((if v ∉ x then tp t x / fac x * (H (x + a) * H (x + a)) else 0) + ↑(Multiset.count v x) * (tp t x / fac x * (H (x + a) * H (x + a))))
  gcongr 1 with m; by_cases e : v ∈ m <;> simp [e]; /-> m : Mon;  a✝ : m ∈ D;  e : v ∈ m  ⊢ tp t m / fac m * (H (m + a) * H (m + a)) ≤ ↑(Multiset.count v m) * (tp t m / fac m * (H (m + a) * H (m + a))) -/ exact le_mul_of_one_le_left pos (by simpa [Nat.one_le_iff_ne_zero])

lemma Fac.le {τ f} (c : Fac J K t i τ f) (h : Mom J K H) (ht : ∀ i, 0 ≤ t i) (d : Down J D) (hi : i ∈ J) (hτ : 0 ≤ τ)
    (z : t i = 0) : ZZ H (Function.update t i τ) D 0 0 ≤ f * ZZ H t D 0 0 := by
  obtain ⟨A, B, c, l, hf⟩ := c
  --> A B : ℝ;  c : Cert J K t i A B;  l : τ * (A + B) < 1;  hf : ff τ A B ≤ f
  have : 0 ≤ A := let ⟨_, _, a, b, c⟩ := c; (c i hi).1.trans a
  set t' := Function.update t i τ
  --> ⊢ ZZ H t' D 0 0 ≤ f * ZZ H t D 0 0
  have ht' (j) : 0 ≤ t' j := by simp only [t', Function.update_apply]; /-> ⊢ 0 ≤ if j = i then τ else t j -/ positivity
  have dn {D} (d : Down J D) (v) : Down J {m ∈ D | v ∉ m} := by only d; grind [Down]
  have fe {D a} (d : Down J D) (μ : Cp) (f : μ.fer) := (h.fermi (D := D) (v := (i, μ)) (a := a) ht' f).trans <| add_le_add_right (mul_le_mul_of_nonneg_left
    (show _ ≤ ZZ .. from sum_le_sum_of_subset_of_nonneg (filter_subset_filter (t := D) _ <| image_subset_iff.2 fun m h => by
      --> d✝ : Down (↑J) D✝;  hf : ff τ A B ≤ f✝;  a : Mon;  μ : Cp;  f : μ.fer = true;  m : Mon;  h : m ∈ D
      --> ⊢ Multiset.erase m (i, μ) ∈ D
      by_cases e : (i, μ) ∈ m; exact d.2 (i, μ) _ (by simpa [e]); simpa [e]) fun _ _ _ => pos) pos) _
  --> fe : ∀ {D : Finset Mon} {a : Mon}, Down (↑J) D → ∀ (μ : Cp), μ.fer = true → ZZ H t' D a a ≤ ZZ H t' ({m ∈ D | (i, μ) ∉ m}) a a + t' (i, μ).1 * ZZ H t' ({m ∈ D | (i, μ) ∉ m}) ((i, μ) ::ₘ a) ((i, μ) ::ₘ a)
  have d1 := dn d (i, .c); have d2 := dn d1 (i, .d)
  --> d1 : Down (↑J) ({m ∈ D | (i, Cp.c) ∉ m})
  --> d2 : Down (↑J) ({m ∈ {m ∈ D | (i, Cp.c) ∉ m} | (i, Cp.d) ∉ m})
  have k (o ho) (e : ∀ μ ∈ o, Cp.fer μ) := c.ins (o := o) h ht' ht d2 hi ho fun μ a m b ⟨j, ν⟩ => by
    --> o : List Cp;  ho : o.length ≤ 2;  e : ∀ μ ∈ o, μ.fer = true;  μ : Cp;  a : μ ∈ o;  m : Mon
    --> b : m ∈ {m ∈ {m ∈ D | (i, Cp.c) ∉ m} | (i, Cp.d) ∉ m};  x✝ : Var;  j : Leg;  ν : Cp
    --> ⊢ (j, ν) ∈ m → (j, ν).2.fer = μ.fer → t' (j, ν).1 ≤ t (j, ν).1
    rw [e μ a]; only b; simp [t', Cp.fer]; /-> ⊢ (j, ν) ∈ m → ν = Cp.c ∨ ν = Cp.d → Function.update t i τ j ≤ t j -/ grind
  --> k : ∀ (o : List Cp), o.length ≤ 2 → (∀ μ ∈ o, μ.fer = true) → ZZ H t' ({m ∈ {m ∈ D | (i, Cp.c) ∉ m} | (i, Cp.d) ∉ m}) (ins i o) (ins i o) ≤ us A B o * ZZ H t' ({m ∈ {m ∈ D | (i, Cp.c) ∉ m} | (i, Cp.d) ∉ m}) 0 0
  have k1 := k [.c] (by decide) (by decide); have k2 := k [.d] (by decide) (by decide); have k3 := k [.d, .c] (by decide) (by decide)
  --> k1 : ZZ H t' ({m ∈ {m ∈ D | (i, Cp.c) ∉ m} | (i, Cp.d) ∉ m}) (ins i [Cp.c]) (ins i [Cp.c]) ≤ us A B [Cp.c] * ZZ H t' ({m ∈ {m ∈ D | (i, Cp.c) ∉ m} | (i, Cp.d) ∉ m}) 0 0
  --> k2 : ZZ H t' ({m ∈ {m ∈ D | (i, Cp.c) ∉ m} | (i, Cp.d) ∉ m}) (ins i [Cp.d]) (ins i [Cp.d]) ≤ us A B [Cp.d] * ZZ H t' ({m ∈ {m ∈ D | (i, Cp.c) ∉ m} | (i, Cp.d) ∉ m}) 0 0
  --> k3 : ZZ H t' ({m ∈ {m ∈ D | (i, Cp.c) ∉ m} | (i, Cp.d) ∉ m}) (ins i [Cp.d, Cp.c]) (ins i [Cp.d, Cp.c]) ≤ us A B [Cp.d, Cp.c] * ZZ H t' ({m ∈ {m ∈ D | (i, Cp.c) ∉ m} | (i, Cp.d) ∉ m}) 0 0
  dsimp only [ins, List.foldr] at k1 k2 k3
  --> k1 : ZZ H t' … ((i, Cp.c) ::ₘ 0) ((i, Cp.c) ::ₘ 0) ≤ …
  --> k2 : ZZ H t' … ((i, Cp.d) ::ₘ 0) ((i, Cp.d) ::ₘ 0) ≤ …
  --> k3 : ZZ H t' … ((i, Cp.d) ::ₘ (i, Cp.c) ::ₘ 0) ((i, Cp.d) ::ₘ (i, Cp.c) ::ₘ 0) ≤ …
  grw [fe d .c rfl, fe d1 .d rfl, fe d1 .d rfl, k1, k2, k3, ← hf, ff, ← show ZZ H t {m ∈ {m ∈ D | (i, .c) ∉ m} | (i, .d) ∉ m} 0 0 ≤ ZZ H t D 0 0 from
    sum_le_sum_of_subset_of_nonneg (by grw [filter_subset, filter_subset]) fun _ _ _ => pos, ← c.bose l h ht d2 hi hτ z (by simp +contextual)]
  simp [t']; field_simp; /-> ⊢ ZZ H (Function.update t i τ) ({m ∈ {m ∈ D | (i, Cp.c) ∉ m} | (i, Cp.d) ∉ m}) 0 0 * (1 + τ * B + τ * (B + τ * (B ^ 2 + A ^ 2))) ≤ ZZ H (Function.update t i τ) ({m ∈ {m ∈ D | (i, Cp.c) ∉ m} | (i, Cp.d) ∉ m}) 0 0 * ((1 + τ * B) ^ 2 + τ ^ 2 * A ^ 2) -/ linarith

def res (J : Finset Leg) (t : Leg → ℝ) (i : Leg) := if i ∈ J then t i else 0
lemma res_nonneg (h : ∀ i, 0 ≤ t i) (i) : 0 ≤ res J t i := by unfold res; /-> ⊢ 0 ≤ if i ∈ J then t i else 0 -/ positivity
lemma tp_res : tp (res J t) m = if (legs m).toFinset ⊆ J then tp t m else 0 := by
  induction m using Multiset.induction <;> simp [*, res, insert_subset_iff]; /-> a✝¹ : Var;  s✝ : Multiset Var;  a✝ : tp (res J t) s✝ = if (legs s✝).toFinset ⊆ J then tp t s✝ else 0  ⊢ (if (legs s✝).toFinset ⊆ J then if a✝¹.1 ∈ J then t a✝¹.1 * tp t s✝ else 0 else 0) = if a✝¹.1 ∈ J ∧ (legs s✝).toFinset ⊆ J then t a✝¹.1 * tp t s✝ else 0 -/ grind

/-- Certificates for the legs `J` in some order, and for the source `s`. -/
structure Chain (s : Leg) (J : Finset Leg) (K : Leg → Leg → ℝ) (t f : Leg → ℝ) (A U : ℝ) : Prop where
  ht : ∀ i, 0 < t i
  hf : ∀ i ∈ J, 1 ≤ f i
  hU : 0 ≤ U
  src : Cert (insert s J) K (res J t) s A U
  next : ∀ J' ⊆ J, J'.Nonempty → ∃ i ∈ J', Fac (insert s J) K (res (J'.erase i) t) i (t i) (f i)

lemma Chain.pure (c : Chain s J K t f A U) (h : Mom (insert s J) K H) (d : Down ↑(insert s J) D) (l : J' ⊆ J) (ho : o.length ≤ 2) :
    ZZ H (res J' t) D (ins s o) (ins s o) ≤ us A U o * ∏ i ∈ J', f i := by
  have ht {J} := res_nonneg (J := J) fun i => (c.ht i).le
  --> ht : ∀ {J : Finset Leg} (i : Leg), 0 ≤ res J t i
  have : ZZ H (res J' t) D 0 0 ≤ ∏ i ∈ J', f i := by
    induction J' using strongInduction with | H J' ih
    --> ih : ∀ t_1 ⊂ J', t_1 ⊆ J → ZZ H (res t_1 t) D 0 0 ≤ ∏ i ∈ t_1, f i
    obtain rfl | n := J'.eq_empty_or_nonempty
    --> ih : ∀ t_1 ⊂ ∅, t_1 ⊆ J → ZZ H (res t_1 t) D 0 0 ≤ ∏ i ∈ t_1, f i;  l : ∅ ⊆ J
    --> ⊢ ZZ H (res ∅ t) D 0 0 ≤ ∏ i ∈ ∅, f i
    · simp [ZZ, tp_res, legs, ite_div]; /-> ⊢ (if 0 ∈ D then H 0 * H 0 else 0) ≤ 1 -/ split <;> simp [mul_le_one₀, h.one, h.H0]
    --> n : J'.Nonempty
    obtain ⟨i, hi, e⟩ := c.next J' l n
    --> i : Leg;  hi : i ∈ J';  e : Fac (insert s J) K (res (J'.erase i) t) i (t i) (f i)
    have := zero_le_one.trans (c.hf i (l hi))
    --> this : 0 ≤ f i
    grw [← mul_prod_erase _ _ hi, ← ih _ (erase_ssubset hi) (by grind), ← e.le h ht d (by grind) pos (by simp [res])]
    --> ⊢ ZZ H (res J' t) D 0 0 ≤ ZZ H (Function.update (res (J'.erase i) t) i (t i)) D 0 0
    apply le_of_eq; congr 1; ext; /-> ⊢ res J' t x✝ = Function.update (res (J'.erase i) t) i (t i) x✝ -/ grind only [res, Function.update_apply, mem_erase]
  grw [← this]
  --> ⊢ ZZ H (res J' t) D (ins s o) (ins s o) ≤ us A U o * ZZ H (res J' t) D 0 0
  have hs := mem_insert_self s J
  --> hs : s ∈ insert s J
  exact (c.src.mono (t' := res J' t) h hs fun j _ => by grind [res, c.ht j]).ins h ht ht d hs ho

def mix (c t : Leg → ℝ) (m : Mon) := (∏ i ∈ (legs m).toFinset, c i) * tp t m / fac m

lemma Chain.mixed (e : Chain s J K t f A U) (h : Mom (insert s J) K H) (l : J' ⊆ J) (ho : o.length ≤ 2)
    (hc : ∀ i, 0 ≤ c i ∧ c i ≤ 1) (hD : ∀ m ∈ D, On J' m) :
    ∑ m ∈ D, mix c t m * H (m + ins s o) ^ 2 ≤ us A U o * ∏ i ∈ J', (c i * f i + (1 - c i)) := by
  obtain ⟨D', l', d⟩ := exists_down (S := ↑(insert s J)) fun m hm => (hD m hm).mono (l.trans (subset_insert ..))
  --> D' : Finset Mon;  l' : D ⊆ D';  d : Down (↑(insert s J)) D'
  trans ∑ I ∈ J'.powerset, ber J' c I * ZZ H (res I t) D (ins s o) (ins s o)
  --> ⊢ … ≤ ∑ I ∈ J'.powerset, ber J' c I * ZZ H (res I t) D (ins s o) (ins s o)
  · simp only [ZZ, mul_sum]; rw [sum_comm]; gcongr with m hm
    --> m : Mon;  hm : m ∈ D
    --> ⊢ mix c t m * H (m + ins s o) ^ 2 ≤ ∑ x ∈ J'.powerset, ber J' c x * (tp (res x t) m / fac m * (H (m + ins s o) * H (m + ins s o)))
    rw [mix, ← sum_ber (S := J') (by simpa [subset_iff, on_iff] using hD m hm)]
    --> ⊢ (∑ c_1 ∈ J'.powerset, if (legs m).toFinset ⊆ c_1 then ber J' c c_1 else 0) * tp t m / fac m * H (m + ins s o) ^ 2 ≤ …
    simp [sum_mul, sum_div, tp_res, ite_div, mul_div_assoc, mul_assoc, sq]
  --> ⊢ ∑ I ∈ J'.powerset, ber J' c I * ZZ H (res I t) D (ins s o) (ins s o) ≤ …
  rw [← sum_prod_ite, mul_sum]; gcongr 1 with I hI
  --> I : Finset Leg;  hI : I ∈ J'.powerset
  --> ⊢ ber J' c I * ZZ H (res I t) D (ins s o) (ins s o) ≤ us A U o * ∏ i ∈ J', if i ∈ I then c i * f i else 1 - c i
  rw [mem_powerset] at hI
  --> hI : I ⊆ J'
  have : ∏ i ∈ J', (if i ∈ I then c i * f i else 1 - c i) = ber J' c I * ∏ i ∈ J' ∩ I, f i := by
    rw [← prod_ite_mem, ber, ← prod_mul_distrib]; /-> ⊢ … = ∏ x ∈ J', (if x ∈ I then c x else 1 - c x) * if x ∈ I then f x else 1 -/ simp +contextual
  have _ : 0 ≤ ber J' c I := prod_nonneg fun i _ => by split <;> simp [hc]
  have _ := res_nonneg (J := I) fun i => (e.ht i).le
  --> x✝ : ∀ (i : Leg), 0 ≤ res I t i
  grw [this, inter_eq_right.2 hI, mul_left_comm, ← e.pure h d (hI.trans l) ho]
  --> ⊢ ber J' c I * ZZ H (res I t) D (ins s o) (ins s o) ≤ ber J' c I * ZZ H (res I t) D' (ins s o) (ins s o)
  gcongr; /-> ⊢ ZZ H (res I t) D (ins s o) (ins s o) ≤ ZZ H (res I t) D' (ins s o) (ins s o) -/ exact sum_le_sum_of_subset_of_nonneg l' fun _ _ _ => pos

def part (T : Finset Leg) (m : Mon) := m.filter (·.1 ∈ T)
def rest (T : Finset Leg) (m : Mon) := m.filter (·.1 ∉ T)
lemma part_add_rest (T m) : part T m + rest T m = m := Multiset.filter_add_not ..
@[simp] lemma legs_part : legs (part J m) = (legs m).filter (· ∈ J) ∧ legs (rest J m) = (legs m).filter (· ∉ J) := by
  simp [legs, part, rest, Multiset.filter_map]

/-- A functional whose values on monomials are at most `h` has norm at most `Z`. -/
def Maj (S : Set Leg) (w : Multiset Leg → ℝ) (h : Mon → ℝ) (Z : ℝ) := 0 ≤ Z ∧ ∀ (D : Finset Mon) (c : Mon → ℝ), (∀ m ∈ D, On S m) →
  ∑ m ∈ D, c m / √(fac m) * h m ≤ Z * √(∑ m ∈ D, (c m * w (legs m)) ^ 2)
lemma Maj.du {w Z Λ} (a : Maj S w H Z) (h : ∀ m, On S m → ‖(Λ : 𝒜 →ₗ[ℂ] ℂ) (mon m)‖ ≤ H m) : Du S w Λ Z := ⟨a.1, fun f hf => by
  --> ⊢ ‖Λ f‖ ≤ Z * ‖(dg w) f‖
  obtain ⟨D, c, hD, rfl, e⟩ := expand hf
  --> D : Finset Mon;  c : Mon → ℂ;  hD : ∀ m ∈ D, On S m
  --> e : ∀ (c : Mon → ℂ), ‖∑ m ∈ D, c m • em m‖ = √(∑ m ∈ D, ‖c m‖ ^ 2);  hf : ∑ m ∈ D, c m • em m ∈ Sup S
  --> ⊢ ‖Λ (∑ m ∈ D, c m • em m)‖ ≤ Z * ‖(dg w) (∑ m ∈ D, c m • em m)‖
  simp only [map_sum, map_smul, dg_em, smul_smul, e]
  --> ⊢ ‖∑ x ∈ D, c x • Λ (em x)‖ ≤ Z * √(∑ m ∈ D, ‖c m * ↑(w (legs m))‖ ^ 2)
  refine (norm_sum_le_of_le _ fun m hm => ?_).trans ((a.2 D (‖c ·‖) hD).trans (by simp [mul_pow]))
  --> m : Mon;  hm : m ∈ D  ⊢ ‖c m • Λ (em m)‖ ≤ ‖c m‖ / √(fac m) * H m
  grw [← h m (hD m hm)]; /-> ⊢ ‖c m • Λ (em m)‖ ≤ ‖c m‖ / √(fac m) * ‖Λ (mon m)‖ -/ simp [em, abs_of_nonneg, div_eq_mul_inv, mul_assoc]⟩

/-- Each leg is absent, transmitted or reflected. -/
lemma Chain.du {K' H' f' A' U'} {c' g g' : Leg → ℝ} {w : Leg → ℕ → ℝ} (e : Chain s J K t f A U) (h : Mom (insert s J) K H)
    (e' : Chain s J K' t' f' A' U') (h' : Mom (insert s J) K' H') (ho : o.length ≤ 2)
    (hc : ∀ i, 0 < c i ∧ c i ≤ 1) (hc' : ∀ i, 0 < c' i ∧ c' i ≤ 1) (he : ∀ m i, ¬Even ((legs m).count i) → H' m = 0)
    (hw : ∀ i ∈ J, ∀ N, (if Even N then g' i ^ 2 / (c' i * t' i ^ N) else 0) + g i ^ 2 / (c i * t i ^ N) ≤ w i N ^ 2) :
    Maj J (wt w) (fun m => ∑ T ∈ (legs m).toFinset.powerset, ((∏ i ∈ T, g' i) * ∏ i ∈ (legs m).toFinset \ T, g i) * (H' (part T m) * H (rest T m + ins s o)))
      √(us A U o * ∏ i ∈ J, (1 + c i * (f i - 1) + c' i * (f' i - 1))) := by
  have _ := e.ht; have _ := e'.ht
  --> x✝¹ : ∀ (i : Leg), 0 < t i;  x✝ : ∀ (i : Leg), 0 < t' i
  have m0 (m) : 0 < mix c t m ∧ 0 < mix c' t' m := by unfold mix; /-> ⊢ 0 < (∏ i ∈ (legs m).toFinset, c i) * tp t m / fac m ∧ 0 < (∏ i ∈ (legs m).toFinset, c' i) * tp t' m / fac m -/ exact ⟨pos, pos⟩
  let X (p : Mon × Mon) := mix c' t' p.1 * H' p.1 ^ 2 * (mix c t p.2 * H (p.2 + ins s o) ^ 2)
  have X0 (p) : 0 ≤ X p := by unfold X; /-> ⊢ 0 ≤ mix c' t' p.1 * H' p.1 ^ 2 * (mix c t p.2 * H (p.2 + ins s o) ^ 2) -/ positivity
  obtain ⟨F, F1, hF⟩ : ∃ F : Leg → ℝ, (∀ i, 1 ≤ F i) ∧ ∀ i ∈ J, c i * f i + (1 - c i) = F i :=
    ⟨fun i => max 1 (c i * f i + (1 - c i)), by simp, fun i hi => by simp; /-> i : Leg;  hi : i ∈ J  ⊢ 1 ≤ c i * f i + (1 - c i) -/ nlinarith only [hc i, e.hf i hi]⟩
  have F0 (i) := zero_lt_one.trans_le (F1 i)
  --> F0 : ∀ (i : Leg), 0 < F i
  refine ⟨pos, fun D x hD => ?_⟩
  --> D : Finset Mon;  x : Mon → ℝ;  hD : ∀ m ∈ D, On (↑J) m
  --> ⊢ ∑ m ∈ D, x m / √(fac m) * … m ≤ … * √(∑ m ∈ D, (x m * wt w (legs m)) ^ 2)
  rw [← Real.sqrt_mul' _ pos]
  --> ⊢ … ≤ √(… * ∑ m ∈ D, (x m * wt w (legs m)) ^ 2)
  refine Real.le_sqrt_of_sq_le <| (sum_sq_le_sum_mul_sum_of_sq_le_mul (f := fun m => ∑ T ∈ (legs m).toFinset.powerset, X (part T m, rest T m)) _
    (fun _ _ => pos) (fun _ _ => pos) fun m hm => ?_).trans (mul_le_mul_of_nonneg_right ?_ pos)
  --> m : Mon;  hm : m ∈ D
  --> ⊢ (x m / √(fac m) * …) ^ 2 ≤ (∑ T ∈ (legs m).toFinset.powerset, X (part T m, rest T m)) * (x m * wt w (legs m)) ^ 2
  · have {h X W : ℝ} (e : h ^ 2 ≤ X * (W ^ 2 * fac m)) : (x m / √(fac m) * h) ^ 2 ≤ X * (x m * W) ^ 2 := by
      grw [mul_pow, e, div_pow, Real.sq_sqrt pos]; field_simp; /-> ⊢ x m ^ 2 * X * W ^ 2 ≤ x m ^ 2 * X * W ^ 2 -/ rfl
    apply this
    --> ⊢ … ^ 2 ≤ … * (wt w (legs m) ^ 2 * fac m)
    grw [wt, ← prod_pow, ← prod_le_prod (fun _ _ => pos) fun i hi => hw i (on_iff.1 (hD m hm) i (by simpa using hi)) ((legs m).count i), prod_add,
      sum_mul _ _ (fac m)]
    --> ⊢ … ≤ … * ∑ i ∈ (legs m).toFinset.powerset, ((∏ i ∈ i, if Even (Multiset.count i (legs m)) then g' i ^ 2 / (c' i * t' i ^ Multiset.count i (legs m)) else 0) * ∏ i ∈ (legs m).toFinset \ i, g i ^ 2 / (c i * t i ^ Multiset.count i (legs m))) * fac m
    refine sum_sq_le_sum_mul_sum_of_sq_le_mul _ (fun _ _ => X0 _) (fun _ _ => pos) fun T hT => le_of_eq ?_
    --> T : Finset Leg;  hT : T ∈ (legs m).toFinset.powerset
    --> ⊢ (… * …) ^ 2 = X (part T m, rest T m) * (((∏ i ∈ T, …) * ∏ i ∈ (legs m).toFinset \ T, …) * fac m)
    rw [prod_ite_zero]; split; swap
    --> h✝ : ¬∀ i ∈ T, Even (Multiset.count i (legs m))  ⊢ … = X (part T m, rest T m) * ((0 * …) * fac m)
    · rename_i n; push Not at n; obtain ⟨i, a, b⟩ := n; /-> i : Leg;  a : i ∈ T;  b : ¬Even (Multiset.count i (legs m)) -/ simp [X, he (part T m) i (by simpa [a] using b)]
    --> h✝ : ∀ i ∈ T, Even (Multiset.count i (legs m))
    --> ⊢ … = X (part T m, rest T m) * (((∏ i ∈ T, …) * …) * fac m)
    have (c t g : Leg → ℝ) (m' T) (a : (legs m').toFinset = T) (b : ∀ i ∈ T, (legs m').count i = (legs m).count i) :
        ∏ i ∈ T, g i ^ 2 / (c i * t i ^ (legs m).count i) = (∏ i ∈ T, g i) ^ 2 / (mix c t m' * fac m') := by
      simp +contextual [mix, tp_eq, a, b, (fac_pos _).ne', prod_pow, prod_mul_distrib]
    have q := fac_add (a := part T m) (m := rest T m) (by simp +contextual [part, rest])
    --> q : fac (part T m + rest T m) = fac (part T m) * fac (rest T m)
    rw [part_add_rest] at q
    --> q : fac m = fac (part T m) * fac (rest T m)
    rw [this _ _ _ (part T m) T (by ext; simp [subset_iff] at hT ⊢; grind only) (by simp +contextual),
      this _ _ _ (rest T m) _ (by ext; simp) (by simp +contextual)]
    --> ⊢ … = X (part T m, rest T m) * ((∏ i ∈ T, g' i) ^ 2 / (mix c' t' (part T m) * fac (part T m)) * ((∏ i ∈ (legs m).toFinset \ T, g i) ^ 2 / (mix c t (rest T m) * fac (rest T m))) * fac m)
    simp [mul_pow, (fac_pos m).le, X]; rw [q]; /-> ⊢ (∏ i ∈ T, g' i) ^ 2 * … * (H' (part T m) ^ 2 * H (rest T m + ins s o) ^ 2) = mix c' t' (part T m) * H' (part T m) ^ 2 * (mix c t (rest T m) * H (rest T m + ins s o) ^ 2) * ((∏ i ∈ T, g' i) ^ 2 / (mix c' t' (part T m) * fac (part T m)) * ((∏ i ∈ (legs m).toFinset \ T, g i) ^ 2 / …) * (fac (part T m) * fac (rest T m))) -/ field_simp
  --> ⊢ ∑ i ∈ D, ∑ T ∈ (legs i).toFinset.powerset, X (part T i, rest T i) ≤ us A U o * …
  rw [sum_sigma']
  --> ⊢ ∑ x ∈ D.sigma fun i => (legs i).toFinset.powerset, X (part x.snd x.fst, rest x.snd x.fst) ≤ …
  obtain ⟨D', hD'⟩ : ∃ D' : Finset Mon, ∀ a, a ∈ D' ↔ ∃ m ∈ D, a ≤ m := ⟨D.biUnion Iic, by simp⟩
  have on (a) (ha : a ∈ D') : ∀ i ∈ legs a, i ∈ J := by
    obtain ⟨m, hm, l⟩ := (hD' a).1 ha; /-> m : Mon;  hm : m ∈ D;  l : a ≤ m -/ simpa using on_iff.1 ((hD m hm).le l)
  trans ∑ a ∈ D', ∑ b ∈ D' with ∀ i ∈ legs b, i ∉ legs a, X (a, b)
  --> ⊢ … ≤ ∑ a ∈ D', ∑ b ∈ D' with ∀ i ∈ legs b, i ∉ legs a, X (a, b)
  · rw [sum_sigma']
    --> ⊢ … ≤ ∑ x ∈ D'.sigma fun a => {b ∈ D' | ∀ i ∈ legs b, i ∉ legs a}, X (x.fst, x.snd)
    refine sum_le_inj (fun p => ⟨part p.2 p.1, rest p.2 p.1⟩) (fun p => ⟨p.1 + p.2, (legs p.1).toFinset⟩)
      (fun ⟨m, T⟩ => ?_) fun _ _ => X0 _
    --> x✝ : (_ : Mon) × Finset Leg;  m : Mon;  T : Finset Leg  ⊢ (long)
    have : part T m ≤ m ∧ rest T m ≤ m := by simp [part, rest]
    simp +contextual [hD', subset_erase, part_add_rest, Finset.ext_iff]
    --> ⊢ m ∈ D → T ⊆ (legs m).toFinset → (∃ m_1 ∈ D, part T m ≤ m_1) ∧ ∃ m_1 ∈ D, rest T m ≤ m_1
    grind only [subset_iff, Multiset.mem_toFinset]
  --> ⊢ ∑ a ∈ D', ∑ b ∈ D' with ∀ i ∈ legs b, i ∉ legs a, X (a, b) ≤ …
  have := e'.mixed (c := fun i => c' i / F i) (D := D') (o := []) h' subset_rfl (by simp)
    (fun i => ⟨pos, by grw [← F1]; simp [hc']⟩) (by simp +contextual [on_iff]; /-> ⊢ ∀ m ∈ D', ∀ i ∈ legs m, i ∈ J -/ grind only)
  --> this : ∑ m ∈ D', mix (fun i => c' i / F i) t' m * H' (m + ins s []) ^ 2 ≤ us A' U' [] * ∏ i ∈ J, (c' i / F i * f' i + (1 - c' i / F i))
  rw [prod_congr rfl (g := fun i => F i * (c' i / F i * f' i + (1 - c' i / F i))) fun i hi => by field_simp; /-> i : Leg;  hi : i ∈ J  ⊢ 1 + c i * (f i - 1) + c' i * (f' i - 1) = c' i * f' i + (F i - c' i) -/ linarith [hF i hi],
    prod_mul_distrib]
  --> ⊢ … ≤ us A U o * ((∏ x ∈ J, F x) * ∏ x ∈ J, (c' x / F x * f' x + (1 - c' x / F x)))
  rw [us, one_mul] at this; simp only [show ins s [] = 0 from rfl, add_zero] at this
  --> this : ∑ x ∈ D', mix (fun i => c' i / F i) t' x * H' x ^ 2 ≤ ∏ i ∈ J, (c' i / F i * f' i + (1 - c' i / F i))
  grw [← this, mul_sum, mul_sum]; gcongr with a ha
  --> a : Mon;  ha : a ∈ D'
  --> ⊢ … ≤ us A U o * ((∏ x ∈ J, F x) * (mix (fun i => c' i / F i) t' a * H' a ^ 2))
  have l : (legs a).toFinset ⊆ J := by simp [subset_iff] at ha ⊢; /-> ⊢ ∀ ⦃x : Leg⦄, x ∈ legs a → x ∈ J -/ grind only
  simp only [X, ← mul_sum]
  --> ⊢ mix c' t' a * H' a ^ 2 * ∑ i ∈ D' with ∀ i_1 ∈ legs i, i_1 ∉ legs a, mix c t i * H (i + ins s o) ^ 2 ≤ …
  grw [e.mixed (J' := J \ (legs a).toFinset) h sdiff_subset ho (fun i => ⟨pos, (hc i).2⟩) (by simp [on_iff]; /-> ⊢ ∀ m ∈ D', (∀ i ∈ legs m, i ∉ legs a) → ∀ i ∈ legs m, i ∈ J ∧ i ∉ legs a -/ grind only),
    prod_congr rfl fun i hi => hF i (sdiff_subset hi), ← prod_sdiff l]
  --> ⊢ mix c' t' a * H' a ^ 2 * (us A U o * (J \ (legs a).toFinset).prod F) ≤ us A U o * (((∏ x ∈ J \ (legs a).toFinset, F x) * ∏ x ∈ (legs a).toFinset, F x) * …)
  simp only [mix, prod_div_distrib]; field_simp; /-> ⊢ H' a ^ 2 * us A U o ≤ H' a ^ 2 * us A U o -/ rfl

end
end RW
end
section -- T.Green
skip_all "AffineBasis.linear_combination_coord_eq_self AffineBasis.sum_coord_apply_eq_one BooleanRing.mul_one_add_self CharP.cast_eq_zero EuclideanDomain.div_self Filter.tendsto_comp_inv_atTop_iff Filter.tendsto_comp_neg_atTop_iff Fin.exists_succAbove_eq_iff Fin.exists_succ_eq Finset.diag_mem_sym2_mem_iff Finset.filter_const Finset.filter_false Finset.filter_true Finset.forall_mem_const Finset.forall_mem_not_eq Finset.forall_mem_not_eq' Finset.insert_eq_of_mem Finset.isUnit_iff_singleton_aux Finset.sum_boole Finset.sum_dite_eq Finset.sum_dite_eq' Finset.sum_dite_irrel Finset.sum_ite_mem Finset … (22903 more characters)

/-! The lattice, Green's function with reflecting boundary, and the covariance of the boundary legs. -/
namespace RW
noncomputable section
setup

def lam : ℝ := 1 / 4 - 1 / 10 ^ 30
def al := 1 - lam ^ 2
def ka := al * lam / (1 - 4 * lam ^ 2)
lemma lam_pos : 0 < lam := by norm_num [lam]
lemma lam_lt : lam < 1 / 4 := by norm_num [lam]
lemma al_pos : 0 < al := by norm_num [al, lam]
lemma ka_pos : 0 < ka := by norm_num [ka, al, lam]
lemma ka_eq : ka * (1 - 4 * lam ^ 2) = al * lam := by norm_num [ka, al, lam]
lemma ka_lt : lam < ka ∧ 4 * ka - lam < 1 := by norm_num [ka, al, lam]
attribute [irreducible] lam al ka

def dir : Fin 4 → Site | 0 => (1, 0) | 1 => (0, 1) | 2 => (-1, 0) | 3 => (0, -1)
def co : Fin 4 → Site → ℤ | 0, x => x.1 | 1, x => x.2 | 2, x => -x.1 | 3, x => -x.2
lemma all4 {P : Fin 4 → Prop} : (∀ s, P s) ↔ P 0 ∧ P 1 ∧ P 2 ∧ P 3 := by simp [Fin.forall_fin_succ]
@[elab_as_elim] lemma four {P : Fin 4 → Prop} (a : P 0) (b : P 1) (c : P 2) (d : P 3) (s) : P s := all4.2 ⟨a, b, c, d⟩ s
@[simp] lemma dir_opp : ∀ d, dir (d + 2) = -dir d := by decide
@[simp] lemma dir_ne : ∀ d, dir d ≠ 0 := by decide

/-- The edges that are cut, as sums of their ends. By default there are none. -/
class Hop where κ : Site → Bool
instance noHop : Hop := ⟨fun _ => false⟩
variable [χ : Hop] {R ω : Finset Site} {u v σ : Site → ℝ} {x x' : Site} {J : Finset Leg} {i j : Leg}
def hop (x : Site) (d : Fin 4) : ℝ := if χ.κ (x + (x + dir d)) then 0 else 1
lemma hop_nonneg {d} : 0 ≤ hop x d := by unfold hop; /-> ⊢ 0 ≤ if Hop.κ (x + (x + dir d)) = true then 0 else 1 -/ positivity
lemma hop_le {d} : hop x d ≤ 1 := ite_le_one pos le_rfl
omit χ in
@[simp] lemma hop_one {d} : @hop noHop x d = 1 := rfl

def nb (R : Finset Site) (u : Site → ℝ) (x : Site) := ∑ d, if x + dir d ∈ R then hop x d * u (x + dir d) else lam * u x

lemma nb_sum {ι} (s : Finset ι) (u : Site → ι → ℝ) (c : ι → ℝ) :
    nb R (fun x => ∑ i ∈ s, u x i * c i) x = ∑ i ∈ s, nb R (u · i) x * c i := by
  simp only [nb, sum_mul]; rw [sum_comm]; /-> ⊢ (∑ x_1, if x + dir x_1 ∈ R then hop x x_1 * ∑ i ∈ s, u (x + dir x_1) i * c i else lam * ∑ i ∈ s, u x i * c i) = ∑ y, ∑ x_1 ∈ s, (if x + dir y ∈ R then hop x y * u (x + dir y) x_1 else lam * u x x_1) * c x_1 -/ simp [mul_sum, mul_assoc]
lemma nb_sub : nb R (fun x => u x - v x) x = nb R u x - nb R v x := by
  simp only [nb, ← sum_sub_distrib, ite_sub_ite, mul_sub]
@[simp] lemma nb_zero : nb R (fun _ => 0) x = 0 := by simp [nb]
lemma nb_le {M} (hM : 0 ≤ M) (h : ∀ x ∈ R, u x ≤ M) (hx : x ∈ R) : nb R u x ≤ 4 * M := by
  grw [nb, sum_le_card_nsmul _ _ M fun d _ => ?_]; /-> ⊢ #univ • M ≤ 4 * M -/ simp
  --> d : Fin 4;  x✝ : d ∈ univ  ⊢ (if x + dir d ∈ R then hop x d * u (x + dir d) else lam * u x) ≤ M
  split; grw [h _ ‹_›, hop_le, one_mul]; grw [h x hx, lam_lt.le]; /-> h✝ : x + dir d ∉ R  ⊢ 1 / 4 * M ≤ M -/ linarith
lemma nb_symm : ∑ x ∈ R, u x * nb R v x = ∑ x ∈ R, v x * nb R u x := by
  simp only [nb, mul_sum, ← sum_product']
  --> ⊢ (∑ x ∈ R ×ˢ univ, u x.1 * if x.1 + dir x.2 ∈ R then hop x.1 x.2 * v (x.1 + dir x.2) else lam * v x.1) = ∑ x ∈ R ×ˢ univ, v x.1 * if x.1 + dir x.2 ∈ R then hop x.1 x.2 * u (x.1 + dir x.2) else lam * u x.1
  let e (p : Site × Fin 4) := if p.1 + dir p.2 ∈ R then (p.1 + dir p.2, p.2 + 2) else p
  have this (x d) : hop (x + dir d) (d + 2) = hop x d := by simp [hop, add_comm x]
  apply sum_nbij' e e <;> intro ⟨x, d⟩ <;> by_cases h : x + dir d ∈ R <;> simp +contextual [e, h, this, add_assoc, mul_comm, mul_left_comm]

omit χ in open Filter in
lemma contract {P : ℝ → Prop} (a : IsClosed {M | P M}) (b : ∀ᶠ M in atTop, P M) (c : ∀ M, 0 ≤ M → P M → P (4 * lam * M)) : P 0 := by
  obtain ⟨M, h, _⟩ := (b.and (eventually_ge_atTop 0)).exists
  --> M : ℝ;  h : P M;  right✝ : 0 ≤ M
  have := (tendsto_pow_atTop_nhds_zero_of_lt_one (r := 4 * lam) pos (by linarith [lam_lt])).mul_const M
  --> this : Tendsto (fun x => (4 * lam) ^ x * M) atTop (nhds (0 * M))
  refine a.mem_of_tendsto (zero_mul M ▸ this) (.of_forall fun n => ?_)
  --> n : ℕ  ⊢ (4 * lam) ^ n * M ∈ {M | P M}
  induction n with
  --> ⊢ (4 * lam) ^ 0 * M ∈ {M | P M}
  | zero => simpa
  --> ih : (4 * lam) ^ n * M ∈ {M | P M}  ⊢ (4 * lam) ^ (n + 1) * M ∈ {M | P M}
  | succ n ih => rw [pow_succ', mul_assoc]; /-> ⊢ 4 * lam * ((4 * lam) ^ n * M) ∈ {M | P M} -/ exact c _ pos ih

lemma max_principle (h : ∀ x ∈ R, u x ≤ v x ∨ u x - lam * nb R u x ≤ v x - lam * nb R v x) : ∀ x ∈ R, u x ≤ v x := by
  suffices ∀ x ∈ R, u x - v x ≤ 0 by simpa using this
  refine contract (P := fun M => ∀ x ∈ R, u x - v x ≤ M) ?_ ?_ fun M _ e x hx => ?_
  --> ⊢ IsClosed {M | ∀ x ∈ R, u x - v x ≤ M}
  · simp only [Set.ofPred_forall]; /-> ⊢ IsClosed (⋂ i ∈ R, {x | u i - v i ≤ x}) -/ exact isClosed_biInter fun _ _ => isClosed_Ici
  --> ⊢ ∀ᶠ (M : ℝ) in Filter.atTop, ∀ x ∈ R, u x - v x ≤ M
  · exact R.eventually_all.2 fun _ _ => Filter.eventually_ge_atTop _
  --> M : ℝ;  x✝ : 0 ≤ M;  e : ∀ x ∈ R, u x - v x ≤ M;  x : Site;  hx : x ∈ R  ⊢ u x - v x ≤ 4 * lam * M
  have := nb_sub ▸ nb_le ‹_› e hx
  --> this : nb R u x - nb R v x ≤ 4 * M
  cases h x hx <;> nlinarith [lam_pos]

lemma exists_G (R ω : Finset Site) (σ : Site → ℝ) : ∃ u : Site → ℝ, ∀ x, u x = if x ∈ R ∧ x ∈ ω then lam * (σ x + nb R u x) else 0 := by
  let e := Function.ExtendByZero.linearMap ℝ (Subtype.val : R → _)
  have he (u x) : e u x = if h : x ∈ R then u ⟨x, h⟩ else 0 := by
    split; /-> h✝ : x ∈ R  ⊢ e u x = u ⟨x, h✝⟩ -/ exacts [Function.extend_val_apply ‹_›, Function.extend_val_apply' ‹_›]
  let L : (R → ℝ) →ₗ[ℝ] R → ℝ := .pi (fun x : R => LinearMap.proj x.1 - if x.1 ∈ ω then lam • ∑ d,
    (if x.1 + dir d ∈ R then hop x d • LinearMap.proj (x.1 + dir d) else lam • LinearMap.proj x.1) else 0) ∘ₗ e
  have hL (u x) : L u x = e u x - if x.1 ∈ ω then lam * nb R (e u) x else 0 := by
    simp [L, nb, DFunLike.ite_apply]
  clear_value L e
  obtain ⟨u, h⟩ := L.surjective_of_injective (fun u v h => by
    --> u v : ↥R → ℝ;  h : L u = L v  ⊢ u = v
    have {u v} (h : L u = L v) (x : R) : u x ≤ v x := by
      simpa [he] using max_principle (u := e u) (v := e v) (fun x hx => by grind [congr_fun h ⟨x, hx⟩]) x x.2
    exact le_antisymm (this h) (this h.symm)) fun x => if x.1 ∈ ω then lam * σ x else 0
  --> u : ↥R → ℝ;  h : L u = fun x => if ↑x ∈ ω then lam * σ ↑x else 0
  refine ⟨e u, fun x => ?_⟩
  --> x : Site  ⊢ e u x = if x ∈ R ∧ x ∈ ω then lam * (σ x + nb R (e u) x) else 0
  by_cases hx : x ∈ R; grind [congr_fun h ⟨x, hx⟩]; /-> hx : x ∉ R -/ simp [*]

def G (R ω : Finset Site) (x x' : Site) := (exists_G R ω fun x => if x = x' then 1 else 0).choose x
lemma G_eq : G R ω x x' = if x ∈ R ∧ x ∈ ω then lam * ((if x = x' then 1 else 0) + nb R (G R ω · x') x) else 0 :=
  (exists_G ..).choose_spec x
attribute [irreducible] G
lemma G_zero (h : x ∉ ω) : G R ω x x' = 0 := by rw [G_eq]; /-> ⊢ (if x ∈ R ∧ x ∈ ω then lam * ((if x = x' then 1 else 0) + nb R (fun x => G R ω x x') x) else 0) = 0 -/ simp [h]
lemma G_nonneg : 0 ≤ G R ω x x' := by
  by_cases h : x ∈ R
  --> h : x ∈ R
  · refine max_principle (u := fun _ => 0) (v := (G R ω · x')) (fun x _ => ?_) x h
    --> h : x✝¹ ∈ R
    --> ⊢ 0 ≤ G R ω x x' ∨ 0 - lam * nb R (fun x => 0) x ≤ G R ω x x' - lam * nb R (fun x => G R ω x x') x
    rw [G_eq]; /-> ⊢ (0 ≤ if x ∈ R ∧ x ∈ ω then lam * ((if x = x' then 1 else 0) + nb R (fun x => G R ω x x') x) else 0) ∨ 0 - lam * nb R (fun x => 0) x ≤ (if x ∈ R ∧ x ∈ ω then lam * ((if x = x' then 1 else 0) + nb R (fun x => G R ω x x') x) else 0) - lam * nb R (fun x => G R ω x x') x -/ split_ifs <;> simp [mul_add, lam_pos.le]
  --> h : x ∉ R
  · rw [G_eq]; /-> ⊢ 0 ≤ if x ∈ R ∧ x ∈ ω then lam * ((if x = x' then 1 else 0) + nb R (fun x => G R ω x x') x) else 0 -/ simp [h]
lemma G_symm : G R ω x x' = G R ω x' x := by
  have (a b : Site) : lam * G R ω a b = ∑ x ∈ R, G R ω x a * G R ω x b - lam * ∑ x ∈ R, G R ω x b * nb R (G R ω · a) x := by
    trans ∑ x ∈ R, if x = a then lam * G R ω x b else 0
    --> ⊢ lam * G R ω a b = ∑ x ∈ R, if x = a then lam * G R ω x b else 0
    · simp; rw [G_eq]; /-> ⊢ a ∉ R → lam = 0 ∨ (if a ∈ R ∧ a ∈ ω then lam * ((if a = b then 1 else 0) + nb R (fun x => G R ω x b) a) else 0) = 0 -/ simp +contextual
    --> ⊢ (∑ x ∈ R, if x = a then lam * G R ω x b else 0) = …
    rw [mul_sum, ← sum_sub_distrib]; congr! 1 with x
    --> a✝ : x ∈ R
    --> ⊢ (if x = a then lam * G R ω x b else 0) = G R ω x a * G R ω x b - lam * (G R ω x b * nb R (fun x => G R ω x a) x)
    grind only [@G_eq _ R ω x a, @G_eq _ R ω x b]
  apply mul_left_cancel₀ lam_pos.ne'
  --> ⊢ lam * G R ω x x' = lam * G R ω x' x
  rw [this, this, nb_symm]; /-> ⊢ ∑ x_1 ∈ R, G R ω x_1 x * G R ω x_1 x' - lam * ∑ x_1 ∈ R, G R ω x_1 x * nb R (fun x => G R ω x x') x_1 = ∑ x_1 ∈ R, G R ω x_1 x' * G R ω x_1 x - lam * ∑ x_1 ∈ R, G R ω x_1 x * nb R (fun x => G R ω x x') x_1 -/ simp only [mul_comm]

def pot (R ω : Finset Site) (σ : Site → ℝ) (x : Site) := ∑ x' ∈ R, G R ω x x' * σ x'
lemma pot_eq : pot R ω σ x = if x ∈ R ∧ x ∈ ω then lam * (σ x + nb R (pot R ω σ) x) else 0 := by
  unfold pot; rw [nb_sum]; simp only [G_eq (x := x)]
  --> ⊢ ∑ x_1 ∈ R, (if x ∈ R ∧ x ∈ ω then lam * ((if x = x_1 then 1 else 0) + nb R (fun x => G R ω x x_1) x) else 0) * σ x_1 = if x ∈ R ∧ x ∈ ω then lam * (σ x + ∑ i ∈ R, nb R (fun x => G R ω x i) x * σ i) else 0
  split <;> simp [mul_assoc, ← mul_sum, add_mul, sum_add_distrib, *]
lemma pot_le (h : ∀ x ∈ R, (x ∉ ω → 0 ≤ u x) ∧ lam * (σ x + nb R u x) ≤ u x) : ∀ x ∈ R, pot R ω σ x ≤ u x :=
  max_principle fun x hx => by rw [pot_eq]; /-> ⊢ (if x ∈ R ∧ x ∈ ω then lam * (σ x + nb R (pot R ω σ) x) else 0) ≤ u x ∨ (if x ∈ R ∧ x ∈ ω then lam * (σ x + nb R (pot R ω σ) x) else 0) - lam * nb R (pot R ω σ) x ≤ u x - lam * nb R u x -/ grind only [h x hx]

/-- The leg that stands for the sum of all sources. -/
notation "𝐬" => Leg.aux 0
def Leg.at : Leg → Site | site x _ | phi x => x | aux _ => 0
def prof : Leg → Site → ℝ | .site x _, x' => if x' = x then 1 else 0 | .phi _, _ => 0 | .aux _, _ => 1
simp_eqns Leg.at prof
omit χ in
lemma prof_nonneg : 0 ≤ prof i x := by cases i <;> simp; /-> d✝ : Fin 4  ⊢ 0 ≤ if x = x✝ then 1 else 0 -/ positivity
inductive Bdy (R : Finset Site) : Leg → Prop | mk (x : Site) (d : Fin 4) (hx : x ∈ R) (hd : x + dir d ∉ R) : Bdy R (.site x d)
omit χ in
@[simp] lemma not_bdy (k) : ¬Bdy R (.aux k) := nofun

def GG (R ω : Finset Site) (i j : Leg) := ∑ x ∈ R, prof i x * pot R ω (prof j) x
lemma GG_symm : GG R ω i j = GG R ω j i := by
  simp only [GG, pot, mul_sum]; rw [sum_comm]; congr! 2; rw [G_symm]; /-> x✝¹ : Site;  a✝¹ : x✝¹ ∈ R;  x✝ : Site;  a✝ : x✝ ∈ R  ⊢ prof i x✝ * (G R ω x✝¹ x✝ * prof j x✝¹) = prof j x✝¹ * (G R ω x✝¹ x✝ * prof i x✝) -/ ring
lemma Bdy.GG (h : Bdy R i) : GG R ω i j = pot R ω (prof j) i.at := by cases h; /-> x✝ : Site;  d✝ : Fin 4;  hx✝ : x✝ ∈ R;  hd✝ : x✝ + dir d✝ ∉ R  ⊢ RW.GG R ω (Leg.site x✝ d✝) j = pot R ω (prof j) (Leg.site x✝ d✝).at -/ simp [RW.GG, *]

/-- The covariance of the boundary legs and the source. Legs at sites outside `L` have no noise. -/
def KR (R ω L : Finset Site) (i j : Leg) :=
  if i = 𝐬 ∧ j = 𝐬 then 0 else al * GG R ω i j - if i = j ∧ i.at ∈ L then lam else 0
lemma KR_symm {L} : KR R ω L i j = KR R ω L j i := by grind only [KR, @GG_symm _ R ω i j]
@[simps] def KK (R ω L : Finset Site) : Ker := ⟨(KR R ω L · ·), fun _ _ => by rw [KR_symm]⟩

omit χ in
lemma Bdy.diag (h : Bdy R i) : ∃ a b, 0 ≤ a ∧ 0 ≤ b ∧ ∀ ω, i.at ∈ ω → ∀ _ : Hop,
    al * G R ω i.at i.at - lam = a + b * ∑ d with i.at + dir d ∈ R, hop i.at d * G R ω (i.at + dir d) i.at := by
  obtain ⟨x, d, hx, hd⟩ := h
  --> x : Site;  d : Fin 4;  hx : x ∈ R;  hd : x + dir d ∉ R
  --> ⊢ ∃ a b, 0 ≤ a ∧ 0 ≤ b ∧ ∀ (ω : Finset Site), (Leg.site x d).at ∈ ω → ∀ (x_1 : Hop), al * G R ω (Leg.site x d).at (Leg.site x d).at - lam = a + b * ∑ d_1 with (Leg.site x d).at + dir d_1 ∈ R, hop (Leg.site x d).at d_1 * G R ω ((Leg.site x d).at + dir d_1) (Leg.site x d).at
  have h1 : 1 ≤ #{d | x + dir d ∉ R} := card_pos.2 ⟨d, by simpa⟩
  have h2 : #{d | x + dir d ∉ R} ≤ 4 := card_le_univ _
  have : 0 < 1 - #{d | x + dir d ∉ R} * lam ^ 2 := by grw [h2, lam_lt.le]; /-> ⊢ 0 < 1 - ↑4 * (1 / 4) ^ 2 -/ norm_num
  refine ⟨al * lam / (1 - #{d | x + dir d ∉ R} * lam ^ 2) - lam, al * lam / (1 - #{d | x + dir d ∉ R} * lam ^ 2), ?_, pos, fun ω h _ => ?_⟩
  --> ⊢ 0 ≤ al * lam / (1 - ↑(#{d | x + dir d ∉ R}) * lam ^ 2) - lam
  · grw [sub_nonneg, le_div_iff₀' this, ← h1, al]; /-> ⊢ (1 - ↑1 * lam ^ 2) * lam ≤ (1 - lam ^ 2) * lam -/ simp
  --> ω : Finset Site;  h : (Leg.site x d).at ∈ ω;  x✝ : Hop
  --> ⊢ … = al * lam / (1 - ↑(#{d | x + dir d ∉ R}) * lam ^ 2) - lam + al * lam / (1 - ↑(#{d | x + dir d ∉ R}) * lam ^ 2) * …
  have e := @G_eq _ R ω x x
  --> e : G R ω x x = if x ∈ R ∧ x ∈ ω then lam * ((if x = x then 1 else 0) + nb R (fun x_1 => G R ω x_1 x) x) else 0
  rw [if_pos ⟨hx, h⟩, nb, sum_ite] at e; simp at e ⊢
  --> e : G R ω x x = lam * (1 + (∑ x_1 with x + dir x_1 ∈ R, hop x x_1 * G R ω (x + dir x_1) x + ↑(#{x_1 | x + dir x_1 ∉ R}) * (lam * G R ω x x)))
  --> ⊢ al * G R ω x x - lam = … + … * ∑ x_1 with x + dir x_1 ∈ R, hop x x_1 * G R ω (x + dir x_1) x
  generalize #{d | x + dir d ∉ R} = n at *; /-> n : ℕ;  h1 : 1 ≤ n;  h2 : n ≤ 4;  this : 0 < 1 - ↑n * lam ^ 2;  e : G R ω x x = lam * (1 + (… + ↑n * (lam * G R ω x x)))  ⊢ al * G R ω x x - lam = al * lam / (1 - ↑n * lam ^ 2) - lam + al * lam / (1 - ↑n * lam ^ 2) * … -/ grind only

lemma KR_nonneg (hJ : ∀ i ∈ J, Bdy R i) (hi : i ∈ insert 𝐬 J) : 0 ≤ KR R R R i j := by
  unfold KR; split_ifs with a b; /-> a : i = 𝐬 ∧ j = 𝐬  ⊢ 0 ≤ 0 -/ rfl
  --> a : ¬(i = 𝐬 ∧ j = 𝐬);  b : i = j ∧ i.at ∈ R  ⊢ 0 ≤ al * GG R R i j - lam
  · obtain ⟨rfl, b⟩ := b
    --> b : i.at ∈ R;  a : ¬(i = 𝐬 ∧ i = 𝐬)  ⊢ 0 ≤ al * GG R R i i - lam
    have h := hJ i (by grind)
    --> h : Bdy R i
    obtain ⟨_, _, _, _, e⟩ := h.diag
    --> w✝¹ w✝ : ℝ;  left✝¹ : 0 ≤ w✝¹;  left✝ : 0 ≤ w✝
    --> e : ∀ (ω : Finset Site), i.at ∈ ω → ∀ (x : Hop), al * G R ω i.at i.at - lam = w✝¹ + w✝ * ∑ d with i.at + dir d ∈ R, hop i.at d * G R ω (i.at + dir d) i.at
    cases h; simp at e; simp [GG, pot, *]; /-> x✝ : Site;  d✝ : Fin 4;  hx✝ : x✝ ∈ R;  hd✝ : x✝ + dir d✝ ∉ R;  hi : Leg.site x✝ d✝ ∈ insert 𝐬 J;  b : (Leg.site x✝ d✝).at ∈ R;  a : ¬(Leg.site x✝ d✝ = 𝐬 ∧ Leg.site x✝ d✝ = 𝐬);  e : ∀ (ω : Finset Site), x✝ ∈ ω → ∀ (x : Hop), al * G R ω x✝ x✝ - lam = w✝¹ + w✝ * ∑ x_1 with x✝ + dir x_1 ∈ R, hop x✝ x_1 * G R ω (x✝ + dir x_1) x✝  ⊢ 0 ≤ w✝¹ + w✝ * ∑ x with x✝ + dir x ∈ R, hop x✝ x * G R R (x✝ + dir x) x✝ -/ positivity
  --> a : ¬(i = 𝐬 ∧ j = 𝐬);  b : ¬(i = j ∧ i.at ∈ R)  ⊢ 0 ≤ al * GG R R i j - 0
  · simp only [GG, pot, sub_zero]; /-> ⊢ 0 ≤ al * ∑ x ∈ R, prof i x * ∑ x' ∈ R, G R R x x' * prof j x' -/ positivity

/-- `g` bounds the value that a boundary leg with coupling `t` reflects, when its site has the value `u`. -/
def Gh (t : ℝ) (u g : ℝ × ℝ) := ∃ e, 0 ≤ e ∧ t • (al • u - lam • e).swap ≤ e ∧ lam • u + e ≤ g

omit χ in
lemma Gh.mono {t t' u g} (h : Gh t u g) (a : 0 ≤ t') (b : t' ≤ t) : Gh t' u g := by
  obtain ⟨e, ⟨h1, h2⟩, ⟨h3, h4⟩, h⟩ := h
  --> e : ℝ × ℝ;  h1 : 0.1 ≤ e.1;  h2 : 0.2 ≤ e.2;  h : lam • u + e ≤ g
  --> h3 : (t • (al • u - lam • e).swap).1 ≤ e.1;  h4 : (t • (al • u - lam • e).swap).2 ≤ e.2
  have {x e : ℝ} (h : 0 ≤ e) (l : t * x ≤ e) : t' * x ≤ e := by rcases le_total x 0 with c | c <;> nlinarith only [a, b, h, l, c]
  exact ⟨e, ⟨h1, h2⟩, ⟨this h1 h3, this h2 h4⟩, h⟩

/-- A supersolution on two sheets. -/
def SC (R : Finset Site) (t : Leg → ℝ) (σ : Site → ℝ) (u : Site → ℝ × ℝ) := ∀ x ∈ R, ∃ g : Fin 4 → ℝ × ℝ,
  lam • ((σ x, 0) + ∑ d, g d) ≤ u x ∧ ∀ d, if x + dir d ∈ R then hop x d • u (x + dir d) ≤ g d else Gh (t (.site x d)) (u x) (g d)

omit χ in
lemma sum_at {M} [AddCommMonoid M] (hJ : ∀ i ∈ J, Bdy R i) (f : Leg → M) :
    ∑ i ∈ J with i.at = x, f i = ∑ d with .site x d ∈ J, f (.site x d) := by
  rw [← sum_image (g := Leg.site x) (by simp [Set.InjOn])]; congr; ext i
  --> i : Leg  ⊢ i ∈ {i ∈ J | i.at = x} ↔ i ∈ image (Leg.site x) {d | Leg.site x d ∈ J}
  by_cases h : i ∈ J; cases hJ i h
  --> d✝ : Fin 4;  hx✝ : x✝ ∈ R;  hd✝ : x✝ + dir d✝ ∉ R;  h : Leg.site x✝ d✝ ∈ J
  --> ⊢ Leg.site x✝ d✝ ∈ {i ∈ J | i.at = x} ↔ Leg.site x✝ d✝ ∈ image (Leg.site x) {d | Leg.site x d ∈ J}
  all_goals simp; grind

lemma SC.legs {t : Leg → ℝ} {u} (h : SC R t (prof i) u) (hJ : ∀ i ∈ J, Bdy R i) (ht : ∀ i, 0 ≤ t i) :
    ∃ a b : Leg → ℝ, ∀ k ∈ insert 𝐬 J, a k ≤ al * ∑ x ∈ R, prof k x * (u x).1 - (if k = i ∧ k ≠ 𝐬 then lam else 0) ∧
    b k ≤ al * ∑ x ∈ R, prof k x * (u x).2 ∧ 0 ≤ a k ∧ 0 ≤ b k ∧
    KR R R R k i + ∑ j ∈ J, KR R R R k j * t j * b j ≤ a k ∧ ∑ j ∈ J, KR R R R k j * t j * a j ≤ b k := by
  choose! g hg h using h
  --> g : Site → Fin 4 → ℝ × ℝ;  hg : ∀ x ∈ R, lam • ((prof i x, 0) + ∑ d, g x d) ≤ u x
  --> h : ∀ x ∈ R, ∀ (d : Fin 4), if x + dir d ∈ R then hop x d • u (x + dir d) ≤ g x d else Gh (t (Leg.site x d)) (u x) (g x d)
  have hs : 𝐬 ∉ J := fun h => not_bdy _ (hJ _ h)
  choose! e e0 e1 e2 using fun x hx d (hd : x + dir d ∉ R) => (if_neg hd).mp (h x hx d)
  --> e : Site → Fin 4 → ℝ × ℝ;  e0 : ∀ x ∈ R, ∀ (d : Fin 4), x + dir d ∉ R → 0 ≤ e x d
  --> e1 : ∀ x ∈ R, ∀ (d : Fin 4), x + dir d ∉ R → t (Leg.site x d) • (al • u x - lam • e x d).swap ≤ e x d
  --> e2 : ∀ x ∈ R, ∀ (d : Fin 4), x + dir d ∉ R → lam • u x + e x d ≤ g x d
  let E : Leg → ℝ × ℝ | .site x d => e x d | _ => 0
  have E0 (j) (hj : j ∈ J) : 0 ≤ (E j).1 ∧ 0 ≤ (E j).2 := by cases hJ j hj; /-> x✝ : Site;  d✝ : Fin 4;  hx✝ : x✝ ∈ R;  hd✝ : x✝ + dir d✝ ∉ R;  hj : Leg.site x✝ d✝ ∈ J  ⊢ 0 ≤ (E (Leg.site x✝ d✝)).1 ∧ 0 ≤ (E (Leg.site x✝ d✝)).2 -/ exact e0 _ ‹_› _ ‹_›
  have key (π : ℝ × ℝ →ₗ[ℝ] ℝ) (m : Monotone π) (a : ℝ) (ha : 0 ≤ a) (hπ : ∀ x, π (x, 0) = a * x) (k) (hk : k ∈ insert 𝐬 J) :
      a * (al * GG R R k i) + ∑ j ∈ J, KR R R R k j * π (E j) ≤ al * ∑ x ∈ R, prof k x * π (u x) - if k ∈ J then lam * π (E k) else 0 := by
    have := pot_le (R := R) (ω := R) (u := (π <| u ·)) (σ := fun x => a * prof i x + ∑ j ∈ J, prof j x * π (E j)) fun x hx => by
      --> x : Site;  hx : x ∈ R
      --> ⊢ (x ∉ R → 0 ≤ π (u x)) ∧ lam * (a * prof i x + ∑ j ∈ J, prof j x * π (E j) + nb R (fun x => π (u x)) x) ≤ π (u x)
      refine ⟨by simp [hx], le_trans ?_ (m (hg x hx))⟩
      --> ⊢ … ≤ π (lam • ((prof i x, 0) + ∑ d, g x d))
      rw [sum_congr rfl (g := fun j : Leg => if j.at = x then π (E j) else 0) fun j hj => by cases hJ j hj; /-> d✝ : Fin 4;  hx✝ : x✝ ∈ R;  hd✝ : x✝ + dir d✝ ∉ R;  hj : Leg.site x✝ d✝ ∈ J  ⊢ prof (Leg.site x✝ d✝) x * π (E (Leg.site x✝ d✝)) = if (Leg.site x✝ d✝).at = x then π (E (Leg.site x✝ d✝)) else 0 -/ simp [eq_comm],
        ← sum_filter, sum_at hJ, sum_filter, add_assoc, nb, ← sum_add_distrib, map_smul, map_add, hπ, map_sum, smul_eq_mul]
      --> ⊢ lam * (a * prof i x + ∑ x_1, ((if Leg.site x x_1 ∈ J then π (E (Leg.site x x_1)) else 0) + if x + dir x_1 ∈ R then hop x x_1 * π (u (x + dir x_1)) else lam * π (u x))) ≤ lam * (a * prof i x + ∑ x_1, π (g x x_1))
      gcongr with d
      --> d : Fin 4;  a✝ : d ∈ univ
      --> ⊢ ((if Leg.site x d ∈ J then π (E (Leg.site x d)) else 0) + if x + dir d ∈ R then hop x d * π (u (x + dir d)) else lam * π (u x)) ≤ π (g x d)
      by_cases hd : x + dir d ∈ R
      --> hd : x + dir d ∈ R
      · rw [if_neg fun h => by cases hJ _ h; contradiction]; /-> ⊢ (0 + if x + dir d ∈ R then hop x d * π (u (x + dir d)) else lam * π (u x)) ≤ π (g x d) -/ simpa [hd] using m ((if_pos hd).mp (h x hx d))
      --> hd : x + dir d ∉ R
      · grw [← m (e2 x hx d hd), if_neg hd]; split; simp [E, add_comm]; /-> h✝ : Leg.site x d ∉ J  ⊢ 0 + lam * π (u x) ≤ π (lam • u x + e x d) -/ simpa using m (e0 x hx d hd)
    --> this : ∀ x ∈ R, pot R R (fun x => a * prof i x + ∑ j ∈ J, prof j x * π (E j)) x ≤ π (u x)
    grw [← sum_le_sum (s := R) (g := fun x => prof k x * π (u x)) fun x hx => by grw [← this x hx]]
    --> ⊢ … ≤ al * ∑ i_1 ∈ R, prof k i_1 * pot R R (fun x => a * prof i x + ∑ j ∈ J, prof j x * π (E j)) i_1 - if k ∈ J then lam * π (E k) else 0
    have e : ∑ x ∈ R, prof k x * pot R R (fun x => a * prof i x + ∑ j ∈ J, prof j x * π (E j)) x =
        a * GG R R k i + ∑ j ∈ J, GG R R k j * π (E j) := by
      simp [GG, pot, mul_add, sum_add_distrib, mul_sum, sum_mul, sum_comm (s := J), mul_assoc, mul_left_comm]
    rw [e, sum_congr rfl (g := fun j => al * (GG R R k j * π (E j)) - if k = j then lam * π (E j) else 0) fun j hj => by
      --> j : Leg;  hj : j ∈ J
      --> ⊢ KR R R R k j * π (E j) = al * (GG R R k j * π (E j)) - if k = j then lam * π (E j) else 0
      cases hJ j hj; /-> x✝ : Site;  d✝ : Fin 4;  hx✝ : x✝ ∈ R;  hd✝ : x✝ + dir d✝ ∉ R;  hj : Leg.site x✝ d✝ ∈ J  ⊢ KR R R R k (Leg.site x✝ d✝) * π (E (Leg.site x✝ d✝)) = al * (GG R R k (Leg.site x✝ d✝) * π (E (Leg.site x✝ d✝))) - if k = Leg.site x✝ d✝ then lam * π (E (Leg.site x✝ d✝)) else 0 -/ simp +contextual [KR, sub_mul, mul_assoc, and_iff_left_of_imp, ‹_ ∈ R›]]
    --> ⊢ a * (al * GG R R k i) + ∑ j ∈ J, (al * (GG R R k j * π (E j)) - if k = j then lam * π (E j) else 0) ≤ al * (a * GG R R k i + ∑ j ∈ J, GG R R k j * π (E j)) - if k ∈ J then lam * π (E k) else 0
    simp [← mul_sum]; /-> ⊢ a * (al * GG R R k i) + (al * ∑ i ∈ J, GG R R k i * π (E i) - if k ∈ J then lam * π (E k) else 0) ≤ al * (a * GG R R k i + ∑ i ∈ J, GG R R k i * π (E i)) - if k ∈ J then lam * π (E k) else 0 -/ linarith
  have k1 := key (.fst ..) monotone_fst 1 pos (by simp)
  --> k1 : ∀ k ∈ insert 𝐬 J, 1 * (al * GG R R k i) + ∑ j ∈ J, KR R R R k j * (LinearMap.fst ℝ ℝ ℝ) (E j) ≤ al * ∑ x ∈ R, prof k x * (LinearMap.fst ℝ ℝ ℝ) (u x) - if k ∈ J then lam * (LinearMap.fst ℝ ℝ ℝ) (E k) else 0
  have k2 := key (.snd ..) monotone_snd 0 pos (by simp)
  --> k2 : ∀ k ∈ insert 𝐬 J, 0 * (al * GG R R k i) + ∑ j ∈ J, KR R R R k j * (LinearMap.snd ℝ ℝ ℝ) (E j) ≤ al * ∑ x ∈ R, prof k x * (LinearMap.snd ℝ ℝ ℝ) (u x) - if k ∈ J then lam * (LinearMap.snd ℝ ℝ ℝ) (E k) else 0
  simp only [LinearMap.fst_apply, LinearMap.snd_apply] at k1 k2
  --> k1 : ∀ k ∈ insert 𝐬 J, 1 * (al * GG R R k i) + ∑ j ∈ J, KR R R R k j * (E j).1 ≤ al * ∑ x ∈ R, prof k x * (u x).1 - if k ∈ J then lam * (E k).1 else 0
  --> k2 : ∀ k ∈ insert 𝐬 J, 0 * (al * GG R R k i) + ∑ j ∈ J, KR R R R k j * (E j).2 ≤ al * ∑ x ∈ R, prof k x * (u x).2 - if k ∈ J then lam * (E k).2 else 0
  have _ (k j) (hk) := @KR_nonneg _ R J k j hJ hk
  --> x✝ : ∀ (k j : Leg), k ∈ insert 𝐬 J → 0 ≤ KR R R R k j
  have := lam_pos
  --> this : 0 < lam
  refine ⟨fun k => KR R R R k i + ∑ j ∈ J, KR R R R k j * (E j).1, fun k => ∑ j ∈ J, KR R R R k j * (E j).2,
    fun k hk => ⟨?_, ?_, add_nonneg pos (sum_nonneg fun _ _ => pos), sum_nonneg fun _ _ => pos, ?_⟩⟩
  --> k : Leg;  hk : k ∈ insert 𝐬 J  ⊢ (fun k => KR R R R k i + ∑ j ∈ J, KR R R R k j * (E j).1) k ≤ …
  · have e := k1 k hk
    --> e0 : ∀ x ∈ R, ∀ (d : Fin 4), x + dir d ∉ R → 0 ≤ e✝ x d
    --> e1 : ∀ x ∈ R, ∀ (d : Fin 4), x + dir d ∉ R → t (Leg.site x d) • (al • u x - lam • e✝ x d).swap ≤ e✝ x d
    --> e2 : ∀ x ∈ R, ∀ (d : Fin 4), x + dir d ∉ R → lam • u x + e✝ x d ≤ g x d
    --> e : 1 * (al * GG R R k i) + ∑ j ∈ J, KR R R R k j * (E j).1 ≤ al * ∑ x ∈ R, prof k x * (u x).1 - if k ∈ J then lam * (E k).1 else 0
    have : 0 ≤ al * GG R R k i := by unfold GG pot; /-> ⊢ 0 ≤ al * ∑ x ∈ R, prof k x * ∑ x' ∈ R, G R R x x' * prof i x' -/ positivity
    dsimp; rw [KR]
    --> ⊢ (if k = 𝐬 ∧ i = 𝐬 then 0 else al * GG R R k i - if k = i ∧ k.at ∈ R then lam else 0) + ∑ j ∈ J, KR R R R k j * (E j).1 ≤ al * ∑ x ∈ R, prof k x * (u x).1 - if k = i ∧ ¬k = 𝐬 then lam else 0
    obtain rfl | h := mem_insert.1 hk
    --> hk : 𝐬 ∈ insert 𝐬 J
    --> e : 1 * (al * GG R R 𝐬 i) + ∑ j ∈ J, KR R R R 𝐬 j * (E j).1 ≤ al * ∑ x ∈ R, prof 𝐬 x * (u x).1 - if 𝐬 ∈ J then lam * (E 𝐬).1 else 0
    --> this : 0 ≤ al * GG R R 𝐬 i
    --> ⊢ (if 𝐬 = 𝐬 ∧ i = 𝐬 then 0 else al * GG R R 𝐬 i - if 𝐬 = i ∧ 𝐬.at ∈ R then lam else 0) + ∑ j ∈ J, KR R R R 𝐬 j * (E j).1 ≤ al * ∑ x ∈ R, prof 𝐬 x * (u x).1 - if 𝐬 = i ∧ ¬𝐬 = 𝐬 then lam else 0
    · simp [hs] at e ⊢; /-> e : al * GG R R 𝐬 i + ∑ j ∈ J, KR R R R 𝐬 j * (E j).1 ≤ al * ∑ x ∈ R, (u x).1  ⊢ (if i = 𝐬 then 0 else al * GG R R 𝐬 i - if 𝐬 = i ∧ 0 ∈ R then lam else 0) + ∑ j ∈ J, KR R R R 𝐬 j * (E j).1 ≤ al * ∑ x ∈ R, (u x).1 -/ split_ifs <;> linarith
    --> h : k ∈ J
    have : 0 ≤ lam * (E k).1 := pos
    obtain ⟨x, d, hx, -⟩ := hJ k h; simp [h, hx] at e ⊢; linarith
  --> k : Leg;  hk : k ∈ insert 𝐬 J
  --> ⊢ (fun k => ∑ j ∈ J, KR R R R k j * (E j).2) k ≤ al * ∑ x ∈ R, prof k x * (u x).2
  · suffices 0 ≤ if k ∈ J then lam * (E k).2 else 0 by linarith [k2 k hk]
    split <;> positivity
  --> k : Leg;  hk : k ∈ insert 𝐬 J
  --> ⊢ KR R R R k i + ∑ j ∈ J, KR R R R k j * t j * (fun k => ∑ j ∈ J, KR R R R k j * (E j).2) j ≤ (fun k => KR R R R k i + ∑ j ∈ J, KR R R R k j * (E j).1) k ∧ ∑ j ∈ J, KR R R R k j * t j * (fun k => KR R R R k i + ∑ j ∈ J, KR R R R k j * (E j).1) j ≤ (fun k => ∑ j ∈ J, KR R R R k j * (E j).2) k
  simp [mul_assoc]
  --> ⊢ ∑ x ∈ J, KR R R R k x * (t x * ∑ j ∈ J, KR R R R x j * (E j).2) ≤ ∑ j ∈ J, KR R R R k j * (E j).1 ∧ ∑ x ∈ J, KR R R R k x * (t x * (KR R R R x i + ∑ j ∈ J, KR R R R x j * (E j).1)) ≤ ∑ j ∈ J, KR R R R k j * (E j).2
  constructor <;> gcongr with j hj <;> obtain ⟨x, d, hx, hd⟩ := hJ j hj <;> have ⟨a, b⟩ := e1 x hx d hd
  --> x : Site;  d : Fin 4;  hx : x ∈ R;  hd : x + dir d ∉ R;  hj : Leg.site x d ∈ J
  --> a : (t (Leg.site x d) • (al • u x - lam • e x d).swap).1 ≤ (e x d).1
  --> b : (t (Leg.site x d) • (al • u x - lam • e x d).swap).2 ≤ (e x d).2
  --> ⊢ t (Leg.site x d) * ∑ j ∈ J, KR R R R (Leg.site x d) j * (E j).2 ≤ (E (Leg.site x d)).1
  · have := k2 _ (mem_insert_of_mem hj); simp [hx, hj] at this
    --> this : ∑ j ∈ J, KR R R R (Leg.site x d) j * (E j).2 ≤ al * (u x).2 - lam * (E (Leg.site x d)).2
    grw [this]; /-> ⊢ t (Leg.site x d) * (al * (u x).2 - lam * (E (Leg.site x d)).2) ≤ (E (Leg.site x d)).1 -/ exact a
  --> x : Site;  d : Fin 4;  hx : x ∈ R;  hd : x + dir d ∉ R;  hj : Leg.site x d ∈ J
  --> a : (t (Leg.site x d) • (al • u x - lam • e x d).swap).1 ≤ (e x d).1
  --> b : (t (Leg.site x d) • (al • u x - lam • e x d).swap).2 ≤ (e x d).2
  --> ⊢ t (Leg.site x d) * (KR R R R (Leg.site x d) i + ∑ j ∈ J, KR R R R (Leg.site x d) j * (E j).1) ≤ (E (Leg.site x d)).2
  · have := k1 _ (mem_insert_of_mem hj); simp [hx, hj] at this
    --> this : al * GG R R (Leg.site x d) i + ∑ j ∈ J, KR R R R (Leg.site x d) j * (E j).1 ≤ al * (u x).1 - lam * (E (Leg.site x d)).1
    grw [show KR R R R (.site x d) i ≤ al * GG R R (.site x d) i by simp [KR]; positivity, this]; /-> ⊢ t (Leg.site x d) * (al * (u x).1 - lam * (E (Leg.site x d)).1) ≤ (E (Leg.site x d)).2 -/ exact b

lemma SC.cert {t u A B} (h : SC R t (prof i) u) (hJ : ∀ i ∈ J, Bdy R i) (hi : i ∈ insert 𝐬 J) (ht : ∀ i, 0 ≤ t i) (ts : t 𝐬 = 0)
    (hA : al * ∑ x ∈ R, prof i x * (u x).1 - (if i = 𝐬 then 0 else lam) ≤ A) (hB : al * ∑ x ∈ R, prof i x * (u x).2 ≤ B) :
    Cert (insert 𝐬 J) (KR R R R) t i A B :=
  let ⟨a, b, h⟩ := h.legs hJ ht
  ⟨a, b, (h i hi).1.trans (by simpa using hA), (h i hi).2.1.trans hB, fun k hk => by simpa [ts] using (h k hk).2.2⟩

lemma hop_smul {d} {u : ℝ × ℝ} (h : 0 ≤ u) : hop x d • u ≤ u := smul_le_of_le_one_left h hop_le

omit χ in
lemma exists_src : ∃ M, 0 ≤ M ∧ ∀ (_ : Hop) R (J : Finset Leg) t, (∀ i ∈ J, Bdy R i) → (∀ i, 0 ≤ t i ∧ t i ≤ 1) → t 𝐬 = 0 →
    Cert (insert 𝐬 J) (KR R R R) t 𝐬 (#J * M) (#J * M) := by
  refine ⟨al * 10 ^ 30 * 1 * (al * 10 ^ 30), pos, fun _ R J t hJ ht ts => ?_⟩
  --> x✝ : Hop;  R : Finset Site;  J : Finset Leg;  t : Leg → ℝ;  hJ : ∀ i ∈ J, Bdy R i
  --> ht : ∀ (i : Leg), 0 ≤ t i ∧ t i ≤ 1;  ts : t 𝐬 = 0
  --> ⊢ Cert (insert 𝐬 J) (KR R R R) t 𝐬 (↑(#J) * (al * 10 ^ 30 * 1 * (al * 10 ^ 30))) (↑(#J) * (al * 10 ^ 30 * 1 * (al * 10 ^ 30)))
  have : SC R t (prof 𝐬) fun _ => 10 ^ 30 := fun x _ => ⟨fun _ => 10 ^ 30, by norm_num [Prod.le_def, lam], fun d => by
    --> x : Site;  x✝ : x ∈ R;  d : Fin 4
    --> ⊢ if x + dir d ∈ R then hop x d • (fun x => 10 ^ 30) (x + dir d) ≤ (fun x => 10 ^ 30) d else Gh (t (Leg.site x d)) ((fun x => 10 ^ 30) x) ((fun x => 10 ^ 30) d)
    split; /-> h✝ : x + dir d ∈ R  ⊢ hop x d • (fun x => 10 ^ 30) (x + dir d) ≤ (fun x => 10 ^ 30) d -/ exact hop_smul (by norm_num [Prod.le_def])
    --> h✝ : x + dir d ∉ R  ⊢ Gh (t (Leg.site x d)) ((fun x => 10 ^ 30) x) ((fun x => 10 ^ 30) d)
    exact .mono ⟨(1 - lam) • 10 ^ 30, by norm_num [Prod.le_def, lam, al]⟩ (ht _).1 (ht _).2⟩
  --> this : SC R t (prof 𝐬) fun x => 10 ^ 30
  obtain ⟨a, b, h⟩ := this.legs hJ (ht · |>.1)
  --> a b : Leg → ℝ
  --> h : ∀ k ∈ insert 𝐬 J, (a k ≤ al * ∑ x ∈ R, prof k x * (10 ^ 30).1 - if k = 𝐬 ∧ k ≠ 𝐬 then lam else 0) ∧ b k ≤ al * ∑ x ∈ R, prof k x * (10 ^ 30).2 ∧ 0 ≤ a k ∧ 0 ≤ b k ∧ KR R R R k 𝐬 + ∑ j ∈ J, KR R R R k j * t j * b j ≤ a k ∧ ∑ j ∈ J, KR R R R k j * t j * a j ≤ b k
  have hs : 𝐬 ∉ J := fun h => not_bdy _ (hJ _ h)
  refine ⟨fun k => if k ∈ J then a k else _, fun k => if k ∈ J then b k else _, (if_neg hs).le, (if_neg hs).le, ?_⟩
  simp +contextual only [forall_mem_insert, sum_insert hs, hs, ts, if_true, if_false, mul_zero, zero_mul, zero_add] at h ⊢
  refine ⟨⟨pos, pos, ?_⟩, fun k hk => (h.2 k hk).2.2⟩
  --> ⊢ KR R R R 𝐬 𝐬 + ∑ x ∈ J, KR R R R 𝐬 x * t x * b x ≤ ↑(#J) * (al * 10 ^ 30 * 1 * (al * 10 ^ 30)) ∧ ∑ x ∈ J, KR R R R 𝐬 x * t x * a x ≤ ↑(#J) * (al * 10 ^ 30 * 1 * (al * 10 ^ 30))
  rw [KR, if_pos ⟨rfl, rfl⟩, zero_add, ← nsmul_eq_mul, ← sum_const]
  --> ⊢ ∑ x ∈ J, KR R R R 𝐬 x * t x * b x ≤ ∑ _x ∈ J, al * 10 ^ 30 * 1 * (al * 10 ^ 30) ∧ ∑ x ∈ J, KR R R R 𝐬 x * t x * a x ≤ ∑ _x ∈ J, al * 10 ^ 30 * 1 * (al * 10 ^ 30)
  have (k) (hk : k ∈ J) : a k ≤ al * 10 ^ 30 ∧ b k ≤ al * 10 ^ 30 ∧ KR R R R 𝐬 k ≤ a k := by
    have ⟨p, q, _, _, r, _⟩ := h.2 k hk
    --> p : a k ≤ al * ∑ x ∈ R, prof k x * (10 ^ 30).1 - if k = 𝐬 ∧ k ≠ 𝐬 then lam else 0
    --> q : b k ≤ al * ∑ x ∈ R, prof k x * (10 ^ 30).2;  left✝¹ : 0 ≤ a k;  left✝ : 0 ≤ b k
    --> r : KR R R R k 𝐬 + ∑ j ∈ J, KR R R R k j * t j * b j ≤ a k
    --> right✝ : ∑ j ∈ J, KR R R R k j * t j * a j ≤ b k
    have _ (j) := @KR_nonneg _ R J k j hJ (by simp [hk])
    --> x✝ : ∀ (j : Leg), 0 ≤ KR R R R k j
    grw [← sum_nonneg fun _ _ => pos, KR_symm] at r
    --> r : KR R R R 𝐬 k + 0 ≤ a k
    obtain ⟨x, d, hx, -⟩ := hJ k hk; simpa [hx] using And.intro p (And.intro q r)
  have K0 (k) := @KR_nonneg _ R J 𝐬 k hJ (by simp)
  --> K0 : ∀ (k : Leg), 0 ≤ KR R R R 𝐬 k
  constructor <;> refine sum_le_sum fun k hk => ?_ <;> have ⟨p, q, r⟩ := this k hk <;> grw [(ht k).2, r.trans p] <;> gcongr

end
end RW
end
section -- T.Bond
skip_all "AddGroupSeminormClass.map_neg_eq_map AddLECancellable.add_add_tsub_cancel AddLECancellable.add_tsub_cancel_left AddLECancellable.add_tsub_cancel_right AddLeftCancelMonoid.add_eq_zero AddRightCancelMonoid.add_eq_zero AffineBasis.linear_combination_coord_eq_self AffineBasis.sum_coord_apply_eq_one Algebra.algebraMap_self BooleanRing.mul_add_mul Complex.im_ofNat Complex.norm_ofNat Complex.ofReal_ofNat Complex.re_ofNat EmbeddingLike.map_eq_zero_iff EuclideanDomain.div_self Even.all Finset.diag_mem_sym2_mem_iff Finset.forall_mem_const Finset.forall_mem_not_eq Finset.forall_mem_not_eq' Fins … (15750 more characters)

/-! The monomials of one leg, and the truncated bond. -/
namespace RW
noncomputable section
setup
open scoped Nat
attribute [local simp] mul_add add_mul mul_sub sub_mul mul_assoc smul_smul

variable {i j l : Leg} {μ : Cp} {f g : 𝒜} {n k : ℕ} {S : Set Leg} {κ : Leg → ℂ} {w : Multiset Leg → ℝ}

@[simp] lemma y_sq : y l .c * y l .c = 0 ∧ y l .d * y l .d = 0 := by
  have a := y_comm l l .c .c; have b := y_comm l l .d .d
  --> a : y l Cp.c * y l Cp.c = Cp.c.sgn Cp.c • (y l Cp.c * y l Cp.c)
  --> b : y l Cp.d * y l Cp.d = Cp.d.sgn Cp.d • (y l Cp.d * y l Cp.d)
  simp at a b; constructor
  --> a : y l Cp.c * y l Cp.c = -(y l Cp.c * y l Cp.c);  b : y l Cp.d * y l Cp.d = -(y l Cp.d * y l Cp.d)
  --> ⊢ y l Cp.c * y l Cp.c = 0
  · linear_combination (norm := module) (1 / 2 : ℂ) • a
  --> a : y l Cp.c * y l Cp.c = -(y l Cp.c * y l Cp.c);  b : y l Cp.d * y l Cp.d = -(y l Cp.d * y l Cp.d)
  --> ⊢ y l Cp.d * y l Cp.d = 0
  · linear_combination (norm := module) (1 / 2 : ℂ) • b
@[simp] lemma y_sq' : y l .c * (y l .c * f) = 0 ∧ y l .d * (y l .d * f) = 0 := by simp [← mul_assoc]
lemma y_dc : y i .d * y j .c = -(y j .c * y i .d) ∧ y i .d * (y j .c * f) = -(y j .c * (y i .d * f)) := by
  simp [y_comm i j, y_lcomm i j]

abbrev Mo := ℕ × ℕ × Fin 4
def fd : Fin 4 → ℕ | 0 => 0 | 1 | 2 => 1 | 3 => 2
def fe (l : Leg) : Fin 4 → 𝒜 | 0 => 1 | 1 => y l .c | 2 => y l .d | 3 => y l .c * y l .d
def fbar : Fin 4 → Fin 4 | 0 => 0 | 1 => 2 | 2 => 1 | 3 => 3
def feta : Fin 4 → ℂ | 0 | 1 => 1 | 2 | 3 => -1
simp_eqns fd fe fbar feta
def deg (m : Mo) := m.1 + m.2.1 + fd m.2.2
def mbar (m : Mo) : Mo := (m.2.1, m.1, fbar m.2.2)
def raw (l : Leg) (m : Mo) := y l .a ^ m.1 * (y l .b ^ m.2.1 * fe l m.2.2)
def nrm (m : Mo) := √(m.1 ! * m.2.1 !)
def mo (l : Leg) (m : Mo) := (nrm m : ℂ)⁻¹ • raw l m
def mo' (l : Leg) (m : Mo) := feta m.2.2 • mo l (mbar m)
def mos (n : ℕ) : Finset Mo := {m ∈ range (n + 1) ×ˢ range (n + 1) ×ˢ univ | deg m ≤ n}
variable {m m' : Mo}

lemma nrm_pos (m) : 0 < nrm m := by unfold nrm; positivity
@[simp] lemma nrm_ne : nrm m ≠ 0 := pos
lemma nrm_sq (m : Mo) : (m.1 ! * m.2.1 ! : ℂ) = nrm m ^ 2 := by norm_cast; rw [nrm, Real.sq_sqrt pos]; /-> ⊢ ↑(m.1! * m.2.1!) = ↑m.1! * ↑m.2.1! -/ simp
@[simp] lemma mem_mos : m ∈ mos n ↔ deg m ≤ n := by simp only [mos, deg, mem_filter, mem_product]; /-> ⊢ m ∈ {m ∈ range (n + 1) ×ˢ range (n + 1) ×ˢ univ | m.1 + m.2.1 + fd m.2.2 ≤ n} ↔ m.1 + m.2.1 + fd m.2.2 ≤ n -/ grind
@[simp] lemma mbar_eq : mbar (mbar m) = m ∧ deg (mbar m) = deg m ∧ nrm (mbar m) = nrm m := by
  obtain ⟨a, b, c⟩ := m; /-> a b : ℕ;  c : Fin 4  ⊢ mbar (mbar (a, b, c)) = (a, b, c) ∧ deg (mbar (a, b, c)) = deg (a, b, c) ∧ nrm (mbar (a, b, c)) = nrm (a, b, c) -/ cases c using four <;> simp [mbar, deg, nrm, add_comm, mul_comm]
@[simp] lemma norm_feta : ∀ c, ‖feta c‖ = 1 := by simp [all4]
@[simp] lemma deg_eq_zero : deg m = 0 ↔ m = 0 := by obtain ⟨a, b, c⟩ := m; /-> a b : ℕ;  c : Fin 4  ⊢ deg (a, b, c) = 0 ↔ (a, b, c) = 0 -/ cases c using four <;> simp [deg]
@[simp] lemma deg_zero : deg 0 = 0 := rfl
@[simp] lemma mo_zero : mo l 0 = 1 ∧ mo' l 0 = 1 := by simp [mo, mo', mbar, raw, nrm]
lemma raw_mem (h : l ∈ S) : raw l m ∈ Sup S := by unfold raw fe; /-> ⊢ y l Cp.a ^ m.1 * (y l Cp.b ^ m.2.1 * match m.2.2 with | 0 => 1 | 1 => y l Cp.c | 2 => y l Cp.d | 3 => y l Cp.c * y l Cp.d) ∈ Sup S -/ split <;> mem [y_mem]
lemma mo_mem (h : l ∈ S) : mo l m ∈ Sup S := by mem [mo, raw_mem]
lemma mo'_mem (h : l ∈ S) : mo' l m ∈ Sup S := by mem [mo', mo_mem]
@[simp] lemma ren_mo (r) : ren r (mo l m) = mo (r l) m := by unfold mo raw fe; /-> ⊢ (ren r) ((↑(nrm m))⁻¹ • (y l Cp.a ^ m.1 * (y l Cp.b ^ m.2.1 * match m.2.2 with | 0 => 1 | 1 => y l Cp.c | 2 => y l Cp.d | 3 => y l Cp.c * y l Cp.d))) = (↑(nrm m))⁻¹ • (y (r l) Cp.a ^ m.1 * (y (r l) Cp.b ^ m.2.1 * match m.2.2 with | 0 => 1 | 1 => y (r l) Cp.c | 2 => y (r l) Cp.d | 3 => y (r l) Cp.c * y (r l) Cp.d)) -/ split <;> simp
@[simp] lemma ren_mo' (r) : ren r (mo' l m) = mo' (r l) m := by simp [mo']
@[simp] lemma par_mo : par (mo l m) = (-1 : ℂ) ^ fd m.2.2 • mo l m := by unfold mo raw; /-> ⊢ par ((↑(nrm m))⁻¹ • (y l Cp.a ^ m.1 * (y l Cp.b ^ m.2.1 * fe l m.2.2))) = (-1) ^ fd m.2.2 • (↑(nrm m))⁻¹ • (y l Cp.a ^ m.1 * (y l Cp.b ^ m.2.1 * fe l m.2.2)) -/ cases m.2.2 using four <;> simp

lemma dg_pow_mul : dg w (y l μ ^ k * f) = y l μ ^ k * dg (fun t => w (.replicate k l + t)) f := by
  induction k generalizing w <;> simp [*, pow_succ']
@[simp] lemma dg_mo : dg w (mo l m) = (w (.replicate (deg m) l) : ℂ) • mo l m := by
  simp only [mo, raw, deg, map_smul, dg_pow_mul, Multiset.replicate_add]
  --> ⊢ (↑(nrm m))⁻¹ • (y l Cp.a ^ m.1 * (y l Cp.b ^ m.2.1 * (dg fun t => w (Multiset.replicate m.1 l + (Multiset.replicate m.2.1 l + t))) (fe l m.2.2))) = ↑(w (Multiset.replicate m.1 l + Multiset.replicate m.2.1 l + Multiset.replicate (fd m.2.2) l)) • (↑(nrm m))⁻¹ • (y l Cp.a ^ m.1 * (y l Cp.b ^ m.2.1 * fe l m.2.2))
  cases m.2.2 using four <;> simp [add_assoc, mul_comm]
@[simp] lemma dg_mo' : dg w (mo' l m) = (w (.replicate (deg m) l) : ℂ) • mo' l m := by simp [mo', mul_comm]

lemma y_raw : y l μ * raw l m = match μ with
    | .a => raw l (m.1 + 1, m.2) | .b => raw l (m.1, m.2.1 + 1, m.2.2)
    | .c => ![(1 : ℂ), 0, 1, 0] m.2.2 • raw l (m.1, m.2.1, m.2.2 + 1)
    | .d => ![(1 : ℂ), -1, 0, 0] m.2.2 • raw l (m.1, m.2.1, m.2.2 + 2) := by
  have (ν k f) (h : ν.sg = 1) : y l μ * (y l ν ^ k * f) = y l ν ^ k * (y l μ * f) :=
    Commute.left_comm (comm_of_even (by simp [h]) _).symm _
  rw [raw, this .a _ _ rfl]
  --> ⊢ y l Cp.a ^ m.1 * (y l μ * (y l Cp.b ^ m.2.1 * fe l m.2.2)) = …
  cases μ <;> simp [raw, pow_succ, this] <;> cases m.2.2 using four <;> simp [y_dc.2, (y_dc (f := 0)).1]

lemma inner_pow (h : μ.sg = 1) (a : pd l μ f = 0) (b : pd l μ g = 0) :
    ⟪y l μ ^ n * f, y l μ ^ k * g⟫ = if n = k then n ! * ⟪f, g⟫ else 0 := by
  have (k : ℕ) : pd l μ (y l μ ^ (k + 1)) = (k + 1 : ℂ) • y l μ ^ k := by
    induction k; /-> ⊢ (pd l μ) (y l μ ^ (0 + 1)) = (↑0 + 1) • y l μ ^ 0 -/ simp
    --> a✝ : (pd l μ) (y l μ ^ (n✝ + 1)) = (↑n✝ + 1) • y l μ ^ n✝
    --> ⊢ (pd l μ) (y l μ ^ (n✝ + 1 + 1)) = (↑(n✝ + 1) + 1) • y l μ ^ (n✝ + 1)
    rw [pow_succ', pd_mul, ‹pd l μ (_ ^ _) = _›]; /-> ⊢ (pd l μ) (y l μ) * y l μ ^ (n✝ + 1) + (scale μ.sgn) (y l μ) * (↑n✝ + 1) • y l μ ^ n✝ = (↑(n✝ + 1) + 1) • y l μ ^ (n✝ + 1) -/ cases μ <;> norm_num at h <;> simp [pow_succ'] <;> module
  induction n generalizing k with
  --> ⊢ ⟪y l μ ^ 0 * f, y l μ ^ k * g⟫ = if 0 = k then ↑0! * ⟪f, g⟫ else 0
  | zero => cases k <;> simp [pow_succ', inner_y, a]
  --> ih : ∀ {k : ℕ}, ⟪y l μ ^ n * f, y l μ ^ k * g⟫ = if n = k then ↑n ! * ⟪f, g⟫ else 0
  --> ⊢ ⟪y l μ ^ (n + 1) * f, y l μ ^ k * g⟫ = if n + 1 = k then ↑(n + 1)! * ⟪f, g⟫ else 0
  | succ n ih => rw [pow_succ', mul_assoc, y_inner]; /-> ⊢ ⟪y l μ ^ n * f, (pd l μ) (y l μ ^ k * g)⟫ = if n + 1 = k then ↑(n + 1)! * ⟪f, g⟫ else 0 -/ cases k <;> simp +contextual [*, Nat.factorial]

lemma inner_raw : ⟪raw l m, raw l m'⟫ = if m = m' then (nrm m ^ 2 : ℂ) else 0 := by
  have a : ∀ c, pd l .a (fe l c) = 0 ∧ pd l .b (fe l c) = 0 := by simp [all4]
  have b (k) : pd l .a (y l .b ^ k) = 0 := by induction k <;> simp [*, pow_succ]
  have c : ∀ c d, ⟪fe l c, fe l d⟫ = if c = d then 1 else 0 := by
    have this (μ g) := mul_one (y l μ) ▸ y_inner (i := l) (μ := μ) (f := 1) (g := g)
    --> this : ∀ (μ : Cp) (g : 𝒜), ⟪y l μ, g⟫ = ⟪1, (pd l μ) g⟫
    simp [all4, y_inner, this]
  rw [raw, raw, inner_pow, inner_pow, ← nrm_sq] <;> simp [*, Prod.ext_iff, ite_and]
@[simp] lemma inner_mo : ⟪mo l m, mo l m'⟫ = if m = m' then 1 else 0 := by simp +contextual [mo, inner_raw, sq]
@[simp] lemma inner_mo' : ⟪mo' l m, mo' l m'⟫ = if m = m' then 1 else 0 := by
  simp +contextual [mo', (Function.Involutive.injective (f := mbar) fun _ => mbar_eq.1).eq_iff, Complex.mul_conj', Complex.conj_mul']
@[simp] lemma norm_mo : ‖mo l m‖ = 1 ∧ ‖mo' l m‖ = 1 := by simp [norm_eq]
lemma norm_y_mo : ‖y l μ * mo l m‖ ≤ deg m + 1 := by
  have h (m) : ‖raw l m‖ = nrm m := by simp [norm_eq, inner_raw, sq, (nrm_pos m).le]
  simp [mo, abs_of_pos (nrm_pos m), inv_mul_le_iff₀' (nrm_pos m), y_raw, -add_mul]
  --> ⊢ ‖match μ with | Cp.a => raw l (m.1 + 1, m.2) | Cp.b => raw l (m.1, m.2.1 + 1, m.2.2) | Cp.c => ![1, 0, 1, 0] m.2.2 • raw l (m.1, m.2.1, m.2.2 + 1) | Cp.d => ![1, -1, 0, 0] m.2.2 • raw l (m.1, m.2.1, m.2.2 + 2)‖ ≤ (↑(deg m) + 1) * nrm m
  have a : 1 ≤ (deg m + 1 : ℝ) := by simp
  have b (k : ℕ) (h : k ≤ deg m) : √(k + 1) ≤ deg m + 1 := by grw [h, Real.sqrt_le_left pos]; /-> ⊢ ↑(deg m) + 1 ≤ (↑(deg m) + 1) ^ 2 -/ nlinarith only [a]
  cases μ <;> simp only [norm_smul, h]
  --> ⊢ nrm (m.1 + 1, m.2) ≤ (↑(deg m) + 1) * nrm m
  · grw [← b m.1 (by grind [deg])]; /-> ⊢ nrm (m.1 + 1, m.2) ≤ √(↑m.1 + 1) * nrm m -/ simp [nrm, Nat.factorial, -add_mul, Real.sqrt_mul', mul_nonneg]
  --> ⊢ nrm (m.1, m.2.1 + 1, m.2.2) ≤ (↑(deg m) + 1) * nrm m
  · grw [← b m.2.1 (by grind [deg])]; simp [nrm, Nat.factorial, -add_mul]; /-> ⊢ √↑m.1! * (√(↑m.2.1 + 1) * √↑m.2.1!) ≤ √(↑m.2.1 + 1) * (√↑m.1! * √↑m.2.1!) -/ linarith
  --> ⊢ ‖![1, 0, 1, 0] m.2.2‖ * nrm (m.1, m.2.1, m.2.2 + 1) ≤ (↑(deg m) + 1) * nrm m
  all_goals grw [← a]; gcongr; cases m.2.2 using four <;> simp; rfl

lemma Sup.span_mo (h : f ∈ Sup {l}) : f ∈ Submodule.span ℂ (Set.range (mo l)) := by
  have this (m) : raw l m ∈ Submodule.span ℂ (Set.range (mo l)) := by
    simpa [mo] using Submodule.smul_mem _ (nrm m : ℂ) (Submodule.subset_span (Set.mem_range_self (f := mo l) m))
  induction h using Sup.ind with
  --> ⊢ 1 ∈ Submodule.span ℂ (Set.range (mo l))
  | one => simpa [raw] using this 0
  --> c✝ : ℂ;  hf✝ : f✝ ∈ Sup {l};  hg✝ : g✝ ∈ Sup {l};  a✝¹ : f✝ ∈ Submodule.span ℂ (Set.range (mo l))
  --> a✝ : g✝ ∈ Submodule.span ℂ (Set.range (mo l))  ⊢ c✝ • f✝ + g✝ ∈ Submodule.span ℂ (Set.range (mo l))
  | lin => mem [y_mem]
  | mul i μ f hi _ h =>
    --> i : Leg;  μ : Cp;  hi : i ∈ {l};  h : f ∈ Submodule.span ℂ (Set.range (mo l))
    --> ⊢ y i μ * f ∈ Submodule.span ℂ (Set.range (mo l))
    refine (Submodule.mem_comap (f := .mulLeft ℂ (y i μ))).1 (Submodule.span_le.2 ?_ h)
    --> ⊢ Set.range (mo l) ⊆ ↑(Submodule.comap (LinearMap.mulLeft ℂ (y i μ)) (Submodule.span ℂ (Set.range (mo l))))
    rintro _ ⟨m, rfl⟩; cases hi
    --> m : Mo
    --> ⊢ mo l m ∈ ↑(Submodule.comap (LinearMap.mulLeft ℂ (y l μ)) (Submodule.span ℂ (Set.range (mo l))))
    rw [mo]; /-> ⊢ (↑(nrm m))⁻¹ • raw l m ∈ … -/ cases μ <;> simp [y_raw, this, Submodule.smul_mem]

def cutoff (n : ℕ) := dg fun l => if l.card ≤ n then 1 else 0
lemma sum_mo (h : f ∈ Sup {l}) : ∑ m ∈ mos n, ⟪mo l m, f⟫ • mo l m = cutoff n f := by
  replace h := Sup.span_mo h
  --> h : f ∈ Submodule.span ℂ (Set.range (mo l))
  induction h using Submodule.span_induction with
  --> h : x✝ ∈ Set.range (mo l)  ⊢ ∑ m ∈ mos n, ⟪mo l m, x✝⟫ • mo l m = (cutoff n) x✝
  | mem _ h => obtain ⟨m, rfl⟩ := h; /-> m : Mo  ⊢ ∑ m_1 ∈ mos n, ⟪mo l m_1, mo l m⟫ • mo l m_1 = (cutoff n) (mo l m) -/ simp [cutoff, apply_ite Complex.ofReal]
  | _ => simp [*, add_smul, sum_add_distrib, ← smul_smul, ← smul_sum]
lemma sum_mo' (h : f ∈ Sup {l}) : ∑ m ∈ mos n, ⟪mo' l m, f⟫ • mo' l m = cutoff n f := by
  rw [← sum_mo h]; /-> ⊢ ∑ m ∈ mos n, ⟪mo' l m, f⟫ • mo' l m = ∑ m ∈ mos n, ⟪mo l m, f⟫ • mo l m -/ apply sum_nbij' mbar mbar <;> simp [mo', all4]

/-- The invariant polynomials. -/
def Invt : Subalgebra ℂ 𝒜 where
  carrier := {f | par f = f ∧ ∀ k, (Q k).op f = 0}
  mul_mem' := by simp +contextual
  add_mem' := by simp +contextual
  algebraMap_mem' := by simp [Algebra.algebraMap_eq_smul_one]
instance : CommMonoid Invt where mul_comm a b := Subtype.ext (comm_of_even a.2.1 b)
@[simp] lemma par_inv (f : Invt) : par f = f := f.2.1
@[simp] lemma scale_inv (f : Invt) : scale μ.sgn f = f := by cases μ <;> simp
@[simp] lemma op_inv (f : Invt) (k) : (Q k).op f = 0 := f.2.2 k

def dot (i j : Leg) := y i .a * y j .b + (y i .b * y j .a + (y i .c * y j .d - y i .d * y j .c))
def dp (f : 𝒜) (k : ℕ) := (k ! : ℂ)⁻¹ • f ^ k
lemma dot_inv : dot i j ∈ Invt := ⟨by simp [dot], by simp [dot, all4]; /-> ⊢ y i Cp.d * y j Cp.b + (y i Cp.b * y j Cp.d + (-(y i Cp.b * y j Cp.d) - y i Cp.d * y j Cp.b)) = 0 ∧ y i Cp.a * y j Cp.c + (y i Cp.c * y j Cp.a + (-(y i Cp.c * y j Cp.a) - y i Cp.a * y j Cp.c)) = 0 -/ constructor <;> abel⟩
lemma dot_comm : dot i j = dot j i := by simp [dot, y_comm i j]; /-> ⊢ y j Cp.b * y i Cp.a + (y j Cp.a * y i Cp.b + (-(y j Cp.d * y i Cp.c) + y j Cp.c * y i Cp.d)) = y j Cp.a * y i Cp.b + (y j Cp.b * y i Cp.a + (y j Cp.c * y i Cp.d - y j Cp.d * y i Cp.c)) -/ abel
def bond (n : ℕ) (i j : Leg) : Invt := ⟨∑ k ∈ range (n + 1), dp (dot i j) k, by mem [dp, dot_inv]⟩
lemma bond_comm : bond n i j = bond n j i := by simp [bond, dot_comm]
lemma bond_mem (a : i ∈ S) (b : j ∈ S) : (bond n i j).1 ∈ Sup S := by mem [bond, dp, dot, y_mem]
@[simp] lemma ct_bond : ct (bond n i j) = 1 := by simp [bond, dp, dot, sum_range_succ']

lemma dv_bond : dv κ μ (bond n i j) = (κ i • y j μ + κ j • y i μ) * (bond n i j - dp (dot i j) n) := by
  have e : dv κ μ (dot i j) = κ i • y j μ + κ j • y i μ := by cases μ <;> simp [dot, Cp.gm, add_comm]
  have (k : ℕ) : dv κ μ (dot i j ^ (k + 1)) = (k + 1 : ℂ) • (dv κ μ (dot i j) * dot i j ^ k) := by
    induction k with
    --> ⊢ (dv κ μ) (dot i j ^ (0 + 1)) = (↑0 + 1) • ((dv κ μ) (dot i j) * dot i j ^ 0)
    | zero => simp
    | succ k ih =>
      --> ih : (dv κ μ) (dot i j ^ (k + 1)) = (↑k + 1) • ((dv κ μ) (dot i j) * dot i j ^ k)
      --> ⊢ (dv κ μ) (dot i j ^ (k + 1 + 1)) = (↑(k + 1) + 1) • ((dv κ μ) (dot i j) * dot i j ^ (k + 1))
      rw [pow_succ', dv_mul, ih, scale_inv ⟨_, dot_inv⟩, comm_of_even dot_inv.1]; simp [pow_succ]; /-> ⊢ (dv κ μ) (dot i j) * (dot i j ^ k * dot i j) + (↑k + 1) • ((dv κ μ) (dot i j) * (dot i j ^ k * dot i j)) = (↑k + 1 + 1) • ((dv κ μ) (dot i j) * (dot i j ^ k * dot i j)) -/ module
  rw [← e]; dsimp only [bond]
  --> ⊢ (dv κ μ) (∑ k ∈ range (n + 1), dp (dot i j) k) = (dv κ μ) (dot i j) * (∑ k ∈ range (n + 1), dp (dot i j) k - dp (dot i j) n)
  induction n with
  --> ⊢ (dv κ μ) (∑ k ∈ range (0 + 1), dp (dot i j) k) = (dv κ μ) (dot i j) * (∑ k ∈ range (0 + 1), dp (dot i j) k - dp (dot i j) 0)
  | zero => simp [dp]
  --> ih : (dv κ μ) (∑ k ∈ range (n + 1), dp (dot i j) k) = (dv κ μ) (dot i j) * (∑ k ∈ range (n + 1), dp (dot i j) k - dp (dot i j) n)
  --> ⊢ (dv κ μ) (∑ k ∈ range (n + 1 + 1), dp (dot i j) k) = (dv κ μ) (dot i j) * (∑ k ∈ range (n + 1 + 1), dp (dot i j) k - dp (dot i j) (n + 1))
  | succ n ih => rw [sum_range_succ, map_add, ih]; /-> ⊢ (dv κ μ) (dot i j) * (∑ k ∈ range (n + 1), dp (dot i j) k - dp (dot i j) n) + (dv κ μ) (dp (dot i j) (n + 1)) = (dv κ μ) (dot i j) * (∑ x ∈ range (n + 1), dp (dot i j) x + dp (dot i j) (n + 1) - dp (dot i j) (n + 1)) -/ simp [dp, this, Nat.factorial, -add_mul, -mul_add, Nat.cast_add_one_ne_zero]

lemma dp_add (h : par f = f) (l : k ≤ n) : dp (f + g) k = ∑ a ∈ range (n + 1), if a ≤ k then dp f a * dp g (k - a) else 0 := by
  rw [dp, Commute.add_pow (comm_of_even h g), ← sum_filter, smul_sum]
  --> ⊢ ∑ x ∈ range (k + 1), (↑k !)⁻¹ • (f ^ x * g ^ (k - x) * ↑(k.choose x)) = ∑ a ∈ range (n + 1) with a ≤ k, dp f a * dp g (k - a)
  refine sum_congr (by grind) fun a h => ?_
  --> a : ℕ;  h : a ∈ {a ∈ range (n + 1) | a ≤ k}
  --> ⊢ (↑k !)⁻¹ • (f ^ a * g ^ (k - a) * ↑(k.choose a)) = dp f a * dp g (k - a)
  rw [← nsmul_eq_mul', ← Nat.cast_smul_eq_nsmul ℂ, Nat.cast_choose _ (mem_filter.1 h).2]
  --> ⊢ (↑k !)⁻¹ • (↑k ! / (↑a ! * ↑(k - a)!)) • (f ^ a * g ^ (k - a)) = dp f a * dp g (k - a)
  simp [dp]; congr 1; have := k.factorial_ne_zero; /-> this : k ! ≠ 0  ⊢ (↑k !)⁻¹ * (↑k ! / (↑a ! * ↑(k - a)!)) = (↑(k - a)!)⁻¹ * (↑a !)⁻¹ -/ field_simp

lemma dp_dot (l : k ≤ n) : dp (dot i j) k = ∑ m ∈ mos n with deg m = k, mo i m * mo' j m := by
  have (k : ℕ) : dp (y i .c * y j .d - y i .d * y j .c) k = ∑ c, if fd c = k then feta c • (fe i c * fe j (fbar c)) else 0 := by
    have a := y_comm j i .d .d; have b := y_lcomm j i .d .d; have c := y_lcomm j i .c .c
    --> a : y j Cp.d * y i Cp.d = Cp.d.sgn Cp.d • (y i Cp.d * y j Cp.d)
    --> b : ∀ (f : 𝒜), y j Cp.d * (y i Cp.d * f) = Cp.d.sgn Cp.d • (y i Cp.d * (y j Cp.d * f))
    --> c : ∀ (f : 𝒜), y j Cp.c * (y i Cp.c * f) = Cp.c.sgn Cp.c • (y i Cp.c * (y j Cp.c * f))
    obtain _ | _ | _ | k := k <;> simp [Fin.sum_univ_four, dp, pow_succ', y_dc.2, fun i j => (@y_dc i j 0).1, a, b, c]; /-> l : k ≤ n  ⊢ 2⁻¹ • (y i Cp.c * (y j Cp.c * (y i Cp.d * y j Cp.d))) + 2⁻¹ • (y i Cp.c * (y j Cp.c * (y i Cp.d * y j Cp.d))) = y i Cp.c * (y j Cp.c * (y i Cp.d * y j Cp.d)) -/ module
  rw [dot, dp_add (by simp) l]
  --> ⊢ (∑ a ∈ range (n + 1), if a ≤ k then dp (y i Cp.a * y j Cp.b) a * dp (y i Cp.b * y j Cp.a + (y i Cp.c * y j Cp.d - y i Cp.d * y j Cp.c)) (k - a) else 0) = …
  simp only [dp_add (f := y i .b * y j .a) (by simp) ((k.sub_le _).trans l), this, mos, filter_filter]
  --> ⊢ (∑ x ∈ range (n + 1), if x ≤ k then dp (y i Cp.a * y j Cp.b) x * ∑ x_1 ∈ range (n + 1), if x_1 ≤ k - x then dp (y i Cp.b * y j Cp.a) x_1 * ∑ c, if fd c = k - x - x_1 then feta c • (fe i c * fe j (fbar c)) else 0 else 0 else 0) = ∑ m ∈ range (n + 1) ×ˢ range (n + 1) ×ˢ univ with deg m ≤ n ∧ deg m = k, mo i m * mo' j m
  simp only [sum_filter, sum_product, mul_sum, ite_sum_zero, mul_ite, mul_zero, ← ite_and]
  --> ⊢ (∑ x ∈ range (n + 1), ∑ x_1 ∈ range (n + 1), ∑ x_2, if x ≤ k ∧ x_1 ≤ k - x ∧ fd x_2 = k - x - x_1 then dp (y i Cp.a * y j Cp.b) x * (dp (y i Cp.b * y j Cp.a) x_1 * feta x_2 • (fe i x_2 * fe j (fbar x_2))) else 0) = ∑ x ∈ range (n + 1), ∑ x_1 ∈ range (n + 1), ∑ y, if deg (x, x_1, y) ≤ n ∧ deg (x, x_1, y) = k then mo i (x, x_1, y) * mo' j (x, x_1, y) else 0
  congr! 4 with a _ b _ c; simp [deg]; /-> a : ℕ;  a✝² : a ∈ range (n + 1);  b : ℕ;  a✝¹ : b ∈ range (n + 1);  c : Fin 4;  a✝ : c ∈ univ  ⊢ a ≤ k ∧ b ≤ k - a ∧ fd c = k - a - b ↔ a + b + fd c ≤ n ∧ a + b + fd c = k -/ omega
  --> a : ℕ;  a✝³ : a ∈ range (n + 1);  b : ℕ;  a✝² : b ∈ range (n + 1);  c : Fin 4;  a✝¹ : c ∈ univ
  --> a✝ : deg (a, b, c) ≤ n ∧ deg (a, b, c) = k
  --> ⊢ dp (y i Cp.a * y j Cp.b) a * (dp (y i Cp.b * y j Cp.a) b * feta c • (fe i c * fe j (fbar c))) = mo i (a, b, c) * mo' j (a, b, c)
  have e (l k f) : (y l .a ^ k * f = f * y l .a ^ k) ∧ (y l .b ^ k * f = f * y l .b ^ k) := by
    constructor <;> exact comm_of_even (by simp) _
  simp [dp, mo, mo', raw]
  --> ⊢ (feta c * ((↑b !)⁻¹ * (↑a !)⁻¹)) • ((y i Cp.a * y j Cp.b) ^ a * ((y i Cp.b * y j Cp.a) ^ b * (fe i c * fe j (fbar c)))) = (feta c * ((↑(nrm (a, b, c)))⁻¹ * (↑(nrm (a, b, c)))⁻¹)) • (y i Cp.a ^ a * (y i Cp.b ^ b * (fe i c * (y j Cp.a ^ (mbar (a, b, c)).1 * (y j Cp.b ^ (mbar (a, b, c)).2.1 * fe j (mbar (a, b, c)).2.2)))))
  rw [Commute.mul_pow (comm_of_even (by simp) _), Commute.mul_pow (comm_of_even (by simp) _)]
  --> ⊢ (feta c * ((↑b !)⁻¹ * (↑a !)⁻¹)) • (y i Cp.a ^ a * y j Cp.b ^ a * (y i Cp.b ^ b * y j Cp.a ^ b * (fe i c * fe j (fbar c)))) = …
  congr 1
  --> ⊢ feta c * ((↑b !)⁻¹ * (↑a !)⁻¹) = feta c * ((↑(nrm (a, b, c)))⁻¹ * (↑(nrm (a, b, c)))⁻¹)
  · have := nrm_sq (a, b, c); have := a.factorial_ne_zero; have := b.factorial_ne_zero; field_simp; simp [← nrm_sq]; /-> this✝¹ : ↑(a, b, c).1! * ↑(a, b, c).2.1! = ↑(nrm (a, b, c)) ^ 2;  this✝ : a ! ≠ 0;  this : b ! ≠ 0  ⊢ feta c * (↑a ! * ↑b !) = feta c * (↑b ! * ↑a !) -/ ring
  --> ⊢ y i Cp.a ^ a * y j Cp.b ^ a * … = y i Cp.a ^ a * …
  · simp [mbar, Commute.left_comm (e j a _).2, Commute.left_comm (e j b (fe i c)).1]

lemma norm_dp (h : i ≠ j) (hf : f ∈ Sup {i}) (e : ∀ m, ‖f * mo i m‖ ≤ deg m + 1) : ‖f * dp (dot i j) n‖ ≤ 4 * (n + 1) ^ 3 := by
  grw [dp_dot le_rfl, mul_sum, norm_sum_le, sum_le_card_nsmul _ _ (n + 1 : ℝ) fun m hm => ?_, nsmul_eq_mul, card_filter_le, mos, card_filter_le]
  --> ⊢ ↑(#(range (n + 1) ×ˢ range (n + 1) ×ˢ univ)) * (↑n + 1) ≤ 4 * (↑n + 1) ^ 3
  · simp; /-> ⊢ ↑n * (↑n * (4 * ↑n)) + ↑n * (4 * ↑n) + (↑n * (4 * ↑n) + 4 * ↑n) + (↑n * (↑n * 4) + ↑n * 4 + (↑n * 4 + 4)) ≤ 4 * (↑n + 1) ^ 3 -/ linarith
  --> m : Mo;  hm : m ∈ {m ∈ mos n | deg m = n}  ⊢ ‖f * (mo i m * mo' j m)‖ ≤ ↑n + 1
  grw [← mul_assoc, norm_mul_eq (T := {j}) (by simpa) (mul_mem hf (mo_mem rfl)) (mo'_mem rfl), e, (mem_filter.1 hm).2]; /-> ⊢ (↑n + 1) * ‖mo' j m‖ ≤ ↑n + 1 -/ simp

end
end RW
end
section -- T.Jet
skip_all "AddGroupSeminormClass.map_neg_eq_map AddLECancellable.add_tsub_cancel_left AddLECancellable.add_tsub_cancel_right AddLeftCancelMonoid.add_eq_zero AddRightCancelMonoid.add_eq_zero AffineBasis.linear_combination_coord_eq_self AffineBasis.sum_coord_apply_eq_one Algebra.algebraMap_self BooleanRing.mul_add_mul Complex.ofReal_ofNat EmbeddingLike.map_eq_one_iff EmbeddingLike.map_eq_zero_iff Finset.cons_eq_insert Finset.diag_mem_sym2_mem_iff Finset.forall_mem_const Finset.forall_mem_not_eq Finset.forall_mem_not_eq' Finset.sum_boole Finset.sum_const Finset.sum_dite_eq Finset.sum_dite_eq' Fins … (17535 more characters)

/-! Jets `o + α a + β b + αβ c`, supermatrices, and covariance. -/
namespace RW
noncomputable section
setup
attribute [local simp] mul_add add_mul mul_sub sub_mul mul_assoc smul_smul

@[ext] structure Jet (R : Type) where (o a b c : R)

namespace Jet
variable {R R' M : Type}
@[simps] instance [Zero R] : Zero (Jet R) := ⟨0, 0, 0, 0⟩
@[simps] instance [Zero R] [One R] : One (Jet R) := ⟨1, 0, 0, 0⟩
@[simps] instance [Add R] : Add (Jet R) := ⟨fun x y => ⟨x.o + y.o, x.a + y.a, x.b + y.b, x.c + y.c⟩⟩
@[simps] instance [Sub R] : Sub (Jet R) := ⟨fun x y => ⟨x.o - y.o, x.a - y.a, x.b - y.b, x.c - y.c⟩⟩
@[simps] instance [Neg R] : Neg (Jet R) := ⟨fun x => ⟨-x.o, -x.a, -x.b, -x.c⟩⟩
@[simps] instance [SMul M R] : SMul M (Jet R) := ⟨fun r x => ⟨r • x.o, r • x.a, r • x.b, r • x.c⟩⟩
def mul' [Add R] [Mul R] (x y : Jet R) : Jet R :=
  ⟨x.o * y.o, x.o * y.a + x.a * y.o, x.o * y.b + x.b * y.o, x.o * y.c + x.c * y.o + x.a * y.b + x.b * y.a⟩
@[simps!] instance [Add R] [Mul R] : Mul (Jet R) := ⟨mul'⟩
attribute [irreducible] mul'
macro "jet" : tactic => `(tactic| (intros; apply Jet.ext <;> simp <;> abel))
instance [AddCommGroup R] : AddCommGroup (Jet R) := fast_instance% by
  --> ⊢ AddCommGroup (Jet R)
  apply Function.Injective.addCommGroup (fun x : Jet R => (x.o, x.a, x.b, x.c)) (fun _ _ => by simp [Jet.ext_iff]) <;>
    intros <;> rfl
instance [Ring R] : Ring (Jet R) where
  left_distrib := by jet
  right_distrib := by jet
  zero_mul := by jet
  mul_zero := by jet
  mul_assoc := by jet
  one_mul := by jet
  mul_one := by jet
instance [CommRing R] : CommRing (Jet R) where mul_comm _ _ := by ext <;> simp <;> ring
instance [AddCommGroup R] [Semiring M] [Module M R] : Module M (Jet R) where
  one_smul := by jet
  mul_smul := by jet
  smul_zero := by jet
  smul_add := by jet
  add_smul _ _ _ := by ext <;> apply add_smul
  zero_smul := by jet
instance [Ring R] [CommSemiring M] [Algebra M R] : Algebra M (Jet R) := .ofModule (by jet) (by jet)
@[simp] lemma sum_eq [AddCommGroup R] {ι} (s : Finset ι) (f : ι → Jet R) : (s.sum f).o = ∑ i ∈ s, (f i).o ∧
    (s.sum f).a = ∑ i ∈ s, (f i).a ∧ (s.sum f).b = ∑ i ∈ s, (f i).b ∧ (s.sum f).c = ∑ i ∈ s, (f i).c := by
  induction s using cons_induction <;> simp [*]

instance : PartialOrder (Jet ℝ) := .lift (fun x => (x.o, x.a, x.b, x.c)) fun _ _ => by simp [Jet.ext_iff]
lemma le_def {x y : Jet ℝ} : x ≤ y ↔ x.o ≤ y.o ∧ x.a ≤ y.a ∧ x.b ≤ y.b ∧ x.c ≤ y.c := .rfl
instance : IsOrderedAddMonoid (Jet ℝ) where add_le_add_left := by simp [le_def]
instance : ZeroLEOneClass (Jet ℝ) := ⟨by simp [le_def]⟩
instance : IsOrderedRing (Jet ℝ) := .of_mul_nonneg fun _ _ ⟨_, _, _, _⟩ ⟨_, _, _, _⟩ => by
  --> ⊢ 0 ≤ x✝³ * x✝²
  refine ⟨?_, ?_, ?_, ?_⟩ <;> simp only [mul_o, mul_a, mul_b, mul_c] <;> dsimp at * <;> positivity

variable [Ring R] [Algebra ℂ R] [Ring R'] [Algebra ℂ R']
@[simps] def lmap (F : R →ₗ[ℂ] R') : Jet R →ₗ[ℂ] Jet R' := ⟨⟨fun x => ⟨F x.o, F x.a, F x.b, F x.c⟩, by jet⟩, by jet⟩
def map (F : R →ₐ[ℂ] R') : Jet R →ₐ[ℂ] Jet R' := .ofLinearMap (lmap F.toLinearMap) (by jet) (by jet)
@[simp] lemma map_eq (F : R →ₐ[ℂ] R') (x) : (map F x).o = F x.o ∧ (map F x).a = F x.a ∧ (map F x).b = F x.b ∧
    (map F x).c = F x.c := ⟨rfl, rfl, rfl, rfl⟩
def _root_.RW.jc : R →ₐ[ℂ] Jet R := .ofLinearMap ⟨⟨fun x => ⟨x, 0, 0, 0⟩, by jet⟩, by jet⟩ rfl (by jet)
@[simp] lemma jc_eq (x : R) : (jc x).o = x ∧ (jc x).a = 0 ∧ (jc x).b = 0 ∧ (jc x).c = 0 := ⟨rfl, rfl, rfl, rfl⟩
def sub (S : Subalgebra ℂ R) : Subalgebra ℂ (Jet R) where
  carrier := {x | x.o ∈ S ∧ x.a ∈ S ∧ x.b ∈ S ∧ x.c ∈ S}
  mul_mem' _ _ := by dsimp at *; /-> x✝¹ : a✝.o ∈ S ∧ a✝.a ∈ S ∧ a✝.b ∈ S ∧ a✝.c ∈ S;  x✝ : b✝.o ∈ S ∧ b✝.a ∈ S ∧ b✝.b ∈ S ∧ b✝.c ∈ S  ⊢ (a✝ * b✝).o ∈ S ∧ (a✝ * b✝).a ∈ S ∧ (a✝ * b✝).b ∈ S ∧ (a✝ * b✝).c ∈ S -/ mem [mul_o, mul_a, mul_b, mul_c]
  add_mem' _ _ := by dsimp at *; /-> x✝¹ : a✝.o ∈ S ∧ a✝.a ∈ S ∧ a✝.b ∈ S ∧ a✝.c ∈ S;  x✝ : b✝.o ∈ S ∧ b✝.a ∈ S ∧ b✝.b ∈ S ∧ b✝.c ∈ S  ⊢ a✝.o + b✝.o ∈ S ∧ a✝.a + b✝.a ∈ S ∧ a✝.b + b✝.b ∈ S ∧ a✝.c + b✝.c ∈ S -/ mem [y_mem]
  algebraMap_mem' := by simp [Algebra.algebraMap_eq_smul_one, Subalgebra.smul_mem]
end Jet

/-- Algebras with entries in `𝒜`: `ap F` acts on the entries, and `sp S` has its entries in `Sup S`. -/
class Ent (R : Type) [Ring R] [Algebra ℂ R] where
  ap : (𝒜 →ₗ[ℂ] 𝒜) → R →ₗ[ℂ] R
  sp : Set Leg → Subalgebra ℂ R
  sp_univ X : X ∈ sp .univ
  ap_id X : ap .id X = X
  ap_ap F G X : ap F (ap G X) = ap (F ∘ₗ G) X
  ap_lin (c d : ℂ) F G X : ap (c • F + d • G) X = c • ap F X + d • ap G X
  ap_mem {S T X F} : X ∈ sp S → (∀ f ∈ Sup S, (F : 𝒜 →ₗ[ℂ] 𝒜) f ∈ Sup T) → ap F X ∈ sp T
  ap_congr {S X} {F G : 𝒜 →ₗ[ℂ] 𝒜} : X ∈ sp S → (∀ f ∈ Sup S, F f = G f) → ap F X = ap G X
  ap_mul₂ {S T X Y} {F G H G' H' : 𝒜 →ₗ[ℂ] 𝒜} : X ∈ sp S → Y ∈ sp T →
    (∀ f ∈ Sup S, ∀ g ∈ Sup T, F (f * g) = G f * H g + G' f * H' g) → ap F (X * Y) = ap G X * ap H Y + ap G' X * ap H' Y
  one_ap {F} {c : ℂ} : (F : 𝒜 →ₗ[ℂ] 𝒜) 1 = c • 1 → ap F 1 = c • 1
export Ent (ap sp sp_univ ap_id ap_ap ap_lin ap_mem ap_congr ap_mul₂ one_ap)
attribute [simp] sp_univ ap_id
notation "ah " φ:max => ap (AlgHom.toLinearMap φ)
notation "ah " φ:max X:max => ap (AlgHom.toLinearMap φ) X

instance : Ent 𝒜 := by refine ⟨id, Sup, ?_, ?_, ?_, ?_, ?_, ?_, ?_, ?_⟩ <;> intros <;> simp [*]
variable {R : Type} [Ring R] [Algebra ℂ R] [Ent R] {S T : Set Leg} {F G H : 𝒜 →ₗ[ℂ] 𝒜} {φ : 𝒜 →ₐ[ℂ] 𝒜}

instance {V : Type} [Fintype V] [DecidableEq V] : Ent (Matrix V V R) where
  ap F := (ap F).mapMatrix
  sp S := (sp S).matrix
  sp_univ _ _ _ := sp_univ _
  ap_id _ := by ext; /-> i✝ j✝ : V  ⊢ (ap LinearMap.id).mapMatrix x✝ i✝ j✝ = x✝ i✝ j✝ -/ simp
  ap_ap _ _ _ := by ext; /-> i✝ j✝ : V  ⊢ (ap x✝²).mapMatrix ((ap x✝¹).mapMatrix x✝) i✝ j✝ = (ap (x✝² ∘ₗ x✝¹)).mapMatrix x✝ i✝ j✝ -/ simp [ap_ap]
  ap_lin _ _ _ _ _ := by ext; /-> i✝ j✝ : V  ⊢ (ap (x✝⁴ • x✝² + x✝³ • x✝¹)).mapMatrix x✝ i✝ j✝ = (x✝⁴ • (ap x✝²).mapMatrix x✝ + x✝³ • (ap x✝¹).mapMatrix x✝) i✝ j✝ -/ simp [ap_lin]
  ap_mem a h i j := ap_mem (a i j) h
  ap_congr a h := Matrix.ext fun i j => ap_congr (a i j) h
  ap_mul₂ a b h := by ext; /-> i✝ j✝ : V  ⊢ (ap F✝).mapMatrix (X✝ * Y✝) i✝ j✝ = ((ap G✝).mapMatrix X✝ * (ap H✝).mapMatrix Y✝ + (ap G'✝).mapMatrix X✝ * (ap H'✝).mapMatrix Y✝) i✝ j✝ -/ simp [Matrix.mul_apply, ap_mul₂ (a _ _) (b _ _) h, sum_add_distrib]
  one_ap h := by ext i j; /-> i j : V  ⊢ (ap F✝).mapMatrix 1 i j = (c✝ • 1) i j -/ by_cases i = j <;> simp [*, one_ap h]

instance : Ent (Jet R) where
  ap F := Jet.lmap (ap F)
  sp S := Jet.sub (sp S)
  sp_univ := by simp [Jet.sub]
  ap_id := by jet
  ap_ap _ _ _ := by ext <;> simp [ap_ap]
  ap_lin _ _ _ _ _ := by ext <;> simp [ap_lin]
  ap_mem := fun ⟨a, b, c, d⟩ h => ⟨ap_mem a h, ap_mem b h, ap_mem c h, ap_mem d h⟩
  ap_congr := fun ⟨a, b, c, d⟩ h => by ext <;> exact ap_congr ‹_› h
  ap_mul₂ := fun ⟨_, _, _, _⟩ ⟨_, _, _, _⟩ h => by
    --> ⊢ (Jet.lmap (ap F✝)) (X✝ * Y✝) = (Jet.lmap (ap G✝)) X✝ * (Jet.lmap (ap H✝)) Y✝ + (Jet.lmap (ap G'✝)) X✝ * (Jet.lmap (ap H'✝)) Y✝
    have := fun (X Y : R) a b => ap_mul₂ (X := X) (Y := Y) a b h
    --> this : ∀ (X Y : R), X ∈ sp S✝ → Y ∈ sp T✝ → (ap F✝) (X * Y) = (ap G✝) X * (ap H✝) Y + (ap G'✝) X * (ap H'✝) Y
    ext <;> simp [*] <;> abel
  one_ap h := by ext <;> simp [one_ap h]

@[simp] lemma ap_self (f : 𝒜) : ap F f = F f := rfl
@[simp] lemma sp_self : sp S = Sup S := rfl
@[simp] lemma ap_entry {V : Type} [Fintype V] [DecidableEq V] (X : Matrix V V R) (i j) : ap F X i j = ap F (X i j) := rfl
lemma sp_mat {V : Type} [Fintype V] [DecidableEq V] {X : Matrix V V R} : X ∈ sp S ↔ ∀ i j, X i j ∈ sp S := .rfl
@[simp] lemma ap_jet (X : Jet R) : (ap F X).o = ap F X.o ∧ (ap F X).a = ap F X.a ∧ (ap F X).b = ap F X.b ∧
    (ap F X).c = ap F X.c := ⟨rfl, rfl, rfl, rfl⟩
lemma sp_jet {X : Jet R} : X ∈ sp S ↔ X.o ∈ sp S ∧ X.a ∈ sp S ∧ X.b ∈ sp S ∧ X.c ∈ sp S := .rfl

section
variable {X Y : R}
@[simp] lemma ap_jc : ap F (jc X) = jc (ap F X) := by jet
@[simp] lemma sp_jc : jc X ∈ sp S ↔ X ∈ sp S := by simp [sp_jet]
lemma sp_mono (h : X ∈ sp S) (l : S ⊆ T) : X ∈ sp T := by simpa using ap_mem (F := .id) h fun _ h => Sup.mono h l
lemma ap_mul (a : X ∈ sp S) (b : Y ∈ sp T) (h : ∀ f ∈ Sup S, ∀ g ∈ Sup T, F (f * g) = G f * H g) :
    ap F (X * Y) = ap G X * ap H Y := by
  have : ap 0 X = 0 := by simpa using ap_lin 0 0 0 0 X
  simpa [this] using ap_mul₂ (F := F) (G := G) (H := H) (G' := 0) (H' := 0) a b (by simpa)
lemma ap_eq (a : X ∈ sp S) (h : ∀ f ∈ Sup S, F f = f) : ap F X = X := (ap_congr a h).trans (ap_id X)
lemma ap_comm (h : ∀ f, F (G f) = G (F f)) : ap F (ap G X) = ap G (ap F X) := by
  rw [ap_ap, ap_ap]; congr 2; ext; /-> x✝ : 𝒜  ⊢ (F ∘ₗ G) x✝ = (G ∘ₗ F) x✝ -/ apply h
@[simp] lemma ah_mul : ah φ (X * Y) = ah φ X * ah φ Y := ap_mul (sp_univ _) (sp_univ _) (by simp)
@[simp] lemma ah_one : ah φ (1 : R) = 1 := by simpa using one_ap (R := R) (F := φ.toLinearMap) (c := 1)

/-- Has no legs. -/
class Num (X : R) : Prop where out : X ∈ sp ∅
@[simp low] lemma Num.mem [h : Num X] : X ∈ sp S := sp_mono h.1 (by simp)
instance : Num (1 : R) := ⟨one_mem _⟩
instance : Num (0 : R) := ⟨zero_mem _⟩
instance [a : Num X] [b : Num Y] : Num (X * Y) := ⟨mul_mem a.1 b.1⟩
instance [a : Num X] [b : Num Y] : Num (X + Y) := ⟨add_mem a.1 b.1⟩
instance [a : Num X] [b : Num Y] : Num (X - Y) := ⟨sub_mem a.1 b.1⟩
instance [a : Num X] : Num (-X) := ⟨neg_mem a.1⟩
instance [a : Num X] (c : ℂ) : Num (c • X) := ⟨Subalgebra.smul_mem _ a.1 c⟩
instance [a : Num X] : Num (jc X) := ⟨sp_jc.2 a.1⟩
lemma ap_num_mul [h : Num X] : ap F (X * Y) = X * ap F Y := by
  rw [ap_mul (G := .id) (H := F) h.1 (sp_univ _) fun f h _ _ => by rw [← Sup.empty h]; simp, ap_id]
lemma ap_mul_num [h : Num Y] : ap F (X * Y) = ap F X * Y := by
  rw [ap_mul (H := .id) (G := F) (sp_univ _) h.1 fun f _ _ h => by rw [← Sup.empty h]; simp, ap_id]
lemma ap_num [Num X] (c : ℂ) (h : F 1 = c • 1) : ap F X = c • X := by
  simpa [one_ap h] using ap_num_mul (F := F) (X := X) (Y := 1)
@[simp high] lemma ah_num [Num X] : ah φ X = X := by simp [ap_num 1]
@[simp] lemma op_num [Num X] (q : Od) : ap q.op X = 0 := by simp [ap_num 0]
@[simp] lemma wt_num [Num X] (w) : ap (dg (wt w)) X = X := by simp [ap_num 1]
end

/-- A module: a vacuum `v` and a contractible rest. -/
structure Sp where
  V : Type
  [fin : Fintype V]
  [dec : DecidableEq V]
  sg : V → ℂ
  A : Fin 4 → Matrix V V ℂ
  v : V
  sg_sq : ∀ i, sg i * sg i = 1
  odd : ∀ k, .diagonal sg * A k = -(A k * .diagonal sg)
  sg_v : sg v = 1
  A_v : ∀ k i, A k v i = 0 ∧ A k i v = 0
  ex : ∃ τ, A 0 * τ + τ * A 0 + .single v v 1 = 1
instance : CoeSort Sp Type := ⟨Sp.V⟩
attribute [instance] Sp.fin Sp.dec
attribute [simp] Sp.sg_sq Sp.sg_v Sp.A_v

abbrev NM (W : Sp) := Matrix W W ℂ
abbrev Mat (W : Sp) := Matrix W W 𝒜
abbrev JM (W : Sp) := Jet (Mat W)
variable {W : Sp} {k : Fin 4}
macro "ring_shortcuts" R:term : command => `(shortcut Ring $R, Semiring $R, NonAssocSemiring $R,
  NonUnitalNonAssocSemiring $R, AddCommGroup $R, AddCommMonoid $R, AddMonoid $R, AddZeroClass $R, Monoid $R, Semigroup $R,
  MulOneClass $R, MulZeroClass $R, Add $R, Mul $R, Zero $R, One $R, Algebra ℂ $R, Module ℂ $R, DistribSMul ℂ $R,
  SMulZeroClass ℂ $R, MulAction ℂ $R, SMul ℂ $R, IsScalarTower ℂ $R $R, SMulCommClass ℂ $R $R, IsLeftCancelAdd $R,
  IsRightCancelAdd $R, HasDistribNeg $R, LeftDistribClass $R, RightDistribClass $R)
ring_shortcuts Mat W
ring_shortcuts JM W

def cm : NM W →ₐ[ℂ] Mat W := (Algebra.ofId ℂ 𝒜).mapMatrix
@[simp] lemma cm_apply (N : NM W) (i j) : cm N i j = N i j • 1 := Algebra.algebraMap_eq_smul_one (N i j)
instance (N : NM W) : Num (cm N) := ⟨by simp [sp_mat, Subalgebra.smul_mem]⟩
def sc : 𝒜 →ₐ[ℂ] Mat W := Matrix.scalarAlgHom W ℂ
lemma sc_eq (f) : (sc f : Mat W) = .diagonal fun _ => f := rfl
@[simp] lemma ap_sc (f) : ap F (sc f : Mat W) = sc (F f) := by ext i j; /-> i j : W.V  ⊢ (ap F) (sc f) i j = sc (F f) i j -/ by_cases i = j <;> simp [*, sc_eq]
lemma sc_mem {f} (h : f ∈ Sup S) : (sc f : Mat W) ∈ sp S := fun i j => by by_cases i = j <;> simp [*, sc_eq]
abbrev Sp.σ (W : Sp) : Mat W := cm (.diagonal W.sg)
abbrev Sp.P (W : Sp) : Mat W := cm (.single W.v W.v 1)

section
variable {X Y : Mat W}
lemma S_rel : W.σ * W.σ = 1 ∧ W.σ * cm (W.A k) = -(cm (W.A k) * W.σ) := by simp [← map_mul, W.odd]
@[simp] lemma S_S : W.σ * W.σ = 1 := (S_rel (k := 0)).1
@[simp] lemma S_S' : W.σ * (W.σ * X) = X := by rw [← mul_assoc, S_S, one_mul]
lemma S_A : W.σ * (cm (W.A k) * X) = -(cm (W.A k) * (W.σ * X)) := by rw [← mul_assoc, S_rel.2]; /-> ⊢ -(cm (W.A k) * W.σ) * X = -(cm (W.A k) * (W.σ * X)) -/ simp

/-- The parity of a supermatrix. -/
def pm : Mat W →ₐ[ℂ] Mat W := .ofLinearMap (.mulLeftRight ℂ (W.σ, W.σ) ∘ₗ ah par) (by simp) (by simp)
lemma pm_eq : pm X = W.σ * ah par X * W.σ := rfl
lemma pm_apply (i j) : pm X i j = (W.sg i * W.sg j) • par (X i j) := by
  simp [pm_eq, Matrix.mul_apply, Matrix.diagonal_apply, mul_comm]
def D (k : Fin 4) : Mat W →ₗ[ℂ] Mat W :=
  .mulLeft ℂ W.σ ∘ₗ ap (Q k).op + .mulLeft ℂ (cm (W.A k)) - .mulRight ℂ (cm (W.A k)) ∘ₗ pm.toLinearMap
lemma D_eq : D k X = W.σ * ap (Q k).op X + cm (W.A k) * X - pm X * cm (W.A k) := rfl
attribute [irreducible] pm D cm sc

@[simp] lemma D_one : D k (1 : Mat W) = 0 := by simp [D_eq]
@[simp] lemma D_mul : D k (X * Y) = D k X * Y + pm X * D k Y := by
  simp [D_eq, pm_eq, ap_mul₂ (F := (Q k).op) (G := (Q k).op) (H := .id) (G' := (par).toLinearMap) (H' := (Q k).op)
    (sp_univ X) (sp_univ Y) (by simp)]; abel
@[simp] lemma pm_D : pm (D k X) = -D k (pm X) := by
  have : ah par (ap (Q k).op X) = -ap (Q k).op (ah par X) := by ext; /-> i✝ j✝ : W.V  ⊢ (ap par.toLinearMap) ((ap (Q k).op) X) i✝ j✝ = (-(ap (Q k).op) ((ap par.toLinearMap) X)) i✝ j✝ -/ simp [par_op]
  simp [D_eq, pm_eq, ap_num_mul, ap_mul_num, this, S_A, S_rel.2]; /-> ⊢ -((ap (Q k).op) ((ap par.toLinearMap) X) * W.σ) + -(cm (W.A k) * (W.σ * ((ap par.toLinearMap) X * W.σ))) + (ap par.toLinearMap) ((ap par.toLinearMap) X) * cm (W.A k) = (ap par.toLinearMap) ((ap par.toLinearMap) X) * cm (W.A k) - ((ap (Q k).op) ((ap par.toLinearMap) X) * W.σ + cm (W.A k) * (W.σ * ((ap par.toLinearMap) X * W.σ))) -/ abel
@[simp] lemma pm_P : pm W.P = W.P := by ext; /-> i✝ j✝ : W.V  ⊢ pm W.P i✝ j✝ = W.P i✝ j✝ -/ simp +contextual [pm_apply, Matrix.single_apply, apply_ite par, eq_comm (a := W.v)]
lemma P_A (k) : .single W.v W.v 1 * W.A k = 0 ∧ W.A k * .single W.v W.v 1 = 0 := by
  constructor <;> ext <;> simp [Matrix.mul_apply, Matrix.single_apply, ite_and]
@[simp] lemma D_P : D k W.P = 0 := by simp [D_eq, ← map_mul, P_A]
@[simp] lemma pm_sc (f) : pm (sc f : Mat W) = sc (par f) := by ext i j; /-> i j : W.V  ⊢ pm (sc f) i j = sc (par f) i j -/ by_cases i = j <;> simp [*, pm_apply, sc_eq]
lemma sc_cm (f) (N : NM W) : sc f * cm N = cm N * sc f := by ext; /-> i✝ j✝ : W.V  ⊢ (sc f * cm N) i✝ j✝ = (cm N * sc f) i✝ j✝ -/ simp [sc_eq]

def str : Mat W →ₗ[ℂ] 𝒜 := Matrix.traceLinearMap W ℂ 𝒜 ∘ₗ .mulLeft ℂ W.σ
lemma str_def : str X = (W.σ * X).trace := rfl
lemma str_eq : str X = ∑ i, W.sg i • X i i := by simp [str_def, Matrix.trace, Matrix.mul_apply, Matrix.diagonal_apply]
attribute [irreducible] str
lemma str_ap : str (ap F X) = F (str X) := by simp [str_eq]
lemma str_mem (h : X ∈ sp S) : str X ∈ Sup S := by simp [sp_mat] at h; /-> h : ∀ (i j : W.V), X i j ∈ Sup S -/ mem [str_eq]
lemma str_P : str (W.P * X) = X W.v W.v := by simp [str_eq, Matrix.mul_apply, Matrix.single_apply, ite_and]
lemma tr_cm (N : NM W) : (X * cm N).trace = (cm N * X).trace := by simp [Matrix.trace, Matrix.mul_apply]; /-> ⊢ ∑ i, ∑ x, N x i • X i x = ∑ i, ∑ x, N i x • X x i -/ exact sum_comm
lemma even_iff : pm X = X ↔ ∀ i j, par (X i j) = (W.sg i * W.sg j) • X i j := by
  simp only [← Matrix.ext_iff, pm_apply]
  --> ⊢ (∀ (i j : W.V), (W.sg i * W.sg j) • par (X i j) = X i j) ↔ …
  refine forall₂_congr fun i j => ?_
  --> i j : W.V  ⊢ (W.sg i * W.sg j) • par (X i j) = X i j ↔ par (X i j) = (W.sg i * W.sg j) • X i j
  rcases mul_self_eq_one_iff.1 (W.sg_sq i) with h | h <;> rcases mul_self_eq_one_iff.1 (W.sg_sq j) with e | e <;>
    simp [h, e, neg_eq_iff_eq_neg]
lemma str_comm (a : pm X = X) (b : pm Y = Y) : str (X * Y) = str (Y * X) := by
  simp only [str_eq, Matrix.mul_apply, smul_sum, even_iff] at *
  --> a : ∀ (i j : W.V), par (X i j) = (W.sg i * W.sg j) • X i j
  --> b : ∀ (i j : W.V), par (Y i j) = (W.sg i * W.sg j) • Y i j
  --> ⊢ ∑ i, ∑ x, W.sg i • (X i x * Y x i) = ∑ i, ∑ x, W.sg i • (Y i x * X x i)
  rw [sum_comm]; congr! 2 with i _ j
  --> i : W.V;  a✝¹ : i ∈ univ;  j : W.V;  a✝ : j ∈ univ
  --> ⊢ W.sg j • (X j i * Y i j) = W.sg i • (Y i j * X j i)
  have h := @comm_of_even (X j i); have h' := @comm_of_par (X j i) .c
  --> h : par (X j i) = X j i → ∀ (g : 𝒜), X j i * g = g * X j i
  --> h' : par (X j i) = Cp.c.sg • X j i → ∀ (g : 𝒜), X j i * g = (scale Cp.c.sgn) g * X j i
  rcases mul_self_eq_one_iff.1 (W.sg_sq i) with e | e <;> rcases mul_self_eq_one_iff.1 (W.sg_sq j) with e' | e'
  --> e : W.sg i = 1;  e' : W.sg j = 1
  all_goals first | (rw [h] <;> simp [a, e, e'] <;> done) | rw [h'] <;> simp [a, b, e, e']
lemma tr_D (h : pm X = X) : (D k X).trace = (Q k).op (str X) := by simp [D_eq, h, tr_cm, ← str_def, str_ap]
lemma str_D (h : pm X = -X) : str (D k X) = (Q k).op X.trace := by
  simp [D_eq, h, str_def, S_A]; rw [← mul_assoc W.σ, tr_cm]; /-> ⊢ Matrix.trace ((ap (Q k).op) X) + -(cm (W.A k) * (W.σ * X)).trace + (cm (W.A k) * (W.σ * X)).trace = (Q k).op (Matrix.trace X) -/ simp [Matrix.trace]
lemma str_DD (h : pm X = X) (l) : str (D l (D k X)) = (Q l).op ((Q k).op (str X)) := by
  rw [str_D (by simp [h]), tr_D h]
lemma ct_DD (a : pm X = X) (b : pm Y = Y) (l) : ct (str (D k (D l X) * Y)) = -ct (str (X * D l (D k Y))) := by
  have h := congr(ct $(str_D (k := k) (X := D l X * Y) (by simp [*])) + ct $(str_D (k := l) (X := X * D k Y) (by simp [*])))
  --> h : ct (str ((D k) ((D l) X * Y))) + ct (str ((D l) (X * (D k) Y))) = ct ((Q k).op ((D l) X * Y).trace) + ct ((Q l).op (X * (D k) Y).trace)
  simp [a] at h; /-> h : ct (str ((D k) ((D l) X) * Y)) + ct (str (X * (D l) ((D k) Y))) = 0 -/ linear_combination h
end

def Jet.vec (X : JM W) : Cp → Mat W | .a => X.a | .b => X.b | .c => D 0 X.a | .d => D 1 X.a
@[simp] lemma vec_ab (X : JM W) : X.vec .a = X.a ∧ X.vec .b = X.b := ⟨rfl, rfl⟩

class Cov (X : JM W) : Prop where
  even : pm X.o = X.o ∧ pm X.a = X.a ∧ pm X.b = X.b ∧ pm X.c = X.c
  D_o k : D k X.o = 0
  D_vec k μ : D k (X.vec μ) = ((Q k).c μ : ℂ) • X.vec ((Q k).t μ)
attribute [simp] Cov.even Cov.D_o Cov.D_vec
variable {X Y : JM W} [Cov X] [Cov Y]
@[simp] lemma Cov.D_a : D k X.a = ((Q k).c .a : ℂ) • X.vec ((Q k).t .a) := D_vec k .a
@[simp] lemma Cov.D_b : D k X.b = ((Q k).c .b : ℂ) • X.vec ((Q k).t .b) := D_vec k .b
@[simp] lemma pm_vec (μ) : pm (X.vec μ) = μ.sg • X.vec μ := by cases μ <;> simp [Jet.vec, -Cov.D_a]
@[simp] lemma vec_mul (μ) : (X * Y).vec μ = X.o * Y.vec μ + X.vec μ * Y.o := by cases μ <;> simp [Jet.vec, -Cov.D_a]
@[simp] lemma vec_add (X Y : JM W) (μ) : (X + Y).vec μ = X.vec μ + Y.vec μ := by cases μ <;> simp [Jet.vec]
@[simp] lemma vec_smul (X : JM W) (c : ℂ) (μ) : (c • X).vec μ = c • X.vec μ := by cases μ <;> simp [Jet.vec]
lemma Cov.of_o {X : JM W} (a : X.a = 0) (b : X.b = 0) (o : pm X.o = X.o) (c : pm X.c = X.c) (h : ∀ k, D k X.o = 0) : Cov X := by
  have (μ : Cp) : X.vec μ = 0 := by cases μ <;> simp [Jet.vec, *]
  constructor <;> simp [*]
lemma Cov.jc {X : Mat W} (a : pm X = X) (h : ∀ k, D k X = 0) : Cov (jc X) := of_o rfl rfl a (map_zero _) h
instance : Cov (X * Y) := by constructor <;> simp
instance : Cov (X + Y) := by constructor <;> simp
instance (c : ℂ) : Cov (c • X) := by constructor <;> simp [mul_comm]
instance : Cov (-X) := by rw [← neg_one_smul ℂ]; /-> ⊢ Cov (-1 • X) -/ infer_instance
instance : Cov (X - Y) := by rw [sub_eq_add_neg]; /-> ⊢ Cov (X + -Y) -/ infer_instance
instance : Cov (1 : JM W) := .jc (X := 1) (by simp) (by simp)
instance : Cov (0 : JM W) := .jc (X := 0) (by simp) (by simp)
instance : Cov (jc W.P) := .jc (by simp) (by simp)
instance (p) [Decidable p] : Cov (if p then X else Y) := by split <;> assumption
instance {ι} (s : Finset ι) (f : ι → JM W) [∀ i, Cov (f i)] : Cov (s.sum f) := by
  induction s using cons_induction <;> simp <;> infer_instance

class Eqv (F : 𝒜 →ₗ[ℂ] 𝒜) : Prop where
  even f : par (F f) = F (par f)
  op k f : (Q k).op (F f) = F ((Q k).op f)
instance (K) : Eqv (heat K) := ⟨fun _ => par_heat, fun _ _ => op_heat _⟩
instance (w) : Eqv (dg w) := ⟨fun _ => scale_dg _, fun _ _ => op_dg⟩
instance eqv_subst (M) : Eqv (subst M).toLinearMap := ⟨fun _ => scale_subst .., fun _ _ => op_subst _⟩
instance (r) : Eqv (ren r).toLinearMap := eqv_subst _
instance : Eqv (kill S).toLinearMap := eqv_subst _
instance [Eqv F] [Eqv G] : Eqv (F ∘ₗ G) := by constructor <;> simp [Eqv.even, Eqv.op]
instance [Eqv F] [Eqv G] : Eqv (F + G) := by constructor <;> simp [Eqv.even, Eqv.op]
instance [Eqv F] (c : ℂ) : Eqv (c • F) := by constructor <;> simp [Eqv.even, Eqv.op]
lemma pm_ap [Eqv F] (X : Mat W) : pm (ap F X) = ap F (pm X) := by ext; /-> i✝ j✝ : W.V  ⊢ pm ((ap F) X) i✝ j✝ = (ap F) (pm X) i✝ j✝ -/ simp [pm_apply, Eqv.even]
lemma D_ap [h : Eqv F] (X : Mat W) : D k (ap F X) = ap F (D k X) := by
  simp [D_eq, pm_ap, ap_num_mul, ap_mul_num, ap_comm (h.op k)]

lemma vec_lmap {W' : Sp} {F : Mat W →ₗ[ℂ] Mat W'} (h : ∀ k X, D k (F X) = F (D k X)) (X : JM W) (μ) :
    (X.lmap F).vec μ = F (X.vec μ) := by cases μ <;> simp [Jet.vec, h]
lemma Cov.lmap {W' : Sp} {F : Mat W →ₗ[ℂ] Mat W'} (a : ∀ X, pm (F X) = F (pm X)) (h : ∀ k X, D k (F X) = F (D k X)) :
    Cov (X.lmap F) := by constructor <;> simp [*, vec_lmap h]
instance [Eqv F] : Cov (ap F X) := .lmap pm_ap fun _ => D_ap

lemma cyc (X Y : JM W) [Cov X] [Cov Y] : (X * Y).lmap str = (Y * X).lmap str := by
  have (Z : Mat W) (h : pm Z = Z) := And.intro (str_comm (X := X.o) (by simp) h) <| And.intro
    (str_comm (X := X.a) (by simp) h) <| And.intro (str_comm (X := X.b) (by simp) h) (str_comm (X := X.c) (by simp) h)
  --> this : ∀ (Z : Mat W), pm Z = Z → str (X.o * Z) = str (Z * X.o) ∧ str (X.a * Z) = str (Z * X.a) ∧ str (X.b * Z) = str (Z * X.b) ∧ str (X.c * Z) = str (Z * X.c)
  ext <;> simp [this] <;> abel

/-- The vacuum entry at zero field, which is multiplicative. -/
def vev : JM W →ₗ[ℂ] ℂ := ⟨⟨fun X => ct (X.o W.v W.v), by simp⟩, by simp⟩

lemma ct_o : W.A k * ct.mapMatrix X.o = ct.mapMatrix X.o * W.A k := by
  have h := D_eq.symm.trans (Cov.D_o (X := X) k)
  --> h : W.σ * (ap (Q k).op) X.o + cm (W.A k) * X.o - pm X.o * cm (W.A k) = 0
  ext i j
  --> i j : W.V  ⊢ (W.A k * ct.mapMatrix X.o) i j = (ct.mapMatrix X.o * W.A k) i j
  simpa [Matrix.mul_apply, sub_eq_zero, mul_comm] using congr(ct ($h i j))

@[simp] lemma vev_mul : vev (X * Y) = vev X * vev Y := by
  obtain ⟨τ, h⟩ := W.ex
  --> τ : Matrix W.V W.V ℂ;  h : W.A 0 * τ + τ * W.A 0 + Matrix.single W.v W.v 1 = 1
  have := congr((ct.mapMatrix X.o * $h * ct.mapMatrix Y.o) W.v W.v)
  --> this : (ct.mapMatrix X.o * (W.A 0 * τ + τ * W.A 0 + Matrix.single W.v W.v 1) * ct.mapMatrix Y.o) W.v W.v = (ct.mapMatrix X.o * 1 * ct.mapMatrix Y.o) W.v W.v
  simp only [mul_add, add_mul, mul_assoc, ct_o] at this
  --> this : (ct.mapMatrix X.o * (W.A 0 * (τ * ct.mapMatrix Y.o)) + ct.mapMatrix X.o * (τ * (ct.mapMatrix Y.o * W.A 0)) + ct.mapMatrix X.o * (Matrix.single W.v W.v 1 * ct.mapMatrix Y.o)) W.v W.v = (ct.mapMatrix X.o * (1 * ct.mapMatrix Y.o)) W.v W.v
  simp only [← mul_assoc, ← ct_o (X := X), mul_one] at this
  --> this : (W.A 0 * ct.mapMatrix X.o * τ * ct.mapMatrix Y.o + ct.mapMatrix X.o * τ * ct.mapMatrix Y.o * W.A 0 + ct.mapMatrix X.o * Matrix.single W.v W.v 1 * ct.mapMatrix Y.o) W.v W.v = (ct.mapMatrix X.o * ct.mapMatrix Y.o) W.v W.v
  simpa [Matrix.mul_apply, vev, Matrix.single_apply, ite_and] using this.symm
@[simp] lemma vev_one : vev (1 : JM W) = 1 := by simp [vev]
@[simp] lemma vev_P : vev (jc W.P) = 1 := by simp [vev]

lemma Closed.str {Λ} (h : Closed Λ) (X : JM W) [Cov X] : Λ (str X.o) = vev X * Λ 1 ∧ Λ (str X.a) = 0 ∧ Λ (str X.b) = 0 := by
  have a (k) := congr(Λ $(str_D (k := k) (X := X.vec .d) (by simp))).trans (h ..)
  --> a : ∀ (k : Fin 4), Λ (RW.str ((D k) (Jet.vec X Cp.d))) = 0
  refine ⟨?_, by simpa using a 2, by simpa using a 0⟩
  --> ⊢ Λ (RW.str X.o) = vev X * Λ 1
  rw [h.local (by simp [← tr_D])]; congr 1
  --> ⊢ ct (RW.str X.o) = vev X
  obtain ⟨τ, h⟩ := W.ex
  --> τ : Matrix W.V W.V ℂ;  h : W.A 0 * τ + τ * W.A 0 + Matrix.single W.v W.v 1 = 1
  have := congr((Matrix.diagonal W.sg * $h * ct.mapMatrix X.o).trace)
  --> this : (Matrix.diagonal W.sg * (W.A 0 * τ + τ * W.A 0 + Matrix.single W.v W.v 1) * ct.mapMatrix X.o).trace = (Matrix.diagonal W.sg * 1 * ct.mapMatrix X.o).trace
  simp only [mul_add, ← mul_assoc, W.odd] at this
  --> this : ((-(W.A 0 * Matrix.diagonal W.sg) * τ + Matrix.diagonal W.sg * τ * W.A 0 + Matrix.diagonal W.sg * Matrix.single W.v W.v 1) * ct.mapMatrix X.o).trace = …
  simp only [add_mul, mul_assoc, neg_mul, Matrix.trace_add, Matrix.trace_neg, ct_o, Matrix.trace_mul_comm (W.A 0), neg_add_cancel] at this
  --> this : 0 + (Matrix.diagonal W.sg * (Matrix.single W.v W.v 1 * ct.mapMatrix X.o)).trace = (Matrix.diagonal W.sg * (1 * ct.mapMatrix X.o)).trace
  simpa [str_eq, Matrix.trace, Matrix.mul_apply, vev, Matrix.single_apply, ite_and, Matrix.diagonal_apply] using this.symm

def src (i : Leg) : Jet 𝒜 := ⟨1, y i .a, y i .b, y i .a * y i .b⟩
instance (i) : Cov ((src i).map sc : JM W) := by
  have (μ : Cp) : ((src i).map sc : JM W).vec μ = (if μ = .a ∨ μ = .b then 1 else W.σ) * sc (y i μ) := by
    cases μ <;> simp [Jet.vec, src, D_eq, sc_cm]
  refine ⟨by simp [src], by simp [src], fun k μ => ?_⟩
  --> μ : Cp
  --> ⊢ (D k) (((Jet.map sc) (src i)).vec μ) = ↑((Q k).c μ) • ((Jet.map sc) (src i)).vec ((Q k).t μ)
  have e : ((Q k).t μ = .a ∨ (Q k).t μ = .b) ↔ ¬(μ = .a ∨ μ = .b) := by clear this; revert k μ; /-> ⊢ ∀ (k : Fin 4) (μ : Cp), (Q k).t μ = Cp.a ∨ (Q k).t μ = Cp.b ↔ ¬(μ = Cp.a ∨ μ = Cp.b) -/ decide
  simp only [this, e, ite_not]
  --> ⊢ (D k) ((if μ = Cp.a ∨ μ = Cp.b then 1 else W.σ) * sc (y i μ)) = ↑((Q k).c μ) • ((if μ = Cp.a ∨ μ = Cp.b then W.σ else 1) * sc (y i ((Q k).t μ)))
  cases μ <;> simp [D_eq, sc_cm, ap_num_mul, pm_eq (X := W.σ), S_A]

end
end RW
end
section -- T.Ext
skip_all "AddLECancellable.add_tsub_cancel_left AddLECancellable.add_tsub_cancel_right AdicCompletion.val_zero AffineBasis.linear_combination_coord_eq_self AffineBasis.sum_coord_apply_eq_one Algebra.Extension.H1Cotangent.val_zero ArchimedeanClass.FiniteElement.val_zero BooleanRing.mul_add_mul CompTriple.comp_eq Complex.ofReal_ofNat EmbeddingLike.apply_eq_iff_eq EmbeddingLike.map_eq_zero_iff Even.all Even.neg_pow Fin.exists_succAbove_eq_iff Fin.exists_succ_eq FiniteMultiplicity.neg_iff FiniteMultiplicity.not_of_isUnit_left Finset.diag_mem_sym2_mem_iff Finset.forall_mem_const Finset.forall_mem_n … (20075 more characters)


/-! The tensor product of a module with the polynomials of bounded degree in one leg. -/
namespace RW
noncomputable section
setup
open Kronecker
attribute [local simp] mul_add add_mul mul_sub sub_mul mul_assoc smul_smul

/-- The leg in which one-leg tensors are written. -/
notation "ℓ" => Leg.aux 1
variable {i j : Leg} {f g : 𝒜} {n : ℕ} {S T : Set Leg} {F G : 𝒜 →ₗ[ℂ] 𝒜} {B W : Sp} {k : Fin 4}

section
variable {R : Type} [Ring R] [Algebra ℂ R] [Ent R] {X Y : R}
/-- Puts a tensor on the leg `i`. -/
def put (i : Leg) : R →ₐ[ℂ] R := .ofLinearMap (ah (ren fun _ => i)) ah_one fun _ _ => ah_mul
lemma put_def : put i X = ah (ren fun _ => i) X := rfl
lemma put_mem (h : i ∈ S) : put i X ∈ sp S := ap_mem (sp_univ X) fun _ a => Sup.ren a fun _ _ => h
@[simp] lemma put_num [Num X] : put i X = X := ah_num
@[simp] lemma ren_put (r) : ah (ren r) (put i X) = put (r i) X := (ap_ap ..).trans (ap_congr (sp_univ X) (by simp))
@[simp] lemma put_put : put i (put j X) = put i X := ren_put _
lemma put_self (h : X ∈ sp {i}) : put i X = X := ap_eq h fun _ a => Sup.eq a _ (.id ℂ _) (by simp)
@[simp] lemma put_entry (X : Mat W) (a b) : put i X a b = ren (fun _ => i) (X a b) := rfl
@[simp] lemma put_jet (X : Jet R) : (put i X).o = put i X.o ∧ (put i X).a = put i X.a ∧ (put i X).b = put i X.b ∧
    (put i X).c = put i X.c := ⟨rfl, rfl, rfl, rfl⟩
instance (X : JM W) [Cov X] : Cov (put i X) := inferInstanceAs (Cov (ah _ X))
attribute [irreducible] put
end

lemma pm_mem {X : Mat W} (h : X ∈ sp S) : pm X ∈ sp S := by simp [sp_mat] at h ⊢; /-> h : ∀ (i j : W.V), X i j ∈ Sup S  ⊢ ∀ (i j : W.V), pm X i j ∈ Sup S -/ mem [pm_apply, Sup.scale]
lemma D_mem {X : Mat W} (h : X ∈ sp S) : D k X ∈ sp S := by
  have := ap_mem (F := (Q k).op) h fun _ => Sup.op
  --> this : (ap (Q k).op) X ∈ sp S
  mem [D_eq, pm_mem, Num.mem]
lemma Cov.of_inj {X : JM W} {F : Mat W →ₗ[ℂ] Mat W} (h : Cov (X.lmap F)) (a : ∀ X, pm (F X) = F (pm X))
    (b : ∀ k X, D k (F X) = F (D k X)) (c : ∀ X ∈ sp S, F X = 0 → X = 0) (m : X ∈ sp S) : Cov X := by
  have c {X Y} (a : X ∈ sp S) (b : Y ∈ sp S) : X = Y ↔ F X = F Y :=
    ⟨congrArg F, by simpa [sub_eq_zero] using c _ (sub_mem a b)⟩
  obtain ⟨m0, m1, m2, m3⟩ := m
  --> m0 : X.o ∈ sp S;  m1 : X.a ∈ sp S;  m2 : X.b ∈ sp S;  m3 : X.c ∈ sp S
  have v (μ) : X.vec μ ∈ sp S := by only m1 m2; cases μ <;> mem [Jet.vec, D_mem]
  refine ⟨?_, fun k => ?_, fun k μ => ?_⟩
  --> ⊢ pm X.o = X.o ∧ pm X.a = X.a ∧ pm X.b = X.b ∧ pm X.c = X.c
  · rw [c (pm_mem m0) m0, c (pm_mem m1) m1, c (pm_mem m2) m2, c (pm_mem m3) m3]; simp only [← a]; /-> ⊢ pm (F X.o) = F X.o ∧ pm (F X.a) = F X.a ∧ pm (F X.b) = F X.b ∧ pm (F X.c) = F X.c -/ exact h.even
  --> k : Fin 4  ⊢ (D k) X.o = 0
  · rw [c (D_mem m0) (zero_mem _), ← b, map_zero]; /-> ⊢ (D k) (F X.o) = 0 -/ exact h.D_o k
  --> k : Fin 4;  μ : Cp  ⊢ (D k) (Jet.vec X μ) = ↑((Q k).c μ) • Jet.vec X ((Q k).t μ)
  · rw [c (D_mem (v _)) (Subalgebra.smul_mem _ (v _) _)]; /-> ⊢ F ((D k) (Jet.vec X μ)) = F (↑((Q k).c μ) • Jet.vec X ((Q k).t μ)) -/ simp [← b, ← vec_lmap b]

abbrev Ms (n : ℕ) := {m // m ∈ mos n}
instance : Zero (Ms n) := ⟨0, by simp⟩
@[simp] lemma Ms.zero : (0 : Ms n).1 = 0 := rfl
@[simp] lemma Ms.eq_zero {m : Ms n} : m.1 = 0 ↔ m = 0 := Subtype.val_inj (b := (0 : Ms n))
def qm (n : ℕ) (F : 𝒜 →ₗ[ℂ] 𝒜) : Matrix (Ms n) (Ms n) ℂ := .of fun m m' => ⟪mo ℓ m, F (mo ℓ m')⟫

class Loc (F : 𝒜 →ₗ[ℂ] 𝒜) : Prop where
  mem : ∀ {S f}, f ∈ Sup S → F f ∈ Sup S
  dg w f : dg w (F f) = F (dg w f)
instance (q : Od) : Loc q.op := ⟨Sup.op, fun _ _ => op_dg.symm⟩
instance (w) : Loc (dg w) := ⟨Sup.dg, by simp [dg_dg, mul_comm]⟩
instance (s) : Loc (scale s).toLinearMap := ⟨(Sup.scale · s), by simp [scale_dg]⟩
instance [a : Loc F] [b : Loc G] : Loc (F ∘ₗ G) := ⟨a.mem ∘ b.mem, by simp [a.dg, b.dg]⟩

lemma sum_qm [h : Loc F] (m : Ms n) : ∑ a, qm n F a m • mo ℓ a = F (mo ℓ m) :=
  (sum_coe_sort ..).trans <| (sum_mo (h.mem (mo_mem rfl))).trans <| by simp [cutoff, h.dg, mem_mos.1 m.2]
lemma qm_mul [Loc G] : qm n F * qm n G = qm n (F ∘ₗ G) := by
  ext a m; /-> a m : Ms n  ⊢ (qm n F * qm n G) a m = qm n (F ∘ₗ G) a m -/ exact .trans (by simp [Matrix.mul_apply, qm, mul_comm]) congr(⟪mo ℓ a, F $(sum_qm (F := G) m)⟫)
@[simp] lemma qm_op (q : Od) (m : Ms n) : qm n q.op 0 m = 0 ∧ qm n q.op m 0 = 0 := by simp [qm]
lemma qm_par : qm n (par).toLinearMap = .diagonal fun m => (-1) ^ fd m.1.2.2 := by
  ext; /-> i✝ j✝ : Ms n  ⊢ qm n par.toLinearMap i✝ j✝ = Matrix.diagonal (fun m => (-1) ^ fd (↑m).2.2) i✝ j✝ -/ simp +contextual [qm, Matrix.diagonal_apply]
lemma Sp.sg_mul : .diagonal B.sg * .diagonal B.sg = (1 : NM B) := by simp

def Sp.ext (B : Sp) (n : ℕ) : Sp where
  V := B × Ms n
  sg v := B.sg v.1 * (-1) ^ fd v.2.1.2.2
  A k := B.A k ⊗ₖ 1 + .diagonal B.sg ⊗ₖ qm n (Q k).op
  v := (B.v, 0)
  sg_sq _ := by rw [mul_mul_mul_comm, ← mul_pow]; /-> ⊢ B.sg x✝.1 * B.sg x✝.1 * (-1 * -1) ^ fd (↑x✝.2).2.2 = 1 -/ simp
  odd k := by
    --> ⊢ (Matrix.diagonal fun v => B.sg v.1 * (-1) ^ fd (↑v.2).2.2) * (Matrix.kroneckerMap (fun x1 x2 => x1 * x2) (B.A k) 1 + Matrix.kroneckerMap (fun x1 x2 => x1 * x2) (Matrix.diagonal B.sg) (qm n (Q k).op)) = -((Matrix.kroneckerMap (fun x1 x2 => x1 * x2) (B.A k) 1 + Matrix.kroneckerMap (fun x1 x2 => x1 * x2) (Matrix.diagonal B.sg) (qm n (Q k).op)) * Matrix.diagonal fun v => B.sg v.1 * (-1) ^ fd (↑v.2).2.2)
    rw [← Matrix.diagonal_kronecker_diagonal B.sg fun m : Ms n => (-1) ^ fd m.1.2.2, ← qm_par]
    --> ⊢ Matrix.kroneckerMap (fun x1 x2 => x1 * x2) (Matrix.diagonal B.sg) (qm n par.toLinearMap) * … = -(… * Matrix.kroneckerMap (fun x1 x2 => x1 * x2) (Matrix.diagonal B.sg) (qm n par.toLinearMap))
    simp only [mul_add, add_mul, ← Matrix.mul_kronecker_mul, B.odd, qm_mul, mul_one, one_mul]
    ext; simp [qm, par_op]; /-> i✝ j✝ : B.V × Ms n  ⊢ (if i✝.2 = j✝.2 then -(B.A k i✝.1 j✝.1 * (B.sg j✝.1 * (-1) ^ fd (↑j✝.2).2.2)) else 0) + -(1 i✝.1 j✝.1 * ((-1) ^ fd (↑j✝.2).2.2 * ⟪mo ℓ ↑i✝.2, (Q k).op (mo ℓ ↑j✝.2)⟫)) = -(1 i✝.1 j✝.1 * ((-1) ^ fd (↑j✝.2).2.2 * ⟪mo ℓ ↑i✝.2, (Q k).op (mo ℓ ↑j✝.2)⟫)) + -if i✝.2 = j✝.2 then B.A k i✝.1 j✝.1 * (B.sg j✝.1 * (-1) ^ fd (↑j✝.2).2.2) else 0 -/ split <;> ring
  sg_v := by simp
  A_v := by simp
  ex := by
    --> ⊢ ∃ τ, (Matrix.kroneckerMap (fun x1 x2 => x1 * x2) (B.A 0) 1 + Matrix.kroneckerMap (fun x1 x2 => x1 * x2) (Matrix.diagonal B.sg) (qm n (Q 0).op)) * τ + τ * (Matrix.kroneckerMap (fun x1 x2 => x1 * x2) (B.A 0) 1 + Matrix.kroneckerMap (fun x1 x2 => x1 * x2) (Matrix.diagonal B.sg) (qm n (Q 0).op)) + Matrix.single (B.v, 0) (B.v, 0) 1 = 1
    obtain ⟨τ, h⟩ := B.ex
    --> τ : Matrix B.V B.V ℂ;  h : B.A 0 * τ + τ * B.A 0 + Matrix.single B.v B.v 1 = 1
    use τ ⊗ₖ .single 0 0 1 + .diagonal B.sg ⊗ₖ qm n ((Q 0).adj.op ∘ₗ dg (·.card⁻¹))
    simp only [mul_add, add_mul, ← Matrix.mul_kronecker_mul, B.odd, qm_mul, mul_one, one_mul, B.sg_mul]
    ext ⟨a, m⟩ ⟨b, m'⟩
    --> a : B.V;  m : Ms n;  b : B.V;  m' : Ms n  ⊢ (long)
    have e := congr(⟪mo ℓ m, $(op_adj 0 (mo ℓ m'))⟫ * (deg m' : ℂ)⁻¹ * (1 : NM B) a b + $h a b * Matrix.single 0 0 1 m m')
    --> e : ⟪mo ℓ ↑m, (Q 0).op ((Q 0).adj.op (mo ℓ ↑m')) + (Q 0).adj.op ((Q 0).op (mo ℓ ↑m'))⟫ * (↑(deg ↑m'))⁻¹ * 1 a b + (B.A 0 * τ + τ * B.A 0 + Matrix.single B.v B.v 1) a b * Matrix.single 0 0 1 m m' = ⟪mo ℓ ↑m, (dg fun l => ↑l.card) (mo ℓ ↑m')⟫ * (↑(deg ↑m'))⁻¹ * 1 a b + 1 a b * Matrix.single 0 0 1 m m'
    --> ⊢ (long)
    simp [Matrix.mul_apply (m := Ms n), Matrix.single_apply, ite_and, Matrix.one_apply, eq_comm (a := (0 : Ms n)), qm, ← op_dg] at e ⊢
    by_cases p : m = 0 <;> by_cases q : m' = 0 <;> simp [p, q, Ne.symm] at e ⊢
    --> p : m = 0;  q : m' = 0
    --> e : ((B.A 0 * τ) a b + (τ * B.A 0) a b + if B.v = a then if B.v = b then 1 else 0 else 0) = if a = b then 1 else 0
    --> ⊢ ((B.A 0 * τ) a b + (τ * B.A 0) a b + if B.v = a then if B.v = b then 1 else 0 else 0) = if a = b then 1 else 0
    exact e
    --> p : ¬m = 0;  q : ¬m' = 0
    --> e : (if a = b then ⟪mo ℓ ↑m, (Q 0).op ((Q 0).adj.op (mo ℓ ↑m'))⟫ * (↑(deg ↑m'))⁻¹ + ⟪mo ℓ ↑m, (Q 0).adj.op ((Q 0).op (mo ℓ ↑m'))⟫ * (↑(deg ↑m'))⁻¹ else 0) = if a = b then if m = m' then 1 else 0 else 0
    --> ⊢ (B.A 0 a b * (B.sg b * ((↑(deg ↑m'))⁻¹ * ⟪mo ℓ ↑m, (Q 0).adj.op (mo ℓ ↑m')⟫)) + if a = b then (↑(deg ↑m'))⁻¹ * ⟪mo ℓ ↑m, (Q 0).op ((Q 0).adj.op (mo ℓ ↑m'))⟫ else 0) + (-(B.A 0 a b * (B.sg b * ((↑(deg ↑m'))⁻¹ * ⟪mo ℓ ↑m, (Q 0).adj.op (mo ℓ ↑m')⟫))) + if a = b then (↑(deg ↑m'))⁻¹ * ⟪mo ℓ ↑m, (Q 0).adj.op ((Q 0).op (mo ℓ ↑m'))⟫ else 0) = if a = b then if m = m' then 1 else 0 else 0
    clear h; split_ifs at e ⊢ <;> linear_combination e

def ix (b : B) (m : Ms n) : B.ext n := (b, m)
def blk {R} (f : B → Ms n → B → Ms n → R) : Matrix (B.ext n) (B.ext n) R := .of fun i j => f i.1 i.2 j.1 j.2
variable {a b : B} {m m' : Ms n}
@[simp] lemma blk_ix {R} (f : _ → _ → _ → _ → R) : blk f (ix a m) (ix b m') = f a m b m' := rfl
@[simp] lemma ix_inj : ix a m = ix b m' ↔ a = b ∧ m = m' := Prod.mk_inj
@[simp] lemma sum_ix {M} [AddCommMonoid M] (f : B.ext n → M) : ∑ v, f v = ∑ b, ∑ m, f (ix b m) := Fintype.sum_prod_type f
@[elab_as_elim] lemma ix_cases {P : B.ext n → Prop} (h : ∀ b m, P (ix b m)) (v) : P v := h v.1 v.2
lemma ix_ext {R} {X Y : Matrix (B.ext n) (B.ext n) R} (h : ∀ a m b m', X (ix a m) (ix b m') = Y (ix a m) (ix b m')) : X = Y :=
  Matrix.ext fun _ _ => h ..
@[simp] lemma ext_sg : (B.ext n).sg (ix b m) = B.sg b * (-1) ^ fd m.1.2.2 := rfl
@[simp] lemma ext_v : (B.ext n).v = ix B.v 0 := rfl
@[simp] lemma ext_A : (B.ext n).A k (ix a m) (ix b m') =
    (if m = m' then B.A k a b else 0) + if a = b then B.sg a * qm n (Q k).op m m' else 0 :=
  show B.A k a b * ite .. + ite .. * _ = _ by rw [mul_boole, ite_mul, zero_mul]; /-> ⊢ ((if (ix a m).2 = (ix b m').2 then B.A k a b else 0) + if (ix a m).1 = (ix b m').1 then B.sg (ix a m).1 * … else 0) = … -/ rfl
attribute [irreducible] Sp.ext ix blk
attribute [-simp] univ_eq_attach Subtype.forall

def emb (n : ℕ) : Mat B →ₗ[ℂ] Mat (B.ext n) where
  toFun X := blk fun a m b m' => if m = 0 then if m' = 0 then X a b else 0 else 0
  map_add' _ _ := ix_ext <| by simp [ite_add_ite]
  map_smul' _ _ := ix_ext <| by simp
def col (n : ℕ) : Mat B →ₗ[ℂ] Mat (B.ext n) where
  toFun X := cm <| blk fun a m b m' => if m' = 0 then ⟪mo ℓ m, X a b⟫ else 0
  map_add' _ _ := ix_ext <| by simp [ite_add_ite, add_smul]
  map_smul' _ _ := ix_ext <| by simp
def row (n : ℕ) : Mat B →ₗ[ℂ] Mat (B.ext n) where
  toFun X := cm <| blk fun a m b m' => if m = 0 then ⟪mo' ℓ m', X a b⟫ else 0
  map_add' _ _ := ix_ext <| by simp [ite_add_ite, add_smul]
  map_smul' _ _ := ix_ext <| by simp
def bra0 (B : Sp) (n) : Mat (B.ext n) := blk fun a m b m' => if a = b then if m = 0 then mo ℓ m' else 0 else 0
def ket0 (B : Sp) (n) : Mat (B.ext n) := blk fun a m b m' => if a = b then if m' = 0 then mo' ℓ m else 0 else 0

section
variable {X Y : Mat B}
@[simp] lemma emb_ix : emb n X (ix a m) (ix b m') = if m = 0 then if m' = 0 then X a b else 0 else 0 := blk_ix _
lemma emb_mul : emb n X * emb n Y = emb n (X * Y) := ix_ext <| by simp [Matrix.mul_apply]; /-> ⊢ ∀ (a : B.V) (m : Ms n) (b : B.V) (m' : Ms n), (if m' = 0 then if m = 0 then ∑ x, X a x * Y x b else 0 else 0) = if m = 0 then if m' = 0 then ∑ x, X a x * Y x b else 0 else 0 -/ simp [← ite_and, and_comm]
lemma ap_emb : ap F (emb n X) = emb n (ap F X) := ix_ext <| by simp [apply_ite F]
lemma pm_emb (X : Mat B) : pm (emb n X) = emb n (pm X) := ix_ext <| by simp +contextual [pm_apply, apply_ite par]
lemma D_emb (k) (X : Mat B) : D k (emb n X) = emb n (D k X) := ix_ext fun a m b m' => by
  --> ⊢ (D k) ((emb n) X) (ix a m) (ix b m') = (emb n) ((D k) X) (ix a m) (ix b m')
  by_cases m = 0 <;> by_cases m' = 0 <;> simp [*, D_eq, pm_emb, Matrix.mul_apply, Matrix.diagonal_apply, ite_and, Ne.symm, ap_emb]
lemma str_emb : str (emb n X) = str X := by simp [str_eq]
lemma emb_P : emb n B.P = (B.ext n).P := ix_ext fun a m b m' => by
  --> ⊢ (emb n) B.P (ix a m) (ix b m') = (B.ext n).P (ix a m) (ix b m')
  by_cases m = 0 <;> by_cases m' = 0 <;> simp [*, Matrix.single_apply, Ne.symm]
lemma emb_mem (h : X ∈ sp S) : emb n X ∈ sp S := ix_cases fun a _ => ix_cases fun b _ => by
  --> ⊢ (emb n) X (ix a x✝¹) (ix b x✝) ∈ ↑(sp S).toAddSubmonoid
  rw [emb_ix]; split_ifs; exact h a b; /-> h✝¹ : x✝¹ = 0;  h✝ : ¬x✝ = 0  ⊢ 0 ∈ ↑(sp S).toAddSubmonoid -/ all_goals exact zero_mem (sp S)
lemma bra_mem : bra0 B n ∈ sp {ℓ} ∧ ket0 B n ∈ sp {ℓ} := by
  constructor <;> refine ix_cases fun _ _ => ix_cases fun _ _ => ?_ <;> simp [bra0, ket0, ite_mem, mo_mem, mo'_mem]

lemma bra_ket0 : put i (bra0 B n) * put j (ket0 B n) = sc (bond n i j) * emb n 1 := ix_ext fun a m b m' => by
  --> ⊢ ((put i) (bra0 B n) * (put j) (ket0 B n)) (ix a m) (ix b m') = (sc ↑(bond n i j) * (emb n) 1) (ix a m) (ix b m')
  have : ∑ m : Ms n, mo i m * mo' j m = bond n i j := by
    rw [sum_coe_sort _ fun m => mo i m * mo' j m, ← sum_fiberwise_of_maps_to (g := deg) (t := range (n + 1)) (by simp)]
    --> ⊢ ∑ j_1 ∈ range (n + 1), ∑ i_1 ∈ mos n with deg i_1 = j_1, mo i i_1 * mo' j i_1 = ↑(bond n i j)
    exact sum_congr rfl fun k h => (dp_dot (by simpa using h)).symm
  by_cases m = 0 <;> by_cases m' = 0 <;> simp [*, Matrix.mul_apply, bra0, ket0, apply_ite (ren _), sc_eq, Matrix.one_apply, Matrix.diagonal_apply]
lemma bra_col (h : X ∈ sp {ℓ}) : bra0 B n * col n X = emb n (ap (cutoff n) X) := ix_ext fun a m b m' => by
  --> ⊢ (bra0 B n * (col n) X) (ix a m) (ix b m') = (emb n) ((ap (cutoff n)) X) (ix a m) (ix b m')
  by_cases m = 0 <;> simp [*, Matrix.mul_apply, bra0, col, ← sum_mo (h a b), ← sum_coe_sort (mos n)]
lemma row_ket (h : X ∈ sp {ℓ}) : row n X * ket0 B n = emb n (ap (cutoff n) X) := ix_ext fun a m b m' => by
  --> ⊢ ((row n) X * ket0 B n) (ix a m) (ix b m') = (emb n) ((ap (cutoff n)) X) (ix a m) (ix b m')
  by_cases m = 0 <;> simp [*, Matrix.mul_apply, ket0, row, ← sum_mo' (h a b), ← sum_coe_sort (mos n)]
lemma emb_one : emb n 1 * bra0 B n = bra0 B n ∧ ket0 B n * emb n 1 = ket0 B n := by
  constructor <;> refine ix_ext fun a m b m' => ?_ <;> simp [Matrix.mul_apply, bra0, ket0, Matrix.one_apply] <;> split <;> simp
lemma col_one : col n X * emb n 1 = col n X ∧ emb n 1 * row n X = row n X := by
  constructor <;> apply ix_ext <;> simp [Matrix.mul_apply, col, row, Matrix.one_apply]
@[simp] lemma ct_mo {m} : ct (mo i m) = (if m = 0 then 1 else 0) ∧ ct (mo' i m) = if m = 0 then 1 else 0 := by
  simpa [-inner_mo, -inner_mo', eq_comm] using And.intro (@inner_mo i 0 m) (@inner_mo' i 0 m)
lemma kill_bra0 (h : i ∈ S) : ah (kill S) (put i (bra0 B n)) = emb n 1 ∧ ah (kill S) (put i (ket0 B n)) = emb n 1 := by
  constructor <;> refine ix_ext fun a m b m' => ?_ <;> by_cases a = b <;> by_cases m = 0 <;> by_cases m' = 0 <;>
    simp [*, bra0, ket0, kill_all (mo_mem h), kill_all (mo'_mem h)]
end

variable {X : JM B}
instance [Cov X] : Cov (X.lmap (emb n)) := .lmap pm_emb D_emb
instance [h : Num X] : Num (X.lmap (emb n)) := let ⟨a, b, c, d⟩ := h.1; ⟨emb_mem a, emb_mem b, emb_mem c, emb_mem d⟩
instance : Num (X.lmap (col n)) := ⟨by simp [sp_jet, col]⟩
instance : Num (X.lmap (row n)) := ⟨by simp [sp_jet, row]⟩
instance (f : Invt) : Cov (jc (sc f) : JM W) := .jc (by simp) (by simp [D_eq, sc_cm])

instance : Cov (jc (bra0 B n)) :=
  have : pm (bra0 B n) = bra0 B n := ix_ext <| by simp +contextual [pm_apply, bra0, apply_ite par, ← mul_pow]
  .jc this fun k => ix_ext fun a m b m' => by
    --> ⊢ (D k) (bra0 B n) (ix a m) (ix b m') = 0 (ix a m) (ix b m')
    rw [D_eq, this]
    --> ⊢ ((B.ext n).σ * (ap (Q k).op) (bra0 B n) + cm ((B.ext n).A k) * bra0 B n - bra0 B n * cm ((B.ext n).A k)) (ix a m) (ix b m') = 0 (ix a m) (ix b m')
    by_cases p : m = 0 <;> simp [p, Matrix.mul_apply, bra0, Matrix.diagonal_apply, ite_and, add_smul, sum_add_distrib]
    --> p : m = 0
    --> ⊢ B.sg a • (Q k).op (if a = b then mo ℓ ↑m' else 0) + B.A k a b • mo ℓ ↑m' - (B.A k a b • mo ℓ ↑m' + if a = b then ∑ x, (B.sg a * qm n (Q k).op x m') • mo ℓ ↑x else 0) = 0
    split <;> simp [mul_smul, -smul_smul, ← smul_sum, sum_qm]; /-> h✝ : a = b  ⊢ B.sg a • (Q k).op (mo ℓ ↑m') + B.A k a b • mo ℓ ↑m' - (B.A k a b • mo ℓ ↑m' + B.sg a • (Q k).op (mo ℓ ↑m')) = 0 -/ abel

lemma Cov.cancel {X : JM (B.ext n)} (m : X ∈ sp {ℓ}) (h : Cov (put 𝐬 (RW.jc (bra0 B n)) * X)) : Cov X := by
  have c : Cov (put 𝐬 (RW.jc (bra0 B n))) := inferInstance
  have a := c.even.1; have b := c.D_o
  --> a : pm ((put 𝐬) (RW.jc (bra0 B n))).o = ((put 𝐬) (RW.jc (bra0 B n))).o
  --> b : ∀ (k : Fin 4), (D k) ((put 𝐬) (RW.jc (bra0 B n))).o = 0
  simp only [put_jet, Jet.jc_eq] at a b
  --> a : pm ((put 𝐬) (bra0 B n)) = (put 𝐬) (bra0 B n);  b : ∀ (k : Fin 4), (D k) ((put 𝐬) (bra0 B n)) = 0
  refine .of_inj (F := .mulLeft ℂ (put 𝐬 (bra0 B n))) (by convert h; jet) (by simp [a]) (by simp [a, b]) (fun X h e => ?_) m
  --> m : X✝ ∈ sp {ℓ};  h✝ : Cov ((put 𝐬) (RW.jc (bra0 B n)) * X✝);  X : Mat (B.ext n);  h : X ∈ sp {ℓ}
  --> e : (LinearMap.mulLeft ℂ ((put 𝐬) (bra0 B n))) X = 0  ⊢ X = 0
  refine ix_ext fun a m b m' => ?_
  --> a : B.V;  m : Ms n;  b : B.V;  m' : Ms n  ⊢ X (ix a m) (ix b m') = 0 (ix a m) (ix b m')
  simpa [inner_self_eq_zero, Matrix.mul_apply, bra0, apply_ite (ren _), inner_mul (S := {𝐬}) (by simp) (mo_mem rfl) (mo_mem rfl) (h _ _) (h _ _)] using
    congr(⟪mo 𝐬 m * X (ix a m) (ix b m'), $e (ix a 0) (ix b m')⟫)

instance : Cov (jc (ket0 B n)) := .cancel (by simp [bra_mem]) <| by
  --> ⊢ Cov ((put 𝐬) (jc (bra0 B n)) * jc (ket0 B n))
  convert (inferInstance : Cov (jc (sc (bond n 𝐬 ℓ)) * (1 : JM B).lmap (emb n))) using 1
  --> ⊢ (put 𝐬) (jc (bra0 B n)) * jc (ket0 B n) = jc (sc ↑(bond n 𝐬 ℓ)) * (Jet.lmap (emb n)) 1
  apply Jet.ext <;> simp [← bra_ket0, put_self bra_mem.2]

lemma jet_col (h : X ∈ sp {ℓ}) : jc (bra0 B n) * X.lmap (col n) = (ap (cutoff n) X).lmap (emb n) ∧
    X.lmap (row n) * jc (ket0 B n) = (ap (cutoff n) X).lmap (emb n) := by
  rw [sp_jet] at h; /-> h : X.o ∈ sp {ℓ} ∧ X.a ∈ sp {ℓ} ∧ X.b ∈ sp {ℓ} ∧ X.c ∈ sp {ℓ} -/ simp [Jet.ext_iff, bra_col, row_ket, h]

lemma cov_col [Cov X] (h : X ∈ sp {ℓ}) : Cov (X.lmap (col n)) := .cancel Num.mem <| by
  --> ⊢ Cov ((put 𝐬) (jc (bra0 B n)) * (Jet.lmap (col n)) X)
  rw [← put_num (i := 𝐬) (X := X.lmap _), ← map_mul, (jet_col h).1, cutoff]; /-> ⊢ Cov ((put 𝐬) ((Jet.lmap (emb n)) ((ap (dg fun l => if l.card ≤ n then 1 else 0)) X))) -/ infer_instance

lemma cov_row [Cov X] (h : X ∈ sp {ℓ}) : Cov (X.lmap (row n)) := by
  have c : Cov (jc (ket0 B n)) := inferInstance
  have a := c.even.1; have b := c.D_o
  --> a : pm (jc (ket0 B n)).o = (jc (ket0 B n)).o;  b : ∀ (k : Fin 4), (D k) (jc (ket0 B n)).o = 0
  simp only [Jet.jc_eq] at a b
  --> a : pm (ket0 B n) = ket0 B n;  b : ∀ (k : Fin 4), (D k) (ket0 B n) = 0
  have h : Cov (X.lmap (row n) * jc (ket0 B n)) := by rw [(jet_col h).2, cutoff]; /-> ⊢ Cov ((Jet.lmap (emb n)) ((ap (dg fun l => if l.card ≤ n then 1 else 0)) X)) -/ infer_instance
  refine .of_inj (S := ∅) (F := .mulRight ℂ (ket0 B n)) (by convert h; jet) (by simp [a]) (by simp [b]) (fun X h e => ?_) Num.mem
  --> h✝¹ : X✝ ∈ sp {ℓ};  h✝ : Cov ((Jet.lmap (row n)) X✝ * jc (ket0 B n));  X : Mat (B.ext n)
  --> h : X ∈ sp ∅;  e : (LinearMap.mulRight ℂ (ket0 B n)) X = 0  ⊢ X = 0
  rw [← show cm (X.map ct) = X from Matrix.ext fun _ _ => by simp [Sup.empty (h _ _)]] at e ⊢
  --> e : (LinearMap.mulRight ℂ (ket0 B n)) (cm (Matrix.map X ⇑ct)) = 0  ⊢ cm (Matrix.map X ⇑ct) = 0
  refine ix_ext fun a m b m' => ?_
  --> a : B.V;  m : Ms n;  b : B.V;  m' : Ms n
  --> ⊢ cm (Matrix.map X ⇑ct) (ix a m) (ix b m') = 0 (ix a m) (ix b m')
  simpa [Matrix.mul_apply, ket0] using congr(⟪mo' ℓ m', $e (ix a m) (ix b 0)⟫)

end
end RW
end
section -- T.Avg
skip_all "AddLeftCancelMonoid.add_eq_zero AddRightCancelMonoid.add_eq_zero BooleanRing.mul_add_mul EuclideanDomain.div_self Finset.insert_eq_of_mem Finset.inter_self Finset.isUnit_iff_singleton_aux Finset.prod_const Finset.prod_const_one Finset.prod_dite_eq Finset.prod_dite_eq' Finset.prod_dite_irrel Finset.prod_inv_distrib Finset.prod_ite_eq Finset.prod_ite_eq' Finset.prod_ite_irrel Finset.prod_ite_mem Finset.prod_pi_mulSingle Finset.sum_boole Finset.sum_const Finset.sum_const_zero Finset.sum_dite_eq Finset.sum_dite_eq' Finset.sum_dite_irrel Finset.sum_ite_eq Finset.sum_ite_eq' Finset.sum_ite … (8533 more characters)

/-! Averages over random cuts, and Finner's inequality. -/
namespace RW
noncomputable section
setup
variable {ι : Type} {I : Finset ι} {S B κ : Finset Site} {g g' : Finset Site → ℝ} {e : Site} {θ : ι → ℝ}

def pk (S κ : Finset Site) : ℝ := ber S (fun _ => 1 / 4) κ
lemma pk_pos : 0 < pk S κ := prod_pos fun _ _ => by split <;> norm_num
def Ex (S : Finset Site) (g : Finset Site → ℝ) := ∑ κ ∈ S.powerset, pk S κ * g κ
@[simp] lemma Ex_empty : Ex ∅ g = g ∅ := by simp [Ex, pk, ber]
lemma Ex_insert (h : e ∉ S) : Ex (insert e S) g = Ex S fun κ => 3 / 4 * g κ + 1 / 4 * g (insert e κ) := by
  simp only [Ex, sum_powerset_insert h, ← sum_add_distrib]; congr! 1 with κ a
  --> κ : Finset Site;  a : κ ∈ S.powerset
  --> ⊢ pk (insert e S) κ * g κ + pk (insert e S) (insert e κ) * g (insert e κ) = pk S κ * (3 / 4 * g κ + 1 / 4 * g (insert e κ))
  have c (a) (ha : a ∈ S) := ne_of_mem_of_not_mem ha h
  --> c : ∀ a ∈ S, a ≠ e
  simp +contextual [pk, ber, h, notMem_of_mem_powerset_of_notMem a h, c]; /-> ⊢ ((1 - 4⁻¹) * ∏ x ∈ S, if x ∈ κ then 4⁻¹ else 1 - 4⁻¹) * g κ + (4⁻¹ * ∏ x ∈ S, if x ∈ κ then 4⁻¹ else 1 - 4⁻¹) * g (insert e κ) = (∏ x ∈ S, if x ∈ κ then 4⁻¹ else 1 - 4⁻¹) * (3 / 4 * g κ + 4⁻¹ * g (insert e κ)) -/ ring
lemma Ex_lin : (∀ c, Ex S (fun _ => c) = c) ∧ (∀ c, Ex S (c * g ·) = c * Ex S g) := by simp [Ex, pk, ← sum_mul, mul_sum, mul_left_comm]
lemma Ex_add : Ex S (fun κ => g κ + g' κ) = Ex S g + Ex S g' := by simp [Ex, mul_add, sum_add_distrib]
@[gcongr] lemma Ex_mono (h : ∀ κ ⊆ S, g κ ≤ g' κ) : Ex S g ≤ Ex S g' := sum_le_sum fun κ e => by grw [h κ (by simpa using e)]
lemma Ex_pos (h : ∀ κ, 0 < g κ) : 0 < Ex S g := sum_pos (fun _ _ => pos) S.powerset_nonempty

lemma Ex_sum {g : _ → ι → ℝ} : Ex S (fun κ => ∑ i ∈ I, g κ i) = ∑ i ∈ I, Ex S (g · i) := by simp only [Ex, mul_sum]; /-> ⊢ ∑ x ∈ S.powerset, ∑ i ∈ I, pk S x * g x i = ∑ i ∈ I, ∑ x ∈ S.powerset, pk S x * g x i -/ exact sum_comm
lemma Maj.ex {J w} {h : _ → Mon → ℝ} (a : ∀ κ, Maj J w (h κ) (g κ)) : Maj J w (fun m => Ex S (h · m)) (Ex S g) :=
  ⟨sum_nonneg fun κ _ => mul_nonneg pos (a κ).1, fun D c e => by
    --> ⊢ ∑ m ∈ D, c m / √(fac m) * (fun m => Ex S fun x => h x m) m ≤ Ex S g * √(∑ m ∈ D, (c m * w (legs m)) ^ 2)
    rw [mul_comm]; simp only [← Ex_lin.2, ← Ex_sum]; /-> ⊢ (Ex S fun κ => ∑ i ∈ D, c i / √(fac i) * h κ i) ≤ Ex S fun x => √(∑ m ∈ D, (c m * w (legs m)) ^ 2) * g x -/ exact Ex_mono fun κ _ => mul_comm (g κ) _ ▸ (a κ).2 D c e⟩

lemma Ex_pull {r : Site → Site} (h : r.Injective) : Ex S (fun κ => g (κ.image r ∩ B)) = Ex (S.image r ∩ B) g := by
  induction S using Finset.induction generalizing g with
  --> ⊢ (Ex ∅ fun κ => g (image r κ ∩ B)) = Ex (image r ∅ ∩ B) g
  | empty => simp
  | insert e S n ih =>
    --> e : Site;  n : e ∉ S
    --> ih : ∀ {g : Finset Site → ℝ}, (Ex S fun κ => g (image r κ ∩ B)) = Ex (image r S ∩ B) g
    --> ⊢ (Ex (insert e S) fun κ => g (image r κ ∩ B)) = Ex (image r (insert e S) ∩ B) g
    rw [Ex_insert n]; by_cases m : r e ∈ B <;> simp [m]
    --> m : r e ∈ B
    --> ⊢ (Ex S fun κ => 3 / 4 * g (image r κ ∩ B) + 4⁻¹ * g (insert (r e) (image r κ ∩ B))) = Ex (insert (r e) (image r S ∩ B)) g
    rw [Ex_insert (by simp [h.eq_iff, n]), ← ih]; simp; rw [← ih]; /-> m : r e ∉ B  ⊢ (Ex S fun κ => 3 / 4 * g (image r κ ∩ B) + 4⁻¹ * g (image r κ ∩ B)) = Ex S fun κ => g (image r κ ∩ B) -/ ring_nf

lemma amgm {x : ι → ℝ} (h : ∀ i ∈ I, 0 ≤ θ i ∧ 0 < x i) (l : ∑ i ∈ I, θ i ≤ 1) : ∏ i ∈ I, x i ^ θ i ≤ 1 + ∑ i ∈ I, θ i * (x i - 1) := by
  have := convexOn_exp.map_add_sum_le (p := fun i => (x i).log) (q := 0) (h · · |>.1) (sub_add_cancel ..) (by simp) (sub_nonneg.2 l) trivial
  --> this : Real.exp ((1 - ∑ i ∈ I, θ i) • 0 + ∑ i ∈ I, θ i • Real.log (x i)) ≤ (1 - ∑ i ∈ I, θ i) • Real.exp 0 + ∑ i ∈ I, θ i • Real.exp (Real.log (x i))
  simp +contextual [Real.exp_sum, Real.exp_log, h, Real.rpow_def_of_pos, mul_sub, mul_comm (Real.log _)] at this ⊢; /-> this : ∏ x_1 ∈ I, Real.exp (θ x_1 * Real.log (x x_1)) ≤ 1 - ∑ i ∈ I, θ i + ∑ x_1 ∈ I, θ x_1 * x x_1  ⊢ ∏ x_1 ∈ I, Real.exp (θ x_1 * Real.log (x x_1)) ≤ 1 + (∑ x_1 ∈ I, θ x_1 * x x_1 - ∑ x ∈ I, θ x) -/ linarith

lemma holder {a b : ι → ℝ} (h : ∀ i ∈ I, 0 ≤ θ i ∧ 0 < a i ∧ 0 < b i) (l : ∑ i ∈ I with b i ≠ a i, θ i ≤ 1) :
    3 / 4 * ∏ i ∈ I, a i ^ θ i + 1 / 4 * ∏ i ∈ I, b i ^ θ i ≤ ∏ i ∈ I, (3 / 4 * a i + 1 / 4 * b i) ^ θ i := by
  have this (x : ι → ℝ) (h' : ∀ i ∈ I, 0 < x i) (e : ∀ i, b i = a i → x i = a i) := (amgm (x := fun i => x i / (3 / 4 * a i + 1 / 4 * b i))
    (fun i e => have := mem_of_mem_filter i e; ⟨pos, pos⟩) l).trans_eq' (c := (∏ i ∈ I, x i ^ θ i) / ∏ i ∈ I, (3 / 4 * a i + 1 / 4 * b i) ^ θ i) <| by
      --> x : ι → ℝ;  h' : ∀ i ∈ I, 0 < x i;  e : ∀ (i : ι), b i = a i → x i = a i
      --> ⊢ ∏ i ∈ I with b i ≠ a i, (x i / (3 / 4 * a i + 1 / 4 * b i)) ^ θ i = (∏ i ∈ I, x i ^ θ i) / …
      rw [prod_filter, ← prod_div_distrib]; congr! 1 with i hi; rw [← Real.div_rpow pos pos, ite_eq_left_iff, not_not]
      --> i : ι;  hi : i ∈ I  ⊢ b i = a i → 1 = (x i / (3 / 4 * a i + 1 / 4 * b i)) ^ θ i
      intro k; rw [e i k, k, ← add_mul]; /-> k : b i = a i  ⊢ 1 = (a i / ((3 / 4 + 1 / 4) * a i)) ^ θ i -/ norm_num [(h i hi).2.1.ne']
  --> this : ∀ (x : ι → ℝ), (∀ i ∈ I, 0 < x i) → (∀ (i : ι), b i = a i → x i = a i) → (∏ i ∈ I, x i ^ θ i) / ∏ i ∈ I, (3 / 4 * a i + 1 / 4 * b i) ^ θ i ≤ 1 + ∑ i ∈ I with b i ≠ a i, θ i * (x i / (3 / 4 * a i + 1 / 4 * b i) - 1)
  grw [← div_le_one (prod_pos fun _ _ => pos), add_div, mul_div_assoc, mul_div_assoc, this a (fun _ _ => pos) (by simp), this b (fun _ _ => pos) (by simp),
    mul_add, mul_add, add_add_add_comm, mul_sum, mul_sum, ← sum_add_distrib, sum_eq_zero fun i e => ?_]; /-> ⊢ 3 / 4 * 1 + 1 / 4 * 1 + 0 ≤ 1 -/ norm_num
  --> i : ι;  e : i ∈ {i ∈ I | b i ≠ a i}
  --> ⊢ 3 / 4 * (θ i * (a i / (3 / 4 * a i + 1 / 4 * b i) - 1)) + 1 / 4 * (θ i * (b i / (3 / 4 * a i + 1 / 4 * b i) - 1)) = 0
  have := mem_of_mem_filter i e; /-> this : i ∈ I -/ field

lemma finner {φ : ι → Finset Site → ℝ} (rd : ι → Site → Bool) (h : ∀ i ∈ I, 0 ≤ θ i ∧ ∀ κ, 0 < φ i κ)
    (n : ∀ i e κ, ¬rd i e → φ i (insert e κ) = φ i κ) (l : ∀ e, ∑ i ∈ I with rd i e, θ i ≤ 1) :
    Ex S (fun κ => ∏ i ∈ I, φ i κ ^ θ i) ≤ ∏ i ∈ I, Ex S (φ i) ^ θ i := by
  induction S using Finset.induction generalizing φ with
  --> ⊢ (Ex ∅ fun κ => ∏ i ∈ I, φ i κ ^ θ i) ≤ ∏ i ∈ I, Ex ∅ (φ i) ^ θ i
  | empty => simp
  | insert e S m ih =>
    --> e : Site;  m : e ∉ S
    --> ih : ∀ {φ : ι → Finset Site → ℝ}, (∀ i ∈ I, 0 ≤ θ i ∧ ∀ (κ : Finset Site), 0 < φ i κ) → (∀ (i : ι) (e : Site) (κ : Finset Site), ¬rd i e = true → φ i (insert e κ) = φ i κ) → (Ex S fun κ => ∏ i ∈ I, φ i κ ^ θ i) ≤ ∏ i ∈ I, Ex S (φ i) ^ θ i
    --> ⊢ (Ex (insert e S) fun κ => ∏ i ∈ I, φ i κ ^ θ i) ≤ ∏ i ∈ I, Ex (insert e S) (φ i) ^ θ i
    simp only [Ex_insert m]
    --> ⊢ (Ex S fun κ => 3 / 4 * ∏ i ∈ I, φ i κ ^ θ i + 1 / 4 * ∏ i ∈ I, φ i (insert e κ) ^ θ i) ≤ ∏ x ∈ I, (Ex S fun κ => 3 / 4 * φ x κ + 1 / 4 * φ x (insert e κ)) ^ θ x
    exact (Ex_mono fun κ _ => holder (fun _ _ => ⟨pos, pos, pos⟩) ((sum_le_sum_of_subset_of_nonneg (monotone_filter_right _ fun i _ =>
      not_imp_comm.1 (n i e κ)) fun i e _ => (h i (mem_of_mem_filter i e)).1).trans (l e))).trans <|
      ih (fun _ _ => ⟨pos, fun _ => pos⟩) fun i e' κ k => by rw [insert_comm, n i e' _ k, n i e' _ k]

/-- For each set of cuts in `B` there is a factor with the property `Q`, and its `q`-norm is at most `f`. -/
def Avg (B : Finset Site) (q f : ℝ) (Q : Finset Site → ℝ → Prop) := 1 ≤ f ∧ ∃ φ : _ → ℝ, Ex B (φ · ^ q) ≤ f ^ q ∧ ∀ κ, 1 ≤ φ κ ∧ Q κ (φ κ)
variable {q f a b : ℝ} {Q Q' : Finset Site → ℝ → Prop}
lemma Avg.const (l : 1 ≤ f) (h : ∀ κ, Q κ f) : Avg B q f Q := ⟨l, fun _ => f, ((@Ex_lin B 0).1 _).le, (⟨l, h ·⟩)⟩
lemma Avg.mono (a : Avg B q f Q) (h : ∀ κ f, Q κ f → Q' κ f) : Avg B q f Q' := a.imp_right <| .imp fun _ => .imp_right fun a κ => (a κ).imp_right (h _ _)
lemma Avg.node (m : e ∈ B) (x : Avg (B.erase e) q a Q) (y : Avg (B.erase e) q b fun κ => Q (insert e κ)) (l : 1 ≤ f)
    (h : 3 / 4 * a ^ q + 1 / 4 * b ^ q ≤ f ^ q) : Avg B q f Q := by
  obtain ⟨-, φ, a, x⟩ := x; obtain ⟨-, ψ, b, y⟩ := y
  --> h : 3 / 4 * a✝ ^ q + 1 / 4 * b✝ ^ q ≤ f ^ q;  φ : Finset Site → ℝ
  --> a : (Ex (B.erase e) fun x => φ x ^ q) ≤ a✝ ^ q;  x : ∀ (κ : Finset Site), 1 ≤ φ κ ∧ Q κ (φ κ)
  --> ψ : Finset Site → ℝ;  b : (Ex (B.erase e) fun x => ψ x ^ q) ≤ b✝ ^ q
  --> y : ∀ (κ : Finset Site), 1 ≤ ψ κ ∧ (fun κ => Q (insert e κ)) κ (ψ κ)
  refine ⟨l, fun κ => if e ∈ κ then ψ (κ.erase e) else φ κ, ?_, fun κ => by dsimp; split; simpa [‹e ∈ κ›] using y (κ.erase e); /-> κ : Finset Site;  h✝ : e ∉ κ  ⊢ 1 ≤ φ κ ∧ Q κ (φ κ) -/ exact x κ⟩
  --> ⊢ (Ex B fun x => (fun κ => if e ∈ κ then ψ (κ.erase e) else φ κ) x ^ q) ≤ f ^ q
  grw [← h, ← a, ← b, ← Ex_lin.2, ← Ex_lin.2, ← Ex_add]; rw (occs := [1]) [← insert_erase m]; rw [Ex_insert (by simp)]
  --> ⊢ (Ex (B.erase e) fun κ => 3 / 4 * … κ ^ q + 1 / 4 * (fun κ => if e ∈ κ then ψ (κ.erase e) else φ κ) (insert e κ) ^ q) ≤ Ex (B.erase e) fun κ => 3 / 4 * φ κ ^ q + 1 / 4 * ψ κ ^ q
  exact Ex_mono (by simp +contextual [subset_erase])

lemma Avg.prod {r : ι → Site → Site} {B : ι → _} {q f α c : ι → ℝ} {Q : ι → _} (a : ∀ i ∈ I, Avg (B i) (q i) (f i) (Q i))
    (h : ∀ i ∈ I, (r i).Injective ∧ B i ⊆ S.image (r i) ∧ 1 ≤ q i ∧ 0 ≤ α i ∧ 0 < c i) (l : ∀ e, ∑ i ∈ I with r i e ∈ B i, (2 * q i)⁻¹ ≤ 1) :
    ∃ φ : _ → ι → ℝ, (∀ κ, ∀ i ∈ I, 1 ≤ φ κ i ∧ Q i (κ.image (r i) ∩ B i) (φ κ i)) ∧
    Ex S (fun κ => ∏ i ∈ I, √(α i + c i * φ κ i)) ≤ ∏ i ∈ I, √(α i + c i * f i) := by
  choose! f1 φ a b using a
  --> f1 : ∀ i ∈ I, 1 ≤ f i;  φ : ι → Finset Site → ℝ
  --> a : ∀ i ∈ I, (Ex (B i) fun x => φ i x ^ q i) ≤ f i ^ q i
  --> b : ∀ i ∈ I, ∀ (κ : Finset Site), 1 ≤ φ i κ ∧ Q i κ (φ i κ)
  have p (i hi) : 0 < q i ∧ 0 < f i ∧ ∀ κ, 0 < φ i κ := ⟨one_pos.trans_le (h i hi).2.2.1, one_pos.trans_le (f1 i hi), fun κ => one_pos.trans_le (b i hi κ).1⟩
  refine ⟨_, fun κ i h => b i h _, ?_⟩
  --> ⊢ (Ex S fun κ => ∏ i ∈ I, √(α i + c i * φ i (image (r i) κ ∩ B i))) ≤ ∏ i ∈ I, √(α i + c i * f i)
  have e (i) (h : i ∈ I) {x} (_ : 0 ≤ x) : √x = (x ^ q i) ^ (2 * q i)⁻¹ := by rw [← Real.rpow_mul pos, Real.sqrt_eq_rpow]; /-> ⊢ x ^ (1 / 2) = x ^ (q i * (2 * q i)⁻¹) -/ field_simp
  refine le_trans (Ex_mono fun _ _ => (prod_congr rfl fun i h => e i h pos).le) <| (finner (fun i e => r i e ∈ B i)
    (fun _ _ => ⟨pos, fun _ => pos⟩) (by simp +contextual) (by simpa only [decide_eq_true_eq])).trans <|
    prod_le_prod (fun _ _ => Real.rpow_nonneg (Ex_pos fun _ => pos).le _) fun i hi => ?_
  --> i : ι;  hi : i ∈ I
  --> ⊢ (Ex S fun x => (α i + c i * φ i (image (r i) x ∩ B i)) ^ q i) ^ (2 * q i)⁻¹ ≤ √(α i + c i * f i)
  obtain ⟨u, v, w, _, _⟩ := h i hi
  --> u : Function.Injective (r i);  v : B i ⊆ image (r i) S;  w : 1 ≤ q i;  left✝ : 0 ≤ α i
  --> right✝ : 0 < c i
  rw [e i hi pos]; gcongr; /-> ⊢ 0 ≤ Ex S fun x => (α i + c i * φ i (image (r i) x ∩ B i)) ^ q i -/ exact (Ex_pos fun _ => pos).le
  --> ⊢ (Ex S fun x => (α i + c i * φ i (image (r i) x ∩ B i)) ^ q i) ≤ (α i + c i * f i) ^ q i
  have this (x) (_ : 0 < x) := @(convexOn_rpow w).2 (α i + c i * f i) (Set.mem_Ici.2 pos) ((α i + c i * f i) / f i * x) (Set.mem_Ici.2 pos)
    (α i / (α i + c i * f i)) (c i * f i / (α i + c i * f i)) pos pos (by field)
  --> this : ∀ (x : ℝ), 0 < x → (fun x => x ^ q i) ((α i / (α i + c i * f i)) • (α i + c i * f i) + (c i * f i / (α i + c i * f i)) • ((α i + c i * f i) / f i * x)) ≤ (α i / (α i + c i * f i)) • (fun x => x ^ q i) (α i + c i * f i) + (c i * f i / (α i + c i * f i)) • (fun x => x ^ q i) ((α i + c i * f i) / f i * x)
  rw [Ex_pull (g := fun κ => (α i + c i * φ i κ) ^ q i) u, inter_eq_right.2 v]
  --> ⊢ (Ex (B i) fun κ => (α i + c i * φ i κ) ^ q i) ≤ (α i + c i * f i) ^ q i
  refine (Ex_mono fun κ _ => le_trans (le_of_eq (by congr 1; simp; field)) (this (φ i κ) pos)).trans ?_
  --> ⊢ (Ex (B i) fun κ => (α i / (α i + c i * f i)) • (fun x => x ^ q i) (α i + c i * f i) + (c i * f i / (α i + c i * f i)) • (fun x => x ^ q i) ((α i + c i * f i) / f i * φ i κ)) ≤ (α i + c i * f i) ^ q i
  simp (disch := positivity) only [smul_eq_mul, Real.mul_rpow, Real.div_rpow, Ex_add, Ex_lin, (@Ex_lin _ 0).1]
  --> ⊢ α i / (α i + c i * f i) * (α i + c i * f i) ^ q i + c i * f i / (α i + c i * f i) * ((α i + c i * f i) ^ q i / f i ^ q i * Ex (B i) fun x => φ i x ^ q i) ≤ (α i + c i * f i) ^ q i
  grw [a i hi]; field_simp; /-> ⊢ 1 ≤ 1 -/ rfl

@[reducible] def cutAt (κ : Finset Site) : Hop := ⟨(· ∈ κ)⟩

end
end RW
end
section -- T.Bulk
skip_all "AddGroupSeminormClass.map_neg_eq_map AffineBasis.linear_combination_coord_eq_self AffineBasis.sum_coord_apply_eq_one BooleanRing.mul_add_mul Complex.ofReal_ofNat EmbeddingLike.map_eq_zero_iff EuclideanDomain.div_self Even.add_self Even.all Even.neg_pow Fin.le_refl Fin.lt_irrefl Finset.Icc_eq_empty_of_lt Finset.Icc_self Finset.diag_mem_sym2_mem_iff Finset.erase_eq_of_notMem Finset.erase_insert_eq_erase Finset.filter_const Finset.filter_false Finset.filter_true Finset.forall_mem_const Finset.forall_mem_not_eq Finset.forall_mem_not_eq' Finset.image_erase Finset.insert_subset_insert Fins … (23435 more characters)

/-! The norm of the bulk functional, in which each counted line is alive with a complex probability. -/
namespace RW
noncomputable section
setup

abbrev Line := Σ _ : Fin 4, ℤ
abbrev Cfg := Finset Site × Finset Line

/-- A region with counted rows and columns. -/
structure Reg where
  R : Finset Site
  Λ : Finset Line
  two : ∀ l ∈ Λ, l.1 < 2

namespace Reg
variable (R : Reg) (z : Line → ℂ)
def ln (x : Site) := {l ∈ R.Λ | co (l.1 + 1) x = l.2}
def live (c : Cfg) := {x ∈ R.R | R.ln x ⊆ c.2}
def opn (c : Cfg) := c.1 ∩ R.live c
def K (c : Cfg) := KK R.R (R.opn c) (R.live c)
def cfgs : Finset Cfg := R.R.powerset ×ˢ R.Λ.powerset
def pw (c : Cfg) := ber R.R (fun _ => 3 / 4) c.1 * ber R.Λ z c.2
def Φ := ∑ c ∈ R.cfgs, R.pw z c • gauss (R.K c)
def CE (A T : Finset Site) (F : Cfg → ℂ) := ∑ c ∈ R.cfgs with A ⊆ R.opn c ∧ T ⊆ R.live c \ c.1, R.pw z c * F c
def blk (x : Site) := (R.ln x, if R.ln x = ∅ then x else 0)
def cuts (A : Finset Site) := {p ∈ A ×ˢ @univ (Fin 4) _ | p.2 < 2 ∧ p.1 + dir p.2 ∈ A ∧ R.blk (p.1 + dir p.2) = R.blk p.1}.image fun p => p.1 + (p.1 + dir p.2)
def all := R.cuts (R.R ∪ image₂ (· + dir ·) R.R univ)
def nz (A T : Finset Site) : ℝ := (1 / 3) ^ #T * ((3 / 4) ^ #((A ∪ T).image R.blk) * (4 / 3) ^ #((A ∪ T).biUnion R.ln))
lemma nz_pos (A T) : 0 < R.nz A T := by unfold nz; /-> ⊢ 0 < (1 / 3) ^ #T * ((3 / 4) ^ #(image R.blk (A ∪ T)) * (4 / 3) ^ #((A ∪ T).biUnion R.ln)) -/ positivity
def nk (A T κ : Finset Site) := R.nz A T * if Disjoint (R.cuts A) κ then pk R.all κ else 0
lemma nk_nonneg (A T κ) : 0 ≤ R.nk A T κ := by unfold nk; /-> ⊢ 0 ≤ R.nz A T * if Disjoint (R.cuts A) κ then pk R.all κ else 0 -/ positivity
def Bn (A₀ : Finset Site) (F : Cfg → ℂ) (r : Hop → ℝ) := ∀ A ∈ Icc A₀ R.R, ∀ T ∈ Iic R.R,
  ‖R.CE z A T F‖ ≤ ∑ κ ∈ R.all.powerset, R.nk A T κ * r (cutAt κ)

lemma closed : Closed (R.Φ z) := by simp [Closed, Φ]
@[simp] lemma Φ_one : R.Φ z 1 = 1 := by simp [Φ, cfgs, pw, sum_product, ← mul_sum]

variable {R z} {A B : Finset Site} {F F' : Cfg → ℂ} {r r' : Hop → ℝ} {x x' : Site} {J : Finset Leg} {i j : Leg}

lemma mem_cuts {d} : x + (x + dir d) ∈ R.cuts A ↔ x ∈ A ∧ x + dir d ∈ A ∧ R.blk (x + dir d) = R.blk x := by
  have this (u e) : u + (u + dir e) = x + (x + dir d) ↔ (u, e) = (x, d) ∨ (u, e) = (x + dir d, d + 2) := by
    revert d e; simp [all4, dir, Prod.ext_iff]; and_intros <;> omega
  simp only [cuts, mem_image, this, Prod.eta, and_or_left, exists_or, exists_eq_right]; simp [add_assoc]; only; /-> ⊢ x ∈ A ∧ d < 2 ∧ … ∨ x + dir d ∈ A ∧ d + 2 < 2 ∧ x ∈ A ∧ R.blk x = R.blk (x + dir d) ↔ x ∈ A ∧ x + dir d ∈ A ∧ R.blk (x + dir d) = R.blk x -/ grind only

lemma card_cuts : #(A.image R.blk) + #(R.cuts A) ≤ #A := by
  unfold cuts; generalize e : @filter (_ × Fin 4) _ (_) _ = U; grw [card_image_le (s := U)]
  --> U : Finset (Site × Fin 4)
  --> e : {p ∈ A ×ˢ univ | p.2 < 2 ∧ p.1 + dir p.2 ∈ A ∧ R.blk (p.1 + dir p.2) = R.blk p.1} = U
  --> ⊢ #(image R.blk A) + #U ≤ #A
  have (p) (h : p ∈ U) := mem_filter.1 (e ▸ h); simp only [mem_product] at this; clear e
  --> this : ∀ p ∈ U, (p.1 ∈ A ∧ p.2 ∈ univ) ∧ p.2 < 2 ∧ p.1 + dir p.2 ∈ A ∧ R.blk (p.1 + dir p.2) = R.blk p.1
  rw [← card_image_of_injOn (s := U) (f := Prod.fst) fun ⟨x, d⟩ a ⟨_, d'⟩ b e => ?_, ← card_sdiff_add_card_eq_card (image_subset_iff.2 (this · · |>.1.1))]
  --> ⊢ #(image R.blk A) + #(image Prod.fst U) ≤ #(A \ image Prod.fst U) + #(image Prod.fst U)
  · grw [← card_image_le (s := _ \ _) (f := R.blk)]; gcongr 2; refine image_subset_iff.2 fun x h => ?_
    --> x : Site;  h : x ∈ A  ⊢ R.blk x ∈ image R.blk (A \ image Prod.fst U)
    obtain ⟨u, a, b⟩ := exists_max_image {u ∈ A | R.blk u = R.blk x} (fun x => x.1 + x.2) ⟨x, by simpa⟩
    --> u : Site;  a : u ∈ {u ∈ A | R.blk u = R.blk x}
    --> b : ∀ x' ∈ {u ∈ A | R.blk u = R.blk x}, x'.1 + x'.2 ≤ u.1 + u.2
    rw [mem_filter] at a; refine mem_image.2 ⟨u, mem_sdiff.2 ⟨a.1, fun h => ?_⟩, a.2⟩
    --> a : u ∈ A ∧ R.blk u = R.blk x;  h : u ∈ image Prod.fst U  ⊢ False
    obtain ⟨p, e, rfl⟩ := mem_image.1 h; have h := this p e
    --> p : Site × Fin 4;  e : p ∈ U;  a : p.1 ∈ A ∧ R.blk p.1 = R.blk x
    --> b : ∀ x' ∈ {u ∈ A | R.blk u = R.blk x}, x'.1 + x'.2 ≤ p.1.1 + p.1.2;  h✝ : p.1 ∈ image Prod.fst U
    --> h : (p.1 ∈ A ∧ p.2 ∈ univ) ∧ p.2 < 2 ∧ p.1 + dir p.2 ∈ A ∧ R.blk (p.1 + dir p.2) = R.blk p.1
    have b := b (p.1 + dir p.2) (by simp [h, a])
    --> b : (p.1 + dir p.2).1 + (p.1 + dir p.2).2 ≤ p.1.1 + p.1.2
    have := (by decide : ∀ d < 2, (dir d).1 + (dir d).2 = 1) _ h.2.1; simp at b; /-> b : p.1.1 + (dir p.2).1 + (p.1.2 + (dir p.2).2) ≤ p.1.1 + p.1.2;  this : (dir p.2).1 + (dir p.2).2 = 1 -/ omega
  --> x✝¹ x✝ : Site × Fin 4;  x : Site;  d : Fin 4;  a : (x, d) ∈ ↑U;  fst✝ : Site;  d' : Fin 4
  --> b : (fst✝, d') ∈ ↑U;  e : (x, d).1 = (fst✝, d').1  ⊢ (x, d) = (fst✝, d')
  cases e; have a := (this _ a).2; have b := (this _ b).2; only a b
  --> a : (x, d).2 < 2 ∧ (x, d).1 + dir (x, d).2 ∈ A ∧ R.blk ((x, d).1 + dir (x, d).2) = R.blk (x, d).1
  --> b : (x, d').2 < 2 ∧ (x, d').1 + dir (x, d').2 ∈ A ∧ R.blk ((x, d').1 + dir (x, d').2) = R.blk (x, d').1
  --> ⊢ (x, d) = (x, d')
  obtain e | ⟨l, h⟩ := (R.ln x).eq_empty_or_nonempty
  --> e : R.ln x = ∅
  · have := congr($(a.2.2).1); simp [blk, e] at this a; /-> this : R.ln (x + dir d) = ∅;  a : d < 2 ∧ x + dir d ∈ A ∧ R.ln (x + dir d) = ∅ ∧ (if R.ln (x + dir d) = ∅ then x + dir d else 0) = x -/ simp [this] at a
  --> l : Line;  h : l ∈ R.ln x
  have k (d) (e : R.blk (x + dir d) = R.blk x) : co (l.1 + 1) (dir d) = 0 := by
    have a := (mem_filter.1 h).2; have b := (mem_filter.1 (congr(l ∈ $(e).1).mpr h)).2
    --> a : co (l.fst + 1) x = l.snd;  b : co (l.fst + 1) (x + dir d) = l.snd
    only a b; revert a b; /-> ⊢ co (l.fst + 1) x = l.snd → co (l.fst + 1) (x + dir d) = l.snd → co (l.fst + 1) (dir d) = 0 -/ cases l.1 + 1 using four <;> simp [co] <;> omega
  exact congrArg _ ((by decide : ∀ s, ∀ d < 2, ∀ e < 2, co s (dir d) = 0 → co s (dir e) = 0 → d = e) _ _ a.1 _ b.1 (k _ a.2.2) (k _ b.2.2))

lemma cuts_mono (h : A ⊆ B) : R.cuts A ⊆ R.cuts B := image_mono _ (by only h; intro; simp; /-> x✝ : Site × Fin 4  ⊢ x✝.1 ∈ A → x✝.2 < 2 → x✝.1 + dir x✝.2 ∈ A → R.blk (x✝.1 + dir x✝.2) = R.blk x✝.1 → x✝.1 ∈ B ∧ x✝.2 < 2 ∧ x✝.1 + dir x✝.2 ∈ B ∧ R.blk (x✝.1 + dir x✝.2) = R.blk x✝.1 -/ grind)
lemma sum_nk (h : A ⊆ R.R) (T) : ∑ κ ∈ R.all.powerset, R.nk A T κ = R.nz A T * (3 / 4) ^ #(R.cuts A) := by
  have := sum_ber₂ (p := fun _ => (1 / 4 : ℝ)) (empty_subset R.all) (R.cuts_mono (h.trans subset_union_left))
  --> this : (∑ c ∈ R.all.powerset, if ∅ ⊆ c ∧ Disjoint (R.cuts A) c then ber R.all (fun x => 1 / 4) c else 0) = ∏ i ∈ ∅ ∪ R.cuts A, ((if i ∈ R.cuts A then 0 else 1 / 4) + if i ∈ ∅ then 0 else 1 - 1 / 4)
  simp +contextual [nk, pk, ← mul_sum, -mul_ite] at this ⊢; norm_num at this ⊢; /-> this : (∑ x ∈ R.all.powerset, if Disjoint (R.cuts A) x then ber R.all (fun x => 1 / 4) x else 0) = (3 / 4) ^ #(R.cuts A)  ⊢ (R.nz A T * ∑ x ∈ R.all.powerset, if Disjoint (R.cuts A) x then ber R.all (fun x => 1 / 4) x else 0) = R.nz A T * (3 / 4) ^ #(R.cuts A) -/ rw [this]

lemma Bn.add (a : R.Bn z A F r) (b : R.Bn z A F' r') : R.Bn z A (fun c => F c + F' c) (fun χ => r χ + r' χ) := fun A h T e => by
  --> ⊢ ‖R.CE z A T fun c => F c + F' c‖ ≤ ∑ κ ∈ R.all.powerset, R.nk A T κ * (fun χ => r χ + r' χ) (cutAt κ)
  simpa only [CE, mul_add, sum_add_distrib] using norm_add_le_of_le (a A h T e) (b A h T e)
lemma Bn.sum {ι} {s : Finset ι} {F : ι → _} {r : ι → _} (h : ∀ i ∈ s, R.Bn z A (F i) (r i)) :
    R.Bn z A (fun c => ∑ i ∈ s, F i c) (∑ i ∈ s, r i ·) := fun A a T b => by
  --> ⊢ ‖R.CE z A T fun c => ∑ i ∈ s, F i c‖ ≤ ∑ κ ∈ R.all.powerset, R.nk A T κ * (fun x => ∑ i ∈ s, r i x) (cutAt κ)
  simp only [CE, mul_sum]; simp only [sum_comm (t := s)]; /-> ⊢ ‖∑ y ∈ s, ∑ x ∈ R.cfgs with A ⊆ R.opn x ∧ T ⊆ R.live x \ x.1, R.pw z x * F y x‖ ≤ ∑ y ∈ s, ∑ x ∈ R.all.powerset, R.nk A T x * r y (cutAt x) -/ exact norm_sum_le_of_le _ fun i hi => h i hi A a T b
lemma Bn.mul (a : R.Bn z A F r) (k : ℝ) (h : 0 ≤ k := by positivity) : R.Bn z A (fun c => k * F c) (k * r ·) := fun A b T e => by
  --> ⊢ ‖R.CE z A T fun c => ↑k * F c‖ ≤ ∑ κ ∈ R.all.powerset, R.nk A T κ * (fun x => k * r x) (cutAt κ)
  simp only [mul_left_comm _ k, ← mul_sum]; grw [← a A b T e]; /-> ⊢ ‖R.CE z A T fun c => ↑k * F c‖ ≤ k * ‖R.CE z A T F‖ -/ simp [CE, mul_left_comm _ (k : ℂ), ← mul_sum, abs_of_nonneg h]
lemma Bn.mono (a : R.Bn z A F r) (h : A ⊆ B) : R.Bn z B F r := fun C b => a C (Icc_subset_Icc_left h b)
lemma Bn.congr (a : R.Bn z A F r) (h : ∀ c, A ⊆ R.opn c → F' c = F c) (l : ∀ χ, r χ ≤ r' χ) : R.Bn z A F' r' := fun C b T e => by
  --> ⊢ ‖R.CE z C T F'‖ ≤ ∑ κ ∈ R.all.powerset, R.nk C T κ * r' (cutAt κ)
  grw [← l, ← a C b T e, CE, CE, sum_congr rfl fun c hc => by rw [h c ((mem_Icc.1 b).1.trans (mem_filter.1 hc).2.1)]]
lemma Bn.closed : IsClosed {M | R.Bn z A F (r · + M)} := by
  simp only [Bn, Set.ofPred_forall]
  --> ⊢ IsClosed (⋂ i ∈ Icc A R.R, ⋂ i_1 ∈ Iic R.R, {x | ‖R.CE z i i_1 F‖ ≤ ∑ x_1 ∈ R.all.powerset, R.nk i i_1 x_1 * (r (cutAt x_1) + x)})
  exact isClosed_biInter fun _ _ => isClosed_biInter fun _ _ => isClosed_le (by fun_prop) (by fun_prop)
lemma Bn.large : ∀ᶠ M in .atTop, R.Bn z A F (r · + M) := by
  simp only [Bn, Finset.eventually_all, mul_add, sum_add_distrib, ← sum_mul]; intro _ h _ _; rw [sum_nk (mem_Icc.1 h).2]
  --> h : i✝¹ ∈ Icc A R.R;  a✝ : i✝ ∈ Iic R.R
  --> ⊢ ∀ᶠ (x : ℝ) in Filter.atTop, ‖R.CE z i✝¹ i✝ F‖ ≤ ∑ x ∈ R.all.powerset, R.nk i✝¹ i✝ x * r (cutAt x) + R.nz i✝¹ i✝ * (3 / 4) ^ #(R.cuts i✝¹) * x
  exact (Filter.tendsto_atTop_add_const_left _ _ (Filter.tendsto_id.const_mul_atTop pos)).eventually_ge_atTop _

lemma Bn.one (hz : ∀ l ∈ R.Λ, ‖z l‖ ≤ 4 / 3) : R.Bn z A (fun _ => 1) fun _ => 1 := fun A a T b => by
  --> ⊢ ‖R.CE z A T fun x => 1‖ ≤ ∑ κ ∈ R.all.powerset, R.nk A T κ * (fun x => 1) (cutAt κ)
  have : R.CE z A T (fun _ => 1) = _ := .trans (by
      --> ⊢ (R.CE z A T fun x => 1) = (∑ c ∈ R.R.powerset, if A ⊆ c ∧ Disjoint T c then ber R.R (fun x => 3 / 4) c else 0) * ∑ c ∈ R.Λ.powerset, if (A ∪ T).biUnion R.ln ⊆ c then ber R.Λ z c else 0
      rw [CE, sum_filter, cfgs, sum_product, sum_mul_sum]; congr! 2
      --> a✝¹ : x✝¹ ∈ R.R.powerset;  x✝ : Finset Line;  a✝ : x✝ ∈ R.Λ.powerset
      --> ⊢ (if A ⊆ R.opn (x✝¹, x✝) ∧ T ⊆ R.live (x✝¹, x✝) \ (x✝¹, x✝).1 then R.pw z (x✝¹, x✝) * 1 else 0) = (if A ⊆ x✝¹ ∧ Disjoint T x✝¹ then ber R.R (fun x => 3 / 4) x✝¹ else 0) * if (A ∪ T).biUnion R.ln ⊆ x✝ then ber R.Λ z x✝ else 0
      rw [ite_zero_mul_ite_zero, mul_one]; congr! 1
      --> ⊢ … ↔ (A ⊆ x✝¹ ∧ Disjoint T x✝¹) ∧ (A ∪ T).biUnion R.ln ⊆ x✝
      have := (mem_Icc.1 a).2; have := mem_Iic.1 b
      --> this✝ : A ⊆ R.R;  this : T ⊆ R.R
      simp only [opn, live, biUnion_subset, disjoint_left]; /-> ⊢ A ⊆ x✝¹ ∩ {x ∈ R.R | R.ln x ⊆ x✝} ∧ T ⊆ {x ∈ R.R | R.ln x ⊆ x✝} \ x✝¹ ↔ (A ⊆ x✝¹ ∧ ∀ ⦃a : Site⦄, a ∈ T → a ∉ x✝¹) ∧ ∀ x ∈ A ∪ T, R.ln x ⊆ x✝ -/ grind (gen := 20) (splits := 30))
    congr($(sum_ber₂ (p := fun _ => (3 / 4 : ℂ)) (mem_Icc.1 a).2 (mem_Iic.1 b)) *
      $(sum_ber (p := z) (S := R.Λ) (A := (A ∪ T).biUnion R.ln) (biUnion_subset.2 fun _ _ => filter_subset ..)))
  --> this : (R.CE z A T fun x => 1) = (∏ i ∈ A ∪ T, ((if i ∈ T then 0 else 3 / 4) + if i ∈ A then 0 else 1 - 3 / 4)) * ∏ i ∈ (A ∪ T).biUnion R.ln, z i
  grw [this, norm_mul, ← sum_mul, sum_nk (mem_Icc.1 a).2, nz, mul_one, mul_assoc, mul_right_comm, ← pow_add, ← pow_le_pow_of_le_one (m := _ + _) (n := #(A ∪ T))
    pos (by norm_num) (by grw [← R.card_cuts (A := A ∪ T), cuts_mono subset_union_left]), ← mul_assoc]
  --> ⊢ ‖∏ i ∈ A ∪ T, ((if i ∈ T then 0 else 3 / 4) + if i ∈ A then 0 else 1 - 3 / 4)‖ * ‖∏ i ∈ (A ∪ T).biUnion R.ln, z i‖ ≤ (1 / 3) ^ #T * (3 / 4) ^ #(A ∪ T) * (4 / 3) ^ #((A ∪ T).biUnion R.ln)
  simp only [norm_prod, ← prod_const]
  --> ⊢ (∏ b ∈ A ∪ T, ‖(if b ∈ T then 0 else 3 / 4) + if b ∈ A then 0 else 1 - 3 / 4‖) * ∏ b ∈ (A ∪ T).biUnion R.ln, ‖z b‖ ≤ ((∏ _x ∈ T, 1 / 3) * ∏ _x ∈ A ∪ T, 3 / 4) * ∏ _x ∈ (A ∪ T).biUnion R.ln, 4 / 3
  rw [prod_congr (union_inter_cancel_right (s := A) (t := T)).symm fun _ _ => rfl, ← prod_ite_mem, ← prod_mul_distrib]
  --> ⊢ … ≤ (∏ x ∈ A ∪ T, (if x ∈ T then 1 / 3 else 1) * (3 / 4)) * ∏ _x ∈ (A ∪ T).biUnion R.ln, 4 / 3
  gcongr with x hx l hl
  --> x : Site;  hx : x ∈ A ∪ T
  --> ⊢ ‖(if x ∈ T then 0 else 3 / 4) + if x ∈ A then 0 else 1 - 3 / 4‖ ≤ (if x ∈ T then 1 / 3 else 1) * (3 / 4)
  · split_ifs <;> norm_num; /-> h✝¹ : x ∉ T;  h✝ : x ∉ A  ⊢ False -/ simp [*] at hx
  --> l : Line;  hl : l ∈ (A ∪ T).biUnion R.ln  ⊢ ‖z l‖ ≤ 4 / 3
  · apply hz; /-> ⊢ l ∈ R.Λ -/ grind [ln]

lemma Bn.adj {d} (a : R.Bn z (insert (x + dir d) A) F r) (hx : x ∈ A) (h : x + dir d ∈ R.R) (hr : ∀ χ, 0 ≤ r χ)
    (e : ∀ c, x + dir d ∉ R.opn c → F c = 0) : R.Bn z A F fun χ => hop x d * r χ := fun B b T t => by
  --> ⊢ ‖R.CE z B T F‖ ≤ ∑ κ ∈ R.all.powerset, R.nk B T κ * (fun χ => hop x d * r χ) (cutAt κ)
  refine le_trans (le_of_eq ?_) ((a (insert (x + dir d) B) (by simp at b ⊢; grind) T t).trans (sum_le_sum fun κ k => ?_))
  --> ⊢ ‖R.CE z B T F‖ = ‖R.CE z (insert (x + dir d) B) T F‖
  · simp only [CE, sum_filter, insert_subset_iff]; congr! 2; only e; /-> x✝ : Cfg  ⊢ (if B ⊆ R.opn x✝ ∧ T ⊆ R.live x✝ \ x✝.1 then R.pw z x✝ * F x✝ else 0) = if (x + dir d ∈ R.opn x✝ ∧ B ⊆ R.opn x✝) ∧ T ⊆ R.live x✝ \ x✝.1 then R.pw z x✝ * F x✝ else 0 -/ grind only
  --> κ : Finset Site;  k : κ ∈ R.all.powerset
  --> ⊢ R.nk (insert (x + dir d) B) T κ * r (cutAt κ) ≤ R.nk B T κ * (fun χ => hop x d * r χ) (cutAt κ)
  replace hx := (mem_Icc.1 b).1 hx
  --> hx : x ∈ B
  rw [← mul_assoc, nk, nk, mul_assoc (R.nz B T)]; gcongr ?_ * ?_ * _; swap
  --> ⊢ (if Disjoint (R.cuts (insert (x + dir d) B)) κ then pk R.all κ else 0) ≤ (if Disjoint (R.cuts B) κ then pk R.all κ else 0) * hop x d
  · split; swap; /-> h✝ : ¬Disjoint (R.cuts (insert (x + dir d) B)) κ  ⊢ 0 ≤ (if Disjoint (R.cuts B) κ then pk R.all κ else 0) * hop x d -/ positivity
    --> h✝ : Disjoint (R.cuts (insert (x + dir d) B)) κ
    --> ⊢ pk R.all κ ≤ (if Disjoint (R.cuts B) κ then pk R.all κ else 0) * hop x d
    rename_i n; unfold hop; rw [if_pos (n.mono_left (cuts_mono (subset_insert ..))), if_neg, mul_one]
    --> n : Disjoint (R.cuts (insert (x + dir d) B)) κ  ⊢ ¬Hop.κ (x + (x + dir d)) = true
    intro e; replace e : _ ∈ κ := of_decide_eq_true e
    --> e : x + (x + dir d) ∈ κ  ⊢ False
    exact disjoint_right.1 n e (mem_cuts.2 ⟨by simp [hx], by simp, (mem_cuts.1 (mem_powerset.1 k e)).2.2⟩)
  --> ⊢ R.nz (insert (x + dir d) B) T ≤ R.nz B T
  simp only [nz, insert_union, image_insert, biUnion_insert]
  --> ⊢ (1 / 3) ^ #T * ((3 / 4) ^ #(insert (R.blk (x + dir d)) (image R.blk (B ∪ T))) * (4 / 3) ^ #(R.ln (x + dir d) ∪ (B ∪ T).biUnion R.ln)) ≤ (1 / 3) ^ #T * ((3 / 4) ^ #(image R.blk (B ∪ T)) * (4 / 3) ^ #((B ∪ T).biUnion R.ln))
  by_cases h : R.blk (x + dir d) ∈ (B ∪ T).image R.blk
  --> h : R.blk (x + dir d) ∈ image R.blk (B ∪ T)
  · obtain ⟨u, a, b⟩ := mem_image.1 h; /-> u : Site;  a : u ∈ B ∪ T;  b : R.blk u = R.blk (x + dir d) -/ rw [insert_eq_of_mem h, show R.ln _ = R.ln u from congr($(b.symm).1), union_eq_right.2 (subset_biUnion_of_mem R.ln a)]
  --> h : R.blk (x + dir d) ∉ image R.blk (B ∪ T)
  have : #(R.ln (x + dir d) \ R.ln x) ≤ 1 := card_le_one.2 fun ⟨s, i⟩ a ⟨s', j⟩ b => by
    --> x✝¹ x✝ : Line;  s : Fin 4;  i : ℤ;  a : ⟨s, i⟩ ∈ R.ln (x + dir d) \ R.ln x;  s' : Fin 4;  j : ℤ
    --> b : ⟨s', j⟩ ∈ R.ln (x + dir d) \ R.ln x  ⊢ ⟨s, i⟩ = ⟨s', j⟩
    simp only [ln, mem_sdiff, mem_filter] at a b
    --> a : (⟨s, i⟩ ∈ R.Λ ∧ co (s + 1) (x + dir d) = i) ∧ ¬(⟨s, i⟩ ∈ R.Λ ∧ co (s + 1) x = i)
    --> b : (⟨s', j⟩ ∈ R.Λ ∧ co (s' + 1) (x + dir d) = j) ∧ ¬(⟨s', j⟩ ∈ R.Λ ∧ co (s' + 1) x = j)
    have h1 := R.two _ a.1.1; have h2 := R.two _ b.1.1
    --> h1 : ⟨s, i⟩.fst < 2;  h2 : ⟨s', j⟩.fst < 2
    obtain rfl | rfl : s = 0 ∨ s = 1 := by grind
    --> ⊢ ⟨0, i⟩ = ⟨s', j⟩
    all_goals obtain rfl | rfl : s' = 0 ∨ s' = 1 := by grind
    --> b : (⟨0, j⟩ ∈ R.Λ ∧ co (0 + 1) (x + dir d) = j) ∧ ¬(⟨0, j⟩ ∈ R.Λ ∧ co (0 + 1) x = j)
    --> h2 : ⟨0, j⟩.fst < 2  ⊢ ⟨0, i⟩ = ⟨0, j⟩
    all_goals simp [co] at a b; grind only [(by decide : ∀ d, (dir d).1 = 0 ∨ (dir d).2 = 0) d]
  grw [subset_biUnion_of_mem R.ln (mem_union_left T hx)] at this
  --> this : #(R.ln (x + dir d) \ (B ∪ T).biUnion R.ln) ≤ 1
  grw [card_insert_of_notMem h, ← card_sdiff_add_card (R.ln _), this]
  --> ⊢ (1 / 3) ^ #T * ((3 / 4) ^ (#(image R.blk (B ∪ T)) + 1) * (4 / 3) ^ (1 + #((B ∪ T).biUnion R.ln))) ≤ …
  apply le_of_eq; ring; /-> ⊢ 1 ≤ 4 / 3 -/ norm_num

lemma Bn.green (a : R.Bn z A F r) (hr : ∀ χ, 0 ≤ r χ) (h : x ∈ A) (hx : x ∈ R.R) (x') :
    R.Bn z A (fun c => G R.R (R.opn c) x x' * F c) (fun χ => G R.R R.R x x' * r χ) := by
  have := contract (P := fun M => ∀ x ∈ R.R,
    R.Bn z (insert x A) (fun c => G R.R (R.opn c) x x' * F c) (fun χ => G R.R R.R x x' * r χ + M))
    (by simp only [Set.ofPred_forall]; /-> ⊢ IsClosed (⋂ i ∈ R.R, {x | R.Bn z (insert i A) (fun c => ↑(G R.R (R.opn c) i x') * F c) fun χ => G R.R R.R i x' * r χ + x}) -/ exact isClosed_biInter fun _ _ => closed)
    (R.R.eventually_all.2 fun _ _ => large)
  --> this : (∀ (M : ℝ), 0 ≤ M → (∀ x ∈ R.R, R.Bn z (insert x A) (fun c => ↑(G R.R (R.opn c) x x') * F c) fun χ => G R.R R.R x x' * r χ + M) → ∀ x ∈ R.R, R.Bn z (insert x A) (fun c => ↑(G R.R (R.opn c) x x') * F c) fun χ => G R.R R.R x x' * r χ + 4 * lam * M) → ∀ x ∈ R.R, R.Bn z (insert x A) (fun c => ↑(G R.R (R.opn c) x x') * F c) fun χ => G R.R R.R x x' * r χ + 0
  suffices e : _ by simpa [h] using this e x hx
  --> ⊢ ∀ (M : ℝ), 0 ≤ M → (∀ x ∈ R.R, R.Bn z (insert x A) … fun χ => G R.R R.R x x' * r χ + M) → ∀ x ∈ R.R, R.Bn z (insert x A) (fun c => ↑(G R.R (R.opn c) x x') * F c) fun χ => G R.R R.R x x' * r χ + 4 * lam * M
  clear this
  intro M hM ih x hx
  --> h : x✝ ∈ A;  hx✝ : x✝ ∈ R.R;  M : ℝ;  hM : 0 ≤ M
  --> ih : ∀ x ∈ R.R, R.Bn z (insert x A) (fun c => ↑(G R.R (R.opn c) x x') * F c) fun χ => G R.R R.R x x' * r χ + M
  have (d : Fin 4) : R.Bn z (insert x A) (fun c => ((if x + dir d ∈ R.R then G R.R (R.opn c) (x + dir d) x'
      else lam * G R.R (R.opn c) x x' : ℝ) : ℂ) * F c) fun χ => (if x + dir d ∈ R.R then hop x d * G R.R R.R (x + dir d) x' else lam * G R.R R.R x x') * r χ + M := by
    split_ifs with e
    --> e : x + dir d ∈ R.R
    --> ⊢ R.Bn z (insert x A) (fun c => ↑(G R.R (R.opn c) (x + dir d) x') * F c) fun χ => hop x d * G R.R R.R (x + dir d) x' * r χ + M
    · exact (((ih _ e).mono (by grind)).adj (by simp) e (fun _ => pos) (by simp +contextual [G_zero])).congr (by simp) fun _ => by
        --> h : x✝¹ ∈ A;  hx✝ : x✝¹ ∈ R.R;  x✝ : Hop
        --> ⊢ hop x d * (G R.R R.R (x + dir d) x' * r x✝ + M) ≤ hop x d * G R.R R.R (x + dir d) x' * r x✝ + M
        rw [mul_add, mul_assoc]; gcongr; /-> ⊢ hop x d * M ≤ M -/ grw [hop_le, one_mul]
    --> e : x + dir d ∉ R.R
    --> ⊢ R.Bn z (insert x A) (fun c => ↑(lam * G R.R (R.opn c) x x') * F c) fun χ => lam * G R.R R.R x x' * r χ + M
    · exact ((ih x hx).mul lam).congr (by simp [mul_assoc]) fun _ => by nlinarith only [lam_lt, hM]
  refine ((((a.mono (subset_insert ..)).mul (if x = x' then 1 else 0)).add (.sum (s := univ) fun d _ => this d)).mul lam).congr (fun c h => ?_) fun _ => ?_
  --> c : Cfg;  h : insert x A ⊆ R.opn c
  --> ⊢ ↑(G R.R (R.opn c) x x') * F c = ↑lam * (↑(if x = x' then 1 else 0) * F c + ∑ i, ↑(if x + dir i ∈ R.R then G R.R (R.opn c) (x + dir i) x' else lam * G R.R (R.opn c) x x') * F c)
  · rw (occs := [1]) [G_eq]; /-> ⊢ ↑(if x ∈ R.R ∧ x ∈ R.opn c then lam * ((if x = x' then 1 else 0) + nb R.R (fun x => G R.R (R.opn c) x x') x) else 0) * F c = … -/ simp [hx, h (mem_insert_self ..), nb, mul_assoc, add_mul, sum_mul]
  --> h : x✝¹ ∈ A;  hx✝ : x✝¹ ∈ R.R;  x✝ : Hop
  --> ⊢ lam * ((if x = x' then 1 else 0) * r x✝ + ∑ i, ((if x + dir i ∈ R.R then hop x i * G R.R R.R (x + dir i) x' else lam * G R.R R.R x x') * r x✝ + M)) ≤ G R.R R.R x x' * r x✝ + 4 * lam * M
  · conv_rhs => rw [G_eq]
    --> ⊢ … ≤ (if x ∈ R.R ∧ x ∈ R.R then lam * ((if x = x' then 1 else 0) + nb R.R (fun x => G R.R R.R x x') x) else 0) * r x✝ + 4 * lam * M
    simp [hx, nb, sum_add_distrib, ← sum_mul, -ite_mul]; /-> ⊢ lam * ((if x = x' then 1 else 0) * r x✝ + ((∑ i, if x + dir i ∈ R.R then hop x i * G R.R R.R (x + dir i) x' else lam * G R.R R.R x x') * r x✝ + 4 * M)) ≤ lam * ((if x = x' then 1 else 0) + ∑ i, if x + dir i ∈ R.R then hop x i * G R.R R.R (x + dir i) x' else lam * G R.R R.R x x') * r x✝ + 4 * lam * M -/ linarith

lemma Bn.ker (a : R.Bn z A F r) (hr : ∀ χ, 0 ≤ r χ) (hi : Bdy R.R i) (h : i.at ∈ A) (j) :
    R.Bn z A (fun c => R.K c i j * F c) fun χ => KR R.R R.R R.R i j * r χ := by
  obtain ⟨p, q, _, _, e⟩ := hi.diag
  --> p q : ℝ;  left✝¹ : 0 ≤ p;  left✝ : 0 ≤ q
  --> e : ∀ (ω : Finset Site), i.at ∈ ω → ∀ (x : Hop), al * G R.R ω i.at i.at - lam = p + q * ∑ d with i.at + dir d ∈ R.R, hop i.at d * G R.R ω (i.at + dir d) i.at
  obtain ⟨x, d, hx, -⟩ := hi
  --> x : Site;  d : Fin 4;  hx : x ∈ R.R;  h : (Leg.site x d).at ∈ A
  --> e : ∀ (ω : Finset Site), (Leg.site x d).at ∈ ω → ∀ (x_1 : Hop), al * G R.R ω (Leg.site x d).at (Leg.site x d).at - lam = p + q * ∑ d_1 with (Leg.site x d).at + dir d_1 ∈ R.R, hop (Leg.site x d).at d_1 * G R.R ω ((Leg.site x d).at + dir d_1) (Leg.site x d).at
  --> ⊢ R.Bn z A (fun c => (R.K c).k (Leg.site x d) j * F c) fun χ => KR R.R R.R R.R (Leg.site x d) j * r χ
  obtain rfl | n := eq_or_ne (Leg.site x d) j
  --> ⊢ R.Bn z A (fun c => (R.K c).k (Leg.site x d) (Leg.site x d) * F c) fun χ => KR R.R R.R R.R (Leg.site x d) (Leg.site x d) * r χ
  · have (d : Fin 4) (hd : d ∈ ({d | x + dir d ∈ R.R} : Finset _)) := have hd := (mem_filter.1 hd).2
      ((a.mono (subset_insert ..)).green hr (mem_insert_self ..) hd x).adj h hd (fun _ => pos) (by simp +contextual [G_zero])
    --> this : ∀ d ∈ {d | x + dir d ∈ R.R}, R.Bn z A (fun c => ↑(G R.R (R.opn c) (x + dir d) x) * F c) fun χ => hop x d * (G R.R R.R (x + dir d) x * r χ)
    simp at e
    --> e : ∀ (ω : Finset Site), x ∈ ω → ∀ (x_1 : Hop), al * G R.R ω x x - lam = p + q * ∑ x_2 with x + dir x_2 ∈ R.R, hop x x_2 * G R.R ω (x + dir x_2) x
    refine ((a.mul p).add ((sum this).mul q)).congr (fun c hc => ?_) ?_
    --> c : Cfg;  hc : A ⊆ R.opn c
    --> ⊢ … = ↑p * F c + ↑q * ∑ i with x + dir i ∈ R.R, ↑(G R.R (R.opn c) (x + dir i) x) * F c
    have : x ∈ R.live c := (mem_inter.1 (hc h)).2
    simp [K, KR, GG, pot, hx, this, e _ (hc h), add_mul, mul_assoc, sum_mul]
    --> ⊢ ∀ (χ : Hop), p * r χ + q * ∑ i with x + dir i ∈ R.R, hop x i * (G R.R R.R (x + dir i) x * r χ) ≤ …
    simp [KR, GG, pot, hx, e, add_mul, mul_assoc, sum_mul]
  --> n : Leg.site x d ≠ j
  · refine ((sum (s := R.R) fun x' _ => (a.mul (prof j x')).green (fun _ => pos) h hx x').mul al).congr (fun c hc => ?_) ?_ <;>
      simp [K, KR, GG, n, hx] <;> simp [pot, mul_assoc, sum_mul]

def _root_.RW.sites (m : Mon) := ((legs m).toFinset.erase 𝐬).image Leg.at

lemma exists_mom (hz : ∀ l ∈ R.Λ, ‖z l‖ ≤ 4 / 3) (hJ : ∀ i ∈ J, Bdy R.R i) :
    ∃ H : Hop → _, (∀ χ : Hop, Mom (insert 𝐬 J) (KR R.R R.R R.R) (H χ)) ∧
    ∀ m, On ↑(insert 𝐬 J) m → R.Bn z (sites m) (fun c => gauss (R.K c) (mon m)) (H · m) := by
  choose H a b eq using fun χ : Hop => exists_haf (fun _ _ => KR_symm) fun _ h _ _ => KR_nonneg hJ h
  --> H : Hop → Mon → ℝ;  a : ∀ (χ : Hop), Mom (insert 𝐬 J) (fun x x_1 => KR R.R R.R R.R x x_1) (H χ)
  --> b : ∀ (χ : Hop), H χ 0 = 1
  --> eq : ∀ (χ : Hop) (m : Mon), On (↑(insert 𝐬 J)) m → ∀ i ∈ insert 𝐬 J, ∀ (μ : Cp), mon ((i, μ) ::ₘ m) ≠ 0 → H χ ((i, μ) ::ₘ m) = ∑ j ∈ insert 𝐬 J, KR R.R R.R R.R i j * (↑(Multiset.count (j, μ.bar) m) * H χ (Multiset.erase m (j, μ.bar)))
  refine ⟨H, a, fun m hm => ?_⟩
  --> m : Mon;  hm : On (↑(insert 𝐬 J)) m
  induction m using WellFoundedLT.induction with | _ m ih
  --> ih : ∀ y < m, On (↑(insert 𝐬 J)) y → R.Bn z (sites y) (fun c => (gauss (R.K c)) (mon y)) fun x => H x y
  have z (h : ∀ c, gauss (R.K c) (mon m) = 0) : R.Bn z (sites m) (fun c => gauss (R.K c) (mon m)) (H · m) := fun _ _ _ _ => by simp [h, CE]; /-> h : ∀ (c : Cfg), (gauss (R.K c)) (mon m) = 0;  x✝³ : Finset Site;  x✝² : x✝³ ∈ Icc (sites m) R.R;  x✝¹ : Finset Site;  x✝ : x✝¹ ∈ Iic R.R  ⊢ 0 ≤ ∑ x ∈ R.all.powerset, R.nk x✝³ x✝¹ x * H (cutAt x) m -/ positivity
  --> ⊢ R.Bn z✝ (sites m) (fun c => (gauss (R.K c)) (mon m)) fun x => H x m
  by_cases n : mon m = 0; /-> n : mon m = 0 -/ exact z (by simp [n])
  --> n : ¬mon m = 0
  obtain ⟨⟨i, μ⟩, h, p⟩ | h := _root_.em (∃ v ∈ m, v.1 ≠ 𝐬); swap
  --> h : ¬∃ v ∈ m, v.1 ≠ 𝐬
  · obtain rfl | ⟨v, e⟩ := m.empty_or_exists_mem; /-> ih : ∀ y < 0, On (↑(insert 𝐬 J)) y → R.Bn z✝ (sites y) (fun c => (gauss (R.K c)) (mon y)) fun x => H x y;  hm : On (↑(insert 𝐬 J)) 0;  z : (∀ (c : Cfg), (gauss (R.K c)) (mon 0) = 0) → R.Bn z✝ (sites 0) (fun c => (gauss (R.K c)) (mon 0)) fun x => H x 0;  n : ¬mon 0 = 0;  h : ¬∃ v ∈ 0, v.1 ≠ 𝐬  ⊢ R.Bn z✝ (sites 0) (fun c => (gauss (R.K c)) (mon 0)) fun x => H x 0 -/ simpa [b] using Bn.one hz
    --> v : Var;  e : v ∈ m
    obtain ⟨m, rfl⟩ := Multiset.exists_cons_of_mem e; push Not at h
    --> m : Multiset Var
    --> ih : ∀ y < v ::ₘ m, On (↑(insert 𝐬 J)) y → R.Bn z✝ (sites y) (fun c => (gauss (R.K c)) (mon y)) fun x => H x y
    --> hm : On (↑(insert 𝐬 J)) (v ::ₘ m)
    --> z : (∀ (c : Cfg), (gauss (R.K c)) (mon (v ::ₘ m)) = 0) → R.Bn z✝ (sites (v ::ₘ m)) (fun c => (gauss (R.K c)) (mon (v ::ₘ m))) fun x => H x (v ::ₘ m)
    --> n : ¬mon (v ::ₘ m) = 0;  e : v ∈ v ::ₘ m;  h : ∀ v_1 ∈ v ::ₘ m, v_1.1 = 𝐬
    --> ⊢ R.Bn z✝ (sites (v ::ₘ m)) (fun c => (gauss (R.K c)) (mon (v ::ₘ m))) fun x => H x (v ::ₘ m)
    have this (c) := dv_eq_zero (κ := R.K c v.1) (μ := v.2) ((on_cons (S := {𝐬})).1 h).2.mem (by simp [h v e, K, KR])
    --> this : ∀ (c : Cfg), (dv ((R.K c).k v.1) v.2) (mon m) = 0
    apply z; /-> ⊢ ∀ (c : Cfg), (gauss (R.K c)) (mon (v ::ₘ m)) = 0 -/ rcases mon_cons v m with e | e <;> simp only [e, map_neg, gauss_y, this] <;> simp
  --> i : Leg;  μ : Cp;  h : (i, μ) ∈ m;  p : (i, μ).1 ≠ 𝐬
  obtain ⟨m, rfl⟩ := Multiset.exists_cons_of_mem h; rw [on_cons] at hm
  --> m : Multiset Var
  --> ih : ∀ y < (i, μ) ::ₘ m, On (↑(insert 𝐬 J)) y → R.Bn z✝ (sites y) (fun c => (gauss (R.K c)) (mon y)) fun x => H x y
  --> hm : (i, μ).1 ∈ ↑(insert 𝐬 J) ∧ On (↑(insert 𝐬 J)) m
  --> z : (∀ (c : Cfg), (gauss (R.K c)) (mon ((i, μ) ::ₘ m)) = 0) → R.Bn z✝ (sites ((i, μ) ::ₘ m)) (fun c => (gauss (R.K c)) (mon ((i, μ) ::ₘ m))) fun x => H x ((i, μ) ::ₘ m)
  --> n : ¬mon ((i, μ) ::ₘ m) = 0;  h : (i, μ) ∈ (i, μ) ::ₘ m
  --> ⊢ R.Bn z✝ (sites ((i, μ) ::ₘ m)) (fun c => (gauss (R.K c)) (mon ((i, μ) ::ₘ m))) fun x => H x ((i, μ) ::ₘ m)
  obtain ⟨u, hu, e⟩ := gauss_mon hm.2 i μ
  --> u : Leg → ℂ;  hu : ∀ (j : Leg), ‖u j‖ ≤ ↑(Multiset.count (j, μ.bar) m)
  --> e : ∀ (K : Ker), (gauss K) (mon ((i, μ) ::ₘ m)) = ∑ j ∈ insert 𝐬 J, u j * (K.k i j * (gauss K) (mon (m.erase (j, μ.bar))))
  simp only [e, eq _ m hm.2 i hm.1 μ n]
  --> ⊢ R.Bn z✝ (sites ((i, μ) ::ₘ m)) (fun c => ∑ j ∈ insert 𝐬 J, u j * ((R.K c).k i j * (gauss (R.K c)) (mon (m.erase (j, μ.bar))))) fun x => ∑ j ∈ insert 𝐬 J, KR R.R R.R R.R i j * (↑(Multiset.count (j, μ.bar) m) * H x (m.erase (j, μ.bar)))
  refine .sum fun j hj A hA T hT => ?_
  --> j : Leg;  hj : j ∈ insert 𝐬 J;  A : Finset Site;  hA : A ∈ Icc (sites ((i, μ) ::ₘ m)) R.R
  --> T : Finset Site;  hT : T ∈ Iic R.R
  --> ⊢ ‖R.CE z✝ A T fun c => …‖ ≤ ∑ κ ∈ R.all.powerset, R.nk A T κ * (KR R.R R.R R.R i j * (↑(Multiset.count (j, μ.bar) m) * H (cutAt κ) (m.erase (j, μ.bar))))
  simp only [CE, mul_left_comm _ (u j), mul_left_comm _ (Nat.cast _ : ℝ), ← mul_sum]
  --> ⊢ ‖u j * ∑ i_1 ∈ R.cfgs with A ⊆ R.opn i_1 ∧ T ⊆ R.live i_1 \ i_1.1, R.pw z✝ i_1 * ((R.K i_1).k i j * (gauss (R.K i_1)) (mon (m.erase (j, μ.bar))))‖ ≤ ↑(Multiset.count (j, μ.bar) m) * ∑ i_1 ∈ R.all.powerset, R.nk A T i_1 * (KR R.R R.R R.R i j * H (cutAt i_1) (m.erase (j, μ.bar)))
  have l := (m.erase_le (j, μ.bar)).trans_lt (m.lt_cons_self (i, μ))
  --> l : m.erase (j, μ.bar) < (i, μ) ::ₘ m
  refine norm_mul_le_of_le (hu j) <| ((ih _ l hm.2.erase).mono ?_).ker (fun _ => pos) (hJ i (by simpa [p] using hm.1))
    (mem_image_of_mem _ (by simpa)) j A hA T hT
  --> ⊢ sites (m.erase (j, μ.bar)) ⊆ image Leg.at ((legs ((i, μ) ::ₘ m)).toFinset.erase 𝐬)
  unfold sites; gcongr 2; /-> ⊢ (legs (m.erase (j, μ.bar))).toFinset ⊆ (legs ((i, μ) ::ₘ m)).toFinset -/ exact Multiset.toFinset_subset.2 <| Multiset.map_subset_map <| Multiset.subset_of_le l.le

lemma K_off {c} (hi : Bdy R.R i) (h : i.at ∉ R.opn c) : R.K c i j = if i = j ∧ i.at ∈ R.live c then -lam else 0 := by
  simp [K, KR, hi.GG, pot, G_zero h]; cases hi; simp; /-> x✝ : Site;  d✝ : Fin 4;  hx✝ : x✝ ∈ R.R;  hd✝ : x✝ + dir d✝ ∉ R.R;  h : (Leg.site x✝ d✝).at ∉ R.opn c  ⊢ (-if Leg.site x✝ d✝ = j ∧ x✝ ∈ R.live c then lam else 0) = if Leg.site x✝ d✝ = j ∧ x✝ ∈ R.live c then -lam else 0 -/ split <;> simp

@[simps] def _root_.RW.Ker.diag (a : ℝ) : Ker := ⟨fun i j => (if i = j then a else 0 : ℝ), by simp [eq_comm]⟩

lemma gauss_odd {a} (m i) (h : ¬Even ((legs m).count i)) : ‖gauss (.diag a) (mon m)‖ = 0 := by
  let M (j : Leg) : Leg →₀ ℂ := .single j (if i = j then -1 else 1)
  have e : subst M (mon m) = (-1 : ℂ) ^ (legs m).count i • mon m := by
    clear h
    induction m using Multiset.induction with
    --> ⊢ (subst M) (mon 0) = (-1) ^ Multiset.count i (legs 0) • mon 0
    | empty => simp
    --> v : Var;  m : Multiset Var;  ih : (subst M) (mon m) = (-1) ^ Multiset.count i (legs m) • mon m
    --> ⊢ (subst M) (mon (v ::ₘ m)) = (-1) ^ Multiset.count i (legs (v ::ₘ m)) • mon (v ::ₘ m)
    | cons v m ih => rcases mon_cons v m with e | e <;> simp [e, ih] <;> simp [M, Multiset.count_cons] <;> split <;> module
  have := gauss_subst (K := .diag a) (L := .diag a) (M := M) (Sup.univ (mon m)) (by simp [M, ite_apply]; intros; /-> ⊢ (if i = i✝ then -if i = j✝ then -↑(if i✝ = j✝ then a else 0) else ↑(if i✝ = j✝ then a else 0) else if i = j✝ then -↑(if i✝ = j✝ then a else 0) else ↑(if i✝ = j✝ then a else 0)) = ↑(if i✝ = j✝ then a else 0) -/ split_ifs <;> simp_all)
  --> this : (gauss (Ker.diag a)) ((subst M) (mon m)) = (gauss (Ker.diag a)) (mon m)
  simpa [e, (Nat.not_even_iff_odd.1 h).neg_one_pow, neg_eq_self] using this

lemma gauss_dead {c m} (hi : Bdy R.R i) (h : i.at ∉ R.live c) (hm : i ∈ legs m) : gauss (R.K c) (mon m) = 0 := by
  obtain ⟨v, hv, rfl⟩ := Multiset.mem_map.1 hm
  --> v : Var;  hv : v ∈ m;  hi : Bdy R.R v.1;  h : v.1.at ∉ R.live c;  hm : v.1 ∈ legs m
  obtain ⟨m, rfl⟩ := Multiset.exists_cons_of_mem hv
  --> m : Multiset Var;  hv : v ∈ v ::ₘ m;  hm : v.1 ∈ legs (v ::ₘ m)
  --> ⊢ (gauss (R.K c)) (mon (v ::ₘ m)) = 0
  have : R.K c v.1 = 0 := by ext; /-> ⊢ (R.K c).k v.1 x✝ = 0 x✝ -/ rw [K_off hi] <;> simp [opn, h]
  rcases mon_cons v m with e | e <;> simp [e, gauss_y, this]

lemma Φ_mon {m} {H : Hop → Mon → ℝ} (H0 : ∀ χ m, 0 ≤ H χ m) (hJ : ∀ i ∈ legs m, i ≠ 𝐬 → Bdy R.R i)
    (h : ∀ a ≤ m, R.Bn z (sites a) (fun c => gauss (R.K c) (mon a)) (H · a)) : ‖R.Φ z (mon m)‖ ≤ ∑ T ∈ (sites m).powerset,
    let I := {i ∈ (legs m).toFinset.erase 𝐬 | i.at ∈ T}
    R.nz (sites m) T * (‖gauss (.diag (-lam)) (mon (part I m))‖ * Ex R.all (fun κ => H (cutAt κ) (rest I m))) := by
  have hm (x) : x ∈ sites m ↔ ∃ i ∈ legs m, i ≠ 𝐬 ∧ i.at = x := by simp [sites, and_assoc, and_left_comm]
  have hR : sites m ⊆ R.R := fun x h => by obtain ⟨i, a, b, rfl⟩ := (hm x).1 h; cases hJ i a b; /-> x✝ : Site;  d✝ : Fin 4;  hx✝ : x✝ ∈ R.R;  hd✝ : x✝ + dir d✝ ∉ R.R;  a : Leg.site x✝ d✝ ∈ legs m;  b : Leg.site x✝ d✝ ≠ 𝐬;  h : (Leg.site x✝ d✝).at ∈ sites m  ⊢ (Leg.site x✝ d✝).at ∈ R.R -/ assumption
  rw [Φ, LinearMap.sum_apply, ← sum_fiberwise_of_maps_to (g := (sites m \ ·.1)) (t := (sites m).powerset) (by simp)]
  --> ⊢ ‖∑ j ∈ (sites m).powerset, ∑ i ∈ R.cfgs with sites m \ i.1 = j, (R.pw z i • gauss (R.K i)) (mon m)‖ ≤ …
  refine norm_sum_le_of_le _ fun T hT => ?_
  --> T : Finset Site;  hT : T ∈ (sites m).powerset
  --> ⊢ ‖∑ i ∈ R.cfgs with sites m \ i.1 = T, (R.pw z i • gauss (R.K i)) (mon m)‖ ≤ …
  extract_lets I; rw [mem_powerset] at hT
  --> hT : T ⊆ sites m;  I : Finset Leg
  --> ⊢ ‖∑ i ∈ R.cfgs with sites m \ i.1 = T, (R.pw z i • gauss (R.K i)) (mon m)‖ ≤ R.nz (sites m) T * (‖(gauss (Ker.diag (-lam))) (mon (part I m))‖ * Ex R.all fun κ => H (cutAt κ) (rest I m))
  have hI (i) : i ∈ I ↔ (i ≠ 𝐬 ∧ i ∈ legs m) ∧ i.at ∈ T := by simp [I]
  clear_value I
  have := h (rest I m) (by simp [rest]) (sites m \ T) (mem_Icc.2 ⟨image_subset_iff.2 (by simp [hm, hI]; only; grind), sdiff_subset.trans hR⟩)
    T (mem_Iic.2 (hT.trans hR))
  --> this : ‖R.CE z (sites m \ T) T fun c => (gauss (R.K c)) (mon (rest I m))‖ ≤ ∑ κ ∈ R.all.powerset, R.nk (sites m \ T) T κ * (fun x => H x (rest I m)) (cutAt κ)
  replace := this.trans (c := R.nz (sites m) T * Ex R.all fun κ => H (cutAt κ) (rest I m)) <| by
    --> ⊢ ∑ κ ∈ R.all.powerset, R.nk (sites m \ T) T κ * (fun x => H x (rest I m)) (cutAt κ) ≤ R.nz (sites m) T * …
    simp only [Ex, mul_sum, nk, nz, sdiff_union_self_eq_union, ← mul_assoc]; gcongr; split; rfl; /-> x : Finset Site;  a✝ : x ∈ R.all.powerset;  h✝ : ¬Disjoint (R.cuts (sites m \ T)) x  ⊢ 0 ≤ pk R.all x -/ positivity
  --> this : … ≤ R.nz (sites m) T * Ex R.all fun κ => H (cutAt κ) (rest I m)
  obtain ⟨u, hu, e⟩ := (part_add_rest I m ▸ mon_add (part I m) (rest I m)).smul
  --> u : ℂ;  hu : ‖u‖ = 1;  e : mon m = u • (mon (part I m) * mon (rest I m))
  grw [mul_left_comm, ← this, ← one_mul (_ * _), ← hu, ← norm_mul, ← norm_mul, CE]
  --> ⊢ … ≤ ‖u * (… * ∑ c ∈ R.cfgs with sites m \ T ⊆ R.opn c ∧ T ⊆ R.live c \ c.1, R.pw z c * (gauss (R.K c)) (mon (rest I m)))‖
  simp only [mul_sum]; simp only [sum_filter]; apply le_of_eq; congr! 2 with c
  --> c : Cfg;  a✝ : c ∈ R.cfgs
  --> ⊢ (if sites m \ c.1 = T then (R.pw z c • gauss (R.K c)) (mon m) else 0) = if … then u * ((gauss (Ker.diag (-lam))) (mon (part I m)) * (R.pw z c * (gauss (R.K c)) (mon (rest I m)))) else 0
  clear h this
  by_cases l : sites m ⊆ R.live c; swap
  --> l : ¬sites m ⊆ R.live c
  · obtain ⟨x, a, b⟩ := not_subset.1 l; obtain ⟨i, p, q, rfl⟩ := (hm x).1 a
    --> i : Leg;  p : i ∈ legs m;  q : i ≠ 𝐬;  a : i.at ∈ sites m;  b : i.at ∉ R.live c
    rw [if_neg (c := _ ∧ _) (by simp only [subset_iff, opn, mem_sdiff, mem_inter]; only a b; grind)]; /-> ⊢ (if sites m \ c.1 = T then (R.pw z c • gauss (R.K c)) (mon m) else 0) = 0 -/ simp [gauss_dead (hJ i p q) b p]
  --> l : sites m ⊆ R.live c
  refine if_ctx_congr (by simp only [subset_iff, opn, mem_sdiff, mem_inter, Finset.ext_iff] at hT l ⊢; only hT l; grind) (fun ⟨_, t⟩ => ?_) (by simp)
  --> x✝ : sites m \ T ⊆ R.opn c ∧ T ⊆ R.live c \ c.1;  left✝ : sites m \ T ⊆ R.opn c
  --> t : T ⊆ R.live c \ c.1  ⊢ (R.pw z c • gauss (R.K c)) (mon m) = …
  have k (i) (hi : i ∈ I) (j) : R.K c i j = Ker.diag (-lam) i j := by
    rw [hI] at hi; have := mem_sdiff.1 (t hi.2)
    --> hi : (i ≠ 𝐬 ∧ i ∈ legs m) ∧ i.at ∈ T;  this : i.at ∈ R.live c ∧ i.at ∉ c.1
    rw [K_off (hJ i hi.1.2 hi.1.1)] <;> simp [opn, this]
  have a : On I (part I m) := by simp [On, part]
  have b : On Iᶜ (rest I m) := by simp [On, rest]
  rw [LinearMap.smul_apply, e, map_smul, gauss_mul a.mem b.mem fun i hi j hj => by simp [k i hi, ne_of_mem_of_not_mem hi hj],
    gauss_congr a.mem fun i hi j _ => k i hi j]
  --> ⊢ R.pw z c • u • (… * (gauss (R.K c)) (mon (rest I m))) = u * ((gauss (Ker.diag (-lam))) (mon (part I m)) * …)
  simp only [smul_eq_mul]; /-> ⊢ R.pw z c * (u * …) = … -/ ring
end Reg

/-- The parameters of a leg: transmission `c t^N`, reflection `c' t'^N`, its shares, in twelfths, of its site's odds of being
a trap (`n`) and of its site's probability of being open (`n'`), and its rank in the order of the chain rule. -/
structure LP where (t c t' c' : ℝ) (n n' rk : ℕ)

namespace LP
variable (p : LP)
structure OK : Prop where
  t : 0 < p.t
  c : 0 < p.c ∧ p.c ≤ 1
  t' : 0 < p.t' ∧ p.t' * lam < 1
  c' : 0 < p.c' ∧ p.c' ≤ 1
  n : p.n' ≤ p.n
def f' := ff p.t' lam 0
def F (f : ℝ) := √(1 + p.c * (f - 1) + p.c' * (p.f' - 1))
def g : ℝ := 0.9764 ^ p.n'
def g' := 0.9126 ^ p.n * p.g
def w (N : ℕ) := (if Even N then p.g' ^ 2 / (p.c' * p.t' ^ N) else 0) + p.g ^ 2 / (p.c * p.t ^ N)
def Fits (f) (u : ℝ × ℝ) := p.t * (al * u.1 - lam + al * u.2) < 1 ∧ ff p.t (al * u.1 - lam) (al * u.2) ≤ f
lemma w_pos (h : p.OK) (N) : 0 < p.w N := by unfold w g; /-> ⊢ 0 < (if Even N then p.g' ^ 2 / (p.c' * p.t' ^ N) else 0) + (0.9764 ^ p.n') ^ 2 / (p.c * p.t ^ N) -/ positivity
lemma F_nonneg (f) : 0 ≤ p.F f := Real.sqrt_nonneg _
lemma OK.f' (h : p.OK) : 1 ≤ p.f' := by
  have := den_pos (B := 0) h.t'.1.le lam_pos.le (by simp [h.t'])
  --> this : 0 < den p.t' lam 0
  exact (one_le_div this).2 (by simp [den]; /-> ⊢ 1 ≤ 1 + (p.t' * lam) ^ 2 + (p.t' * lam) ^ 2 -/ linarith [sq_nonneg (p.t' * lam)])
end LP

def SrcOK (R : Finset Site) (J : Finset Leg) (P : Leg → LP) (A U : ℝ) := ∀ _ : Hop, Cert (insert 𝐬 J) (KR R R R) (res J (P · |>.t)) 𝐬 A U
lemma SrcOK.nn {R J P A U} (a : SrcOK R J P A U) : 0 ≤ U := let ⟨_, _, _, a, b⟩ := a noHop; (b _ (by simp)).2.1.trans a

structure Bulk (R : Reg) (J : Finset Leg) (P : Leg → LP) (f : Finset Site → Leg → ℝ) (A U : ℝ) : Prop where
  bdy : ∀ i ∈ J, Bdy R.R i
  ok : ∀ i ∈ J, (P i).OK
  hf κ : ∀ i ∈ J, 1 ≤ f κ i
  share : ∀ x ∈ R.R, ∑ i ∈ J with i.at = x, (P i).n ≤ 12
  ln : ∀ i ∈ J, R.ln i.at = ∅ ∨ #(R.ln i.at) ≤ 1 ∧ (P i).n' = 0
  src : SrcOK R.R J P A U
  next κ : ∀ J' ⊆ J, J'.Nonempty → ∃ i ∈ J', ∃ u, @SC (cutAt κ) R.R (res (J'.erase i) (P · |>.t)) (prof i) u ∧ (P i).Fits (f κ i) (u i.at)

variable {R : Reg} {J I : Finset Leg} {P : Leg → LP} {A U : ℝ}

lemma shares {α} [DecidableEq α] {π : Leg → α} {γ : ℝ} {a : α → ℝ} {n : Leg → ℕ} (l : I ⊆ J) (h0 : 0 ≤ γ ∧ γ ≤ 1)
    (h : ∀ i ∈ J, 0 ≤ a (π i) ∧ a (π i) ≤ γ ^ ∑ j ∈ J with π j = π i, n j) : ∏ x ∈ I.image π, a x ≤ ∏ i ∈ I, γ ^ n i := by
  rw [← prod_fiberwise_of_maps_to (s := I) fun _ => mem_image_of_mem π]
  --> ⊢ ∏ x ∈ image π I, a x ≤ ∏ j ∈ image π I, ∏ i ∈ I with π i = j, γ ^ n i
  apply prod_le_prod <;> refine forall_mem_image.2 fun i hi => ?_
  --> i : Leg;  hi : i ∈ I  ⊢ 0 ≤ a (π i)
  · exact (h i (l hi)).1
  --> i : Leg;  hi : i ∈ I  ⊢ a (π i) ≤ ∏ i ∈ I with π i = π i, γ ^ n i
  · grw [(h i (l hi)).2, prod_pow_eq_pow_sum]; /-> ⊢ γ ^ ∑ j ∈ J with π j = π i, n j ≤ γ ^ ∑ i ∈ I with π i = π i, n i -/ exact pow_le_pow_of_le_one h0.1 h0.2 (by gcongr)

def srcDeg (o : ℕ) := dg fun l => if l.count 𝐬 = o then 1 else 0

def sy (o : List Cp) := (o.map (y 𝐬)).prod
lemma sy_eq (o) : Pm (mon (ins 𝐬 o)) (sy o) ∧ legs (ins 𝐬 o) = .replicate o.length 𝐬 := by
  induction o with
  --> ⊢ Pm (mon (ins 𝐬 [])) (sy []) ∧ legs (ins 𝐬 []) = Multiset.replicate [].length 𝐬
  | nil => simp [ins, sy, Pm]
  --> μ : Cp;  a : Pm (mon (ins 𝐬 o)) (sy o) ∧ legs (ins 𝐬 o) = Multiset.replicate o.length 𝐬
  --> ⊢ Pm (mon (ins 𝐬 (μ :: o))) (sy (μ :: o)) ∧ legs (ins 𝐬 (μ :: o)) = Multiset.replicate (μ :: o).length 𝐬
  | cons μ o a => exact ⟨(mon_cons ..).trans (Pm.rfl.mul a.1), by simpa [ins] using a.2⟩
def Dus (S) (w : Leg → ℕ → ℝ) (Λ : 𝒜 →ₗ[ℂ] ℂ) (A U Z) := ∀ o, o.length ≤ 2 → Du S (wt w) (Λ ∘ₗ .mulLeft ℂ (sy o)) (√(us A U o) * Z)
lemma Du.mono {S w Λ Z} (a : Du S w Λ Z) (h : Z ≤ U) : Du S w Λ U := ⟨a.1.trans h, fun f e => by grw [a.2 f e, h]⟩
lemma Dus.mono {S w Λ Z Z'} (a : Dus S w Λ A U Z) (h : Z ≤ Z') : Dus S w Λ A U Z' := fun o l => (a o l).mono (by gcongr)

lemma Bulk.du {f} (h : Bulk R J P f A U) {z : Line → ℂ} (hz : ∀ l ∈ R.Λ, ‖z l‖ ≤ 4 / 3) {w : Leg → ℕ → ℝ}
    (hw : ∀ i ∈ J, ∀ N, (P i).w N ≤ w i N ^ 2) : Dus J w (R.Φ z) A U (Ex R.all fun κ => ∏ i ∈ J, (P i).F (f κ i)) := fun o ho => by
  --> ⊢ Du (↑J) (wt w) (R.Φ z ∘ₗ LinearMap.mulLeft ℂ (sy o)) (√(us A U o) * Ex R.all fun κ => ∏ i ∈ J, (P i).F (f κ i))
  obtain ⟨H, mom, hH⟩ := R.exists_mom hz h.bdy
  --> H : Hop → Mon → ℝ;  mom : ∀ (χ : Hop), Mom (insert 𝐬 J) (KR R.R R.R R.R) (H χ)
  --> hH : ∀ (m : Mon), On (↑(insert 𝐬 J)) m → R.Bn z (sites m) (fun c => (gauss (R.K c)) (mon m)) fun x => H x m
  have hs : 𝐬 ∉ J := fun e => not_bdy _ (h.bdy _ e)
  obtain ⟨p, ok, hp⟩ : ∃ p : Leg → LP, (∀ i, (p i).OK) ∧ ∀ i ∈ J, p i = P i := by
    refine ⟨fun i => if i ∈ J then P i else ⟨1, 1, 1, 1, 0, 0, 0⟩, fun i => ?_, fun _ e => if_pos e⟩
    --> i : Leg
    --> ⊢ ((fun i => if i ∈ J then P i else { t := 1, c := 1, t' := 1, c' := 1, n := 0, n' := 0, rk := 0 }) i).OK
    dsimp; split; exact h.ok i ‹_›; /-> h✝ : i ∉ J  ⊢ { t := 1, c := 1, t' := 1, c' := 1, n := 0, n' := 0, rk := 0 }.OK -/ constructor <;> norm_num [lam, den]
  have e (I) (l : I ⊆ J) : res I (p · |>.t) = res I (P · |>.t) := funext fun i => if_ctx_congr .rfl (fun h => by simp [hp i (l h)]) (by simp)
  have ht {I} := res_nonneg (J := I) fun i => (ok i).t.le
  --> ht : ∀ {I : Finset Leg} (i : Leg), 0 ≤ res I (fun i => (p i).t) i
  have c (κ) : let _ := cutAt κ; Chain 𝐬 J (KR R.R R.R R.R) (p · |>.t) (f κ) A U := by
    intro; refine ⟨(ok · |>.t), h.hf κ, h.src.nn, e J le_rfl ▸ h.src _, fun I l n => ?_⟩
    --> x✝ : Hop;  I : Finset Leg;  l : I ⊆ J;  n : I.Nonempty
    --> ⊢ ∃ i ∈ I, Fac (insert 𝐬 J) (KR R.R R.R R.R) (res (I.erase i) fun x => (p x).t) i (p i).t (f κ i)
    obtain ⟨i, hi, u, a, b⟩ := h.next κ I l n
    --> i : Leg;  hi : i ∈ I;  u : Site → ℝ × ℝ;  a : SC R.R (res (I.erase i) fun x => (P x).t) (prof i) u
    --> b : (P i).Fits (f κ i) (u i.at)
    rw [← e _ ((erase_subset ..).trans l)] at a
    --> a : SC R.R (res (I.erase i) fun x => (p x).t) (prof i) u
    refine ⟨i, hi, _, _, a.cert h.bdy (by simp [l hi]) ht (if_neg (by simp [notMem_mono l hs])) le_rfl le_rfl, ?_⟩
    --> ⊢ (p i).t * ((al * ∑ x ∈ R.R, prof i x * (u x).1 - if i = 𝐬 then 0 else lam) + al * ∑ x ∈ R.R, prof i x * (u x).2) < 1 ∧ ff (p i).t (al * ∑ x ∈ R.R, prof i x * (u x).1 - if i = 𝐬 then 0 else lam) (al * ∑ x ∈ R.R, prof i x * (u x).2) ≤ f κ i
    obtain ⟨x, d, hx, -⟩ := h.bdy i (l hi)
    --> x : Site;  d : Fin 4;  hx : x ∈ R.R;  hi : Leg.site x d ∈ I
    --> a : SC R.R (res (I.erase (Leg.site x d)) fun x => (p x).t) (prof (Leg.site x d)) u
    --> b : (P (Leg.site x d)).Fits (f κ (Leg.site x d)) (u (Leg.site x d).at)
    --> ⊢ (p (Leg.site x d)).t * ((al * ∑ x_1 ∈ R.R, prof (Leg.site x d) x_1 * (u x_1).1 - if Leg.site x d = 𝐬 then 0 else lam) + al * ∑ x_1 ∈ R.R, prof (Leg.site x d) x_1 * (u x_1).2) < 1 ∧ ff (p (Leg.site x d)).t (al * ∑ x_1 ∈ R.R, prof (Leg.site x d) x_1 * (u x_1).1 - if Leg.site x d = 𝐬 then 0 else lam) (al * ∑ x_1 ∈ R.R, prof (Leg.site x d) x_1 * (u x_1).2) ≤ f κ (Leg.site x d)
    simpa [hp _ (l hi), hx, LP.Fits] using b
  --> c : ∀ (κ : Finset Site), let x := cutAt κ; Chain 𝐬 J (KR R.R R.R R.R) (fun x => (p x).t) (f κ) A U
  have c' : Chain 𝐬 J (‖Ker.diag (-lam) · ·‖) (p · |>.t') (p · |>.f') lam lam := by
    have (t i B) (_ : 0 ≤ B) (e : t i = 0) : Cert (insert 𝐬 J) (‖Ker.diag (-lam) · ·‖) t i lam B := by
      refine ⟨fun k => if k = i then lam else 0, 0, by simp, by simpa, fun k _ => ?_⟩
      --> k : Leg;  x✝ : k ∈ insert 𝐬 J
      --> ⊢ 0 ≤ (fun k => if k = i then lam else 0) k ∧ 0 ≤ 0 k ∧ … k i + ∑ j ∈ insert 𝐬 J, (fun x1 x2 => ‖(Ker.diag (-lam)).k x1 x2‖) k j * t j * 0 j ≤ (fun k => if k = i then lam else 0) k ∧ ∑ j ∈ insert 𝐬 J, (fun x1 x2 => ‖(Ker.diag (-lam)).k x1 x2‖) k j * t j * (fun k => if k = i then lam else 0) j ≤ 0 k
      simp [e]; /-> ⊢ (0 ≤ if k = i then lam else 0) ∧ |if k = i then -lam else 0| ≤ if k = i then lam else 0 -/ split <;> simp [lam_pos.le, abs_of_nonneg]
    exact ⟨(ok · |>.t'.1), fun i _ => (ok i).f', pos, this _ _ _ pos (if_neg hs),
      fun I _ ⟨i, hi⟩ => ⟨i, hi, _, _, this _ _ 0 pos (by simp [res]), by simp [(ok i).t'], le_rfl⟩⟩
  have maj (κ) := (c κ).du (g := (p · |>.g)) (g' := (p · |>.g')) (w := w) (mom _) c' (Ker.mom ..) ho (ok · |>.c) (ok · |>.c') Reg.gauss_odd
    fun i hi => hp i hi ▸ hw i hi
  --> maj : ∀ (κ : Finset Site), Maj (↑J) (wt w) (fun m => ∑ T ∈ (legs m).toFinset.powerset, ((∏ i ∈ T, (p i).g') * ∏ i ∈ (legs m).toFinset \ T, (p i).g) * (‖(gauss (Ker.diag (-lam))) (mon (part T m))‖ * H (cutAt κ) (rest T m + ins 𝐬 o))) √(us A U o * ∏ i ∈ J, (1 + (p i).c * (f κ i - 1) + (p i).c' * ((p i).f' - 1)))
  have this (κ) : √(us A U o * ∏ i ∈ J, (1 + (p i).c * (f κ i - 1) + (p i).c' * ((p i).f' - 1))) = √(us A U o) * ∏ i ∈ J, (P i).F (f κ i) := by
    rw [Real.sqrt_mul (us_nonneg h.src.nn o), Real.sqrt_prod _ fun i hi => by have := sub_nonneg.2 (h.hf κ i hi); have := sub_nonneg.2 (ok i).f'; /-> i : Leg;  hi : i ∈ J;  this✝ : 0 ≤ f κ i - 1;  this : 0 ≤ (p i).f' - 1  ⊢ 0 ≤ 1 + (p i).c * (f κ i - 1) + (p i).c' * ((p i).f' - 1) -/ positivity]
    --> ⊢ √(us A U o) * ∏ i ∈ J, √… = …
    simp +contextual only [hp, LP.F]
  simp only [this] at maj; clear this c c' e ht
  --> maj : ∀ (κ : Finset Site), Maj (↑J) (wt w) … (√(us A U o) * ∏ i ∈ J, (P i).F (f κ i))
  have g0 (i) : 0 < (p i).g ∧ 0 < (p i).g' := by simp only [LP.g', LP.g]; /-> ⊢ 0 < 0.9764 ^ (p i).n' ∧ 0 < 0.9126 ^ (p i).n * 0.9764 ^ (p i).n' -/ exact ⟨pos, pos⟩
  rw [← Ex_lin.2]; refine (Maj.ex maj).du fun m hm => ?_
  --> m : Mon;  hm : On (↑J) m
  --> ⊢ ‖… (mon m)‖ ≤ Ex R.all fun x => ∑ T ∈ (legs m).toFinset.powerset, ((∏ i ∈ T, (p i).g') * ∏ i ∈ (legs m).toFinset \ T, (p i).g) * (‖(gauss (Ker.diag (-lam))) (mon (part T m))‖ * H (cutAt x) (rest T m + ins 𝐬 o))
  have l : (legs m).toFinset ⊆ J := fun i hi => on_iff.1 hm i (by simpa using hi)
  obtain ⟨a, b⟩ := sy_eq o
  --> a : Pm (mon (ins 𝐬 o)) (sy o);  b : legs (ins 𝐬 o) = Multiset.replicate o.length 𝐬
  have on : On {𝐬} (ins 𝐬 o) := by simp [on_iff, b, Multiset.mem_replicate]
  have on' : On ↑(insert 𝐬 J) (m + ins 𝐬 o) := on_add.2 ⟨hm.mono (by simp), on.mono (by simp)⟩
  replace b : (legs (m + ins 𝐬 o)).toFinset.erase 𝐬 = (legs m).toFinset := by
    have := notMem_mono l hs; ext; simp [b, Multiset.mem_replicate] at this ⊢; only this; /-> a✝ : Leg;  this : 𝐬 ∉ legs m  ⊢ ¬a✝ = 𝐬 ∧ (a✝ ∈ legs m ∨ a✝ ∈ if o = [] then ∅ else {𝐬}) ↔ a✝ ∈ legs m -/ grind
  trans ‖R.Φ z (mon (m + ins 𝐬 o))‖
  --> ⊢ ‖(R.Φ z ∘ₗ LinearMap.mulLeft ℂ (sy o)) (mon m)‖ ≤ ‖(R.Φ z) (mon (m + ins 𝐬 o))‖
  · rw [add_comm]; /-> ⊢ ‖(R.Φ z ∘ₗ LinearMap.mulLeft ℂ (sy o)) (mon m)‖ ≤ ‖(R.Φ z) (mon (ins 𝐬 o + m))‖ -/ rcases (mon_add _ m).trans (a.mul .rfl) with e | e <;> simp [e]
  --> ⊢ ‖(R.Φ z) (mon (m + ins 𝐬 o))‖ ≤ …
  grw [R.Φ_mon (mom · |>.H0) (fun i a b => h.bdy i (by simpa [b] using on_iff.1 on' i a)) fun _ l => hH _ (on'.le l)]
  --> ⊢ (∑ T ∈ (sites (m + ins 𝐬 o)).powerset, have I := {i ∈ (legs (m + ins 𝐬 o)).toFinset.erase 𝐬 | i.at ∈ T}; R.nz (sites (m + ins 𝐬 o)) T * (‖(gauss (Ker.diag (-lam))) (mon (part I (m + ins 𝐬 o)))‖ * Ex R.all fun κ => H (cutAt κ) (rest I (m + ins 𝐬 o)))) ≤ …
  rw [Ex_sum]; simp only [Ex_lin, sites, b]
  have p0 (m) : 0 ≤ Ex R.all fun κ => H (cutAt κ) m := sum_nonneg fun _ _ => pos
  refine sum_le_inj (fun T => {i ∈ (legs m).toFinset | i.at ∈ T}) (image Leg.at) (fun T hT => ?_) fun _ _ => pos
  --> T : Finset Site;  hT : T ∈ (image Leg.at (legs m).toFinset).powerset  ⊢ (long)
  rw [mem_powerset] at hT; generalize hI : {i ∈ (legs m).toFinset | i.at ∈ T} = I
  --> hT : T ⊆ image Leg.at (legs m).toFinset;  I : Finset Leg;  hI : {i ∈ (legs m).toFinset | i.at ∈ T} = I
  --> ⊢ I ∈ (legs m).toFinset.powerset ∧ image Leg.at I = T ∧ R.nz (image Leg.at (legs m).toFinset) T * … ≤ ((∏ i ∈ I, (p i).g') * ∏ i ∈ (legs m).toFinset \ I, (p i).g) * (‖(gauss (Ker.diag (-lam))) (mon (part I m))‖ * Ex R.all fun x => H (cutAt x) (rest I m + ins 𝐬 o))
  have e : I.image Leg.at = T := by only hT hI; grind
  have l' : I ⊆ _ := hI ▸ filter_subset ..
  --> l' : I ⊆ (legs m).toFinset
  have this (v) (h : v ∈ ins 𝐬 o) : v.1 ∉ I := (on v h : v.1 = _) ▸ notMem_mono (l'.trans l) hs
  simp only [part, rest, Multiset.filter_add, Multiset.filter_eq_nil.2 this, Multiset.filter_eq_self.2 this, add_zero]
  --> ⊢ I ∈ (legs m).toFinset.powerset ∧ image Leg.at I = T ∧ … * (‖(gauss (Ker.diag (-lam))) (mon (Multiset.filter (fun x => x.1 ∈ I) m))‖ * Ex R.all fun κ => H (cutAt κ) (Multiset.filter (fun x => x.1 ∉ I) m + ins 𝐬 o)) ≤ … * (‖(gauss (Ker.diag (-lam))) (mon (Multiset.filter (fun x => x.1 ∈ I) m))‖ * Ex R.all fun x => H (cutAt x) (Multiset.filter (fun x => x.1 ∉ I) m + ins 𝐬 o))
  refine ⟨by simpa, e, mul_le_mul_of_nonneg_right ?_ pos⟩
  --> ⊢ R.nz (image Leg.at (legs m).toFinset) T ≤ (∏ i ∈ I, (p i).g') * ∏ i ∈ (legs m).toFinset \ I, (p i).g
  simp only [LP.g', prod_mul_distrib, mul_assoc, prod_sdiff l', mul_comm (∏ i ∈ I, (p i).g)]
  --> ⊢ R.nz (image Leg.at (legs m).toFinset) T ≤ (∏ x ∈ I, 0.9126 ^ (p x).n) * ∏ x ∈ (legs m).toFinset, (p x).g
  grw [Reg.nz, union_eq_left.2 hT, show R.ln = fun x => (R.blk x).1 from rfl, ← image_biUnion (t := Prod.fst), card_biUnion_le, ← prod_const, ← prod_const,
    ← prod_pow_eq_pow_sum, ← prod_mul_distrib, ← e, image_image]
  --> ⊢ (∏ _x ∈ image Leg.at I, 1 / 3) * ∏ x ∈ image (R.blk ∘ Leg.at) (legs m).toFinset, 3 / 4 * (4 / 3) ^ #x.1 ≤ …
  have sh (i) (hi : i ∈ J) : ∑ j ∈ J with j.at = i.at, (p j).n ≤ 12 := by
    simpa +contextual only [sum_filter, hp] using h.share i.at (by cases h.bdy i hi; /-> x✝ : Site;  d✝ : Fin 4;  hx✝ : x✝ ∈ R.R;  hd✝ : x✝ + dir d✝ ∉ R.R;  hi : Leg.site x✝ d✝ ∈ J  ⊢ (Leg.site x✝ d✝).at ∈ R.R -/ assumption)
  gcongr ?_ * ?_
  --> ⊢ ∏ _x ∈ image Leg.at I, 1 / 3 ≤ ∏ x ∈ I, 0.9126 ^ (p x).n
  · refine shares (l'.trans l) (by norm_num) fun i hi => ⟨pos, le_trans ?_ (pow_le_pow_of_le_one pos ?_ (sh i hi))⟩ <;> norm_num
  --> ⊢ ∏ x ∈ image (R.blk ∘ Leg.at) (legs m).toFinset, 3 / 4 * (4 / 3) ^ #x.1 ≤ ∏ x ∈ (legs m).toFinset, (p x).g
  · refine shares l (by norm_num) fun i hi => ⟨pos, ?_⟩
    --> i : Leg;  hi : i ∈ J
    --> ⊢ 3 / 4 * (4 / 3) ^ #((R.blk ∘ Leg.at) i).1 ≤ 0.9764 ^ ∑ j ∈ J with (R.blk ∘ Leg.at) j = (R.blk ∘ Leg.at) i, (p j).n'
    by_cases e : R.ln i.at = ∅
    --> e : R.ln i.at = ∅
    · refine le_trans ?_ (pow_le_pow_of_le_one pos ?_ (le_trans ?_ (sh i hi))); norm_num [Reg.blk, e]; /-> ⊢ 0.9764 ≤ 1 -/ norm_num
      --> ⊢ ∑ j ∈ J with (R.blk ∘ Leg.at) j = (R.blk ∘ Leg.at) i, (p j).n' ≤ ∑ j ∈ J with j.at = i.at, (p j).n
      exact (sum_le_sum fun j _ => (ok j).n).trans <| sum_le_sum_of_subset <| monotone_filter_right _ <| by simp +contextual [Reg.blk, e]
    --> e : ¬R.ln i.at = ∅
    simp only [Reg.blk, Function.comp]
    --> ⊢ 3 / 4 * (4 / 3) ^ #(R.ln i.at) ≤ 0.9764 ^ ∑ j ∈ J with (R.ln j.at, if R.ln j.at = ∅ then j.at else 0) = (R.ln i.at, if R.ln i.at = ∅ then i.at else 0), (p j).n'
    grw [((h.ln i hi).resolve_left e).1, sum_eq_zero fun j hj => by have := h.ln j; only hj this e hp; grind] <;> norm_num
  --> ⊢ 1 ≤ 4 / 3
  norm_num

end
end RW
end
section -- T.Net
skip_all "AddLECancellable.add_add_tsub_cancel AddLECancellable.add_tsub_cancel_left AddLECancellable.add_tsub_cancel_right AffineBasis.linear_combination_coord_eq_self AffineBasis.sum_coord_apply_eq_one BooleanRing.mul_add_mul CharP.cast_eq_zero Complex.norm_ofNat Complex.re_ofNat EmbeddingLike.apply_eq_iff_eq EmbeddingLike.map_eq_one_iff EuclideanDomain.div_self Filter.tendsto_comp_inv_atTop_iff Filter.tendsto_comp_neg_atTop_iff Finset.biUnion_op_smul_finset Finset.biUnion_op_vadd_finset Finset.biUnion_smul_finset Finset.biUnion_vadd_finset Finset.diag_mem_sym2_mem_iff Finset.filter_const Fi … (22967 more characters)



/-! The network of sites with truncated bonds, and its limit. -/
namespace RW
noncomputable section
setup
open Topology
open Filter (Tendsto atTop)

variable {i j : Leg} {μ : Cp} {f g : 𝒜} {n : ℕ} {S : Set Leg} {J : Finset Leg} {r : ℝ} {R ω : Finset Site} {x : Site}

lemma sum_geom_mon (J : Finset Leg) (a : 0 ≤ r) (b : r < 1) : Summable fun m : {m // On J m} => r ^ m.1.card := by
  refine summable_of_sum_le (c := ∏ _ : J ×ˢ (univ : Finset Cp), ∑' k, r ^ k) (fun _ => pow_nonneg a _) fun D => ?_
  --> D : Finset { m // On (↑J) m }  ⊢ ∑ x ∈ D, r ^ Multiset.card ↑x ≤ ∏ x, ∑' (k : ℕ), r ^ k
  grw [← prod_le_prod (fun _ _ => pos) fun (v : J ×ˢ univ) _ =>
    (summable_geometric_of_lt_one a b).sum_le_tsum (D.image (·.1.count v.1)) fun _ _ => pos, prod_univ_sum]
  --> ⊢ ∑ x ∈ D, r ^ Multiset.card ↑x ≤ ∑ x ∈ Fintype.piFinset fun i => image (fun x => Multiset.count ↑i ↑x) D, ∏ i, r ^ x i
  refine le_trans ?_ (sum_le_sum_of_subset_of_nonneg (s := D.image fun m v => m.1.count v.1)
      (image_subset_iff.2 fun _ h => Fintype.mem_piFinset.2 fun _ => mem_image_of_mem _ h) fun _ _ _ => pos)
  --> ⊢ ∑ x ∈ D, r ^ Multiset.card ↑x ≤ ∑ i ∈ image (fun m v => Multiset.count ↑v ↑m) D, ∏ i_1, r ^ i i_1
  rw [sum_image]
  --> ⊢ ∑ x ∈ D, r ^ Multiset.card ↑x ≤ ∑ x ∈ D, ∏ i, r ^ (fun v => Multiset.count ↑v ↑x) i
  · gcongr with m
    --> m : { m // On (↑J) m };  a✝ : m ∈ D
    --> ⊢ r ^ Multiset.card ↑m ≤ ∏ i, r ^ (fun v => Multiset.count ↑v ↑m) i
    rw [prod_pow_eq_pow_sum, sum_coe_sort _ m.1.count, Multiset.sum_count_eq_card fun v h => by simpa using m.2 v h]
  --> ⊢ Set.InjOn (fun m v => Multiset.count ↑v ↑m) ↑D
  · intro ⟨m, a⟩ _ ⟨m', b⟩ _ e; ext v
    --> m : Mon;  a : On (↑J) m;  a✝¹ : ⟨m, a⟩ ∈ ↑D;  m' : Mon;  b : On (↑J) m';  a✝ : ⟨m', b⟩ ∈ ↑D
    --> e : (fun m v => Multiset.count ↑v ↑m) ⟨m, a⟩ = (fun m v => Multiset.count ↑v ↑m) ⟨m', b⟩;  v : Var
    --> ⊢ Multiset.count v ↑⟨m, a⟩ = Multiset.count v ↑⟨m', b⟩
    by_cases h : v.1 ∈ J
    --> h : v.1 ∈ J
    exacts [congr_fun e ⟨v, by simpa⟩, by simp [mt (a v) h, mt (b v) h]]

def Small (S : Set Leg) : Submodule ℂ (ℕ → 𝒜 →ₗ[ℂ] ℂ) where
  carrier := {Λ | ∀ o, ∃ ε : ℕ → ℝ, Tendsto ε atTop (𝓝 0) ∧ ∀ n, Du S (fun _ => 1) (Λ n ∘ₗ srcDeg o) (ε n)}
  zero_mem' _ := ⟨_, tendsto_const_nhds, by simp [Du]⟩
  add_mem' a b o := let ⟨_, a, c⟩ := a o; let ⟨_, b, d⟩ := b o
    ⟨_, add_zero (0 : ℝ) ▸ a.add b, fun n => ⟨add_nonneg (c n).1 (d n).1, fun f h =>
      (norm_add_le_of_le ((c n).2 f h) ((d n).2 f h)).trans (add_mul ..).ge⟩⟩
  smul_mem' z _ a o := let ⟨_, a, c⟩ := a o
    ⟨_, mul_zero ‖z‖ ▸ a.const_mul ‖z‖, fun n => ⟨mul_nonneg pos (c n).1, fun f h => by grw [mul_assoc, ← (c n).2 f h]; /-> ⊢ ‖((z • x✝) n ∘ₗ srcDeg o) f‖ ≤ ‖z‖ * ‖(x✝ n ∘ₗ srcDeg o) f‖ -/ simp⟩⟩

lemma small_of {Λ : ℕ → 𝒜 →ₗ[ℂ] ℂ} (C : ℕ → ℝ) (a : 0 ≤ r) (b : r < 1) (h : ∀ m, On J m → Tendsto (Λ · (em m)) atTop (𝓝 0))
    (l : ∀ n m, On J m → ‖Λ n (em m)‖ ≤ C ((legs m).count 𝐬) * r ^ m.card) : Λ ∈ Small J := fun o => by
  --> ⊢ ∃ ε, Tendsto ε atTop (𝓝 0) ∧ ∀ (n : ℕ), Du (↑J) (fun x => 1) (Λ n ∘ₗ srcDeg o) (ε n)
  have s := (sum_geom_mon (r := r ^ 2) J pos (by nlinarith)).mul_left (C o ^ 2)
  --> s : Summable fun i => C o ^ 2 * (r ^ 2) ^ Multiset.card ↑i
  have e (n) (m : {m // On J m}) : ‖‖Λ n (srcDeg o (em m))‖ ^ 2‖ ≤ C o ^ 2 * (r ^ 2) ^ m.1.card := by
    rw [pow_right_comm, ← mul_pow]; simp [srcDeg]; grw [l n m m.2]; /-> ⊢ (|if Multiset.count 𝐬 (legs ↑m) = o then 1 else 0| * (C (Multiset.count 𝐬 (legs ↑m)) * r ^ Multiset.card ↑m)) ^ 2 ≤ (C o * r ^ Multiset.card ↑m) ^ 2 -/ split <;> simp [*]
  have := (tendsto_tsum_of_dominated_convergence (𝓕 := atTop) (g := fun _ => 0) s
    (fun m => by simpa [srcDeg] using ((h m m.2).norm.const_mul _).pow 2) (.of_forall e)).sqrt
  --> this : Tendsto (fun x => √(∑' (k : { m // On (↑J) m }), ‖(Λ x) ((srcDeg o) (em ↑k))‖ ^ 2)) atTop (𝓝 √(∑' (k : { m // On (↑J) m }), 0))
  rw [tsum_zero, Real.sqrt_zero] at this
  --> this : Tendsto (fun x => √(∑' (k : { m // On (↑J) m }), ‖(Λ x) ((srcDeg o) (em ↑k))‖ ^ 2)) atTop (𝓝 0)
  refine ⟨_, this, fun n => .of_sum (‖Λ n <| srcDeg o <| em ·‖ ^ 2) pos (by simp) (by simp) fun D hD => ?_⟩
  --> n : ℕ;  D : Finset Mon;  hD : ∀ m ∈ D, On (↑J) m
  --> ⊢ ∑ m ∈ D, ‖(Λ n) ((srcDeg o) (em m))‖ ^ 2 ≤ √(∑' (k : { m // On (↑J) m }), ‖(Λ n) ((srcDeg o) (em ↑k))‖ ^ 2) ^ 2
  classical
  grw [Real.sq_sqrt pos, ← sum_subtype_of_mem _ hD]
  --> ⊢ ∑ x ∈ Finset.subtype (On ↑J) D, ‖(Λ n) ((srcDeg o) (em ↑x))‖ ^ 2 ≤ ∑' (k : { m // On (↑J) m }), ‖(Λ n) ((srcDeg o) (em ↑k))‖ ^ 2
  exact (s.of_norm_bounded (e n)).sum_le_tsum _ (by simp)

abbrev Edge := Site × Fin 4
def edges (R : Finset Site) : Finset Edge := {p ∈ R ×ˢ {0, 1} | p.1 + dir p.2 ∈ R}
abbrev e0 (p : Edge) := Leg.site p.1 p.2
abbrev e1 (p : Edge) := Leg.site (p.1 + dir p.2) (p.2 + 2)
def ends (I : Finset Edge) := I.biUnion fun p => {e0 p, e1 p}
def bonds (n : ℕ) (I : Finset Edge) := ∏ p ∈ I, bond n (e0 p) (e1 p)
variable {I : Finset Edge}

@[to_additive] lemma prod_edges {M} [CommMonoid M] (f : Site → Fin 4 → M) :
    ∏ p ∈ edges R, f p.1 p.2 * f (p.1 + dir p.2) (p.2 + 2) = ∏ x ∈ R, ∏ d, if x + dir d ∈ R then f x d else 1 := by
  have this (d) : ∏ x ∈ R with x + dir d ∈ R, f (x + dir d) (d + 2) = ∏ x ∈ R with x + dir (d + 2) ∈ R, f x (d + 2) :=
    prod_equiv (.addRight (dir d)) (by simp [and_comm]) (by simp)
  rw [edges, prod_filter, prod_product_right, prod_comm (s := R)]
  --> ⊢ (∏ y ∈ {0, 1}, ∏ x ∈ R, if (x, y).1 + dir (x, y).2 ∈ R then f (x, y).1 (x, y).2 * f ((x, y).1 + dir (x, y).2) ((x, y).2 + 2) else 1) = ∏ y, ∏ x ∈ R, if x + dir y ∈ R then f x y else 1
  simp only [← prod_filter, prod_mul_distrib, this]
  --> ⊢ (∏ x ∈ {0, 1}, ∏ x_1 ∈ R with x_1 + dir x ∈ R, f x_1 x) * ∏ x ∈ {0, 1}, ∏ x_1 ∈ R with x_1 + dir (x + 2) ∈ R, f x_1 (x + 2) = ∏ x, ∏ x_1 ∈ R with x_1 + dir x ∈ R, f x_1 x
  rw [Fin.prod_univ_four, prod_pair (by decide), prod_pair (by decide), ← mul_assoc]; /-> ⊢ (((∏ x ∈ R with x + dir 0 ∈ R, f x 0) * ∏ x ∈ R with x + dir 1 ∈ R, f x 1) * ∏ x ∈ R with x + dir (0 + 2) ∈ R, f x (0 + 2)) * ∏ x ∈ R with x + dir (1 + 2) ∈ R, f x (1 + 2) = (((∏ x ∈ R with x + dir 0 ∈ R, f x 0) * ∏ x ∈ R with x + dir 1 ∈ R, f x 1) * ∏ x ∈ R with x + dir 2 ∈ R, f x 2) * ∏ x ∈ R with x + dir 3 ∈ R, f x 3 -/ rfl

lemma bonds_mem : (bonds n I).1 ∈ Sup (ends I) := prod_induction _ (fun f : Invt => f.1 ∈ Sup (ends I))
  (fun _ _ => mul_mem) (one_mem _) fun p h => bond_mem (mem_biUnion.2 ⟨p, h, by simp⟩) (mem_biUnion.2 ⟨p, h, by simp⟩)

def damp (r σ : ℝ) := dg fun l => r ^ l.card * σ ^ l.count 𝐬
lemma damp_mul {σ} : damp r σ (f * g) = damp r σ f * damp r σ g := dg_mul (Sup.univ f) (Sup.univ g) fun _ _ _ _ => by simp; /-> ⊢ r ^ (x✝³.card + x✝².card) * σ ^ (Multiset.count 𝐬 x✝³ + Multiset.count 𝐬 x✝²) = r ^ x✝³.card * σ ^ Multiset.count 𝐬 x✝³ * (r ^ x✝².card * σ ^ Multiset.count 𝐬 x✝²) -/ ring
lemma norm_damp {σ T} (h : Disjoint S T) (a : f ∈ Sup S) (b : g ∈ Sup T) : ‖damp r σ (f * g)‖ = ‖damp r σ f‖ * ‖damp r σ g‖ := by
  rw [damp_mul]; /-> ⊢ ‖(damp r σ) f * (damp r σ) g‖ = ‖(damp r σ) f‖ * ‖(damp r σ) g‖ -/ exact norm_mul_eq h (Sup.dg a) (Sup.dg b)

lemma bonds_lim (σ) (a : 0 ≤ r) (b : r < 1) (hI : ∀ p ∈ I, p.2 < 2) : (∃ C, ∀ n, ‖damp r σ (bonds n I)‖ ≤ C) ∧ ∀ κ μ,
    Tendsto (fun n => damp r σ (dv κ μ (bonds n I) - (∑ p ∈ I, (κ (e0 p) • y (e1 p) μ + κ (e1 p) • y (e0 p) μ)) * bonds n I))
      atTop (𝓝 0) := by
  induction I using cons_induction with
  --> hI : ∀ p ∈ ∅, p.2 < 2
  --> ⊢ (∃ C, ∀ (n : ℕ), ‖(damp r σ) ↑(bonds n ∅)‖ ≤ C) ∧ ∀ (κ : Leg → ℂ) (μ : Cp), Tendsto (fun n => (damp r σ) ((dv κ μ) ↑(bonds n ∅) - (∑ p ∈ ∅, …) * ↑(bonds n ∅))) atTop (𝓝 0)
  | empty => simp [bonds, damp]; /-> ⊢ ∃ C, 1 ≤ C -/ use 1
  | cons p I hp ih =>
  --> p : Edge;  hp : p ∉ I
  --> ih : (∀ p ∈ I, p.2 < 2) → (∃ C, ∀ (n : ℕ), ‖(damp r σ) ↑(bonds n I)‖ ≤ C) ∧ ∀ (κ : Leg → ℂ) (μ : Cp), Tendsto (fun n => (damp r σ) ((dv κ μ) ↑(bonds n I) - (∑ p ∈ I, (κ (e0 p) • y (e1 p) μ + κ (e1 p) • y (e0 p) μ)) * ↑(bonds n I))) atTop (𝓝 0)
  --> hI : ∀ p_1 ∈ cons p I hp, p_1.2 < 2
  --> ⊢ (∃ C, ∀ (n : ℕ), ‖(damp r σ) ↑(bonds n (cons p I hp))‖ ≤ C) ∧ ∀ (κ : Leg → ℂ) (μ : Cp), Tendsto (fun n => (damp r σ) ((dv κ μ) ↑(bonds n (cons p I hp)) - (∑ p ∈ cons p I hp, …) * ↑(bonds n (cons p I hp)))) atTop (𝓝 0)
  rw [forall_mem_cons] at hI
  --> hI : p.2 < 2 ∧ ∀ x ∈ I, x.2 < 2
  obtain ⟨⟨C, hC⟩, ih⟩ := ih hI.2
  --> ih : ∀ (κ : Leg → ℂ) (μ : Cp), Tendsto (fun n => (damp r σ) ((dv κ μ) ↑(bonds n I) - (∑ p ∈ I, (κ (e0 p) • y (e1 p) μ + κ (e1 p) • y (e0 p) μ)) * ↑(bonds n I))) atTop (𝓝 0)
  --> C : ℝ;  hC : ∀ (n : ℕ), ‖(damp r σ) ↑(bonds n I)‖ ≤ C
  have dj : Disjoint {e0 p, e1 p} (ends I : Set Leg) := Set.disjoint_right.2 fun i h => by
    --> i : Leg;  h : i ∈ ↑(ends I)  ⊢ i ∉ {e0 p, e1 p}
    obtain ⟨q, a, b⟩ := mem_biUnion.1 h; have := hI.2 q a
    --> q : Edge;  a : q ∈ I;  b : i ∈ {e0 q, e1 q};  this : q.2 < 2
    have k := (by decide : ∀ a b : Fin 4, a < 2 → b < 2 → b ≠ a + 2 ∧ b + 2 ≠ a) _ _ hI.1 this
    --> k : q.2 ≠ p.2 + 2 ∧ q.2 + 2 ≠ p.2
    have := Prod.ext_iff.not.1 (ne_of_mem_of_not_mem a hp)
    --> this : ¬(q.1 = p.1 ∧ q.2 = p.2)
    simp at b; /-> b : i = e0 q ∨ i = e1 q -/ obtain rfl | rfl := b <;> simp [k] <;> exact fun a b => this ⟨by simpa [b] using a, b⟩
  have s : Summable fun k : ℕ => (r ^ 2) ^ k * (4 * (k + 1) ^ 3) := by
    have this (k) := summable_pow_mul_geometric_of_norm_lt_one k (r := r ^ 2) (by simpa [abs_of_nonneg a])
    --> this : ∀ (k : ℕ), Summable fun n => ↑n ^ k * (r ^ 2) ^ n
    exact (((((this 1).add (this 2)).mul_left 3).add ((this 0).add (this 3))).mul_left 4).congr fun _ => by ring
  have top {i j f} (k) (h : i = e0 p ∧ j = e1 p ∨ i = e1 p ∧ j = e0 p) (e : f = 1 ∨ ∃ μ, f = y i μ) :
      ‖damp r σ (f * dp (dot i j) k)‖ ≤ (r ^ 2) ^ k * (4 * (k + 1) ^ 3) := by
    have h : i ≠ j ∧ 𝐬 ≠ i ∧ 𝐬 ≠ j := by rcases h with h | h <;> simp [h]
    have : damp r σ (dot i j ^ k) = (r ^ 2 : ℂ) ^ k • dot i j ^ k := by
      induction k with
      --> ⊢ (damp r σ) (dot i j ^ 0) = (↑r ^ 2) ^ 0 • dot i j ^ 0
      | zero => simp [damp]
      --> ih : (damp r σ) (dot i j ^ k) = (↑r ^ 2) ^ k • dot i j ^ k
      --> ⊢ (damp r σ) (dot i j ^ (k + 1)) = (↑r ^ 2) ^ (k + 1) • dot i j ^ (k + 1)
      | succ k ih => rw [pow_succ, damp_mul, ih, pow_succ _ k, mul_smul_mul_comm]; /-> ⊢ (↑r ^ 2) ^ k • dot i j ^ k * (damp r σ) (dot i j) = (↑r ^ 2) ^ k • dot i j ^ k * ↑r ^ 2 • dot i j -/ simp [damp, dot, h, sq, smul_sub]
    rw [damp_mul, dp, map_smul, this, smul_comm, ← dp, mul_smul_comm, norm_smul]
    --> ⊢ ‖(↑r ^ 2) ^ k‖ * ‖(damp r σ) f * dp (dot i j) k‖ ≤ (r ^ 2) ^ k * (4 * (↑k + 1) ^ 3)
    gcongr; /-> ⊢ ‖(↑r ^ 2) ^ k‖ ≤ (r ^ 2) ^ k -/ simp
    --> ⊢ ‖(damp r σ) f * dp (dot i j) k‖ ≤ 4 * (↑k + 1) ^ 3
    refine norm_dp h.1 (Sup.dg ?_) fun m => ?_ <;> obtain rfl | ⟨μ, rfl⟩ := e <;> simp [y_mem, damp, h]
    --> m : Mo;  μ : Cp  ⊢ |r| * ‖y i μ * mo i m‖ ≤ ↑(deg m) + 1
    grw [norm_y_mo, abs_of_nonneg a, b.le, one_mul]
  have bd (n) : ‖damp r σ (bond n (e0 p) (e1 p))‖ ≤ _ := le_trans (by
    --> n : ℕ  ⊢ ‖(damp r σ) ↑(bond n (e0 p) (e1 p))‖ ≤ ∑ i ∈ range (n + 1), (r ^ 2) ^ i * (4 * (↑i + 1) ^ 3)
    rw [bond, map_sum]; /-> ⊢ ‖∑ x ∈ range (n + 1), (damp r σ) (dp (dot (e0 p) (e1 p)) x)‖ ≤ … -/ exact norm_sum_le_of_le _ fun k _ => by simpa using top k (.inl ⟨rfl, rfl⟩) (.inl rfl))
    (s.sum_le_tsum (range (n + 1)) fun _ _ => pos)
  --> bd : ∀ (n : ℕ), ‖(damp r σ) ↑(bond n (e0 p) (e1 p))‖ ≤ ∑' (i : ℕ), (r ^ 2) ^ i * (4 * (↑i + 1) ^ 3)
  have m {n} : (bond n (e0 p) (e1 p)).1 ∈ Sup {e0 p, e1 p} := by simp [bond_mem]
  have e (n) : (bonds n (cons p I hp)).1 = bond n (e0 p) (e1 p) * bonds n I := congrArg Subtype.val (prod_cons hp)
  simp only [e]
  --> ⊢ (∃ C, ∀ (n : ℕ), ‖(damp r σ) (↑(bond n (e0 p) (e1 p)) * ↑(bonds n I))‖ ≤ C) ∧ ∀ (κ : Leg → ℂ) (μ : Cp), Tendsto (fun n => (damp r σ) ((dv κ μ) (↑(bond n (e0 p) (e1 p)) * ↑(bonds n I)) - … * (↑(bond n (e0 p) (e1 p)) * ↑(bonds n I)))) atTop (𝓝 0)
  refine ⟨⟨_, fun n => by grw [norm_damp dj m bonds_mem, hC, bd]; exact (norm_nonneg _).trans (hC 0)⟩, fun κ μ => ?_⟩
  --> κ : Leg → ℂ;  μ : Cp
  have t (i j) (h : i = e0 p ∧ j = e1 p ∨ i = e1 p ∧ j = e0 p) :
      Tendsto (fun n => damp r σ (y i μ * dp (dot i j) n * bonds n I)) atTop (𝓝 0) := by
    refine squeeze_zero_norm (fun n => ?_) (zero_mul C ▸ s.tendsto_atTop_zero.mul_const C)
    --> n : ℕ  ⊢ ‖(damp r σ) (y i μ * dp (dot i j) n * ↑(bonds n I))‖ ≤ (r ^ 2) ^ n * (4 * (↑n + 1) ^ 3) * C
    grw [norm_damp dj _ bonds_mem, top n h (.inr ⟨μ, rfl⟩), hC]
    --> ⊢ y i μ * dp (dot i j) n ∈ Sup {e0 p, e1 p}
    only h; cases h <;> mem [dp, dot, y_mem, Set.mem_insert, Set.mem_insert_of_mem, Set.mem_singleton]
  replace ih := ih κ μ
  --> ih : Tendsto (fun n => (damp r σ) ((dv κ μ) ↑(bonds n I) - (∑ p ∈ I, (κ (e0 p) • y (e1 p) μ + κ (e1 p) • y (e0 p) μ)) * ↑(bonds n I))) atTop (𝓝 0)
  simp only [sum_cons]
  --> ⊢ Tendsto (fun n => (damp r σ) (… - (κ (e0 p) • y (e1 p) μ + κ (e1 p) • y (e0 p) μ + ∑ p ∈ I, …) * …)) atTop (𝓝 0)
  have m' : ∑ p ∈ I, (κ (e0 p) • y (e1 p) μ + κ (e1 p) • y (e0 p) μ) ∈ Sup (ends I) := sum_mem fun p h => by
    --> hp : p✝ ∉ I;  hI : p✝.2 < 2 ∧ ∀ x ∈ I, x.2 < 2;  dj : Disjoint {e0 p✝, e1 p✝} ↑(ends I)
    --> top : ∀ {i j : Leg} {f : 𝒜} (k : ℕ), i = e0 p✝ ∧ j = e1 p✝ ∨ i = e1 p✝ ∧ j = e0 p✝ → …
    --> bd : ∀ (n : ℕ), ‖(damp r σ) ↑(bond n (e0 p✝) (e1 p✝))‖ ≤ ∑' (i : ℕ), (r ^ 2) ^ i * (4 * (↑i + 1) ^ 3)
    --> m : ∀ {n : ℕ}, ↑(bond n (e0 p✝) (e1 p✝)) ∈ Sup {e0 p✝, e1 p✝}
    --> e : ∀ (n : ℕ), ↑(bonds n (cons p✝ I hp)) = ↑(bond n (e0 p✝) (e1 p✝)) * ↑(bonds n I)
    --> t : ∀ (i j : Leg), i = e0 p✝ ∧ j = e1 p✝ ∨ i = e1 p✝ ∧ j = e0 p✝ → …;  h : p ∈ I
    --> ⊢ κ (e0 p) • y (e1 p) μ + κ (e1 p) • y (e0 p) μ ∈ Sup ↑(ends I)
    apply add_mem <;> exact Subalgebra.smul_mem _ (y_mem (mem_biUnion.2 ⟨p, h, by simp⟩)) _
  generalize ∑ p ∈ I, (_ : 𝒜) = L at *
  --> L : 𝒜;  ih : Tendsto (fun n => (damp r σ) ((dv κ μ) ↑(bonds n I) - L * ↑(bonds n I))) atTop (𝓝 0)
  --> m' : L ∈ Sup ↑(ends I)  ⊢ Tendsto (fun n => (damp r σ) (… - (… + L) * …)) atTop (𝓝 0)
  have u : Tendsto (fun n => damp r σ (bond n (e0 p) (e1 p) * (dv κ μ (bonds n I) - L * bonds n I))) atTop (𝓝 0) :=
    squeeze_zero_norm (fun n => by grw [norm_damp dj m (by mem [Sup.dv, bonds_mem]), bd]) (by simpa using ih.norm.const_mul _)
  convert (u.sub ((t _ _ (.inl ⟨rfl, rfl⟩)).const_smul (κ (e1 p)))).sub ((t _ _ (.inr ⟨rfl, rfl⟩)).const_smul (κ (e0 p))) using 2
  --> x✝ : ℕ
  --> ⊢ (damp r σ) ((dv κ μ) (↑(bond x✝ (e0 p) (e1 p)) * ↑(bonds x✝ I)) - … * (↑(bond x✝ (e0 p) (e1 p)) * ↑(bonds x✝ I))) = (damp r σ) (↑(bond x✝ (e0 p) (e1 p)) * ((dv κ μ) ↑(bonds x✝ I) - L * ↑(bonds x✝ I))) - κ (e1 p) • (damp r σ) (y (e0 p) μ * dp (dot (e0 p) (e1 p)) x✝ * ↑(bonds x✝ I)) - κ (e0 p) • (damp r σ) (y (e1 p) μ * dp (dot (e1 p) (e0 p)) x✝ * ↑(bonds x✝ I))
  · simp [dv_bond, mul_add, add_mul, mul_sub, sub_mul, mul_assoc, dot_comm (i := e1 p),
      Commute.left_comm (comm_of_even (par_inv _) L)]; module
  --> ⊢ 0 = 0 - κ (e1 p) • 0 - κ (e0 p) • 0
  · simp

lemma gauss_lim {K L : Ker} {σ C} (a : 0 ≤ r) (b : r < 1) (hI : ∀ p ∈ I, p.2 < 2) (dj : Disjoint (ends I) J)
    (tame : ∀ f ∈ Sup ↑(ends I ∪ J), ‖gauss K f‖ ≤ C * ‖damp r σ f‖)
    (h : ∀ v ∈ J, ∃ κ, K v + ∑ p ∈ I, (κ (e0 p) • K (e1 p) + κ (e1 p) • K (e0 p)) = κ ∧ ∀ j ∈ J, κ j = L v j)
    {m} (hm : On J m) : Tendsto (fun n => gauss K (bonds n I * mon m)) atTop (𝓝 (gauss L (mon m))) := by
  induction m using WellFoundedLT.induction with | _ m ih
  --> ih : ∀ y < m, On (↑J) y → Tendsto (fun n => (gauss K) (↑(bonds n I) * mon y)) atTop (𝓝 ((gauss L) (mon y)))
  cases m using Multiset.induction with
  | empty =>
    --> ih : ∀ y < 0, On (↑J) y → Tendsto (fun n => (gauss K) (↑(bonds n I) * mon y)) atTop (𝓝 ((gauss L) (mon y)))
    --> hm : On (↑J) 0  ⊢ Tendsto (fun n => (gauss K) (↑(bonds n I) * mon 0)) atTop (𝓝 ((gauss L) (mon 0)))
    have this (n) : ct (bonds n I) = 1 := prod_induction _ (fun f : Invt => ct f = 1) (by simp +contextual) (by simp) (by simp)
    simp [Closed.local (fun k _ => gauss_op k) (op_inv ..), this]
  | cons v m =>
  --> v : Var;  m : Multiset Var
  --> ih : ∀ y < v ::ₘ m, On (↑J) y → Tendsto (fun n => (gauss K) (↑(bonds n I) * mon y)) atTop (𝓝 ((gauss L) (mon y)))
  --> hm : On (↑J) (v ::ₘ m)
  --> a✝ : v ::ₘ m = m → Tendsto (fun n => (gauss K) (↑(bonds n I) * mon (v ::ₘ m))) atTop (𝓝 ((gauss L) (mon (v ::ₘ m))))
  --> ⊢ Tendsto (fun n => (gauss K) (↑(bonds n I) * mon (v ::ₘ m))) atTop (𝓝 ((gauss L) (mon (v ::ₘ m))))
  obtain ⟨hv, hm⟩ := on_cons.1 hm
  --> hv : v.1 ∈ ↑J;  hm : On (↑J) m
  obtain ⟨κ, e, e'⟩ := h _ hv
  --> κ : Leg → ℂ;  e : K.k v.1 + ∑ p ∈ I, (κ (e0 p) • K.k (e1 p) + κ (e1 p) • K.k (e0 p)) = κ
  --> e' : ∀ j ∈ J, κ j = L.k v.1 j
  obtain ⟨u, -, q⟩ := (mon_cons v m).smul
  --> u : ℂ;  q : mon (v ::ₘ m) = u • (y v.1 v.2 * mon m)
  simp only [q, mul_smul_comm, map_smul]; apply Tendsto.const_smul
  --> ⊢ Tendsto (fun x => (gauss K) (↑(bonds x I) * (y v.1 v.2 * mon m))) atTop (𝓝 ((gauss L) (y v.1 v.2 * mon m)))
  have t : Tendsto (fun n => gauss K (bonds n I * dv κ v.2 (mon m))) atTop (𝓝 (gauss L (y v.1 v.2 * mon m))) := by
    choose c _ q using pd_mon m
    --> c : Leg → Cp → ℂ;  h✝ : ∀ (i : Leg) (μ : Cp), ‖c i μ‖ ≤ ↑(Multiset.count (i, μ) m)
    --> q : ∀ (i : Leg) (μ : Cp), (pd i μ) (mon m) = c i μ • mon (m.erase (i, μ))
    simp only [gauss_y, ← dv_congr hm.mem e', dv_eq_sum hm.mem κ, mul_sum, map_sum, q, mul_smul_comm, map_smul]
    --> ⊢ Tendsto (fun n => ∑ x ∈ J, (v.2.eta * κ x) • c x v.2.bar • (gauss K) (↑(bonds n I) * mon (m.erase (x, v.2.bar)))) atTop (𝓝 (∑ x ∈ J, (v.2.eta * κ x) • c x v.2.bar • (gauss L) (mon (m.erase (x, v.2.bar)))))
    exact tendsto_finsetSum _ fun j _ => ((ih _ ((m.erase_le _).trans_lt (m.lt_cons_self _)) hm.erase).const_smul _).const_smul _
  have u := ((bonds_lim σ a b hI).2 κ v.2).norm
  --> q : mon (v ::ₘ m) = u✝ • (y v.1 v.2 * mon m)
  --> u : Tendsto (fun x => ‖(damp r σ) ((dv κ v.2) ↑(bonds x I) - (∑ p ∈ I, (κ (e0 p) • y (e1 p) v.2 + κ (e1 p) • y (e0 p) v.2)) * ↑(bonds x I))‖) atTop (𝓝 ‖0‖)
  have m' : ∑ p ∈ I, (κ (e0 p) • y (e1 p) v.2 + κ (e1 p) • y (e0 p) v.2) ∈ Sup (ends I) := sum_mem fun p h => by
    --> p : Edge;  h : p ∈ I  ⊢ κ (e0 p) • y (e1 p) v.2 + κ (e1 p) • y (e0 p) v.2 ∈ Sup ↑(ends I)
    apply add_mem <;> exact Subalgebra.smul_mem _ (y_mem (mem_biUnion.2 ⟨p, h, by simp⟩)) _
  generalize q : ∑ p ∈ I, (_ : 𝒜) = F at m' u
  --> F : 𝒜;  q : ∑ p ∈ I, (κ (e0 p) • y (e1 p) v.2 + κ (e1 p) • y (e0 p) v.2) = F;  m' : F ∈ Sup ↑(ends I)
  --> u : Tendsto (fun x => ‖(damp r σ) ((dv κ v.2) ↑(bonds x I) - F * ↑(bonds x I))‖) atTop (𝓝 ‖0‖)
  have e (f) : gauss K (y v.1 v.2 * f) = gauss K (dv κ v.2 f) - gauss K (F * f) := by
    rw [← e]; /-> ⊢ (gauss K) (y v.1 v.2 * f) = (gauss K) ((dv (K.k v.1 + ∑ p ∈ I, (κ (e0 p) • K.k (e1 p) + κ (e1 p) • K.k (e0 p))) v.2) f) - (gauss K) (F * f) -/ simp [← q, sum_mul, add_mul, gauss_y, dv_add, dv_sum, dv_smul]
  have u : Tendsto (fun n => gauss K ((dv κ v.2 (bonds n I) - F * bonds n I) * mon m)) atTop (𝓝 0) :=
    have this {n} : dv κ v.2 (bonds n I) - F * bonds n I ∈ _ := sub_mem (Sup.dv bonds_mem) (mul_mem m' bonds_mem)
    squeeze_zero_norm (fun n => by
      --> this : ∀ {n : ℕ}, (dv κ v.2) ↑(bonds n I) - F * ↑(bonds n I) ∈ Sup ↑(ends I);  n : ℕ
      --> ⊢ ‖(gauss K) (((dv κ v.2) ↑(bonds n I) - F * ↑(bonds n I)) * mon m)‖ ≤ ?m.566 this n
      grw [tame _ (mul_mem (Sup.mono this (by simp)) (Sup.mono hm.mem (by simp))), norm_damp (disjoint_coe.2 dj) this hm.mem])
      (by simpa using (u.mul_const _).const_mul _)
  refine (add_zero (gauss L _) ▸ t.add u).congr fun n => ?_
  --> n : ℕ
  --> ⊢ (gauss K) (↑(bonds n I) * (dv κ v.2) (mon m)) + (gauss K) (((dv κ v.2) ↑(bonds n I) - F * ↑(bonds n I)) * mon m) = (gauss K) (↑(bonds n I) * (y v.1 v.2 * mon m))
  rw [Commute.left_comm (comm_of_even (par_inv _) _), e]; simp [sub_mul, mul_assoc]; /-> ⊢ … + ((gauss K) ((dv κ v.2) ↑(bonds n I) * mon m) - (gauss K) (F * (↑(bonds n I) * mon m))) = (gauss K) ((dv κ v.2) ↑(bonds n I) * mon m) + (gauss K) (↑(bonds n I) * (dv κ v.2) (mon m)) - (gauss K) (F * (↑(bonds n I) * mon m)) -/ abel

def Leg.noise : Leg → ℝ | site .. => lam | phi _ | aux _ => 0
simp_eqns Leg.noise
@[simps] def Ker.real (k : Leg → Leg → ℝ) (h : ∀ i j, k i j = k j i := by only; grind) : Ker := ⟨(k · ·), fun _ _ => by rw [h]⟩
/-- Independent sites, of which `ω` are open. -/
def Kω (ω : Finset Site) := Ker.real fun i j => (if i.at = j.at ∧ i.at ∈ ω then ka else 0) - if i = j then i.noise else 0
def ks (ω : Finset Site) (i j : Leg) := ka * ∑ x ∈ ω, prof i x * prof j x - if i = j then i.noise else 0
def Ks (ω) := Ker.real (ks ω) (by simp +contextual [ks, mul_comm, eq_comm])
def Kss (c : ℝ) := Ker.real fun i j => if i = 𝐬 ∧ j = 𝐬 then c else 0
def K1 (R ω) := KK R ω R + Kss (al * GG R ω 𝐬 𝐬)
def allLegs (R : Finset Site) := insert 𝐬 ((R ×ˢ univ).image e0)

lemma sub_allLegs (hJ : ∀ i ∈ J, Bdy R i) : ends (edges R) ∪ insert 𝐬 J ⊆ allLegs R := by
  simp +contextual [union_subset_iff, insert_subset_iff, ends, edges, allLegs]
  --> ⊢ J ⊆ insert 𝐬 (image e0 (R ×ˢ univ))
  intro i h; cases hJ i h; /-> x✝ : Site;  d✝ : Fin 4;  hx✝ : x✝ ∈ R;  hd✝ : x✝ + dir d✝ ∉ R;  h : Leg.site x✝ d✝ ∈ J  ⊢ Leg.site x✝ d✝ ∈ insert 𝐬 (image e0 (R ×ˢ univ)) -/ simpa [-Prod.exists, Prod.exists (β := Fin 4)]

lemma exists_tame (R ω) : ∃ r σ C, 0 ≤ r ∧ r < 1 ∧ 0 ≤ C ∧ ∀ f ∈ Sup (allLegs R), ‖gauss (Ks ω) f‖ ≤ C * ‖damp r σ f‖ := by
  obtain ⟨r, a, b, c⟩ : ∃ r, 0 < r ∧ r < 1 ∧ (4 * ka - lam) / r ^ 2 < r ^ 2 := ⟨1 - 1e-40, by norm_num [ka, al, lam]⟩
  have t := Filter.tendsto_id.const_mul_atTop (pow_pos a 2)
  --> t : Tendsto (fun x => r ^ 2 * id x) atTop atTop
  obtain ⟨σ, s0, s1, s2⟩ := ((Filter.eventually_gt_atTop 0).and <| ((t.const_div_atTop ka).eventually_le_const (sub_pos.2 c)).and
    (t.eventually_ge_atTop (|ks ω 𝐬 𝐬| + ∑ j ∈ (R ×ˢ univ).image e0, |ks ω 𝐬 j| / r ^ 2 + 1))).exists
  --> σ : ℝ;  s0 : 0 < σ;  s1 : ka / (r ^ 2 * id σ) ≤ r ^ 2 - (4 * ka - lam) / r ^ 2
  --> s2 : |ks ω 𝐬 𝐬| + ∑ j ∈ image e0 (R ×ˢ univ), |ks ω 𝐬 j| / r ^ 2 + 1 ≤ r ^ 2 * id σ
  dsimp at s1 s2
  --> s1 : ka / (r ^ 2 * σ) ≤ r ^ 2 - (4 * ka - lam) / r ^ 2
  --> s2 : |ks ω 𝐬 𝐬| + ∑ j ∈ image e0 (R ×ˢ univ), |ks ω 𝐬 j| / r ^ 2 + 1 ≤ r ^ 2 * σ
  have tau {m} (hm : On _ m) := ((Ks ω).mom (allLegs R)).tau (t := fun i => r ^ 2 * if i = 𝐬 then σ else 1) (fun _ => pos) (by
    --> m : Mon;  hm : On (↑(allLegs R)) m
    --> ⊢ ∀ i ∈ allLegs R, ∑ j ∈ allLegs R, ‖(Ks ω).k i j‖ / (r ^ 2 * if j = 𝐬 then σ else 1) ≤ r ^ 2 * if i = 𝐬 then σ else 1
    have (f : Leg → ℝ) := sum_image (f := f) (g := e0) (s := R ×ˢ univ) (by simp [Set.InjOn])
    --> this : ∀ (f : Leg → ℝ), ∑ x ∈ image e0 (R ×ˢ univ), f x = ∑ x ∈ R ×ˢ univ, f (e0 x)
    simp only [allLegs, forall_mem_insert, forall_mem_image]
    --> ⊢ (∑ j ∈ insert 𝐬 (image e0 (R ×ˢ univ)), ‖(Ks ω).k 𝐬 j‖ / (r ^ 2 * if j = 𝐬 then σ else 1) ≤ r ^ 2 * if True then σ else 1) ∧ ∀ ⦃x : Edge⦄, x ∈ R ×ˢ univ → ∑ j ∈ insert 𝐬 (image e0 (R ×ˢ univ)), ‖(Ks ω).k (e0 x) j‖ / (r ^ 2 * if j = 𝐬 then σ else 1) ≤ r ^ 2 * if e0 x = 𝐬 then σ else 1
    simp [this, Ks, -Prod.forall] at s2 ⊢
    --> s2 : |ks ω 𝐬 𝐬| + ∑ x ∈ R ×ˢ univ, |ks ω 𝐬 (e0 x)| / r ^ 2 + 1 ≤ r ^ 2 * σ
    --> ⊢ |ks ω 𝐬 𝐬| / (r ^ 2 * σ) + ∑ x ∈ R ×ˢ univ, |ks ω 𝐬 (e0 x)| / r ^ 2 ≤ r ^ 2 * σ ∧ ∀ ⦃x : Edge⦄, x.1 ∈ R → |ks ω (e0 x) 𝐬| / (r ^ 2 * σ) + ∑ x_1 ∈ R ×ˢ univ, |ks ω (e0 x) (e0 x_1)| / r ^ 2 ≤ r ^ 2
    refine ⟨?_, fun ⟨x, d⟩ h => ?_⟩
    --> ⊢ |ks ω 𝐬 𝐬| / (r ^ 2 * σ) + ∑ x ∈ R ×ˢ univ, |ks ω 𝐬 (e0 x)| / r ^ 2 ≤ r ^ 2 * σ
    · grw [div_le_self pos (le_trans (le_add_of_nonneg_left pos) s2)]; /-> ⊢ |ks ω 𝐬 𝐬| + ∑ x ∈ R ×ˢ univ, |ks ω 𝐬 (e0 x)| / r ^ 2 ≤ r ^ 2 * σ -/ linarith
    --> x✝ : Edge;  x : Site;  d : Fin 4;  h : (x, d).1 ∈ R
    --> ⊢ |ks ω (e0 (x, d)) 𝐬| / (r ^ 2 * σ) + ∑ x_1 ∈ R ×ˢ univ, |ks ω (e0 (x, d)) (e0 x_1)| / r ^ 2 ≤ r ^ 2
    by_cases e : x ∈ ω
    --> e : x ∈ ω
    · rw [sum_product, sum_eq_single_of_mem x h (by simp +contextual [ks, Ne.symm]), ← sum_div]
      --> ⊢ |ks ω (e0 (x, d)) 𝐬| / (r ^ 2 * σ) + (∑ i, |ks ω (e0 (x, d)) (e0 (x, i))|) / r ^ 2 ≤ r ^ 2
      refine le_of_eq_of_le ?_ (le_sub_iff_add_le.1 s1)
      --> ⊢ … = ka / (r ^ 2 * σ) + (4 * ka - lam) / r ^ 2
      cases d using four <;> simp [ks, e, Fin.sum_univ_four, abs_of_pos, ka_pos, ka_lt] <;> ring
    --> e : x ∉ ω
    · have this (j) : |ks ω (.site x d) j| = if .site x d = j then lam else 0 := by simp [ks, e]; /-> ⊢ 0 ≤ if Leg.site x d = j then lam else 0 -/ positivity
      simp [this, sum_product, ← sum_div, ite_and, h]; apply c.le.trans'; gcongr; linarith [lam_pos, ka_lt.1]) hm
  --> tau : ∀ {m : Mon}, On (↑(allLegs R)) m → ‖(gauss (Ks ω)) (mon m)‖ ≤ tp (fun i => r ^ 2 * if i = 𝐬 then σ else 1) m * √(fac m)
  have s := sum_geom_mon (r := r ^ 2) (allLegs R) pos (by nlinarith only [a, b])
  --> s : Summable fun m => (r ^ 2) ^ Multiset.card ↑m
  refine ⟨r, σ, √?_, a.le, b, Du.of_sum ((r ^ 2) ^ ·.card) pos (fun _ _ => pos) (fun m hm => ?_) fun D hD => ?_⟩; rotate_right
  --> D : Finset Mon;  hD : ∀ m ∈ D, On (↑(allLegs R)) m
  --> ⊢ ∑ m ∈ D, (r ^ 2) ^ Multiset.card m ≤ √?refine_1 ^ 2
  · classical
    grw [Real.sq_sqrt', ← sum_subtype_of_mem _ hD, ← le_max_left]; /-> ⊢ ∑ x ∈ Finset.subtype (On ↑(allLegs R)) D, (r ^ 2) ^ Multiset.card ↑x ≤ ?refine_1 -/ exact s.sum_le_tsum _ fun _ _ => pos
  --> m : Mon;  hm : On (↑(allLegs R)) m
  --> ⊢ ‖(gauss (Ks ω)) (em m)‖ ^ 2 ≤ (r ^ 2) ^ Multiset.card m * (r ^ (legs m).card * σ ^ Multiset.count 𝐬 (legs m)) ^ 2
  have : tp (fun i => r ^ 2 * if i = 𝐬 then σ else 1) m = (r ^ 2) ^ m.card * σ ^ (legs m).count 𝐬 := by
    only; induction m using Multiset.induction <;> simp [*, -mul_ite, Multiset.count_cons, eq_comm (a := 𝐬)]; /-> a✝¹ : Var;  s✝ : Multiset Var;  a✝ : tp (fun i => r ^ 2 * if i = 𝐬 then σ else 1) s✝ = (r ^ 2) ^ s✝.card * σ ^ Multiset.count 𝐬 (legs s✝)  ⊢ (r ^ 2 * if a✝¹.1 = 𝐬 then σ else 1) * ((r ^ 2) ^ s✝.card * σ ^ Multiset.count 𝐬 (legs s✝)) = (r ^ 2) ^ (s✝.card + 1) * σ ^ (Multiset.count 𝐬 (legs s✝) + if a✝¹.1 = 𝐬 then 1 else 0) -/ split <;> ring
  grw [em, map_smul, norm_smul, tau hm, this]; simp [mul_pow, pow_right_comm r 2]; field_simp; rfl

lemma exists_out (hω : ω ⊆ R) (v : Leg) (hv : v ∉ ends (edges R)) : ∃ κ, Ks ω v + ∑ p ∈ edges R,
    (κ (e0 p) • Ks ω (e1 p) + κ (e1 p) • Ks ω (e0 p)) = κ ∧ ∀ j ∉ ends (edges R), κ j = ↑(al * GG R ω v j - if v = j then v.noise else 0) := by
  let u := pot R ω (prof v)
  let inn (x d) := u (x + dir d) - lam * u x
  let N (j) := ∑ p ∈ edges R, ((if e0 p = j then inn p.1 p.2 else 0) + if e1 p = j then inn (p.1 + dir p.2) (p.2 + 2) else 0)
  have hN (j) : N j = _ := sum_edges fun x d => if .site x d = j then inn x d else 0
  --> hN : ∀ (j : Leg), N j = ∑ x ∈ R, ∑ d, if x + dir d ∈ R then if Leg.site x d = j then inn x d else 0 else 0
  let κ (j) := al * GG R ω v j - (if v = j then v.noise else 0) - lam * N j
  have k (x d) (a : x ∈ R) (b : x + dir d ∈ R) (c : v ≠ .site x d) : κ (.site x d) = inn (x + dir d) (d + 2) := by
    simp only [κ, hN]
    --> ⊢ ((al * GG R ω v (Leg.site x d) - if v = Leg.site x d then v.noise else 0) - lam * ∑ x_1 ∈ R, ∑ d_1, if x_1 + dir d_1 ∈ R then if Leg.site x_1 d_1 = Leg.site x d then inn x_1 d_1 else 0 else 0) = inn (x + dir d) (d + 2)
    rw [GG_symm, sum_eq_single_of_mem x a (by simp +contextual), Fintype.sum_eq_single d (by simp +contextual)]
    --> ⊢ ((al * GG R ω (Leg.site x d) v - …) - lam * if x + dir d ∈ R then if Leg.site x d = Leg.site x d then inn x d else 0 else 0) = inn (x + dir d) (d + 2)
    simp [GG, a, b, c, inn, u, al]; /-> ⊢ (1 - lam ^ 2) * pot R ω (prof v) x - lam * (pot R ω (prof v) (x + dir d) - lam * pot R ω (prof v) x) = pot R ω (prof v) x - lam * pot R ω (prof v) (x + dir d) -/ ring
  refine ⟨(κ ·), funext fun j => ?_, fun j hj => ?_⟩; swap
  --> j : Leg;  hj : j ∉ ends (edges R)
  --> ⊢ (fun x => ↑(κ x)) j = ↑(al * GG R ω v j - if v = j then v.noise else 0)
  · have : N j = 0 := sum_eq_zero fun p h => by only hj h; /-> p : Edge;  h : p ∈ edges R  ⊢ ((if e0 p = j then inn p.1 p.2 else 0) + if e1 p = j then inn (p.1 + dir p.2) (p.2 + 2) else 0) = 0 -/ grind [ends]
    simp [κ, this]
  --> j : Leg
  --> ⊢ ((Ks ω).k v + ∑ p ∈ edges R, ((fun x => ↑(κ x)) (e0 p) • (Ks ω).k (e1 p) + (fun x => ↑(κ x)) (e1 p) • (Ks ω).k (e0 p))) j = ↑(κ j)
  simp [Ks]; norm_cast
  --> ⊢ ks ω v j + ∑ i ∈ edges R, (κ (e0 i) * ks ω (e1 i) j + κ (e1 i) * ks ω (e0 i) j) = κ j
  rw [(sum_congr rfl fun p hp => ?_).trans (sum_edges fun x d => inn x d * ks ω (.site x d) j)]
  --> ⊢ (ks ω v j + ∑ x ∈ R, ∑ d, if x + dir d ∈ R then inn x d * ks ω (Leg.site x d) j else 0) = κ j
  · simp only [κ, hN, ks.eq_1 ω v]
    --> ⊢ ((ka * ∑ x ∈ ω, prof v x * prof j x - if v = j then v.noise else 0) + …) = (al * GG R ω v j - if v = j then v.noise else 0) - lam * ∑ x ∈ R, ∑ d, if x + dir d ∈ R then if Leg.site x d = j then inn x d else 0 else 0
    rw [GG_symm, GG]; rw (occs := [1]) [← inter_eq_right.2 hω]
    --> ⊢ ((ka * ∑ x ∈ R ∩ ω, prof v x * prof j x - if v = j then v.noise else 0) + …) = (al * ∑ x ∈ R, prof j x * pot R ω (prof v) x - if v = j then v.noise else 0) - …
    rw [← sum_ite_mem, sub_add_eq_add_sub, sub_right_comm]
    --> ⊢ (((ka * ∑ i ∈ R, if i ∈ ω then prof v i * prof j i else 0) + …) - if v = j then v.noise else 0) = (… - …) - if v = j then v.noise else 0
    simp only [mul_sum R, ← sum_add_distrib, ← sum_sub_distrib]; congr! 2 with x hx
    --> x : Site;  hx : x ∈ R
    --> ⊢ ((ka * if x ∈ ω then prof v x * prof j x else 0) + …) = al * (prof j x * pot R ω (prof v) x) - lam * …
    have e : ∑ d, (if x + dir d ∈ R then inn x d else 0) = nb R u x - ∑ _ : Fin 4, lam * u x := by
      simp only [nb, hop_one, one_mul, ← sum_sub_distrib, ite_sub, sub_self, inn]
    --> e : (∑ d, if x + dir d ∈ R then inn x d else 0) = nb R u x - ∑ x_1, lam * u x
    trans (if x ∈ ω then ka else 0) * prof j x * (prof v x + ∑ d, if x + dir d ∈ R then inn x d else 0) -
      lam * ∑ d, if x + dir d ∈ R then if .site x d = j then inn x d else 0 else 0
    --> ⊢ … = (if x ∈ ω then ka else 0) * prof j x * (prof v x + ∑ d, if x + dir d ∈ R then inn x d else 0) - …
    · simp only [mul_add, add_sub_assoc, mul_sum, ← sum_sub_distrib]; congr 1; /-> ⊢ (ka * if x ∈ ω then prof v x * prof j x else 0) = (if x ∈ ω then ka else 0) * prof j x * prof v x -/ split <;> ring
      --> ⊢ (∑ d, …) = ∑ x_1, ((… * if x + dir x_1 ∈ R then inn x x_1 else 0) - lam * if x + dir x_1 ∈ R then if Leg.site x x_1 = j then inn x x_1 else 0 else 0)
      congr! 1; simp [ks]; /-> x✝ : Fin 4;  a✝ : x✝ ∈ univ  ⊢ (if x + dir x✝ ∈ R then inn x x✝ * ((if x ∈ ω then ka * prof j x else 0) - if Leg.site x x✝ = j then lam else 0) else 0) = (if x + dir x✝ ∈ R then if x ∈ ω then ka * prof j x * inn x x✝ else 0 else 0) - if x + dir x✝ ∈ R then if Leg.site x x✝ = j then lam * inn x x✝ else 0 else 0 -/ split_ifs <;> ring
    --> ⊢ ((if x ∈ ω then ka else 0) * prof j x * (prof v x + ∑ d, if x + dir d ∈ R then inn x d else 0) - …) = al * (prof j x * pot R ω (prof v) x) - lam * ∑ d, if x + dir d ∈ R then if Leg.site x d = j then inn x d else 0 else 0
    have : u x = if x ∈ R ∧ x ∈ ω then lam * (prof v x + nb R u x) else 0 := pot_eq
    rw [e]; congr 1; simp [hx] at this ⊢; split_ifs at this ⊢
    --> h✝ : x ∈ ω;  this : u x = lam * (prof v x + nb R u x)
    --> ⊢ ka * prof j x * (prof v x + (nb R u x - 4 * (lam * u x))) = al * (prof j x * pot R ω (prof v) x)
    · apply mul_left_cancel₀ lam_pos.ne'; /-> ⊢ lam * (ka * prof j x * …) = lam * (al * (prof j x * pot R ω (prof v) x)) -/ linear_combination prof j x * (u x * ka_eq - ka * this)
    --> h✝ : x ∉ ω;  this : u x = 0  ⊢ 0 = al * (prof j x * pot R ω (prof v) x)
    · simp [u, this]
  --> p : Edge;  hp : p ∈ edges R
  --> ⊢ κ (e0 p) * ks ω (e1 p) j + κ (e1 p) * ks ω (e0 p) j = inn p.1 p.2 * ks ω (Leg.site p.1 p.2) j + inn (p.1 + dir p.2) (p.2 + 2) * ks ω (Leg.site (p.1 + dir p.2) (p.2 + 2)) j
  have : v ≠ e0 p ∧ v ≠ e1 p := by only hv hp; grind [ends]
  simp [edges] at hp
  --> hp : (p.1 ∈ R ∧ (p.2 = 0 ∨ p.2 = 1)) ∧ p.1 + dir p.2 ∈ R
  rw [k, k] <;> simp [hp, this, add_assoc]; /-> ⊢ inn (p.1 + dir p.2) (p.2 + 2) * ks ω (e1 p) j + inn p.1 p.2 * ks ω (e0 p) j = … -/ ring

lemma net_small (hω : ω ⊆ R) (hJ : ∀ i ∈ J, Bdy R i) :
    (fun n => gauss (Ks ω) ∘ₗ .mulLeft ℂ (bonds n (edges R)).1 - gauss (K1 R ω)) ∈ Small ↑(insert 𝐬 J) := by
  obtain ⟨r, σ, C, a, b, c, tame⟩ := exists_tame R ω
  --> r σ C : ℝ;  a : 0 ≤ r;  b : r < 1;  c : 0 ≤ C
  --> tame : ∀ f ∈ Sup ↑(allLegs R), ‖(gauss (Ks ω)) f‖ ≤ C * ‖(damp r σ) f‖
  replace tame (f h) := tame f (Sup.mono h (coe_subset.2 (sub_allLegs hJ)))
  --> tame : ∀ f ∈ Sup ↑(ends (edges R) ∪ insert 𝐬 J), ‖(gauss (Ks ω)) f‖ ≤ C * ‖(damp r σ) f‖
  have hI : ∀ p ∈ edges R, p.2 < 2 := by only; grind [edges]
  have dj : Disjoint (ends (edges R)) (insert 𝐬 J) := by
    have (x d) (h : x + dir d ∈ R) : .site x d ∉ J := fun e => by cases hJ _ e; /-> x : Site;  d : Fin 4;  h : x + dir d ∈ R;  e : Leg.site x d ∈ J;  hx✝ : x ∈ R;  hd✝ : x + dir d ∉ R  ⊢ False -/ contradiction
    simp +contextual [ends, edges, disjoint_biUnion_left, this]
  have t {m} (hm : On _ m) := (gauss_lim (L := K1 R ω) a b hI dj tame (fun v hv => by
    --> m : Mon;  hm : On (↑(insert 𝐬 J)) m;  v : Leg;  hv : v ∈ insert 𝐬 J
    --> ⊢ ∃ κ, (Ks ω).k v + ∑ p ∈ edges R, (κ (e0 p) • (Ks ω).k (e1 p) + κ (e1 p) • (Ks ω).k (e0 p)) = κ ∧ ∀ j ∈ insert 𝐬 J, κ j = (K1 R ω).k v j
    obtain ⟨κ, a, b⟩ := exists_out hω v (disjoint_right.1 dj hv)
    --> κ : Leg → ℂ
    --> a : (Ks ω).k v + ∑ p ∈ edges R, (κ (e0 p) • (Ks ω).k (e1 p) + κ (e1 p) • (Ks ω).k (e0 p)) = κ
    --> b : ∀ j ∉ ends (edges R), κ j = ↑(al * GG R ω v j - if v = j then v.noise else 0)
    refine ⟨κ, a, fun j hj => ?_⟩
    --> j : Leg;  hj : j ∈ insert 𝐬 J
    rw [b j (disjoint_right.1 dj hj)]
    --> ⊢ ↑(al * GG R ω v j - if v = j then v.noise else 0) = (K1 R ω).k v j
    obtain rfl | h := mem_insert.1 hv
    --> hv : 𝐬 ∈ insert 𝐬 J
    --> a : (Ks ω).k 𝐬 + ∑ p ∈ edges R, (κ (e0 p) • (Ks ω).k (e1 p) + κ (e1 p) • (Ks ω).k (e0 p)) = κ
    --> b : ∀ j ∉ ends (edges R), κ j = ↑(al * GG R ω 𝐬 j - if 𝐬 = j then 𝐬.noise else 0)
    --> ⊢ ↑(al * GG R ω 𝐬 j - if 𝐬 = j then 𝐬.noise else 0) = (K1 R ω).k 𝐬 j
    · by_cases e : j = 𝐬 <;> simp [K1, Kss, KR, e, Ne.symm]
    --> h : v ∈ J
    · obtain ⟨x, d, hx, -⟩ := hJ v h; simp [K1, Kss, KR, hx]) hm).const_smul ((√(fac m))⁻¹ : ℂ)
  --> t : ∀ {m : Mon}, On (↑(insert 𝐬 J)) m → Tendsto (fun x => (↑√(fac m))⁻¹ • (gauss (Ks ω)) (↑(bonds x (edges R)) * mon m)) atTop (𝓝 ((↑√(fac m))⁻¹ • (gauss (K1 R ω)) (mon m)))
  simp only [← map_smul, ← mul_smul_comm, ← em.eq_1] at t
  --> t : ∀ {m : Mon}, On (↑(insert 𝐬 J)) m → Tendsto (fun x => (gauss (Ks ω)) (↑(bonds x (edges R)) * em m)) atTop (𝓝 ((gauss (K1 R ω)) (em m)))
  obtain ⟨D, hD⟩ := (bonds_lim σ a b hI).1
  --> D : ℝ;  hD : ∀ (n : ℕ), ‖(damp r σ) ↑(bonds n (edges R))‖ ≤ D
  refine small_of (2 * C * D * |σ| ^ ·) a b (fun m hm => tendsto_sub_nhds_zero_iff.2 (t hm)) fun n m hm => ?_
  --> n : ℕ;  m : Mon;  hm : On (↑(insert 𝐬 J)) m
  --> ⊢ ‖(… - gauss (K1 R ω)) (em m)‖ ≤ 2 * C * D * |σ| ^ Multiset.count 𝐬 (legs m) * r ^ Multiset.card m
  have e : ‖em m‖ ≤ 1 := by by_cases h : mon m = 0; simp [em, h]; /-> h : ¬mon m = 0 -/ simp [norm_eq, inner_em h]
  have k : em m ∈ _ := Subalgebra.smul_mem _ hm.mem _
  --> k : em m ∈ Sup ↑(insert 𝐬 J)
  have this (n) : ‖gauss (Ks ω) (bonds n (edges R) * em m)‖ ≤ C * (D * (r ^ m.card * |σ| ^ (legs m).count 𝐬)) := by
    grw [tame _ (mul_mem (Sup.mono bonds_mem (coe_subset.2 subset_union_left)) (Sup.mono k (coe_subset.2 subset_union_right))),
      norm_damp (disjoint_coe.2 dj) bonds_mem k, ← hD n, damp, dg_em, norm_smul, e]
    --> ⊢ C * (‖(dg fun l => r ^ l.card * σ ^ Multiset.count 𝐬 l) ↑(bonds n (edges R))‖ * (‖↑(r ^ (legs m).card * σ ^ Multiset.count 𝐬 (legs m))‖ * 1)) ≤ C * (‖(dg fun l => r ^ l.card * σ ^ Multiset.count 𝐬 l) ↑(bonds n (edges R))‖ * …)
    simp [abs_of_nonneg a]
  exact (norm_sub_le_of_le (this n) (le_of_tendsto' (t hm).norm this)).trans_eq (by ring)

def E0 (R : Finset Site) := ∑ ω ∈ R.powerset, ber R (fun _ => (3 / 4 : ℂ)) ω • gauss (Kω ω)
def srcR (R : Finset Site) : Jet 𝒜 := let s (μ) := ∑ x ∈ R, y (.phi x) μ; ⟨1, s .a, s .b, s .a * s .b⟩
def net (n : ℕ) (R : Finset Site) (Ψ : Jet 𝒜) := E0 R (bonds n (edges R) * (srcR R * Ψ).c)
def mass (R : Finset Site) := ∑ ω ∈ R.powerset, ber R (fun _ => 3 / 4) ω * (al * GG R ω 𝐬 𝐬)

lemma gauss_srcR {Ψ : Jet 𝒜} (hω : ω ⊆ R) (hf : f ∈ Sup (allLegs R \ {𝐬})) (h : Ψ ∈ sp (allLegs R \ {𝐬})) :
    gauss (Kω ω) (f * (srcR R * Ψ).c) = gauss (Ks ω) (f * (src 𝐬 * Ψ).c) := by
  let M (i : Leg) : Leg →₀ ℂ := if i = 𝐬 then ∑ x ∈ R, .single (.phi x) 1 else .single i 1
  have e (f) (h : f ∈ Sup (allLegs R \ {𝐬})) : subst M f = f := Sup.eq h _ (.id ℂ _) (by simp +contextual [M])
  rw [← gauss_subst (K := Kω ω) (L := Ks ω) (M := M) (S := allLegs R)]
  --> ⊢ (gauss (Kω ω)) (f * (srcR R * Ψ).c) = (gauss (Kω ω)) ((subst M) (f * (src 𝐬 * Ψ).c))
  · simp only [sp_jet, sp_self] at h; simp [src, srcR, e, h, hf]; /-> h : Ψ.o ∈ Sup (↑(allLegs R) \ {𝐬}) ∧ Ψ.a ∈ Sup (↑(allLegs R) \ {𝐬}) ∧ Ψ.b ∈ Sup (↑(allLegs R) \ {𝐬}) ∧ Ψ.c ∈ Sup (↑(allLegs R) \ {𝐬})  ⊢ (long) -/ simp [M]
  --> ⊢ f * (src 𝐬 * Ψ).c ∈ Sup ↑(allLegs R)
  · refine mul_mem (Sup.mono hf (by simp)) (mul_mem (sp_jet.2 ?_) (sp_mono h Set.sdiff_subset)).2.2.2
    --> ⊢ (src 𝐬).o ∈ sp ↑(allLegs R) ∧ (src 𝐬).a ∈ sp ↑(allLegs R) ∧ (src 𝐬).b ∈ sp ↑(allLegs R) ∧ (src 𝐬).c ∈ sp ↑(allLegs R)
    simp [src, y_mem, mul_mem, allLegs]
  --> ⊢ ∀ i ∈ ↑(allLegs R), ∀ j ∈ ↑(allLegs R), (Finsupp.linearCombination ℂ ((Finsupp.linearCombination ℂ (Kω ω).k) (M i))) (M j) = (Ks ω).k i j
  simp only [mem_coe, allLegs, forall_mem_insert, forall_mem_image]
  simp +contextual [M, Kω, Ks, ks, -Prod.forall, apply_ite Complex.ofReal, ite_and, inter_eq_right.2 hω, mul_comm, eq_comm]
  --> ⊢ ∀ ⦃x : Edge⦄, x.1 ∈ R → ∀ ⦃x_1 : Edge⦄, x_1.1 ∈ R → (if x.1 = x_1.1 then if x_1.1 ∈ ω then ↑ka else 0 else 0) = if x_1.1 ∈ ω then if x.1 = x_1.1 then ↑ka else 0 else 0
  intros; /-> x✝¹ : Edge;  a✝¹ : x✝¹.1 ∈ R;  x✝ : Edge;  a✝ : x✝.1 ∈ R  ⊢ (if x✝¹.1 = x✝.1 then if x✝.1 ∈ ω then ↑ka else 0 else 0) = if x✝.1 ∈ ω then if x✝¹.1 = x✝.1 then ↑ka else 0 else 0 -/ split <;> simp

lemma net_eq (R : Reg) (hJ : ∀ i ∈ J, Bdy R.R i) : ∃ Λ ∈ Small ↑(insert 𝐬 J), ∀ n, Closed (Λ n) ∧ ∀ Ψ ∈ sp J, (Q 0).op Ψ.o = 0 →
    net n R.R Ψ = R.Φ 1 (src 𝐬 * Ψ).c + ct Ψ.o * mass R.R + Λ n (src 𝐬 * Ψ).c := by
  refine ⟨_, sum_mem (t := R.R.powerset) fun ω h => Submodule.smul_mem _ (ber R.R (fun _ => (3 / 4 : ℂ)) ω) (net_small (mem_powerset.1 h) hJ),
    fun n => ⟨fun k f => ?_, fun Ψ h q => ?_⟩⟩
  --> n : ℕ;  k : Fin 4;  f : 𝒜
  --> ⊢ ((∑ c ∈ R.R.powerset, ber R.R (fun x => 3 / 4) c • fun n => gauss (Ks c) ∘ₗ LinearMap.mulLeft ℂ ↑(bonds n (edges R.R)) - gauss (K1 R.R c)) n) ((Q k).op f) = 0
  · have : bonds n (edges R.R) * (Q k).op f = (Q k).op (bonds n (edges R.R) * f) := by simp
    simp [-op_mul, this]
  --> n : ℕ;  Ψ : Jet 𝒜;  h : Ψ ∈ sp ↑J;  q : (Q 0).op Ψ.o = 0
  --> ⊢ net n R.R Ψ = … + ((∑ c ∈ R.R.powerset, ber R.R (fun x => 3 / 4) c • fun n => gauss (Ks c) ∘ₗ LinearMap.mulLeft ℂ ↑(bonds n (edges R.R)) - gauss (K1 R.R c)) n) (src 𝐬 * Ψ).c
  simp only [net, E0, Reg.Φ, Reg.cfgs, sum_product, mass, Finset.sum_apply, LinearMap.sum_apply, Complex.ofReal_sum, mul_sum, ← sum_add_distrib]
  --> ⊢ ∑ d ∈ R.R.powerset, (ber R.R (fun x => 3 / 4) d • gauss (Kω d)) (↑(bonds n (edges R.R)) * (srcR R.R * Ψ).c) = ∑ x ∈ R.R.powerset, (∑ d ∈ R.Λ.powerset, (R.pw 1 (x, d) • gauss (R.K (x, d))) (src 𝐬 * Ψ).c + ct Ψ.o * ↑(ber R.R (fun x => 3 / 4) x * (al * GG R.R x 𝐬 𝐬)) + ((ber R.R (fun x => 3 / 4) x • fun n => gauss (Ks x) ∘ₗ … - gauss (K1 R.R x)) n) (src 𝐬 * Ψ).c)
  congr! 1 with ω hω; rw [mem_powerset] at hω
  --> ω : Finset Site;  hω : ω ⊆ R.R
  --> ⊢ (ber R.R (fun x => 3 / 4) ω • gauss (Kω ω)) … = ∑ d ∈ R.Λ.powerset, (R.pw 1 (ω, d) • gauss (R.K (ω, d))) (src 𝐬 * Ψ).c + ct Ψ.o * ↑(ber R.R (fun x => 3 / 4) ω * (al * GG R.R ω 𝐬 𝐬)) + ((ber R.R (fun x => 3 / 4) ω • fun n => gauss (Ks ω) ∘ₗ … - gauss (K1 R.R ω)) n) (src 𝐬 * Ψ).c
  have s := sub_allLegs hJ
  --> s : ends (edges R.R) ∪ insert 𝐬 J ⊆ allLegs R.R
  have hs : 𝐬 ∉ J := fun e => not_bdy _ (hJ _ e)
  rw [sum_eq_single_of_mem R.Λ (by simp) fun c a b => ?_, LinearMap.smul_apply,
    gauss_srcR hω (Sup.mono bonds_mem (by only s; norm_cast; grind [ends])) (sp_mono h (by only s hs; grind))]; swap
  --> c : Finset Line;  a : c ∈ R.Λ.powerset;  b : c ≠ R.Λ
  --> ⊢ (R.pw 1 (ω, c) • gauss (R.K (ω, c))) (src 𝐬 * Ψ).c = 0
  · obtain ⟨l, a, b⟩ := exists_of_ssubset ((mem_powerset.1 a).lt_of_ne b)
    --> l : Line;  a : l ∈ R.Λ;  b : l ∉ c
    rw [Reg.pw, ber.eq_1 R.Λ, prod_eq_zero a] <;> simp [b]
  --> ⊢ ber R.R (fun x => 3 / 4) ω • (gauss (Ks ω)) (↑(bonds n (edges R.R)) * (src 𝐬 * Ψ).c) = (R.pw 1 (ω, R.Λ) • gauss (R.K (ω, R.Λ))) (src 𝐬 * Ψ).c + … + …
  have a : R.K (ω, R.Λ) = KK R.R ω R.R := by simp [Reg.K, Reg.opn, Reg.live, Reg.ln, inter_eq_left.2 hω]
  have b : R.pw 1 (ω, R.Λ) = ber R.R (fun _ => 3 / 4) ω := by simp +contextual [Reg.pw, ber]
  --> b : R.pw 1 (ω, R.Λ) = ber R.R (fun x => 3 / 4) ω
  have c : ((ber R.R (fun _ => 3 / 4) ω : ℝ) : ℂ) = ber R.R (fun _ => 3 / 4) ω := by simp [ber, apply_ite Complex.ofReal]
  --> c : ↑(ber R.R (fun x => 3 / 4) ω) = ber R.R (fun x => 3 / 4) ω
  have d (c) : heat (Kss c) (src 𝐬 * Ψ).c = (src 𝐬 * Ψ).c + (c : ℂ) • Ψ.o := by
    have z (i j) (h : j ∈ J) : Kss c i j = 0 := by simp [Kss, ne_of_mem_of_not_mem h hs]
    refine congr($(ap_mul (F := heat (Kss c)) (H := .id) (sp_univ (src 𝐬)) h fun f a g b => by
      rw [heat_mul a b fun i _ => z i, heat_eq b fun i _ => z i]; rfl).c).trans ?_
    --> ⊢ ((ap (heat (Kss c))) (src 𝐬) * (ap LinearMap.id) Ψ).c = (src 𝐬 * Ψ).c + ↑c • Ψ.o
    simp [src, Kss, Cp.gm, add_mul]; /-> ⊢ Ψ.c + (y 𝐬 Cp.a * y 𝐬 Cp.b * Ψ.o + ↑c • Ψ.o) + y 𝐬 Cp.a * Ψ.b + y 𝐬 Cp.b * Ψ.a = Ψ.c + y 𝐬 Cp.a * y 𝐬 Cp.b * Ψ.o + y 𝐬 Cp.a * Ψ.b + y 𝐬 Cp.b * Ψ.a + ↑c • Ψ.o -/ abel
  simp [-Jet.mul_c, a, b, c, K1, ← gauss_heat, d, Closed.local (fun k _ => gauss_op k) q]; /-> ⊢ ber R.R (fun x => 3 / 4) ω * … = ber R.R (fun x => 3 / 4) ω * (gauss (KK R.R ω R.R)) (src 𝐬 * Ψ).c + ct Ψ.o * (ber R.R (fun x => 3 / 4) ω * (↑al * ↑(GG R.R ω 𝐬 𝐬))) + ber R.R (fun x => 3 / 4) ω * ((gauss (Ks ω)) (↑(bonds n (edges R.R)) * (src 𝐬 * Ψ).c) - ((gauss (KK R.R ω R.R)) (src 𝐬 * Ψ).c + ↑al * ↑(GG R.R ω 𝐬 𝐬) * ct Ψ.o)) -/ ring

end
end RW
end
section -- T.Sys
skip_all "AdicCompletion.val_zero AffineBasis.linear_combination_coord_eq_self AffineBasis.sum_coord_apply_eq_one Algebra.Extension.H1Cotangent.val_zero ArchimedeanClass.FiniteElement.val_zero BooleanRing.mul_add_mul Complex.ofReal_ofNat Dual.apply_one_mul_eq EmbeddingLike.apply_eq_iff_eq EmbeddingLike.map_eq_one_iff EuclideanDomain.div_self Fin.exists_succAbove_eq_iff Fin.exists_succ_eq Finset.biUnion_op_smul_finset Finset.biUnion_op_vadd_finset Finset.biUnion_smul_finset Finset.biUnion_vadd_finset Finset.diag_mem_sym2_mem_iff Finset.filter_const Finset.filter_true Finset.forall_mem_const Fin … (22242 more characters)


/-! Corner and edge tensors, and the absorption of a site. -/
namespace RW
noncomputable section
setup
attribute [local simp] mul_add add_mul mul_sub sub_mul mul_assoc

variable {i j : Leg} {f g : 𝒜} {n : ℕ} {S : Set Leg} {W : Sp} {x : Site} {R : Finset Site} {d : Fin 4}

def Kx (x : Site) (c : ℝ) := Ker.real fun i j => if i.at = x ∧ j.at = x then c - if i = j then i.noise else 0 else 0
def loc (x : Site) : Set Leg := {i | i.at = x}
@[simp] lemma mem_loc : i ∈ loc x ↔ i.at = x := .rfl
def siteOp (x : Site) := (kill (loc x)).toLinearMap ∘ₗ ((3 / 4 : ℂ) • heat (Kx x ka) + (1 / 4 : ℂ) • heat (Kx x 0))
instance : Eqv (siteOp x) := by unfold siteOp; /-> ⊢ Eqv ((kill (loc x)).toLinearMap ∘ₗ ((3 / 4) • heat (Kx x ka) + (1 / 4) • heat (Kx x 0))) -/ infer_instance

lemma siteOp_mul (h : g ∈ Sup (loc x)ᶜ) : siteOp x (f * g) = siteOp x f * g ∧ siteOp x (g * f) = g * siteOp x f := by
  simp +contextual [siteOp, heat_mul h (Sup.univ f), heat_mul (Sup.univ f) h, heat_eq h, kill_eq h, Kx]
lemma siteOp_mem (h : f ∈ Sup S) : siteOp x f ∈ Sup (S \ loc x) := Sup.kill (by simp; /-> ⊢ (3 / 4) • (heat (Kx x ka)) f + 4⁻¹ • (heat (Kx x 0)) f ∈ Sup S -/ mem [Sup.heat])
lemma siteOp_loc (h : f ∈ Sup (loc x)) : siteOp x f = (3 / 4 * gauss (Kx x ka) f + 1 / 4 * gauss (Kx x 0) f) • 1 := by
  simp [siteOp, kill_all (Sup.heat h), gauss_def]; /-> ⊢ (3 / 4) • ct ((heat (Kx x ka)) f) • 1 + 4⁻¹ • ct ((heat (Kx x 0)) f) • 1 = (3 / 4 * ct ((heat (Kx x ka)) f) + 4⁻¹ * ct ((heat (Kx x 0)) f)) • 1 -/ module
lemma E0_insert (h : x ∉ R) : E0 (insert x R) f = E0 R (siteOp x f) := by
  simp only [E0, sum_powerset_insert h, ← sum_add_distrib, LinearMap.sum_apply]
  --> ⊢ ∑ d ∈ R.powerset, (ber (insert x R) (fun x => 3 / 4) d • gauss (Kω d) + ber (insert x R) (fun x => 3 / 4) (insert x d) • gauss (Kω (insert x d))) f = ∑ d ∈ R.powerset, (ber R (fun x => 3 / 4) d • gauss (Kω d)) ((siteOp x) f)
  congr! 1 with ω hω
  --> ω : Finset Site;  hω : ω ∈ R.powerset
  --> ⊢ (ber (insert x R) (fun x => 3 / 4) ω • gauss (Kω ω) + ber (insert x R) (fun x => 3 / 4) (insert x ω) • gauss (Kω (insert x ω))) f = (ber R (fun x => 3 / 4) ω • gauss (Kω ω)) ((siteOp x) f)
  have e : x ∉ ω := notMem_of_mem_powerset_of_notMem hω h
  let K := Ker.real fun i j => if i.at = x ∨ j.at = x then 0 else (if i.at = j.at ∧ i.at ∈ ω then ka else 0) - if i = j then i.noise else 0
  have a (f) : gauss (Kω ω) (kill (loc x) f) = gauss K f := by apply gauss_kill (Sup.univ f) <;> simp +contextual [K, Kω]
  have b : K + Kx x ka = Kω (insert x ω) ∧ K + Kx x 0 = Kω ω := by
    constructor <;> ext i j <;> refine (Complex.ofReal_add ..).symm.trans (congrArg _ ?_) <;> only e <;> grind
  have c (a) (ha : a ∈ R) := ne_of_mem_of_not_mem ha h
  --> c : ∀ a ∈ R, a ≠ x
  simp +contextual [siteOp, a, gauss_heat, b, ber, h, e, c, -mul_ite]; /-> ⊢ (∏ x ∈ R, if x ∈ ω then 3 / 4 else 1 - 3 / 4) * (gauss (Kω ω)) f - 3 / 4 * ((∏ x ∈ R, if x ∈ ω then 3 / 4 else 1 - 3 / 4) * (gauss (Kω ω)) f) + 3 / 4 * ((∏ x ∈ R, if x ∈ ω then 3 / 4 else 1 - 3 / 4) * (gauss (Kω (insert x ω))) f) = (∏ x ∈ R, if x ∈ ω then 3 / 4 else 1 - 3 / 4) * (3 / 4 * (gauss (Kω (insert x ω))) f) + (∏ x ∈ R, if x ∈ ω then 3 / 4 else 1 - 3 / 4) * (4⁻¹ * (gauss (Kω ω)) f) -/ ring

lemma bonds_insert (h : x ∉ R) : bonds n (edges (insert x R)) =
    bonds n (edges R) * ∏ d, if x + dir d ∈ R then bond n (e0 (x, d)) (e1 (x, d)) else 1 := by
  have := prod_edges (R := insert x R) fun a d => if a = x then bond n (e0 (a, d)) (e1 (a, d)) else 1
  --> this : (∏ p ∈ edges (insert x R), (if p.1 = x then bond n (e0 (p.1, p.2)) (e1 (p.1, p.2)) else 1) * if p.1 + dir p.2 = x then bond n (e0 (p.1 + dir p.2, p.2 + 2)) (e1 (p.1 + dir p.2, p.2 + 2)) else 1) = ∏ x_1 ∈ insert x R, ∏ d, if x_1 + dir d ∈ insert x R then if x_1 = x then bond n (e0 (x_1, d)) (e1 (x_1, d)) else 1 else 1
  rw [prod_eq_single_of_mem x (by simp) (by simp +contextual)] at this; simp at this
  --> this : (∏ x_1 ∈ edges (insert x R), if x_1.1 + dir x_1.2 = x then if x_1.1 = x then bond n (e0 x_1) (e1 x_1) * bond n (e0 (x_1.1 + dir x_1.2, x_1.2 + 2)) (e1 (x_1.1 + dir x_1.2, x_1.2 + 2)) else bond n (e0 (x_1.1 + dir x_1.2, x_1.2 + 2)) (e1 (x_1.1 + dir x_1.2, x_1.2 + 2)) else if x_1.1 = x then bond n (e0 x_1) (e1 x_1) else 1) = ∏ x_1, if x + dir x_1 ∈ R then bond n (e0 (x, x_1)) (e1 (x, x_1)) else 1
  rw [← this, show edges R = {p ∈ edges (insert x R) | p.1 ≠ x ∧ p.1 + dir p.2 ≠ x} by ext; simp [edges]; only h; /-> a✝ : Edge  ⊢ (a✝.1 ∈ R ∧ (a✝.2 = 0 ∨ a✝.2 = 1)) ∧ a✝.1 + dir a✝.2 ∈ R ↔ (((a✝.1 = x ∨ a✝.1 ∈ R) ∧ (a✝.2 = 0 ∨ a✝.2 = 1)) ∧ (a✝.1 + dir a✝.2 = x ∨ a✝.1 + dir a✝.2 ∈ R)) ∧ ¬a✝.1 = x ∧ ¬a✝.1 + dir a✝.2 = x -/ grind,
    bonds, bonds, prod_filter, ← prod_mul_distrib]
  congr! 1 with ⟨a, d⟩
  --> a : Site;  d : Fin 4;  a✝ : (a, d) ∈ edges (insert x R)  ⊢ (long)
  obtain rfl | e := eq_or_ne a x; /-> h : a ∉ R;  this : (∏ x ∈ edges (insert a R), if x.1 + dir x.2 = a then if x.1 = a then bond n (e0 x) (e1 x) * bond n (e0 (x.1 + dir x.2, x.2 + 2)) (e1 (x.1 + dir x.2, x.2 + 2)) else bond n (e0 (x.1 + dir x.2, x.2 + 2)) (e1 (x.1 + dir x.2, x.2 + 2)) else if x.1 = a then bond n (e0 x) (e1 x) else 1) = ∏ x, if a + dir x ∈ R then bond n (e0 (a, x)) (e1 (a, x)) else 1;  a✝ : (a, d) ∈ edges (insert a R)  ⊢ (long) -/ simp
  --> e : a ≠ x  ⊢ (long)
  obtain rfl | e' := eq_or_ne (a + dir d) x <;> simp [*, e0, e1, add_assoc]; apply bond_comm

lemma srcR_insert (h : x ∉ R) : srcR (insert x R) = srcR R * src (.phi x) := by
  ext <;> simp [srcR, src, h, comm_of_even (f := y (.phi x) .a) (by simp) (∑ _ ∈ R, _)] <;> abel

/-- Scalars as matrices. -/
abbrev js : Jet 𝒜 →ₐ[ℂ] JM W := Jet.map sc
def jb : Invt →* JM W := ⟨⟨fun f => jc (sc f), by simp⟩, by simp⟩
instance (f) : Cov (jb f : JM W) := inferInstanceAs (Cov (jc _))

section
variable {X Y : JM W}
lemma sc_comm (h : par f = f) (X : Mat W) : sc f * X = X * sc f := by ext; /-> i✝ j✝ : W.V  ⊢ (sc f * X) i✝ j✝ = (X * sc f) i✝ j✝ -/ simp [sc_eq, comm_of_even h]
lemma str_sc (X : Mat W) : str (sc f * X) = f * str X := by simp [str_eq, sc_eq, mul_sum]
lemma jb_comm (f) (X : JM W) : Commute X (jb f) := by apply Jet.ext <;> simp [jb, sc_comm]
lemma src_comm (i) (X : JM W) : Commute X (js (src i)) := by apply Jet.ext <;> simp [src, sc_comm, sc_comm (f := y i .a * y i .b) (by simp), -map_mul] <;> abel
lemma src_mem (h : i ∈ S) : (js (src i) : JM W) ∈ sp S := by simp [sp_jet, src]; /-> ⊢ sc (y i Cp.a) ∈ sp S ∧ sc (y i Cp.b) ∈ sp S ∧ sc (y i Cp.a) * sc (y i Cp.b) ∈ sp S -/ mem [sc_mem, y_mem]

def ab (x : Site) : JM W →ₗ[ℂ] JM W := ap (siteOp x) ∘ₗ .mulLeft ℂ (js (src (.phi x)))
lemma ab_def : ab x X = ap (siteOp x) (js (src (.phi x)) * X) := rfl
instance [Cov X] : Cov (ab x X) := by rw [ab_def]; /-> ⊢ Cov ((ap (siteOp x)) (js (src (Leg.phi x)) * X)) -/ infer_instance
lemma ab_mul (h : Y ∈ sp (loc x)ᶜ) : ab x X * Y = ab x (X * Y) := by
  rw [ab_def, ab_def, ← mul_assoc, ap_mul (H := .id) (sp_univ _) h fun _ _ _ h => (siteOp_mul h).1, ap_id]
lemma mul_ab (h : Y ∈ sp (loc x)ᶜ) : Y * ab x X = ab x (Y * X) := by
  rw [ab_def, ab_def, ← (src_comm _ Y).left_comm, ap_mul (G := .id) h (sp_univ _) fun _ h _ _ => (siteOp_mul h).2, ap_id]
lemma ab_mem (h : X ∈ sp (loc x ∪ S)) : ab x X ∈ sp S :=
  ap_mem (mul_mem (src_mem (by simp)) h) fun _ h => Sup.mono (siteOp_mem h) (by simp)
attribute [irreducible] ab

def Net (n : ℕ) (R : Finset Site) : JM W →ₗ[ℂ] ℂ where
  toFun X := E0 R (str (js (srcR R) * (jb (bonds n (edges R)) * X)).c)
  map_add' := by simp [-Jet.mul_c]
  map_smul' := by simp [-Jet.mul_c]
lemma Net_eq : Net n R X = net n R (X.lmap str) := by
  simp [Net, net, jb, str_sc, fun f => Commute.left_comm (comm_of_even (par_inv (bonds n (edges R))) f)]
lemma Net_comm (X Y : JM W) [Cov X] [Cov Y] : Net n R (X * Y) = Net n R (Y * X) := by rw [Net_eq, Net_eq, cyc]
lemma Net_empty [h : Num X] : Net n ∅ X = ct (str X.c) := by
  simp [Net, E0, ber, srcR, bonds, edges]; rw [← Sup.empty (str_mem h.1.2.2.2)]; /-> ⊢ (gauss (Kω ∅)) (ct (str X.c) • 1) = ct (ct (str X.c) • 1) -/ simp
lemma Net_insert (h : x ∉ R) : Net n (insert x R) X =
    Net n R (ab x (jb (∏ d, if x + dir d ∈ R then bond n (e0 (x, d)) (e1 (x, d)) else 1) * X)) := by
  have c (a) (ha : a ∈ R) := ne_of_mem_of_not_mem ha h
  --> c : ∀ a ∈ R, a ≠ x
  simp only [Net, LinearMap.coe_mk, AddHom.coe_mk]
  --> ⊢ (E0 (insert x R)) (str (js (srcR (insert x R)) * (jb (bonds n (edges (insert x R))) * X)).c) = (E0 R) (str (js (srcR R) * (jb (bonds n (edges R)) * (ab x) …)).c)
  rw [mul_ab, mul_ab, E0_insert h, ← str_ap, ab_def, srcR_insert h, bonds_insert h, (src_comm ..).symm.left_comm]
  --> ⊢ (E0 R) (str ((ap (siteOp x)) (js (srcR R * src (Leg.phi x)) * (jb (bonds n (edges R) * ∏ d, …) * X)).c)) = (E0 R) (str ((ap (siteOp x)) (js (srcR R) * (js (src (Leg.phi x)) * (jb (bonds n (edges R)) * (jb (∏ d, if x + dir d ∈ R then bond n (e0 (x, d)) (e1 (x, d)) else 1) * X))))).c)
  · simp only [map_mul, mul_assoc, ap_jet]
  --> ⊢ js (srcR R) ∈ sp (loc x)ᶜ
  · have this (μ) : ∑ a ∈ R, y (.phi a) μ ∈ Sup (loc x)ᶜ := sum_mem fun a h => y_mem (c a h)
    mem [sp_jet, srcR, Jet.map_eq, sc_mem]
  --> ⊢ jb (bonds n (edges R)) ∈ sp (loc x)ᶜ
  · exact sp_jc.2 (sc_mem (Sup.mono bonds_mem (by simp +contextual [ends, edges, Set.insert_subset_iff, c, -Prod.forall])))
attribute [irreducible] Net
end

/-- A corner tensor, its inverse, an edge tensor, and a bound on its degree. -/
structure Sys where
  B : Sp
  (C0 Ci0 T0 : JM B)
  n : ℕ
  [covC : Cov C0] [covCi : Cov Ci0] [covT : Cov T0] [numC : Num C0] [numCi : Num Ci0]
  inv : C0 * Ci0 = 1 ∧ Ci0 * C0 = 1
  mem : T0 ∈ sp {ℓ}
  cut : ap (cutoff n) T0 = T0
  vev0 : vev C0 = 1 ∧ vev T0 = 1
attribute [instance] Sys.covC Sys.covCi Sys.covT Sys.numC Sys.numCi

macro:50 a:term:71 " ⬝ " b:term:71 " ≡ " c:term:51 : term => `($a * $b = $c ∧ ∀ Z, $a * ($b * Z) = $c * Z)
lemma both {M} [Semigroup M] {a b c : M} (h : a * b = c) : a ⬝ b ≡ c := by simp [← h]

namespace Sys
variable (E : Sys)
abbrev V := E.B.ext E.n
def up : JM E.B →ₗ[ℂ] JM E.V := Jet.lmap (emb E.n)
def I := E.up 1
def C := E.up E.C0
def Ci := E.up E.Ci0
def T (i : Leg) := E.up (put i E.T0)
def bra (i : Leg) : JM E.V := put i (jc (bra0 E.B E.n))
def ket (i : Leg) : JM E.V := put i (jc (ket0 E.B E.n))
def Tc : JM E.V := E.T0.lmap (col E.n)
def Tr : JM E.V := E.T0.lmap (row E.n)
def L : JM E.V := (E.C0 * E.T0).lmap (col E.n)
def L' : JM E.V := (E.T0 * E.C0).lmap (row E.n)
def corner (x : Site) (d : Fin 4) := E.ket (.site x (d + 3)) * E.T (.site x d) * E.C * E.T (.site x (d + 1)) * E.bra (.site x (d + 2))
def M := ab 0 (E.corner 0 0)
def w (x : Site) (d : Fin 4) := let z := x + dir d
  ab z (jb (bond E.n (.site z (d + 2)) (.site x d)) * E.ket (.site z (d + 3)) * E.T (.site z d) * E.bra (.site z (d + 1)))

variable {E} {X Y : JM E.B}
lemma up_mul : E.up X * E.up Y = E.up (X * Y) := by apply Jet.ext <;> simp [up, emb_mul]
lemma ap_up {F} : ap F (E.up X) = E.up (ap F X) := by apply Jet.ext <;> exact ap_emb
lemma up_mem (h : X ∈ sp S) : E.up X ∈ sp S := let ⟨a, b, c, d⟩ := h; ⟨emb_mem a, emb_mem b, emb_mem c, emb_mem d⟩
lemma str_up : (E.up X).lmap str = X.lmap str := by apply Jet.ext <;> exact str_emb
@[simp] lemma vev_up : vev (E.up X) = vev X := by simp [vev, up]
lemma up_P : E.up (jc E.B.P) = jc E.V.P := by apply Jet.ext <;> simp [up, emb_P]
instance [Cov X] : Cov (E.up X) := by unfold up; /-> ⊢ Cov ((Jet.lmap (emb E.n)) X) -/ infer_instance
instance [Num X] : Num (E.up X) := ⟨up_mem Num.mem⟩
macro "instances " c:ident " for " fs:ident,* : command => do
  return ⟨Lean.mkNullNode (← fs.getElems.mapM fun (f : Lean.Ident) => `(instance {E} : $c ($f E) := by unfold $f; infer_instance))⟩
instances Cov for I, C, Ci
instances Num for I, C, Ci, Tc, Tr, L, L'
instance : Cov (E.T i) := by unfold T; /-> ⊢ Cov (E.up ((put i) E.T0)) -/ infer_instance
instance : Cov (E.bra i) := by unfold bra; /-> ⊢ Cov ((put i) (jc (bra0 E.B E.n))) -/ infer_instance
instance : Cov (E.ket i) := by unfold ket; /-> ⊢ Cov ((put i) (jc (ket0 E.B E.n))) -/ infer_instance
instance : Cov E.Tc := cov_col E.mem
instance : Cov E.Tr := cov_row E.mem
instance : Cov E.L := cov_col (mul_mem Num.mem E.mem)
instance : Cov E.L' := cov_row (mul_mem E.mem Num.mem)
instance : Cov E.M := by unfold M corner; /-> ⊢ Cov ((ab 0) (E.ket (Leg.site 0 (0 + 3)) * E.T (Leg.site 0 0) * E.C * E.T (Leg.site 0 (0 + 1)) * E.bra (Leg.site 0 (0 + 2)))) -/ infer_instance
instance : Cov (E.w x d) := by unfold w; /-> ⊢ Cov (have z := x + dir d; (ab z) (jb (bond E.n (Leg.site z (d + 2)) (Leg.site x d)) * E.ket (Leg.site z (d + 3)) * E.T (Leg.site z d) * E.bra (Leg.site z (d + 1)))) -/ infer_instance

lemma T_mem (h : i ∈ S) : E.T i ∈ sp S ∧ E.bra i ∈ sp S ∧ E.ket i ∈ sp S := ⟨up_mem (put_mem h), put_mem h, put_mem h⟩
lemma corner_mem : E.corner x d ∈ sp (loc x) := by mem [corner, T_mem, Num.mem, mem_loc, Leg.at]
instance : Num E.M := ⟨ab_mem (by simp [corner_mem])⟩
lemma w_mem (h : .site x d ∈ S) : E.w x d ∈ sp S := ab_mem <| by
  --> ⊢ jb (bond E.n (Leg.site (x + dir d) (d + 2)) (Leg.site x d)) * E.ket (Leg.site (x + dir d) (d + 3)) * E.T (Leg.site (x + dir d) d) * E.bra (Leg.site (x + dir d) (d + 1)) ∈ sp (loc (x + dir d) ∪ S)
  mem [T_mem, jb, MonoidHom.coe_mk, OneHom.coe_mk, sp_jc, sc_mem, bond_mem, Set.mem_union, mem_loc, Leg.at, or_true, true_or]

lemma M_eq (x d) : ab x (E.corner x d) = E.M := by
  let r : Leg → Leg | .site _ k => .site x (d + k) | _ => .phi x
  have : js (src (.phi x)) * E.corner x d = ah (ren r) (js (src (.phi 0)) * E.corner 0 0) := by
    simp [corner, bra, ket, T, ap_up, r]; congr 1; /-> ⊢ js (src (Leg.phi x)) = (ap (ren fun x_1 => match x_1 with | Leg.site x_2 k => Leg.site x (d + k) | x_2 => Leg.phi x).toLinearMap) (js (src (Leg.phi 0))) -/ apply Jet.ext <;> simp [src]
  rw [M, ab_def, ab_def, this, ap_ap]
  --> ⊢ (ap (siteOp x ∘ₗ (ren r).toLinearMap)) (js (src (Leg.phi 0)) * E.corner 0 0) = (ap (siteOp 0)) (js (src (Leg.phi 0)) * E.corner 0 0)
  refine ap_congr (S := insert (.phi 0) (.range (.site 0))) ?_ fun f h => ?_
  --> ⊢ js (src (Leg.phi 0)) * E.corner 0 0 ∈ sp (insert (Leg.phi 0) (Set.range (Leg.site 0)))
  · mem [corner, T_mem, Num.mem, src_mem, Set.mem_insert, Set.mem_insert_of_mem, Set.mem_range_self]
  --> f : 𝒜;  h : f ∈ Sup (insert (Leg.phi 0) (Set.range (Leg.site 0)))
  --> ⊢ (siteOp x ∘ₗ (ren r).toLinearMap) f = (siteOp 0) f
  have this (c) : gauss (Kx x c) (ren r f) = gauss (Kx 0 c) f := gauss_ren h (by simp [Kx, r])
  simp [siteOp_loc, Sup.ren h, siteOp_loc (x := 0) (Sup.mono h (by simp [Set.subset_def])), this, r]

lemma bra_ket : E.bra i ⬝ E.ket j ≡ jb (bond E.n i j) * E.I := both <| by apply Jet.ext <;> simp [bra, ket, jb, I, up, bra_ket0]
lemma put_col (h : X ∈ sp {ℓ}) (e : ap (cutoff E.n) X = X) :
    E.bra i * X.lmap (col E.n) = E.up (put i X) ∧ X.lmap (row E.n) * E.ket i = E.up (put i X) := by
  obtain ⟨a, b⟩ := jet_col (n := E.n) h
  --> a : jc (bra0 E.B E.n) * (Jet.lmap (col E.n)) X = (Jet.lmap (emb E.n)) ((ap (cutoff E.n)) X)
  --> b : (Jet.lmap (row E.n)) X * jc (ket0 E.B E.n) = (Jet.lmap (emb E.n)) ((ap (cutoff E.n)) X)
  rw [put_def, ← ap_up, ← put_def]; rw [e] at a b
  --> a : jc (bra0 E.B E.n) * (Jet.lmap (col E.n)) X = (Jet.lmap (emb E.n)) X
  --> b : (Jet.lmap (row E.n)) X * jc (ket0 E.B E.n) = (Jet.lmap (emb E.n)) X
  --> ⊢ E.bra i * (Jet.lmap (col E.n)) X = (put i) (E.up X) ∧ (Jet.lmap (row E.n)) X * E.ket i = (put i) (E.up X)
  exact ⟨by simp [up, ← a, bra], by simp [up, ← b, ket]⟩
lemma T_eq : E.bra i * E.Tc = E.T i ∧ E.Tr * E.ket i = E.T i := put_col E.mem E.cut
@[simp] lemma bra_L : E.bra i ⬝ E.L ≡ E.C * E.T i :=
  both <| (put_col (mul_mem Num.mem E.mem) (by rw [ap_num_mul, E.cut])).1.trans (by simp [C, T, up_mul])
@[simp] lemma L_ket : E.L' ⬝ E.ket i ≡ E.T i * E.C :=
  both <| (put_col (mul_mem E.mem Num.mem) (by rw [ap_mul_num, E.cut])).2.trans (by simp [C, T, up_mul])
@[simp] lemma rels : E.I ⬝ E.I ≡ E.I ∧ E.I ⬝ E.C ≡ E.C ∧ E.C ⬝ E.I ≡ E.C ∧ E.I ⬝ E.Ci ≡ E.Ci ∧ E.Ci ⬝ E.I ≡ E.Ci ∧
    E.C ⬝ E.Ci ≡ E.I ∧ E.Ci ⬝ E.C ≡ E.I := by simp only [← mul_assoc, I, C, Ci, up_mul]; simp [E.inv]
@[simp] lemma I_T : E.I ⬝ E.T i ≡ E.T i ∧ E.T i ⬝ E.I ≡ E.T i ∧ E.I ⬝ E.bra i ≡ E.bra i ∧ E.ket i ⬝ E.I ≡ E.ket i := by
  refine ⟨both (by simp [I, T, up_mul]), both (by simp [I, T, up_mul]), both ?_, both ?_⟩ <;>
    rw [← put_num (i := i) (X := E.I)] <;> simp only [bra, ket, ← map_mul] <;> congr 1 <;> apply Jet.ext <;> simp [I, up, emb_one]
@[simp] lemma L_I : E.L ⬝ E.I ≡ E.L ∧ E.I ⬝ E.L' ≡ E.L' := by
  constructor <;> apply both <;> apply Jet.ext <;> simp [I, up, L, L', col_one]
lemma kill_bra (h : i ∈ S) : ah (kill S) (E.bra i) = E.I ∧ ah (kill S) (E.ket i) = E.I := by
  simp [Jet.ext_iff, bra, ket, I, up, kill_bra0 h]

@[simp] lemma M_ket : E.M ⬝ E.ket (.site x d) ≡ E.w x d * E.L := both <| by
  --> ⊢ E.M * E.ket (Leg.site x d) = E.w x d * E.L
  rw [← M_eq (x + dir d) d, w, ab_mul (T_mem (by simp)).2.2, ab_mul Num.mem]
  --> ⊢ (ab (x + dir d)) (E.corner (x + dir d) d * E.ket (Leg.site x d)) = (ab (x + dir d)) (jb (bond E.n (Leg.site (x + dir d) (d + 2)) (Leg.site x d)) * E.ket (Leg.site (x + dir d) (d + 3)) * E.T (Leg.site (x + dir d) d) * E.bra (Leg.site (x + dir d) (d + 1)) * E.L)
  simp [corner, bra_ket, (jb_comm _ _).left_comm]
@[simp] lemma bra_M : E.bra (.site x d) ⬝ E.M ≡ E.L' * E.w x d := both <| by
  --> ⊢ E.bra (Leg.site x d) * E.M = E.L' * E.w x d
  rw [← M_eq (x + dir d) (d + 3), w, mul_ab (T_mem (by simp)).2.1, mul_ab Num.mem, bond_comm]
  --> ⊢ (ab (x + dir d)) (E.bra (Leg.site x d) * E.corner (x + dir d) (d + 3)) = (ab (x + dir d)) (E.L' * (jb (bond E.n (Leg.site x d) (Leg.site (x + dir d) (d + 2))) * E.ket (Leg.site (x + dir d) (d + 3)) * E.T (Leg.site (x + dir d) d) * E.bra (Leg.site (x + dir d) (d + 1))))
  simp [corner, bra_ket, (jb_comm _ _).left_comm, add_assoc]

@[simp] lemma vev_eq : vev E.I = 1 ∧ vev E.C = 1 ∧ vev E.Ci = 1 ∧ vev E.L = 1 ∧ vev E.L' = 1 ∧
    ∀ i, vev (E.T i) = 1 ∧ vev (E.bra i) = 1 ∧ vev (E.ket i) = 1 := by
  have a := congr(vev $(E.inv.1))
  --> a : vev (E.C0 * E.Ci0) = vev 1
  have b (X : JM E.B) : vev (X.lmap (col E.n)) = vev X ∧ vev (X.lmap (row E.n)) = vev X ∧ ∀ i, vev (put i X) = vev X := by
    simp [vev, col, row]
  simp [E.vev0] at a
  --> a : vev E.Ci0 = 1
  simp [I, C, Ci, L, L', T, E.vev0, a, b]; /-> ⊢ ∀ (i : Leg), vev (E.bra i) = 1 ∧ vev (E.ket i) = 1 -/ simp [vev, bra, ket, bra0, ket0]
@[simp] lemma vev_M : vev E.M = 1 := by
  have : Cov (E.corner 0 0) := by unfold corner; /-> ⊢ Cov (E.ket (Leg.site 0 (0 + 3)) * E.T (Leg.site 0 0) * E.C * E.T (Leg.site 0 (0 + 1)) * E.bra (Leg.site 0 (0 + 2))) -/ infer_instance
  have a (K) := (Closed.str (Λ := gauss K) (fun k _ => gauss_op k) (jc E.V.P * (js (src (.phi 0)) * E.corner 0 0))).1
  --> a : ∀ (K : Ker), (gauss K) (str (jc E.V.P * (js (src (Leg.phi 0)) * E.corner 0 0)).o) = vev (jc E.V.P * (js (src (Leg.phi 0)) * E.corner 0 0)) * (gauss K) 1
  have b : vev (js (src (.phi 0)) : JM E.V) = 1 := by simp [vev, src]
  have c : vev (E.corner 0 0) = 1 := by simp [corner]
  simp [b, c, str_P] at a
  --> a : ∀ (K : Ker), (gauss K) ((sc (src (Leg.phi 0)).o * (E.corner 0 0).o) (ix E.B.v 0) (ix E.B.v 0)) = 1
  simp [M, ab_def, vev, siteOp, ← gauss_def, a]; /-> ⊢ 3 / 4 + 4⁻¹ = 1 -/ norm_num

attribute [irreducible] up I C Ci T bra ket Tc Tr L L' M w
variable (E)
def U := E.L * E.Ci
def U' := E.Ci * E.L'
def e := E.M - E.U * E.L'
def R0 := E.L' * E.L - E.C * E.C
def r2 := E.M * E.M - E.L * E.L'
instances Cov for U, U', e, R0, r2
instances Num for U, U', e, R0, r2
@[simp] lemma vev_e : vev E.e = 0 ∧ vev E.R0 = 0 ∧ vev E.U = 1 ∧ vev E.U' = 1 := by simp [e, R0, U, U']
end Sys

end
end RW
end
section -- T.Poly
skip_all "AddGroupSeminormClass.map_neg_eq_map AddLECancellable.add_add_tsub_cancel AddLECancellable.add_tsub_cancel_left AddLECancellable.add_tsub_cancel_right AddLeftCancelMonoid.add_eq_zero AddRightCancelMonoid.add_eq_zero AffineBasis.linear_combination_coord_eq_self AffineBasis.sum_coord_apply_eq_one BooleanRing.mul_add_mul CompTriple.comp_eq EmbeddingLike.apply_eq_iff_eq EmbeddingLike.map_eq_zero_iff EuclideanDomain.div_self EuclideanDomain.mod_self EuclideanDomain.zero_div EuclideanDomain.zero_mod Even.add_self Even.all Even.neg_pow Field.mod_eq Fin.sub_self Fin.val_eq_zero Finset.diag_m … (19471 more characters)

/-! Coefficients of polynomials in one leg, the Laplacian, and the heat flow. -/
namespace RW
noncomputable section
setup
open scoped Nat Polynomial
attribute [local simp] mul_add add_mul mul_sub sub_mul mul_assoc smul_smul
variable {f g : 𝒜} {m m' : Mo} {μ : Cp} {i j n : ℕ} {c : Fin 4} {s : ℂ} {q q' : ℤ}

@[elab_as_elim] lemma Sup.indR {P : ∀ f ∈ Sup {ℓ}, Prop} (raw : ∀ m, P (raw ℓ m) (raw_mem rfl))
    (lin : ∀ (c : ℂ) f g {hf hg}, P f hf → P g hg → P (c • f + g) (add_mem (Subalgebra.smul_mem _ hf c) hg)) {f} (hf : f ∈ Sup {ℓ}) : P f hf := by
  have z : P 0 (zero_mem _) := by simpa using lin (-1) _ _ (raw 0) (raw 0)
  --> z : P 0 ⋯
  have s (c : ℂ) {f hf} (h : P f hf) : ∃ h, P (c • f) h := ⟨by mem [y_mem], by simpa using lin c _ _ h z⟩
  refine (Submodule.span_induction (p := fun f _ => ∃ h, P f h) ?_ ⟨_, z⟩ ?_ (fun c _ _ h => s c h.2) (Sup.span_mo hf)).2
  --> ⊢ ∀ x ∈ Set.range (mo ℓ), ∃ (h : x ∈ Sup {ℓ}), P x h
  · rintro _ ⟨m, rfl⟩; /-> m : Mo  ⊢ ∃ (h : mo ℓ m ∈ Sup {ℓ}), P (mo ℓ m) h -/ exact s _ (raw m)
  --> ⊢ ∀ (x y : 𝒜), x ∈ Submodule.span ℂ (Set.range (mo ℓ)) → y ∈ Submodule.span ℂ (Set.range (mo ℓ)) → (∃ (h : x ∈ Sup {ℓ}), P x h) → (∃ (h : y ∈ Sup {ℓ}), P y h) → ∃ (h : x + y ∈ Sup {ℓ}), P (x + y) h
  · exact fun _ _ _ _ a b => ⟨add_mem a.1 b.1, by simpa using lin 1 _ _ a.2 b.2⟩

lemma pd_pow {ν} (h : ν = .a ∨ ν = .b) : pd ℓ μ (y ℓ ν ^ n) = if ν = μ then (n : ℂ) • y ℓ ν ^ (n - 1) else 0 := by
  have : μ.sgn ν = 1 := by cases μ <;> obtain rfl | rfl := h <;> rfl
  induction n with
  --> ⊢ (pd ℓ μ) (y ℓ ν ^ 0) = if ν = μ then ↑0 • y ℓ ν ^ (0 - 1) else 0
  | zero => simp
  --> ih : (pd ℓ μ) (y ℓ ν ^ n) = if ν = μ then ↑n • y ℓ ν ^ (n - 1) else 0
  --> ⊢ (pd ℓ μ) (y ℓ ν ^ (n + 1)) = if ν = μ then ↑(n + 1) • y ℓ ν ^ (n + 1 - 1) else 0
  | succ n ih => rw [pow_succ', pd_mul, ih, scale_y, this]; cases n <;> split <;> simp [‹_›, ← pow_succ']; /-> ih : (pd ℓ μ) (y ℓ ν ^ (n✝ + 1)) = if ν = μ then ↑(n✝ + 1) • y ℓ ν ^ (n✝ + 1 - 1) else 0;  h✝ : ν = μ  ⊢ y ℓ μ ^ (n✝ + 1) + (↑n✝ + 1) • y ℓ μ ^ (n✝ + 1) = (↑n✝ + 1 + 1) • y ℓ μ ^ (n✝ + 1) -/ module

lemma pd_raw : pd ℓ μ (raw ℓ (i, j, c)) = match μ with
    | .a => (i : ℂ) • raw ℓ (i - 1, j, c) | .b => (j : ℂ) • raw ℓ (i, j - 1, c)
    | .c => ![(0 : ℂ), 1, 0, 1] c • raw ℓ (i, j, c - 1) | .d => ![(0 : ℂ), 0, 1, -1] c • raw ℓ (i, j, c - 2) := by
  cases μ <;> cases c using four <;> simp [raw, pd_pow]

def cf (m : Mo) : 𝒜 →ₗ[ℂ] ℂ := (m.1 ! * m.2.1 ! : ℂ)⁻¹ • innerₛₗ ℂ (raw ℓ m)
lemma inner_cf : ⟪raw ℓ m, f⟫ = m.1 ! * m.2.1 ! * cf m f := by simp [cf]; /-> ⊢ ⟪raw ℓ m, f⟫ = ↑m.1! * (↑m.2.1! * ((↑m.2.1!)⁻¹ * ((↑m.1!)⁻¹ * ⟪raw ℓ m, f⟫))) -/ field_simp [Nat.factorial_ne_zero]
attribute [local simp] Nat.factorial_ne_zero
lemma cf_eq : cf m f = ⟪raw ℓ m, f⟫ / (m.1 ! * m.2.1 !) := by rw [inner_cf]; /-> ⊢ (cf m) f = ↑m.1! * ↑m.2.1! * (cf m) f / (↑m.1! * ↑m.2.1!) -/ field_simp
attribute [irreducible] cf
@[simp] lemma cf_raw : cf m (raw ℓ m') = if m = m' then 1 else 0 := by simp [cf_eq, inner_raw, nrm_sq, ite_div]
lemma mo_cf : ⟪mo ℓ m, f⟫ = nrm m * cf m f := by rw [cf_eq, nrm_sq]; simp [mo]; /-> ⊢ (↑(nrm m))⁻¹ * ⟪raw ℓ m, f⟫ = ↑(nrm m) * (⟪raw ℓ m, f⟫ / ↑(nrm m) ^ 2) -/ field_simp

lemma cf_pd : cf (i, j, c) (pd ℓ μ f) = match μ with
    | .a => (i + 1) * cf (i + 1, j, c) f | .b => (j + 1) * cf (i, j + 1, c) f
    | .c => ![1, 0, 1, 0] c * cf (i, j, c + 1) f | .d => ![1, -1, 0, 0] c * cf (i, j, c + 2) f := by
  rw [cf_eq, ← y_inner, y_raw, div_eq_iff (by simp)]; cases μ <;> cases c using four <;> simp [inner_cf, Nat.factorial] <;> ring

lemma cf_y : cf (i, j, c) (y ℓ μ * f) = match μ with
    | .a => if i = 0 then 0 else cf (i - 1, j, c) f | .b => if j = 0 then 0 else cf (i, j - 1, c) f
    | .c => ![0, 1, 0, 1] c * cf (i, j, c - 1) f | .d => ![0, 0, 1, -1] c * cf (i, j, c - 2) f := by
  rw [cf_eq, inner_y, pd_raw, div_eq_iff (by simp)]; /-> ⊢ ⟪match μ with | Cp.a => ↑i • raw ℓ (i - 1, j, c) | Cp.b => ↑j • raw ℓ (i, j - 1, c) | Cp.c => ![0, 1, 0, 1] c • raw ℓ (i, j, c - 1) | Cp.d => ![0, 0, 1, -1] c • raw ℓ (i, j, c - 2), f⟫ = (match μ with | Cp.a => … | Cp.b => … | Cp.c => … | Cp.d => …) * (↑(i, j, c).1! * ↑(i, j, c).2.1!) -/ cases μ <;> [cases i; cases j; cases c using four; cases c using four] <;> simp [inner_cf, Nat.factorial] <;> ring

lemma cf_scale (h : f ∈ Sup {ℓ}) (s) : cf m (scale s f) = s .a ^ m.1 * s .b ^ m.2.1 * s .c ^ (m.2.2.1 % 2) * s .d ^ (m.2.2.1 / 2) * cf m f := by
  induction h using Sup.indR with
  --> c✝ : ℂ;  hf✝ : f✝ ∈ Sup {ℓ};  hg✝ : g✝ ∈ Sup {ℓ}
  --> a✝¹ : (cf m) ((scale s) f✝) = s Cp.a ^ m.1 * s Cp.b ^ m.2.1 * s Cp.c ^ (↑m.2.2 % 2) * s Cp.d ^ (↑m.2.2 / 2) * (cf m) f✝
  --> a✝ : (cf m) ((scale s) g✝) = s Cp.a ^ m.1 * s Cp.b ^ m.2.1 * s Cp.c ^ (↑m.2.2 % 2) * s Cp.d ^ (↑m.2.2 / 2) * (cf m) g✝
  --> ⊢ (cf m) ((scale s) (c✝ • f✝ + g✝)) = … * (cf m) (c✝ • f✝ + g✝)
  | lin => simp [*]; /-> ⊢ c✝ * (s Cp.a ^ m.1 * (s Cp.b ^ m.2.1 * (s Cp.c ^ (↑m.2.2 % 2) * (s Cp.d ^ (↑m.2.2 / 2) * (cf m) f✝)))) = s Cp.a ^ m.1 * (s Cp.b ^ m.2.1 * (s Cp.c ^ (↑m.2.2 % 2) * (s Cp.d ^ (↑m.2.2 / 2) * (c✝ * (cf m) f✝)))) -/ ring
  | raw n =>
    --> n : Mo  ⊢ (cf m) ((scale s) (raw ℓ n)) = … * (cf m) (raw ℓ n)
    rw [show scale s (raw ℓ n) = (s .a ^ n.1 * s .b ^ n.2.1 * s .c ^ (n.2.2.1 % 2) * s .d ^ (n.2.2.1 / 2)) • raw ℓ n by
      rw [raw]; /-> ⊢ (scale s) (y ℓ Cp.a ^ n.1 * (y ℓ Cp.b ^ n.2.1 * fe ℓ n.2.2)) = … • (y ℓ Cp.a ^ n.1 * (y ℓ Cp.b ^ n.2.1 * fe ℓ n.2.2)) -/ cases n.2.2 using four <;> simp [smul_pow] <;> module]
    --> ⊢ (cf m) ((s Cp.a ^ n.1 * s Cp.b ^ n.2.1 * s Cp.c ^ (↑n.2.2 % 2) * s Cp.d ^ (↑n.2.2 / 2)) • raw ℓ n) = …
    simp +contextual

lemma ev_cutoff (f) : ∀ᶠ n in .atTop, cutoff n f = f := by
  obtain ⟨D, c, -, rfl, -⟩ := expand (Sup.univ f)
  --> D : Finset Mon;  c : Mon → ℂ
  --> ⊢ ∀ᶠ (n : ℕ) in Filter.atTop, (cutoff n) (∑ m ∈ D, c m • em m) = ∑ m ∈ D, c m • em m
  filter_upwards [D.eventually_all.2 fun m _ => Filter.eventually_ge_atTop m.card] with n h; /-> n : ℕ;  h : ∀ i ∈ D, Multiset.card i ≤ n -/ simp +contextual [cutoff, h]

lemma cf_ext (h : f ∈ Sup {ℓ}) (e : ∀ i j c, cf (i, j, c) f = 0) : f = 0 := by
  obtain ⟨n, a⟩ := (ev_cutoff f).exists; rw [← a, ← sum_mo h]; /-> n : ℕ;  a : (cutoff n) f = f  ⊢ ∑ m ∈ mos n, ⟪mo ℓ m, f⟫ • mo ℓ m = 0 -/ simp [mo_cf, show ∀ m, cf m f = 0 from fun _ => e ..]

lemma cf_op (h : f ∈ Sup {ℓ}) (q : Od) : cf m (q.op f) = ∑ μ, q.c μ * cf m (y ℓ (q.t μ) * pd ℓ μ f) := by
  suffices q.op f = ∑ μ, (q.c μ : ℂ) • (y ℓ (q.t μ) * pd ℓ μ f) by simp [this]
  induction h using Sup.ind with
  --> ⊢ q.op 1 = ∑ μ, ↑(q.c μ) • (y ℓ (q.t μ) * (pd ℓ μ) 1)
  | one => simp
  --> c✝ : ℂ;  hf✝ : f✝ ∈ Sup {ℓ};  hg✝ : g✝ ∈ Sup {ℓ}
  --> a✝¹ : q.op f✝ = ∑ μ, ↑(q.c μ) • (y ℓ (q.t μ) * (pd ℓ μ) f✝)
  --> a✝ : q.op g✝ = ∑ μ, ↑(q.c μ) • (y ℓ (q.t μ) * (pd ℓ μ) g✝)
  --> ⊢ q.op (c✝ • f✝ + g✝) = ∑ μ, ↑(q.c μ) • (y ℓ (q.t μ) * (pd ℓ μ) (c✝ • f✝ + g✝))
  | lin => simp [*, smul_sum, sum_add_distrib, mul_comm]
  | mul i ν f hi _ ih =>
    --> i : Leg;  ν : Cp;  hi : i ∈ {ℓ};  ih : q.op f = ∑ μ, ↑(q.c μ) • (y ℓ (q.t μ) * (pd ℓ μ) f)
    --> ⊢ q.op (y i ν * f) = ∑ μ, ↑(q.c μ) • (y ℓ (q.t μ) * (pd ℓ μ) (y i ν * f))
    have this (μ : Cp) : μ.sgn ν * (q.t μ).sgn ν = ν.sg := by simp only [Cp.sgn_comm _ ν]; /-> ⊢ ν.sgn μ * ν.sgn (q.t μ) = ν.sg -/ cases ν <;> simp [q.odd]
    cases hi; /-> ⊢ q.op (y ℓ ν * f) = ∑ μ, ↑(q.c μ) • (y ℓ (q.t μ) * (pd ℓ μ) (y ℓ ν * f)) -/ simp [ih, sum_add_distrib, y_lcomm _ _ (q.t _), this, mul_sum]

/-- The restriction to the line `a = b`. -/
def sl : 𝒜 →ₐ[ℂ] ℂ[X] := lift (fun _ μ => if μ = .a ∨ μ = .b then .X else 0) (by simp [Cp.all])
@[simp] lemma sl_y {i} : sl (y i μ) = if μ = .a ∨ μ = .b then .X else 0 := lift_y ..
lemma coeff_sl (h : f ∈ Sup {ℓ}) : (sl f).coeff n = ∑ p ∈ antidiagonal n, cf (p.1, p.2, 0) f := by
  induction h using Sup.indR with
  --> c✝ : ℂ;  hf✝ : f✝ ∈ Sup {ℓ};  hg✝ : g✝ ∈ Sup {ℓ}
  --> a✝¹ : (sl f✝).coeff n = ∑ p ∈ HasAntidiagonal.antidiagonal n, (cf (p.1, p.2, 0)) f✝
  --> a✝ : (sl g✝).coeff n = ∑ p ∈ HasAntidiagonal.antidiagonal n, (cf (p.1, p.2, 0)) g✝
  --> ⊢ (sl (c✝ • f✝ + g✝)).coeff n = ∑ p ∈ HasAntidiagonal.antidiagonal n, (cf (p.1, p.2, 0)) (c✝ • f✝ + g✝)
  | lin => simp [*, sum_add_distrib, mul_sum]
  | raw m =>
    --> m : Mo  ⊢ (sl (raw ℓ m)).coeff n = ∑ p ∈ HasAntidiagonal.antidiagonal n, (cf (p.1, p.2, 0)) (raw ℓ m)
    obtain ⟨i, j, c⟩ := m; have this (p : ℕ × ℕ) : p.1 = i ∧ p.2 = j ↔ p = (i, j) := by grind
    --> i j : ℕ;  c : Fin 4
    --> ⊢ (sl (raw ℓ (i, j, c))).coeff n = ∑ p ∈ HasAntidiagonal.antidiagonal n, (cf (p.1, p.2, 0)) (raw ℓ (i, j, c))
    simp only [cf_raw]; /-> ⊢ (sl (raw ℓ (i, j, c))).coeff n = ∑ x ∈ HasAntidiagonal.antidiagonal n, if (x.1, x.2, 0) = (i, j, c) then 1 else 0 -/ cases c using four <;> simp [raw, ← pow_add, this, eq_comm (a := n)]

def mw (m : Mo) : ℤ := 16 * m.1 + (m.2.2.1 % 2 : ℕ) - (16 * m.2.1 + (m.2.2.1 / 2 : ℕ))
def tor := scale fun | .a => 2 ^ 16 | .b => (2 ^ 16)⁻¹ | .c => 2 | .d => 2⁻¹
/-- The polynomials of weight `q`. -/
def Ch (q : ℤ) : Submodule ℂ 𝒜 := (Sup {ℓ}).toSubmodule ⊓ Module.End.eigenspace tor.toLinearMap (2 ^ q)
lemma Ch.mul (a : f ∈ Ch q) (b : g ∈ Ch q') {r} (e : q + q' = r) : f * g ∈ Ch r := by
  simp_all [Ch, mul_mem]; /-> a : f ∈ Sup {ℓ} ∧ tor f = 2 ^ q • f;  b : g ∈ Sup {ℓ} ∧ tor g = 2 ^ q' • g  ⊢ (2 ^ q' * 2 ^ q) • (f * g) = 2 ^ r • (f * g) -/ rw [← e, zpow_add₀ two_ne_zero, mul_comm]
lemma Ch.one : 1 ∈ Ch 0 ∧ y ℓ .a ∈ Ch 16 ∧ y ℓ .b ∈ Ch (-16) ∧ y ℓ .c ∈ Ch 1 ∧ y ℓ .d ∈ Ch (-1) := by simp [Ch, tor, y_mem]
lemma mem_ch : f ∈ Ch q ↔ f ∈ Sup {ℓ} ∧ ∀ m, mw m ≠ q → cf m f = 0 := by
  simp only [Ch, Submodule.mem_inf, Module.End.mem_eigenspace_iff]; refine and_congr_right fun (h : f ∈ Sup _) => ?_
  --> h : f ∈ Sup {ℓ}  ⊢ tor.toLinearMap f = 2 ^ q • f ↔ ∀ (m : Mo), mw m ≠ q → (cf m) f = 0
  have e (m) : cf m (tor f - (2 : ℂ) ^ q • f) = 0 ↔ mw m ≠ q → cf m f = 0 := by
    rw [← or_iff_not_imp_left, ← zpow_right_inj₀ (a := (2 : ℝ)) pos (by simp), ← Complex.ofReal_inj, ← mul_eq_mul_right_iff, map_sub, sub_eq_zero, tor, cf_scale h]
    simp [mw, zpow_add₀, zpow_sub₀, zpow_mul, -Int.natCast_emod, -Int.natCast_ediv]; congr! 1; field_simp; norm_cast; /-> ⊢ ↑(2 ^ (↑m.2.2 % 2)) * (cf m) f = (cf m) f * ↑(2 ^ (↑m.2.2 % 2)) -/ ring
  simp only [← e]; /-> ⊢ tor.toLinearMap f = 2 ^ q • f ↔ ∀ (m : Mo), (cf m) (tor f - 2 ^ q • f) = 0 -/ exact ⟨fun h => by simp [← h], fun e => sub_eq_zero.1 (cf_ext (by mem [AlgHom.toLinearMap_apply, tor, Sup.scale]) fun _ _ _ => e _)⟩
lemma Ch.mem (h : f ∈ Ch q) : f ∈ Sup {ℓ} := h.1
attribute [irreducible] Ch sl

lemma Ch.even (h : f ∈ Ch q) (e : q % 2 = n % 2) : par f = (-1 : ℂ) ^ n • f := by
  obtain ⟨a, h⟩ := mem_ch.1 h; refine sub_eq_zero.1 (cf_ext (by mem [Sup.scale]) fun i j c => ?_)
  --> a : f ∈ Sup {ℓ};  h : ∀ (m : Mo), mw m ≠ q → (cf m) f = 0;  i j : ℕ;  c : Fin 4
  --> ⊢ (cf (i, j, c)) (par f - (-1) ^ n • f) = 0
  by_cases k : mw (i, j, c) = q <;> simp [cf_scale a, h, k, -mul_assoc, ← pow_add, sub_eq_zero]
  --> k : mw (i, j, c) = q  ⊢ (-1) ^ (↑c % 2 + ↑c / 2) * (cf (i, j, c)) f = (-1) ^ n * (cf (i, j, c)) f
  rw [neg_one_pow_congr]; /-> ⊢ Even (↑c % 2 + ↑c / 2) ↔ Even n -/ grind [mw]

lemma Ch.coeff (h : f ∈ Ch q) (e : ∀ a b, a + b = n → mw (a, b, 0) = q → a = i ∧ b = j) : (sl f).coeff n = if i + j = n then cf (i, j, 0) f else 0 := by
  rw [coeff_sl (Ch.mem h), sum_eq_ite (i, j) fun p a b => (mem_ch.1 h).2 _ (by simp at a; grind)]; /-> ⊢ (if (i, j) ∈ HasAntidiagonal.antidiagonal n then (cf ((i, j).1, (i, j).2, 0)) f else 0) = … -/ simp

lemma sl_inj {S : Set 𝒜} (a : ∀ f ∈ S, sl f = 0 ∧ ∃ q, f ∈ Ch q) (b : ∀ k, ∀ f ∈ S, (Q k).op f ∈ Submodule.span ℂ S) (h : f ∈ S) : f = 0 := by
  set V := Submodule.span ℂ S
  have m : V ≤ (Sup {ℓ}).toSubmodule := Submodule.span_le.2 fun f h => Ch.mem (a f h).2.choose_spec
  have z (i j) : ∀ f ∈ V, cf (i, j, 0) f = 0 := (Submodule.span_le (p := (cf _).ker)).2 fun f h => by
    --> h✝ : f✝ ∈ S;  i j : ℕ  ⊢ f ∈ ↑(cf (i, j, 0)).ker
    obtain ⟨e, q, h⟩ := a f h; by_cases k : mw (i, j, 0) = q
    --> e : sl f = 0;  q : ℤ;  h : f ∈ Ch q;  k : mw (i, j, 0) = q
    exacts [by simpa [e] using (@Ch.coeff _ i j (i + j) _ h (by grind [mw])).symm, (mem_ch.1 h).2 _ k]
  have st {n} (z : ∀ f ∈ V, cf n f = 0) (k f h) := (cf_op (m h) _).symm.trans (z _ ((Submodule.span_le (p := V.comap (Q k).op)).2 (b k) (x := f) h))
  --> st : ∀ {n : Mo}, (∀ f ∈ V, (cf n) f = 0) → ∀ (k : Fin 4), ∀ f ∈ V, ∑ μ, ↑((Q k).c μ) * (cf n) (y ℓ ((Q k).t μ) * (pd ℓ μ) f) = 0
  have z1 (i j) := st (z (i + 1) j) 3; have z2 (i j) := st (z i (j + 1)) 0; simp [Cp.sum, cf_y, cf_pd] at z1 z2
  --> z1 : ∀ (i j : ℕ), ∀ f ∈ V, (cf (i, j, 1)) f = 0;  z2 : ∀ (i j : ℕ), ∀ f ∈ V, (cf (i, j, 2)) f = 0
  have z3 (i j) := st (z1 i (j + 1)) 0; simp +contextual [Cp.sum, cf_y, cf_pd, z] at z3
  --> z3 : ∀ (i j : ℕ), ∀ f ∈ V, (cf (i, j, 3)) f = 0
  have h : f ∈ V := Submodule.subset_span h
  exact cf_ext (m h) (by simp [all4, z, z1, z2, z3, h])

def xx := y ℓ .a * y ℓ .b + y ℓ .c * y ℓ .d
def Δ : Module.End ℂ 𝒜 := pd ℓ .a * pd ℓ .b + pd ℓ .c * pd ℓ .d
lemma y_ba : y ℓ .b * y ℓ .a = y ℓ .a * y ℓ .b ∧ ∀ μ ν : Cp, μ = .c ∨ μ = .d → ν = .a ∨ ν = .b → y ℓ μ * y ℓ ν = y ℓ ν * y ℓ μ :=
  ⟨comm_of_even (by simp) _, fun _ _ _ h => (comm_of_even (by obtain rfl | rfl := h <;> simp) _).symm⟩
@[simp] lemma xx_eq : par xx = xx ∧ (∀ k, (Q k).op xx = 0) ∧ sl xx = .X ^ 2 ∧ ct xx = 0 := by simp [xx, all4, y_ba, sq]
lemma xx_ch : xx ∈ Ch 0 := have ⟨_, a, b, c, d⟩ := Ch.one; add_mem (Ch.mul a b rfl) (Ch.mul c d rfl)
lemma Ch.xx (h : f ∈ Ch q) (n : ℕ) : xx ^ n * f ∈ Ch q := by induction n <;> simp [pow_succ', h]; /-> a✝ : RW.xx ^ n✝ * f ∈ Ch q  ⊢ RW.xx * (RW.xx ^ n✝ * f) ∈ Ch q -/ exact Ch.mul xx_ch ‹_› (by simp)
lemma cf_xx : cf (i, j, c) (xx * f) = (if i = 0 ∨ j = 0 then 0 else cf (i - 1, j - 1, c) f) + if c = 3 then cf (i, j, 0) f else 0 := by
  cases c using four <;> simp [xx, cf_y, ite_or]
lemma cf_lap : cf (i, j, c) (Δ f) = (i + 1) * (j + 1) * cf (i + 1, j + 1, c) f - if c = 0 then cf (i, j, 3) f else 0 := by
  cases c using four <;> simp [Δ, cf_pd] <;> ring
lemma Ch.lap (h : f ∈ Ch q) : Δ f ∈ Ch q := by
  rw [mem_ch] at *; refine ⟨add_mem (Sup.pd (Sup.pd h.1)) (Sup.pd (Sup.pd h.1)), fun (i, j, c) e => ?_⟩
  --> h : f ∈ Sup {ℓ} ∧ ∀ (m : Mo), mw m ≠ q → (cf m) f = 0;  x✝ : Mo;  i j : ℕ;  c : Fin 4
  --> e : mw (i, j, c) ≠ q  ⊢ (cf (i, j, c)) (Δ f) = 0
  rw [cf_lap, h.2 _ (by grind [mw])]; simp; rintro rfl; /-> e : mw (i, j, 0) ≠ q  ⊢ (cf (i, j, 3)) f = 0 -/ exact h.2 _ (by simpa [mw] using e)

def Deg (n f) := ∀ m, deg m ≠ n → cf m f = 0
lemma Deg.xx (h : Deg n f) (k) : Deg (n + 2 * k) (xx ^ k * f) := by
  induction k with
  --> ⊢ Deg (n + 2 * 0) (RW.xx ^ 0 * f)
  | zero => simpa
  --> ih : Deg (n + 2 * k) (RW.xx ^ k * f)  ⊢ Deg (n + 2 * (k + 1)) (RW.xx ^ (k + 1) * f)
  | succ k ih => intro (i, j, c) e; rw [pow_succ', mul_assoc, cf_xx]; have := ih (i - 1, j - 1, c); have := ih (i, j, 0); /-> i j : ℕ;  c : Fin 4;  e : deg (i, j, c) ≠ n + 2 * (k + 1);  this✝ : deg (i - 1, j - 1, c) ≠ n + 2 * k → (cf (i - 1, j - 1, c)) (RW.xx ^ k * f) = 0;  this : deg (i, j, 0) ≠ n + 2 * k → (cf (i, j, 0)) (RW.xx ^ k * f) = 0  ⊢ ((if i = 0 ∨ j = 0 then 0 else (cf (i - 1, j - 1, c)) (RW.xx ^ k * f)) + if c = 3 then (cf (i, j, 0)) (RW.xx ^ k * f) else 0) = 0 -/ grind [deg, fd]
lemma Deg.lap1 (h : Deg n f) (a : f ∈ Ch q) : Δ (RW.xx * f) = RW.xx * Δ f + (n : ℂ) • f := by
  have x {f} (h : f ∈ Ch q) := Ch.mul xx_ch h (zero_add _)
  --> x : ∀ {f : 𝒜}, f ∈ Ch q → RW.xx * f ∈ Ch q
  refine sub_eq_zero.1 (cf_ext (Ch.mem (q := q) (by mem [Ch.lap])) fun i j c => ?_)
  --> i j : ℕ;  c : Fin 4  ⊢ (cf (i, j, c)) (Δ (RW.xx * f) - (RW.xx * Δ f + ↑n • f)) = 0
  have : n * cf (i, j, c) f = deg (i, j, c) * cf (i, j, c) f := by have := h (i, j, c); /-> this : deg (i, j, c) ≠ n → (cf (i, j, c)) f = 0 -/ grind
  rw [map_sub, map_add, map_smul, smul_eq_mul, this]; /-> ⊢ (cf (i, j, c)) (Δ (RW.xx * f)) - ((cf (i, j, c)) (RW.xx * Δ f) + ↑(deg (i, j, c)) * (cf (i, j, c)) f) = 0 -/ cases c using four <;> cases i <;> cases j <;> simp [cf_xx, cf_lap, deg] <;> ring
lemma Deg.lap (h : Deg n f) (a : f ∈ Ch q) (k : ℕ) : Δ (RW.xx ^ k * f) = RW.xx ^ k * Δ f + (k * (k + n - 1) : ℂ) • (RW.xx ^ (k - 1) * f) := by
  induction k with
  --> ⊢ Δ (RW.xx ^ 0 * f) = RW.xx ^ 0 * Δ f + (↑0 * (↑0 + ↑n - 1)) • (RW.xx ^ (0 - 1) * f)
  | zero => simp
  --> ih : Δ (RW.xx ^ k * f) = RW.xx ^ k * Δ f + (↑k * (↑k + ↑n - 1)) • (RW.xx ^ (k - 1) * f)
  --> ⊢ Δ (RW.xx ^ (k + 1) * f) = RW.xx ^ (k + 1) * Δ f + (↑(k + 1) * (↑(k + 1) + ↑n - 1)) • (RW.xx ^ (k + 1 - 1) * f)
  | succ k ih => rw [pow_succ', mul_assoc, (h.xx k).lap1 (Ch.xx a k), ih]; cases k <;> simp [pow_succ']; module

def Kl (s : ℂ) : Ker := ⟨fun i => (if i = ℓ then s else 0) • Pi.single ℓ 1, by only; simp [Pi.single_apply]; /-> ⊢ ∀ (i j : Leg), (if j = ℓ then if i = ℓ then s else 0 else 0) = if i = ℓ then if j = ℓ then s else 0 else 0 -/ grind⟩
abbrev ht (s) := heat (Kl s)
lemma dv_pd : dv (Pi.single ℓ 1) μ f = μ.eta • pd ℓ μ.bar f := by unfold pd; /-> ⊢ (dv (Pi.single ℓ 1) μ) f = μ.eta • (μ.bar.bar.eta • dv (Pi.single ℓ 1) μ.bar.bar) f -/ cases μ <;> simp
lemma dv_Kl {i} : dv (Kl s i) μ f = ((if i = ℓ then s else 0) * μ.eta) • pd ℓ μ.bar f := by simp only [Kl, dv_smul, dv_pd, smul_smul]
@[simp] lemma Kl_add (s t) : Kl s + Kl t = Kl (s + t) := by ext; simp [Kl]; /-> x✝¹ x✝ : Leg  ⊢ (if x✝¹ = ℓ then s • Pi.single ℓ 1 else 0) x✝ + (if x✝¹ = ℓ then t • Pi.single ℓ 1 else 0) x✝ = (if x✝¹ = ℓ then (s + t) • Pi.single ℓ 1 else 0) x✝ -/ split <;> simp
@[simp] lemma ht_zero : ht 0 f = f := heat_eq (Sup.univ _) (by simp [Kl])
lemma pd_comm (μ ν) : pd ℓ μ (pd ℓ ν f) = μ.sgn ν • pd ℓ ν (pd ℓ μ f) := by
  unfold pd; simp [dv_comm (μ := μ.bar) (ν := ν.bar), μ.sgn_comm]; /-> ⊢ (ν.bar.eta * (μ.bar.eta * ν.sgn μ)) • (dv (Pi.single ℓ 1) ν.bar) ((dv (Pi.single ℓ 1) μ.bar) f) = (ν.sgn μ * (μ.bar.eta * ν.bar.eta)) • (dv (Pi.single ℓ 1) ν.bar) ((dv (Pi.single ℓ 1) μ.bar) f) -/ module
lemma lap_y {i} : Δ (y i μ * f) = y i μ * Δ f + dv (Kl 1 i) μ f := by cases μ <;> by_cases h : i = ℓ <;> simp [Δ, dv_Kl, h] <;> abel
lemma lap_dv {κ} : Δ (dv κ μ f) = dv κ μ (Δ f) := by unfold Δ pd; /-> ⊢ (Cp.a.bar.eta • dv (Pi.single ℓ 1) Cp.a.bar * Cp.b.bar.eta • dv (Pi.single ℓ 1) Cp.b.bar + Cp.c.bar.eta • dv (Pi.single ℓ 1) Cp.c.bar * Cp.d.bar.eta • dv (Pi.single ℓ 1) Cp.d.bar) ((dv κ μ) f) = (dv κ μ) ((Cp.a.bar.eta • dv (Pi.single ℓ 1) Cp.a.bar * Cp.b.bar.eta • dv (Pi.single ℓ 1) Cp.b.bar + Cp.c.bar.eta • dv (Pi.single ℓ 1) Cp.c.bar * Cp.d.bar.eta • dv (Pi.single ℓ 1) Cp.d.bar) f) -/ cases μ <;> simp [dv_comm (κ := κ)]
@[simp] lemma lap_one : Δ 1 = 0 := by simp [Δ]
instance : Eqv Δ := by
  unfold Δ pd; constructor; /-> ⊢ ∀ (f : 𝒜), par ((Cp.a.bar.eta • dv (Pi.single ℓ 1) Cp.a.bar * Cp.b.bar.eta • dv (Pi.single ℓ 1) Cp.b.bar + Cp.c.bar.eta • dv (Pi.single ℓ 1) Cp.c.bar * Cp.d.bar.eta • dv (Pi.single ℓ 1) Cp.d.bar) f) = (Cp.a.bar.eta • dv (Pi.single ℓ 1) Cp.a.bar * Cp.b.bar.eta • dv (Pi.single ℓ 1) Cp.b.bar + Cp.c.bar.eta • dv (Pi.single ℓ 1) Cp.c.bar * Cp.d.bar.eta • dv (Pi.single ℓ 1) Cp.d.bar) (par f) -/ simp [par_dv]
  --> ⊢ ∀ (k : Fin 4) (f : 𝒜), (Q k).op ((Cp.a.bar.eta • dv (Pi.single ℓ 1) Cp.a.bar * Cp.b.bar.eta • dv (Pi.single ℓ 1) Cp.b.bar + Cp.c.bar.eta • dv (Pi.single ℓ 1) Cp.c.bar * Cp.d.bar.eta • dv (Pi.single ℓ 1) Cp.d.bar) f) = (Cp.a.bar.eta • dv (Pi.single ℓ 1) Cp.a.bar * Cp.b.bar.eta • dv (Pi.single ℓ 1) Cp.b.bar + Cp.c.bar.eta • dv (Pi.single ℓ 1) Cp.c.bar * Cp.d.bar.eta • dv (Pi.single ℓ 1) Cp.d.bar) ((Q k).op f)
  simp [op_dv, all4]; simp [dv_pd, pd_comm .c .a, pd_comm .d .a, pd_comm .c .b, pd_comm .d .b]; and_intros <;> intro <;> abel

lemma ht_eq (s f) : ∀ᶠ n in .atTop, ht s f = ∑ k ∈ range n, (s ^ k / k !) • (Δ ^ k) f := by
  induction f <;> rw [← Filter.map_add_atTop_eq_nat 1, Filter.eventually_map]
  --> ⊢ ∀ᶠ (a : ℕ) in Filter.atTop, (ht s) 1 = ∑ k ∈ range (a + 1), (s ^ k / ↑k !) • (Δ ^ k) 1
  · simp [sum_range_succ', pow_succ]
  --> a✝¹ : ∀ᶠ (n : ℕ) in Filter.atTop, (ht s) f✝ = ∑ k ∈ range n, (s ^ k / ↑k !) • (Δ ^ k) f✝
  --> a✝ : ∀ᶠ (n : ℕ) in Filter.atTop, (ht s) g✝ = ∑ k ∈ range n, (s ^ k / ↑k !) • (Δ ^ k) g✝
  --> ⊢ ∀ᶠ (a : ℕ) in Filter.atTop, (ht s) (c✝ • f✝ + g✝) = ∑ k ∈ range (a + 1), (s ^ k / ↑k !) • (Δ ^ k) (c✝ • f✝ + g✝)
  · rename_i a b; filter_upwards [Filter.tendsto_add_atTop_nat 1 (a.and b)] with n ⟨a, b⟩; /-> n : ℕ;  a : (ht s) f✝ = ∑ k ∈ range ((fun a => a + 1) n), (s ^ k / ↑k !) • (Δ ^ k) f✝;  b : (ht s) g✝ = ∑ k ∈ range ((fun a => a + 1) n), (s ^ k / ↑k !) • (Δ ^ k) g✝  ⊢ (ht s) (c✝ • f✝ + g✝) = ∑ k ∈ range (n + 1), (s ^ k / ↑k !) • (Δ ^ k) (c✝ • f✝ + g✝) -/ simp [a, b, sum_add_distrib, smul_sum, mul_comm]
  --> i✝ : Leg;  μ✝ : Cp
  --> a✝ : ∀ᶠ (n : ℕ) in Filter.atTop, (ht s) f✝ = ∑ k ∈ range n, (s ^ k / ↑k !) • (Δ ^ k) f✝
  --> ⊢ ∀ᶠ (a : ℕ) in Filter.atTop, (ht s) (y i✝ μ✝ * f✝) = ∑ k ∈ range (a + 1), (s ^ k / ↑k !) • (Δ ^ k) (y i✝ μ✝ * f✝)
  rename_i i μ f a
  --> i : Leg;  μ : Cp
  --> a : ∀ᶠ (n : ℕ) in Filter.atTop, (ht s) f = ∑ k ∈ range n, (s ^ k / ↑k !) • (Δ ^ k) f
  --> ⊢ ∀ᶠ (a : ℕ) in Filter.atTop, (ht s) (y i μ * f) = ∑ k ∈ range (a + 1), (s ^ k / ↑k !) • (Δ ^ k) (y i μ * f)
  have e (k : ℕ) : (Δ ^ (k + 1)) (y i μ * f) = y i μ * (Δ ^ (k + 1)) f + (k + 1 : ℂ) • dv (Kl 1 i) μ ((Δ ^ k) f) := by
    induction k; simp [lap_y]; rename_i e; rw [pow_succ', Module.End.mul_apply, e]; simp [pow_succ', lap_y, lap_dv]; /-> e : (Δ ^ (n✝ + 1)) (y i μ * f) = y i μ * (Δ ^ (n✝ + 1)) f + (↑n✝ + 1) • (dv ((Kl 1).k i) μ) ((Δ ^ n✝) f)  ⊢ y i μ * Δ (Δ ((Δ ^ n✝) f)) + (dv ((Kl 1).k i) μ) (Δ ((Δ ^ n✝) f)) + (↑n✝ + 1) • (dv ((Kl 1).k i) μ) (Δ ((Δ ^ n✝) f)) = y i μ * Δ (Δ ((Δ ^ n✝) f)) + (↑n✝ + 1 + 1) • (dv ((Kl 1).k i) μ) (Δ ((Δ ^ n✝) f)) -/ module
  filter_upwards [a, Filter.tendsto_add_atTop_nat 1 a] with n a (b : _ = _)
  --> n : ℕ;  a : (ht s) f = ∑ k ∈ range n, (s ^ k / ↑k !) • (Δ ^ k) f
  --> b : (ht s) f = ∑ k ∈ range ((fun a => a + 1) n), (s ^ k / ↑k !) • (Δ ^ k) f
  --> ⊢ (ht s) (y i μ * f) = ∑ k ∈ range (n + 1), (s ^ k / ↑k !) • (Δ ^ k) (y i μ * f)
  rw [heat_y_mul]; nth_rw 1 [b, a]; simp [sum_range_succ', e, mul_sum, sum_add_distrib, add_right_comm _ (_ * f), -mul_ite, dv_Kl, Nat.factorial, -ite_mul, -add_mul]
  --> ⊢ ∑ x ∈ range n, (s ^ x / ↑x ! * ((if i = ℓ then s else 0) * μ.eta)) • (pd ℓ μ.bar) ((Δ ^ x) f) = ∑ x ∈ range n, (s ^ (x + 1) / ((↑x + 1) * ↑x !) * ((↑x + 1) * ((if i = ℓ then 1 else 0) * μ.eta))) • (pd ℓ μ.bar) ((Δ ^ x) f)
  congr! 2; /-> a✝ : x✝ ∈ range n  ⊢ s ^ x✝ / ↑x✝! * ((if i = ℓ then s else 0) * μ.eta) = s ^ (x✝ + 1) / ((↑x✝ + 1) * ↑x✝!) * ((↑x✝ + 1) * ((if i = ℓ then 1 else 0) * μ.eta)) -/ split <;> field

lemma pd_heat {K} : pd ℓ μ (heat K f) = heat K (pd ℓ μ f) := by unfold pd; /-> ⊢ (μ.bar.eta • dv (Pi.single ℓ 1) μ.bar) ((heat K) f) = (heat K) ((μ.bar.eta • dv (Pi.single ℓ 1) μ.bar) f) -/ simp [heat_dv]
abbrev dil (s : ℂ) := scale fun _ => s
lemma pd_dil : pd ℓ μ (dil s f) = s • dil s (pd ℓ μ f) := by induction f <;> simp [*, apply_ite (dil s), mul_comm]
lemma ht_dil (γ) : ht s (dil γ f) = dil γ (ht (γ ^ 2 * s) f) := by induction f <;> simp [*, dv_Kl, pd_dil]; split <;> simp; /-> i✝ : Leg;  μ✝ : Cp;  a✝ : (ht s) ((dil γ) f✝) = (dil γ) ((ht (γ ^ 2 * s)) f✝);  h✝ : i✝ = ℓ  ⊢ (γ * (s * (μ✝.eta * γ))) • (dil γ) ((pd ℓ μ✝.bar) ((ht (γ ^ 2 * s)) f✝)) = (γ ^ 2 * (s * μ✝.eta)) • (dil γ) ((pd ℓ μ✝.bar) ((heat (Kl (γ ^ 2 * s))) f✝)) -/ module
lemma op_dil {q : Od} : q.op (dil s f) = dil s (q.op f) := by induction f <;> simp [*, mul_comm]
instance : Eqv (dil s).toLinearMap := ⟨fun _ => scale_comm .., fun _ _ => op_dil⟩
instance : Eqv (.mulLeft ℂ xx) := ⟨by simp, by simp⟩

/-- `Λ` is the invariant pairing with `u`. -/
def Rep (Λ : 𝒜 →ₗ[ℂ] ℂ) (u) := ∀ i j c, feta c * Λ (raw ℓ (j, i, fbar c)) = ⟪raw ℓ (i, j, c), u⟫
variable {Λ : 𝒜 →ₗ[ℂ] ℂ}
lemma Rep.eq (h : Rep Λ g) (m) : Λ (mo' ℓ m) = ⟪mo ℓ m, g⟫ := by simp [mo', mo, ← h m.1 m.2.1 m.2.2]; rw [mbar]; /-> ⊢ feta m.2.2 * ((↑(nrm m))⁻¹ * Λ (raw ℓ (m.2.1, m.1, fbar m.2.2))) = (↑(nrm m))⁻¹ * (feta m.2.2 * Λ (raw ℓ (m.2.1, m.1, fbar m.2.2))) -/ ring

lemma rep_gauss (s g) : Rep (gauss (Kl s) ∘ₗ .mulRight ℂ g ∘ₗ ht (-s)) (dil s (ht s g)) := by
  have e (μ f g) : gauss (Kl s) (ht (-s) (y ℓ μ * f) * g) = s * μ.eta * gauss (Kl s) (scale μ.sgn (ht (-s) f) * pd ℓ μ.bar g) := by simp [gauss_y, dv_Kl]
  have r (μ m) := (@y_raw ℓ μ m).symm; have a := r .a; have b := r .b; simp at a b; intro i j c; dsimp
  --> r : ∀ (μ : Cp) (m : Mo), (match μ with | Cp.a => raw ℓ (m.1 + 1, m.2) | Cp.b => raw ℓ (m.1, m.2.1 + 1, m.2.2) | Cp.c => ![1, 0, 1, 0] m.2.2 • raw ℓ (m.1, m.2.1, m.2.2 + 1) | Cp.d => ![1, -1, 0, 0] m.2.2 • raw ℓ (m.1, m.2.1, m.2.2 + 2)) = y ℓ μ * raw ℓ m
  --> a : ∀ (a a_1 : ℕ) (b : Fin 4), raw ℓ (a + 1, a_1, b) = y ℓ Cp.a * raw ℓ (a, a_1, b)
  --> b : ∀ (a a_1 : ℕ) (b : Fin 4), raw ℓ (a, a_1 + 1, b) = y ℓ Cp.b * raw ℓ (a, a_1, b);  i j : ℕ
  --> c : Fin 4
  --> ⊢ feta c * (gauss (Kl s)) ((ht (-s)) (raw ℓ (j, i, fbar c)) * g) = ⟪raw ℓ (i, j, c), (dil s) ((ht s) g)⟫
  induction i generalizing g with
  --> ih : ∀ (g : 𝒜), feta c * (gauss (Kl s)) ((ht (-s)) (raw ℓ (j, i, fbar c)) * g) = ⟪raw ℓ (i, j, c), (dil s) ((ht s) g)⟫
  --> ⊢ feta c * (gauss (Kl s)) ((ht (-s)) (raw ℓ (j, i + 1, fbar c)) * g) = ⟪raw ℓ (i + 1, j, c), (dil s) ((ht s) g)⟫
  | succ i ih => rw [a i, b j, e]; simp [y_inner, pd_dil, pd_heat, ← ih]; /-> ⊢ feta c * (s * (gauss (Kl s)) ((ht (-s)) (raw ℓ (j, i, fbar c)) * (pd ℓ Cp.a) g)) = s * (feta c * (gauss (Kl s)) ((ht (-s)) (raw ℓ (j, i, fbar c)) * (pd ℓ Cp.a) g)) -/ ring
  --> ⊢ feta c * (gauss (Kl s)) ((ht (-s)) (raw ℓ (j, 0, fbar c)) * g) = ⟪raw ℓ (0, j, c), (dil s) ((ht s) g)⟫
  | zero => induction j generalizing g with
  --> ih : ∀ (g : 𝒜), feta c * (gauss (Kl s)) ((ht (-s)) (raw ℓ (j, 0, fbar c)) * g) = ⟪raw ℓ (0, j, c), (dil s) ((ht s) g)⟫
  --> ⊢ feta c * (gauss (Kl s)) ((ht (-s)) (raw ℓ (j + 1, 0, fbar c)) * g) = ⟪raw ℓ (0, j + 1, c), (dil s) ((ht s) g)⟫
  | succ j ih => rw [a, b, e]; simp [y_inner, pd_dil, pd_heat, ← ih]; /-> ⊢ feta c * (s * (gauss (Kl s)) ((ht (-s)) (raw ℓ (j, 0, fbar c)) * (pd ℓ Cp.b) g)) = s * (feta c * (gauss (Kl s)) ((ht (-s)) (raw ℓ (j, 0, fbar c)) * (pd ℓ Cp.b) g)) -/ ring
  --> ⊢ feta c * (gauss (Kl s)) ((ht (-s)) (raw ℓ (0, 0, fbar c)) * g) = ⟪raw ℓ (0, 0, c), (dil s) ((ht s) g)⟫
  | zero => have := @y_inner 1; simp at this; cases c using four <;> simp [raw, gauss_y, dv_Kl, y_inner, this, pd_dil, pd_heat, ← gauss_def]; /-> this : ∀ {g : 𝒜} {i : Leg} {μ : Cp}, ⟪y i μ, g⟫ = ct ((pd i μ) g)  ⊢ -((Kl s).k ℓ ℓ * (Cp.c.gm Cp.d * (gauss (Kl s)) g)) + -(s * (s * (gauss (Kl s)) ((pd ℓ Cp.c) ((pd ℓ Cp.d) g)))) + -((Kl (-s)).k ℓ ℓ * (Cp.c.gm Cp.d * (gauss (Kl s)) g)) = s * (s * (gauss (Kl s)) ((pd ℓ Cp.d) ((pd ℓ Cp.c) g))) -/ simp [pd_comm .d, Kl]

lemma Rep.dil (h : Rep Λ g) (s) : Rep (Λ ∘ₗ (dil s).toLinearMap) (dil s g) := fun i j c => by
  --> ⊢ feta c * (Λ ∘ₗ (RW.dil s).toLinearMap) (raw ℓ (j, i, fbar c)) = ⟪raw ℓ (i, j, c), (RW.dil s) g⟫
  have := h i j c; have e (f) (h : f ∈ Sup {ℓ}) : ⟪f, RW.dil s g⟫ = ⟪RW.dil (conj s) f, g⟫ := by only h; induction h using Sup.ind generalizing g <;> simp_all [ y_inner, pd_dil]
  --> this : feta c * Λ (raw ℓ (j, i, fbar c)) = ⟪raw ℓ (i, j, c), g⟫
  rw [e _ (raw_mem rfl)]; /-> ⊢ … = ⟪(RW.dil ((starRingEnd ℂ) s)) (raw ℓ (i, j, c)), g⟫ -/ cases c using four <;> simp [raw, smul_pow] at this ⊢ <;> rw [← this] <;> ring

lemma Rep.lap (h : Rep Λ g) (k : ℕ) : Rep (Λ ∘ₗ Δ ^ k) (xx ^ k * g) := by
  induction k generalizing Λ g with
  --> ⊢ Rep (Λ ∘ₗ Δ ^ 0) (xx ^ 0 * g)
  | zero => simpa using! h
  | succ k ih =>
    --> ih : ∀ {g : 𝒜} {Λ : 𝒜 →ₗ[ℂ] ℂ}, Rep Λ g → Rep (Λ ∘ₗ Δ ^ k) (xx ^ k * g)
    --> ⊢ Rep (Λ ∘ₗ Δ ^ (k + 1)) (xx ^ (k + 1) * g)
    rw [pow_succ', pow_succ, mul_assoc]; refine @ih _ (Λ ∘ₗ Δ) fun i j c => ?_
    --> i j : ℕ;  c : Fin 4  ⊢ feta c * (Λ ∘ₗ Δ) (raw ℓ (j, i, fbar c)) = ⟪raw ℓ (i, j, c), xx * g⟫
    cases c using four <;> simp [xx, Δ, inner_y, pd_raw, ← h _] <;> ring

def gex (n : ℕ) (s : ℂ) : Module.End ℂ 𝒜 := ∑ k ∈ range n, (s ^ k / k !) • LinearMap.mulLeft ℂ xx ^ k
lemma gauss_ht (s γ t m) : ∀ᶠ n in .atTop, ∀ g, gauss (Kl s) (dil γ (ht t (mo' ℓ m)) * g) = ⟪mo ℓ m, gex n (γ ^ 2 * s + t) (dil γ (dil s (ht s g)))⟫ := by
  filter_upwards [ht_eq (γ ^ 2 * s + t) (mo' ℓ m)] with n h g
  --> n : ℕ
  --> h : (ht (γ ^ 2 * s + t)) (mo' ℓ m) = ∑ k ∈ range n, ((γ ^ 2 * s + t) ^ k / ↑k !) • (Δ ^ k) (mo' ℓ m)
  --> g : 𝒜
  have k := congr(gauss (Kl s) (ht (-s) (dil γ $h) * g)); rw [ht_dil, heat_heat] at k; simp at k
  --> k : (gauss (Kl s)) ((dil γ) ((heat (Kl t)) (mo' ℓ m)) * g) = (gauss (Kl s)) ((∑ x ∈ range n, ((γ ^ 2 * s + t) ^ x / ↑x !) • (ht (-s)) ((dil γ) ((Δ ^ x) (mo' ℓ m)))) * g)
  simp [gex, ← (((rep_gauss s g).dil γ).lap _).eq, k, sum_mul]

end
end RW
end
section -- T.Gen
skip_all "AffineBasis.linear_combination_coord_eq_self AffineBasis.sum_coord_apply_eq_one Complex.ofReal_ofNat EuclideanDomain.div_self EuclideanDomain.mod_eq_zero EuclideanDomain.mod_self EuclideanDomain.zero_div EuclideanDomain.zero_mod Even.add_self Even.all Even.neg_pow Field.mod_eq Fin.val_eq_zero Finset.diag_mem_sym2_mem_iff Finset.forall_mem_const Finset.forall_mem_not_eq Finset.forall_mem_not_eq' Finset.sum_boole Finset.sum_const Finset.sum_dite_eq Finset.sum_dite_eq' Finset.sum_dite_irrel Finset.sum_ite_mem Finset.sum_ite_mem_eq Finset.sum_neg_distrib Finset.sum_pi_single Finset.univ_ … (17094 more characters)


/-! The bond, and the algebra of slices. -/
namespace RW
noncomputable section
setup
open Numerics
open scoped Polynomial

lemma range_congr {M} [AddCommMonoid M] {f g : ℕ → M} {n} (h : ∀ i < n, f i = g i) : ∑ i ∈ range n, f i = ∑ i ∈ range n, g i := sum_congr rfl (by simpa)
macro "inside " x:ident h:ident : tactic => `(tactic| refine range_congr fun $x $h => ?_)
open Lean.Parser.Tactic in
/-- `simp` that knows the bounds on summation variables. -/
macro "rsimp" o:(" only")? " [" l:(simpStar <|> simpErase <|> simpLemma),* "]" loc:(location)? : tactic => do
  let d ← `(discharger| (disch := first | with_reducible first | assumption | (apply mem_range.1; assumption) | simp_all only [mem_range, BV.lt, muTy_lt, pOrd_lt] <;> omega | omega))
  let l : Lean.Syntax.TSepArray [``simpStar, ``simpErase, ``simpLemma] "," := ⟨l.elemsAndSeps⟩
  if o.isSome then `(tactic| simp $d:discharger only [$l,*] $(loc)?) else `(tactic| simp $d:discharger [$l,*] $(loc)?)
/-- Moves the sums over `range n` to the front on both sides, and enters them. -/
macro "hoist " x:ident h:ident n:term : tactic => `(tactic| ((try simp only [sum_comm (t := range $n)]); inside $x $h))
def BV : Type := (range nMu).sigma fun i => range (tyDim (muTy i)) deriving Fintype, DecidableEq
def BV.i (a : BV) := a.1.1
def BV.v (a : BV) := a.1.2

variable {o p q t r s i j h e c d v w n l : ℕ} {R : Type}
@[simp] lemma pm1_eq : pm1 n = (-1) ^ n := by simp [pm1.eq, neg_one_pow_eq_ite, Nat.even_iff]
@[simp] lemma sint_zero : sint 0 = 0 := by simp [sint.eq]
@[simp] lemma sint_mul (x : ℝ) : (if n = 0 then 0 else sint n * x) = sint n * x := by simp +contextual
@[simp] lemma muTy_lt (i) : muTy i < nTy := by simp [muTy.eq, nTy.eq]
@[simp] lemma _root_.Numerics.nMu_pos : 0 < nMu := by simp [nMu.eq]
lemma _root_.Numerics.gScale_pos (n) : 0 < gScale n := by rw [gScale.eq]; /-> ⊢ 0 < 1.1 ^ n -/ positivity
@[simp] lemma pOrd_lt : pOrd p < 3 ↔ p < 9 := by rw [pOrd.eq]; /-> ⊢ (p + 3) / 4 < 3 ↔ p < 9 -/ omega
lemma all6 {P : ℕ → Prop} : (∀ p < 6, P p) ↔ P 0 ∧ P 1 ∧ P 2 ∧ P 3 ∧ P 4 ∧ P 5 := by simp only [Nat.forall_lt_succ_left]; simp

@[simp] lemma BV.lt (a : BV) : a.i < nMu ∧ a.v < tyDim (muTy a.i) := by simpa using! mem_sigma.1 a.2
lemma BV.ext {a b : BV} : a = b ↔ a.i = b.i ∧ a.v = b.v := Subtype.ext_iff.trans (by simp [Sigma.ext_iff, BV.i, BV.v])
lemma BV.ex (a : i < nMu) (b : v < tyDim (muTy i)) : ∃ a : BV, a.i = i ∧ a.v = v := ⟨⟨⟨i, v⟩, by simp [*]⟩, rfl, rfl⟩
lemma BV.sum [AddCommMonoid R] (f : _ → _ → R) : ∑ i ∈ range nMu, ∑ v ∈ range (tyDim (muTy i)), f i v = ∑ a : BV, f a.i a.v := by
  rw [sum_sigma', ← sum_coe_sort]; /-> ⊢ ∑ i, f (↑i).fst (↑i).snd = ∑ a, f a.i a.v -/ rfl
attribute [irreducible] BV BV.i BV.v

section
variable [Ring R] [Algebra ℝ R] (f g : ℕ → ℕ → ℕ → ℕ → R)
/-- A matrix, given in the integer basis. -/
def bm : Matrix BV BV R := .of fun a b => (stR (muTy a.i) a.v / stR (muTy b.i) b.v) • f a.i a.v b.i b.v
def bd (g : ℕ → ℕ → ℕ → ℝ) := bm fun i v j w => if i = j then g (muTy i) v w • (1 : R) else 0
lemma bm_lin (z : ℝ) : bm f + bm g = bm (f + g) ∧ bm f - bm g = bm (f - g) ∧ -bm f = bm (-f) ∧ z • bm f = bm (z • f) := by
  and_intros <;> ext <;> simp [bm, smul_sub, smul_comm z]
lemma bm_congr {f g : _ → _ → _ → _ → R} (h : ∀ a b : BV, f a.i a.v b.i b.v = g a.i a.v b.i b.v) : bm f = bm g := by simp [bm, h]
end

variable [hG : GenFacts]
lemma _root_.Numerics.stR_pos (a : BV) : 0 < stR (muTy a.i) a.v := by simpa [stR.eq] using ((hG.states _ (by simp)).2.2 _ a.lt.2).1
lemma _root_.Numerics.tyDen_pos (i) : 0 < tyDen (muTy i) := (hG.states _ (by simp)).1
lemma _root_.Numerics.cpR_pos (h : c < tyCop (muTy i)) : 0 < cpR (muTy i) c := by simpa [cpR.eq] using ((hG.copies _ (by simp)).2 _ h).2.1
lemma cpU_lt (h : c < tyCop (muTy i)) : cpU (muTy i) c < 8 ∧ c < 8 := have a := hG.copies _ (muTy_lt i); ⟨(a.2 _ h).1, h.trans_le a.1⟩
lemma dA_wt (k : Fin 4) (a : v < tyDim (muTy i)) (b : w < tyDim (muTy i)) : dA (muTy i) k v w = 0 ∨ stW (muTy i) v + 17 = stW (muTy i) w + kW k :=
  ((hG.states _ (by simp)).2.2 _ a).2 _ k.2 _ b
@[simp] lemma muTy_zero : muTy 0 = 0 := by simpa using hG.vac.2.2.2.2.2.2 0
lemma muTy_vac (h : i < nMu) : muTy i = 0 ↔ i = 0 := by have := hG.vac.2.2.2.2.2.2 i h; /-> this : if i = 0 then muTy i = 0 else muTy i > 0 -/ split at this <;> omega

section
variable [Ring R] [Algebra ℝ R] (f g : ℕ → ℕ → ℕ → ℕ → R) (A : ℕ → ℕ → ℕ → ℝ)
lemma bm_mul : bm f * bm g = bm fun i v j w => ∑ m ∈ range nMu, ∑ u ∈ range (tyDim (muTy m)), f i v m u * g m u j w := by
  ext; simp only [BV.sum]; simp [bm, Matrix.mul_apply, smul_sum, smul_smul]; congr! 2; /-> i✝ j✝ x✝ : BV;  a✝ : x✝ ∈ univ  ⊢ stR (muTy x✝.i) x✝.v / stR (muTy j✝.i) j✝.v * (stR (muTy i✝.i) i✝.v / stR (muTy x✝.i) x✝.v) = stR (muTy i✝.i) i✝.v / stR (muTy j✝.i) j✝.v -/ field
lemma bd_mul : bd A * bm f = bm fun i v j w => ∑ u ∈ range (tyDim (muTy i)), A (muTy i) v u • f i u j w := (bm_mul ..).trans (bm_congr (by simp))
lemma mul_bd : bm f * bd A = bm fun i v j w => ∑ u ∈ range (tyDim (muTy j)), A (muTy j) u w • f i v j u := (bm_mul ..).trans (bm_congr (by simp))
lemma bm_diag (f : _ → _ → R) : .diagonal (fun a => f a.i a.v) = bm fun i v j w => if i = j then if v = w then f i v else 0 else 0 := by
  ext a b; simp [bm, ← ite_and, ← BV.ext, Matrix.diagonal_apply]; /-> a b : BV  ⊢ (if a = b then f a.i a.v else 0) = if a = b then (stR (muTy a.i) a.v / stR (muTy b.i) b.v) • f a.i a.v else 0 -/ split <;> simp [*, (stR_pos _).ne']
end

def mA (k : ℕ) : Matrix BV BV ℂ := bd fun t v w => sint (dA t k v w) / tyDen t
def mRho (k : ℕ) : Matrix BV BV ℂ := bd fun t v w => iRho t k v w * tyDen t ^ 2 / rhoDen t
lemma BV.ex0 : ∃ a : BV, a.i = 0 ∧ a.v = 0 := BV.ex nMu_pos (by simp [hG.vac])
def v0 := BV.ex0.choose
@[simp] lemma v0_eq : v0.i = 0 ∧ v0.v = 0 := BV.ex0.choose_spec
lemma v0_iff {a} : v0 = a ↔ a.i = 0 := by have := a.lt.2; simp +contextual [BV.ext, eq_comm (a := 0)]; intro h; /-> this : a.v < tyDim (muTy a.i);  h : a.i = 0  ⊢ a.v = 0 -/ simpa [h, hG.vac] using this

lemma rho_eq {k} (h : k < 4 ∧ l < 4 ∧ k * l = 0 ∧ (k + l) % 2 = 1) : let τ := mA l * mRho (k + l) - mRho (k + l) * mA l
    mA k * τ + τ * mA k = (-1 : ℝ) ^ k • (1 - .single v0 v0 1) := by
  rw [show 1 - Matrix.single v0 v0 (1 : ℂ) = .diagonal fun a => if muTy a.i = 0 then 0 else 1 by ext; simp [muTy_vac, ← v0_iff, Matrix.one_apply, Matrix.single, Matrix.diagonal]; /-> i✝ j✝ : BV  ⊢ ((if i✝ = j✝ then 1 else 0) - if v0 = i✝ ∧ v0 = j✝ then 1 else 0) = if i✝ = j✝ then if v0 = i✝ then 0 else 1 else 0 -/ grind,
    bm_diag fun i _ => if muTy i = 0 then 0 else 1]
  --> ⊢ let τ := …; mA k * τ + τ * mA k = (-1) ^ k • bm fun i v j w => if i = j then if v = w then if muTy i = 0 then 0 else 1 else 0 else 0
  have a (f g) : bd f * bd g = bd (R := ℂ) fun t v w => ∑ u ∈ range (tyDim t), f t v u * g t u w := (bd_mul ..).trans (bm_congr (by simp))
  have b : mA l * mRho (k + l) - mRho (k + l) * mA l = bd fun t v w => dRho1 t (k + 5 * l) v w * tyDen t / rhoDen t := by
    rw [mA, mRho, a, a, bd, bd, (bm_lin _ _ 0).2.1]; refine bm_congr fun a b => ?_; dsimp; split; swap; /-> a b : BV;  h✝ : ¬a.i = b.i  ⊢ 0 - 0 = 0 -/ simp
    --> a b : BV;  h✝ : a.i = b.i  ⊢ (long)
    have : (k + 5 * l) % 2 = 1 ∧ (k + 5 * l) / 4 = l ∧ (k + 5 * l) % 4 = k + l := by only h; simp at h; /-> h : k < 4 ∧ l < 4 ∧ (k = 0 ∨ l = 0) ∧ (k + l) % 2 = 1 -/ omega
    norm_cast; rw [dRho1.eq, if_neg (by have := a.lt; have := b.lt; grind)]; simp only [this, ← sum_sub_distrib, sum_mul, sum_div, mul_one]; congr! 1; push_cast; /-> a✝ : x✝ ∈ range (tyDim (muTy a.i))  ⊢ (long) -/ field
  dsimp only; rw [b, mA, a, a]; simp only [bd, bm_lin _ _ 0, (bm_lin _ 0 _).2.2.2]; refine bm_congr fun a b => ?_; dsimp; split; swap; /-> a b : BV;  h✝ : ¬a.i = b.i  ⊢ 0 + 0 = ↑((-1) ^ k) * 0 -/ simp
  --> a b : BV;  h✝ : a.i = b.i
  --> ⊢ ↑(∑ u ∈ range (tyDim (muTy a.i)), sint (dA (muTy a.i) k a.v u) / ↑(tyDen (muTy a.i)) * (dRho1 (muTy a.i) (k + 5 * l) u b.v * ↑(tyDen (muTy a.i)) / rhoDen (muTy a.i))) * 1 + ↑(∑ u ∈ range (tyDim (muTy a.i)), dRho1 (muTy a.i) (k + 5 * l) a.v u * ↑(tyDen (muTy a.i)) / rhoDen (muTy a.i) * (sint (dA (muTy a.i) k u b.v) / ↑(tyDen (muTy a.i)))) * 1 = ↑((-1) ^ k) * if a.v = b.v then if muTy a.i = 0 then 0 else 1 else 0
  have ⟨n, _, e⟩ := (if_pos h.2.2).mp (hG.rhos _ (muTy_lt a.i) k h.1 l h.2.1 a.v a.lt.2 b.v (by simp [*]))
  --> n : rhoDen (muTy a.i) ≠ 0
  --> left✝ : stW (muTy a.i) a.v % 2 = stW (muTy a.i) b.v % 2 ∨ iRho (muTy a.i) (k + l) a.v b.v = 0
  --> e : dRho2 (muTy a.i) k l a.v b.v = if a.v = b.v ∧ muTy a.i ≠ 0 then pm1 k * rhoDen (muTy a.i) else 0
  trans ((dRho2 (muTy a.i) k l a.v b.v / rhoDen (muTy a.i) : ℝ) : ℂ)
  --> ⊢ … = ↑(dRho2 (muTy a.i) k l a.v b.v / rhoDen (muTy a.i))
  · norm_cast; simp only [dRho2.eq, ← sum_add_distrib, sum_div, mul_one]; congr! 1; field
  --> ⊢ ↑(dRho2 (muTy a.i) k l a.v b.v / rhoDen (muTy a.i)) = …
  · rw [e, ite_and, ite_not]; /-> ⊢ ↑((if a.v = b.v then if muTy a.i = 0 then 0 else pm1 k * rhoDen (muTy a.i) else 0) / rhoDen (muTy a.i)) = … -/ split_ifs <;> simp [n]

@[instance_reducible, simps sg A v] def 𝔅 : Sp where
  V := BV
  sg a := (-1) ^ stW (muTy a.i) a.v
  A k := mA k
  v := v0
  sg_sq := by simp [← mul_pow]
  odd k := by
    --> ⊢ (Matrix.diagonal fun a => (-1) ^ stW (muTy a.i) a.v) * mA ↑k = -(mA ↑k * Matrix.diagonal fun a => (-1) ^ stW (muTy a.i) a.v)
    only hG; ext a b; simp [mA, bd, bm]; split; swap; /-> a b : BV;  h✝ : ¬a.i = b.i  ⊢ 0 = -0 -/ simp
    --> a b : BV;  h✝ : a.i = b.i
    --> ⊢ (-1) ^ stW (muTy a.i) a.v * (↑(stR (muTy a.i) a.v) / ↑(stR (muTy b.i) b.v) * (↑(sint (dA (muTy a.i) (↑k) a.v b.v)) / ↑(tyDen (muTy a.i)))) = -(↑(stR (muTy a.i) a.v) / ↑(stR (muTy b.i) b.v) * (↑(sint (dA (muTy a.i) (↑k) a.v b.v)) / ↑(tyDen (muTy a.i))) * (-1) ^ stW (muTy b.i) b.v)
    obtain h | h := dA_wt k a.lt.2 (w := b.v) (by simp [*]); /-> h : dA (muTy a.i) (↑k) a.v b.v = 0 -/ simp [h]
    --> h : stW (muTy a.i) a.v + 17 = stW (muTy a.i) b.v + kW ↑k
    rw [neg_one_pow_congr (n := stW (muTy b.i) b.v + 1)]; ring; /-> ⊢ Even (stW (muTy a.i) a.v) ↔ Even (stW (muTy b.i) b.v + 1) -/ grind [kW.eq]
  sg_v := by simp only [v0_eq, muTy_zero, hG.vac]; /-> ⊢ (-1) ^ 512 = 1 -/ exact Even.neg_one_pow ⟨256, rfl⟩
  A_v k a := by
    --> ⊢ mA (↑k) v0 a = 0 ∧ mA (↑k) a v0 = 0
    only hG; have := dA_wt k v0.lt.2 v0.lt.2; rw [or_iff_left (by grind [kW.eq])] at this
    --> this : dA (muTy v0.i) (↑k) v0.v v0.v = 0
    by_cases h : v0 = a; subst h; simp_all [mA, bd, bm]; rw [v0_iff] at h; /-> h : ¬a.i = 0 -/ simp [mA, bd, bm, h, Ne.symm h]
  ex := ⟨_, by rw [Fin.val_zero, @rho_eq 1 _ 0 (by decide)]; /-> ⊢ (-1) ^ 0 • (1 - Matrix.single v0 v0 1) + Matrix.single v0 v0 1 = 1 -/ simp⟩

abbrev Co (R) := ℕ → ℕ → ℕ → ℕ → R
notation "nH " o:max i:max j:max => gN o (muTy i) (muTy j)
def Ad (o i c j d) := c < tyCop (muTy i) ∧ d < tyCop (muTy j) ∧ link o (cpU (muTy i) c) (cpU (muTy j) d) ≠ 0
lemma Ad.ix (h : Ad o i c j d) (l : o < 3) : let e := gIx o (muTy i) (muTy j) c d
    e < nH o i j ∧ gCm o (muTy i) (muTy j) e / 8 = c ∧ gCm o (muTy i) (muTy j) e % 8 = d := by
  have := (hG.comps o l _ (muTy_lt i) _ (muTy_lt j)).2.2.2.1 c h.1 d h.2.1; have := cpU_lt h.2.1; simp only [Ad, gLink.eq] at *; omega
lemma comp_ex (l : o < 3) (h : e < nH o i j) : ∃ c d, Ad o i c j d ∧ gIx o (muTy i) (muTy j) c d = e := by
  have ⟨a, b, c, d, _⟩ := (hG.comps o l _ (muTy_lt i) _ (muTy_lt j)).2.2.2.2 e h; exact ⟨_, _, ⟨a, b, by rwa [← gLink.eq]⟩, d⟩

lemma gW_gV (l : o < 3) (a : h < nH o i j) (b : e < nH o i j) : let W := gW o (muTy i) (muTy j); let V := gV o (muTy i) (muTy j)
    ∑ k ∈ range (nH o i j), W h k * V e k = (if h = e then 1 else 0) ∧ ∑ k ∈ range (nH o i j), W k e * V k h = if h = e then 1 else 0 := by
  intro W V
  --> W V : ℕ → ℕ → ℝ
  --> ⊢ (∑ k ∈ range (nH o i j), W h k * V e k = if h = e then 1 else 0) ∧ ∑ k ∈ range (nH o i j), W k e * V k h = if h = e then 1 else 0
  have : Matrix.of (fun h e : Fin (nH o i j) => W h e) * .of (fun e h : Fin (nH o i j) => V h e) = 1 := by
    ext h e; have k := (hG.gens o l _ (muTy_lt i) _ (muTy_lt j) h h.2).2.2.2.2.2.2 e e.2
    --> a : h✝ < nH o i j;  b : e✝ < nH o i j;  h e : Fin (nH o i j)
    --> k : if ↑h = ↑e then gDot o (muTy i) (muTy j) ↑h ↑e ≠ 0 else gDot o (muTy i) (muTy j) ↑h ↑e = 0
    --> ⊢ ((Matrix.of fun h e => W ↑h ↑e) * Matrix.of fun e h => V ↑h ↑e) h e = 1 h e
    trans gDot o (muTy i) (muTy j) h e * (gScale (gG o (muTy i) (muTy j) e) / gScale (gG o (muTy i) (muTy j) h) / gDot o (muTy i) (muTy j) e e)
    --> ⊢ … = gDot o (muTy i) (muTy j) ↑h ↑e * (gScale (gG o (muTy i) (muTy j) ↑e) / gScale (gG o (muTy i) (muTy j) ↑h) / gDot o (muTy i) (muTy j) ↑e ↑e)
    · rw [Matrix.mul_apply, gDot.eq, sum_mul, sum_range]; refine sum_congr rfl fun x _ => ?_
      --> x : Fin (nH o i j);  x✝ : x ∈ univ
      --> ⊢ Matrix.of (fun h e => W ↑h ↑e) h x * Matrix.of (fun e h => V ↑h ↑e) x e = iW 0 o (muTy i) (muTy j) ↑h ↑x * iW 1 o (muTy i) (muTy j) ↑e ↑x * …
      obtain ⟨c, d, a, b⟩ := comp_ex l x.2; simp only [Matrix.of_apply, W, V, gW.eq, gV.eq, ← b, a.ix l]
      --> c d : ℕ;  a : Ad o i c j d;  b : gIx o (muTy i) (muTy j) c d = ↑x
      --> ⊢ iW 0 o (muTy i) (muTy j) (↑h) (gIx o (muTy i) (muTy j) c d) * cmR o (muTy i) (muTy j) c d / gScale (gG o (muTy i) (muTy j) ↑h) * (iW 1 o (muTy i) (muTy j) (↑e) (gIx o (muTy i) (muTy j) c d) * gScale (gG o (muTy i) (muTy j) ↑e) / (cmR o (muTy i) (muTy j) c d * gDot o (muTy i) (muTy j) ↑e ↑e)) = iW 0 o (muTy i) (muTy j) (↑h) (gIx o (muTy i) (muTy j) c d) * iW 1 o (muTy i) (muTy j) (↑e) (gIx o (muTy i) (muTy j) c d) * …
      have : 0 < cmR o (muTy i) (muTy j) c d := by obtain ⟨_, _, _⟩ := a; rw [cmR.eq, linkR.eq]; /-> a : h✝ < nH o i j;  left✝¹ : c < tyCop (muTy i);  left✝ : d < tyCop (muTy j);  right✝ : link o (cpU (muTy i) c) (cpU (muTy j) d) ≠ 0  ⊢ 0 < cpR (muTy i) c * cpR (muTy j) d * √↑(link o (cpU (muTy i) c) (cpU (muTy j) d)) -/ positivity
      field_simp
    --> ⊢ gDot o (muTy i) (muTy j) ↑h ↑e * (gScale (gG o (muTy i) (muTy j) ↑e) / gScale (gG o (muTy i) (muTy j) ↑h) / gDot o (muTy i) (muTy j) ↑e ↑e) = 1 h e
    · simp only [Matrix.one_apply, Fin.val_inj] at k ⊢; /-> k : if h = e then gDot o (muTy i) (muTy j) ↑h ↑e ≠ 0 else gDot o (muTy i) (muTy j) ↑h ↑e = 0  ⊢ … = if h = e then 1 else 0 -/ split at k <;> subst_vars <;> simp [*, (gScale_pos _).ne']
  simpa [Matrix.mul_apply, Matrix.one_apply, sum_range, mul_comm] using And.intro congr($this ⟨h, a⟩ ⟨e, b⟩) congr($(mul_eq_one_comm.1 this) ⟨h, a⟩ ⟨e, b⟩)

/-- The slice that belongs to two copies. -/
def emat (p t r c d v w) := sint (dS t 0 c v) * iEdge p (cpU t c) (cpU r d) (stS t v) (stS r w) * sint (dS r 1 d w) / cmR (pOrd p) t r c d
omit hG in
lemma stS_lt (t v) : stS t v < 7 := by rw [stS.eq]; /-> ⊢ (stW t v + 3) % 16 % 7 < 7 -/ omega
lemma link_comm (a : v < 8) (b : w < 8) : link o v w = link o w v := by
  have := (hG.source v a w b 0 pos 0 pos).2.1; simp only [link.eq] at *; /-> this : (if True then dTh v w / 2 else if v = w then 1 else 0) = if True then dTh w v / 2 else if w = v then 1 else 0  ⊢ (if o = 1 then dTh v w / 2 else if v = w then 1 else 0) = if o = 1 then dTh w v / 2 else if w = v then 1 else 0 -/ grind

lemma emat_mul {m f} (hp : p < 6) (hn : n < 3) (hc : c < tyCop (muTy i)) (hd : d < tyCop (muTy m)) (he : e < tyCop (muTy m)) (hf : f < tyCop (muTy j)) :
    (if d = e then tau (pOrd p) n (cpU (muTy i) c) (cpU (muTy m) d) (cpU (muTy j) f) * (-1) ^ cpS (muTy m) d * emat p (muTy i) (muTy j) c f v w else 0) =
    ∑ q ∈ range 6, if pOrd q = n then sint (pMul p q) * ∑ u ∈ range (tyDim (muTy m)), emat q (muTy i) (muTy m) c d v u * emat (pRest p q) (muTy m) (muTy j) e f u w else 0 := by
  have cp := ((hG.copies _ (muTy_lt m)).2 d hd).2
  --> cp : cpN (muTy m) d > 0 ∧ ∀ d_1 < tyCop (muTy m), ∀ s < 7, cpDot (muTy m) d d_1 s = if d = d_1 then pm1 (cpS (muTy m) d) * ↑(inIrr (cpU (muTy m) d) s) * cpN (muTy m) d else 0
  have ed := hG.edges _ (cpU_lt hc).1 _ (cpU_lt hd).1 _ (cpU_lt hf).1 p hp n hn _ (stS_lt (muTy i) v) _ (stS_lt (muTy j) w)
  trans sint (dS (muTy i) 0 c v) * sint (dS (muTy j) 1 f w) / (cmR n (muTy i) (muTy m) c d * cmR (pOrd p - n) (muTy m) (muTy j) e f) *
    ∑ q ∈ range 6, if pOrd q = n then sint (pMul p q) * ∑ x ∈ range 7, cpDot (muTy m) d e x *
      (iEdge q (cpU (muTy i) c) (cpU (muTy m) d) (stS (muTy i) v) x * iEdge (pRest p q) (cpU (muTy m) e) (cpU (muTy j) f) x (stS (muTy j) w)) else 0
  --> ⊢ … = sint (dS (muTy i) 0 c v) * sint (dS (muTy j) 1 f w) / (cmR n (muTy i) (muTy m) c d * cmR (pOrd p - n) (muTy m) (muTy j) e f) * ∑ q ∈ range 6, if pOrd q = n then sint (pMul p q) * ∑ x ∈ range 7, cpDot (muTy m) d e x * (iEdge q (cpU (muTy i) c) (cpU (muTy m) d) (stS (muTy i) v) x * iEdge (pRest p q) (cpU (muTy m) e) (cpU (muTy j) f) x (stS (muTy j) w)) else 0
  · rsimp only [cp.2 e he]; split; swap; /-> h✝ : ¬d = e  ⊢ 0 = … * ∑ x ∈ range 6, if pOrd x = n then sint (pMul p x) * ∑ x_1 ∈ range 7, 0 * (iEdge x (cpU (muTy i) c) (cpU (muTy m) d) (stS (muTy i) v) x_1 * iEdge (pRest p x) (cpU (muTy m) e) (cpU (muTy j) f) x_1 (stS (muTy j) w)) else 0 -/ simp
    --> h✝ : d = e
    --> ⊢ … = … * ∑ x ∈ range 6, if pOrd x = n then sint (pMul p x) * ∑ x_1 ∈ range 7, pm1 (cpS (muTy m) d) * ↑(inIrr (cpU (muTy m) d) x_1) * cpN (muTy m) d * (iEdge x (cpU (muTy i) c) (cpU (muTy m) d) (stS (muTy i) v) x_1 * iEdge (pRest p x) (cpU (muTy m) e) (cpU (muTy j) f) x_1 (stS (muTy j) w)) else 0
    subst e; simp only [sint_mul, ite_not] at ed; simp only [← iEdge.eq] at ed
    --> he : d < tyCop (muTy m)
    --> ⊢ … = … / (cmR n (muTy i) (muTy m) c d * cmR (pOrd p - n) (muTy m) (muTy j) d f) * ∑ x ∈ range 6, if pOrd x = n then sint (pMul p x) * ∑ x_1 ∈ range 7, … * (… * iEdge (pRest p x) (cpU (muTy m) d) (cpU (muTy j) f) x_1 (stS (muTy j) w)) else 0
    have ed := congr(pm1 (cpS (muTy m) d) * cpR (muTy m) d ^ 2 * $ed); conv_rhs => arg 2; /-> | ∑ x ∈ range 6, if pOrd x = n then sint (pMul p x) * ∑ x_1 ∈ range 7, pm1 (cpS (muTy m) d) * ↑(inIrr (cpU (muTy m) d) x_1) * cpN (muTy m) d * (iEdge x (cpU (muTy i) c) (cpU (muTy m) d) (stS (muTy i) v) x_1 * iEdge (pRest p x) (cpU (muTy m) d) (cpU (muTy j) f) x_1 (stS (muTy j) w)) else 0 -/ apply Eq.trans (by simp [mul_sum, cpR.eq, cp.1.le]; congr! 3; ring) ed
    --> ⊢ … = … * (pm1 (cpS (muTy m) d) * cpR (muTy m) d ^ 2 * (tau (pOrd p) n (cpU (muTy i) c) (cpU (muTy m) d) (cpU (muTy j) f) * ↑(if pOrd p = 2 ∧ n = 1 then link 1 (cpU (muTy i) c) (cpU (muTy m) d) else 1) * iEdge p (cpU (muTy i) c) (cpU (muTy j) f) (stS (muTy i) v) (stS (muTy j) w)))
    · simp only [emat, cmR.eq, tau.eq, linkR.eq, pm1_eq]; split; simp; rename_i h; field_simp; have := (@pOrd_lt p).2 (by omega)
      --> h : ¬(pOrd p < n ∨ link n (cpU (muTy i) c) (cpU (muTy m) d) * link (pOrd p - n) (cpU (muTy m) d) (cpU (muTy j) f) * link (pOrd p) (cpU (muTy i) c) (cpU (muTy j) f) = 0)
      --> this : pOrd p < 3  ⊢ (long)
      have k := @link_comm 1 _ _ _ (cpU_lt hd).1 (cpU_lt hc).1
      --> k : link 1 (cpU (muTy m) d) (cpU (muTy i) c) = link 1 (cpU (muTy i) c) (cpU (muTy m) d)  ⊢ (long)
      only h this k; generalize pOrd p = o at *; simp at h; obtain ⟨l, h⟩ := h
      --> o : ℕ;  this : o < 3;  l : n ≤ o
      --> h : (¬… = 0 ∧ ¬link (o - n) (cpU (muTy m) d) (cpU (muTy j) f) = 0) ∧ ¬link o (cpU (muTy i) c) (cpU (muTy j) f) = 0
      --> ⊢ sint (dS (muTy i) 0 c v) * … * sint (dS (muTy j) 1 f w) / √↑(link o (cpU (muTy i) c) (cpU (muTy j) f)) = sint (dS (muTy i) 0 c v) * iEdge p (cpU (muTy i) c) (cpU (muTy j) f) (stS (muTy i) v) (stS (muTy j) w) * sint (dS (muTy j) 1 f w) * ↑(if o = 2 ∧ n = 1 then link 1 (cpU (muTy i) c) (cpU (muTy m) d) else 1) / (√↑(link n (cpU (muTy i) c) (cpU (muTy m) d)) * √↑(link (o - n) (cpU (muTy m) d) (cpU (muTy j) f)))
      interval_cases o <;> interval_cases n <;> simp [link.eq 0, link.eq 2] at h ⊢ <;> obtain ⟨⟨a, b⟩, c⟩ := h <;> first | simp only [a] | simp only [b] | skip
      --> k : link 1 (cpU (muTy m) d) (cpU (muTy i) c✝) = link 1 (cpU (muTy i) c✝) (cpU (muTy m) d)
      --> this : 0 < 3;  l : 0 ≤ 0;  c : cpU (muTy i) c✝ = cpU (muTy j) f;  a : cpU (muTy i) c✝ = cpU (muTy m) d
      --> b : cpU (muTy m) d = cpU (muTy j) f
      --> ⊢ sint (dS (muTy i) 0 c✝ v) * iEdge p (cpU (muTy m) d) (cpU (muTy j) f) (stS (muTy i) v) (stS (muTy j) w) * sint (dS (muTy j) 1 f w) / √(if cpU (muTy m) d = cpU (muTy j) f then 1 else 0) = sint (dS (muTy i) 0 c✝ v) * iEdge p (cpU (muTy m) d) (cpU (muTy j) f) (stS (muTy i) v) (stS (muTy j) w) * sint (dS (muTy j) 1 f w) / (√(if True then 1 else 0) * √(if cpU (muTy m) d = cpU (muTy j) f then 1 else 0))
      all_goals first | (simp [← c, k]; try field) | simp
  --> ⊢ (sint (dS (muTy i) 0 c v) * sint (dS (muTy j) 1 f w) / (cmR n (muTy i) (muTy m) c d * cmR (pOrd p - n) (muTy m) (muTy j) e f) * ∑ q ∈ range 6, if pOrd q = n then sint (pMul p q) * ∑ x ∈ range 7, cpDot (muTy m) d e x * (iEdge q (cpU (muTy i) c) (cpU (muTy m) d) (stS (muTy i) v) x * iEdge (pRest p q) (cpU (muTy m) e) (cpU (muTy j) f) x (stS (muTy j) w)) else 0) = …
  rw [mul_sum]; hoist q hq 6; split; swap; /-> q : ℕ;  hq : q < 6;  h✝ : ¬pOrd q = n  ⊢ sint (dS (muTy i) 0 c v) * sint (dS (muTy j) 1 f w) / (cmR n (muTy i) (muTy m) c d * cmR (pOrd p - n) (muTy m) (muTy j) e f) * 0 = 0 -/ simp
  --> q : ℕ;  hq : q < 6;  h✝ : pOrd q = n  ⊢ … * (sint (pMul p q) * …) = …
  obtain h | h : pMul p q = 0 ∨ pOrd (pRest p q) = pOrd p - n := by subst n; only hp hq; revert p q; simp only [pMul.eq, pOrd.eq, pRest.eq]; /-> ⊢ ∀ {p : ℕ}, p < 6 → ∀ q < 6, (if q = 0 ∨ q = p then 2 else if p < 5 then 0 else if q = 4 then 3 else 2) = 0 ∨ ((if q = 0 then p else if q = p then 0 else if q < 3 then 3 - q else 7 - q) + 3) / 4 = (p + 3) / 4 - (q + 3) / 4 -/ decide
  · simp [h]
  simp only [cpDot.eq, sum_mul]; rw [sum_comm]; simp [stS_lt, mul_sum, emat, h, ‹_ = n›]; congr! 1; /-> a✝ : x✝ ∈ range (tyDim (muTy m))  ⊢ (long) -/ ring

variable [CommRing R] [Algebra ℝ R] {x y H K : Co R}
structure Inx (o i j h : ℕ) : Prop where (ho : o < 3) (hi : i < nMu) (hj : j < nMu) (hh : h < nH o i j)
def Eqc (x y : Co R) := ∀ ⦃o i j h⦄, Inx o i j h → x o i j h = y o i j h
infix:50 " ≐ " => Eqc
def toE (x : Co R) : Co R := fun o i j e => ∑ h ∈ range (nH o i j), gW o (muTy i) (muTy j) h e • x o i j h
def ofE (H : Co R) : Co R := fun o i j h => ∑ e ∈ range (nH o i j), gV o (muTy i) (muTy j) h e • H o i j e
def cE (H : Co R) (o i c j d) := H o i j (gIx o (muTy i) (muTy j) c d)
def ofC (H : ℕ → ℕ → ℕ → ℕ → ℕ → R) : Co R := fun o i j e => H o i (gCm o (muTy i) (muTy j) e / 8) j (gCm o (muTy i) (muTy j) e % 8)
def emul (H K : Co R) := ofC fun o i c j f => ∑ n ∈ range 3, ∑ m ∈ range nMu, ∑ d ∈ range (tyCop (muTy m)),
  (tau o n (cpU (muTy i) c) (cpU (muTy m) d) (cpU (muTy j) f) * (-1) ^ (muEta m + cpS (muTy m) d)) • (cE H n i c m d * cE K (o - n) m d j f)
def cmul (x y : Co R) := ofE (emul (toE x) (toE y))
def slc (x : Co R) (p i v j w) := ∑ h ∈ range (nH (pOrd p) i j),
  ((-1) ^ muEta j / gScale (gG (pOrd p) (muTy i) (muTy j) h) * iSlice p (muTy i) (muTy j) h v w) • x (pOrd p) i j h

lemma toE_ofE (H : Co R) : toE (ofE H) ≐ H := by intro _ _ _ _ ⟨_, _, _, _⟩; simp [toE, ofE, smul_sum, smul_smul]; rw [sum_comm]; /-> o✝ i✝ j✝ h✝ : ℕ;  ho✝ : o✝ < 3;  hi✝ : i✝ < nMu;  hj✝ : j✝ < nMu;  hh✝ : h✝ < nH o✝ i✝ j✝  ⊢ ∑ y ∈ range (nH o✝ i✝ j✝), ∑ x ∈ range (nH o✝ i✝ j✝), (gW o✝ (muTy i✝) (muTy j✝) x h✝ * gV o✝ (muTy i✝) (muTy j✝) x y) • H o✝ i✝ j✝ y = H o✝ i✝ j✝ h✝ -/ rsimp [← sum_smul, gW_gV, *]
lemma ofE_toE (x : Co R) : ofE (toE x) ≐ x := by intro _ _ _ _ ⟨_, _, _, _⟩; simp [toE, ofE, smul_sum, smul_smul]; rw [sum_comm]; /-> o✝ i✝ j✝ h✝ : ℕ;  ho✝ : o✝ < 3;  hi✝ : i✝ < nMu;  hj✝ : j✝ < nMu;  hh✝ : h✝ < nH o✝ i✝ j✝  ⊢ ∑ y ∈ range (nH o✝ i✝ j✝), ∑ x_1 ∈ range (nH o✝ i✝ j✝), (gV o✝ (muTy i✝) (muTy j✝) h✝ x_1 * gW o✝ (muTy i✝) (muTy j✝) y x_1) • x o✝ i✝ j✝ y = x o✝ i✝ j✝ h✝ -/ rsimp [← sum_smul, mul_comm (gV ..), gW_gV, *]
lemma Ad.ofC (h : Ad o i c j d) (l : o < 3) (H : _ → _ → _ → _ → _ → R) : cE (ofC H) o i c j d = H o i c j d := by simp only [cE, RW.ofC, h.ix l]
lemma Eqc.cE (e : H ≐ K) (h : Ad o i c j d) (l : o < 3) (a : i < nMu) (b : j < nMu) : cE H o i c j d = cE K o i c j d := e ⟨l, a, b, (h.ix l).1⟩

lemma edge_eq (v w) (a : c < tyCop (muTy i)) (b : d < tyCop (muTy j)) : type_of% (hG.source _ (cpU_lt a).1 _ (cpU_lt b).1 _ (stS_lt (muTy i) v) _ (stS_lt (muTy j) w)) :=
  hG.source _ (cpU_lt a).1 _ (cpU_lt b).1 _ (stS_lt ..) _ (stS_lt ..)
lemma slc_eq (hp : p < 6) : slc x p i v j w = ∑ c ∈ range (tyCop (muTy i)), ∑ d ∈ range (tyCop (muTy j)),
    ((-1) ^ muEta j * emat p (muTy i) (muTy j) c d v w) • cE (toE x) (pOrd p) i c j d := by
  have e {c d} (a b) := ((@edge_eq i j c d _ v w a b).2.2.2 p hp).2
  --> e : ∀ {c d : ℕ}, c < tyCop (muTy i) → d < tyCop (muTy j) → link (pOrd p) (cpU (muTy i) c) (cpU (muTy j) d) ≠ 0 ∧ (stS (muTy j) w + pW p) % 16 = stS (muTy i) v ∨ iEdge p (cpU (muTy i) c) (cpU (muTy j) d) (stS (muTy i) v) (stS (muTy j) w) = 0
  simp only [slc, iSlice.eq, sint_mul]; simp only [← iEdge.eq, cE, toE, emat]; split
  --> h✝ : (stS (muTy j) w + pW p) % 16 ≠ stS (muTy i) v  ⊢ (long)
  · simp [‹_ ≠ _›] at e; /-> e : ∀ {c d : ℕ}, c < tyCop (muTy i) → d < tyCop (muTy j) → …  ⊢ (long) -/ rsimp [e]
  --> h✝ : ¬(stS (muTy j) w + pW p) % 16 ≠ stS (muTy i) v  ⊢ (long)
  simp only [mul_sum, sum_smul, smul_sum, smul_smul]; hoist h _h nH _ i j; inside c a; inside d b
  --> h : ℕ;  _h : h < nH (pOrd p)i j;  c : ℕ;  a : c < tyCop (muTy i);  d : ℕ;  b : d < tyCop (muTy j)
  --> ⊢ (long)
  obtain e | e := e a b; swap; /-> e : iEdge p (cpU (muTy i) c) (cpU (muTy j) d) (stS (muTy i) v) (stS (muTy j) w) = 0  ⊢ (long) -/ simp [e]
  --> e : link (pOrd p) (cpU (muTy i) c) (cpU (muTy j) d) ≠ 0 ∧ (stS (muTy j) w + pW p) % 16 = stS (muTy i) v
  --> ⊢ (long)
  simp only [gW.eq, Ad.ix ⟨a, b, e.1⟩ (by simp; omega), cmR.eq, linkR.eq]; have := e.1; congr 1; /-> this : link (pOrd p) (cpU (muTy i) c) (cpU (muTy j) d) ≠ 0  ⊢ (long) -/ field
lemma emat_ad (p v w) (a : c < tyCop (muTy i)) (b : d < tyCop (muTy j)) : emat p (muTy i) (muTy j) c d v w = 0 ∨ Ad (pOrd p) i c j d := by
  simp [emat, Ad, cmR.eq, linkR.eq, a, b]; /-> ⊢ (((sint (dS (muTy i) 0 c v) = 0 ∨ iEdge p (cpU (muTy i) c) (cpU (muTy j) d) (stS (muTy i) v) (stS (muTy j) w) = 0) ∨ sint (dS (muTy j) 1 d w) = 0) ∨ (cpR (muTy i) c = 0 ∨ cpR (muTy j) d = 0) ∨ link (pOrd p) (cpU (muTy i) c) (cpU (muTy j) d) = 0) ∨ ¬link (pOrd p) (cpU (muTy i) c) (cpU (muTy j) d) = 0 -/ tauto
lemma slc_ofC {H : _ → _ → _ → _ → _ → R} (hp : p < 6) (a b : BV) : slc (ofE (ofC H)) p a.i v b.i w =
    ∑ c ∈ range (tyCop (muTy a.i)), ∑ d ∈ range (tyCop (muTy b.i)), ((-1) ^ muEta b.i * emat p (muTy a.i) (muTy b.i) c d v w) • H (pOrd p) a.i c b.i d := by
  rw [slc_eq hp]; inside c x; inside d y; obtain h | h := emat_ad p v w x y; /-> c : ℕ;  x : c < tyCop (muTy a.i);  d : ℕ;  y : d < tyCop (muTy b.i);  h : emat p (muTy a.i) (muTy b.i) c d v w = 0  ⊢ … • cE (toE (ofE (ofC H))) (pOrd p) a.i c b.i d = ((-1) ^ muEta b.i * emat p (muTy a.i) (muTy b.i) c d v w) • H (pOrd p) a.i c b.i d -/ simp [h]
  --> c : ℕ;  x : c < tyCop (muTy a.i);  d : ℕ;  y : d < tyCop (muTy b.i);  h : Ad (pOrd p) a.i c b.i d
  --> ⊢ … • cE (toE (ofE (ofC H))) (pOrd p) a.i c b.i d = ((-1) ^ muEta b.i * emat p (muTy a.i) (muTy b.i) c d v w) • H (pOrd p) a.i c b.i d
  rw [(toE_ofE _).cE h, h.ofC] <;> simp <;> omega

lemma slc_mul (hp : p < 6) : bm (slc (cmul x y) p) = ∑ q ∈ range 6, sint (pMul p q) • (bm (slc x q) * bm (slc y (pRest p q))) := by
  have r (q) (h : q < 6) : pRest p q < 6 ∧ q < 9 := by rw [pRest.eq]; /-> ⊢ (if q = 0 then p else if q = p then 0 else if q < 3 then 3 - q else 7 - q) < 6 ∧ q < 9 -/ split_ifs <;> omega
  ext a b; simp only [bm_mul]; simp only [bm, Matrix.sum_apply, Matrix.smul_apply, Matrix.of_apply, smul_comm (sint _), ← smul_sum]; apply congrArg
  --> a b : BV
  --> ⊢ slc (cmul x y) p a.i a.v b.i b.v = ∑ x_1 ∈ range 6, sint (pMul p x_1) • ∑ m ∈ range nMu, ∑ u ∈ range (tyDim (muTy m)), slc x x_1 a.i a.v m u * slc y (pRest p x_1) m u b.i b.v
  trans ∑ c ∈ range (tyCop (muTy a.i)), ∑ f ∈ range (tyCop (muTy b.i)), ∑ n ∈ range 3, ∑ m ∈ range nMu, ∑ d ∈ range (tyCop (muTy m)), ∑ e ∈ range (tyCop (muTy m)),
    (∑ q ∈ range 6, if pOrd q = n then sint (pMul p q) * ∑ u ∈ range (tyDim (muTy m)), emat q (muTy a.i) (muTy m) c d a.v u * emat (pRest p q) (muTy m) (muTy b.i) e f u b.v else 0) •
      (-1 : ℝ) ^ (muEta m + muEta b.i) • (cE (toE x) n a.i c m d * cE (toE y) (pOrd p - n) m e b.i f)
  · rw [cmul, emul, slc_ofC hp]; simp only [smul_sum]; inside c hc; inside f hf; inside n hn; inside m _h; inside d hd
    --> c : ℕ;  hc : c < tyCop (muTy a.i);  f : ℕ;  hf : f < tyCop (muTy b.i);  n : ℕ;  hn : n < 3;  m : ℕ
    --> _h : m < nMu;  d : ℕ;  hd : d < tyCop (muTy m)  ⊢ (long)
    rsimp only [← emat_mul hp hn hc hd _ hf]; simp [hd]; module
  simp only [sum_smul (s := range 6)]; hoist q hq 6; simp only [slc_eq hq, slc_eq (r q hq).1, sum_mul_sum, smul_sum]
  --> q : ℕ;  hq : q < 6  ⊢ (long)
  hoist m _h nMu; hoist c _h tyCop (muTy a.i); hoist f _h tyCop (muTy b.i)
  --> m : ℕ;  _h✝¹ : m < nMu;  c : ℕ;  _h✝ : c < tyCop (muTy a.i);  f : ℕ;  _h : f < tyCop (muTy b.i)
  --> ⊢ (long)
  obtain h | h : pMul p q = 0 ∨ pOrd (pRest p q) = pOrd p - pOrd q := by only hp hq; revert p q; simp only [pMul.eq, pOrd.eq, pRest.eq]; decide
  · simp [h]
  simp [h, r q hq, mul_sum, sum_smul]; hoist u _h tyDim _; rw [sum_comm]; inside d _h; inside e _h; simp only [smul_smul]; congr 1; /-> u : ℕ;  _h✝¹ : u < tyDim (muTy m);  d : ℕ;  _h✝ : d < tyCop (muTy m);  e : ℕ;  _h : e < tyCop (muTy m)  ⊢ sint (pMul p q) * (emat q (muTy a.i) (muTy m) c e a.v u * emat (pRest p q) (muTy m) (muTy b.i) d f u b.v) * (-1) ^ (muEta m + muEta b.i) = sint (pMul p q) * ((-1) ^ muEta b.i * emat (pRest p q) (muTy m) (muTy b.i) d f u b.v * ((-1) ^ muEta m * emat q (muTy a.i) (muTy m) c e a.v u)) -/ ring

end
end RW
end
section -- T.Crd
skip_all "AddGroupSeminormClass.map_neg_eq_map AddLECancellable.add_tsub_cancel_left AddLECancellable.add_tsub_cancel_right AddLeftCancelMonoid.add_eq_zero AddRightCancelMonoid.add_eq_zero AffineBasis.linear_combination_coord_eq_self AffineBasis.sum_coord_apply_eq_one Algebra.algebraMap_self BooleanRing.mul_add_mul CanonicallyOrderedAdd.mul_pos Complex.div_ofNat_re Complex.ofReal_ofNat Complex.re_ofNat E EmbeddingLike.apply_eq_iff_eq EmbeddingLike.map_eq_zero_iff EuclideanDomain.div_self EuclideanDomain.mod_eq_zero EuclideanDomain.mod_self EuclideanDomain.zero_div EuclideanDomain.zero_mod Even … (6933 more characters)



/-! Covariant jets are combinations of the generators. -/
namespace RW
noncomputable section
setup
open Numerics
open scoped Polynomial Nat
open Polynomial (aeval)
variable {o p q t r i j h v w n l d d' : ℕ} {k c : Fin 4} {a b : BV}

lemma rsmul {M} [AddCommMonoid M] [Module ℂ M] [SMul ℝ M] [IsScalarTower ℝ ℂ M] (r : ℝ) (x : M) : r • x = (r : ℂ) • x := by
  rw [← smul_one_smul ℂ]; /-> ⊢ (r • 1) • x = ↑r • x -/ simp
lemma gen_inv {M N} [AddCommGroup M] [AddCommGroup N] [Module ℂ M] [Module ℂ N] (S : M →ₗ[ℂ] N) : ∃ g : N →ₗ[ℂ] M, ∀ x, S (g (S x)) = S x := by
  obtain ⟨r, e⟩ := S.rangeRestrict.exists_rightInverse_of_surjective (by simp); obtain ⟨g, rfl⟩ := r.exists_extend; /-> g : N →ₗ[ℂ] M;  e : S.rangeRestrict ∘ₗ g ∘ₗ S.range.subtype = LinearMap.id -/ exact ⟨g, fun x => congr(($e ⟨_, x, rfl⟩).1)⟩
shortcut Algebra ℝ 𝒜, Module ℝ 𝒜, DistribSMul ℝ 𝒜, SMulZeroClass ℝ 𝒜, MulAction ℝ 𝒜, SMul ℝ 𝒜, IsScalarTower ℝ ℂ 𝒜, IsScalarTower ℝ ℂ ℂ[X], IsScalarTower ℝ ℂ[X] ℂ[X],
  SMulCommClass ℝ ℂ[X] ℂ[X], Module ℝ ℂ[X], DistribSMul ℝ ℂ[X], MulAction ℝ ℂ[X], SMul ℝ ℂ[X]
attribute [simp] AlgHom.map_smul_of_tower
section
variable {R : Type} [Ring R] [Algebra ℂ R] [Ent R] (X : R) (F G : Module.End ℂ 𝒜)
@[simp] lemma ap_alg (z : ℂ) : ap (z • F) X = z • ap F X := by simpa using ap_lin z 0 F F X
@[simp] lemma ap_ring : ap (F + G) X = ap F X + ap G X ∧ ap (F * G) X = ap F (ap G X) := ⟨by simpa using ap_lin 1 1 F G X, (ap_ap ..).symm⟩
@[simp] lemma ap_zero : ap 0 X = 0 ∧ ap 1 X = X := ⟨by simpa using ap_alg X 0 0, ap_id X⟩
@[simp] lemma ap_range (F : _ → _) : ap (∑ i ∈ range n, F i) X = ∑ i ∈ range n, ap (F i) X := by induction n <;> simp [sum_range_succ, *]
lemma ev_ap {W} {F : ℕ → Module.End ℂ 𝒜} (X : JM W) (h : ∀ f, ∀ᶠ n in .atTop, F n f = G f) : ∀ᶠ n in .atTop, ap (F n) X = ap G X := by
  simp [Jet.ext_iff, ← Matrix.ext_iff, -Filter.eventually_atTop, h]
end
def wgt (p t v r w : ℕ) : ℤ := stW r w + pW p - (stW t v + 16)
def Yg (p t r h v w) := ∑ m ∈ mos (gL (pOrd p) t r h), (iCoef p t r h v w m.1 m.2.1 m.2.2 : ℂ) • raw ℓ m
lemma fd_eq : ∀ c, fd c = (c + 1) / 2 := by decide
@[simp] lemma cf_Yg {m} : cf m (Yg p t r h v w) = iCoef p t r h v w m.1 m.2.1 m.2.2 := by
  simp [Yg, deg, fd_eq]; intro; rw [iCoef.eq, if_neg (by omega)]; /-> a✝ : gL (pOrd p) t r h < m.1 + m.2.1 + (↑m.2.2 + 1) / 2  ⊢ 0 = ↑0 -/ rfl
lemma iCoef_zero {f} (e : ¬(min i j + min f 1 < 2 ∧ i + j + (f + 1) / 2 = gL (pOrd p) t r h ∧ 16 * i + f % 2 + stW t v + 16 = 16 * j + f / 2 + stW r w + pW p)) :
    iCoef p t r h v w i j f = 0 := by rw [iCoef.eq, if_neg e]
lemma Yg_ch : Yg p t r h v w ∈ Ch (wgt p t v r w) :=
  mem_ch.2 ⟨by mem [Yg, raw_mem, Set.mem_singleton], fun m e => by simp; apply iCoef_zero; unfold mw wgt at e; /-> e : 16 * ↑m.1 + ↑(↑m.2.2 % 2) - (16 * ↑m.2.1 + ↑(↑m.2.2 / 2)) ≠ ↑(stW r w) + ↑(pW p) - (↑(stW t v) + 16)  ⊢ ¬(min m.1 m.2.1 + min (↑m.2.2) 1 < 2 ∧ m.1 + m.2.1 + (↑m.2.2 + 1) / 2 = gL (pOrd p) t r h ∧ 16 * m.1 + ↑m.2.2 % 2 + stW t v + 16 = 16 * m.2.1 + ↑m.2.2 / 2 + stW r w + pW p) -/ omega⟩
lemma Yg_mem : Yg p t r h v w ∈ Sup {ℓ} := Ch.mem Yg_ch
lemma Yg_deg : Deg (gL (pOrd p) t r h) (Yg p t r h v w) := fun m e => by simp; apply iCoef_zero; rw [deg, fd_eq] at e; /-> e : m.1 + m.2.1 + (↑m.2.2 + 1) / 2 ≠ gL (pOrd p) t r h  ⊢ ¬(min m.1 m.2.1 + min (↑m.2.2) 1 < 2 ∧ m.1 + m.2.1 + (↑m.2.2 + 1) / 2 = gL (pOrd p) t r h ∧ 16 * m.1 + ↑m.2.2 % 2 + stW t v + 16 = 16 * m.2.1 + ↑m.2.2 / 2 + stW r w + pW p) -/ omega
attribute [irreducible] Yg

lemma cf_Q {f} {F : ℕ → ℕ → ℕ → ℝ} (m : f ∈ Sup {ℓ}) (e : ∀ i j (c : Fin 4), cf (i, j, c) f = F i j c) : cf (i, j, c) ((Q k).op f) = Complex.ofReal (
    let up (g) := if k.1 < 2 then (i + 1 : ℕ) * F (i + 1) j g else (j + 1 : ℕ) * F i (j + 1) g
    let dn (g) := if k.1 < 2 then if j = 0 then 0 else F i (j - 1) g else if i = 0 then 0 else F (i - 1) j g
    if c.1 = 0 then pm1 k * dn (2 - k % 2) else if c.1 = 3 then pm1 k * up (2 - k % 2) else if c.1 = 1 + k % 2 then up 0 - dn 3 else 0) := by
  simp only [cf_op m, Cp.sum, pm1_eq]; cases k using four <;> simp [cf_y, cf_pd, e] <;> cases c using four <;> simp [apply_ite Complex.ofReal, pow_succ] <;> split <;> ring
lemma fits_or (l a b i j) (c : Fin 4) : moA l a b c = i ∧ moB l a b c = j ∧ moFits l a b c = 1 ∨
    ¬(min i j + c / 3 < 2 ∧ i + j + (c + 1) / 2 = l ∧ 16 * i + c % 2 + a = 16 * j + c / 2 + b) := by
  refine or_not_of_imp (fun h => ?_) |>.symm.symm
  --> h : min i j + ↑c / 3 < 2 ∧ i + j + (↑c + 1) / 2 = l ∧ 16 * i + ↑c % 2 + a = 16 * j + ↑c / 2 + b
  --> ⊢ moA l a b ↑c = i ∧ moB l a b ↑c = j ∧ moFits l a b ↑c = 1
  have : moA l a b c = i ∧ moB l a b c = j := by rw [moA.eq, moB.eq]; /-> ⊢ (16 * l + b + 1 - a - (↑c + 1) / 2 * 16) / 32 = i ∧ (16 * l + a + 1 - b - (↑c + 1) / 2 * 16) / 32 = j -/ omega
  simp only [moFits.eq, this, h]; /-> ⊢ True ∧ True ∧ (if True ∧ True ∧ True then 1 else 0) = 1 -/ simp
lemma pTo_eq (k : Fin 4) (h : p < 6) : pTo k p < 6 ∧ pOrd (pTo k p) = pOrd p ∧ (pCo k p = 0 ∨ pW (pTo k p) + 17 = pW p + kW k) := by
  revert k; revert p; simp only [pTo.eq, pOrd.eq, pCo.eq, pW.eq, kW.eq]; norm_cast

def Jet.part {W} (X : JM W) : ℕ → Mat W | 0 => X.o | 1 => X.a | 2 => X.b | 3 => X.vec .c | 4 => X.vec .d | _ + 5 => D 0 (D 3 X.c)
simp_eqns Jet.part
@[simp] lemma part_add {W} (X Y : JM W) : (X + Y).part p = X.part p + Y.part p := by unfold Jet.part; split <;> simp
@[simp] lemma part_smul {W} (X : JM W) (z : ℂ) : (z • X).part p = z • X.part p := by unfold Jet.part; /-> ⊢ (match p with | 0 => (z • X).o | 1 => (z • X).a | 2 => (z • X).b | 3 => Jet.vec (z • X) Cp.c | 4 => Jet.vec (z • X) Cp.d | n.succ.succ.succ.succ.succ => (D 0) ((D 3) (z • X).c)) = z • match p with | 0 => X.o | 1 => X.a | 2 => X.b | 3 => Jet.vec X Cp.c | 4 => Jet.vec X Cp.d | n.succ.succ.succ.succ.succ => (D 0) ((D 3) X.c) -/ split <;> simp

lemma part_ap {W} (X : JM W) (F) [Eqv F] : (ap F X).part p = ap F (X.part p) := by unfold Jet.part; /-> ⊢ (match p with | 0 => ((ap F) X).o | 1 => ((ap F) X).a | 2 => ((ap F) X).b | 3 => Jet.vec ((ap F) X) Cp.c | 4 => Jet.vec ((ap F) X) Cp.d | n.succ.succ.succ.succ.succ => (D 0) ((D 3) ((ap F) X).c)) = (ap F) (match p with | 0 => X.o | 1 => X.a | 2 => X.b | 3 => Jet.vec X Cp.c | 4 => Jet.vec X Cp.d | n.succ.succ.succ.succ.succ => (D 0) ((D 3) X.c)) -/ split <;> simp [Jet.vec, D_ap]
def unf (l : ℕ) : ℂ[X] →ₗ[ℂ] ℂ[X] := .mulLeft ℂ (.X ^ l) ∘ₗ (Polynomial.expand ℂ 2).toLinearMap
@[simp] lemma unf_mon {z} : unf l (.monomial n z) = .monomial (l + 2 * n) z := by simp [unf]; /-> ⊢ (Polynomial.monomial (n * 2 + l)) z = (Polynomial.monomial (l + 2 * n)) z -/ ring_nf
lemma aeval_xx (P : ℂ[X]) : aeval xx P ∈ Invt ∧ aeval xx P ∈ Ch 0 := by
  have : xx ∈ Invt := ⟨xx_eq.1, xx_eq.2.1⟩
  have := Ch.xx Ch.one.1; simp at this; /-> this : ∀ (n : ℕ), xx ^ n ∈ Ch 0 -/ mem [Polynomial.aeval_eq_sum_range]

variable [hG : GenFacts]
section
variable (hp : p < 6) (hh : h < nH (pOrd p) i j) (hv : v < tyDim (muTy i)) (hw : w < tyDim (muTy j))
include hp hh hv hw
lemma gen_ok : genBad p (muTy i) (muTy j) h v w = 0 := hG.eqns _ hp _ (by simp) _ (by simp) _ hh _ hv _ hw

lemma sl_Yg : sl (Yg p (muTy i) (muTy j) h v w) = iSlice p (muTy i) (muTy j) h v w • .X ^ gL (pOrd p) (muTy i) (muTy j) h := by
  have e := gen_ok hp hh hv hw; simp only [genBad.eq, flag_zero] at e; rw [e.1]; only hG
  --> ⊢ sl (Yg p (muTy i) (muTy j) h v w) = iCoef p (muTy i) (muTy j) h v w (moA (gL (pOrd p) (muTy i) (muTy j) h) (stW (muTy i) v + 16) (stW (muTy j) w + pW p) 0) (moB (gL (pOrd p) (muTy i) (muTy j) h) (stW (muTy i) v + 16) (stW (muTy j) w + pW p) 0) 0 • …
  generalize ha : moA .. = a, hb : moB .. = b; rw [moA.eq] at ha; rw [moB.eq] at hb
  --> a b : ℕ
  --> ha : (16 * gL (pOrd p) (muTy i) (muTy j) h + (stW (muTy j) w + pW p) + 1 - (stW (muTy i) v + 16) - (0 + 1) / 2 * 16) / 32 = a
  --> hb : (16 * gL (pOrd p) (muTy i) (muTy j) h + (stW (muTy i) v + 16) + 1 - (stW (muTy j) w + pW p) - (0 + 1) / 2 * 16) / 32 = b
  --> ⊢ sl (Yg p (muTy i) (muTy j) h v w) = iCoef p (muTy i) (muTy j) h v w a b 0 • …
  ext n; rw [coeff_sl Yg_mem, sum_eq_ite (a, b) fun p _ e => by simp [Prod.ext_iff] at e ⊢; apply iCoef_zero; omega]
  --> n : ℕ
  --> ⊢ (if (a, b) ∈ HasAntidiagonal.antidiagonal n then (cf ((a, b).1, (a, b).2, 0)) (Yg p (muTy i) (muTy j) h v w) else 0) = (… • …).coeff n
  simp [iCoef.eq]; only; /-> ⊢ (if a + b = n then ↑(if (a ≤ 1 ∨ b ≤ 1) ∧ a + b = gL (pOrd p) (muTy i) (muTy j) h ∧ 16 * a + stW (muTy i) v + 16 = 16 * b + stW (muTy j) w + pW p then yVal (p % 5) (muTy i) (muTy j) h v w (a + b) 0 else 0) else 0) = (if (a ≤ 1 ∨ b ≤ 1) ∧ a + b = gL (pOrd p) (muTy i) (muTy j) h ∧ 16 * a + stW (muTy i) v + 16 = 16 * b + stW (muTy j) w + pW p then yVal (p % 5) (muTy i) (muTy j) h v w (a + b) 0 • … else 0).coeff n -/ split_ifs <;> simp [eq_comm (a := n), *] <;> omega

lemma lap_Yg : Δ (Yg p (muTy i) (muTy j) h v w) = let n := gN0 (pOrd p) (muTy i) (muTy j); if n ≤ h ∧ h < 2 * n then Yg p (muTy i) (muTy j) (h - n) v w else 0 := by
  have e := gen_ok hp hh hv hw; simp only [genBad.eq, flag_zero] at e; extract_lets n
  --> n : ℕ
  --> ⊢ Δ (Yg p (muTy i) (muTy j) h v w) = if n ≤ h ∧ h < 2 * n then Yg p (muTy i) (muTy j) (h - n) v w else 0
  refine sub_eq_zero.1 (cf_ext (sub_mem (Ch.mem (Ch.lap Yg_ch)) (by split <;> simp [Yg_mem])) fun a b c => ?_)
  --> a b : ℕ;  c : Fin 4  ⊢ (cf (a, b, c)) (Δ (Yg p (muTy i) (muTy j) h v w) - …) = 0
  suffices lapEqn p (muTy i) (muTy j) h v w a b c = 0 by simpa [lapEqn.eq, cf_lap, apply_ite (cf _), apply_ite Complex.ofReal] using congr(($this : ℂ))
  obtain f | f := fits_or (gL (pOrd p) (muTy i) (muTy j) h - 2) (stW (muTy i) v + 16) (stW (muTy j) w + pW p) a b c
  --> f : moA (gL (pOrd p) (muTy i) (muTy j) h - 2) (stW (muTy i) v + 16) (stW (muTy j) w + pW p) ↑c = a ∧ moB (gL (pOrd p) (muTy i) (muTy j) h - 2) (stW (muTy i) v + 16) (stW (muTy j) w + pW p) ↑c = b ∧ moFits (gL (pOrd p) (muTy i) (muTy j) h - 2) (stW (muTy i) v + 16) (stW (muTy j) w + pW p) ↑c = 1
  · simpa [f] using (e.2 c c.2).1
  --> f : ¬(min a b + ↑c / 3 < 2 ∧ a + b + (↑c + 1) / 2 = gL (pOrd p) (muTy i) (muTy j) h - 2 ∧ 16 * a + ↑c % 2 + (stW (muTy i) v + 16) = 16 * b + ↑c / 2 + (stW (muTy j) w + pW p))
  have this (k : n ≤ h ∧ h < 2 * n) : gL (pOrd p) (muTy i) (muTy j) (h - n) + 2 = gL (pOrd p) (muTy i) (muTy j) h := by
    have ⟨_, _, _, _, a, b, _⟩ := hG.gens (pOrd p) (by simp; omega) _ (muTy_lt i) _ (muTy_lt j) (h - n) (by omega); only a b k hh; grind
  · only f this; rw [lapEqn.eq]; change _ - (if n ≤ h ∧ h < 2 * n then iCoef _ _ _ (h - n) .. else 0) = _; /-> ⊢ ((↑((a + 1) * (b + 1)) * iCoef p (muTy i) (muTy j) h v w (a + 1) (b + 1) ↑c - if ↑c = 0 then iCoef p (muTy i) (muTy j) h v w a b 3 else 0) - if n ≤ h ∧ h < 2 * n then iCoef p (muTy i) (muTy j) (h - n) v w a b ↑c else 0) = 0 -/ split_ifs <;> simp (disch := omega) only [iCoef_zero] <;> simp

set_option maxHeartbeats 400000 in
lemma op_Yg : (-1 : ℂ) ^ stW (muTy i) v • (Q k).op (Yg p (muTy i) (muTy j) h v w) +
    ∑ u ∈ range (tyDim (muTy i)), (sint (dA (muTy i) k v u) / tyDen (muTy i)) • Yg p (muTy i) (muTy j) h u w -
    (-1 : ℂ) ^ pW p • ∑ u ∈ range (tyDim (muTy j)), (sint (dA (muTy j) k u w) / tyDen (muTy j)) • Yg p (muTy i) (muTy j) h v u =
    pCo k p • Yg (pTo k p) (muTy i) (muTy j) h v w := by
  have e := gen_ok hp hh hv hw; simp only [genBad.eq, flag_zero] at e; simp only [rsmul]
  --> ⊢ … + ∑ x ∈ range (tyDim (muTy i)), ↑(sint (dA (muTy i) (↑k) v x) / ↑(tyDen (muTy i))) • Yg p (muTy i) (muTy j) h x w - (-1) ^ pW p • ∑ x ∈ range (tyDim (muTy j)), ↑(sint (dA (muTy j) (↑k) x w) / ↑(tyDen (muTy j))) • Yg p (muTy i) (muTy j) h v x = ↑(pCo (↑k) p) • …
  refine sub_eq_zero.1 (cf_ext (by only; mem [Yg_mem, Sup.op]) fun a b c => ?_)
  --> a b : ℕ;  c : Fin 4  ⊢ (cf (a, b, c)) (… - …) = 0
  suffices qEqn k p (muTy i) (muTy j) h v w a b c = 0 by
    --> this : qEqn (↑k) p (muTy i) (muTy j) h v w a b ↑c = 0
    rw [← Complex.ofReal_zero, ← this]; only; simp [qEqn.eq, sum_div, div_mul_eq_mul_div, -mul_ite, cf_Q Yg_mem fun _ _ _ => cf_Yg]; /-> ⊢ (-1) ^ pW p * ∑ x ∈ range (tyDim (muTy j)), ↑(sint (dA (muTy j) (↑k) x w)) * ↑(iCoef p (muTy i) (muTy j) h v x a b ↑c) / ↑(tyDen (muTy j)) = ((-1) ^ pW p * ∑ x ∈ range (tyDim (muTy j)), ↑(sint (dA (muTy j) (↑k) x w)) * ↑(iCoef p (muTy i) (muTy j) h v x a b ↑c)) / ↑(tyDen (muTy j)) -/ simp only [← sum_div, mul_div]
  only e hp hv hw hG; obtain f | f := fits_or (gL (pOrd p) (muTy i) (muTy j) h) (stW (muTy i) v + 16 + 17) (stW (muTy j) w + pW p + kW k) a b c
  --> f : moA (gL (pOrd p) (muTy i) (muTy j) h) (stW (muTy i) v + 16 + 17) (stW (muTy j) w + pW p + kW ↑k) ↑c = a ∧ moB (gL (pOrd p) (muTy i) (muTy j) h) (stW (muTy i) v + 16 + 17) (stW (muTy j) w + pW p + kW ↑k) ↑c = b ∧ moFits (gL (pOrd p) (muTy i) (muTy j) h) (stW (muTy i) v + 16 + 17) (stW (muTy j) w + pW p + kW ↑k) ↑c = 1
  · simpa [f] using (e.2 c c.2).2 k k.2
  --> f : ¬(min a b + ↑c / 3 < 2 ∧ a + b + (↑c + 1) / 2 = gL (pOrd p) (muTy i) (muTy j) h ∧ 16 * a + ↑c % 2 + (stW (muTy i) v + 16 + 17) = 16 * b + ↑c / 2 + (stW (muTy j) w + pW p + kW ↑k))
  clear e; have ⟨_, e, g⟩ := pTo_eq k hp
  --> left✝ : pTo (↑k) p < 6;  e : pOrd (pTo (↑k) p) = pOrd p
  --> g : pCo (↑k) p = 0 ∨ pW (pTo (↑k) p) + 17 = pW p + kW ↑k
  have : pCo k p * iCoef (pTo k p) (muTy i) (muTy j) h v w a b c = 0 := mul_eq_zero.2 (g.imp_right fun _ => iCoef_zero (by rw [e]; /-> x✝ : pW (pTo (↑k) p) + 17 = pW p + kW ↑k  ⊢ ¬(min a b + min (↑c) 1 < 2 ∧ a + b + (↑c + 1) / 2 = gL (pOrd p) (muTy i) (muTy j) h ∧ 16 * a + ↑c % 2 + stW (muTy i) v + 16 = 16 * b + ↑c / 2 + stW (muTy j) w + pW (pTo (↑k) p)) -/ omega))
  simp only [qEqn.eq, this]; only f hv hw hG; rw [sum_eq_zero, sum_eq_zero]
  · only f; rw [kW.eq] at f; cases k using four <;> cases c using four <;> simp only [Fin.coe_ofNat_eq_mod, Nat.reduceMod, Nat.reduceDiv, Nat.reduceAdd, Nat.reduceSub, Nat.reduceMul, Nat.reduceEqDiff,
      Nat.reduceLT, ↓reduceIte] at f ⊢ <;> (try split) <;> simp (disch := omega) only [iCoef_zero, mul_zero, sub_zero, add_zero, zero_div]
  --> ⊢ ∀ x ∈ range (tyDim (muTy j)), (if dA (muTy j) (↑k) x w = 0 then 0 else sint (dA (muTy j) (↑k) x w) * iCoef p (muTy i) (muTy j) h v x a b ↑c) = 0
  all_goals intro u l; rw [mem_range] at l; split; rfl; rw [iCoef_zero, mul_zero]
  --> u : ℕ;  l : u < tyDim (muTy j);  h✝ : ¬dA (muTy j) (↑k) u w = 0
  --> ⊢ ¬(min a b + min (↑c) 1 < 2 ∧ a + b + (↑c + 1) / 2 = gL (pOrd p) (muTy i) (muTy j) h ∧ 16 * a + ↑c % 2 + stW (muTy i) v + 16 = 16 * b + ↑c / 2 + stW (muTy j) u + pW p)
  · have := dA_wt k l hw; /-> this : dA (muTy j) (↑k) u w = 0 ∨ stW (muTy j) u + 17 = stW (muTy j) w + kW ↑k -/ omega
  --> u : ℕ;  l : u < tyDim (muTy i);  h✝ : ¬dA (muTy i) (↑k) v u = 0
  --> ⊢ ¬(min a b + min (↑c) 1 < 2 ∧ a + b + (↑c + 1) / 2 = gL (pOrd p) (muTy i) (muTy j) h ∧ 16 * a + ↑c % 2 + stW (muTy i) u + 16 = 16 * b + ↑c / 2 + stW (muTy j) w + pW p)
  · have := dA_wt k hv l; /-> this : dA (muTy i) (↑k) v u = 0 ∨ stW (muTy i) v + 17 = stW (muTy i) u + kW ↑k -/ omega
end

def Wgt (p) (Z : Mat 𝔅) := ∀ a b, Z a b ∈ Ch (wgt p (muTy a.i) a.v (muTy b.i) b.v)
def Fam (Z : ℕ → Mat 𝔅) := ∀ p < 6, Wgt p (Z p) ∧ ∀ k, D k (Z p) = (pCo k p : ℂ) • Z (pTo k p)
lemma Wgt.even {Z} (h : Wgt p Z) : pm Z = (-1 : ℂ) ^ pW p • Z := by
  ext a b; rw [pm_apply, Ch.even (h a b) (n := stW (muTy a.i) a.v + stW (muTy b.i) b.v + pW p) (by unfold wgt; /-> a b : 𝔅.V  ⊢ (↑(stW (muTy (BV.i b)) (BV.v b)) + ↑(pW p) - (↑(stW (muTy (BV.i a)) (BV.v a)) + 16)) % 2 = ↑(stW (muTy (BV.i a)) (BV.v a) + stW (muTy (BV.i b)) (BV.v b) + pW p) % 2 -/ omega)]
  --> a b : 𝔅.V
  --> ⊢ (𝔅.sg a * 𝔅.sg b) • (-1) ^ (stW (muTy (BV.i a)) (BV.v a) + stW (muTy (BV.i b)) (BV.v b) + pW p) • Z a b = ((-1) ^ pW p • Z) a b
  simp [smul_smul, ← pow_add, ← add_assoc, ← two_mul]; congr 1; apply neg_one_pow_congr; only; /-> ⊢ Even (2 * (stW (muTy (BV.i a)) (BV.v a) + stW (muTy (BV.i b)) (BV.v b)) + pW p) ↔ Even (pW p) -/ grind
lemma Fam.lin {Y Z} (a : Fam Y) (b : Fam Z) (z : ℂ) : Fam (z • Y + Z) := fun p l =>
  ⟨fun _ _ => add_mem ((Ch _).smul_mem _ ((a p l).1 ..)) ((b p l).1 ..), by simp [a p l, b p l, smul_comm z]⟩

lemma Fam.inj {Z} (h : Fam Z) (e : ∀ p < 6, sl.mapMatrix (Z p) = 0) (l : p < 6) : Z p = 0 := by
  set S := {f | ∃ p < 6, ∃ a b, f = Z p a b}
  have m (p l a b) : Z p a b ∈ Submodule.span ℂ S := Submodule.subset_span ⟨p, l, a, b, rfl⟩
  ext a b; refine @sl_inj _ S ?_ (fun k => ?_) ⟨p, l, a, b, rfl⟩ <;> rintro _ ⟨p, l, a, b, rfl⟩
  --> l✝ : p✝ < 6;  a✝ b✝ a b : 𝔅.V  ⊢ sl (Z p a b) = 0 ∧ ∃ q, Z p a b ∈ Ch q
  · exact ⟨congr($(e p l) a b), _, (h p l).1 a b⟩
  --> l✝ : p✝ < 6;  a✝ b✝ : 𝔅.V;  k : Fin 4;  a b : 𝔅.V  ⊢ (Q k).op (Z p a b) ∈ Submodule.span ℂ S
  have := congr((𝔅.σ * $(eq_sub_of_add_eq (eq_add_of_sub_eq (D_eq ▸ (h p l).2 k)))) a b); rw [S_S', (h p l).1.even] at this
  --> this : (ap (Q k).op) (Z p) a b = (𝔅.σ * (↑(pCo (↑k) p) • Z (pTo (↑k) p) + (-1) ^ pW p • Z p * cm (𝔅.A k) - cm (𝔅.A k) * Z p)) a b
  rw [← ap_self, ← ap_entry, this]; have := (pTo_eq k l).1; clear_value S; only m l this; simp [Matrix.mul_apply]; /-> this : pTo (↑k) p < 6  ⊢ ∑ x, Matrix.diagonal 𝔅.sg a x • (↑(pCo (↑k) p) • Z (pTo (↑k) p) x b + (-1) ^ pW p • ∑ x_1, mA (↑k) x_1 b • Z p x x_1 - ∑ x_1, mA (↑k) x x_1 • Z p x_1 b) ∈ Submodule.span ℂ S -/ mem [y_mem]

variable {P x y : Co ℂ[X]} {X Y : JM 𝔅}
def poly (P : Co ℂ[X]) (p : ℕ) : Mat 𝔅 := bm fun i v j w => ∑ h ∈ range (nH (pOrd p) i j),
  ((-1) ^ muEta j / gScale (gG (pOrd p) (muTy i) (muTy j) h)) • (aeval xx (P (pOrd p) i j h) * Yg p (muTy i) (muTy j) h v w)
def unfC (P : Co ℂ[X]) : Co ℂ[X] := fun o i j h => unf (gL o (muTy i) (muTy j) h) (P o i j h)
lemma cm_bd (A) : @cm 𝔅 (bd A) = bd A := by ext; /-> i✝ j✝ : 𝔅.V  ⊢ cm (bd A) i✝ j✝ = bd A i✝ j✝ -/ simp [bd, bm, rsmul, smul_smul]

lemma poly_fam (P) : Fam (poly P) := fun p l => by
  --> ⊢ Wgt p (poly P p) ∧ ∀ (k : Fin 4), (D k) (poly P p) = ↑(pCo (↑k) p) • poly P (pTo (↑k) p)
  have w : Wgt p (poly P p) := fun a b => (Ch _).smul_mem _ (sum_mem fun _ _ => (Ch _).smul_mem _ (Ch.mul (aeval_xx _).2 Yg_ch (zero_add _)))
  refine ⟨w, fun k => ?_⟩; rw [D_eq, w.even]; simp only [poly, smul_mul_assoc, pTo_eq k l]; rw [𝔅_A, mA, cm_bd, bd_mul, mul_bd]
  --> k : Fin 4  ⊢ (long)
  ext a b; simp [Matrix.mul_apply, Matrix.diagonal, bm, smul_sum]; simp only [sum_comm (t := range (gN ..)), ← sum_add_distrib, ← sum_sub_distrib]; inside h hh
  --> a b : 𝔅.V;  h : ℕ;  hh : h < nH (pOrd p)(BV.i a)(BV.i b)  ⊢ (long)
  have ⟨e, f⟩ := (aeval_xx (P (pOrd p) a.i b.i h)).1
  --> e : par ((aeval xx) (P (pOrd p) (BV.i a) (BV.i b) h)) = (aeval xx) (P (pOrd p) (BV.i a) (BV.i b) h)
  --> f : ∀ (k : Fin 4), (Q k).op ((aeval xx) (P (pOrd p) (BV.i a) (BV.i b) h)) = 0  ⊢ (long)
  rw [smul_comm (pCo k p : ℂ), smul_comm (pCo k p : ℂ), ← mul_smul_comm (pCo k p : ℂ), ← rsmul, ← op_Yg l hh a.lt.2 b.lt.2]
  simp [e, f, mul_sub, mul_add, mul_sum, smul_sum, smul_sub, rsmul, smul_smul]; ac_rfl

lemma sl_poly (l : p < 6) : sl.mapMatrix (poly P p) = bm (slc (unfC P) p) := by
  refine Matrix.ext fun a b => ?_; have := a.lt.2; have := b.lt.2
  --> a b : 𝔅.V;  this✝ : BV.v a < tyDim (muTy (BV.i a));  this : BV.v b < tyDim (muTy (BV.i b))
  --> ⊢ sl.mapMatrix (poly P p) a b = bm (slc (unfC P) p) a b
  rsimp [poly, bm, slc, unfC, unf, sl_Yg l, ← Polynomial.aeval_algHom_apply, mul_smul, mul_comm (_ ^ _)]; rfl

lemma indep (B : ℕ → Prop) (I : Inx o i j h) (b : B (gL o (muTy i) (muTy j) h)) (hB : ∀ l, B l → B (l + 2))
    (e : ∀ l, B l → ∀ p < 6, ∀ a b, wgt p (muTy a.i) a.v (muTy b.i) b.v = 16 * l → (bm (slc x p) a b).coeff n = 0) : (x o i j h).coeff n = 0 := by
  obtain ⟨ho, hi, hj, hh⟩ := I; have T := hG.tops o ho _ (muTy_lt i) _ (muTy_lt j); have G := hG.gens o ho _ (muTy_lt i) _ (muTy_lt j)
  --> ho : o < 3;  hi : i < nMu;  hj : j < nMu;  hh : h < nH o i j
  --> T : psd (nH o i j) fun h g => (if gL o (muTy i) (muTy j) h = gL o (muTy i) (muTy j) g then topDot o (muTy i) (muTy j) (gL o (muTy i) (muTy j) h) h g else 0) - if h = g then 1e-9 else 0
  generalize hL : gL o (muTy i) (muTy j) = L at *
  --> L : ℕ → ℕ;  hL : gL o (muTy i) (muTy j) = L;  b : B (L h)
  --> T : psd (nH o i j) fun h g => (if L h = L g then topDot o (muTy i) (muTy j) (L h) h g else 0) - if h = g then 1e-9 else 0
  induction h using (measure (nL - L ·)).wf.induction with | _ h ih
  --> ih : ∀ (y : ℕ), WellFoundedRelation.rel y h → y < nH o i j → B (L y) → (x o i j y).coeff n = 0
  by_contra nz; let u (g) := (-1) ^ muEta j / gScale (gG o (muTy i) (muTy j) g) * ((x o i j g).coeff n / (x o i j h).coeff n).re
  --> nz : ¬(x o i j h).coeff n = 0  ⊢ False
  let z (g) := if L g = L h then u g else 0
  have key {p v w} (hp : p < 6) (eo : pOrd p = o) (hv : v < tyDim (muTy i)) (hw : w < tyDim (muTy j)) :
      ∑ g ∈ range (nH o i j), iCoef p (muTy i) (muTy j) g v w (L h) 0 0 * z g = 0 := by
    clear T; by_cases W : wgt p (muTy i) v (muTy j) w = 16 * L h <;> rw [wgt] at W; swap; only W; /-> W : ¬↑(stW (muTy j) w) + ↑(pW p) - (↑(stW (muTy i) v) + 16) = 16 * ↑(L h) -/ simp (disch := omega) [iCoef_zero]
    --> W : ↑(stW (muTy j) w) + ↑(pW p) - (↑(stW (muTy i) v) + 16) = 16 * ↑(L h)
    obtain ⟨a, rfl, rfl⟩ := BV.ex hi hv; obtain ⟨c, rfl, rfl⟩ := BV.ex hj hw
    --> a : BV;  hi : a.i < nMu;  hv : a.v < tyDim (muTy a.i);  c : BV;  hj : c.i < nMu
    --> hL : gL o (muTy a.i) (muTy c.i) = L
    --> ih : ∀ (y : ℕ), WellFoundedRelation.rel y h → y < nH o a.i c.i → B (L y) → (x o a.i c.i y).coeff n = 0
    --> hh : h < nH o a.i c.i;  nz : ¬(x o a.i c.i h).coeff n = 0;  hw : c.v < tyDim (muTy c.i)
    --> W : ↑(stW (muTy c.i) c.v) + ↑(pW p) - (↑(stW (muTy a.i) a.v) + 16) = 16 * ↑(L h)
    --> ⊢ ∑ g ∈ range (nH o a.i c.i), iCoef p (muTy a.i) (muTy c.i) g a.v c.v (L h) 0 0 * z g = 0
    specialize e _ b p hp a c W; simp [bm, slc, eo, (stR_pos _).ne'] at e
    --> e : ∑ x_1 ∈ range (nH o a.i c.i), (-1) ^ muEta c.i / ↑(gScale (gG o (muTy a.i) (muTy c.i) x_1)) * ↑(iSlice p (muTy a.i) (muTy c.i) x_1 a.v c.v) * (x o a.i c.i x_1).coeff n = 0
    refine .trans ?_ (congr(($e / (x o a.i c.i h).coeff n).re).trans (by simp)); rw [sum_div, Complex.re_sum]; inside g hg
    --> g : ℕ;  hg : g < nH o a.i c.i
    --> ⊢ … = ((-1) ^ muEta c.i / ↑(gScale (gG o (muTy a.i) (muTy c.i) g)) * ↑(iSlice p (muTy a.i) (muTy c.i) g a.v c.v) * (x o a.i c.i g).coeff n / (x o a.i c.i h).coeff n).re
    trans iSlice p (muTy a.i) (muTy c.i) g a.v c.v * u g; swap; norm_cast; rw [← mul_div, Complex.re_ofReal_mul]; simp [u]; /-> ⊢ iSlice p (muTy a.i) (muTy c.i) g a.v c.v * ((-1) ^ muEta c.i / gScale (gG o (muTy a.i) (muTy c.i) g) * ((x o a.i c.i g).coeff n / (x o a.i c.i h).coeff n).re) = (-1) ^ muEta c.i / gScale (gG o (muTy a.i) (muTy c.i) g) * iSlice p (muTy a.i) (muTy c.i) g a.v c.v * ((x o a.i c.i g).coeff n / (x o a.i c.i h).coeff n).re -/ ring
    --> ⊢ iCoef p (muTy a.i) (muTy c.i) g a.v c.v (L h) 0 0 * z g = iSlice p (muTy a.i) (muTy c.i) g a.v c.v * u g
    have k := gen_ok hp (eo ▸ hg) hv hw; simp only [genBad.eq, flag_zero] at k; rw [k.1, moA.eq, moB.eq, eo, hL]; unfold z; clear k e
    --> ⊢ (… * if L g = L h then u g else 0) = iCoef p (muTy a.i) (muTy c.i) g a.v c.v ((16 * L g + (stW (muTy c.i) c.v + pW p) + 1 - (stW (muTy a.i) a.v + 16) - (0 + 1) / 2 * 16) / 32) ((16 * L g + (stW (muTy a.i) a.v + 16) + 1 - (stW (muTy c.i) c.v + pW p) - (0 + 1) / 2 * 16) / 32) 0 * u g
    split; /-> h✝ : L g = L h  ⊢ iCoef p (muTy a.i) (muTy c.i) g a.v c.v (L h) 0 0 * u g = iCoef p (muTy a.i) (muTy c.i) g a.v c.v ((16 * L g + (stW (muTy c.i) c.v + pW p) + 1 - (stW (muTy a.i) a.v + 16) - (0 + 1) / 2 * 16) / 32) ((16 * L g + (stW (muTy a.i) a.v + 16) + 1 - (stW (muTy c.i) c.v + pW p) - (0 + 1) / 2 * 16) / 32) 0 * u g -/ congr 2 <;> omega
    --> h✝ : ¬L g = L h
    --> ⊢ iCoef p (muTy a.i) (muTy c.i) g a.v c.v (L h) 0 0 * 0 = iCoef p (muTy a.i) (muTy c.i) g a.v c.v ((16 * L g + (stW (muTy c.i) c.v + pW p) + 1 - (stW (muTy a.i) a.v + 16) - (0 + 1) / 2 * 16) / 32) ((16 * L g + (stW (muTy a.i) a.v + 16) + 1 - (stW (muTy c.i) c.v + pW p) - (0 + 1) / 2 * 16) / 32) 0 * u g
    by_cases l : L g = L h + 2; /-> l : L g = L h + 2 -/ simp [u, ih g (show _ - L g < _ - L h by have := (G g hg).2.2.2.1; omega) hg (l ▸ hB _ b)]
    --> l : ¬L g = L h + 2
    rw [mul_zero, iCoef_zero (by rw [eo, hL]; omega), zero_mul]
  have k (f) : ∑ g ∈ range (nH o i j), topDot o (muTy i) (muTy j) (L h) f g * z g = 0 := by
    clear_value z; only key; simp only [topDot.eq, sum_mul]; rw [sum_comm]; refine sum_eq_zero fun p l => ?_
    --> p : ℕ;  l : p ∈ range 6
    --> ⊢ ∑ x ∈ range (nH o i j), (if pOrd p ≠ o then 0 else ∑ v ∈ range (tyDim (muTy i)), ∑ w ∈ range (tyDim (muTy j)), iCoef p (muTy i) (muTy j) f v w (L h) 0 0 * iCoef p (muTy i) (muTy j) x v w (L h) 0 0) * z x = 0
    simp [sum_mul, sum_comm (s := range (gN ..)), mul_assoc]; intro e; /-> e : pOrd p = o  ⊢ ∑ x ∈ range (tyDim (muTy i)), ∑ y ∈ range (tyDim (muTy j)), ∑ x_1 ∈ range (nH o i j), iCoef p (muTy i) (muTy j) f x y (L h) 0 0 * (iCoef p (muTy i) (muTy j) x_1 x y (L h) 0 0 * z x_1) = 0 -/ rsimp [← mul_sum, key _ e]
  refine (T z).not_gt (Eq.trans_lt (b := ∑ f ∈ range (nH o i j), ∑ g ∈ range (nH o i j), (z f * (topDot o (muTy i) (muTy j) (L h) f g * z g) - if f = g then 1e-9 * z f ^ 2 else 0)) ?_ ?_)
  --> ⊢ ∑ i_1 ∈ range (nH o i j), ∑ j_1 ∈ range (nH o i j), z i_1 * (fun h g => (if L h = L g then topDot o (muTy i) (muTy j) (L h) h g else 0) - if h = g then 1e-9 else 0) i_1 j_1 * z j_1 = ∑ f ∈ range (nH o i j), ∑ g ∈ range (nH o i j), (z f * (topDot o (muTy i) (muTy j) (L h) f g * z g) - if f = g then 1e-9 * z f ^ 2 else 0)
  · only z; inside f _h; inside g _h; unfold z; clear_value u; /-> f : ℕ;  _h✝ : f < nH o i j;  g : ℕ;  _h : g < nH o i j  ⊢ ((if L f = L h then u f else 0) * … f g * if L g = L h then u g else 0) = (if L f = L h then u f else 0) * (… * if L g = L h then u g else 0) - if f = g then 1e-9 * (if L f = L h then u f else 0) ^ 2 else 0 -/ split_ifs <;> simp_all <;> ring
  --> ⊢ ∑ f ∈ range (nH o i j), ∑ g ∈ range (nH o i j), (z f * (topDot o (muTy i) (muTy j) (L h) f g * z g) - if f = g then 1e-9 * z f ^ 2 else 0) < 0
  simp [← mul_sum, k, sum_ite_of_true]; refine mul_pos pos (sum_pos' (by simp) ⟨h, by simpa, sq_pos_iff.2 ?_⟩); /-> ⊢ z h ≠ 0 -/ simp [z, u, nz, (gScale_pos _).ne']

lemma ex_crd : ∃ c : JM 𝔅 →ₗ[ℂ] Co ℂ[X], ∀ X x, (∀ p < 6, sl.mapMatrix (X.part p) = bm (slc x p)) → c X ≐ x := by
  let S : Co ℂ[X] →ₗ[ℂ] Fin 6 → Matrix BV BV ℂ[X] := ⟨⟨fun x p => bm (slc x p), by intros; ext : 3; simp [bm, slc, sum_add_distrib]⟩, fun z _ => by ext : 3; /-> z : ℂ;  x✝¹ : Co ℂ[X];  x✝ : Fin 6;  i✝ j✝ : BV;  n✝ : ℕ  ⊢ ({ toFun := fun x p => bm (slc x ↑p), map_add' := ⋯ }.toFun (z • x✝¹) x✝ i✝ j✝).coeff n✝ = (((RingHom.id ℂ) z • { toFun := fun x p => bm (slc x ↑p), map_add' := ⋯ }.toFun x✝¹) x✝ i✝ j✝).coeff n✝ -/ simp [bm, slc, smul_sum, smul_comm z]⟩
  obtain ⟨g, e⟩ := gen_inv S
  --> g : (Fin 6 → Matrix BV BV ℂ[X]) →ₗ[ℂ] Co ℂ[X];  e : ∀ (x : Co ℂ[X]), S (g (S x)) = S x
  refine ⟨g ∘ₗ ⟨⟨fun X p => sl.mapMatrix (X.part p), by intros; ext : 3; simp⟩, by intros; ext : 3; simp⟩, fun X x k o i j h I => ?_⟩
  --> X : JM 𝔅;  x : Co ℂ[X];  k : ∀ p < 6, sl.mapMatrix (Jet.part X p) = bm (slc x p);  o i j h : ℕ
  --> I : Inx o i j h
  --> ⊢ (g ∘ₗ { toFun := fun X p => sl.mapMatrix (Jet.part X ↑p), map_add' := ⋯, map_smul' := ⋯ }) X o i j h = x o i j h
  suffices g (S x) o i j h = x o i j h by rw [← this]; /-> this : g (S x) o i j h = x o i j h  ⊢ … = g (S x) o i j h -/ exact congr(g $(funext fun p : Fin 6 => k p p.2) o i j h)
  refine sub_eq_zero.1 (Polynomial.ext fun n => indep (x := g (S x) - x) ⊤ I trivial (by simp) fun _ _ p l a b _ => ?_)
  --> n : ℕ;  x✝¹ : ⊤ x✝²;  p : ℕ;  l : p < 6;  a b : BV
  --> x✝ : wgt p (muTy a.i) a.v (muTy b.i) b.v = 16 * ↑x✝²  ⊢ (bm (slc (g (S x) - x) p) a b).coeff n = 0
  have : bm (slc (g (S x)) p) a b = bm (slc x p) a b := congr($(e x) ⟨p, l⟩ a b)
  simpa [bm, slc, smul_sub, sub_eq_zero] using congr(($this).coeff n)
def crd := ex_crd.choose
notation "cx " X:max o:max i:max j:max h:max n:max => Polynomial.coeff (crd X o i j h) n
structure Tame (X : JM 𝔅) : Prop where
  [cov : Cov X]
  mem : X ∈ sp {ℓ}
  wgt : ∀ p < 6, Wgt p (X.part p)
  inv k : D k (D 0 (D 3 X.c)) = 0
structure Has (d) (X : JM 𝔅) (x : Co ℂ[X]) : Prop extends Tame X where
  cut : ∀ p < 6, sl.mapMatrix (X.part p) = bm (slc x p)
  deg : ∀ ⦃o i j h⦄, Inx o i j h → (x o i j h).natDegree ≤ d
lemma Has.eq (h : Has d X x) : crd X ≐ x := ex_crd.choose_spec _ _ h.cut
attribute [irreducible] crd
lemma Has.congr (h : Has d X x) (e : y ≐ x) (l : d ≤ d' := by omega) : Has d' X y :=
  ⟨h.1, fun p l => (h.2 p l).trans <| bm_congr fun a b => range_congr fun _ h => by rw [e ⟨by simp; omega, a.lt.1, b.lt.1, h⟩], fun _ _ _ _ I => e I ▸ (h.3 I).trans l⟩
lemma Tame.fam (h : Tame X) : Fam X.part := fun p l => ⟨h.wgt p l, by have := h.cov; revert p; /-> this : Cov X  ⊢ ∀ p < 6, ∀ (k : Fin 4), (D k) (Jet.part X p) = ↑(pCo (↑k) p) • Jet.part X (pTo (↑k) p) -/ simp [all6, all4, pCo.eq, pTo.eq, h.inv]⟩

lemma Has.sup (H : Has d X x) (I : Inx o i j h) (e : ¬(gL o (muTy i) (muTy j) h ≤ n ∧ (n + gL o (muTy i) (muTy j) h) % 2 = 0)) : (x o i j h).coeff n = 0 := by
  refine indep (fun l => ¬(l ≤ n ∧ (n + l) % 2 = 0)) I e (by only; omega) fun l e p hp a b w => ?_
  --> l : ℕ;  e : ¬(l ≤ n ∧ (n + l) % 2 = 0);  p : ℕ;  hp : p < 6;  a b : BV
  --> w : wgt p (muTy a.i) a.v (muTy b.i) b.v = 16 * ↑l  ⊢ (bm (slc x p) a b).coeff n = 0
  have := mem_ch.1 (w ▸ H.wgt p hp a b); rw [← H.cut p hp]; /-> this : Jet.part X p a b ∈ Sup {ℓ} ∧ ∀ (m : Mo), mw m ≠ 16 * ↑l → (cf m) (Jet.part X p a b) = 0  ⊢ (sl.mapMatrix (Jet.part X p) a b).coeff n = 0 -/ exact (coeff_sl this.1).trans (sum_eq_zero fun _ m => this.2 _ (by simp [mw] at m ⊢; /-> x✝ : ℕ × ℕ;  m : x✝.1 + x✝.2 = n  ⊢ ¬16 * ↑x✝.1 - 16 * ↑x✝.2 = 16 * ↑l -/ omega))
def trn (d) (f : ℕ → ℂ) := ∑ n ∈ range (d + 1), Polynomial.monomial n (f n)
@[simp] lemma trn_eq {f} : (trn d f).coeff n = if n ≤ d then f n else 0 := by simp [trn, Polynomial.coeff_monomial]
lemma trn_deg {f} : (trn d f).natDegree ≤ d := Polynomial.natDegree_le_iff_coeff_eq_zero.2 fun _ l => by simp [l.not_ge]
def Fits (d) (x : Co ℂ[X]) := ∀ ⦃o i j h n⦄, Inx o i j h → ¬(gL o (muTy i) (muTy j) h ≤ n ∧ (n + gL o (muTy i) (muTy j) h) % 2 = 0 ∧ n ≤ d) → (x o i j h).coeff n = 0
lemma Has.fits (H : Has d X x) : Fits d x := fun _ _ _ _ n I e => if l : d < n then Polynomial.coeff_eq_zero_of_natDegree_lt ((H.3 I).trans_lt l) else H.sup I (by omega)
lemma Fits.ex (H : Fits d x) : ∃ P, unfC P ≐ x := by
  refine ⟨fun o i j h => trn d fun k => (x o i j h).coeff (gL o (muTy i) (muTy j) h + 2 * k), fun o i j h I => ?_⟩
  --> o i j h : ℕ;  I : Inx o i j h
  --> ⊢ unfC (fun o i j h => trn d fun k => (x o i j h).coeff (gL o (muTy i) (muTy j) h + 2 * k)) o i j h = x o i j h
  ext; simp [unfC, unf, Polynomial.coeff_X_pow_mul', Polynomial.coeff_expand]; split_ifs; congr; omega; /-> h✝² : gL o (muTy i) (muTy j) h ≤ n✝;  h✝¹ : 2 ∣ n✝ - gL o (muTy i) (muTy j) h;  h✝ : ¬(n✝ - gL o (muTy i) (muTy j) h) / 2 ≤ d  ⊢ 0 = (x o i j h).coeff n✝ -/ all_goals rw [H I]; omega

lemma part_mul {W} {X Y : JM W} [Cov X] [Cov Y] : ∀ p < 6, (X * Y).part p = ∑ q ∈ range 6, (sint (pMul p q) : ℂ) • (X.part q * Y.part (pRest p q)) := by
  simp [all6, sum_range_succ, sint.eq, pMul.eq, pRest.eq]; /-> ⊢ X.o * (D 0) ((D 3) Y.c) + (D 0) ((D 3) X.c) * Y.o + (Jet.vec X Cp.c * Jet.vec Y Cp.d + X.a * Y.b) + (X.b * Y.a + -(Jet.vec X Cp.d * Jet.vec Y Cp.c)) = X.o * (D 0) ((D 3) Y.c) + X.a * Y.b + X.b * Y.a + Jet.vec X Cp.c * Jet.vec Y Cp.d + -(Jet.vec X Cp.d * Jet.vec Y Cp.c) + (D 0) ((D 3) X.c) * Y.o -/ abel
lemma Tame.mul (a : Tame X) (b : Tame Y) : Tame (X * Y) := by
  have := a.cov; have := b.cov; refine ⟨mul_mem a.mem b.mem, fun p l i j => ?_, by simp [all4, a.inv, b.inv, show D 0 (D 3 (X * Y).c) = _ from part_mul 5 (by simp), -Jet.mul_c, sum_range_succ, sint.eq, pMul.eq, pRest.eq]⟩
  --> this✝ : Cov X;  this : Cov Y;  p : ℕ;  l : p < 6;  i j : 𝔅.V
  --> ⊢ Jet.part (X * Y) p i j ∈ Ch (RW.wgt p (muTy (BV.i i)) (BV.v i) (muTy (BV.i j)) (BV.v j))
  rw [part_mul p l, Matrix.sum_apply]; refine sum_mem fun q m => ?_; rw [mem_range] at m
  --> q : ℕ;  m : q < 6  ⊢ (↑(sint (pMul p q)) • (Jet.part X q * Jet.part Y (pRest p q))) i j ∈ …
  obtain h | h : pMul p q = 0 ∨ pRest p q < 6 ∧ pW q + pW (pRest p q) = pW p + 16 := by only l m; revert p q; simp only [pMul.eq, pW.eq, pRest.eq]; decide
  · simp [h]
  exact (Ch _).smul_mem _ (sum_mem fun _ _ => Ch.mul (a.wgt q m ..) (b.wgt _ h.1 ..) (by unfold RW.wgt; /-> x✝ : x✝¹ ∈ univ  ⊢ ↑(stW (muTy (BV.i x✝¹)) (BV.v x✝¹)) + ↑(pW q) - (↑(stW (muTy (BV.i i)) (BV.v i)) + 16) + (↑(stW (muTy (BV.i j)) (BV.v j)) + ↑(pW (pRest p q)) - (↑(stW (muTy (BV.i x✝¹)) (BV.v x✝¹)) + 16)) = ↑(stW (muTy (BV.i j)) (BV.v j)) + ↑(pW p) - (↑(stW (muTy (BV.i i)) (BV.v i)) + 16) -/ omega))
lemma Tame.jc {Z} (w : Wgt 0 Z) (h : ∀ k, D k Z = 0) : Tame (jc Z) :=
  have := Cov.jc (by norm_num [w.even, pW.eq]) h; ⟨sp_jc.2 fun _ _ => Ch.mem (w ..), by simp [all6, w]; simp [Wgt, Jet.vec], by simp⟩

lemma deg_sum {f : ℕ → ℂ[X]} (h : ∀ i < n, (f i).natDegree ≤ d) : (∑ i ∈ range n, f i).natDegree ≤ d := Polynomial.natDegree_sum_le_of_forall_le _ _ (by simpa)
lemma deg_lin {f : ℕ → ℂ[X]} {r : ℕ → ℝ} (h : ∀ i < n, (f i).natDegree ≤ d) : (∑ i ∈ range n, r i • f i).natDegree ≤ d :=
  deg_sum fun i l => (Polynomial.natDegree_smul_le ..).trans (h i l)
abbrev cc {R} [CommRing R] [Algebra ℝ R] (x : Co R) := cE (toE x)
namespace Has
lemma cdeg (H : Has d X x) (a : o < 3) (b : i < nMu) (c : j < nMu) : (cc x o i v j w).natDegree ≤ d := deg_lin fun _ l => H.3 ⟨a, b, c, l⟩
lemma mul (a : Has d X x) (b : Has d' Y y) : Has (d + d') (X * Y) (cmul x y) := by
  have := a.cov; have := b.cov; refine ⟨a.1.mul b.1, fun p l => ?_, fun o i j h I => deg_lin fun _ _ => deg_sum fun n l => deg_sum fun m k => deg_lin fun _ _ =>
    Polynomial.natDegree_mul_le_of_le (a.cdeg l I.2 k) (b.cdeg (Nat.sub_lt_of_lt I.1) k I.3)⟩
  --> this✝ : Cov X;  this : Cov Y;  p : ℕ;  l : p < 6
  --> ⊢ sl.mapMatrix (Jet.part (X * Y) p) = bm (slc (cmul x y) p)
  rw [part_mul p l, slc_mul l, map_sum]; inside q m; rw [map_smul, map_mul, a.2 q m, b.2, ← rsmul]; rw [pRest.eq]; /-> q : ℕ;  m : q < 6  ⊢ (if q = 0 then p else if q = p then 0 else if q < 3 then 3 - q else 7 - q) < 6 -/ split_ifs <;> omega
lemma add (a : Has d X x) (b : Has d Y y) : Has d (X + Y) (x + y) := by
  have := a.cov; have := b.cov; refine ⟨⟨add_mem a.mem b.mem, fun p l i j => ?_, by simp [a.inv, b.inv]⟩, fun p l => ?_, fun _ _ _ _ I => Polynomial.natDegree_add_le_of_degree_le (a.3 I) (b.3 I)⟩
  --> this✝ : Cov X;  this : Cov Y;  p : ℕ;  l : p < 6;  i j : 𝔅.V
  --> ⊢ Jet.part (X + Y) p i j ∈ Ch (wgt p (muTy (BV.i i)) (BV.v i) (muTy (BV.i j)) (BV.v j))
  · simp [add_mem, a.wgt p l i j, b.wgt p l i j]
  --> this✝ : Cov X;  this : Cov Y;  p : ℕ;  l : p < 6
  --> ⊢ sl.mapMatrix (Jet.part (X + Y) p) = bm (slc (x + y) p)
  · rw [part_add, map_add, a.2 p l, b.2 p l]; ext : 2; /-> i✝ j✝ : 𝔅.V  ⊢ ((bm (slc x p) + bm (slc y p)) i✝ j✝).coeff n✝ = (bm (slc (x + y) p) i✝ j✝).coeff n✝ -/ simp [bm, slc, sum_add_distrib]
end Has
lemma Tame.map (h : Tame X) (F) [Eqv F] (t : ∀ {q f}, f ∈ Ch q → F f ∈ Ch q) : Tame (ap F X) := by
  have := h.cov; refine ⟨ap_mem h.mem fun f m => ?_, fun p l _ _ => part_ap X F ▸ t (h.wgt p l ..), by simp [D_ap, h.inv]⟩
  --> this : Cov X;  f : 𝒜;  m : f ∈ Sup {ℓ}  ⊢ F f ∈ Sup {ℓ}
  only t m; induction m using Sup.indR with
  --> m : Mo  ⊢ F (raw ℓ m) ∈ Sup {ℓ}
  | raw m => exact Ch.mem (t (q := mw m) (mem_ch.2 ⟨raw_mem rfl, by simp +contextual [not_imp_not]⟩))
  --> c✝ : ℂ;  hf✝ : f✝ ∈ Sup {ℓ};  hg✝ : g✝ ∈ Sup {ℓ};  a✝¹ : F f✝ ∈ Sup {ℓ};  a✝ : F g✝ ∈ Sup {ℓ}
  --> ⊢ F (c✝ • f✝ + g✝) ∈ Sup {ℓ}
  | lin => mem [map_add, map_smul]
def mdl (E : ℂ[X]) (γ : ℂ) : Module.End ℂ 𝒜 := .mulLeft ℂ (aeval xx E) ∘ₗ (dil γ).toLinearMap
instance {E γ} : Eqv (mdl E γ) := by constructor <;> simp [mdl, (aeval_xx E).1.1, (aeval_xx E).1.2, op_dil, scale_comm Cp.sg]
lemma Has.mdl (H : Has d X x) (E γ) (l : E.natDegree ≤ n) : Has (d + n * 2) (ap (mdl E γ) X) fun o i j h => (x o i j h).comp (.C γ * .X) * E.expand ℂ 2 := by
  refine ⟨H.1.map _ fun m => Ch.mul (aeval_xx E).2 ?_ (zero_add _), fun p l => ?_, fun _ _ _ _ I => Polynomial.natDegree_mul_le_of_le ?_ (by simpa [Polynomial.natDegree_expand])⟩
  --> q✝ : ℤ;  f✝ : 𝒜;  m : f✝ ∈ Ch q✝  ⊢ (dil γ).toLinearMap f✝ ∈ Ch q✝
  · only m; rw [mem_ch] at *; /-> m : f✝ ∈ Sup {ℓ} ∧ ∀ (m : Mo), mw m ≠ q✝ → (cf m) f✝ = 0  ⊢ (dil γ).toLinearMap f✝ ∈ Sup {ℓ} ∧ ∀ (m : Mo), mw m ≠ q✝ → (cf m) ((dil γ).toLinearMap f✝) = 0 -/ simp +contextual [Sup.scale, cf_scale, m]
  --> p : ℕ;  l : p < 6  ⊢ sl.mapMatrix (Jet.part ((ap (RW.mdl E γ)) X) p) = bm (slc (fun o i j h => …) p)
  · have this (f) : sl (dil γ f) = (sl f).comp (.C γ * .X) := by only; induction f <;> simp [*]; /-> i✝ : Leg;  μ✝ : Cp;  a✝ : sl ((dil γ) f✝) = (sl f✝).comp (Polynomial.C γ * Polynomial.X)  ⊢ (if μ✝ = Cp.a ∨ μ✝ = Cp.b then γ • (Polynomial.X * (sl f✝).comp (Polynomial.C γ * Polynomial.X)) else 0) = (if μ✝ = Cp.a ∨ μ✝ = Cp.b then Polynomial.X * sl f✝ else 0).comp (Polynomial.C γ * Polynomial.X) -/ split <;> simp [Polynomial.smul_eq_C_mul, mul_assoc]
    rw [part_ap]; ext a b : 1; simp [RW.mdl, this, show sl _ = _ from congr($(H.2 p l) a b), bm, slc, ← Polynomial.aeval_algHom_apply, mul_comm (aeval _ E), sum_mul]; /-> a b : 𝔅.V  ⊢ (long) -/ rfl
  --> I : Inx x✝³ x✝² x✝¹ x✝  ⊢ ((x x✝³ x✝² x✝¹ x✝).comp (Polynomial.C γ * Polynomial.X)).natDegree ≤ d
  · have := H.3 I; only this; /-> this : (x x✝³ x✝² x✝¹ x✝).natDegree ≤ d -/ simp_all [Polynomial.natDegree_le_iff_coeff_eq_zero]

lemma Inx.gens (I : Inx o i j h) : type_of% (hG.gens o I.1 _ (muTy_lt i) _ (muTy_lt j) h I.4) := hG.gens o I.1 _ (muTy_lt i) _ (muTy_lt j) h I.4
lemma comps (l : o < 3) (i j) : type_of% (hG.comps o l _ (muTy_lt i) _ (muTy_lt j)) := hG.comps o l _ (muTy_lt i) _ (muTy_lt j)
lemma Inx.symm (I : Inx o i j h) : Inx o j i h := ⟨I.1, I.3, I.2, (comps I.1 i j).1 ▸ I.4⟩
notation "nZ " o:max i:max j:max => gN0 o (muTy i) (muTy j)
notation "lH " o:max i:max j:max h:max => gL o (muTy i) (muTy j) h
notation "mH " o:max i:max j:max h:max => gMate o (muTy i) (muTy j) h
lemma Inx.const (I : Inx o i j h) : lH o i j h = 0 ↔ h < nZ o i j := by have := I.gens.2.2.2.2.1; /-> this : if h < nZ o i j then lH o i j h = 0 else lH o i j h > 0 -/ split at this <;> omega
lemma Inx.mate (I : Inx o i j h) : Inx o i j (h + mH o i j h) ∧ (mH o i j h = 0 ∨ lH o i j h = 0 ∧ lH o i j (h + mH o i j h) = 2) ∧
    gG o (muTy i) (muTy j) (h + mH o i j h) = gG o (muTy i) (muTy j) h ∧ kEps o i j (h + mH o i j h) = kEps o i j h := by
  rw [gMate.eq]; split_ifs with e; swap; /-> e : ¬(h < nZ o i j ∧ h + nZ o i j < nH o i j)  ⊢ Inx o i j (h + 0) ∧ (0 = 0 ∨ lH o i j h = 0 ∧ lH o i j(h + 0) = 2) ∧ gG o (muTy i) (muTy j) (h + 0) = gG o (muTy i) (muTy j) h ∧ kEps o i j (h + 0) = kEps o i j h -/ simpa
  --> e : h < nZ o i j ∧ h + nZ o i j < nH o i j
  --> ⊢ Inx o i j (h + nZ o i j) ∧ (nZ o i j = 0 ∨ lH o i j h = 0 ∧ lH o i j(h + nZ o i j) = 2) ∧ gG o (muTy i) (muTy j) (h + nZ o i j) = gG o (muTy i) (muTy j) h ∧ kEps o i j (h + nZ o i j) = kEps o i j h
  exact ⟨⟨I.1, I.2, I.3, e.2⟩, by simp only [(if_pos e).mp I.gens.2.2.2.2.2.1, I.const, e, kEps.eq]; /-> ⊢ (nZ o i j = 0 ∨ True ∧ True) ∧ True ∧ True -/ simp⟩
lemma sl_lap (hp : p < 6) (I : Inx (pOrd p) a.i b.i h) (E) : let S (h) := iSlice p (muTy a.i) (muTy b.i) h a.v b.v; let l := lH (pOrd p) a.i b.i h; let m := nZ (pOrd p) a.i b.i
    (sl (Δ (aeval xx E * Yg p (muTy a.i) (muTy b.i) h a.v b.v))).coeff n = (S h * lapF l (n / 2 + 1) + if m ≤ h ∧ h < 2 * m then S (h - m) else 0) • (unf l E).coeff (n + 2) := by
  intro S l m; induction E using Polynomial.induction_on' with
  --> I : Inx (pOrd p) a✝.i b✝.i h;  S : ℕ → ℝ;  l m : ℕ
  --> a : (sl (Δ ((aeval xx) p✝ * Yg p (muTy a✝.i) (muTy b✝.i) h a✝.v b✝.v))).coeff n = (S h * ↑(lapF l (n / 2 + 1)) + if m ≤ h ∧ h < 2 * m then S (h - m) else 0) • ((unf l) p✝).coeff (n + 2)
  --> b : (sl (Δ ((aeval xx) q✝ * Yg p (muTy a✝.i) (muTy b✝.i) h a✝.v b✝.v))).coeff n = (S h * ↑(lapF l (n / 2 + 1)) + if m ≤ h ∧ h < 2 * m then S (h - m) else 0) • ((unf l) q✝).coeff (n + 2)
  --> ⊢ (sl (Δ ((aeval xx) (p✝ + q✝) * Yg p (muTy a✝.i) (muTy b✝.i) h a✝.v b✝.v))).coeff n = … • ((unf l) (p✝ + q✝)).coeff (n + 2)
  | add _ _ a b => simp only [map_add, add_mul, Polynomial.coeff_add, a, b, smul_add]
  | monomial k z =>
  --> S : ℕ → ℝ;  l m k : ℕ;  z : ℂ
  --> ⊢ (sl (Δ ((aeval xx) ((Polynomial.monomial k) z) * …))).coeff n = … • ((unf l) ((Polynomial.monomial k) z)).coeff (n + 2)
  have A : sl (Δ (Yg p (muTy a.i) (muTy b.i) h a.v b.v)) = (if m ≤ h ∧ h < 2 * m then S (h - m) else 0) • 1 ∧ (m ≤ h ∧ h < 2 * m → l = 2) := by
    rw [show Δ _ = if m ≤ h ∧ h < 2 * m then _ else _ from lap_Yg hp I.4 a.lt.2 b.lt.2]; split_ifs with e; swap; /-> e : ¬(m ≤ h ∧ h < 2 * m)  ⊢ sl 0 = 0 • 1 ∧ (m ≤ h ∧ h < 2 * m → l = 2) -/ simp [e]
    --> e : m ≤ h ∧ h < 2 * m
    --> ⊢ sl (Yg p (muTy a.i) (muTy b.i) (h - nZ (pOrd p)a.i b.i) a.v b.v) = S (h - m) • 1 ∧ (m ≤ h ∧ h < 2 * m → l = 2)
    have J : Inx _ _ _ (h - m) := ⟨I.1, I.2, I.3, Nat.sub_lt_of_lt I.4⟩; have := I.4; have k := (if_pos (by omega)).mp J.gens.2.2.2.2.2.1
    --> J : Inx (pOrd p) a.i b.i (h - m);  this : h < nH (pOrd p)a.i b.i
    --> k : lH (pOrd p)a.i b.i(h - m + nZ (pOrd p)a.i b.i) = 2 ∧ gG (pOrd p) (muTy a.i) (muTy b.i) (h - m + nZ (pOrd p)a.i b.i) = gG (pOrd p) (muTy a.i) (muTy b.i) (h - m) ∧ gE (pOrd p) (muTy a.i) (muTy b.i) (h - m + nZ (pOrd p)a.i b.i) = gE (pOrd p) (muTy a.i) (muTy b.i) (h - m)
    rw [Nat.sub_add_cancel e.1] at k; rw [sl_Yg hp J.4 a.lt.2 b.lt.2, J.const.2 (by omega)]; /-> k : lH (pOrd p)a.i b.i h = 2 ∧ gG (pOrd p) (muTy a.i) (muTy b.i) h = … ∧ gE (pOrd p) (muTy a.i) (muTy b.i) h = …  ⊢ iSlice p (muTy a.i) (muTy b.i) (h - m) a.v b.v • Polynomial.X ^ 0 = S (h - m) • 1 ∧ (m ≤ h ∧ h < 2 * m → l = 2) -/ exact ⟨rfl, fun _ => k.1⟩
  have B : sl _ = S h • .X ^ l := sl_Yg hp I.4 a.lt.2 b.lt.2
  --> B : sl (Yg p (muTy a.i) (muTy b.i) h a.v b.v) = S h • Polynomial.X ^ l
  rw [Polynomial.aeval_monomial, ← Algebra.smul_def, smul_mul_assoc, map_smul, Deg.lap (n := l) Yg_deg Yg_ch]
  --> ⊢ (sl (z • (xx ^ k * Δ (Yg p (muTy a.i) (muTy b.i) h a.v b.v) + (↑k * (↑k + ↑l - 1)) • (xx ^ (k - 1) * …)))).coeff n = …
  obtain ⟨A, C⟩ := A; simp only [map_smul, map_add, map_mul, map_pow, A, B]; clear_value S l m; only C
  --> C : m ≤ h ∧ h < 2 * m → l = 2
  --> ⊢ (z • (sl xx ^ k * (if m ≤ h ∧ h < 2 * m then S (h - m) else 0) • 1 + (↑k * (↑k + ↑l - 1)) • (sl xx ^ (k - 1) * S h • Polynomial.X ^ l))).coeff n = …
  have (e : l + 2 * k = n + 2) : (lapF l (n / 2 + 1) : ℂ) = k * (k + l - 1) := by
    rw [lapF.eq, show n / 2 + 1 - l / 2 = k by omega, show n / 2 + 1 + _ = k + l by omega]; /-> ⊢ ↑(k * (k + l - 1)) = ↑k * (↑k + ↑l - 1) -/ cases k <;> simp [add_right_comm]
  simp [← pow_mul, ← pow_add, Polynomial.coeff_monomial, -ite_smul, apply_ite Complex.ofReal]; /-> ⊢ ((if n = 2 * k then if m ≤ h ∧ h < 2 * m then z * ↑(S (h - m)) else 0 else 0) + if n = 2 * (k - 1) + l then z * (↑k * (↑k + ↑l - 1) * ↑(S h)) else 0) = if l + 2 * k = n + 2 then (↑(S h) * ↑(lapF l (n / 2 + 1)) + if m ≤ h ∧ h < 2 * m then ↑(S (h - m)) else 0) * z else 0 -/ cases k <;> grind
def lapC (x : Co ℂ[X]) (o i j h n : ℕ) : ℂ := lapF (lH o i j h) (n / 2 + 1) * (x o i j h).coeff (n + 2) + if mH o i j h = 0 then 0 else (x o i j (h + mH o i j h)).coeff (n + 2)
lemma Has.ex_poly (H : Has d X x) : ∃ P, unfC P ≐ x ∧ ∀ p < 6, X.part p = poly P p := H.fits.ex.imp fun P e => ⟨e, fun p l => .symm <| by
  --> ⊢ poly P p = Jet.part X p
  simpa [neg_add_eq_zero] using ((poly_fam P).lin H.fam (-1)).inj (fun p l => by simp [-AlgHom.mapMatrix_apply, sl_poly l, (H.congr e le_rfl).2 p l]) l⟩
lemma Has.lap (H : Has d X x) : ∃ y, Has d (ap Δ X) y ∧ ∀ {o i j h}, Inx o i j h → ∀ n, (y o i j h).coeff n = lapC x o i j h n := by
  have E {o i j h} (I : Inx o i j h) (n) : (trn d (lapC x o i j h)).coeff n = lapC x o i j h n := by
    simp; intro; rw [lapC, H.fits I, H.fits I.mate.1]; simp; omega; /-> a✝ : d < n  ⊢ ¬(lH o i j h ≤ n + 2 ∧ (n + 2 + lH o i j h) % 2 = 0 ∧ n + 2 ≤ d) -/ omega
  refine ⟨fun _ _ _ _ => _, ⟨H.1.map _ Ch.lap, fun p l => ?_, fun _ _ _ _ _ => trn_deg⟩, E⟩
  --> p : ℕ;  l : p < 6
  --> ⊢ sl.mapMatrix (Jet.part ((ap Δ) X) p) = bm (slc (fun x_1 x_2 x_3 x_4 => trn d (lapC x x_1 x_2 x_3 x_4)) p)
  obtain ⟨P, e, this⟩ := H.ex_poly; rw [part_ap, this p l]; clear this; ext a b n
  --> P : Co ℂ[X];  e : unfC P ≐ x;  a b : 𝔅.V;  n : ℕ
  --> ⊢ (sl.mapMatrix ((ap Δ) (poly P p)) a b).coeff n = (bm … a b).coeff n
  have I {h} (m : h < _) : Inx (pOrd p) a.i b.i h := ⟨by simp; omega, a.lt.1, b.lt.1, m⟩
  simp only [AlgHom.mapMatrix_apply, Matrix.map_apply, ap_entry, ap_self, poly, bm, slc, Matrix.of_apply, rsmul, map_smul, map_sum, Polynomial.coeff_smul, Polynomial.finsetSum_coeff]
  apply congrArg; rsimp only [sl_lap l (I _), E (I _), show ∀ h (m : h < _), unf _ _ = _ from fun _ m => e (I m), lapC, add_smul, smul_add, sum_add_distrib]
  only I hG; congr 1; simp [mul_assoc]
  simp only [← ite_not (_ = 0), ite_smul, smul_ite, zero_smul, smul_zero, ← sum_filter]; symm
  refine sum_nbij' (fun h => h + mH (pOrd p) a.i b.i h) (· - nZ (pOrd p) a.i b.i) ?_ ?_ ?_ ?_ fun h m => ?_
  --> ⊢ ∀ a_1 ∈ {a_2 ∈ range (nH (pOrd p)(BV.i a)(BV.i b)) | ¬mH (pOrd p)(BV.i a)(BV.i b)a_2 = 0}, a_1 + mH (pOrd p)(BV.i a)(BV.i b)a_1 ∈ {a_3 ∈ range (nH (pOrd p)(BV.i a)(BV.i b)) | nZ (pOrd p)(BV.i a)(BV.i b) ≤ a_3 ∧ a_3 < 2 * nZ (pOrd p)(BV.i a)(BV.i b)}
  iterate 4 only; simp [gMate.eq]; grind
  --> h : ℕ;  m : h ∈ {a_1 ∈ range (nH (pOrd p)(BV.i a)(BV.i b)) | ¬mH (pOrd p)(BV.i a)(BV.i b)a_1 = 0}
  --> ⊢ (long)
  simp at m; rw [(I m.1).mate.2.2.1]; rw [show h + mH _ _ _ h - _ = h by only m; grind [gMate.eq]]; simp; /-> m : h < nH (pOrd p)(BV.i a)(BV.i b) ∧ ¬mH (pOrd p)(BV.i a)(BV.i b)h = 0  ⊢ (long) -/ ring

section
variable {R : Type} [CommRing R] [Algebra ℝ R] {x y : Co R} {c f m : ℕ}
def trC (x : Co R) : Co R := fun o i j h => kEps o i j h • x o j i h
lemma Ad.symm (h : Ad o i c j d) : Ad o j d i c := ⟨h.2.1, h.1, link_comm (cpU_lt h.1).1 (cpU_lt h.2.1).1 ▸ h.2.2⟩
lemma Ad.tr (h : Ad o i c j d) (l : o < 3) : cc (trC x) o i c j d = cc x o j d i c := by
  have := ((comps l i j).2.2.2.2 _ (h.ix l).1).2.2.2.2; simp only [h.ix l] at this
  --> this : ∀ h < nH o i j, iW 0 o (muTy j) (muTy i) h (gIx o (muTy j) (muTy i) d c) = pm1 (gE o (muTy i) (muTy j) h) * iW 0 o (muTy i) (muTy j) h (gIx o (muTy i) (muTy j) c d)
  simp only [cE, toE, (comps l i j).1]; inside g m
  --> g : ℕ;  m : g < nH o i j
  --> ⊢ gW o (muTy i) (muTy j) g (gIx o (muTy i) (muTy j) c d) • trC x o i j g = gW o (muTy j) (muTy i) g (gIx o (muTy j) (muTy i) d c) • x o j i g
  simp only [trC, smul_smul, gW.eq, h.ix l, h.symm.ix l, this g m, kEps.eq, cmR.eq, linkR.eq, link_comm (cpU_lt h.1).1 (cpU_lt h.2.1).1, (hG.gens o l _ (muTy_lt i) _ (muTy_lt j) g m).2.2.1]
  congr 1; ring
lemma ofC_tr {H K : _ → _ → _ → _ → _ → R} (e : ∀ o < 3, ∀ i c j d, Ad o i c j d → H o i c j d = K o j d i c) : ofE (ofC H) ≐ trC (ofE (ofC K)) := fun o i j h I => by
  --> ⊢ ofE (ofC H) o i j h = trC (ofE (ofC K)) o i j h
  rw [← ofE_toE (trC _) I]; inside _e l; obtain ⟨c, d, a, rfl⟩ := comp_ex I.1 l; apply congrArg; change cE (ofC H) _ _ _ _ _ = cc (R := R) _ _ _ _ _ _
  --> c d : ℕ;  a : Ad o i c j d;  l : gIx o (muTy i) (muTy j) c d < nH o i j
  --> ⊢ cE (ofC H) o i c j d = cc (trC (ofE (ofC K))) o i c j d
  rw [a.tr I.1, cc, (toE_ofE _).cE a.symm I.1 I.3 I.2, a.ofC I.1, a.symm.ofC I.1, e _ I.1 _ _ _ _ a]
lemma trC_cmul : cmul (trC y) (trC x) ≐ trC (cmul x y) := ofC_tr fun o l i c j f a => by
  refine sum_nbij' (fun n => (o + 3 - n) % 3) (fun n => (o + 3 - n) % 3) ?_ ?_ ?_ ?_ fun n k => ?_
  --> ⊢ ∀ a ∈ range 3, (o + 3 - a) % 3 ∈ range 3
  iterate 4 simp; omega
  --> n : ℕ;  k : n ∈ range 3  ⊢ (long)
  inside m _h; inside d b; simp only [tau.eq, link_comm (cpU_lt b).1 (cpU_lt a.1).1, link_comm (cpU_lt a.2.1).1 (cpU_lt a.1).1, link_comm (cpU_lt a.2.1).1 (cpU_lt b).1]
  --> m : ℕ;  _h : m < nMu;  d : ℕ;  b : d < tyCop (muTy m)  ⊢ (long)
  rw [mem_range] at k; by_cases e : o < n; /-> k : n < 3;  e : o < n  ⊢ (long) -/ simp [e, show o < (o + 3 - n) % 3 by omega]
  --> k : n < 3;  e : ¬o < n  ⊢ (long)
  rw [show (o + 3 - n) % 3 = o - n by omega, Nat.sub_sub_self (by omega), mul_comm (link (o - n) ..)]; simp only [e, (o.sub_le n).not_gt]; split; /-> h✝ : False ∨ link n (cpU (muTy i) c) (cpU (muTy m) d) * link (o - n) (cpU (muTy m) d) (cpU (muTy j) f) * link o (cpU (muTy i) c) (cpU (muTy j) f) = 0  ⊢ (0 * (-1) ^ (muEta m + cpS (muTy m) d)) • (cE (toE (trC y)) n i c m d * cE (toE (trC x)) (o - n) m d j f) = (0 * (-1) ^ (muEta m + cpS (muTy m) d)) • (cE (toE x) (o - n) j f m d * cE (toE y) n m d i c) -/ simp
  --> h✝ : ¬(False ∨ link n (cpU (muTy i) c) (cpU (muTy m) d) * link (o - n) (cpU (muTy m) d) (cpU (muTy j) f) * link o (cpU (muTy i) c) (cpU (muTy j) f) = 0)
  --> ⊢ ((if o = 2 ∧ n = 1 then pm1 (dTh (cpU (muTy i) c) (cpU (muTy m) d)) else 1) * (-1) ^ (muEta m + cpS (muTy m) d)) • (cE (toE (trC y)) n i c m d * cE (toE (trC x)) (o - n) m d j f) = ((if o = 2 ∧ o - n = 1 then pm1 (dTh (cpU (muTy j) f) (cpU (muTy m) d)) else 1) * (-1) ^ (muEta m + cpS (muTy m) d)) • (cE (toE x) (o - n) j f m d * cE (toE y) n m d i c)
  rename_i z; simp at z; rw [mul_comm (cE ..)]; refine congrArg₂ _ (congrArg₂ _ ?_ rfl) (congrArg₂ _ ?_ ?_); rotate_left; exact Ad.tr (x := x) ⟨b, a.2.1, z.1.2⟩ (by omega); /-> z : (¬link n (cpU (muTy i) c) (cpU (muTy m) d) = 0 ∧ ¬link (o - n) (cpU (muTy m) d) (cpU (muTy j) f) = 0) ∧ ¬link o (cpU (muTy i) c) (cpU (muTy j) f) = 0  ⊢ cE (toE (trC y)) n i c m d = cE (toE y) n m d i c -/ exact Ad.tr (x := y) ⟨a.1, b, z.1.1⟩ k
  --> z : (¬link n (cpU (muTy i) c) (cpU (muTy m) d) = 0 ∧ ¬link (o - n) (cpU (muTy m) d) (cpU (muTy j) f) = 0) ∧ ¬link o (cpU (muTy i) c) (cpU (muTy j) f) = 0
  --> ⊢ … = if o = 2 ∧ o - n = 1 then … else 1
  only z; grind [link.eq]
end
lemma Inx.eps (I : Inx o i j h) : kEps o j i h = kEps o i j h ∧ kEps o i j h * kEps o i j h = 1 := by simp [kEps.eq, I.gens.2.1, ← mul_pow]

def srcH (x : Co ℂ[X]) (o i c j d) := ∑ k ∈ range 3, (if k ≤ o ∧ (k = o ∨ cpU (muTy i) c = cpU (muTy j) d) then √2 ^ ((o - k) % 2) else 0) • (cc x k i c j d * .X ^ (o - k))
omit hG in
lemma D_sc {W f} (h : par f = f) : D k (sc f : Mat W) = W.σ * sc ((Q k).op f) ∧ D c (D k (sc f : Mat W)) = sc ((Q c).op ((Q k).op f)) := by
  have e : D k (sc f : Mat W) = W.σ * sc ((Q k).op f) := by simp [D_eq, h, sc_cm]
  rw [e, D_eq, ap_num_mul, map_mul, pm_eq]; /-> ⊢ W.σ * sc ((Q k).op f) = W.σ * sc ((Q k).op f) ∧ W.σ * (W.σ * (ap (Q c).op) (sc ((Q k).op f))) + cm (W.A c) * (W.σ * sc ((Q k).op f)) - W.σ * (ap par.toLinearMap) W.σ * W.σ * pm (sc ((Q k).op f)) * cm (W.A c) = sc ((Q c).op ((Q k).op f)) -/ simp [par_op, h, mul_assoc, sc_cm, S_A]
set_option maxHeartbeats 400000 in
lemma Has.src (H : Has d X x) : Has (d + 2) (js (src ℓ) * X) (ofE (ofC (srcH x))) := by
  have S : ∀ p < 6, (js (RW.src ℓ) : JM 𝔅).part p = .diagonal fun a => [1, RW.y ℓ .a, RW.y ℓ .b, 𝔅.sg a • RW.y ℓ .c, 𝔅.sg a • RW.y ℓ .d].getD p xx := by
    generalize 𝔅 = W; only; simp [all6, RW.src, Jet.vec, ↓(D_sc _).2, ↓(D_sc (c := 0) (f := RW.y _ _) _).1, -map_mul, map_mul par]
    --> W : Sp
    --> ⊢ (sc (y ℓ Cp.a) = Matrix.diagonal fun a => y ℓ Cp.a) ∧ (sc (y ℓ Cp.b) = Matrix.diagonal fun a => y ℓ Cp.b) ∧ (W.σ * sc (y ℓ Cp.c) = Matrix.diagonal fun a => W.sg a • y ℓ Cp.c) ∧ (W.σ * sc (y ℓ Cp.d) = Matrix.diagonal fun a => W.sg a • y ℓ Cp.d) ∧ sc (y ℓ Cp.c * y ℓ Cp.d) + sc (y ℓ Cp.a * y ℓ Cp.b) = Matrix.diagonal fun a => xx
    and_intros <;> ext <;> simp [sc_eq, xx, add_comm] <;> simp [Matrix.diagonal_apply, ite_add_ite]
  refine ⟨.mul ⟨src_mem rfl, fun p l a b => ?_, fun k => ?_⟩ H.1, fun p l => ?_, fun o i j h I => deg_lin fun _ _ => deg_lin fun k l =>
    Polynomial.natDegree_mul_le_of_le (H.cdeg l I.2 I.3) (by have := I.1; simp; /-> o i j h : ℕ;  I : Inx o i j h;  x✝ : x✝¹ < nH o i j;  k : ℕ;  l : k < 3;  this : o < 3  ⊢ o ≤ 2 + k -/ omega)⟩
  --> p : ℕ;  l : p < 6;  a b : 𝔅.V
  --> ⊢ Jet.part (js (RW.src ℓ)) p a b ∈ Ch (wgt p (muTy (BV.i a)) (BV.v a) (muTy (BV.i b)) (BV.v b))
  · rw [S p l, Matrix.diagonal_apply]; only l; split; swap; /-> h✝ : ¬a = b  ⊢ 0 ∈ Ch (wgt p (muTy (BV.i a)) (BV.v a) (muTy (BV.i b)) (BV.v b)) -/ simp
    --> h✝ : a = b  ⊢ [1, y ℓ Cp.a, y ℓ Cp.b, 𝔅.sg a • y ℓ Cp.c, 𝔅.sg a • y ℓ Cp.d].getD p xx ∈ …
    subst a; revert p; /-> ⊢ ∀ p < 6, [1, y ℓ Cp.a, y ℓ Cp.b, 𝔅.sg b • y ℓ Cp.c, 𝔅.sg b • y ℓ Cp.d].getD p xx ∈ Ch (wgt p (muTy (BV.i b)) (BV.v b) (muTy (BV.i b)) (BV.v b)) -/ simp [all6, RW.wgt, pW.eq, Ch.one, xx_ch, Submodule.smul_mem]
  --> k : Fin 4  ⊢ (D k) ((D 0) ((D 3) (js (RW.src ℓ)).c)) = 0
  · rw [show D 0 _ = sc xx by rw [sc_eq]; exact S 5 (by simp), (D_sc (c := 0) xx_eq.1).1]; /-> ⊢ 𝔅.σ * sc ((Q k).op xx) = 0 -/ simp
  --> p : ℕ;  l : p < 6  ⊢ sl.mapMatrix (Jet.part (js (RW.src ℓ) * X) p) = bm (slc (ofE (ofC (srcH x))) p)
  have := H.cov; have r (q) (h : q < 6) : pRest p q < 6 := by rw [pRest.eq]; /-> this : Cov X  ⊢ (if q = 0 then p else if q = p then 0 else if q < 3 then 3 - q else 7 - q) < 6 -/ split_ifs <;> omega
  --> this : Cov X
  have this (q l a b) : sl _ = _ := congr($(H.2 _ (r q l)) a b)
  --> this : ∀ (q : ℕ) (l : q < 6) (a b : 𝔅.V), sl (Jet.part X (pRest p q) a b) = (bm (slc x (pRest p q))) a b
  rw [part_mul p l]; ext a b : 1; rsimp only [S, map_sum, map_smul, Matrix.sum_apply, Matrix.smul_apply, AlgHom.mapMatrix_apply, Matrix.map_apply, Matrix.diagonal_mul, map_mul sl, this,
    bm, Matrix.of_apply, ↓slc_ofC l, slc_eq (r _ _), smul_sum, mul_sum]
  --> a b : 𝔅.V  ⊢ (long)
  only l hG; hoist c hc tyCop (muTy a.i); hoist d hd tyCop (muTy b.i); have ⟨A, _, B, C⟩ := edge_eq a.v b.v hc hd
  --> this : Cov X;  c : ℕ;  hc : c < tyCop (muTy (BV.i a));  hd : d < tyCop (muTy (BV.i b))
  --> A : link 1 (cpU (muTy (BV.i a)) c) (cpU (muTy (BV.i a)) c) = 2
  --> left✝ : link 1 (cpU (muTy (BV.i a)) c) (cpU (muTy (BV.i b)) d) = link 1 (cpU (muTy (BV.i b)) d) (cpU (muTy (BV.i a)) c)
  --> B : iEdge 1 (cpU (muTy (BV.i a)) c) (cpU (muTy (BV.i b)) d) (stS (muTy (BV.i a)) (BV.v a)) (stS (muTy (BV.i b)) (BV.v b)) + iEdge 2 (cpU (muTy (BV.i a)) c) (cpU (muTy (BV.i b)) d) (stS (muTy (BV.i a)) (BV.v a)) (stS (muTy (BV.i b)) (BV.v b)) = 2 * iEdge 0 (cpU (muTy (BV.i a)) c) (cpU (muTy (BV.i b)) d) (stS (muTy (BV.i a)) (BV.v a)) (stS (muTy (BV.i b)) (BV.v b))
  --> ⊢ (long)
  simp only [srcH, cc, emat, cmR.eq, linkR.eq]; generalize cE (toE x) = H, cpU _ c = u, cpU _ d = w, stS _ a.v = s, stS _ b.v = z, stR _ _ / _ = ρ at *; clear hc hd
  --> H : ℕ → ℕ → ℕ → ℕ → ℕ → ℂ[X];  u w s z : ℕ;  ρ : ℝ;  A : link 1 u u = 2
  --> left✝ : link 1 u w = link 1 w u;  B : iEdge 1 u w s z + iEdge 2 u w s z = 2 * iEdge 0 u w s z
  --> C : ∀ p < 6, (iEdge p u u s z = if p % 5 < 3 then iEdge 0 u u s z else 0) ∧ (link (pOrd p) u w ≠ 0 ∧ (z + pW p) % 16 = s ∨ iEdge p u w s z = 0)
  --> ⊢ (long)
  have T : (√2)⁻¹ = √2 / 2 ∧ √2 ^ 2 = 2 := by simp [Real.sqrt_div_self]
  simp only [div_eq_mul_inv, mul_inv]; generalize (cpR _ c)⁻¹ = α, (cpR _ d)⁻¹ = β
  --> α β : ℝ  ⊢ (long)
  by_cases e : u = w; subst e; clear B; replace C (p l) := (C p l).1; generalize iEdge 0 u u s z = e at C; rotate_left; replace C (p l) := (C p l).2; replace B := eq_sub_of_add_eq B
  --> e : ¬u = w;  C : ∀ p < 6, link (pOrd p) u w ≠ 0 ∧ (z + pW p) % 16 = s ∨ iEdge p u w s z = 0
  --> B : iEdge 1 u w s z = 2 * iEdge 0 u w s z - iEdge 2 u w s z  ⊢ (long)
  replace C : iEdge 0 u w s z = 0 ∧ iEdge 5 u w s z = 0 := by simpa [pOrd.eq, link.eq, e] using And.intro (C 0 pos) (C 5 (by simp))
  all_goals revert p; simp [all6, sum_range_succ, pMul.eq, pRest.eq, pOrd.eq, sint.eq 2, sint.eq 3, Polynomial.X_mul, Polynomial.X_pow_mul, link.eq 0, link.eq 2, *]
  --> left✝ : link 1 u u = link 1 u u;  e : ℝ;  C : ∀ p < 6, iEdge p u u s z = if p % 5 < 3 then e else 0
  --> ⊢ (long)
  replace T := T.2; only T; /-> T : √2 ^ 2 = 2  ⊢ (long) -/ and_intros <;> match_scalars <;> grobner

lemma Has.one : Has 0 1 fun o i j h => .C (kOne o i j h) := by
  refine ⟨.jc (Z := 1) (fun a b => ?_) (by simp), fun p l => ?_, by simp⟩
  --> a b : 𝔅.V  ⊢ 1 a b ∈ Ch (wgt 0 (muTy (BV.i a)) (BV.v a) (muTy (BV.i b)) (BV.v b))
  · rw [Matrix.one_apply]; /-> ⊢ (if a = b then 1 else 0) ∈ Ch (wgt 0 (muTy (BV.i a)) (BV.v a) (muTy (BV.i b)) (BV.v b)) -/ split <;> simp [*, RW.wgt, pW.eq, Ch.one]
  --> p : ℕ;  l : p < 6
  --> ⊢ sl.mapMatrix (Jet.part 1 p) = bm (slc (fun o i j h => Polynomial.C ↑(kOne o i j h)) p)
  trans .diagonal fun _ => if p = 0 then 1 else 0; revert p; /-> ⊢ ∀ p < 6, sl.mapMatrix (Jet.part 1 p) = Matrix.diagonal fun x => if p = 0 then 1 else 0 -/ simp [all6, Jet.vec]
  --> ⊢ (Matrix.diagonal fun x => if p = 0 then 1 else 0) = bm (slc (fun o i j h => Polynomial.C ↑(kOne o i j h)) p)
  refine (bm_diag fun _ _ => _).trans <| bm_congr fun a b => ?_; have ⟨A, B, C⟩ := hG.ones _ (muTy_lt a.i)
  --> a b : BV;  A : nZ 0a.i a.i > 0;  B : iOne (muTy a.i) ≠ 0
  --> C : ∀ v < tyDim (muTy a.i), ∀ w < tyDim (muTy a.i), iSlice 0 (muTy a.i) (muTy a.i) 0 v w = if v = w then iOne (muTy a.i) else 0
  --> ⊢ (if a.i = b.i then if a.v = b.v then if p = 0 then 1 else 0 else 0 else 0) = slc … p a.i a.v b.i b.v
  by_cases e : a.i = b.i ∧ p = 0; swap; rw [not_and_or] at e; /-> e : ¬a.i = b.i ∨ ¬p = 0 -/ obtain e | e := e <;> simp [slc, kOne.eq, e, show pOrd p = 0 ↔ p = 0 by rw [pOrd.eq]; omega]
  --> e : a.i = b.i ∧ p = 0
  rw [slc, sum_eq_single 0] <;> simp +contextual [kOne.eq, ← e.1, e.2, pOrd.eq, A.ne', C a.v a.lt.2 b.v (by simp [e]), -map_mul, -map_div₀, Polynomial.smul_C]
  --> ⊢ (if a.v = b.v then 1 else 0) = if a.v = b.v then Polynomial.C ((-1) ^ muEta a.i / ↑(gScale (gG 0 (muTy a.i) (muTy a.i) 0)) * ↑(iOne (muTy a.i)) * ((-1) ^ muEta a.i * ↑(gScale (gG 0 (muTy a.i) (muTy a.i) 0)) / ↑(iOne (muTy a.i)))) else 0
  split; swap; /-> h✝ : ¬a.v = b.v  ⊢ 0 = 0 -/ simp
  --> h✝ : a.v = b.v
  --> ⊢ 1 = Polynomial.C ((-1) ^ muEta a.i / ↑(gScale (gG 0 (muTy a.i) (muTy a.i) 0)) * ↑(iOne (muTy a.i)) * ((-1) ^ muEta a.i * ↑(gScale (gG 0 (muTy a.i) (muTy a.i) 0)) / ↑(iOne (muTy a.i))))
  rw [← Polynomial.C_1]; congr 1; norm_cast; field_simp; /-> ⊢ 1 = ↑(Int.negSucc 0 ^ muEta a.i) ^ 2 -/ simp [← pow_mul]
  --> ⊢ nH 0a.i a.i = 0 → a.v = b.v → gScale (gG 0 (muTy a.i) (muTy a.i) 0) = 0 ∨ iOne (muTy a.i) = 0
  have := (comps (o := 0) pos a.i a.i).2.2.1; /-> this : nZ 0a.i a.i ≤ nH 0a.i a.i -/ omega
lemma Has.mask (H : Has d X x) : Has d (X * jc 𝔅.P) fun o i j h => if j = 0 then x o i j h else 0 := by
  refine ⟨H.1.mul (.jc (fun a b => ?_) (by simp)), fun p l => ?_, fun _ _ _ _ I => by split <;> simp [H.3 I]⟩
  --> a b : 𝔅.V  ⊢ 𝔅.P a b ∈ Ch (wgt 0 (muTy (BV.i a)) (BV.v a) (muTy (BV.i b)) (BV.v b))
  · rw [Sp.P, cm_apply, Matrix.single_apply]; split_ifs with e; simp [← e.1, ← e.2, RW.wgt, pW.eq, Ch.one]; /-> e : ¬(𝔅.v = a ∧ 𝔅.v = b)  ⊢ 0 • 1 ∈ Ch (wgt 0 (muTy (BV.i a)) (BV.v a) (muTy (BV.i b)) (BV.v b)) -/ simp
  --> p : ℕ;  l : p < 6
  --> ⊢ sl.mapMatrix (Jet.part (X * jc 𝔅.P) p) = bm (slc (fun o i j h => if j = 0 then x o i j h else 0) p)
  have : (X * jc 𝔅.P).part p = X.part p * 𝔅.P := by only; unfold Jet.part; /-> ⊢ (match p with | 0 => (X * jc 𝔅.P).o | 1 => (X * jc 𝔅.P).a | 2 => (X * jc 𝔅.P).b | 3 => Jet.vec (X * jc 𝔅.P) Cp.c | 4 => Jet.vec (X * jc 𝔅.P) Cp.d | n.succ.succ.succ.succ.succ => (D 0) ((D 3) (X * jc 𝔅.P).c)) = (match p with | 0 => X.o | 1 => X.a | 2 => X.b | 3 => Jet.vec X Cp.c | 4 => Jet.vec X Cp.d | n.succ.succ.succ.succ.succ => (D 0) ((D 3) X.c)) * 𝔅.P -/ split <;> simp [Jet.vec]
  rw [this]; ext a b : 1; simp [Matrix.mul_apply, Matrix.single_apply, ite_and, @v0_iff _ b]
  --> a b : 𝔅.V  ⊢ sl (if BV.i b = 0 then Jet.part X p a v0 else 0) = bm … a b
  split_ifs with e; swap; /-> e : ¬BV.i b = 0  ⊢ sl 0 = bm (slc (fun o i j h => if j = 0 then x o i j h else 0) p) a b -/ simp [bm, slc, e]
  --> e : BV.i b = 0
  --> ⊢ sl (Jet.part X p a v0) = bm (slc (fun o i j h => if j = 0 then x o i j h else 0) p) a b
  cases v0_iff.2 e; /-> e : v0.i = 0  ⊢ sl (Jet.part X p a v0) = bm (slc (fun o i j h => if j = 0 then x o i j h else 0) p) a v0 -/ simp [show sl _ = _ from congr($(H.2 p l) a v0), bm, slc]

abbrev Ok (d X) := Has d X (crd X)
lemma Has.ok (H : Has d X x) : Ok d X := H.congr H.eq
/-- `X` and `Y` have coordinates of degree at most `d`, and are transposes of each other. -/
structure Pr (d) (X Y : JM 𝔅) : Prop where
  a : Has d X (crd X)
  b : Has d Y (trC (crd X))
namespace Pr
variable {X' Y' : JM 𝔅}
lemma of (a : Has d X x) (b : Has d Y y) (e : y ≐ trC x) : Pr d X Y := ⟨a.congr a.eq, b.congr fun _ _ _ _ I => by rw [e I, trC, a.eq I.symm]; /-> ⊢ kEps x✝³ x✝² x✝¹ x✝ • x x✝³ x✝¹ x✝² x✝ = trC x x✝³ x✝² x✝¹ x✝ -/ rfl⟩
variable (A : Pr d X X')
include A
lemma symm : Pr d X' X := of A.2 A.1 fun _ _ _ _ I => by simp [trC, smul_smul, I.eps]
lemma mono (d') (l : d ≤ d' := by omega) : Pr d' X X' := ⟨A.1.congr fun _ _ _ _ _ => rfl, A.2.congr fun _ _ _ _ _ => rfl⟩
lemma mul (B : Pr d' Y Y') : Pr (d + d') (X * Y) (Y' * X') := of (A.1.mul B.1) (add_comm d d' ▸ B.2.mul A.2) trC_cmul
lemma add (B : Pr d Y Y') : Pr d (X + Y) (X' + Y') := of (A.1.add B.1) (A.2.add B.2) (by simp [Eqc, trC])
lemma mdl (E γ) (l : E.natDegree ≤ n) : Pr (d + n * 2) (ap (mdl E γ) X) (ap (mdl E γ) X') := of (A.1.mdl E γ l) (A.2.mdl E γ l) (by simp [Eqc, trC])
lemma smul (z : ℂ) : Pr d (z • X) (z • X') := by
  simpa [show RW.mdl (.C z) 1 = z • .id by ext; simp [RW.mdl, ← Algebra.smul_def]] using A.mdl (n := 0) (.C z) 1
lemma src : Pr (d + 2) (js (src ℓ) * X) (js (src ℓ) * X') := of A.1.src A.2.src <| ofC_tr fun o l i c j d a => by
  --> ⊢ srcH (trC (crd X)) o i c j d = srcH (crd X) o j d i c
  inside k m; simp only [eq_comm (a := cpU _ d)]; split_ifs with e; swap; /-> k : ℕ;  m : k < 3;  e : ¬(k ≤ o ∧ (k = o ∨ cpU (muTy i) c = cpU (muTy j) d))  ⊢ 0 • (cc (trC (crd X)) k i c j d * Polynomial.X ^ (o - k)) = 0 • (cc (crd X) k j d i c * Polynomial.X ^ (o - k)) -/ simp
  --> k : ℕ;  m : k < 3;  e : k ≤ o ∧ (k = o ∨ cpU (muTy i) c = cpU (muTy j) d)
  --> ⊢ √2 ^ ((o - k) % 2) • (cc (trC (crd X)) k i c j d * Polynomial.X ^ (o - k)) = √2 ^ ((o - k) % 2) • (cc (crd X) k j d i c * Polynomial.X ^ (o - k))
  have := (edge_eq 0 0 a.1 a.1).1; rw [Ad.tr _ m]; obtain rfl | e := e.2; exact a; refine ⟨a.1, a.2.1, ?_⟩; only e this; /-> this : link 1 (cpU (muTy i) c) (cpU (muTy i) c) = 2;  e : cpU (muTy i) c = cpU (muTy j) d  ⊢ link k (cpU (muTy i) c) (cpU (muTy j) d) ≠ 0 -/ grind [link.eq]
lemma cx_lap (I : Inx o i j h) : cx (ap Δ X) o i j h n = lapC (crd X) o i j h n := by obtain ⟨_, a, b⟩ := A.1.lap; /-> w✝ : Co ℂ[X];  a : Has d ((ap Δ) X) w✝;  b : ∀ {o i j h : ℕ}, Inx o i j h → ∀ (n : ℕ), (w✝ o i j h).coeff n = lapC (crd X) o i j h n -/ rw [a.eq I, b I]
lemma lap : Pr d (ap Δ X) (ap Δ X') := by
  obtain ⟨_, a, b⟩ := A.1.lap; obtain ⟨_, c, e⟩ := A.2.lap; refine of a c fun o i j h I => ?_
  --> w✝¹ : Co ℂ[X];  a : Has d ((ap Δ) X) w✝¹
  --> b : ∀ {o i j h : ℕ}, Inx o i j h → ∀ (n : ℕ), (w✝¹ o i j h).coeff n = lapC (crd X) o i j h n
  --> w✝ : Co ℂ[X];  c : Has d ((ap Δ) X') w✝
  --> e : ∀ {o i j h : ℕ}, Inx o i j h → ∀ (n : ℕ), (w✝ o i j h).coeff n = lapC (trC (crd X)) o i j h n
  --> o i j h : ℕ;  I : Inx o i j h  ⊢ w✝ o i j h = trC w✝¹ o i j h
  ext; simp [trC, b I.symm, e I, lapC, I.mate, I.gens.1, show mH o j i h = mH o i j h by simp only [gMate.eq, comps I.1 i j]]; /-> ⊢ ↑(lapF (lH o i j h) (n✝ / 2 + 1)) * (↑(kEps o i j h) * cx X o j i h(n✝ + 2)) = ↑(kEps o i j h) * (↑(lapF (lH o i j h) (n✝ / 2 + 1)) * cx X o j i h(n✝ + 2)) -/ ring
end Pr

def hid : JM 𝔅 →ₗ[ℂ] ℂ := ⟨⟨fun X => ct (X.c 𝔅.v 𝔅.v), by simp⟩, by simp⟩
lemma rho_ok (h : k.1 * c = 0 ∧ (k.1 + c) % 2 = 1) : let ρ := @cm 𝔅 (mRho (k + c)); pm ρ = ρ ∧ D k (D c ρ) = (-1 : ℂ) ^ k.1 • (1 - 𝔅.P) := by
  intro ρ; have e : pm ρ = ρ := by
    --> ρ : Mat 𝔅
    ext a b; simp only [ρ, pm_apply, cm_apply]; simp only [mRho, bd, bm, Matrix.of_apply]; split; swap; /-> a b : 𝔅.V;  h✝ : ¬BV.i a = BV.i b  ⊢ (𝔅.sg a * 𝔅.sg b) • par (((stR (muTy (BV.i a)) (BV.v a) / stR (muTy (BV.i b)) (BV.v b)) • 0) • 1) = ((stR (muTy (BV.i a)) (BV.v a) / stR (muTy (BV.i b)) (BV.v b)) • 0) • 1 -/ simp
    --> a b : 𝔅.V;  h✝ : BV.i a = BV.i b
    --> ⊢ (𝔅.sg a * 𝔅.sg b) • par (((stR (muTy (BV.i a)) (BV.v a) / stR (muTy (BV.i b)) (BV.v b)) • (iRho (muTy (BV.i a)) (↑k + ↑c) (BV.v a) (BV.v b) * ↑(tyDen (muTy (BV.i a))) ^ 2 / rhoDen (muTy (BV.i a))) • 1) • 1) = ((stR (muTy (BV.i a)) (BV.v a) / stR (muTy (BV.i b)) (BV.v b)) • (iRho (muTy (BV.i a)) (↑k + ↑c) (BV.v a) (BV.v b) * ↑(tyDen (muTy (BV.i a))) ^ 2 / rhoDen (muTy (BV.i a))) • 1) • 1
    obtain e | e := ((if_pos h).mp (hG.rhos _ (muTy_lt a.i) k k.2 c c.2 a.v a.lt.2 b.v (by simp [*]))).2.1; swap; /-> e : iRho (muTy (BV.i a)) (↑k + ↑c) (BV.v a) (BV.v b) = 0 -/ simp [e]
    --> e : stW (muTy (BV.i a)) (BV.v a) % 2 = stW (muTy (BV.i a)) (BV.v b) % 2
    rw [show 𝔅.sg a = 𝔅.sg b from neg_one_pow_congr (by rw [Nat.even_iff, Nat.even_iff, e]; simp only [*]), Sp.sg_sq]; /-> ⊢ 1 • par (((stR (muTy (BV.i a)) (BV.v a) / stR (muTy (BV.i b)) (BV.v b)) • (iRho (muTy (BV.i a)) (↑k + ↑c) (BV.v a) (BV.v b) * ↑(tyDen (muTy (BV.i a))) ^ 2 / rhoDen (muTy (BV.i a))) • 1) • 1) = ((stR (muTy (BV.i a)) (BV.v a) / stR (muTy (BV.i b)) (BV.v b)) • (iRho (muTy (BV.i a)) (↑k + ↑c) (BV.v a) (BV.v b) * ↑(tyDen (muTy (BV.i a))) ^ 2 / rhoDen (muTy (BV.i a))) • 1) • 1 -/ simp
  --> ρ : Mat 𝔅  ⊢ pm ρ = ρ ∧ (D k) ((D c) ρ) = (-1) ^ ↑k • (1 - 𝔅.P)
  have := congr(@cm 𝔅 $(rho_eq ⟨k.2, c.2, h⟩)); rw [D_eq, pm_D, e, D_eq, e]; simpa [ρ, rsmul, -neg_sub, ap_num_mul, Sp.P] using this
omit hG in
lemma sl_zero (f) : (sl f).coeff 0 = ct f := by induction f <;> simp [*]; /-> i✝ : Leg;  μ✝ : Cp;  a✝ : (sl f✝).coeff 0 = ct f✝  ⊢ (if μ✝ = Cp.a ∨ μ✝ = Cp.b then Polynomial.X * sl f✝ else 0).coeff 0 = 0 -/ split <;> simp
variable [hI : IdxFacts]
@[simp] lemma vac_eq : (gN 0 0 0 = 1 ∧ gN0 0 0 0 = 1 ∧ gG 0 0 0 0 = 0 ∧ gL 0 0 0 0 = 0 ∧ iSlice 0 0 0 0 0 0 = 1) ∧
    (gN 2 0 0 = 1 ∧ gN0 2 0 0 = 1 ∧ gG 2 0 0 0 = 0 ∧ gL 2 0 0 0 = 0 ∧ iSlice 5 0 0 0 0 0 = 1) ∧ muEta 0 = 0 ∧ gScale 0 = 1 ∧ stR 0 0 ≠ 0 :=
  ⟨(hI.vac.1 0 pos).resolve_right nofun, (hI.vac.1 2 (by simp)).resolve_right nofun, by simp only [hG.vac], by simp [gScale.eq], by simpa using (stR_pos v0).ne'⟩
lemma Inx.vac : Inx 0 0 0 0 ∧ Inx 2 0 0 0 := by constructor <;> constructor <;> simp
lemma Has.vac (H : Has d X x) : vev X = (x 0 0 0 0).coeff 0 ∧ (x 2 0 0 0).coeff 0 = 0 ∧ hid (ap Δ X) = (x 2 0 0 0).coeff 2 := by
  have a := congr($(H.2 0 pos) 𝔅.v 𝔅.v); have b := congr($(H.2 5 (by simp)) 𝔅.v 𝔅.v); have w := H.wgt 5 (by simp) 𝔅.v 𝔅.v; have m := H.mem.2.2.2 𝔅.v 𝔅.v
  --> a : sl.mapMatrix (Jet.part X 0) 𝔅.v 𝔅.v = bm (slc x 0) 𝔅.v 𝔅.v
  --> b : sl.mapMatrix (Jet.part X 5) 𝔅.v 𝔅.v = bm (slc x 5) 𝔅.v 𝔅.v
  --> w : Jet.part X 5 𝔅.v 𝔅.v ∈ Ch (wgt 5 (muTy (BV.i 𝔅.v)) (BV.v 𝔅.v) (muTy (BV.i 𝔅.v)) (BV.v 𝔅.v))
  --> m : X.c 𝔅.v 𝔅.v ∈ ↑(sp {ℓ}).toAddSubmonoid
  have {W} (k) (Z : Mat W) : D k Z W.v W.v = (Q k).op (Z W.v W.v) := by only; simp [D_eq, Matrix.mul_apply, Matrix.diagonal_apply]
  replace : ∀ k (Z : Mat 𝔅), D k Z v0 v0 = _ := @this 𝔅
  --> this : ∀ (k : Fin 4) (Z : Mat 𝔅), (D k) Z v0 v0 = (Q k).op (Z 𝔅.v 𝔅.v)
  simp [bm, slc, pOrd.eq, this] at a b m w; rw [← a, ← b, sl_zero, sl_zero, Ch.coeff (i := 1) (j := 1) w (by only; simp [mw, RW.wgt, pW.eq]; /-> ⊢ ∀ (a b : ℕ), a + b = 2 → 16 * ↑a - 16 * ↑b = 0 → a = 1 ∧ b = 1 -/ omega)]
  --> a : sl (X.o v0 v0) = x 0 0 0 0;  b : sl ((Q 0).op ((Q 3).op (X.c v0 v0))) = x 2 0 0 0
  --> m : X.c v0 v0 ∈ Sup {ℓ};  w : (Q 0).op ((Q 3).op (X.c v0 v0)) ∈ Ch (wgt 5 0 0 0 0)
  --> ⊢ vev X = ct (X.o v0 v0) ∧ ct ((Q 0).op ((Q 3).op (X.c v0 v0))) = 0 ∧ hid ((ap Δ) X) = if 1 + 1 = 2 then (cf (1, 1, 0)) ((Q 0).op ((Q 3).op (X.c v0 v0))) else 0
  refine ⟨rfl, ct_op, ?_⟩; trans cf (0, 0, 0) (Δ (X.c v0 v0)); simp [hid, cf_eq, raw]; /-> ⊢ (cf (0, 0, 0)) (Δ (X.c v0 v0)) = if 1 + 1 = 2 then (cf (1, 1, 0)) ((Q 0).op ((Q 3).op (X.c v0 v0))) else 0 -/ simp [cf_op, m, Sup.op, Cp.sum, cf_y, cf_pd, cf_lap, sub_eq_add_neg]

lemma Fits.obj (H : Fits d x) (z : (x 2 0 0 0).coeff 0 = 0) : ∃ X, Has d X x ∧ hid X = 0 := by
  obtain ⟨P, e⟩ := H.ex; have F := poly_fam P; have S := fun p => @sl_poly p _ P
  --> P : Co ℂ[X];  e : unfC P ≐ x;  F : Fam (poly P)
  --> S : ∀ p < 6, sl.mapMatrix (poly P p) = bm (slc (unfC P) p)
  obtain ⟨f, f1, f2, f3⟩ : ∃ f ∈ Sup {ℓ}, par f = f ∧ (Q 0).op ((Q 3).op f) = poly P 5 𝔅.v 𝔅.v := by
    obtain ⟨E, h⟩ := (Polynomial.X_dvd_iff (f := P 2 0 0 0)).2 (by only e z hI; /-> ⊢ (P 2 0 0 0).coeff 0 = 0 -/ simpa [← e Inx.vac.2, unfC, unf, Polynomial.coeff_expand] using z)
    --> E : ℂ[X];  h : P 2 0 0 0 = Polynomial.X * E
    only h hG hI; have ⟨⟨a, b⟩, c⟩ := aeval_xx E; refine ⟨(iCoef 5 0 0 0 0 0 0 0 0 : ℂ) • (RW.y ℓ .a * RW.y ℓ .b * aeval xx E), by mem [Ch.mem c, y_mem, Set.mem_singleton], ?_⟩
    --> a : par ((aeval xx) E) = (aeval xx) E;  b : ∀ (k : Fin 4), (Q k).op ((aeval xx) E) = 0
    --> c : (aeval xx) E ∈ Ch 0
    --> ⊢ par (↑(iCoef 5 0 0 0 0 0 0 0 0) • (y ℓ Cp.a * y ℓ Cp.b * (aeval xx) E)) = ↑(iCoef 5 0 0 0 0 0 0 0 0) • (y ℓ Cp.a * y ℓ Cp.b * (aeval xx) E) ∧ (Q 0).op ((Q 3).op (↑(iCoef 5 0 0 0 0 0 0 0 0) • (y ℓ Cp.a * y ℓ Cp.b * (aeval xx) E))) = poly P 5 𝔅.v 𝔅.v
    simp [a, b, poly, bm, pOrd.eq, h, Yg, show mos 0 = {0} by decide, raw]; /-> ⊢ ↑(iCoef 5 0 0 0 0 0 0 0 0) • ((y ℓ Cp.c * y ℓ Cp.d + y ℓ Cp.a * y ℓ Cp.b) * (aeval xx) E) = ↑(iCoef 5 0 0 0 0 0 0 0 0) • (xx * (aeval xx) E) -/ rw [xx, add_comm]
  generalize poly P = Z at *; have E (p l) := (F p l).1.even; have M (p l) : Z p ∈ sp {ℓ} := fun _ _ => Ch.mem ((F p l).1 ..); have K (p l) := (F p l).2
  --> Z : ℕ → Mat 𝔅;  F : Fam Z;  S : ∀ p < 6, sl.mapMatrix (Z p) = bm (slc (unfC P) p)
  --> f3 : (Q 0).op ((Q 3).op f) = Z 5 𝔅.v 𝔅.v;  E : ∀ p < 6, pm (Z p) = (-1) ^ pW p • Z p
  --> K : ∀ p < 6, ∀ (k : Fin 4), (D k) (Z p) = ↑(pCo (↑k) p) • Z (pTo (↑k) p)
  norm_num [all6, pW.eq] at E; rw [all6] at M; simp [all6, all4, pCo.eq, pTo.eq] at K
  --> M : Z 0 ∈ sp {ℓ} ∧ Z 1 ∈ sp {ℓ} ∧ Z 2 ∈ sp {ℓ} ∧ Z 3 ∈ sp {ℓ} ∧ Z 4 ∈ sp {ℓ} ∧ Z 5 ∈ sp {ℓ}
  --> E : pm (Z 0) = Z 0 ∧ pm (Z 1) = Z 1 ∧ pm (Z 2) = Z 2 ∧ pm (Z 3) = -Z 3 ∧ pm (Z 4) = -Z 4 ∧ pm (Z 5) = Z 5
  obtain ⟨C, c1, c2, c3⟩ : ∃ C ∈ sp {ℓ}, pm C = C ∧ D 0 (D 3 C) = Z 5 := by
    have R := @rho_ok 0 3 _ (by decide); generalize mRho _ = ρ at R; only R E M K f1 f2 f3
    --> ρ : Matrix BV BV ℂ;  R : have ρ := cm ρ; pm ρ = ρ ∧ (D 0) ((D 3) ρ) = (-1) ^ ↑0 • (1 - 𝔅.P)
    refine ⟨cm ρ * Z 5 + 𝔅.P * Z 5 * cm ρ + sc f * 𝔅.P, by mem [Num.mem, sc_mem], ?_⟩
    --> ⊢ pm (cm ρ * Z 5 + 𝔅.P * Z 5 * cm ρ + sc f * 𝔅.P) = cm ρ * Z 5 + 𝔅.P * Z 5 * cm ρ + sc f * 𝔅.P ∧ (D 0) ((D 3) (cm ρ * Z 5 + 𝔅.P * Z 5 * cm ρ + sc f * 𝔅.P)) = Z 5
    have : sc (Z 5 v0 v0) * 𝔅.P = 𝔅.P * Z 5 * 𝔅.P := by only; ext; /-> i✝ j✝ : 𝔅.V  ⊢ (sc (Z 5 v0 v0) * 𝔅.P) i✝ j✝ = (𝔅.P * Z 5 * 𝔅.P) i✝ j✝ -/ simp [sc_eq, Matrix.mul_apply, Matrix.single_apply, Matrix.diagonal_apply, ite_and, eq_comm]
    simp [R.1, R.2, E, K, f2, (D_sc f2).2, f3, this, mul_sub, sub_mul]
  refine ⟨⟨Z 0, Z 1, Z 2, C - ct (C v0 v0) • 1⟩, ?_, by simp [hid]⟩; generalize hX : Jet.mk .. = X
  --> X : Jet (Mat 𝔅);  hX : { o := Z 0, a := Z 1, b := Z 2, c := C - ct (C v0 v0) • 1 } = X  ⊢ Has d X x
  have e' : ∀ p < 6, X.part p = Z p := by simp [all6, ← hX, Jet.vec, K, c3]
  have : Cov X := by constructor <;> simp [← hX, all4, Cp.all, Jet.vec, K, E, c2]
  refine .congr (x := unfC P) ⟨⟨by only hX M c1; subst X; mem [sp_jet], fun p l => e' p l ▸ (F p l).1, by simp [← hX, c3, all4, K]⟩, fun p l => e' p l ▸ S _ l,
    fun _ _ _ _ I => e I ▸ Polynomial.natDegree_le_iff_coeff_eq_zero.2 fun _ _ => H I (by omega)⟩ (fun _ _ _ _ I => (e I).symm) le_rfl

end
end RW
end
section -- T.Path
skip_all "AddGroupSeminormClass.map_neg_eq_map AffineBasis.linear_combination_coord_eq_self AffineBasis.sum_coord_apply_eq_one BooleanRing.mul_add_mul Complex.im_ofNat Complex.norm_ofNat Complex.ofReal_ofNat Complex.re_ofNat EmbeddingLike.apply_eq_iff_eq EmbeddingLike.map_eq_zero_iff EuclideanDomain.div_self Finset.diag_mem_sym2_mem_iff Finset.forall_mem_const Finset.forall_mem_not_eq Finset.forall_mem_not_eq' Finset.sum_boole Finset.sum_const Finset.sum_dite_eq Finset.sum_dite_eq' Finset.sum_dite_irrel Finset.sum_eq_zero_iff Finset.sum_ite_eq' Finset.sum_ite_mem Finset.sum_ite_mem_eq Finset.s … (22503 more characters)

/-! Norms of products of supermatrices with disjoint legs. -/
namespace RW
noncomputable section
setup
attribute [local simp] mul_add add_mul mul_assoc smul_smul

section
variable {V : Type} [Fintype V] {G G' H : Matrix V V ℂ} {u v : V → ℂ} {X Y : Matrix V V 𝒜}

def pair (G H : Matrix V V ℂ) : ℝ := (∑ i, ∑ j, G i j * H i j).re
def r1 (u : V → ℂ) : Matrix V V ℂ := .of fun i j => conj (u i) * u j
inductive Psd : Matrix V V ℂ → Prop
  | r1 (u : V → ℂ) : Psd (r1 u)
  | add {G H : Matrix V V ℂ} : Psd G → Psd H → Psd (G + H)

@[simp] lemma r1_zero : r1 (0 : V → ℂ) = 0 := by ext; /-> i✝ j✝ : V  ⊢ r1 0 i✝ j✝ = 0 i✝ j✝ -/ simp [r1]
lemma Psd.sum {ι} {s : Finset ι} {G : ι → Matrix V V ℂ} (h : ∀ t ∈ s, Psd (G t)) : Psd (s.sum G) :=
  sum_induction _ _ (fun _ _ => .add) (by simpa using Psd.r1 (0 : V → ℂ)) h
lemma pair_comm : pair G H = pair H G := by simp only [pair, mul_comm]
@[simp] lemma add_pair : pair (G + G') H = pair G H + pair G' H := by simp [pair, sum_add_distrib]
@[simp] lemma pair_add : pair H (G + G') = pair H G + pair H G' := by simp [pair_comm (G := H)]
@[simp] lemma sum_pair {ι} (s : Finset ι) (G : ι → _) : pair (s.sum G) H = ∑ t ∈ s, pair (G t) H :=
  map_sum (AddMonoidHom.mk' (pair · H) (by simp)) ..
@[simp] lemma pair_sum {ι} (s : Finset ι) (G : ι → _) : pair H (s.sum G) = ∑ t ∈ s, pair H (G t) := by
  simp [pair_comm (G := H)]
@[simp] lemma smul_pair (c : ℝ) : pair ((c : ℂ) • G) H = c * pair G H := by simp [pair, ← mul_sum]
@[simp] lemma pair_smul (c : ℝ) : pair H ((c : ℂ) • G) = c * pair H G := by simp [pair_comm (G := H)]
@[simp] lemma pair_zero : pair H 0 = 0 := by simp [pair]
lemma pair_r1 : pair (r1 u) (r1 v) = ‖∑ i, u i * v i‖ ^ 2 := by
  rw [← Complex.ofReal_re (_ ^ 2), Complex.ofReal_pow, ← Complex.conj_mul', map_sum, sum_mul_sum, pair]
  --> ⊢ (∑ i, ∑ j, r1 u i j * r1 v i j).re = (∑ i, ∑ j, (starRingEnd ℂ) (u i * v i) * (u j * v j)).re
  congr! 3; simp [r1]; /-> x✝¹ : V;  a✝¹ : x✝¹ ∈ univ;  x✝ : V;  a✝ : x✝ ∈ univ  ⊢ (starRingEnd ℂ) (u x✝¹) * (u x✝ * ((starRingEnd ℂ) (v x✝¹) * v x✝)) = (starRingEnd ℂ) (u x✝¹) * ((starRingEnd ℂ) (v x✝¹) * (u x✝ * v x✝)) -/ ring
lemma Psd.pair (a : Psd G) (b : Psd H) : 0 ≤ pair G H := by
  induction a; induction b
  --> u✝¹ u✝ : V → ℂ  ⊢ 0 ≤ RW.pair (RW.r1 u✝¹) (RW.r1 u✝)
  all_goals simp [pair_r1, add_nonneg, *]

open ComplexOrder in
lemma psd_of_posSemidef (h : G.PosSemidef) : ∃ (n : ℕ) (u : Fin n → V → ℂ), G = ∑ t, r1 (u t) := by
  obtain ⟨n, u, rfl⟩ := Matrix.posSemidef_iff_eq_sum_vecMulVec.1 h
  --> n : ℕ;  u : Fin n → V → ℂ;  h : (∑ i, Matrix.vecMulVec (u i) (star (u i))).PosSemidef
  --> ⊢ ∃ n_1 u_1, ∑ i, Matrix.vecMulVec (u i) (star (u i)) = ∑ t, r1 (u_1 t)
  exact ⟨n, star u, by simp [r1, Matrix.vecMulVec]⟩

def gram (X : Matrix V V 𝒜) (H : Matrix V V ℂ) : Matrix V V ℂ := .of fun i j => ∑ l, ∑ k, H k l * ⟪X i k, X j l⟫
def bil (v : V → ℂ) (X : Matrix V V 𝒜) (u : V → ℂ) := ∑ i, v i • ∑ k, u k • X i k

@[simp] lemma gram_add : gram X (G + H) = gram X G + gram X H := by ext; /-> i✝ j✝ : V  ⊢ gram X (G + H) i✝ j✝ = (gram X G + gram X H) i✝ j✝ -/ simp [gram, sum_add_distrib]
@[simp] lemma gram_smul (c : ℂ) : gram X (c • H) = c • gram X H := by ext; /-> i✝ j✝ : V  ⊢ gram X (c • H) i✝ j✝ = (c • gram X H) i✝ j✝ -/ simp [gram, mul_sum]
@[simp] lemma zero_gram : gram 0 H = 0 := by ext; /-> i✝ j✝ : V  ⊢ gram 0 H i✝ j✝ = 0 i✝ j✝ -/ simp [gram]
@[simp] lemma gram_sum {ι} (s : Finset ι) (G : ι → _) : gram X (s.sum G) = ∑ t ∈ s, gram X (G t) :=
  map_sum (AddMonoidHom.mk' (gram X) (by simp)) ..
lemma smul_gram (c : ℂ) : gram (c • X) H = ((‖c‖ ^ 2 : ℝ) : ℂ) • gram X H := by
  ext; /-> i✝ j✝ : V  ⊢ gram (c • X) H i✝ j✝ = (↑(‖c‖ ^ 2) • gram X H) i✝ j✝ -/ simp [gram, mul_sum, ← Complex.conj_mul', mul_left_comm]
lemma gram_r1 : gram X (r1 u) = .gram ℂ fun i => ∑ k, u k • X i k := by ext; /-> i✝ j✝ : V  ⊢ gram X (r1 u) i✝ j✝ = Matrix.gram ℂ (fun i => ∑ k, u k • X i k) i✝ j✝ -/ simp [gram, r1, mul_sum, mul_left_comm]
lemma Psd.gram (h : Psd H) (X) : Psd (gram X H) := by
  induction h with
  | r1 u =>
    --> u : V → ℂ  ⊢ Psd (RW.gram X (RW.r1 u))
    obtain ⟨n, u, e⟩ := psd_of_posSemidef (Matrix.posSemidef_gram ℂ fun i => ∑ k, u k • X i k)
    --> n : ℕ;  u : Fin n → V → ℂ;  e : (Matrix.gram ℂ fun i => ∑ k, u✝ k • X i k) = ∑ t, RW.r1 (u t)
    --> ⊢ Psd (RW.gram X (RW.r1 u✝))
    rw [gram_r1, e]; /-> ⊢ Psd (∑ t, RW.r1 (u t)) -/ exact .sum fun _ _ => .r1 _
  --> a✝¹ : Psd G✝;  a✝ : Psd H✝;  a : Psd (RW.gram X G✝);  b : Psd (RW.gram X H✝)
  --> ⊢ Psd (RW.gram X (G✝ + H✝))
  | add _ _ a b => simpa using a.add b
lemma pair_gram_r1 : pair (r1 v) (gram X (r1 u)) = ‖bil v X u‖ ^ 2 := by
  suffices ∀ f : V → 𝒜, pair (r1 v) (.gram ℂ f) = ‖∑ i, v i • f i‖ ^ 2 by rw [gram_r1, this, bil]
  intro f; rw [norm_sq, pair, sum_comm]; congr 1; /-> f : V → 𝒜  ⊢ ∑ y, ∑ x, r1 v x y * Matrix.gram ℂ f x y = ⟪∑ i, v i • f i, ∑ i, v i • f i⟫ -/ simp [r1, mul_sum, mul_left_comm]

lemma sum_comm₂ {α β γ δ M} [AddCommMonoid M] {a : Finset α} {b : Finset β} {c : Finset γ} {d : Finset δ} {f : _ → _ → _ → _ → M} :
    ∑ i ∈ a, ∑ j ∈ b, ∑ k ∈ c, ∑ l ∈ d, f i j k l = ∑ k ∈ c, ∑ l ∈ d, ∑ i ∈ a, ∑ j ∈ b, f i j k l := by
  simp only [← sum_product' a b, ← sum_product' c d]; exact sum_comm

lemma pair_gram_tr : pair G (gram X H) = pair (gram X.transpose G) H := by
  simp only [pair, gram, Matrix.of_apply, mul_sum, sum_mul]
  --> ⊢ (∑ x, ∑ j, ∑ x_1, ∑ i, G x j * (H i x_1 * ⟪X x i, X j x_1⟫)).re = (∑ x, ∑ j, ∑ x_1, ∑ i, G i x_1 * ⟪X.transpose x i, X.transpose j x_1⟫ * H x j).re
  rw [sum_comm, sum_comm₂, sum_comm]; congr! 5; simp; /-> x✝³ : V;  a✝³ : x✝³ ∈ univ;  x✝² : V;  a✝² : x✝² ∈ univ;  x✝¹ : V;  a✝¹ : x✝¹ ∈ univ;  x✝ : V;  a✝ : x✝ ∈ univ  ⊢ G x✝ x✝¹ * (H x✝³ x✝² * ⟪X x✝ x✝³, X x✝¹ x✝²⟫) = G x✝ x✝¹ * (⟪X x✝ x✝³, X x✝¹ x✝²⟫ * H x✝³ x✝²) -/ ring

lemma pair_gram_add {a b r : ℝ} (hG : Psd G) (hH : Psd H) (ha : 0 ≤ a) (hb : 0 ≤ b) (hr : 0 ≤ r)
    (h1 : pair G (gram X H) ≤ a ^ 2 * r) (h2 : pair G (gram Y H) ≤ b ^ 2 * r) : pair G (gram (X + Y) H) ≤ (a + b) ^ 2 * r := by
  obtain ⟨Z, e⟩ : ∃ Z, ∀ t : ℂ, gram (t • X + Y) H = gram (t • X) H + t • Z true + conj t • Z false + gram Y H :=
    ⟨fun b => .of fun i j => ∑ l, ∑ k, H k l * if b then ⟪Y i k, X j l⟫ else ⟪X i k, Y j l⟫, fun t => by
      --> t : ℂ
      --> ⊢ gram (t • X + Y) H = gram (t • X) H + t • (fun b => Matrix.of fun i j => ∑ l, ∑ k, H k l * if b = true then ⟪Y i k, X j l⟫ else ⟪X i k, Y j l⟫) true + (starRingEnd ℂ) t • (fun b => Matrix.of fun i j => ∑ l, ∑ k, H k l * if b = true then ⟪Y i k, X j l⟫ else ⟪X i k, Y j l⟫) false + gram Y H
      ext; simp [gram, mul_sum, ← sum_add_distrib]; congr! 2; ring⟩
  have e' := discrim_le_zero (a := pair G (gram X H)) (b := pair G (Z true) + pair G (Z false)) (c := pair G (gram Y H))
    fun t => (hG.pair (hH.gram ((t : ℂ) • X + Y))).trans_eq (by simp [e, smul_gram, -Complex.ofReal_pow]; /-> t : ℝ  ⊢ t ^ 2 * pair G (gram X H) + t * pair G (Z true) + t * pair G (Z false) = pair G (gram X H) * (t * t) + (pair G (Z true) * t + pair G (Z false) * t) -/ ring)
  --> e' : discrim (pair G (gram X H)) (pair G (Z true) + pair G (Z false)) (pair G (gram Y H)) ≤ 0
  have : pair G (Z true) + pair G (Z false) ≤ 2 * a * b * r := le_of_sq_le_sq (by
    --> ⊢ (pair G (Z true) + pair G (Z false)) ^ 2 ≤ (2 * a * b * r) ^ 2
    have := hG.pair (hH.gram Y)
    --> this : 0 ≤ pair G (gram Y H)
    grw [sub_nonpos.1 e', h1, h2]; linarith) pos
  rw [← one_smul ℂ X, e]; simp; /-> ⊢ pair G (gram X H) + pair G (Z true) + pair G (Z false) + pair G (gram Y H) ≤ (a + b) ^ 2 * r -/ linarith

/-- `G ≤ c • G'` as forms. -/
def Le (G : Matrix V V ℂ) (c : ℝ) (G' : Matrix V V ℂ) := ∀ u, pair G (r1 u) ≤ c * pair G' (r1 u)
lemma Le.psd {c} (h : Le G c G') (a : Psd H) : pair G H ≤ c * pair G' H := by
  induction a with
  --> u : V → ℂ  ⊢ pair G (r1 u) ≤ c * pair G' (r1 u)
  | r1 u => exact h u
  --> a✝¹ : Psd G✝;  a✝ : Psd H✝;  a_ih✝¹ : pair G G✝ ≤ c * pair G' G✝;  a_ih✝ : pair G H✝ ≤ c * pair G' H✝
  --> ⊢ pair G (G✝ + H✝) ≤ c * pair G' (G✝ + H✝)
  | add => simp; /-> ⊢ pair G G✝ + pair G H✝ ≤ c * pair G' G✝ + c * pair G' H✝ -/ linarith
lemma Le.psd' {c} (h : Le G c G') (a : Psd H) : pair H G ≤ c * pair H G' := by simpa [pair_comm] using h.psd a
lemma Le.gram {c} (h : Le G c G') (a : Psd H) : pair H (gram X G) ≤ c * pair H (gram X G') := by
  rw [pair_gram_tr, pair_gram_tr]; /-> ⊢ pair (RW.gram X.transpose H) G ≤ c * pair (RW.gram X.transpose H) G' -/ exact h.psd' (a.gram _)
end

variable {W : Sp} {S T : Set Leg} {w : Leg → ℕ → ℝ}

lemma gram_mul {X Y : Mat W} {H} (h : Disjoint S T) (a : X ∈ sp S) (b : Y ∈ sp T) : gram (X * Y) H = gram X (gram Y H) := by
  ext; simp [gram, Matrix.mul_apply, inner_mul h (a _ _) (a _ _) (b _ _) (b _ _), mul_sum, sum_mul]
  --> i✝ j✝ : W.V
  --> ⊢ ∑ x, ∑ x_1, ∑ x_2, ∑ i, H x_1 x * (⟪X i✝ i, X j✝ x_2⟫ * ⟪Y i x_1, Y x_2 x⟫) = ∑ x, ∑ k, ∑ x_1, ∑ x_2, H x_2 x_1 * (⟪Y k x_2, Y x x_1⟫ * ⟪X i✝ k, X j✝ x⟫)
  rw [sum_comm₂]; congr! 4; /-> a✝³ : x✝³ ∈ univ;  a✝² : x✝² ∈ univ;  a✝¹ : x✝¹ ∈ univ;  a✝ : x✝ ∈ univ  ⊢ H x✝ x✝¹ * (⟪X i✝ x✝², X j✝ x✝³⟫ * ⟪Y x✝² x✝, Y x✝³ x✝¹⟫) = H x✝ x✝¹ * (⟪Y x✝² x✝, Y x✝³ x✝¹⟫ * ⟪X i✝ x✝², X j✝ x✝³⟫) -/ ring
lemma dg_mem {X : Mat W} {w} (a : X ∈ sp S) : ap (dg w) X ∈ sp S := ap_mem a fun _ => Sup.dg
lemma ap_wt_mul {X Y : Mat W} (h : Disjoint S T) (a : X ∈ sp S) (b : Y ∈ sp T) :
    ap (dg (wt w)) (X * Y) = ap (dg (wt w)) X * ap (dg (wt w)) Y := ap_mul a b fun _ a _ => wt_mul w h a

/-- A form on a bond, to the left or to the right of a defect. On the right it may have to pass only the tests `ok`. -/
structure St (W : Sp) where
  left : Bool
  F : NM W
  psd : Psd F
  ok : Set (NM W) := .univ
abbrev St.Rt (s : St W) := s.left = false ∧ s.ok = .univ

@[mk_iff] structure St.Test (s : St W) (G : NM W) (ρ : ℝ) : Prop where
  psd : Psd G
  le : 0 ≤ ρ ∧ if s.left then G = s.F ∧ ρ = 1 else ρ = pair G s.F ∧ G ∈ s.ok
@[mk_iff] structure St.Has (s : St W) (H : NM W) (r : ℝ) : Prop where
  psd : Psd H
  le : 0 ≤ r ∧ ∀ G ρ, s.Test G ρ → pair G H ≤ r * ρ
variable {s t u : St W}

lemma St.has {H r} (o : s.left ∨ s.ok = .univ) : s.Has H r ↔ Psd H ∧ 0 ≤ r ∧ if s.left then pair s.F H ≤ r else Le H r s.F := by
  rw [has_iff]; refine and_congr_right' (and_congr_right' ?_)
  --> ⊢ (∀ (G : NM W) (ρ : ℝ), s.Test G ρ → pair G H ≤ r * ρ) ↔ if s.left = true then pair s.F H ≤ r else Le H r s.F
  simp only [test_iff]; split
  --> h✝ : s.left = true
  --> ⊢ (∀ (G : NM W) (ρ : ℝ), Psd G ∧ 0 ≤ ρ ∧ G = s.F ∧ ρ = 1 → pair G H ≤ r * ρ) ↔ pair s.F H ≤ r
  · exact ⟨fun h => by simpa using h _ 1 ⟨s.psd, by simp⟩, by simp +contextual⟩
  --> h✝ : ¬s.left = true
  --> ⊢ (∀ (G : NM W) (ρ : ℝ), Psd G ∧ 0 ≤ ρ ∧ ρ = pair G s.F ∧ G ∈ s.ok → pair G H ≤ r * ρ) ↔ Le H r s.F
  · exact ⟨fun h u => by simpa [pair_comm] using h _ _ ⟨.r1 u, (Psd.r1 u).pair s.psd, rfl, by simp [o.resolve_left ‹_›]⟩,
      fun h G ρ a => a.2.2.1 ▸ h.psd' a.1⟩

structure Bd (w : Leg → ℕ → ℝ) (S : Set Leg) (s t : St W) (X : Mat W) (c : ℝ) : Prop where
  nn : 0 ≤ c
  mem : X ∈ sp S
  le {H r} : t.Has H r → s.Has (gram (ap (dg (wt w)) X) H) (c ^ 2 * r)

def Sink (s t : St W) (K : Mat W) (c : ℝ) := 0 ≤ c ∧ ∃ (n : ℕ) (u v : Fin n → W → ℂ),
  K = cm (∑ t, .vecMulVec (u t) (v t)) ∧ Le (∑ t, r1 (u t)) c s.F ∧ Le (∑ t, r1 (v t)) c t.F

def Cone {R : Type} [Add R] (P : R → ℝ → Prop) := ∀ ⦃X Y c d⦄, P X c → P Y d → P (X + Y) (c + d)

namespace Bd
variable {X Y : Mat W} {c d : ℝ}
lemma mul (a : Bd w S s t X c) (b : Bd w T t u Y d) (h : Disjoint S T) : Bd w (S ∪ T) s u (X * Y) (c * d) :=
  ⟨mul_nonneg a.nn b.nn, mul_mem (sp_mono a.mem (by simp)) (sp_mono b.mem (by simp)), fun e => by
    --> ⊢ s.Has (gram ((ap (dg (wt w))) (X * Y)) H✝) ((c * d) ^ 2 * r✝)
    simpa [ap_wt_mul h a.mem b.mem, gram_mul h (dg_mem a.mem) (dg_mem b.mem), mul_pow] using a.le (b.le e)⟩
lemma mul0 (a : Bd w ∅ s t X c) (b : Bd w T t u Y d) : Bd w T s u (X * Y) (c * d) := by simpa using a.mul b
lemma add : Cone (Bd w S s t) := fun X Y c d a b => ⟨add_nonneg a.nn b.nn, add_mem a.mem b.mem, fun e =>
  ⟨e.1.gram _, pos, fun G ρ h => by
    --> ⊢ pair G (gram ((ap (dg (wt w))) (X + Y)) H✝) ≤ (c + d) ^ 2 * r✝ * ρ
    simpa using pair_gram_add h.1 e.1 a.nn b.nn (mul_nonneg e.2.1 h.2.1) (((a.le e).2.2 G ρ h).trans_eq (mul_assoc ..))
      (((b.le e).2.2 G ρ h).trans_eq (mul_assoc ..))⟩⟩
lemma mono (a : Bd w S s t X c) (h : S ⊆ T) (l : c ≤ d) : Bd w T s t X d :=
  ⟨a.nn.trans l, sp_mono a.mem h, fun e => ⟨e.1.gram _, pos, fun G ρ h => by
    --> ⊢ pair G (gram ((ap (dg (wt w))) X) H✝) ≤ d ^ 2 * r✝ * ρ
    grw [(a.le e).2.2 G ρ h, l]⟩⟩
lemma smul (a : Bd w S s t X c) (z : ℂ) : Bd w S s t (z • X) (‖z‖ * c) :=
  ⟨mul_nonneg pos a.nn, Subalgebra.smul_mem _ a.mem z, fun e => ⟨e.1.gram _, pos, fun G ρ h => by
    --> ⊢ pair G (gram ((ap (dg (wt w))) (z • X)) H✝) ≤ (‖z‖ * c) ^ 2 * r✝ * ρ
    grw [map_smul, smul_gram, pair_smul, (a.le e).2.2 G ρ h]; /-> ⊢ ‖z‖ ^ 2 * (c ^ 2 * r✝ * ρ) ≤ (‖z‖ * c) ^ 2 * r✝ * ρ -/ linarith⟩⟩
@[simp] lemma zero : Bd w S s t 0 0 := ⟨le_rfl, zero_mem _, fun e => ⟨e.1.gram _, by simp⟩⟩
lemma sc {f} (h : f ∈ Sup S) : Bd w S s s (sc f) ‖dg (wt w) f‖ := ⟨pos, sc_mem h, fun {H r} e =>
  ⟨e.1.gram _, pos, fun G ρ h => by
    --> ⊢ pair G (gram ((ap (dg (wt w))) (RW.sc f)) H) ≤ ‖(dg (wt w)) f‖ ^ 2 * r * ρ
    have (f : 𝒜) : gram (RW.sc f) H = ((‖f‖ ^ 2 : ℝ) : ℂ) • H := by
      ext i j; simp [gram, sc_eq]
      --> i j : W.V
      --> ⊢ ∑ l, ∑ k, H k l * ⟪Matrix.diagonal (fun x => f) i k, Matrix.diagonal (fun x => f) j l⟫ = ↑‖f‖ ^ 2 * H i j
      rw [sum_eq_single j, sum_eq_single i] <;> simp +contextual [inner_self_eq_norm_sq_to_K, mul_comm, Ne.symm]
    grw [ap_sc, this, pair_smul, e.2.2 G ρ h, mul_assoc]⟩⟩
@[simp] lemma one : Bd w S s s 1 1 := by simpa using sc (w := w) (s := s) (one_mem (Sup S))

lemma LR (hs : s.left) (ht : t.Rt) (hc : 0 ≤ c) (hX : X ∈ sp S)
    (h : pair s.F (gram (ap (dg (wt w)) X) t.F) ≤ c ^ 2) : Bd w S s t X c := ⟨hc, hX, by
  --> ⊢ ∀ {H : NM W} {r : ℝ}, t.Has H r → s.Has (gram ((ap (dg (wt w))) X) H) (c ^ 2 * r)
  simp [St.has, hs, ht]
  --> ⊢ ∀ {H : NM W} {r : ℝ}, Psd H → 0 ≤ r → Le H r t.F → Psd (gram ((ap (dg (wt w))) X) H) ∧ 0 ≤ c ^ 2 * r ∧ pair s.F (gram ((ap (dg (wt w))) X) H) ≤ c ^ 2 * r
  exact fun a b e => ⟨a.gram _, pos, by grw [e.gram s.psd, h, mul_comm]⟩⟩
lemma LL (hs : s.left) (ht : t.left) (hc : 0 ≤ c) (hX : X ∈ sp S)
    (h : Le (gram (ap (dg (wt w)) X).transpose s.F) (c ^ 2) t.F) : Bd w S s t X c := ⟨hc, hX, by
  --> ⊢ ∀ {H : NM W} {r : ℝ}, t.Has H r → s.Has (gram ((ap (dg (wt w))) X) H) (c ^ 2 * r)
  simp [St.has, hs, ht]
  --> ⊢ ∀ {H : NM W} {r : ℝ}, Psd H → 0 ≤ r → pair t.F H ≤ r → Psd (gram ((ap (dg (wt w))) X) H) ∧ 0 ≤ c ^ 2 * r ∧ pair s.F (gram ((ap (dg (wt w))) X) H) ≤ c ^ 2 * r
  exact fun a b e => ⟨a.gram _, pos, by grw [pair_gram_tr, h.psd a, e]⟩⟩
lemma RR (hs : s.Rt) (ht : t.Rt) (hc : 0 ≤ c) (hX : X ∈ sp S)
    (h : Le (gram (ap (dg (wt w)) X) t.F) (c ^ 2) s.F) : Bd w S s t X c := ⟨hc, hX, by
  --> ⊢ ∀ {H : NM W} {r : ℝ}, t.Has H r → s.Has (gram ((ap (dg (wt w))) X) H) (c ^ 2 * r)
  simp [St.has, hs, ht]
  --> ⊢ ∀ {H : NM W} {r : ℝ}, Psd H → 0 ≤ r → Le H r t.F → Psd (gram ((ap (dg (wt w))) X) H) ∧ 0 ≤ c ^ 2 * r ∧ Le (gram ((ap (dg (wt w))) X) H) (c ^ 2 * r) s.F
  exact fun a b e => ⟨a.gram _, pos, fun u => by grw [pair_comm, e.gram (.r1 u), pair_comm, h u]; /-> H✝ : NM W;  a : Psd H✝;  b : 0 ≤ r✝;  e : Le H✝ r✝ t.F;  u : W.V → ℂ  ⊢ r✝ * (c ^ 2 * pair s.F (r1 u)) ≤ c ^ 2 * r✝ * pair s.F (r1 u) -/ linarith⟩⟩
lemma RL (hs : s.Rt) (ht : t.left) (h : Sink s t X c) : Bd w ∅ s t X c := by
  obtain ⟨hc, n, u, v, rfl, hu, hv⟩ := h
  --> hc : 0 ≤ c;  n : ℕ;  u v : Fin n → W.V → ℂ;  hu : Le (∑ t, r1 (u t)) c s.F
  --> hv : Le (∑ t, r1 (v t)) c t.F  ⊢ Bd w ∅ s t (cm (∑ t, Matrix.vecMulVec (u t) (v t))) c
  refine ⟨hc, Num.mem, ?_⟩
  --> ⊢ ∀ {H : NM W} {r : ℝ}, t.Has H r → s.Has (gram ((ap (dg (wt w))) …) H) (c ^ 2 * r)
  simp [St.has, hs, ht, -map_sum]
  --> ⊢ ∀ {H : NM W} {r : ℝ}, Psd H → 0 ≤ r → pair t.F H ≤ r → Psd (gram … H) ∧ 0 ≤ c ^ 2 * r ∧ Le (gram (cm (∑ t, Matrix.vecMulVec (u t) (v t))) H) (c ^ 2 * r) s.F
  refine fun a b e => ⟨a.gram _, pos, fun x => ?_⟩
  --> H✝ : NM W;  a : Psd H✝;  b : 0 ≤ r✝;  e : pair t.F H✝ ≤ r✝;  x : W.V → ℂ
  --> ⊢ pair (gram (cm (∑ t, Matrix.vecMulVec (u t) (v t))) H✝) (r1 x) ≤ c ^ 2 * r✝ * pair s.F (r1 x)
  have := s.psd.pair (.r1 x)
  --> this : 0 ≤ pair s.F (r1 x)
  grw [pair_comm, pair_gram_tr, Le.psd (c := c * pair s.F (r1 x) * c) (G' := t.F) (fun z => ?_) a, e]; /-> ⊢ c * pair s.F (r1 x) * c * r✝ ≤ c ^ 2 * r✝ * pair s.F (r1 x) -/ linarith
  --> z : W.V → ℂ
  --> ⊢ pair (gram (Matrix.transpose …) (r1 x)) (r1 z) ≤ c * pair s.F (r1 x) * c * pair t.F (r1 z)
  have := mul_le_mul (hu x) (hv z) (by simp [pair_r1]; positivity) pos
  --> this : pair (∑ t, r1 (u t)) (r1 x) * pair (∑ t, r1 (v t)) (r1 z) ≤ c * pair s.F (r1 x) * (c * pair t.F (r1 z))
  grw [mul_assoc _ c, ← this, ← pair_gram_tr, pair_gram_r1]
  --> ⊢ ‖bil x … z‖ ^ 2 ≤ pair (∑ t, r1 (u t)) (r1 x) * pair (∑ t, r1 (v t)) (r1 z)
  simp only [sum_pair, pair_r1]
  --> ⊢ … ≤ (∑ x_1, ‖∑ i, u x_1 i * x i‖ ^ 2) * ∑ x, ‖∑ i, v x i * z i‖ ^ 2
  grw [← sum_mul_sq_le_sq_mul_sq]; gcongr
  --> ⊢ ‖bil x (cm (∑ t, Matrix.vecMulVec (u t) (v t))) z‖ ≤ ∑ i, ‖∑ i_1, u i i_1 * x i_1‖ * ‖∑ i_1, v i i_1 * z i_1‖
  simp only [← norm_mul]
  --> ⊢ ‖bil x (cm (∑ t, Matrix.vecMulVec (u t) (v t))) z‖ ≤ ∑ x_1, ‖(∑ i, u x_1 i * x i) * ∑ i, v x_1 i * z i‖
  grw [← norm_sum_le]; apply le_of_eq
  --> ⊢ ‖bil x (cm (∑ t, Matrix.vecMulVec (u t) (v t))) z‖ = ‖∑ i, (∑ i_1, u i i_1 * x i_1) * ∑ i_1, v i i_1 * z i_1‖
  simp [bil, -map_sum, ← sum_smul]
  --> ⊢ ‖∑ i, x i * ∑ i_1, z i_1 * (∑ t, Matrix.vecMulVec (u t) (v t)) i i_1‖ = …
  simp only [sum_mul_sum]
  --> ⊢ … = ‖∑ x_1, ∑ i, ∑ j, u x_1 i * x i * (v x_1 j * z j)‖
  simp [Matrix.sum_apply, Matrix.vecMulVec, mul_sum, sum_comm (α := Fin n) (γ := W), mul_comm, mul_left_comm]

lemma close {s' t' : St W} {K K' c' d'} (hs : s.left) (ht : t.Rt) (hs' : s'.left) (ht' : t'.Rt)
    (h : Disjoint S T) (a : Bd w S s t X c) (k : Sink t s' K d) (b : Bd w T s' t' Y c') (k' : Sink t' s K' d') :
    ‖dg (wt w) (X * K * Y * K').trace‖ ≤ c * d * c' * d' := by
  obtain ⟨hd, n, u, v, rfl, hu, hv⟩ := k
  --> hd : 0 ≤ d;  n : ℕ;  u v : Fin n → W.V → ℂ;  hu : Le (∑ t, r1 (u t)) d t.F
  --> hv : Le (∑ t, r1 (v t)) d s'.F
  --> ⊢ ‖(dg (wt w)) (X * cm (∑ t, Matrix.vecMulVec (u t) (v t)) * Y * K').trace‖ ≤ c * d * c' * d'
  obtain ⟨hd', n', u', v', rfl, hu', hv'⟩ := k'
  --> hd' : 0 ≤ d';  n' : ℕ;  u' v' : Fin n' → W.V → ℂ;  hu' : Le (∑ t, r1 (u' t)) d' t'.F
  --> hv' : Le (∑ t, r1 (v' t)) d' s.F
  --> ⊢ ‖(dg (wt w)) (… * cm (∑ t, Matrix.vecMulVec (u' t) (v' t))).trace‖ ≤ c * d * c' * d'
  have key {s t : St W} {S X c d d' n n'} {u : Fin n → _} {v : Fin n' → _} (a : Bd w S s t X c) (hs : s.left) (ht : t.Rt)
      (hd : 0 ≤ d) (hd' : 0 ≤ d') (hu : Le (∑ t, r1 (u t)) d t.F) (hv : Le (∑ t, r1 (v t)) d' s.F) :
      ∑ i, ∑ j, ‖bil (v j) (ap (dg (wt w)) X) (u i)‖ ^ 2 ≤ d' * (c ^ 2 * d) := by
    have p : Psd (∑ t, r1 (u t)) := .sum fun _ _ => .r1 _
    have := a.le ((t.has (.inr ht.2)).2 ⟨p, hd, by simpa [ht]⟩)
    --> this : s.Has (gram ((ap (dg (wt w))) X) (∑ t, r1 (u t))) (c ^ 2 * d)
    rw [s.has (.inl hs), if_pos hs] at this
    --> this : Psd … ∧ 0 ≤ c ^ 2 * d ∧ pair s.F (gram ((ap (dg (wt w))) X) (∑ t, r1 (u t))) ≤ c ^ 2 * d
    grw [← this.2.2, ← hv.psd this.1]; /-> ⊢ … ≤ pair (∑ t, r1 (v t)) (gram ((ap (dg (wt w))) X) (∑ t, r1 (u t))) -/ simp [pair_gram_r1]
  have e (X Y : Mat W) (u v u' v') : (X * cm (.vecMulVec u v) * (Y * cm (.vecMulVec u' v'))).trace = bil v' X u * bil v Y u' := by
    have (X : Mat W) (u v i j) : (X * cm (.vecMulVec u v) : Mat W) i j = v j • ∑ k, u k • X i k := by
      simp [Matrix.mul_apply, Matrix.vecMulVec, smul_sum, mul_comm]
    rw [bil, bil, sum_mul_sum]; refine sum_congr rfl fun i _ => sum_congr rfl fun j _ => ?_
    --> i : W.V;  x✝¹ : i ∈ univ;  j : W.V;  x✝ : j ∈ univ
    --> ⊢ (fun j => (X * cm (Matrix.vecMulVec u v)) i j) j * (fun j => (Y * cm (Matrix.vecMulVec u' v')) j i) j = (v' i • ∑ k, u k • X i k) * v j • ∑ k, u' k • Y j k
    simp [this, mul_comm]
  rw [AddMonoidHom.map_trace, mul_assoc (X * _)]
  --> ⊢ ‖((… * (Y * …)).map ⇑(dg (wt w))).trace‖ ≤ c * d * c' * d'
  change ‖Matrix.trace (ap (dg (wt w)) (_ : Mat W))‖ ≤ _
  --> ⊢ ‖((ap (dg (wt w))) …).trace‖ ≤ c * d * c' * d'
  rw [ap_wt_mul h (mul_mem a.mem Num.mem) (mul_mem b.mem Num.mem), ap_mul_num, ap_mul_num]
  --> ⊢ ‖((ap (dg (wt w))) X * … * ((ap (dg (wt w))) Y * …)).trace‖ ≤ c * d * c' * d'
  simp only [map_sum, mul_sum, sum_mul, Matrix.trace_sum, e]
  --> ⊢ ‖∑ x, ∑ x_1, bil (v' x) ((ap (dg (wt w))) X) (u x_1) * bil (v x_1) ((ap (dg (wt w))) Y) (u' x)‖ ≤ c * d * c' * d'
  have h1 := key a hs ht hd hd' hu hv'
  --> h1 : ∑ i, ∑ j, ‖bil (v' j) ((ap (dg (wt w))) X) (u i)‖ ^ 2 ≤ d' * (c ^ 2 * d)
  have h2 := key b hs' ht' hd' hd hu' hv
  --> h2 : ∑ i, ∑ j, ‖bil (v j) ((ap (dg (wt w))) Y) (u' i)‖ ^ 2 ≤ d * (c' ^ 2 * d')
  rw [sum_comm] at h1
  --> h1 : ∑ y, ∑ x, ‖bil (v' y) ((ap (dg (wt w))) X) (u x)‖ ^ 2 ≤ d' * (c ^ 2 * d)
  rw [← sum_product'] at h1 h2 ⊢
  --> h1 : ∑ x ∈ univ ×ˢ univ, ‖bil (v' x.1) ((ap (dg (wt w))) X) (u x.2)‖ ^ 2 ≤ d' * (c ^ 2 * d)
  --> h2 : ∑ x ∈ univ ×ˢ univ, ‖bil (v x.2) ((ap (dg (wt w))) Y) (u' x.1)‖ ^ 2 ≤ d * (c' ^ 2 * d')
  --> ⊢ ‖∑ x ∈ univ ×ˢ univ, bil (v' x.1) ((ap (dg (wt w))) X) (u x.2) * bil (v x.2) ((ap (dg (wt w))) Y) (u' x.1)‖ ≤ c * d * c' * d'
  have m {X : Mat W} {S u v} (h : X ∈ sp S) : bil v X u ∈ Sup S := by simp [sp_mat] at h; unfold bil; /-> h : ∀ (i j : W.V), X i j ∈ Sup S  ⊢ ∑ i, v i • ∑ k, u k • X i k ∈ Sup S -/ mem [y_mem]
  grw [norm_sum_le]; simp only [norm_mul_eq h (m (dg_mem a.mem)) (m (dg_mem b.mem))]
  --> ⊢ ∑ x ∈ univ ×ˢ univ, ‖…‖ * ‖…‖ ≤ c * d * c' * d'
  have := a.nn; have := b.nn
  --> this✝ : 0 ≤ c;  this : 0 ≤ c'
  apply le_of_sq_le_sq _ pos
  --> ⊢ (∑ x ∈ univ ×ˢ univ, …) ^ 2 ≤ (c * d * c' * d') ^ 2
  grw [sum_mul_sq_le_sq_mul_sq, h1, h2]; /-> ⊢ d' * (c ^ 2 * d) * (d * (c' ^ 2 * d')) ≤ (c * d * c' * d') ^ 2 -/ linarith
end Bd

/-- Bounds on a jet that do not need its hidden part. -/
structure JB (P : Mat W → ℝ → Prop) (X : JM W) (c : Jet ℝ) : Prop where
  cov : Cov X
  nn : 0 ≤ c
  o : P X.o c.o
  a : P X.b c.a
  b : P X.b c.b
  c : ∃ Y Z d e, X.c = Y + Z ∧ pm Y = Y ∧ pm Z = Z ∧ P (D 0 (D 1 Y)) d ∧ P (D 0 (D 3 Z)) e ∧ d + e ≤ c.c

variable {P P' P'' : Mat W → ℝ → Prop} {X Y K K' : JM W} {c d c' d' : Jet ℝ} {β : ℝ}

lemma JB.mono (a : JB P X c) (h : ∀ X c, P X c → P' X c) : JB P' X c :=
  let ⟨Y, Z, d, e, h1, h2, h3, h4, h5, h6⟩ := a.c
  ⟨a.cov, a.nn, h _ _ a.o, h _ _ a.a, h _ _ a.b, Y, Z, d, e, h1, h2, h3, h _ _ h4, h _ _ h5, h6⟩

lemma JB.le (a : JB P X c) (l : c ≤ d) (h : ∀ {X c d}, P X c → c ≤ d → P' X d) : JB P' X d :=
  let ⟨Y, Z, d, e, h1, h2, h3, h4, h5, h6⟩ := a.c
  ⟨a.cov, a.nn.trans l, h a.o l.1, h a.a l.2.1, h a.b l.2.2.1, Y, Z, d, e, h1, h2, h3, h h4 le_rfl, h h5 le_rfl, h6.trans l.2.2.2⟩

lemma JB.of [h : Cov X] (nn : 0 ≤ c) (z : P 0 0) (o : P X.o c.o) (a : P X.b c.a) (b : P X.b c.b)
    (l : P (D 0 (D 3 X.c)) c.c) : JB P X c := ⟨h, nn, o, a, b, 0, X.c, 0, c.c, by simp [*]⟩

lemma JB.add (a : JB P X c) (b : JB P Y d) (A : Cone P) : JB P (X + Y) (c + d) := by
  obtain ⟨_, n, o, a, b', U, V, p, q, h1, h2, h3, h4, h5, h6⟩ := a
  --> cov✝ : Cov X;  n : 0 ≤ c;  o : P X.o c.o;  a : P X.b c.a;  b' : P X.b c.b;  U V : Mat W;  p q : ℝ
  --> h1 : X.c = U + V;  h2 : pm U = U;  h3 : pm V = V;  h4 : P ((D 0) ((D 1) U)) p
  --> h5 : P ((D 0) ((D 3) V)) q;  h6 : p + q ≤ c.c
  obtain ⟨U', V', p', q', e1, e2, e3, e4, e5, e6⟩ := b.c
  --> U' V' : Mat W;  p' q' : ℝ;  e1 : Y.c = U' + V';  e2 : pm U' = U';  e3 : pm V' = V'
  --> e4 : P ((D 0) ((D 1) U')) p';  e5 : P ((D 0) ((D 3) V')) q';  e6 : p' + q' ≤ d.c
  have := b.cov
  --> this : Cov Y
  exact ⟨inferInstance, add_nonneg n b.nn, A o b.o, A a b.a, A b' b.b, U + U', V + V', p + p', q + q', by simp [*]; /-> ⊢ U + V + (U' + V') = U + U' + (V + V') -/ abel,
    by simp [*], by simp [*], by simpa using A h4 e4, by simpa using A h5 e5, by simp; /-> ⊢ p + p' + (q + q') ≤ c.c + d.c -/ linarith⟩

unseal Jet.mul' in
lemma JB.mul (a : JB P X c) (b : JB P' Y d) (A : Cone P'') (M : ∀ {X Y c d}, P X c → P' Y d → P'' (X * Y) (c * d)) :
    JB P'' (X * Y) (c * d) := by
  obtain ⟨U, V, p, q, h1, h2, h3, h4, h5, h6⟩ := a.c
  --> U V : Mat W;  p q : ℝ;  h1 : X.c = U + V;  h2 : pm U = U;  h3 : pm V = V;  h4 : P ((D 0) ((D 1) U)) p
  --> h5 : P ((D 0) ((D 3) V)) q;  h6 : p + q ≤ c.c
  obtain ⟨U', V', p', q', e1, e2, e3, e4, e5, e6⟩ := b.c
  --> U' V' : Mat W;  p' q' : ℝ;  e1 : Y.c = U' + V';  e2 : pm U' = U';  e3 : pm V' = V'
  --> e4 : P' ((D 0) ((D 1) U')) p';  e5 : P' ((D 0) ((D 3) V')) q';  e6 : p' + q' ≤ d.c
  have := a.cov; have := b.cov
  --> this✝ : Cov X;  this : Cov Y
  refine ⟨inferInstance, mul_nonneg a.nn b.nn, M a.o b.o, A (M a.o b.a) (M a.a b.o), A (M a.o b.b) (M a.b b.o),
    X.o * U' + U * Y.o + X.a * Y.b + X.b * Y.a, X.o * V' + V * Y.o, c.o * p' + p * d.o + c.a * d.b + c.b * d.a,
    c.o * q' + q * d.o, by simp [h1, e1]; abel, by simp [h2, e2], by simp [h3, e3], ?_, ?_, ?_⟩
  --> ⊢ P'' ((D 0) ((D 1) (X.o * U' + U * Y.o + X.a * Y.b + X.b * Y.a))) (c.o * p' + p * d.o + c.a * d.b + c.b * d.a)
  · simpa using A (A (A (M a.o e4) (M h4 b.o)) (M a.a b.b)) (M a.b b.a)
  --> ⊢ P'' ((D 0) ((D 3) (X.o * V' + V * Y.o))) (c.o * q' + q * d.o)
  · simpa using A (M a.o e5) (M h5 b.o)
  --> ⊢ c.o * p' + p * d.o + c.a * d.b + c.b * d.a + (c.o * q' + q * d.o) ≤ (c * d).c
  · simp; grw [← h6, ← e6]; linarith; /-> ⊢ 0 ≤ c.o -/ exacts [a.nn.1, b.nn.1]

def Res (P P' : Mat W → ℝ → Prop) (X : Mat W) (c : ℝ) := ∀ Y d, P Y d → P' (X * Y) (c * d)
lemma Cone.res (A : Cone P') : Cone (Res P P') := fun _ _ _ _ a b Y d h => by simpa using A (a Y d h) (b Y d h)
lemma JB.app (b : JB P Y d) (A : Cone P') (a : JB (Res P P') X c) : JB P' (X * Y) (c * d) := a.mul b A fun a => a _ _

structure Arc (w : Leg → ℕ → ℝ) (S : Set Leg) (s t : St W) (X : JM W) (c : Jet ℝ) : Prop where
  jb : JB (Bd w S s t) X c
  null : s.left → t.left = false → vev X = 0
  mem : X ∈ sp S

lemma Arc.mul (a : Arc w S s t X c) (b : Arc w T t u Y d) (h : Disjoint S T) : Arc w (S ∪ T) s u (X * Y) (c * d) :=
  ⟨a.jb.mul b.jb Bd.add (·.mul · h), by
    --> ⊢ s.left = true → u.left = false → vev (X * Y) = 0
    have := a.jb.cov; have := b.jb.cov; /-> this✝ : Cov X;  this : Cov Y -/ cases e : t.left <;> simp +contextual [a.null, b.null, e],
    mul_mem (sp_mono a.mem (by simp)) (sp_mono b.mem (by simp))⟩
lemma Arc.mono (a : Arc w S s t X c) (h : S ⊆ T) (l : c ≤ d) : Arc w T s t X d := ⟨a.jb.le l (·.mono h), a.null, sp_mono a.mem h⟩
lemma Arc.add (a : Arc w S s t X c) (b : Arc w S s t Y d) : Arc w S s t (X + Y) (c + d) :=
  ⟨a.jb.add b.jb Bd.add, by simp +contextual [a.null, b.null], add_mem a.mem b.mem⟩
lemma Bd.arc {X c} [Cov (jc X)] (a : Bd w S s t X c) (h : s.left = t.left) : Arc w S s t (jc X) (c • 1) :=
  ⟨by apply JB.of <;> simp [Jet.le_def, a, a.nn], by grind, sp_jc.2 a.mem⟩
lemma Arc.one : Arc w S s s 1 1 := have : Cov (jc 1 : JM W) := inferInstanceAs (Cov 1); by simpa using (Bd.one (s := s)).arc rfl

/-- `E` has preimages of norm `β` under both second derivatives. -/
def Exa (w : Leg → ℕ → ℝ) (s : St W) (E : Mat W) (β : ℝ) :=
  ∀ k, k = 1 ∨ k = 3 → ∃ ρ, pm ρ = ρ ∧ E = -D k (D 0 ρ) ∧ Bd w ∅ s s ρ β

structure Cut (w : Leg → ℕ → ℝ) (s t : St W) (K : JM W) (c : Jet ℝ) : Prop where
  hs : s.Rt
  ht : t.left
  jb : JB (Sink s t) K c
  σ : Bd w ∅ t t W.σ 1
  num : Num K

def Nice (w : Leg → ℕ → ℝ) (t : St W) (K : JM W) (β : ℝ) := 0 ≤ β →
  Bd w ∅ t t W.P 1 ∧ ∃ E, Cov (jc E) ∧ Exa w t E β ∧ K * jc (W.P + E) = K

lemma Cut.arc (a : Cut w s t K c) : Arc w ∅ s t K c := ⟨a.jb.mono fun _ _ => .RL a.hs a.ht, by simp [a.hs], a.num.1⟩

def Cl (w : Leg → ℕ → ℝ) (S : Set Leg) (s : St W) (X : Mat W) (c : ℝ) :=
  X ∈ sp S ∧ ∀ ρ β, Bd w ∅ s s ρ β → ‖dg (wt w) (str (ρ * X))‖ ≤ β * c

variable {s' t' : St W}
lemma JB.close (h : Disjoint S T) (a : JB (Bd w S s t) X c) (k : Cut w t s' K d) (b : JB (Bd w T s' t') Y c') (k' : Cut w t' s K' d') :
    JB (Cl w (S ∪ T) s) (X * K * Y * K') (c * d * c' * d') := by
  have A : Cone (Cl w (S ∪ T) s) := fun _ _ _ _ a b => ⟨add_mem a.1 b.1, fun ρ β h => by
    --> x✝³ x✝² : Mat W;  x✝¹ x✝ : ℝ;  a : Cl w (S ∪ T) s x✝³ x✝¹;  b : Cl w (S ∪ T) s x✝² x✝;  ρ : Mat W
    --> β : ℝ;  h : Bd w ∅ s s ρ β  ⊢ ‖(dg (wt w)) (str (ρ * (x✝³ + x✝²)))‖ ≤ β * (x✝¹ + x✝)
    simpa using norm_add_le_of_le (a.2 ρ β h) (b.2 ρ β h)⟩
  refine k'.jb.app A <| b.app A.res <| k.jb.app A.res.res <| a.mono fun X c a K d l Y c' b K' d' l' => ⟨?_, fun ρ β r => ?_⟩
  --> a✝ : JB (Bd w S s t) X✝ c✝;  k : Cut w t s' K✝ d✝;  b✝ : JB (Bd w T s' t') Y✝ c'✝
  --> k' : Cut w t' s K'✝ d'✝;  X : Mat W;  c : ℝ;  a : Bd w S s t X c;  K : Mat W;  d : ℝ
  --> l : Sink t s' K d;  Y : Mat W;  c' : ℝ;  b : Bd w T s' t' Y c';  K' : Mat W;  d' : ℝ
  --> l' : Sink t' s K' d'  ⊢ X * K * Y * K' ∈ sp (S ∪ T)
  · simpa using (((a.mul (.RL k.hs k.ht l) (by simp)).mul b (by simpa)).mul (.RL k'.hs k'.ht l') (by simp)).mem
  --> a✝ : JB (Bd w S s t) X✝ c✝;  k : Cut w t s' K✝ d✝;  b✝ : JB (Bd w T s' t') Y✝ c'✝
  --> k' : Cut w t' s K'✝ d'✝;  X : Mat W;  c : ℝ;  a : Bd w S s t X c;  K : Mat W;  d : ℝ
  --> l : Sink t s' K d;  Y : Mat W;  c' : ℝ;  b : Bd w T s' t' Y c';  K' : Mat W;  d' : ℝ
  --> l' : Sink t' s K' d';  ρ : Mat W;  β : ℝ;  r : Bd w ∅ s s ρ β
  --> ⊢ ‖(dg (wt w)) (str (ρ * (X * K * Y * K')))‖ ≤ β * (c * d * c' * d')
  · simpa [str_def] using (k'.σ.mul0 (r.mul0 a)).close k'.ht k.hs k.ht k'.hs h l b l'

/-- The number that a closed ring contributes at zero field. -/
def val0 : JM W →ₗ[ℂ] ℂ := ⟨⟨fun X => ct (str X.c), by simp⟩, by simp⟩
lemma val0_comm (X Y : JM W) [Cov X] [Cov Y] : val0 (X * Y) = val0 (Y * X) := congr(ct $(cyc X Y).c)

lemma JB.exa {E} (a : JB (Cl w S s) X c) (e : Exa w s E β) : ‖val0 (jc E * X)‖ ≤ β * c.c := by
  obtain ⟨U, V, p, q, h1, h2, h3, h4, h5, h6⟩ := a.c
  --> U V : Mat W;  p q : ℝ;  h1 : X.c = U + V;  h2 : pm U = U;  h3 : pm V = V
  --> h4 : Cl w S s ((D 0) ((D 1) U)) p;  h5 : Cl w S s ((D 0) ((D 3) V)) q;  h6 : p + q ≤ c.c
  have {k U p} (h2 : pm U = U) (h : Cl w S s (D 0 (D k U)) p) (hk : k = 1 ∨ k = 3) : ‖ct (str (E * U))‖ ≤ β * p := by
    obtain ⟨ρ, a, rfl, b⟩ := e k hk
    --> ρ : Mat W;  a : pm ρ = ρ;  b : Bd w ∅ s s ρ β;  e : Exa w s (-(D k) ((D 0) ρ)) β
    --> ⊢ ‖ct (str (-(D k) ((D 0) ρ) * U))‖ ≤ β * p
    grw [← h.2 ρ β b]
    --> ⊢ ‖ct (str (-(D k) ((D 0) ρ) * U))‖ ≤ ‖(dg (wt w)) (str (ρ * (D 0) ((D k) U)))‖
    simpa [ct_DD a h2] using norm_inner_le_norm (𝕜 := ℂ) 1 (dg (wt w) (str (ρ * D 0 (D k U))))
  have _ := (e 1 (by simp)).choose_spec.2.2.nn
  --> x✝ : 0 ≤ β
  simp [val0, h1]; /-> ⊢ ‖ct (str (E * U)) + ct (str (E * V))‖ ≤ β * c.c -/ grw [norm_add_le, this h2 h4 (by simp), this h3 h5 (by simp), ← mul_add, h6]

def ValN (w : Leg → ℕ → ℝ) (S : Set Leg) (f : 𝒜) (c : ℝ) := ∀ Λ Z, Closed Λ → Du S (wt w) Λ Z → ‖Λ (𝐍 f)‖ ≤ Z * c

lemma JB.valN (a : JB (Cl w S s) X c) : ValN w S (str X.c) c.c := fun Λ Z cl ⟨hZ, du⟩ => by
  --> ⊢ ‖Λ ((dg fun l => ↑l.card) (str X.c))‖ ≤ Z * c.c
  obtain ⟨U, V, p, q, h1, h2, h3, h4, h5, h6⟩ := a.c
  --> U V : Mat W;  p q : ℝ;  h1 : X.c = U + V;  h2 : pm U = U;  h3 : pm V = V
  --> h4 : Cl w S s ((D 0) ((D 1) U)) p;  h5 : Cl w S s ((D 0) ((D 3) V)) q;  h6 : p + q ≤ c.c
  have {k U p} (h2 : pm U = U) (h : Cl w S s (D 0 (D k U)) p) (hk : k = 1 ∨ k = 3) : ‖Λ (𝐍 (str U))‖ ≤ Z * p := by
    rw [cl.homotopy hk]
    --> ⊢ ‖ct ((dg fun l => ↑l.card) (str U)) * Λ 1 + Λ ((hty k) ((Q 0).op ((Q k).op ((dg fun l => ↑l.card) (str U)))))‖ ≤ Z * p
    simp [op_dg, ← str_DD h2]
    --> ⊢ ‖Λ ((hty k) ((dg fun l => ↑l.card) (str ((D 0) ((D k) U)))))‖ ≤ Z * p
    grw [du _ (Sup.hty (Sup.dg (str_mem h.1)) k), ← hty_dg, norm_hty, dg_dg, dg_dg,
      norm_dg_le (c := 1) (w' := wt w) (Sup.univ _) pos fun l _ => by by_cases l = 0 <;> simp [*, mul_comm]]
    --> ⊢ Z * (1 * ‖(dg (wt w)) (str ((D 0) ((D k) U)))‖) ≤ Z * p
    gcongr; /-> ⊢ 1 * ‖(dg (wt w)) (str ((D 0) ((D k) U)))‖ ≤ p -/ simpa using h.2 1 1
  simp [h1]; /-> ⊢ ‖Λ ((dg fun l => ↑l.card) (str U)) + Λ ((dg fun l => ↑l.card) (str V))‖ ≤ Z * c.c -/ grw [norm_add_le, this h2 h4 (by simp), this h3 h5 (by simp), ← mul_add, h6]

/-- A product of letters with at least `n` sinks. -/
def Path (w : Leg → ℕ → ℝ) (β : ℝ) : (n : ℕ) → Set Leg → St W → St W → JM W → Jet ℝ → Prop
  | 0, S, s, t, X, c => Arc w S s t X c
  | n + 1, S, s, t, X, c => ∃ S1 S2 s' t' X1 K X2 c1 d c2, Disjoint S1 S2 ∧ Arc w S1 s s' X1 c1 ∧ Cut w s' t' K d ∧
    Nice w t' K β ∧ Path w β n S2 t' t X2 c2 ∧ X = X1 * K * X2 ∧ S1 ∪ S2 ⊆ S ∧ c1 * d * c2 ≤ c

namespace Path
variable {n m : ℕ}
lemma mono (a : Path w β n S s t X c) (h : S ⊆ T) (l : c ≤ d) : Path w β n T s t X d := by
  cases n
  --> a : Path w β 0 S s t X c  ⊢ Path w β 0 T s t X d
  · exact Arc.mono a h l
  --> a : Path w β (n✝ + 1) S s t X c  ⊢ Path w β (n✝ + 1) T s t X d
  · simp only [Path] at *; grw [← h, ← l]; /-> a : ∃ S1 S2 s' t' X1 K X2 c1 d c2, Disjoint S1 S2 ∧ Arc w S1 s s' X1 c1 ∧ Cut w s' t' K d ∧ Nice w t' K β ∧ Path w β n✝ S2 t' t X2 c2 ∧ X = X1 * K * X2 ∧ S1 ∪ S2 ⊆ S ∧ c1 * d * c2 ≤ c  ⊢ ∃ S1 S2 s' t' X1 K X2 c1 d c2, Disjoint S1 S2 ∧ Arc w S1 s s' X1 c1 ∧ Cut w s' t' K d ∧ Nice w t' K β ∧ Path w β n✝ S2 t' t X2 c2 ∧ X = X1 * K * X2 ∧ S1 ∪ S2 ⊆ S ∧ c1 * d * c2 ≤ c -/ exact a

lemma arc (a : Path w β n S s t X c) : Arc w S s t X c := by
  induction n generalizing S s X c with
  --> a : Path w β 0 S s t X c
  | zero => exact a
  | succ n ih =>
    --> ih : ∀ {S : Set Leg} {s : St W} {X : JM W} {c : Jet ℝ}, Path w β n S s t X c → Arc w S s t X c
    --> a : Path w β (n + 1) S s t X c
    obtain ⟨S1, S2, s', t', X1, K, X2, c1, d, c2, h, a, k, -, b, rfl, hS, hc⟩ := a
    --> S1 S2 : Set Leg;  s' t' : St W;  X1 K X2 : JM W;  c1 d c2 : Jet ℝ;  h : Disjoint S1 S2
    --> a : Arc w S1 s s' X1 c1;  k : Cut w s' t' K d;  b : Path w β n S2 t' t X2 c2;  hS : S1 ∪ S2 ⊆ S
    --> hc : c1 * d * c2 ≤ c  ⊢ Arc w S s t (X1 * K * X2) c
    exact ((a.mul k.arc (by simp)).mul (ih b) (by simpa)).mono (by rwa [Set.union_empty]) hc

lemma le (a : Path w β n S s t X c) (h : m ≤ n) : Path w β m S s t X c := by
  induction m generalizing n S s X c with
  --> h : 0 ≤ n  ⊢ Path w β 0 S s t X c
  | zero => exact a.arc
  | succ m ih =>
    --> ih : ∀ {S : Set Leg} {s : St W} {X : JM W} {c : Jet ℝ} {n : ℕ}, Path w β n S s t X c → m ≤ n → Path w β m S s t X c
    --> h : m + 1 ≤ n  ⊢ Path w β (m + 1) S s t X c
    obtain _ | n := n; /-> a : Path w β 0 S s t X c;  h : m + 1 ≤ 0 -/ omega
    --> a : Path w β (n + 1) S s t X c;  h : m + 1 ≤ n + 1
    obtain ⟨S1, S2, s', t', X1, K, X2, c1, d, c2, h, a, k, i, b, e⟩ := a
    --> S1 S2 : Set Leg;  s' t' : St W;  X1 K X2 : JM W;  c1 d c2 : Jet ℝ;  h : Disjoint S1 S2
    --> a : Arc w S1 s s' X1 c1;  k : Cut w s' t' K d;  i : Nice w t' K β;  b : Path w β n S2 t' t X2 c2
    --> e : X = X1 * K * X2 ∧ S1 ∪ S2 ⊆ S ∧ c1 * d * c2 ≤ c
    exact ⟨_, _, _, _, _, _, _, _, _, _, h, a, k, i, ih b (by omega), e⟩

lemma mul (a : Path w β n S s t X c) (b : Path w β m T t u Y d) (h : Disjoint S T) :
    Path w β (n + m) (S ∪ T) s u (X * Y) (c * d) := by
  have := b.arc.jb.nn
  --> this : 0 ≤ d
  rw [add_comm]
  --> ⊢ Path w β (m + n) (S ∪ T) s u (X * Y) (c * d)
  induction n generalizing S s X c with
  | zero =>
    --> a : Path w β 0 S s t X c  ⊢ Path w β (m + 0) (S ∪ T) s u (X * Y) (c * d)
    cases m; /-> b : Path w β 0 T t u Y d  ⊢ Path w β (0 + 0) (S ∪ T) s u (X * Y) (c * d) -/ exact Arc.mul a b h
    --> b : Path w β (n✝ + 1) T t u Y d  ⊢ Path w β (n✝ + 1 + 0) (S ∪ T) s u (X * Y) (c * d)
    obtain ⟨S1, S2, s', t', X1, K, X2, c1, d, c2, h1, a1, k, i, b, rfl, hS, hc⟩ := b
    --> this : 0 ≤ d✝;  S1 S2 : Set Leg;  s' t' : St W;  X1 K X2 : JM W;  c1 c2 : Jet ℝ;  h1 : Disjoint S1 S2
    --> a1 : Arc w S1 t s' X1 c1;  k : Cut w s' t' K d;  i : Nice w t' K β;  b : Path w β n✝ S2 t' u X2 c2
    --> hS : S1 ∪ S2 ⊆ T;  hc : c1 * d * c2 ≤ d✝
    --> ⊢ Path w β (n✝ + 1 + 0) (S ∪ T) s u (X * (X1 * K * X2)) (c * d✝)
    have h := Set.disjoint_union_right.1 (h.mono_right hS); have := a.arc.jb.nn
    --> h : Disjoint S S1 ∧ Disjoint S S2;  this : 0 ≤ c
    exact ⟨_, _, _, _, _, _, _, _, _, _, h.2.union_left h1, Arc.mul a a1 h.1, k, i, b, by simp, by grw [← hS, Set.union_assoc],
      by grw [← hc]; /-> ⊢ c * c1 * d * c2 ≤ c * (c1 * d * c2) -/ simp⟩
  | succ n ih =>
    --> ih : ∀ {S : Set Leg} {s : St W} {X : JM W} {c : Jet ℝ}, Path w β n S s t X c → Disjoint S T → Path w β (m + n) (S ∪ T) s u (X * Y) (c * d)
    --> a : Path w β (n + 1) S s t X c  ⊢ Path w β (m + (n + 1)) (S ∪ T) s u (X * Y) (c * d)
    obtain ⟨S1, S2, s', t', X1, K, X2, c1, d, c2, h1, a1, k, i, b, rfl, hS, hc⟩ := a
    --> b✝ : Path w β m T t u Y d✝;  this : 0 ≤ d✝
    --> ih : ∀ {S : Set Leg} {s : St W} {X : JM W} {c : Jet ℝ}, Path w β n S s t X c → Disjoint S T → Path w β (m + n) (S ∪ T) s u (X * Y) (c * d✝)
    --> S1 S2 : Set Leg;  s' t' : St W;  X1 K X2 : JM W;  c1 c2 : Jet ℝ;  h1 : Disjoint S1 S2
    --> a1 : Arc w S1 s s' X1 c1;  k : Cut w s' t' K d;  i : Nice w t' K β;  b : Path w β n S2 t' t X2 c2
    --> hS : S1 ∪ S2 ⊆ S;  hc : c1 * d * c2 ≤ c
    --> ⊢ Path w β (m + (n + 1)) (S ∪ T) s u (X1 * K * X2 * Y) (c * d✝)
    have h := Set.disjoint_union_left.1 (h.mono_left hS)
    --> h : Disjoint S1 T ∧ Disjoint S2 T
    exact ⟨_, _, _, _, _, _, _, _, _, _, h1.union_right h.1, a1, k, i, ih b h.2, by simp, by grw [← hS, Set.union_assoc],
      by grw [← hc]; /-> ⊢ c1 * d * (c2 * d✝) ≤ c1 * d * c2 * d✝ -/ simp⟩

lemma vev_eq (a : Path w β (n + 1) S s s X c) : vev X = 0 := by
  obtain ⟨_, _, _, _, _, _, _, _, _, _, -, a, k, -, b, rfl, -⟩ := a
  --> a : Arc w w✝⁹ s w✝⁷ w✝⁵ w✝²;  k : Cut w w✝⁷ w✝⁶ w✝⁴ w✝¹;  b : Path w β n w✝⁸ w✝⁶ s w✝³ w✝
  --> ⊢ vev (w✝⁵ * w✝⁴ * w✝³) = 0
  have := a.jb.cov; have := k.jb.cov; have := b.arc.jb.cov
  --> this✝¹ : Cov w✝⁵;  this✝ : Cov w✝⁴;  this : Cov w✝³
  cases e : s.left; simp [b.arc.null k.ht e]; /-> e : s.left = true -/ simp [a.null e k.hs.1]

lemma close (a : Path w β 2 S s s X c) : (0 ≤ β → ‖val0 X‖ ≤ 2 * β * c.c) ∧ ValN w S (str X.c) c.c ∧
    ‖dg (wt w) (str X.o)‖ ≤ c.o ∧ ‖dg (wt w) (str X.b)‖ ≤ c.a ∧ ‖dg (wt w) (str X.b)‖ ≤ c.b := by
  obtain ⟨S1, S', s1, t1, X1, K1, _, c1, d1, c', h1, a1, k1, n1,
    ⟨S2, S3, s2, t2, X2, K2, X3, c2, d2, c3, h2, a2, k2, n2, a3, rfl, hS', hc'⟩, rfl, hS, hc⟩ := a
  --> S1 S' : Set Leg;  s1 t1 : St W;  X1 K1 : JM W;  c1 d1 c' : Jet ℝ;  h1 : Disjoint S1 S'
  --> a1 : Arc w S1 s s1 X1 c1;  k1 : Cut w s1 t1 K1 d1;  n1 : Nice w t1 K1 β;  S2 S3 : Set Leg
  --> s2 t2 : St W;  X2 K2 X3 : JM W;  c2 d2 c3 : Jet ℝ;  h2 : Disjoint S2 S3;  a2 : Arc w S2 t1 s2 X2 c2
  --> k2 : Cut w s2 t2 K2 d2;  n2 : Nice w t2 K2 β;  a3 : Path w β 0 S3 t2 s X3 c3;  hS' : S2 ∪ S3 ⊆ S'
  --> hc' : c2 * d2 * c3 ≤ c';  hS : S1 ∪ S' ⊆ S;  hc : c1 * d1 * c' ≤ c
  --> ⊢ (0 ≤ β → ‖val0 (X1 * K1 * (X2 * K2 * X3))‖ ≤ 2 * β * c.c) ∧ ValN w S (str (X1 * K1 * (X2 * K2 * X3)).c) c.c ∧ ‖(dg (wt w)) (str (X1 * K1 * (X2 * K2 * X3)).o)‖ ≤ c.o ∧ ‖(dg (wt w)) (str (X1 * K1 * (X2 * K2 * X3)).b)‖ ≤ c.a ∧ ‖(dg (wt w)) (str (X1 * K1 * (X2 * K2 * X3)).b)‖ ≤ c.b
  have h1 := Set.disjoint_union_right.1 (h1.mono_right hS')
  --> h1 : Disjoint S1 S2 ∧ Disjoint S1 S3
  have a := Arc.mul a3 a1 h1.2.symm
  --> a : Arc w (S3 ∪ S1) t2 s1 (X3 * X1) (c3 * c1)
  have h := h2.symm.union_left h1.1
  --> h : Disjoint (S3 ∪ S1) S2
  have := a1.jb.cov; have := a2.jb.cov; have := a3.arc.jb.cov; have := k1.jb.cov; have := k2.jb.cov; have := a.jb.cov
  --> this✝⁴ : Cov X1;  this✝³ : Cov X2;  this✝² : Cov X3;  this✝¹ : Cov K1;  this✝ : Cov K2
  --> this : Cov (X3 * X1)
  have hc : c3 * c1 * d1 * c2 * d2 ≤ c := by
    have := mul_nonneg a1.jb.nn k1.jb.nn
    --> this : 0 ≤ c1 * d1
    grw [← hc, ← hc']; apply le_of_eq; /-> ⊢ c3 * c1 * d1 * c2 * d2 = c1 * d1 * (c2 * d2 * c3) -/ ring
  have e := Jet.ext_iff.1 (cyc (X1 * K1 * X2 * K2) X3)
  --> e : ((Jet.lmap str) (X1 * K1 * X2 * K2 * X3)).o = ((Jet.lmap str) (X3 * (X1 * K1 * X2 * K2))).o ∧ ((Jet.lmap str) (X1 * K1 * X2 * K2 * X3)).a = ((Jet.lmap str) (X3 * (X1 * K1 * X2 * K2))).a ∧ ((Jet.lmap str) (X1 * K1 * X2 * K2 * X3)).b = ((Jet.lmap str) (X3 * (X1 * K1 * X2 * K2))).b ∧ ((Jet.lmap str) (X1 * K1 * X2 * K2 * X3)).c = ((Jet.lmap str) (X3 * (X1 * K1 * X2 * K2))).c
  simp only [Jet.lmap_apply_o, Jet.lmap_apply_b, Jet.lmap_apply_c, ← mul_assoc] at e ⊢
  --> e : str (X1 * K1 * X2 * K2 * X3).o = str (X3 * X1 * K1 * X2 * K2).o ∧ … = ((Jet.lmap str) (X3 * X1 * K1 * X2 * K2)).a ∧ str (X1 * K1 * X2 * K2 * X3).b = str (X3 * X1 * K1 * X2 * K2).b ∧ str (X1 * K1 * X2 * K2 * X3).c = str (X3 * X1 * K1 * X2 * K2).c
  --> ⊢ (0 ≤ β → ‖val0 (X1 * K1 * X2 * K2 * X3)‖ ≤ 2 * β * c.c) ∧ ValN w S (str (X1 * K1 * X2 * K2 * X3).c) c.c ∧ ‖(dg (wt w)) (str (X1 * K1 * X2 * K2 * X3).o)‖ ≤ c.o ∧ ‖(dg (wt w)) (str (X1 * K1 * X2 * K2 * X3).b)‖ ≤ c.a ∧ ‖(dg (wt w)) (str (X1 * K1 * X2 * K2 * X3).b)‖ ≤ c.b
  rw [show val0 (_ * X3) = val0 (X3 * X1 * K1 * X2 * K2) from congr(ct $(e.2.2.2)), e.1, e.2.2.1, e.2.2.2]
  --> ⊢ (0 ≤ β → ‖val0 (X3 * X1 * K1 * X2 * K2)‖ ≤ 2 * β * c.c) ∧ ValN w S (str (X3 * X1 * K1 * X2 * K2).c) c.c ∧ ‖(dg (wt w)) (str (X3 * X1 * K1 * X2 * K2).o)‖ ≤ c.o ∧ ‖(dg (wt w)) (str (X3 * X1 * K1 * X2 * K2).b)‖ ≤ c.a ∧ ‖(dg (wt w)) (str (X3 * X1 * K1 * X2 * K2).b)‖ ≤ c.b
  generalize X3 * X1 = X, c3 * c1 = c4 at *
  --> c4 : Jet ℝ;  a : Arc w (S3 ∪ S1) t2 s1 X c4;  this : Cov X;  hc : c4 * d1 * c2 * d2 ≤ c
  --> e : str (X1 * K1 * X2 * K2 * X3).o = str (X * K1 * X2 * K2).o ∧ … = ((Jet.lmap str) (X * K1 * X2 * K2)).a ∧ str (X1 * K1 * X2 * K2 * X3).b = str (X * K1 * X2 * K2).b ∧ str (X1 * K1 * X2 * K2 * X3).c = str (X * K1 * X2 * K2).c
  --> ⊢ (0 ≤ β → ‖val0 (X * K1 * X2 * K2)‖ ≤ 2 * β * c.c) ∧ ValN w S (str (X * K1 * X2 * K2).c) c.c ∧ ‖(dg (wt w)) (str (X * K1 * X2 * K2).o)‖ ≤ c.o ∧ ‖(dg (wt w)) (str (X * K1 * X2 * K2).b)‖ ≤ c.a ∧ ‖(dg (wt w)) (str (X * K1 * X2 * K2).b)‖ ≤ c.b
  have cl := a.jb.close h k1 a2.jb k2
  --> cl : JB (Cl w (S3 ∪ S1 ∪ S2) t2) (X * K1 * X2 * K2) (c4 * d1 * c2 * d2)
  obtain ⟨lo, la, lb, hc⟩ := Jet.le_def.1 hc
  --> lo : (c4 * d1 * c2 * d2).o ≤ c.o;  la : (c4 * d1 * c2 * d2).a ≤ c.a;  lb : (c4 * d1 * c2 * d2).b ≤ c.b
  --> hc : (c4 * d1 * c2 * d2).c ≤ c.c
  have {S X c} (a : Cl w S t2 X c) := a.2 1 1 .one; simp only [one_mul] at this
  --> this : ∀ {S : Set Leg} {X : Mat W} {c : ℝ}, Cl w S t2 X c → ‖(dg (wt w)) (str X)‖ ≤ c
  refine ⟨fun _ => ?_, fun Λ Z a b => ?_, (this cl.o).trans lo, (this cl.a).trans la, (this cl.b).trans lb⟩; swap
  --> Λ : 𝒜 →ₗ[ℂ] ℂ;  Z : ℝ;  a : Closed Λ;  b : Du S (wt w) Λ Z
  --> ⊢ ‖Λ ((dg fun l => ↑l.card) (str (X * K1 * X2 * K2).c))‖ ≤ Z * c.c
  · grw [cl.valN Λ Z a ⟨b.1, fun f hf => b.2 f (Sup.mono hf (by grw [← hS, ← hS']; grind))⟩, hc]; /-> ⊢ 0 ≤ Z -/ exact b.1
  --> x✝ : 0 ≤ β  ⊢ ‖val0 (X * K1 * X2 * K2)‖ ≤ 2 * β * c.c
  obtain ⟨p1, E1, _, e1, i1⟩ := n1 ‹_›; obtain ⟨p2, E2, _, e2, i2⟩ := n2 ‹_›
  --> p1 : Bd w ∅ t1 t1 W.P 1;  E1 : Mat W;  left✝¹ : Cov (jc E1);  e1 : Exa w t1 E1 β
  --> i1 : K1 * jc (W.P + E1) = K1;  p2 : Bd w ∅ t2 t2 W.P 1;  E2 : Mat W;  left✝ : Cov (jc E2)
  --> e2 : Exa w t2 E2 β;  i2 : K2 * jc (W.P + E2) = K2
  have b1 := cl.exa e2
  --> b1 : ‖val0 (jc E2 * (X * K1 * X2 * K2))‖ ≤ β * (c4 * d1 * c2 * d2).c
  have b2 := (a2.jb.close (by rwa [Set.empty_union, disjoint_comm]) k2 ((p2.arc rfl).mul a (by simp)).jb k1).exa e1
  --> b2 : ‖val0 (jc E1 * (X2 * K2 * (jc W.P * X) * K1))‖ ≤ β * (c2 * d2 * (1 • 1 * c4) * d1).c
  have z (X Y : JM W) [Cov X] [Cov Y] (a : vev X = 0) (b : vev Y = 0) : val0 (jc W.P * (X * (jc W.P * Y))) = 0 := by
    have (X Y : Mat W) : (X * (W.P * Y)) W.v W.v = X W.v W.v * Y W.v W.v := by
      simp [Matrix.mul_apply, Matrix.single_apply, ite_and]
    have h := Closed.str (Λ := ct.toLinearMap) (fun _ _ => ct_op) (jc W.P * X)
    --> h : ct.toLinearMap (str (jc W.P * X).o) = vev (jc W.P * X) * ct.toLinearMap 1 ∧ ct.toLinearMap (str (jc W.P * X).a) = 0 ∧ ct.toLinearMap (str (jc W.P * X).b) = 0
    simp [vev, str_P] at a b h
    --> a : ct (X.o W.v W.v) = 0;  b : ct (Y.o W.v W.v) = 0
    --> h : ct (X.o W.v W.v) = ct ((W.P * X.o) W.v W.v) ∧ ct (X.a W.v W.v) = 0 ∧ ct (X.b W.v W.v) = 0
    simp [val0, str_P, this, a, b, h.2]
  have sp (X K : JM W) (E) [Cov X] [Cov K] [Cov (jc E)] (h : K * jc (W.P + E) = K) :
      val0 (X * K) = val0 (jc W.P * (X * K)) + val0 (jc E * (X * K)) := by
    rw (occs := [1]) [← h]; rw [← mul_assoc, map_add, val0_comm]; /-> ⊢ val0 ((jc W.P + jc E) * (X * K)) = val0 (jc W.P * (X * K)) + val0 (jc E * (X * K)) -/ simp
  have r := val0_comm (jc W.P * X * K1) (X2 * K2)
  --> r : val0 (jc W.P * X * K1 * (X2 * K2)) = val0 (X2 * K2 * (jc W.P * X * K1))
  have z := z (X2 * K2) (X * K1) (by simp [a2.null k1.ht k2.hs.1]) (by simp [a.null k2.ht k1.hs.1])
  --> z : val0 (jc W.P * (X2 * K2 * (jc W.P * (X * K1)))) = 0
  have r' := sp (X2 * K2 * jc W.P * X) K1 E1 i1
  --> r' : val0 (X2 * K2 * jc W.P * X * K1) = val0 (jc W.P * (X2 * K2 * jc W.P * X * K1)) + val0 (jc E1 * (X2 * K2 * jc W.P * X * K1))
  rw [show c2 * d2 * ((1 : ℝ) • 1 * c4) * d1 = c4 * d1 * c2 * d2 by simp; ring] at b2
  --> b2 : ‖val0 (jc E1 * (X2 * K2 * (jc W.P * X) * K1))‖ ≤ β * (c4 * d1 * c2 * d2).c
  grw [hc] at b1 b2
  --> b1 : ‖val0 (jc E2 * (X * K1 * X2 * K2))‖ ≤ β * c.c
  --> b2 : ‖val0 (jc E1 * (X2 * K2 * (jc W.P * X) * K1))‖ ≤ β * c.c
  rw [sp _ _ _ i2]
  --> ⊢ ‖val0 (jc W.P * (X * K1 * X2 * K2)) + val0 (jc E2 * (X * K1 * X2 * K2))‖ ≤ 2 * β * c.c
  simp only [mul_assoc] at r r' z b1 b2 ⊢
  --> r : val0 (jc W.P * (X * (K1 * (X2 * K2)))) = val0 (X2 * (K2 * (jc W.P * (X * K1))))
  --> r' : val0 (X2 * (K2 * (jc W.P * (X * K1)))) = val0 (jc W.P * (X2 * (K2 * (jc W.P * (X * K1))))) + val0 (jc E1 * (X2 * (K2 * (jc W.P * (X * K1)))))
  --> z : val0 (jc W.P * (X2 * (K2 * (jc W.P * (X * K1))))) = 0
  --> b1 : ‖val0 (jc E2 * (X * (K1 * (X2 * K2))))‖ ≤ β * c.c
  --> b2 : ‖val0 (jc E1 * (X2 * (K2 * (jc W.P * (X * K1)))))‖ ≤ β * c.c
  --> ⊢ ‖val0 (jc W.P * (X * (K1 * (X2 * K2)))) + val0 (jc E2 * (X * (K1 * (X2 * K2))))‖ ≤ 2 * (β * c.c)
  grw [r, r', z, zero_add, norm_add_le, b1, b2]; /-> ⊢ β * c.c + β * c.c ≤ 2 * (β * c.c) -/ linarith
end Path

/-- Combines the instances by a partition of unity. -/
lemma ValN.sum {ι} (I : Finset ι) {w : ι → Leg → ℕ → ℝ} {κ c : ι → ℝ} {g f Λ Z} (cl : Closed Λ) (du : Du S g Λ Z)
    (h : ∀ j ∈ I, 0 ≤ κ j ∧ ValN (w j) S f (c j))
    (hg : ∀ l ≠ 0, (∀ i ∈ l, i ∈ S) → 0 < g l ∧ g l ≤ l.card * ∑ j ∈ I, κ j * |wt (w j) l|) (hf : f ∈ Sup S) :
    ‖Λ f - ct f * Λ 1‖ ≤ Z * ∑ j ∈ I, κ j * c j := by
  let π (j) (l : Multiset Leg) := κ j * |wt (w j) l| / (l.card * ∑ j ∈ I, κ j * |wt (w j) l|)
  have : Λ f - ct f * Λ 1 = ∑ j ∈ I, (Λ ∘ₗ dg (π j)) (𝐍 f) := by
    rw (occs := [1]) [← ct_add_dg f fun _ => rfl, dg_congr hf (w' := fun l => ∑ j ∈ I, π j l * l.card)]
    --> ⊢ Λ (ct f • 1 + (dg fun l => ∑ j ∈ I, π j l * ↑l.card) f) - ct f * Λ 1 = …
    · simp [dg_sum, dg_dg]
    --> ⊢ ∀ (l : Multiset Leg), (∀ i ∈ l, i ∈ S) → (if l = 0 then 0 else 1) = ∑ j ∈ I, π j l * ↑l.card
    intro l hl
    --> l : Multiset Leg;  hl : ∀ i ∈ l, i ∈ S
    split_ifs with e; /-> e : l = 0  ⊢ 0 = ∑ j ∈ I, π j l * ↑l.card -/ simp [e]
    --> e : ¬l = 0  ⊢ 1 = ∑ j ∈ I, π j l * ↑l.card
    simp only [π, ← sum_mul, ← sum_div]
    --> ⊢ 1 = (∑ j ∈ I, κ j * |wt (w j) l|) / (↑l.card * ∑ j ∈ I, κ j * |wt (w j) l|) * ↑l.card
    rw [div_mul_eq_mul_div, mul_comm, div_self ((hg l e hl).1.trans_le (hg l e hl).2).ne']
  grw [this, norm_sum_le, mul_sum]
  --> ⊢ ∑ i ∈ I, ‖(Λ ∘ₗ dg (π i)) ((dg fun l => ↑l.card) f)‖ ≤ ∑ i ∈ I, Z * (κ i * c i)
  gcongr with j hj
  --> j : ι;  hj : j ∈ I  ⊢ ‖(Λ ∘ₗ dg (π j)) ((dg fun l => ↑l.card) f)‖ ≤ Z * (κ j * c j)
  obtain ⟨hκ, h⟩ := h j hj; have := du.1
  --> hκ : 0 ≤ κ j;  h : ValN (w j) S f (c j);  this : 0 ≤ Z
  rw [← mul_assoc]
  --> ⊢ ‖(Λ ∘ₗ dg (π j)) ((dg fun l => ↑l.card) f)‖ ≤ Z * κ j * c j
  refine h _ _ (fun k f => by simp [← op_dg, cl k]) ⟨pos, fun f hf => (du.2 _ (Sup.dg hf)).trans ?_⟩
  --> h✝ : ∀ j ∈ I, 0 ≤ κ j ∧ ValN (w j) S f✝ (c j);  hf✝ : f✝ ∈ Sup S
  --> this✝ : Λ f✝ - ct f✝ * Λ 1 = ∑ j ∈ I, (Λ ∘ₗ dg (π j)) ((dg fun l => ↑l.card) f✝)
  --> h : ValN (w j) S f✝ (c j)  ⊢ Z * ‖(dg g) ((dg (π j)) f)‖ ≤ Z * κ j * ‖(dg (wt (w j))) f‖
  grw [dg_dg, norm_dg_le hf hκ (w' := wt (w j)) fun l hl => ?_, mul_assoc]
  --> l : Multiset Leg;  hl : ∀ i ∈ l, i ∈ S  ⊢ |g l * π j l| ≤ κ j * |wt (w j) l|
  by_cases e : l = 0; /-> e : l = 0 -/ simpa [π, e]
  --> e : ¬l = 0
  obtain ⟨a, b⟩ := hg l e hl; have := a.trans_le b
  --> a : 0 < g l;  b : g l ≤ ↑l.card * ∑ j ∈ I, κ j * |wt (w j) l|
  --> this : 0 < ↑l.card * ∑ j ∈ I, κ j * |wt (w j) l|
  grw [abs_of_nonneg pos, b, mul_div_cancel₀ _ this.ne']

end
end RW
end
section -- T.Cst
skip_all "AddGroupSeminormClass.map_neg_eq_map AddLECancellable.add_tsub_cancel_left AddLECancellable.add_tsub_cancel_right AffineBasis.linear_combination_coord_eq_self AffineBasis.sum_coord_apply_eq_one Algebra.algebraMap_self BooleanRing.mul_add_mul Classical.imp_iff_left_iff Complex.nnnorm_ofNat Complex.norm_ofNat Complex.ofReal_ofNat EmbeddingLike.apply_eq_iff_eq EmbeddingLike.map_eq_one_iff EmbeddingLike.map_eq_zero_iff EuclideanDomain.div_self EuclideanDomain.mod_self EuclideanDomain.zero_div EuclideanDomain.zero_mod Even.add_self Even.all Even.neg_pow Field.mod_eq Fin.val_eq_zero Finset … (20488 more characters)



/-! The corner and its inverse, and traces at zero field. -/
namespace RW
noncomputable section
setup
open Numerics
open scoped Polynomial
open Polynomial (aeval)
variable {o i j h n d d' c M : ℕ}

namespace Enum
variable {cls ps cnt : ℕ → ℕ} {own : ℕ → ℕ → ℕ} (E : Enum cls ps cnt own n)
include E
lemma get (l : i < n) (e : cls i = c) : ps i < cnt c ∧ own c (ps i) = i := by
  have : ps i < cnt c := by simp only [E.1.1, e]; /-> ⊢ Nat.count (fun x => cls x = c) i < Nat.count (fun x => cls x = c) n -/ exact Nat.count_strict_mono e l
  rw [E.1.2 _ _ this, sum_eq_single i] <;> simp [*]; simp +contextual only [E.1.1, e]; /-> ⊢ ∀ b < n, ¬b = i → cls b = c → Nat.count (fun x => cls x = c) b = Nat.count (fun x => cls x = c) i → b = 0 -/ exact fun _ _ n a b => (n (Nat.count_injective a e b)).elim
lemma sum' {R} [AddCommMonoid R] (f : ℕ → R) : ∑ x ∈ range (cnt c), f x = ∑ i ∈ range n, if cls i = c then f (ps i) else 0 := by
  simp +contextual only [E.1.1]; only; induction n; rfl; rw [Nat.count_succ]; /-> a✝ : ∑ x ∈ range (Nat.count (fun x => cls x = c) n✝), f x = ∑ x ∈ range n✝, if cls x = c then f (Nat.count (fun x => cls x = c) x) else 0  ⊢ ∑ x ∈ range (Nat.count (fun x => cls x = c) n✝ + if cls n✝ = c then 1 else 0), f x = ∑ x ∈ range (n✝ + 1), if cls x = c then f (Nat.count (fun x => cls x = c) x) else 0 -/ split <;> simp [*, sum_range_succ]
end Enum

structure Inz (o i j h : ℕ) : Prop where (ho : o < 3) (hi : i < nMu) (hj : j < nMu) (hh : h < nZ o i j)
def kmul (x y : ℕ → ℝ) (o i j h : ℕ) := ∑ n ∈ range (o + 1), ∑ s ∈ range (2 * nTy), ∑ a ∈ range (gN0 n (muTy i) (s / 2)), ∑ b ∈ range (gN0 (o - n) (s / 2) (muTy j)),
  pm1 s * kS o n (muTy i) (s / 2) (muTy j) h a b * ∑ e ∈ range (teCnt s), x (kIx n i (teOwn s e) a) * y (kIx (o - n) (teOwn s e) j b)
lemma Inz.tab (I : Inz o i j h) {f : ℕ → ℝ} {F : Co ℝ} (e : ∀ p, f p = F (kqOwn p % 3) (kqOwn p / 3 % nMu) (kqOwn p / 3 / nMu) (p - kqPos (kqOwn p))) : f (kIx o i j h) = F o i j h := by
  obtain ⟨a, b, c, d⟩ := I; /-> a : o < 3;  b : i < nMu;  c : j < nMu;  d : h < nZ o i j -/ rw [e, kIx.eq, kqRag.own_pos (by nlinarith)] <;> simp [kqSz.eq, ↓divmod a, divmod b, d]

class Sl : Prop where [gen : GenFacts] [idx : IdxFacts] [cst : CstFacts] [rad : RadFacts] [hl : HlFacts]
attribute [instance] Sl.gen Sl.idx
variable [hS : Sl] {X Y X' Y' : JM 𝔅} {f g : ℕ → ℝ} {r s : ℝ}
lemma Inz.inx (I : Inz o i j h) : Inx o i j h := ⟨I.1, I.2, I.3, I.4.trans_le (comps I.1 i j).2.2.1⟩
lemma Inz.symm (I : Inz o i j h) : Inz o j i h := ⟨I.1, I.3, I.2, (comps I.1 i j).2.1 ▸ I.4⟩
lemma Inx.inz (I : Inx o i j h) (l : h < nZ o i j) : Inz o i j h := ⟨I.1, I.2, I.3, l⟩
lemma Inz.vac : Inz 0 0 0 0 ∧ Inz 2 0 0 0 := by constructor <;> constructor <;> simp
lemma nZ_le (l : o < 3) (i j) : nZ o i j ≤ 2 := (hS.cst.small.2 o l _ (muTy_lt i) _ (muTy_lt j)).1
lemma Has.zero (A : Ok d X) (I : Inx o i j h) (l : ¬h < nZ o i j) : cx X o i j h 0 = 0 := A.sup I (by have := I.const; /-> this : lH o i j h = 0 ↔ h < nZ o i j  ⊢ ¬(lH o i j h ≤ 0 ∧ (0 + lH o i j h) % 2 = 0) -/ omega)
lemma Has.con (A : Ok 0 X) (I : Inx o i j h) : crd X o i j h = .C (if h < nZ o i j then cx X o i j h 0 else 0) :=
  (Polynomial.eq_C_of_natDegree_le_zero (A.3 I)).trans (by split <;> simp [A.zero I, *])

lemma cx_mul (A : Ok d X) (B : Ok d' Y) (I : Inz o i j h) : cx (X * Y) o i j h 0 = ∑ n ∈ range 3, ∑ m ∈ range nMu, ∑ a ∈ range (nZ n i m), ∑ b ∈ range (nZ (o - n) m j),
    (-1) ^ muEta m * kS o n (muTy i) (muTy m) (muTy j) h a b * (cx X n i m a 0 * cx Y (o - n) m j b 0) := by
  have {d X o i j c e} (A : Ok d X) (a : o < 3) (b : i < nMu) (l : j < nMu) :
      (cc (crd X) o i c j e).coeff 0 = ∑ h ∈ range (nZ o i j), gW o (muTy i) (muTy j) h (gIx o (muTy i) (muTy j) c e) * cx X o i j h 0 := by
    rw [sum_subset (range_mono (comps a i j).2.2.1) fun _ m n => by rw [A.zero ⟨a, b, l, mem_range.1 m⟩ (mem_range.not.1 n), mul_zero]]; /-> ⊢ (cc (crd X) o i c j e).coeff 0 = ∑ x ∈ range (nH o i j), ↑(gW o (muTy i) (muTy j) x (gIx o (muTy i) (muTy j) c e)) * cx X o i j x 0 -/ simp [cE, toE]
  rw [(A.mul B).eq I.inx]; simp only [cmul, ofE, emul, ofC, Polynomial.finsetSum_coeff, Polynomial.coeff_smul, Polynomial.mul_coeff_zero, smul_sum]
  hoist n hn 3; hoist m hm nMu; simp only [this A hn I.2 hm, this B (Nat.sub_lt_of_lt I.1) hm I.3, sum_mul_sum, smul_sum]; only I
  --> n m : ℕ  ⊢ (long)
  hoist a ha nZ n i m; hoist b hb nZ _ m j; obtain l | l := lt_or_ge o n; /-> a : ℕ;  ha : a < nZ n i m;  b : ℕ;  hb : b < nZ (o - n)m j;  l : o < n  ⊢ (long) -/ simp [kS.eq, tau.eq, l, l.not_ge]
  --> a : ℕ;  ha : a < nZ n i m;  b : ℕ;  hb : b < nZ (o - n)m j;  l : n ≤ o  ⊢ (long)
  simp only [kS.eq, l, ha, hb, I.4, and_true, if_true, Complex.ofReal_sum, mul_sum, sum_mul]; inside _e _h; inside _d _h
  --> _e : ℕ;  _h✝ : _e < nH o i j;  _d : ℕ;  _h : _d < tyCop (muTy m)  ⊢ (long)
  simp only [kTerm.eq, gLink.eq]; split_ifs with e; /-> e : link n (cpU (muTy i) (gCm o (muTy i) (muTy j) _e / 8)) (cpU (muTy m) _d) = 0 ∨ link (o - n) (cpU (muTy m) _d) (cpU (muTy j) (gCm o (muTy i) (muTy j) _e % 8)) = 0  ⊢ (long) -/ obtain e | e := e <;> simp [tau.eq, e]
  --> e : ¬(link n (cpU (muTy i) (gCm o (muTy i) (muTy j) _e / 8)) (cpU (muTy m) _d) = 0 ∨ link (o - n) (cpU (muTy m) _d) (cpU (muTy j) (gCm o (muTy i) (muTy j) _e % 8)) = 0)
  --> ⊢ (long)
  simp; ring

def Is (M : ℕ) (X : JM 𝔅) (f : ℕ → ℝ) := ∀ ⦃o i j h⦄, Inz o i j h → j < M → cx X o i j h 0 = f (kIx o i j h)
lemma Is.mul (a : Is nMu X f) (b : Is M Y g) (A : Ok d X) (B : Ok d' Y) (I : Inz o i j h) (l : j < M) : cx (X * Y) o i j h 0 = kmul f g o i j h := by
  rw [cx_mul A B I, kmul, sum_subset (range_mono I.1) (by simp +contextual [kS.eq, Nat.not_le_of_lt])]; push_cast; inside n hn
  --> n : ℕ;  hn : n < 3  ⊢ (long)
  simp only [teEnum.sum', mul_sum]; hoist m hm nMu; have : teCls m < 2 * nTy ∧ teCls m / 2 = muTy m ∧ teCls m % 2 = muEta m % 2 := by have := muTy_lt m; rw [teCls.eq]; /-> m : ℕ;  hm : m < nMu;  this : muTy m < nTy  ⊢ 2 * muTy m + muEta m % 2 < 2 * nTy ∧ (2 * muTy m + muEta m % 2) / 2 = muTy m ∧ (2 * muTy m + muEta m % 2) % 2 = muEta m % 2 -/ omega
  --> m : ℕ;  hm : m < nMu  ⊢ (long)
  simp [this, teEnum.get hm rfl]; inside _x x; inside _y y
  --> _x : ℕ;  x : _x < nZ n i m;  _y : ℕ;  y : _y < nZ (o - n)m j
  --> ⊢ (-1) ^ muEta m * ↑(kS o n (muTy i) (muTy m) (muTy j) h _x _y) * (cx X n i m _x 0 * cx Y(o - n)m j _y 0) = (-1) ^ teCls m * ↑(kS o n (muTy i) (muTy m) (muTy j) h _x _y) * (↑(f (kIx n i m _x)) * ↑(g (kIx (o - n) m j _y)))
  rw [a ⟨hn, I.2, hm, x⟩ hm, b ⟨Nat.sub_lt_of_lt I.1, hm, I.3, y⟩ l, neg_one_pow_eq_pow_mod_two (teCls m), this.2.2, ← neg_one_pow_eq_pow_mod_two]
def Sm (X : JM 𝔅) (r : ℝ) := ∀ ⦃o i j h⦄, Inz o i j h → ‖cx X o i j h 0‖ ≤ r
lemma Sm.nn (a : Sm X r) : 0 ≤ r := (norm_nonneg _).trans (a Inz.vac.1)
lemma Sm.mul (a : Sm X r) (b : Sm Y s) (A : Ok d X) (B : Ok d' Y) : Sm (X * Y) (1e8 * (r * s)) := fun o i j h I => by
  --> ⊢ ‖cx (X * Y)o i j h 0‖ ≤ 1e8 * (r * s)
  have := a.nn; have := mul_nonneg this b.nn; rw [cx_mul A B I]
  --> this✝ : 0 ≤ r;  this : 0 ≤ r * s
  --> ⊢ ‖∑ n ∈ range 3, ∑ m ∈ range nMu, ∑ a ∈ range (nZ n i m), ∑ b ∈ range (nZ (o - n)m j), (-1) ^ muEta m * ↑(kS o n (muTy i) (muTy m) (muTy j) h a b) * (cx X n i m a 0 * cx Y(o - n)m j b 0)‖ ≤ 1e8 * (r * s)
  have S {f : ℕ → ℂ} {n m : ℕ} {r : ℝ} (l : n ≤ m) (h : ∀ i < n, ‖f i‖ ≤ r / m) (p : 0 ≤ r := by positivity) : ‖∑ i ∈ range n, f i‖ ≤ r := by
    grw [norm_sum_le_of_le _ fun i m => h i (mem_range.1 m)]; simp; /-> ⊢ ↑n * (r / ↑m) ≤ r -/ grw [l, mul_div_left_comm, div_self_le_one, mul_one]
  refine S le_rfl fun n hn => S hS.cst.small.1 fun m hm => S (nZ_le hn ..) fun x hx => ?_; have k := @Nat.sub_lt_of_lt _ n _ I.1; refine S (nZ_le k ..) fun y hy => ?_
  --> n : ℕ;  hn : n < 3;  m : ℕ;  hm : m < nMu;  x : ℕ;  hx : x < nZ n i m;  k : o - n < 3;  y : ℕ
  --> hy : y < nZ (o - n)m j
  --> ⊢ ‖(-1) ^ muEta m * ↑(kS o n (muTy i) (muTy m) (muTy j) h x y) * (cx X n i m x 0 * cx Y(o - n)m j y 0)‖ ≤ 1e8 * (r * s) / ↑3 / ↑2048 / ↑2 / ↑2
  simp; grw [a ⟨hn, I.2, hm, hx⟩, b ⟨k, hm, I.3, hy⟩, (hS.cst.small.2 o I.1 _ (muTy_lt i) _ (muTy_lt j)).2 h I.4 n hn _ (muTy_lt m) x (hx.trans_le (nZ_le hn ..)) y (hy.trans_le (nZ_le k ..))]; /-> ⊢ 1000 * (r * s) ≤ 1e8 * (r * s) / 3 / 2048 / 2 / 2 -/ linarith

lemma ex_con (f : ℕ → ℝ) (z : f (kIx 2 0 0 0) = 0) : ∃ X, Ok 0 X ∧ Num X ∧ hid X = 0 ∧ Is nMu X f := by
  obtain ⟨X, a, b⟩ := Fits.obj (d := 0) (x := fun o i j h => .C (if lH o i j h = 0 then f (kIx o i j h) else 0)) (fun _ _ _ _ _ _ _ => by simp [Polynomial.coeff_C]; omega) (by simp [z])
  --> X : JM 𝔅;  a : Has 0 X fun o i j h => Polynomial.C (if lH o i j h = 0 then ↑(f (kIx o i j h)) else 0)
  --> b : hid X = 0
  have A := a.mdl (n := 0) 1 0 (by simp); have this (f) : mdl 1 0 f = ct f • 1 := by only; simp [mdl]; /-> ⊢ (dil 0) f = ct f • 1 -/ induction f <;> simp [*, add_smul, smul_smul]
  --> A : Has (0 + 0 * 2) ((ap (mdl 1 0)) X) fun o i j h => (Polynomial.C (if lH o i j h = 0 then ↑(f (kIx o i j h)) else 0)).comp (Polynomial.C 0 * Polynomial.X) * (Polynomial.expand ℂ 2) 1
  exact ⟨_, A.ok, ⟨ap_mem a.mem (by only this; mem [y_mem])⟩, by simpa [hid, this] using b, fun _ _ _ _ I _ => by simp [A.eq I.inx, I.inx.const, I.4]⟩
lemma kC_eq (I : Inz o i j h) : kC (kIx o i j h) = kCF o i j h := I.tab kC.eq
lemma ex_C0 : ∃ X, Ok 0 X ∧ Num X ∧ hid X = 0 ∧ Is nMu X kC := ex_con kC (by simp [kC_eq Inz.vac.2, kCF.eq, kOne.eq])
def C₀ := ex_C0.choose
@[simp] lemma C0_eq : Ok 0 C₀ ∧ Num C₀ ∧ hid C₀ = 0 ∧ Is nMu C₀ kC := ex_C0.choose_spec
attribute [irreducible] C₀
instance : Num C₀ := C0_eq.2.1
instance : Cov C₀ := C0_eq.1.cov
@[simp] lemma vev_C0 : vev C₀ = 1 := by simp [C0_eq.1.vac, C0_eq.2.2.2 Inz.vac.1, kC_eq Inz.vac.1, kCF.eq, kOne.eq, hS.gen.vac]
lemma kOne_tr : kEps o i j h * kOne o j i h = kOne o i j h := by simp only [kOne.eq, eq_comm (a := j)]; /-> ⊢ (kEps o i j h * if o = 0 ∧ i = j ∧ h = 0 then pm1 (muEta j) * gScale (gG 0 (muTy j) (muTy j) 0) / iOne (muTy j) else 0) = if o = 0 ∧ i = j ∧ h = 0 then pm1 (muEta i) * gScale (gG 0 (muTy i) (muTy i) 0) / iOne (muTy i) else 0 -/ split <;> simp [*, kEps.eq, hS.idx.vac.2]
lemma Pr.one : Pr 0 1 1 := .of .one .one fun _ _ _ _ _ => by rw [trC, Polynomial.smul_C, Complex.real_smul, ← Complex.ofReal_mul, kOne_tr]
lemma prC : Pr 0 C₀ C₀ := .of C0_eq.1 C0_eq.1 fun o i j h I => by
  --> ⊢ crd C₀ o i j h = trC (crd C₀) o i j h
  rw [trC, C0_eq.1.con I, C0_eq.1.con I.symm, Polynomial.smul_C, (comps I.1 i j).2.1]; split_ifs with l; swap; /-> l : ¬h < nZ o i j  ⊢ Polynomial.C 0 = Polynomial.C (kEps o i j h • 0) -/ simp
  --> l : h < nZ o i j  ⊢ Polynomial.C (cx C₀ o i j h 0) = Polynomial.C (kEps o i j h • cx C₀ o j i h 0)
  have J := I.inz l; rw [C0_eq.2.2.2 J I.3, C0_eq.2.2.2 J.symm I.2, kC_eq J, kC_eq J.symm, Complex.real_smul]; congr 1; norm_cast
  --> J : Inz o i j h  ⊢ kCF o i j h = kEps o i j h * kCF o j i h
  simp [kCF.eq, or_comm, kOne_tr, mul_add, ← mul_assoc, I.eps, add_comm]

lemma ex_Ci : ∃ X, Pr 0 X X ∧ Num X ∧ (C₀ * X = 1 ∧ X * C₀ = 1) ∧ ∀ {o i j h}, Inz o i j h → ‖cx X o i j h 0 - kX (kIx o i j h)‖ ≤ 1e-32 := by
  obtain ⟨A, a, -, -, e⟩ := ex_con kX (by simp only [hS.hl.some]); have N {o i j h} (I : Inz o i j h) := hS.cst.newton i I.2 j I.3 o I.1 h I.4
  --> A : JM 𝔅;  a : Ok 0 A;  e : Is nMu A kX
  --> N : ∀ {o i j h : ℕ}, Inz o i j h → |kX (kIx o i j h)| ≤ 10000000000000.0 ∧ |kOne o i j h - ∑ n ∈ range (o + 1), ∑ s ∈ range (2 * nTy), ∑ a ∈ range (gN0 n (muTy i) (s / 2)), ∑ b ∈ range (gN0 (o - n) (s / 2) (muTy j)), pm1 s * kS o n (muTy i) (s / 2) (muTy j) h a b * ∑ x ∈ range (teCnt s), kC (kIx n i (teOwn s x) a) * kX (kIx (o - n) (teOwn s x) j b)| ≤ 1e-54
  have b := ((prC.1.mul a).add (Pr.one.smul (-1)).1).ok
  --> b : Ok (0 + 0) (C₀ * A + -1 • 1)
  have sa : Sm A 1e13 := fun _ _ _ _ I => by rw [e I I.3, Complex.norm_real]; /-> x✝³ x✝² x✝¹ x✝ : ℕ;  I : Inz x✝³ x✝² x✝¹ x✝  ⊢ ‖kX (kIx x✝³ x✝² x✝¹ x✝)‖ ≤ 1e13 -/ exact (N I).1.trans (by norm_num)
  have sb : Sm (C₀ * A + (-1 : ℂ) • 1) 1e-54 := fun _ _ _ _ I => by
    --> x✝³ x✝² x✝¹ x✝ : ℕ;  I : Inz x✝³ x✝² x✝¹ x✝  ⊢ ‖cx (C₀ * A + -1 • 1)x✝³ x✝² x✝¹ x✝0‖ ≤ 1e-54
    simp [C0_eq.2.2.2.mul e prC.1 a I I.3, Has.one.eq I.inx, ← sub_eq_add_neg]; rw [norm_sub_rev]; norm_cast; /-> ⊢ ‖kOne x✝³ x✝² x✝¹ x✝ - kmul kC kX x✝³ x✝² x✝¹ x✝‖ ≤ 1e-54 -/ exact (N I).2
  have con {Y r} (y : Ok 0 Y) (h : Sm (Y * C₀ * A) r) : Sm Y (2 * r) := by
    only y h sb b; lift r to NNReal using h.nn
    --> r : NNReal;  h : Sm (Y * C₀ * A) ↑r  ⊢ Sm Y (2 * ↑r)
    obtain ⟨s, e⟩ : ∃ s, ∀ t : NNReal, Sm Y t ↔ s ≤ t := ⟨(range 3).sup fun o => (range nMu).sup fun i => (range nMu).sup fun j => (range (nZ o i j)).sup fun h => ‖cx Y o i j h 0‖₊,
      fun t => by simp; /-> t : NNReal  ⊢ Sm Y ↑t ↔ ∀ b < 3, ∀ b_1 < nMu, ∀ b_2 < nMu, ∀ b_3 < nZ b b_1 b_2, ‖cx Y b b_1 b_2 b_3 0‖₊ ≤ t -/ exact ⟨fun h _ a _ b _ c _ d => h ⟨a, b, c, d⟩, fun h _ _ _ _ I => h _ I.1 _ I.2 _ I.3 _ I.4⟩⟩
    have k := (e _).2 le_rfl; suffices Sm Y (r + s / 2) from fun _ _ _ _ I => by linarith [k I, show (s : ℝ) ≤ r + s / 2 from (e (r + s / 2)).1 this]
    --> k : Sm Y ↑s  ⊢ Sm Y (↑r + ↑s / 2)
    intro _ _ _ _ I; have := norm_sub_le_of_le (h I) (k.mul sb y b I); simp [mul_add, mul_assoc] at this; /-> o✝ i✝ j✝ h✝ : ℕ;  I : Inz o✝ i✝ j✝ h✝;  this : ‖cx Y o✝ i✝ j✝ h✝0‖ ≤ ↑r + 1e8 * (↑s * 1e-54)  ⊢ ‖cx Y o✝ i✝ j✝ h✝0‖ ≤ ↑r + ↑s / 2 -/ linarith [s.coe_nonneg]
  have P (p : ℂ[X]) : Pr 0 (aeval C₀ p) (aeval C₀ p) ∧ aeval C₀ p ∈ sp ∅ ∧ (aeval C₀ p).o = aeval C₀.o p := by
    only; induction p using Polynomial.induction_on with
    --> z : ℂ
    --> ⊢ Pr 0 ((aeval C₀) (Polynomial.C z)) ((aeval C₀) (Polynomial.C z)) ∧ (aeval C₀) (Polynomial.C z) ∈ sp ∅ ∧ ((aeval C₀) (Polynomial.C z)).o = (aeval C₀.o) (Polynomial.C z)
    | C z => simp [Algebra.algebraMap_eq_smul_one, Pr.one.smul]
    --> a : Pr 0 ((aeval C₀) p✝) ((aeval C₀) p✝) ∧ (aeval C₀) p✝ ∈ sp ∅ ∧ ((aeval C₀) p✝).o = (aeval C₀.o) p✝
    --> b : Pr 0 ((aeval C₀) q✝) ((aeval C₀) q✝) ∧ (aeval C₀) q✝ ∈ sp ∅ ∧ ((aeval C₀) q✝).o = (aeval C₀.o) q✝
    --> ⊢ Pr 0 ((aeval C₀) (p✝ + q✝)) ((aeval C₀) (p✝ + q✝)) ∧ (aeval C₀) (p✝ + q✝) ∈ sp ∅ ∧ ((aeval C₀) (p✝ + q✝)).o = (aeval C₀.o) (p✝ + q✝)
    | add _ _ a b => simp [a.1.add b.1, add_mem, a, b]
    --> n✝ : ℕ;  a✝ : ℂ
    --> a : Pr 0 ((aeval C₀) (Polynomial.C a✝ * Polynomial.X ^ n✝)) ((aeval C₀) (Polynomial.C a✝ * Polynomial.X ^ n✝)) ∧ (aeval C₀) (Polynomial.C a✝ * Polynomial.X ^ n✝) ∈ sp ∅ ∧ ((aeval C₀) (Polynomial.C a✝ * Polynomial.X ^ n✝)).o = (aeval C₀.o) (Polynomial.C a✝ * Polynomial.X ^ n✝)
    --> ⊢ Pr 0 ((aeval C₀) (Polynomial.C a✝ * Polynomial.X ^ (n✝ + 1))) ((aeval C₀) (Polynomial.C a✝ * Polynomial.X ^ (n✝ + 1))) ∧ (aeval C₀) (Polynomial.C a✝ * Polynomial.X ^ (n✝ + 1)) ∈ sp ∅ ∧ ((aeval C₀) (Polynomial.C a✝ * Polynomial.X ^ (n✝ + 1))).o = (aeval C₀.o) (Polynomial.C a✝ * Polynomial.X ^ (n✝ + 1))
    | monomial _ _ a => rw [pow_succ, ← mul_assoc]; generalize (_ * _ ^ _ : ℂ[X]) = p at *; have := a.1.mul prC; have k := congr(aeval C₀ $(mul_comm .X p)); /-> a : Pr 0 ((aeval C₀) p) ((aeval C₀) p) ∧ (aeval C₀) p ∈ sp ∅ ∧ ((aeval C₀) p).o = (aeval C₀.o) p;  this : Pr (0 + 0) ((aeval C₀) p * C₀) (C₀ * (aeval C₀) p);  k : (aeval C₀) (Polynomial.X * p) = (aeval C₀) (p * Polynomial.X)  ⊢ Pr 0 ((aeval C₀) (p * Polynomial.X)) ((aeval C₀) (p * Polynomial.X)) ∧ (aeval C₀) (p * Polynomial.X) ∈ sp ∅ ∧ ((aeval C₀) (p * Polynomial.X)).o = (aeval C₀.o) (p * Polynomial.X) -/ simp_all [mul_mem]
  have cube {X : JM 𝔅} (h : X.o = 0) : X ^ 3 = 0 := by only h; simp [Jet.ext_iff, pow_succ, h]
  obtain ⟨q, n, z⟩ : ∃ q : ℂ[X], ¬.X ∣ q ∧ Sm (aeval C₀ q) 0 := by
    obtain ⟨N, e⟩ : ∃ N, C₀.o = cm N := ⟨C₀.o.map ct, by ext; /-> i✝ j✝ : 𝔅.V  ⊢ C₀.o i✝ j✝ = cm (Matrix.map C₀.o ⇑ct) i✝ j✝ -/ simp [Sup.empty (C0_eq.2.1.1.1 _ _)]⟩
    obtain ⟨q, h, n⟩ := Polynomial.exists_eq_pow_rootMultiplicity_mul_and_not_dvd _ (N.charpoly_monic.pow 3).ne_zero 0; simp at h n; refine ⟨q, n, ?_⟩
    --> q : ℂ[X]
    --> h : Matrix.charpoly N ^ 3 = Polynomial.X ^ Polynomial.rootMultiplicity 0 (Matrix.charpoly N ^ 3) * q
    --> n : ¬Polynomial.X ∣ q  ⊢ Sm ((aeval C₀) q) 0
    generalize Polynomial.rootMultiplicity (0 : ℂ) _ = k at h
    --> k : ℕ;  h : Matrix.charpoly N ^ 3 = Polynomial.X ^ k * q
    replace h : Sm (aeval C₀ (q * .X ^ k)) 0 := by rw [mul_comm, ← h, map_pow, cube]; simp [Sm]; /-> ⊢ ((aeval C₀) (Matrix.charpoly N)).o = 0 -/ simp [P, e, Polynomial.aeval_algHom_apply, N.aeval_self_charpoly]
    induction k with | zero => simpa using h | succ k ih => exact ih (by simpa using con (r := 0) (P (q * .X ^ k)).1.1 (by simpa [pow_succ, mul_assoc] using h.mul sa (P _).1.1 a))
  replace z := cube <| (P q).1.1.fam.inj (p := 0) (fun p l => by
    --> p : ℕ;  l : p < 6  ⊢ sl.mapMatrix (Jet.part ((aeval C₀) q) p) = 0
    rw [((P q).1.1.congr (y := 0) (fun _ _ _ _ I => by rw [(P q).1.1.con I, eq_comm]; simpa using fun l => z (I.inz l)) le_rfl).2 p l]; ext : 1; simp [bm, slc]) pos
  --> z : (aeval C₀) q ^ 3 = 0
  obtain ⟨p, _, h⟩ := (Polynomial.irreducible_X.coprime_iff_not_dvd.2 n).pow_right (n := 3)
  --> p : ℂ[X];  h : p * Polynomial.X + w✝ * q ^ 3 = 1
  have u := congr(aeval C₀ $h); have v := congr(aeval C₀ $(mul_comm p _ ▸ h)); simp [z] at u v; obtain ⟨y, m, -⟩ := P p; refine ⟨_, y, ⟨m⟩, ⟨v, u⟩, fun I => ?_⟩
  --> u : (aeval C₀) p * C₀ = 1;  v : C₀ * (aeval C₀) p = 1;  y : Pr 0 ((aeval C₀) p) ((aeval C₀) p)
  --> m : (aeval C₀) p ∈ sp ∅;  o✝ i✝ j✝ h✝ : ℕ;  I : Inz o✝ i✝ j✝ h✝
  --> ⊢ ‖cx ((aeval C₀) p)o✝ i✝ j✝ h✝0 - ↑(kX (kIx o✝ i✝ j✝ h✝))‖ ≤ 1e-32
  have := (con y.1 (by rwa [u, one_mul])).mul sb y.1 b I; simp [mul_sub, ← mul_assoc, u, e I I.3, ← sub_eq_add_neg] at this; rw [norm_sub_rev]; /-> this : ‖↑(kX (kIx o✝ i✝ j✝ h✝)) - cx ((aeval C₀) p)o✝ i✝ j✝ h✝0‖ ≤ 1e8 * 2 * 1e13 * 1e-54  ⊢ ‖↑(kX (kIx o✝ i✝ j✝ h✝)) - cx ((aeval C₀) p)o✝ i✝ j✝ h✝0‖ ≤ 1e-32 -/ linarith
def Ci₀ := ex_Ci.choose
lemma Ci_eq : Pr 0 Ci₀ Ci₀ ∧ Num Ci₀ ∧ (C₀ * Ci₀ = 1 ∧ Ci₀ * C₀ = 1) ∧ ∀ {o i j h}, Inz o i j h → ‖cx Ci₀ o i j h 0 - kX (kIx o i j h)‖ ≤ 1e-32 := ex_Ci.choose_spec
attribute [irreducible] Ci₀
instance : Num Ci₀ := Ci_eq.2.1
instance : Cov Ci₀ := Ci_eq.1.1.cov

def kdot (M) (X Y : JM 𝔅) := ∑ i ∈ range nMu, ∑ m ∈ range M, ∑ n ∈ range 3, ∑ a ∈ range (nZ n i m), ∑ b ∈ range (nZ (2 - n) m i), kPair n i m a b * (cx X n i m a 0 * cx Y (2 - n) i m b 0)
lemma Has.val (A : Ok d X) : val0 X = hid X + ∑ i ∈ range nMu, ∑ h ∈ range (nZ 2 i i), (-1) ^ muEta i * kTau (muTy i) h * cx X 2 i i h 0 := by
  have ⟨a, b⟩ := @rho_ok 3 0 _ (by decide); have := @ct_DD _ 3 _ _ a A.cov.even.2.2.2 0; rw [b] at this; norm_num [sub_mul, str_P] at this
  --> a : pm (cm (mRho (↑3 + ↑0))) = cm (mRho (↑3 + ↑0))
  --> b : (D 3) ((D 0) (cm (mRho (↑3 + ↑0)))) = (-1) ^ ↑3 • (1 - 𝔅.P)
  --> this : ct (X.c v0 v0) - ct (str X.c) = -ct (str (cm (mRho 3) * (D 0) ((D 3) X.c)))
  trans hid X + ct (str (cm (mRho 3) * X.part 5)); simp [val0, hid]; /-> ⊢ ct (str X.c) = ct (X.c v0 v0) + ct (str (cm (mRho 3) * (D 0) ((D 3) X.c))) -/ linear_combination -this
  --> ⊢ hid X + ct (str (cm (mRho 3) * Jet.part X 5)) = …
  have this (a b) : ct (X.part 5 a b) = _ := (sl_zero _).symm.trans congr(($(A.2 5 (by simp)) a b).coeff 0)
  --> this : ∀ (a b : 𝔅.V), ct (Jet.part X 5 a b) = ((bm (slc (crd X) 5)) a b).coeff 0
  only A this; apply congrArg; trans ∑ a : BV, (-1) ^ stW (muTy a.i) a.v * (mRho 3 * bm (slc (fun o i j h => cx X o i j h 0) 5)) a a
  --> ⊢ … = ∑ a, (-1) ^ stW (muTy a.i) a.v * (mRho 3 * bm (slc (fun o i j h => cx X o i j h 0) 5)) a a
  · simp [-Jet.part.eq_6, str_eq, Matrix.mul_apply, this, bm, slc]; rfl
  --> ⊢ ∑ a, (-1) ^ stW (muTy a.i) a.v * (mRho 3 * bm (slc (fun o i j h => cx X o i j h 0) 5)) a a = …
  rw [mRho, bd_mul]; simp only [bm, Matrix.of_apply, div_self (stR_pos _).ne', one_smul]; refine (BV.sum fun i v => _ ^ stW (muTy i) v * ∑ u ∈ range (tyDim (muTy i)), (iRho (muTy i) 3 v u * tyDen (muTy i) ^ 2 / rhoDen (muTy i)) • slc _ 5 i u i v).symm.trans ?_
  --> ⊢ ∑ i ∈ range nMu, ∑ v ∈ range (tyDim (muTy i)), (-1) ^ stW (muTy i) v * ∑ u ∈ range (tyDim (muTy i)), (iRho (muTy i) 3 v u * ↑(tyDen (muTy i)) ^ 2 / rhoDen (muTy i)) • slc (fun o i j h => cx X o i j h 0) 5 i u i v = …
  inside i l; rw [sum_subset (range_mono (comps (by simp) i i).2.2.1) (by simp +contextual [kTau.eq])]; simp [slc, mul_sum, pOrd.eq]; hoist h k nH 2 i i
  --> i : ℕ;  l : i < nMu;  h : ℕ;  k : h < nH 2i i
  --> ⊢ ∑ x ∈ range (tyDim (muTy i)), ∑ x_1 ∈ range (tyDim (muTy i)), (-1) ^ stW (muTy i) x * (↑(iRho (muTy i) 3 x x_1) * ↑(tyDen (muTy i)) ^ 2 / ↑(rhoDen (muTy i)) * ((-1) ^ muEta i / ↑(gScale (gG 2 (muTy i) (muTy i) h)) * ↑(iSlice 5 (muTy i) (muTy i) h x_1 x) * cx X 2i i h 0)) = …
  rw [kTau.eq]; split; /-> h✝ : h ≥ nZ 2i i  ⊢ … = (-1) ^ muEta i * ↑0 * cx X 2i i h 0 -/ simp [A.zero ⟨by simp, l, l, k⟩ (by omega)]
  --> h✝ : ¬h ≥ nZ 2i i
  --> ⊢ … = (-1) ^ muEta i * ↑((∑ v ∈ range (tyDim (muTy i)), ∑ w ∈ range (tyDim (muTy i)), pm1 (stW (muTy i) v) * iRho (muTy i) 3 v w * iSlice 5 (muTy i) (muTy i) h w v) * ↑(tyDen (muTy i) ^ 2) / rhoDen (muTy i) / gScale (gG 2 (muTy i) (muTy i) h)) * cx X 2i i h 0
  simp [sum_div, sum_mul, mul_sum]; inside _v _h; inside _w _h; ring
lemma val_mul (A : Ok d X) (B : Pr d' Y Y') : val0 (X * Y') = hid (X * Y') + kdot nMu X Y := by
  rw [(A.mul B.2).ok.val]; apply congrArg; inside i l; have this (h k) := cx_mul A B.2.ok (o := 2) (h := h) ⟨by simp, l, l, k⟩
  --> i : ℕ;  l : i < nMu
  --> this : ∀ h < nZ 2i i, cx (X * Y')2i i h 0 = ∑ n ∈ range 3, ∑ m ∈ range nMu, ∑ a ∈ range (nZ n i m), ∑ b ∈ range (nZ (2 - n)m i), (-1) ^ muEta m * ↑(kS 2 n (muTy i) (muTy m) (muTy i) h a b) * (cx X n i m a 0 * cx Y'(2 - n)m i b 0)
  --> ⊢ ∑ h ∈ range (nZ 2i i), (-1) ^ muEta i * ↑(kTau (muTy i) h) * cx (X * Y')2i i h 0 = ∑ m ∈ range nMu, ∑ n ∈ range 3, ∑ a ∈ range (nZ n i m), ∑ b ∈ range (nZ (2 - n)m i), ↑(kPair n i m a b) * (cx X n i m a 0 * cx Y(2 - n)i m b 0)
  rsimp only [this, mul_sum]; hoist m hm nMu; hoist n _h 3; hoist _a _h nZ n i m; hoist b hb nZ _ m i
  --> m : ℕ;  hm : m < nMu;  n : ℕ;  _h✝ : n < 3;  _a : ℕ;  _h : _a < nZ n i m;  b : ℕ
  --> hb : b < nZ (2 - n)m i
  --> ⊢ ∑ x ∈ range (nZ 2i i), (-1) ^ muEta i * ↑(kTau (muTy i) x) * ((-1) ^ muEta m * ↑(kS 2 n (muTy i) (muTy m) (muTy i) x _a b) * (cx X n i m _a 0 * cx Y'(2 - n)m i b 0)) = ↑(kPair n i m _a b) * (cx X n i m _a 0 * cx Y(2 - n)i m b 0)
  simp [B.2.eq (Inz.inx ⟨by omega, hm, l, hb⟩), trC, kPair.eq, mul_sum, sum_mul]; inside _x _h; /-> _x : ℕ;  _h : _x < nZ 2i i  ⊢ (-1) ^ muEta i * ↑(kTau (muTy i) _x) * ((-1) ^ muEta m * ↑(kS 2 n (muTy i) (muTy m) (muTy i) _x _a b) * (cx X n i m _a 0 * (↑(kEps (2 - n) m i b) * cx Y(2 - n)i m b 0))) = ↑(kEps (2 - n) m i b) * (-1) ^ (muEta i + muEta m) * (↑(kTau (muTy i) _x) * ↑(kS 2 n (muTy i) (muTy m) (muTy i) _x _a b)) * … -/ ring
lemma hid_mul (A : Pr d X X') (B : Pr d' Y Y') (e : vev X = 1 ∧ vev Y' = 1 := by simp) : hid (Y' * X) = hid X + hid Y' + kdot 1 X Y := by
  have := A.1.cov; have := B.2.cov; trans val0 (X * jc 𝔅.P * Y')
  --> this✝ : Cov X;  this : Cov Y'  ⊢ hid (Y' * X) = val0 (X * jc 𝔅.P * Y')
  · rw [mul_assoc]; refine .trans ?_ congr(ct $(cyc (jc 𝔅.P * Y') X).c); /-> ⊢ hid (Y' * X) = ct ((Jet.lmap str) (jc 𝔅.P * Y' * X)).c -/ simp [hid, mul_assoc, add_mul, str_P]
  --> this✝ : Cov X;  this : Cov Y'  ⊢ val0 (X * jc 𝔅.P * Y') = hid X + hid Y' + kdot 1 X Y
  rw [val_mul A.1.mask.ok B]; congr 1
  --> ⊢ hid (X * jc 𝔅.P * Y') = hid X + hid Y'
  · have this (p l) := (mem_ch.1 (A.1.wgt p l v0 v0)).2 0; simp [all6, mw, wgt, pW.eq, cf_eq, raw, vev] at this e
    --> e : ct (X.o v0 v0) = 1 ∧ ct (Y'.o v0 v0) = 1
    --> this : ct (X.a v0 v0) = 0 ∧ ct (X.b v0 v0) = 0 ∧ ct (Jet.vec X Cp.c v0 v0) = 0 ∧ ct (Jet.vec X Cp.d v0 v0) = 0
    simp [hid, Matrix.mul_apply, Matrix.single_apply, ite_and, this, e, add_comm]
  --> ⊢ kdot nMu (X * jc 𝔅.P) Y = kdot 1 X Y
  inside i l; rw [sum_range_one, sum_eq_single 0]; rotate_right; /-> i : ℕ;  l : i < nMu  ⊢ 0 ∉ range nMu → ∑ n ∈ range 3, ∑ a ∈ range (nZ n i 0), ∑ b ∈ range (nZ (2 - n)0i), ↑(kPair n i 0 a b) * (cx (X * jc 𝔅.P)n i 0a 0 * cx Y(2 - n)i 0 b 0) = 0 -/ simp
  --> i : ℕ;  l : i < nMu
  --> ⊢ ∑ n ∈ range 3, ∑ a ∈ range (nZ n i 0), ∑ b ∈ range (nZ (2 - n)0i), ↑(kPair n i 0 a b) * (cx (X * jc 𝔅.P)n i 0a 0 * cx Y(2 - n)i 0 b 0) = ∑ n ∈ range 3, ∑ a ∈ range (nZ n i 0), ∑ b ∈ range (nZ (2 - n)0i), ↑(kPair n i 0 a b) * (cx X n i 0a 0 * cx Y(2 - n)i 0 b 0)
  all_goals have {n m a} (x y z) := A.1.mask.eq (@Inz.inx n i m a _ ⟨x, l, y, z⟩); intros; have k := nMu_pos; rsimp [*, -muTy_zero]

end
end RW
end
section -- T.Ker
skip_all "AddLECancellable.add_add_tsub_cancel AddLECancellable.add_tsub_cancel_left AddLECancellable.add_tsub_cancel_right BooleanRing.mul_add_mul EuclideanDomain.div_self EuclideanDomain.mod_self EuclideanDomain.zero_div Even.all Field.mod_eq Finset.sum_boole Finset.sum_const_zero Finset.sum_dite_eq Finset.sum_dite_eq' Finset.sum_dite_irrel Finset.sum_ite_eq Finset.sum_ite_eq' Finset.sum_ite_irrel Finset.sum_ite_mem Finset.sum_neg_distrib Finset.sum_pi_single FunLike.intCast_eq_zsmul_one FunLike.natCast_eq_nsmul_one GroupWithZero.dvd_iff Int.add_emod_left Int.add_emod_right Int.cast_ofNat_In … (11851 more characters)

/-! The fixed-point dot products. -/
namespace RW
noncomputable section
setup
open Numerics

def cloop (cap n : ℕ) (f : ℕ → ℕ) := if cap = 1 then if n > 0 then f 0 else 0 else if cap = 7 then ∑ e ∈ range (n % 8), f e
  else if cap = 49 then ∑ k ∈ range ((n + 6) / 7 % 8), ∑ e ∈ range (min (n - 7 * k) 7 % 8), f (7 * k + e) else ∑ e ∈ range n, f e

variable {cap n x y u v c k : ℕ} {f g : ℕ → ℕ}
lemma sum_chunks {M} [AddCommMonoid M] (f : ℕ → M) (r n) : ∑ e ∈ range (r * n), f e = ∑ k ∈ range n, ∑ e ∈ range r, f (r * k + e) := by
  induction n <;> simp [mul_add, sum_range_add, *]

lemma cloop_eq (h : n ≤ cap) : cloop cap n f = ∑ e ∈ range n, f e := by
  have this (m) : ∑ k ∈ range m, ∑ e ∈ range (min (n - 7 * k) 7 % 8), f (7 * k + e) = ∑ e ∈ range (min n (7 * m)), f e := by
    induction m with
    --> ⊢ ∑ k ∈ range 0, ∑ e ∈ range (min (n - 7 * k) 7 % 8), f (7 * k + e) = ∑ e ∈ range (min n (7 * 0)), f e
    | zero => simp
    | succ m ih =>
      --> ih : ∑ k ∈ range m, ∑ e ∈ range (min (n - 7 * k) 7 % 8), f (7 * k + e) = ∑ e ∈ range (min n (7 * m)), f e
      --> ⊢ ∑ k ∈ range (m + 1), … = ∑ e ∈ range (min n (7 * (m + 1))), f e
      rw [sum_range_succ, ih, show min n (7 * (m + 1)) = min n (7 * m) + min (n - 7 * m) 7 % 8 by omega, sum_range_add]
      --> ⊢ ∑ e ∈ range (min n (7 * m)), f e + ∑ e ∈ range (min (n - 7 * m) 7 % 8), f (7 * m + e) = ∑ x ∈ range (min n (7 * m)), f x + ∑ x ∈ range (min (n - 7 * m) 7 % 8), f (min n (7 * m) + x)
      congr! 3; /-> a✝ : x✝ ∈ range (min (n - 7 * m) 7 % 8)  ⊢ 7 * m + x✝ = min n (7 * m) + x✝ -/ grind
  unfold cloop; /-> ⊢ (if cap = 1 then if n > 0 then f 0 else 0 else if cap = 7 then ∑ e ∈ range (n % 8), f e else if cap = 49 then ∑ k ∈ range ((n + 6) / 7 % 8), ∑ e ∈ range (min (n - 7 * k) 7 % 8), f (7 * k + e) else ∑ e ∈ range n, f e) = ∑ e ∈ range n, f e -/ split_ifs <;> first | rfl | (try rw [this]); (congr 2; omega) | simp [show n = 0 by omega] | simp [show n = 1 by omega]

def sw (w : ℕ) : ℝ := w - 2 ^ 59
def wdist (w : ℕ) := let t := (max w (2 ^ 59) - min w (2 ^ 59)) / 2 ^ 24 + 1; if t < 2 ^ 35 then t else 2 ^ 58
def Rng (w : ℕ) := 2 ^ 24 < w ∧ w < 2 ^ 60 - 2 ^ 24

lemma rng_of (h : wdist x < 2 ^ 58) : Rng x := by simp [wdist, Rng] at *; /-> h : (if (max x 576460752303423488 - min x 576460752303423488) / 16777216 + 1 < 34359738368 then (max x 576460752303423488 - min x 576460752303423488) / 16777216 + 1 else 288230376151711744) < 288230376151711744  ⊢ 16777216 < x ∧ x < 1152921504590069760 -/ split at h <;> omega
lemma Rng.le (h : Rng x) : |sw x| + 1 ≤ 2 ^ 24 * wdist x ∧ wdist x < 2 ^ 35 := by
  have : |(x - 2 ^ 59 : ℤ)| + 1 ≤ 2 ^ 24 * wdist x ∧ wdist x < 2 ^ 35 := by simp [wdist, Rng, abs_lt] at *; /-> h : 16777216 < x ∧ x < 1152921504590069760  ⊢ (long) -/ split <;> omega
  unfold sw; /-> ⊢ |↑x - 2 ^ 59| + 1 ≤ 2 ^ 24 * ↑(wdist x) ∧ wdist x < 2 ^ 35 -/ exact_mod_cast this

def hiMul (x y : ℕ) := x / 2 ^ 32 * (y / 2 ^ 32) + (x / 2 ^ 32 * (y % 2 ^ 32) + x % 2 ^ 32 * (y / 2 ^ 32)) / 2 ^ 32 + 2 ^ 55 - (x + y) / 32

lemma halves (x y : ℕ) : x % 2 ^ 32 * (y % 2 ^ 32) < 2 ^ 32 * 2 ^ 32 ∧
    x * y = 2 ^ 64 * (x / 2 ^ 32 * (y / 2 ^ 32)) + 2 ^ 32 * (x / 2 ^ 32 * (y % 2 ^ 32) + x % 2 ^ 32 * (y / 2 ^ 32)) + x % 2 ^ 32 * (y % 2 ^ 32) :=
  ⟨by apply Nat.mul_lt_mul'' <;> omega, by linear_combination congr($(x.div_add_mod (2 ^ 32)) * $(y.div_add_mod (2 ^ 32))).symm⟩

lemma hiMul_eq (a : Rng x) (b : Rng y) : 2 ^ 64 * hiMul x y + 2 ^ 59 * (x + y) + x % 2 ^ 32 * (y % 2 ^ 32) +
    2 ^ 32 * ((x / 2 ^ 32 * (y % 2 ^ 32) + x % 2 ^ 32 * (y / 2 ^ 32)) % 2 ^ 32) = x * y + 2 ^ 119 + 2 ^ 59 * ((x + y) % 32) := by
  have : 2 ^ 59 * (x + y) + 2 ^ 70 ≤ x * y + 2 ^ 119 := by obtain ⟨a, c⟩ := a; obtain ⟨b, d⟩ := b; simp at c d; /-> a : 2 ^ 24 < x;  c : x < 1152921504590069760;  b : 2 ^ 24 < y;  d : y < 1152921504590069760 -/ nlinarith
  have := halves x y; unfold hiMul; /-> this : x % 2 ^ 32 * (y % 2 ^ 32) < 2 ^ 32 * 2 ^ 32 ∧ x * y = 2 ^ 64 * (x / 2 ^ 32 * (y / 2 ^ 32)) + 2 ^ 32 * (x / 2 ^ 32 * (y % 2 ^ 32) + x % 2 ^ 32 * (y / 2 ^ 32)) + x % 2 ^ 32 * (y % 2 ^ 32)  ⊢ 2 ^ 64 * (x / 2 ^ 32 * (y / 2 ^ 32) + … / 2 ^ 32 + 2 ^ 55 - (x + y) / 32) + 2 ^ 59 * (x + y) + x % 2 ^ 32 * (y % 2 ^ 32) + 2 ^ 32 * ((x / 2 ^ 32 * (y % 2 ^ 32) + x % 2 ^ 32 * (y / 2 ^ 32)) % 2 ^ 32) = … -/ omega

lemma hiMul_le (a : Rng x) (b : Rng y) : |2 ^ 64 * (hiMul x y - 2 ^ 54 : ℝ) - sw x * sw y| ≤ 2 ^ 65 := by
  have : 2 ^ 64 * hiMul x y + 2 ^ 59 * (x + y) ≤ x * y + 2 ^ 119 + 2 ^ 65 ∧ x * y + 2 ^ 119 ≤ 2 ^ 64 * hiMul x y + 2 ^ 59 * (x + y) + 2 ^ 65 := by
    have := hiMul_eq a b; have := (halves x y).1; /-> this✝ : 2 ^ 64 * hiMul x y + 2 ^ 59 * (x + y) + x % 2 ^ 32 * (y % 2 ^ 32) + 2 ^ 32 * ((x / 2 ^ 32 * (y % 2 ^ 32) + x % 2 ^ 32 * (y / 2 ^ 32)) % 2 ^ 32) = x * y + 2 ^ 119 + 2 ^ 59 * ((x + y) % 32);  this : x % 2 ^ 32 * (y % 2 ^ 32) < 2 ^ 32 * 2 ^ 32 -/ omega
  rify at this; unfold sw; rw [abs_le]; /-> this : 2 ^ 64 * ↑(hiMul x y) + 2 ^ 59 * (↑x + ↑y) ≤ ↑x * ↑y + 2 ^ 119 + 2 ^ 65 ∧ ↑x * ↑y + 2 ^ 119 ≤ 2 ^ 64 * ↑(hiMul x y) + 2 ^ 59 * (↑x + ↑y) + 2 ^ 65  ⊢ -2 ^ 65 ≤ 2 ^ 64 * (↑(hiMul x y) - 2 ^ 54) - (↑x - 2 ^ 59) * (↑y - 2 ^ 59) ∧ 2 ^ 64 * (↑(hiMul x y) - 2 ^ 54) - (↑x - 2 ^ 59) * (↑y - 2 ^ 59) ≤ 2 ^ 65 -/ constructor <;> linarith

lemma lowMul_le (a : Rng x) (b : Rng y) (hu : u < 2 ^ 40) (hv : v < 2 ^ 40) : lowMul x u y v ≤ 2 ^ 43 ∧
    |2 ^ 64 * (hiMul x y - 2 ^ 54 : ℝ) + 2 ^ 24 * (lowMul x u y v - 2 ^ 42) - (sw x + u / 2 ^ 40) * (sw y + v / 2 ^ 40)| ≤ 2 ^ 27 := by
  have h := hiMul_eq a b; have h1 := hiMul_le (y := v + 2 ^ 59) a (by unfold Rng; omega); have h2 := hiMul_le (x := u + 2 ^ 59) (by unfold Rng; omega) b
  --> h : 2 ^ 64 * hiMul x y + 2 ^ 59 * (x + y) + x % 2 ^ 32 * (y % 2 ^ 32) + 2 ^ 32 * ((x / 2 ^ 32 * (y % 2 ^ 32) + x % 2 ^ 32 * (y / 2 ^ 32)) % 2 ^ 32) = x * y + 2 ^ 119 + 2 ^ 59 * ((x + y) % 32)
  --> h1 : |2 ^ 64 * (↑(hiMul x (v + 2 ^ 59)) - 2 ^ 54) - sw x * sw (v + 2 ^ 59)| ≤ 2 ^ 65
  --> h2 : |2 ^ 64 * (↑(hiMul (u + 2 ^ 59) y) - 2 ^ 54) - sw (u + 2 ^ 59) * sw y| ≤ 2 ^ 65
  have h3 := (halves x y).1; have h4 := (x + y).mod_lt (y := 32) (by simp)
  --> h3 : x % 2 ^ 32 * (y % 2 ^ 32) < 2 ^ 32 * 2 ^ 32;  h4 : (x + y) % 32 < 32
  have h5 : x * v ≤ 2 ^ 60 * v ∧ y * u ≤ 2 ^ 60 * u ∧ u * v < 2 ^ 40 * 2 ^ 40 := by and_intros <;> gcongr <;> grind [Rng]
  have e : lowMul x u y v = (x / 2 ^ 32 * (y % 2 ^ 32) + x % 2 ^ 32 * (y / 2 ^ 32)) % 2 ^ 32 * 256 + x % 2 ^ 32 * (y % 2 ^ 32) / 2 ^ 24 +
    hiMul x (v + 2 ^ 59) + hiMul (u + 2 ^ 59) y - (2 ^ 55 - 2 ^ 42 + (x + y) % 32 * 2 ^ 35) := by simp [lowMul.eq, hiMul]
  have h6 := (x / 2 ^ 32 * (y % 2 ^ 32) + x % 2 ^ 32 * (y / 2 ^ 32)).mod_lt (y := 2 ^ 32) (by simp)
  --> h6 : (x / 2 ^ 32 * (y % 2 ^ 32) + x % 2 ^ 32 * (y / 2 ^ 32)) % 2 ^ 32 < 2 ^ 32
  generalize (_ + _) % 2 ^ 32 = m, x % 2 ^ 32 * (y % 2 ^ 32) = l, (x + y) % 32 = r, hiMul x (v + _) = p, hiMul (u + _) y = q at *
  --> m l r p q : ℕ
  --> h : 2 ^ 64 * hiMul x y + 2 ^ 59 * (x + y) + l + 2 ^ 32 * m = x * y + 2 ^ 119 + 2 ^ 59 * r
  --> h1 : |2 ^ 64 * (↑p - 2 ^ 54) - sw x * sw (v + 2 ^ 59)| ≤ 2 ^ 65
  --> h2 : |2 ^ 64 * (↑q - 2 ^ 54) - sw (u + 2 ^ 59) * sw y| ≤ 2 ^ 65;  h3 : l < 2 ^ 32 * 2 ^ 32
  --> h4 : r < 32;  e : lowMul x u y v = m * 256 + l / 2 ^ 24 + p + q - (2 ^ 55 - 2 ^ 42 + r * 2 ^ 35)
  --> h6 : m < 2 ^ 32
  have h7 : 2 ^ 24 * (l / 2 ^ 24) ≤ l ∧ l ≤ 2 ^ 24 * (l / 2 ^ 24 + 1) ∧ 0 ≤ m ∧ 0 ≤ l ∧ 0 ≤ r ∧ 0 ≤ x * v ∧ 0 ≤ y * u ∧ 0 ≤ u * v := by only; omega
  generalize l / _ = l' at *; simp only [abs_le, sw, Nat.reducePow, Nat.reduceSub] at *; rify at h h1 h2 h3 h4 h5 h6 h7 hu hv
  --> l' : ℕ;  e : lowMul x u y v = m * 256 + l' + p + q - (36024398972452864 + r * 34359738368)
  --> h : 18446744073709551616 * ↑(hiMul x y) + 576460752303423488 * (↑x + ↑y) + ↑l + 4294967296 * ↑m = ↑x * ↑y + 664613997892457936451903530140172288 + 576460752303423488 * ↑r
  --> h1 : -2 ^ 65 ≤ 2 ^ 64 * (↑p - 2 ^ 54) - (↑x - 2 ^ 59) * (↑v + 576460752303423488 - 2 ^ 59) ∧ 2 ^ 64 * (↑p - 2 ^ 54) - (↑x - 2 ^ 59) * (↑v + 576460752303423488 - 2 ^ 59) ≤ 2 ^ 65
  --> h2 : -2 ^ 65 ≤ 2 ^ 64 * (↑q - 2 ^ 54) - (↑u + 576460752303423488 - 2 ^ 59) * (↑y - 2 ^ 59) ∧ 2 ^ 64 * (↑q - 2 ^ 54) - (↑u + 576460752303423488 - 2 ^ 59) * (↑y - 2 ^ 59) ≤ 2 ^ 65
  --> h3 : ↑l < 4294967296 * 4294967296;  h4 : ↑r < 32
  --> h5 : ↑x * ↑v ≤ 1152921504606846976 * ↑v ∧ ↑y * ↑u ≤ 1152921504606846976 * ↑u ∧ ↑u * ↑v < 1099511627776 * 1099511627776
  --> h6 : ↑m < 4294967296
  --> h7 : 16777216 * ↑l' ≤ ↑l ∧ ↑l ≤ 16777216 * (↑l' + 1) ∧ 0 ≤ ↑m ∧ 0 ≤ ↑l ∧ 0 ≤ ↑r ∧ 0 ≤ ↑x * ↑v ∧ 0 ≤ ↑y * ↑u ∧ 0 ≤ ↑u * ↑v
  --> hu : ↑u < 1099511627776;  hv : ↑v < 1099511627776
  --> ⊢ lowMul x u y v ≤ 8796093022208 ∧ -2 ^ 27 ≤ … - (↑x - 2 ^ 59 + ↑u / 2 ^ 40) * (↑y - 2 ^ 59 + ↑v / 2 ^ 40) ∧ 2 ^ 64 * (↑(hiMul x y) - 2 ^ 54) + 2 ^ 24 * (↑(lowMul x u y v) - 2 ^ 42) - (↑x - 2 ^ 59 + ↑u / 2 ^ 40) * (↑y - 2 ^ 59 + ↑v / 2 ^ 40) ≤ 2 ^ 27
  rw [e, Nat.cast_sub, Nat.sub_le_iff_le_add] <;> and_intros <;> rify <;> linarith only [h, h1, h2, h3, h4, h5, h6, h7, hu, hv]

def pairs (s : ℕ → ℕ) := let u (j k) := s j / 2 ^ 32 * (s k % 2 ^ 32) + s j % 2 ^ 32 * (s k / 2 ^ 32); let v (j k) := s j / 2 ^ 32 * (s k / 2 ^ 32)
  (v 0 1 + v 2 3 + (v 4 5 + v 6 7) + (u 0 1 + u 2 3 + (u 4 5 + u 6 7)) / 2 ^ 32) / 16

lemma pairs_le (s : ℕ → ℕ) : let t : ℝ := s 0 * s 1 + s 2 * s 3 + s 4 * s 5 + s 6 * s 7; 2 ^ 68 * pairs s ≤ t ∧ t ≤ 2 ^ 68 * pairs s + 21 * 2 ^ 64 := by
  have h (j k) := halves (s j) (s k); have := h 0 1; have := h 2 3; have := h 4 5; have := h 6 7
  --> h : ∀ (j k : ℕ), s j % 2 ^ 32 * (s k % 2 ^ 32) < 2 ^ 32 * 2 ^ 32 ∧ s j * s k = 2 ^ 64 * (s j / 2 ^ 32 * (s k / 2 ^ 32)) + 2 ^ 32 * (s j / 2 ^ 32 * (s k % 2 ^ 32) + s j % 2 ^ 32 * (s k / 2 ^ 32)) + s j % 2 ^ 32 * (s k % 2 ^ 32)
  --> this✝² : s 0 % 2 ^ 32 * (s 1 % 2 ^ 32) < 2 ^ 32 * 2 ^ 32 ∧ s 0 * s 1 = 2 ^ 64 * (s 0 / 2 ^ 32 * (s 1 / 2 ^ 32)) + 2 ^ 32 * (s 0 / 2 ^ 32 * (s 1 % 2 ^ 32) + s 0 % 2 ^ 32 * (s 1 / 2 ^ 32)) + s 0 % 2 ^ 32 * (s 1 % 2 ^ 32)
  --> this✝¹ : s 2 % 2 ^ 32 * (s 3 % 2 ^ 32) < 2 ^ 32 * 2 ^ 32 ∧ s 2 * s 3 = 2 ^ 64 * (s 2 / 2 ^ 32 * (s 3 / 2 ^ 32)) + 2 ^ 32 * (s 2 / 2 ^ 32 * (s 3 % 2 ^ 32) + s 2 % 2 ^ 32 * (s 3 / 2 ^ 32)) + s 2 % 2 ^ 32 * (s 3 % 2 ^ 32)
  --> this✝ : s 4 % 2 ^ 32 * (s 5 % 2 ^ 32) < 2 ^ 32 * 2 ^ 32 ∧ s 4 * s 5 = 2 ^ 64 * (s 4 / 2 ^ 32 * (s 5 / 2 ^ 32)) + 2 ^ 32 * (s 4 / 2 ^ 32 * (s 5 % 2 ^ 32) + s 4 % 2 ^ 32 * (s 5 / 2 ^ 32)) + s 4 % 2 ^ 32 * (s 5 % 2 ^ 32)
  --> this : s 6 % 2 ^ 32 * (s 7 % 2 ^ 32) < 2 ^ 32 * 2 ^ 32 ∧ s 6 * s 7 = 2 ^ 64 * (s 6 / 2 ^ 32 * (s 7 / 2 ^ 32)) + 2 ^ 32 * (s 6 / 2 ^ 32 * (s 7 % 2 ^ 32) + s 6 % 2 ^ 32 * (s 7 / 2 ^ 32)) + s 6 % 2 ^ 32 * (s 7 % 2 ^ 32)
  dsimp only; norm_cast; simp only [pairs]; omega

def IsCor (f g : ℕ → ℕ) := ∀ e, g e = if e = 0 then 0 else (g (e - 1) + pairs (fun k => f ((e - 1) * 8 + 7 - k) + 2 ^ 59) + (2 ^ 62 - 2 ^ 53)) % 2 ^ 62

lemma IsCor.add (h : IsCor f g) (p n) : (g (p + n) + n * 2 ^ 53) % 2 ^ 62 = (g p + ∑ e ∈ range n, pairs fun k => f ((p + e) * 8 + 7 - k) + 2 ^ 59) % 2 ^ 62 := by
  induction n with
  --> ⊢ (g (p + 0) + 0 * 2 ^ 53) % 2 ^ 62 = (g p + ∑ e ∈ range 0, …) % 2 ^ 62
  | zero => simp
  --> ih : (g (p + n) + n * 2 ^ 53) % 2 ^ 62 = (g p + ∑ e ∈ range n, pairs fun k => f ((p + e) * 8 + 7 - k) + 2 ^ 59) % 2 ^ 62
  --> ⊢ (g (p + (n + 1)) + (n + 1) * 2 ^ 53) % 2 ^ 62 = (g p + ∑ e ∈ range (n + 1), …) % 2 ^ 62
  | succ n ih => rw [← add_assoc, h, sum_range_succ, if_neg (by simp), Nat.add_sub_cancel]; /-> ⊢ (((g (p + n) + pairs fun k => f ((p + n) * 8 + 7 - k) + 2 ^ 59) + (2 ^ 62 - 2 ^ 53)) % 2 ^ 62 + (n + 1) * 2 ^ 53) % 2 ^ 62 = (g p + ((∑ x ∈ range n, pairs fun k => f ((p + x) * 8 + 7 - k) + 2 ^ 59) + pairs fun k => f ((p + n) * 8 + 7 - k) + 2 ^ 59)) % 2 ^ 62 -/ omega

structure Arr where (id al b : ℕ) (F : Form) (rd cor : ℕ → ℕ)

def kerFast (cap) (A B : Arr) (p q n) := if n = 0 then 0 else (cloop cap n (fun e => pairs fun k =>
  A.rd ((p % 2 ^ 29 + e % 2 ^ 16) * 8 + 7 - k) + B.rd ((q % 2 ^ 29 + e % 2 ^ 16) * 8 + 7 - (k ^^^ 1))) % 2 ^ 62 + A.cor p + B.cor q) % 2 ^ 62 +
  2 ^ 63 - (A.cor (p + n) + B.cor (q + n))

lemma abs_sum_le {f : ℕ → ℝ} {r} (h : ∀ e < n, |f e| ≤ r) : |∑ e ∈ range n, f e| ≤ n * r := by
  simpa using norm_sum_le_of_le (range n) (f := f) fun e l => h e (by simpa using l)

variable {A B : Arr} {p q : ℕ}
lemma kerFast_le (a : IsCor A.rd A.cor) (b : IsCor B.rd B.cor) (h : n ≤ cap) (l : p < 2 ^ 29 ∧ q < 2 ^ 29 ∧ n < 2 ^ 16 ∧ n ≠ 0 ∧ c < 2 ^ 61) : ∃ z : ℤ,
    |(2 ^ 68 * z : ℝ) - ∑ e ∈ range (8 * n), sw (A.rd (8 * p + e)) * sw (B.rd (8 * q + e))| ≤ n * 2 ^ 70 ∧ (|z| ≤ c → ((kerFast cap A B p q n + c) % 2 ^ 62 : ℕ) = z + c) := by
  let x (A : Arr) (p e k) := A.rd ((p + e) * 8 + 7 - k)
  refine ⟨∑ e ∈ range n, (pairs (fun k => x A p e k + x B q e (k ^^^ 1)) - pairs (x A p e · + 2 ^ 59) - pairs (x B q e · + 2 ^ 59) + 2 ^ 54 : ℤ), ?_, ?_⟩
  --> ⊢ |2 ^ 68 * ↑(∑ e ∈ range n, (↑(pairs fun k => x A p e k + x B q e (k ^^^ 1)) - ↑(pairs fun x_1 => x A p e x_1 + 2 ^ 59) - ↑(pairs fun x_1 => x B q e x_1 + 2 ^ 59) + 2 ^ 54)) - …| ≤ ↑n * 2 ^ 70
  · rw [sum_chunks, Int.cast_sum, mul_sum, ← sum_sub_distrib]; refine abs_sum_le fun e _ => abs_le.2 ?_
    --> e : ℕ;  x✝ : e < n
    --> ⊢ -2 ^ 70 ≤ 2 ^ 68 * ↑… - ∑ e_1 ∈ range 8, sw (A.rd (8 * p + (8 * e + e_1))) * sw (B.rd (8 * q + (8 * e + e_1))) ∧ 2 ^ 68 * ↑(↑(pairs fun k => x A p e k + x B q e (k ^^^ 1)) - ↑(pairs fun x_1 => x A p e x_1 + 2 ^ 59) - ↑(pairs fun x_1 => x B q e x_1 + 2 ^ 59) + 2 ^ 54) - ∑ e_1 ∈ range 8, sw (A.rd (8 * p + (8 * e + e_1))) * sw (B.rd (8 * q + (8 * e + e_1))) ≤ 2 ^ 70
    have h := And.intro (pairs_le fun k => x A p e k + x B q e (k ^^^ 1)) (And.intro (pairs_le (x A p e · + 2 ^ 59)) (pairs_le (x B q e · + 2 ^ 59)))
    simp [x, sw, sum_range_succ, mul_comm _ 8, mul_add, ← add_assoc] at h ⊢; constructor <;> linarith only [h]
  --> ⊢ |∑ e ∈ range n, (↑(pairs fun k => x A p e k + x B q e (k ^^^ 1)) - ↑(pairs fun x_1 => x A p e x_1 + 2 ^ 59) - ↑(pairs fun x_1 => x B q e x_1 + 2 ^ 59) + 2 ^ 54)| ≤ ↑c → … = ∑ e ∈ range n, (↑(pairs fun k => x A p e k + x B q e (k ^^^ 1)) - ↑(pairs fun x_1 => x A p e x_1 + 2 ^ 59) - ↑(pairs fun x_1 => x B q e x_1 + 2 ^ 59) + 2 ^ 54) + ↑c
  · have lt {f g} (h : IsCor f g) (e) : g e < 2 ^ 62 := by rw [h]; /-> ⊢ (if e = 0 then 0 else ((g (e - 1) + pairs fun k => f ((e - 1) * 8 + 7 - k) + 2 ^ 59) + (2 ^ 62 - 2 ^ 53)) % 2 ^ 62) < 2 ^ 62 -/ split <;> omega
    have a := And.intro (a.add p n) (lt a (p + n)); have b := And.intro (b.add q n) (lt b (q + n))
    --> a : (A.cor (p + n) + n * 2 ^ 53) % 2 ^ 62 = (A.cor p + ∑ e ∈ range n, pairs fun k => A.rd ((p + e) * 8 + 7 - k) + 2 ^ 59) % 2 ^ 62 ∧ A.cor (p + n) < 2 ^ 62
    --> b : (B.cor (q + n) + n * 2 ^ 53) % 2 ^ 62 = (B.cor q + ∑ e ∈ range n, pairs fun k => B.rd ((q + e) * 8 + 7 - k) + 2 ^ 59) % 2 ^ 62 ∧ B.cor (q + n) < 2 ^ 62
    rw [kerFast, cloop_eq h, if_neg (by omega), abs_le]
    --> ⊢ -↑c ≤ … ∧ … ≤ ↑c → ↑((((∑ e ∈ range n, pairs fun k => A.rd ((p % 2 ^ 29 + e % 2 ^ 16) * 8 + 7 - k) + B.rd ((q % 2 ^ 29 + e % 2 ^ 16) * 8 + 7 - (k ^^^ 1))) % 2 ^ 62 + A.cor p + B.cor q) % 2 ^ 62 + 2 ^ 63 - (A.cor (p + n) + B.cor (q + n)) + c) % 2 ^ 62) = ∑ e ∈ range n, (↑(pairs fun k => x A p e k + x B q e (k ^^^ 1)) - ↑(pairs fun x_1 => x A p e x_1 + 2 ^ 59) - ↑(pairs fun x_1 => x B q e x_1 + 2 ^ 59) + 2 ^ 54) + ↑c
    have : ∀ e ∈ range n, e % 2 ^ 16 = e := by grind
    simp +contextual only [this, Nat.mod_eq_of_lt l.1, Nat.mod_eq_of_lt l.2.1, sum_add_distrib, sum_sub_distrib, ← Nat.cast_sum, sum_const, card_range, nsmul_eq_mul, x]
    only a b l; omega

def kerHi (cap : List ℕ) (A B : Arr) (m p q s n c) := if dig cap 2 ≠ 0 ∧ (dig cap 1 = 0 ∨ m = 2) then (kerFast (dig cap 2 / 8) A B (p / 8) (q / 8) (n / 8) + c) % 2 ^ 62
  else cloop (dig cap 1) n (fun e => hiMul (A.rd (p + e * s) % 2 ^ 60) (B.rd (q + e) % 2 ^ 60)) + c - n * 2 ^ 54
def kerLo (A B : Arr) (p q s n d d') := ∑ e ∈ range n, lowMul (A.rd (p + e * s)) (A.rd (p + e * s + d) % 2 ^ 40) (B.rd (q + e)) (B.rd (q + e + d') % 2 ^ 40)
/-- What the mode `m` sees at the address `p`. -/
def Arr.see (A : Arr) (m p d : ℕ) := sw (A.rd p) + if m = 3 then (A.rd (p + d) % 2 ^ 40 : ℕ) / (2 ^ 40 : ℝ) else 0

lemma ker_le {cap m s} (d d') (hm : m = 1 ∨ m = 3 ∨ m = 2) (h : n ≤ dig cap m ∧ dig cap m ≠ 0 ∧ dig cap 3 ≤ dig cap 1 ∧ n < 2 ^ 18 ∧ c < 2 ^ 61)
    (r : ∀ e < n, Rng (A.rd (p + e * s)) ∧ Rng (B.rd (q + e))) (hc : |∑ e ∈ range n, sw (A.rd (p + e * s)) * sw (B.rd (q + e))| ≤ 2 ^ kerExp m * (c - 2 * n))
    (al : m = 2 → n ≠ 0 → IsCor A.rd A.cor ∧ IsCor B.rd B.cor ∧ s = 1 ∧ 8 ∣ p ∧ 8 ∣ q ∧ 8 ∣ n ∧ p < 2 ^ 32 ∧ q < 2 ^ 32) :
    let u := kerHi cap A B m p q s n c; let w : ℕ := if m < 3 then 2 ^ 60 else kerLo A B p q s n d d' + 2 ^ 60 - n * 2 ^ 42
    u ≤ 2 * c ∧ w ≤ 2 ^ 61 ∧ |2 ^ kerExp m * (u - c + (w - 2 ^ 60) / 2 ^ 40 : ℝ) - ∑ e ∈ range n, A.see m (p + e * s) d * B.see m (q + e) d'| ≤
      n * 2 ^ if m = 3 then 27 else 63 + 2 * m := by
  have a := abs_sum_le fun e l => hiMul_le (r e l).1 (r e l).2
  --> a : |∑ e ∈ range n, (2 ^ 64 * (↑(hiMul (A.rd (p + e * s)) (B.rd (q + e))) - 2 ^ 54) - sw (A.rd (p + e * s)) * sw (B.rd (q + e)))| ≤ ↑n * 2 ^ 65
  have dir (k : m ≠ 2) : kerHi cap A B m p q s n c ≤ 2 * c ∧ (kerHi cap A B m p q s n c : ℝ) = ∑ e ∈ range n, (hiMul (A.rd (p + e * s)) (B.rd (q + e)) : ℝ) + c - n * 2 ^ 54 := by
    rw [kerHi, if_neg (by grind), cloop_eq (by grind), sum_congr rfl fun e l => by rw [Nat.mod_eq_of_lt, Nat.mod_eq_of_lt] <;> grind [Rng]]
    --> ⊢ ∑ e ∈ range n, hiMul (A.rd (p + e * s)) (B.rd (q + e)) + c - n * 2 ^ 54 ≤ 2 * c ∧ ↑(∑ e ∈ range n, hiMul (A.rd (p + e * s)) (B.rd (q + e)) + c - n * 2 ^ 54) = …
    simp [kerExp.eq, k, abs_le, ← mul_sum] at a hc; rw [Nat.cast_sub, Nat.sub_le_iff_le_add] <;> and_intros <;> rify <;> linarith
  rcases hm with rfl | rfl | rfl
  --> h : n ≤ dig cap 1 ∧ dig cap 1 ≠ 0 ∧ dig cap 3 ≤ dig cap 1 ∧ n < 2 ^ 18 ∧ c < 2 ^ 61
  --> hc : |∑ e ∈ range n, sw (A.rd (p + e * s)) * sw (B.rd (q + e))| ≤ 2 ^ kerExp 1 * (↑c - 2 * ↑n)
  --> al : 1 = 2 → n ≠ 0 → IsCor A.rd A.cor ∧ IsCor B.rd B.cor ∧ s = 1 ∧ 8 ∣ p ∧ 8 ∣ q ∧ 8 ∣ n ∧ p < 2 ^ 32 ∧ q < 2 ^ 32
  --> dir : 1 ≠ 2 → kerHi cap A B 1 p q s n c ≤ 2 * c ∧ ↑(kerHi cap A B 1 p q s n c) = …
  --> ⊢ let u := kerHi cap A B 1 p q s n c; let w := if 1 < 3 then 2 ^ 60 else …; u ≤ 2 * c ∧ w ≤ 2 ^ 61 ∧ |2 ^ kerExp 1 * (↑u - ↑c + (↑w - 2 ^ 60) / 2 ^ 40) - ∑ e ∈ range n, A.see 1 (p + e * s) d * B.see 1 (q + e) d'| ≤ ↑n * 2 ^ if 1 = 3 then 27 else 63 + 2 * 1
  · simp [dir, kerExp.eq, Arr.see, ← mul_sum] at a ⊢; convert a using 2; ring
  --> h : n ≤ dig cap 3 ∧ dig cap 3 ≠ 0 ∧ dig cap 3 ≤ dig cap 1 ∧ n < 2 ^ 18 ∧ c < 2 ^ 61
  --> hc : |∑ e ∈ range n, sw (A.rd (p + e * s)) * sw (B.rd (q + e))| ≤ 2 ^ kerExp 3 * (↑c - 2 * ↑n)
  --> al : 3 = 2 → n ≠ 0 → IsCor A.rd A.cor ∧ IsCor B.rd B.cor ∧ s = 1 ∧ 8 ∣ p ∧ 8 ∣ q ∧ 8 ∣ n ∧ p < 2 ^ 32 ∧ q < 2 ^ 32
  --> dir : 3 ≠ 2 → kerHi cap A B 3 p q s n c ≤ 2 * c ∧ ↑(kerHi cap A B 3 p q s n c) = …
  --> ⊢ let u := kerHi cap A B 3 p q s n c; let w := if 3 < 3 then 2 ^ 60 else …; u ≤ 2 * c ∧ w ≤ 2 ^ 61 ∧ |2 ^ kerExp 3 * (↑u - ↑c + (↑w - 2 ^ 60) / 2 ^ 40) - ∑ e ∈ range n, A.see 3 (p + e * s) d * B.see 3 (q + e) d'| ≤ ↑n * 2 ^ if 3 = 3 then 27 else 63 + 2 * 3
  · have b (e l) := lowMul_le (r e l).1 (r e l).2 ((A.rd (p + e * s + d)).mod_lt pos) ((B.rd (q + e + d')).mod_lt pos)
    have : kerLo A B p q s n d d' ≤ _ := sum_le_sum fun e l => (b e (mem_range.1 l)).1
    --> this : kerLo A B p q s n d d' ≤ ∑ i ∈ range n, 2 ^ 43
    simp only [lt_irrefl, if_false, dir (by simp)]; rw [Nat.cast_sub (by omega)]
    --> ⊢ True ∧ … ≤ 2 ^ 61 ∧ |2 ^ kerExp 3 * (∑ e ∈ range n, ↑(hiMul (A.rd (p + e * s)) (B.rd (q + e))) + ↑c - ↑n * 2 ^ 54 - ↑c + (↑(kerLo A B p q s n d d' + 2 ^ 60) - ↑(n * 2 ^ 42) - 2 ^ 60) / 2 ^ 40) - …| ≤ ↑n * 2 ^ if True then 27 else 63 + 2 * 3
    refine ⟨⟨⟩, by simp at this; omega, ?_⟩
    --> ⊢ |2 ^ kerExp 3 * (∑ e ∈ range n, ↑(hiMul (A.rd (p + e * s)) (B.rd (q + e))) + ↑c - ↑n * 2 ^ 54 - ↑c + (↑(kerLo A B p q s n d d' + 2 ^ 60) - ↑(n * 2 ^ 42) - 2 ^ 60) / 2 ^ 40) - ∑ e ∈ range n, A.see 3 (p + e * s) d * B.see 3 (q + e) d'| ≤ ↑n * 2 ^ if True then 27 else 63 + 2 * 3
    convert abs_sum_le fun e l => (b e l).2 using 2 <;> simp [kerExp.eq, kerLo, Arr.see, sum_add_distrib, ← mul_sum]; ring
  --> h : n ≤ dig cap 2 ∧ dig cap 2 ≠ 0 ∧ dig cap 3 ≤ dig cap 1 ∧ n < 2 ^ 18 ∧ c < 2 ^ 61
  --> hc : |∑ e ∈ range n, sw (A.rd (p + e * s)) * sw (B.rd (q + e))| ≤ 2 ^ kerExp 2 * (↑c - 2 * ↑n)
  --> al : 2 = 2 → n ≠ 0 → IsCor A.rd A.cor ∧ IsCor B.rd B.cor ∧ s = 1 ∧ 8 ∣ p ∧ 8 ∣ q ∧ 8 ∣ n ∧ p < 2 ^ 32 ∧ q < 2 ^ 32
  --> dir : 2 ≠ 2 → kerHi cap A B 2 p q s n c ≤ 2 * c ∧ ↑(kerHi cap A B 2 p q s n c) = …
  --> ⊢ let u := kerHi cap A B 2 p q s n c; let w := if 2 < 3 then 2 ^ 60 else …; u ≤ 2 * c ∧ w ≤ 2 ^ 61 ∧ |2 ^ kerExp 2 * (↑u - ↑c + (↑w - 2 ^ 60) / 2 ^ 40) - ∑ e ∈ range n, A.see 2 (p + e * s) d * B.see 2 (q + e) d'| ≤ ↑n * 2 ^ if 2 = 3 then 27 else 63 + 2 * 2
  by_cases z : n = 0
  --> z : n = 0
  · simp [z, kerHi, kerFast, h, Nat.mod_eq_of_lt (h.2.2.2.2.trans _), two_mul]; /-> ⊢ 2 ^ kerExp 2 * |(1152921504606846976 - 2 ^ 60) / 2 ^ 40| ≤ 0 -/ norm_num
  --> z : ¬n = 0
  obtain ⟨ca, cb, rfl, ⟨p, rfl⟩, ⟨q, rfl⟩, ⟨n, rfl⟩, l⟩ := al rfl z
  --> ca : IsCor A.rd A.cor;  cb : IsCor B.rd B.cor;  l : 8 * p < 2 ^ 32 ∧ 8 * q < 2 ^ 32
  --> h : 8 * n ≤ dig cap 2 ∧ dig cap 2 ≠ 0 ∧ dig cap 3 ≤ dig cap 1 ∧ 8 * n < 2 ^ 18 ∧ c < 2 ^ 61
  --> z : ¬8 * n = 0;  r : ∀ e < 8 * n, Rng (A.rd (8 * p + e * 1)) ∧ Rng (B.rd (8 * q + e))
  --> a : |∑ e ∈ range (8 * n), (2 ^ 64 * (↑(hiMul (A.rd (8 * p + e * 1)) (B.rd (8 * q + e))) - 2 ^ 54) - sw (A.rd (8 * p + e * 1)) * sw (B.rd (8 * q + e)))| ≤ ↑(8 * n) * 2 ^ 65
  --> hc : |∑ e ∈ range (8 * n), sw (A.rd (8 * p + e * 1)) * sw (B.rd (8 * q + e))| ≤ 2 ^ kerExp 2 * (↑c - 2 * ↑(8 * n))
  --> al : 2 = 2 → 8 * n ≠ 0 → IsCor A.rd A.cor ∧ IsCor B.rd B.cor ∧ 1 = 1 ∧ 8 ∣ 8 * p ∧ 8 ∣ 8 * q ∧ 8 ∣ 8 * n ∧ 8 * p < 2 ^ 32 ∧ 8 * q < 2 ^ 32
  --> dir : 2 ≠ 2 → kerHi cap A B 2 (8 * p) (8 * q) 1 (8 * n) c ≤ 2 * c ∧ ↑(kerHi cap A B 2 (8 * p) (8 * q) 1 (8 * n) c) = ∑ e ∈ range (8 * n), ↑(hiMul (A.rd (8 * p + e * 1)) (B.rd (8 * q + e))) + ↑c - ↑(8 * n) * 2 ^ 54
  --> ⊢ let u := kerHi cap A B 2 (8 * p) (8 * q) 1 (8 * n) c; let w := if 2 < 3 then 2 ^ 60 else kerLo A B (8 * p) (8 * q) 1 (8 * n) d d' + 2 ^ 60 - 8 * n * 2 ^ 42; u ≤ 2 * c ∧ w ≤ 2 ^ 61 ∧ |… - ∑ e ∈ range (8 * n), A.see 2 (8 * p + e * 1) d * B.see 2 (8 * q + e) d'| ≤ ↑(8 * n) * …
  obtain ⟨z, a, b⟩ := @kerFast_le (dig cap 2 / 8) n c A B p q ca cb (by omega) (by omega)
  --> z : ℤ
  --> a : |2 ^ 68 * ↑z - ∑ e ∈ range (8 * n), sw (A.rd (8 * p + e)) * sw (B.rd (8 * q + e))| ≤ ↑n * 2 ^ 70
  --> b : |z| ≤ ↑c → ↑((kerFast (dig cap 2 / 8) A B p q n + c) % 2 ^ 62) = z + ↑c
  have : |z| ≤ c := by simp [abs_le, kerExp.eq] at a hc ⊢; rify; /-> a : … ≤ 2 ^ 68 * ↑z + ↑n * 2 ^ 70 ∧ 2 ^ 68 * ↑z ≤ ↑n * 2 ^ 70 + ∑ e ∈ range (8 * n), sw (A.rd (8 * p + e)) * sw (B.rd (8 * q + e));  hc : -(2 ^ 68 * (↑c - 2 * (8 * ↑n))) ≤ ∑ x ∈ range (8 * n), sw (A.rd (8 * p + x)) * sw (B.rd (8 * q + x)) ∧ ∑ x ∈ range (8 * n), sw (A.rd (8 * p + x)) * sw (B.rd (8 * q + x)) ≤ 2 ^ 68 * (↑c - 2 * (8 * ↑n))  ⊢ -↑c ≤ ↑z ∧ ↑z ≤ ↑c -/ constructor <;> linarith
  have b : kerHi cap A B 2 (8 * p) (8 * q) 1 (8 * n) c = z + c := by simp [← b this, kerHi, h]
  refine ⟨by rw [abs_le] at this; omega, by simp, ?_⟩; rify at b; norm_num [b, kerExp.eq, Arr.see] at a ⊢; /-> b : ↑(kerHi cap A B 2 (8 * p) (8 * q) 1 (8 * n) c) = ↑z + ↑c;  a : |295147905179352825856 * ↑z - …| ≤ ↑n * 1180591620717411303424  ⊢ |295147905179352825856 * ↑z - ∑ x ∈ range (8 * n), sw (A.rd (8 * p + x)) * sw (B.rd (8 * q + x))| ≤ 8 * ↑n * 147573952589676412928 -/ linarith

attribute [simp] two.eq
lemma div_near (v d : ℕ) (h : 0 < d := by positivity) : (v / d : ℕ) ≤ (v / d : ℝ) ∧ (v / d : ℝ) < (v / d : ℕ) + 1 :=
  ⟨Nat.cast_div_le, by simpa [Nat.floor_div_eq_div] using Nat.lt_floor_add_one (v / d : ℝ)⟩

lemma div_min (h : v < 2 ^ 63) : v / 2 ^ min k 63 = v / 2 ^ k := by
  rw [min_def]; split; rfl; /-> h✝ : ¬k ≤ 63  ⊢ v / 2 ^ 63 = v / 2 ^ k -/ rw [Nat.div_eq_of_lt h, Nat.div_eq_of_lt (h.trans (by gcongr <;> omega))]

lemma frac_le (k) (a : v < 2 ^ 63) (b : u < 2 ^ 63) : (v * 2 ^ 40 + u) / 2 ^ k - ((v / 2 ^ k : ℕ) * 2 ^ 40 + frac k v u : ℝ) ∈ Set.Icc 0 2 := by
  have e : frac k v u = u / 2 ^ k + v % 2 ^ k * 2 ^ 40 / 2 ^ k := by
    have : v % 2 ^ min k 63 = v % 2 ^ k := by rw [min_def]; split; rfl; /-> h✝ : ¬k ≤ 63  ⊢ v % 2 ^ 63 = v % 2 ^ k -/ rw [Nat.mod_eq_of_lt a, Nat.mod_eq_of_lt (a.trans (by gcongr <;> omega))]
    simp only [frac.eq, two.eq, this, div_min b, div_min ((v.mod_le _).trans_lt a)]; congr 1; split
    --> h✝ : k < 40  ⊢ v % 2 ^ k * 2 ^ (40 - k) = v % 2 ^ k * 2 ^ 40 / 2 ^ k
    · rw [Nat.mul_div_assoc _ (pow_dvd_pow _ (by omega)), Nat.pow_div] <;> omega
    --> h✝ : ¬k < 40  ⊢ v % 2 ^ k / 2 ^ (k - 40) = v % 2 ^ k * 2 ^ 40 / 2 ^ k
    · rw [← Nat.mul_div_mul_right _ _ (Nat.two_pow_pos 40), ← pow_add, Nat.sub_add_cancel (by omega)]
  have h := And.intro (div_near u (2 ^ k)) (div_near (v % 2 ^ k * 2 ^ 40) (2 ^ k))
  --> h : (↑(u / 2 ^ k) ≤ ↑u / ↑(2 ^ k) ∧ ↑u / ↑(2 ^ k) < ↑(u / 2 ^ k) + 1) ∧ ↑(v % 2 ^ k * 2 ^ 40 / 2 ^ k) ≤ ↑(v % 2 ^ k * 2 ^ 40) / ↑(2 ^ k) ∧ ↑(v % 2 ^ k * 2 ^ 40) / ↑(2 ^ k) < ↑(v % 2 ^ k * 2 ^ 40 / 2 ^ k) + 1
  have : (v / 2 ^ k : ℕ) = (v - (v % 2 ^ k : ℕ) : ℝ) / 2 ^ k := by field_simp; rw [eq_sub_iff_add_eq]; /-> ⊢ ↑(v / 2 ^ k) * 2 ^ k + ↑(v % 2 ^ k) = ↑v -/ exact_mod_cast v.div_add_mod' _
  rw [e, this]; push_cast [div_eq_mul_inv] at h ⊢; /-> h : (↑(u / 2 ^ k) ≤ ↑u * (2 ^ k)⁻¹ ∧ ↑u * (2 ^ k)⁻¹ < ↑(u / 2 ^ k) + 1) ∧ ↑(v % 2 ^ k * 1099511627776 / 2 ^ k) ≤ ↑(v % 2 ^ k) * 1099511627776 * (2 ^ k)⁻¹ ∧ ↑(v % 2 ^ k) * 1099511627776 * (2 ^ k)⁻¹ < ↑(v % 2 ^ k * 1099511627776 / 2 ^ k) + 1  ⊢ (↑v * 2 ^ 40 + ↑u) * (2 ^ k)⁻¹ - ((↑v - ↑(v % 2 ^ k)) * (2 ^ k)⁻¹ * 2 ^ 40 + (↑(u / 2 ^ k) + ↑(v % 2 ^ k * 1099511627776 / 2 ^ k))) ∈ Set.Icc 0 2 -/ constructor <;> linarith

end
end RW
end
section -- T.Eng
skip_all "AddLECancellable.add_tsub_cancel_left AddLECancellable.add_tsub_cancel_right BooleanRing.mul_add_mul Complex.norm_ofNat Complex.ofReal_ofNat EuclideanDomain.div_one EuclideanDomain.div_self EuclideanDomain.mod_self EuclideanDomain.zero_div Field.mod_eq Finset.diag_mem_sym2_mem_iff Finset.forall_mem_const Finset.forall_mem_not_eq Finset.forall_mem_not_eq' Finset.sum_boole Finset.sum_dite_eq Finset.sum_dite_eq' Finset.sum_dite_irrel Finset.sum_ite_eq Finset.sum_ite_eq' Finset.sum_ite_mem Finset.sum_neg_distrib Finset.sum_pi_single FirstOrder.Language.order.forall_relations FunLike.intC … (10904 more characters)

/-! The engine is correct. -/
namespace RW
noncomputable section
setup
open Numerics

def adr (l x y : ℕ) := l / 2 ^ 24 + x * (l % 2 ^ 24) + y
def stride (col l : ℕ) := if col = 0 then 1 else l % 2 ^ 24
variable {C m n i x y u v col : ℕ} {c s cap : List ℕ} {z : ℂ}
lemma _root_.Numerics.twoR_pos (k) : 0 < twoR k := by rw [twoR.eq]; generalize 1024 = n; /-> n : ℕ  ⊢ 0 < 2 ^ k / 2 ^ n -/ positivity
lemma twoR_mul (a b) : twoR (a + b) = twoR a * 2 ^ b ∧ twoR (1024 + a) = 2 ^ a := by simp only [twoR.eq]; generalize 1024 = n; /-> n : ℕ  ⊢ 2 ^ (a + b) / 2 ^ n = 2 ^ a / 2 ^ n * 2 ^ b ∧ 2 ^ (n + a) / 2 ^ n = 2 ^ a -/ constructor <;> field
lemma _root_.Numerics.unit_nonneg (c) : 0 ≤ unit c := by rw [unit.eq]; /-> ⊢ 0 ≤ if hKind c = 0 then 0 else twoR (hU c) -/ positivity
lemma _root_.Numerics.rad_nonneg (c) : 0 ≤ rad c := by rw [rad.eq]; /-> ⊢ 0 ≤ if hR c = 0 then 0 else ↑(4 + hR c % 4) * twoR (hR c / 4) -/ positivity

def locate (P : ℕ) := if P < memPos (memPage (P / 1024) + 1) then memPage (P / 1024) else memNear P

lemma locate_eq {b q} (l : b < blkPos nArr) (h : q < memSz b) : memNear (memPos b + q) = b ∧ locate (memPos b + q) = b := by
  have a (i j) := memRag.le_find (1024 * i) 0 (blkPos nArr) j
  --> a : ∀ (i j : ℕ), j ≤ memFind (1024 * i) 0 (blkPos nArr) ↔ j ≤ 0 ∨ j < 0 + blkPos nArr ∧ memPos j ≤ 1024 * i
  simp only [← memOwn.eq, ← memPage.eq] at a
  --> a : ∀ (i j : ℕ), j ≤ memPage i ↔ j ≤ 0 ∨ j < 0 + blkPos nArr ∧ memPos j ≤ 1024 * i
  have e := memRag.succ b; rw [locate, memNear.eq]; set i := (memPos b + q) / 1024
  --> e : memPos (b + 1) = memPos b + memSz b
  --> ⊢ (have g := memPage i; memFind (memPos b + q) g (memPage (i + 1) + 1 - g)) = b ∧ (if memPos b + q < memPos (memPage i + 1) then memPage i else have g := memPage i; memFind (memPos b + q) g (memPage (i + 1) + 1 - g)) = b
  have := a i (b + 1); have := a (i + 1) b; have m := memRag.mono; have := @m (memPage i + 1) b
  --> this✝¹ : b + 1 ≤ memPage i ↔ b + 1 ≤ 0 ∨ b + 1 < 0 + blkPos nArr ∧ memPos (b + 1) ≤ 1024 * i
  --> this✝ : b ≤ memPage (i + 1) ↔ b ≤ 0 ∨ b < 0 + blkPos nArr ∧ memPos b ≤ 1024 * (i + 1)
  --> m : Monotone memPos;  this : memPage i + 1 ≤ b → memPos (memPage i + 1) ≤ memPos b
  dsimp only; rw [memRag.find_pos h (by omega)]; /-> ⊢ b = b ∧ (if memPos b + q < memPos (memPage i + 1) then memPage i else b) = b -/ split <;> omega

namespace Arr
variable (A : Arr)
def cl (c) := clsPos A.id + enc A.F.cr c
def ix (c s) := enc A.F.cr c * A.F.sr.prod + enc A.F.sr s
def len := A.F.cr.prod * A.F.sr.prod
def ly (c s) := lay (A.b + A.ix c s)
def word (c s x y) := A.rd (adr (A.ly c s) x y)
def val (c s x y) := stored (A.cl c) (A.word c s x y) (A.word c s x (y + A.ly c s % 2 ^ 24 / 2))
structure Good (c s x y) : Prop where
  rng : Rng (A.word c s x y)
  l1 a n : a + n = y + 1 → ∑ e ∈ range n, wdist (A.word c s x (a + e)) ≤ l1 (A.cl c)
  al : A.al ≠ 0 → 8 ∣ adr (A.ly c s) x 0 ∧ adr (A.ly c s) x y < 2 ^ 32
def view : View := fun c s x y z => y < wmax (A.cl c) ∧ (hKind (A.cl c) ≠ 0 → A.Good c s x y) ∧ ‖z - A.val c s x y‖ ≤ rad (A.cl c)
abbrev Has := A.F.Has A.view
def OK := aG A.id = A.F.sr.prod ∧ (A.al ≠ 0 → IsCor A.rd A.cor)
def Each (i) (P : ℕ → List ℕ → List ℕ → Prop) := ∀ j, j / A.len = i → P j (dec A.F.cr (j % A.len / A.F.sr.prod)) (dec A.F.sr (j % A.len % A.F.sr.prod))
structure Reg (i) : Prop where
  out : (A.id < nArr ∧ i < aNI A.id ∧ aNC A.id = A.F.cr.prod ∧ aAl A.id = A.al ∧ A.b = blkPos A.id + i * A.len) ∧ A.OK ∧
    A.Each i fun j c s => info A.id 0 j = A.F.rows c s ∧ info A.id 1 j = A.F.wid c s
def RowsOK (rd : ℕ → ℕ) (b) := memSz b = 0 ∨ ∀ x < bInfo 0 b, ∑ y ∈ range (bInfo 1 b), wdist (rd (adr (lay b) x y)) ≤ l1 (bCls b)
def look (f : ℕ → ℕ → ℕ → ℕ) (l p : ℕ) := f ((p - l / 2 ^ 24) / (l % 2 ^ 24)) ((p - l / 2 ^ 24) % (l % 2 ^ 24)) (l % 2 ^ 24)
structure Tab (f : ℕ → ℕ → ℕ → ℕ → ℕ) : Prop where
  out : min (nInp - A.id) 1 = 0 ∧ (∀ j < A.len, RowsOK A.rd (A.b + j)) ∧ ∀ p, let b := locate (memPos A.b + p); A.rd p = look (f (b - A.b)) (lay b) p
variable {A} {B X : Arr}
lemma Reg.ok (r : A.Reg i) : A.OK := r.1.2.1
lemma OK.ite {p} [Decidable p] (a : A.OK) (b : B.OK) : OK (if p then A else B) := by split <;> assumption

lemma ix_eq (h : A.F.In c s x y) : A.ix c s < A.len ∧ A.ix c s / A.F.sr.prod = enc A.F.cr c ∧ A.ix c s % A.F.sr.prod = enc A.F.sr s := by
  simp only [ix, len, divmod, pair_lt, dec_enc h.1, dec_enc h.2.1, and_true]
lemma Each.at {P} (a : A.Each i P) (h : A.F.In c s x y) : P (i * A.len + A.ix c s) c s := by
  simpa only [divmod, ix_eq h, dec_enc h.1, dec_enc h.2.1, true_implies] using a (i * A.len + A.ix c s)

lemma Reg.cls (r : A.Reg i) (h : c ∈ grid A.F.cr) : A.cl c < clsPos nArr ∧ clsOwn (A.cl c) = A.id :=
  have l : enc A.F.cr c < clsSz A.id := by simp [clsSz.eq, r.1.1, dec_enc h]
  ⟨(clsRag.le r.1.1.1).trans_lt' (by simpa [cl]), clsRag.own_pos r.1.1.1 l⟩

lemma Reg.blk (r : A.Reg i) (h : A.F.In c s x y) {b} (e : b = A.b + A.ix c s) : b < blkPos (A.id + 1) ∧ b < blkPos nArr ∧ bCls b = A.cl c ∧
    bInfo 0 b = A.F.rows c s ∧ bInfo 1 b = A.F.wid c s ∧ bFirst b = if A.id < nInp then 0 else A.b := by
  have ⟨a, ⟨g, _⟩, d⟩ := r.1
  --> a : A.id < nArr ∧ i < aNI A.id ∧ aNC A.id = A.F.cr.prod ∧ aAl A.id = A.al ∧ A.b = blkPos A.id + i * A.len
  --> g : aG A.id = A.F.sr.prod;  right✝ : A.al ≠ 0 → IsCor A.rd A.cor
  --> d : A.Each i fun j c s => info A.id 0 j = A.F.rows c s ∧ info A.id 1 j = A.F.wid c s
  have n : aNC A.id * A.F.sr.prod = A.len := by simp [a, len]
  have l : i * A.len + A.ix c s < blkSz A.id := by rw [blkSz.eq, g, n]; /-> ⊢ i * A.len + A.ix c s < aNI A.id * A.len -/ exact pair_lt a.2.1 (ix_eq h).1
  simp only [a, add_assoc] at e
  --> e : b = blkPos A.id + (i * A.len + A.ix c s)
  have k : bCls b = A.cl c := by simp only [bCls.eq, e, blkRag.own_pos a.1 l, g, n, Nat.add_sub_cancel_left, divmod, ix_eq h, cl]
  simp only [bInfo.eq, bFirst.eq, k, r.cls h.1]; simp only [e, g, n, Nat.add_sub_cancel_left, divmod, ix_eq h, d.at h, blkRag.succ, true_and]
  --> ⊢ blkPos A.id + (i * A.len + A.ix c s) < blkPos A.id + blkSz A.id ∧ blkPos A.id + (i * A.len + A.ix c s) < blkPos nArr ∧ (if A.id < nInp then 0 else blkPos A.id + (i * A.len + A.ix c s) - A.ix c s) = if A.id < nInp then 0 else A.b
  have := blkRag.le a.1; /-> this : blkPos A.id + blkSz A.id ≤ blkPos nArr -/ split <;> omega

variable [hS : StaticFacts]
lemma Reg.view (r : A.Reg i) (h : A.F.In c s x y) {b} (e : b = A.b + A.ix c s) (ok : RowsOK A.rd b)
    (hz : (hKind (A.cl c) ≠ 0 → Rng (A.word c s x y) ∧ lay b % 2 ^ 24 = A.F.wid c s * planes (A.cl c) ∧ ∀ y < lay b % 2 ^ 24,
      let p := adr (lay b) x y; (memNear (memPos (bFirst b) + p) = b ∧ locate (memPos (bFirst b) + p) = b) ∧ ∀ f, look f (lay b) p = f x y (lay b % 2 ^ 24)) →
      ‖z - A.val c s x y‖ ≤ rad (A.cl c)) : A.view c s x y z := by
  have ⟨_, l, a⟩ := r.blk h e; have k := hS.blocks b l; have ⟨_, _, hx, hy⟩ := h
  --> left✝² : b < blkPos (A.id + 1);  l : b < blkPos nArr
  --> a : bCls b = A.cl c ∧ bInfo 0 b = A.F.rows c s ∧ bInfo 1 b = A.F.wid c s ∧ bFirst b = if A.id < nInp then 0 else A.b
  --> k : bInfo 1 b ≤ wmax (bCls b) ∧ (memSz b = 0 ∨ aAl (clsOwn (bCls b)) = 0 ∨ lay b % 8 = 0 ∧ lay b / 16777216 % 8 = 0 ∧ lay b / 16777216 + memSz b < 4294967296)
  --> left✝¹ : c ∈ grid A.F.cr;  left✝ : s ∈ grid A.F.sr;  hx : x < A.F.rows c s;  hy : y < A.F.wid c s
  simp only [RowsOK, a, r.cls h.1, r.1.1] at k ok
  --> k : A.F.wid c s ≤ wmax (A.cl c) ∧ (memSz b = 0 ∨ A.al = 0 ∨ …)
  --> ok : memSz b = 0 ∨ ∀ x < A.F.rows c s, ∑ x_1 ∈ range (A.F.wid c s), wdist (A.rd (adr (lay b) x x_1)) ≤ l1 (A.cl c)
  by_cases n : hKind (A.cl c) = 0; /-> n : hKind (A.cl c) = 0 -/ exact ⟨by omega, absurd n, hz (absurd n)⟩
  --> n : ¬hKind (A.cl c) = 0
  have w : bStride b = A.F.wid c s * planes (A.cl c) := by simp only [bStride.eq, a]
  have w' : A.F.wid c s ≤ bStride b ∧ bStride b < 2 ^ 24 := by rw [wmax.eq] at k; rw [w, planes.eq]; only k; /-> k : A.F.wid c s ≤ coded (hW (A.cl c)) % 4194304 + 1 ∧ …  ⊢ (A.F.wid c s ≤ A.F.wid c s * if hKind (A.cl c) = 3 then 2 else 1) ∧ (A.F.wid c s * if hKind (A.cl c) = 3 then 2 else 1) < 2 ^ 24 -/ split <;> omega
  have sz : memSz b = A.F.rows c s * bStride b := by simp [memSz.eq, bSize.eq, a, n]
  have lt := pair_lt hx (hy.trans_le w'.1)
  --> lt : x * bStride b + y < A.F.rows c s * bStride b
  have ly : lay b % 2 ^ 24 = bStride b ∧ memPos (bFirst b) + lay b / 2 ^ 24 = memPos b := by
    have := memRag.mono (show bFirst b ≤ b by simp only [a]; split <;> omega); /-> this : memPos (bFirst b) ≤ memPos b -/ rw [lay.eq, if_neg] <;> omega
  have l1 (a n) (h : a + n = y + 1) : ∑ e ∈ range n, wdist (A.word c s x (a + e)) ≤ l1 (A.cl c) := by
    grw [← ok.resolve_left (by omega) x hx, ← show a + n ≤ A.F.wid c s by omega, sum_range_add, e]; /-> ⊢ … ≤ ∑ x_1 ∈ range a, wdist (A.rd (adr (lay (A.b + A.ix c s)) x x_1)) + ∑ x_1 ∈ range n, wdist (A.rd (adr (lay (A.b + A.ix c s)) x (a + x_1))) -/ exact le_add_self
  have rng : Rng (A.word c s x y) := rng_of (by have := l1 y 1 rfl; simp [Numerics.l1.eq] at this; /-> this : wdist (A.word c s x y) ≤ coded (hL (A.cl c)) % 288230376151711744  ⊢ wdist (A.word c s x y) < 2 ^ 58 -/ omega)
  refine ⟨by omega, fun _ => ⟨rng, l1, fun h => ?_⟩, hz fun _ => ⟨rng, ly.1.trans w, fun y hy => ?_⟩⟩
  --> x✝ : hKind (A.cl c) ≠ 0;  h : A.al ≠ 0  ⊢ 8 ∣ adr (A.ly c s) x 0 ∧ adr (A.ly c s) x y < 2 ^ 32
  · have : 8 ∣ x * bStride b := .mul_left (by omega) _
    simp only [Arr.ly, ← e, adr, ly]; only this h k lt sz; /-> ⊢ 8 ∣ lay b / 2 ^ 24 + x * bStride b + 0 ∧ lay b / 2 ^ 24 + x * bStride b + y < 2 ^ 32 -/ omega
  --> h : A.F.In c s x y✝
  --> hz : (hKind (A.cl c) ≠ 0 → Rng (A.word c s x y✝) ∧ …) → ‖z - ↑(A.val c s x y✝)‖ ≤ rad (A.cl c)
  --> hy✝ : y✝ < A.F.wid c s;  lt : x * bStride b + y✝ < A.F.rows c s * bStride b
  --> l1 : ∀ (a n : ℕ), a + n = y✝ + 1 → ∑ e ∈ range n, wdist (A.word c s x (a + e)) ≤ Numerics.l1 (A.cl c)
  --> rng : Rng (A.word c s x y✝);  x✝ : hKind (A.cl c) ≠ 0;  hy : y < lay b % 2 ^ 24
  --> ⊢ let p := adr (lay b) x y; (memNear (memPos (bFirst b) + p) = b ∧ locate (memPos (bFirst b) + p) = b) ∧ ∀ (f : ℕ → ℕ → ℕ → ℕ), look f (lay b) p = f x y (lay b % 2 ^ 24)
  · simp only [look, adr, add_assoc, Nat.add_sub_cancel_left, divmod hy]; rw [← add_assoc, ly.2]
    --> ⊢ (memNear (memPos b + (x * (lay b % 2 ^ 24) + y)) = b ∧ locate (memPos b + (x * (lay b % 2 ^ 24) + y)) = b) ∧ ∀ (f : ℕ → ℕ → ℕ → ℕ), True
    exact ⟨locate_eq l (by rw [sz, ← ly.1]; exact pair_lt hx hy), by simp⟩

lemma Reg.input (r : A.Reg i) {U : View} (a : min (nInp - A.id) 1 = 1 ∧ A.rd = Inp ∧
    A.Each i fun j c s => ∀ x y z, U c s x y z ↔ ‖z - inpVal A.id 0 j x y‖ ≤ inpVal A.id 1 j x y) : A.Has U := by
  intro c s x y z h u; rw [a.2.2.at h] at u
  --> c s : List ℕ;  x y : ℕ;  z : ℂ;  h : A.F.In c s x y
  --> u : ‖z - ↑(inpVal A.id 0 (i * A.len + A.ix c s) x y)‖ ≤ inpVal A.id 1 (i * A.len + A.ix c s) x y
  --> ⊢ A.view c s x y z
  have k := r.blk h rfl; have o : A.id < nInp := by omega
  --> k : A.b + A.ix c s < blkPos (A.id + 1) ∧ A.b + A.ix c s < blkPos nArr ∧ bCls (A.b + A.ix c s) = A.cl c ∧ bInfo 0 (A.b + A.ix c s) = A.F.rows c s ∧ bInfo 1 (A.b + A.ix c s) = A.F.wid c s ∧ bFirst (A.b + A.ix c s) = if A.id < nInp then 0 else A.b
  have l := k.1.trans_le (blkRag.mono o)
  --> l : A.b + A.ix c s < blkPos nInp
  refine r.view h rfl ?_ fun _ => ?_
  --> ⊢ RowsOK A.rd (A.b + A.ix c s)
  · have := hS.ranges; simp [InpBad.eq, InpRows.eq, InpDist.eq] at this
    simpa [RowsOK, a, wdist, adr, or_iff_not_imp_left] using this _ l
  --> x✝ : hKind (A.cl c) ≠ 0 → Rng (A.word c s x y) ∧ lay (A.b + A.ix c s) % 2 ^ 24 = A.F.wid c s * planes (A.cl c) ∧ ∀ y < lay (A.b + A.ix c s) % 2 ^ 24, have p := adr (lay (A.b + A.ix c s)) x y; (memNear (memPos (bFirst (A.b + A.ix c s)) + p) = A.b + A.ix c s ∧ locate (memPos (bFirst (A.b + A.ix c s)) + p) = A.b + A.ix c s) ∧ ∀ (f : ℕ → ℕ → ℕ → ℕ), look f (lay (A.b + A.ix c s)) p = f x y (lay (A.b + A.ix c s) % 2 ^ 24)
  --> ⊢ ‖z - ↑(A.val c s x y)‖ ≤ rad (A.cl c)
  · have := hS.inputs _ l x (by simp [k, h.2]) y (by simp [k, h.2]); simp only [k] at this
    --> this : InpErr (A.b + A.ix c s) x y ≤ rad (A.cl c)
    grw [← this, norm_sub_le_norm_sub_add_norm_sub _ (inpVal A.id 0 (i * A.len + A.ix c s) x y : ℂ), u]
    --> ⊢ inpVal A.id 1 (i * A.len + A.ix c s) x y + ‖↑(inpVal A.id 0 (i * A.len + A.ix c s) x y) - ↑(A.val c s x y)‖ ≤ InpErr (A.b + A.ix c s) x y
    simp only [InpErr.eq, bVal.eq, k, r.cls h.1]; norm_cast; rw [add_comm]
    simp +contextual [val, word, ly, adr, a, r.1.1, add_assoc, stored.eq, unit.eq]

lemma Tab.view {f} (t : A.Tab f) (r : A.Reg i) (h : A.F.In c s x y) {g : ℕ → ℕ} (e : ∀ y, f (A.ix c s) x y (A.F.wid c s * planes (A.cl c)) = g y)
    (hz : (hKind (A.cl c) ≠ 0 → Rng (g y)) → A.val c s x y = stored (A.cl c) (g y) (g (y + A.F.wid c s)) → ‖z - A.val c s x y‖ ≤ rad (A.cl c)) : A.view c s x y z := by
  have ⟨a, b, d⟩ := t.1
  --> a : min (nInp - A.id) 1 = 0;  b : ∀ j < A.len, RowsOK A.rd (A.b + j)
  --> d : ∀ (p : ℕ), let b := locate (memPos A.b + p); A.rd p = look (f (b - A.b)) (lay b) p
  refine r.view h rfl (b _ (ix_eq h).1) fun k => ?_
  --> k : hKind (A.cl c) ≠ 0 → Rng (A.word c s x y) ∧ lay (A.b + A.ix c s) % 2 ^ 24 = A.F.wid c s * planes (A.cl c) ∧ ∀ y < lay (A.b + A.ix c s) % 2 ^ 24, have p := adr (lay (A.b + A.ix c s)) x y; (memNear (memPos (bFirst (A.b + A.ix c s)) + p) = A.b + A.ix c s ∧ locate (memPos (bFirst (A.b + A.ix c s)) + p) = A.b + A.ix c s) ∧ ∀ (f : ℕ → ℕ → ℕ → ℕ), look f (lay (A.b + A.ix c s)) p = f x y (lay (A.b + A.ix c s) % 2 ^ 24)
  --> ⊢ ‖z - ↑(A.val c s x y)‖ ≤ rad (A.cl c)
  by_cases n : hKind (A.cl c) = 0; exact hz (absurd n) (by simp [val, stored.eq, unit.eq, n])
  --> n : ¬hKind (A.cl c) = 0
  obtain ⟨rng, w, k⟩ := k n; have hy := h.2.2.2
  --> rng : Rng (A.word c s x y);  w : lay (A.b + A.ix c s) % 2 ^ 24 = A.F.wid c s * planes (A.cl c)
  --> k : ∀ y < lay (A.b + A.ix c s) % 2 ^ 24, have p := adr (lay (A.b + A.ix c s)) x y; (memNear (memPos (bFirst (A.b + A.ix c s)) + p) = A.b + A.ix c s ∧ locate (memPos (bFirst (A.b + A.ix c s)) + p) = A.b + A.ix c s) ∧ ∀ (f : ℕ → ℕ → ℕ → ℕ), look f (lay (A.b + A.ix c s)) p = f x y (lay (A.b + A.ix c s) % 2 ^ 24)
  --> hy : y < A.F.wid c s
  simp only [r.blk h rfl, if_neg (show ¬A.id < nInp by omega), w] at k
  --> k : ∀ y < A.F.wid c s * planes (A.cl c), (memNear (memPos A.b + adr (lay (A.b + A.ix c s)) x y) = A.b + A.ix c s ∧ locate (memPos A.b + adr (lay (A.b + A.ix c s)) x y) = A.b + A.ix c s) ∧ ∀ (f : ℕ → ℕ → ℕ → ℕ), look f (lay (A.b + A.ix c s)) (adr (lay (A.b + A.ix c s)) x y) = f x y (A.F.wid c s * planes (A.cl c))
  have this (y) (l : y < A.F.wid c s * planes (A.cl c)) : A.word c s x y = g y := by simp only [word, ly, d, k y l, Nat.add_sub_cancel_left, e]
  have e := this y (by rw [planes.eq]; /-> ⊢ y < A.F.wid c s * if hKind (A.cl c) = 3 then 2 else 1 -/ split <;> omega)
  --> e : A.word c s x y = g y
  refine hz (fun _ => e ▸ rng) ?_; simp only [val, stored.eq, e, ly, w]; congr! 3 with k
  --> k : hKind (A.cl c) = 3
  --> ⊢ ↑(A.word c s x (y + A.F.wid c s * planes (A.cl c) / 2) % 1099511627776) / 1099511627776 = ↑(g (y + A.F.wid c s) % 1099511627776) / 1099511627776
  simp only [planes.eq, k, if_true] at this ⊢; rw [Nat.mul_div_cancel _ two_pos, this]; /-> this : ∀ y < A.F.wid c s * 2, A.word c s x y = g y  ⊢ y + A.F.wid c s < A.F.wid c s * 2 -/ omega

lemma see_le {p d} : |A.see m p d - A.see 3 p d| ≤ (if m = 3 then 0 else 1) ∧ |A.see m p d| ≤ |sw (A.rd p)| + 1 := by
  have : |(A.rd (p + d) % 2 ^ 40 : ℕ) / (2 ^ 40 : ℝ)| ≤ 1 := by rw [abs_of_nonneg pos, div_le_one pos]; norm_cast; /-> ⊢ A.rd (p + d) % 2 ^ 40 ≤ 2 ^ 40 -/ omega
  unfold see; split <;> simp [-Nat.reducePow, this]; /-> h✝ : m = 3  ⊢ |sw (A.rd p) + ↑(A.rd (p + d) % 2 ^ 40) / 2 ^ 40| ≤ |sw (A.rd p)| + 1 -/ grw [abs_add_le, this]

lemma view.near (h : A.view c s x y z) (hm : m = 3 → hKind (A.cl c) = 3) :
    ‖z - (unit (A.cl c) * A.see m (adr (A.ly c s) x y) (A.ly c s % 2 ^ 24 / 2) : ℝ)‖ ≤ rad (A.cl c) + if m = 3 then 0 else unit (A.cl c) := by
  grw [norm_sub_le_norm_sub_add_norm_sub _ (A.val c s x y : ℂ), h.2.2, ← Complex.ofReal_sub, val, stored.eq, ← mul_sub, Complex.norm_real, norm_mul, Real.norm_of_nonneg pos]
  --> ⊢ rad (A.cl c) + unit (A.cl c) * ‖(↑(A.word c s x y) - 576460752303423488 + if hKind (A.cl c) = 3 then ↑(A.word c s x (y + A.ly c s % 2 ^ 24 / 2) % 1099511627776) / 1099511627776 else 0) - …‖ ≤ …
  by_cases k : hKind (A.cl c) = 3
  --> k : hKind (A.cl c) = 3
  · have := (@see_le m A _ (adr (A.ly c s) x y) (A.ly c s % 2 ^ 24 / 2)).1
    --> this : |A.see m (adr (A.ly c s) x y) (A.ly c s % 2 ^ 24 / 2) - A.see 3 (adr (A.ly c s) x y) (A.ly c s % 2 ^ 24 / 2)| ≤ if m = 3 then 0 else 1
    rw [abs_sub_comm, see] at this; simp only [word, sw, adr, add_assoc, k, Real.norm_eq_abs] at this ⊢; norm_num1 at this ⊢; grw [this]; simp
  --> k : ¬hKind (A.cl c) = 3
  · simp [k, mt hm k, see, sw, word]; norm_num; /-> ⊢ 0 ≤ unit (A.cl c) -/ positivity

def Line (A : Arr) (col c s x y n) (a : ℕ → ℂ) := ∀ e < n, if col = 0 then A.view c s x (y + e) (a e) else A.view c s (x + e) y (a e)

lemma Line.at {a} (h : A.Line col c s x y n a) (e) (l : e < n) : ∃ x' y', adr (A.ly c s) x y + e * stride col (A.ly c s) = adr (A.ly c s) x' y' ∧ A.view c s x' y' (a e) := by
  have := h e l; /-> this : if col = 0 then A.view c s x (y + e) (a e) else A.view c s (x + e) y (a e) -/ split at this <;> refine ⟨_, _, ?_, this⟩ <;> simp [stride, adr, *] <;> ring

lemma Line.row {a} (h : A.Line 0 c s x y n a) : n ≤ wmax (A.cl c) ∧ (hKind (A.cl c) ≠ 0 → ∑ e ∈ range n, wdist (A.rd (adr (A.ly c s) x y + e)) ≤ l1 (A.cl c) ∧
    (n ≠ 0 → A.al ≠ 0 → 8 ∣ y → 8 ∣ adr (A.ly c s) x y ∧ adr (A.ly c s) x y < 2 ^ 32)) := by
  rcases n with _ | n; /-> h : A.Line 0 c s x y 0 a  ⊢ 0 ≤ wmax (A.cl c) ∧ (hKind (A.cl c) ≠ 0 → ∑ e ∈ range 0, … ≤ l1 (A.cl c) ∧ (0 ≠ 0 → …)) -/ simp
  --> h : A.Line 0 c s x y (n + 1) a
  --> ⊢ n + 1 ≤ wmax (A.cl c) ∧ (hKind (A.cl c) ≠ 0 → ∑ e ∈ range (n + 1), … ≤ l1 (A.cl c) ∧ (n + 1 ≠ 0 → …))
  have ⟨a, b, _⟩ : A.view .. := h n (by simp)
  exact ⟨by omega, fun k => ⟨by simpa only [word, adr, add_assoc] using (b k).l1 y (n + 1) rfl, by have := (b k).al; unfold adr at *; /-> k : hKind (A.cl c) ≠ 0;  this : A.al ≠ 0 → 8 ∣ A.ly c s / 2 ^ 24 + x * (A.ly c s % 2 ^ 24) + 0 ∧ A.ly c s / 2 ^ 24 + x * (A.ly c s % 2 ^ 24) + (y + n) < 2 ^ 32  ⊢ n + 1 ≠ 0 → A.al ≠ 0 → 8 ∣ y → 8 ∣ A.ly c s / 2 ^ 24 + x * (A.ly c s % 2 ^ 24) + y ∧ A.ly c s / 2 ^ 24 + x * (A.ly c s % 2 ^ 24) + y < 2 ^ 32 -/ omega⟩⟩

structure _root_.RW.Opd (n) (a : ℕ → ℂ) (a' : ℕ → ℝ) (r l m : ℝ) : Prop where
  nn : 0 ≤ r ∧ 0 ≤ m
  le : ∀ e ∈ range n, ‖a e - a' e‖ ≤ r ∧ |a' e| ≤ m
  l1 : ∑ e ∈ range n, |a' e| ≤ l

lemma _root_.RW.Opd.dot {a a' r l m b b' r' l' m'} (p : Opd n a a' r l m) (q : Opd n b b' r' l' m') :
    ‖∑ e ∈ range n, a e * b e - (∑ e ∈ range n, a' e * b' e : ℝ)‖ ≤ r * (l' + n * r') + l * r' ∧ |∑ e ∈ range n, a' e * b' e| ≤ min (l * m') (m * l') := by
  grw [← p.l1, ← q.l1, abs_sum_le_sum_abs, le_min_iff, Complex.ofReal_sum, ← sum_sub_distrib, norm_sum_le, show n * r' = ∑ e ∈ range n, r' by simp]
  --> ⊢ ∑ i ∈ range n, ‖a i * b i - ↑(a' i * b' i)‖ ≤ r * (∑ e ∈ range n, |b' e| + ∑ e ∈ range n, r') + (∑ e ∈ range n, |a' e|) * r' ∧ ∑ i ∈ range n, |a' i * b' i| ≤ (∑ e ∈ range n, |a' e|) * m' ∧ ∑ i ∈ range n, |a' i * b' i| ≤ m * ∑ e ∈ range n, |b' e|
  simp only [← sum_add_distrib, mul_sum, sum_mul, abs_mul]; and_intros <;> refine sum_le_sum fun e h => ?_
  --> e : ℕ;  h : e ∈ range n  ⊢ ‖a e * b e - ↑(a' e * b' e)‖ ≤ r * (|b' e| + r') + |a' e| * r'
  · rw [show a e * b e - ↑(a' e * b' e) = (a e - a' e) * (b' e + (b e - b' e)) + a' e * (b e - b' e) by push_cast; /-> ⊢ a e * b e - ↑(a' e) * ↑(b' e) = (a e - ↑(a' e)) * (↑(b' e) + (b e - ↑(b' e))) + ↑(a' e) * (b e - ↑(b' e)) -/ ring]
    --> ⊢ ‖(a e - ↑(a' e)) * (↑(b' e) + (b e - ↑(b' e))) + ↑(a' e) * (b e - ↑(b' e))‖ ≤ r * (|b' e| + r') + |a' e| * r'
    grw [norm_add_le, norm_mul, norm_mul, norm_add_le, (p.le e h).1, (q.le e h).1]; /-> ⊢ r * (‖↑(b' e)‖ + r') + ‖↑(a' e)‖ * r' ≤ r * (|b' e| + r') + |a' e| * r' -/ simp
  --> e : ℕ;  h : e ∈ range n  ⊢ |a' e| * |b' e| ≤ |a' e| * m'
  · grw [(q.le e h).2]
  --> e : ℕ;  h : e ∈ range n  ⊢ |a' e| * |b' e| ≤ m * |b' e|
  · grw [(p.le e h).2]

lemma Line.rng {a} (h : A.Line col c s x y n a) (k : hKind (A.cl c) ≠ 0) (e) (l : e < n) : Rng (A.rd (adr (A.ly c s) x y + e * stride col (A.ly c s))) :=
  let ⟨_, _, e, v⟩ := h.at e l; e ▸ (v.2.1 k).rng

lemma Line.sum {a} (h : A.Line col c s x y n a) (k : hKind (A.cl c) ≠ 0) (m d) :
    ∑ e ∈ range n, |A.see m (adr (A.ly c s) x y + e * stride col (A.ly c s)) d| ≤ (if col > 0 then n * 2 ^ 35 else min (l1 (A.cl c)) (n * 2 ^ 35) : ℕ) * 2 ^ 24 := by
  have a (e l) := (h.rng k e (mem_range.1 l)).le
  --> h : A.Line col c s x y n a✝
  --> a : ∀ e ∈ range n, |sw (A.rd (adr (A.ly c s) x y + e * stride col (A.ly c s)))| + 1 ≤ 2 ^ 24 * ↑(wdist (A.rd (adr (A.ly c s) x y + e * stride col (A.ly c s)))) ∧ wdist (A.rd (adr (A.ly c s) x y + e * stride col (A.ly c s))) < 2 ^ 35
  grw [sum_le_sum fun e l => see_le.2.trans (a e l).1, ← mul_sum, mul_comm]; gcongr; rw [← Nat.cast_sum, Nat.cast_le]
  --> ⊢ ∑ x_1 ∈ range n, wdist (A.rd (adr (A.ly c s) x y + x_1 * stride col (A.ly c s))) ≤ if col > 0 then n * 2 ^ 35 else min (l1 (A.cl c)) (n * 2 ^ 35)
  have := sum_le_card_nsmul _ _ _ fun e l => (a e l).2.le
  --> this : ∑ e ∈ range n, wdist (A.rd (adr (A.ly c s) x y + e * stride col (A.ly c s))) ≤ #(range n) • 2 ^ 35
  cases col <;> simp [stride] at this ⊢; exacts [⟨(h.row.2 k).1, this⟩, this]

lemma Line.opd {a N} (h : A.Line col c s x y n a) (hm : m = 3 → hKind (A.cl c) = 3) (l : n ≤ N) : let u := unit (A.cl c)
    Opd n a (fun e => u * A.see m (adr (A.ly c s) x y + e * stride col (A.ly c s)) (A.ly c s % 2 ^ 24 / 2)) (rad (A.cl c) + if m = 3 then 0 else u)
      (u * (if col > 0 then N * 2 ^ 35 else min (l1 (A.cl c)) (N * 2 ^ 35) : ℕ) * 2 ^ 24) (u * 2 ^ 59) := by
  have k {a b} (h : hKind (A.cl c) ≠ 0 → a ≤ b) : |unit (A.cl c)| * a ≤ unit (A.cl c) * b := by rw [abs_of_nonneg pos, unit.eq]; split; simp; /-> h✝ : ¬hKind (A.cl c) = 0  ⊢ twoR (hU (A.cl c)) * a ≤ twoR (hU (A.cl c)) * b -/ grw [h ‹_›]
  refine ⟨⟨pos, pos⟩, fun e l => ⟨?_, ?_⟩, ?_⟩
  --> e : ℕ;  l : e ∈ range n
  --> ⊢ ‖a e - ↑(unit (A.cl c) * …)‖ ≤ rad (A.cl c) + if m = 3 then 0 else unit (A.cl c)
  · have ⟨_, _, e, v⟩ := h.at e (mem_range.1 l); /-> l : e✝ ∈ range n;  e : adr (A.ly c s) x y + e✝ * stride col (A.ly c s) = adr (A.ly c s) w✝¹ w✝;  v : A.view c s w✝¹ w✝ (a e✝)  ⊢ ‖a e✝ - ↑(unit (A.cl c) * A.see m (adr (A.ly c s) x y + e✝ * stride col (A.ly c s)) (A.ly c s % 2 ^ 24 / 2))‖ ≤ … -/ exact e ▸ v.near hm
  --> e : ℕ;  l : e ∈ range n  ⊢ |unit (A.cl c) * …| ≤ unit (A.cl c) * 2 ^ 59
  · rw [abs_mul]; refine k fun k => ?_; have := (h.rng k e (mem_range.1 l)).le; grw [see_le.2, this.1, this.2]; /-> k : hKind (A.cl c) ≠ 0;  this : |sw (A.rd (adr (A.ly c s) x y + e * stride col (A.ly c s)))| + 1 ≤ 2 ^ 24 * ↑(wdist (A.rd (adr (A.ly c s) x y + e * stride col (A.ly c s)))) ∧ wdist (A.rd (adr (A.ly c s) x y + e * stride col (A.ly c s))) < 2 ^ 35  ⊢ 2 ^ 24 * ↑(2 ^ 35) ≤ 2 ^ 59 -/ norm_num
  --> ⊢ ∑ e ∈ range n, |unit (A.cl c) * …| ≤ unit (A.cl c) * … * 2 ^ 24
  · simp only [abs_mul, ← mul_sum, mul_assoc]; refine k fun k => ?_; grw [h.sum k]; /-> k : hKind (A.cl c) ≠ 0  ⊢ ↑(if col > 0 then n * 2 ^ 35 else min (l1 (A.cl c)) (n * 2 ^ 35)) * 2 ^ 24 ≤ … * 2 ^ 24 -/ split <;> gcongr
end Arr

def eterm (cap col) (A B : Arr) (p : Pat) (t lo : ℕ) :=
  let r := tRec t; let a := lay (A.b + r / 2 ^ 12 % 2 ^ 26 + enc A.F.sr p.a); let b := lay (B.b + r / 2 ^ 38 + enc B.F.sr p.b)
  let u := kerHi cap A B (r / 1024 % 4) (adr a p.xa p.ya) (adr b p.xb p.yb) (stride col a) p.n (tBias t)
  let v := if p.neg = 0 then u else 2 * tBias t - u
  if p.n = 0 ∧ lo = 0 then tZero t else if dig cap 3 = 0 ∨ lo = 0 then v / tDiv t else if r / 1024 % 4 < 3 then tLow t v 0 0 0
  else tLow t v p.n p.neg (kerLo A B (adr a p.xa p.ya) (adr b p.xb p.yb) (stride col a) p.n (a % 2 ^ 24 / 2) (b % 2 ^ 24 / 2))
def eword (cap) (C : ℕ) (f : ℕ → ℕ → ℕ → ℕ) (y w) :=
  let raw (y lo) := cloop (dig cap 0) (cRec C % 256) fun k => f y (cRec C / 256 + k) lo; let w := planeWid C w
  if dig cap 3 = 0 ∨ cMul C > 0 then (raw y 0 + cAdd C - cSub C) * cMul C else merge C (y / w) (raw (y % w) 0) (raw (y % w) 1)
/-- The value of a pair of accumulators. -/
def accum (C) (u v : ℝ) := twoR (hU C + hF C) * (u + (if hKind C = 1 then 0 else 1 / 2 ^ 40) * v)

def Caps (a cap) := (aCap a 0 = dig cap 0 ∧ aCap a 1 = dig cap 1 ∧ aCap a 2 = dig cap 2 ∧ aCap a 3 = dig cap 3) ∧
  dig cap 0 < 256 ∧ dig cap 3 ≤ dig cap 1 ∧ dig cap 1 + dig cap 2 < 2 ^ 18
def Pat.Al (p : Pat) (cap col) (A B : Arr) := dig cap 2 ≠ 0 → col = 0 ∧ A.al ≠ 0 ∧ B.al ≠ 0 ∧ 8 ∣ p.ya ∧ 8 ∣ p.yb ∧ 8 ∣ p.n

lemma accum_le {c u' v' : ℕ} (k) (h : u < 2 ^ 63 ∧ v < 2 ^ 63 ∧ c < 2 ^ 63) (e : hKind C = 1 → v = 2 ^ 60) (e' : hKind C ≠ 1 → u' = frac k u v ∧ v' = frac k c (2 ^ 60)) :
    |twoR (hU C + hF C) * ((u - c + (v - 2 ^ 60) / 2 ^ 40) / 2 ^ k) - accum C ((u / 2 ^ k : ℕ) - (c / 2 ^ k : ℕ)) (u' - v')| ≤ twoR (hU C + hF C) / if hKind C = 1 then 1 else 2 ^ 39 := by
  rw [accum, ← mul_sub, abs_mul, abs_of_nonneg pos, div_eq_mul_inv (twoR _)]; gcongr; rw [abs_le]; split
  --> h✝ : hKind C = 1
  --> ⊢ -1⁻¹ ≤ (↑u - ↑c + (↑v - 2 ^ 60) / 2 ^ 40) / 2 ^ k - (↑(u / 2 ^ k) - ↑(c / 2 ^ k) + 0 * (↑u' - ↑v')) ∧ (↑u - ↑c + (↑v - 2 ^ 60) / 2 ^ 40) / 2 ^ k - (↑(u / 2 ^ k) - ↑(c / 2 ^ k) + 0 * (↑u' - ↑v')) ≤ 1⁻¹
  · have := And.intro (div_near u (2 ^ k)) (div_near c (2 ^ k)); push_cast [e ‹_›, div_eq_mul_inv] at this ⊢; /-> this : (↑(u / 2 ^ k) ≤ ↑u * (2 ^ k)⁻¹ ∧ ↑u * (2 ^ k)⁻¹ < ↑(u / 2 ^ k) + 1) ∧ ↑(c / 2 ^ k) ≤ ↑c * (2 ^ k)⁻¹ ∧ ↑c * (2 ^ k)⁻¹ < ↑(c / 2 ^ k) + 1  ⊢ -1⁻¹ ≤ (↑u - ↑c + (1152921504606846976 - 2 ^ 60) * (2 ^ 40)⁻¹) * (2 ^ k)⁻¹ - … ∧ (↑u - ↑c + (1152921504606846976 - 2 ^ 60) * (2 ^ 40)⁻¹) * (2 ^ k)⁻¹ - … ≤ 1⁻¹ -/ constructor <;> linarith
  --> h✝ : ¬hKind C = 1
  --> ⊢ -(2 ^ 39)⁻¹ ≤ (↑u - ↑c + (↑v - 2 ^ 60) / 2 ^ 40) / 2 ^ k - (↑(u / 2 ^ k) - ↑(c / 2 ^ k) + 1 / 2 ^ 40 * (↑u' - ↑v')) ∧ (↑u - ↑c + (↑v - 2 ^ 60) / 2 ^ 40) / 2 ^ k - (↑(u / 2 ^ k) - ↑(c / 2 ^ k) + 1 / 2 ^ 40 * (↑u' - ↑v')) ≤ (2 ^ 39)⁻¹
  · have := And.intro (frac_le k h.1 h.2.1) (frac_le (u := 2 ^ 60) k h.2.2 (by simp)); push_cast [e' ‹_›, div_eq_mul_inv, Set.mem_Icc] at this ⊢; constructor <;> linarith

variable [hS : StaticFacts] {A B X : Arr}
lemma eterm_le {p : Pat} {t ca cb} (oa : A.OK) (ob : B.OK) (hc : Caps (clsOwn C) cap) (al : p.Al cap col A B) (h : p.Dot col (A.view ca) (B.view cb) z)
    (e : aCol (clsOwn C) = col ∧ tInfo 3 C t = A.id ∧ tInfo 4 C t = enc A.F.cr ca ∧ tInfo 5 C t = B.id ∧ tInfo 6 C t = enc B.F.cr cb) :
    if tMode C t = 0 then ‖z‖ ≤ tErr C t else tBad C t = 0 → t < 1024 → hKind C < 2 ∨ dig cap 3 > 0 → ∀ k, (∀ i, actField i k = tField i C t) →
    ‖z - accum C (eterm cap col A B p k 0 - (tBias k / tDiv k : ℕ)) (eterm cap col A B p k 1 - tLow k (tBias k) 0 0 0)‖ ≤ tErr C t := by
  obtain ⟨a, b, h, hz⟩ := h
  --> a b : ℕ → ℂ
  --> h : ∀ e < p.n, (if col = 0 then A.view ca p.a p.xa (p.ya + e) (a e) else A.view ca p.a (p.xa + e) p.ya (a e)) ∧ B.view cb p.b p.xb (p.yb + e) (b e)
  --> hz : z = (if p.neg = 0 then 1 else -1) * ∑ e ∈ range p.n, a e * b e
  have la : A.Line col ca _ _ _ _ a := fun e l => (h e l).1
  --> la : A.Line col ca p.a p.xa p.ya p.n a
  have lb : B.Line 0 cb _ _ _ _ b := fun e l => (if_pos rfl).mpr (h e l).2
  --> lb : B.Line 0 cb p.b p.xb p.yb p.n b
  have ec : tCls 3 C t = A.cl ca ∧ tCls 5 C t = B.cl cb := by simp [tCls.eq, e, Arr.cl]
  have ln := lb.row.1; have s0 (l) : stride 0 l = 1 := rfl
  --> ln : p.n ≤ wmax (B.cl cb)
  set σ : ℝ := if p.neg = 0 then 1 else -1
  replace hz (w : ℝ) : ‖z - (σ * w : ℝ)‖ = ‖∑ e ∈ range p.n, a e * b e - w‖ := by simp only [hz, σ]; /-> ⊢ ‖(if p.neg = 0 then 1 else -1) * ∑ e ∈ range p.n, a e * b e - ↑((if p.neg = 0 then 1 else -1) * w)‖ = ‖∑ e ∈ range p.n, a e * b e - ↑w‖ -/ split <;> simp [neg_add_eq_sub, norm_sub_rev]
  generalize hm : tMode C t = m
  --> m : ℕ;  hm : tMode C t = m  ⊢ if m = 0 then ‖z‖ ≤ tErr C t else …
  have key (k : m = 3 → _ ∧ _) := (la.opd (k · |>.1) ln).dot (lb.opd (k · |>.2) ln)
  simp only [s0, mul_one, lt_irrefl, gt_iff_lt, if_false, mul_mul_mul_comm (unit _) (A.see ..), ← mul_sum] at key
  simp only [tErr.eq, tBad.eq, ec, hm]; split
  --> h✝ : m = 0
  --> ⊢ ‖z‖ ≤ if m = 0 ∧ (hKind (A.cl ca) + hR (A.cl ca) = 0 ∨ hKind (B.cl cb) + hR (B.cl cb) = 0) then 0 else termErr C t (A.cl ca) (B.cl cb)
  · subst_vars; obtain ⟨k, k'⟩ := key (by omega); have := hz 0; simp at this
    --> h✝ : tMode C t = 0;  this : ‖z‖ = ‖∑ e ∈ range p.n, a e * b e‖
    --> ⊢ ‖z‖ ≤ if tMode C t = 0 ∧ … then 0 else termErr C t (A.cl ca) (B.cl cb)
    grw [this, sub_le_iff_le_add'.1 ((norm_sub_norm_le ..).trans k), Complex.norm_real, Real.norm_eq_abs, k', ln, min_le_left (l1 (B.cl cb))]
    simp only [termErr.eq, e, ‹_ = 0›, gt_iff_lt, Nat.reduceEqDiff, ↓reduceIte]; generalize ite (0 < col) _ _ = L; only; split
    --> L : ℕ;  h✝ : True ∧ (hKind (A.cl ca) + hR (A.cl ca) = 0 ∨ hKind (B.cl cb) + hR (B.cl cb) = 0)
    --> ⊢ min (unit (A.cl ca) * ↑L * 2 ^ 24 * (unit (B.cl cb) * 2 ^ 59)) (unit (A.cl ca) * 2 ^ 59 * (unit (B.cl cb) * ↑(l1 (B.cl cb)) * 2 ^ 24)) + ((rad (A.cl ca) + unit (A.cl ca)) * (unit (B.cl cb) * ↑(l1 (B.cl cb)) * 2 ^ 24 + ↑(wmax (B.cl cb)) * (rad (B.cl cb) + unit (B.cl cb))) + unit (A.cl ca) * ↑L * 2 ^ 24 * (rad (B.cl cb) + unit (B.cl cb))) ≤ 0
    · rcases ‹_ ∧ _›.2 with h | h <;> simp at h <;> simp [unit.eq, rad.eq, h]
    --> L : ℕ;  h✝ : ¬(True ∧ (hKind (A.cl ca) + hR (A.cl ca) = 0 ∨ hKind (B.cl cb) + hR (B.cl cb) = 0))
    --> ⊢ (long)
    · simp [min_mul_of_nonneg]; ring_nf; rfl
  --> h✝ : ¬m = 0  ⊢ (long)
  rename_i m0; rw [if_neg (by simp [m0]) (t := (0 : ℝ))]; simp only [ite_eq_left_iff, one_ne_zero, imp_false, not_not, gt_iff_lt, pos_iff_ne_zero, mul_ne_zero_iff]
  --> m0 : ¬m = 0
  --> ⊢ tInfo 2 C t ≠ 0 ∧ ((hKind (A.cl ca) ≠ 0 ∧ hKind (B.cl cb) ≠ 0) ∧ hKind C ≠ 0) ∧ (m < 3 ∨ m = 3 ∧ hKind (A.cl ca) = 3 ∧ hKind (B.cl cb) = 3 ∧ 1 < hKind C) ∧ wmax (B.cl cb) ≤ aCap (clsOwn C) m ∧ tExp C t ≤ hU C + hF C + 1024 ∧ tOff 3 C t < 67108864 ∧ tField 1 C t < 2305843009213693952 → t < 1024 → hKind C < 2 ∨ dig cap 3 ≠ 0 → ∀ (k : ℕ), … → … ≤ termErr C t (A.cl ca) (B.cl cb)
  intro ⟨_, ⟨⟨ka, kb⟩, kc⟩, m3, lw, le, lo, lc⟩ lt k3 k hk
  --> left✝ : tInfo 2 C t ≠ 0;  ka : hKind (A.cl ca) ≠ 0;  kb : hKind (B.cl cb) ≠ 0;  kc : hKind C ≠ 0
  --> m3 : m < 3 ∨ m = 3 ∧ hKind (A.cl ca) = 3 ∧ hKind (B.cl cb) = 3 ∧ 1 < hKind C
  --> lw : wmax (B.cl cb) ≤ aCap (clsOwn C) m;  le : tExp C t ≤ hU C + hF C + 1024
  --> lo : tOff 3 C t < 67108864;  lc : tField 1 C t < 2305843009213693952;  lt : t < 1024
  --> k3 : hKind C < 2 ∨ dig cap 3 ≠ 0;  k : ℕ;  hk : ∀ (i : ℕ), actField i k = tField i C t
  have m1 : m = 1 ∨ m = 3 ∨ m = 2 := by omega
  have hb : tBias k = l1 (B.cl cb) * (2 ^ (83 - kerExp m) + 4) := by simp [tBias.eq, hk, tField.eq, ec, hm]
  have cp : p.n ≤ dig cap m ∧ dig cap m ≠ 0 ∧ dig cap 3 ≤ dig cap 1 ∧ p.n < 2 ^ 18 ∧ tBias k < 2 ^ 61 := by
    rw [tBias.eq, hk]; only hc lw ln lc m1; simp only [Caps, wmax.eq] at *; /-> hc : (aCap (clsOwn C) 0 = dig cap 0 ∧ aCap (clsOwn C) 1 = dig cap 1 ∧ aCap (clsOwn C) 2 = dig cap 2 ∧ aCap (clsOwn C) 3 = dig cap 3) ∧ dig cap 0 < 256 ∧ dig cap 3 ≤ dig cap 1 ∧ dig cap 1 + dig cap 2 < 2 ^ 18;  ln : p.n ≤ coded (hW (B.cl cb)) % 4194304 + 1;  lw : coded (hW (B.cl cb)) % 4194304 + 1 ≤ aCap (clsOwn C) m  ⊢ p.n ≤ dig cap m ∧ dig cap m ≠ 0 ∧ dig cap 3 ≤ dig cap 1 ∧ p.n < 2 ^ 18 ∧ tField 1 C t < 2 ^ 61 -/ rcases m1 with rfl | rfl | rfl <;> omega
  obtain ⟨hu, hw, ker⟩ := ker_le (A := A) (B := B) (A.ly ca p.a % 2 ^ 24 / 2) (B.ly cb p.b % 2 ^ 24 / 2) m1 cp
    (fun e l => ⟨la.rng ka e l, by simpa only [s0, mul_one] using lb.rng kb e l⟩) (q := adr (B.ly cb p.b) p.xb p.yb) (by
      --> ⊢ |∑ e ∈ range p.n, sw (A.rd (adr (A.ly ca p.a) p.xa p.ya + e * stride col (A.ly ca p.a))) * sw (B.rd (adr (B.ly cb p.b) p.xb p.yb + e))| ≤ 2 ^ kerExp m * (↑(tBias k) - 2 * ↑p.n)
      have l := (lb.row.2 kb).1
      --> l : ∑ e ∈ range p.n, wdist (B.rd (adr (B.ly cb p.b) p.xb p.yb + e)) ≤ l1 (B.cl cb)
      have : p.n ≤ l1 (B.cl cb) := by grw [← l, ← card_nsmul_le_sum _ _ 1 (by simp [wdist]; only; grind)]; /-> ⊢ p.n ≤ #(range p.n) • 1 -/ simp
      grw [hb, abs_sum_le_sum_abs, sum_le_sum (g := fun e => 2 ^ 83 * (wdist (B.rd (adr (B.ly cb p.b) p.xb p.yb + e)) : ℝ)), ← mul_sum, ← Nat.cast_sum, l, this, kerExp.eq]
      --> ⊢ 2 ^ 83 * ↑(l1 (B.cl cb)) ≤ (2 ^ if m = 2 then 68 else 64) * (↑(l1 (B.cl cb) * (2 ^ (83 - if m = 2 then 68 else 64) + 4)) - 2 * ↑(l1 (B.cl cb)))
      · only; split <;> push_cast <;> linarith [(l1 (B.cl cb)).cast_nonneg (α := ℝ)]
      --> ⊢ ∀ i ∈ range p.n, |sw (A.rd (adr (A.ly ca p.a) p.xa p.ya + i * stride col (A.ly ca p.a))) * sw (B.rd (adr (B.ly cb p.b) p.xb p.yb + i))| ≤ 2 ^ 83 * ↑(wdist (B.rd (adr (B.ly cb p.b) p.xb p.yb + i)))
      intro e l; have a := (la.rng ka e (mem_range.1 l)).le; have b := (lb.rng kb e (mem_range.1 l)).le
      --> h : ∀ e < p.n, (if col = 0 then A.view ca p.a p.xa (p.ya + e) (a✝ e) else A.view ca p.a (p.xa + e) p.ya (a✝ e)) ∧ B.view cb p.b p.xb (p.yb + e) (b✝ e)
      --> la : A.Line col ca p.a p.xa p.ya p.n a✝;  lb : B.Line 0 cb p.b p.xb p.yb p.n b✝
      --> hz : ∀ (w : ℝ), ‖z - ↑(σ * w)‖ = ‖∑ e ∈ range p.n, a✝ e * b✝ e - ↑w‖;  e : ℕ;  l : e ∈ range p.n
      --> a : |sw (A.rd (adr (A.ly ca p.a) p.xa p.ya + e * stride col (A.ly ca p.a)))| + 1 ≤ 2 ^ 24 * ↑(wdist (A.rd (adr (A.ly ca p.a) p.xa p.ya + e * stride col (A.ly ca p.a)))) ∧ wdist (A.rd (adr (A.ly ca p.a) p.xa p.ya + e * stride col (A.ly ca p.a))) < 2 ^ 35
      --> b : |sw (B.rd (adr (B.ly cb p.b) p.xb p.yb + e * stride 0 (B.ly cb p.b)))| + 1 ≤ 2 ^ 24 * ↑(wdist (B.rd (adr (B.ly cb p.b) p.xb p.yb + e * stride 0 (B.ly cb p.b)))) ∧ wdist (B.rd (adr (B.ly cb p.b) p.xb p.yb + e * stride 0 (B.ly cb p.b))) < 2 ^ 35
      --> ⊢ |sw (A.rd (adr (A.ly ca p.a) p.xa p.ya + e * stride col (A.ly ca p.a))) * sw (B.rd (adr (B.ly cb p.b) p.xb p.yb + e))| ≤ 2 ^ 83 * ↑(wdist (B.rd (adr (B.ly cb p.b) p.xb p.yb + e)))
      grw [abs_mul, lt_add_one |sw (A.rd _)|, lt_add_one |sw (B.rd _)|, a.1, a.2]; rw [s0, mul_one] at b; only b; push_cast; /-> b : |sw (B.rd (adr (B.ly cb p.b) p.xb p.yb + e))| + 1 ≤ 2 ^ 24 * ↑(wdist (B.rd (adr (B.ly cb p.b) p.xb p.yb + e))) ∧ wdist (B.rd (adr (B.ly cb p.b) p.xb p.yb + e)) < 2 ^ 35  ⊢ 2 ^ 24 * 34359738368 * (|…| + 1) ≤ … -/ linarith [b.1])
    (by rintro rfl n; obtain ⟨rfl, a, b, c, d, e⟩ := al cp.2.1; simp only [oa.2 a, ob.2 b, s0, e, (la.row.2 ka).2 n a c, (lb.row.2 kb).2 n b d, and_true])
  --> hu : kerHi cap A B m (adr (A.ly ca p.a) p.xa p.ya) (adr (B.ly cb p.b) p.xb p.yb) (stride col (A.ly ca p.a)) p.n (tBias k) ≤ 2 * tBias k
  --> hw : (if m < 3 then 2 ^ 60 else kerLo A B (adr (A.ly ca p.a) p.xa p.ya) (adr (B.ly cb p.b) p.xb p.yb) (stride col (A.ly ca p.a)) p.n (A.ly ca p.a % 2 ^ 24 / 2) (B.ly cb p.b % 2 ^ 24 / 2) + 2 ^ 60 - p.n * 2 ^ 42) ≤ 2 ^ 61
  have hr : tRec k / 1024 % 4 = m ∧ tRec k / 2 ^ 12 % 2 ^ 26 = tOff 3 C t ∧ tRec k / 2 ^ 38 = tOff 5 C t := by
    rw [tRec.eq, hk, tField.eq, if_pos rfl, hm]; only lo lt m1; /-> ⊢ (t + 1024 * m + 4096 * tOff 3 C t + 274877906944 * tOff 5 C t) / 1024 % 4 = m ∧ (t + 1024 * m + 4096 * tOff 3 C t + 274877906944 * tOff 5 C t) / 2 ^ 12 % 2 ^ 26 = tOff 3 C t ∧ (t + 1024 * m + 4096 * tOff 3 C t + 274877906944 * tOff 5 C t) / 2 ^ 38 = tOff 5 C t -/ omega
  have hl : lay (A.b + tOff 3 C t + enc A.F.sr p.a) = A.ly ca p.a ∧ lay (B.b + tOff 5 C t + enc B.F.sr p.b) = B.ly cb p.b := by
    simp [tOff.eq, e, oa.1, ob.1, Arr.ly, Arr.ix, add_assoc]
  have un : twoR (hU C + hF C) = unit (A.cl ca) * unit (B.cl cb) * 2 ^ kerExp m * 2 ^ tSh k := by
    simp only [unit.eq, if_neg ka, if_neg kb, twoR.eq, tSh.eq, hk, tField.eq, tExp.eq, ec, hm, Nat.reduceEqDiff, if_false] at le ⊢
    --> le : hU (A.cl ca) + hU (B.cl cb) + kerExp m ≤ hU C + hF C + 1024
    --> ⊢ 2 ^ (hU C + hF C) / 2 ^ 1024 = 2 ^ hU (A.cl ca) / 2 ^ 1024 * (2 ^ hU (B.cl cb) / 2 ^ 1024) * 2 ^ kerExp m * 2 ^ (hU C + hF C + 1024 - (hU (A.cl ca) + hU (B.cl cb) + kerExp m))
    only le; generalize 1024 = n at *; field_simp; simp only [← pow_add]; congr 1; /-> n : ℕ;  le : hU (A.cl ca) + hU (B.cl cb) + kerExp m ≤ hU C + hF C + n  ⊢ hU C + hF C + n = hU (A.cl ca) + hU (B.cl cb) + kerExp m + (hU C + hF C + n - …) -/ omega
  replace key := (key (by omega)).1; rw [← hz] at key
  simp only [eterm, hr, hl, tZero.eq, tDiv.eq, tLow.eq, two.eq, one_ne_zero, and_false, if_false]
  rw [(ite_eq_right_iff (p := p.n = 0 ∧ _)).2 fun h => by
    --> h : p.n = 0 ∧ True  ⊢ (long)
    have : tBias k % 2 ^ 62 = tBias k := by only cp; omega
    simp [h, kerHi, kerFast, cloop_eq, two_mul, -Nat.reducePow, this]]
  generalize kerHi .. = u, kerLo .. + _ - _ = w, ∑ e ∈ range p.n, A.see _ _ _ * _ = S at key ker hu hw ⊢
  --> u w : ℕ;  S : ℝ
  --> ker : |2 ^ kerExp m * (↑u - ↑(tBias k) + (↑(if m < 3 then 2 ^ 60 else w) - 2 ^ 60) / 2 ^ 40) - S| ≤ ↑p.n * 2 ^ if m = 3 then 27 else 63 + 2 * m
  --> hu : u ≤ 2 * tBias k;  hw : (if m < 3 then 2 ^ 60 else w) ≤ 2 ^ 61  ⊢ (long)
  set u' := if p.neg = 0 then u else 2 * tBias k - u; set w₁ := if m < 3 then 2 ^ 60 else w; set w' := if p.neg = 0 then w₁ else 2 ^ 61 - w₁
  have l : u' < 2 ^ 63 ∧ w' < 2 ^ 63 ∧ tBias k < 2 ^ 63 := by simp only [u', w']; only hu hw cp; /-> ⊢ (if p.neg = 0 then u else 2 * tBias k - u) < 2 ^ 63 ∧ (if p.neg = 0 then w₁ else 2 ^ 61 - w₁) < 2 ^ 63 ∧ tBias k < 2 ^ 63 -/ split <;> omega
  have sg : (u' - tBias k + (w' - 2 ^ 60) / 2 ^ 40 : ℝ) = σ * (u - tBias k + (w₁ - 2 ^ 60) / 2 ^ 40) := by
    simp only [u', w', σ]; split; simp; rw [Nat.cast_sub hu, Nat.cast_sub hw]; push_cast; /-> h✝ : ¬p.neg = 0  ⊢ 2 * ↑(tBias k) - ↑u - ↑(tBias k) + (2305843009213693952 - ↑w₁ - 2 ^ 60) / 2 ^ 40 = -1 * … -/ ring
  simp only [or_true, if_true, div_min l.1, div_min l.2.2]
  --> ⊢ ‖z - ↑(accum C (↑(u' / 2 ^ tSh k) - ↑(tBias k / 2 ^ tSh k)) (↑(if dig cap 3 = 0 ∨ False then u' / 2 ^ tSh k else if m < 3 then frac (tSh k) u' (0 + 1152921504606846976 - 0 * 4398046511104) else frac (tSh k) u' (if p.neg = 0 then w else 2305843009213693952 - w)) - ↑(frac (tSh k) (tBias k) (0 + 1152921504606846976 - 0 * 4398046511104))))‖ ≤ termErr C t (A.cl ca) (B.cl cb)
  grw [norm_sub_le_norm_sub_add_norm_sub, key, ← Complex.ofReal_sub, Complex.norm_real, Real.norm_eq_abs, abs_sub_le, accum_le _ l, sg]
  · generalize (u - tBias k + (w₁ - 2 ^ 60) / 2 ^ 40 : ℝ) = V at *
    --> V : ℝ;  ker : |2 ^ kerExp m * V - S| ≤ ↑p.n * 2 ^ if m = 3 then 27 else 63 + 2 * m
    --> sg : ↑u' - ↑(tBias k) + (↑w' - 2 ^ 60) / 2 ^ 40 = σ * V  ⊢ (long)
    rw [show _ - twoR _ * _ = -σ * (unit (A.cl ca) * unit (B.cl cb)) * (2 ^ kerExp m * V - S) by rw [un]; /-> ⊢ … - unit (A.cl ca) * unit (B.cl cb) * 2 ^ kerExp m * 2 ^ tSh k * (σ * V / 2 ^ tSh k) = … -/ field]
    grw [abs_mul, ker, abs_mul, show |-σ| = 1 by simp [σ, apply_ite], abs_of_nonneg pos, ln, min_le_left (l1 (B.cl cb)), ← (twoR_mul (ite ..) 0).2]
    simp only [termErr.eq, e, hm, m0, if_false, add_ite, ← add_assoc, gt_iff_lt]; push_cast; ring_nf; rfl
  --> ⊢ hKind C = 1 → w' = 2 ^ 60
  · simp only [w', w₁]; only m3; /-> ⊢ hKind C = 1 → (if p.neg = 0 then if m < 3 then 2 ^ 60 else w else 2 ^ 61 - if m < 3 then 2 ^ 60 else w) = 2 ^ 60 -/ grind
  --> ⊢ hKind C ≠ 1 → … = frac (tSh k) u' w' ∧ frac (tSh k) (tBias k) … = frac (tSh k) (tBias k) (2 ^ 60)
  · simp only [w', w₁]; only k3 kc; /-> ⊢ hKind C ≠ 1 → … = frac (tSh k) u' (if p.neg = 0 then if m < 3 then 2 ^ 60 else w else 2 ^ 61 - if m < 3 then 2 ^ 60 else w) ∧ … -/ grind

lemma merge_le (h : hF C ≤ 40) (r : Rng (merge C 0 u v)) : merge C 1 u v < 2 ^ 40 ∧
    sw (merge C 0 u v) + merge C 1 u v / 2 ^ 40 = 2 ^ hF C * (u - cSub C + (v - cLow C) / 2 ^ 40) := by
  simp only [merge.eq, cAdd.eq, two.eq, lt_irrefl, gt_iff_lt, if_false, zero_lt_one, if_true, sw] at *
  --> r : Rng (if v + 288230376151711744 - cLow C = 0 ∨ 576460752303423488 < v + 288230376151711744 - cLow C then 0 else (u + 2 * 2 ^ (59 - hF C) - cSub C) * 2 ^ hF C + (v + 288230376151711744 - cLow C) / 2 ^ (40 - hF C) - (576460752303423488 + 262144 * 2 ^ hF C))
  --> ⊢ (v + 288230376151711744 - cLow C) % 2 ^ (40 - hF C) * 2 ^ hF C < 2 ^ 40 ∧ ↑(if v + 288230376151711744 - cLow C = 0 ∨ 576460752303423488 < v + 288230376151711744 - cLow C then 0 else (u + 2 * 2 ^ (59 - hF C) - cSub C) * 2 ^ hF C + (v + 288230376151711744 - cLow C) / 2 ^ (40 - hF C) - (576460752303423488 + 262144 * 2 ^ hF C)) - 2 ^ 59 + ↑((v + 288230376151711744 - cLow C) % 2 ^ (40 - hF C) * 2 ^ hF C) / 2 ^ 40 = …
  obtain ⟨r, -⟩ := r; split at r; /-> h✝ : v + 288230376151711744 - cLow C = 0 ∨ 576460752303423488 < v + 288230376151711744 - cLow C;  r : 2 ^ 24 < 0 -/ simp at r
  --> h✝ : ¬(v + 288230376151711744 - cLow C = 0 ∨ 576460752303423488 < v + 288230376151711744 - cLow C)
  --> r : 2 ^ 24 < (u + 2 * 2 ^ (59 - hF C) - cSub C) * 2 ^ hF C + (v + 288230376151711744 - cLow C) / 2 ^ (40 - hF C) - (576460752303423488 + 262144 * 2 ^ hF C)
  have e : 2 ^ (40 - hF C) * 2 ^ hF C = 2 ^ 40 := pow_sub_mul_pow _ h
  rw [if_neg ‹_›]; rw [show 59 - hF C = 19 + (40 - hF C) by omega, pow_add] at *
  --> r : 2 ^ 24 < (u + 2 * (2 ^ 19 * 2 ^ (40 - hF C)) - cSub C) * 2 ^ hF C + … - …
  --> ⊢ … ∧ ↑((u + 2 * (2 ^ 19 * 2 ^ (40 - hF C)) - cSub C) * 2 ^ hF C + … - …) - 2 ^ 59 + … = …
  have a := (40 - hF C).two_pow_pos; have b := (hF C).two_pow_pos
  --> a : 0 < 2 ^ (40 - hF C);  b : 0 < 2 ^ hF C
  rw [show (2 : ℝ) ^ hF C = (2 ^ hF C : ℕ) by simp]; generalize 2 ^ (40 - hF C) = d, 2 ^ hF C = f, hw : v + _ - cLow C = w at *; norm_num1 at *
  --> d f w : ℕ;  hw : v + 288230376151711744 - cLow C = w;  h✝ : ¬(w = 0 ∨ 576460752303423488 < w)
  --> a : 0 < d;  b : 0 < f
  --> r : 16777216 < (u + 2 * (524288 * d) - cSub C) * f + w / d - (576460752303423488 + 262144 * f)
  --> e : d * f = 1099511627776
  --> ⊢ w % d * f < 1099511627776 ∧ ↑((u + 2 * (524288 * d) - cSub C) * f + w / d - (576460752303423488 + 262144 * f)) - 576460752303423488 + ↑(w % d * f) / 1099511627776 = ↑f * (↑u - ↑(cSub C) + (↑v - ↑(cLow C)) / 1099511627776)
  have k := w.div_add_mod d; refine ⟨by grw [← e]; gcongr; exact w.mod_lt a, ?_⟩
  --> k : d * (w / d) + w % d = w
  --> ⊢ ↑((u + 2 * (524288 * d) - cSub C) * f + w / d - (576460752303423488 + 262144 * f)) - 576460752303423488 + ↑(w % d * f) / 1099511627776 = ↑f * (↑u - ↑(cSub C) + (↑v - ↑(cLow C)) / 1099511627776)
  have : w / d ≤ 2 ^ 19 * f := Nat.div_le_of_le_mul (by rw [mul_left_comm]; /-> ⊢ w ≤ 2 ^ 19 * (d * f) -/ omega)
  have : f ≤ d * f := Nat.le_mul_of_pos_left f a
  have l : cSub C ≤ u + 2 * (524288 * d) := by by_contra; rw [show u + _ - cSub C = 0 by omega] at r; /-> r : 16777216 < 0 * f + w / d - (576460752303423488 + 262144 * f);  this : ¬cSub C ≤ u + 2 * (524288 * d)  ⊢ False -/ omega
  replace hw : v + 2 ^ 58 = w + cLow C := by omega
  rw [Nat.cast_sub (by omega)]; generalize w / d = p, w % d = q at *; rify at hw k e; push_cast [l]
  --> p q : ℕ;  r : 16777216 < (u + 2 * (524288 * d) - cSub C) * f + p - (576460752303423488 + 262144 * f)
  --> this : p ≤ 2 ^ 19 * f;  hw : ↑v + 2 ^ 58 = ↑w + ↑(cLow C);  k : ↑d * ↑p + ↑q = ↑w
  --> e : ↑d * ↑f = 1099511627776
  --> ⊢ (↑u + 2 * (524288 * ↑d) - ↑(cSub C)) * ↑f + ↑p - (576460752303423488 + 262144 * ↑f) - 576460752303423488 + ↑q * ↑f / 1099511627776 = …
  linear_combination (2 ^ 20 - p / 2 ^ 40) * e + f / 2 ^ 40 * (k - hw)

structure Arr.Calc (X : Arr) (S : Stage) (A : List ℕ → Arr) (B : Arr) (cap) (f : ℕ → ℕ → ℕ → ℕ → ℕ) : Prop where
  a t : (A t).OK
  b : B.OK
  out : (aNT X.id = S.tr.prod ∧ 0 < S.tr.prod ∧ S.tr.prod ≤ 1024 ∧ aCol X.id = S.col) ∧ Caps X.id cap ∧ (∀ c s x y t, (S.pat c s x y t).Al cap S.col (A t) B) ∧
    (∀ j, let c := dec X.F.cr (j / S.tr.prod); let t := dec S.tr (j % S.tr.prod); info X.id 2 j = S.ok c t ∧
      info X.id 3 j = (A t).id ∧ info X.id 4 j = enc (A t).F.cr (S.ca c t) ∧ info X.id 5 j = B.id ∧ info X.id 6 j = enc B.F.cr (S.cb c t)) ∧
    ∀ j x y w, f j x y w = eword cap (clsPos X.id + j / X.F.sr.prod) (fun y k lo => let t := dec S.tr (tRec k % 1024)
      eterm cap S.col (A t) B (S.pat (dec X.F.cr (j / X.F.sr.prod)) (dec X.F.sr (j % X.F.sr.prod)) x y t) k lo) y w

lemma sum_active (l : C < clsPos nArr) (h : actPos (trmPos (C + 1)) < actPos (trmPos C) + 256) : ∃ k : ℕ → ℕ,
    (∀ t < trmSz C, tMode C t ≠ 0 → ∀ i, actField i (k t) = tField i C t) ∧
    ∀ f : ℕ → ℂ, ∑ e ∈ range (cRec C % 256), f (cRec C / 256 + e) = ∑ t ∈ range (trmSz C), if tMode C t = 0 then 0 else f (k t) := by
  have e (t) : actSz (trmPos C + t) = if tMode C t = 0 then 0 else 1 := by rw [actSz.eq, tMode.eq]; /-> ⊢ min (hM (trmPos C + t)) 1 = if hM (trmPos C + t) = 0 then 0 else 1 -/ split <;> omega
  refine ⟨fun t => actPos (trmPos C + t), fun t a b i => ?_, fun f => ?_⟩
  --> t : ℕ;  a : t < trmSz C;  b : tMode C t ≠ 0;  i : ℕ
  --> ⊢ actField i ((fun t => actPos (trmPos C + t)) t) = tField i C t
  · have := actRag.own_pos (i := trmPos C + t) (d := 0) (by have := trmRag.le l; omega) (by simp [e, b])
    --> this : actOwn (actPos (trmPos C + t) + 0) = trmPos C + t
    simp at this; /-> this : actOwn (actPos (trmPos C + t)) = trmPos C + t -/ simp [actField.eq, this, trmRag.own_pos l a]
  --> f : ℕ → ℂ
  --> ⊢ … = ∑ t ∈ range (trmSz C), if tMode C t = 0 then 0 else f ((fun t => actPos (trmPos C + t)) t)
  · have := cRec.eq C; rw [trmRag.succ] at *; dsimp only at this
    --> h : actPos (trmPos C + trmSz C) < actPos (trmPos C) + 256
    --> this : cRec C = actPos (trmPos C) * 256 + (actPos (trmPos C + trmSz C) - actPos (trmPos C))
    rw [show cRec C % 256 = actPos (trmPos C + trmSz C) - actPos (trmPos C) by omega, actRag.sum]
    --> ⊢ ∑ i ∈ range (trmSz C), ∑ d ∈ range (actSz (trmPos C + i)), f (cRec C / 256 + (actPos (trmPos C + i) - actPos (trmPos C) + d)) = …
    congr! 1 with t; rw [e]; split <;> simp; congr 1; have := actRag.mono ((trmPos C).le_add_right t); /-> t : ℕ;  a✝ : t ∈ range (trmSz C);  h✝ : ¬tMode C t = 0;  this : actPos (trmPos C) ≤ actPos (trmPos C + t)  ⊢ cRec C / 256 + (actPos (trmPos C + t) - actPos (trmPos C)) = actPos (trmPos C + t) -/ omega

lemma Arr.Reg.word {S A f} (r : X.Reg i) (k : X.Calc S A B cap f) (h : X.F.In c s x y) (hz : S.Sum (A · |>.view) B.view c s x y z) :
    let g (y) := f (X.ix c s) x y (X.F.wid c s * planes (X.cl c))
    (hKind (X.cl c) ≠ 0 → Rng (g y)) → ‖z - stored (X.cl c) (g y) (g (y + X.F.wid c s))‖ ≤ rad (X.cl c) := by
  obtain ⟨oa, ob, n, cp, al, inf, e⟩ := k; obtain ⟨v, hv, rfl⟩ := hz
  --> oa : ∀ (t : List ℕ), (A t).OK;  ob : B.OK
  --> n : aNT X.id = S.tr.prod ∧ 0 < S.tr.prod ∧ S.tr.prod ≤ 1024 ∧ aCol X.id = S.col;  cp : Caps X.id cap
  --> al : ∀ (c s : List ℕ) (x y : ℕ) (t : List ℕ), (S.pat c s x y t).Al cap S.col (A t) B
  --> inf : ∀ (j : ℕ), let c := dec X.F.cr (j / S.tr.prod); let t := dec S.tr (j % S.tr.prod); info X.id 2 j = S.ok c t ∧ info X.id 3 j = (A t).id ∧ info X.id 4 j = enc (A t).F.cr (S.ca c t) ∧ info X.id 5 j = B.id ∧ info X.id 6 j = enc B.F.cr (S.cb c t)
  --> e : ∀ (j x y w : ℕ), f j x y w = eword cap (clsPos X.id + j / X.F.sr.prod) (fun y k lo => let t := dec S.tr (tRec k % 1024); eterm cap S.col (A t) B (S.pat (dec X.F.cr (j / X.F.sr.prod)) (dec X.F.sr (j % X.F.sr.prod)) x y t) k lo) y w
  --> v : List ℕ → ℂ
  --> hv : ∀ t ∈ grid S.tr, if S.ok c t = 0 then v t = 0 else (S.pat c s x y t).Dot S.col ((fun x => (A x).view) t (S.ca c t)) (B.view (S.cb c t)) (v t)
  --> ⊢ let g := …; (hKind (X.cl c) ≠ 0 → Rng (g y)) → ‖∑ t ∈ grid S.tr, v t - …‖ ≤ rad (X.cl c)
  have ⟨l, o⟩ := r.cls h.1; have hy := h.2.2.2
  --> l : X.cl c < clsPos nArr;  o : clsOwn (X.cl c) = X.id;  hy : y < X.F.wid c s
  replace inf (t) (l : t < S.tr.prod) := by
    have e (k) : info X.id k (enc X.F.cr c * S.tr.prod + t) = tInfo k (X.cl c) t := by simp only [tInfo.eq, o]; /-> ⊢ info X.id k (enc X.F.cr c * S.tr.prod + t) = info X.id k ((X.cl c - clsPos X.id) * aNT X.id + t) -/ simp [cl, n]
    exact And.intro (inf (enc X.F.cr c * S.tr.prod + t)) e
  simp only [e, ix_eq h, dec_enc h.1, dec_enc h.2.1, ← cl.eq_1]; generalize X.cl c = C at *; clear e
  --> C : ℕ;  l : C < clsPos nArr;  o : clsOwn C = X.id  ⊢ (long)
  set F := fun y k lo => eterm cap S.col (A (dec S.tr (tRec k % 1024))) B (S.pat c s x y (dec S.tr (tRec k % 1024))) k lo
  --> ⊢ (hKind C ≠ 0 → Rng (eword cap C F y (X.F.wid c s * planes C))) → ‖∑ t ∈ grid S.tr, v t - ↑(stored C (eword cap C F y (X.F.wid c s * planes C)) (eword cap C F (y + X.F.wid c s) (X.F.wid c s * planes C)))‖ ≤ rad C
  have sz : trmSz C = S.tr.prod := by simp [trmSz.eq, o, n]
  have hd := (hS.heads C l).resolve_left (by omega); simp only [o, cp.1, sz] at hd; obtain ⟨nt, hf, k3, bad, err⟩ := hd
  --> nt : actPos (trmPos (C + 1)) ≤ actPos (trmPos C) + dig cap 0;  hf : hF C ≤ 40
  --> k3 : hKind C < 2 ∨ dig cap 3 > 0;  bad : ∀ t < S.tr.prod, tMode C t = 0 ∨ tBad C t = 0
  --> err : ((∑ x ∈ range S.tr.prod, if tInfo 2 C x = 0 then 0 else tErr C x) + if hKind C ≠ 3 then unit C else 0) ≤ rad C
  have c0 := cp.2.1
  --> c0 : dig cap 0 < 256
  obtain ⟨k, hk, sm⟩ := sum_active l (by omega); rw [sz] at hk sm
  --> k : ℕ → ℕ;  hk : ∀ t < S.tr.prod, tMode C t ≠ 0 → ∀ (i : ℕ), actField i (k t) = tField i C t
  --> sm : ∀ (f : ℕ → ℂ), ∑ e ∈ range (cRec C % 256), f (cRec C / 256 + e) = ∑ t ∈ range S.tr.prod, if tMode C t = 0 then 0 else f (k t)
  have ln : cRec C % 256 ≤ dig cap 0 := by simp only [cRec.eq]; /-> ⊢ (actPos (trmPos C) * 256 + (actPos (trmPos (C + 1)) - actPos (trmPos C))) % 256 ≤ dig cap 0 -/ omega
  set raw := fun y lo => ∑ k ∈ range (cRec C % 256), F y (cRec C / 256 + k) lo
  have key : ‖∑ t ∈ grid S.tr, v t - if hKind C = 0 then 0 else (accum C (raw y 0 - cSub C) (raw y 1 - cLow C) : ℂ)‖ + (if hKind C ≠ 3 then unit C else 0) ≤ rad C := by
    have := sm fun k => if hKind C = 0 then 0 else accum C (F y k 0 - (tBias k / tDiv k : ℕ)) (F y k 1 - tLow k (tBias k) 0 0 0)
    rw [sum_ite_irrel, ← Complex.ofReal_sum] at this
    conv_lhs at this => simp only [accum, ← mul_sum, sum_add_distrib, sum_sub_distrib, ← Nat.cast_sum, ← cSub.eq, ← cLow.eq, sum_const_zero]
    grw [← err, accum, this, sum_dec, ← sum_sub_distrib, norm_sum_le]; gcongr with t lt; rw [mem_range] at lt
    --> t : ℕ;  lt : t < S.tr.prod
    --> ⊢ ‖v (dec S.tr t) - if tMode C t = 0 then 0 else if hKind C = 0 then 0 else ↑(accum C (↑(F y (k t) 0) - ↑(tBias (k t) / tDiv (k t))) (↑(F y (k t) 1) - ↑(tLow (k t) (tBias (k t)) 0 0 0)))‖ ≤ if tInfo 2 C t = 0 then 0 else tErr C t
    obtain ⟨inf, e⟩ := inf t lt; simp only [e, divmod lt, dec_enc h.1] at inf
    --> e : ∀ (k : ℕ), info X.id k (enc X.F.cr c * S.tr.prod + t) = tInfo k C t
    --> inf : tInfo 2 C t = S.ok c (dec S.tr t) ∧ tInfo 3 C t = (A (dec S.tr t)).id ∧ tInfo 4 C t = enc (A (dec S.tr t)).F.cr (S.ca c (dec S.tr t)) ∧ tInfo 5 C t = B.id ∧ tInfo 6 C t = enc B.F.cr (S.cb c (dec S.tr t))
    have hv := hv _ (enc_dec lt).1; have bad := bad t lt
    --> hv : if S.ok c (dec S.tr t) = 0 then v (dec S.tr t) = 0 else (S.pat c s x y (dec S.tr t)).Dot S.col ((fun x => (A x).view) (dec S.tr t) (S.ca c (dec S.tr t))) (B.view (S.cb c (dec S.tr t))) (v (dec S.tr t))
    --> bad : tMode C t = 0 ∨ tBad C t = 0
    have b : tMode C t = 0 ∨ S.ok c (dec S.tr t) ≠ 0 ∧ hKind C ≠ 0 := bad.imp_right (by simp +contextual [tBad.eq, inf.1, pos_iff_ne_zero])
    rw [inf.1]; split at hv; simp [*] at b; /-> h✝ : S.ok c (dec S.tr t) = 0;  hv : v (dec S.tr t) = 0;  b : tMode C t = 0  ⊢ … ≤ if S.ok c (dec S.tr t) = 0 then 0 else tErr C t -/ simp [*]
    --> h✝ : ¬S.ok c (dec S.tr t) = 0
    --> hv : (S.pat c s x y (dec S.tr t)).Dot S.col ((fun x => (A x).view) (dec S.tr t) (S.ca c (dec S.tr t))) (B.view (S.cb c (dec S.tr t))) (v (dec S.tr t))
    --> ⊢ … ≤ if S.ok c (dec S.tr t) = 0 then 0 else tErr C t
    have := eterm_le (oa _) ob (o ▸ cp) (al c s x y _) hv ⟨o ▸ n.2.2.2, inf.2⟩
    --> this : if tMode C t = 0 then ‖v (dec S.tr t)‖ ≤ tErr C t else tBad C t = 0 → t < 1024 → hKind C < 2 ∨ dig cap 3 > 0 → ∀ (k : ℕ), (∀ (i : ℕ), actField i k = tField i C t) → ‖v (dec S.tr t) - ↑(accum C (↑(eterm cap S.col (A (dec S.tr t)) B (S.pat c s x y (dec S.tr t)) k 0) - ↑(tBias k / tDiv k)) (↑(eterm cap S.col (A (dec S.tr t)) B (S.pat c s x y (dec S.tr t)) k 1) - ↑(tLow k (tBias k) 0 0 0)))‖ ≤ tErr C t
    split at this; /-> h✝ : tMode C t = 0;  this : ‖v (dec S.tr t)‖ ≤ tErr C t -/ simpa [*]
    --> h✝ : ¬tMode C t = 0
    --> this : tBad C t = 0 → t < 1024 → hKind C < 2 ∨ dig cap 3 > 0 → ∀ (k : ℕ), (∀ (i : ℕ), actField i k = tField i C t) → ‖v (dec S.tr t) - ↑(accum C (↑(eterm cap S.col (A (dec S.tr t)) B (S.pat c s x y (dec S.tr t)) k 0) - ↑(tBias k / tDiv k)) (↑(eterm cap S.col (A (dec S.tr t)) B (S.pat c s x y (dec S.tr t)) k 1) - ↑(tLow k (tBias k) 0 0 0)))‖ ≤ tErr C t
    rename_i m; simp only [m, false_or] at b bad
    --> m : ¬tMode C t = 0;  b : S.ok c (dec S.tr t) ≠ 0 ∧ hKind C ≠ 0;  bad : tBad C t = 0
    have e : tRec (k t) % 1024 = t := by rw [tRec.eq, hk t lt m, tField.eq, if_pos rfl]; /-> ⊢ (t + 1024 * tMode C t + 4096 * tOff 3 C t + 274877906944 * tOff 5 C t) % 1024 = t -/ omega
    simpa only [m, b, if_false, F, e] using this bad (by omega) k3 _ (hk t lt m)
  simp only [eword, cloop_eq ln]; simp only [show ∀ y lo, ∑ k ∈ range (cRec C % 256), F y (cRec C / 256 + k) lo = raw y lo from fun _ _ => rfl]
  clear_value raw; only key hy hf k3
  have w : planeWid C (X.F.wid c s * planes C) = X.F.wid c s := by rw [planeWid.eq, planes.eq]; /-> ⊢ ((X.F.wid c s * if hKind C = 3 then 2 else 1) / if hKind C = 3 then 2 else 1) = X.F.wid c s -/ split <;> simp
  have un := (twoR_mul (hU C) (hF C)).1
  --> un : twoR (hU C + hF C) = twoR (hU C) * 2 ^ hF C  ⊢ (long)
  simp only [w, Nat.add_mod_right, Nat.mod_eq_of_lt hy, Nat.add_div_right _ hy.pos, Nat.div_eq_of_lt hy, zero_add, cMul.eq, stored.eq]
  intro r; grw [← key, unit.eq]; by_cases k0 : hKind C = 0; /-> r : hKind C ≠ 0 → Rng (if dig cap 3 = 0 ∨ (if hKind C = 1 then two (hF C) else 0) > 0 then (raw y 0 + cAdd C - cSub C) * if hKind C = 1 then two (hF C) else 0 else merge C 0 (raw y 0) (raw y 1));  k0 : hKind C = 0  ⊢ (long) -/ simp [k0]
  --> r : hKind C ≠ 0 → Rng (if dig cap 3 = 0 ∨ (if hKind C = 1 then two (hF C) else 0) > 0 then (raw y 0 + cAdd C - cSub C) * if hKind C = 1 then two (hF C) else 0 else merge C 0 (raw y 0) (raw y 1))
  --> k0 : ¬hKind C = 0  ⊢ (long)
  specialize r k0; simp only [k0, if_false]; grw [norm_sub_le_norm_sub_add_norm_sub]; gcongr
  --> r : Rng (if dig cap 3 = 0 ∨ (if hKind C = 1 then two (hF C) else 0) > 0 then (raw y 0 + cAdd C - cSub C) * if hKind C = 1 then two (hF C) else 0 else merge C 0 (raw y 0) (raw y 1))
  --> ⊢ (long)
  rw [← Complex.ofReal_sub, Complex.norm_real, accum, un]
  by_cases k1 : hKind C = 1
  --> k1 : hKind C = 1  ⊢ (long)
  · simp [k1, cAdd.eq] at r ⊢; have e := pow_sub_mul_pow (2 : ℝ) (show hF C ≤ 59 by omega)
    --> r : Rng ((raw y 0 + 2 ^ (59 - hF C) - cSub C) * 2 ^ hF C);  e : 2 ^ (59 - hF C) * 2 ^ hF C = 2 ^ 59
    --> ⊢ |twoR (hU C) * 2 ^ hF C * (↑(raw y 0) - ↑(cSub C)) - twoR (hU C) * (↑(raw y 0 + 2 ^ (59 - hF C) - cSub C) * 2 ^ hF C - 576460752303423488)| ≤ twoR (hU C)
    rw [Nat.cast_sub (by by_contra; rw [Nat.sub_eq_zero_of_le (by omega)] at r; simp [Rng] at r), sub_eq_zero_of_eq]
    --> ⊢ |0| ≤ twoR (hU C)
    simp; positivity; push_cast; /-> ⊢ … = twoR (hU C) * ((↑(raw y 0) + 2 ^ (59 - hF C) - ↑(cSub C)) * 2 ^ hF C - 576460752303423488) -/ linear_combination -twoR (hU C) * e
  --> k1 : ¬hKind C = 1  ⊢ (long)
  · simp only [k1, show dig cap 3 ≠ 0 by omega, if_false, lt_irrefl, gt_iff_lt, or_self] at r ⊢; have ⟨a, b⟩ := merge_le (by omega) r
    --> r : Rng (merge C 0 (raw y 0) (raw y 1));  a : merge C 1 (raw y 0) (raw y 1) < 2 ^ 40
    --> b : sw (merge C 0 (raw y 0) (raw y 1)) + ↑(merge C 1 (raw y 0) (raw y 1)) / 2 ^ 40 = 2 ^ hF C * (↑(raw y 0) - ↑(cSub C) + (↑(raw y 1) - ↑(cLow C)) / 2 ^ 40)
    --> ⊢ ‖twoR (hU C) * 2 ^ hF C * (↑(raw y 0) - ↑(cSub C) + 1 / 2 ^ 40 * (↑(raw y 1) - ↑(cLow C))) - twoR (hU C) * (↑(merge C 0 (raw y 0) (raw y 1)) - 576460752303423488 + if hKind C = 3 then ↑(merge C 1 (raw y 0) (raw y 1) % 1099511627776) / 1099511627776 else 0)‖ ≤ if hKind C ≠ 3 then twoR (hU C) else 0
    simp only [sw] at b; norm_num1 at a b ⊢; rw [Nat.mod_eq_of_lt a, eq_sub_of_add_eq b]; generalize merge C 1 _ _ = m at *
    --> m : ℕ;  a : m < 1099511627776
    --> b : ↑(merge C 0 (raw y 0) (raw y 1)) - 576460752303423488 + ↑m / 1099511627776 = 2 ^ hF C * (↑(raw y 0) - ↑(cSub C) + (↑(raw y 1) - ↑(cLow C)) / 1099511627776)
    --> ⊢ ‖twoR (hU C) * 2 ^ hF C * (↑(raw y 0) - ↑(cSub C) + 1 / 1099511627776 * (↑(raw y 1) - ↑(cLow C))) - twoR (hU C) * (2 ^ hF C * (↑(raw y 0) - ↑(cSub C) + (↑(raw y 1) - ↑(cLow C)) / 1099511627776) - ↑m / 1099511627776 + if hKind C = 3 then ↑m / 1099511627776 else 0)‖ ≤ …
    split; /-> h✝ : hKind C = 3  ⊢ ‖… - twoR (hU C) * (… + ↑m / 1099511627776)‖ ≤ … -/ exact (norm_eq_zero.2 (by ring)).le.trans pos
    --> h✝ : ¬hKind C = 3  ⊢ ‖… - twoR (hU C) * (… + 0)‖ ≤ twoR (hU C)
    rw [Real.norm_eq_abs, abs_le]; rify at a; only a; /-> a : ↑m < 1099511627776  ⊢ -twoR (hU C) ≤ … ∧ twoR (hU C) * 2 ^ hF C * (↑(raw y 0) - ↑(cSub C) + 1 / 1099511627776 * (↑(raw y 1) - ↑(cLow C))) - twoR (hU C) * (2 ^ hF C * (↑(raw y 0) - ↑(cSub C) + (↑(raw y 1) - ↑(cLow C)) / 1099511627776) - ↑m / 1099511627776 + 0) ≤ twoR (hU C) -/ constructor <;> nlinarith [twoR_pos (hU C), m.cast_nonneg (α := ℝ)]

lemma Arr.Reg.runs {S A f} (r : X.Reg i) (t : X.Tab f) (k : X.Calc S A B cap f) : X.Has (S.Sum (A · |>.view) B.view) :=
  fun _ _ _ _ _ h hz => t.view r h (fun _ => rfl) fun a b => b ▸ r.word k h hz a

end
end RW
end
section -- T.Link
skip_all "CharP.cast_eq_zero EuclideanDomain.div_self EuclideanDomain.mod_self Field.mod_eq IsAddUnit.sub_add_cancel Nat.cast_ofNat Nat.mod_self Nat.mod_succ OfNat.ofNat_eq_ofNat div_self div_self' div_self_of_invertible sub_add_cancel sub_self tsub_self" "Filter.instBind Filter.instPure Lean.Grind.CommRing.OfCommSemiring.instNatCastQ Lean.Grind.CommRing.OfCommSemiring.instOfNatQ Set.instFunctor Std.Tactic.BVDecide.BVPred.instToString instToStringString littleWedderburn"

/-! Tactics that match generated code with the engine. -/
namespace RW
open Numerics Lean.Parser.Tactic
macro "scope " r:term : tactic => `(tactic| (have h := Eq.trans (Eq.symm $r) (Fact.out : _ = 0); simp only [Nat.add_eq_zero_iff] at h; simp only [h]))
macro "links " "[" l:simpLemma,* "]" loc:(location)? : tactic => `(tactic| simp -implicitDefEqProofs (maxSteps := 1000000) only [↓reduceIte, flag_zero,
  Nat.reducePow, Nat.reduceSub, Nat.reduceAdd, Nat.reduceMul, Nat.reduceDiv, Nat.reduceMod, Nat.reduceXor, Nat.reduceLT, Nat.reduceLeDiff, Nat.reduceEqDiff,
  Nat.add_zero, Nat.zero_add, Nat.sub_zero, Nat.mul_one, Nat.one_mul, Nat.div_one, Nat.mul_zero, Nat.zero_mul, Nat.mod_one, ne_eq, gt_iff_lt,
  true_and, and_true, false_and, and_false, true_or, or_true, false_or, or_false, not_true, not_false_iff, true_implies, false_implies, implies_true,
  dig_zero, dig_succ, enc, dec, List.prod_cons, List.prod_nil, consts.eq, info.eq, Arr.len, Arr.OK, Arr.Each, Arr.RowsOK, Arr.look, locate, adr, wdist,
  Caps, Pat.Al, eword, eterm, kerHi, kerLo, kerFast, cloop, pairs, hiMul, stride, apply_ite Arr.id, apply_ite Arr.b, apply_ite Arr.F, apply_ite Arr.rd, apply_ite Form.cr, apply_ite Form.sr, ite_apply, ite_self, $l,*] $(loc)?)
macro "link " ok:term ", " e:ident ", " c:term ", " "[" l:simpLemma,* "]" : tactic => `(tactic|
  (have h := $ok; rw [$e:ident] at h; try rw [Nat.add_eq_zero_iff] at h
   links [$l,*] at h; refine $c ?_; links [h, $l,*]
   try (and_intros <;> first | exact h.2 | intros; first | rfl | omega)))
lemma stored_ite {c u v} : (if hKind c = 0 then 0 else stored c u (if hKind c = 3 then v else 0)) = stored c u v := by split_ifs <;> simp [stored.eq, unit.eq, *]
macro "reads " "[" l:simpLemma,* "]" : tactic => `(tactic| links [Arr.val, Arr.word, Arr.ly, Arr.ix, Arr.cl, stored_ite, $l,*])

end RW
end
section -- N.HlL
skip_all "" "Lean.Grind.CommRing.OfCommSemiring.instOfNatQ Pi.instMaxForall_mathlib Set.instFunctor Std.Tactic.BVDecide.BVPred.instToString instToStringString"




namespace RW
noncomputable section
setup
open Numerics
def fCols (sy : ℕ) (zs : ℕ) : Form := ⟨[5, 5, 3, 24], [],
  fun c_ s_ => let bi := dig c_ 0; let bj := dig c_ 1; let o := dig c_ 2; let z := dig c_ 3; ((colTiles ((((75 * sy) + (25 * o)) + (5 * bj)) + bi)) * (zSize ((24 * zs) + z))),
  fun c_ s_ => let bi := dig c_ 0; let bj := dig c_ 1; let o := dig c_ 2; let z := dig c_ 3; (colWid ((((75 * sy) + (25 * o)) + (5 * bj)) + bi))⟩
def fMats (zs : ℕ) : Form := ⟨[5, 5, 3, 24], [8, 8],
  fun c_ s_ => let bi := dig c_ 0; let bj := dig c_ 1; let o := dig c_ 2; let z := dig c_ 3; let u := dig s_ 0; let v := dig s_ 1; (if ((link o u v) = 0) then 0 else ((zSize ((24 * zs) + z)) * (hrCnt ((8 * bi) + u)))),
  fun c_ s_ => let bi := dig c_ 0; let bj := dig c_ 1; let o := dig c_ 2; let z := dig c_ 3; let u := dig s_ 0; let v := dig s_ 1; (8 * (hChunks ((8 * bj) + v)))⟩
def fGens : Form := ⟨[2, 4, 5], [40, 40],
  fun c_ s_ => let o := dig c_ 0; let k := dig c_ 1; let lv := dig c_ 2; let t := dig s_ 0; let r := dig s_ 1; (if (k = 2) then (if ((t + r) = 0) then 1 else 0) else (if (lv < (max (tyBand t) (tyBand r))) then 0 else (gN o t r))),
  fun c_ s_ => let o := dig c_ 0; let k := dig c_ 1; let lv := dig c_ 2; let t := dig s_ 0; let r := dig s_ 1; (if (k = 2) then (if ((t + r) = 0) then 1 else 0) else (if (lv < (max (tyBand t) (tyBand r))) then 0 else (gN o t r)))⟩
def fRads : Form := ⟨[24, 24, 2, 7], [],
  fun c_ s_ => let z := dig c_ 0; let z0 := dig c_ 1; let m := dig c_ 2; let zs := dig c_ 3; ((if (zs = 0) then 0 else (if (m = 0) then (nL ) else 1)) * (zSize ((24 * zs) + z))),
  fun c_ s_ => let z := dig c_ 0; let z0 := dig c_ 1; let m := dig c_ 2; let zs := dig c_ 3; (zSize ((24 * (zIn zs)) + z0))⟩
def fSrcs : Form := ⟨[24, 3], [],
  fun c_ s_ => let z := dig c_ 0; let k := dig c_ 1; (zSize (48 + z)),
  fun c_ s_ => let z := dig c_ 0; let k := dig c_ 1; 1⟩
def sAssm (zs : ℕ) (sx : ℕ) (sw : ℕ) (cp : ℕ) (sg : ℕ) : Stage := ⟨[], 0,
  fun c_ t_ => let bi := dig c_ 0; let bj := dig c_ 1; let o := dig c_ 2; let z := dig c_ 3; 1,
  fun c_ t_ => let bi := dig c_ 0; let bj := dig c_ 1; let o := dig c_ 2; let z := dig c_ 3; [(if ((sw = 1) ∨ ((sw = 2) ∧ (bj < bi))) then bj else bi), (if ((sw = 1) ∨ ((sw = 2) ∧ (bj < bi))) then bi else bj), o, z],
  fun c_ t_ => let bi := dig c_ 0; let bj := dig c_ 1; let o := dig c_ 2; let z := dig c_ 3; [(o % 2), (2 * cp), (max bi bj)],
  fun c_ s_ x y t_ => let bi := dig c_ 0; let bj := dig c_ 1; let o := dig c_ 2; let z := dig c_ 3; let u := dig s_ 0; let v := dig s_ 1; let n : ℕ := (zSize ((24 * zs) + z)); let m : ℕ := (hrCnt ((8 * bi) + u)); let s : ℕ := (x / m); let a : ℕ := (hrOwn ((8 * bi) + u) (x % m)); let b : ℕ := (hrOwn ((8 * bj) + v) y); let i : ℕ := (a / 8); let j : ℕ := (b / 8); let c : ℕ := (a % 8); let d : ℕ := (b % 8); let t : ℕ := (muTy i); let r : ℕ := (muTy j); let i2 : ℕ := (if ((sw = 1) ∨ ((sw = 2) ∧ (j < i))) then j else i); let j2 : ℕ := (if ((sw = 1) ∨ ((sw = 2) ∧ (j < i))) then i else j); let t2 : ℕ := (if ((sw = 1) ∨ ((sw = 2) ∧ (j < i))) then r else t); let r2 : ℕ := (if ((sw = 1) ∨ ((sw = 2) ∧ (j < i))) then t else r); let c2 : ℕ := (if ((sw = 1) ∨ ((sw = 2) ∧ (j < i))) then d else c); let d2 : ℕ := (if ((sw = 1) ∨ ((sw = 2) ∧ (j < i))) then c else d); let q : ℕ := (colPos ((((((3 * sx) + o) * nMu) + j2) * nMu) + i2)); let e : ℕ := (gIx o t2 r2 c2 d2); ⟨[], [((1 - cp) * t2), ((1 - cp) * r2)], (((q / 2040) * n) + s), ((q % 2040) + (cp * e)), ((1 - cp) * e), 0, (if ((y ≥ (hrCnt ((8 * bj) + v))) ∨ ((sx = 0) ∧ ((gN0 o t r) = 0))) then 0 else (if (cp = 1) then 1 else (gN o t r))), (sg * (hSg b))⟩⟩
def sAnal (sy : ℕ) (zs : ℕ) (sx : ℕ) (sw : ℕ) (nm : ℕ) : Stage := ⟨[], 0,
  fun c_ t_ => let bi := dig c_ 0; let bj := dig c_ 1; let o := dig c_ 2; let z := dig c_ 3; 1,
  fun c_ t_ => let bi := dig c_ 0; let bj := dig c_ 1; let o := dig c_ 2; let z := dig c_ 3; [(if ((sw = 1) ∨ ((sw = 2) ∧ (bj < bi))) then bj else bi), (if ((sw = 1) ∨ ((sw = 2) ∧ (bj < bi))) then bi else bj), o, z],
  fun c_ t_ => let bi := dig c_ 0; let bj := dig c_ 1; let o := dig c_ 2; let z := dig c_ 3; [(o % 2), (1 + (2 * nm)), (max bi bj)],
  fun c_ s_ x y t_ => let bi := dig c_ 0; let bj := dig c_ 1; let o := dig c_ 2; let z := dig c_ 3; let n : ℕ := (zSize ((24 * zs) + z)); let s : ℕ := (x % n); let rk : ℕ := (colRec (((cbPos ((((75 * sy) + (25 * o)) + (5 * bj)) + bi)) + ((x / n) * 2040)) + y)); let ok : ℕ := (rk % 2); let h : ℕ := ((rk / 2) % 64); let c : ℕ := (((rk / 2) / 64) % 8); let d : ℕ := ((((rk / 2) / 64) / 8) % 8); let gn : ℕ := (((((rk / 2) / 64) / 8) / 8) % 64); let l : ℕ := ((((((rk / 2) / 64) / 8) / 8) / 64) % 32); let ep : ℕ := (((((((rk / 2) / 64) / 8) / 8) / 64) / 32) % 2); let mate : ℕ := ((((((((rk / 2) / 64) / 8) / 8) / 64) / 32) / 2) % 4); let t : ℕ := (((((((((rk / 2) / 64) / 8) / 8) / 64) / 32) / 2) / 4) % 64); let r : ℕ := ((((((((((rk / 2) / 64) / 8) / 8) / 64) / 32) / 2) / 4) / 64) % 64); let i : ℕ := (((((((((((rk / 2) / 64) / 8) / 8) / 64) / 32) / 2) / 4) / 64) / 64) % 2048); let j : ℕ := ((((((((((((rk / 2) / 64) / 8) / 8) / 64) / 32) / 2) / 4) / 64) / 64) / 2048) % 2048); let i2 : ℕ := (if ((sw = 1) ∨ ((sw = 2) ∧ (j < i))) then j else i); let j2 : ℕ := (if ((sw = 1) ∨ ((sw = 2) ∧ (j < i))) then i else j); let t2 : ℕ := (if ((sw = 1) ∨ ((sw = 2) ∧ (j < i))) then r else t); let r2 : ℕ := (if ((sw = 1) ∨ ((sw = 2) ∧ (j < i))) then t else r); let q : ℕ := (colPos ((((((3 * sx) + o) * nMu) + j2) * nMu) + i2)); ⟨[], [t2, r2], (((q / 2040) * n) + s), (q % 2040), h, 0, gn, (if ((sw = 1) ∨ ((sw = 2) ∧ (j < i))) then ep else 0)⟩⟩
def sPlus (sy : ℕ) (zs : ℕ) (sw : ℕ) : Stage := ⟨[2], 0,
  fun c_ t_ => let bi := dig c_ 0; let bj := dig c_ 1; let o := dig c_ 2; let z := dig c_ 3; let k := dig t_ 0; 1,
  fun c_ t_ => let bi := dig c_ 0; let bj := dig c_ 1; let o := dig c_ 2; let z := dig c_ 3; let k := dig t_ 0; [(if ((k * sw) = 1) then bj else bi), (if ((k * sw) = 1) then bi else bj), o, z],
  fun c_ t_ => let bi := dig c_ 0; let bj := dig c_ 1; let o := dig c_ 2; let z := dig c_ 3; let k := dig t_ 0; [0, 2, 0],
  fun c_ s_ x y t_ => let bi := dig c_ 0; let bj := dig c_ 1; let o := dig c_ 2; let z := dig c_ 3; let k := dig t_ 0; let n : ℕ := (zSize ((24 * zs) + z)); let s : ℕ := (x % n); let rk : ℕ := (colRec (((cbPos ((((75 * sy) + (25 * o)) + (5 * bj)) + bi)) + ((x / n) * 2040)) + y)); let ok : ℕ := (rk % 2); let h : ℕ := ((rk / 2) % 64); let c : ℕ := (((rk / 2) / 64) % 8); let d : ℕ := ((((rk / 2) / 64) / 8) % 8); let gn : ℕ := (((((rk / 2) / 64) / 8) / 8) % 64); let l : ℕ := ((((((rk / 2) / 64) / 8) / 8) / 64) % 32); let ep : ℕ := (((((((rk / 2) / 64) / 8) / 8) / 64) / 32) % 2); let mate : ℕ := ((((((((rk / 2) / 64) / 8) / 8) / 64) / 32) / 2) % 4); let t : ℕ := (((((((((rk / 2) / 64) / 8) / 8) / 64) / 32) / 2) / 4) % 64); let r : ℕ := ((((((((((rk / 2) / 64) / 8) / 8) / 64) / 32) / 2) / 4) / 64) % 64); let i : ℕ := (((((((((((rk / 2) / 64) / 8) / 8) / 64) / 32) / 2) / 4) / 64) / 64) % 2048); let j : ℕ := ((((((((((((rk / 2) / 64) / 8) / 8) / 64) / 32) / 2) / 4) / 64) / 64) / 2048) % 2048); let q : ℕ := (colPos (((((6 + o) * nMu) + (if ((k * sw) = 1) then i else j)) * nMu) + (if ((k * sw) = 1) then j else i))); ⟨[], [0, 0], (((q / 2040) * n) + s), ((q % 2040) + h), 0, 0, (if ((k = 1) ∧ ((zSize z) = 0)) then 0 else ok), (if ((k * sw) = 1) then ep else k)⟩⟩
def sRad (sy : ℕ) (zs : ℕ) (sx : ℕ) : Stage := ⟨[24, 2], 1,
  fun c_ t_ => let bi := dig c_ 0; let bj := dig c_ 1; let o := dig c_ 2; let z := dig c_ 3; let z0 := dig t_ 0; let m := dig t_ 1; (if ((zUsed zs z0 (dPick zs z o bj bi)) = 1) then 1 else 0),
  fun c_ t_ => let bi := dig c_ 0; let bj := dig c_ 1; let o := dig c_ 2; let z := dig c_ 3; let z0 := dig t_ 0; let m := dig t_ 1; [bi, bj, o, z0],
  fun c_ t_ => let bi := dig c_ 0; let bj := dig c_ 1; let o := dig c_ 2; let z := dig c_ 3; let z0 := dig t_ 0; let m := dig t_ 1; [z, z0, m, zs],
  fun c_ s_ x y t_ => let bi := dig c_ 0; let bj := dig c_ 1; let o := dig c_ 2; let z := dig c_ 3; let z0 := dig t_ 0; let m := dig t_ 1; let n : ℕ := (zSize ((24 * zs) + z)); let s : ℕ := (x % n); let rk : ℕ := (colRec (((cbPos ((((75 * sy) + (25 * o)) + (5 * bj)) + bi)) + ((x / n) * 2040)) + y)); let ok : ℕ := (rk % 2); let h : ℕ := ((rk / 2) % 64); let c : ℕ := (((rk / 2) / 64) % 8); let d : ℕ := ((((rk / 2) / 64) / 8) % 8); let gn : ℕ := (((((rk / 2) / 64) / 8) / 8) % 64); let l : ℕ := ((((((rk / 2) / 64) / 8) / 8) / 64) % 32); let ep : ℕ := (((((((rk / 2) / 64) / 8) / 8) / 64) / 32) % 2); let mate : ℕ := ((((((((rk / 2) / 64) / 8) / 8) / 64) / 32) / 2) % 4); let t : ℕ := (((((((((rk / 2) / 64) / 8) / 8) / 64) / 32) / 2) / 4) % 64); let r : ℕ := ((((((((((rk / 2) / 64) / 8) / 8) / 64) / 32) / 2) / 4) / 64) % 64); let i : ℕ := (((((((((((rk / 2) / 64) / 8) / 8) / 64) / 32) / 2) / 4) / 64) / 64) % 2048); let j : ℕ := ((((((((((((rk / 2) / 64) / 8) / 8) / 64) / 32) / 2) / 4) / 64) / 64) / 2048) % 2048); let q : ℕ := (colPos ((((((3 * sx) + o) * nMu) + j) * nMu) + i)); let n0 : ℕ := (zSize ((24 * (if (zs < 3) then 0 else (if (zs = 5) then 1 else 2))) + z0)); ⟨[], [], ((q / 2040) * n0), ((q % 2040) + (h + (m * mate))), ((l * n) + s), 0, (if ((m ≤ mate) ∨ ((((zs + 1) / 2) = 3) ∧ (o = 2) ∧ ((i + j) = 0))) then (ok * n0) else 0), 0⟩⟩
def sSrc (sy : ℕ) (zs : ℕ) : Stage := ⟨[3], 0,
  fun c_ t_ => let bi := dig c_ 0; let bj := dig c_ 1; let o := dig c_ 2; let z := dig c_ 3; let k := dig t_ 0; (if (k ≤ o) then 1 else 0),
  fun c_ t_ => let bi := dig c_ 0; let bj := dig c_ 1; let o := dig c_ 2; let z := dig c_ 3; let k := dig t_ 0; [bi, bj, k, z],
  fun c_ t_ => let bi := dig c_ 0; let bj := dig c_ 1; let o := dig c_ 2; let z := dig c_ 3; let k := dig t_ 0; [z, (o - k)],
  fun c_ s_ x y t_ => let bi := dig c_ 0; let bj := dig c_ 1; let o := dig c_ 2; let z := dig c_ 3; let k := dig t_ 0; let n : ℕ := (zSize ((24 * zs) + z)); let s : ℕ := (x % n); let rk : ℕ := (colRec (((cbPos ((((75 * sy) + (25 * o)) + (5 * bj)) + bi)) + ((x / n) * 2040)) + y)); let ok : ℕ := (rk % 2); let h : ℕ := ((rk / 2) % 64); let c : ℕ := (((rk / 2) / 64) % 8); let d : ℕ := ((((rk / 2) / 64) / 8) % 8); let gn : ℕ := (((((rk / 2) / 64) / 8) / 8) % 64); let l : ℕ := ((((((rk / 2) / 64) / 8) / 8) / 64) % 32); let ep : ℕ := (((((((rk / 2) / 64) / 8) / 8) / 64) / 32) % 2); let mate : ℕ := ((((((((rk / 2) / 64) / 8) / 8) / 64) / 32) / 2) % 4); let t : ℕ := (((((((((rk / 2) / 64) / 8) / 8) / 64) / 32) / 2) / 4) % 64); let r : ℕ := ((((((((((rk / 2) / 64) / 8) / 8) / 64) / 32) / 2) / 4) / 64) % 64); let i : ℕ := (((((((((((rk / 2) / 64) / 8) / 8) / 64) / 32) / 2) / 4) / 64) / 64) % 2048); let j : ℕ := ((((((((((((rk / 2) / 64) / 8) / 8) / 64) / 32) / 2) / 4) / 64) / 64) / 2048) % 2048); let u : ℕ := (cpU t c); let w : ℕ := (cpU r d); let q : ℕ := (colPos ((((((3 * sy) + k) * nMu) + j) * nMu) + i)); ⟨[], [], (((q / 2040) * n) + s), ((q % 2040) + (gIx k t r c d)), s, 0, (if ((k = o) ∨ (u = w)) then ok else 0), 0⟩⟩
def sMul (sy : ℕ) (zs : ℕ) (kz : ℕ) : Stage := ⟨[5, 10], 0,
  fun c_ t_ => let bi := dig c_ 0; let bj := dig c_ 1; let o := dig c_ 2; let z := dig c_ 3; let bm := dig t_ 0; let k := dig t_ 1; (if ((k ≤ o) ∨ (o = 2)) then 1 else 0),
  fun c_ t_ => let bi := dig c_ 0; let bj := dig c_ 1; let o := dig c_ 2; let z := dig c_ 3; let bm := dig t_ 0; let k := dig t_ 1; [bi, bm, (if (k = 0) then 0 else (if (k = 1) then o else 1)), (if (kz = 3) then z else kz)],
  fun c_ t_ => let bi := dig c_ 0; let bj := dig c_ 1; let o := dig c_ 2; let z := dig c_ 3; let bm := dig t_ 0; let k := dig t_ 1; [bj, bm, (o - (if (k = 0) then 0 else (if (k = 1) then o else 1))), z],
  fun c_ s_ x y t_ => let bi := dig c_ 0; let bj := dig c_ 1; let o := dig c_ 2; let z := dig c_ 3; let bm := dig t_ 0; let k := dig t_ 1; let n : ℕ := (zSize ((24 * zs) + z)); let s : ℕ := (x % n); let rk : ℕ := (colRec (((cbPos ((((75 * sy) + (25 * o)) + (5 * bj)) + bi)) + ((x / n) * 2040)) + y)); let ok : ℕ := (rk % 2); let h : ℕ := ((rk / 2) % 64); let c : ℕ := (((rk / 2) / 64) % 8); let d : ℕ := ((((rk / 2) / 64) / 8) % 8); let gn : ℕ := (((((rk / 2) / 64) / 8) / 8) % 64); let l : ℕ := ((((((rk / 2) / 64) / 8) / 8) / 64) % 32); let ep : ℕ := (((((((rk / 2) / 64) / 8) / 8) / 64) / 32) % 2); let mate : ℕ := ((((((((rk / 2) / 64) / 8) / 8) / 64) / 32) / 2) % 4); let t : ℕ := (((((((((rk / 2) / 64) / 8) / 8) / 64) / 32) / 2) / 4) % 64); let r : ℕ := ((((((((((rk / 2) / 64) / 8) / 8) / 64) / 32) / 2) / 4) / 64) % 64); let i : ℕ := (((((((((((rk / 2) / 64) / 8) / 8) / 64) / 32) / 2) / 4) / 64) / 64) % 2048); let j : ℕ := ((((((((((((rk / 2) / 64) / 8) / 8) / 64) / 32) / 2) / 4) / 64) / 64) / 2048) % 2048); let u : ℕ := (cpU t c); let w : ℕ := (cpU r d); let xa : ℕ := (((if (kz = 3) then s else 0) * (hrCnt ((8 * bi) + u))) + (hrPos ((8 * i) + c))); let xb : ℕ := ((s * (hrCnt ((8 * bj) + w))) + (hrPos ((8 * j) + d))); let v : ℕ := (if (k = 0) then u else (if (k = 1) then w else (k - 2))); let th : ℕ := (if (k < 2) then 2 else (dTh u v)); let win : ℕ := (hWin (((120 * (if (kz = 3) then 40 else t)) + (40 * (if (k = 0) then 0 else (if (k = 1) then o else 1)))) + ((8 * bm) + v))); ⟨[u, v], [w, v], xa, (8 * (win / 1024)), xb, (8 * (win / 1024)), (8 * (if ((ok = 0) ∨ (th < 2)) then 0 else (win % 1024))), (th % 2)⟩⟩

end
end RW
end
section -- N.TopL
skip_all "CharP.cast_eq_zero Complex.norm_ofNat Complex.ofReal_ofNat EuclideanDomain.div_self EuclideanDomain.mod_eq_zero EuclideanDomain.mod_self Field.mod_eq GroupWithZero.dvd_iff IsUnit.dvd LinearOrderedAddCommGroupWithTop.sub_eq_zero LinearOrderedAddCommGroupWithTop.sub_self_eq_zero_iff_ne_top LowerAdjoint.closure_le_closed_iff_le Nat.cast_ofNat Nat.div_self Nat.dvd_refl Nat.lt_add_one Nat.lt_irrefl Nat.mod_div_self Nat.mod_self Nat.mod_succ Nat.mod_succ_eq_iff_lt Nat.succ_ne_self OfNat.ofNat_eq_ofNat PartialOrder.mkOfAddGroupCone_le_iff PartialOrder.mkOfGroupCone_le_iff RCLike.norm_ofNat Std.le_refl Subgroup.forall_mem_sup Submodule.forall_mem_sup Submonoid.forall_mem_sup div_div_cancel_left div_eq_self div_eq_zero_iff div_self div_self' div_self_of_invertible dvd_refl ge_iff_le imp_false imp_not_self imp_self ite_self le_of_subsingleton lt_self_iff_false nonpos_iff_eq_zero norm_le_zero_iff' or_self sub_eq_self sub_self tsub_self" "AlgebraicGeometry.Scheme.instPreorderCarrierCarrierCommRingCat CategoryTheory.Abelian.toPreadditive CategoryTheory.CommGrpObj.mk CategoryTheory.CommGrpObj.toGrpObj CategoryTheory.FinCategory.fintypeObj CategoryTheory.Limits.Concrete.instUniqueToTypeTerminal CategoryTheory.Preadditive.instGrpObj CategoryTheory.instBraidedCategoryType CategoryTheory.instFinCategoryOfFintypeOfIsThin CommGroup.toGroup CommGrpTypeEquivalenceCommGrp.commGrpCommGroup FinEnum.instFintype Group.IsPerfect.instOfSubsingleton Group.IsPerfect.subsingleton_of_isMulCommutative GrpTypeEquivalenceGrp.grpGroup IdemCommSemiring.toIdemSemiring IdemSemiring.toCanonicallyOrderedAdd Int.instLawfulBEq Invertible.toNeZero IsEmpty.instSubsingleton KleeneAlgebra.toIdemSemiring Lean.Grind.CommRing.OfCommSemiring.instNatCastQ Lean.Grind.CommRing.OfCommSemiring.instOfNatQ Lean.Grind.Ring.OfSemiring.instLEQOfOrderedAdd LinearOrderedCommGroupWithZero.toCommGroupWithZero LinearOrderedCommGroupWithZero.toLinearOrderedCommMonoidWithZero Nat.AtLeastTwo.toNeZero Nat.Prime.one_lt' NeZero.of_gt' NormedCommGroup.toCommGroup NormedCommGroup.toNormedGroup NormedCommGroup.toSeminormedCommGroup NormedGroup.toGroup NormedGroup.toSeminormedGroup PartOrdEmb.str Pi.normedGroup SeminormedCommGroup.toCommGroup SeminormedCommGroup.toSeminormedGroup SeminormedGroup.toGroup Set.instFunctor SetLike.instFintype Std.LinearOrderPackage.toLinearPreorderPackage Std.LinearOrderPackage.toPartialOrderPackage Std.LinearPreorderPackage.toPreorderPackage Std.PartialOrderPackage.toPreorderPackage Std.PreorderPackage.toBEq Std.Tactic.BVDecide.BVPred.instToString TopologicalSpace.Compacts.instSetLike Unique.fintype Units.instGroup instCommGroupOfIsSimpleGroupOfIsNilpotent instOfScientificFloat32 instSubsingleton instToStringString littleWedderburn"







namespace RW
noncomputable section
setup
open Numerics
def aGen.arr : Arr := ⟨0, 0, aGenB, (fGens), Inp, 0⟩
theorem aGen.ok [StaticFacts] [TopFacts] : aGenOk = 0 := by
  exact TopFacts.ok_aGen
theorem aGen.reg [StaticFacts] [TopFacts] : (aGen.arr).Reg 0 := by
  link aGen.ok, aGenOk.eq, (Arr.Reg.mk), [aGen.arr, fGens, aGenB.eq, aGenForm.eq]
theorem aGen.has [StaticFacts] [TopFacts] : (aGen.arr).Has fun c_ s_ x y z_ => let o := dig c_ 0; let k := dig c_ 1; let lv := dig c_ 2; let t := dig s_ 0; let r := dig s_ 1; ‖z_ - ((if (k = 2) then 1 else (if (k = 0) then (gW o t r y x) else ((gV o t r x y) / ((gNorm o t r x) ^ (k / 2))))) : ℝ)‖ ≤ (0 : ℝ) := by
  link aGen.ok, aGenOk.eq, ((aGen.reg).input), [aGen.arr, fGens, inpVal.eq, aGenVal.eq] <;> simp
def aRad.arr : Arr := ⟨1, 0, aRadB, (fRads), Inp, 0⟩
theorem aRad.ok [StaticFacts] [TopFacts] : aRadOk = 0 := by
  exact TopFacts.ok_aRad
theorem aRad.reg [StaticFacts] [TopFacts] : (aRad.arr).Reg 0 := by
  link aRad.ok, aRadOk.eq, (Arr.Reg.mk), [aRad.arr, fRads, aRadB.eq, aRadForm.eq]
theorem aRad.has [StaticFacts] [TopFacts] : (aRad.arr).Has fun c_ s_ x y z_ => let z := dig c_ 0; let z0 := dig c_ 1; let m := dig c_ 2; let zs := dig c_ 3; ‖z_ - ((zPart 0 zs ((zLo zs z) + (x % (zSize ((24 * zs) + z)))) (((x / (zSize ((24 * zs) + z))) + 1) - m) ((zLo (zIn zs) z0) + y)) : ℝ)‖ ≤ ((zPart 1 zs ((zLo zs z) + (x % (zSize ((24 * zs) + z)))) (((x / (zSize ((24 * zs) + z))) + 1) - m) ((zLo (zIn zs) z0) + y)) : ℝ) := by
  link aRad.ok, aRadOk.eq, ((aRad.reg).input), [aRad.arr, fRads, inpVal.eq, aRadVal.eq] <;> simp
def aSrc.arr : Arr := ⟨2, 0, aSrcB, (fSrcs), Inp, 0⟩
theorem aSrc.ok [StaticFacts] [TopFacts] : aSrcOk = 0 := by
  exact TopFacts.ok_aSrc
theorem aSrc.reg [StaticFacts] [TopFacts] : (aSrc.arr).Reg 0 := by
  link aSrc.ok, aSrcOk.eq, (Arr.Reg.mk), [aSrc.arr, fSrcs, aSrcB.eq, aSrcForm.eq]
theorem aSrc.has [StaticFacts] [TopFacts] : (aSrc.arr).Has fun c_ s_ x y z_ => let z := dig c_ 0; let k := dig c_ 1; ‖z_ - ((srcPart 0 ((zLo 2 z) + x) k) : ℝ)‖ ≤ ((srcPart 1 ((zLo 2 z) + x) k) : ℝ) := by
  link aSrc.ok, aSrcOk.eq, ((aSrc.reg).input), [aSrc.arr, fSrcs, inpVal.eq, aSrcVal.eq] <;> simp
def aCon.arr : Arr := ⟨3, 0, aConB, (fCols 0 7), Inp, 0⟩
theorem aCon.ok [StaticFacts] [TopFacts] : aConOk = 0 := by
  exact TopFacts.ok_aCon
theorem aCon.reg [StaticFacts] [TopFacts] : (aCon.arr).Reg 0 := by
  link aCon.ok, aConOk.eq, (Arr.Reg.mk), [aCon.arr, fCols, aConB.eq, aConForm.eq]
theorem aCon.has [StaticFacts] [TopFacts] : (aCon.arr).Has fun c_ s_ x y z_ => let bi := dig c_ 0; let bj := dig c_ 1; let o := dig c_ 2; let z := dig c_ 3; ‖z_ - ((kPick z o (colRec (((cbPos (((25 * o) + (5 * bj)) + bi)) + (x * 2040)) + y))) : ℝ)‖ ≤ ((if (z < 2) then (z * 1e-32) else (kSlack o bi bj)) : ℝ) := by
  link aCon.ok, aConOk.eq, ((aCon.reg).input), [aCon.arr, fCols, inpVal.eq, aConVal.eq] <;> simp
def aRaw.arr : Arr := ⟨4, 0, aRawB, (fCols 2 0), aRaw, 0⟩
theorem aRaw.ok [StaticFacts] [TopFacts] : aRawOk = 0 := by
  exact TopFacts.ok_aRaw
theorem aRaw.reg [StaticFacts] [TopFacts] : (aRaw.arr).Reg 0 := by
  link aRaw.ok, aRawOk.eq, (Arr.Reg.mk), [aRaw.arr, fCols, aRawB.eq, aRawForm.eq]
theorem aRaw.tab [StaticFacts] [TopFacts] : (aRaw.arr).Tab (aRawWord) := by
  link aRaw.ok, aRawOk.eq, (Arr.Tab.mk), [aRaw.arr, fCols, aRaw.eq, aRawP.eq, aRawBad.eq, aRawRows.eq, aRawDist.eq]
theorem aRaw.at (c s x y) : (aRaw.arr).val c s x y = aRawAt (enc (aRaw.arr).F.cr c) (enc (aRaw.arr).F.sr s) x y := by
  reads [aRaw.arr, fCols, aRawAt.eq, aRawC.eq]
def aT.arr : Arr := ⟨5, 0, aTB, (fCols 2 0), aT, 0⟩
theorem aT.ok [StaticFacts] [TopFacts] : aTOk = 0 := by
  exact TopFacts.ok_aT
theorem aT.reg [StaticFacts] [TopFacts] : (aT.arr).Reg 0 := by
  link aT.ok, aTOk.eq, (Arr.Reg.mk), [aT.arr, fCols, aTB.eq, aTForm.eq]
theorem aT.tab [StaticFacts] [TopFacts] : (aT.arr).Tab (aTWord) := by
  link aT.ok, aTOk.eq, (Arr.Tab.mk), [aT.arr, fCols, aT.eq, aTP.eq, aTBad.eq, aTRows.eq, aTDist.eq]
theorem aT.calc [StaticFacts] [TopFacts] : (aT.arr).Calc (sPlus 2 0 1) (fun _ => (aRaw.arr)) (aGen.arr) [7, 7, 0, 7] (aTWord) := by
  link aT.ok, aTOk.eq, (Arr.Calc.mk (fun _ => (aRaw.reg).ok) (aGen.reg).ok), [aT.arr, fCols, aGen.arr, fGens, aRaw.arr, fCols, sPlus, aTC.eq, aTTerm.eq, aTWord.eq, aTRaw.eq, aTDot.eq, aTSlow.eq]
theorem aT.has [StaticFacts] [TopFacts] : (aT.arr).Has ((sPlus 2 0 1).Sum (fun t => ((fun _ => (aRaw.arr)) t).view) (aGen.arr).view) := by
  exact (aT.reg).runs (aT.tab) (aT.calc)
def aKh.arr : Arr := ⟨6, 1, aKhB, (fMats 7), aKh, aKhCor⟩
theorem aKh.ok [StaticFacts] [TopFacts] : aKhOk = 0 := by
  exact TopFacts.ok_aKh
theorem aKh.reg [StaticFacts] [TopFacts] : (aKh.arr).Reg 0 := by
  link aKh.ok, aKhOk.eq, (Arr.Reg.mk), [aKh.arr, fMats, aKhB.eq, aKhForm.eq]
  --> h✝ : (6 < nArr ∧ 0 < aNI 6 ∧ min (nInp - 6) 1 = 0 ∧ aNC 6 = 1800 ∧ aG 6 = 64 ∧ aNT 6 = 1 ∧ aAl 6 = 1 ∧ aCol 6 = 0 ∧ aCap 6 0 = 1 ∧ aCap 6 1 = 49 ∧ aCap 6 2 = 0 ∧ aCap 6 3 = 49) ∧ aKhBad = 0
  --> ⊢ IsCor aKh aKhCor
  intro e; rw [aKhCor.eq]; /-> e : ℕ  ⊢ (if e = 0 then 0 else (aKhCor (e - 1) + aKhChunk (e - 1) + 4602678819172646912) % 4611686018427387904) = if e = 0 then 0 else ((aKhCor (e - 1) + pairs fun k => aKh ((e - 1) * 8 + 7 - k) + 2 ^ 59) + (2 ^ 62 - 2 ^ 53)) % 2 ^ 62 -/ links [aKhChunk.eq]
theorem aKh.tab [StaticFacts] [TopFacts] : (aKh.arr).Tab (aKhWord) := by
  link aKh.ok, aKhOk.eq, (Arr.Tab.mk), [aKh.arr, fMats, aKh.eq, aKhP.eq, aKhBad.eq, aKhRows.eq, aKhDist.eq]
theorem aKh.calc [StaticFacts] [TopFacts] : (aKh.arr).Calc (sAssm 7 0 2 0 0) (fun _ => (aCon.arr)) (aGen.arr) [1, 49, 0, 49] (aKhWord) := by
  link aKh.ok, aKhOk.eq, (Arr.Calc.mk (fun _ => (aCon.reg).ok) (aGen.reg).ok), [aKh.arr, fMats, aGen.arr, fGens, aCon.arr, fCols, sAssm, aKhC.eq, aKhTerm.eq, aKhWord.eq, aKhRaw.eq, aKhDot.eq, aKhSlow.eq]
theorem aKh.has [StaticFacts] [TopFacts] : (aKh.arr).Has ((sAssm 7 0 2 0 0).Sum (fun t => ((fun _ => (aCon.arr)) t).view) (aGen.arr).view) := by
  exact (aKh.reg).runs (aKh.tab) (aKh.calc)
def aTh.arr : Arr := ⟨7, 1, aThB, (fMats 0), aTh, aThCor⟩
theorem aTh.ok [StaticFacts] [TopFacts] : aThOk = 0 := by
  exact TopFacts.ok_aTh
theorem aTh.reg [StaticFacts] [TopFacts] : (aTh.arr).Reg 0 := by
  link aTh.ok, aThOk.eq, (Arr.Reg.mk), [aTh.arr, fMats, aThB.eq, aThForm.eq]
  --> h✝ : (7 < nArr ∧ 0 < aNI 7 ∧ min (nInp - 7) 1 = 0 ∧ aNC 7 = 1800 ∧ aG 7 = 64 ∧ aNT 7 = 1 ∧ aAl 7 = 1 ∧ aCol 7 = 0 ∧ aCap 7 0 = 1 ∧ aCap 7 1 = 49 ∧ aCap 7 2 = 0 ∧ aCap 7 3 = 49) ∧ aThBad = 0
  --> ⊢ IsCor aTh aThCor
  intro e; rw [aThCor.eq]; /-> e : ℕ  ⊢ (if e = 0 then 0 else (aThCor (e - 1) + aThChunk (e - 1) + 4602678819172646912) % 4611686018427387904) = if e = 0 then 0 else ((aThCor (e - 1) + pairs fun k => aTh ((e - 1) * 8 + 7 - k) + 2 ^ 59) + (2 ^ 62 - 2 ^ 53)) % 2 ^ 62 -/ links [aThChunk.eq]
theorem aTh.tab [StaticFacts] [TopFacts] : (aTh.arr).Tab (aThWord) := by
  link aTh.ok, aThOk.eq, (Arr.Tab.mk), [aTh.arr, fMats, aTh.eq, aThP.eq, aThBad.eq, aThRows.eq, aThDist.eq]
theorem aTh.calc [StaticFacts] [TopFacts] : (aTh.arr).Calc (sAssm 0 2 0 0 1) (fun _ => (aT.arr)) (aGen.arr) [1, 49, 0, 49] (aThWord) := by
  link aTh.ok, aThOk.eq, (Arr.Calc.mk (fun _ => (aT.reg).ok) (aGen.reg).ok), [aTh.arr, fMats, aGen.arr, fGens, aT.arr, fCols, sAssm, aThC.eq, aThTerm.eq, aThWord.eq, aThRaw.eq, aThDot.eq, aThSlow.eq]
theorem aTh.has [StaticFacts] [TopFacts] : (aTh.arr).Has ((sAssm 0 2 0 0 1).Sum (fun t => ((fun _ => (aT.arr)) t).view) (aGen.arr).view) := by
  exact (aTh.reg).runs (aTh.tab) (aTh.calc)
def aLe.arr : Arr := ⟨8, 0, aLeB, (fCols 2 0), aLe, 0⟩
theorem aLe.ok [StaticFacts] [TopFacts] : aLeOk = 0 := by
  exact TopFacts.ok_aLe
theorem aLe.reg [StaticFacts] [TopFacts] : (aLe.arr).Reg 0 := by
  link aLe.ok, aLeOk.eq, (Arr.Reg.mk), [aLe.arr, fCols, aLeB.eq, aLeForm.eq]
theorem aLe.tab [StaticFacts] [TopFacts] : (aLe.arr).Tab (aLeWord) := by
  link aLe.ok, aLeOk.eq, (Arr.Tab.mk), [aLe.arr, fCols, aLe.eq, aLeP.eq, aLeBad.eq, aLeRows.eq, aLeDist.eq]
theorem aLe.calc [StaticFacts] [TopFacts] : (aLe.arr).Calc (sMul 2 0 0) (fun _ => (aKh.arr)) (aTh.arr) [99, 999, 392, 999] (aLeWord) := by
  link aLe.ok, aLeOk.eq, (Arr.Calc.mk (fun _ => (aKh.reg).ok) (aTh.reg).ok), [aLe.arr, fCols, aTh.arr, fMats, aKh.arr, fMats, sMul, aLeC.eq, aLeTerm.eq, aLeWord.eq, aLeRaw.eq, aLeDot.eq, aLeFast.eq, aLeSlow.eq]
theorem aLe.has [StaticFacts] [TopFacts] : (aLe.arr).Has ((sMul 2 0 0).Sum (fun t => ((fun _ => (aKh.arr)) t).view) (aTh.arr).view) := by
  exact (aLe.reg).runs (aLe.tab) (aLe.calc)
def aL.arr : Arr := ⟨9, 0, aLB, (fCols 2 0), aL, 0⟩
theorem aL.ok [StaticFacts] [TopFacts] : aLOk = 0 := by
  exact TopFacts.ok_aL
theorem aL.reg [StaticFacts] [TopFacts] : (aL.arr).Reg 0 := by
  link aL.ok, aLOk.eq, (Arr.Reg.mk), [aL.arr, fCols, aLB.eq, aLForm.eq]
theorem aL.tab [StaticFacts] [TopFacts] : (aL.arr).Tab (aLWord) := by
  link aL.ok, aLOk.eq, (Arr.Tab.mk), [aL.arr, fCols, aL.eq, aLP.eq, aLBad.eq, aLRows.eq, aLDist.eq]
theorem aL.calc [StaticFacts] [TopFacts] : (aL.arr).Calc (sAnal 2 0 2 0 0) (fun _ => (aLe.arr)) (aGen.arr) [1, 49, 0, 49] (aLWord) := by
  link aL.ok, aLOk.eq, (Arr.Calc.mk (fun _ => (aLe.reg).ok) (aGen.reg).ok), [aL.arr, fCols, aGen.arr, fGens, aLe.arr, fCols, sAnal, aLC.eq, aLTerm.eq, aLWord.eq, aLRaw.eq, aLDot.eq, aLSlow.eq]
theorem aL.has [StaticFacts] [TopFacts] : (aL.arr).Has ((sAnal 2 0 2 0 0).Sum (fun t => ((fun _ => (aLe.arr)) t).view) (aGen.arr).view) := by
  exact (aL.reg).runs (aL.tab) (aL.calc)
def aLh.arr : Arr := ⟨10, 1, aLhB, (fMats 0), aLh, aLhCor⟩
theorem aLh.ok [StaticFacts] [TopFacts] : aLhOk = 0 := by
  exact TopFacts.ok_aLh
theorem aLh.reg [StaticFacts] [TopFacts] : (aLh.arr).Reg 0 := by
  link aLh.ok, aLhOk.eq, (Arr.Reg.mk), [aLh.arr, fMats, aLhB.eq, aLhForm.eq]
  --> h✝ : (10 < nArr ∧ 0 < aNI 10 ∧ min (nInp - 10) 1 = 0 ∧ aNC 10 = 1800 ∧ aG 10 = 64 ∧ aNT 10 = 1 ∧ aAl 10 = 1 ∧ aCol 10 = 0 ∧ aCap 10 0 = 1 ∧ aCap 10 1 = 7 ∧ aCap 10 2 = 0 ∧ aCap 10 3 = 7) ∧ aLhBad = 0
  --> ⊢ IsCor aLh aLhCor
  intro e; rw [aLhCor.eq]; /-> e : ℕ  ⊢ (if e = 0 then 0 else (aLhCor (e - 1) + aLhChunk (e - 1) + 4602678819172646912) % 4611686018427387904) = if e = 0 then 0 else ((aLhCor (e - 1) + pairs fun k => aLh ((e - 1) * 8 + 7 - k) + 2 ^ 59) + (2 ^ 62 - 2 ^ 53)) % 2 ^ 62 -/ links [aLhChunk.eq]
theorem aLh.tab [StaticFacts] [TopFacts] : (aLh.arr).Tab (aLhWord) := by
  link aLh.ok, aLhOk.eq, (Arr.Tab.mk), [aLh.arr, fMats, aLh.eq, aLhP.eq, aLhBad.eq, aLhRows.eq, aLhDist.eq]
theorem aLh.calc [StaticFacts] [TopFacts] : (aLh.arr).Calc (sAssm 0 2 0 1 1) (fun _ => (aLe.arr)) (aGen.arr) [1, 7, 0, 7] (aLhWord) := by
  link aLh.ok, aLhOk.eq, (Arr.Calc.mk (fun _ => (aLe.reg).ok) (aGen.reg).ok), [aLh.arr, fMats, aGen.arr, fGens, aLe.arr, fCols, sAssm, aLhC.eq, aLhTerm.eq, aLhWord.eq, aLhRaw.eq, aLhDot.eq, aLhSlow.eq]
theorem aLh.has [StaticFacts] [TopFacts] : (aLh.arr).Has ((sAssm 0 2 0 1 1).Sum (fun t => ((fun _ => (aLe.arr)) t).view) (aGen.arr).view) := by
  exact (aLh.reg).runs (aLh.tab) (aLh.calc)
def aUe.arr : Arr := ⟨11, 0, aUeB, (fCols 2 0), aUe, 0⟩
theorem aUe.ok [StaticFacts] [TopFacts] : aUeOk = 0 := by
  exact TopFacts.ok_aUe
theorem aUe.reg [StaticFacts] [TopFacts] : (aUe.arr).Reg 0 := by
  link aUe.ok, aUeOk.eq, (Arr.Reg.mk), [aUe.arr, fCols, aUeB.eq, aUeForm.eq]
theorem aUe.tab [StaticFacts] [TopFacts] : (aUe.arr).Tab (aUeWord) := by
  link aUe.ok, aUeOk.eq, (Arr.Tab.mk), [aUe.arr, fCols, aUe.eq, aUeP.eq, aUeBad.eq, aUeRows.eq, aUeDist.eq]
theorem aUe.calc [StaticFacts] [TopFacts] : (aUe.arr).Calc (sMul 2 0 1) (fun _ => (aKh.arr)) (aLh.arr) [99, 999, 392, 999] (aUeWord) := by
  link aUe.ok, aUeOk.eq, (Arr.Calc.mk (fun _ => (aKh.reg).ok) (aLh.reg).ok), [aUe.arr, fCols, aLh.arr, fMats, aKh.arr, fMats, sMul, aUeC.eq, aUeTerm.eq, aUeWord.eq, aUeRaw.eq, aUeDot.eq, aUeFast.eq, aUeSlow.eq]
theorem aUe.has [StaticFacts] [TopFacts] : (aUe.arr).Has ((sMul 2 0 1).Sum (fun t => ((fun _ => (aKh.arr)) t).view) (aLh.arr).view) := by
  exact (aUe.reg).runs (aUe.tab) (aUe.calc)
def aU.arr : Arr := ⟨12, 0, aUB, (fCols 2 0), aU, 0⟩
theorem aU.ok [StaticFacts] [TopFacts] : aUOk = 0 := by
  exact TopFacts.ok_aU
theorem aU.reg [StaticFacts] [TopFacts] : (aU.arr).Reg 0 := by
  link aU.ok, aUOk.eq, (Arr.Reg.mk), [aU.arr, fCols, aUB.eq, aUForm.eq]
theorem aU.tab [StaticFacts] [TopFacts] : (aU.arr).Tab (aUWord) := …  -- left out, as it's much like another proof
theorem aU.calc [StaticFacts] [TopFacts] : (aU.arr).Calc (sAnal 2 0 2 1 1) (fun _ => (aUe.arr)) (aGen.arr) [1, 49, 0, 49] (aUWord) := by
  link aU.ok, aUOk.eq, (Arr.Calc.mk (fun _ => (aUe.reg).ok) (aGen.reg).ok), [aU.arr, fCols, aGen.arr, fGens, aUe.arr, fCols, sAnal, aUC.eq, aUTerm.eq, aUWord.eq, aURaw.eq, aUDot.eq, aUSlow.eq]
theorem aU.has [StaticFacts] [TopFacts] : (aU.arr).Has ((sAnal 2 0 2 1 1).Sum (fun t => ((fun _ => (aUe.arr)) t).view) (aGen.arr).view) := by
  exact (aU.reg).runs (aU.tab) (aU.calc)

end
end RW
end
section -- T.Slot
skip_all "AddLECancellable.add_tsub_cancel_left AddLECancellable.add_tsub_cancel_right BooleanRing.mul_add_mul CharP.cast_eq_zero Complex.norm_ofNat Complex.ofReal_ofNat EuclideanDomain.div_self EuclideanDomain.mod_eq_zero EuclideanDomain.mod_self Even.add_self Even.all Field.mod_eq Finset.Ico_eq_empty_of_le Finset.diag_mem_sym2_mem_iff Finset.forall_mem_const Finset.forall_mem_not_eq Finset.forall_mem_not_eq' Finset.sum_boole Finset.sum_dite_eq Finset.sum_dite_eq' Finset.sum_dite_irrel Finset.sum_ite_mem Finset.sum_pi_single Finset.sum_sub_distrib FirstOrder.Language.order.forall_relations Fu … (13256 more characters)


/-! What the stages compute in one slot. -/
namespace RW
noncomputable section
setup
open Numerics
open scoped Polynomial
variable {o i j h n d d' c f e b v y k sy sx zs za z s sw cp sg : ℕ} {V V' W : View} {x x' w : ℂ}

def sgOf (n : ℕ) : ℂ := if n = 0 then 1 else -1
@[simp] lemma sgOf_eq (l : n < 2) : sgOf n = (-1) ^ n := by interval_cases n <;> simp [sgOf]
@[simp] lemma sgOf_mod : sgOf (n % 2) = (-1) ^ n := by rw [sgOf_eq (by omega), ← neg_one_pow_eq_pow_mod_two]
section
variable {A B : List ℕ → ℕ → ℕ → ℂ → Prop} {p q : List ℕ}
lemma dot_of (a b : ℕ → ℂ) (h : ∀ e < n, A p i (c + e) (a e) ∧ B q j (d + e) (b e)) (e : x = sgOf s * ∑ e ∈ range n, a e * b e) : Pat.Dot ⟨p, q, i, c, j, d, n, s⟩ 0 A B x := ⟨a, b, h, e⟩
@[simp] lemma dot_zero : Pat.Dot ⟨p, q, i, c, j, d, 0, s⟩ k A B x ↔ x = 0 := by simp [Pat.Dot]
lemma dot_one (a : A p i c x) (b : B q j d x') (e : w = sgOf s * (x * x')) : Pat.Dot ⟨p, q, i, c, j, d, 1, s⟩ 0 A B w := dot_of (fun _ => x) (fun _ => x') (by simp [a, b]) (by simpa)
end
lemma Stage.one {S : Stage} {A c s} (h : (S.pat c s i j []).Dot S.col (A [] (S.ca c [])) (V (S.cb c [])) x) (e : S.tr = [] ∧ S.ok c [] = 1 := by exact ⟨rfl, rfl⟩) : S.Sum A V c s i j x :=
  ⟨fun _ => x, by simpa [e]⟩
open Lean.Parser.Tactic in
macro "stage " "[" l:simpLemma,* "]" : tactic => `(tactic| simp only [↓all_grid, ↓sum_grid, grid_nil, mem_singleton, forall_eq, sum_singleton, dig_zero, dig_succ, ↓reduceIte, Nat.reduceEqDiff,
  one_ne_zero, true_and, false_and, true_or, false_or, or_false, Nat.zero_mul, Nat.one_mul, Nat.add_zero, Nat.zero_add, $l,*])

@[simp] lemma band_le : band i < 5 := by rw [band.eq, ← card_filter]; /-> ⊢ #({i_1 ∈ range 4 | dBand (i_1 + 1) ≤ i}) < 5 -/ exact (card_filter_le ..).trans_lt (by simp)
lemma band_mono (l : i ≤ j) : band i ≤ band j := by simp only [band.eq, ← card_filter]; /-> ⊢ #({i_1 ∈ range 4 | dBand (i_1 + 1) ≤ i}) ≤ #({i ∈ range 4 | dBand (i + 1) ≤ j}) -/ gcongr
lemma hr_get (a : i < nMu) (b : c < tyCop (muTy i)) [GenFacts] : let k := 8 * band i + cpU (muTy i) c
    (hrPos (8 * i + c) < hrCnt k ∧ hrOwn k (hrPos (8 * i + c)) = 8 * i + c) ∧ (8 * i + c) / 8 = i ∧ (8 * i + c) % 8 = c := by
  have := (cpU_lt b).2; /-> this : c < 8 -/ exact (and_iff_right_of_imp fun e => hrEnum.get (by omega) (by simp only [hrCls.eq, e, b, if_true])).2 (by omega)
lemma hr_sum [GenFacts] (l : b < 5 ∧ v < 8) (F : ℕ → ℂ) : ∑ y ∈ range (hrCnt (8 * b + v)), F y =
    ∑ j ∈ range nMu, ∑ d ∈ range (tyCop (muTy j)), if band j = b ∧ cpU (muTy j) d = v then F (hrPos (8 * j + d)) else 0 := by
  have := sum_dec (rs := [8, nMu]) fun t => let x := enc [8, nMu] t; if hrCls x = 8 * b + v then F (hrPos x) else 0
  --> this : (∑ l ∈ grid [8, nMu], let x := enc [8, nMu] l; if hrCls x = 8 * b + v then F (hrPos x) else 0) = ∑ j ∈ range [8, nMu].prod, let x := enc [8, nMu] (dec [8, nMu] j); if hrCls x = 8 * b + v then F (hrPos x) else 0
  rsimp only [(enc_dec _).2] at this; simp [enc] at this; rw [hrEnum.sum', ← this, sum_comm]; only l; inside j _h
  --> j : ℕ;  _h : j < nMu
  --> ⊢ (∑ x ∈ range 8, if hrCls (x + 8 * j) = 8 * b + v then F (hrPos (x + 8 * j)) else 0) = …
  refine sum_congr_of_eq_on_inter ?_ (fun _ a b => by simp at a b; have := cpU_lt a; omega) ?_ <;> simp only [mem_range] <;> intro d m k <;> simp only [hrCls.eq, divmod m, k, ↓reduceIte]
  --> d : ℕ;  m : d < 8;  k : ¬d < tyCop (muTy j)
  --> ⊢ (if 40 = 8 * b + v then F (hrPos (d + 8 * j)) else 0) = 0
  · exact if_neg (by omega)
  --> d : ℕ;  m : d < 8;  k : d < tyCop (muTy j)
  --> ⊢ (if 8 * band j + cpU (muTy j) d = 8 * b + v then F (hrPos (d + 8 * j)) else 0) = …
  · exact if_congr (by have := cpU_lt k; omega) (by rw [add_comm]) rfl
lemma hr_ex [GenFacts] (l : b < 5 ∧ v < 8) (h : y < hrCnt (8 * b + v)) : ∃ j < nMu, ∃ d < tyCop (muTy j), band j = b ∧ cpU (muTy j) d = v ∧ hrPos (8 * j + d) = y := by
  have := hr_sum l (if · = y then 1 else 0); by_contra! n; nth_rw 1 [sum_eq_zero fun j a => sum_eq_zero fun d b => by simp at a b ⊢; exact n j a d b] at this; /-> this : (∑ y_1 ∈ range (hrCnt (8 * b + v)), if y_1 = y then 1 else 0) = 0;  n : ∀ j < nMu, ∀ d < tyCop (muTy j), band j = b → cpU (muTy j) d = v → hrPos (8 * j + d) ≠ y  ⊢ False -/ simp [h] at this

abbrev Fn := ℂ[X] →ₗ[ℂ] ℂ
abbrev Sel (zs z s : ℕ) := z < 24 ∧ s < zSize (24 * zs + z)
notation "𝔮 " sy:max o:max i:max j:max => colPos (((3 * sy + o) * nMu + j) * nMu + i)
def Cen (V : View) (sy zs z s o i j h : ℕ) := V [band i, band j, o, z] [] (𝔮 sy o i j / 2040 * zSize (24 * zs + z) + s) (𝔮 sy o i j % 2040 + h)
@[simp] lemma inSys_two : inSys 2 o i j ≠ 0 := by simp [inSys.eq]
variable [hS : Sl] {φ ψ χ : Fn} {X X' Y Y' : JM 𝔅}
lemma Inx.col (I : Inx o i j h) (m : sy < 3 ∧ inSys sy o i j ≠ 0) : colBad sy o i j h = 0 := by
  have := hS.idx.cols i I.2 j I.3 _ (pair_lt m.1 I.1); simp only [divmod I.1] at this; /-> this : inSys sy o i j = 0 ∨ ∀ h < nH o i j, colBad sy o i j h = 0 -/ exact this.resolve_left m.2 h I.4
abbrev InS (sy o i j : ℕ) := sy < 3 ∧ inSys sy o i j ≠ 0
lemma Inx.cell (I : Inx o i j h) (m : InS sy o i j) (S : Sel zs z s) : (fCols sy zs).In [band i, band j, o, z] [] (𝔮 sy o i j / 2040 * zSize (24 * zs + z) + s) (𝔮 sy o i j % 2040 + h) :=
  have a := colBad.iff.1 (I.col m); ⟨by simp [fCols, I.1, S.1], by simp [fCols], pair_lt a.1 S.2, a.2.1⟩
def bas (e : ℕ) (X : JM 𝔅) : Co ℂ[X] := if e = 2 then toE (crd X) else fun o i j h => (gNorm o (muTy i) (muTy j) h ^ e : ℂ)⁻¹ • crd X o i j h
@[simp] lemma bas_eq : bas 0 X = crd X ∧ bas 2 X = toE (crd X) := by simp [bas]
structure Col (V : View) (sy zs z s e : ℕ) (φ : Fn) (X : JM 𝔅) : Prop where
  sel : Sel zs z s
  get : ∀ ⦃o i j h⦄, Inx o i j h → InS sy o i j → Cen V sy zs z s o i j h (φ (bas e X o i j h))
def mval (sg : ℕ) (φ : Fn) (X : JM 𝔅) (o i c k y : ℕ) : ℂ := if y < hrCnt k then (-1) ^ (sg * hSg (hrOwn k y)) * φ (cc (crd X) o i c (hrOwn k y / 8) (hrOwn k y % 8)) else 0
structure Mt (V : View) (zs z s sg : ℕ) (φ : Fn) (X : JM 𝔅) : Prop where
  sel : Sel zs z s
  get : ∀ ⦃o i c b v y⦄, o < 3 → i < nMu → c < tyCop (muTy i) → b < 5 ∧ v < 8 → link o (cpU (muTy i) c) v ≠ 0 → y < 8 * hChunks (8 * b + v) →
    V [band i, b, o, z] [cpU (muTy i) c, v] (s * hrCnt (8 * band i + cpU (muTy i) c) + hrPos (8 * i + c)) y (mval sg φ X o i c (8 * b + v) y)
lemma Has.none (A : Ok 0 X) (a : o < 3) (b : i < nMu) (l : j < nMu) (e : nZ o i j = 0) : cc (crd X) o i c j f = 0 :=
  by rw [cc, cE, toE]; /-> ⊢ ∑ h ∈ range (nH o i j), gW o (muTy i) (muTy j) h (gIx o (muTy i) (muTy j) c f) • crd X o i j h = 0 -/ exact sum_eq_zero fun _ m => by rw [A.con ⟨a, b, l, mem_range.1 m⟩]; /-> m : x✝ ∈ range (nH o i j)  ⊢ gW o (muTy i) (muTy j) x✝ (gIx o (muTy i) (muTy j) c f) • Polynomial.C (if x✝ < nZ o i j then cx X o i j x✝0 else 0) = 0 -/ simp [e]
def pk3 (a b c k : ℕ) := if k = 0 then a else if k = 1 then b else c
omit hS in
lemma tau_sum {u w} (T : ℕ → ℂ) (ho : o < 3) (l : v < 8) (z : link o u w ≠ 0) : ∑ n ∈ range 3, tau o n u v w * T n =
    ∑ k ∈ range 10, if k ≤ o ∨ o = 2 then if v = pk3 u w (k - 2) k then tau o (pk3 0 o 1 k) u v w * T (pk3 0 o 1 k) else 0 else 0 := by
  have a : v ≠ u → tau o 0 u v w = 0 := by simp +contextual [tau.eq, link.eq 0, eq_comm]
  have b : v ≠ w → tau o o u v w = 0 := by simp +contextual [tau.eq, link.eq 0]
  have c {n} (l : o < n) : tau o n u v w = 0 := by simp [tau.eq, l]
  have {p r x} [Decidable p] (h : ¬p → r = 0) : (if p then (r : ℝ) * x else 0 : ℂ) = r * x := by simp +contextual [h]
  simp [sum_range_succ' _ 9, sum_range_succ' _ 8, pk3, this a, this b]; only c l ho; /-> ⊢ … = ((∑ x ∈ range 8, if x + 1 < o ∨ o = 2 then if v = x then ↑(tau o 1 u v w) * T 1 else 0 else 0) + if 0 < o ∨ o = 2 then ↑(tau o o u v w) * T o else 0) + ↑(tau o 0 u v w) * T 0 -/ interval_cases o <;> simp [l] <;> simp [sum_range_succ, c] <;> ring
lemma tau_pk {u w} (ho : o < 3) (a : u < 8) (b : w < 8) (z : link o u w ≠ 0) (l : k < 10) (ok : k ≤ o ∨ o = 2) (e : pk3 0 o 1 k = n) (f : pk3 u w (k - 2) k = v) :
    n < 3 ∧ v < 8 ∧ let θ := if k < 2 then 2 else dTh u v; if θ < 2 then tau o n u v w = 0 else tau o n u v w = (-1) ^ θ ∧ link n u v ≠ 0 ∧ link (o - n) w v ≠ 0 := by
  have c : v < 8 := by unfold pk3 at f; /-> f : (if k = 0 then u else if k = 1 then w else k - 2) = v -/ split_ifs at f <;> omega
  simp only [c, link_comm b c]; obtain _ | _ | k := k; /-> l : 0 < 10;  ok : 0 ≤ o ∨ o = 2;  e : pk3 0 o 1 0 = n;  f : pk3 u w (0 - 2) 0 = v  ⊢ n < 3 ∧ True ∧ if (if 0 < 2 then 2 else dTh u v) < 2 then tau o n u v w = 0 else (tau o n u v w = (-1) ^ if 0 < 2 then 2 else dTh u v) ∧ link n u v ≠ 0 ∧ link (o - n) v w ≠ 0 -/ iterate 2 (subst e f; simp [pk3, tau.eq, link.eq 0, z, ho] <;> omega)
  --> l : k + 1 + 1 < 10;  ok : k + 1 + 1 ≤ o ∨ o = 2;  e : pk3 0 o 1 (k + 1 + 1) = n
  --> f : pk3 u w (k + 1 + 1 - 2) (k + 1 + 1) = v
  --> ⊢ n < 3 ∧ True ∧ if (if k + 1 + 1 < 2 then 2 else dTh u v) < 2 then tau o n u v w = 0 else (tau o n u v w = (-1) ^ if k + 1 + 1 < 2 then 2 else dTh u v) ∧ link n u v ≠ 0 ∧ link (o - n) v w ≠ 0
  obtain rfl : o = 2 := by omega
  --> ⊢ n < 3 ∧ True ∧ if … then tau 2 n u v w = 0 else (tau 2 n u v w = …) ∧ link n u v ≠ 0 ∧ link (2 - n) v w ≠ 0
  simp [link.eq] at z; simp only [tau.eq, link_comm c b]; /-> z : u = w  ⊢ n < 3 ∧ True ∧ if … then (if 2 < n ∨ link n u v * link (2 - n) w v * link 2 u w = 0 then 0 else if True ∧ n = 1 then pm1 (dTh u v) else 1) = 0 else ((if 2 < n ∨ link n u v * link (2 - n) w v * link 2 u w = 0 then 0 else if True ∧ n = 1 then pm1 (dTh u v) else 1) = …) ∧ link n u v ≠ 0 ∧ link (2 - n) w v ≠ 0 -/ simp +contextual [← e, pk3, link.eq, z]

lemma Mt.mul {za' s'} (a : Mt V za za' s' 0 φ X) (b : Mt V' zs z s 1 ψ Y) (H : (fCols sy zs).Has W ((sMul sy zs k).Sum (fun _ => V) V')) (A : Ok d X) (B : Pr d' Y Y')
    (e : ∀ p q, p.natDegree ≤ d → χ (p * q) = φ p * ψ q) (K : (k = 3 ∨ d = 0) ∧ (if k = 3 then z else k) = za' ∧ (if k = 3 then s else 0) = s' := by simp) : Col W sy zs z s 2 χ (X * Y') := by
  refine ⟨b.1, fun o i j h I m => H (I.cell m b.1) ?_⟩; obtain ⟨c, f, D, rfl⟩ := comp_ex I.1 I.4; have ho := I.1
  --> o i j : ℕ;  m : InS sy o i j;  c f : ℕ;  D : Ad o i c j f
  --> I : Inx o i j (gIx o (muTy i) (muTy j) c f);  ho : o < 3
  --> ⊢ (sMul sy zs k).Sum (fun x => V) V' [band i, band j, o, z] [] (𝔮 sy o i j / 2040 * zSize (24 * zs + z) + s) (𝔮 sy o i j % 2040 + gIx o (muTy i) (muTy j) c f) (χ (bas 2 (X * Y') o i j (gIx o (muTy i) (muTy j) c f)))
  let T (n m d : ℕ) := (-1) ^ (muEta m + cpS (muTy m) d) * (φ (cc (crd X) n i c m d) * ψ (cc (crd Y) (o - n) j f m d))
  let N := pk3 0 o 1; let U (k : ℕ) := pk3 (cpU (muTy i) c) (cpU (muTy j) f) (k - 2) k
  refine ⟨fun t => ∑ m ∈ range nMu, ∑ d ∈ range (tyCop (muTy m)), if (dig t 1 ≤ o ∨ o = 2) ∧ band m = dig t 0 ∧ cpU (muTy m) d = U (dig t 1) then
    tau o (N (dig t 1)) (cpU (muTy i) c) (cpU (muTy m) d) (cpU (muTy j) f) * T (N (dig t 1)) m d else 0, ?_, ?_⟩; swap
  --> ⊢ χ … = ∑ t ∈ grid (sMul sy zs k).tr, (fun t => ∑ m ∈ range nMu, ∑ d ∈ range (tyCop (muTy m)), if (dig t 1 ≤ o ∨ o = 2) ∧ band m = dig t 0 ∧ cpU (muTy m) d = U (dig t 1) then ↑(tau o (N (dig t 1)) (cpU (muTy i) c) (cpU (muTy m) d) (cpU (muTy j) f)) * T (N (dig t 1)) m d else 0) t
  · trans χ (cc (cmul (crd X) (trC (crd Y))) o i c j f); /-> ⊢ χ (bas 2 (X * Y') o i j (gIx o (muTy i) (muTy j) c f)) = χ (cc (cmul (crd X) (trC (crd Y))) o i c j f) -/ exact congrArg χ (range_congr fun _ l => by rw [(A.mul B.2).eq ⟨I.1, I.2, I.3, l⟩])
    --> ⊢ χ (cc (cmul (crd X) (trC (crd Y))) o i c j f) = …
    rw [cc, cmul, (toE_ofE _).cE D I.1 I.2 I.3, emul, D.ofC I.1]; stage [sMul, map_sum]; hoist m hm nMu; hoist d hd tyCop _
    --> A : Ok d✝ X;  e : ∀ (p q : ℂ[X]), p.natDegree ≤ d✝ → χ (p * q) = φ p * ψ q
    --> K : (k = 3 ∨ d✝ = 0) ∧ (if k = 3 then z else k) = za' ∧ (if k = 3 then s else 0) = s';  m : ℕ
    --> hm : m < nMu;  hd : d < tyCop (muTy m)
    --> ⊢ ∑ x ∈ range 3, χ ((tau o x (cpU (muTy i) c) (cpU (muTy m) d) (cpU (muTy j) f) * (-1) ^ (muEta m + cpS (muTy m) d)) • (cE (toE (crd X)) x i c m d * cE (toE (trC (crd Y))) (o - x) m d j f)) = ∑ x ∈ range 5, ∑ x_1 ∈ range 10, if (x_1 ≤ o ∨ o = 2) ∧ band m = x ∧ cpU (muTy m) d = U x_1 then ↑(tau o (N x_1) (cpU (muTy i) c) (cpU (muTy m) d) (cpU (muTy j) f)) * T (N x_1) m d else 0
    trans ∑ n ∈ range 3, tau o n (cpU (muTy i) c) (cpU (muTy m) d) (cpU (muTy j) f) * T n m d
    --> ⊢ … = ∑ n ∈ range 3, ↑(tau o n (cpU (muTy i) c) (cpU (muTy m) d) (cpU (muTy j) f)) * T n m d
    · inside n l; by_cases z : link (o - n) (cpU (muTy m) d) (cpU (muTy j) f) = 0; /-> b : Mt V' zs z✝ s 1 ψ Y;  K : (k = 3 ∨ d✝ = 0) ∧ (if k = 3 then z✝ else k) = za' ∧ (if k = 3 then s else 0) = s';  n : ℕ;  l : n < 3;  z : link (o - n) (cpU (muTy m) d) (cpU (muTy j) f) = 0  ⊢ χ ((tau o n (cpU (muTy i) c) (cpU (muTy m) d) (cpU (muTy j) f) * (-1) ^ (muEta m + cpS (muTy m) d)) • (cE (toE (crd X)) n i c m d * cE (toE (trC (crd Y))) (o - n) m d j f)) = … -/ simp [tau.eq, z]
      --> b : Mt V' zs z✝ s 1 ψ Y
      --> K : (k = 3 ∨ d✝ = 0) ∧ (if k = 3 then z✝ else k) = za' ∧ (if k = 3 then s else 0) = s';  n : ℕ
      --> l : n < 3;  z : ¬link (o - n) (cpU (muTy m) d) (cpU (muTy j) f) = 0
      --> ⊢ χ ((tau o n (cpU (muTy i) c) (cpU (muTy m) d) (cpU (muTy j) f) * (-1) ^ (muEta m + cpS (muTy m) d)) • (cE (toE (crd X)) n i c m d * cE (toE (trC (crd Y))) (o - n) m d j f)) = …
      rw [χ.map_smul_of_tower, e _ _ (A.cdeg l I.2 hm), ← cc, Ad.tr ⟨hd, D.2.1, z⟩ (by omega)]; /-> ⊢ … • (φ (cc (crd X) n i c m d) * ψ (cc (crd Y) (o - n) j f m d)) = … -/ simp [T, mul_assoc]
    --> ⊢ ∑ n ∈ range 3, ↑(tau o n (cpU (muTy i) c) (cpU (muTy m) d) (cpU (muTy j) f)) * T n m d = …
    rw [tau_sum _ ho (cpU_lt hd).1 D.2.2, sum_comm]; clear_value T; only N U; /-> ⊢ (∑ k ∈ range 10, if k ≤ o ∨ o = 2 then if cpU (muTy m) d = pk3 (cpU (muTy i) c) (cpU (muTy j) f) (k - 2) k then ↑(tau o (pk3 0 o 1 k) (cpU (muTy i) c) (cpU (muTy m) d) (cpU (muTy j) f)) * T (pk3 0 o 1 k) m d else 0 else 0) = ∑ y ∈ range 10, ∑ x ∈ range 5, if (y ≤ o ∨ o = 2) ∧ band m = x ∧ cpU (muTy m) d = U y then ↑(tau o (N y) (cpU (muTy i) c) (cpU (muTy m) d) (cpU (muTy j) f)) * T (N y) m d else 0 -/ simp [ite_and, N, U]
  stage [sMul, divmod b.1.2, colBad.iff.1 (I.col m), D.ix I.1, K.2]; intro g hg t ht; split; swap; /-> g : ℕ;  hg : g < 5;  t : ℕ;  ht : t < 10;  h✝ : ¬(t ≤ o ∨ o = 2)  ⊢ (long) -/ simp [*]
  --> g : ℕ;  hg : g < 5;  t : ℕ;  ht : t < 10;  h✝ : t ≤ o ∨ o = 2  ⊢ (long)
  rename_i ok; stage [ok, N, U]; rw [← pk3, ← pk3]; generalize hN : pk3 0 o 1 t = N, hU : pk3 (cpU ..) _ _ t = U
  --> ok : t ≤ o ∨ o = 2;  N U : ℕ;  hN : pk3 0 o 1 t = N
  --> hU : pk3 (cpU (muTy i) c) (cpU (muTy j) f) (t - 2) t = U  ⊢ (long)
  obtain ⟨n, l, R⟩ := tau_pk ho (cpU_lt D.1).1 (cpU_lt D.2.1).1 D.2.2 ht ok hN hU
  --> n : N < 3;  l : U < 8
  --> R : have θ := if t < 2 then 2 else dTh (cpU (muTy i) c) U; if θ < 2 then tau o N (cpU (muTy i) c) U (cpU (muTy j) f) = 0 else tau o N (cpU (muTy i) c) U (cpU (muTy j) f) = (-1) ^ θ ∧ link N (cpU (muTy i) c) U ≠ 0 ∧ link (o - N) (cpU (muTy j) f) U ≠ 0
  --> ⊢ (long)
  generalize (if t < 2 then 2 else dTh ..) = θ at *; dsimp only at R; split_ifs at R with r <;> stage [r]; /-> θ : ℕ;  r : θ < 2;  R : tau o N (cpU (muTy i) c) U (cpU (muTy j) f) = 0  ⊢ (long) -/ simp +contextual [R]
  --> θ : ℕ;  r : ¬θ < 2
  --> R : tau o N (cpU (muTy i) c) U (cpU (muTy j) f) = (-1) ^ θ ∧ link N (cpU (muTy i) c) U ≠ 0 ∧ link (o - N) (cpU (muTy j) f) U ≠ 0
  --> ⊢ (long)
  have := hS.idx.wins.1; have ⟨u, v⟩ := hS.idx.wins.2 (if k = 3 then 40 else muTy i) (by have := muTy_lt i; split <;> omega) N n (8 * g + U) (by omega); generalize hWin _ = w at *
  --> this : nTy ≤ 40;  w : ℕ;  u : w / 1024 + w % 1024 ≤ hChunks (8 * g + U)
  --> v : ∀ x < hrCnt (8 * g + U), hHit (if k = 3 then 40 else muTy i) N (8 * g + U) x = 0 ∨ w / 1024 ≤ x / 8 ∧ x / 8 < w / 1024 + w % 1024
  --> ⊢ (long)
  only a b A I D K R u v n l hg ho this T
  refine dot_of _ _ (fun e _ => ⟨a.2 n I.2 D.1 ⟨hg, l⟩ R.2.1 (by omega), b.2 (by omega) I.3 D.2.1 ⟨hg, l⟩ R.2.2 (by omega)⟩) ?_
  --> ⊢ (∑ x ∈ range nMu, ∑ x_1 ∈ range (tyCop (muTy x)), if band x = g ∧ cpU (muTy x) x_1 = U then ↑(tau o N (cpU (muTy i) c) (cpU (muTy x) x_1) (cpU (muTy j) f)) * T N x x_1 else 0) = sgOf (θ % 2) * ∑ e ∈ range (8 * (w % 1024)), mval 0 φ X N i c (8 * g + U) (8 * (w / 1024) + e) * mval 1 ψ Y (o - N) j f (8 * g + U) (8 * (w / 1024) + e)
  let F (y) := mval 0 φ X N i c (8 * g + U) y * mval 1 ψ Y (o - N) j f (8 * g + U) y
  trans (-1) ^ θ * ∑ y ∈ range (hrCnt (8 * g + U)), F y
  --> ⊢ … = (-1) ^ θ * ∑ y ∈ range (hrCnt (8 * g + U)), F y
  · simp only [hr_sum ⟨hg, l⟩, mul_sum]; inside m hm; inside d hd; split_ifs with e; swap; /-> A : Ok d✝ X;  K : (k = 3 ∨ d✝ = 0) ∧ (if k = 3 then z else k) = za' ∧ (if k = 3 then s else 0) = s';  m : ℕ;  hm : m < nMu;  hd : d < tyCop (muTy m);  e : ¬(band m = g ∧ cpU (muTy m) d = U)  ⊢ 0 = (-1) ^ θ * 0 -/ simp
    --> A : Ok d✝ X;  K : (k = 3 ∨ d✝ = 0) ∧ (if k = 3 then z else k) = za' ∧ (if k = 3 then s else 0) = s'
    --> m : ℕ;  hm : m < nMu;  hd : d < tyCop (muTy m);  e : band m = g ∧ cpU (muTy m) d = U
    --> ⊢ ↑(tau o N (cpU (muTy i) c) (cpU (muTy m) d) (cpU (muTy j) f)) * T N m d = (-1) ^ θ * F (hrPos (8 * m + d))
    simp only [F, mval, ← e.1, ← e.2, hr_get hm hd, hSg.eq]; simp [e, R, T, ← neg_one_pow_eq_pow_mod_two]; /-> ⊢ (-1) ^ (muEta m + cpS (muTy m) d) * (φ (cc (crd X) N i c m d) * ψ (cc (crd Y) (o - N) j f m d)) = φ (cc (crd X) N i c m d) * ((-1) ^ (muEta m + cpS (muTy m) d) * ψ (cc (crd Y) (o - N) j f m d)) -/ ring
  --> ⊢ (-1) ^ θ * ∑ y ∈ range (hrCnt (8 * g + U)), F y = …
  rw [sgOf_mod]; apply congrArg; refine .trans ?_ ((sum_Ico_eq_sum_range F _ (_ + 8 * (w % 1024))).trans (by rw [Nat.add_sub_cancel_left]))
  --> ⊢ ∑ y ∈ range (hrCnt (8 * g + U)), F y = ∑ k ∈ Ico (8 * (w / 1024)) (8 * (w / 1024) + 8 * (w % 1024)), F k
  refine sum_congr_of_eq_on_inter (fun y a b => ?_) (by simp +contextual [F, mval, not_lt_of_ge]) fun _ _ _ => rfl
  --> y : ℕ;  a : y ∈ range (hrCnt (8 * g + U))
  --> b : y ∉ Ico (8 * (w / 1024)) (8 * (w / 1024) + 8 * (w % 1024))  ⊢ F y = 0
  simp at a b; have z := (v y a).resolve_right (by omega); obtain ⟨m, hm, d, hd, rfl, rfl, rfl⟩ := hr_ex ⟨hg, l⟩ a
  --> b✝ : Mt V' zs z✝ s 1 ψ Y;  A : Ok d✝ X
  --> K : (k = 3 ∨ d✝ = 0) ∧ (if k = 3 then z✝ else k) = za' ∧ (if k = 3 then s else 0) = s';  m : ℕ
  --> hm : m < nMu;  hd : d < tyCop (muTy m);  hg : band m < 5;  l : cpU (muTy m) d < 8
  --> R : tau o N (cpU (muTy i) c) (cpU (muTy m) d) (cpU (muTy j) f) = (-1) ^ θ ∧ link N (cpU (muTy i) c) (cpU (muTy m) d) ≠ 0 ∧ link (o - N) (cpU (muTy j) f) (cpU (muTy m) d) ≠ 0
  --> u : w / 1024 + w % 1024 ≤ hChunks (8 * band m + cpU (muTy m) d)
  --> v : ∀ x < hrCnt (8 * band m + cpU (muTy m) d), hHit (if k = 3 then 40 else muTy i) N (8 * band m + cpU (muTy m) d) x = 0 ∨ …
  --> b : 8 * (w / 1024) ≤ hrPos (8 * m + d) → 8 * (w / 1024) + 8 * (w % 1024) ≤ hrPos (8 * m + d)
  --> a : hrPos (8 * m + d) < hrCnt (8 * band m + cpU (muTy m) d)
  --> z : hHit (if k = 3 then 40 else muTy i) N (8 * band m + cpU (muTy m) d) (hrPos (8 * m + d)) = 0
  --> ⊢ F (hrPos (8 * m + d)) = 0
  simp only [F, mval, hHit.eq, hr_get hm hd] at z ⊢; by_cases e : k = 3 <;> simp [e] at z
  --> e : ¬k = 3;  z : ¬muTy i = 40 ∧ nZ N i m = 0
  --> ⊢ ((if True then (-1) ^ (0 * hSg (8 * m + d)) * φ (cc (crd X) N i c m d) else 0) * if True then (-1) ^ (1 * hSg (8 * m + d)) * ψ (cc (crd Y) (o - N) j f m d) else 0) = 0
  cases K.1.resolve_left e; /-> A : Ok 0 X;  K : (k = 3 ∨ 0 = 0) ∧ (if k = 3 then z✝ else k) = za' ∧ (if k = 3 then s else 0) = s' -/ simp [A.none n I.2 hm z.2]

variable [StaticFacts] [TopFacts]
lemma gen_at (I : Inx o i j h) (l : e < nH o i j) (a : k < 4 ∧ k ≠ 2) : aGen.arr.view [o % 2, k, max (band i) (band j)] [muTy i, muTy j] h e
    (if k = 0 then gW o (muTy i) (muTy j) e h else gV o (muTy i) (muTy j) h e / gNorm o (muTy i) (muTy j) h ^ (k / 2) : ℝ) := by
  have P : pid (o % 2) = pid o ∧ link (o % 2) = link o := by have := I.1; /-> this : o < 3 -/ simp [funext_iff, pid.eq, link.eq, show o % 2 = 1 ↔ o = 1 by omega]
  refine aGen.has ?_ (by stage [a.2, gW.eq, gV.eq, iW.eq, dGen.eq, gCm.eq, gIx.eq, gN.eq, gN0.eq, gG.eq, gDot.eq, gNorm.eq, cmR.eq, linkR.eq, P, sub_self, norm_zero, le_refl])
  --> ⊢ aGen.arr.F.In [o % 2, k, max (band i) (band j)] [muTy i, muTy j] h e
  have t (i) := (muTy_lt i).trans_le hS.idx.wins.1; have := (max_le_max (hS.hl.first i I.2) (hS.hl.first j I.3)).not_gt
  --> t : ∀ (i : ℕ), muTy i < 40;  this : ¬max (band i) (band j) < max (tyBand (muTy i)) (tyBand (muTy j))
  stage [aGen.arr, Form.In, fGens, this, a.2, show gN (o % 2) = gN o by simp [funext_iff, gN.eq, P]]; /-> ⊢ [o % 2, k, max (band i) (band j)] ∈ grid [2, 4, 5] ∧ [muTy i, muTy j] ∈ grid [40, 40] ∧ h < nH o i j ∧ e < nH o i j -/ simp [t, a, l, I.4, -Order.lt_two_iff, Nat.mod_lt]
lemma gen_one (a : o < 2 ∧ b < 5) : aGen.arr.view [o, 2, b] [0, 0] 0 0 1 := aGen.has (by simpa [aGen.arr, Form.In, fGens] using a) (by simp)

lemma Col.assm (C : Col V sx zs z s e φ X) (H : (fMats zs).Has W ((sAssm zs sx sw cp sg).Sum (fun _ => V) aGen.arr.view)) (A : Pr d X X')
    (K : (e = 2 * cp ∧ cp < 2 ∧ sg < 2 ∧ sx < 3 ∧ sw < 3 ∧ (sx < 2 ↔ sw = 2) ∧ (sx = 0 → d = 0)) ∧ (sw = 2 → X' = X) := by simp [mul_assoc]) :
    Mt W zs z s sg φ (if sw = 1 then X' else X) := by
  obtain ⟨⟨rfl, K⟩, E⟩ := K; refine ⟨C.1, fun o i c b v y ho hi hc l z hy => ?_⟩; have G := hr_get hi hc
  --> E : sw = 2 → X' = X;  K : cp < 2 ∧ sg < 2 ∧ sx < 3 ∧ sw < 3 ∧ (sx < 2 ↔ sw = 2) ∧ (sx = 0 → d = 0)
  --> C : Col V sx zs z✝ s (2 * cp) φ X;  o i c b v y : ℕ;  ho : o < 3;  hi : i < nMu
  --> hc : c < tyCop (muTy i);  l : b < 5 ∧ v < 8;  z : link o (cpU (muTy i) c) v ≠ 0
  --> hy : y < 8 * hChunks (8 * b + v)
  --> G : have k := 8 * band i + cpU (muTy i) c; (hrPos (8 * i + c) < hrCnt k ∧ hrOwn k (hrPos (8 * i + c)) = 8 * i + c) ∧ (8 * i + c) / 8 = i ∧ (8 * i + c) % 8 = c
  --> ⊢ W [band i, b, o, z✝] [cpU (muTy i) c, v] (s * hrCnt (8 * band i + cpU (muTy i) c) + hrPos (8 * i + c)) y (mval sg φ (if sw = 1 then X' else X) o i c (8 * b + v) y)
  refine H ⟨by simp [fMats, l, ho, C.1.1], by simp [fMats, l, cpU_lt hc], (pair_lt C.1.2 G.1.1).trans_eq (if_neg z).symm, hy⟩ (Stage.one ?_)
  --> ⊢ ((sAssm zs sx sw cp sg).pat [band i, b, o, z✝] [cpU (muTy i) c, v] … y []).Dot (sAssm zs sx sw cp sg).col (V ((sAssm zs sx sw cp sg).ca [band i, b, o, z✝] [])) (aGen.arr.view ((sAssm zs sx sw cp sg).cb [band i, b, o, z✝] [])) …
  by_cases m : hrCnt (8 * b + v) ≤ y; /-> m : hrCnt (8 * b + v) ≤ y -/ stage [sAssm, ge_iff_le, m, mval, m.not_gt, dot_zero]
  --> m : ¬hrCnt (8 * b + v) ≤ y
  obtain ⟨j, hj, f, hf, rfl, rfl, rfl⟩ := hr_ex l (not_le.1 m); have D : Ad o i c j f := ⟨hc, hf, z⟩
  --> j : ℕ;  hj : j < nMu;  f : ℕ;  hf : f < tyCop (muTy j)
  --> z : link o (cpU (muTy i) c) (cpU (muTy j) f) ≠ 0;  l : band j < 5 ∧ cpU (muTy j) f < 8
  --> hy : hrPos (8 * j + f) < 8 * hChunks (8 * band j + cpU (muTy j) f)
  --> m : ¬hrCnt (8 * band j + cpU (muTy j) f) ≤ hrPos (8 * j + f)
  --> ⊢ ((sAssm zs sx sw cp sg).pat [band i, band j, o, z✝] [cpU (muTy i) c, cpU (muTy j) f] … (hrPos (8 * j + f)) []).Dot (sAssm zs sx sw cp sg).col (V ((sAssm zs sx sw cp sg).ca [band i, band j, o, z✝] [])) (aGen.arr.view ((sAssm zs sx sw cp sg).cb [band i, band j, o, z✝] [])) (mval sg φ (if sw = 1 then X' else X) o i c (8 * band j + cpU (muTy j) f) (hrPos (8 * j + f)))
  stage [sAssm, ge_iff_le, m, mval, divmod G.1.1, G, hr_get hj hf]; rw [← sgOf_eq (by rw [hSg.eq]; grw [Nat.le_of_lt_succ K.2.1]; omega)]; generalize sg * _ = g
  --> g : ℕ  ⊢ (long)
  only C A K E D ho hi hj; by_cases z : sx = 0 ∧ nZ o i j = 0
  --> z : sx = 0 ∧ nZ o i j = 0  ⊢ (long)
  · obtain rfl : d = 0 := by omega
    simp [z, show sw ≠ 1 by omega, A.1.none ho hi hj z.2]
  --> z : ¬(sx = 0 ∧ nZ o i j = 0)  ⊢ (long)
  have T : cc (crd X') o i c j f = cc (crd X) o j f i c := (range_congr fun _ l => by rw [A.2.eq ⟨ho, hi, hj, l⟩]).trans (D.tr ho)
  have := @band_mono i j; have := @band_mono j i; obtain ⟨_, _, -⟩ := comps ho i j; rw [if_neg z]
  --> this✝ : i ≤ j → band i ≤ band j;  this : j ≤ i → band j ≤ band i;  left✝¹ : nH o j i = nH o i j
  --> left✝ : nZ o j i = nZ o i j  ⊢ (long)
  generalize hi' : (if sw = 1 ∨ sw = 2 ∧ j < i then j else i) = i', hj' : @ite _ _ (_) i j = j', hc' : @ite _ _ (_) f c = c', hf' : @ite _ _ (_) c f = f'
  --> i' j' c' f' : ℕ;  hi' : (if sw = 1 ∨ sw = 2 ∧ j < i then j else i) = i'
  --> hj' : (if sw = 1 ∨ sw = 2 ∧ j < i then i else j) = j'
  --> hc' : (if sw = 1 ∨ sw = 2 ∧ j < i then f else c) = c'
  --> hf' : (if sw = 1 ∨ sw = 2 ∧ j < i then c else f) = f'  ⊢ (long)
  suffices i' < nMu ∧ j' < nMu ∧ Ad o i' c' j' f' ∧ InS sx o i' j' ∧ nH o i j = nH o i' j' ∧ cc (crd (if sw = 1 then X' else X)) o i c j f = cc (crd X) o i' c' j' f' ∧ max (band i) (band j) = max (band i') (band j') ∧
      let p := sw = 1 ∨ sw = 2 ∧ band j < band i; (if p then band j else band i) = band i' ∧ (if p then band i else band j) = band j' by
    --> this : i' < nMu ∧ j' < nMu ∧ Ad o i' c' j' f' ∧ InS sx o i' j' ∧ nH o i j = nH o i' j' ∧ cc (crd (if sw = 1 then X' else X)) o i c j f = cc (crd X) o i' c' j' f' ∧ max (band i) (band j) = max (band i') (band j') ∧ let p := sw = 1 ∨ sw = 2 ∧ band j < band i; (if p then band j else band i) = band i' ∧ (if p then band i else band j) = band j'
    --> ⊢ (long)
    obtain ⟨hi, hj, D, m, e⟩ := this; simp only [← apply_ite muTy, hi', hj', e]; have I : Inx .. := ⟨ho, hi, hj, (D.ix ho).1⟩; have := K.1; only C I m this; interval_cases cp <;> simp
    --> z : ℕ;  m : InS sx o i' j';  C : Col V sx zs z s (2 * 0) φ X;  this : 0 < 2
    --> ⊢ { a := [], b := [muTy i', muTy j'], xa := 𝔮 sx o i' j' / 2040 * zSize (24 * zs + z) + s, ya := 𝔮 sx o i' j' % 2040, xb := gIx o (muTy i') (muTy j') c' f', yb := 0, n := nH o i' j', neg := g }.Dot 0 (V [band i', band j', o, z]) (aGen.arr.view [o % 2, 0, max (band i') (band j')]) (sgOf g * φ (cc (crd X) o i' c' j' f'))
    · exact dot_of _ _ (fun _ l => ⟨C.2 ⟨I.1, I.2, I.3, l⟩ m, gen_at I (by simpa) (by simp)⟩) (by simp [cE, toE, mul_comm])
    --> z : ℕ;  m : InS sx o i' j';  C : Col V sx zs z s (2 * 1) φ X;  this : 1 < 2
    --> ⊢ { a := [], b := [0, 0], xa := 𝔮 sx o i' j' / 2040 * zSize (24 * zs + z) + s, ya := 𝔮 sx o i' j' % 2040 + gIx o (muTy i') (muTy j') c' f', xb := 0, yb := 0, n := 1, neg := g }.Dot 0 (V [band i', band j', o, z]) (aGen.arr.view [o % 2, 2, max (band i') (band j')]) (sgOf g * φ (cc (crd X) o i' c' j' f'))
    · exact dot_one (C.2 I m) (gen_one (by simp; omega)) (by simp [cE])
  clear C A; subst_vars; simp only [InS, inSys.eq]; by_cases p : sw = 1 ∨ sw = 2 ∧ j < i <;> simp only [p, ↓reduceIte, D, D.symm, hi, hj, K.2.2.1, true_and] <;> and_intros <;> grind

lemma Inx.norm (I : Inx o i j h) : gNorm o (muTy j) (muTy i) h = gNorm o (muTy i) (muTy j) h ∧ gNorm o (muTy i) (muTy j) (h + mH o i j h) = gNorm o (muTy i) (muTy j) h := by
  simp only [gNorm.eq, comps I.1 i j, min_comm, max_comm, gMate.eq]; grind
lemma Col.anal (C : Col V sx zs z s 2 φ X) (H : (fCols sx zs).Has W ((sAnal sx zs sx sw e).Sum (fun _ => V) aGen.arr.view)) (A : Pr d X X')
    (K : e < 2 ∧ (sw = 0 ∨ sw = 1 ∧ sx = 2) := by simp) : Col W sx zs z s e φ (if sw = 1 then X' else X) := by
  refine ⟨C.1, fun o i j h I m => H (I.cell m C.1) (Stage.one ?_)⟩; stage [sAnal, divmod C.1.2, colBad.iff.1 (I.col m), bas, K.1.ne]
  --> o i j h : ℕ;  I : Inx o i j h;  m : InS sx o i j  ⊢ (long)
  obtain ⟨l, rfl | ⟨rfl, rfl⟩⟩ := K <;> stage []; swap; rw [A.2.eq I, trC, max_comm, ← I.norm.1, ← (comps I.1 i j).1]; replace I := I.symm; replace m : InS 2 o j i := by simp [InS]
  --> l : e < 2;  C : Col V 2 zs z s 2 φ X
  --> H : (fCols 2 zs).Has W ((sAnal 2 zs 2 1 e).Sum (fun x => V) aGen.arr.view);  I : Inx o j i h
  --> ⊢ { a := [], b := [muTy j, muTy i], xa := 𝔮 2o j i / 2040 * zSize (24 * zs + z) + s, ya := 𝔮 2o j i % 2040, xb := h, yb := 0, n := nH o j i, neg := gE o (muTy i) (muTy j) h % 2 }.Dot 0 (V [band j, band i, o, z]) (aGen.arr.view [o % 2, 1 + 2 * e, max (band j) (band i)]) (φ ((↑(gNorm o (muTy j) (muTy i) h) ^ e)⁻¹ • kEps o i j h • crd X o j i h))
  all_goals
    refine dot_of _ _ (fun _ l => ⟨C.2 ⟨I.1, I.2, I.3, l⟩ m, gen_at I (by simpa) (by omega)⟩) ?_
    rw [← ofE_toE (crd X) I]; simp [ofE, mul_sum, kEps.eq, Nat.add_mul_div_left]; inside _e _h; ring

lemma Inx.plus {V : List ℕ → View} (I : Inx o i j h) (H : (fCols 2 zs).Has W ((sPlus 2 zs sw).Sum V aGen.arr.view)) (S : Sel zs z s) (a : Cen (V [0]) 2 zs z s o i j h x)
    (b : if zSize z = 0 then x' = 0 else Cen (V [1]) 2 zs z s o (if sw = 1 then j else i) (if sw = 1 then i else j) h x') :
    Cen W 2 zs z s o i j h (x + (if sw = 1 then (kEps o i j h : ℂ) else -1) * x') := by
  have m : InS 2 o i j := by simp [InS]
  refine H (I.cell m S) ⟨fun t => if dig t 0 = 0 then x else (if sw = 1 then (kEps o i j h : ℂ) else -1) * x', ?_, by simp [sPlus, sum_range_succ]⟩
  stage [sPlus, divmod S.2, colBad.iff.1 (I.col m)]; intro k l; interval_cases k <;> stage []
  --> k : ℕ;  l : 0 < 2
  --> ⊢ { a := [], b := [0, 0], xa := colPos (((6 + o) * nMu + j) * nMu + i) / 2040 * zSize (24 * zs + z) + s, ya := colPos (((6 + o) * nMu + j) * nMu + i) % 2040 + h, xb := 0, yb := 0, n := 1, neg := 0 }.Dot 0 (V [0] [band i, band j, o, z]) (aGen.arr.view [0, 2, 0]) x
  · exact dot_one a (gen_one (by simp)) (by simp)
  --> k : ℕ;  l : 1 < 2  ⊢ (long)
  split_ifs at b ⊢; /-> h✝¹ : sw = 1;  h✝ : zSize z = 0;  b : x' = 0  ⊢ { a := [], b := [0, 0], xa := colPos (((6 + o) * nMu + i) * nMu + j) / 2040 * zSize (24 * zs + z) + s, ya := colPos (((6 + o) * nMu + i) * nMu + j) % 2040 + h, xb := 0, yb := 0, n := 0, neg := gE o (muTy i) (muTy j) h % 2 }.Dot 0 (V [1] [band j, band i, o, z]) (aGen.arr.view [0, 2, 0]) (↑(kEps o i j h) * x') -/ all_goals first | (subst b; simp; done) | exact dot_one b (gen_one (by simp)) (by simp [kEps.eq])

def Nd (zs i : ℕ) (w : ℂ) := if i < zReg zs then w = zNode zs i else ‖w‖ = zNode zs i
def evl (zs i n : ℕ) (w : ℂ) : Fn := (zScale zs i ^ n : ℂ) • Polynomial.leval w
lemma Col.src (C : Col V 1 2 z s 2 (evl 2 k n w) X) (H : (fCols 1 2).Has W ((sSrc 1 2).Sum (fun _ => V) aSrc.arr.view)) (A : Ok d X) (P : Nd 2 (zLo 2 z + s) w) :
    Col W 1 2 z s 2 (evl 2 k n w) (js (src ℓ) * X) := by
  refine ⟨C.1, fun o i j h I m => H (I.cell m C.1) ?_⟩; obtain ⟨c, f, D, rfl⟩ := comp_ex I.1 I.4
  --> o i j : ℕ;  m : InS 1 o i j;  c f : ℕ;  D : Ad o i c j f;  I : Inx o i j (gIx o (muTy i) (muTy j) c f)
  --> ⊢ (sSrc 1 2).Sum (fun x => V) aSrc.arr.view [band i, band j, o, z] [] (𝔮 1o i j / 2040 * zSize (24 * 2 + z) + s) (𝔮 1o i j % 2040 + gIx o (muTy i) (muTy j) c f) ((evl 2 k n w) (bas 2 (js (RW.src ℓ) * X) o i j (gIx o (muTy i) (muTy j) c f)))
  rw [show bas 2 (js (RW.src ℓ) * X) o i j _ = srcH (crd X) o i c j f from (range_congr fun _ l => by rw [A.src.eq ⟨I.1, I.2, I.3, l⟩]).trans ((toE_ofE _ I).trans (D.ofC I.1 _))]
  --> ⊢ (sSrc 1 2).Sum (fun x => V) aSrc.arr.view [band i, band j, o, z] [] … … ((evl 2 k n w) (srcH (crd X) o i c j f))
  rw [srcH, map_sum]; generalize hF : (fun t : ℕ => evl 2 k n w _) = F; refine ⟨fun t => F (dig t 0), ?_, by stage [sSrc]⟩; subst F
  stage [sSrc, divmod C.1.2, colBad.iff.1 (I.col m), D.ix I.1]; intro t l; by_cases a : t ≤ o <;> stage [a]; swap; /-> t : ℕ;  l : t < 3;  a : ¬t ≤ o  ⊢ (evl 2 k n w) (0 • (cc (crd X) t i c j f * Polynomial.X ^ (o - t))) = 0 -/ simp
  --> t : ℕ;  l : t < 3;  a : t ≤ o
  --> ⊢ { a := [], b := [], xa := 𝔮 1t i j / 2040 * zSize (24 * 2 + z) + s, ya := 𝔮 1t i j % 2040 + gIx t (muTy i) (muTy j) c f, xb := s, yb := 0, n := if t = o ∨ cpU (muTy i) c = cpU (muTy j) f then 1 else 0, neg := 0 }.Dot 0 (V [band i, band j, t, z]) (aSrc.arr.view [z, o - t]) ((evl 2 k n w) ((if t = o ∨ cpU (muTy i) c = cpU (muTy j) f then √2 ^ ((o - t) % 2) else 0) • (cc (crd X) t i c j f * Polynomial.X ^ (o - t))))
  split_ifs with e; swap; /-> e : ¬(t = o ∨ cpU (muTy i) c = cpU (muTy j) f)  ⊢ { a := [], b := [], xa := …, ya := …, xb := s, yb := 0, n := 0, neg := 0 }.Dot 0 (V [band i, band j, t, z]) (aSrc.arr.view [z, o - t]) ((evl 2 k n w) (0 • …)) -/ simp
  --> e : t = o ∨ cpU (muTy i) c = cpU (muTy j) f
  --> ⊢ { a := [], b := [], xa := …, ya := …, xb := s, yb := 0, n := 1, neg := 0 }.Dot 0 (V [band i, band j, t, z]) (aSrc.arr.view [z, o - t]) ((evl 2 k n w) (√2 ^ ((o - t) % 2) • …))
  have : Ad t i c j f := by obtain rfl | e := e; exact D; have := (edge_eq 0 0 D.1 D.1).1; refine ⟨D.1, D.2.1, ?_⟩; only e this; /-> e : cpU (muTy i) c = cpU (muTy j) f;  this : link 1 (cpU (muTy i) c) (cpU (muTy i) c) = 2  ⊢ link t (cpU (muTy i) c) (cpU (muTy j) f) ≠ 0 -/ grind [link.eq]
  refine dot_one (C.2 ⟨l, I.2, I.3, (this.ix l).1⟩ (by simpa [InS, inSys.eq] using m)) (aSrc.has (z := √2 ^ ((o - t) % 2) * w ^ (o - t)) ?_ ?_) (by simp [evl, cE]; /-> ⊢ ↑(zScale 2 k) ^ n * (↑√2 ^ ((o - t) % 2) * (Polynomial.eval w (toE (crd X) t i j (gIx t (muTy i) (muTy j) c f)) * w ^ (o - t))) = ↑(zScale 2 k) ^ n * Polynomial.eval w (toE (crd X) t i j (gIx t (muTy i) (muTy j) c f)) * (↑√2 ^ ((o - t) % 2) * w ^ (o - t)) -/ ring)
  --> ⊢ aSrc.arr.F.In [z, o - t] [] s 0
  · simp [aSrc.arr, Form.In, fSrcs, C.1.1, C.1.2, Nat.sub_lt_of_lt I.1]
  --> ⊢ (fun c_ s_ x y z_ => have z := dig c_ 0; have k := dig c_ 1; ‖z_ - ↑(srcPart 0 (zLo 2 z + x) k)‖ ≤ srcPart 1 (zLo 2 z + x) k) [z, o - t] [] s 0 (↑√2 ^ ((o - t) % 2) * w ^ (o - t))
  · only P; unfold Nd at P; /-> P : if zLo 2 z + s < zReg 2 then w = ↑(zNode 2 (zLo 2 z + s)) else ‖w‖ = zNode 2 (zLo 2 z + s) -/ split at P <;> simp [srcPart.eq, *, abs_of_nonneg]

end
end RW
end
section -- T.Rad
skip_all "AddLECancellable.add_tsub_cancel_left AddLECancellable.add_tsub_cancel_right BooleanRing.mul_add_mul CanonicallyOrderedAdd.mul_pos CompTriple.comp_eq D' EuclideanDomain.div_self EuclideanDomain.mod_eq_zero EuclideanDomain.mod_self EuclideanDomain.zero_div EuclideanDomain.zero_mod Even.all Even.neg_pow Field.mod_eq Filter.eventually_all Filter.eventually_all_finite Filter.eventually_all_finset Filter.eventually_and Filter.eventually_const Filter.eventually_false_iff_eq_bot Filter.eventually_or_distrib_left Filter.eventually_or_distrib_right Filter.eventually_true Finset.diag_mem_sym2_ … (18351 more characters)

/-! The heat flow in coordinates, and the radial stage. -/
namespace RW
noncomputable section
setup
open Numerics
open scoped Polynomial Nat
variable {o i j h n d e v k l m p K N sy sx zs z s : ℕ} {V W : View} {x x' w : ℂ} {r r' : ℝ} {P : ℂ[X]}

lemma cauchy (P : ℂ[X]) (h : 0 < r) : ∃ w, ‖w‖ = r ∧ ∀ n, ‖P.coeff n‖ ≤ ‖P.eval w‖ / r ^ n := by
  obtain ⟨w, a, b⟩ := (isCompact_sphere 0 r).exists_isMaxOn (by simp [h.le]) P.continuous.norm.continuousOn; refine ⟨w, by simpa using a, fun n => ?_⟩
  --> w : ℂ;  a : w ∈ Metric.sphere 0 r;  b : IsMaxOn (fun x => ‖Polynomial.eval x P‖) (Metric.sphere 0 r) w
  --> n : ℕ
  have e : iteratedDeriv n (P.eval ·) = ((Polynomial.derivative^[n] P).eval ·) := by only; induction n; rfl; ext; /-> a✝ : (iteratedDeriv n✝ fun x => Polynomial.eval x P) = fun x => Polynomial.eval x ((⇑Polynomial.derivative)^[n✝] P)  ⊢ iteratedDeriv (n✝ + 1) (fun x => Polynomial.eval x P) x✝ = Polynomial.eval x✝ ((⇑Polynomial.derivative)^[n✝ + 1] P) -/ simp [iteratedDeriv_succ, ↓Function.iterate_succ_apply', *]
  simpa [e, ← Polynomial.coeff_zero_eq_eval_zero, Polynomial.coeff_iterate_derivative, Nat.descFactorial_self, mul_div_assoc, n.factorial_pos] using
    Complex.norm_iteratedDeriv_le_of_forall_mem_sphere_norm_le n h P.differentiable.diffContOnCl b
def Spt (l K : ℕ) (P : ℂ[X]) := ∀ ⦃n⦄, ¬(l ≤ n ∧ n < 2 * K ∧ n % 2 = l % 2) → P.coeff n = 0
lemma Spt.fn (S : Spt l K P) (χ : Fn) : χ P = ∑ k ∈ range K, χ (.X ^ (2 * k + l % 2)) * P.coeff (2 * k + l % 2) := by
  trans χ (∑ k ∈ range K, P.coeff (2 * k + l % 2) • .X ^ (2 * k + l % 2)); swap; /-> ⊢ χ (∑ k ∈ range K, P.coeff (2 * k + l % 2) • Polynomial.X ^ (2 * k + l % 2)) = … -/ simp [mul_comm]
  --> ⊢ χ P = χ (∑ k ∈ range K, P.coeff (2 * k + l % 2) • Polynomial.X ^ (2 * k + l % 2))
  apply congrArg; ext n; simp; rw [sum_eq_ite (n / 2) fun _ _ _ => if_neg (by omega)]; have := @S n; only this; /-> n : ℕ;  this : ¬(l ≤ n ∧ n < 2 * K ∧ n % 2 = l % 2) → P.coeff n = 0  ⊢ P.coeff n = if n / 2 ∈ range K then if n = 2 * (n / 2) + l % 2 then P.coeff (2 * (n / 2) + l % 2) else 0 else 0 -/ grind
def hH (v m l K : ℕ) (P : ℂ[X]) (n : ℕ) := ∑ k ∈ range K, heatH v m l n k * P.coeff (2 * k + l % 2)
lemma Spt.heat (S : Spt l K P) (a : K ≤ N) : hH v m l K P n = ∑ k ∈ range N, zVar v ^ k / k ! * (lapD m l n k * P.coeff (2 * n + l % 2 + 2 * k)) := by
  rw [hH, sum_congr_of_eq_on_inter (s₂ := Ico n (n + N)) _ _ fun _ _ _ => rfl, sum_Ico_eq_sum_range, Nat.add_sub_cancel_left]
  --> ⊢ ∑ k ∈ range N, ↑(heatH v m l n (n + k)) * P.coeff (2 * (n + k) + l % 2) = …
  · inside k _h; rw [mul_add, add_right_comm, heatH.eq]; split; rw [S (by omega)]; simp; /-> k : ℕ;  _h : k < N;  h✝ : ¬n + k < l / 2  ⊢ ↑(if n + k < n then 0 else zSeries v 0 (n + k - n) * lapD m l n (n + k - n)) * P.coeff (2 * n + l % 2 + 2 * k) = … -/ simp [zSeries.eq, mul_assoc]
  --> ⊢ ∀ a ∈ range K, a ∉ Ico n (n + N) → ↑(heatH v m l n a) * P.coeff (2 * a + l % 2) = 0
  all_goals intro k b c; simp only [mem_range, mem_Ico] at b c; rw [heatH.eq]; split_ifs <;> first | rw [S (by omega), mul_zero] | simp

def Nr (zs i : ℕ) (x : ℂ) (r : ℝ) := if i < zReg zs then x = r else ‖x‖ ≤ r
lemma Nr.add (a : Nr zs i x r) (b : Nr zs i x' r') (t : ℝ) : Nr zs i (x + x' * t) (r + r' * zAbs zs i t) := by
  simp only [Nr, zAbs.eq, ge_iff_le, ← not_lt, ite_not] at *; split_ifs at *; simp [a, b]; rw [not_lt] at *; grw [norm_add_le, ← a, ← b]; /-> h✝ : zReg zs ≤ i;  a : ‖x‖ ≤ r;  b : ‖x'‖ ≤ r'  ⊢ ‖x‖ + ‖x' * ↑t‖ ≤ ‖x‖ + ‖x'‖ * |t| -/ simp
lemma Spt.row (S : Spt l (zDeg zs) P) {ω : ℕ → ℂ} (a : ∀ n, Nr zs i (ω n) (outE zs (l % 2) i n)) (b : Nr zs i x (outZero zs (l % 2) i)) (m) : ∃ ρ : ℕ → ℂ, (∀ k, Nr zs i (ρ k) (zRowF zs i m l k)) ∧
    ∑ k ∈ range (zDeg zs), P.coeff (2 * k + l % 2) * ρ k = ∑ n ∈ range (zDeg zs), ω n * hH zs m l (zDeg zs) P n + x * hH 0 m l (zDeg zs) P 0 := by
  refine ⟨fun k => ∑ n ∈ range (if k < l / 2 then zDeg zs else k + 1), ω n * heatH zs m l n k + x * heatH 0 m l 0 k, fun k => ?_, ?_⟩
  --> k : ℕ
  --> ⊢ Nr zs i ((fun k => ∑ n ∈ range (if k < l / 2 then zDeg zs else k + 1), ω n * ↑(heatH zs m l n k) + x * ↑(heatH 0 m l 0 k)) k) (zRowF zs i m l k)
  · rw [zRowF.eq]; refine .add ?_ b _; /-> ⊢ Nr zs i (∑ n ∈ …, ω n * ↑(heatH zs m l n k)) (∑ m_1 ∈ range (if k < l / 2 then zDeg zs else k + 1), outE zs (l % 2) i m_1 * zAbs zs i (heatH zs m l m_1 k)) -/ induction (@ite ℕ _ (_) _ _) with | zero => simp [Nr] | succ n ih => simp only [sum_range_succ]; /-> n : ℕ;  ih : Nr zs i (∑ n ∈ range n, ω n * ↑(heatH zs m l n k)) (∑ m_1 ∈ range n, outE zs (l % 2) i m_1 * zAbs zs i (heatH zs m l m_1 k))  ⊢ Nr zs i (∑ n ∈ range n, ω n * ↑(heatH zs m l n k) + ω n * ↑(heatH zs m l n k)) (∑ m_1 ∈ range n, … + outE zs (l % 2) i n * zAbs zs i (heatH zs m l n k)) -/ exact ih.add (a n) _
  --> ⊢ ∑ k ∈ range (zDeg zs), P.coeff (2 * k + l % 2) * (fun k => ∑ n ∈ range (if k < l / 2 then zDeg zs else k + 1), ω n * ↑(heatH zs m l n k) + x * ↑(heatH 0 m l 0 k)) k = …
  simp only [hH, mul_sum]; rw [sum_comm, ← sum_add_distrib]; inside k c; split; rw [S (by omega)]; /-> k : ℕ;  c : k < zDeg zs;  h✝ : k < l / 2  ⊢ 0 * (∑ x ∈ range (zDeg zs), ω x * ↑(heatH zs m l x k) + x * ↑(heatH 0 m l 0 k)) = ∑ x ∈ range (zDeg zs), ω x * (↑(heatH zs m l x k) * 0) + x * (↑(heatH 0 m l 0 k) * 0) -/ simp
  --> k : ℕ;  c : k < zDeg zs;  h✝ : ¬k < l / 2
  --> ⊢ P.coeff (2 * k + l % 2) * (∑ x ∈ range (k + 1), ω x * ↑(heatH zs m l x k) + x * ↑(heatH 0 m l 0 k)) = ∑ x ∈ range (zDeg zs), ω x * (↑(heatH zs m l x k) * P.coeff (2 * k + l % 2)) + x * (↑(heatH 0 m l 0 k) * P.coeff (2 * k + l % 2))
  rw [sum_subset (range_mono c) (by simp +contextual [heatH.eq, *])]; simp only [← mul_assoc, ← sum_mul]; /-> ⊢ P.coeff (2 * k + l % 2) * (∑ x ∈ range (zDeg zs), ω x * ↑(heatH zs m l x k) + x * ↑(heatH 0 m l 0 k)) = (∑ i ∈ range (zDeg zs), ω i * ↑(heatH zs m l i k)) * P.coeff (2 * k + l % 2) + x * ↑(heatH 0 m l 0 k) * P.coeff (2 * k + l % 2) -/ ring

lemma zLo_succ : zLo zs (z + 1) = zLo zs z + zSize (24 * zs + z) := by simp [zLo.eq, sum_range_succ]
lemma zLo_lt (S : Sel zs z s) : zLo zs z + s < zLo zs 24 := (Nat.add_lt_add_left S.2 _).trans_le (by rw [← zLo_succ, zLo.eq, zLo.eq]; /-> ⊢ ∑ k ∈ range (z + 1), zSize (24 * zs + k) ≤ ∑ k ∈ range 24, zSize (24 * zs + k) -/ exact sum_le_sum_of_subset (range_mono S.1))
lemma sum_zone (f : ℕ → ℂ) : ∑ j ∈ range (zLo zs n), f j = ∑ z ∈ range n, ∑ s ∈ range (zSize (24 * zs + z)), f (zLo zs z + s) := by
  induction n; simp [zLo.eq]; /-> a✝ : ∑ j ∈ range (zLo zs n✝), f j = ∑ z ∈ range n✝, ∑ s ∈ range (zSize (24 * zs + z)), f (zLo zs z + s)  ⊢ ∑ j ∈ range (zLo zs (n✝ + 1)), f j = ∑ z ∈ range (n✝ + 1), ∑ s ∈ range (zSize (24 * zs + z)), f (zLo zs z + s) -/ simp [zLo_succ, sum_range_add, *]
def sv (zs k : ℕ) : Fn := ∑ p ∈ range 2, Complex.ofReal (if k < zReg zs then zFac zs p k else k ! / zTail zs ^ k) • Polynomial.lcoeff ℂ (2 * k + p)
lemma sv_eq (l : p < 2) (e : P.coeff (2 * k + (1 - p)) = 0) : sv zs k P = (if k < zReg zs then zFac zs p k else k ! / zTail zs ^ k : ℝ) * P.coeff (2 * k + p) := by
  interval_cases p <;> simp_all [sv, sum_range_succ]
def Fun (zs j : ℕ) (χ : Fn) := if zs < 3 then χ = sv 0 j else ∃ w, Nd (zIn zs) j w ∧ χ = evl (zIn zs) j (zPow zs) w
lemma _root_.Numerics.zNode_nonneg : 0 ≤ zNode zs i := by simp [zNode.eq]
lemma _root_.Numerics.zMiss_nonneg : 0 ≤ zMiss i e k := by rw [zMiss.eq]; /-> ⊢ 0 ≤ have zs := zrOwn i; if (e - 1) / 2 ≤ k ∧ k < zDeg zs then |zRow i e k - ∑ j ∈ range (zReg (zIn zs)), zWeight i e j * inE zs ((e - 1) % 2) j k| else 0 -/ positivity

variable [hS : Sl] {X X' : JM 𝔅}
lemma Spt.weights (S : Spt l (zDeg zs) P) {ρ : ℕ → ℂ} (a : ∀ k, Nr zs i (ρ k) (zRowF zs i (1 - e) l k)) (b : zs < 7) (c : i < zLo zs 24) (E : e - 1 = l) (d) : ∃ (χ : ℕ → Fn) (b : ℕ → ℂ),
    (∀ j < zLo (zIn zs) 24, Fun zs j (χ j) ∧ ‖b j - zPart 0 zs i e j‖ ≤ zPart 1 zs i e j ∧ (zReg (zIn zs) ≤ j ∧ j ≠ zDisc zs d → b j = 0)) ∧
    ∑ j ∈ range (zLo (zIn zs) 24), χ j P * b j = ∑ k ∈ range (zDeg zs), P.coeff (2 * k + l % 2) * ρ k := by
  have O := zrRag.own_pos b (zrSz.eq _ ▸ c); have R := (hS.rad.signs zs b).2.2.2; unfold Fun; split_ifs at R ⊢ with t
  --> O : zrOwn (zrPos zs + i) = zs;  t : zs < 3;  R : zLo (zIn zs) 24 = zDeg zs ∧ zReg (zIn zs) = zDeg zs
  --> ⊢ ∃ χ b, (∀ j < zLo (zIn zs) 24, χ j = sv 0 j ∧ …) ∧ …
  · have this (p k) : 0 < zFac 0 p k := by have := (hS.rad.signs 0 pos).1; rw [zFac.eq]; /-> this : zOm 0 > 0  ⊢ 0 < ↑k ! * zOm 0 ^ k * √(zOm 0 * ↑(k + 1)) ^ p -/ positivity
    have z : zIn zs = 0 := by simp [zIn.eq, t]
    simp only [R]; rw [z] at R; refine ⟨_, fun j => ρ j / zFac 0 (l % 2) j, fun j m => ⟨rfl, ?_, by omega⟩, ?_⟩
    --> R : zLo 0 24 = zDeg zs ∧ zReg 0 = zDeg zs;  j : ℕ;  m : j < zDeg zs
    --> ⊢ ‖(fun j => ρ j / ↑(zFac 0 (l % 2) j)) j - ↑(zPart 0 zs i e j)‖ ≤ zPart 1 zs i e j
    · specialize a j; unfold Nr at a; split_ifs at a with u <;> simp [zPart.eq, zRow.eq, O, E, t, z, u, m]; simp [a]; /-> u : ¬i < zReg zs;  a : ‖ρ j‖ ≤ zRowF zs i (1 - e) l j  ⊢ ‖ρ j‖ / |zFac 0 (l % 2) j| ≤ zRowF zs i (1 - e) l j / zFac 0 (l % 2) j -/ grw [a, abs_of_pos (this ..)]
    --> R : zLo 0 24 = zDeg zs ∧ zReg 0 = zDeg zs
    --> ⊢ ∑ x ∈ range (zDeg zs), (sv 0 x) P * (fun j => ρ j / ↑(zFac 0 (l % 2) j)) x = …
    inside j m; rw [sv_eq (l.mod_lt two_pos) (S (by omega)), if_pos (by omega)]; /-> j : ℕ;  m : j < zDeg zs  ⊢ ↑(zFac 0 (l % 2) j) * P.coeff (2 * j + l % 2) * … j = P.coeff (2 * j + l % 2) * ρ j -/ field [(this ..).ne']
  --> O : zrOwn (zrPos zs + i) = zs;  t : ¬zs < 3
  --> R : zReg (zIn zs) < zLo (zIn zs) 24 ∧ ∀ i < zLo (zIn zs) 24, i < zReg (zIn zs) ∨ zNode (zIn zs) i > 0 ∧ zScale (zIn zs) i = 1
  --> ⊢ ∃ χ b, (∀ j < zLo (zIn zs) 24, (∃ w, Nd (zIn zs) j w ∧ χ j = evl (zIn zs) j (zPow zs) w) ∧ …) ∧ …
  obtain ⟨D, D'⟩ : ¬zDisc zs d < zReg (zIn zs) ∧ zDisc zs d < zLo (zIn zs) 24 := by rw [zDisc.eq]; /-> ⊢ ¬min (zReg (zIn zs) + d) (zLo (zIn zs) 24 - 1) < zReg (zIn zs) ∧ min (zReg (zIn zs) + d) (zLo (zIn zs) 24 - 1) < zLo (zIn zs) 24 -/ omega
  generalize zDisc zs d = J at *; have Z (j m) := (R.2 j m).resolve_left; have ⟨Z1, Z2⟩ := Z J D' D; obtain ⟨w, u, v⟩ := cauchy P Z1
  --> J : ℕ;  D : ¬J < zReg (zIn zs);  D' : J < zLo (zIn zs) 24
  --> Z : ∀ j < zLo (zIn zs) 24, ¬j < zReg (zIn zs) → zNode (zIn zs) j > 0 ∧ zScale (zIn zs) j = 1
  --> Z1 : zNode (zIn zs) J > 0;  Z2 : zScale (zIn zs) J = 1;  w : ℂ;  u : ‖w‖ = zNode (zIn zs) J
  --> v : ∀ (n : ℕ), ‖P.coeff n‖ ≤ ‖Polynomial.eval w P‖ / zNode (zIn zs) J ^ n
  --> ⊢ ∃ χ b, (∀ j < zLo (zIn zs) 24, … ∧ … ∧ (zReg (zIn zs) ≤ j ∧ j ≠ J → b j = 0)) ∧ …
  let χ (j) := evl (zIn zs) j (zPow zs) (if j = J then w else zNode (zIn zs) j)
  obtain ⟨x, hx, ex⟩ : ∃ x : ℂ, ‖x‖ ≤ ∑ k ∈ range (zDeg zs), zMiss (zrPos zs + i) e k / zNode (zIn zs) J ^ (2 * k + l % 2) ∧ P.eval w * x =
      ∑ k ∈ range (zDeg zs), P.coeff (2 * k + l % 2) * (ρ k - ∑ j ∈ range (zReg (zIn zs)), zWeight (zrPos zs + i) e j * inE zs (l % 2) j k) := by
    refine (fun {x y : ℂ} {r} (p : 0 ≤ r) (h : ‖y‖ ≤ r * ‖x‖) => (⟨y / x, by rw [norm_div]; exact div_le_of_le_mul₀ pos p h, mul_div_cancel_of_imp' fun e => by simpa [e] using h⟩ : ∃ z, ‖z‖ ≤ r ∧ x * z = y)) pos ?_
    --> ⊢ ‖…‖ ≤ (∑ k ∈ range (zDeg zs), zMiss (zrPos zs + i) e k / zNode (zIn zs) J ^ (2 * k + l % 2)) * ‖Polynomial.eval w P‖
    only S a v O E; rw [sum_mul]; refine norm_sum_le_of_le _ fun k m => ?_; by_cases c : l / 2 ≤ k; swap; rw [S (by omega)]; simp; /-> k : ℕ;  m : k ∈ range (zDeg zs);  c : ¬l / 2 ≤ k  ⊢ 0 ≤ zMiss (zrPos zs + i) e k / zNode (zIn zs) J ^ (2 * k + l % 2) * ‖Polynomial.eval w P‖ -/ positivity
    --> k : ℕ;  m : k ∈ range (zDeg zs);  c : l / 2 ≤ k  ⊢ ‖…‖ ≤ … * ‖Polynomial.eval w P‖
    grw [norm_mul, v, div_mul_comm]; gcongr; specialize a k; rw [mem_range] at m; unfold Nr at a; simp only [zMiss.eq, zRow.eq, O, E, c, m, true_and, if_true, Nat.add_sub_cancel_left]
    --> a : if i < zReg zs then ρ k = ↑(zRowF zs i (1 - e) l k) else ‖ρ k‖ ≤ zRowF zs i (1 - e) l k
    --> m : k < zDeg zs
    --> ⊢ ‖ρ k - …‖ ≤ |zRowF zs i (1 - e) l k - ∑ j ∈ range (zReg (zIn zs)), zWeight (zrPos zs + i) e j * inE zs (l % 2) j k|
    split_ifs at a with u; rw [a]; norm_cast; /-> u : ¬i < zReg zs;  a : ‖ρ k‖ ≤ zRowF zs i (1 - e) l k -/ simpa [zWeight.eq, O, u] using a.trans (le_abs_self _)
  refine ⟨χ, fun j => (if j ∈ range (zReg (zIn zs)) then (zWeight (zrPos zs + i) e j : ℂ) else 0) + if j = J then x else 0, fun j m => ⟨⟨_, ?_, rfl⟩, ?_, by simp +contextual [not_lt_of_ge]⟩, ?_⟩
  --> j : ℕ;  m : j < zLo (zIn zs) 24  ⊢ Nd (zIn zs) j (if j = J then w else ↑(zNode (zIn zs) j))
  · split <;> simp [Nd, *, zNode_nonneg]
  --> j : ℕ;  m : j < zLo (zIn zs) 24
  --> ⊢ ‖(fun j => (if j ∈ range (zReg (zIn zs)) then ↑(zWeight (zrPos zs + i) e j) else 0) + if j = J then x else 0) j - ↑(zPart 0 zs i e j)‖ ≤ zPart 1 zs i e j
  · by_cases c : j < zReg (zIn zs); /-> c : j < zReg (zIn zs) -/ simp [zPart.eq, c, t, show j ≠ J by omega]
    --> c : ¬j < zReg (zIn zs)
    simp [zPart.eq, inE.eq, c, t, Z j m c, E]; split; subst j; exact hx; simp; /-> h✝ : ¬j = J  ⊢ 0 ≤ ∑ x ∈ range (zDeg zs), zMiss (zrPos zs + i) e x / zNode (zIn zs) j ^ (2 * x + l % 2) -/ positivity
  --> ⊢ ∑ j ∈ range (zLo (zIn zs) 24), (χ j) P * (fun j => (if j ∈ range (zReg (zIn zs)) then ↑(zWeight (zrPos zs + i) e j) else 0) + if j = J then x else 0) j = …
  only S ex D D' Z2 R t χ; simp only [mul_add, sum_add_distrib, mul_ite, mul_zero, sum_ite_mem, range_inter_range, min_eq_right R.1.le]
  --> ⊢ (∑ x ∈ range (zReg (zIn zs)), (χ x) P * ↑(zWeight (zrPos zs + i) e x) + ∑ x_1 ∈ range (zLo (zIn zs) 24), if x_1 = J then (χ x_1) P * x else 0) = …
  rw [sum_ite_eq', if_pos (mem_range.2 D'), show χ J P = P.eval w by simp [χ, evl, Z2], ex]; simp only [mul_sub, sum_sub_distrib, S.fn, sum_mul, Complex.ofReal_sum, mul_sum]
  --> ⊢ ∑ x ∈ range (zReg (zIn zs)), ∑ i_1 ∈ range (zDeg zs), (χ x) (Polynomial.X ^ (2 * i_1 + l % 2)) * P.coeff (2 * i_1 + l % 2) * ↑(zWeight (zrPos zs + i) e x) + (∑ x ∈ range (zDeg zs), P.coeff (2 * x + l % 2) * ρ x - ∑ x ∈ range (zDeg zs), ∑ i_1 ∈ range (zReg (zIn zs)), P.coeff (2 * x + l % 2) * ↑(zWeight (zrPos zs + i) e i_1 * inE zs (l % 2) i_1 x)) = …
  rw [add_sub_left_comm, add_eq_left, sub_eq_zero, sum_comm]; inside k _h; inside j m; simp [χ, evl, inE.eq, t, show j ≠ J by omega]; /-> k : ℕ;  _h : k < zDeg zs;  j : ℕ;  m : j < zReg (zIn zs)  ⊢ ↑(zScale (zIn zs) j) ^ zPow zs * ↑(zNode (zIn zs) j) ^ (2 * k + l % 2) * P.coeff (2 * k + l % 2) * ↑(zWeight (zrPos zs + i) e j) = P.coeff (2 * k + l % 2) * (↑(zWeight (zrPos zs + i) e j) * (↑(zScale (zIn zs) j) ^ zPow zs * ↑(zNode (zIn zs) j) ^ (2 * k + l % 2))) -/ ring

lemma Has.spt (A : Ok d X) (I : Inx o i j h) (l : d < 2 * K) (m) (a : m < 2 := by omega) : Spt (lH o i j h) K (crd X o i j (h + m * mH o i j h)) := fun n e => by
  --> ⊢ cx X o i j(h + m * mH o i j h)n = 0
  interval_cases m <;> simp; exact A.fits I (by omega); refine A.fits I.mate.1 ?_; obtain z | z := I.mate.2.1; rw [z, add_zero]; omega; /-> a : 1 < 2;  z : lH o i j h = 0 ∧ lH o i j(h + mH o i j h) = 2  ⊢ ¬(lH o i j(h + mH o i j h) ≤ n ∧ (n + lH o i j(h + mH o i j h)) % 2 = 0 ∧ n ≤ d) -/ omega
lemma ev_ht (s : ℂ) (X : JM 𝔅) : ∀ᶠ n in .atTop, ∑ k ∈ range n, (s ^ k / k !) • ap (Δ ^ k) X = ap (ht s) X := by
  simpa [-Filter.eventually_atTop] using ev_ap (ht s) (F := (∑ k ∈ range ·, (s ^ k / k !) • Δ ^ k)) X fun f => (ht_eq s f).mono fun _ h => by simp [h]
namespace Pr
variable (A : Pr d X X')
include A
lemma heat (s) : Pr d (ap (ht s) X) (ap (ht s) X') := by
  obtain ⟨n, a, b⟩ := ((ev_ht s X).and (ev_ht s X')).exists; rw [← a, ← b]; only A; induction n with
  --> ⊢ Pr d (∑ k ∈ range 0, (s ^ k / ↑k !) • (ap (Δ ^ k)) X) (∑ k ∈ range 0, (s ^ k / ↑k !) • (ap (Δ ^ k)) X')
  | zero => simpa using A.smul 0
  --> n : ℕ
  --> ih : Pr d (∑ k ∈ range n, (s ^ k / ↑k !) • (ap (Δ ^ k)) X) (∑ k ∈ range n, (s ^ k / ↑k !) • (ap (Δ ^ k)) X')
  --> ⊢ Pr d (∑ k ∈ range (n + 1), (s ^ k / ↑k !) • (ap (Δ ^ k)) X) (∑ k ∈ range (n + 1), (s ^ k / ↑k !) • (ap (Δ ^ k)) X')
  | succ n ih => simp only [sum_range_succ]; refine ih.add (.smul ?_ _); clear ih; /-> ⊢ Pr d ((ap (Δ ^ n)) X) ((ap (Δ ^ n)) X') -/ induction n with | zero => simpa | succ _ ih => simpa [pow_succ'] using ih.lap
lemma cx_pow (I : Inx o i j h) : cx (ap (Δ ^ k) X) o i j h n = lapD 0 (lH o i j h) (n / 2) k * cx X o i j h (n + 2 * k) +
    if mH o i j h = 0 then 0 else lapD 1 (lH o i j h) (n / 2) k * cx X o i j (h + mH o i j h) (n + 2 * k) := by
  induction k generalizing X X' with rw [lapD.eq, lapD.eq 1] | zero => simp | succ k ih
  --> ih : ∀ {X X' : JM 𝔅}, Pr d X X' → cx ((ap (Δ ^ k)) X)o i j h n = ↑(lapD 0 (lH o i j h) (n / 2) k) * cx X o i j h(n + 2 * k) + if mH o i j h = 0 then 0 else ↑(lapD 1 (lH o i j h) (n / 2) k) * cx X o i j(h + mH o i j h)(n + 2 * k)
  --> ⊢ (long)
  simp [pow_succ, ih A.lap, A.cx_lap I, A.cx_lap I.mate.1, lapC, Nat.add_mul_div_left, add_assoc, mul_add, show mH o i j (h + mH o i j h) = 0 by only; grind [gMate.eq]]; split; /-> h✝ : mH o i j h = 0  ⊢ ↑(lapD 0 (lH o i j h) (n / 2) k) * (↑(lapF (lH o i j h) (n / 2 + (k + 1))) * cx X o i j h(n + (2 * k + 2))) + (0 + 0) = ↑(lapD 0 (lH o i j h) (n / 2) k) * ↑(lapF (lH o i j h) (n / 2 + (k + 1))) * cx X o i j h(n + (2 * k + 2)) + 0 -/ ring
  --> h✝ : ¬mH o i j h = 0  ⊢ (long)
  simp [I.mate.2.1.resolve_left ‹_›, lapF.eq, ← add_assoc]; ring
lemma hid_pow : hid (ap (Δ ^ k) X) = (if k = 0 then hid X else 0) + lapD 1 0 0 k * cx X 2 0 0 0 (2 * k) := by
  have this (k) : lapD 0 0 0 k = if k = 0 then 1 else 0 := by only; induction k <;> rw [lapD.eq] <;> simp +contextual [*, lapF.eq]
  induction k generalizing X X' with rw [lapD.eq] | zero => simp | succ k ih
  --> ih : ∀ {X X' : JM 𝔅}, Pr d X X' → hid ((ap (Δ ^ k)) X) = (if k = 0 then hid X else 0) + ↑(lapD 1 0 0 k) * cx X 2 0 0 0(2 * k)
  --> ⊢ hid ((ap (Δ ^ (k + 1))) X) = (if k + 1 = 0 then hid X else 0) + ↑(if k + 1 = 0 then ↑(1 - 1) else lapD 1 0 0 (k + 1 - 1) * ↑(lapF 0 (0 + (k + 1))) + if 1 = 1 ∧ 0 = 0 then lapD 0 0 0 (k + 1 - 1) else 0) * cx X 2 0 0 0(2 * (k + 1))
  simp [pow_succ, ih A.lap, A.1.vac, A.cx_lap Inx.vac.2, lapC, gMate.eq, this]; /-> ⊢ (if k = 0 then cx X 2 0 0 0 2 else 0) + ↑(lapD 1 0 0 k) * (↑(lapF 0 (k + 1)) * cx X 2 0 0 0(2 * k + 2)) = (↑(lapD 1 0 0 k) * ↑(lapF 0 (k + 1)) + ↑(if k = 0 then 1 else 0)) * cx X 2 0 0 0(2 * (k + 1)) -/ split <;> simp [*, lapF.eq, mul_add, mul_assoc]
lemma cx_ht (I : Inx o i j h) (l : d < 2 * K) : cx (ap (ht (zVar v)) X) o i j h (2 * n + lH o i j h % 2) =
    hH v 0 (lH o i j h) K (crd X o i j h) n + if mH o i j h = 0 then 0 else hH v 1 (lH o i j h) K (crd X o i j (h + mH o i j h)) n := by
  obtain ⟨N, e, a⟩ := ((ev_ht (zVar v) X).and (Filter.eventually_ge_atTop K)).exists; have b := A.1.spt I l 0; have c := A.1.spt I l 1; simp at b c
  --> N : ℕ;  e : ∑ k ∈ range N, (↑(zVar v) ^ k / ↑k !) • (ap (Δ ^ k)) X = (ap (ht ↑(zVar v))) X;  a : K ≤ N
  --> b : Spt (lH o i j h) K (crd X o i j h);  c : Spt (lH o i j h) K (crd X o i j (h + mH o i j h))
  simp [← e, b.heat a, c.heat a, A.cx_pow I, Nat.mul_add_div, mul_add, sum_add_distrib]
lemma hid_ht (l : d < 2 * K) : hid (ap (ht (zVar v)) X) = hid X + hH v 1 0 K (crd X 2 0 0 0) 0 := by
  obtain ⟨N, e, a⟩ := ((ev_ht (zVar v) X).and (Filter.eventually_ge_atTop K)).exists; have b := A.1.spt Inx.vac.2 l 0; simp at b
  --> N : ℕ;  e : ∑ k ∈ range N, (↑(zVar v) ^ k / ↑k !) • (ap (Δ ^ k)) X = (ap (ht ↑(zVar v))) X;  a : K ≤ N
  --> b : Spt 0 K (crd X 2 0 0 0)
  simp [← e, b.heat a, A.hid_pow, mul_add, sum_add_distrib, show 0 < N by omega]
end Pr

def exP (N) (c s : ℝ) := trn N fun k => (c * (s ^ k / k !) : ℝ)
/-- What is left of a tensor when a site is integrated out. -/
def outOp (zs N γ) := mdl (exP N (zProb zs) (zExp zs)) γ * ht (zVar zs) + mdl (exP N (1 - zProb zs) (-zLam)) 0
lemma Pr.out (A : Pr d X X') (zs N γ) : Pr (d + N * 2) (ap (outOp zs N γ) X) (ap (outOp zs N γ) X') := by
  simp only [outOp, ap_ring]; /-> ⊢ Pr (d + N * 2) ((ap (RW.mdl (exP N (zProb zs) (zExp zs)) γ)) ((ap (ht ↑(zVar zs))) X) + (ap (RW.mdl (exP N (1 - zProb zs) (-zLam)) 0)) X) ((ap (RW.mdl (exP N (zProb zs) (zExp zs)) γ)) ((ap (ht ↑(zVar zs))) X') + (ap (RW.mdl (exP N (1 - zProb zs) (-zLam)) 0)) X') -/ exact ((A.heat _).mdl _ _ trn_deg).add (A.mdl _ _ trn_deg)
lemma Pr.cx_out (A : Pr d X X') (I : Inx o i j h) : crd (ap (outOp zs N w) X) o i j h =
    (crd (ap (ht (zVar zs)) X) o i j h).comp (.C w * .X) * (exP N (zProb zs) (zExp zs)).expand ℂ 2 + cx X o i j h 0 • (exP N (1 - zProb zs) (-zLam)).expand ℂ 2 := by
  simp only [outOp, ap_ring]; refine ((((A.heat _).1.mdl _ _ trn_deg).add (A.1.mdl _ _ trn_deg)).eq I).trans ?_
  --> ⊢ ((fun o i j h => … * (Polynomial.expand ℂ 2) (trn N fun k => ↑(zProb zs * (zExp zs ^ k / ↑k !)))) + fun o i j h => (crd X o i j h).comp (Polynomial.C 0 * Polynomial.X) * (Polynomial.expand ℂ 2) (trn N fun k => ↑((1 - zProb zs) * ((-zLam) ^ k / ↑k !)))) o i j h = (crd ((ap (ht ↑(zVar zs))) X) o i j h).comp (Polynomial.C w * Polynomial.X) * … + …
  simp [Polynomial.smul_eq_C_mul, Polynomial.coeff_zero_eq_eval_zero, exP]
lemma Pr.cx_avg (A : Pr d X X') (I : Inx o i j h) : crd (ap (outOp zs 0 0) X) o i j h = .C (zProb zs * cx (ap (ht (zVar zs)) X) o i j h 0 + (1 - zProb zs) * cx X o i j h 0) := by
  simp [A.cx_out I, exP, trn, Polynomial.smul_eq_C_mul, Polynomial.coeff_zero_eq_eval_zero, mul_comm]
lemma Pr.avg (A : Pr d X X') (zs) : Pr 0 (ap (outOp zs 0 0) X) (ap (outOp zs 0 0) X') :=
  have ⟨a, b⟩ := A.out zs 0 0; ⟨⟨a.1, a.2, fun _ _ _ _ I => by rw [A.cx_avg I, Polynomial.natDegree_C]⟩, b.1, b.2, fun _ _ _ _ I => by rw [trC, A.cx_avg I.symm, Polynomial.smul_C, Polynomial.natDegree_C]⟩

variable [StaticFacts] [TopFacts]
structure Radial (V W : View) (sy zs sx e d : ℕ) (X X' : JM 𝔅) : Prop where
  has : (fCols sy zs).Has W ((sRad sy zs sx).Sum (fun _ => V) aRad.arr.view)
  pr : Pr d X X'
  col : ∀ ⦃z s χ⦄, Sel (zIn zs) z s → Fun zs (zLo (zIn zs) z + s) χ → Col V sx (zIn zs) z s e χ X
  ok : d < 2 * zDeg zs ∧ zs < 7 ∧ zs ≠ 0 ∧ e ≠ 2 ∧ (sx = 2 ∨ sx = sy)
namespace Radial
variable (R : Radial V W sy zs sx e d X X') (S : Sel zs z s)
include R S
lemma get (I : Inx o i j h) (m : InS sy o i j) (ψ : Fn) (x) (a : ∀ n, Nr zs (zLo zs z + s) (ψ (.X ^ (2 * n + lH o i j h % 2))) (outE zs (lH o i j h % 2) (zLo zs z + s) n))
    (b : Nr zs (zLo zs z + s) x (outZero zs 0 (zLo zs z + s))) (c : 4 < zs → ∀ n, ψ (.X ^ n) = if n = 0 then x' else 0) : Cen W sy zs z s o i j h ((gNorm o (muTy i) (muTy j) h ^ e : ℂ)⁻¹ *
      (ψ (crd (ap (ht (zVar zs)) X) o i j h) + x * cx X o i j h 0 + if (zs + 1) / 2 = 3 ∧ o = 2 ∧ i + j = 0 then x' * (hid (ap (ht (zVar zs)) X) - hid X) else 0)) := by
  obtain ⟨H, A, C, K, k⟩ := R; let act (m) := m ≤ mH o i j h ∨ (zs + 1) / 2 = 3 ∧ o = 2 ∧ i + j = 0
  --> H : (fCols sy zs).Has W ((sRad sy zs sx).Sum (fun x => V) aRad.arr.view);  A : Pr d X X'
  --> C : ∀ ⦃z s : ℕ⦄ ⦃χ : Fn⦄, Sel (zIn zs) z s → Fun zs (zLo (zIn zs) z + s) χ → Col V sx (zIn zs) z s e χ X
  --> K : d < 2 * zDeg zs;  k : zs < 7 ∧ zs ≠ 0 ∧ e ≠ 2 ∧ (sx = 2 ∨ sx = sy)
  replace b : Nr zs (zLo zs z + s) (if lH o i j h % 2 = 0 then x else 0) (outZero zs (lH o i j h % 2) (zLo zs z + s)) := by split_ifs with e; rwa [e]; /-> C : ∀ ⦃z s : ℕ⦄ ⦃χ : Fn⦄, Sel (zIn zs) z s → Fun zs (zLo (zIn zs) z + s) χ → Col V sx (zIn zs) z s e✝ χ X;  k : zs < 7 ∧ zs ≠ 0 ∧ e✝ ≠ 2 ∧ (sx = 2 ∨ sx = sy);  e : ¬lH o i j h % 2 = 0  ⊢ Nr zs (zLo zs z + s) 0 (outZero zs (lH o i j h % 2) (zLo zs z + s)) -/ simp [Nr, outZero.eq, Nat.pos_of_ne_zero ‹_›]
  have sp (e : o = 2 ∧ i + j = 0) : o = 2 ∧ i = 0 ∧ j = 0 ∧ h = 0 := by have := I.4; only e this; /-> this : h < nH o i j -/ simp_all
  have L (m) (l : m < 2) (a : act m) : m = 0 ∨ m = 1 ∧ lH o i j h = 0 := by obtain a | a := a; have := I.mate.2.1; omega; simp [sp a.2]; /-> a : (zs + 1) / 2 = 3 ∧ o = 2 ∧ i + j = 0  ⊢ m = 0 ∨ m = 1 -/ omega
  choose! ρ u v using fun m l => (A.1.spt I K m l).row a b m
  --> ρ : ℕ → ℕ → ℂ
  --> u : ∀ m < 2, ∀ (k : ℕ), Nr zs (zLo zs z + s) (ρ m k) (zRowF zs (zLo zs z + s) m (lH o i j h) k)
  --> v : ∀ m < 2, ∑ k ∈ range (zDeg zs), cx X o i j(h + m * mH o i j h)(2 * k + lH o i j h % 2) * ρ m k = ∑ n ∈ range (zDeg zs), ψ (Polynomial.X ^ (2 * n + lH o i j h % 2)) * hH zs m (lH o i j h) (zDeg zs) (crd X o i j (h + m * mH o i j h)) n + (if lH o i j h % 2 = 0 then x else 0) * hH 0 m (lH o i j h) (zDeg zs) (crd X o i j (h + m * mH o i j h)) 0
  choose! χ b u u' using fun m l (a : act m) => (A.1.spt I K m l).weights (e := lH o i j h + 1 - m) (by rw [show 1 - _ = m by have := L m l a; omega]; exact u m l) k.1 (zLo_lt S) (by have := L m l a; omega) (dPick zs z o (band j) (band i) - 1)
  --> χ : ℕ → ℕ → Fn;  b : ℕ → ℕ → ℂ
  --> u : ∀ m < 2, act m → ∀ j_1 < zLo (zIn zs) 24, Fun zs j_1 (χ m j_1) ∧ ‖b m j_1 - ↑(zPart 0 zs (zLo zs z + s) (lH o i j h + 1 - m) j_1)‖ ≤ zPart 1 zs (zLo zs z + s) (lH o i j h + 1 - m) j_1 ∧ (zReg (zIn zs) ≤ j_1 ∧ j_1 ≠ zDisc zs (dPick zs z o (band j) (band i) - 1) → b m j_1 = 0)
  --> u' : ∀ m < 2, act m → ∑ j_1 ∈ range (zLo (zIn zs) 24), (χ m j_1) (crd X o i j (h + m * mH o i j h)) * b m j_1 = ∑ k ∈ range (zDeg zs), cx X o i j(h + m * mH o i j h)(2 * k + lH o i j h % 2) * ρ m k
  let F (m t) := χ m t (crd X o i j (h + m * mH o i j h)) * b m t
  refine H (I.cell m S) ⟨fun t => (gNorm o (muTy i) (muTy j) h ^ e : ℂ)⁻¹ * if act (dig t 1) then ∑ y ∈ range (zSize (24 * zIn zs + dig t 0)), F (dig t 1) (zLo (zIn zs) (dig t 0) + y) else 0, ?_, ?_⟩
  · only C I S L m k u F act; stage [sRad, divmod S.2, colBad.iff.1 (I.col m), ← zIn.eq, act]; intro t ht n l
    --> t : ℕ;  ht : t < 24;  n : ℕ;  l : n < 2  ⊢ (long)
    by_cases a : act n; swap; stage [show ¬(_ ∨ _) from a]; /-> a : ¬act n  ⊢ if (if zUsed zs t (dPick zs z o (band j) (band i)) = 1 then 1 else 0) = 0 then … * 0 = 0 else { a := [], b := [], xa := 𝔮 sx o i j / 2040 * zSize (24 * zIn zs + t), ya := 𝔮 sx o i j % 2040 + (h + n * mH o i j h), xb := lH o i j h * zSize (24 * zs + z) + s, yb := 0, n := 0, neg := 0 }.Dot 1 (V [band i, band j, o, t]) (aRad.arr.view [z, t, n, zs]) ((↑(gNorm o (muTy i) (muTy j) h) ^ e)⁻¹ * 0) -/ simp
    --> a : act n  ⊢ (long)
    replace u (y c) := u n l a _ (@zLo_lt _ t y ⟨ht, c⟩); stage [show _ ∨ _ from a]; by_cases c : zUsed zs t (dPick zs z o (band j) (band i)) = 1 <;> stage [c]; swap
    --> u : ∀ y < zSize (24 * zIn zs + t), Fun zs (zLo (zIn zs) t + y) (χ n (zLo (zIn zs) t + y)) ∧ ‖b n (zLo (zIn zs) t + y) - ↑(zPart 0 zs (zLo zs z + s) (lH o i j h + 1 - n) (zLo (zIn zs) t + y))‖ ≤ zPart 1 zs (zLo zs z + s) (lH o i j h + 1 - n) (zLo (zIn zs) t + y) ∧ (zReg (zIn zs) ≤ zLo (zIn zs) t + y ∧ zLo (zIn zs) t + y ≠ … → b n (zLo (zIn zs) t + y) = 0)
    --> c : ¬zUsed zs t (dPick zs z o (band j) (band i)) = 1
    --> ⊢ (↑(gNorm o (muTy i) (muTy j) h) ^ e)⁻¹ * ∑ x ∈ range (zSize (24 * zIn zs + t)), F n (zLo (zIn zs) t + x) = 0
    · exact mul_eq_zero_of_right _ (sum_eq_zero fun y m => mul_eq_zero_of_right _ ((u y (mem_range.1 m)).2.2 (by only c m; simp [zUsed.eq] at c m; /-> y : ℕ;  c : ¬dPick zs z o (band j) (band i) = 0 ∧ zReg (zIn zs) ≤ zLo (zIn zs) t ∧ (zLo (zIn zs) t ≤ zDisc zs (dPick zs z o (band j) (band i) - 1) → zLo (zIn zs) t + zSize (24 * zIn zs + t) ≤ zDisc zs (dPick zs z o (band j) (band i) - 1));  m : y < zSize (24 * zIn zs + t)  ⊢ zReg (zIn zs) ≤ zLo (zIn zs) t + y ∧ zLo (zIn zs) t + y ≠ zDisc zs (dPick zs z o (band j) (band i) - 1) -/ omega)))
    --> u : ∀ y < zSize (24 * zIn zs + t), Fun zs (zLo (zIn zs) t + y) (χ n (zLo (zIn zs) t + y)) ∧ ‖b n (zLo (zIn zs) t + y) - ↑(zPart 0 zs (zLo zs z + s) (lH o i j h + 1 - n) (zLo (zIn zs) t + y))‖ ≤ zPart 1 zs (zLo zs z + s) (lH o i j h + 1 - n) (zLo (zIn zs) t + y) ∧ (zReg (zIn zs) ≤ zLo (zIn zs) t + y ∧ zLo (zIn zs) t + y ≠ … → b n (zLo (zIn zs) t + y) = 0)
    --> c : zUsed zs t (dPick zs z o (band j) (band i)) = 1
    --> ⊢ { a := [], b := [], xa := 𝔮 sx o i j / 2040 * zSize (24 * zIn zs + t), ya := 𝔮 sx o i j % 2040 + (h + n * mH o i j h), xb := lH o i j h * zSize (24 * zs + z) + s, yb := 0, n := zSize (24 * zIn zs + t), neg := 0 }.Dot 1 (V [band i, band j, o, t]) (aRad.arr.view [z, t, n, zs]) (… * ∑ x ∈ range (zSize (24 * zIn zs + t)), F n (zLo (zIn zs) t + x))
    refine ⟨_, (b n <| zLo (zIn zs) t + ·), fun y c => ⟨(C ⟨ht, c⟩ (u y c).1).2 ?_ ?_, aRad.has ⟨?_, by simp [aRad.arr, fRads], pair_lt ?_ S.2, by simpa using! c⟩ ?_⟩, ?_⟩
    --> y : ℕ
    --> c : y < { a := [], b := [], xa := 𝔮 sx o i j / 2040 * zSize (24 * zIn zs + t), ya := 𝔮 sx o i j % 2040 + (h + n * mH o i j h), xb := lH o i j h * zSize (24 * zs + z) + s, yb := 0, n := zSize (24 * zIn zs + t), neg := 0 }.n
    --> ⊢ Inx o i j (h + n * mH o i j h)
    · only I l; interval_cases n <;> simp [I, I.mate]
    --> y : ℕ
    --> c : y < { a := [], b := [], xa := 𝔮 sx o i j / 2040 * zSize (24 * zIn zs + t), ya := 𝔮 sx o i j % 2040 + (h + n * mH o i j h), xb := lH o i j h * zSize (24 * zs + z) + s, yb := 0, n := zSize (24 * zIn zs + t), neg := 0 }.n
    --> ⊢ InS sx o i j
    · obtain rfl | rfl := k.2.2.2; simp [InS]; /-> m : InS sx o i j;  k : zs < 7 ∧ zs ≠ 0 ∧ e ≠ 2 ∧ (sx = 2 ∨ sx = sx) -/ exact m
    --> y : ℕ
    --> c : y < { a := [], b := [], xa := 𝔮 sx o i j / 2040 * zSize (24 * zIn zs + t), ya := 𝔮 sx o i j % 2040 + (h + n * mH o i j h), xb := lH o i j h * zSize (24 * zs + z) + s, yb := 0, n := zSize (24 * zIn zs + t), neg := 0 }.n
    --> ⊢ [z, t, n, zs] ∈ grid aRad.arr.F.cr
    · simp [aRad.arr, fRads, S.1, ht, l, k]
    --> y : ℕ
    --> c : y < { a := [], b := [], xa := 𝔮 sx o i j / 2040 * zSize (24 * zIn zs + t), ya := 𝔮 sx o i j % 2040 + (h + n * mH o i j h), xb := lH o i j h * zSize (24 * zs + z) + s, yb := 0, n := zSize (24 * zIn zs + t), neg := 0 }.n
    --> ⊢ lH o i j h < if dig [z, t, n, zs] 3 = 0 then 0 else if dig [z, t, n, zs] 2 = 0 then nL else 1
    · have := I.gens.2.2.2.1; have := L n l a; stage [k]; /-> this✝ : lH o i j h < nL;  this : n = 0 ∨ n = 1 ∧ lH o i j h = 0  ⊢ lH o i j h < if n = 0 then nL else 1 -/ split <;> omega
    --> y : ℕ
    --> c : y < { a := [], b := [], xa := 𝔮 sx o i j / 2040 * zSize (24 * zIn zs + t), ya := 𝔮 sx o i j % 2040 + (h + n * mH o i j h), xb := lH o i j h * zSize (24 * zs + z) + s, yb := 0, n := zSize (24 * zIn zs + t), neg := 0 }.n
    --> ⊢ (long)
    · stage [divmod S.2, u y c]
    only I l k F; simp only [mul_sum, bas, k, ↓reduceIte]; inside _y _h; /-> _y : ℕ;  _h : _y < zSize (24 * zIn zs + t)  ⊢ … * F n (zLo (zIn zs) t + _y) = 1 * ((χ n (zLo (zIn zs) t + _y)) ((↑(gNorm o (muTy i) (muTy j) (h + n * mH o i j h)) ^ e)⁻¹ • crd X o i j (h + n * mH o i j h)) * b n (zLo (zIn zs) t + _y)) -/ interval_cases n <;> simp [F, I.norm.2, mul_assoc]
  --> ⊢ … * … = ∑ t ∈ grid (sRad sy zs sx).tr, (fun t => (↑(gNorm o (muTy i) (muTy j) h) ^ e)⁻¹ * if act (dig t 1) then ∑ y ∈ range (zSize (24 * zIn zs + dig t 0)), F (dig t 1) (zLo (zIn zs) (dig t 0) + y) else 0) t
  stage [sRad, ← mul_sum]; apply congrArg; rw [sum_comm]; rsimp only [sum_ite_irrel, sum_const_zero, ← sum_zone (F _)]; simp +contextual only [F, u', v, mem_range.1]
  --> ⊢ … = ∑ x_1 ∈ range 2, if act x_1 then ∑ n ∈ range (zDeg zs), ψ (Polynomial.X ^ (2 * n + lH o i j h % 2)) * hH zs x_1 (lH o i j h) (zDeg zs) (crd X o i j (h + x_1 * mH o i j h)) n + (if lH o i j h % 2 = 0 then x else 0) * hH 0 x_1 (lH o i j h) (zDeg zs) (crd X o i j (h + x_1 * mH o i j h)) 0 else 0
  have Z : ap (ht (zVar 0)) X = X := ap_eq A.1.mem (by simp [zVar.eq])
  rw [show x * _ = (if lH o i j h % 2 = 0 then x else 0) * cx (ap (ht (zVar 0)) X) o i j h (2 * 0 + lH o i j h % 2) by split; rw [Z, ‹_ % _ = _›]; /-> h✝ : ¬lH o i j h % 2 = 0  ⊢ x * cx X o i j h 0 = 0 * cx ((ap (ht ↑(zVar 0))) X)o i j h(2 * 0 + lH o i j h % 2) -/ simp [A.1.sup (n := 0) I (by omega)]]
  have := ((A.heat (zVar zs)).1.spt I K 0).fn ψ; rw [zero_mul, add_zero] at this; only this A I K Z c sp act; simp only [this, A.cx_ht I K, sum_range_succ, act, zero_le, true_or, if_true]
  --> this : ψ (crd ((ap (ht ↑(zVar zs))) X) o i j h) = ∑ k ∈ range (zDeg zs), ψ (Polynomial.X ^ (2 * k + lH o i j h % 2)) * cx ((ap (ht ↑(zVar zs))) X)o i j h(2 * k + lH o i j h % 2)
  --> ⊢ (long)
  by_cases e : (zs + 1) / 2 = 3 ∧ o = 2 ∧ i + j = 0
  --> e : (zs + 1) / 2 = 3 ∧ o = 2 ∧ i + j = 0  ⊢ (long)
  · obtain ⟨rfl, rfl, rfl, rfl⟩ := sp e.2; have := A.hid_ht (v := 0) K; rw [Z, left_eq_add] at this; /-> e : (zs + 1) / 2 = 3 ∧ 2 = 2 ∧ 0 + 0 = 0;  I : Inx 2 0 0 0;  sp : 2 = 2 ∧ 0 + 0 = 0 → 2 = 2 ∧ 0 = 0 ∧ 0 = 0 ∧ 0 = 0;  this✝ : ψ (crd ((ap (ht ↑(zVar zs))) X) 2 0 0 0) = ∑ k ∈ range (zDeg zs), ψ (Polynomial.X ^ (2 * k + lH 2 0 0 0 % 2)) * cx ((ap (ht ↑(zVar zs))) X)2 0 0 0(2 * k + lH 2 0 0 0 % 2);  this : hH 0 1 0 (zDeg zs) (crd X 2 0 0 0) 0 = 0  ⊢ (long) -/ simp [e.1, gMate.eq, c (by omega), A.hid_ht K, this, show 0 < zDeg zs by omega]
  --> e : ¬((zs + 1) / 2 = 3 ∧ o = 2 ∧ i + j = 0)  ⊢ (long)
  simp only [e, or_false, if_false, Nat.one_le_iff_ne_zero, ite_not]; by_cases z : mH o i j h = 0 <;> simp [z, -ite_mul, mul_add, sum_add_distrib]; /-> z : ¬mH o i j h = 0  ⊢ (long) -/ ring

lemma node (P : Nd zs (zLo zs z + s) w) (l : zs < 3 := by simp) : Col W sy zs z s e (evl zs (zLo zs z + s) 1 w) (ap (ht (zVar zs)) X) := by
  refine ⟨S, fun o i j h I m => cast (congrArg _ ?_) <| R.get (x' := 0) S I m (evl zs (zLo zs z + s) 1 w) 0 (fun n => ?_) (by simp [Nr, outZero.eq, l]) (by omega)⟩
  --> o i j h : ℕ;  I : Inx o i j h;  m : InS sy o i j
  --> ⊢ (↑(gNorm o (muTy i) (muTy j) h) ^ e)⁻¹ * ((evl zs (zLo zs z + s) 1 w) (crd ((ap (ht ↑(zVar zs))) X) o i j h) + 0 * cx X o i j h 0 + if (zs + 1) / 2 = 3 ∧ o = 2 ∧ i + j = 0 then 0 * (hid ((ap (ht ↑(zVar zs))) X) - hid X) else 0) = (evl zs (zLo zs z + s) 1 w) (bas e ((ap (ht ↑(zVar zs))) X) o i j h)
  · rw [if_neg (by omega)]; /-> ⊢ (↑(gNorm o (muTy i) (muTy j) h) ^ e)⁻¹ * ((evl zs (zLo zs z + s) 1 w) (crd ((ap (ht ↑(zVar zs))) X) o i j h) + 0 * cx X o i j h 0 + 0) = (evl zs (zLo zs z + s) 1 w) (bas e ((ap (ht ↑(zVar zs))) X) o i j h) -/ simp [bas, R.ok]
  --> o i j h : ℕ;  I : Inx o i j h;  m : InS sy o i j;  n : ℕ
  --> ⊢ Nr zs (zLo zs z + s) ((evl zs (zLo zs z + s) 1 w) (Polynomial.X ^ (2 * n + lH o i j h % 2))) (outE zs (lH o i j h % 2) (zLo zs z + s) n)
  have := (if_neg (by omega)).mp (hS.rad.signs (6 - zs) (by omega)).2.2.2; rw [show zIn _ = zs by have := R.ok; rw [zIn.eq]; split_ifs <;> omega] at this
  --> this : zReg zs < zLo zs 24 ∧ ∀ i < zLo zs 24, i < zReg zs ∨ zNode zs i > 0 ∧ zScale zs i = 1
  unfold Nd Nr at *; split_ifs at P ⊢ with c <;> simp [evl, outE.eq, R.ok, (zLo_lt S).not_ge, l, P]; /-> c : ¬zLo zs z + s < zReg zs;  P : ‖w‖ = zNode zs (zLo zs z + s)  ⊢ |zScale zs (zLo zs z + s)| * zNode zs (zLo zs z + s) ^ (2 * n + lH o i j h % 2) ≤ zScale zs (zLo zs z + s) * zNode zs (zLo zs z + s) ^ (2 * n + lH o i j h % 2) -/ simp [(this.2 _ (zLo_lt S)).resolve_left c]

lemma out (l : zs = 3 ∨ zs = 4) (a : zLo zs z + s = min k (zReg zs)) (b : zReg zs ≤ N) : Col W sy zs z s e (sv zs k) (ap (outOp zs N (zDil zs)) X) := by
  have ⟨_, t, u, _⟩ := hS.rad.signs zs R.ok.2.1; have := (abs_nonneg _).trans_lt t; have : 0 < zLam := by norm_num [zLam.eq]
  --> left✝ : zOm zs > 0;  t : zTail zs > |zExp zs|;  u : zTail zs ≥ zLam
  --> right✝ : if zs < 3 then zLo (zIn zs) 24 = zDeg zs ∧ zReg (zIn zs) = zDeg zs else zReg (zIn zs) < zLo (zIn zs) 24 ∧ ∀ i < zLo (zIn zs) 24, i < zReg (zIn zs) ∨ zNode (zIn zs) i > 0 ∧ zScale (zIn zs) i = 1
  have : 0 < zDil zs := by have : 0 < zKa := (by norm_num [zKa.eq, zLam.eq]); rw [zDil.eq]; /-> ⊢ 0 < if zs % 3 = 0 then zKa else if zs = 4 then √2 * zKa else 1 -/ positivity
  have E {n p c s} (l : p < 2) : sv zs k (.X ^ (2 * n + p) * (exP N c s).expand ℂ 2) =
      (if k < zReg zs then zFac zs p k else k ! / zTail zs ^ k : ℝ) * if n ≤ k ∧ k - n ≤ N then (c * (s ^ (k - n) / (k - n)!) : ℂ) else 0 := by
    only l; rw [sv_eq l] <;> simp [Polynomial.coeff_X_pow_mul', Polynomial.coeff_expand, exP, Nat.add_sub_add_right, ← Nat.mul_sub, ite_and]; /-> ⊢ 2 * n + p ≤ 2 * k + (1 - p) → 2 ∣ 2 * k + (1 - p) - (2 * n + p) → (2 * k + (1 - p) - (2 * n + p)) / 2 ≤ N → c = 0 ∨ s = 0 ∧ 1 + (2 * n + p) < 2 * k + (1 - p) ∨ ((2 * k + (1 - p) - (2 * n + p)) / 2)! = 0 -/ omega
  have c : ¬zs < 3 ∧ zs ≠ 5 := by omega
  refine ⟨S, fun o i j h I m => cast (congrArg _ ?_) <| R.get (x' := 0) S I m (sv zs k ∘ₗ .mulRight ℂ ((exP N (zProb zs) (zExp zs)).expand ℂ 2) ∘ₗ
    (Polynomial.aeval ((zDil zs : ℂ) • .X)).toLinearMap) (sv zs k (.X ^ (2 * 0 + 0) * (exP N (1 - zProb zs) (-zLam)).expand ℂ 2)) (fun n => ?_) ?_ (by omega)⟩
  --> o i j h : ℕ;  I : Inx o i j h;  m : InS sy o i j  ⊢ (long)
  · rw [if_neg (by omega)]; simp [bas, R.ok, R.pr.cx_out I, mul_add, mul_comm (sv _ _ _)]; rw [Polynomial.smul_eq_C_mul]; /-> ⊢ (↑(gNorm o (muTy i) (muTy j) h) ^ e)⁻¹ * (sv zs k) ((Polynomial.aeval (Polynomial.C ↑(zDil zs) * Polynomial.X)) (crd ((ap (ht ↑(zVar zs))) X) o i j h) * (Polynomial.expand ℂ 2) (exP N (zProb zs) (zExp zs))) = (↑(gNorm o (muTy i) (muTy j) h) ^ e)⁻¹ * (sv zs k) ((crd ((ap (ht ↑(zVar zs))) X) o i j h).comp (Polynomial.C ↑(zDil zs) * Polynomial.X) * (Polynomial.expand ℂ 2) (exP N (zProb zs) (zExp zs))) -/ rfl
  --> o i j h : ℕ;  I : Inx o i j h;  m : InS sy o i j;  n : ℕ
  --> ⊢ Nr zs (zLo zs z + s) ((sv zs k ∘ₗ LinearMap.mulRight ℂ ((Polynomial.expand ℂ 2) (exP N (zProb zs) (zExp zs))) ∘ₗ (Polynomial.aeval (↑(zDil zs) • Polynomial.X)).toLinearMap) (Polynomial.X ^ (2 * n + lH o i j h % 2))) (outE zs (lH o i j h % 2) (zLo zs z + s) n)
  · simp only [outE.eq, R.ok, c, (zLo_lt S).not_ge, or_self, if_false, zProb.eq]; rw [a, Nr]; simp only [min_lt_iff, lt_irrefl, or_false]
    split_ifs with v <;> (try omega) <;> simp [smul_pow, E (Nat.mod_lt _ two_pos), v]; omega; rw [if_pos (by omega)]; simp [v.le, zSeries.eq]; /-> v : k < zReg zs;  h✝¹ : ¬min k (zReg zs) ≥ zReg zs;  h✝ : ¬(k < n ∨ zReg zs < n)  ⊢ ↑(zDil zs) ^ (2 * n + lH o i j h % 2) * (↑(zFac zs (lH o i j h % 2) k) * (3 / 4 * (↑(zExp zs) ^ (k - n) / ↑(k - n)!))) = 3 / 4 * ↑(zDil zs) ^ (2 * n + lH o i j h % 2) * (↑(zFac zs (lH o i j h % 2) k) * (↑(zExp zs) ^ (k - n) / ↑(k - n)!)) -/ ring
    --> v : ¬k < zReg zs;  h✝ : min k (zReg zs) ≥ zReg zs
    --> ⊢ ‖if n ≤ k ∧ k ≤ N + n then ↑(zDil zs) ^ (2 * n + lH o i j h % 2) * (↑k ! / ↑(zTail zs) ^ k * (3 / 4 * (↑(zExp zs) ^ (k - n) / ↑(k - n)!))) else 0‖ ≤ 3 / 4 * zDil zs ^ (2 * n + lH o i j h % 2) * (↑n ! / (zTail zs - |zExp zs|) ^ n)
    have q := sub_pos.2 t; split_ifs with v; swap; simp; /-> q : 0 < zTail zs - |zExp zs|;  v : ¬(n ≤ k ∧ k ≤ N + n)  ⊢ 0 ≤ 3 / 4 * zDil zs ^ (2 * n + lH o i j h % 2) * (↑n ! / (zTail zs - |zExp zs|) ^ n) -/ positivity
    --> q : 0 < zTail zs - |zExp zs|;  v : n ≤ k ∧ k ≤ N + n
    --> ⊢ ‖↑(zDil zs) ^ (2 * n + lH o i j h % 2) * (↑k ! / ↑(zTail zs) ^ k * (3 / 4 * (↑(zExp zs) ^ (k - n) / ↑(k - n)!)))‖ ≤ 3 / 4 * zDil zs ^ (2 * n + lH o i j h % 2) * (↑n ! / (zTail zs - |zExp zs|) ^ n)
    have B := (single_le_sum (fun _ _ => pos) (mem_range_succ_iff.2 v.1)).trans (add_pow (zTail zs - |zExp zs|) |zExp zs| k).ge
    --> B : (zTail zs - |zExp zs|) ^ n * |zExp zs| ^ (k - n) * ↑(k.choose n) ≤ (zTail zs - |zExp zs| + |zExp zs|) ^ k
    simp [Nat.cast_choose ℝ v.1, abs_of_pos, ‹0 < zDil _›, ‹0 < zTail _›] at B ⊢; field_simp at B ⊢; /-> B : (zTail zs - |zExp zs|) ^ n * |zExp zs| ^ (k - n) * ↑k ! ≤ ↑n ! * ↑(k - n)! * zTail zs ^ k  ⊢ (zTail zs - |zExp zs|) ^ n * |zExp zs| ^ (k - n) * ↑k ! ≤ ↑n ! * ↑(k - n)! * zTail zs ^ k -/ linarith
  --> o i j h : ℕ;  I : Inx o i j h;  m : InS sy o i j
  --> ⊢ Nr zs (zLo zs z + s) ((sv zs k) (Polynomial.X ^ (2 * 0 + 0) * (Polynomial.expand ℂ 2) (exP N (1 - zProb zs) (-zLam)))) (outZero zs 0 (zLo zs z + s))
  simp only [outZero.eq, c, E two_pos, zProb.eq, a, Nr, min_lt_iff, gt_iff_lt, lt_irrefl, or_false, if_false]; split_ifs with v <;> (try omega) <;> simp [zFac.eq]
  --> v : k < zReg zs;  h✝¹ : 0 ≤ k ∧ k - 0 ≤ N;  h✝ : ¬min k (zReg zs) ≥ zReg zs
  --> ⊢ ↑k ! * ↑(zOm zs) ^ k * ((1 - 3 / 4) * ((-↑zLam) ^ k / ↑k !)) = (1 - 3 / 4) * (-(↑(zOm zs) * ↑zLam)) ^ min k (zReg zs)
  · rw [min_eq_left v.le, ← mul_neg, mul_pow]; /-> ⊢ ↑k ! * ↑(zOm zs) ^ k * ((1 - 3 / 4) * ((-↑zLam) ^ k / ↑k !)) = (1 - 3 / 4) * (↑(zOm zs) ^ k * (-↑zLam) ^ k) -/ field [k.factorial_ne_zero]
  --> v : ¬k < zReg zs;  h✝¹ : 0 ≤ k ∧ k - 0 ≤ N;  h✝ : min k (zReg zs) ≥ zReg zs
  --> ⊢ ↑k ! / |zTail zs| ^ k * (‖1 - 3 / 4‖ * (|zLam| ^ k / ↑k !)) ≤ 1
  · grw [abs_of_pos ‹_›, abs_of_pos ‹_›, ← u]; field_simp; /-> ⊢ ‖(4 - 3) / 4‖ ≤ 1 -/ norm_num

end Radial
lemma Radial.avg (R : Radial V W sy zs sx e d X X') (l : 4 < zs ∧ e = 0) (I : Inz o i j h) (m : InS sy o i j) : let Y := ap (outOp zs 0 0) X
    Cen W sy zs 0 0 o i j h (cx Y o i j h 0 + if o = 2 ∧ i + j = 0 then hid Y - hid X else 0) := by
  intro Y; unfold Y
  --> Y : JM 𝔅
  --> ⊢ Cen W sy zs 0 0 o i j h (cx ((ap (outOp zs 0 0)) X)o i j h 0 + if o = 2 ∧ i + j = 0 then hid ((ap (outOp zs 0 0)) X) - hid X else 0)
  have b := R.ok.2.1; have a := hS.hl.some.2.2.1 zs b; have c : ¬zs < 3 ∧ (zs + 1) / 2 = 3 := by omega
  --> b : zs < 7;  a : 0 < zSize (24 * zs) ∧ 0 < zReg zs
  have this (f) : ct (dil 0 f) = ct f := ct_scale _
  refine cast (congrArg _ ?_) <| R.get (x' := zProb zs) ⟨pos, a.1⟩ I.inx m ((zProb zs : ℂ) • Polynomial.lcoeff ℂ 0) (1 - zProb zs) (fun n => ?_) ?_ (by simp [eq_comm])
  --> ⊢ (↑(gNorm o (muTy i) (muTy j) h) ^ e)⁻¹ * ((↑(zProb zs) • Polynomial.lcoeff ℂ 0) (crd ((ap (ht ↑(zVar zs))) X) o i j h) + (1 - ↑(zProb zs)) * cx X o i j h 0 + if (zs + 1) / 2 = 3 ∧ o = 2 ∧ i + j = 0 then ↑(zProb zs) * (hid ((ap (ht ↑(zVar zs))) X) - hid X) else 0) = cx ((ap (outOp zs 0 0)) X)o i j h 0 + …
  · simp only [R.pr.cx_avg I.inx, c, l, true_and]; simp [hid, outOp, mdl, exP, trn]; congr 1; /-> ⊢ ↑(zProb zs) * (ct ((ht ↑(zVar zs)) (X.c v0 v0)) - ct (X.c v0 v0)) = ↑(zProb zs) * ct ((ht ↑(zVar zs)) (X.c v0 v0)) + (1 - ↑(zProb zs)) * ct (X.c v0 v0) - ct (X.c v0 v0) -/ ring
  --> n : ℕ
  --> ⊢ Nr zs (zLo zs 0 + 0) ((↑(zProb zs) • Polynomial.lcoeff ℂ 0) (Polynomial.X ^ (2 * n + lH o i j h % 2))) (outE zs (lH o i j h % 2) (zLo zs 0 + 0) n)
  · have := (@zLo_lt zs 0 0 ⟨pos, a.1⟩).ne_bot; /-> this : zLo zs 24 ≠ ⊥ -/ cases n <;> simp [Nr, outE.eq, zLo.eq _ 0, a, a.2.ne', c, R.ok, I.inx.const.2 I.4, show _ ≠ 0 from this, zFac.eq, zSeries.eq]
  --> ⊢ Nr zs (zLo zs 0 + 0) (1 - ↑(zProb zs)) (outZero zs 0 (zLo zs 0 + 0))
  simp [Nr, outZero.eq, zLo.eq, a, a.2.ne', c]

end
end RW
end
section -- T.Fix
skip_all "AddLECancellable.add_tsub_cancel_left AddLECancellable.add_tsub_cancel_right BooleanRing.mul_add_mul EuclideanDomain.div_self EuclideanDomain.mod_eq_zero EuclideanDomain.mod_self Even.all Even.neg_pow Field.mod_eq Finset.diag_mem_sym2_mem_iff Finset.forall_mem_const Finset.forall_mem_not_eq Finset.forall_mem_not_eq' Finset.insert_eq_of_mem Finset.sum_boole Finset.sum_const Finset.sum_const_zero Finset.sum_dite_eq Finset.sum_dite_eq' Finset.sum_dite_irrel Finset.sum_ite_eq Finset.sum_ite_eq' Finset.sum_ite_irrel Finset.sum_ite_mem Finset.sum_neg_distrib Finset.sum_pi_single Finset.sum … (12666 more characters)


/-! Logarithms and fixed-point numbers. -/
namespace RW
noncomputable section
setup
open Numerics
variable {a b c : ℤ} {u v w : ℝ} {n m x y o s k : ℕ}

def Ee (n : ℤ) := Real.exp (n * logUnit)
lemma Ee_pos (n) : 0 < Ee n := Real.exp_pos _
lemma Ee_add (a b) : Ee (a + b) = Ee a * Ee b := by simp [Ee, add_mul, Real.exp_add]
lemma Ee_sub (a b) : Ee (a - b) = Ee a / Ee b := by simp [Ee, sub_mul, Real.exp_sub]
lemma Ee_lt : StrictMono Ee := fun _ _ _ => by simp only [Ee, logUnit.eq]; /-> ⊢ Real.exp (↑x✝² * (Real.log 2 / 4096)) < Real.exp (↑x✝¹ * (Real.log 2 / 4096)) -/ gcongr
lemma Ee_le (h : a ≤ b := by omega) : Ee a ≤ Ee b := Ee_lt.monotone h
lemma Ee_pow (a n) : Ee a ^ n = Ee ((n : ℕ) * a) := by simp [Ee, ← Real.exp_nat_mul, mul_assoc]
lemma Ee_two (n : ℕ) : 2 ^ n = Ee (n * 4096) := by rw [← Ee_pow]; /-> ⊢ 2 ^ n = Ee 4096 ^ n -/ simp [Ee, logUnit.eq, mul_div_cancel₀, Real.exp_log]
@[simp] lemma Ee_zero : Ee 0 = 1 := by simp [Ee]
lemma nPw_eq : nPw n = Ee (n - 2 ^ 20) := by norm_num [nPw.eq, Ee]
lemma _root_.Numerics.nPw_pos (n) : 0 < nPw n := nPw_eq ▸ Ee_pos _
attribute [irreducible] Ee

structure Lg (v : ℝ) (n : ℤ) : Prop where (nn : 0 ≤ v) (le : v ≤ Ee n)
infix:50 " ≼ " => Lg
namespace Lg
lemma ee (n) : Ee n ≼ n := ⟨pos, le_rfl⟩
lemma two (n : ℕ) : 2 ^ n ≼ n * 4096 := Ee_two n ▸ ee _
@[simp] lemma zero : 0 ≼ a := ⟨pos, pos⟩
lemma mono (h : v ≼ a) (l : a ≤ b := by omega) : v ≼ b := ⟨h.1, h.2.trans Ee_le⟩
lemma of (h : w ≼ a) (e : v ≤ w) (l : a ≤ b := by omega) (p : 0 ≤ v := by positivity) : v ≼ b := mono ⟨p, e.trans h.2⟩
lemma cast (h : w ≼ a) (e : w = v) (l : a ≤ b := by omega) : v ≼ b := e ▸ h.mono
lemma pw (h : v ≤ nPw n) (p : 0 ≤ v := by positivity) : v ≼ n - 2 ^ 20 := ⟨p, nPw_eq ▸ h⟩
lemma mul (h : v ≼ a) (k : w ≼ b) : v * w ≼ a + b := ⟨pos, Ee_add .. ▸ mul_le_mul h.2 k.2 pos pos⟩
lemma sq (h : v ≼ a) : v ^ 2 ≼ 2 * a := (h.mul h).cast (by ring)
lemma sqrt (h : v ≼ a) : √v ≼ (a + 1) / 2 := ⟨pos, Real.sqrt_le_iff.2 ⟨pos, Ee_pow .. ▸ h.2.trans Ee_le⟩⟩
lemma div (h : v ≼ a) (b) : v / Ee b ≼ a - b := ⟨pos, by grw [h.2, Ee_sub]⟩
lemma dbl (h : v ≼ a) (k : w ≼ b) : v + w ≼ max a b + 4096 :=
  ((ee (max a b)).mul (two 1)).of (by linarith [(h.mono (le_max_left a b)).2, (k.mono (le_max_right a b)).2])
end Lg

lemma nScl_le (x m) : nScl x m ≤ (x * m / 2 ^ 32 : ℝ) ∧ (x * m / 2 ^ 32 : ℝ) < nScl x m + 1 := by
  have : x * m = 2 ^ 32 * (x / 2 ^ 32 * m) + x % 2 ^ 32 * m := by rw [← mul_assoc, ← add_mul, Nat.div_add_mod]
  field_simp; norm_cast; simp only [Nat.reducePow, nScl.eq] at *; /-> this : x * m = 4294967296 * (x / 4294967296 * m) + x % 4294967296 * m  ⊢ (x / 4294967296 * m + x % 4294967296 * m / 4294967296) * 4294967296 ≤ x * m ∧ x * m < 4294967296 * (x / 4294967296 * m + x % 4294967296 * m / 4294967296 + 1) -/ omega
@[simp] lemma nDist_eq : (nDist x y : ℝ) = |(x - y : ℝ)| := by simp [nDist.eq, max_sub_min_eq_abs']
lemma sint_eq : sint n = (-1) ^ n * (n / 2 : ℕ) := by simp [sint.eq, neg_one_pow_eq_ite, Nat.even_iff]
lemma abs_sint : |sint n| = (n / 2 : ℕ) := by simp [sint_eq]
@[simp] lemma nSgn_eq : sint (nSgn x y) = x - y := by rw [nSgn.eq]; /-> ⊢ sint (2 * nDist x y + if x < y then 1 else 0) = ↑x - ↑y -/ split <;> simp [sint.eq, Nat.mul_add_div] <;> rify at * <;> grind
lemma nTurn_eq (h : x ≤ 2 * o) : (n / 2 : ℕ) * nTurn n x o = sint n * (x - o) + (n / 2 : ℕ) * o := by
  rw [nTurn.eq, sint.eq]; /-> ⊢ ↑(n / 2) * ↑(if n % 2 = 0 then x else 2 * o - x) = (if n % 2 = 0 then ↑(n / 2) else -↑(n / 2)) * (↑x - ↑o) + ↑(n / 2) * ↑o -/ split <;> push_cast [h] <;> ring
lemma nShf_le (x n m) : nShf x n m ≤ x * (2 ^ n / 2 ^ m : ℝ) ∧ x * (2 ^ n / 2 ^ m : ℝ) < nShf x n m + 1 := by
  rw [nShf.eq]; split; simp [*]; split; /-> h✝¹ : ¬x = 0;  h✝ : m ≤ n  ⊢ ↑(x * two (n - m)) ≤ ↑x * (2 ^ n / 2 ^ m) ∧ ↑x * (2 ^ n / 2 ^ m) < ↑(x * two (n - m)) + 1 -/ simp [pow_sub₀, *, div_eq_mul_inv]
  --> h✝¹ : ¬x = 0;  h✝ : ¬m ≤ n
  --> ⊢ ↑(if m < n + 64 ∨ 9223372036854775808 ≤ x then x / two (m - n) else 0) ≤ ↑x * (2 ^ n / 2 ^ m) ∧ ↑x * (2 ^ n / 2 ^ m) < ↑(if m < n + 64 ∨ 9223372036854775808 ≤ x then x / two (m - n) else 0) + 1
  obtain ⟨k, rfl⟩ := Nat.exists_eq_add_of_le (le_of_not_ge ‹_›)
  --> k : ℕ;  h✝ : ¬n + k ≤ n
  --> ⊢ ↑(if n + k < n + 64 ∨ 9223372036854775808 ≤ x then x / two (n + k - n) else 0) ≤ ↑x * (2 ^ n / 2 ^ (n + k)) ∧ ↑x * (2 ^ n / 2 ^ (n + k)) < ↑(if n + k < n + 64 ∨ 9223372036854775808 ≤ x then x / two (n + k - n) else 0) + 1
  rw [ite_eq_left_iff.2 fun h => (Nat.div_eq_of_lt (by simp at *; grw [← h.1] <;> omega)).symm]
  --> ⊢ ↑(x / two (n + k - n)) ≤ ↑x * (2 ^ n / 2 ^ (n + k)) ∧ ↑x * (2 ^ n / 2 ^ (n + k)) < ↑(x / two (n + k - n)) + 1
  simpa [pow_add, div_eq_mul_inv, mul_comm (2 ^ n : ℝ)] using div_near x (2 ^ k)
lemma nMov_le (h : 0 < nMov x o y s n m ∨ |(x - o : ℝ)| * (2 ^ n / 2 ^ m) ≤ y) : |(nMov x o y s n m - y - (-1) ^ s * (x - o) * (2 ^ n / 2 ^ m) : ℝ)| ≤ 1 := by
  have a := nShf_le (nDist x o) n m; rw [nDist_eq] at a
  --> a : ↑(nShf (nDist x o) n m) ≤ |↑x - ↑o| * (2 ^ n / 2 ^ m) ∧ |↑x - ↑o| * (2 ^ n / 2 ^ m) < ↑(nShf (nDist x o) n m) + 1
  rw [show (x - o : ℝ) = (-1) ^ (if x < o then 1 else 0) * |(x - o : ℝ)| by split <;> rify at * <;> simp <;> grind, ← mul_assoc, ← pow_add]
  --> ⊢ |↑(nMov x o y s n m) - ↑y - (-1) ^ (s + if x < o then 1 else 0) * |↑x - ↑o| * (2 ^ n / 2 ^ m)| ≤ 1
  simp only [nMov.eq, neg_one_pow_eq_ite, Nat.even_iff, abs_le] at h ⊢; generalize (s + _) % 2 = t at *; split_ifs at h ⊢
  --> t : ℕ;  h✝ : t = 0;  h : 0 < y + nShf (nDist x o) n m ∨ |↑x - ↑o| * (2 ^ n / 2 ^ m) ≤ ↑y
  --> ⊢ -1 ≤ ↑(y + nShf (nDist x o) n m) - ↑y - 1 * |↑x - ↑o| * (2 ^ n / 2 ^ m) ∧ ↑(y + nShf (nDist x o) n m) - ↑y - 1 * |↑x - ↑o| * (2 ^ n / 2 ^ m) ≤ 1
  · push_cast; /-> ⊢ -1 ≤ ↑y + ↑(nShf (nDist x o) n m) - ↑y - 1 * |↑x - ↑o| * (2 ^ n / 2 ^ m) ∧ ↑y + ↑(nShf (nDist x o) n m) - ↑y - 1 * |↑x - ↑o| * (2 ^ n / 2 ^ m) ≤ 1 -/ constructor <;> linarith
  --> t : ℕ;  h✝ : ¬t = 0;  h : 0 < y - nShf (nDist x o) n m ∨ |↑x - ↑o| * (2 ^ n / 2 ^ m) ≤ ↑y
  --> ⊢ -1 ≤ ↑(y - nShf (nDist x o) n m) - ↑y - -1 * |↑x - ↑o| * (2 ^ n / 2 ^ m) ∧ ↑(y - nShf (nDist x o) n m) - ↑y - -1 * |↑x - ↑o| * (2 ^ n / 2 ^ m) ≤ 1
  rw [Nat.cast_sub (h.elim (by omega) fun h => mod_cast a.1.trans h)]; /-> ⊢ -1 ≤ ↑y - ↑(nShf (nDist x o) n m) - ↑y - -1 * |↑x - ↑o| * (2 ^ n / 2 ^ m) ∧ ↑y - ↑(nShf (nDist x o) n m) - ↑y - -1 * |↑x - ↑o| * (2 ^ n / 2 ^ m) ≤ 1 -/ constructor <;> linarith
lemma nHigh_le (x y) : 2 ^ 64 * nHigh x y ≤ x * y ∧ x * y ≤ 2 ^ 64 * nHigh x y + 2 ^ 65 := by
  have := halves x y; simp only [nHigh.eq, Nat.reducePow] at *; omega
lemma cMul2_le (a : x ≤ 2 ^ 60) (b : 2 ^ 57 ≤ y ∧ y ≤ 7 * 2 ^ 57) : |cMul2 x y - 2 ^ 54 - sw x * sw y / 2 ^ 64| ≤ 2 := by
  have h := nHigh_le x y; have k := div_near (x + y) 32; rify at *
  --> a : ↑x ≤ 2 ^ 60;  b : 2 ^ 57 ≤ ↑y ∧ ↑y ≤ 7 * 2 ^ 57
  --> h : 2 ^ 64 * ↑(nHigh x y) ≤ ↑x * ↑y ∧ ↑x * ↑y ≤ 2 ^ 64 * ↑(nHigh x y) + 2 ^ 65
  --> k : ↑((x + y) / 32) ≤ (↑x + ↑y) / 32 ∧ (↑x + ↑y) / 32 < ↑((x + y) / 32) + 1
  rw [cMul2.eq, Nat.cast_sub (by apply (Nat.cast_le (α := ℝ)).1; push_cast; nlinarith [x.cast_nonneg (α := ℝ)]), sw, sw, abs_le]; push_cast; /-> ⊢ -2 ≤ ↑(nHigh x y) + 36028797018963968 - ↑((x + y) / 32) - 2 ^ 54 - (↑x - 2 ^ 59) * (↑y - 2 ^ 59) / 2 ^ 64 ∧ ↑(nHigh x y) + 36028797018963968 - ↑((x + y) / 32) - 2 ^ 54 - (↑x - 2 ^ 59) * (↑y - 2 ^ 59) / 2 ^ 64 ≤ 2 -/ constructor <;> linarith

def Fx (n v e) := |v| ≤ 1 + e / 10 ^ 4 ∧ |sint n - v * 2 ^ 61| ≤ e
lemma Fx.of (h : fixOk n v = 0) : Fx n v 1 := by rw [fixOk.iff] at h; norm_num [Fx] at *; /-> h : |v| ≤ 10001 / 10000 ∧ |sint n - v * 2305843009213693952| ≤ 1  ⊢ |v| ≤ 10001 / 10000 ∧ |sint n - v * 2305843009213693952| ≤ 1 -/ exact h
lemma Fx.mul (h : Fx n v w) (k : Fx m u 1) (l : w ≤ 999 := by norm_num) : Fx (nMul n m) (v * u) (w + 6) := by
  have : 0 ≤ w := (abs_nonneg _).trans h.2
  refine ⟨by grw [abs_mul, h.1, k.1]; linarith, ?_⟩
  --> ⊢ |sint (nMul n m) - v * u * 2 ^ 61| ≤ w + 6
  have a : |sint (nMul n m) - sint n * sint m / 2 ^ 61| ≤ 4 := by
    only; have h := nHigh_le (n / 2 * 2) (m / 2 * 2); have e := nMul.eq n m; have f : nMul n m / 2 = 2 * nHigh (n / 2 * 2) (m / 2 * 2) := by omega
    --> h : 2 ^ 64 * nHigh (n / 2 * 2) (m / 2 * 2) ≤ n / 2 * 2 * (m / 2 * 2) ∧ n / 2 * 2 * (m / 2 * 2) ≤ 2 ^ 64 * nHigh (n / 2 * 2) (m / 2 * 2) + 2 ^ 65
    --> e : nMul n m = 4 * nHigh (n / 2 * 2) (m / 2 * 2) + (n % 2 + m % 2) % 2
    simp only [sint.eq, f, abs_le]; generalize n / 2 = x, m / 2 = y at h ⊢; rify at h; split_ifs <;> first | omega | push_cast; constructor <;> linarith
  rw [show _ - v * u * 2 ^ 61 = sint (nMul n m) - sint n * sint m / 2 ^ 61 + (sint n - v * 2 ^ 61) * (u + (sint m - u * 2 ^ 61) / 2 ^ 61) + v * (sint m - u * 2 ^ 61) by ring]
  --> ⊢ |sint (nMul n m) - sint n * sint m / 2 ^ 61 + (sint n - v * 2 ^ 61) * (u + (sint m - u * 2 ^ 61) / 2 ^ 61) + v * (sint m - u * 2 ^ 61)| ≤ w + 6
  grw [abs_add_three, a, abs_mul, abs_mul, abs_add_le, abs_div, h.1, h.2, k.1, k.2]; norm_num; /-> ⊢ 4 + w * (1441295995946634576497 / 1441151880758558720000) + (1 + w / 10000) ≤ w + 6 -/ linarith
lemma Fx.off (h : Fx n v w) (l : w ≤ 288 := by norm_num) : |nOff n - 2 ^ 57 - v * 2 ^ 56| ≤ 10 := by
  have a := div_near (n / 2) 32; rw [Nat.div_div_eq_div_mul] at a; simp only [Fx, abs_le, sint.eq, nOff.eq] at *
  --> a : ↑(n / (2 * 32)) ≤ ↑(n / 2) / ↑32 ∧ ↑(n / 2) / ↑32 < ↑(n / (2 * 32)) + 1
  --> h : (-(1 + w / 10 ^ 4) ≤ v ∧ v ≤ 1 + w / 10 ^ 4) ∧ -w ≤ (if n % 2 = 0 then ↑(n / 2) else -↑(n / 2)) - v * 2 ^ 61 ∧ (if n % 2 = 0 then ↑(n / 2) else -↑(n / 2)) - v * 2 ^ 61 ≤ w
  --> ⊢ -10 ≤ ↑(144115188075855872 + n / 64 - n % 2 * (n / 64 * 2)) - 2 ^ 57 - v * 2 ^ 56 ∧ ↑(144115188075855872 + n / 64 - n % 2 * (n / 64 * 2)) - 2 ^ 57 - v * 2 ^ 56 ≤ 10
  obtain e | e := n.mod_two_eq_zero_or_one <;> norm_num [e] at a h ⊢ <;> generalize n / 64 = k at * <;> [skip; rw [Nat.cast_sub (by rify; linarith)]] <;> grind

variable [hX : FixFacts]
lemma nDown_le (n) : nDown n ≤ Ee n ∧ Ee (n - 1) ≤ nDown n + 1 := by
  have ⟨a, b⟩ := nScl_le (2 ^ (n / 4096 + 1)) (nMant (n % 4096)); have ⟨c, d⟩ := hX.mant.2 (n % 4096) (by omega)
  --> a : ↑(nScl (2 ^ (n / 4096 + 1)) (nMant (n % 4096))) ≤ ↑(2 ^ (n / 4096 + 1)) * ↑(nMant (n % 4096)) / 2 ^ 32
  --> b : ↑(2 ^ (n / 4096 + 1)) * ↑(nMant (n % 4096)) / 2 ^ 32 < ↑(nScl (2 ^ (n / 4096 + 1)) (nMant (n % 4096))) + 1
  --> c : nPw (1175551 + n % 4096) ≤ ↑(nMant (n % 4096))
  --> d : ↑(nMant (n % 4096)) ≤ nPw (1175552 + n % 4096)
  rw [nDown.eq, two.eq]; /-> ⊢ ↑(nScl (2 ^ (n / 4096 + 1)) (nMant (n % 4096))) ≤ Ee ↑n ∧ Ee (↑n - 1) ≤ ↑(nScl (2 ^ (n / 4096 + 1)) (nMant (n % 4096))) + 1 -/ constructor <;> [grw [a, d]; grw [← b, ← c]] <;> simp only [Nat.cast_pow, Nat.cast_ofNat, Ee_two, nPw_eq, ← Ee_add, ← Ee_sub] <;> exact Ee_le
lemma nUp_le (n) : nUp n ≤ Ee (n + 1) + 1 := by simpa [nUp.eq] using (nDown_le (n + 1)).1
lemma nSq_le (h : n < m) : (nSq n m : ℝ) ≤ 2 ^ 32 := by
  have := (nUp_le (2 * n + 131072 - 2 * m)).trans_lt (add_lt_add_left (@Ee_lt _ ((32 : ℕ) * 4096) (by omega)) 1)
  --> this : ↑(nUp (2 * n + 131072 - 2 * m)) < Ee (↑32 * 4096) + 1
  rw [← Ee_two, ← nSq.eq] at this; norm_cast at *; /-> this : nSq n m < 2 ^ 32 + 1  ⊢ nSq n m ≤ 2 ^ 32 -/ omega
lemma nBig_le (n m) : nBig (n - m) ≤ Ee (n - m + 256) + 2 := by
  have a := nUp_le (256 * min ((n - m) / 256) 399 + 255); rw [← nBigs.eq, ← nBig.eq] at a; obtain h | h := le_total m n
  --> a : ↑(nBig (n - m)) ≤ Ee (↑(256 * min ((n - m) / 256) 399 + 255) + 1) + 1;  h : m ≤ n
  · grw [a, @Ee_le _ (n - m + 256) (by omega)]; /-> ⊢ Ee (↑n - ↑m + 256) + 1 ≤ Ee (↑n - ↑m + 256) + 2 -/ simp
  --> a : ↑(nBig (n - m)) ≤ Ee (↑(256 * min ((n - m) / 256) 399 + 255) + 1) + 1;  h : n ≤ m
  have := a.trans_lt (add_lt_add_left (@Ee_lt _ ((1 : ℕ) * 4096) (by omega)) 1); rw [← Ee_two] at this
  --> this : ↑(nBig (n - m)) < 2 ^ 1 + 1
  exact le_add_of_nonneg_of_le pos (by norm_cast at this ⊢; /-> this : nBig (n - m) < 2 ^ 1 + 1  ⊢ nBig (n - m) ≤ 2 -/ omega)
irreducible_def lse (n : ℕ) (f : ℕ → ℕ) : ℕ := (range n).sup f + nLg (∑ i ∈ range n, nBig (f i + 98304 - (range n).sup f)) - 1146880
lemma le_most (f : ℕ → ℕ) (h : k < n) : f k ≤ (range n).sup f := le_sup (mem_range.2 h)

namespace Lg
lemma up (h : v ≼ n) : v ≤ nUp n := h.2.trans (by simpa [nUp.eq] using (nDown_le (n + 1)).2)
lemma big (h : v ≼ n) (l : n < 102400) : v ≤ nBig n := by rw [nBig.eq, nBigs.eq]; /-> ⊢ v ≤ ↑(nUp (256 * min (n / 256) 399 + 255)) -/ exact up h.mono
lemma cap (h : v ≼ n) : v ≤ nBig n ∨ 2 ^ 24 ≤ nBig n := (lt_or_ge ..).imp h.big fun l => by rw [nBig.eq, nBigs.eq]; /-> ⊢ 2 ^ 24 ≤ nUp (256 * min (n / 256) 399 + 255) -/ exact Nat.cast_le.1 (up ((two 24).cast (by norm_num)))
lemma log (x : ℕ) : x ≼ nLog x - 2 ^ 20 := by
  simp only [nLog.eq]; split_ifs with _ h; simp [*]; exact (ee _).of ((Nat.cast_le.2 h).trans (nDown_le _).1); /-> _ : ¬x = 0;  h : ¬x ≤ nDown (nFind x (min x 1 * 131072) 262144)  ⊢ ↑x ≼ ↑(1048576 + 4096 * x) - 2 ^ 20 -/ exact (two x).of (mod_cast x.lt_two_pow_self.le)
lemma shift (k : ℕ) (h : (x / 2 ^ k : ℕ) + 1 ≼ n - 2 ^ 20) : x + 1 ≼ (n + k * 4096 : ℕ) - 2 ^ 20 :=
  ((two k).mul h).of (mod_cast Nat.lt_mul_div_succ x pos)
lemma part (x : ℕ) : x + 1 ≼ nPart x - 2 ^ 20 := by
  have (x : ℕ) : x + 1 ≼ nLgs x - 2 ^ 20 := by simpa [nLgs.eq] using log (x + 1)
  rw [nPart.eq]; split_ifs; /-> h✝ : x < 4096  ⊢ ↑x + 1 ≼ ↑(nLgs x) - 2 ^ 20 -/ exacts [this x, shift 7 (this _), shift 14 (this _)]
lemma lg (x : ℕ) : x ≼ nLg x - 2 ^ 20 := by
  refine of (w := x + 1) ?_ (by simp) le_rfl; rw [nLg.eq]; split_ifs; /-> h✝¹ : 67108864 ≤ x;  h✝ : 140737488355328 ≤ x  ⊢ ↑x + 1 ≼ ↑(have k := 1 + 1; nPart (if k = 0 then x else if k = 1 then x / 2097152 else x / 4398046511104) + 86016 * k) - 2 ^ 20 -/ exacts [shift 42 (part _), shift 21 (part _), by omega, part x]
lemma lse {f : ℕ → ℕ} {g : ℕ → ℝ} (h : ∀ i < n, g i ≼ f i - c) : ∑ i ∈ range n, g i ≼ lse n f - c := by
  refine ((lg (∑ i ∈ range n, nBig (f i + 98304 - (range n).sup f))).mul (ee (((range n).sup f : ℕ) - 98304 - c))).of ?_ (by rw [lse_def]; omega) (sum_nonneg fun i l => (h i (mem_range.1 l)).1)
  --> ⊢ ∑ i ∈ range n, g i ≤ ↑(∑ i ∈ range n, nBig (f i + 98304 - (range n).sup f)) * Ee (↑((range n).sup f) - 98304 - c)
  rw [Nat.cast_sum, sum_mul]; gcongr with i l; have := le_sup (f := f) l
  --> i : ℕ;  l : i ∈ range n;  this : f i ≤ (range n).sup f
  --> ⊢ g i ≤ ↑(nBig (f i + 98304 - (range n).sup f)) * Ee (↑((range n).sup f) - 98304 - c)
  exact (div_le_iff₀ pos).1 (big ((h i (mem_range.1 l)).div _).mono (by omega))
lemma add (h : v ≼ n - c) (k : w ≼ m - c) : v + w ≼ nAdd n m - c := by
  have := @lse c 2 _ (if · = 0 then m else n) (if · = 0 then w else v) fun _ _ => by split <;> assumption
  --> this : (∑ i ∈ range 2, if i = 0 then w else v) ≼ ↑(RW.lse 2 fun x => if x = 0 then m else n) - c
  rw [lse_def] at this; rw [nAdd.eq]; generalize 1146880 = a, 98304 = b at *; /-> a b : ℕ;  this : … ≼ ↑(((range 2).sup fun x => if x = 0 then m else n) + nLg (∑ i ∈ range 2, nBig ((if i = 0 then m else n) + b - (range 2).sup fun x => if x = 0 then m else n)) - a) - c  ⊢ v + w ≼ ↑(have top := max n m; top + nLg (nBig (n + b - top) + nBig (m + b - top)) - a) - c -/ simpa [range_add_one] using this
end Lg
omit hX

lemma sum_cover {α β} {s : Finset α} {t : Finset β} {f : α → ℝ} {g : β → ℝ} (φ : β → α) (h : ∀ a ∈ s, f a ≠ 0 → ∃ b ∈ t, φ b = a ∧ f a ≤ g b)
    (p : ∀ b, 0 ≤ g b := by intro; positivity) : ∑ a ∈ s, f a ≤ ∑ b ∈ t, g b := by
  classical
  refine (sum_le_sum fun a l => ?_).trans (sum_fiberwise_le_sum_of_sum_fiber_nonneg (g := φ) fun _ _ => pos)
  --> a : α;  l : a ∈ s  ⊢ f a ≤ ∑ x ∈ t with φ x = a, g x
  by_cases e : f a = 0; rw [e]; /-> e : f a = 0  ⊢ 0 ≤ ∑ x ∈ t with φ x = a, g x -/ positivity
  --> e : ¬f a = 0
  obtain ⟨b, m, e, h⟩ := h a l e; /-> b : β;  m : b ∈ t;  e : φ b = a;  h : f a ≤ g b -/ exact h.trans (single_le_sum (fun b _ => p b) (mem_filter.2 ⟨m, e⟩))
lemma range_le {f g : ℕ → ℝ} (h : ∀ i < n, f i ≤ g i) : ∑ i ∈ range n, f i ≤ ∑ i ∈ range n, g i := sum_le_sum (by simpa)
lemma sum_divmod (n m) (f : _ → _ → ℝ) : ∑ r ∈ range (n * m), f (r / m) (r % m) = ∑ i ∈ range n, ∑ j ∈ range m, f i j := by
  simp +contextual only [mul_comm n, sum_chunks, add_comm (m * _), divmod, ← mem_range]
lemma sum_rel {α β} {s : Finset α} {t : Finset β} {f : α → ℝ} {g : β → ℝ} [Nonempty α] (R : α → β → Prop) (h : ∀ a ∈ s, f a ≠ 0 → ∃ b ∈ t, R a b ∧ f a ≤ g b)
    (u : ∀ a c b, R a b → R c b → a = c) (p : ∀ b, 0 ≤ g b := by intro; positivity) : ∑ a ∈ s, f a ≤ ∑ b ∈ t, g b :=
  sum_cover (fun b => Classical.epsilon (R · b)) (fun a i e => (h a i e).imp fun b ⟨i, r, l⟩ => ⟨i, u _ _ b (Classical.epsilon_spec (p := (R · b)) ⟨a, r⟩) r, l⟩) p

end
end RW
end
section -- T.Sta
skip_all "AddLECancellable.add_tsub_cancel_left AddLECancellable.add_tsub_cancel_right AddLECancellable.add_tsub_tsub_cancel BooleanRing.mul_add_mul Complex.norm_ofNat EuclideanDomain.mod_eq_zero Even.all Field.mod_eq Fin.val_eq_zero FiniteMultiplicity.neg_iff FiniteMultiplicity.not_of_isUnit_left Finset.diag_mem_sym2_mem_iff Finset.filter_const Finset.filter_false Finset.filter_true Finset.forall_mem_const Finset.forall_mem_not_eq Finset.forall_mem_not_eq' Finset.image_add_left Finset.isUnit_iff_singleton_aux Finset.sum_boole Finset.sum_const Finset.sum_const_zero Finset.sum_dite_eq Finset.su … (14474 more characters)




/-! Monomials, states and atoms, the entries of a letter, and their symmetries. -/
namespace RW
noncomputable section
setup
open Numerics
variable {a b c d n k k' s p o i w : ℕ} {m u v : Mo} {z z' t t' : ℂ}

def Sg (n : ℕ) (x y : ℂ) := x = (-1) ^ n * y
lemma sgn_eq {R} [Ring R] (a b : ℕ) (h : a % 2 = b % 2 := by omega) : (-1 : R) ^ a = (-1) ^ b := neg_one_pow_congr (by simp [Nat.even_iff, h])
namespace Sg
lemma of (n z) : Sg n ((-1) ^ n * z) z := rfl
@[simp] lemma refl (z) : Sg 0 z z := by simp [Sg]
@[simp] lemma zero : Sg n 0 0 := by simp [Sg]
lemma mod (h : Sg a z t) (e : a % 2 = b % 2 := by omega) : Sg b z t := by rwa [Sg, sgn_eq b a]
lemma symm (h : Sg a z t) : Sg a t z := by rw [Sg, h]; /-> ⊢ t = (-1) ^ a * ((-1) ^ a * t) -/ simp [← mul_assoc, ← mul_pow]
lemma mul (h : Sg a z t) (k : Sg b z' t') : Sg (a + b) (z * z') (t * t') := by rw [Sg, h, k]; /-> ⊢ (-1) ^ a * t * ((-1) ^ b * t') = (-1) ^ (a + b) * (t * t') -/ ring
lemma ml (z') (h : Sg a z t) : Sg a (z' * z) (z' * t) := ((refl _).mul h).mod
lemma mr (h : Sg a z t) (z') : Sg a (z * z') (t * z') := h.mul (refl _)
lemma trans (h : Sg a z t) (k : Sg b t t') : Sg (a + b) z t' := by rw [Sg, h, k]; /-> ⊢ (-1) ^ a * ((-1) ^ b * t') = (-1) ^ (a + b) * t' -/ ring
lemma pow (a b : ℕ) : Sg (a + b) ((-1) ^ a) ((-1) ^ b) := by rw [Sg, ← pow_add]; /-> ⊢ (-1) ^ a = (-1) ^ (a + b + b) -/ exact sgn_eq _ _
lemma sum {ι} {s : Finset ι} {f g : ι → ℂ} (h : ∀ i ∈ s, Sg a (f i) (g i)) : Sg a (∑ i ∈ s, f i) (∑ i ∈ s, g i) := by rw [Sg, mul_sum]; /-> ⊢ ∑ i ∈ s, f i = ∑ i ∈ s, (-1) ^ a * g i -/ exact sum_congr rfl h
lemma sub (h : Sg a z t) (k : Sg a z' t') : Sg a (z - z') (t - t') := by rw [Sg, h, k]; /-> ⊢ (-1) ^ a * t - (-1) ^ a * t' = (-1) ^ a * (t - t') -/ ring
lemma norm (h : Sg a z t) : ‖z‖ = ‖t‖ := by rw [h]; /-> ⊢ ‖(-1) ^ a * t‖ = ‖t‖ -/ simp
lemma mod' (h : Sg a z t) (e : t ≠ 0 → a % 2 = b % 2) : Sg b z t := if k : t = 0 then by simpa [Sg, k] using h else h.mod (e k)
end Sg
lemma sum_invol {ι M} [AddCommMonoid M] {s : Finset ι} {φ : ι → ι} (h : ∀ a ∈ s, φ a ∈ s ∧ φ (φ a) = a) (f : ι → M) : ∑ a ∈ s, f a = ∑ a ∈ s, f (φ a) := by
  apply sum_nbij' φ φ <;> grind

def mc (m : Mo) := m.2.2 + 4 * m.1 + 512 * m.2.1
def yx (m : Mo) := if m.2.2.1 % 3 = 0 then 2 * min m.1 m.2.1 + m.2.2 / 3 else min m.1 m.2.1
def ms (s : ℕ) (m : Mo) : Mo := (if s % 2 = 0 then m.1 else m.2.1, if s % 2 = 0 then m.2.1 else m.1, if s < 2 then m.2.2 else fbar m.2.2)
def msg (s : ℕ) (m : Mo) := s / 2 * (m.2.2 % 3 / 2)
def fp (m : Mo) := (m.2.2 + 1 : ℕ) / 2
lemma fbar_val : ∀ c, (fbar c).1 = c % 2 * 2 + c / 2 := by decide
lemma deg_eq : deg m = m.1 + m.2.1 + (m.2.2 + 1) / 2 := by rw [deg, show ∀ c, fd c = (c + 1) / 2 by decide]
/-- Arithmetic on a monomial. -/
macro "arith " m:ident : tactic => `(tactic| (obtain ⟨i, j, c⟩ := $m:ident; cases c using four <;>
  simp [mw, deg_eq, mc, yx, ms, msg, fp, apply_ite Fin.val, wQ.eq, wZ.eq, nDist.eq, gMul.eq] at * <;> (try split_ifs) <;> omega))
lemma mc_eq (h : deg m < 128) : uI (mc m) = m.1 ∧ uJ (mc m) = m.2.1 ∧ mc m % 4 = m.2.2 ∧ uN (mc m) = deg m ∧ mc m < 65536 := by
  simp only [uI.eq, uJ.eq, uN.eq, mc, deg_eq] at *; /-> h : m.1 + m.2.1 + (↑m.2.2 + 1) / 2 < 128  ⊢ (↑m.2.2 + 4 * m.1 + 512 * m.2.1) / 4 % 128 = m.1 ∧ (↑m.2.2 + 4 * m.1 + 512 * m.2.1) / 512 = m.2.1 ∧ (↑m.2.2 + 4 * m.1 + 512 * m.2.1) % 4 = ↑m.2.2 ∧ (↑m.2.2 + 4 * m.1 + 512 * m.2.1) / 4 % 128 + (↑m.2.2 + 4 * m.1 + 512 * m.2.1) / 512 + ((↑m.2.2 + 4 * m.1 + 512 * m.2.1) % 4 + 1) / 2 = m.1 + m.2.1 + (↑m.2.2 + 1) / 2 ∧ ↑m.2.2 + 4 * m.1 + 512 * m.2.1 < 65536 -/ omega
lemma wQ_eq (h : mw m + 2048 = d) : (d + 8) / 16 + m.2.1 = 128 + m.1 ∧ wZ d + m.2.2 / 2 = 1 + m.2.2 % 2 := by arith m
lemma yx_lt (h : mw m + 2048 = d) : yx m < cnt d n ↔ deg m < n := by rw [cnt.eq]; /-> ⊢ (yx m < if wZ d = 1 then 2 * ((n + 1 - wQ d) / 2) - 1 else if wZ d < 3 then (n - wQ d) / 2 else 0) ↔ deg m < n -/ arith m
lemma monId_yx (h : mw m + 2048 = d) : monId d (yx m) = mc m := by have := wQ_eq h; simp only [monId.eq, yx, mc]; /-> this : (d + 8) / 16 + m.2.1 = 128 + m.1 ∧ wZ d + ↑m.2.2 / 2 = 1 + ↑m.2.2 % 2  ⊢ (long) -/ split_ifs <;> omega
lemma yx_ex (h : i < cnt d n) : ∃ m, mw m + 2048 = d ∧ deg m < n ∧ yx m = i := by
  suffices ∃ m, mw m + 2048 = d ∧ yx m = i from this.imp fun m e => ⟨e.1, (yx_lt e.1).1 (e.2 ▸ h), e.2⟩
  have : wZ d < 3 := by rw [cnt.eq] at h; /-> h : i < if wZ d = 1 then 2 * ((n + 1 - wQ d) / 2) - 1 else if wZ d < 3 then (n - wQ d) / 2 else 0 -/ split_ifs at h <;> omega
  only this; let k := if wZ d = 1 then i / 2 else i
  refine ⟨(k + ((d + 8) / 16 - 128), k + (128 - (d + 8) / 16), ⟨if wZ d = 1 then i % 2 * 3 else 2 - wZ d / 2, by lia⟩), ?_⟩; unfold k; simp only [mw, yx, wZ.eq] at *; /-> this : (d + 1) % 16 < 3  ⊢ (long) -/ lia
lemma yx_inj (h : mw m = mw u) (e : yx m = yx u) : m = u := by obtain ⟨_, _, c⟩ := u; /-> fst✝¹ fst✝ : ℕ;  c : Fin 4;  h : mw m = mw (fst✝¹, fst✝, c);  e : yx m = yx (fst✝¹, fst✝, c)  ⊢ m = (fst✝¹, fst✝, c) -/ cases c using four <;> arith m
@[simp] lemma ms_eq : ms s (ms s m) = m ∧ deg (ms s m) = deg m ∧ fp (ms s m) = fp m := by unfold ms; split_ifs <;> arith m
lemma wQ_ms (a : mw m + 2048 = d) (b : mw (ms s m) + 2048 = c) : wQ c = wQ d ∧ (wZ c = 1 ↔ wZ d = 1) ∧ wZ d < 3 ∧ wZ c < 3 := by
  replace a := wQ_eq a; replace b := wQ_eq b; simp only [wQ.eq, nDist.eq, ms, apply_ite Fin.val, fbar_val] at *
  --> a : (d + 8) / 16 + m.2.1 = 128 + m.1 ∧ wZ d + ↑m.2.2 / 2 = 1 + ↑m.2.2 % 2
  --> b : (((c + 8) / 16 + if s % 2 = 0 then m.2.1 else m.1) = 128 + if s % 2 = 0 then m.1 else m.2.1) ∧ wZ c + (if s < 2 then ↑m.2.2 else ↑m.2.2 % 2 * 2 + ↑m.2.2 / 2) / 2 = 1 + (if s < 2 then ↑m.2.2 else ↑m.2.2 % 2 * 2 + ↑m.2.2 / 2) % 2
  --> ⊢ max ((c + 8) / 16) 128 - min ((c + 8) / 16) 128 = max ((d + 8) / 16) 128 - min ((d + 8) / 16) 128 ∧ …
  generalize (c + 8) / 16 = x, (d + 8) / 16 = y at *; /-> x y : ℕ;  a : y + m.2.1 = 128 + m.1 ∧ wZ d + ↑m.2.2 / 2 = 1 + ↑m.2.2 % 2;  b : ((x + if s % 2 = 0 then m.2.1 else m.1) = …) ∧ …  ⊢ max x 128 - min x 128 = max y 128 - min y 128 ∧ (wZ c = 1 ↔ wZ d = 1) ∧ wZ d < 3 ∧ wZ c < 3 -/ split_ifs at b <;> omega
/-- The symmetry `s` takes the weight `x`, whose spin is at most `n`, to `y`. -/
def Mir (s n : ℕ) (x y : ℤ) := ∃ q z, x = 16 * q + z ∧ y = 16 * (if s % 2 = 0 then q else -q) + (if s < 2 then z else -z) ∧ -n ≤ z ∧ z ≤ n
lemma Mir.add {x y x' y'} : Mir s a x y → Mir s b x' y' → Mir s (a + b) (x + x') (y + y') | ⟨q, z, _⟩, ⟨r, w, _⟩ => ⟨q + r, z + w, by lia⟩
lemma Mir.iff {x y x' y'} : Mir s a x y → Mir s b x' y' → a + b < 16 → (y = y' ↔ x = x') | ⟨q, z, _⟩, ⟨r, w, _⟩ => by lia
lemma Mir.mw (s m) : Mir s 1 (mw m) (mw (ms s m)) := ⟨m.1 - m.2.1, m.2.2 % 2 - m.2.2 / 2, by arith m⟩
lemma Mir.wt (s n) (h : 8 < w ∧ w < 4000 ∧ n < 8 ∧ (w + n) % 16 ≤ 2 * n := by omega) : Mir s n (w - 2048) (wSym s w - 2048) :=
  ⟨(w + 8) / 16 - 128, (w + 8) % 16 - 8, by rw [wSym.eq]; /-> ⊢ ↑w - 2048 = 16 * ((↑w + 8) / 16 - 128) + ((↑w + 8) % 16 - 8) ∧ (↑(((16 * if s % 2 = 0 then (w + 8) / 16 else 256 - (w + 8) / 16) + if s < 2 then (w + 8) % 16 else 16 - (w + 8) % 16) - 8) - 2048 = (16 * if s % 2 = 0 then (↑w + 8) / 16 - 128 else -((↑w + 8) / 16 - 128)) + if s < 2 then (↑w + 8) % 16 - 8 else -((↑w + 8) % 16 - 8)) ∧ -↑n ≤ (↑w + 8) % 16 - 8 ∧ (↑w + 8) % 16 - 8 ≤ ↑n -/ split_ifs <;> omega⟩
lemma sum_yx (h : mw u + mw v + 2048 = d) (f : ℕ → ℂ) : ∑ m ∈ mos n with mw m = mw u + mw v, f (yx m) = ∑ i ∈ range (cnt d (n + 1)), f i := by
  refine sum_bij (fun m _ => yx m) (fun m l => ?_) (fun m l u k => yx_inj (by simp_all)) (fun i l => ?_) (by simp) <;> simp at l
  --> m : Mo;  l : deg m ≤ n ∧ mw m = mw u + mw v  ⊢ yx m ∈ range (cnt d (n + 1))
  · rw [mem_range, yx_lt] <;> omega
  --> i : ℕ;  l : i < cnt d (n + 1)  ⊢ ∃ a, ∃ (_ : a ∈ {m ∈ mos n | mw m = mw u + mw v}), yx a = i
  obtain ⟨m, a, b, c⟩ := yx_ex l; /-> m : Mo;  a : mw m + 2048 = ↑d;  b : deg m < n + 1;  c : yx m = i -/ exact ⟨m, by simp; omega, c⟩
lemma pSym_eq : ∀ s < 4, ∀ p < 6, pSym s p < 6 ∧ pOrd (pSym s p) = pOrd p ∧ pSym s (pSym s p) = p ∧ pW (pSym s p) + 2032 = wSym s (pW p + 2032) ∧ pW p ≤ 32 ∧ (pW p + 1) % 16 < 3 := by
  decide +kernel
lemma symOf_lt (o w) : symOf o w < 4 := by rw [symOf.eq]; /-> ⊢ ((if w < 2040 ∧ o ≠ 1 then 1 else 0) + if (w + 8) % 16 < 8 then 2 else 0) < 4 -/ lia

class Basis : Prop where
  [gen : GenFacts] [sym : SymFacts] [sta : StaFacts] [fix : FixFacts] [box : BoxFacts] [wts : WtsFacts] [yl : YlistFacts] [view : ViewFacts]
  [lif : LiftFacts] [pl : PlaneFacts] [tail : TailFacts] [kr : KrFacts] [rad : RadFacts]
attribute [instance] Basis.gen Basis.fix
variable [hB : Basis]
structure IsSt (a) : Prop where
  i : sI a < nMu
  v : sV a < tyDim (muTy (sI a))
  num : sNum (sI a) (sV a) = a
  sec : secLo (sW a) + sX a = a ∧ sX a < secN (sW a)
  ok : tsOk (sT a) = 0
  t : sT a / 40 = muTy (sI a) ∧ sT a % 40 = sV a
  w : 1792 < sW a ∧ sW a < 2304 ∧ (sW a + 3) % 16 < 7
  sym : ∀ s < 4, tsSym s (sT a) = 0
lemma isSt (h : a < nSt) : IsSt a := by
  have ⟨i, v, n, l⟩ := hB.sta.states a h; have ⟨d, s⟩ := hB.sym.types _ (muTy_lt (sI a)); replace s := sT.eq a ▸ s _ v
  --> i : sI a < nMu;  v : sV a < tyDim (muTy (sI a));  n : sNum (sI a) (sV a) = a
  --> l : secLo (sW a) ≤ a ∧ sX a < secN (sW a);  d : tyDim (muTy (sI a)) ≤ 40
  --> s : ∀ s < 4, tsSym s (sT a) = 0
  have t : sT a / 40 = muTy (sI a) ∧ sT a % 40 = sV a := by rw [sT.eq]; /-> ⊢ (40 * muTy (sI a) + sV a) / 40 = muTy (sI a) ∧ (40 * muTy (sI a) + sV a) % 40 = sV a -/ omega
  exact ⟨i, v, n, by have := sX.eq a; omega, by simp [tsOk.iff, t, v], t, by simp only [sW.eq, tsSym.iff.1 (s 0 pos), and_self], s⟩
lemma sec_eq (h : i < secN w) (l : w < 8192 := by omega) : secLo w + i < nSt ∧ sW (secLo w + i) = w ∧ sX (secLo w + i) = i := by simp [sX.eq, hB.sta.secs w l i h]
lemma st_inj (h : a < nSt) (k : b < nSt) (e : sI a = sI b ∧ sT a = sT b) : a = b := by rw [← (isSt h).num, ← (isSt h).t.2, e.1, e.2, (isSt k).t.2, (isSt k).num]
lemma sP_eq (h : a < nSt) (l : s < 4) : sP s a < nSt ∧ sI (sP s a) = sI a ∧ sT (sP s a) = syV s (sT a) ∧ sW (sP s a) = wSym s (sW a) := by
  have A := isSt h; have ⟨b, c, _, d, _⟩ := tsSym.iff.1 (A.sym s l); rw [tsOk.iff, b, A.t.1] at c; have e := sP.eq s a ▸ hB.sta.nums _ A.i _ c.2
  --> A : IsSt a;  b : syV s (sT a) / 40 = sT a / 40
  --> c : muTy (sI a) < nTy ∧ syV s (sT a) % 40 < tyDim (muTy (sI a));  left✝ : syV s (syV s (sT a)) = sT a
  --> d : tsW (syV s (sT a)) = wSym s (tsW (sT a))
  --> right✝ : stN (sT a / 40) (syV s (sT a) % 40) = stN (sT a / 40) (sT a % 40) ∧ syV 3 (syV s (sT a)) = syV s (syV 3 (sT a)) ∧ (syS 4 (syV s (sT a)) + syS 4 (sT a) + syS s (sT a) + syS s (syV 3 (sT a))) % 2 = 0 ∧ (syS 4 (sT a) + syS 4 (syV 3 (sT a)) + tsW (sT a)) % 2 = 0 ∧ 1792 < tsW (sT a) ∧ tsW (sT a) < 2304 ∧ (tsW (sT a) + 3) % 16 < 7
  --> e : sP s a < nSt ∧ sI (sP s a) = sI a ∧ sV (sP s a) = syV s (sT a) % 40
  have : sT (sP s a) = syV s (sT a) := by rw [sT.eq, e.2.1, e.2.2, ← A.t.1]; /-> ⊢ 40 * (sT a / 40) + syV s (sT a) % 40 = syV s (sT a) -/ omega
  simp only [sW.eq, *, and_self]
lemma sP_sP (h : a < nSt) (l : s < 4) : sP s (sP s a) = a ∧ sP 3 (sP s a) = sP s (sP 3 a) ∧
    (sG (sP s a) + sG a + syS s (sT a) + syS s (sT (sP 3 a))) % 2 = 0 ∧ (sG a + sG (sP 3 a) + sW a) % 2 = 0 := by
  have := tsSym.iff.1 ((isSt h).sym s l); refine ⟨st_inj ?_ h ?_, st_inj ?_ ?_ ?_, ?_⟩ <;> simp [sP_eq, h, l, this, sG.eq, sW.eq]; /-> ⊢ (muEta (sI a) + syS 4 (syV s (sT a)) + (muEta (sI a) + syS 4 (sT a)) + syS s (sT a) + syS s (syV 3 (sT a))) % 2 = 0 ∧ (muEta (sI a) + syS 4 (sT a) + (muEta (sI a) + syS 4 (syV 3 (sT a))) + tsW (sT a)) % 2 = 0 -/ omega
lemma sW_bar (h : a < nSt) : sW (sP 3 a) + sW a = 4096 := by have := (isSt h).w; simp [sP_eq, h, wSym.eq]; /-> this : 1792 < sW a ∧ sW a < 2304 ∧ (sW a + 3) % 16 < 7  ⊢ 16 * (256 - (sW a + 8) / 16) + (16 - (sW a + 8) % 16) - 8 + sW a = 4096 -/ omega
lemma Mir.st (s) (h : a < nSt) : Mir s 3 (sW a - 2048) (wSym s (sW a) - 2048) := have := (isSt h).w; .wt s 3
lemma sum_sP {M} [AddCommMonoid M] (l : s < 4) (f : ℕ → M) : ∑ a ∈ range nSt, f a = ∑ a ∈ range nSt, f (sP s a) := sum_invol (by simp +contextual [sP_eq, sP_sP, l]) f
lemma sum_sec {M} [AddCommMonoid M] {f : ℕ → M} (w) (h : ∀ a < nSt, sW a ≠ w → f a = 0) (l : w < 8192 := by omega) :
    ∑ a ∈ range nSt, f a = ∑ i ∈ range (secN w), f (secLo w + i) := by
  rw [← sum_image (g := (secLo w + ·)) (by simp [Set.InjOn])]; symm; apply sum_subset <;> simp [subset_iff]; /-> ⊢ ∀ a < secN w, secLo w + a < nSt -/ exact fun i h => (sec_eq h).1
  --> ⊢ ∀ x < nSt, (∀ x_1 < secN w, ¬secLo w + x_1 = x) → f x = 0
  exact fun a i e => h a i fun k => by subst k; /-> a : ℕ;  i : a < nSt;  h : ∀ a_1 < nSt, sW a_1 ≠ sW a → f a_1 = 0;  l : sW a < 8192;  e : ∀ x < secN (sW a), ¬secLo (sW a) + x = a  ⊢ False -/ exact e _ (isSt i).sec.2 (isSt i).sec.1

def atm (n k a : ℕ) := ∑ e ∈ range (atN (n * nSt + k)), if atSt (n * nSt + k) e = a then sint (atE (200 * (n * nSt + k) + e) % 65536) / 1024 else 0
def amix (n k) (x : ℕ → ℂ) := ∑ a ∈ range nSt, atm n k a * x a
section
variable (hn : n < 2) (hk : k < nSt) {x y : ℕ → ℂ}
include hn hk
lemma atm_zero (a) : atm n k a = 0 ∨ sW a = sW k ∧ min (sI a) 1 = min (sI k) 1 :=
  or_iff_not_imp_right.2 fun h => sum_eq_zero fun e l => if_neg fun c => h ((c : atSt _ e = a) ▸ ((atOk.iff.1 (hB.sta.atoms k hk n hn)).2.2.2.1 e (mem_range.1 l)).2)
lemma amix_list : amix n k x = ∑ e ∈ range (atN (n * nSt + k)), (sint (atE (200 * (n * nSt + k) + e) % 65536) / 1024 : ℝ) * x (atSt (n * nSt + k) e) := by
  simp only [amix, atm, Complex.ofReal_sum, sum_mul]; rw [sum_comm]; inside e l; /-> e : ℕ;  l : e < atN (n * nSt + k)  ⊢ ∑ x_1 ∈ range nSt, ↑(if atSt (n * nSt + k) e = x_1 then … / 1024 else 0) * x x_1 = ↑(sint (atE (200 * (n * nSt + k) + e) % 65536) / 1024) * x (atSt (n * nSt + k) e) -/ simp [apply_ite Complex.ofReal, (atOk.iff.1 (hB.sta.atoms k hk n hn)).2.2.2.1 e l]
lemma atm_den (h : a < nSt) (e : sW a = sW k) : atm n k a = (atDen (n * nSt + k) (2 * sX a) - atDen (n * nSt + k) (2 * sX a + 1)) / 1024 := by
  push_cast [atm, atDen.eq, ← sum_sub_distrib, sum_div, divmod hk, ← e]; congr! 1; simp [Nat.mul_add_div, (isSt h).sec, sint.eq]; only; grind
lemma atP_eq (l : s < 4) : let j := atP s (n * nSt + k); j < nSt ∧ atP s (n * nSt + j) = k ∧ sW j = wSym s (sW k) ∧ min (sI j) 1 = min (sI k) 1 := by
  simp only [atSym.iff.1 ((atOk.iff.1 (hB.sta.atoms k hk n hn)).2.2.2.2 ⟨s, l⟩), and_self]
lemma atm_sym (l : s < 4) (h : a < nSt) : Sg (atS s (n * nSt + k) + syS s (sT a)) (atm n (atP s (n * nSt + k)) (sP s a)) (atm n k a) := by
  have ⟨j, b, c, _, d⟩ := atSym.iff.1 ((atOk.iff.1 (hB.sta.atoms k hk n hn)).2.2.2.2 ⟨s, l⟩); have f := sP_eq h l; dsimp only at j b c d; by_cases e : sW a = sW k
  --> j : atP s (n * nSt + k) < nSt;  b : atP s (n * nSt + atP s (n * nSt + k)) = k
  --> c : sW (atP s (n * nSt + k)) = wSym s (sW k)
  --> left✝ : min (sI (atP (↑⟨s, l⟩) (n * nSt + k))) 1 = min (sI k) 1
  --> d : ∀ x < secN (sW k), ∀ u < 2, atDen (n * nSt + atP s (n * nSt + k)) (2 * sX (sP s (secLo (sW k) + x)) + (u + atS s (n * nSt + k) + syS s (sT (secLo (sW k) + x))) % 2) = atDen (n * nSt + k) (2 * x + u)
  --> f : sP s a < nSt ∧ sI (sP s a) = sI a ∧ sT (sP s a) = syV s (sT a) ∧ sW (sP s a) = wSym s (sW a)
  --> e : sW a = sW k
  · specialize d _ (e ▸ (isSt h).sec.2); rw [← e, (isSt h).sec.1] at d
    --> d : ∀ u < 2, atDen (n * nSt + atP s (n * nSt + k)) (2 * sX (sP s a) + (u + atS s (n * nSt + k) + syS s (sT a)) % 2) = atDen (n * nSt + k) (2 * sX a + u)
    rw [atm_den hn hk h e, atm_den hn j f.1 (by simp only [*]), ← d 1 one_lt_two, ← add_zero (2 * sX a), ← d 0 pos]; simp only [add_assoc]
    --> ⊢ Sg … ↑((↑(atDen (n * nSt + atP s (n * nSt + k)) (2 * sX (sP s a))) - ↑(atDen (n * nSt + atP s (n * nSt + k)) (2 * sX (sP s a) + 1))) / 1024) ↑((↑(atDen (n * nSt + atP s (n * nSt + k)) (2 * sX (sP s a) + (0 + (atS s (n * nSt + k) + syS s (sT a))) % 2)) - ↑(atDen (n * nSt + atP s (n * nSt + k)) (2 * sX (sP s a) + (1 + (atS s (n * nSt + k) + syS s (sT a))) % 2))) / 1024)
    generalize atS .. + syS .. = t; only; obtain e | e := t.mod_two_eq_zero_or_one <;> simp [Sg, Nat.add_mod, sgn_eq t (t % 2), e]; /-> t : ℕ;  e : t % 2 = 1  ⊢ … / 1024 = -((↑(atDen (n * nSt + atP s (n * nSt + k)) (2 * sX (sP s a) + 1)) - ↑(atDen (n * nSt + atP s (n * nSt + k)) (2 * sX (sP s a)))) / 1024) -/ ring
  --> j : atP s (n * nSt + k) < nSt;  b : atP s (n * nSt + atP s (n * nSt + k)) = k
  --> c : sW (atP s (n * nSt + k)) = wSym s (sW k)
  --> left✝ : min (sI (atP (↑⟨s, l⟩) (n * nSt + k))) 1 = min (sI k) 1
  --> d : ∀ x < secN (sW k), ∀ u < 2, atDen (n * nSt + atP s (n * nSt + k)) (2 * sX (sP s (secLo (sW k) + x)) + (u + atS s (n * nSt + k) + syS s (sT (secLo (sW k) + x))) % 2) = atDen (n * nSt + k) (2 * x + u)
  --> f : sP s a < nSt ∧ sI (sP s a) = sI a ∧ sT (sP s a) = syV s (sT a) ∧ sW (sP s a) = wSym s (sW a)
  --> e : ¬sW a = sW k
  rw [(atm_zero hn hk a).resolve_right (by simp [e]), (atm_zero hn j _).resolve_right fun g => e ?_]; /-> ⊢ Sg (atS s (n * nSt + k) + syS s (sT a)) ↑0 ↑0 -/ simp
  --> g : sW (sP s a) = sW (atP s (n * nSt + k)) ∧ min (sI (sP s a)) 1 = min (sI (atP s (n * nSt + k))) 1
  --> ⊢ sW a = sW k
  rw [← (sP_sP h l).1, (sP_eq f.1 l).2.2.2, g.1, ← (atP_eq hn j l).2.2.1, b]
lemma amix_congr (h : ∀ a < nSt, sW a = sW k → x a = y a) : amix n k x = amix n k y := by
  inside a l; obtain e | e := atm_zero hn hk a; simp [e]; /-> a : ℕ;  l : a < nSt;  e : sW a = sW k ∧ min (sI a) 1 = min (sI k) 1  ⊢ ↑(atm n k a) * x a = ↑(atm n k a) * y a -/ rw [h a l e.1]
omit hB hn hk in
lemma amix_mul : amix n k (fun a => z * x a) = z * amix n k x := by simp [amix, mul_sum, mul_left_comm]
lemma Sg.amix (h : ∀ a < nSt, sW a = sW k → Sg c (x a) (y a)) : Sg c (amix n k x) (amix n k y) := (amix_congr hn hk h).trans amix_mul
lemma Sg.sym (l : s < 4) (h : ∀ a < nSt, Sg (c + syS s (sT a)) (x (sP s a)) (y a)) : Sg (c + atS s (n * nSt + k)) (RW.amix n (atP s (n * nSt + k)) x) (RW.amix n k y) := by
  rw [RW.amix, sum_sP l]; /-> ⊢ Sg (c + atS s (n * nSt + k)) (∑ a ∈ range nSt, ↑(atm n (atP s (n * nSt + k)) (sP s a)) * x (sP s a)) (RW.amix n k y) -/ exact sum fun a i => have i := mem_range.1 i; ((atm_sym hn hk l i).mul (h a i)).mod
end
lemma atP0 (hk : k < nSt) (l : s < 4) : atP s k < nSt ∧ atP s (atP s k) = k ∧ sW (atP s k) = wSym s (sW k) ∧ min (sI (atP s k)) 1 = min (sI k) 1 := by
  simpa using atP_eq two_pos hk l
lemma Sg.sym0 {x y : ℕ → ℂ} (hk : k < nSt) (l : s < 4) (h : ∀ a < nSt, Sg (c + syS s (sT a)) (x (sP s a)) (y a)) : Sg (c + atS s k) (RW.amix 0 (atP s k) x) (RW.amix 0 k y) := by
  simpa using sym two_pos hk l h

abbrev Bal (p a b m) := mw m + sW a + sW b = pW p + 4080
variable (x : Co (ℕ → ℂ))
/-- An entry, from the coefficients of the slice, with the column index lowered. -/
def G0 (p a b m) := if Bal p a b m then ∑ k ∈ range 2, (nrm m * gMul m.1 m.2.1 m.2.2 k : ℝ) *
  ∑ h ∈ range (nH (pOrd p) (sI a) (sI b)), yReal p (sT a) (sT b) h k * x (pOrd p) (sI a) (sI b) h (deg m) else 0
def G1 (p k b m) := amix 0 k (G0 x p · b m)
def G2 (p k k' m) := amix 0 k' (G1 x p k · m)
def Trp (y : Co (ℕ → ℂ)) := ∀ o < 3, ∀ i < nMu, ∀ j < nMu, ∀ h < nH o i j, ∀ n, Sg (gE o (muTy i) (muTy j) h) (x o j i h n) (y o i j h n)
variable {x} {y : Co (ℕ → ℂ)} (hp : p < 6) (ha : a < nSt) (hb : b < nSt)
include hp ha hb
lemma Bal_sym (l : s < 4) : Bal (pSym s p) (sP s a) (sP s b) (ms s m) ↔ Bal p a b m := by
  have P := pSym_eq s l p hp; have := (((Mir.mw s m).add (.st s ha)).add (.st s hb)).iff (@Mir.wt (pW p + 2032) s 1 (by omega))
  --> P : pSym s p < 6 ∧ pOrd (pSym s p) = pOrd p ∧ pSym s (pSym s p) = p ∧ pW (pSym s p) + 2032 = wSym s (pW p + 2032) ∧ pW p ≤ 32 ∧ (pW p + 1) % 16 < 3
  --> this : 1 + 3 + 3 + 1 < 16 → (mw (ms s m) + (↑(wSym s (sW a)) - 2048) + (↑(wSym s (sW b)) - 2048) = ↑(wSym s (pW p + 2032)) - 2048 ↔ mw m + (↑(sW a) - 2048) + (↑(sW b) - 2048) = ↑(pW p + 2032) - 2048)
  simp only [Bal, sP_eq ha l, sP_eq hb l]; /-> ⊢ mw (ms s m) + ↑(wSym s (sW a)) + ↑(wSym s (sW b)) = ↑(pW (pSym s p)) + 4080 ↔ mw m + ↑(sW a) + ↑(sW b) = ↑(pW p) + 4080 -/ omega
lemma ySym_ok (h : i < nH (pOrd p) (sI a) (sI b)) (l : k < 2) (e : yHas p (sT a) (sT b) i k = 0) : ySym p (sT a) (sT b) i k = 0 := by
  have L {a} (h : a < nSt) : sT a < 40 * nTy := by have := tsOk.iff.1 (isSt h).ok; /-> this : sT a / 40 < nTy ∧ sT a % 40 < tyDim (sT a / 40) -/ omega
  exact ((((hB.sym.gens _ (L ha)).neg_resolve_left (isSt ha).ok _ (L hb)).neg_resolve_left (isSt hb).ok) p hp i (by rwa [yN.eq, (isSt ha).t.1, (isSt hb).t.1]) k l).neg_resolve_left e
lemma G0_sym (l : s < 4) : Sg (zSign s (pW p) + msg s m + syS s (sT b) + syS s (sT a)) (G0 x (pSym s p) (sP s a) (sP s b) (ms s m)) (G0 x p a b m) := by
  have P := pSym_eq s l p hp; have A := (isSt ha).w; have B := (isSt hb).w
  --> P : pSym s p < 6 ∧ pOrd (pSym s p) = pOrd p ∧ pSym s (pSym s p) = p ∧ pW (pSym s p) + 2032 = wSym s (pW p + 2032) ∧ pW p ≤ 32 ∧ (pW p + 1) % 16 < 3
  --> A : 1792 < sW a ∧ sW a < 2304 ∧ (sW a + 3) % 16 < 7
  --> B : 1792 < sW b ∧ sW b < 2304 ∧ (sW b + 3) % 16 < 7
  have F := Bal_sym (m := m) hp ha hb l
  --> F : Bal (pSym s p) (sP s a) (sP s b) (ms s m) ↔ Bal p a b m
  simp only [G0, F]; split; swap; /-> h✝ : ¬Bal p a b m  ⊢ Sg (zSign s (pW p) + msg s m + syS s (sT b) + syS s (sT a)) 0 0 -/ simp
  --> h✝ : Bal p a b m  ⊢ (long)
  rename_i f; replace F := F.2 f
  --> f : Bal p a b m;  F : Bal (pSym s p) (sP s a) (sP s b) (ms s m)  ⊢ (long)
  have e : nrm (ms s m) = nrm m ∧ ∀ k, gMul (ms s m).1 (ms s m).2.1 (ms s m).2.2 k = gMul m.1 m.2.1 m.2.2 k := by
    only; refine ⟨by simp only [nrm, ms]; split <;> simp only [mul_comm], ?_⟩; intro; /-> ⊢ gMul (ms s m).1 (ms s m).2.1 (↑(ms s m).2.2) k✝ = gMul m.1 m.2.1 (↑m.2.2) k✝ -/ arith m
  simp only [e, ms_eq, P, sP_eq ha l, sP_eq hb l]
  --> ⊢ Sg … (∑ x_1 ∈ range 2, ↑(nrm m * ↑(gMul m.1 m.2.1 (↑m.2.2) x_1)) * ∑ x_2 ∈ range (nH (pOrd p)(sI a)(sI b)), ↑(yReal (pSym s p) (syV s (sT a)) (syV s (sT b)) x_2 x_1) * x (pOrd p) (sI a) (sI b) x_2 (deg m)) (∑ k ∈ range 2, ↑(nrm m * ↑(gMul m.1 m.2.1 (↑m.2.2) k)) * ∑ h ∈ range (nH (pOrd p)(sI a)(sI b)), ↑(yReal p (sT a) (sT b) h k) * x (pOrd p) (sI a) (sI b) h (deg m))
  refine .sum fun k c => .ml _ (.sum fun h d => .mr ?_ _)
  --> k : ℕ;  c : k ∈ range 2;  h : ℕ;  d : h ∈ range (nH (pOrd p)(sI a)(sI b))
  --> ⊢ Sg … ↑(yReal (pSym s p) (syV s (sT a)) (syV s (sT b)) h k) ↑(yReal p (sT a) (sT b) h k)
  have D {p a b m} (h : Bal p a b m) (l : sW a + sW b < 5000) : mw m + 2048 = yD p (sT a) (sT b) := by simp only [yD.eq, ← sW.eq]; /-> ⊢ mw m + 2048 = ↑(pW p + 6128 - (sW a + sW b)) -/ omega
  have D' := D F (by have := (isSt (sP_eq ha l).1).w; have := (isSt (sP_eq hb l).1).w; omega); replace D := D f (by omega)
  --> D' : mw (ms s m) + 2048 = ↑(yD (pSym s p) (sT (sP s a)) (sT (sP s b)))
  --> D : mw m + 2048 = ↑(yD p (sT a) (sT b))
  have a' := tsSym.iff.1 ((isSt ha).sym s l); have b' := tsSym.iff.1 ((isSt hb).sym s l); simp only [sP_eq ha l, sP_eq hb l] at D'
  --> D' : mw (ms s m) + 2048 = ↑(yD (pSym s p) (syV s (sT a)) (syV s (sT b)))
  have H : yHas (pSym s p) (syV s (sT a)) (syV s (sT b)) h k = yHas p (sT a) (sT b) h k := by
    simp only [yHas.eq, yFit.eq, wQ_ms D D', P, a', b']
  simp only [yReal.eq, H]; split; swap; /-> h✝ : ¬yHas p (sT a) (sT b) h k = 0  ⊢ Sg (zSign s (pW p) + msg s m + syS s (sT b) + syS s (sT a)) ↑0 ↑0 -/ simp
  --> h✝ : yHas p (sT a) (sT b) h k = 0
  --> ⊢ Sg … ↑(yInt (pSym s p) (syV s (sT a)) (syV s (sT b)) h k / yDen (pSym s p) (syV s (sT a)) (syV s (sT b)) h k) ↑(yInt p (sT a) (sT b) h k / yDen p (sT a) (sT b) h k)
  have := (ySym.iff.1 (ySym_ok hp ha hb (mem_range.1 d) (mem_range.1 c) ‹_›)).2 ⟨s, l⟩
  --> this : yInt (pSym (↑⟨s, l⟩) p) (syV (↑⟨s, l⟩) (sT a)) (syV (↑⟨s, l⟩) (sT b)) h k = pm1 (syS (↑⟨s, l⟩) (sT a) + syS (↑⟨s, l⟩) (sT b) + zSign (↑⟨s, l⟩) (pW p) + zSign (↑⟨s, l⟩) (yD p (sT a) (sT b))) * yInt p (sT a) (sT b) h k
  simp only [this, yDen.eq, stR.eq, P, a', b', show zSign s (yD p (sT a) (sT b)) = msg s m by rw [zSign.eq, msg]; congr 1; only D; arith m, Sg, pm1_eq]; push_cast; ring
lemma G0_tr (T : Trp x y) : Sg (tSign (pW p) (sW a) (sW b)) (G0 x p b a m) (G0 y p a b m) := by
  have o : pOrd p < 3 := by simp; /-> ⊢ p < 9 -/ omega
  simp only [G0, Bal, add_right_comm (mw m) (sW b), (hB.gen.comps _ o _ (muTy_lt (sI a)) _ (muTy_lt (sI b))).1]; split; swap; /-> h✝ : ¬mw m + ↑(sW a) + ↑(sW b) = ↑(pW p) + 4080  ⊢ Sg (tSign (pW p) (sW a) (sW b)) 0 0 -/ simp
  --> h✝ : mw m + ↑(sW a) + ↑(sW b) = ↑(pW p) + 4080
  --> ⊢ Sg (tSign (pW p) (sW a) (sW b)) (∑ x_1 ∈ range 2, ↑(nrm m * ↑(gMul m.1 m.2.1 (↑m.2.2) x_1)) * ∑ x_2 ∈ range (nH (pOrd p)(sI a)(sI b)), ↑(yReal p (sT b) (sT a) x_2 x_1) * x (pOrd p) (sI b) (sI a) x_2 (deg m)) (∑ k ∈ range 2, ↑(nrm m * ↑(gMul m.1 m.2.1 (↑m.2.2) k)) * ∑ h ∈ range (nH (pOrd p)(sI a)(sI b)), ↑(yReal p (sT a) (sT b) h k) * y (pOrd p) (sI a) (sI b) h (deg m))
  refine .sum fun k c => .ml _ (.sum fun h d => ?_); rw [mem_range] at c d
  --> k : ℕ;  c : k < 2;  h : ℕ;  d : h < nH (pOrd p)(sI a)(sI b)
  --> ⊢ Sg (tSign (pW p) (sW a) (sW b)) (↑(yReal p (sT b) (sT a) h k) * x (pOrd p) (sI b) (sI a) h (deg m)) (↑(yReal p (sT a) (sT b) h k) * y (pOrd p) (sI a) (sI b) h (deg m))
  have ⟨e, _, g, _⟩ := hB.gen.gens _ o _ (muTy_lt _) _ (muTy_lt _) h d; have A := (isSt ha).t; have B := (isSt hb).t
  --> e : lH (pOrd p)(sI b)(sI a)h = lH (pOrd p)(sI a)(sI b)h
  --> left✝ : gE (pOrd p) (muTy (sI b)) (muTy (sI a)) h = gE (pOrd p) (muTy (sI a)) (muTy (sI b)) h
  --> g : gG (pOrd p) (muTy (sI b)) (muTy (sI a)) h = gG (pOrd p) (muTy (sI a)) (muTy (sI b)) h
  --> A : sT a / 40 = muTy (sI a) ∧ sT a % 40 = sV a;  B : sT b / 40 = muTy (sI b) ∧ sT b % 40 = sV b
  have H : yHas p (sT b) (sT a) h k = yHas p (sT a) (sT b) h k := by simp only [yHas.eq, A, B, e, yD.eq, add_comm]
  rw [Sg, T _ o _ (isSt ha).i _ (isSt hb).i h d]; simp only [yReal.eq, H]; split; swap; /-> h✝ : ¬yHas p (sT a) (sT b) h k = 0  ⊢ ↑0 * ((-1) ^ gE (pOrd p) (muTy (sI a)) (muTy (sI b)) h * y (pOrd p) (sI a) (sI b) h (deg m)) = (-1) ^ tSign (pW p) (sW a) (sW b) * (↑0 * y (pOrd p) (sI a) (sI b) h (deg m)) -/ simp
  --> h✝ : yHas p (sT a) (sT b) h k = 0
  --> ⊢ ↑(yInt p (sT b) (sT a) h k / yDen p (sT b) (sT a) h k) * ((-1) ^ gE (pOrd p) (muTy (sI a)) (muTy (sI b)) h * y (pOrd p) (sI a) (sI b) h (deg m)) = (-1) ^ tSign (pW p) (sW a) (sW b) * (↑(yInt p (sT a) (sT b) h k / yDen p (sT a) (sT b) h k) * y (pOrd p) (sI a) (sI b) h (deg m))
  simp only [(ySym.iff.1 (ySym_ok hp ha hb d c ‹_›)).1, yDen.eq, A, B, e, g, pm1_eq, sW.eq]; push_cast; ring_nf; simp
lemma G1_sym (l : s < 4) : Sg (zSign s (pW p) + msg s m + atS s a + syS s (sT b)) (G1 x (pSym s p) (atP s a) (sP s b) (ms s m)) (G1 x p a b m) :=
  (Sg.sym0 ha l fun _ h => G0_sym hp h hb l).mod
lemma G2_sym (l : s < 4) : Sg (zSign s (pW p) + msg s m + atS s a + atS s b) (G2 x (pSym s p) (atP s a) (atP s b) (ms s m)) (G2 x p a b m) :=
  .sym0 hb l fun _ h => G1_sym hp ha h l
lemma G2_tr (T : Trp x y) : Sg (tSign (pW p) (sW a) (sW b)) (G2 x p b a m) (G2 y p a b m) := by
  rw [show G2 x p b a m = amix 0 b fun c => amix 0 a (G0 x p c · m) by simp only [G2, G1, amix, mul_sum]; rw [sum_comm]; /-> ⊢ ∑ y ∈ range nSt, ∑ x_1 ∈ range nSt, ↑(atm 0 a x_1) * (↑(atm 0 b y) * G0 x p y x_1 m) = ∑ x_1 ∈ range nSt, ∑ i ∈ range nSt, ↑(atm 0 b x_1) * (↑(atm 0 a i) * G0 x p x_1 i m) -/ simp only [mul_left_comm]]
  --> ⊢ Sg (tSign (pW p) (sW a) (sW b)) (amix 0 b fun c => amix 0 a fun x_1 => G0 x p c x_1 m) (G2 y p a b m)
  exact .amix two_pos hb fun _ h e => .amix two_pos ha fun _ k f => e ▸ f ▸ G0_tr hp k h T

end
end RW
end
section -- T.Lift
skip_all "AddLECancellable.add_tsub_cancel_left AddLECancellable.add_tsub_cancel_right BooleanRing.mul_add_mul Complex.norm_ofNat Complex.ofReal_ofNat EuclideanDomain.div_self EuclideanDomain.mod_eq_zero EuclideanDomain.mod_self EuclideanDomain.zero_div EuclideanDomain.zero_mod Even.all Even.neg_pow Field.mod_eq Fin.val_eq_zero Finset.filter_const Finset.filter_false Finset.filter_true Finset.range_filter_eq Finset.sum_dite_eq Finset.sum_dite_eq' Finset.sum_dite_irrel Finset.sum_ite_eq Finset.sum_ite_eq' Finset.sum_ite_irrel Finset.sum_ite_mem Finset.sum_neg_distrib Finset.sum_pi_single FunLik … (10743 more characters)


/-! The words of the planes are close to the entries of the letters. -/
namespace RW
noncomputable section
setup
open Numerics
open scoped Nat
variable {a b c d h i j k l n o p s t w y lo hi E : ℕ} {m : Mo} {r r' : ℝ} {A B : ℕ → ℕ}

def scl (l n : ℕ) := if n / 2 < hReg l then zFac (hZs l) (n % 2) (n / 2) else (n / 2)! / zTail (hZs l) ^ (n / 2)
def Stored (l o i j h k) (z : ℂ) := let x := hTerm l o i j k; let c := hCls l x; let w := hRd l (hAdr l o i j k x + h)
  ‖z - (unit c * sw w : ℝ)‖ ≤ rad c + unit c ∧ (hKind c ≠ 0 → w ≤ 2 ^ 60)
structure Cof (l o i j h n) (z : ℂ) : Prop where
  zero : z ≠ 0 → gL o (muTy i) (muTy j) h ≤ n ∧ (n + gL o (muTy i) (muTy j) h) % 2 = 0 ∧ (l % 4 = 3 ∨ n / 2 < hReg l ∨ l < 5 ∧ n = 0)
  word : (l = 3 → i ≤ j) → l % 4 = 3 ∨ n / 2 < hReg l → (n + gL o (muTy i) (muTy j) h) % 2 = 0 →
    Stored l o i j h (min (n / 2) 256) ((scl l n / gNorm o (muTy i) (muTy j) h ^ hNm l : ℝ) * z)
  ker : n = 0 → l < 3 → ‖z - kerX l o i j h‖ ≤ 1e-32
  res : l = 4 → ‖z‖ ≤ kSlack o (band i) (band j)
/-- The coefficients of the slices of the letters. -/
class Cfs where
  x : ℕ → Co (ℕ → ℂ)
  near : ∀ {l o i j h} n, 0 < l ∧ l < 9 ∧ o < 3 ∧ i < nMu ∧ j < nMu ∧ h < nH o i j → Cof l o i j h n (x l o i j h n)
  tr : Trp (x 3) (x 3)
notation "𝔵" => Cfs.x

lemma _root_.Numerics.rSig_pos : 0 < rSig := rSig.eq ▸ nPw_pos _
lemma _root_.Numerics.gNorm_pos (o t r h) : 0 < gNorm o t r h := by simp [gNorm.eq]
lemma rSt_eq : rSt l s a = Ee (lSt l s a) := by simp [rSt.eq, nPw_eq]
lemma _root_.Numerics.rSt_pos (l s a) : 0 < rSt l s a ∧ 1 ≤ rSt l s a := rSt_eq ▸ ⟨Ee_pos _, Ee_zero ▸ Ee_le⟩
lemma unit_nn (c) : 0 ≤ unit c ∧ 0 ≤ rad c := by simp only [unit.eq, rad.eq, twoR.eq]; /-> ⊢ (0 ≤ if hKind c = 0 then 0 else 2 ^ hU c / 2 ^ 1024) ∧ 0 ≤ if hR c = 0 then 0 else ↑(4 + hR c % 4) * (2 ^ (hR c / 4) / 2 ^ 1024) -/ exact ⟨pos, pos⟩
/-- Compares products of powers of two. -/
macro "logs" : tactic => `(tactic| (
  simp only [two.eq, twoR.eq, Nat.cast_pow, Nat.cast_ofNat, Ee_two, nPw_eq, rSt_eq, Ee_pow, ← Ee_add, ← Ee_sub]
  (first | refine Ee_lt.monotone ?_ | refine congrArg Ee ?_); omega))
lemma norm_lin {ι} {s : Finset ι} {f : ι → ℝ} {g e : ι → ℝ} {z : ι → ℂ} (h : ∀ i ∈ s, f i ≠ 0 → ‖z i - g i‖ ≤ e i) :
    ‖∑ i ∈ s, f i * z i - (∑ i ∈ s, f i * g i : ℝ)‖ ≤ ∑ i ∈ s, |f i| * e i := by
  push_cast [← sum_sub_distrib, ← mul_sub]; refine norm_sum_le_of_le _ fun i l => ?_; by_cases e : f i = 0; simp [e]; grw [← h i l e]; /-> h : ∀ i ∈ s, f i ≠ 0 → ‖z i - ↑(g i)‖ ≤ e✝ i;  i : ι;  l : i ∈ s;  e : ¬f i = 0  ⊢ ‖↑(f i) * (z i - ↑(g i))‖ ≤ |f i| * ‖z i - ↑(g i)‖ -/ simp
lemma near_trans {z : ℂ} {x y : ℝ} (h : ‖z - x‖ ≤ r) (c) (k : |y| ≤ r') {u} (e : c * y = u - x) (p : 0 ≤ c := by positivity) : ‖z - u‖ ≤ r + c * r' := by
  grw [← h, ← k, ← abs_of_nonneg p, ← abs_mul, e, abs_sub_comm, norm_sub_le_norm_sub_add_norm_sub z x]; /-> ⊢ ‖z - ↑x‖ + ‖↑x - ↑u‖ ≤ ‖z - ↑x‖ + |x - u| -/ norm_cast

variable [hB : Basis]
lemma z_pos (l) : 0 < zOm (hZs l) ∧ 0 < zTail (hZs l) := have ⟨a, b, _⟩ := hB.rad.signs (hZs l) (by rw [hZs.eq]; lia); ⟨a, (abs_nonneg _).trans_lt b⟩
lemma _root_.Numerics.zFac_pos (l p k) : 0 < zFac (hZs l) p k := by have := z_pos l; rw [zFac.eq]; /-> this : 0 < zOm (hZs l) ∧ 0 < zTail (hZs l)  ⊢ 0 < ↑k ! * zOm (hZs l) ^ k * √(zOm (hZs l) * ↑(k + 1)) ^ p -/ positivity
lemma _root_.Numerics.gBase_nonneg (l u) : 0 ≤ gBase l u := by simp only [gBase.eq]; /-> ⊢ 0 ≤ if uN u < 2 * kCut l then √(↑(uI u)! * ↑(uJ u)!) * rSig ^ uN u / zFac (hZs l) (uN u % 2) (uN u / 2) else 0 -/ positivity
lemma band_lt (i) : band i < 5 := by grw [band.eq, sum_boole, card_filter_le]; /-> ⊢ ↑(#(range 4)) < 5 -/ simp
lemma hTerm_lt (h : o < 3) : hTerm l o i j k < 1800 := by
  have := band_lt i; have := band_lt j; have : hZone l k < 24 := by grw [hZone.eq, zOf.eq, sum_boole, card_filter_le]; /-> this✝ : band i < 5;  this : band j < 5  ⊢ ↑(#(range 23)) < 24 -/ simp
  rw [hTerm.eq, hIx.eq]; /-> ⊢ (if hSw l (band i) (band j) = 0 then band i + 5 * band j else band j + 5 * band i) + 25 * (o + 3 * hZone l k) < 1800 -/ lia
lemma hNm_lt (l) : hNm l < 2 := by rw [hNm.eq]; /-> ⊢ (if l = 3 ∨ l / 2 = 3 then 1 else 0) < 2 -/ lia
section
variable (hp : p < 6) (ha : tsOk a = 0) (hb : tsOk b = 0) (hk : k < 2)
include hp ha hb hk
lemma ylist {v} (hv : v < 2) : ∑ h ∈ range (yN p a b), |yReal p a b h k * gNorm (pOrd p) (a / 40) (b / 40) h ^ v| ≤ Ee (tsL a + tsL b) ∧
    (hNm l = v → (∀ h < yN p a b, hRd l (t + h) ≤ 2 ^ 60) → Fx (liftDot l t (yLine p a b + k)) (∑ h ∈ range (yN p a b), yNorm p a b h k v * (sw (hRd l (t + h)) / 2 ^ 59)) 250) := by
  have L {a} (h : tsOk a = 0) : a < 40 * nTy := by rw [tsOk.iff] at h; /-> h : a / 40 < nTy ∧ a % 40 < tyDim (a / 40) -/ omega
  have ⟨N, F, U, S⟩ := yOk.iff.1 (((hB.yl.lists _ (L ha)).neg_resolve_left ha _ (L hb)).neg_resolve_left hb p hp k hk)
  --> N : ylPos (yLine p a b + k + 1) - ylPos (yLine p a b + k) ≤ 50
  --> F : ∀ e < ylPos (yLine p a b + k + 1) - ylPos (yLine p a b + k), yT (3 * (ylPos (yLine p a b + k) + e)) < yN p a b ∧ ∀ v < 2, fixOk (yT (3 * (ylPos (yLine p a b + k) + e) + 1 + v)) (yNorm p a b (yT (3 * (ylPos (yLine p a b + k) + e))) k v) = 0
  --> U : ∀ h < yN p a b, (∑ e ∈ range (ylPos (yLine p a b + k + 1) - ylPos (yLine p a b + k)), if yT (3 * (ylPos (yLine p a b + k) + e)) = h then 1 else 0) = 1 ∨ (yHas p a b h k = 0 → yInt p a b h k = 0)
  --> S : ∀ v < 2, yS (2 * (yLine p a b + k) + v) + (ylPos (yLine p a b + k + 1) - ylPos (yLine p a b + k)) ≤ nDown (tsL a + tsL b + 249856 - 4096 * (tsE a + tsE b))
  generalize yLine p a b + k = i at *; specialize S v hv; have Y := yS.eq (2 * i + v); simp only [show (2 * i + v) / 2 = i ∧ (2 * i + v) % 2 = v by omega] at Y
  --> i : ℕ;  N : ylPos (i + 1) - ylPos i ≤ 50
  --> F : ∀ e < ylPos (i + 1) - ylPos i, yT (3 * (ylPos i + e)) < yN p a b ∧ ∀ v < 2, fixOk (yT (3 * (ylPos i + e) + 1 + v)) (yNorm p a b (yT (3 * (ylPos i + e))) k v) = 0
  --> U : ∀ h < yN p a b, (∑ e ∈ range (ylPos (i + 1) - ylPos i), if yT (3 * (ylPos i + e)) = h then 1 else 0) = 1 ∨ …
  --> S : yS (2 * i + v) + (ylPos (i + 1) - ylPos i) ≤ nDown (tsL a + tsL b + 249856 - 4096 * (tsE a + tsE b))
  --> Y : yS (2 * i + v) = ∑ x ∈ range (ylPos (i + 1) - ylPos i), yT (3 * (ylPos i + x) + 1 + v) / 2
  --> ⊢ … ∧ (hNm l = v → … → Fx (liftDot l t i) … 250)
  simp only [liftDot.eq]; generalize ylPos i = P at *; generalize ylPos (i + 1) - P = n at *
  --> P n : ℕ;  N : n ≤ 50
  --> F : ∀ e < n, yT (3 * (P + e)) < yN p a b ∧ ∀ v < 2, fixOk (yT (3 * (P + e) + 1 + v)) (yNorm p a b (yT (3 * (P + e))) k v) = 0
  --> U : ∀ h < yN p a b, (∑ e ∈ range n, if yT (3 * (P + e)) = h then 1 else 0) = 1 ∨ …
  --> S : yS (2 * i + v) + n ≤ nDown (tsL a + tsL b + 249856 - 4096 * (tsE a + tsE b))
  --> Y : yS (2 * i + v) = ∑ x ∈ range n, yT (3 * (P + x) + 1 + v) / 2
  --> ⊢ … ∧ (hNm l = v → … → Fx (nSgn (2 * ∑ x ∈ range n, nHigh (8 * nTurn (yT (3 * (P + x) + 1 + hNm l)) (hRd l (t + yT (3 * (P + x)))) 576460752303423488) (yT (3 * (P + x) + 1 + hNm l) / 2 * 2)) (yS (2 * i + hNm l))) … 250)
  have E (f : ℕ → ℝ) (z : ∀ h, yReal p a b h k = 0 → f h = 0) : ∑ h ∈ range (yN p a b), f h = ∑ e ∈ range n, f (yT (3 * (P + e))) := by
    rw [← sum_fiberwise_of_maps_to' (s := range n) fun e l => mem_range.2 (F e (mem_range.1 l)).1]; inside h l
    --> h : ℕ;  l : h < yN p a b  ⊢ f h = ∑ i ∈ range n with yT (3 * (P + i)) = h, f h
    obtain e | e := U h l; rw [sum_const, card_filter, e, one_smul]; rw [z h]; simp; /-> e : yHas p a b h k = 0 → yInt p a b h k = 0  ⊢ yReal p a b h k = 0 -/ simp +contextual [yReal.eq, e]
  have G (e l) := (fixOk.iff.1 ((F e l).2 v hv)).2
  --> G : ∀ e < n, |sint (yT (3 * (P + e) + 1 + v)) - yNorm p a b (yT (3 * (P + e))) k v * 2305843009213693952| ≤ 1
  have M : ∑ h ∈ range (yN p a b), |yNorm p a b h k v| ≤ Ee (tsL a + tsL b) / 2 ^ (tsE a + tsE b) := by
    refine le_trans (b := (yS (2 * i + v) + n : ℕ) / (2 : ℝ) ^ 61) ?_ (by grw [S, (nDown_le _).1]; have := tsE.eq a; have := tsE.eq b; /-> this✝ : tsE a = (tsL a + 4095) / 4096;  this : tsE b = (tsL b + 4095) / 4096  ⊢ Ee ↑(tsL a + tsL b + 249856 - 4096 * (tsE a + tsE b)) / 2 ^ 61 ≤ … -/ logs)
    --> ⊢ ∑ h ∈ range (yN p a b), |yNorm p a b h k v| ≤ ↑(yS (2 * i + v) + n) / 2 ^ 61
    rw [E _ (by simp +contextual [yNorm.eq]), Y]; nth_rw 3 [← card_range n]; rw [card_eq_sum_ones, ← sum_add_distrib]; push_cast [sum_div, ← abs_sint]
    --> ⊢ ∑ e ∈ range n, |yNorm p a b (yT (3 * (P + e))) k v| ≤ ∑ i ∈ range n, (|sint (yT (3 * (P + i) + 1 + v))| + 1) / 2 ^ 61
    refine range_le fun e l => ?_; specialize G e l; only G; /-> e : ℕ;  G : |sint (yT (3 * (P + e) + 1 + v)) - yNorm p a b (yT (3 * (P + e))) k v * 2305843009213693952| ≤ 1  ⊢ |yNorm p a b (yT (3 * (P + e))) k v| ≤ (|sint (yT (3 * (P + e) + 1 + v))| + 1) / 2 ^ 61 -/ grind
  refine ⟨by simpa [yNorm.eq, abs_div, ← sum_div, div_le_div_iff_of_pos_right] using M, ?_⟩; rintro rfl R
  --> hv : hNm l < 2;  S : yS (2 * i + hNm l) + n ≤ nDown (tsL a + tsL b + 249856 - 4096 * (tsE a + tsE b))
  --> Y : yS (2 * i + hNm l) = ∑ x ∈ range n, yT (3 * (P + x) + 1 + hNm l) / 2
  --> G : ∀ e < n, |sint (yT (3 * (P + e) + 1 + hNm l)) - yNorm p a b (yT (3 * (P + e))) k (hNm l) * 2305843009213693952| ≤ 1
  --> M : ∑ h ∈ range (yN p a b), |yNorm p a b h k (hNm l)| ≤ Ee (↑(tsL a) + ↑(tsL b)) / 2 ^ (tsE a + tsE b)
  --> R : ∀ h < yN p a b, hRd l (t + h) ≤ 2 ^ 60
  --> ⊢ Fx … (∑ h ∈ range (yN p a b), yNorm p a b h k (hNm l) * (sw (hRd l (t + h)) / 2 ^ 59)) 250
  have W (h) (k : h < yN p a b) : |sw (hRd l (t + h)) / 2 ^ 59| ≤ 1 := by specialize R h k; have := (hRd l (t + h)).cast_nonneg (α := ℝ); only R this; rify at R; /-> k : ℕ;  this : 0 ≤ ↑(hRd l (t + h));  R : ↑(hRd l (t + h)) ≤ 2 ^ 60 -/ grind [sw]
  constructor
  --> ⊢ |∑ h ∈ range (yN p a b), yNorm p a b h k (hNm l) * (sw (hRd l (t + h)) / 2 ^ 59)| ≤ 1 + 250 / 10 ^ 4
  · grw [abs_sum_le_sum_abs, range_le fun h k => (abs_mul ..).trans_le (mul_le_of_le_one_right pos (W h k)), M, div_le_one_of_le₀ _ pos]; norm_num; simp only [tsE.eq]; /-> ⊢ Ee (↑(tsL a) + ↑(tsL b)) ≤ 2 ^ ((tsL a + 4095) / 4096 + (tsL b + 4095) / 4096) -/ logs
  --> ⊢ |sint … - … * 2 ^ 61| ≤ 250
  rw [E _ (by simp +contextual [yNorm.eq]), nSgn_eq, Y]; push_cast [mul_sum, sum_mul, ← sum_sub_distrib]
  --> ⊢ |∑ x ∈ range n, (2 * ↑(nHigh … …) - ↑(yT (3 * (P + x) + 1 + hNm l) / 2) - yNorm p a b (yT (3 * (P + x))) k (hNm l) * (sw (hRd l (t + yT (3 * (P + x)))) / 2 ^ 59) * 2 ^ 61)| ≤ 250
  refine (abs_sum_le (r := 5) fun e k => ?_).trans (by grw [N]; norm_num); have f := (F e k).1; specialize R _ f; replace G := mul_le_one₀ (G e k) pos (W _ f)
  --> hk : k✝ < 2
  --> F : ∀ e < n, yT (3 * (P + e)) < yN p a b ∧ ∀ v < 2, fixOk (yT (3 * (P + e) + 1 + v)) (yNorm p a b (yT (3 * (P + e))) k✝ v) = 0
  --> U : ∀ h < yN p a b, … ∨ (yHas p a b h k✝ = 0 → yInt p a b h k✝ = 0)
  --> E : ∀ (f : ℕ → ℝ), (∀ (h : ℕ), yReal p a b h k✝ = 0 → f h = 0) → …
  --> M : ∑ h ∈ range (yN p a b), |yNorm p a b h k✝ (hNm l)| ≤ Ee (↑(tsL a) + ↑(tsL b)) / 2 ^ (tsE a + tsE b)
  --> e : ℕ;  R : hRd l (t + yT (3 * (P + e))) ≤ 2 ^ 60;  k : e < n;  f : yT (3 * (P + e)) < yN p a b
  --> G : |sint (yT (3 * (P + e) + 1 + hNm l)) - yNorm p a b (yT (3 * (P + e))) k✝ (hNm l) * 2305843009213693952| * |sw (hRd l (t + yT (3 * (P + e)))) / 2 ^ 59| ≤ 1
  --> ⊢ |2 * ↑(nHigh (8 * nTurn (yT (3 * (P + e) + 1 + hNm l)) (hRd l (t + yT (3 * (P + e)))) 576460752303423488) (yT (3 * (P + e) + 1 + hNm l) / 2 * 2)) - ↑(yT (3 * (P + e) + 1 + hNm l) / 2) - yNorm p a b (yT (3 * (P + e))) k✝ (hNm l) * (sw (hRd l (t + yT (3 * (P + e)))) / 2 ^ 59) * 2 ^ 61| ≤ 5
  only R G; generalize hRd .. = w, yT (_ + hNm l) = t at *; rw [← abs_mul] at G
  --> k w : ℕ;  R : w ≤ 2 ^ 60
  --> G : |(sint t - yNorm p a b (yT (3 * (P + e))) k (hNm l) * 2305843009213693952) * (sw w / 2 ^ 59)| ≤ 1
  --> ⊢ |2 * ↑(nHigh (8 * nTurn t w 576460752303423488) (t / 2 * 2)) - ↑(t / 2) - yNorm p a b (yT (3 * (P + e))) k (hNm l) * (sw w / 2 ^ 59) * 2 ^ 61| ≤ 5
  have a := @nTurn_eq t w (2 ^ 59) R; have b := nHigh_le (8 * nTurn t w (2 ^ 59)) (t / 2 * 2); generalize t / 2 = u at *; rify at b; norm_num1 at *
  --> u : ℕ;  R : w ≤ 1152921504606846976
  --> G : |(sint t - yNorm p a✝ b✝ (yT (3 * (P + e))) k (hNm l) * 2305843009213693952) * (sw w / 576460752303423488)| ≤ 1
  --> a : ↑u * ↑(nTurn t w 576460752303423488) = sint t * (↑w - 576460752303423488) + ↑u * 576460752303423488
  --> b : 18446744073709551616 * ↑(nHigh (8 * nTurn t w 576460752303423488) (u * 2)) ≤ 8 * ↑(nTurn t w 576460752303423488) * (↑u * 2) ∧ 8 * ↑(nTurn t w 576460752303423488) * (↑u * 2) ≤ 18446744073709551616 * ↑(nHigh (8 * nTurn t w 576460752303423488) (u * 2)) + 36893488147419103232
  --> ⊢ |2 * ↑(nHigh (8 * nTurn t w 576460752303423488) (u * 2)) - ↑u - yNorm p a✝ b✝ (yT (3 * (P + e))) k (hNm l) * (sw w / 576460752303423488) * 2305843009213693952| ≤ 5
  rw [abs_le, sw] at *; /-> G : -1 ≤ … * ((↑w - 2 ^ 59) / 576460752303423488) ∧ (sint t - yNorm p a✝ b✝ (yT (3 * (P + e))) k (hNm l) * 2305843009213693952) * ((↑w - 2 ^ 59) / 576460752303423488) ≤ 1  ⊢ -5 ≤ … - … * ((↑w - 2 ^ 59) / 576460752303423488) * 2305843009213693952 ∧ 2 * ↑(nHigh (8 * nTurn t w 576460752303423488) (u * 2)) - ↑u - yNorm p a✝ b✝ (yT (3 * (P + e))) k (hNm l) * ((↑w - 2 ^ 59) / 576460752303423488) * 2305843009213693952 ≤ 5 -/ constructor <;> linarith
end

variable [hC : Cfs]
def Apx (z : ℂ) (w : ℝ) (E : ℕ) (r) := ‖z - (w * nPw (4096 * E) : ℝ)‖ ≤ r
def eps (l o m) := Ee (gLog l (mc m) + lKeep l o (deg m / 2) - 2 ^ 21)
lemma kCut_pos (h : n < 2 * kCut l) : n / 2 < hReg l ∧ n / 2 < kCut l ∧ n < 128 ∧ 0 < l := by
  have := kCut.eq l; have : hReg 0 = 0 := by simp [hReg.eq]
  cases l <;> omega
section
variable (hl : l < 9) (ha : a < nSt) (hb : b < nSt) (hm : deg m < 2 * kCut l)
include hl ha hb hm
set_option maxHeartbeats 200000 in
lemma liftSum_ok (hp : p < 6) (f : Bal p a b m) (e : l = 3 → sI a ≤ sI b) (z : 0 < liftSum l p a b (mc m) s E) :
    Apx ((-1) ^ s * (rSig ^ deg m * G0 (𝔵 l) p a b m)) (liftSum l p a b (mc m) s E - 2 ^ 48) E (rSt l 0 a * (rSt l 1 b * eps l (pOrd p) m) + nPw (4096 * E)) := by
  have A := isSt ha; have B := isSt hb; have ⟨K, K', D, L⟩ := kCut_pos hm; have U := mc_eq D; have o : pOrd p < 3 := by simp; /-> A : IsSt a;  B : IsSt b;  K : deg m / 2 < hReg l;  K' : deg m / 2 < kCut l;  D : deg m < 128;  L : 0 < l;  U : uI (mc m) = m.1 ∧ uJ (mc m) = m.2.1 ∧ mc m % 4 = ↑m.2.2 ∧ uN (mc m) = deg m ∧ mc m < 65536  ⊢ p < 9 -/ omega
  --> A : IsSt a;  B : IsSt b;  K : deg m / 2 < hReg l;  K' : deg m / 2 < kCut l;  D : deg m < 128
  --> L : 0 < l
  --> U : uI (mc m) = m.1 ∧ uJ (mc m) = m.2.1 ∧ mc m % 4 = ↑m.2.2 ∧ uN (mc m) = deg m ∧ mc m < 65536
  have N (h) (i : h < nH (pOrd p) (sI a) (sI b)) (n) := (hC.near n ⟨L, hl, o, A.i, B.i, i⟩).word e
  --> N : ∀ h < nH (pOrd p)(sI a)(sI b), ∀ (n : ℕ), l % 4 = 3 ∨ n / 2 < hReg l → (n + lH (pOrd p)(sI a)(sI b)h) % 2 = 0 → Stored l (pOrd p) (sI a) (sI b) h (min (n / 2) 256) (↑(scl l n / ↑(gNorm (pOrd p) (muTy (sI a)) (muTy (sI b)) h) ^ hNm l) * 𝔵 l (pOrd p) (sI a) (sI b) h n)
  simp only [liftSum.eq, U] at z ⊢; generalize hx : hTerm .. = x at z ⊢; generalize hc : hCls .. = c, hP : hAdr .. = P at z ⊢; have := unit_nn c
  --> x : ℕ;  hx : hTerm l (pOrd p) (sI a) (sI b) (deg m / 2) = x;  c P : ℕ;  hc : hCls l x = c
  --> hP : hAdr l (pOrd p) (sI a) (sI b) (deg m / 2) x = P
  --> z : 0 < if hKind c = 0 then 281474976710656 else nMov (∑ x ∈ range (1 + ↑m.2.2 / 3), nOff (nMul (liftDot l P (yLine p (sT a) (sT b) + x)) (gTab (131072 * l + 2 * mc m + x)))) ((1 + ↑m.2.2 / 3) * 144115188075855872) 281474976710656 s (hU c + tsE (sT a) + tsE (sT b) + gExp l (mc m)) (1021 + E)
  --> this : 0 ≤ unit c ∧ 0 ≤ rad c
  --> ⊢ Apx … (↑(if hKind c = 0 then 281474976710656 else nMov (∑ x ∈ range (1 + ↑m.2.2 / 3), nOff (nMul (liftDot l P (yLine p (sT a) (sT b) + x)) (gTab (131072 * l + 2 * mc m + x)))) ((1 + ↑m.2.2 / 3) * 144115188075855872) 281474976710656 s (hU c + tsE (sT a) + tsE (sT b) + gExp l (mc m)) (1021 + E)) - 2 ^ 48) E …
  set τ : ℕ → ℕ := fun k => nOff (nMul (liftDot l P (yLine p (sT a) (sT b) + k)) (gTab (131072 * l + 2 * mc m + k)))
  --> ⊢ Apx … (↑(if hKind c = 0 then 281474976710656 else nMov ((range (1 + ↑m.2.2 / 3)).sum τ) … 281474976710656 s … (1021 + E)) - 2 ^ 48) E …
  let S := 2 ^ (tsE (sT a) + tsE (sT b)) * nPw (4096 * gExp l (mc m)); let T := Ee (tsL (sT a) + tsL (sT b)); let g (k) := gBase l (mc m) * gMul m.1 m.2.1 m.2.2 k
  have gS : ∑ k ∈ range (1 + m.2.2 / 3), g k = gSum l (mc m) := by
    simp only [gSum.eq, U, g]; only; /-> ⊢ ∑ x ∈ range (1 + ↑m.2.2 / 3), gBase l (mc m) * ↑(gMul m.1 m.2.1 (↑m.2.2) x) = gBase l (mc m) * ↑(gMul m.1 m.2.1 (↑m.2.2) 0 + gMul m.1 m.2.1 (↑m.2.2) 1) -/ cases m.2.2 using four <;> simp [sum_range_succ, gMul.eq, mul_add]
  have main : ‖rSig ^ deg m * G0 (𝔵 l) p a b m - (∑ k ∈ range (1 + m.2.2 / 3), 8 * S * unit c * (τ k - 2 ^ 57) : ℝ)‖ ≤ ∑ k ∈ range (1 + m.2.2 / 3), (g k * (T * (rad c + unit c)) + 8 * S * unit c * 10) := by
    rw [G0, if_pos f, ← sum_subset (range_mono (a := 1 + m.2.2 / 3) (by omega)) (fun k a b => by rw [mem_range] at a b; rw [gMul.eq, if_pos (by omega), show k = 1 by omega]; simp), mul_sum, Complex.ofReal_sum, ← sum_sub_distrib]
    --> ⊢ ‖∑ x ∈ range (1 + ↑m.2.2 / 3), (↑rSig ^ deg m * (↑(nrm m * ↑(gMul m.1 m.2.1 (↑m.2.2) x)) * ∑ h ∈ range (nH (pOrd p)(sI a)(sI b)), ↑(yReal p (sT a) (sT b) h x) * 𝔵 l (pOrd p) (sI a) (sI b) h (deg m)) - ↑(8 * S * unit c * (↑(τ x) - 2 ^ 57)))‖ ≤ …
    refine norm_sum_le_of_le _ fun k i => ?_; replace i : k < 2 := by simp at i; /-> k : ℕ;  i : k < 1 + ↑m.2.2 / 3 -/ omega
    --> k : ℕ
    --> ⊢ ‖↑rSig ^ deg m * (↑(nrm m * ↑(gMul m.1 m.2.1 (↑m.2.2) k)) * ∑ h ∈ range (nH (pOrd p)(sI a)(sI b)), ↑(yReal p (sT a) (sT b) h k) * …) - ↑(8 * S * unit c * (↑(τ k) - 2 ^ 57))‖ ≤ g k * (T * (rad c + unit c)) + 8 * S * unit c * 10
    have ⟨Y, F⟩ := ylist (l := l) (t := P) hp A.ok B.ok i (hNm_lt l); simp only [yN.eq, yNorm.eq, A.t, B.t, Nat.cast_pow] at Y F
    --> Y : ∑ x ∈ range (nH (pOrd p)(sI a)(sI b)), |yReal p (sT a) (sT b) x k * ↑(gNorm (pOrd p) (muTy (sI a)) (muTy (sI b)) x) ^ hNm l| ≤ Ee (↑(tsL (sT a)) + ↑(tsL (sT b)))
    --> F : True → (∀ h < nH (pOrd p)(sI a)(sI b), hRd l (P + h) ≤ 2 ^ 60) → Fx (liftDot l P (yLine p (sT a) (sT b) + k)) (∑ x ∈ range (nH (pOrd p)(sI a)(sI b)), yReal p (sT a) (sT b) x k * ↑(gNorm (pOrd p) (muTy (sI a)) (muTy (sI b)) x) ^ hNm l / ↑(two (tsE (sT a) + tsE (sT b))) * (sw (hRd l (P + x)) / 2 ^ 59)) 250
    have H := norm_lin (s := range (nH (pOrd p) (sI a) (sI b))) (f := fun h => g k * (yReal p (sT a) (sT b) h k * gNorm (pOrd p) (muTy (sI a)) (muTy (sI b)) h ^ hNm l))
      fun h i y => (N h (mem_range.1 i) _ (.inr K) (by
        --> h : ℕ;  i : h ∈ range (nH (pOrd p)(sI a)(sI b))
        --> y : g k * (yReal p (sT a) (sT b) h k * ↑(gNorm (pOrd p) (muTy (sI a)) (muTy (sI b)) h) ^ hNm l) ≠ 0
        --> ⊢ (deg m + lH (pOrd p)(sI a)(sI b)h) % 2 = 0
        replace y : yHas p (sT a) (sT b) h k = 0 := by contrapose y; /-> y : ¬yHas p (sT a) (sT b) h k = 0  ⊢ g k * (yReal p (sT a) (sT b) h k * ↑(gNorm (pOrd p) (muTy (sI a)) (muTy (sI b)) h) ^ hNm l) = 0 -/ simp [yReal.eq, y]
        simp only [yHas.iff, yFit.iff, A.t, B.t] at y; have d : mw m + 2048 = yD p (sT a) (sT b) := by have := A.w; have := B.w; simp only [yD.eq, ← sW.eq]; /-> y : if wZ (yD p (sT a) (sT b)) = 1 then lH (pOrd p)(sI a)(sI b)h = wQ (yD p (sT a) (sT b)) + 2 ∨ k = 0 ∧ lH (pOrd p)(sI a)(sI b)h = wQ (yD p (sT a) (sT b)) else k = 0 ∧ wZ (yD p (sT a) (sT b)) < 3 ∧ lH (pOrd p)(sI a)(sI b)h = wQ (yD p (sT a) (sT b)) + 1;  this✝ : 1792 < sW a ∧ sW a < 2304 ∧ (sW a + 3) % 16 < 7;  this : 1792 < sW b ∧ sW b < 2304 ∧ (sW b + 3) % 16 < 7  ⊢ mw m + 2048 = ↑(pW p + 6128 - (sW a + sW b)) -/ omega
        --> y : if wZ (yD p (sT a) (sT b)) = 1 then lH (pOrd p)(sI a)(sI b)h = wQ (yD p (sT a) (sT b)) + 2 ∨ k = 0 ∧ lH (pOrd p)(sI a)(sI b)h = wQ (yD p (sT a) (sT b)) else k = 0 ∧ wZ (yD p (sT a) (sT b)) < 3 ∧ lH (pOrd p)(sI a)(sI b)h = wQ (yD p (sT a) (sT b)) + 1
        only y d; split_ifs at y <;> arith m)).1
    simp only [show min (deg m / 2) 256 = deg m / 2 by omega, hx, hc, hP, abs_mul (g k), ← sum_mul, ← mul_sum] at H; grw [Y, abs_of_nonneg pos, mul_assoc] at H
    suffices h : ‖_‖ ≤ _ from le_of_eq_of_le (by
      --> h : ‖∑ h ∈ range (nH (pOrd p)(sI a)(sI b)), ↑(g k * (yReal p (sT a) (sT b) h k * ↑(gNorm (pOrd p) (muTy (sI a)) (muTy (sI b)) h) ^ hNm l)) * (↑(scl l (deg m) / ↑(gNorm (pOrd p) (muTy (sI a)) (muTy (sI b)) h) ^ hNm l) * 𝔵 l (pOrd p) (sI a) (sI b) h (deg m)) - ?m.1237‖ ≤ g k * (T * (rad c + unit c)) + 8 * S * unit c * 10
      --> ⊢ … = ‖∑ h ∈ range (nH (pOrd p)(sI a)(sI b)), ↑(g k * (yReal p (sT a) (sT b) h k * ↑(gNorm (pOrd p) (muTy (sI a)) (muTy (sI b)) h) ^ hNm l)) * (↑(scl l (deg m) / ↑(gNorm (pOrd p) (muTy (sI a)) (muTy (sI b)) h) ^ hNm l) * 𝔵 l (pOrd p) (sI a) (sI b) h (deg m)) - ?m.1237‖
      congr 2; simp only [mul_sum]; inside h i; simp only [g, gBase.eq, U, hm, scl, K, nrm, ↓reduceIte, ← mul_assoc]; congr 1; norm_cast; push_cast; field_simp) (h : ‖∑ h ∈ range (nH (pOrd p) (sI a) (sI b)),
        (g k * (yReal p (sT a) (sT b) h k * gNorm (pOrd p) (muTy (sI a)) (muTy (sI b)) h ^ hNm l) : ℝ) * ((scl l (deg m) / gNorm (pOrd p) (muTy (sI a)) (muTy (sI b)) h ^ hNm l : ℝ) * 𝔵 l (pOrd p) (sI a) (sI b) h (deg m)) - _‖ ≤ _)
    --> ⊢ ‖∑ h ∈ range (nH (pOrd p)(sI a)(sI b)), ↑(g k * (yReal p (sT a) (sT b) h k * ↑(gNorm (pOrd p) (muTy (sI a)) (muTy (sI b)) h) ^ hNm l)) * (↑(scl l (deg m) / ↑(gNorm (pOrd p) (muTy (sI a)) (muTy (sI b)) h) ^ hNm l) * …) - …‖ ≤ …
    by_cases u : hKind c = 0; /-> u : hKind c = 0 -/ simpa only [unit.eq, u, ↓reduceIte, Nat.cast_zero, mul_zero, zero_mul, sum_const_zero, add_zero] using H
    --> u : ¬hKind c = 0
    refine near_trans H _ ((F trivial fun h i => ?_).mul (.of (hB.lif.gTab_ (131072 * l + 2 * mc m + k) (by omega)))).off ?_
    --> h : ℕ;  i : h < nH (pOrd p)(sI a)(sI b)  ⊢ hRd l (P + h) ≤ 2 ^ 60
    · have := (N h i (deg m / 2 * 2 + gL (pOrd p) (muTy (sI a)) (muTy (sI b)) h % 2) (by omega) (by omega)).2
      --> this : hKind (hCls l (hTerm l (pOrd p) (sI a) (sI b) (min ((deg m / 2 * 2 + lH (pOrd p)(sI a)(sI b)h % 2) / 2) 256))) ≠ 0 → hRd l (hAdr l (pOrd p) (sI a) (sI b) (min ((deg m / 2 * 2 + lH (pOrd p)(sI a)(sI b)h % 2) / 2) 256) (hTerm l (pOrd p) (sI a) (sI b) (min ((deg m / 2 * 2 + lH (pOrd p)(sI a)(sI b)h % 2) / 2) 256)) + h) ≤ 2 ^ 60
      rw [show min _ 256 = deg m / 2 by omega, hx, hc, hP] at this; /-> this : hKind c ≠ 0 → hRd l (P + h) ≤ 2 ^ 60 -/ exact this u
    simp only [τ, gTabR.eq]; generalize e : 131072 * l + _ + k = n; simp only [show n / 131072 = l ∧ n / 2 % 65536 = mc m ∧ n % 2 = k by only e U i; omega, U]
    --> n : ℕ;  e : 131072 * l + 2 * mc m + k = n  ⊢ (long)
    rw [mul_sub]; congr 1; simp only [sum_mul, mul_sum, S, g, two.eq]; inside h i; push_cast; /-> h : ℕ;  i : h < nH (pOrd p)(sI a)(sI b)  ⊢ 8 * (2 ^ (tsE (sT a) + tsE (sT b)) * nPw (4096 * gExp l (mc m))) * unit c * (yReal p (sT a) (sT b) h k * … / 2 ^ (tsE (sT a) + tsE (sT b)) * (sw (hRd l (P + h)) / 2 ^ 59) * (gBase l (mc m) * ↑(gMul m.1 m.2.1 (↑m.2.2) k) / nPw (4096 * gExp l (mc m))) * 2 ^ 56) = gBase l (mc m) * ↑(gMul m.1 m.2.1 (↑m.2.2) k) * (yReal p (sT a) (sT b) h k * …) * (unit c * sw (hRd l (P + h))) -/ field
  have nn : 0 < T ∧ 0 ≤ gSum l (mc m) := ⟨Ee_pos _, by rw [← gS]; /-> ⊢ 0 ≤ ∑ k ∈ range (1 + ↑m.2.2 / 3), g k -/ positivity⟩
  have G := Lg.pw (gLogR.eq .. ▸ hB.lif.gLog_ l hl _ U.2.2.2.2)
  --> G : gSum l (mc m) ≼ ↑(gLog l (mc m)) - 2 ^ 20
  have hS : S ≤ 2 ^ 2 * T * (2.5 * gSum l (mc m)) := mul_le_mul (by simp only [T, tsE.eq]; logs) ((hB.lif.scales _ U.2.2.2.2 l hl).resolve_left (by omega)) pos pos
  have R := hB.lif.lRad_ l hl x (hx ▸ hTerm_lt o); rw [lRadR.eq, if_neg (by omega), hc] at R
  --> R : rad c + 1700 * unit c ≤ nPw (lRad l x)
  have Q := (le_most _ B.i).trans (le_most (fun i => (range nMu).sup fun j => lRad l (hTerm l (pOrd p) i j (deg m / 2)) - (lRow l 0 i + lRow l 1 j)) A.i)
  --> Q : lRad l (hTerm l (pOrd p) (sI a) (sI b) (deg m / 2)) - (lRow l 0 (sI a) + lRow l 1 (sI b)) ≤ (range nMu).sup fun i => (range nMu).sup fun j => lRad l (hTerm l (pOrd p) i j (deg m / 2)) - (lRow l 0 i + lRow l 1 j)
  replace main := main.trans (c := rSt l 0 a * (rSt l 1 b * eps l (pOrd p) m)) (by
    --> ⊢ ∑ k ∈ range (1 + ↑m.2.2 / 3), (g k * (T * (rad c + unit c)) + 8 * S * unit c * 10) ≤ …
    refine le_trans ?_ ((G.mul ((Lg.ee (tsL (sT a) + tsL (sT b))).mul (.pw R))).2.trans (by simp only [eps, lKeep.eq, lSt.eq, rSt_eq, K', ↓reduceIte, hx] at Q ⊢; only Q; /-> Q : lRad l x - (lRow l 0 (sI a) + lRow l 1 (sI b)) ≤ …  ⊢ Ee (↑(gLog l (mc m)) - 2 ^ 20 + (↑(tsL (sT a)) + ↑(tsL (sT b)) + (↑(lRad l x) - 2 ^ 20))) ≤ Ee ↑(lRow l 0 (sI a) + tsL (sT a)) * (Ee ↑(lRow l 1 (sI b) + tsL (sT b)) * Ee (↑(gLog l (mc m)) + ↑((range nMu).sup fun i => (range nMu).sup fun j => lRad l (hTerm l (pOrd p) i j (deg m / 2)) - (lRow l 0 i + lRow l 1 j)) - 2 ^ 21)) -/ logs))
    --> ⊢ … ≤ gSum l (mc m) * (Ee (↑(tsL (sT a)) + ↑(tsL (sT b))) * (rad c + 1700 * unit c))
    grw [sum_add_distrib, ← sum_mul, gS, hS, sum_const, card_range, show 1 + m.2.2.1 / 3 ≤ 2 by omega]
    --> ⊢ gSum l (mc m) * (T * (rad c + unit c)) + 2 • (8 * (2 ^ 2 * T * (2.5 * gSum l (mc m))) * unit c * 10) ≤ …
    have : 0 ≤ gSum l (mc m) * T * unit c := pos
    norm_num [T] at this ⊢; /-> this : 0 ≤ gSum l (mc m) * Ee (↑(tsL (sT a)) + ↑(tsL (sT b))) * unit c  ⊢ gSum l (mc m) * (Ee (↑(tsL (sT a)) + ↑(tsL (sT b))) * (rad c + unit c)) + 2 * (8 * (4 * Ee (↑(tsL (sT a)) + ↑(tsL (sT b))) * (5 / 2 * gSum l (mc m))) * unit c * 10) ≤ … -/ linarith)
  --> main : … ≤ rSt l 0 a * (rSt l 1 b * eps l (pOrd p) m)
  rw [← one_mul ‖_‖, show 1 = ‖(-1 : ℂ) ^ s‖ by simp, ← norm_mul, mul_sub, show (-1) ^ s * ((_ : ℝ) : ℂ) = ((-1) ^ s * _ : ℝ) by push_cast -failIfUnchanged only [Complex.ofReal_mul, Complex.ofReal_pow, Complex.ofReal_neg]; rfl] at main
  --> main : ‖(-1) ^ s * (↑rSig ^ deg m * G0 (𝔵 l) p a b m) - ↑((-1) ^ s * ∑ k ∈ range (1 + ↑m.2.2 / 3), 8 * S * unit c * (↑(τ k) - 2 ^ 57))‖ ≤ …
  split_ifs at z ⊢ with u; /-> u : hKind c = 0;  z : 0 < 281474976710656  ⊢ Apx … (↑281474976710656 - 2 ^ 48) E … -/ exact le_add_of_le_of_nonneg (by norm_num [unit.eq, u] at main ⊢; exact main) pos
  --> u : ¬hKind c = 0
  --> z : 0 < nMov ((range (1 + ↑m.2.2 / 3)).sum τ) ((1 + ↑m.2.2 / 3) * 144115188075855872) 281474976710656 s (hU c + tsE (sT a) + tsE (sT b) + gExp l (mc m)) (1021 + E)
  --> ⊢ Apx … (↑(nMov ((range (1 + ↑m.2.2 / 3)).sum τ) … 281474976710656 s … (1021 + E)) - 2 ^ 48) E …
  refine (near_trans main (nPw (4096 * E)) (nMov_le (.inl z)) ?_).trans (by simp)
  have : 2 ^ 3 * S * unit c = 2 ^ (hU c + tsE (sT a) + tsE (sT b) + gExp l (mc m)) / 2 ^ (1021 + E) * nPw (4096 * E) := by simp only [S, unit.eq, u, ↓reduceIte]; only; /-> ⊢ 2 ^ 3 * (2 ^ (tsE (sT a) + tsE (sT b)) * nPw (4096 * gExp l (mc m))) * twoR (hU c) = … -/ logs
  norm_num1 at this; rw [this, ← mul_sum]; simp [τ]; /-> this : 8 * S * unit c = 2 ^ (hU c + tsE (sT a) + tsE (sT b) + gExp l (mc m)) / 2 ^ (1021 + E) * nPw (4096 * E)  ⊢ (long) -/ ring
end

lemma liftAt_ok (hl : l < 9) (ha : a < nSt) (hm : deg m < 2 * kCut l) (f : p < 6 → b < nSt ∧ Bal p a b m) (z : 0 < liftAt l p a b (mc m) s E) :
    Apx ((if p < 6 then (-1 : ℂ) ^ s * rSig ^ deg m else 0) * G0 (𝔵 l) p a b m) (liftAt l p a b (mc m) s E - 2 ^ 48) E (rSt l 0 a * (rSt l 1 b * eps l (pOrd p) m) + nPw (4096 * E)) := by
  simp only [liftAt.eq, show 5 < p ↔ ¬p < 6 by omega, ite_not] at z ⊢; split_ifs at z ⊢ with hp h; rotate_right; norm_num [Apx, eps]; /-> hp : ¬p < 6;  z : 0 < 281474976710656  ⊢ 0 ≤ rSt l 0 a * (rSt l 1 b * Ee (↑(gLog l (mc m)) + ↑(lKeep l (pOrd p) (deg m / 2)) - 2097152)) + nPw (4096 * E) -/ positivity
  --> hp : p < 6;  h : l = 3 ∧ sI b < sI a
  --> z : 0 < liftSum l p b a (mc m) (s + tSign (pW p) (sW a) (sW b)) E
  --> ⊢ Apx ((-1) ^ s * ↑rSig ^ deg m * G0 (𝔵 l) p a b m) (↑(liftSum l p b a (mc m) (s + tSign (pW p) (sW a) (sW b)) E) - 2 ^ 48) E …
  all_goals have ⟨hb, f⟩ := f hp
  --> hb : b < nSt;  f : Bal p a b m
  · obtain ⟨rfl, h⟩ := h; convert liftSum_ok hl hb ha hm hp (by unfold Bal at *; omega) (by omega) z using 1
    --> h : sI b < sI a;  hl : 3 < 9;  hm : deg m < 2 * kCut 3
    --> z : 0 < liftSum 3 p b a (mc m) (s + tSign (pW p) (sW a) (sW b)) E
    --> ⊢ (-1) ^ s * ↑rSig ^ deg m * G0 (𝔵 3) p a b m = (-1) ^ (s + tSign (pW p) (sW a) (sW b)) * (↑rSig ^ deg m * G0 (𝔵 3) p b a m)
    · rw [(G0_tr hp ha hb hC.tr).symm]; /-> ⊢ (-1) ^ s * ↑rSig ^ deg m * ((-1) ^ tSign (pW p) (sW a) (sW b) * G0 (𝔵 3) p b a m) = … -/ ring
    --> h : sI b < sI a;  hl : 3 < 9;  hm : deg m < 2 * kCut 3
    --> z : 0 < liftSum 3 p b a (mc m) (s + tSign (pW p) (sW a) (sW b)) E
    --> ⊢ rSt 3 0 a * (rSt 3 1 b * eps 3 (pOrd p) m) + nPw (4096 * E) = rSt 3 0 b * (rSt 3 1 a * eps 3 (pOrd p) m) + nPw (4096 * E)
    simp only [rSt.eq, lSt.eq, hB.lif.same a ha, hB.lif.same b hb]; /-> ⊢ nPw (1048576 + (lRow 3 1 (sI a) + tsL (sT a))) * (nPw (1048576 + (lRow 3 1 (sI b) + tsL (sT b))) * eps 3 (pOrd p) m) + nPw (4096 * E) = nPw (1048576 + (lRow 3 1 (sI b) + tsL (sT b))) * (nPw (1048576 + (lRow 3 1 (sI a) + tsL (sT a))) * eps 3 (pOrd p) m) + nPw (4096 * E) -/ ring
  --> h : ¬(l = 3 ∧ sI b < sI a);  z : 0 < liftSum l p a b (mc m) s E;  hb : b < nSt;  f : Bal p a b m
  --> ⊢ Apx … (↑(liftSum l p a b (mc m) s E) - 2 ^ 48) E …
  rw [mul_assoc]; /-> ⊢ Apx ((-1) ^ s * (↑rSig ^ deg m * G0 (𝔵 l) p a b m)) … E … -/ exact liftSum_ok hl ha hb hm hp f (by omega) z

def rwOf (h k y) := rwPos (h * nSt + k) + y
def pa (lo h k y t) := plAt h (rwPos (h * nSt + k)) - 4096 * plPos lo + (y * plN h + t)
structure At (lo hi h k y t : ℕ) : Prop where
  pl : lo ≤ h ∧ h < hi ∧ h < nPl ∧ plK h ≤ kCut (plL h)
  st : k < nSt
  ny : y < plNy h k
  col : t < plN h
omit hC
lemma rwOf_eq (hh : h < nPl ∧ plK h ≤ kCut (plL h)) (hk : k < nSt) (hy : y < plNy h k) : let r := rwOf h k y
    rwRec r % 128 = y ∧ rwRec r / 128 % 128 = plNy h k ∧ rwRec r / 16384 % 65536 = k ∧ rwRec r / 1073741824 = h ∧ r < plRow (h + 1) := by
  have e : rwSz (h * nSt + k) = plNy h k := by simp only [rwSz.eq, divmod hk]
  have : plNy h k < 128 := by rw [kCut.eq] at hh; rw [plNy.eq, cnt.eq]; /-> hh : h < nPl ∧ plK h ≤ min (hReg (plL h)) 64  ⊢ (if wSwap (plL h) (sW k) (sW (plCol (plLo h) / 16)) = 0 then if wZ (plD h k) = 1 then 2 * ((2 * plK h + 1 - wQ (plD h k)) / 2) - 1 else if wZ (plD h k) < 3 then (2 * plK h - wQ (plD h k)) / 2 else 0 else 0) < 128 -/ split_ifs <;> omega
  have := hB.pl.few; have := rwRag.le (pair_lt (lt_add_one h) hk)
  --> this✝ : 2 * nSt < 65536;  this : rwPos (h * nSt + k) + rwSz (h * nSt + k) ≤ rwPos ((h + 1) * nSt)
  simp only [rwOf, rwRec.eq, plRow.eq, rwRag.own_pos (pair_lt hh.1 hk) (e ▸ hy), rwRag.succ, divmod hk, e, Nat.add_sub_cancel_left]; /-> ⊢ (((h * 65536 + k) * 128 + plNy h k) * 128 + y) % 128 = y ∧ (((h * 65536 + k) * 128 + plNy h k) * 128 + y) / 128 % 128 = plNy h k ∧ (((h * 65536 + k) * 128 + plNy h k) * 128 + y) / 16384 % 65536 = k ∧ (((h * 65536 + k) * 128 + plNy h k) * 128 + y) / 1073741824 = h ∧ rwPos (h * nSt + k) + y < rwPos ((h + 1) * nSt) -/ omega
omit hB in
lemma pa_eq (l : lo ≤ h) : 4096 * plPos lo + pa lo h k y t = 4096 * plPos h + ((rwOf h k y - plRow h) * plN h + t) ∧ plRow h ≤ rwOf h k y := by
  have := plRag.mono l; have e := plRow.eq h ▸ rwRag.mono (Nat.le_add_right (h * nSt) k); rw [pa, rwOf, plAt.eq, Nat.sub_add_comm e, add_mul]; /-> this : plPos lo ≤ plPos h;  e : plRow h ≤ rwPos (h * nSt + k)  ⊢ 4096 * plPos lo + (4096 * plPos h + (rwPos (h * nSt + k) - plRow h) * plN h - 4096 * plPos lo + (y * plN h + t)) = 4096 * plPos h + ((rwPos (h * nSt + k) - plRow h) * plN h + y * plN h + t) ∧ plRow h ≤ rwPos (h * nSt + k) + y -/ omega
lemma At.eq (A : At lo hi h k y t) : let P := 4096 * plPos lo + pa lo h k y t; (plOwn (P / 4096) = h ∧ plRow h + (P - 4096 * plPos h) / plN h = rwOf h k y ∧
    (P - 4096 * plPos h) % plN h = t ∧ pa lo h k y t < 4096 * plPos hi - 4096 * plPos lo) ∧ type_of% (rwOf_eq A.1.2.2 A.2 A.3) := by
  have R := rwOf_eq A.1.2.2 A.2 A.3; refine ⟨?_, R⟩; replace R := R.2.2.2.2; have ⟨a, b⟩ := @pa_eq h k t y lo A.1.1; have c := plRag.le A.1.2.1
  --> R : rwOf h k y < plRow (h + 1)
  --> a : 4096 * plPos lo + pa lo h k y t = 4096 * plPos h + ((rwOf h k y - plRow h) * plN h + t)
  --> b : plRow h ≤ rwOf h k y;  c : plPos h + plSz h ≤ plPos hi
  --> ⊢ plOwn ((4096 * plPos lo + pa lo h k y t) / 4096) = h ∧ plRow h + (4096 * plPos lo + pa lo h k y t - 4096 * plPos h) / plN h = rwOf h k y ∧ (4096 * plPos lo + pa lo h k y t - 4096 * plPos h) % plN h = t ∧ …
  have d := pair_lt (Nat.sub_lt_sub_right b R) A.4; have e := plSz.eq h; simp only [a, Nat.add_sub_cancel_left, divmod A.4]; generalize _ * plN h + t = q at *
  --> e : plSz h = (plRow (h + 1) - plRow h) * plN h / 4096 + 1;  q : ℕ
  --> a : 4096 * plPos lo + pa lo h k y t = 4096 * plPos h + q;  d : q < (plRow (h + 1) - plRow h) * plN h
  --> ⊢ plOwn ((4096 * plPos h + q) / 4096) = h ∧ plRow h + (rwOf h k y - plRow h) = rwOf h k y ∧ True ∧ …
  exact ⟨by rw [Nat.mul_add_div pos, plRag.own_pos A.1.2.2.1 (by omega)], by omega, trivial, by omega⟩
omit hB in
lemma plNy_eq (e : sW a = sW k) : plD h a = plD h k ∧ plNy h a = plNy h k := by simp only [plNy.eq, plD.eq, e, and_self]
lemma pa_sec (l : lo ≤ h) (hk : k < nSt) : pa lo h k y t = pa lo h (secLo (sW k)) y t + sX k * (plNy h k * plN h) := by
  have ⟨a, b⟩ := (isSt hk).sec; have := (isSt hk).w
  --> a : secLo (sW k) + sX k = k;  b : sX k < secN (sW k)
  --> this : 1792 < sW k ∧ sW k < 2304 ∧ (sW k + 3) % 16 < 7
  have (i) (l : i < secN (sW k)) : rwOf h (secLo (sW k) + i) y = rwOf h (secLo (sW k)) y + i * plNy h k := by
    induction i with | zero => simp | succ i ih
    --> ih : i < secN (sW k) → rwOf h (secLo (sW k) + i) y = rwOf h (secLo (sW k)) y + i * plNy h k
    --> l : i + 1 < secN (sW k)
    --> ⊢ rwOf h (secLo (sW k) + (i + 1)) y = rwOf h (secLo (sW k)) y + (i + 1) * plNy h k
    have ⟨a, b, _⟩ := sec_eq (Nat.lt_of_succ_lt l); specialize ih (by omega); unfold rwOf at *
    --> ih : rwPos (h * nSt + (secLo (sW k) + i)) + y = rwPos (h * nSt + secLo (sW k)) + y + i * plNy h k
    --> a : secLo (sW k) + i < nSt;  b : sW (secLo (sW k) + i) = sW k;  right✝ : sX (secLo (sW k) + i) = i
    --> ⊢ rwPos (h * nSt + (secLo (sW k) + (i + 1))) + y = rwPos (h * nSt + secLo (sW k)) + y + (i + 1) * plNy h k
    rw [← add_assoc _ i, ← add_assoc _ _ 1, rwRag.succ, rwSz.eq]; simp only [divmod a, plNy_eq b]; /-> ⊢ rwPos (h * nSt + (secLo (sW k) + i)) + plNy h k + y = rwPos (h * nSt + secLo (sW k)) + y + (i + 1) * plNy h k -/ linarith
  specialize this _ b; have c := (@pa_eq h k t y lo l).1; have d := @pa_eq h (secLo (sW k)) t y lo l; rw [a] at this; rw [this, Nat.sub_add_comm d.2] at c; /-> this : rwOf h k y = rwOf h (secLo (sW k)) y + sX k * plNy h k;  c : 4096 * plPos lo + pa lo h k y t = 4096 * plPos h + ((rwOf h (secLo (sW k)) y - plRow h + sX k * plNy h k) * plN h + t);  d : 4096 * plPos lo + pa lo h (secLo (sW k)) y t = 4096 * plPos h + ((rwOf h (secLo (sW k)) y - plRow h) * plN h + t) ∧ plRow h ≤ rwOf h (secLo (sW k)) y -/ linarith [d.1]

irreducible_def wmix (X : ℕ → ℕ) (k p d : ℕ) : ℕ :=
  (∑ e ∈ range (atN k), let t := atX (200 * k + e); t % 65536 / 2 * nTurn (t % 65536) (X (p + t / 65536 * d)) 281474976710656) / 1024 + 274877906944 * (32768 - atL1 k)
lemma mix_ok {z : ℕ → ℂ} (hl : l < 9) (hs : s < 2) (hk : k < nSt) (nn : 0 ≤ r ∧ 0 ≤ r')
    (h : ∀ a < nSt, sW a = sW k → A (p + sX a * d) ≤ 2 ^ 49 ∧ Apx (z a) (A (p + sX a * d) - 2 ^ 48) E (rSt l s a * r + r')) :
    Apx (amix 0 k z) (wmix A k p d - 2 ^ 53) E ((nPw (lRho l s k) - 1) * r + 31 * r' + nPw (4096 * E)) := by
  have ⟨_, _, L, I, _⟩ := atOk.iff.1 (hB.sta.atoms k hk 0 pos); rw [amix_list two_pos hk]; simp only [zero_mul, zero_add] at L I ⊢
  --> left✝¹ : atN (0 * nSt + k) ≤ 200;  left✝ : secN (sW k) ≤ 256
  --> right✝ : ∀ (k_1 : Fin 4), atSym (0 * nSt) k ↑k_1 = 0;  L : atL1 k ≤ 31744
  --> I : ∀ e < atN k, atSt k e < nSt ∧ sW (atSt k e) = sW k ∧ min (sI (atSt k e)) 1 = min (sI k) 1
  --> ⊢ Apx (∑ x ∈ range (atN k), ↑(sint (atE (200 * k + x) % 65536) / 1024) * z (atSt k x)) (↑(wmix A k p d) - 2 ^ 53) E …
  replace h (e) (l : e ∈ range _) := have i := I e (mem_range.1 l); h _ i.1 i.2.1
  --> h : ∀ e ∈ range (atN k), A (p + sX (atSt k e) * d) ≤ 2 ^ 49 ∧ Apx (z (atSt k e)) (↑(A (p + sX (atSt k e) * d)) - 2 ^ 48) E (rSt l s (atSt k e) * r + r')
  have X (e) : atX (200 * k + e) / 65536 = sX (atSt k e) ∧ atX (200 * k + e) % 65536 = atE (200 * k + e) % 65536 := by rw [atX.eq, atSt.eq]; /-> ⊢ (65536 * sX (atE (200 * k + e) / 65536) + atE (200 * k + e) % 65536) / 65536 = sX (atE (200 * k + e) / 65536) ∧ (65536 * sX (atE (200 * k + e) / 65536) + atE (200 * k + e) % 65536) % 65536 = atE (200 * k + e) % 65536 -/ omega
  simp only [wmix_def, X]; generalize S : ∑ e ∈ range (atN k), _ * nTurn .. = n
  --> n : ℕ
  --> S : ∑ e ∈ range (atN k), atE (200 * k + e) % 65536 / 2 * nTurn (atE (200 * k + e) % 65536) (A (p + sX (atSt k e) * d)) 281474976710656 = n
  --> ⊢ Apx … (↑(n / 1024 + 274877906944 * (32768 - atL1 k)) - 2 ^ 53) E …
  refine (near_trans (norm_lin fun e l _ => (h e l).2) (nPw (4096 * E)) (y := (n / 1024 : ℕ) - n / 1024) (r' := 1) ?_ ?_).trans ?_
  --> ⊢ |↑(n / 1024) - ↑n / 1024| ≤ 1
  · have := div_near n 1024; only this; /-> this : ↑(n / 1024) ≤ ↑n / ↑1024 ∧ ↑n / ↑1024 < ↑(n / 1024) + 1 -/ grind
  --> ⊢ nPw (4096 * E) * (↑(n / 1024) - ↑n / 1024) = … * nPw (4096 * E) - ∑ i ∈ range (atN k), sint (atE (200 * k + i) % 65536) / 1024 * ((↑(A (p + sX (atSt k i) * d)) - 2 ^ 48) * nPw (4096 * E))
  · replace S := congr(($S : ℝ)); push_cast [L] at S ⊢; rw [sum_congr rfl fun e l => nTurn_eq (h e l).1] at S; generalize n / 1024 = j; rw [← S, Nat.cast_sub (by omega), atL1.eq]; only
    --> j : ℕ
    --> ⊢ nPw (4096 * E) * (↑j - (∑ e ∈ range (atN k), (sint (atE (200 * k + e) % 65536) * (↑(A (p + sX (atSt k e) * d)) - ↑281474976710656) + ↑(atE (200 * k + e) % 65536 / 2) * ↑281474976710656)) / 1024) = (↑j + 274877906944 * (↑32768 - ↑(∑ e ∈ range (atN k), atE (200 * k + e) % 65536 / 2)) - 2 ^ 53) * nPw (4096 * E) - …
    simp only [sum_add_distrib, ← mul_assoc, div_mul_eq_mul_div, ← sum_div, ← sum_mul]; norm_num; ring1
  --> ⊢ ∑ i ∈ range (atN k), |sint (atE (200 * k + i) % 65536) / 1024| * (rSt l s (atSt k i) * r + r') + nPw (4096 * E) * 1 ≤ … + nPw (4096 * E)
  have a := hB.lif.lRho_ l hl s hs k hk; rw [lRhoR.eq] at a; rw [atL1.eq] at L; replace L := (Nat.cast_le (α := ℝ)).2 L; push_cast at L; only a L nn
  --> a : (∑ e ∈ range (atN k), ↑(atE (200 * k + e) % 65536 / 2) * rSt l s (atSt k e)) / 1024 + 1 ≤ nPw (lRho l s k)
  --> L : ∑ x ∈ range (atN k), ↑(atE (200 * k + x) % 65536 / 2) ≤ 31744
  simp only [abs_div, abs_sint, mul_add, sum_add_distrib, ← mul_assoc, div_mul_eq_mul_div, ← sum_div, ← sum_mul]; /-> ⊢ (∑ i ∈ range (atN k), ↑(atE (200 * k + i) % 65536 / 2) * rSt l s (atSt k i)) * r / |1024| + (∑ i ∈ range (atN k), ↑(atE (200 * k + i) % 65536 / 2)) * r' / |1024| + nPw (4096 * E) * 1 ≤ … -/ grw [L, ← a] <;> norm_num <;> linarith

def Rg (lo hi) (A : ℕ → ℕ) := ∀ p < 4096 * plPos hi - 4096 * plPos lo, 0 < A p ∧ A p ≤ 562949953421312
def Lifted (lo hi A) := Rg lo hi A ∧ ∀ ⦃h k y t⦄, At lo hi h k y t → A (pa lo h k y t) = plWord h k y (plLo h + t)
abbrev rmix (A h k p) := wmix A k (p - sX k * (plNy h k * plN h)) (plNy h k * plN h)
def Mixed (lo hi A B) := Lifted lo hi A ∧ Rg lo hi B ∧ ∀ ⦃h k y t⦄, At lo hi h k y t → B (pa lo h k y t) = rmix A h k (pa lo h k y t) - 8725724278030336
lemma Apx.of {z} (h : Apx z (n - 2 ^ 53) E r) (e : w = n - 8725724278030336) (p : 0 < w) (l : r ≤ r') : Apx z (w - 2 ^ 48) E r' := by
  rw [show n = w + 31 * 2 ^ 48 by omega] at h; refine le_of_eq_of_le ?_ (h.trans l); congr 4; push_cast; /-> h : Apx z (↑(w + 31 * 2 ^ 48) - 2 ^ 53) E r  ⊢ ↑w - 2 ^ 48 = ↑w + 8725724278030336 - 2 ^ 53 -/ ring
def colSg (c : ℕ) := if c / 8 % 2 = 0 then 0 else sG (c / 16) + tSign 0 (pW (c % 8)) (sW (c / 16)) + if c % 8 = 3 then 1 else 0
def colSt (c : ℕ) := atBar (c / 8 % 2) (c / 16)
def eps' (l o m) := Ee (eLog l o (mc m) - 2 ^ 21)
lemma oPart_eq : ∀ o < 3, oPart o < 6 ∧ pOrd (oPart o) = o ∧ pW (oPart o) = (if o = 1 then 0 else 16) ∧ ∀ s < 4, sAct o s < 4 ∧ pSym (sAct o s) (oPart o) = oPart o ∧ zSign s (pW (oPart o)) = 0 := by
  decide +kernel
lemma cuts (hl : l < 9) : dCut l 0 ≤ dCut l 1 ∧ dCut l 1 ≤ kCut l ∧ kCut l = min (hReg l) 64 ∧ dCut l 0 ≤ 32 ∧ hReg 8 ≤ dCut 3 0 ∧ dCut 3 0 ≤ 32 ∧ (dCut l 0 = hReg l ∨ (l + 1) / 2 ≠ 3) := by
  have := hB.view.slots l hl; have := hB.view.slots 3 (by omega); have := hB.kr.sizes; have := kCut.eq l; omega

variable [hC : Cfs]
def colV (l c k m) := (if c % 8 < 6 then (-1 : ℂ) ^ colSg c * rSig ^ deg m else 0) * G1 (𝔵 l) (c % 8) k (colSt c) m
lemma Lifted.mix (L : Lifted lo hi A) (T : At lo hi h k (yx m) t) (d : mw m + 2048 = plD h k) (e : plL h = l ∧ plCol (plLo h + t) = c ∧ plE (plLo h + t) = E) (hl : l < 9)
    (f : c % 8 < 6 → colSt c < nSt ∧ Bal (c % 8) k (colSt c) m) (nn : 0 ≤ r ∧ 0 ≤ r') (R : ∀ x, 1 ≤ x → x * (rSt l 1 (colSt c) * eps l (pOrd (c % 8)) m) + nPw (4096 * E) ≤ x * r + r') :
    Apx (colV l c k m) (rmix A h k (pa lo h k (yx m) t) - 2 ^ 53) E ((nPw (lRho l 0 k) - 1) * r + 31 * r' + nPw (4096 * E)) := by
  rw [colV, G1, ← amix_mul]; refine mix_ok hl pos T.2 nn fun a i w => ?_
  --> a : ℕ;  i : a < nSt;  w : sW a = sW k
  --> ⊢ A (pa lo h k (yx m) t - sX k * (plNy h k * plN h) + sX a * (plNy h k * plN h)) ≤ 2 ^ 49 ∧ Apx ((if c % 8 < 6 then (-1) ^ colSg c * ↑rSig ^ deg m else 0) * G0 (𝔵 l) (c % 8) a (colSt c) m) (↑(A (pa lo h k (yx m) t - sX k * (plNy h k * plN h) + sX a * (plNy h k * plN h))) - 2 ^ 48) E (rSt l 0 a * r + r')
  have hm : deg m < 2 * plK h := (yx_lt d).1 (T.3.trans_le (by rw [plNy.eq]; /-> ⊢ (if wSwap (plL h) (sW k) (sW (plCol (plLo h) / 16)) = 0 then cnt (plD h k) (2 * plK h) else 0) ≤ cnt (plD h k) (2 * plK h) -/ split <;> simp))
  have U : At lo hi h a (yx m) t := ⟨T.1, i, (plNy_eq w).2 ▸ T.3, T.4⟩
  rw [pa_sec T.1.1 T.2, Nat.add_sub_cancel, ← w, ← (plNy_eq w).2, ← pa_sec T.1.1 i]; have ⟨p, q⟩ := L.1 _ U.eq.1.2.2.2; refine ⟨q, ?_⟩
  --> p : 0 < A (pa lo h a (yx m) t);  q : A (pa lo h a (yx m) t) ≤ 562949953421312
  --> ⊢ Apx … (↑(A (pa lo h a (yx m) t)) - 2 ^ 48) E (rSt l 0 a * r + r')
  simp only [L.2 U, plWord.eq, e, plNy_eq w, monId_yx d] at p ⊢
  --> p : 0 < liftAt l (c % 8) a (atBar (c / 8 % 2) (c / 16)) (mc m) (if c / 8 % 2 = 0 then 0 else sG (c / 16) + tSign 0 (pW (c % 8)) (sW (c / 16)) + if c % 8 = 3 then 1 else 0) E
  --> ⊢ Apx … (↑(liftAt l (c % 8) a (atBar (c / 8 % 2) (c / 16)) (mc m) (if c / 8 % 2 = 0 then 0 else sG (c / 16) + tSign 0 (pW (c % 8)) (sW (c / 16)) + if c % 8 = 3 then 1 else 0) E) - 2 ^ 48) E (rSt l 0 a * r + r')
  exact le_trans (liftAt_ok hl i (by have := e.1 ▸ T.1; omega) (by rwa [Bal, w]) p) (R _ (rSt_pos ..).2)

lemma Mixed.sec (M : Mixed lo hi A B) (S : secOk h l o (sW b) s = 0) (H : lo ≤ h ∧ h < hi ∧ s < 2) (hl : l < 9) (ho : o < 3) (hk : k < nSt) (hb : b < nSt)
    (f : Bal (oPart o) k (atBar s b) m) (hm : deg m < 2 * dCut l 1) (e : wSwap l (sW k) (sW b) = 0) :
    At lo hi h k (yx m) (sX b) ∧ mw m + 2048 = plD h k ∧ plNy h k = cnt (plD h k) (2 * dCut l 1) ∧ plCol (plLo h + sX b) / 16 = b ∧
    Apx ((-1) ^ (s * (sG b + tSign 0 (pW (oPart o)) (sW b))) * rSig ^ deg m * G1 (𝔵 l) (oPart o) k (atBar s b) m) (B (pa lo h k (yx m) (sX b)) - 2 ^ 48) (vExp l o)
      (rSt l 1 (atBar s b) * (nPw (lRho l 0 k) * eps' l o m)) ∧ nPw (4096 * vExp l o) ≤ nPw (lRho l 0 k) * eps' l o m := by
  have ⟨P, N, C⟩ := secOk.iff.1 S; rw [plOk.iff] at P; have ⟨x, X⟩ := (isSt hb).sec; have W := (isSt hb).w; have K := cuts hl; have ⟨O, O', Q, _⟩ := oPart_eq o ho
  --> P : h < nPl ∧ plL h = l ∧ plW h = wRest (oPart o) (wSym (3 * s) (sW b)) ∧ plK h = dCut l 1
  --> N : plN h = secN (sW b)
  --> C : ∀ x < secN (sW b), plCol (plLo h + x) = 16 * (secLo (sW b) + x) + 8 * s + oPart o ∧ plE (plLo h + x) = vExp l o
  --> x : secLo (sW b) + sX b = b;  X : sX b < secN (sW b)
  --> W : 1792 < sW b ∧ sW b < 2304 ∧ (sW b + 3) % 16 < 7
  --> K : dCut l 0 ≤ dCut l 1 ∧ dCut l 1 ≤ kCut l ∧ kCut l = min (hReg l) 64 ∧ dCut l 0 ≤ 32 ∧ hReg 8 ≤ dCut 3 0 ∧ dCut 3 0 ≤ 32 ∧ (dCut l 0 = hReg l ∨ (l + 1) / 2 ≠ 3)
  --> O : oPart o < 6;  O' : pOrd (oPart o) = o;  Q : pW (oPart o) = if o = 1 then 0 else 16
  --> right✝ : ∀ s < 4, sAct o s < 4 ∧ pSym (sAct o s) (oPart o) = oPart o ∧ zSign s (pW (oPart o)) = 0
  have J : atBar s b < nSt ∧ sW (atBar s b) = wSym (3 * s) (sW b) := by
    obtain rfl | rfl : s = 0 ∨ s = 1 := (by omega) <;> simp [atBar.eq, sP_eq, hb]; simp [wSym.eq]; /-> ⊢ sW b = 16 * ((sW b + 8) / 16) + (sW b + 8) % 16 - 8 -/ omega
  have d : mw m + 2048 = plD h k := by
    have := (isSt J.1).w; have : -2048 ≤ mw m := by have : deg m < 128 := (by omega); only this; arith m
    rw [plD.eq, P.2.2.1, wRest.eq]; unfold Bal at f; /-> f : mw m + ↑(sW k) + ↑(sW (atBar s b)) = ↑(pW (oPart o)) + 4080  ⊢ mw m + 2048 = ↑(pW (oPart o) + 4080 - wSym (3 * s) (sW b) + 2048 - sW k) -/ omega
  have n : plNy h k = cnt (plD h k) (2 * dCut l 1) := by
    rw [plNy.eq, P.2.1, P.2.2.2, if_pos]; rw [← e, ← (sec_eq X.pos).2.1, ← add_zero (plLo h), (C 0 X.pos).1]; congr; /-> ⊢ (16 * (secLo (sW b) + 0) + 8 * s + oPart o) / 16 = secLo (sW b) + 0 -/ omega
  have T : At lo hi h k (yx m) (sX b) := ⟨by rw [P.2.1]; omega, hk, n ▸ (yx_lt d).2 hm, N ▸ X⟩
  replace C := C _ X; rw [x] at C; generalize e : 16 * b + _ + _ = c at C; replace e : c / 16 = b ∧ c / 8 % 2 = s ∧ c % 8 = oPart o := by omega
  --> c : ℕ;  C : plCol (plLo h + sX b) = c ∧ plE (plLo h + sX b) = vExp l o
  have u : eps l o m + nPw (4096 * vExp l o) ≤ eps' l o m := by
    rw [eps', eLog.eq, (mc_eq (by omega)).2.2.2.1, min_eq_left (by omega)]; /-> ⊢ eps l o m + nPw (4096 * vExp l o) ≤ Ee (↑(nAdd (gLog l (mc m) + lKeep l o (deg m / 2)) (4096 * vExp l o + 1048576)) - 2 ^ 21) -/ exact (Lg.add (Lg.ee _).mono (Lg.pw le_rfl).mono).2
  have R : 1 ≤ nPw (lRho l 0 k) := le_trans (by rw [lRhoR.eq]; exact le_add_of_nonneg_left pos) (hB.lif.lRho_ l hl 0 pos k hk)
  have v : 0 < eps l o m ∧ 0 < eps' l o m ∧ 0 < nPw (4096 * vExp l o) ∧ _ := ⟨Ee_pos _, Ee_pos _, pos, rSt_pos l 1 (atBar s b)⟩
  --> v : 0 < eps l o m ∧ 0 < eps' l o m ∧ 0 < nPw (4096 * vExp l o) ∧ 0 < rSt l 1 (atBar s b) ∧ 1 ≤ rSt l 1 (atBar s b)
  have := M.1.mix (r := rSt l 1 (atBar s b) * eps' l o m) (r' := 0) T d ⟨P.2.1, C⟩ hl; simp only [colV, colSt, e, O, O', ↓reduceIte] at this
  rw [show colSg c = s * (sG b + tSign 0 (pW (oPart o)) (sW b)) by simp only [colSg, e, show oPart o ≠ 3 by rw [oPart.eq]; omega]; only H; grind] at this
  refine ⟨T, d, n, by omega, (this (fun _ => ⟨J.1, f⟩) ⟨pos, pos⟩ fun x h => ?_).of (M.2.2 T) (M.2.1 _ T.eq.1.2.2.2).1 ?_, ?_⟩ <;> obtain ⟨a, b, c, -, d⟩ := v
  --> S : secOk h✝ l o (sW b✝) s = 0;  H : lo ≤ h✝ ∧ h✝ < hi ∧ s < 2;  hb : b✝ < nSt
  --> f : Bal (oPart o) k (atBar s b✝) m;  e✝ : wSwap l (sW k) (sW b✝) = 0
  --> P : h✝ < nPl ∧ plL h✝ = l ∧ plW h✝ = wRest (oPart o) (wSym (3 * s) (sW b✝)) ∧ plK h✝ = dCut l 1
  --> N : plN h✝ = secN (sW b✝);  x✝ : secLo (sW b✝) + sX b✝ = b✝;  X : sX b✝ < secN (sW b✝)
  --> W : 1792 < sW b✝ ∧ sW b✝ < 2304 ∧ (sW b✝ + 3) % 16 < 7
  --> J : atBar s b✝ < nSt ∧ sW (atBar s b✝) = wSym (3 * s) (sW b✝);  d✝ : mw m + 2048 = ↑(plD h✝ k)
  --> n : plNy h✝ k = cnt (plD h✝ k) (2 * dCut l 1);  T : At lo hi h✝ k (yx m) (sX b✝)
  --> C : plCol (plLo h✝ + sX b✝) = c✝ ∧ plE (plLo h✝ + sX b✝) = vExp l o
  --> e : c✝ / 16 = b✝ ∧ c✝ / 8 % 2 = s ∧ c✝ % 8 = oPart o;  x : ℝ;  h : 1 ≤ x;  a : 0 < eps l o m
  --> b : 0 < eps' l o m;  c : 0 < nPw (4096 * vExp l o);  d : 1 ≤ rSt l 1 (atBar s b✝)
  --> ⊢ x * (rSt l 1 (atBar s b✝) * eps l o m) + nPw (4096 * vExp l o) ≤ x * (rSt l 1 (atBar s b✝) * eps' l o m) + 0
  · grw [← u]; only h c d; /-> b : ℕ;  d : 1 ≤ rSt l 1 (atBar s b)  ⊢ x * (rSt l 1 (atBar s b) * eps l o m) + nPw (4096 * vExp l o) ≤ x * (rSt l 1 (atBar s b) * (eps l o m + nPw (4096 * vExp l o))) + 0 -/ nlinarith [one_le_mul_of_one_le_of_one_le h d]
  --> S : secOk h l o (sW b✝) s = 0;  hb : b✝ < nSt;  f : Bal (oPart o) k (atBar s b✝) m
  --> e✝ : wSwap l (sW k) (sW b✝) = 0
  --> P : h < nPl ∧ plL h = l ∧ plW h = wRest (oPart o) (wSym (3 * s) (sW b✝)) ∧ plK h = dCut l 1
  --> N : plN h = secN (sW b✝);  x : secLo (sW b✝) + sX b✝ = b✝;  X : sX b✝ < secN (sW b✝)
  --> W : 1792 < sW b✝ ∧ sW b✝ < 2304 ∧ (sW b✝ + 3) % 16 < 7
  --> J : atBar s b✝ < nSt ∧ sW (atBar s b✝) = wSym (3 * s) (sW b✝);  T : At lo hi h k (yx m) (sX b✝)
  --> C : plCol (plLo h + sX b✝) = c✝ ∧ plE (plLo h + sX b✝) = vExp l o
  --> e : c✝ / 16 = b✝ ∧ c✝ / 8 % 2 = s ∧ c✝ % 8 = oPart o;  a : 0 < eps l o m;  b : 0 < eps' l o m
  --> c : 0 < nPw (4096 * vExp l o);  d : 1 ≤ rSt l 1 (atBar s b✝)
  --> ⊢ (nPw (lRho l 0 k) - 1) * (rSt l 1 (atBar s b✝) * eps' l o m) + 31 * 0 + nPw (4096 * vExp l o) ≤ rSt l 1 (atBar s b✝) * (nPw (lRho l 0 k) * eps' l o m)
  all_goals only a b d u R; nlinarith

end
end RW
end
section -- N.SqL
skip_all "ite_self" "CategoryTheory.FinCategory.fintypeObj CategoryTheory.Limits.Concrete.instUniqueToTypeTerminal CategoryTheory.instFinCategoryOfFintypeOfIsThin FinEnum.instFintype Int.instLawfulBEq Lean.Grind.CommRing.OfCommSemiring.instOfNatQ Set.instFunctor SetLike.instFintype Std.LinearOrderPackage.toLinearPreorderPackage Std.LinearOrderPackage.toPartialOrderPackage Std.LinearPreorderPackage.toPreorderPackage Std.PartialOrderPackage.toPreorderPackage Std.PreorderPackage.toBEq Std.Tactic.BVDecide.BVPred.instToString Unique.fintype instToStringString"




namespace RW
noncomputable section
setup
open Numerics
equations SqScope.aG2Cor SqScope.aG3Cor
def aG1.arr (sq : ℕ) : Arr := ⟨14, 0, aG1B sq, (fCols 2 1), aG1 sq, 0⟩
theorem aG1.ok (sq : ℕ) [Fact (SqScope sq = 0)] [StaticFacts] [TopFacts] : aG1Ok sq = 0 := by
  scope SqScope.ret sq
theorem aG1.reg (sq : ℕ) [Fact (SqScope sq = 0)] [StaticFacts] [TopFacts] : (aG1.arr sq).Reg 0 := by
  link aG1.ok sq, aG1Ok.eq, (Arr.Reg.mk), [aG1.arr, fCols, aG1B.eq, aG1Form.eq]
theorem aG1.tab (sq : ℕ) [Fact (SqScope sq = 0)] [StaticFacts] [TopFacts] : (aG1.arr sq).Tab (aG1Word sq) := by
  link aG1.ok sq, aG1Ok.eq, (Arr.Tab.mk), [aG1.arr, fCols, aG1.eq, aG1P.eq, aG1Bad.eq, aG1Rows.eq, aG1Dist.eq]
theorem aG1.calc (sq : ℕ) [Fact (SqScope sq = 0)] [StaticFacts] [TopFacts] : (aG1.arr sq).Calc (sRad 2 1 2) (fun _ => (aL.arr)) (aRad.arr) [49, 49, 0, 49] (aG1Word sq) := by
  link aG1.ok sq, aG1Ok.eq, (Arr.Calc.mk (fun _ => (aL.reg).ok) (aRad.reg).ok), [aG1.arr, fCols, aRad.arr, fRads, aL.arr, fCols, sRad, aG1C.eq, aG1Term.eq, aG1Word.eq, aG1Raw.eq, aG1Dot.eq, aG1Slow.eq]
theorem aG1.has (sq : ℕ) [Fact (SqScope sq = 0)] [StaticFacts] [TopFacts] : (aG1.arr sq).Has ((sRad 2 1 2).Sum (fun t => ((fun _ => (aL.arr)) t).view) (aRad.arr).view) := by
  exact (aG1.reg sq).runs (aG1.tab sq) (aG1.calc sq)
def aG2.arr (sq : ℕ) : Arr := ⟨15, 1, aG2B sq, (fMats 1), aG2 sq, SqScope.aG2Cor (aG2Chunk sq)⟩
theorem aG2.ok (sq : ℕ) [Fact (SqScope sq = 0)] [StaticFacts] [TopFacts] : aG2Ok sq = 0 := by
  scope SqScope.ret sq
theorem aG2.reg (sq : ℕ) [Fact (SqScope sq = 0)] [StaticFacts] [TopFacts] : (aG2.arr sq).Reg 0 := by
  link aG2.ok sq, aG2Ok.eq, (Arr.Reg.mk), [aG2.arr, fMats, aG2B.eq, aG2Form.eq]
  --> h✝ : (15 < nArr ∧ 0 < aNI 15 ∧ min (nInp - 15) 1 = 0 ∧ aNC 15 = 1800 ∧ aG 15 = 64 ∧ aNT 15 = 1 ∧ aAl 15 = 1 ∧ aCol 15 = 0 ∧ aCap 15 0 = 1 ∧ aCap 15 1 = 49 ∧ aCap 15 2 = 0 ∧ aCap 15 3 = 49) ∧ aG2Bad sq = 0
  --> ⊢ IsCor (aG2 sq) (SqScope.aG2Cor (aG2Chunk sq))
  intro e; rw [SqScope.aG2Cor.eq]; /-> e : ℕ  ⊢ (if e = 0 then 0 else (SqScope.aG2Cor (aG2Chunk sq) (e - 1) + aG2Chunk sq (e - 1) + 4602678819172646912) % 4611686018427387904) = if e = 0 then 0 else ((SqScope.aG2Cor (aG2Chunk sq) (e - 1) + pairs fun k => aG2 sq ((e - 1) * 8 + 7 - k) + 2 ^ 59) + (2 ^ 62 - 2 ^ 53)) % 2 ^ 62 -/ links [aG2Chunk.eq]
theorem aG2.tab (sq : ℕ) [Fact (SqScope sq = 0)] [StaticFacts] [TopFacts] : (aG2.arr sq).Tab (aG2Word sq) := by
  link aG2.ok sq, aG2Ok.eq, (Arr.Tab.mk), [aG2.arr, fMats, aG2.eq, aG2P.eq, aG2Bad.eq, aG2Rows.eq, aG2Dist.eq]
theorem aG2.calc (sq : ℕ) [Fact (SqScope sq = 0)] [StaticFacts] [TopFacts] : (aG2.arr sq).Calc (sAssm 1 2 1 0 0) (fun _ => (aG1.arr sq)) (aGen.arr) [1, 49, 0, 49] (aG2Word sq) := by
  link aG2.ok sq, aG2Ok.eq, (Arr.Calc.mk (fun _ => (aG1.reg sq).ok) (aGen.reg).ok), [aG2.arr, fMats, aGen.arr, fGens, aG1.arr, fCols, sAssm, aG2C.eq, aG2Term.eq, aG2Word.eq, aG2Raw.eq, aG2Dot.eq, aG2Slow.eq]
theorem aG2.has (sq : ℕ) [Fact (SqScope sq = 0)] [StaticFacts] [TopFacts] : (aG2.arr sq).Has ((sAssm 1 2 1 0 0).Sum (fun t => ((fun _ => (aG1.arr sq)) t).view) (aGen.arr).view) := by
  exact (aG2.reg sq).runs (aG2.tab sq) (aG2.calc sq)

-- Left out here: 10 repetitive declarations (arr, ok, reg, …, tab).
theorem aG4.calc (sq : ℕ) [Fact (SqScope sq = 0)] [StaticFacts] [TopFacts] : (aG4.arr sq).Calc (sMul 0 1 3) (fun _ => (aG2.arr sq)) (aG3.arr sq) [99, 999, 392, 999] (aG4Word sq) := by
  link aG4.ok sq, aG4Ok.eq, (Arr.Calc.mk (fun _ => (aG2.reg sq).ok) (aG3.reg sq).ok), [aG4.arr, fCols, aG3.arr, fMats, aG2.arr, fMats, sMul, aG4C.eq, aG4Term.eq, aG4Word.eq, aG4Raw.eq, aG4Dot.eq, aG4Fast.eq, aG4Slow.eq]
theorem aG4.has (sq : ℕ) [Fact (SqScope sq = 0)] [StaticFacts] [TopFacts] : (aG4.arr sq).Has ((sMul 0 1 3).Sum (fun t => ((fun _ => (aG2.arr sq)) t).view) (aG3.arr sq).view) := by
  exact (aG4.reg sq).runs (aG4.tab sq) (aG4.calc sq)
def aG5.arr (sq : ℕ) : Arr := ⟨18, 0, aG5B sq, (fCols 0 1), aG5 sq, 0⟩
theorem aG5.ok (sq : ℕ) [Fact (SqScope sq = 0)] [StaticFacts] [TopFacts] : aG5Ok sq = 0 := by
  scope SqScope.ret sq
theorem aG5.reg (sq : ℕ) [Fact (SqScope sq = 0)] [StaticFacts] [TopFacts] : (aG5.arr sq).Reg 0 := by
  link aG5.ok sq, aG5Ok.eq, (Arr.Reg.mk), [aG5.arr, fCols, aG5B.eq, aG5Form.eq]
theorem aG5.tab (sq : ℕ) [Fact (SqScope sq = 0)] [StaticFacts] [TopFacts] : (aG5.arr sq).Tab (aG5Word sq) := …  -- left out, as it's much like another proof
theorem aG5.calc (sq : ℕ) [Fact (SqScope sq = 0)] [StaticFacts] [TopFacts] : (aG5.arr sq).Calc (sAnal 0 1 0 0 0) (fun _ => (aG4.arr sq)) (aGen.arr) [1, 49, 0, 49] (aG5Word sq) := by
  link aG5.ok sq, aG5Ok.eq, (Arr.Calc.mk (fun _ => (aG4.reg sq).ok) (aGen.reg).ok), [aG5.arr, fCols, aGen.arr, fGens, aG4.arr, fCols, sAnal, aG5C.eq, aG5Term.eq, aG5Word.eq, aG5Raw.eq, aG5Dot.eq, aG5Slow.eq]
theorem aG5.has (sq : ℕ) [Fact (SqScope sq = 0)] [StaticFacts] [TopFacts] : (aG5.arr sq).Has ((sAnal 0 1 0 0 0).Sum (fun t => ((fun _ => (aG4.arr sq)) t).view) (aGen.arr).view) := by
  exact (aG5.reg sq).runs (aG5.tab sq) (aG5.calc sq)
def aG6.arr (sq : ℕ) : Arr := ⟨19, 0, aG6B sq, (fCols 0 5), aG6 sq, 0⟩
theorem aG6.ok (sq : ℕ) [Fact (SqScope sq = 0)] [StaticFacts] [TopFacts] : aG6Ok sq = 0 := by
  scope SqScope.ret sq
theorem aG6.reg (sq : ℕ) [Fact (SqScope sq = 0)] [StaticFacts] [TopFacts] : (aG6.arr sq).Reg 0 := by
  link aG6.ok sq, aG6Ok.eq, (Arr.Reg.mk), [aG6.arr, fCols, aG6B.eq, aG6Form.eq]
theorem aG6.tab (sq : ℕ) [Fact (SqScope sq = 0)] [StaticFacts] [TopFacts] : (aG6.arr sq).Tab (aG6Word sq) := …  -- left out, as it's much like another proof
theorem aG6.at (sq : ℕ) (c s x y) : (aG6.arr sq).val c s x y = aG6At sq (enc (aG6.arr sq).F.cr c) (enc (aG6.arr sq).F.sr s) x y := by
  reads [aG6.arr, fCols, aG6At.eq, aG6C.eq]
theorem aG6.calc (sq : ℕ) [Fact (SqScope sq = 0)] [StaticFacts] [TopFacts] : (aG6.arr sq).Calc (sRad 0 5 0) (fun _ => (aG5.arr sq)) (aRad.arr) [49, 49, 0, 49] (aG6Word sq) := by
  link aG6.ok sq, aG6Ok.eq, (Arr.Calc.mk (fun _ => (aG5.reg sq).ok) (aRad.reg).ok), [aG6.arr, fCols, aRad.arr, fRads, aG5.arr, fCols, sRad, aG6C.eq, aG6Term.eq, aG6Word.eq, aG6Raw.eq, aG6Dot.eq, aG6Slow.eq]
theorem aG6.has (sq : ℕ) [Fact (SqScope sq = 0)] [StaticFacts] [TopFacts] : (aG6.arr sq).Has ((sRad 0 5 0).Sum (fun t => ((fun _ => (aG5.arr sq)) t).view) (aRad.arr).view) := by
  exact (aG6.reg sq).runs (aG6.tab sq) (aG6.calc sq)

end
end RW
end
section -- N.CorL
skip_all "ite_self" "CategoryTheory.FinCategory.fintypeObj CategoryTheory.Limits.Concrete.instUniqueToTypeTerminal … (much like another command)




namespace RW
noncomputable section
setup
open Numerics
def aQ1.arr : Arr := ⟨20, 0, aQ1B, (fCols 2 2), aQ1, 0⟩
theorem aQ1.ok [CorFacts] [StaticFacts] [TopFacts] : aQ1Ok = 0 := by
  exact CorFacts.ok_aQ1
theorem aQ1.reg [CorFacts] [StaticFacts] [TopFacts] : (aQ1.arr).Reg 0 := by
  link aQ1.ok, aQ1Ok.eq, (Arr.Reg.mk), [aQ1.arr, fCols, aQ1B.eq, aQ1Form.eq]
theorem aQ1.tab [CorFacts] [StaticFacts] [TopFacts] : (aQ1.arr).Tab (aQ1Word) := by
  link aQ1.ok, aQ1Ok.eq, (Arr.Tab.mk), [aQ1.arr, fCols, aQ1.eq, aQ1P.eq, aQ1Bad.eq, aQ1Rows.eq, aQ1Dist.eq]
theorem aQ1.calc [CorFacts] [StaticFacts] [TopFacts] : (aQ1.arr).Calc (sRad 2 2 2) (fun _ => (aL.arr)) (aRad.arr) [49, 49, 0, 49] (aQ1Word) := by
  link aQ1.ok, aQ1Ok.eq, (Arr.Calc.mk (fun _ => (aL.reg).ok) (aRad.reg).ok), [aQ1.arr, fCols, aRad.arr, fRads, aL.arr, fCols, sRad, aQ1C.eq, aQ1Term.eq, aQ1Word.eq, aQ1Raw.eq, aQ1Dot.eq, aQ1Slow.eq]
theorem aQ1.has [CorFacts] [StaticFacts] [TopFacts] : (aQ1.arr).Has ((sRad 2 2 2).Sum (fun t => ((fun _ => (aL.arr)) t).view) (aRad.arr).view) := by
  exact (aQ1.reg).runs (aQ1.tab) (aQ1.calc)
def aQ2.arr : Arr := ⟨21, 0, aQ2B, (fCols 1 2), aQ2, 0⟩
theorem aQ2.ok [CorFacts] [StaticFacts] [TopFacts] : aQ2Ok = 0 := by
  exact CorFacts.ok_aQ2
theorem aQ2.reg [CorFacts] [StaticFacts] [TopFacts] : (aQ2.arr).Reg 0 := by
  link aQ2.ok, aQ2Ok.eq, (Arr.Reg.mk), [aQ2.arr, fCols, aQ2B.eq, aQ2Form.eq]
theorem aQ2.tab [CorFacts] [StaticFacts] [TopFacts] : (aQ2.arr).Tab (aQ2Word) := …  -- left out, as it's much like another proof
theorem aQ2.calc [CorFacts] [StaticFacts] [TopFacts] : (aQ2.arr).Calc (sRad 1 2 2) (fun _ => (aT.arr)) (aRad.arr) [49, 49, 0, 49] (aQ2Word) := by
  link aQ2.ok, aQ2Ok.eq, (Arr.Calc.mk (fun _ => (aT.reg).ok) (aRad.reg).ok), [aQ2.arr, fCols, aRad.arr, fRads, aT.arr, fCols, sRad, aQ2C.eq, aQ2Term.eq, aQ2Word.eq, aQ2Raw.eq, aQ2Dot.eq, aQ2Slow.eq]
theorem aQ2.has [CorFacts] [StaticFacts] [TopFacts] : (aQ2.arr).Has ((sRad 1 2 2).Sum (fun t => ((fun _ => (aT.arr)) t).view) (aRad.arr).view) := by
  exact (aQ2.reg).runs (aQ2.tab) (aQ2.calc)
def aQ3.arr : Arr := ⟨22, 1, aQ3B, (fMats 2), aQ3, aQ3Cor⟩
theorem aQ3.ok [CorFacts] [StaticFacts] [TopFacts] : aQ3Ok = 0 := by
  exact CorFacts.ok_aQ3
theorem aQ3.reg [CorFacts] [StaticFacts] [TopFacts] : (aQ3.arr).Reg 0 := by
  link aQ3.ok, aQ3Ok.eq, (Arr.Reg.mk), [aQ3.arr, fMats, aQ3B.eq, aQ3Form.eq]
  --> h✝ : (22 < nArr ∧ 0 < aNI 22 ∧ min (nInp - 22) 1 = 0 ∧ aNC 22 = 1800 ∧ aG 22 = 64 ∧ aNT 22 = 1 ∧ aAl 22 = 1 ∧ aCol 22 = 0 ∧ aCap 22 0 = 1 ∧ aCap 22 1 = 49 ∧ aCap 22 2 = 0 ∧ aCap 22 3 = 49) ∧ aQ3Bad = 0
  --> ⊢ IsCor aQ3 aQ3Cor
  intro e; rw [aQ3Cor.eq]; /-> e : ℕ  ⊢ (if e = 0 then 0 else (aQ3Cor (e - 1) + aQ3Chunk (e - 1) + 4602678819172646912) % 4611686018427387904) = if e = 0 then 0 else ((aQ3Cor (e - 1) + pairs fun k => aQ3 ((e - 1) * 8 + 7 - k) + 2 ^ 59) + (2 ^ 62 - 2 ^ 53)) % 2 ^ 62 -/ links [aQ3Chunk.eq]
theorem aQ3.tab [CorFacts] [StaticFacts] [TopFacts] : (aQ3.arr).Tab (aQ3Word) := by
  link aQ3.ok, aQ3Ok.eq, (Arr.Tab.mk), [aQ3.arr, fMats, aQ3.eq, aQ3P.eq, aQ3Bad.eq, aQ3Rows.eq, aQ3Dist.eq]
theorem aQ3.calc [CorFacts] [StaticFacts] [TopFacts] : (aQ3.arr).Calc (sAssm 2 2 1 0 0) (fun _ => (aQ1.arr)) (aGen.arr) [1, 49, 0, 49] (aQ3Word) := by
  link aQ3.ok, aQ3Ok.eq, (Arr.Calc.mk (fun _ => (aQ1.reg).ok) (aGen.reg).ok), [aQ3.arr, fMats, aGen.arr, fGens, aQ1.arr, fCols, sAssm, aQ3C.eq, aQ3Term.eq, aQ3Word.eq, aQ3Raw.eq, aQ3Dot.eq, aQ3Slow.eq]
theorem aQ3.has [CorFacts] [StaticFacts] [TopFacts] : (aQ3.arr).Has ((sAssm 2 2 1 0 0).Sum (fun t => ((fun _ => (aQ1.arr)) t).view) (aGen.arr).view) := by
  exact (aQ3.reg).runs (aQ3.tab) (aQ3.calc)
def aQ4.arr : Arr := ⟨23, 1, aQ4B, (fMats 2), aQ4, aQ4Cor⟩
theorem aQ4.ok [CorFacts] [StaticFacts] [TopFacts] : aQ4Ok = 0 := by
  exact CorFacts.ok_aQ4
theorem aQ4.reg [CorFacts] [StaticFacts] [TopFacts] : (aQ4.arr).Reg 0 := …  -- left out, as it's much like another proof
theorem aQ4.tab [CorFacts] [StaticFacts] [TopFacts] : (aQ4.arr).Tab (aQ4Word) := …  -- left out, as it's much like another proof
theorem aQ4.calc [CorFacts] [StaticFacts] [TopFacts] : (aQ4.arr).Calc (sAssm 2 1 2 0 1) (fun _ => (aQ2.arr)) (aGen.arr) [1, 49, 0, 49] (aQ4Word) := …  -- left out, as it's much like another proof
theorem aQ4.has [CorFacts] [StaticFacts] [TopFacts] : (aQ4.arr).Has ((sAssm 2 1 2 0 1).Sum (fun t => ((fun _ => (aQ2.arr)) t).view) (aGen.arr).view) := by
  exact (aQ4.reg).runs (aQ4.tab) (aQ4.calc)
def aQ5.arr : Arr := ⟨24, 0, aQ5B, (fCols 1 2), aQ5, 0⟩
theorem aQ5.ok [CorFacts] [StaticFacts] [TopFacts] : aQ5Ok = 0 := by
  exact CorFacts.ok_aQ5
theorem aQ5.reg [CorFacts] [StaticFacts] [TopFacts] : (aQ5.arr).Reg 0 := by
  link aQ5.ok, aQ5Ok.eq, (Arr.Reg.mk), [aQ5.arr, fCols, aQ5B.eq, aQ5Form.eq]
theorem aQ5.tab [CorFacts] [StaticFacts] [TopFacts] : (aQ5.arr).Tab (aQ5Word) := …  -- left out, as it's much like another proof
theorem aQ5.calc [CorFacts] [StaticFacts] [TopFacts] : (aQ5.arr).Calc (sMul 1 2 3) (fun _ => (aQ3.arr)) (aQ4.arr) [99, 999, 392, 999] (aQ5Word) := by
  link aQ5.ok, aQ5Ok.eq, (Arr.Calc.mk (fun _ => (aQ3.reg).ok) (aQ4.reg).ok), [aQ5.arr, fCols, aQ4.arr, fMats, aQ3.arr, fMats, sMul, aQ5C.eq, aQ5Term.eq, aQ5Word.eq, aQ5Raw.eq, aQ5Dot.eq, aQ5Fast.eq, aQ5Slow.eq]
theorem aQ5.has [CorFacts] [StaticFacts] [TopFacts] : (aQ5.arr).Has ((sMul 1 2 3).Sum (fun t => ((fun _ => (aQ3.arr)) t).view) (aQ4.arr).view) := by
  exact (aQ5.reg).runs (aQ5.tab) (aQ5.calc)
def aQ6.arr : Arr := ⟨25, 0, aQ6B, (fCols 1 2), aQ6, 0⟩
theorem aQ6.ok [CorFacts] [StaticFacts] [TopFacts] : aQ6Ok = 0 := by
  exact CorFacts.ok_aQ6
theorem aQ6.reg [CorFacts] [StaticFacts] [TopFacts] : (aQ6.arr).Reg 0 := by
  link aQ6.ok, aQ6Ok.eq, (Arr.Reg.mk), [aQ6.arr, fCols, aQ6B.eq, aQ6Form.eq]
theorem aQ6.tab [CorFacts] [StaticFacts] [TopFacts] : (aQ6.arr).Tab (aQ6Word) := …  -- left out, as it's much like another proof
theorem aQ6.calc [CorFacts] [StaticFacts] [TopFacts] : (aQ6.arr).Calc (sSrc 1 2) (fun _ => (aQ5.arr)) (aSrc.arr) [7, 7, 0, 7] (aQ6Word) := by
  link aQ6.ok, aQ6Ok.eq, (Arr.Calc.mk (fun _ => (aQ5.reg).ok) (aSrc.reg).ok), [aQ6.arr, fCols, aSrc.arr, fSrcs, aQ5.arr, fCols, sSrc, aQ6C.eq, aQ6Term.eq, aQ6Word.eq, aQ6Raw.eq, aQ6Dot.eq, aQ6Slow.eq]
theorem aQ6.has [CorFacts] [StaticFacts] [TopFacts] : (aQ6.arr).Has ((sSrc 1 2).Sum (fun t => ((fun _ => (aQ5.arr)) t).view) (aSrc.arr).view) := by
  exact (aQ6.reg).runs (aQ6.tab) (aQ6.calc)
def aP1.arr : Arr := ⟨26, 1, aP1B, (fMats 2), aP1, aP1Cor⟩
theorem aP1.ok [CorFacts] [StaticFacts] [TopFacts] : aP1Ok = 0 := by
  exact CorFacts.ok_aP1
theorem aP1.reg [CorFacts] [StaticFacts] [TopFacts] : (aP1.arr).Reg 0 := by
  link aP1.ok, aP1Ok.eq, (Arr.Reg.mk), [aP1.arr, fMats, aP1B.eq, aP1Form.eq]
  --> h✝ : (26 < nArr ∧ 0 < aNI 26 ∧ min (nInp - 26) 1 = 0 ∧ aNC 26 = 1800 ∧ aG 26 = 64 ∧ aNT 26 = 1 ∧ aAl 26 = 1 ∧ aCol 26 = 0 ∧ aCap 26 0 = 1 ∧ aCap 26 1 = 7 ∧ aCap 26 2 = 0 ∧ aCap 26 3 = 7) ∧ aP1Bad = 0
  --> ⊢ IsCor aP1 aP1Cor
  intro e; rw [aP1Cor.eq]; /-> e : ℕ  ⊢ (if e = 0 then 0 else (aP1Cor (e - 1) + aP1Chunk (e - 1) + 4602678819172646912) % 4611686018427387904) = if e = 0 then 0 else ((aP1Cor (e - 1) + pairs fun k => aP1 ((e - 1) * 8 + 7 - k) + 2 ^ 59) + (2 ^ 62 - 2 ^ 53)) % 2 ^ 62 -/ links [aP1Chunk.eq]
theorem aP1.tab [CorFacts] [StaticFacts] [TopFacts] : (aP1.arr).Tab (aP1Word) := by
  link aP1.ok, aP1Ok.eq, (Arr.Tab.mk), [aP1.arr, fMats, aP1.eq, aP1P.eq, aP1Bad.eq, aP1Rows.eq, aP1Dist.eq]
theorem aP1.calc [CorFacts] [StaticFacts] [TopFacts] : (aP1.arr).Calc (sAssm 2 1 2 1 1) (fun _ => (aQ6.arr)) (aGen.arr) [1, 7, 0, 7] (aP1Word) := by
  link aP1.ok, aP1Ok.eq, (Arr.Calc.mk (fun _ => (aQ6.reg).ok) (aGen.reg).ok), [aP1.arr, fMats, aGen.arr, fGens, aQ6.arr, fCols, sAssm, aP1C.eq, aP1Term.eq, aP1Word.eq, aP1Raw.eq, aP1Dot.eq, aP1Slow.eq]
theorem aP1.has [CorFacts] [StaticFacts] [TopFacts] : (aP1.arr).Has ((sAssm 2 1 2 1 1).Sum (fun t => ((fun _ => (aQ6.arr)) t).view) (aGen.arr).view) := by
  exact (aP1.reg).runs (aP1.tab) (aP1.calc)
def aP2.arr : Arr := ⟨27, 0, aP2B, (fCols 2 2), aP2, 0⟩
theorem aP2.ok [CorFacts] [StaticFacts] [TopFacts] : aP2Ok = 0 := by
  exact CorFacts.ok_aP2
theorem aP2.reg [CorFacts] [StaticFacts] [TopFacts] : (aP2.arr).Reg 0 := by
  link aP2.ok, aP2Ok.eq, (Arr.Reg.mk), [aP2.arr, fCols, aP2B.eq, aP2Form.eq]
theorem aP2.tab [CorFacts] [StaticFacts] [TopFacts] : (aP2.arr).Tab (aP2Word) := by
  link aP2.ok, aP2Ok.eq, (Arr.Tab.mk), [aP2.arr, fCols, aP2.eq, aP2P.eq, aP2Bad.eq, aP2Rows.eq, aP2Dist.eq]
theorem aP2.calc [CorFacts] [StaticFacts] [TopFacts] : (aP2.arr).Calc (sMul 2 2 3) (fun _ => (aQ3.arr)) (aP1.arr) [99, 999, 392, 999] (aP2Word) := by
  link aP2.ok, aP2Ok.eq, (Arr.Calc.mk (fun _ => (aQ3.reg).ok) (aP1.reg).ok), [aP2.arr, fCols, aP1.arr, fMats, aQ3.arr, fMats, sMul, aP2C.eq, aP2Term.eq, aP2Word.eq, aP2Raw.eq, aP2Dot.eq, aP2Fast.eq, aP2Slow.eq]
theorem aP2.has [CorFacts] [StaticFacts] [TopFacts] : (aP2.arr).Has ((sMul 2 2 3).Sum (fun t => ((fun _ => (aQ3.arr)) t).view) (aP1.arr).view) := by
  exact (aP2.reg).runs (aP2.tab) (aP2.calc)

end
end RW
end
section -- N.ValL
skip_all "ite_self" "CategoryTheory.FinCategory.fintypeObj CategoryTheory.Limits.Concrete.instUniqueToTypeTerminal … (much like another command)




namespace RW
noncomputable section
setup
open Numerics
equations ValScope.aF1Cor
def aF1.arr (val : ℕ) : Arr := ⟨28, 1, aF1B val, (fMats 2), aF1 val, ValScope.aF1Cor (aF1Chunk val)⟩
theorem aF1.ok (val : ℕ) [CorFacts] [StaticFacts] [TopFacts] [Fact (ValScope val = 0)] : aF1Ok val = 0 := by
  scope ValScope.ret val
theorem aF1.reg (val : ℕ) [CorFacts] [StaticFacts] [TopFacts] [Fact (ValScope val = 0)] : (aF1.arr val).Reg 0 := by
  link aF1.ok val, aF1Ok.eq, (Arr.Reg.mk), [aF1.arr, fMats, aF1B.eq, aF1Form.eq]
  --> h✝ : (28 < nArr ∧ 0 < aNI 28 ∧ min (nInp - 28) 1 = 0 ∧ aNC 28 = 1800 ∧ aG 28 = 64 ∧ aNT 28 = 1 ∧ aAl 28 = 1 ∧ aCol 28 = 0 ∧ aCap 28 0 = 1 ∧ aCap 28 1 = 7 ∧ aCap 28 2 = 0 ∧ aCap 28 3 = 7) ∧ aF1Bad val = 0
  --> ⊢ IsCor (aF1 val) (ValScope.aF1Cor (aF1Chunk val))
  intro e; rw [ValScope.aF1Cor.eq]; /-> e : ℕ  ⊢ (if e = 0 then 0 else (ValScope.aF1Cor (aF1Chunk val) (e - 1) + aF1Chunk val (e - 1) + 4602678819172646912) % 4611686018427387904) = if e = 0 then 0 else ((ValScope.aF1Cor (aF1Chunk val) (e - 1) + pairs fun k => aF1 val ((e - 1) * 8 + 7 - k) + 2 ^ 59) + (2 ^ 62 - 2 ^ 53)) % 2 ^ 62 -/ links [aF1Chunk.eq]
theorem aF1.tab (val : ℕ) [CorFacts] [StaticFacts] [TopFacts] [Fact (ValScope val = 0)] : (aF1.arr val).Tab (aF1Word val) := by
  link aF1.ok val, aF1Ok.eq, (Arr.Tab.mk), [aF1.arr, fMats, aF1.eq, aF1P.eq, aF1Bad.eq, aF1Rows.eq, aF1Dist.eq]
theorem aF1.calc (val : ℕ) [CorFacts] [StaticFacts] [TopFacts] [Fact (ValScope val = 0)] : (aF1.arr val).Calc (sAssm 2 2 0 1 1) (fun _ => (aP2.arr)) (aGen.arr) [1, 7, 0, 7] (aF1Word val) := by
  link aF1.ok val, aF1Ok.eq, (Arr.Calc.mk (fun _ => (aP2.reg).ok) (aGen.reg).ok), [aF1.arr, fMats, aGen.arr, fGens, aP2.arr, fCols, sAssm, aF1C.eq, aF1Term.eq, aF1Word.eq, aF1Raw.eq, aF1Dot.eq, aF1Slow.eq]
theorem aF1.has (val : ℕ) [CorFacts] [StaticFacts] [TopFacts] [Fact (ValScope val = 0)] : (aF1.arr val).Has ((sAssm 2 2 0 1 1).Sum (fun t => ((fun _ => (aP2.arr)) t).view) (aGen.arr).view) := by
  exact (aF1.reg val).runs (aF1.tab val) (aF1.calc val)
def aF2.arr (val : ℕ) : Arr := ⟨29, 0, aF2B val, (fCols 0 2), aF2 val, 0⟩
theorem aF2.ok (val : ℕ) [CorFacts] [StaticFacts] [TopFacts] [Fact (ValScope val = 0)] : aF2Ok val = 0 := by
  scope ValScope.ret val
theorem aF2.reg (val : ℕ) [CorFacts] [StaticFacts] [TopFacts] [Fact (ValScope val = 0)] : (aF2.arr val).Reg 0 := by
  link aF2.ok val, aF2Ok.eq, (Arr.Reg.mk), [aF2.arr, fCols, aF2B.eq, aF2Form.eq]
theorem aF2.tab (val : ℕ) [CorFacts] [StaticFacts] [TopFacts] [Fact (ValScope val = 0)] : (aF2.arr val).Tab (aF2Word val) := by
  link aF2.ok val, aF2Ok.eq, (Arr.Tab.mk), [aF2.arr, fCols, aF2.eq, aF2P.eq, aF2Bad.eq, aF2Rows.eq, aF2Dist.eq]
theorem aF2.calc (val : ℕ) [CorFacts] [StaticFacts] [TopFacts] [Fact (ValScope val = 0)] : (aF2.arr val).Calc (sMul 0 2 3) (fun _ => (aQ3.arr)) (aF1.arr val) [99, 999, 392, 999] (aF2Word val) := by
  link aF2.ok val, aF2Ok.eq, (Arr.Calc.mk (fun _ => (aQ3.reg).ok) (aF1.reg val).ok), [aF2.arr, fCols, aF1.arr, fMats, aQ3.arr, fMats, sMul, aF2C.eq, aF2Term.eq, aF2Word.eq, aF2Raw.eq, aF2Dot.eq, aF2Fast.eq, aF2Slow.eq]
theorem aF2.has (val : ℕ) [CorFacts] [StaticFacts] [TopFacts] [Fact (ValScope val = 0)] : (aF2.arr val).Has ((sMul 0 2 3).Sum (fun t => ((fun _ => (aQ3.arr)) t).view) (aF1.arr val).view) := by
  exact (aF2.reg val).runs (aF2.tab val) (aF2.calc val)
def aF3.arr (val : ℕ) : Arr := ⟨30, 0, aF3B val, (fCols 0 2), aF3 val, 0⟩
theorem aF3.ok (val : ℕ) [CorFacts] [StaticFacts] [TopFacts] [Fact (ValScope val = 0)] : aF3Ok val = 0 := by
  scope ValScope.ret val
theorem aF3.reg (val : ℕ) [CorFacts] [StaticFacts] [TopFacts] [Fact (ValScope val = 0)] : (aF3.arr val).Reg 0 := by
  link aF3.ok val, aF3Ok.eq, (Arr.Reg.mk), [aF3.arr, fCols, aF3B.eq, aF3Form.eq]
theorem aF3.tab (val : ℕ) [CorFacts] [StaticFacts] [TopFacts] [Fact (ValScope val = 0)] : (aF3.arr val).Tab (aF3Word val) := …  -- left out, as it's much like another proof
theorem aF3.calc (val : ℕ) [CorFacts] [StaticFacts] [TopFacts] [Fact (ValScope val = 0)] : (aF3.arr val).Calc (sAnal 0 2 0 0 0) (fun _ => (aF2.arr val)) (aGen.arr) [1, 49, 0, 49] (aF3Word val) := by
  link aF3.ok val, aF3Ok.eq, (Arr.Calc.mk (fun _ => (aF2.reg val).ok) (aGen.reg).ok), [aF3.arr, fCols, aGen.arr, fGens, aF2.arr, fCols, sAnal, aF3C.eq, aF3Term.eq, aF3Word.eq, aF3Raw.eq, aF3Dot.eq, aF3Slow.eq]
theorem aF3.has (val : ℕ) [CorFacts] [StaticFacts] [TopFacts] [Fact (ValScope val = 0)] : (aF3.arr val).Has ((sAnal 0 2 0 0 0).Sum (fun t => ((fun _ => (aF2.arr val)) t).view) (aGen.arr).view) := by
  exact (aF3.reg val).runs (aF3.tab val) (aF3.calc val)
def aF4.arr (val : ℕ) : Arr := ⟨31, 0, aF4B val, (fCols 0 6), aF4 val, 0⟩
theorem aF4.ok (val : ℕ) [CorFacts] [StaticFacts] [TopFacts] [Fact (ValScope val = 0)] : aF4Ok val = 0 := by
  scope ValScope.ret val
theorem aF4.reg (val : ℕ) [CorFacts] [StaticFacts] [TopFacts] [Fact (ValScope val = 0)] : (aF4.arr val).Reg 0 := by
  link aF4.ok val, aF4Ok.eq, (Arr.Reg.mk), [aF4.arr, fCols, aF4B.eq, aF4Form.eq]
theorem aF4.tab (val : ℕ) [CorFacts] [StaticFacts] [TopFacts] [Fact (ValScope val = 0)] : (aF4.arr val).Tab (aF4Word val) := …  -- left out, as it's much like another proof
theorem aF4.at (val : ℕ) (c s x y) : (aF4.arr val).val c s x y = aF4At val (enc (aF4.arr val).F.cr c) (enc (aF4.arr val).F.sr s) x y := by
  reads [aF4.arr, fCols, aF4At.eq, aF4C.eq]
theorem aF4.calc (val : ℕ) [CorFacts] [StaticFacts] [TopFacts] [Fact (ValScope val = 0)] : (aF4.arr val).Calc (sRad 0 6 0) (fun _ => (aF3.arr val)) (aRad.arr) [49, 49, 0, 49] (aF4Word val) := by
  link aF4.ok val, aF4Ok.eq, (Arr.Calc.mk (fun _ => (aF3.reg val).ok) (aRad.reg).ok), [aF4.arr, fCols, aRad.arr, fRads, aF3.arr, fCols, sRad, aF4C.eq, aF4Term.eq, aF4Word.eq, aF4Raw.eq, aF4Dot.eq, aF4Slow.eq]
theorem aF4.has (val : ℕ) [CorFacts] [StaticFacts] [TopFacts] [Fact (ValScope val = 0)] : (aF4.arr val).Has ((sRad 0 6 0).Sum (fun t => ((fun _ => (aF3.arr val)) t).view) (aRad.arr).view) := by
  exact (aF4.reg val).runs (aF4.tab val) (aF4.calc val)

end
end RW
end
section -- N.ResL
skip_all "" "CategoryTheory.FinCategory.fintypeObj CategoryTheory.Limits.Concrete.instUniqueToTypeTerminal CategoryTheory.instFinCategoryOfFintypeOfIsThin … (much like another command)





namespace RW
noncomputable section
setup
open Numerics
def aR1.arr : Arr := ⟨32, 0, aR1B, (fCols 2 2), aR1, 0⟩
theorem aR1.ok [CorFacts] [ResFacts] [StaticFacts] [TopFacts] : aR1Ok = 0 := by
  exact ResFacts.ok_aR1
theorem aR1.reg [CorFacts] [ResFacts] [StaticFacts] [TopFacts] : (aR1.arr).Reg 0 := by
  link aR1.ok, aR1Ok.eq, (Arr.Reg.mk), [aR1.arr, fCols, aR1B.eq, aR1Form.eq]
theorem aR1.tab [CorFacts] [ResFacts] [StaticFacts] [TopFacts] : (aR1.arr).Tab (aR1Word) := by
  link aR1.ok, aR1Ok.eq, (Arr.Tab.mk), [aR1.arr, fCols, aR1.eq, aR1P.eq, aR1Bad.eq, aR1Rows.eq, aR1Dist.eq]
theorem aR1.calc [CorFacts] [ResFacts] [StaticFacts] [TopFacts] : (aR1.arr).Calc (sAnal 2 2 2 1 1) (fun _ => (aP2.arr)) (aGen.arr) [1, 49, 0, 49] (aR1Word) := by
  link aR1.ok, aR1Ok.eq, (Arr.Calc.mk (fun _ => (aP2.reg).ok) (aGen.reg).ok), [aR1.arr, fCols, aGen.arr, fGens, aP2.arr, fCols, sAnal, aR1C.eq, aR1Term.eq, aR1Word.eq, aR1Raw.eq, aR1Dot.eq, aR1Slow.eq]
theorem aR1.has [CorFacts] [ResFacts] [StaticFacts] [TopFacts] : (aR1.arr).Has ((sAnal 2 2 2 1 1).Sum (fun t => ((fun _ => (aP2.arr)) t).view) (aGen.arr).view) := by
  exact (aR1.reg).runs (aR1.tab) (aR1.calc)
def aR2.arr : Arr := ⟨33, 0, aR2B, (fCols 2 3), aR2, 0⟩
theorem aR2.ok [CorFacts] [ResFacts] [StaticFacts] [TopFacts] : aR2Ok = 0 := by
  exact ResFacts.ok_aR2
theorem aR2.reg [CorFacts] [ResFacts] [StaticFacts] [TopFacts] : (aR2.arr).Reg 0 := by
  link aR2.ok, aR2Ok.eq, (Arr.Reg.mk), [aR2.arr, fCols, aR2B.eq, aR2Form.eq]
theorem aR2.tab [CorFacts] [ResFacts] [StaticFacts] [TopFacts] : (aR2.arr).Tab (aR2Word) := …  -- left out, as it's much like another proof
theorem aR2.calc [CorFacts] [ResFacts] [StaticFacts] [TopFacts] : (aR2.arr).Calc (sRad 2 3 2) (fun _ => (aR1.arr)) (aRad.arr) [49, 49, 0, 49] (aR2Word) := by
  link aR2.ok, aR2Ok.eq, (Arr.Calc.mk (fun _ => (aR1.reg).ok) (aRad.reg).ok), [aR2.arr, fCols, aRad.arr, fRads, aR1.arr, fCols, sRad, aR2C.eq, aR2Term.eq, aR2Word.eq, aR2Raw.eq, aR2Dot.eq, aR2Slow.eq]
theorem aR2.has [CorFacts] [ResFacts] [StaticFacts] [TopFacts] : (aR2.arr).Has ((sRad 2 3 2).Sum (fun t => ((fun _ => (aR1.arr)) t).view) (aRad.arr).view) := by
  exact (aR2.reg).runs (aR2.tab) (aR2.calc)
def aUh.arr : Arr := ⟨13, 1, aUhB, (fMats 0), aUh, aUhCor⟩
theorem aUh.ok [CorFacts] [ResFacts] [StaticFacts] [TopFacts] : aUhOk = 0 := by
  exact ResFacts.ok_aUh
theorem aUh.reg [CorFacts] [ResFacts] [StaticFacts] [TopFacts] : (aUh.arr).Reg 0 := by
  link aUh.ok, aUhOk.eq, (Arr.Reg.mk), [aUh.arr, fMats, aUhB.eq, aUhForm.eq]
  --> h✝ : (13 < nArr ∧ 0 < aNI 13 ∧ min (nInp - 13) 1 = 0 ∧ aNC 13 = 1800 ∧ aG 13 = 64 ∧ aNT 13 = 1 ∧ aAl 13 = 1 ∧ aCol 13 = 0 ∧ aCap 13 0 = 1 ∧ aCap 13 1 = 7 ∧ aCap 13 2 = 0 ∧ aCap 13 3 = 7) ∧ aUhBad = 0
  --> ⊢ IsCor aUh aUhCor
  intro e; rw [aUhCor.eq]; /-> e : ℕ  ⊢ (if e = 0 then 0 else (aUhCor (e - 1) + aUhChunk (e - 1) + 4602678819172646912) % 4611686018427387904) = if e = 0 then 0 else ((aUhCor (e - 1) + pairs fun k => aUh ((e - 1) * 8 + 7 - k) + 2 ^ 59) + (2 ^ 62 - 2 ^ 53)) % 2 ^ 62 -/ links [aUhChunk.eq]
theorem aUh.tab [CorFacts] [ResFacts] [StaticFacts] [TopFacts] : (aUh.arr).Tab (aUhWord) := by
  link aUh.ok, aUhOk.eq, (Arr.Tab.mk), [aUh.arr, fMats, aUh.eq, aUhP.eq, aUhBad.eq, aUhRows.eq, aUhDist.eq]
theorem aUh.calc [CorFacts] [ResFacts] [StaticFacts] [TopFacts] : (aUh.arr).Calc (sAssm 0 2 1 1 1) (fun _ => (aUe.arr)) (aGen.arr) [1, 7, 0, 7] (aUhWord) := by
  link aUh.ok, aUhOk.eq, (Arr.Calc.mk (fun _ => (aUe.reg).ok) (aGen.reg).ok), [aUh.arr, fMats, aGen.arr, fGens, aUe.arr, fCols, sAssm, aUhC.eq, aUhTerm.eq, aUhWord.eq, aUhRaw.eq, aUhDot.eq, aUhSlow.eq]
theorem aUh.has [CorFacts] [ResFacts] [StaticFacts] [TopFacts] : (aUh.arr).Has ((sAssm 0 2 1 1 1).Sum (fun t => ((fun _ => (aUe.arr)) t).view) (aGen.arr).view) := by
  exact (aUh.reg).runs (aUh.tab) (aUh.calc)
def aR3.arr : Arr := ⟨34, 0, aR3B, (fCols 2 0), aR3, 0⟩
theorem aR3.ok [CorFacts] [ResFacts] [StaticFacts] [TopFacts] : aR3Ok = 0 := by
  exact ResFacts.ok_aR3
theorem aR3.reg [CorFacts] [ResFacts] [StaticFacts] [TopFacts] : (aR3.arr).Reg 0 := by
  link aR3.ok, aR3Ok.eq, (Arr.Reg.mk), [aR3.arr, fCols, aR3B.eq, aR3Form.eq]
theorem aR3.tab [CorFacts] [ResFacts] [StaticFacts] [TopFacts] : (aR3.arr).Tab (aR3Word) := …  -- left out, as it's much like another proof
theorem aR3.calc [CorFacts] [ResFacts] [StaticFacts] [TopFacts] : (aR3.arr).Calc (sMul 2 0 2) (fun _ => (aKh.arr)) (aUh.arr) [99, 999, 392, 999] (aR3Word) := by
  link aR3.ok, aR3Ok.eq, (Arr.Calc.mk (fun _ => (aKh.reg).ok) (aUh.reg).ok), [aR3.arr, fCols, aUh.arr, fMats, aKh.arr, fMats, sMul, aR3C.eq, aR3Term.eq, aR3Word.eq, aR3Raw.eq, aR3Dot.eq, aR3Fast.eq, aR3Slow.eq]
theorem aR3.has [CorFacts] [ResFacts] [StaticFacts] [TopFacts] : (aR3.arr).Has ((sMul 2 0 2).Sum (fun t => ((fun _ => (aKh.arr)) t).view) (aUh.arr).view) := by
  exact (aR3.reg).runs (aR3.tab) (aR3.calc)
def aR4.arr : Arr := ⟨35, 0, aR4B, (fCols 2 0), aR4, 0⟩
theorem aR4.ok [CorFacts] [ResFacts] [StaticFacts] [TopFacts] : aR4Ok = 0 := by
  exact ResFacts.ok_aR4
theorem aR4.reg [CorFacts] [ResFacts] [StaticFacts] [TopFacts] : (aR4.arr).Reg 0 := by
  link aR4.ok, aR4Ok.eq, (Arr.Reg.mk), [aR4.arr, fCols, aR4B.eq, aR4Form.eq]
theorem aR4.tab [CorFacts] [ResFacts] [StaticFacts] [TopFacts] : (aR4.arr).Tab (aR4Word) := …  -- left out, as it's much like another proof
theorem aR4.calc [CorFacts] [ResFacts] [StaticFacts] [TopFacts] : (aR4.arr).Calc (sAnal 2 0 2 1 1) (fun _ => (aR3.arr)) (aGen.arr) [1, 49, 0, 49] (aR4Word) := by
  link aR4.ok, aR4Ok.eq, (Arr.Calc.mk (fun _ => (aR3.reg).ok) (aGen.reg).ok), [aR4.arr, fCols, aGen.arr, fGens, aR3.arr, fCols, sAnal, aR4C.eq, aR4Term.eq, aR4Word.eq, aR4Raw.eq, aR4Dot.eq, aR4Slow.eq]
theorem aR4.has [CorFacts] [ResFacts] [StaticFacts] [TopFacts] : (aR4.arr).Has ((sAnal 2 0 2 1 1).Sum (fun t => ((fun _ => (aR3.arr)) t).view) (aGen.arr).view) := by
  exact (aR4.reg).runs (aR4.tab) (aR4.calc)
def aR.arr : Arr := ⟨36, 0, aRB, (fCols 2 3), aR, 0⟩
theorem aR.ok [CorFacts] [ResFacts] [StaticFacts] [TopFacts] : aROk = 0 := by
  exact ResFacts.ok_aR
theorem aR.reg [CorFacts] [ResFacts] [StaticFacts] [TopFacts] : (aR.arr).Reg 0 := by
  link aR.ok, aROk.eq, (Arr.Reg.mk), [aR.arr, fCols, aRB.eq, aRForm.eq]
theorem aR.tab [CorFacts] [ResFacts] [StaticFacts] [TopFacts] : (aR.arr).Tab (aRWord) := by
  link aR.ok, aROk.eq, (Arr.Tab.mk), [aR.arr, fCols, aR.eq, aRP.eq, aRBad.eq, aRRows.eq, aRDist.eq]
theorem aR.calc [CorFacts] [ResFacts] [StaticFacts] [TopFacts] : (aR.arr).Calc (sPlus 2 3 0) (fun t_ => let k := dig t_ 0; if (k = 0) then (aR2.arr) else (aR4.arr)) (aGen.arr) [7, 7, 0, 7] (aRWord) := by
  link aR.ok, aROk.eq, (Arr.Calc.mk (fun _ => .ite (aR2.reg).ok (aR4.reg).ok) (aGen.reg).ok), [aR.arr, fCols, aGen.arr, fGens, aR2.arr, fCols, aR4.arr, fCols, sPlus, aRC.eq, aRTerm.eq, aRWord.eq, aRRaw.eq, aRDot.eq, aRSlow.eq]
theorem aR.has [CorFacts] [ResFacts] [StaticFacts] [TopFacts] : (aR.arr).Has ((sPlus 2 3 0).Sum (fun t => ((fun t_ => let k := dig t_ 0; if (k = 0) then (aR2.arr) else (aR4.arr)) t).view) (aGen.arr).view) := by
  exact (aR.reg).runs (aR.tab) (aR.calc)
def aM1.arr : Arr := ⟨37, 0, aM1B, (fCols 1 2), aM1, 0⟩
theorem aM1.ok [CorFacts] [ResFacts] [StaticFacts] [TopFacts] : aM1Ok = 0 := by
  exact ResFacts.ok_aM1
theorem aM1.reg [CorFacts] [ResFacts] [StaticFacts] [TopFacts] : (aM1.arr).Reg 0 := by
  link aM1.ok, aM1Ok.eq, (Arr.Reg.mk), [aM1.arr, fCols, aM1B.eq, aM1Form.eq]
theorem aM1.tab [CorFacts] [ResFacts] [StaticFacts] [TopFacts] : (aM1.arr).Tab (aM1Word) := by
  link aM1.ok, aM1Ok.eq, (Arr.Tab.mk), [aM1.arr, fCols, aM1.eq, aM1P.eq, aM1Bad.eq, aM1Rows.eq, aM1Dist.eq]
theorem aM1.calc [CorFacts] [ResFacts] [StaticFacts] [TopFacts] : (aM1.arr).Calc (sAnal 1 2 1 0 1) (fun _ => (aQ6.arr)) (aGen.arr) [1, 49, 0, 49] (aM1Word) := by
  link aM1.ok, aM1Ok.eq, (Arr.Calc.mk (fun _ => (aQ6.reg).ok) (aGen.reg).ok), [aM1.arr, fCols, aGen.arr, fGens, aQ6.arr, fCols, sAnal, aM1C.eq, aM1Term.eq, aM1Word.eq, aM1Raw.eq, aM1Dot.eq, aM1Slow.eq]
theorem aM1.has [CorFacts] [ResFacts] [StaticFacts] [TopFacts] : (aM1.arr).Has ((sAnal 1 2 1 0 1).Sum (fun t => ((fun _ => (aQ6.arr)) t).view) (aGen.arr).view) := by
  exact (aM1.reg).runs (aM1.tab) (aM1.calc)
def aM.arr : Arr := ⟨38, 0, aMB, (fCols 1 4), aM, 0⟩
theorem aM.ok [CorFacts] [ResFacts] [StaticFacts] [TopFacts] : aMOk = 0 := by
  exact ResFacts.ok_aM
theorem aM.reg [CorFacts] [ResFacts] [StaticFacts] [TopFacts] : (aM.arr).Reg 0 := by
  link aM.ok, aMOk.eq, (Arr.Reg.mk), [aM.arr, fCols, aMB.eq, aMForm.eq]
theorem aM.tab [CorFacts] [ResFacts] [StaticFacts] [TopFacts] : (aM.arr).Tab (aMWord) := by
  link aM.ok, aMOk.eq, (Arr.Tab.mk), [aM.arr, fCols, aM.eq, aMP.eq, aMBad.eq, aMRows.eq, aMDist.eq]
theorem aM.calc [CorFacts] [ResFacts] [StaticFacts] [TopFacts] : (aM.arr).Calc (sRad 1 4 1) (fun _ => (aM1.arr)) (aRad.arr) [49, 49, 0, 49] (aMWord) := by
  link aM.ok, aMOk.eq, (Arr.Calc.mk (fun _ => (aM1.reg).ok) (aRad.reg).ok), [aM.arr, fCols, aRad.arr, fRads, aM1.arr, fCols, sRad, aMC.eq, aMTerm.eq, aMWord.eq, aMRaw.eq, aMDot.eq, aMSlow.eq]
theorem aM.has [CorFacts] [ResFacts] [StaticFacts] [TopFacts] : (aM.arr).Has ((sRad 1 4 1).Sum (fun t => ((fun _ => (aM1.arr)) t).view) (aRad.arr).view) := by
  exact (aM.reg).runs (aM.tab) (aM.calc)

end
end RW
end
section -- T.Run
skip_all "AddGroupSeminormClass.map_neg_eq_map AddLECancellable.add_tsub_cancel_left AddLECancellable.add_tsub_cancel_right BooleanRing.mul_add_mul Complex.norm_ofNat EmbeddingLike.apply_eq_iff_eq EmbeddingLike.map_eq_one_iff EuclideanDomain.div_self EuclideanDomain.mod_eq_zero EuclideanDomain.mod_self EuclideanDomain.zero_div EuclideanDomain.zero_mod Even.all Even.neg_pow Field.mod_eq Finset.diag_mem_sym2_mem_iff Finset.forall_mem_const Finset.forall_mem_not_eq Finset.forall_mem_not_eq' Finset.sum_boole Finset.sum_const Finset.sum_dite_eq Finset.sum_dite_eq' Finset.sum_dite_irrel Finset.sum_i … (13563 more characters)



/-! The tensors, and the arrays that hold them. -/
namespace RW
noncomputable section
setup
open Numerics
open scoped Polynomial
variable {o i j h n d v k l x y M N z s : ℕ} {w w' : ℂ} {c c' r r' : ℝ}
attribute [local irreducible] sAssm sAnal sPlus sRad sSrc sMul fMats
class Runs : Prop where [sl : Sl] [st : StaticFacts] [top : TopFacts] [cor : CorFacts] [res : ResFacts] [sq : Fact (SqScope 0 = 0)] [val : Fact (ValScope 0 = 0)] [view : ViewFacts]
attribute [instance] Runs.sl Runs.st Runs.top Runs.cor Runs.res Runs.sq Runs.val

def Ap (w : ℂ) (c r : ℝ) := ‖w - c‖ ≤ r
lemma Ap.add (a : Ap w c r) (b : Ap w' c' r') : Ap (w + w') (c + c') (r + r') := by simpa [Ap, add_sub_add_comm] using norm_add_le_of_le a b
lemma Ap.sub (a : Ap w c r) (b : Ap w' c' r') : Ap (w - w') (c - c') (r + r') := by simpa [Ap, sub_sub_sub_comm w] using norm_sub_le_of_le a b
lemma Ap.mul (a : Ap w c r) (b : Ap w' c' r') : Ap (w * w') (c * c') (r * (|c'| + r') + |c| * r') := by
  unfold Ap at *; have := (norm_nonneg _).trans a; rw [show w * w' - _ = (w - c) * (c' + (w' - c')) + c * (w' - c') by simp; /-> a : ‖w - ↑c‖ ≤ r;  b : ‖w' - ↑c'‖ ≤ r';  this : 0 ≤ r  ⊢ w * w' - ↑c * ↑c' = (w - ↑c) * w' + ↑c * (w' - ↑c') -/ ring]
  --> a : ‖w - ↑c‖ ≤ r;  b : ‖w' - ↑c'‖ ≤ r';  this : 0 ≤ r
  --> ⊢ ‖(w - ↑c) * (↑c' + (w' - ↑c')) + ↑c * (w' - ↑c')‖ ≤ r * (|c'| + r') + |c| * r'
  grw [norm_add_le, norm_mul, norm_mul, norm_add_le, a, b]; /-> ⊢ r * (‖↑c'‖ + r') + ‖↑c‖ * r' ≤ r * (|c'| + r') + |c| * r' -/ simp
lemma Ap.two (a : Ap w c r) : Ap (2 * w) (2 * c) (2 * r) := by simpa only [two_mul] using a.add a
def tD := 2 * zLo 0 24 - 1

variable [hR : Runs] {X Y : JM 𝔅}
lemma tD_eq : tD + 1 = 2 * zLo 0 24 ∧ zLo 0 24 < 64 ∧ zReg 0 = zLo 0 24 ∧ zReg 3 = 256 ∧ zReg 4 = 256 := by
  have a := hR.sl.hl.some.2; have b := (hR.view.slots 0 pos).2.2.2.2.2.1; have c := (hR.sl.rad.signs 0 pos).2.2.2; simp [hReg.eq, zIn.eq, zDeg.eq] at b c; unfold tD; /-> a : 0 < zLo 0 24 ∧ (∀ zs < 7, 0 < zSize (24 * zs) ∧ 0 < zReg zs) ∧ zReg 3 = 256 ∧ zReg 4 = 256 ∧ kX (kIx 2 0 0 0) = 0;  b : zLo 0 24 < 64;  c : zReg 0 = zLo 0 24  ⊢ 2 * zLo 0 24 - 1 + 1 = 2 * zLo 0 24 ∧ zLo 0 24 < 64 ∧ zReg 0 = zLo 0 24 ∧ zReg 3 = 256 ∧ zReg 4 = 256 -/ omega
lemma ex_T0 : ∃ X, Has tD X (fun o i j h => trn tD fun n => if n % 2 = lH o i j h % 2 then tVal o i j h (n / 2) else 0) ∧ hid X = 0 := by
  refine Fits.obj (fun o i j h n I e => ?_) (by simp [hR.top.vev]); simp; intros
  --> o i j h n : ℕ;  I : Inx o i j h;  e : ¬(lH o i j h ≤ n ∧ (n + lH o i j h) % 2 = 0 ∧ n ≤ tD)
  --> a✝¹ : n ≤ tD;  a✝ : n % 2 = lH o i j h % 2  ⊢ tVal o i j h (n / 2) = 0
  rw [tVal.eq, hR.top.low i I.2 j I.3 o I.1 h I.4, hR.top.low j I.3 i I.2 o I.1 h I.symm.4]; simp; rw [I.gens.1]; omega; /-> ⊢ n / 2 < lH o i j h / 2 -/ omega
def T₀ := ex_T0.choose
lemma T0_eq : type_of% ex_T0.choose_spec := ex_T0.choose_spec
lemma cx_T0 (I : Inx o i j h) : cx T₀ o i j h n = if n ≤ tD then if n % 2 = lH o i j h % 2 then (tVal o i j h (n / 2) : ℂ) else 0 else 0 := by rw [T₀, T0_eq.1.eq I, trn_eq]
lemma prT : Pr tD T₀ T₀ := .of T0_eq.1 T0_eq.1 fun o i j h I => by
  --> ⊢ (trn tD fun n => if n % 2 = lH o i j h % 2 then ↑(tVal o i j h (n / 2)) else 0) = trC (fun o i j h => trn tD fun n => if n % 2 = lH o i j h % 2 then ↑(tVal o i j h (n / 2)) else 0) o i j h
  ext; simp [trC]; norm_cast; /-> ⊢ (if n✝ ≤ tD then if n✝ % 2 = lH o i j h % 2 then ↑(tVal o i j h (n✝ / 2)) else 0 else 0) = if n✝ ≤ tD then if n✝ % 2 = lH o j i h % 2 then ↑(kEps o i j h * tVal o j i h (n✝ / 2)) else 0 else 0 -/ simp [tVal.eq, I.gens.1, mul_div, mul_add, ← mul_assoc, I.eps, add_comm]
lemma hid_T0 : hid T₀ = 0 := T0_eq.2
attribute [irreducible] T₀
notation "𝔱 " v:max => ap (ht (zVar v)) T₀
lemma prt' (v) : Pr tD (𝔱 v) (𝔱 v) := prT.heat _
lemma hH_T0 (I : Inx o i j h) (e : lH o i j h % 2 = 0) : hH v n 0 (zLo 0 24) (crd T₀ o i j h) 0 = tHeat v n o i j h := by
  rw [tHeat.eq]; push_cast; inside k l; /-> k : ℕ;  l : k < zLo 0 24  ⊢ ↑(heatH v n 0 0 k) * cx T₀ o i j h(2 * k + 0 % 2) = ↑(heatH v n 0 0 k) * ↑(tVal o i j h k) -/ simp [cx_T0 I, e, show 2 * k ≤ tD by have := tD_eq; /-> this : tD + 1 = 2 * zLo 0 24 ∧ zLo 0 24 < 64 ∧ zReg 0 = zLo 0 24 ∧ zReg 3 = 256 ∧ zReg 4 = 256 -/ omega]
lemma cx_t (I : Inz o i j h) : cx (𝔱 v) o i j h 0 = tCentre v o i j h := by
  have e := I.inx.const.2 I.4; have := prT.cx_ht (v := v) (n := 0) I.inx tD_eq.1.le; rw [e, hH_T0 I.inx, hH_T0 I.inx.mate.1] at this
  --> e : lH o i j h = 0
  --> this : cx ((ap (ht ↑(zVar v))) T₀)o i j h(2 * 0 + 0 % 2) = ↑(tHeat v 0 o i j h) + if mH o i j h = 0 then 0 else ↑(tHeat v 1 o i j (h + mH o i j h))
  simpa [tCentre.eq, apply_ite Complex.ofReal] using this; /-> e : lH o i j h = 0;  this : cx ((ap (ht ↑(zVar v))) T₀)o i j h(2 * 0 + 0 % 2) = ↑(tHeat v 0 o i j h) + if mH o i j h = 0 then 0 else hH v 1 0 (zLo 0 24) (crd T₀ o i j (h + mH o i j h)) 0  ⊢ lH o i j(h + mH o i j h) % 2 = 0 -/ all_goals obtain a | a := I.inx.mate.2.1 <;> simp [a, e]
@[simp] lemma hid_t : hid (𝔱 v) = tHeat v 1 2 0 0 0 := by simp [prT.hid_ht tD_eq.1.le, hid_T0, hH_T0 Inx.vac.2]
instance : Cov T₀ := prT.1.cov
@[simp] lemma vev_t (l : v < 3) : vev (𝔱 v) = 1 := by simp [(prt' v).1.vac, cx_t Inz.vac.1, hR.top.vev, l]

abbrev G₁ := 𝔱 1 * C₀ * (C₀ * 𝔱 1)
abbrev Q₁ := js (src ℓ) * (𝔱 2 * C₀ * 𝔱 2)
abbrev F₁ := 𝔱 2 * C₀ * (Q₁ * (C₀ * 𝔱 2))
def G₀ := ap (outOp 5 0 0) G₁
def F₀ := ap (outOp 6 0 0) F₁
lemma prL : Pr tD (C₀ * T₀) (T₀ * C₀) := (prT.mul prC).symm
lemma prU : Pr tD (C₀ * T₀ * Ci₀) (Ci₀ * (T₀ * C₀)) := prL.mul Ci_eq.1
lemma prl (v) : Pr tD (𝔱 v * C₀) (C₀ * 𝔱 v) := (prt' v).mul prC
lemma prG : Pr (tD + tD) G₁ G₁ := (prl 1).mul (prl 1).symm
lemma prQ : Pr (tD + tD + 2) Q₁ Q₁ := .src (by simpa only [mul_assoc] using (prl 2).mul (prt' 2))
lemma prF : Pr (tD + (tD + tD + 2 + tD)) F₁ F₁ := by simpa only [F₁, mul_assoc] using (prl 2).mul (prQ.mul (prl 2).symm)
lemma prG0 : Pr 0 G₀ G₀ := prG.avg 5
lemma prF0 : Pr 0 F₀ F₀ := prF.avg 6

lemma runT (S : Sel 0 z s) : Col aT.arr.view 2 0 z s 0 (sv 0 (zLo 0 z + s)) T₀ := by
  have l := zLo_lt S; have t := tD_eq; have u : s < zSize z := by simpa using S.2
  --> l : zLo 0 z + s < zLo 0 24
  --> t : tD + 1 = 2 * zLo 0 24 ∧ zLo 0 24 < 64 ∧ zReg 0 = zLo 0 24 ∧ zReg 3 = 256 ∧ zReg 4 = 256
  have {o i j h} (I : Inx o i j h) : Cen aRaw.arr.view 2 0 z s o i j h (tRaw o i j h (zLo 0 z + s)) := by
    refine aRaw.tab.view aRaw.reg (I.cell (by simp [InS]) S) (fun _ => rfl) fun _ _ => ?_
    --> x✝¹ : hKind (aRaw.arr.cl [band i, band j, o, z]) ≠ 0 → Rng (aRawWord (aRaw.arr.ix [band i, band j, o, z] []) (𝔮 2o i j / 2040 * zSize (24 * 0 + z) + s) (𝔮 2o i j % 2040 + h) (aRaw.arr.F.wid [band i, band j, o, z] [] * planes (aRaw.arr.cl [band i, band j, o, z])))
    --> ⊢ ‖↑(tRaw o i j h (zLo 0 z + s)) - ↑(aRaw.arr.val [band i, band j, o, z] [] (𝔮 2o i j / 2040 * zSize (24 * 0 + z) + s) (𝔮 2o i j % 2040 + h))‖ ≤ rad (aRaw.arr.cl [band i, band j, o, z])
    rw [aRaw.at]; only S u; /-> ⊢ ‖↑(tRaw o i j h (zLo 0 z + s)) - ↑(aRawAt (enc aRaw.arr.F.cr [band i, band j, o, z]) (enc aRaw.arr.F.sr []) … (𝔮 2o i j % 2040 + h))‖ ≤ … -/ simp [tRaw.eq, aRawGet.eq, hR.sl.hl.some.1 z S.1 s u, aRaw.arr, fCols, enc, rad_nonneg]
  refine ⟨S, fun o i j h I _ => cast (congrArg _ ?_) <| I.plus aT.has S (this I) ((if_neg u.ne_bot).mpr (this I.symm))⟩
  --> o i j h : ℕ;  I : Inx o i j h;  x✝ : InS 2 o i j
  --> ⊢ ↑(tRaw o i j h (zLo 0 z + s)) + (if 1 = 1 then ↑(kEps o i j h) else -1) * ↑(tRaw o (if 1 = 1 then j else i) (if 1 = 1 then i else j) h (zLo 0 z + s)) = (sv 0 (zLo 0 z + s)) (bas 0 T₀ o i j h)
  only I l t; rw [sv_eq ((lH o i j h).mod_lt two_pos)] <;> rw [bas_eq.1, cx_T0 I]; swap; simp; /-> ⊢ 2 * (zLo 0 z + s) + (1 - lH o i j h % 2) ≤ tD → (1 - lH o i j h % 2) % 2 = lH o i j h % 2 → tVal o i j h ((2 * (zLo 0 z + s) + (1 - lH o i j h % 2)) / 2) = 0 -/ omega
  --> ⊢ … = ↑(if zLo 0 z + s < zReg 0 then zFac 0 (lH o i j h % 2) (zLo 0 z + s) else ↑(zLo 0 z + s).factorial / zTail 0 ^ (zLo 0 z + s)) * if 2 * (zLo 0 z + s) + lH o i j h % 2 ≤ tD then if (2 * (zLo 0 z + s) + lH o i j h % 2) % 2 = lH o i j h % 2 then ↑(tVal o i j h ((2 * (zLo 0 z + s) + lH o i j h % 2) / 2)) else 0 else 0
  iterate 5 rw [if_pos (by omega)]
  --> ⊢ ↑(tRaw o i j h (zLo 0 z + s)) + ↑(kEps o i j h) * ↑(tRaw o j i h (zLo 0 z + s)) = ↑(zFac 0 (lH o i j h % 2) (zLo 0 z + s)) * …
  simp [tVal.eq, Nat.mul_add_div]; have := (hR.sl.rad.signs 0 pos).1; rw [mul_div_cancel₀]; rw [zFac.eq, Complex.ofReal_ne_zero]; /-> this : zOm 0 > 0  ⊢ ↑(zLo 0 z + s).factorial * zOm 0 ^ (zLo 0 z + s) * √(zOm 0 * ↑(zLo 0 z + s + 1)) ^ (lH o i j h % 2) ≠ 0 -/ positivity
lemma runK (A : Pr 0 X X) (z : ℕ) (l : z < 3) (e : ∀ {o i j h}, Inz o i j h → Ap (cx X o i j h 0) ((if z = 0 then kC else if z = 1 then kX else kG) (kIx o i j h))
    (if z < 2 then z * 1e-32 else kSlack o (band i) (band j))) : Mt aKh.arr.view 7 z 0 0 (Polynomial.lcoeff ℂ 0) X := by
  have S : Sel 7 z 0 := by have := (hR.sl.hl.zones.1 z (by omega)).1; simp [Sel]; /-> this : z > 2 ∨ zSize (168 + z) = 1  ⊢ z < 24 ∧ 0 < zSize (168 + z) -/ omega
  suffices Col aCon.arr.view 0 7 z 0 0 (Polynomial.lcoeff ℂ 0) X from this.assm aKh.has A
  refine ⟨S, fun o i j h I m => aCon.has (I.cell m S) ?_⟩
  --> o i j h : ℕ;  I : Inx o i j h;  m : InS 0 o i j
  --> ⊢ (fun c_ s_ x y z_ => have bi := dig c_ 0; have bj := dig c_ 1; have o := dig c_ 2; have z := dig c_ 3; ‖z_ - ↑(kPick z o (colRec (cbPos (25 * o + 5 * bj + bi) + x * 2040 + y)))‖ ≤ if z < 2 then ↑z * 1e-32 else kSlack o bi bj) [band i, band j, o, z] [] (𝔮 0 o i j / 2040 * zSize (24 * 7 + z) + 0) (𝔮 0 o i j % 2040 + h) ((Polynomial.lcoeff ℂ 0) (bas 0 X o i j h))
  have a := colBad.iff.1 (I.col m); have b := (hR.sl.hl.zones.1 z S.1).1.resolve_left (by omega); simp only [mul_zero, zero_add] at a
  --> b : zSize (168 + z) = 1
  stage [kPick.eq, Nat.reduceMul, b, mul_one, a, bas_eq]; rw [A.1.con I]; only I e; by_cases c : h < nZ o i j
  --> c : h < nZ o i j
  --> ⊢ ‖(Polynomial.lcoeff ℂ 0) (Polynomial.C (if h < nZ o i j then cx X o i j h 0 else 0)) - ↑(if lH o i j h > 0 then 0 else if z = 0 then kC (kIx o i j h) else if z = 1 then kX (kIx o i j h) else kG (kIx o i j h))‖ ≤ if z < 2 then ↑z * 1e-32 else kSlack o (band i) (band j)
  · simpa [c, I.const.2 c, ite_apply, Ap] using e (I.inz c)
  --> c : ¬h < nZ o i j
  --> ⊢ ‖(Polynomial.lcoeff ℂ 0) (Polynomial.C (if h < nZ o i j then cx X o i j h 0 else 0)) - ↑(if lH o i j h > 0 then 0 else if z = 0 then kC (kIx o i j h) else if z = 1 then kX (kIx o i j h) else kG (kIx o i j h))‖ ≤ if z < 2 then ↑z * 1e-32 else kSlack o (band i) (band j)
  · simp [c, pos_iff_ne_zero, I.const, kSlack.eq]; /-> ⊢ 0 ≤ if z ≤ 1 then ↑z * 1e-32 else |dSlack o (min (band i) (band j)) (max (band i) (band j))| -/ positivity
omit hR in
lemma con_mul (χ : Fn) (p q : ℂ[X]) (l : p.natDegree ≤ 0) : χ (p * q) = Polynomial.lcoeff ℂ 0 p * χ q := by
  rw [Polynomial.eq_C_of_natDegree_le_zero l]; /-> ⊢ χ (Polynomial.C (p.coeff 0) * q) = (Polynomial.lcoeff ℂ 0) (Polynomial.C (p.coeff 0)) * χ q -/ simp [Polynomial.C_mul']
omit hR in
lemma evl_mul (p q : ℂ[X]) (_ : p.natDegree ≤ d) : evl z i (n + k) w (p * q) = evl z i n w p * evl z i k w q := by simp [evl]; /-> ⊢ ↑(zScale z i) ^ (n + k) * (Polynomial.eval w p * Polynomial.eval w q) = ↑(zScale z i) ^ n * Polynomial.eval w p * (↑(zScale z i) ^ k * Polynomial.eval w q) -/ ring
lemma runLe (S : Sel 0 z s) : Col aLe.arr.view 2 0 z s 2 (sv 0 (zLo 0 z + s)) (C₀ * T₀) :=
  (runK prC 0 pos fun I => by simp [Ap, C0_eq.2.2.2 I I.3]).mul ((runT S).assm aTh.has prT) aLe.has prC.1 prT (con_mul _)
lemma runUe (S : Sel 0 z s) : Col aUe.arr.view 2 0 z s 2 (sv 0 (zLo 0 z + s)) (Ci₀ * (T₀ * C₀)) :=
  (runK Ci_eq.1 1 (by simp) (by simpa [Ap] using @Ci_eq.2.2.2)).mul ((runLe S).assm aLh.has prL) aUe.has Ci_eq.1.1 prL (con_mul _)
lemma runIn {V W sy} (H : (fCols sy v).Has W ((sRad sy v 2).Sum (fun _ => V) aRad.arr.view)) (A : Pr tD X Y) (C : ∀ {z s}, Sel 0 z s → Col V 2 0 z s 0 (sv 0 (zLo 0 z + s)) X)
    (S : Sel v z s) (P : Nd v (zLo v z + s) w) (l : v < 3 ∧ v ≠ 0 := by simp) : Col W sy v z s 0 (evl v (zLo v z + s) 1 w) (ap (ht (zVar v)) X) :=
  Radial.node ⟨H, A, by simp only [Fun, zIn.eq, l, if_true]; exact fun _ _ _ S e => e ▸ C S, by simp [zDeg.eq, l, ← tD_eq.1]; omega⟩ S P l.1
lemma runl {W} (H : (fCols 2 v).Has W ((sRad 2 v 2).Sum (fun _ => aL.arr.view) aRad.arr.view)) (S : Sel v z s) (P : Nd v (zLo v z + s) w) (l : v < 3 ∧ v ≠ 0 := by simp) :
    Col W 2 v z s 0 (evl v (zLo v z + s) 1 w) (C₀ * 𝔱 v) := ap_num_mul (X := C₀) ▸ runIn H prL (fun S => (runLe S).anal aL.has prL) S P l
lemma runOut {V W sy sx} (H : (fCols sy v).Has W ((sRad sy v sx).Sum (fun _ => V) aRad.arr.view)) (A : Pr d X Y)
    (C : ∀ ⦃z s w⦄, Sel n z s → Nd n (zLo n z + s) w → Col V sx n z s x (evl n (zLo n z + s) k w) X)
    (l : (¬v < 3 ∧ zIn v = n ∧ zPow v = k) ∧ d = k * tD + (if v = 5 then 0 else 2) ∧ v < 7 ∧ x ≠ 2 ∧ sx = sy := by simp [zIn.eq, zPow.eq]; omega) : Radial V W sy v sx x d X Y :=
  ⟨H, A, by simp only [Fun, l.1, if_false]; rintro _ _ _ S ⟨_, P, rfl⟩; exact C S P, by simp only [zDeg.eq, l.1, if_false]; rw [← tD]; /-> ⊢ d < 2 * (k * tD / 2 + if v = 5 then 1 else 2) ∧ v < 7 ∧ v ≠ 0 ∧ x ≠ 2 ∧ (sx = 2 ∨ sx = sy) -/ split_ifs at l ⊢ <;> omega⟩

lemma runG (I : Inz o i j h) (l : i ≤ j) : Ap (cx G₀ o i j h 0 + if o = 2 ∧ i + j = 0 then hid G₀ - hid G₁ else 0) (aG6Get 0 o i j h 0 0) (rad (aG6C 0 + (band i + 5 * (band j + 5 * o)))) := by
  have := runOut (aG6.has 0) prG fun z s w S P => have a := runl (aG1.has 0) S P
    ((a.assm (aG2.has 0) (prl 1).symm).mul (a.assm (aG3.has 0) (prl 1).symm) (aG4.has 0) (prl 1).1 (prl 1) evl_mul).anal (aG5.has 0) prG
  --> this : Radial (aG5.arr 0).view (aG6.arr 0).view 0 5 0 0 (tD + tD) G₁ G₁
  have := (this.avg (by simp) I (by simp [InS, inSys.eq, l, I.4.pos])).2.2; rw [aG6.at] at this
  --> this : ‖(cx ((ap (outOp 5 0 0)) G₁)o i j h 0 + if o = 2 ∧ i + j = 0 then hid ((ap (outOp 5 0 0)) G₁) - hid G₁ else 0) - ↑(aG6At 0 (enc (aG6.arr 0).F.cr [band i, band j, o, 0]) (enc (aG6.arr 0).F.sr []) (𝔮 0 o i j / 2040 * zSize (24 * 5 + 0) + 0) (𝔮 0 o i j % 2040 + h))‖ ≤ rad ((aG6.arr 0).cl [band i, band j, o, 0])
  simpa [Ap, G₀, aG6Get.eq, aG6C.eq, Arr.cl, aG6.arr, fCols, enc] using this
lemma sq_ok : sqOk 0 = 0 := by scope SqScope.ret 0
lemma Pr.cx_tr (A : Pr d X X) (I : Inz o i j h) : cx X o i j h 0 = kEps o i j h * cx X o j i h 0 := by simp [A.2.eq I.inx, trC]
omit hR in
lemma Ap.eps (a : Ap w c r) : Ap (kEps o i j h * w) (kEps o i j h * c) r := by simpa [Ap, ← mul_sub, kEps.eq] using a
lemma Is.tab {f g k F X' Y'} (a : Is nMu X f) (b : Is M Y g) (A : Pr d X X') (B : Pr n Y Y') (e : ∀ p, k p = (F : Co ℝ) (kqOwn p % 3) (kqOwn p / 3 % nMu) (kqOwn p / 3 / nMu) (p - kqPos (kqOwn p)))
    (E : ∀ o i j h, j < M → F o i j h = kmul f g o i j h) : Is M (X * Y) k := fun _ _ _ _ I l => by rw [a.mul b A.1 B.1 I l, I.tab e, E _ _ _ _ l]
lemma isC : Is M C₀ kC := fun _ _ _ _ I _ => C0_eq.2.2.2 I I.3
lemma isCC : Is nMu (C₀ * C₀) kG := isC.tab isC prC prC kG.eq fun _ _ _ _ _ => kGF.eq ..
lemma nearG (I : Inz o i j h) : Ap (cx G₀ o i j h 0) (kG (kIx o i j h)) (kSlack o (band i) (band j)) := by
  wlog l : i ≤ j
  --> this : ∀ {o i j h : ℕ} [hR : Runs], Inz o i j h → i ≤ j → Ap (cx G₀ o i j h 0) (kG (kIx o i j h)) (kSlack o (band i) (band j))
  --> l : ¬i ≤ j
  · have := (this I.symm (by omega)).eps (o := o) (i := i) (j := j) (h := h)
    --> this : Ap (↑(kEps o i j h) * cx G₀ o j i h 0) (kEps o i j h * kG (kIx o j i h)) (kSlack o (band j) (band i))
    simpa [Ap, ← isCC I I.3, ← isCC I.symm I.2, ← prG0.cx_tr I, ← (prC.mul prC).cx_tr I, kSlack.eq, min_comm, max_comm] using this
  --> l : i ≤ j
  by_cases e : o = 2 ∧ j = 0
  --> e : o = 2 ∧ j = 0
  · obtain ⟨rfl, rfl⟩ := e; obtain rfl : i = 0 := by omega
    --> ⊢ Ap (cx G₀ 2 0 0h 0) (kG (kIx 2 0 0 h)) (kSlack 2 (band 0) (band 0))
    obtain rfl : h = 0 := by simpa using I.4
    --> ⊢ Ap (cx G₀ 2 0 0 0 0) (kG (kIx 2 0 0 0)) (kSlack 2 (band 0) (band 0))
    simp [Ap, ← isCC I I.3, prG0.1.vac, (prC.mul prC).1.vac, kSlack.eq]
  --> e : ¬(o = 2 ∧ j = 0)
  have a := (sqBad.iff.1 ((sqOk.iff.1 sq_ok).2 i I.2 j I.3 o I.1 h I.4)).resolve_left (by omega) |>.resolve_left e; have b := runG I l; rw [if_neg (by omega), add_zero] at b
  --> a : |aG6Get 0 o i j h 0 0 - kG (kIx o i j h)| + rad (aG6C 0 + (band i + 5 * (band j + 5 * o))) ≤ kSlack o (band i) (band j)
  --> b : Ap (cx G₀ o i j h 0) (aG6Get 0 o i j h 0 0) (rad (aG6C 0 + (band i + 5 * (band j + 5 * o))))
  refine (norm_sub_le_norm_sub_add_norm_sub _ (aG6Get 0 o i j h 0 0 : ℂ) _).trans ?_; unfold Ap at b; norm_cast; rw [Real.norm_eq_abs]; /-> b : ‖cx G₀ o i j h 0 - ↑(aG6Get 0 o i j h 0 0)‖ ≤ rad (aG6C 0 + (band i + 5 * (band j + 5 * o)))  ⊢ ‖cx G₀ o i j h 0 - ↑(aG6Get 0 o i j h 0 0)‖ + |aG6Get 0 o i j h 0 0 - kG (kIx o i j h)| ≤ kSlack o (band i) (band j) -/ linarith

section
variable (S : Sel 2 z s) (P : Nd 2 (zLo 2 z + s) w)
include S P
lemma runQ3 : Mt aQ3.arr.view 2 z s 0 (evl 2 (zLo 2 z + s) 1 w) (𝔱 2 * C₀) := (runl aQ1.has S P).assm aQ3.has (prl 2).symm
lemma runQ : Col aQ6.arr.view 1 2 z s 2 (evl 2 (zLo 2 z + s) 2 w) Q₁ :=
  ((runQ3 S P).mul ((runIn aQ2.has prT runT S P).assm aQ4.has (prt' 2)) aQ5.has (prl 2).1 (prt' 2) evl_mul).src aQ6.has ((prl 2).mul (prt' 2)).1 P
lemma runP : Col aP2.arr.view 2 2 z s 2 (evl 2 (zLo 2 z + s) 3 w) (𝔱 2 * C₀ * Q₁) := (runQ3 S P).mul ((runQ S P).assm aP1.has prQ) aP2.has (prl 2).1 prQ (evl_mul (n := 1) (k := 2))
end
lemma runF (I : Inz o i j h) (l : i ≤ j) : Ap (cx F₀ o i j h 0 + if o = 2 ∧ i + j = 0 then hid F₀ - hid F₁ else 0) (aF4Get 0 o i j h 0 0) (fRad 0 o i j) := by
  have A := (prl 2).mul prQ
  --> A : Pr (tD + (tD + tD + 2)) ((ap (ht ↑(zVar 2))) T₀ * C₀ * Q₁) (Q₁ * (C₀ * (ap (ht ↑(zVar 2))) T₀))
  have := runOut (aF4.has 0) prF fun z s w S P => ((runQ3 S P).mul ((runP S P).assm (aF1.has 0) A) (aF2.has 0) (prl 2).1 A evl_mul).anal (aF3.has 0) prF
  --> this : Radial (aF3.arr 0).view (aF4.arr 0).view 0 6 0 0 (tD + (tD + tD + 2 + tD)) F₁ F₁
  have := (this.avg (by simp) I (by simp [InS, inSys.eq, l, I.4.pos])).2.2; rw [aF4.at] at this
  --> this : ‖(cx ((ap (outOp 6 0 0)) F₁)o i j h 0 + if o = 2 ∧ i + j = 0 then hid ((ap (outOp 6 0 0)) F₁) - hid F₁ else 0) - ↑(aF4At 0 (enc (aF4.arr 0).F.cr [band i, band j, o, 0]) (enc (aF4.arr 0).F.sr []) (𝔮 0 o i j / 2040 * zSize (24 * 6 + 0) + 0) (𝔮 0 o i j % 2040 + h))‖ ≤ rad ((aF4.arr 0).cl [band i, band j, o, 0])
  simpa [Ap, F₀, aF4Get.eq, fRad.eq, l, aF4C.eq, Arr.cl, aF4.arr, fCols, enc] using this

def Ball (M) (X : JM 𝔅) (x) := ∀ ⦃o i j h⦄, Inz o i j h → j < M → Ap (cx X o i j h 0) (valC 0 x o i j h) (valR 0 x o i j)
lemma Ball.dot (a : Ball M X x) (b : Ball M Y y) (l : M ≤ nMu := by simp [nMu.eq]) : Ap (kdot M X Y) (valDot 0 x y M) (valOff 0 x y M) := by
  have S {n f c r} (h : ∀ i < n, Ap (f i) (c i) (r i)) : Ap (∑ i ∈ range n, (f : ℕ → ℂ) i) (∑ i ∈ range n, (c : ℕ → ℝ) i) (∑ i ∈ range n, (r : ℕ → ℝ) i) := by
    simpa [Ap] using norm_sum_le_of_le _ fun i m => h i (mem_range.1 m)
  rw [valDot.eq, valOff.eq]; refine S fun i hi => S fun m hm => S fun n hn => S fun x hx => S fun y hy => ?_
  --> a : Ball M X x✝;  b : Ball M Y y✝;  i : ℕ;  hi : i < nMu;  m : ℕ;  hm : m < M;  n : ℕ;  hn : n < 3
  --> hx : x < nZ n i m;  hy : y < nZ (2 - n)m i
  --> ⊢ Ap (↑(kPair n i m x y) * (cx X n i m x 0 * cx Y(2 - n)i m y 0)) (kPair n i m x y * (valC 0 x✝ n i m x * valC 0 y✝ (2 - n) i m y)) (|kPair n i m x y| * (valR 0 x✝ n i m * (|valC 0 y✝ (2 - n) i m y| + valR 0 y✝ (2 - n) i m) + |valC 0 x✝ n i m x| * valR 0 y✝ (2 - n) i m))
  simpa using Ap.mul (r := 0) (by simp [Ap]) ((a ⟨hn, hi, by omega, hx⟩ hm).mul (b (.symm ⟨by omega, by omega, hi, hy⟩) hm)) (w := kPair n i m x y) (c := kPair n i m x y)
lemma Is.ball {f} (a : Is M X f) (x) (e : valR 0 x = 0 ∧ ∀ o i j h, valC 0 x o i j h = f (kIx o i j h) := by simp [funext_iff, valR.eq, valC.eq]) : Ball M X x :=
  fun _ _ _ _ I l => by simp [Ap, e, a I l]
lemma ballF (M) : Ball M F₀ 1 := fun o i j h I _ => by
  --> ⊢ Ap (cx F₀ o i j h 0) (valC 0 1 o i j h) (valR 0 1 o i j)
  stage [valC.eq, valR.eq, fMid.eq]; split_ifs with e l
  --> e : o = 2 ∧ i + j = 0  ⊢ Ap (cx F₀ o i j h 0) 0 (fRad 0 o i j)
  · obtain ⟨rfl, rfl, rfl, rfl⟩ : o = 2 ∧ i = 0 ∧ j = 0 ∧ h = 0 := by have := I.4; only e this; /-> this : h < nZ o i j -/ simp_all
    --> ⊢ Ap (cx F₀ 2 0 0 0 0) 0 (fRad 0 2 0 0)
    simp [Ap, prF0.1.vac, fRad.eq, rad_nonneg]
  --> e : ¬(o = 2 ∧ i + j = 0);  l : i ≤ j  ⊢ Ap (cx F₀ o i j h 0) (aF4Get 0 o i j h 0 0) (fRad 0 o i j)
  · simpa only [e, if_false, add_zero] using runF I l
  --> e : ¬(o = 2 ∧ i + j = 0);  l : ¬i ≤ j
  --> ⊢ Ap (cx F₀ o i j h 0) (kEps o i j h * aF4Get 0 o j i h 0 0) (fRad 0 o i j)
  · rw [prF0.cx_tr I]; apply Ap.eps; /-> ⊢ Ap (cx F₀ o j i h 0) (aF4Get 0 o j i h 0 0) (fRad 0 o i j) -/ simpa only [add_comm j, e, if_false, add_zero, fRad.eq, min_comm, max_comm] using runF I.symm (by omega)
theorem value_ok : Ap (val0 (C₀ * F₀ - G₀ * G₀)) (dValue 0 + dValue 1) (dValue 2) := by
  have T {M} : Is M (𝔱 2) kT := fun _ _ _ _ I _ => by rw [cx_t I, I.tab kT.eq, kTF.eq]
  have V4 : Is 1 (𝔱 1) kV4 := fun _ _ _ _ I _ => by rw [cx_t I, I.tab kV4.eq, kV4F.eq, if_neg (by omega)]
  have E {F G : Co ℝ} (e : ∀ o i j h, F o i j h = if j ≠ 0 then 0 else G o i j h) (o i j h) (l : j < 1) := (e o i j h).trans (if_neg (by omega))
  --> E : ∀ {F G : Co ℝ}, (∀ (o i j h : ℕ), F o i j h = if j ≠ 0 then 0 else G o i j h) → ∀ (o i j h : ℕ), j < 1 → F o i j h = G o i j h
  have V5 := isC.tab V4 prC (prt' 1) kV5.eq (E kV5F.eq); have V6 := isC.tab V5 prC (prl 1).symm kV6.eq (E kV6F.eq)
  --> V5 : Is 1 (C₀ * (ap (ht ↑(zVar 1))) T₀) kV5;  V6 : Is 1 (C₀ * (C₀ * (ap (ht ↑(zVar 1))) T₀)) kV6
  have V7 := isC.tab T prC (prt' 2) kV7.eq (E kV7F.eq); have V8 := T.tab V7 (prt' 2) (prl 2).symm kV8.eq (E kV8F.eq); have B := (prt' 2).mul (prl 2).symm
  --> V7 : Is 1 (C₀ * (ap (ht ↑(zVar 2))) T₀) kV7
  --> V8 : Is 1 ((ap (ht ↑(zVar 2))) T₀ * (C₀ * (ap (ht ↑(zVar 2))) T₀)) kV8
  --> B : Pr (tD + tD) ((ap (ht ↑(zVar 2))) T₀ * (C₀ * (ap (ht ↑(zVar 2))) T₀)) ((ap (ht ↑(zVar 2))) T₀ * C₀ * (ap (ht ↑(zVar 2))) T₀)
  have V9 := isC.tab V8 prC B kV9.eq (E kV9F.eq); have C {M} := (@isC M).ball 0
  --> V9 : Is 1 (C₀ * ((ap (ht ↑(zVar 2))) T₀ * (C₀ * (ap (ht ↑(zVar 2))) T₀))) kV9
  --> C : ∀ {M : ℕ}, Ball M C₀ 0
  have G (M) : Ball M G₀ 2 := fun _ _ _ _ I _ => by simpa [valC.eq, valR.eq] using nearG I
  have g : Ap (hid G₀ - hid G₁) (dHid 0 + dHid 1) (dHid 2) := by
    only; have a := (sqOk.iff.1 sq_ok).1; have b := runG Inz.vac.2 le_rfl; simp [prG0.1.vac, Ap] at b
    --> a : |aG6Get 0 2 0 0 0 0 0 - (dHid 0 + dHid 1)| + rad (aG6C 0 + (band 0 + 5 * (band 0 + 10))) ≤ dHid 2
    --> b : ‖hid G₀ - hid G₁ - ↑(aG6Get 0 2 0 0 0 0 0)‖ ≤ rad (aG6C 0 + (band 0 + 5 * (band 0 + 10)))
    refine (norm_sub_le_norm_sub_add_norm_sub _ (aG6Get 0 2 0 0 0 0 0 : ℂ) _).trans ?_; norm_cast; rw [Real.norm_eq_abs]; /-> ⊢ ‖hid G₀ - hid G₁ - ↑(aG6Get 0 2 0 0 0 0 0)‖ + |aG6Get 0 2 0 0 0 0 0 - (dHid 0 + dHid 1)| ≤ dHid 2 -/ linarith
  have f := runF Inz.vac.2 le_rfl; simp [prF0.1.vac] at f; have t (c : ℝ) : Ap c c 0 := by simp [Ap]
  --> f : Ap (hid F₀ - hid F₁) (aF4Get 0 2 0 0 0 0 0) (fRad 0 2 0 0)
  have := ((((t (4 * (tHeat 2 1 2 0 0 0 - tHeat 1 1 2 0 0 0))).add f).sub g.two).add (((((((T.ball 3).dot (M := 1) C).add ((V7.ball 7).dot (T.ball 3))).two.add ((V8.ball 8).dot C)).add
    ((V9.ball 9).dot (V8.ball 8))).add ((ballF 1).dot C)).add (C.dot (ballF nMu)))).sub ((((((V4.ball 4).dot C).add ((V5.ball 5).dot C)).add ((V6.ball 6).dot (V4.ball 4))).two.add
    ((G 1).dot (G 1))).add ((G nMu).dot (G nMu)))
  rw [zero_add, ← valMid.eq, ← valErr.eq] at this; only this B; have a := valOk.iff.1 (by scope ValScope.ret 0 : valOk 0 = 0)
  --> a : |valMid 0 - (dValue 0 + dValue 1)| + valErr 0 ≤ dValue 2
  refine (norm_sub_le_norm_sub_add_norm_sub _ (valMid 0 : ℂ) _).trans (le_trans ?_ a); rw [add_comm]; refine add_le_add (by norm_cast) (le_of_eq_of_le (congrArg (‖· - _‖) ?_) this)
  have : hid F₁ = hid (𝔱 2 * C₀ * 𝔱 2 * (C₀ * (𝔱 2 * (C₀ * 𝔱 2)))) := by
    only; rw [F₁, Q₁, mul_assoc (js _), (src_comm ..).left_comm]; simp only [mul_assoc]; generalize 𝔱 2 * _ = X; /-> X : JM 𝔅  ⊢ hid (js (src ℓ) * X) = hid X -/ simp [hid, src, sc_eq]
  rw [map_sub, val_mul prC.1 prF0, val_mul prG0.1 prG0]
  have v {d X v} (A : Pr d X X) (a : vev X = 1) : vev (ap (outOp v 0 0) X) = 1 := by
    have := A.cx_ht (v := v) (n := 0) (K := d + 1) Inx.vac.1 (by omega); have this (k) : lapD 0 0 0 k = if k = 0 then 1 else 0 := by only; induction k <;> rw [lapD.eq] <;> simp +contextual [*, lapF.eq]
    rename_i e; simp [hH, gMate.eq, heatH.eq, this, zSeries.eq, apply_ite Complex.ofReal] at e; rw [A.1.vac.1] at a; rw [(A.avg v).1.vac.1, A.cx_avg Inx.vac.1, e, a]; /-> a : cx X 0 0 0 0 0 = 1;  e : cx ((ap (ht ↑(zVar v))) X)0 0 0 0 0 = cx X 0 0 0 0 0  ⊢ (Polynomial.C (↑(zProb v) * 1 + (1 - ↑(zProb v)) * 1)).coeff 0 = 1 -/ simp
  have g : vev G₀ = 1 := v prG (by simp); have f : vev F₀ = 1 := v prF (by simp [show vev (js (src ℓ) : JM 𝔅) = 1 by simp [vev, src]])
  rw [hid_mul prF0 prC (by simpa), hid_mul prG0 prG0 ⟨g, g⟩, this, hid_mul (prC.mul B) B, hid_mul B prC, mul_assoc, hid_mul (prl 2).symm (prt' 2), hid_mul (prt' 2) prC,
    G₁, mul_assoc, hid_mul (prC.mul (prl 1).symm) (prt' 1), hid_mul (prl 1).symm prC, hid_mul (prt' 1) prC]; simp; ring

def obj (N : ℕ) : ℕ → JM 𝔅
  | 1 => 1 | 2 => Ci₀ | 3 => ap (outOp 4 N (zDil 4)) Q₁ | 4 => G₀ + (-1 : ℂ) • (C₀ * C₀) | 5 => T₀ | 6 => C₀ * T₀ * Ci₀
  | 7 => ap (outOp 3 N (zDil 3)) (Q₁ * (C₀ * 𝔱 2)) + (-1 : ℂ) • (C₀ * T₀ * Ci₀ * G₀) | 0 | _ + 8 => C₀ * T₀
lemma obj_ok (N l) : ∃ d, Ok d (obj N l) ∧ (l = 0 ∨ l % 4 = 3 ∨ d = if l < 5 then 0 else tD) := by
  unfold obj; split
  --> ⊢ ∃ d, Ok d 1 ∧ (1 = 0 ∨ 1 % 4 = 3 ∨ d = if 1 < 5 then 0 else tD)
  exacts [⟨_, Pr.one.1, by simp⟩, ⟨_, Ci_eq.1.1, by simp⟩, ⟨_, (prQ.out ..).1, by simp⟩, ⟨_, (prG0.add ((prC.mul prC).smul _)).1, by simp⟩, ⟨_, prT.1, by simp⟩, ⟨_, prU.1, by simp⟩,
    ⟨_, (((prQ.mul (prl 2).symm).out ..).add (((prU.mul prG0).smul _).mono _)).1, by simp⟩, ⟨_, prL.1, by simp⟩, ⟨_, prL.1, by simp⟩]
def hArr (l : ℕ) := if l = 6 then aU.arr else if l = 8 then aL.arr else if l = 5 then aT.arr else if l = 3 then aM.arr else aR.arr
lemma run_obj (a : 256 ≤ N) (b : l = 3 ∨ l = 5 ∨ l = 6 ∨ l = 7 ∨ l = 8) (S : Sel (hZs l) z s) (e : zLo (hZs l) z + s = min k 256) (c : l % 4 = 3 ∨ k < 256) :
    Col (hArr l).view (if l = 3 then 1 else 2) (hZs l) z s (hNm l) (sv (hZs l) k) (obj N l) := by
  have t := tD_eq; obtain rfl | rfl | rfl | rfl | rfl := b <;> simp only [hArr, hZs.eq, hNm.eq, obj, Nat.reduceDiv, Nat.reduceEqDiff, ↓reduceIte, or_false, or_true] at S e ⊢
  all_goals try (have : k = zLo 0 z + s; omega; subst this)
  --> t : tD + 1 = 2 * zLo 0 24 ∧ zLo 0 24 < 64 ∧ zReg 0 = zLo 0 24 ∧ zReg 3 = 256 ∧ zReg 4 = 256
  --> c : 3 % 4 = 3 ∨ k < 256;  S : Sel 4 z s;  e : zLo 4 z + s = min k 256
  --> ⊢ Col aM.arr.view 1 4 z s 1 (sv 4 k) ((ap (outOp 4 N ↑(zDil 4))) Q₁)
  · exact (runOut aM.has prQ fun _ _ _ S P => (runQ S P).anal aM1.has prQ).out S (by simp) (by omega) (by omega)
  --> t : tD + 1 = 2 * zLo 0 24 ∧ zLo 0 24 < 64 ∧ zReg 0 = zLo 0 24 ∧ zReg 3 = 256 ∧ zReg 4 = 256
  --> S : Sel 0 z s;  c : 5 % 4 = 3 ∨ zLo 0 z + s < 256;  e : zLo 0 z + s = min (zLo 0 z + s) 256
  --> ⊢ Col aT.arr.view 2 0 z s 0 (sv 0 (zLo 0 z + s)) T₀
  · exact runT S
  --> t : tD + 1 = 2 * zLo 0 24 ∧ zLo 0 24 < 64 ∧ zReg 0 = zLo 0 24 ∧ zReg 3 = 256 ∧ zReg 4 = 256
  --> S : Sel 0 z s;  c : 6 % 4 = 3 ∨ zLo 0 z + s < 256;  e : zLo 0 z + s = min (zLo 0 z + s) 256
  --> ⊢ Col aU.arr.view 2 0 z s 1 (sv 0 (zLo 0 z + s)) (C₀ * T₀ * Ci₀)
  · exact (runUe S).anal aU.has prU.symm
  swap; /-> t : tD + 1 = 2 * zLo 0 24 ∧ zLo 0 24 < 64 ∧ zReg 0 = zLo 0 24 ∧ zReg 3 = 256 ∧ zReg 4 = 256;  S : Sel 0 z s;  c : 8 % 4 = 3 ∨ zLo 0 z + s < 256;  e : zLo 0 z + s = min (zLo 0 z + s) 256  ⊢ Col aL.arr.view 2 0 z s 0 (sv 0 (zLo 0 z + s)) (C₀ * T₀) -/ exact (runLe S).anal aL.has prL
  --> t : tD + 1 = 2 * zLo 0 24 ∧ zLo 0 24 < 64 ∧ zReg 0 = zLo 0 24 ∧ zReg 3 = 256 ∧ zReg 4 = 256
  --> c : 7 % 4 = 3 ∨ k < 256;  S : Sel 3 z s;  e : zLo 3 z + s = min k 256
  --> ⊢ Col aR.arr.view 2 3 z s 1 (sv 3 k) ((ap (outOp 3 N ↑(zDil 3))) (Q₁ * (C₀ * (ap (ht ↑(zVar 2))) T₀)) + -1 • (C₀ * T₀ * Ci₀ * G₀))
  have A := (runOut aR2.has (prQ.mul (prl 2).symm) fun _ _ _ S P => (runP S P).anal aR1.has ((prl 2).mul prQ)).out (k := k) (N := N) S (by simp) (by omega) (by omega)
  --> A : Col aR2.arr.view 2 3 z s 1 (sv 3 k) ((ap (outOp 3 N ↑(zDil 3))) (Q₁ * (C₀ * (ap (ht ↑(zVar 2))) T₀)))
  refine ⟨S, fun o i j h I m => cast (congrArg _ (by only; simp [bas])) <| I.plus (x' := sv 3 k (bas 1 (C₀ * T₀ * Ci₀ * G₀) o i j h)) aR.has S (A.2 I m) ?_⟩
  --> o i j h : ℕ;  I : Inx o i j h;  m : InS 2 o i j
  --> ⊢ if zSize z = 0 then (sv 3 k) (bas 1 (C₀ * T₀ * Ci₀ * G₀) o i j h) = 0 else Cen ((fun t_ => have k := dig t_ 0; if k = 0 then aR2.arr else aR4.arr) [1]).view 2 3 z s o (if 0 = 1 then j else i) (if 0 = 1 then i else j) h ((sv 3 k) (bas 1 (C₀ * T₀ * Ci₀ * G₀) o i j h))
  clear A; obtain u | u := (hR.sl.hl.zones.1 z S.1).2
  --> u : zSize z = 0 ∧ zLo 0 24 ≤ zLo 3 z
  · rw [if_pos u.1]; /-> ⊢ (sv 3 k) (bas 1 (C₀ * T₀ * Ci₀ * G₀) o i j h) = 0 -/ rsimp [sv, bas, (prU.mul prG0).1.fits I]
  --> u : zSize z = zSize (72 + z) ∧ zLo 0 z = zLo 3 z
  have S' : Sel 0 z s := by simpa [Sel, u] using S
  have l := zLo_lt S'; rw [if_neg (by simpa using S'.2.ne_bot)]; obtain rfl : k = zLo 0 z + s := by omega
  --> l : zLo 0 z + s < zLo 0 24
  --> ⊢ Cen … 2 3 z s o (if 0 = 1 then j else i) (if 0 = 1 then i else j) h ((sv 3 (zLo 0 z + s)) …)
  have := (((runK prG0 2 (by simp) nearG).mul ((runUe S').assm aUh.has prU.symm) aR3.has prG0.1 prU (con_mul _)).anal aR4.has (prG0.mul prU.symm)).2 I m
  --> this : Cen aR4.arr.view 2 0 z s o i j h ((sv 0 (zLo 0 z + s)) (bas 1 (if 1 = 1 then C₀ * T₀ * Ci₀ * G₀ else G₀ * (Ci₀ * (T₀ * C₀))) o i j h))
  rw [show sv 3 (zLo 0 z + s) = sv 0 (zLo 0 z + s) by rsimp only [sv, if_pos, zFac.eq, hR.sl.hl.zones.2]]; /-> ⊢ Cen … 2 3 z s o (if 0 = 1 then j else i) (if 0 = 1 then i else j) h ((sv 0 (zLo 0 z + s)) …) -/ simpa [Cen, u.1] using this

lemma Cen.stored (H : Cen (hArr l).view (if l = 3 then 1 else 2) (hZs l) (zOf (hZs l) k) (k - zLo (hZs l) (zOf (hZs l) k)) o i j h w) (e : l = 3 → i ≤ j) : Stored l o i j h k w := by
  have a := H.near (m := 1) nofun; have b (n) := ((H.2.1 n).rng.2.trans_le (Nat.sub_le ..)).le; have := mt e; have := @band_mono i j
  --> b : hKind ((hArr l).cl [band i, band j, o, zOf (hZs l) k]) ≠ 0 → (hArr l).word [band i, band j, o, zOf (hZs l) k] [] (𝔮 (if l = 3 then 1 else 2)o i j / 2040 * zSize (24 * hZs l + zOf (hZs l) k) + (k - zLo (hZs l) (zOf (hZs l) k))) (𝔮 (if l = 3 then 1 else 2)o i j % 2040 + h) ≤ 2 ^ 60
  --> this✝ : ¬i ≤ j → ¬l = 3;  this : i ≤ j → band i ≤ band j
  have c : hSw l i j = 0 ∧ hSw l (band i) (band j) = 0 := by simp [hSw.eq]; /-> ⊢ (l = 3 → i ≤ j) ∧ (l = 3 → band i ≤ band j) -/ tauto
  have A : (hArr l).F = fCols (if l = 3 then 1 else 2) (if l = 3 then 4 else if l = 6 ∨ l = 8 ∨ l = 5 then 0 else 3) ∧ (∀ x, hCls l x = clsPos (hArr l).id + x ∧ hRd l x = (hArr l).rd x) ∧
      (if l = 6 then aUB else if l = 8 then aLB else if l = 5 then aTB else if l = 3 then aMB else aRB) = (hArr l).b := by
    only; simp only [hArr, hCls.eq, hRd.eq, aUC.eq, aLC.eq, aTC.eq, aMC.eq, aRC.eq]; split_ifs <;> first | omega | exact ⟨rfl, fun _ => ⟨rfl, rfl⟩, rfl⟩
  only a b c A; simpa [show ∀ a b, 5 * (a + 5 * b) = 5 * a + 25 * b by omega, Stored, hTerm.eq, hIx.eq, hAdr.eq, hZone.eq, c, A, Arr.see, Arr.word, Arr.cl, Arr.ly, Arr.ix, fCols, enc, adr, add_assoc, -mul_ite] using And.intro a b

@[instance_reducible] def cfs (N) (a : 256 ≤ N) : Cfs := by
  refine ⟨fun l o i j h n => cx (obj N l) o i j h n, fun {l o i j h} n ⟨l0, l9, ho, hi, hj, hh⟩ => ?_, fun o ho i hi j hj h hh n => ?_⟩ <;> have I : Inx o i j h := ⟨ho, hi, hj, hh⟩; swap
  --> ho : o < 3;  hi : i < nMu;  hj : j < nMu;  hh : h < nH o i j;  I : Inx o i j h
  --> ⊢ Sg (gE o (muTy i) (muTy j) h) ((fun o i j h n => cx (obj N 3)o i j h n) o j i h n) ((fun o i j h n => cx (obj N 3)o i j h n) o i j h n)
  · simp [obj, Sg, (prQ.out ..).2.eq I.symm, trC, kEps.eq, I.gens.2.1]
  --> x✝ : 0 < l ∧ l < 9 ∧ o < 3 ∧ i < nMu ∧ j < nMu ∧ h < nH o i j;  l0 : 0 < l;  l9 : l < 9;  ho : o < 3
  --> hi : i < nMu;  hj : j < nMu;  hh : h < nH o i j;  I : Inx o i j h
  --> ⊢ Cof l o i j h n (cx (obj N l)o i j h n)
  obtain ⟨d, A, e⟩ := obj_ok N l; have t := tD_eq; refine ⟨fun z => ?_, fun b c p => ?_, fun z m => ?_, ?_⟩
  --> A : Ok d (obj N l);  e : l = 0 ∨ l % 4 = 3 ∨ d = if l < 5 then 0 else tD
  --> t : tD + 1 = 2 * zLo 0 24 ∧ zLo 0 24 < 64 ∧ zReg 0 = zLo 0 24 ∧ zReg 3 = 256 ∧ zReg 4 = 256
  --> z : cx (obj N l)o i j h n ≠ 0
  --> ⊢ lH o i j h ≤ n ∧ (n + lH o i j h) % 2 = 0 ∧ (l % 4 = 3 ∨ n / 2 < hReg l ∨ l < 5 ∧ n = 0)
  · have := not_imp_comm.1 (A.fits I) z; rw [hReg.eq]; /-> this : lH o i j h ≤ n ∧ (n + lH o i j h) % 2 = 0 ∧ n ≤ d  ⊢ lH o i j h ≤ n ∧ (n + lH o i j h) % 2 = 0 ∧ (l % 4 = 3 ∨ (n / 2 < if l % 4 = 3 then zReg (hZs l) else if l < 5 then 0 else zLo 0 24) ∨ l < 5 ∧ n = 0) -/ split_ifs at e ⊢ <;> omega
  --> A : Ok d (obj N l);  e : l = 0 ∨ l % 4 = 3 ∨ d = if l < 5 then 0 else tD
  --> t : tD + 1 = 2 * zLo 0 24 ∧ zLo 0 24 < 64 ∧ zReg 0 = zLo 0 24 ∧ zReg 3 = 256 ∧ zReg 4 = 256
  --> b : l = 3 → i ≤ j;  c : l % 4 = 3 ∨ n / 2 < hReg l;  p : (n + lH o i j h) % 2 = 0
  --> ⊢ Stored l o i j h (min (n / 2) 256) (↑(scl l n / ↑(gNorm o (muTy i) (muTy j) h) ^ hNm l) * cx (obj N l)o i j h n)
  · have R : (l = 3 ∨ l = 5 ∨ l = 6 ∨ l = 7 ∨ l = 8) ∧ hReg l = zReg (hZs l) ∧ (l % 4 = 3 ∨ n / 2 < 256) ∧ min (n / 2) 256 < hReg l + l % 4 / 3 := by
      only c t l9; simp only [hReg.eq, hZs.eq] at c ⊢; split_ifs at c ⊢ <;> omega
    have Z := zHas.iff.1 ((hR.view.slots l l9).2.2.2.2.2.2 _ R.2.2.2)
    --> Z : zOf (hZs l) (min (n / 2) 256) < 24 ∧ zLo (hZs l) (zOf (hZs l) (min (n / 2) 256)) ≤ min (n / 2) 256 ∧ min (n / 2) 256 < zLo (hZs l) (zOf (hZs l) (min (n / 2) 256)) + zSize (24 * hZs l + zOf (hZs l) (min (n / 2) 256))
    refine Cen.stored (cast (congrArg _ ?_) ((run_obj a R.1 (by omega) (by omega) R.2.2.1).2 I (by split <;> simp [InS, inSys.eq, *]))) b
    --> ⊢ (sv (hZs l) (n / 2)) (bas (hNm l) (obj N l) o i j h) = … * cx (obj N l)o i j h n
    simp only [bas, show hNm l ≠ 2 by only; rw [hNm.eq]; split_ifs <;> omega, if_false, map_smul]; rw [sv_eq (n.mod_lt two_pos) (A.sup I (by omega)), Nat.div_add_mod, scl, R.2.1]; simp; /-> ⊢ (↑(gNorm o (muTy i) (muTy j) h) ^ hNm l)⁻¹ * (↑(if n / 2 < zReg (hZs l) then zFac (hZs l) (n % 2) (n / 2) else ↑(n / 2).factorial / zTail (hZs l) ^ (n / 2)) * cx (obj N l)o i j h n) = ↑(if n / 2 < zReg (hZs l) then zFac (hZs l) (n % 2) (n / 2) else ↑(n / 2).factorial / zTail (hZs l) ^ (n / 2)) / … * cx (obj N l)o i j h n -/ ring
  --> A : Ok d (obj N l);  e : l = 0 ∨ l % 4 = 3 ∨ d = if l < 5 then 0 else tD
  --> t : tD + 1 = 2 * zLo 0 24 ∧ zLo 0 24 < 64 ∧ zReg 0 = zLo 0 24 ∧ zReg 3 = 256 ∧ zReg 4 = 256
  --> z : n = 0;  m : l < 3  ⊢ ‖cx (obj N l)o i j h n - ↑(kerX l o i j h)‖ ≤ 1e-32
  · subst z; rw [kerX.eq]; split; rw [A.zero I (by omega)]; /-> z : ℕ;  h✝ : nZ o i j ≤ h  ⊢ ‖0 - ↑0‖ ≤ 1e-32 -/ norm_num
    --> z : ℕ;  h✝ : ¬nZ o i j ≤ h
    --> ⊢ ‖cx (obj N l)o i j h 0 - ↑(if l = 1 then kOne o i j h else kX (kIx o i j h))‖ ≤ 1e-32
    interval_cases l; simp [obj, Has.one.eq I]; norm_num; /-> x✝ : 0 < 2 ∧ 2 < 9 ∧ o < 3 ∧ i < nMu ∧ j < nMu ∧ h < nH o i j;  l0 : 0 < 2;  l9 : 2 < 9;  A : Ok d (obj N 2);  e : 2 = 0 ∨ 2 % 4 = 3 ∨ d = if 2 < 5 then 0 else tD;  m : 2 < 3  ⊢ ‖cx (obj N 2)o i j h 0 - ↑(if 2 = 1 then kOne o i j h else kX (kIx o i j h))‖ ≤ 1e-32 -/ exact Ci_eq.2.2.2 (I.inz (by omega))
  --> A : Ok d (obj N l);  e : l = 0 ∨ l % 4 = 3 ∨ d = if l < 5 then 0 else tD
  --> t : tD + 1 = 2 * zLo 0 24 ∧ zLo 0 24 < 64 ∧ zReg 0 = zLo 0 24 ∧ zReg 3 = 256 ∧ zReg 4 = 256
  --> ⊢ l = 4 → ‖cx (obj N l)o i j h n‖ ≤ kSlack o (band i) (band j)
  rintro rfl; by_cases z : n = 0 ∧ h < nZ o i j; /-> x✝ : 0 < 4 ∧ 4 < 9 ∧ o < 3 ∧ i < nMu ∧ j < nMu ∧ h < nH o i j;  l0 : 0 < 4;  l9 : 4 < 9;  A : Ok d (obj N 4);  e : 4 = 0 ∨ 4 % 4 = 3 ∨ d = if 4 < 5 then 0 else tD;  z : n = 0 ∧ h < nZ o i j  ⊢ ‖cx (obj N 4)o i j h n‖ ≤ kSlack o (band i) (band j) -/ simpa [z.1, obj, isCC (I.inz z.2) hj, Ap, sub_eq_add_neg] using nearG (I.inz z.2)
  --> x✝ : 0 < 4 ∧ 4 < 9 ∧ o < 3 ∧ i < nMu ∧ j < nMu ∧ h < nH o i j;  l0 : 0 < 4;  l9 : 4 < 9
  --> A : Ok d (obj N 4);  e : 4 = 0 ∨ 4 % 4 = 3 ∨ d = if 4 < 5 then 0 else tD;  z : ¬(n = 0 ∧ h < nZ o i j)
  --> ⊢ ‖cx (obj N 4)o i j h n‖ ≤ kSlack o (band i) (band j)
  simp at e; rw [A.fits I (by have := I.const; omega)]; /-> e : d = 0  ⊢ ‖0‖ ≤ kSlack o (band i) (band j) -/ simp [kSlack.eq]

end
end RW
end
section -- T.Rot
skip_all "AddGroupSeminormClass.map_neg_eq_map AddLECancellable.add_tsub_cancel_left AddLECancellable.add_tsub_cancel_right AddLeftCancelMonoid.add_eq_zero AddRightCancelMonoid.add_eq_zero AffineBasis.linear_combination_coord_eq_self AffineBasis.sum_coord_apply_eq_one BooleanRing.mul_add_mul CanonicallyOrderedAdd.mul_pos Classical.imp_and_neg_imp_iff CompTriple.comp_eq Complex.norm_ofNat EmbeddingLike.map_eq_one_iff EmbeddingLike.map_eq_zero_iff EuclideanDomain.div_self EuclideanDomain.mod_eq_zero EuclideanDomain.mod_self EuclideanDomain.zero_div EuclideanDomain.zero_mod Even.add_one Even.add_ … (22893 more characters)

/-! The product of two Hermite polynomials, by a rotation of two legs through 45 degrees. -/
namespace RW
noncomputable section
setup
open Numerics
open scoped Nat Matrix Polynomial
variable {i j n r s c : ℕ} {l : Leg} {μ : Cp} {f g : 𝒜} {u v m : Mo} {A B : Matrix (Fin 4) (Fin 4) ℝ}

def mixL (A : Matrix (Fin 4) (Fin 4) ℝ) := subst fun l => ∑ i : Fin 4, ∑ j : Fin 4, .single (.aux i) (if l = .aux j then A i j else 0)
lemma mixL_y : mixL A (y l μ) = ∑ i : Fin 4, ∑ j : Fin 4, (if l = .aux j then (A i j : ℂ) else 0) • y (.aux i) μ := by simp [mixL]
lemma mixL_mul : mixL A (mixL B f) = mixL (A * B) f := (Sup.eq (Sup.univ f) ((mixL A).comp (mixL B)) _ fun l _ μ => by
  --> ⊢ ((mixL A).comp (mixL B)) (y l μ) = (mixL (A * B)) (y l μ)
  simp only [AlgHom.comp_apply, @mixL_y l]; obtain ⟨j, rfl⟩ | h := Classical.em (∃ j : Fin 4, l = .aux j); swap; /-> h : ¬∃ j, l = Leg.aux ↑j  ⊢ (mixL A) (∑ i, ∑ j, (if l = Leg.aux ↑j then ↑(B i j) else 0) • y (Leg.aux ↑i) μ) = ∑ i, ∑ j, (if l = Leg.aux ↑j then ↑((A * B) i j) else 0) • y (Leg.aux ↑i) μ -/ simp [not_exists.1 h]
  --> j : Fin 4;  x✝ : Leg.aux ↑j ∈ Set.univ
  --> ⊢ (mixL A) (∑ i, ∑ j_1, (if Leg.aux ↑j = Leg.aux ↑j_1 then ↑(B i j_1) else 0) • y (Leg.aux ↑i) μ) = ∑ i, ∑ j_1, (if Leg.aux ↑j = Leg.aux ↑j_1 then ↑((A * B) i j_1) else 0) • y (Leg.aux ↑i) μ
  simp [mixL_y, Fin.val_inj, Matrix.mul_apply, sum_smul, smul_sum, smul_smul]; rw [sum_comm]; /-> ⊢ ∑ y, ∑ x, (↑(B x j) * ↑(A y x)) • RW.y (Leg.aux ↑y) μ = ∑ x, ∑ i, (↑(A x i) * ↑(B i j)) • y (Leg.aux ↑x) μ -/ simp [mul_comm])
lemma mixL_inner : ⟪mixL A f, g⟫ = ⟪f, mixL Aᵀ g⟫ := by
  have this (l μ g) : pd l μ (mixL Aᵀ g) = ∑ i : Fin 4, ∑ j : Fin 4, (if l = .aux j then (A i j : ℂ) else 0) • mixL Aᵀ (pd (.aux i) μ g) := by
    induction g <;> simp [*, sum_add_distrib, smul_sum, smul_comm _ (ite ..), mul_sum, -ite_smul, show ∀ f, scale μ.sgn (mixL Aᵀ f) = mixL Aᵀ _ from fun _ => scale_subst ..]
    --> a✝ : (pd l μ) ((mixL Aᵀ) f✝) = ∑ i, ∑ j, (if l = Leg.aux ↑j then ↑(A i j) else 0) • (mixL Aᵀ) ((pd (Leg.aux ↑i) μ) f✝)
    --> ⊢ (pd l μ) ((mixL Aᵀ) (y i✝ μ✝)) * (mixL Aᵀ) f✝ = ∑ x, ∑ x_1, (if l = Leg.aux ↑x_1 then ↑(A x x_1) else 0) • (mixL Aᵀ) (if i✝ = Leg.aux ↑x ∧ μ✝ = μ then f✝ else 0)
    rw [sum_comm]; simp only [mixL_y, map_sum, sum_mul]; congr! 2; simp [ite_and, @eq_comm _ l]; only; /-> x✝¹ x✝ : Fin 4  ⊢ (pd l μ) (if i✝ = Leg.aux ↑x✝ then ↑(A x✝ x✝¹) • y (Leg.aux ↑x✝¹) μ✝ else 0) * (mixL Aᵀ) f✝ = if Leg.aux ↑x✝¹ = l then ↑(A x✝ x✝¹) • (mixL Aᵀ) (if i✝ = Leg.aux ↑x✝ then if μ✝ = μ then f✝ else 0 else 0) else 0 -/ split_ifs <;> simp [*]
  induction f generalizing g; simp [mixL]; simp [*]; /-> i✝ : Leg;  μ✝ : Cp;  a✝ : ∀ {g : 𝒜}, ⟪(mixL A) f✝, g⟫ = ⟪f✝, (mixL Aᵀ) g⟫  ⊢ ⟪(mixL A) (y i✝ μ✝ * f✝), g⟫ = ⟪y i✝ μ✝ * f✝, (mixL Aᵀ) g⟫ -/ simp [mixL_y, sum_mul, y_inner, *, -ite_smul, apply_ite conj]
lemma mixL_dg (w : ℕ → ℝ) : dg (w ·.card) (mixL A f) = mixL A (dg (w ·.card) f) := by
  induction f generalizing w <;> simp [mixL_y, sum_mul, -ite_smul, *]; rename_i h; /-> i✝ : Leg;  μ✝ : Cp;  h : ∀ (w : ℕ → ℝ), (dg fun x => w x.card) ((mixL A) f✝) = (mixL A) ((dg fun x => w x.card) f✝)  ⊢ ∑ x, ∑ x_1, (if i✝ = Leg.aux ↑x_1 then ↑(A x x_1) else 0) • (y (Leg.aux ↑x) μ✝ * (dg fun l => w (l.card + 1)) ((mixL A) f✝)) = ∑ x, ∑ x_1, (if i✝ = Leg.aux ↑x_1 then ↑(A x x_1) else 0) • (y (Leg.aux ↑x) μ✝ * (mixL A) ((dg fun l => w (l.card + 1)) f✝)) -/ simp only [h fun n => w (n + 1)]
def mo2 (p : Mo × Mo) := mo' 𝐬 p.2 * mo' ℓ p.1
lemma mo2_on : Orthonormal ℂ mo2 := orthonormal_iff_ite.2 fun p q => by
  --> ⊢ ⟪mo2 p, mo2 q⟫ = if p = q then 1 else 0
  rw [mo2, mo2, @inner_mul {𝐬} {ℓ}] <;> simp [mo'_mem, @Prod.ext_iff _ _ p, ite_and]
lemma mo2_diag (d p) : mixL (.diagonal d) (mo2 p) = (d 1 ^ deg p.1 * d 0 ^ deg p.2 : ℂ) • mo2 p := by
  have (i : Fin 4) (m) : mixL (.diagonal d) (mo' (.aux i) m) = (d i ^ deg m : ℂ) • mo' (.aux i) m := by
    obtain ⟨_, _, c⟩ := m; /-> fst✝¹ fst✝ : ℕ;  c : Fin 4  ⊢ (mixL (Matrix.diagonal d)) (mo' (Leg.aux ↑i) (fst✝¹, fst✝, c)) = ↑(d i) ^ deg (fst✝¹, fst✝, c) • mo' (Leg.aux ↑i) (fst✝¹, fst✝, c) -/ cases c using four <;> simp [mo', mo, mbar, raw, deg, mixL_y, Fin.val_inj, Matrix.diagonal_apply, apply_ite Complex.ofReal, smul_pow] <;> module
  simpa [mo2, smul_smul] using congr($(this 0 p.2) * $(this 1 p.1))
lemma mo2_span (h : f ∈ Sup {𝐬, ℓ}) {M : Submodule ℂ 𝒜} (e : ∀ p, mo2 p ∈ M) : f ∈ M := by
  have a (l) : (Sup {l}).toSubmodule ≤ .span ℂ (.range (mo' l)) := fun f h => by
    --> h✝ : f✝ ∈ Sup {𝐬, ℓ};  l : Leg;  h : f ∈ Subalgebra.toSubmodule (Sup {l})
    --> ⊢ f ∈ Submodule.span ℂ (Set.range (mo' l))
    obtain ⟨n, e⟩ := (ev_cutoff f).exists; rw [← e, ← sum_mo' h]; /-> n : ℕ;  e : (cutoff n) f = f  ⊢ ∑ m ∈ mos n, ⟪mo' l m, f⟫ • mo' l m ∈ Submodule.span ℂ (Set.range (mo' l)) -/ exact sum_mem fun m _ => Submodule.smul_mem _ _ (Submodule.subset_span ⟨m, rfl⟩)
  refine (mul_le_mul' (a 𝐬) (a ℓ)).trans (c := M) (by simpa [mo2, Submodule.span_mul_span, Submodule.span_le, Set.mul_subset_iff, -Prod.forall, -Prod.exists] using fun a b => e (b, a)) ?_
  --> ⊢ f ∈ Subalgebra.toSubmodule (Sup {𝐬}) * Subalgebra.toSubmodule (Sup {ℓ})
  induction h using Sup.ind with
  --> ⊢ 1 ∈ Subalgebra.toSubmodule (Sup {𝐬}) * Subalgebra.toSubmodule (Sup {ℓ})
  | one => exact mul_one (1 : 𝒜) ▸ Submodule.mul_mem_mul (one_mem (Sup _)) (one_mem (Sup _))
  --> c : ℂ;  g : 𝒜;  hg✝ : g ∈ Sup {𝐬, ℓ}
  --> a : f ∈ Subalgebra.toSubmodule (Sup {𝐬}) * Subalgebra.toSubmodule (Sup {ℓ})
  --> b : g ∈ Subalgebra.toSubmodule (Sup {𝐬}) * Subalgebra.toSubmodule (Sup {ℓ})
  --> ⊢ c • f + g ∈ Subalgebra.toSubmodule (Sup {𝐬}) * Subalgebra.toSubmodule (Sup {ℓ})
  | lin c f g a b => exact add_mem (Submodule.smul_mem _ c a) b
  | mul i μ f l _ h =>
    --> i : Leg;  μ : Cp;  l : i ∈ {𝐬, ℓ}
    --> h : f ∈ Subalgebra.toSubmodule (Sup {𝐬}) * Subalgebra.toSubmodule (Sup {ℓ})
    --> ⊢ y i μ * f ∈ Subalgebra.toSubmodule (Sup {𝐬}) * Subalgebra.toSubmodule (Sup {ℓ})
    refine Submodule.mul_induction_on h (fun f a g b => ?_) fun _ _ => mul_add (y i μ) .. ▸ add_mem; rw [← mul_assoc]; obtain rfl | rfl := l
    --> hf✝ : f✝ ∈ Sup {𝐬, ℓ};  h : f✝ ∈ Subalgebra.toSubmodule (Sup {𝐬}) * Subalgebra.toSubmodule (Sup {ℓ})
    --> a : f ∈ Subalgebra.toSubmodule (Sup {𝐬});  g : 𝒜;  b : g ∈ Subalgebra.toSubmodule (Sup {ℓ})
    --> ⊢ y 𝐬 μ * f * g ∈ Subalgebra.toSubmodule (Sup {𝐬}) * Subalgebra.toSubmodule (Sup {ℓ})
    · exact Submodule.mul_mem_mul ((Sup _).mul_mem (y_mem rfl) a) b
    --> hf✝ : f✝ ∈ Sup {𝐬, ℓ};  h : f✝ ∈ Subalgebra.toSubmodule (Sup {𝐬}) * Subalgebra.toSubmodule (Sup {ℓ})
    --> a : f ∈ Subalgebra.toSubmodule (Sup {𝐬});  g : 𝒜;  b : g ∈ Subalgebra.toSubmodule (Sup {ℓ})
    --> ⊢ y ℓ μ * f * g ∈ Subalgebra.toSubmodule (Sup {𝐬}) * Subalgebra.toSubmodule (Sup {ℓ})
    rw [comm_of_par (scale_y _) f, mul_assoc]; /-> ⊢ (scale μ.sgn) f * (y ℓ μ * g) ∈ Subalgebra.toSubmodule (Sup {𝐬}) * Subalgebra.toSubmodule (Sup {ℓ}) -/ exact Submodule.mul_mem_mul (Sup.scale a _) ((Sup _).mul_mem (y_mem rfl) b)

def R45 : Matrix (Fin 4) (Fin 4) ℝ := (√2)⁻¹ • !![-1, 1, 0, 0; 1, 1, 0, 0; 0, 0, 0, 0; 0, 0, 0, 0]
lemma R45_y : mixL R45 (y ℓ μ) = (√2 : ℂ)⁻¹ • (y ℓ μ + y 𝐬 μ) ∧ mixL R45 (y 𝐬 μ) = (√2 : ℂ)⁻¹ • (y ℓ μ - y 𝐬 μ) := by
  simp [mixL_y, Fin.sum_univ_four, R45, add_comm, sub_eq_add_neg]
lemma mo2_mem (p) : mo2 p ∈ Sup {𝐬, ℓ} ∧ mixL R45 (mo2 p) ∈ Sup {𝐬, ℓ} := by
  have a : 𝐬 ∈ ({𝐬, ℓ} : Set Leg) ∧ ℓ ∈ ({𝐬, ℓ} : Set Leg) := by simp
  have := mul_mem (mo'_mem (m := p.2) a.1) (mo'_mem (m := p.1) a.2); refine ⟨this, Sup.map this _ ?_⟩; /-> this : mo' 𝐬 p.2 * mo' ℓ p.1 ∈ Sup {𝐬, ℓ}  ⊢ ∀ i ∈ {𝐬, ℓ}, ∀ (μ : Cp), (mixL R45) (y i μ) ∈ Sup {𝐬, ℓ} -/ rintro _ (rfl | rfl) _ <;> mem [R45_y, y_mem]
def Kd : Ker := ⟨fun i => (if i = 𝐬 then -zLam else 0 : ℂ) • Pi.single 𝐬 1, by only; simp [Pi.single_apply]; /-> ⊢ ∀ (i j : Leg), (if j = 𝐬 then if i = 𝐬 then -↑zLam else 0 else 0) = if i = 𝐬 then if j = 𝐬 then -↑zLam else 0 else 0 -/ grind⟩
def Ed := (kill {𝐬}).toLinearMap ∘ₗ heat Kd
lemma Ed_eq (h : f ∈ Sup {ℓ}) : Ed f = f ∧ Ed (f * g) = f * Ed g := by
  rw [Ed]; /-> ⊢ ((kill {𝐬}).toLinearMap ∘ₗ heat Kd) f = f ∧ ((kill {𝐬}).toLinearMap ∘ₗ heat Kd) (f * g) = f * ((kill {𝐬}).toLinearMap ∘ₗ heat Kd) g -/ simp [heat_mul (K := Kd) h (Sup.univ g) (by simp [Kd]), heat_eq (K := Kd) h (by simp [Kd]), kill_eq (S := {𝐬}) h]
lemma Ed_y : Ed (y l μ * f) = if l = 𝐬 then Ed (dv (Kd 𝐬) μ f) else y l μ * Ed f := by split <;> simp [Ed, kill_y, heat_dv, *]; /-> h✝ : ¬l = 𝐬  ⊢ (kill {𝐬}) ((dv (Kd.k l) μ) ((heat Kd) f)) = 0 -/ simp [Kd, *]
lemma Kd_eq : Kd 𝐬 𝐬 = -zLam ∧ Kd 𝐬 ℓ = 0 ∧ Ed 1 = 1 ∧ ∀ μ, Ed (y ℓ μ) = y ℓ μ ∧ Ed (y 𝐬 μ) = 0 := by simp [Kd, Ed, kill_y]
lemma Ed_pow (h : dv (Kd 𝐬) .a f = 0 ∧ dv (Kd 𝐬) .b f = 0) : Ed (y 𝐬 .a ^ i * (y 𝐬 .b ^ j * f)) = (if i = j then i ! * (-zLam) ^ i else 0 : ℂ) • Ed f := by
  have this (n : ℕ) : dv (Kd 𝐬) .a (y 𝐬 .a ^ n) = 0 ∧ dv (Kd 𝐬) .b (y 𝐬 .b ^ n) = 0 ∧ dv (Kd 𝐬) .a (y 𝐬 .b ^ (n + 1)) = ((n + 1) * -zLam : ℂ) • y 𝐬 .b ^ n := by
    induction n; simp [Cp.gm, Kd_eq]; rename_i n h; rw [pow_succ' _ (n + 1), dv_mul, h.2.2]; simp [pow_succ', h.1, h.2.1, Cp.gm, Kd_eq]; /-> h : (dv (Kd.k 𝐬) Cp.a) (y 𝐬 Cp.a ^ n) = 0 ∧ (dv (Kd.k 𝐬) Cp.b) (y 𝐬 Cp.b ^ n) = 0 ∧ (dv (Kd.k 𝐬) Cp.a) (y 𝐬 Cp.b ^ (n + 1)) = ((↑n + 1) * -↑zLam) • y 𝐬 Cp.b ^ n  ⊢ -(↑zLam • (y 𝐬 Cp.b * y 𝐬 Cp.b ^ n)) + -(((↑n + 1) * ↑zLam) • (y 𝐬 Cp.b * y 𝐬 Cp.b ^ n)) = -(((↑n + 1 + 1) * ↑zLam) • (y 𝐬 Cp.b * y 𝐬 Cp.b ^ n)) -/ module
  induction i generalizing j <;> cases j; simp; simp [pow_succ', mul_assoc, Ed_y, *]; all_goals simp [pow_succ' (y 𝐬 .a), mul_assoc, Ed_y, Nat.factorial_succ, *]
  --> a✝ : ∀ {j : ℕ}, Ed (y 𝐬 Cp.a ^ n✝¹ * (y 𝐬 Cp.b ^ j * f)) = (if n✝¹ = j then ↑n✝¹! * (-↑zLam) ^ n✝¹ else 0) • Ed f
  --> ⊢ (-if n✝¹ = n✝ then ((↑n✝ + 1) * ↑zLam) • (↑n✝¹! * (-↑zLam) ^ n✝¹) • Ed f else 0) = if n✝¹ = n✝ then ((↑n✝¹ + 1) * (↑n✝¹! * (-↑zLam) ^ (n✝¹ + 1))) • Ed f else 0
  split <;> subst_vars <;> module
lemma Ed_ht : ht (-zLam) (mo' ℓ v) * ht (-zLam) (mo' ℓ u) = dil √2 (ht (-zLam) (Ed (mixL R45 (mo2 (u, v))))) := by
  have h := (mo2_mem (u, v)).1; have : (√2 : ℂ) ^ 2 = 2 := by norm_cast; /-> h : mo2 (u, v) ∈ Sup {𝐬, ℓ}  ⊢ √2 ^ 2 = 2 -/ simp
  --> h : mo2 (u, v) ∈ Sup {𝐬, ℓ}
  dsimp [Ed]; rw [kill, heat_subst (L := Kl (-zLam)) (Sup.heat (mo2_mem _).2) (by simp [Kl]), heat_heat, mixL,
    heat_subst (L := Kl (-zLam) + Kd) h (by simp [Fin.sum_univ_four, Kl, Kd, R45]; grind), ← mixL, ← kill]
  --> ⊢ … = (dil ↑√2) ((kill {𝐬}) ((mixL R45) ((heat (Kl (-↑zLam) + Kd)) (mo2 (u, v)))))
  refine .trans ?_ (Sup.eq (Sup.heat h) (ren fun _ => ℓ) ((dil √2).comp ((kill _).comp (mixL R45))) (by simp [R45_y, kill_y]))
  --> ⊢ (ht (-↑zLam)) (mo' ℓ v) * (ht (-↑zLam)) (mo' ℓ u) = (ren fun x => ℓ) ((heat (Kl (-↑zLam) + Kd)) (mo2 (u, v)))
  rw [mo2, @heat_mul {𝐬} {ℓ}, map_mul, ← @heat_ren {𝐬} _ (Kl (-zLam)), ← @heat_ren {ℓ} _ (Kl (-zLam))] <;> simp [mo'_mem] <;> simp [Kl, Kd]
attribute [irreducible] Ed mixL

lemma krInt_zero (h : i + j < r) : krInt i j r = 0 := by
  induction i generalizing r <;> rw [krInt.eq] <;> simp (disch := omega) [Nat.choose_eq_zero_of_lt, *]
lemma krInt_comm : krInt j i r = (-1) ^ (i + j + r) * krInt i j r := by
  have this (i j r) : krInt i j r = ((.X + 1) ^ i * (.X + .C (-1)) ^ j : ℝ[X]).coeff r := by
    induction i generalizing r <;> rw [krInt.eq]; swap; /-> a✝ : ∀ (r : ℕ), krInt n✝ j r = ((Polynomial.X + 1) ^ n✝ * (Polynomial.X + Polynomial.C (-1)) ^ j).coeff r  ⊢ (if n✝ + 1 = 0 then pm1 (j + r) * ↑(j.choose r) else krInt (n✝ + 1 - 1) j r + if r = 0 then 0 else krInt (n✝ + 1 - 1) j (r - 1)) = ((Polynomial.X + 1) ^ (n✝ + 1) * …).coeff r -/ cases r <;> simp [pow_succ', mul_assoc, add_mul, *, add_comm (Polynomial.coeff _ (_ + 1))]
    --> ⊢ (if 0 = 0 then pm1 (j + r) * ↑(j.choose r) else krInt (0 - 1) j r + if r = 0 then 0 else krInt (0 - 1) j (r - 1)) = ((Polynomial.X + 1) ^ 0 * …).coeff r
    simp [-map_neg, Polynomial.coeff_X_add_C_pow]; obtain h | h := lt_or_ge j r; simp [Nat.choose_eq_zero_of_lt h]; /-> h : r ≤ j  ⊢ (-1) ^ (j + r) * ↑(j.choose r) = (-1) ^ (j - r) * ↑(j.choose r) -/ rw [sgn_eq _ (j - r)]
  rw [this, this, pow_add, mul_assoc, mul_comm (_ ^ r), ← Polynomial.comp_C_mul_X_coeff, ← Polynomial.coeff_C_mul]; congr 1
  --> ⊢ (Polynomial.X + 1) ^ j * (Polynomial.X + Polynomial.C (-1)) ^ i = Polynomial.C ((-1) ^ (i + j)) * ((Polynomial.X + 1) ^ i * (Polynomial.X + Polynomial.C (-1)) ^ j).comp (Polynomial.C (-1) * Polynomial.X)
  simp [pow_add, mul_mul_mul_comm _ _ (_ ^ i), ← mul_pow]; /-> ⊢ (Polynomial.X + 1) ^ j * (Polynomial.X + -1) ^ i = (-1 + Polynomial.X) ^ i * (1 + Polynomial.X) ^ j -/ ring
lemma krInt_eq {R} [Ring R] [Algebra ℂ R] {a d : R} (h : Commute a d) : (a + d) ^ i * (a - d) ^ j = ∑ p ∈ antidiagonal (i + j), (krInt i j p.1 : ℂ) • (a ^ p.1 * d ^ p.2) := by
  induction i with
  | zero =>
    --> ⊢ (a + d) ^ 0 * (a - d) ^ j = ∑ p ∈ HasAntidiagonal.antidiagonal (0 + j), ↑(krInt 0 j p.1) • (a ^ p.1 * d ^ p.2)
    rw [pow_zero, one_mul, zero_add, sub_eq_add_neg, h.neg_right.add_pow', ← neg_one_smul ℂ]; refine sum_congr rfl fun p e => ?_; rw [HasAntidiagonal.mem_antidiagonal] at e
    --> p : ℕ × ℕ;  e : p.1 + p.2 = j
    --> ⊢ j.choose p.1 • (a ^ p.1 * (-1 • d) ^ p.2) = ↑(krInt 0 j p.1) • (a ^ p.1 * d ^ p.2)
    simp [krInt.eq, smul_pow, -neg_smul, sgn_eq (j + p.1) p.2, -nsmul_eq_mul]; /-> ⊢ j.choose p.1 • (-1) ^ p.2 • (a ^ p.1 * d ^ p.2) = ((-1) ^ p.2 * ↑(j.choose p.1)) • (a ^ p.1 * d ^ p.2) -/ module
  | succ i ih =>
    --> ih : (a + d) ^ i * (a - d) ^ j = ∑ p ∈ HasAntidiagonal.antidiagonal (i + j), ↑(krInt i j p.1) • (a ^ p.1 * d ^ p.2)
    --> ⊢ (a + d) ^ (i + 1) * (a - d) ^ j = ∑ p ∈ HasAntidiagonal.antidiagonal (i + 1 + j), ↑(krInt (i + 1) j p.1) • (a ^ p.1 * d ^ p.2)
    simp [krInt.eq (i + 1), add_smul, sum_add_distrib, add_right_comm i]; rw [Nat.sum_antidiagonal_succ', Nat.sum_antidiagonal_succ]
    simp [pow_succ', mul_assoc, ih, krInt_zero, add_mul, mul_sum, (h.pow_left _).left_comm, sum_add_distrib]; /-> ⊢ ∑ x ∈ HasAntidiagonal.antidiagonal (i + j), ↑(krInt i j x.1) • (a * (a ^ x.1 * d ^ x.2)) + ∑ x ∈ HasAntidiagonal.antidiagonal (i + j), ↑(krInt i j x.1) • (d * (a ^ x.1 * d ^ x.2)) = ∑ x ∈ HasAntidiagonal.antidiagonal (i + j), ↑(krInt i j x.1) • (d * (a ^ x.1 * d ^ x.2)) + ∑ x ∈ HasAntidiagonal.antidiagonal (i + j), ↑(krInt i j x.1) • (a * (a ^ x.1 * d ^ x.2)) -/ abel
def kr0 (u v m : Mo) := (-1) ^ (u.1 + v.1 + m.1) * (krCo u.1 v.1 m.1 * krCo u.2.1 v.2.1 m.2.1 * feCo u.2.2 v.2.2 m.2.2) * √zLam ^ (deg u + deg v - deg m)
def krn (u v m : Mo) := if mw m = mw u + mw v then kr0 u v m else 0
lemma _root_.Numerics.zLam_pos : 0 < zLam ∧ zLam < 1 / 4 := by norm_num [zLam.eq]
lemma feCo_ne (f g h : Fin 4) (e : feCo f g h ≠ 0) : h.1 + 3 = f + g ∧ f.1 * g ≠ 4 ∨ h.1 = f + g ∧ f.1 * g ≠ 1 := by revert f g h; /-> ⊢ ∀ (f g h : Fin 4), feCo ↑f ↑g ↑h ≠ 0 → ↑h + 3 = ↑f + ↑g ∧ ↑f * ↑g ≠ 4 ∨ ↑h = ↑f + ↑g ∧ ↑f * ↑g ≠ 1 -/ simp [all4, feCo.eq, feVal.eq]
lemma kr0_ne (h : kr0 u v m ≠ 0) : m.1 ≤ u.1 + v.1 ∧ m.2.1 ≤ u.2.1 + v.2.1 ∧ ∃ k, fd m.2.2 + 2 * k = fd u.2.2 + fd v.2.2 ∧
    (mw m = mw u + mw v ↔ u.2.1 + v.2.1 - m.2.1 = u.1 + v.1 - m.1) := by
  simp [kr0, krCo.eq] at h; have ⟨a, b, c⟩ : m.1 ≤ u.1 + v.1 ∧ m.2.1 ≤ u.2.1 + v.2.1 ∧ feCo u.2.2 v.2.2 m.2.2 ≠ 0 := by simp [h]
  --> h : m.2.1 ≤ u.2.1 + v.2.1 ∧ m.1 ≤ u.1 + v.1 ∧ (((¬krInt u.1 v.1 m.1 = 0 ∧ ¬√(↑(u.1 + v.1 - m.1)! * ↑m.1! / (2 ^ (u.1 + v.1) * ↑u.1! * ↑v.1!)) = 0) ∧ ¬krInt u.2.1 v.2.1 m.2.1 = 0 ∧ ¬√(↑(u.2.1 + v.2.1 - m.2.1)! * ↑m.2.1! / (2 ^ (u.2.1 + v.2.1) * ↑u.2.1! * ↑v.2.1!)) = 0) ∧ ¬feCo ↑u.2.2 ↑v.2.2 ↑m.2.2 = 0) ∧ (√zLam = 0 → deg u + deg v - deg m = 0)
  have := (by decide : ∀ f g h : Fin 4, h.1 + 3 = f + g ∧ f.1 * g ≠ 4 ∨ h.1 = f + g ∧ f.1 * g ≠ 1 → ∃ k < 2, fd h + 2 * k = fd f + fd g ∧ h.1 % 2 + k = f % 2 + g % 2 ∧ h.1 / 2 + k = f / 2 + g / 2) _ _ _ (feCo_ne _ _ _ c)
  --> this : ∃ k < 2, fd m.2.2 + 2 * k = fd u.2.2 + fd v.2.2 ∧ ↑m.2.2 % 2 + k = ↑u.2.2 % 2 + ↑v.2.2 % 2 ∧ ↑m.2.2 / 2 + k = ↑u.2.2 / 2 + ↑v.2.2 / 2
  exact ⟨a, b, this.imp fun k h => by unfold mw; /-> k : ℕ;  h : k < 2 ∧ fd m.2.2 + 2 * k = fd u.2.2 + fd v.2.2 ∧ ↑m.2.2 % 2 + k = ↑u.2.2 % 2 + ↑v.2.2 % 2 ∧ ↑m.2.2 / 2 + k = ↑u.2.2 / 2 + ↑v.2.2 / 2  ⊢ … ∧ (16 * ↑m.1 + ↑(↑m.2.2 % 2) - (16 * ↑m.2.1 + ↑(↑m.2.2 / 2)) = 16 * ↑u.1 + ↑(↑u.2.2 % 2) - (16 * ↑u.2.1 + ↑(↑u.2.2 / 2)) + (16 * ↑v.1 + ↑(↑v.2.2 % 2) - (16 * ↑v.2.1 + ↑(↑v.2.2 / 2))) ↔ …) -/ omega⟩
lemma krn_ne (h : krn u v m ≠ 0) : mw m = mw u + mw v ∧ deg m ≤ deg u + deg v ∧ (u.1 + v.1 + m.1) % 2 = (u.2.1 + v.2.1 + m.2.1) % 2 := by
  obtain ⟨e, h⟩ := ite_ne_right_iff.1 h; obtain ⟨_, _, _, _⟩ := kr0_ne h; unfold deg; /-> e : mw m = mw u + mw v;  h : kr0 u v m ≠ 0;  left✝¹ : m.1 ≤ u.1 + v.1;  left✝ : m.2.1 ≤ u.2.1 + v.2.1;  w✝ : ℕ;  h✝ : fd m.2.2 + 2 * w✝ = fd u.2.2 + fd v.2.2 ∧ (mw m = mw u + mw v ↔ u.2.1 + v.2.1 - m.2.1 = u.1 + v.1 - m.1)  ⊢ mw m = mw u + mw v ∧ m.1 + m.2.1 + fd m.2.2 ≤ u.1 + u.2.1 + fd u.2.2 + (v.1 + v.2.1 + fd v.2.2) ∧ … -/ omega
lemma sum_krn {M} [AddCommMonoid M] [Module ℂ M] (h : deg u + deg v ≤ n) (g : _ → M) : ∑ m ∈ mos (deg u + deg v), (krn u v m : ℂ) • g m = ∑ m ∈ mos n, (krn u v m : ℂ) • g m :=
  sum_subset (fun _ => by simp; omega) fun m _ h => by rw [not_imp_comm.1 krn_ne (by simp at h; omega)]; /-> ⊢ ↑0 • g m = 0 -/ simp
lemma krCo_eq (h : r + s = i + j) : krCo i j r = krInt i j r * (√s ! * √r !) / (√2 ^ (i + j) * √i ! * √j !) := by
  rw [krCo.eq, if_pos (by omega), ← h, ← (Real.sqrt_eq_iff_mul_self_eq (x := 2 ^ (r + s)) (y := √2 ^ (r + s)) pos pos).2 (by simp [← mul_pow])]; /-> ⊢ krInt i j r * √(↑(r + s - r)! * ↑r ! / (↑(2 ^ (r + s)) * ↑i ! * ↑j !)) = krInt i j r * (√↑s ! * √↑r !) / (√(2 ^ (r + s)) * √↑i ! * √↑j !) -/ simp (disch := positivity) [mul_div, Real.sqrt_div]

lemma Ed_fe (f g) : (feta f * feta g) • Ed (mixL R45 (fe 𝐬 (fbar g) * fe ℓ (fbar f))) = ∑ h : Fin 4, (feCo f g h * zLam ^ ((fd f + fd g - fd h) / 2) * feta h) • fe ℓ (fbar h) := by
  have : (√2 : ℂ)⁻¹ * (√2 : ℂ)⁻¹ = 2⁻¹ := by norm_cast; /-> ⊢ ↑((√2)⁻¹ * (√2)⁻¹) = 2⁻¹ -/ simp [← mul_inv]
  have this (μ f) : mixL R45 (y ℓ μ) * f = (√2 : ℂ)⁻¹ • (y ℓ μ * f + y 𝐬 μ * f) ∧ mixL R45 (y 𝐬 μ) * f = (√2 : ℂ)⁻¹ • (y ℓ μ * f - y 𝐬 μ * f) := by simp [R45_y, add_mul, sub_mul]
  cases f using four <;> cases g using four <;> simp [Fin.sum_univ_four, feCo.eq, feVal.eq, mul_assoc, this] <;> clear this <;>
    simp [R45_y, Ed_y, Kd_eq, Cp.gm, mul_add, mul_sub, y_dc (f := 0), (@y_dc ℓ ℓ _).2] <;> generalize (√2 : ℂ)⁻¹ = x at * <;> modg
lemma Ed_rot (l : deg u + deg v ≤ n) : Ed (mixL R45 (mo2 (u, v))) = ∑ m ∈ mos n, (krn u v m : ℂ) • mo' ℓ m := by
  trans ∑ p ∈ antidiagonal (u.2.1 + v.2.1), ∑ q ∈ antidiagonal (u.1 + v.1), ∑ h, (krn u v (q.1, p.1, h) : ℂ) • mo' ℓ (q.1, p.1, h); swap
  --> ⊢ ∑ p ∈ HasAntidiagonal.antidiagonal (u.2.1 + v.2.1), ∑ q ∈ HasAntidiagonal.antidiagonal (u.1 + v.1), ∑ h, ↑(krn u v (q.1, p.1, h)) • mo' ℓ (q.1, p.1, h) = ∑ m ∈ mos n, ↑(krn u v m) • mo' ℓ m
  · rw [sum_comm]; simp only [Nat.sum_antidiagonal_eq_sum_range_succ_mk]; simp only [← sum_product']
    --> ⊢ ∑ x ∈ range (u.1 + v.1).succ ×ˢ range (u.2.1 + v.2.1).succ ×ˢ univ, ↑(krn u v (x.1, x.2.1, x.2.2)) • mo' ℓ (x.1, x.2.1, x.2.2) = ∑ m ∈ mos n, ↑(krn u v m) • mo' ℓ m
    refine sum_congr_of_eq_on_inter ?_ ?_ (by simp) <;> intro m _ h <;> by_cases e : krn u v m = 0 <;> simp [e] <;> refine (h ?_).elim
    --> m : ℕ × ℕ × Fin 4;  a✝ : m ∈ range (u.1 + v.1).succ ×ˢ range (u.2.1 + v.2.1).succ ×ˢ univ
    --> h : m ∉ mos n;  e : ¬krn u v m = 0  ⊢ m ∈ mos n
    · simp; /-> ⊢ deg m ≤ n -/ exact (krn_ne e).2.1.trans l
    --> m : ℕ × ℕ × Fin 4;  a✝ : m ∈ mos n
    --> h : m ∉ range (u.1 + v.1).succ ×ˢ range (u.2.1 + v.2.1).succ ×ˢ univ;  e : ¬krn u v m = 0
    --> ⊢ m ∈ range (u.1 + v.1).succ ×ˢ range (u.2.1 + v.2.1).succ ×ˢ univ
    simp [kr0_ne (ite_ne_right_iff.1 e).2]
  --> ⊢ Ed ((mixL R45) (mo2 (u, v))) = ∑ p ∈ HasAntidiagonal.antidiagonal (u.2.1 + v.2.1), ∑ q ∈ HasAntidiagonal.antidiagonal (u.1 + v.1), ∑ h, ↑(krn u v (q.1, p.1, h)) • mo' ℓ (q.1, p.1, h)
  have C {μ} (h : μ = .a ∨ μ = .b) (l n f) : Commute (y l μ ^ n) f := Commute.pow_left (comm_of_even (by obtain rfl | rfl := h <;> simp) f) n
  have E (μ n g) := (@Ed_eq (y ℓ μ ^ (n : ℕ)) g (by mem [y_mem, Set.mem_singleton])).2
  --> E : ∀ (μ : Cp) (n : ℕ) (g : 𝒜), Ed (y ℓ μ ^ n * g) = y ℓ μ ^ n * Ed g
  have a := C (.inl rfl); have b := C (.inr rfl)
  --> a : ∀ (l : Leg) (n : ℕ) (f : 𝒜), Commute (y l Cp.a ^ n) f
  --> b : ∀ (l : Leg) (n : ℕ) (f : 𝒜), Commute (y l Cp.b ^ n) f
  have K {μ} (h i j) : mixL R45 (y ℓ μ ^ i * y 𝐬 μ ^ j) = (√2 : ℂ)⁻¹ ^ (i + j) • _ :=
    .trans (by simp only [map_mul, map_pow, R45_y, smul_pow, smul_mul_smul, pow_add]) (congrArg _ (@krInt_eq i j _ _ _ _ _ (pow_one (y ℓ μ) ▸ C h ℓ 1 (y 𝐬 μ))))
  --> K : ∀ {μ : Cp}, μ = Cp.a ∨ μ = Cp.b → ∀ (i j : ℕ), (mixL R45) (y ℓ μ ^ i * y 𝐬 μ ^ j) = (↑√2)⁻¹ ^ (i + j) • ∑ p ∈ HasAntidiagonal.antidiagonal (i + j), ↑(krInt i j p.1) • (y ℓ μ ^ p.1 * y 𝐬 μ ^ p.2)
  simp only [mo2, mo', mo, mbar_eq]; simp only [smul_mul_smul, map_smul]
  --> ⊢ (feta v.2.2 * feta u.2.2) • ((↑(nrm v))⁻¹ * (↑(nrm u))⁻¹) • Ed ((mixL R45) (raw 𝐬 (mbar v) * raw ℓ (mbar u))) = ∑ x ∈ …, ∑ x_1 ∈ …, ∑ x_2, ↑(krn u v (x_1.1, x.1, x_2)) • feta x_2 • (↑(nrm (x_1.1, x.1, x_2)))⁻¹ • raw ℓ (mbar (x_1.1, x.1, x_2))
  rw [show raw 𝐬 _ * _ = y ℓ .a ^ u.2.1 * y 𝐬 .a ^ v.2.1 * (y ℓ .b ^ u.1 * y 𝐬 .b ^ v.1 * (fe 𝐬 (fbar v.2.2) * fe ℓ (fbar u.2.2))) by
    simp only [raw, mbar, mul_assoc, ← (a ℓ _ _).left_comm, ← (b ℓ _ (fe _ _)).left_comm, (b 𝐬 _ (y ℓ .b ^ _)).left_comm], map_mul (mixL _), K (.inl rfl), map_mul (mixL _), K (.inr rfl)]
  --> ⊢ (feta v.2.2 * feta u.2.2) • ((↑(nrm v))⁻¹ * (↑(nrm u))⁻¹) • Ed (((↑√2)⁻¹ ^ (u.2.1 + v.2.1) • ∑ p ∈ …, ↑(krInt u.2.1 v.2.1 p.1) • (y ℓ Cp.a ^ p.1 * y 𝐬 Cp.a ^ p.2)) * (((↑√2)⁻¹ ^ (u.1 + v.1) • ∑ p ∈ …, ↑(krInt u.1 v.1 p.1) • (y ℓ Cp.b ^ p.1 * y 𝐬 Cp.b ^ p.2)) * (mixL R45) (fe 𝐬 (fbar v.2.2) * fe ℓ (fbar u.2.2)))) = ∑ x ∈ HasAntidiagonal.antidiagonal (u.2.1 + v.2.1), ∑ x_1 ∈ HasAntidiagonal.antidiagonal (u.1 + v.1), …
  simp only [smul_mul_assoc, mul_smul_comm, sum_mul]; simp only [mul_sum, map_smul, map_sum, smul_sum, mul_smul_comm]
  --> ⊢ ∑ x ∈ …, ∑ x_1 ∈ …, (feta v.2.2 * feta u.2.2) • ((↑(nrm v))⁻¹ * (↑(nrm u))⁻¹) • (↑√2)⁻¹ ^ (u.1 + v.1) • (↑√2)⁻¹ ^ (u.2.1 + v.2.1) • ↑(krInt u.2.1 v.2.1 x.1) • ↑(krInt u.1 v.1 x_1.1) • Ed (y ℓ Cp.a ^ x.1 * y 𝐬 Cp.a ^ x.2 * (y ℓ Cp.b ^ x_1.1 * y 𝐬 Cp.b ^ x_1.2 * …)) = …
  refine sum_congr rfl fun p hp => sum_congr rfl fun q hq => ?_; rw [HasAntidiagonal.mem_antidiagonal] at hp hq
  --> p : ℕ × ℕ;  hp : p.1 + p.2 = u.2.1 + v.2.1;  q : ℕ × ℕ;  hq : q.1 + q.2 = u.1 + v.1
  --> ⊢ (feta v.2.2 * feta u.2.2) • ((↑(nrm v))⁻¹ * (↑(nrm u))⁻¹) • (↑√2)⁻¹ ^ (u.1 + v.1) • (↑√2)⁻¹ ^ (u.2.1 + v.2.1) • ↑(krInt u.2.1 v.2.1 p.1) • ↑(krInt u.1 v.1 q.1) • Ed (y ℓ Cp.a ^ p.1 * y 𝐬 Cp.a ^ p.2 * (y ℓ Cp.b ^ q.1 * y 𝐬 Cp.b ^ q.2 * …)) = ∑ x, ↑(krn u v (q.1, p.1, x)) • feta x • (↑(nrm (q.1, p.1, x)))⁻¹ • raw ℓ (mbar (q.1, p.1, x))
  rw [mul_assoc, mul_assoc, (a 𝐬 _ _).left_comm, E, E,
    Ed_pow (by cases u.2.2 using four <;> cases v.2.2 using four <;> simp [R45_y, Cp.gm])]; only hp hq
  --> ⊢ (feta v.2.2 * feta u.2.2) • ((↑(nrm v))⁻¹ * (↑(nrm u))⁻¹) • (↑√2)⁻¹ ^ (u.1 + v.1) • (↑√2)⁻¹ ^ (u.2.1 + v.2.1) • ↑(krInt u.2.1 v.2.1 p.1) • ↑(krInt u.1 v.1 q.1) • (y ℓ Cp.a ^ p.1 * (y ℓ Cp.b ^ q.1 * (if p.2 = q.2 then ↑p.2! * (-↑zLam) ^ p.2 else 0) • Ed ((mixL R45) …))) = …
  simp only [smul_comm (feta _ * _), ← mul_smul_comm (feta _ * _)]; rw [mul_comm (feta _), Ed_fe]; simp only [smul_sum, mul_sum, mul_smul_comm, smul_smul]
  --> ⊢ ∑ x, ((↑(nrm v))⁻¹ * (↑(nrm u))⁻¹ * ((↑√2)⁻¹ ^ (u.1 + v.1) * ((↑√2)⁻¹ ^ (u.2.1 + v.2.1) * (↑(krInt u.2.1 v.2.1 p.1) * (↑(krInt u.1 v.1 q.1) * (… * (↑(feCo ↑u.2.2 ↑v.2.2 ↑x) * ↑zLam ^ ((fd u.2.2 + fd v.2.2 - fd x) / 2) * feta x))))))) • (y ℓ Cp.a ^ p.1 * (y ℓ Cp.b ^ q.1 * fe ℓ (fbar x))) = ∑ x, (↑(krn u v (q.1, p.1, x)) * (feta x * (↑(nrm (q.1, p.1, x)))⁻¹)) • raw ℓ (mbar (q.1, p.1, x))
  refine sum_congr rfl fun h _ => congrArg (· • raw ℓ (p.1, q.1, fbar h)) ?_
  --> h : Fin 4;  x✝ : h ∈ univ
  --> ⊢ (↑(nrm v))⁻¹ * (↑(nrm u))⁻¹ * ((↑√2)⁻¹ ^ (u.1 + v.1) * ((↑√2)⁻¹ ^ (u.2.1 + v.2.1) * (↑(krInt u.2.1 v.2.1 p.1) * (↑(krInt u.1 v.1 q.1) * (… * (↑(feCo ↑u.2.2 ↑v.2.2 ↑h) * ↑zLam ^ ((fd u.2.2 + fd v.2.2 - fd h) / 2) * feta h)))))) = ↑(krn u v (q.1, p.1, h)) * (feta h * (↑(nrm (q.1, p.1, h)))⁻¹)
  trans (if p.2 = q.2 then (-1) ^ q.2 * (krCo u.1 v.1 q.1 * krCo u.2.1 v.2.1 p.1 * feCo u.2.2 v.2.2 h) * zLam ^ (q.2 + (fd u.2.2 + fd v.2.2 - fd h) / 2) else 0 : ℝ) * (feta h * (nrm (q.1, p.1, h) : ℂ)⁻¹)
  --> ⊢ … = ↑(if p.2 = q.2 then (-1) ^ q.2 * (krCo u.1 v.1 q.1 * krCo u.2.1 v.2.1 p.1 * feCo ↑u.2.2 ↑v.2.2 ↑h) * zLam ^ (q.2 + (fd u.2.2 + fd v.2.2 - fd h) / 2) else 0) * (feta h * (↑(nrm (q.1, p.1, h)))⁻¹)
  · split; swap; /-> h✝ : ¬p.2 = q.2  ⊢ (↑(nrm v))⁻¹ * (↑(nrm u))⁻¹ * ((↑√2)⁻¹ ^ (u.1 + v.1) * ((↑√2)⁻¹ ^ (u.2.1 + v.2.1) * (↑(krInt u.2.1 v.2.1 p.1) * (↑(krInt u.1 v.1 q.1) * (0 * …))))) = ↑0 * (feta h * (↑(nrm (q.1, p.1, h)))⁻¹) -/ simp
    --> h✝ : p.2 = q.2
    --> ⊢ (↑(nrm v))⁻¹ * (↑(nrm u))⁻¹ * ((↑√2)⁻¹ ^ (u.1 + v.1) * ((↑√2)⁻¹ ^ (u.2.1 + v.2.1) * (↑(krInt u.2.1 v.2.1 p.1) * (↑(krInt u.1 v.1 q.1) * (↑p.2! * (-↑zLam) ^ p.2 * …))))) = ↑(… * …) * (feta h * (↑(nrm (q.1, p.1, h)))⁻¹)
    rw [krCo_eq hp, krCo_eq hq, ‹p.2 = _›, show (q.2 ! : ℂ) = √q.2 ! ^ 2 by norm_cast; simp, neg_pow]; simp [nrm]; field_simp (disch := norm_cast; positivity); /-> ⊢ ↑(krInt u.2.1 v.2.1 p.1) * ↑(krInt u.1 v.1 q.1) * (-1) ^ q.2 * ↑zLam ^ q.2 * ↑(feCo ↑u.2.2 ↑v.2.2 ↑h) * … * feta h = ↑(krInt u.2.1 v.2.1 p.1) * ↑(krInt u.1 v.1 q.1) * (-1) ^ q.2 * ↑(feCo ↑u.2.2 ↑v.2.2 ↑h) * feta h * ↑zLam ^ … -/ ring
  --> ⊢ ↑(if p.2 = q.2 then (-1) ^ q.2 * (krCo u.1 v.1 q.1 * krCo u.2.1 v.2.1 p.1 * feCo ↑u.2.2 ↑v.2.2 ↑h) * zLam ^ (q.2 + (fd u.2.2 + fd v.2.2 - fd h) / 2) else 0) * (feta h * (↑(nrm (q.1, p.1, h)))⁻¹) = …
  congr 2; by_cases e : kr0 u v (q.1, p.1, h) = 0
  --> e : kr0 u v (q.1, p.1, h) = 0  ⊢ … = krn u v (q.1, p.1, h)
  · simp only [krn, e, ite_self]; rw [kr0, mul_eq_zero_iff_right pos] at e; simp at e; /-> e : (krCo u.1 v.1 q.1 = 0 ∨ krCo u.2.1 v.2.1 p.1 = 0) ∨ feCo ↑u.2.2 ↑v.2.2 ↑h = 0  ⊢ (if p.2 = q.2 then (-1) ^ q.2 * (krCo u.1 v.1 q.1 * krCo u.2.1 v.2.1 p.1 * feCo ↑u.2.2 ↑v.2.2 ↑h) * zLam ^ (q.2 + (fd u.2.2 + fd v.2.2 - fd h) / 2) else 0) = 0 -/ simp [e]
  --> e : ¬kr0 u v (q.1, p.1, h) = 0  ⊢ … = krn u v (q.1, p.1, h)
  obtain ⟨-, -, k, a, b⟩ := kr0_ne e; dsimp only at a b; refine if_ctx_congr (by omega) (fun _ => ?_) fun _ => rfl
  --> k : ℕ;  a : fd h + 2 * k = fd u.2.2 + fd v.2.2
  --> b : mw (q.1, p.1, h) = mw u + mw v ↔ u.2.1 + v.2.1 - p.1 = u.1 + v.1 - q.1
  --> x✝ : mw (q.1, p.1, h) = mw u + mw v  ⊢ … = kr0 u v (q.1, p.1, h)
  rw [kr0, sgn_eq _ (u.1 + v.1 + q.1)]; nth_rw 1 [← Real.sq_sqrt zLam_pos.1.le, ← pow_mul]; congr 2; simp only [deg]; /-> ⊢ 2 * … = u.1 + u.2.1 + fd u.2.2 + (v.1 + v.2.1 + fd v.2.2) - (q.1 + p.1 + fd h) -/ omega
theorem ht_mul (l : deg u + deg v ≤ n) : ht (-zLam) (mo' ℓ v) * ht (-zLam) (mo' ℓ u) = ∑ m ∈ mos n, (krn u v m : ℂ) • dil √2 (ht (-zLam) (mo' ℓ m)) := by
  simp [Ed_ht, Ed_rot l]

lemma rot_le {t t' a b k : ℝ} (h : 0 ≤ t ∧ 0 ≤ t' ∧ k < b ∧ (t - k) ^ 2 ≤ (a - k) * (b - k)) (e : k = (t + t') / 2) (S T) (z : _ → ℂ) :
    ∑ p ∈ S, t ^ deg p.1 * t' ^ deg p.2 * ‖⟪∑ q ∈ T, z q • mo2 q, mixL R45 (mo2 p)⟫‖ ^ 2 ≤ ∑ q ∈ T, a ^ deg q.1 * b ^ deg q.2 * ‖z q‖ ^ 2 := by
  obtain ⟨x, y, w, E⟩ : ∃ x y w, x ^ 2 = b - k ∧ x * y = k - t ∧ y ^ 2 + w ^ 2 = a - k := by
    have := sub_pos.2 h.2.2.1; refine ⟨_, _, √(a - k - (t - k) ^ 2 / (b - k)), Real.sq_sqrt pos, mul_div_cancel₀ _ pos, ?_⟩
    --> this : 0 < b - k  ⊢ ((k - t) / √(b - k)) ^ 2 + √(a - k - (t - k) ^ 2 / (b - k)) ^ 2 = a - k
    rw [div_pow, Real.sq_sqrt pos, Real.sq_sqrt (by simp [div_le_iff₀ this, h])]; /-> ⊢ (k - t) ^ 2 / (b - k) + (a - k - (t - k) ^ 2 / (b - k)) = a - k -/ ring
  let A := .diagonal ![√t', √t, 0, 0] * R45 + !![0, 0, 0, 0; 0, 0, 0, 0; x, y, 0, 0; 0, w, 0, 0]
  have E : Aᵀ * A = .diagonal ![b, a, 0, 0] ∧ Aᵀ * .diagonal ![1, 1, 0, 0] = R45 * .diagonal ![√t', √t, 0, 0] := by
    have : √t ^ 2 = t ∧ √t' ^ 2 = t' ∧ (√2)⁻¹ ^ 2 = 2⁻¹ := by simp [h]
    simp [A, ← Matrix.ext_iff, all4, Matrix.mul_apply, Matrix.vecMul_diagonal, Fin.sum_univ_four, R45, -Matrix.transpose_add]; generalize (√2)⁻¹ = s at *; only this E e; /-> s : ℝ;  this : √t ^ 2 = t ∧ √t' ^ 2 = t' ∧ s ^ 2 = 2⁻¹  ⊢ ((√t' * s * (√t' * s) + √t * s * (√t * s) + x * x = b ∧ -(√t' * s * (√t' * s)) + √t * s * (√t * s) + x * y = 0) ∧ -(√t' * s * (√t' * s)) + √t * s * (√t * s) + y * x = 0 ∧ √t' * s * (√t' * s) + √t * s * (√t * s) + y * y + w * w = a) ∧ √t' * s = s * √t' ∧ √t * s = s * √t -/ and_intros <;> grobner
  convert mo2_on.sum_inner_products_le (mixL A (∑ q ∈ T, z q • mo2 q)) (s := S) using 2 with p
  --> p : Mo × Mo;  a✝ : p ∈ S  ⊢ … = ‖⟪mo2 p, (mixL A) (∑ q ∈ T, z q • mo2 q)⟫‖ ^ 2
  · have := congr(mixL $(E.2) (mo2 p)); simp [← mixL_mul, mo2_diag] at this
    --> this : (mixL Aᵀ) (mo2 p) = (↑√t ^ deg p.1 * ↑√t' ^ deg p.2) • (mixL R45) (mo2 p)
    rw [norm_inner_symm (mo2 p), mixL_inner, this, inner_smul_right, norm_mul, mul_pow]; /-> ⊢ … = ‖↑√t ^ deg p.1 * ↑√t' ^ deg p.2‖ ^ 2 * ‖⟪∑ q ∈ T, z q • mo2 q, (mixL R45) (mo2 p)⟫‖ ^ 2 -/ simp [mul_pow, pow_right_comm _ _ 2, h]
  --> ⊢ ∑ q ∈ T, a ^ deg q.1 * b ^ deg q.2 * ‖z q‖ ^ 2 = ‖(mixL A) (∑ q ∈ T, z q • mo2 q)‖ ^ 2
  rw [norm_sq, mixL_inner, mixL_mul, E.1]; simp only [map_sum, map_smul, mo2_diag, smul_smul, mo2_on.inner_sum, ← mul_assoc, Complex.conj_mul']; norm_cast; simp; /-> ⊢ ∑ q ∈ T, a ^ deg q.1 * b ^ deg q.2 * ‖z q‖ ^ 2 = ∑ x ∈ T, ‖z x‖ ^ 2 * a ^ deg x.1 * b ^ deg x.2 -/ ac_rfl
lemma Ed_mo2 : ∃ γ : Mo → ℂ, ∀ v, ‖γ v‖ ^ 2 = (if v.2.1 = v.1 ∧ v.2.2.1 % 3 = 0 then zLam ^ deg v else 0) ∧ ∀ u, Ed (mo2 (u, v)) = γ v • mo' ℓ u := by
  refine ⟨fun v => if v.2.1 = v.1 then (-zLam) ^ v.1 * ![1, 0, 0, -zLam] v.2.2 else 0, fun ⟨i, j, c⟩ => ⟨?_, fun u => ?_⟩⟩
  --> x✝ : Mo;  i j : ℕ;  c : Fin 4
  --> ⊢ ‖(fun v => if v.2.1 = v.1 then (-↑zLam) ^ v.1 * ↑(![1, 0, 0, -zLam] v.2.2) else 0) (i, j, c)‖ ^ 2 = if (i, j, c).2.1 = (i, j, c).1 ∧ ↑(i, j, c).2.2 % 3 = 0 then zLam ^ deg (i, j, c) else 0
  · by_cases h : j = i <;> cases c using four <;> simp [h, deg, abs_of_pos zLam_pos.1] <;> ring
  --> x✝ : Mo;  i j : ℕ;  c : Fin 4;  u : Mo
  --> ⊢ Ed (mo2 (u, i, j, c)) = (fun v => if v.2.1 = v.1 then (-↑zLam) ^ v.1 * ↑(![1, 0, 0, -zLam] v.2.2) else 0) (i, j, c) • mo' ℓ u
  have h := @mo'_mem ℓ {ℓ} u rfl; have this (μ) : dv (Kd 𝐬) μ _ = 0 := dv_eq_zero h (by simp [Kd_eq])
  --> h : mo' ℓ u ∈ Sup {ℓ};  this : ∀ (μ : Cp), (dv (Kd.k 𝐬) μ) (mo' ℓ u) = 0
  rw [mo2, mo']; simp only [mo, raw, mbar, smul_mul_assoc, mul_assoc, map_smul]
  --> ⊢ feta c • (↑(nrm (j, i, fbar c)))⁻¹ • Ed (y 𝐬 Cp.a ^ j * (y 𝐬 Cp.b ^ i * (fe 𝐬 (fbar c) * mo' ℓ u))) = (if j = i then (-↑zLam) ^ i * ↑(![1, 0, 0, -zLam] c) else 0) • mo' ℓ u
  cases c using four <;> rw [Ed_pow (by simp [this, Cp.gm])] <;> simp [mul_assoc, Ed_y, this, Ed_eq (g := 0) h, Cp.gm, Kd_eq] <;> split <;> simp [nrm, *, smul_smul, mul_assoc, Nat.factorial_ne_zero]
theorem krn_tail {t t' a b k r : ℝ} (h : 0 ≤ t ∧ 0 ≤ t' ∧ k < r * b ∧ (t - k) ^ 2 ≤ (r * a - k) * (r * b - k)) (e : k = (t + t') / 2) (H : 0 < a ∧ 0 < b ∧ 0 < r ∧ r ≤ 1 ∧ (zLam * b) ^ 2 < 1) (g : _ → ℂ) :
    ∑ p ∈ mos n ×ˢ mos n with c ≤ deg p.1 + deg p.2, t ^ deg p.1 * t' ^ deg p.2 * ‖∑ m ∈ mos (deg p.1 + deg p.2), krn p.1 p.2 m * g m‖ ^ 2 ≤
    r ^ c * ∑ m ∈ mos (2 * n), 2 * a ^ deg m * (zLam * b) ^ (c - deg m) / (1 - (zLam * b) ^ 2) * ‖g m‖ ^ 2 := by
  obtain ⟨γ, G⟩ := Ed_mo2
  --> γ : Mo → ℂ
  --> G : ∀ (v : Mo), (‖γ v‖ ^ 2 = if v.2.1 = v.1 ∧ ↑v.2.2 % 3 = 0 then zLam ^ deg v else 0) ∧ ∀ (u : Mo), Ed (mo2 (u, v)) = γ v • mo' ℓ u
  refine (sum_congr rfl fun p i => ?_).trans_le ((rot_le h e _ (mos (2 * n) ×ˢ mos (2 * n)) fun q => conj (if c ≤ deg q.1 + deg q.2 then γ q.2 * g q.1 else 0)).trans ?_)
  --> p : Mo × Mo;  i : p ∈ {p ∈ mos n ×ˢ mos n | c ≤ deg p.1 + deg p.2}
  --> ⊢ … = t ^ deg p.1 * t' ^ deg p.2 * ‖⟪∑ q ∈ mos (2 * n) ×ˢ mos (2 * n), (starRingEnd ℂ) (if c ≤ deg q.1 + deg q.2 then γ q.2 * g q.1 else 0) • mo2 q, (mixL R45) (mo2 p)⟫‖ ^ 2
  · simp at i; have l : deg p.1 + deg p.2 ≤ 2 * n := by omega
    --> i : (deg p.1 ≤ n ∧ deg p.2 ≤ n) ∧ c ≤ deg p.1 + deg p.2
    let w (k) : ℝ := if k = deg p.1 + deg p.2 then 1 else 0
    have D (q) : dg (w ·.card) (mo2 q) = (w (deg q.1 + deg q.2) : ℂ) • mo2 q := by
      obtain ⟨u, i, j, c⟩ := q; clear_value w; rw [mo2, mo']; /-> i✝ : (deg p.1 ≤ n ∧ deg p.2 ≤ n) ∧ c✝ ≤ deg p.1 + deg p.2;  u : Mo;  i j : ℕ;  c : Fin 4  ⊢ (dg fun x => w x.card) (feta (u, i, j, c).2.2.2 • mo 𝐬 (mbar (u, i, j, c).2) * mo' ℓ (u, i, j, c).1) = ↑(w (deg (u, i, j, c).1 + deg (u, i, j, c).2)) • (feta (u, i, j, c).2.2.2 • mo 𝐬 (mbar (u, i, j, c).2) * mo' ℓ (u, i, j, c).1) -/ cases c using four <;> simp [mo, raw, mbar, mul_assoc, dg_pow_mul, deg.eq_1 (i, _), smul_smul] <;> ring_nf
    have := mo2_span (mo2_mem p).2 (M := .comap (dg (w ·.card)) (LinearMap.eqLocus (∑ m ∈ mos (2 * n), g m • innerₛₗ ℂ (mo' ℓ m) ∘ₗ Ed)
      (innerₛₗ ℂ (∑ q ∈ mos (2 * n) ×ˢ mos (2 * n), conj (if c ≤ deg q.1 + deg q.2 then γ q.2 * g q.1 else 0) • mo2 q)))) fun q => by
      --> q : Mo × Mo
      --> ⊢ mo2 q ∈ Submodule.comap (dg fun x => w x.card) ((∑ m ∈ mos (2 * n), g m • (innerₛₗ ℂ) (mo' ℓ m) ∘ₗ Ed).eqLocus ((innerₛₗ ℂ) (∑ q ∈ mos (2 * n) ×ˢ mos (2 * n), …)))
      rw [Submodule.mem_comap, D]; unfold w; split; swap; /-> h✝ : ¬deg q.1 + deg q.2 = deg p.1 + deg p.2  ⊢ ↑0 • mo2 q ∈ … … -/ simp
      --> h✝ : deg q.1 + deg q.2 = deg p.1 + deg p.2  ⊢ ↑1 • mo2 q ∈ … …
      simp only [LinearMap.mem_eqLocus, innerₛₗ_apply_apply]; /-> ⊢ … (↑1 • mo2 q) = ⟪∑ q ∈ mos (2 * n) ×ˢ mos (2 * n), …, ↑1 • mo2 q⟫ -/ simp [(G q.2).2 q.1, orthonormal_iff_ite.1 mo2_on, show deg q.1 ≤ 2 * n ∧ deg q.2 ≤ 2 * n ∧ c ≤ deg q.1 + deg q.2 by omega, mul_comm (g _)]
    --> this : (mixL R45) (mo2 p) ∈ Submodule.comap (dg fun x => w x.card) ((∑ m ∈ mos (2 * n), g m • (innerₛₗ ℂ) (mo' ℓ m) ∘ₗ Ed).eqLocus ((innerₛₗ ℂ) (∑ q ∈ mos (2 * n) ×ˢ mos (2 * n), (starRingEnd ℂ) (if c ≤ deg q.1 + deg q.2 then γ q.2 * g q.1 else 0) • mo2 q)))
    rw [Submodule.mem_comap, mixL_dg, D] at this; simp only [w, ↓reduceIte, Complex.ofReal_one, one_smul] at this; congr 3; refine (sum_krn l g).trans (.trans ?_ this)
    --> this : (mixL R45) (mo2 p) ∈ … …
    --> ⊢ ∑ m ∈ mos (2 * n), ↑(krn p.1 p.2 m) • g m = (∑ m ∈ mos (2 * n), g m • (innerₛₗ ℂ) (mo' ℓ m) ∘ₗ Ed) ((mixL R45) (mo2 p))
    simp +contextual [Ed_rot l, -mem_mos, mul_comm (g _)]
  --> ⊢ ∑ q ∈ mos (2 * n) ×ˢ mos (2 * n), (r * a) ^ deg q.1 * (r * b) ^ deg q.2 * ‖(starRingEnd ℂ) (if c ≤ deg q.1 + deg q.2 then γ q.2 * g q.1 else 0)‖ ^ 2 ≤ …
  rw [sum_product, mul_sum]; refine sum_le_sum fun m _ => ?_; only H G
  --> m : Mo
  --> ⊢ ∑ y ∈ mos (2 * n), (r * a) ^ deg (m, y).1 * (r * b) ^ deg (m, y).2 * ‖(starRingEnd ℂ) (if c ≤ deg (m, y).1 + deg (m, y).2 then γ (m, y).2 * g (m, y).1 else 0)‖ ^ 2 ≤ r ^ c * (… * ‖g m‖ ^ 2)
  trans ∑ p ∈ range 2 ×ˢ Ico 0 (n + 1), r ^ c * a ^ deg m * ‖g m‖ ^ 2 * (zLam * b) ^ (c - deg m + 2 * p.2); swap
  --> ⊢ ∑ p ∈ range 2 ×ˢ Ico 0 (n + 1), r ^ c * a ^ deg m * ‖g m‖ ^ 2 * (zLam * b) ^ (c - deg m + 2 * p.2) ≤ …
  · simp only [sum_product, pow_add, pow_mul, ← mul_sum]; grw [geom_sum_Ico_le_of_lt_one pos H.2.2.2.2]; simp; /-> ⊢ r ^ c * a ^ deg m * ‖g m‖ ^ 2 * ((zLam * b) ^ (c - deg m) * (2 * (1 - (zLam * b) ^ 2)⁻¹)) ≤ … -/ exact le_of_eq (by ring)
  --> ⊢ … ≤ ∑ p ∈ range 2 ×ˢ Ico 0 (n + 1), r ^ c * a ^ deg m * ‖g m‖ ^ 2 * (zLam * b) ^ (c - deg m + 2 * p.2)
  refine sum_rel (fun v p => v.2.1 = v.1 ∧ v.2.2.1 = 3 * p.1 ∧ c ≤ deg m + deg v ∧ (deg v - (c - deg m)) / 2 = p.2) (fun v i e => ?_) fun u v _ => by
    --> u v : Mo;  x✝ : ℕ × ℕ
    --> ⊢ u.2.1 = u.1 ∧ ↑u.2.2 = 3 * x✝.1 ∧ c ≤ deg m + deg u ∧ (deg u - (c - deg m)) / 2 = x✝.2 → v.2.1 = v.1 ∧ ↑v.2.2 = 3 * x✝.1 ∧ c ≤ deg m + deg v ∧ (deg v - (c - deg m)) / 2 = x✝.2 → u = v
    rw [@deg_eq u, @deg_eq v]; intro _ _; /-> a✝¹ : u.2.1 = u.1 ∧ ↑u.2.2 = 3 * x✝.1 ∧ c ≤ deg m + (u.1 + u.2.1 + (↑u.2.2 + 1) / 2) ∧ (u.1 + u.2.1 + (↑u.2.2 + 1) / 2 - (c - deg m)) / 2 = x✝.2;  a✝ : v.2.1 = v.1 ∧ ↑v.2.2 = 3 * x✝.1 ∧ c ≤ deg m + (v.1 + v.2.1 + (↑v.2.2 + 1) / 2) ∧ (v.1 + v.2.1 + (↑v.2.2 + 1) / 2 - (c - deg m)) / 2 = x✝.2 -/ ext <;> omega
  --> v : Mo;  i : v ∈ mos (2 * n)
  --> e : (r * a) ^ deg (m, v).1 * (r * b) ^ deg (m, v).2 * ‖(starRingEnd ℂ) (if c ≤ deg (m, v).1 + deg (m, v).2 then γ (m, v).2 * g (m, v).1 else 0)‖ ^ 2 ≠ 0
  --> ⊢ ∃ b_1 ∈ range 2 ×ˢ Ico 0 (n + 1), (v.2.1 = v.1 ∧ ↑v.2.2 = 3 * b_1.1 ∧ c ≤ deg m + deg v ∧ (deg v - (c - deg m)) / 2 = b_1.2) ∧ (r * a) ^ deg (m, v).1 * (r * b) ^ deg (m, v).2 * ‖(starRingEnd ℂ) (if c ≤ deg (m, v).1 + deg (m, v).2 then γ (m, v).2 * g (m, v).1 else 0)‖ ^ 2 ≤ r ^ c * a ^ deg m * ‖g m‖ ^ 2 * (zLam * b) ^ (c - deg m + 2 * b_1.2)
  replace e := right_ne_zero_of_mul e; simp only [Complex.norm_conj] at e ⊢; split_ifs at e ⊢ with l; swap; /-> l : ¬c ≤ deg m + deg v;  e : ‖0‖ ^ 2 ≠ 0  ⊢ ∃ b_1 ∈ range 2 ×ˢ Ico 0 (n + 1), … ∧ (r * a) ^ deg m * (r * b) ^ deg v * ‖0‖ ^ 2 ≤ … -/ simp at e
  --> l : c ≤ deg m + deg v;  e : ‖γ v * g m‖ ^ 2 ≠ 0
  --> ⊢ ∃ b_1 ∈ range 2 ×ˢ Ico 0 (n + 1), … ∧ (r * a) ^ deg m * (r * b) ^ deg v * ‖γ v * g m‖ ^ 2 ≤ …
  rw [norm_mul, mul_pow ‖_‖, (G _).1] at e ⊢; split_ifs at e ⊢; swap; /-> h✝ : ¬(v.2.1 = v.1 ∧ ↑v.2.2 % 3 = 0);  e : 0 * ‖g m‖ ^ 2 ≠ 0  ⊢ ∃ b_1 ∈ range 2 ×ˢ Ico 0 (n + 1), … ∧ (r * a) ^ deg m * (r * b) ^ deg v * (0 * ‖g m‖ ^ 2) ≤ … -/ simp at e
  --> h✝ : v.2.1 = v.1 ∧ ↑v.2.2 % 3 = 0;  e : zLam ^ deg v * ‖g m‖ ^ 2 ≠ 0
  --> ⊢ ∃ b_1 ∈ range 2 ×ˢ Ico 0 (n + 1), … ∧ (r * a) ^ deg m * (r * b) ^ deg v * (zLam ^ deg v * ‖g m‖ ^ 2) ≤ …
  refine ⟨(v.2.2 / 3, _), by simp at i ⊢; omega, ⟨by omega, by dsimp only; omega, l, Eq.refl ((deg v - (c - deg m)) / 2)⟩, ?_⟩
  --> ⊢ … ≤ r ^ c * a ^ deg m * ‖g m‖ ^ 2 * (zLam * b) ^ (c - deg m + 2 * (↑v.2.2 / 3, (deg v - (c - deg m)) / 2).2)
  grw [← pow_le_pow_of_le_one H.2.2.1.le H.2.2.2.1 l, ← pow_le_pow_of_le_one (a := zLam * b) (n := deg v) pos (by nlinarith only [H.2.2.2.2]) (by dsimp only; omega)]; /-> ⊢ … ≤ r ^ (deg m + deg v) * a ^ deg m * ‖g m‖ ^ 2 * (zLam * b) ^ deg v -/ exact le_of_eq (by ring)

lemma krn_comm : Sg (fd u.2.2 * fd v.2.2) (krn v u m) (krn u v m) := by
  refine Sg.mod' (a := fd u.2.2 * fd v.2.2 + (u.1 + v.1 + m.1) + (u.2.1 + v.2.1 + m.2.1)) ?_ fun h => by have := @krn_ne u v m (mod_cast h); /-> h : ↑(krn u v m) ≠ 0;  this : mw m = mw u + mw v ∧ deg m ≤ deg u + deg v ∧ (u.1 + v.1 + m.1) % 2 = (u.2.1 + v.2.1 + m.2.1) % 2  ⊢ (fd u.2.2 * fd v.2.2 + (u.1 + v.1 + m.1) + (u.2.1 + v.2.1 + m.2.1)) % 2 = fd u.2.2 * fd v.2.2 % 2 -/ omega
  --> ⊢ Sg (fd u.2.2 * fd v.2.2 + (u.1 + v.1 + m.1) + (u.2.1 + v.2.1 + m.2.1)) ↑(krn v u m) ↑(krn u v m)
  have : ∀ f g : Fin 4, feVal g f = (-1) ^ (fd f * fd g) * feVal f g := by simp [all4, feVal.eq]; /-> ⊢ -1 / 2 = -2⁻¹ ∧ 2⁻¹ = -(-1 / 2) -/ norm_num
  simp only [Sg, krn, kr0, krCo.eq, feCo.eq, this u.2.2, @krInt_comm u.1, @krInt_comm u.2.1, add_comm (mw v), add_comm (deg v), add_comm v.1, add_comm v.2.1, add_comm v.2.2.1, mul_comm v.2.2.1,
    mul_right_comm _ (v.1 ! : ℝ), mul_right_comm _ (v.2.1 ! : ℝ)]; only; generalize ite (m.2.2.1 = _) (1 : ℝ) _ = x; /-> x : ℝ  ⊢ (long) -/ split_ifs <;> push_cast <;> ring
lemma krn_sym (s) : Sg (msg s u + msg s v + msg s m) (krn (ms s u) (ms s v) (ms s m)) (krn u v m) ∨ 4 ≤ s := by
  refine or_iff_not_imp_right.2 fun l => Sg.mod' (a := msg s u + msg s v + msg s m + (u.1 + v.1 + m.1) + ((ms s u).1 + (ms s v).1 + (ms s m).1)) ?_ fun h => ?_; swap
  --> l : ¬4 ≤ s;  h : ↑(krn u v m) ≠ 0
  --> ⊢ (msg s u + msg s v + msg s m + (u.1 + v.1 + m.1) + ((ms s u).1 + (ms s v).1 + (ms s m).1)) % 2 = (msg s u + msg s v + msg s m) % 2
  · have := @krn_ne u v m (mod_cast h); simp only [ms]; /-> this : mw m = mw u + mw v ∧ deg m ≤ deg u + deg v ∧ (u.1 + v.1 + m.1) % 2 = (u.2.1 + v.2.1 + m.2.1) % 2  ⊢ (… + (((if s % 2 = 0 then u.1 else u.2.1) + if s % 2 = 0 then v.1 else v.2.1) + if s % 2 = 0 then m.1 else m.2.1)) % 2 = (msg s u + msg s v + msg s m) % 2 -/ split <;> omega
  --> l : ¬4 ≤ s
  --> ⊢ Sg (msg s u + msg s v + msg s m + (u.1 + v.1 + m.1) + ((ms s u).1 + (ms s v).1 + (ms s m).1)) ↑(krn (ms s u) (ms s v) (ms s m)) ↑(krn u v m)
  have : feCo (ms s u).2.2 (ms s v).2.2 (ms s m).2.2 = (-1) ^ (msg s u + msg s v + msg s m) * feCo u.2.2 v.2.2 m.2.2 := by
    simp only [ms, msg]; split; simp [Nat.div_eq_of_lt, *]; rw [show s / 2 = 1 by omega]
    --> h✝ : ¬s < 2
    --> ⊢ feCo ↑(fbar u.2.2) ↑(fbar v.2.2) ↑(fbar m.2.2) = (-1) ^ (1 * (↑u.2.2 % 3 / 2) + 1 * (↑v.2.2 % 3 / 2) + 1 * (↑m.2.2 % 3 / 2)) * feCo ↑u.2.2 ↑v.2.2 ↑m.2.2
    generalize u.2.2 = f, v.2.2 = g, m.2.2 = h; revert f g h; simp [all4, feCo.eq, feVal.eq]; norm_num
  simp only [krn, (Mir.mw s m).iff ((Mir.mw s u).add (.mw s v)) (by simp), kr0, this, ms_eq]; split; swap; /-> h✝ : ¬mw m = mw u + mw v  ⊢ Sg (msg s u + msg s v + msg s m + (u.1 + v.1 + m.1) + ((ms s u).1 + (ms s v).1 + (ms s m).1)) ↑0 ↑0 -/ simp
  --> h✝ : mw m = mw u + mw v
  --> ⊢ Sg … ↑((-1) ^ ((ms s u).1 + (ms s v).1 + (ms s m).1) * (krCo (ms s u).1 (ms s v).1 (ms s m).1 * krCo (ms s u).2.1 (ms s v).2.1 (ms s m).2.1 * ((-1) ^ (msg s u + msg s v + msg s m) * feCo ↑u.2.2 ↑v.2.2 ↑m.2.2)) * √zLam ^ (deg u + deg v - deg m)) ↑((-1) ^ (u.1 + v.1 + m.1) * (krCo u.1 v.1 m.1 * krCo u.2.1 v.2.1 m.2.1 * feCo ↑u.2.2 ↑v.2.2 ↑m.2.2) * √zLam ^ (deg u + deg v - deg m))
  rw [show krCo (ms s u).1 .. * _ = krCo u.1 v.1 m.1 * krCo u.2.1 v.2.1 m.2.1 by simp only [ms]; split <;> ring]; push_cast; /-> ⊢ Sg … (… * (↑(krCo u.1 v.1 m.1) * ↑(krCo u.2.1 v.2.1 m.2.1) * (… * ↑(feCo ↑u.2.2 ↑v.2.2 ↑m.2.2))) * ↑√zLam ^ (deg u + deg v - deg m)) ((-1) ^ (u.1 + v.1 + m.1) * (↑(krCo u.1 v.1 m.1) * ↑(krCo u.2.1 v.2.1 m.2.1) * ↑(feCo ↑u.2.2 ↑v.2.2 ↑m.2.2)) * ↑√zLam ^ (deg u + deg v - deg m)) -/ exact (((Sg.pow ..).mul ((Sg.of ..).ml _)).mr _).mod

end
end RW
end
section -- T.Site
skip_all "AddGroupSeminormClass.map_neg_eq_map AffineBasis.linear_combination_coord_eq_self AffineBasis.sum_coord_apply_eq_one Algebra.algebraMap_self BooleanRing.mul_add_mul CharP.cast_eq_zero CompTriple.comp_eq EmbeddingLike.apply_eq_iff_eq EuclideanDomain.div_self EuclideanDomain.mod_self Even.all Field.mod_eq Finset.diag_mem_sym2_mem_iff Finset.forall_mem_const Finset.forall_mem_not_eq Finset.forall_mem_not_eq' Finset.sum_boole Finset.sum_const Finset.sum_dite_eq Finset.sum_dite_eq' Finset.sum_dite_irrel Finset.sum_ite_mem Finset.sum_ite_mem_eq Finset.sum_neg_distrib Finset.sum_pi_single F … (21646 more characters)


/-! The letters, in terms of tensors with one leg. -/
namespace RW
noncomputable section
setup
open Numerics
attribute [-simp] univ_eq_attach Subtype.forall
variable {n N p l zs w : ℕ} {f g : 𝒜} {B W : Sp} {O : 𝒜 →ₗ[ℂ] 𝒜}

local notation "𝐡 " v:max => ht (zVar v)
lemma z_eq : zVar 1 = -1 ∧ zVar 2 = -lam ∧ zVar 5 = 1 ∧ zVar 6 = ka ∧ zLam = lam := by norm_num [zVar.eq, zKa.eq, zLam.eq, ka, al, lam]
def avgF (zs) := (zProb zs : ℂ) • gauss (Kl (zVar zs)) + (1 - zProb zs : ℂ) • gauss (Kl 0)
lemma mdl_exP {c s γ} : mdl (exP N c s) γ g = (c : ℂ) • gex (N + 1) s (dil γ g) := by simp [mdl, exP, trn, gex, sum_mul, smul_sum, smul_smul, ← Algebra.smul_def, -map_mul]
lemma dil_dil {s t} : dil s (dil t f) = dil (s * t) f ∧ dil 0 f = ct f • 1 := by induction f <;> simp [*, add_smul, smul_smul]; /-> i✝ : Leg;  μ✝ : Cp;  a✝ : (dil s) ((dil t) f✝) = (dil (s * t)) f✝ ∧ (dil 0) f✝ = ct f✝ • 1  ⊢ (t * s) • (y i✝ μ✝ * (dil (s * t)) f✝) = (s * t) • (y i✝ μ✝ * (dil (s * t)) f✝) -/ module
lemma avg_eq : outOp zs 0 0 f = avgF zs f • 1 := by simp [outOp, mdl_exP, gex, (@dil_dil _ 0 0).2, avgF, gauss_def]; /-> ⊢ ↑(zProb zs) • ct ((ht ↑(zVar zs)) f) • 1 + (1 - ↑(zProb zs)) • ct f • 1 = (↑(zProb zs) * ct ((heat (Kl ↑(zVar zs))) f) + (1 - ↑(zProb zs)) * ct f) • 1 -/ module
instance {γ} : Eqv (outOp zs N γ) := by rw [outOp, Module.End.mul_eq_comp]; /-> ⊢ Eqv (mdl (exP N (zProb zs) (zExp zs)) γ ∘ₗ ht ↑(zVar zs) + mdl (exP N (1 - zProb zs) (-zLam)) 0) -/ infer_instance
lemma avg_comm {s m} : avgF zs (g * ht s (mo ℓ m)) = feta m.2.2 * avgF zs (ht s (mo' ℓ (mbar m)) * g) := by
  have a (f) : avgF zs (par f) = avgF zs f := by simp [avgF]
  have b (μ : Cp) (e : μ.sg = (-1) ^ fd m.2.2) := comm_of_par (f := ht s (mo ℓ m)) (μ := μ) (by simp [par_heat, e]) g
  --> b : ∀ (μ : Cp), μ.sg = (-1) ^ fd m.2.2 → (ht s) (mo ℓ m) * g = (scale μ.sgn) g * (ht s) (mo ℓ m)
  specialize a (par g * ht s (mo ℓ m)); rw [mo', mbar_eq.1]; obtain ⟨i, j, c⟩ := m; simp [par_heat] at a
  --> i j : ℕ;  c : Fin 4
  --> b : ∀ (μ : Cp), μ.sg = (-1) ^ fd (i, j, c).2.2 → (ht s) (mo ℓ (i, j, c)) * g = (scale μ.sgn) g * (ht s) (mo ℓ (i, j, c))
  --> a : (-1) ^ fd c * (avgF zs) (g * (heat (Kl s)) (mo ℓ (i, j, c))) = (avgF zs) (par g * (ht s) (mo ℓ (i, j, c)))
  --> ⊢ (avgF zs) (g * (ht s) (mo ℓ (i, j, c))) = feta (i, j, c).2.2 * (avgF zs) ((ht s) (feta (mbar (i, j, c)).2.2 • mo ℓ (i, j, c)) * g)
  cases c using four <;> simp [mbar]; /-> b : ∀ (μ : Cp), μ.sg = (-1) ^ fd (i, j, 0).2.2 → (ht s) (mo ℓ (i, j, 0)) * g = (scale μ.sgn) g * (ht s) (mo ℓ (i, j, 0));  a : (-1) ^ fd 0 * (avgF zs) (g * (heat (Kl s)) (mo ℓ (i, j, 0))) = (avgF zs) (par g * (ht s) (mo ℓ (i, j, 0)))  ⊢ (avgF zs) (g * (ht s) (mo ℓ (i, j, 0))) = (avgF zs) ((ht s) (mo ℓ (i, j, 0)) * g) -/ on_goal 1 => rw [b .a (by simp)]; /-> ⊢ (avgF zs) (g * (ht s) (mo ℓ (i, j, 0))) = (avgF zs) ((scale Cp.a.sgn) g * (ht s) (mo ℓ (i, j, 0))) -/ simp
  --> b : ∀ (μ : Cp), μ.sg = (-1) ^ fd (i, j, 1).2.2 → (ht s) (mo ℓ (i, j, 1)) * g = (scale μ.sgn) g * (ht s) (mo ℓ (i, j, 1))
  --> a : (-1) ^ fd 1 * (avgF zs) (g * (heat (Kl s)) (mo ℓ (i, j, 1))) = (avgF zs) (par g * (ht s) (mo ℓ (i, j, 1)))
  --> ⊢ (avgF zs) (g * (ht s) (mo ℓ (i, j, 1))) = -(avgF zs) ((ht s) (mo ℓ (i, j, 1)) * g)
  iterate 2 simp [b .c (by simp), ← a]
  --> b : ∀ (μ : Cp), μ.sg = (-1) ^ fd (i, j, 3).2.2 → (ht s) (mo ℓ (i, j, 3)) * g = (scale μ.sgn) g * (ht s) (mo ℓ (i, j, 3))
  --> a : (-1) ^ fd 3 * (avgF zs) (g * (heat (Kl s)) (mo ℓ (i, j, 3))) = (avgF zs) (par g * (ht s) (mo ℓ (i, j, 3)))
  --> ⊢ (avgF zs) (g * (ht s) (mo ℓ (i, j, 3))) = (avgF zs) ((ht s) (mo ℓ (i, j, 3)) * g)
  rw [b .a (by simp)]; /-> ⊢ (avgF zs) (g * (ht s) (mo ℓ (i, j, 3))) = (avgF zs) ((scale Cp.a.sgn) g * (ht s) (mo ℓ (i, j, 3))) -/ simp
@[simp] lemma conj_feta : ∀ c, conj (feta c) = feta c ∧ feta c * feta c = 1 := by simp [all4]

def Dual (n zs w) (O : 𝒜 →ₗ[ℂ] 𝒜) := ∀ ⦃m⦄, deg m ≤ n → ∀ g, avgF zs ((𝐡 w) (mo' ℓ m) * g) = ⟪mo ℓ m, O g⟫
lemma dual_one : Dual n 5 1 (ht 1) := fun m _ g => by simpa [avgF, zProb.eq, z_eq] using (rep_gauss 1 g).eq m
def Large (n N) := 256 ≤ N ∧ Dual n 6 2 (outOp 3 N (zDil 3)) ∧ ∀ m ∈ mos (2 * n), ∀ g, avgF 6 (dil √2 ((𝐡 2) (mo' ℓ m)) * g) = ⟪mo ℓ m, outOp 4 N (zDil 4) g⟫
lemma ex_large (n) : ∃ N, Large n N := by
  have a (γ m) := (Filter.tendsto_add_atTop_nat 1).eventually ((gauss_ht zKa γ (-zLam) m).and (gauss_ht 0 γ (-zLam) m))
  --> a : ∀ (γ : ℂ) (m : Mo), ∀ᶠ (x : ℕ) in Filter.atTop, (∀ (g : 𝒜), (gauss (Kl ↑zKa)) ((dil γ) ((ht (-↑zLam)) (mo' ℓ m)) * g) = ⟪mo ℓ m, (gex (x + 1) (γ ^ 2 * ↑zKa + -↑zLam)) ((dil γ) ((dil ↑zKa) ((ht ↑zKa) g)))⟫) ∧ ∀ (g : 𝒜), (gauss (Kl 0)) ((dil γ) ((ht (-↑zLam)) (mo' ℓ m)) * g) = ⟪mo ℓ m, (gex (x + 1) (γ ^ 2 * 0 + -↑zLam)) ((dil γ) ((dil 0) ((ht 0) g)))⟫
  obtain ⟨N, l, h⟩ := ((Filter.eventually_ge_atTop 256).and ((mos (2 * n)).eventually_all.2 fun m _ => (a 1 m).and (a √2 m))).exists
  --> N : ℕ;  l : 256 ≤ N
  have s : (√2 : ℂ) ^ 2 = 2 := by norm_cast; /-> ⊢ √2 ^ 2 = 2 -/ simp
  simp only [scale_one] at h; refine ⟨N, l, fun m _ g => have := h m (by simp; omega); ?_, fun m e g => have := h m e; ?_⟩
  --> m : Mo;  x✝ : deg m ≤ n;  g : 𝒜
  --> ⊢ (avgF 6) ((ht ↑(zVar 2)) (mo' ℓ m) * g) = ⟪mo ℓ m, (outOp 3 N ↑(zDil 3)) g⟫
  all_goals simp [avgF, outOp, mdl_exP, zVar.eq, zProb.eq, zExp.eq, zDil.eq, this, dil_dil.1, s, sub_eq_add_neg]

lemma Dual.eq (h : Dual n zs w O) (Z : Mat B) : ap (outOp zs 0 0) (ap (𝐡 w) (ket0 B n) * emb n Z) = col n (ap O Z) ∧
    ap (outOp zs 0 0) (emb n Z * ap (𝐡 w) (bra0 B n)) = row n (ap O Z) := by
  have d (m : Ms n) := mem_mos.1 m.2; unfold Dual at h; constructor <;> apply ix_ext <;> simp [Matrix.mul_apply, ket0, bra0, col, row, apply_ite (ht _), apply_ite (outOp _ _ _)]
  --> h : ∀ ⦃m : Mo⦄, deg m ≤ n → ∀ (g : 𝒜), (avgF zs) ((ht ↑(zVar w)) (mo' ℓ m) * g) = ⟪mo ℓ m, O g⟫
  --> d : ∀ (m : Ms n), deg ↑m ≤ n
  --> ⊢ ∀ (a : B.V) (m : Ms n) (b : B.V) (m' : Ms n), (if m' = 0 then (outOp zs 0 0) ((ht ↑(zVar w)) (mo' ℓ ↑m) * Z a b) else 0) = if m' = 0 then ⟪mo ℓ ↑m, O (Z a b)⟫ • 1 else 0
  · simp [avg_eq, h, d]
  --> h : ∀ ⦃m : Mo⦄, deg m ≤ n → ∀ (g : 𝒜), (avgF zs) ((ht ↑(zVar w)) (mo' ℓ m) * g) = ⟪mo ℓ m, O g⟫
  --> d : ∀ (m : Ms n), deg ↑m ≤ n
  --> ⊢ ∀ (a : B.V) (m : Ms n) (b : B.V) (m' : Ms n), (if m = 0 then (outOp zs 0 0) (Z a b * (ht ↑(zVar w)) (mo ℓ ↑m')) else 0) = if m = 0 then ⟪mo' ℓ ↑m', O (Z a b)⟫ • 1 else 0
  simp only [avg_eq, avg_comm, h, d, mbar_eq]; /-> ⊢ ∀ (a : B.V) (m : Ms n) (b : B.V) (m' : Ms n), (if m = 0 then (feta (↑m').2.2 * ⟪mo ℓ (mbar ↑m'), O (Z a b)⟫) • 1 else 0) = … -/ simp [mo', mul_comm]
def twoL (n) : Mat B →ₗ[ℂ] Mat (B.ext n) := ap (outOp 6 0 0) ∘ₗ .mulLeftRight ℂ (ap (𝐡 2) (ket0 B n), ap (𝐡 2) (bra0 B n)) ∘ₗ emb n
lemma Large.two (h : Large n N) (Z : Mat B) (a u b v) : ct (twoL n Z (ix a u) (ix b v)) =
    feta v.1.2.2 * ∑ m ∈ mos (deg u + deg v), krn u (mbar v) m * ⟪mo ℓ m, outOp 4 N (zDil 4) (Z a b)⟫ := by
  simp [twoL, Matrix.mul_apply, ket0, bra0, apply_ite (ht _), avg_eq, avg_comm]; replace h := h.2.2; simp [zVar.eq, -Prod.forall] at h ⊢
  --> h : ∀ (m : Mo), deg m ≤ 2 * n → ∀ (g : 𝒜), (avgF 6) ((dil ↑√2) ((ht (-↑zLam)) (mo' ℓ m)) * g) = ⟪mo ℓ m, (outOp 4 N ↑(zDil 4)) g⟫
  --> ⊢ feta (↑v).2.2 * (avgF 6) ((ht (-↑zLam)) (mo' ℓ (mbar ↑v)) * ((ht (-↑zLam)) (mo' ℓ ↑u) * Z a b)) = …
  rw [← mul_assoc, ht_mul le_rfl]; simp [sum_mul]; congr! 3 with m e; apply h; have := And.intro u.2 v.2; simp only [mem_mos] at this e; /-> m : Mo;  this : deg ↑u ≤ n ∧ deg ↑v ≤ n;  e : deg m ≤ deg ↑u + deg ↑v  ⊢ deg m ≤ 2 * n -/ omega
lemma ht_inv {R} [Ring R] [Algebra ℂ R] [Ent R] (X : R) : ap (ht 1) (ap (𝐡 1) X) = X := by rw [ap_ap]; /-> ⊢ (ap (ht 1 ∘ₗ ht ↑(zVar 1))) X = X -/ exact ap_eq (sp_univ _) (by simp [heat_heat, z_eq])
lemma part_lmap (X : JM B) : (X.lmap (col n)).part p = col n (X.part p) ∧ (X.lmap (row n)).part p = row n (X.part p) ∧ (X.lmap (twoL n)).part p = twoL n (X.part p) := by
  have H {F : Mat B →ₗ[ℂ] Mat (B.ext n)} (h : ∀ k X, D k (F X) = F (D k X)) : (X.lmap F).part p = F (X.part p) := by unfold Jet.part; /-> ⊢ (match p with | 0 => ((Jet.lmap F) X).o | 1 => ((Jet.lmap F) X).a | 2 => ((Jet.lmap F) X).b | 3 => ((Jet.lmap F) X).vec Cp.c | 4 => ((Jet.lmap F) X).vec Cp.d | n_1.succ.succ.succ.succ.succ => (D 0) ((D 3) ((Jet.lmap F) X).c)) = F (match p with | 0 => X.o | 1 => X.a | 2 => X.b | 3 => Jet.vec X Cp.c | 4 => Jet.vec X Cp.d | n.succ.succ.succ.succ.succ => (D 0) ((D 3) X.c)) -/ split <;> simp [vec_lmap h, h]
  have a (Z : Mat (B.ext n)) [c : Cov (jc Z)] : pm Z = Z ∧ ∀ k, D k Z = 0 := ⟨c.1.1, c.2⟩
  and_intros <;> refine H fun k Z => ?_ <;> rw [← ht_inv Z] <;> generalize ap (𝐡 1) Z = Z <;> simp [twoL, D_ap, ← (dual_one.eq _).1, ← (dual_one.eq _).2, pm_ap, a, D_emb]

namespace Sys
variable {E : Sys} {X K : JM E.B}
lemma dual (h : Dual E.n zs w O) : (ap O X).lmap (col E.n) = ap (outOp zs 0 0) (ap (𝐡 w) (E.ket ℓ) * E.up X) ∧
    (ap O X).lmap (row E.n) = ap (outOp zs 0 0) (E.up X * ap (𝐡 w) (E.bra ℓ)) := by simp [Jet.ext_iff, ket, bra, up, put_self, bra_mem, h.eq]
lemma col_eq : X.lmap (col E.n) = ap (outOp 5 0 0) (ap (𝐡 1) (E.ket ℓ) * E.up (ap (𝐡 1) X)) ∧
    X.lmap (row E.n) = ap (outOp 5 0 0) (E.up (ap (𝐡 1) X) * ap (𝐡 1) (E.bra ℓ)) := by simpa only [ht_inv] using dual (X := ap (𝐡 1) X) dual_one
lemma col_up [Num K] : X.lmap (col E.n) * E.up K = (X * K).lmap (col E.n) ∧ E.up K * X.lmap (row E.n) = (K * X).lmap (row E.n) := by
  constructor; simp only [col_eq, ap_mul_num, ← up_mul, ← mul_assoc]; /-> ⊢ E.up K * (Jet.lmap (row E.n)) X = (Jet.lmap (row E.n)) (K * X) -/ simp only [col_eq, ap_num_mul, ← up_mul, mul_assoc]
lemma up_eq [Num K] : E.up K = K.lmap (col E.n) ∧ E.up K = K.lmap (row E.n) := by
  have : (1 : JM E.B).lmap (col E.n) = E.up 1 ∧ (1 : JM E.B).lmap (row E.n) = E.up 1 := by
    simp [Jet.ext_iff, up]; constructor <;> refine ix_ext fun a _ b _ => ?_ <;> by_cases e : a = b <;> simp [col, row, e, ← inner_conj_symm _ (1 : 𝒜), -inner_conj_symm]; /-> a : E.B.V;  x✝¹ : Ms E.n;  b : E.B.V;  x✝ : Ms E.n;  e : a = b  ⊢ (if x✝ = 0 then if x✝¹ = 0 then 1 else 0 else 0) = if x✝¹ = 0 then if x✝ = 0 then 1 else 0 else 0 -/ grind only
  simpa only [this, up_mul, one_mul, mul_one] using col_up (X := 1) (K := K)
lemma L_heat : E.L' * ap O (E.ket ℓ) = E.up (ap O E.T0 * E.C0) ∧ ap O (E.bra ℓ) * E.L = E.up (E.C0 * ap O E.T0) := by
  rw [← ap_num_mul, ← ap_mul_num (Y := E.L)]; /-> ⊢ (ap O) (E.L' * E.ket ℓ) = E.up ((ap O) E.T0 * E.C0) ∧ (ap O) (E.bra ℓ * E.L) = E.up (E.C0 * (ap O) E.T0) -/ simp [T, C, put_self E.mem, up_mul, ap_up, ap_mul_num, ap_num_mul]
abbrev mid (E : Sys) := js (src ℓ) * (ap (𝐡 2) E.T0 * E.C0 * ap (𝐡 2) E.T0)
lemma M_heat : E.M = ap (outOp 6 0 0) (ap (𝐡 2) (E.ket ℓ) * E.up E.mid * ap (𝐡 2) (E.bra ℓ)) := by
  let F := (ren fun _ => ℓ).toLinearMap ∘ₗ heat (Kx 0 0)
  have a {X Y : JM E.V} {d} (h : X ∈ sp {i | i ≠ .site 0 d}) : ap F (X * put (.site 0 d) Y) = ap F X * ap (𝐡 2) (put ℓ Y) := by
    rw [← put_put (i := ℓ) (j := .site 0 d), put_def (i := ℓ), ap_ap]; refine ap_mul h (put_mem (Set.mem_singleton _)) fun f a g b => ?_
    --> f : 𝒜;  a : f ∈ Sup {i | i ≠ Leg.site 0 d};  g : 𝒜;  b : g ∈ Sup {Leg.site 0 d}
    --> ⊢ F (f * g) = F f * (ht ↑(zVar 2) ∘ₗ (ren fun x => ℓ).toLinearMap) g
    simp +contextual [F, heat_mul a b, Kx]; rw [heat_ren b]; /-> ⊢ ∀ i ∈ {Leg.site 0 d}, ∀ j ∈ {Leg.site 0 d}, (Kl ↑(zVar 2)).k ℓ ℓ = (Ker.real (fun i j => if i.at = 0 ∧ j.at = 0 then -if i = j then j.noise else 0 else 0) ⋯).k i j -/ simp [Kl, z_eq]
  have b (i) : E.T i = put i (E.up E.T0) := by simp only [T, put_def, ap_up]
  have c (X) : E.up (js (src ℓ) * X) = js (src ℓ) * E.up X := by
    have this (f) (Z : Mat E.B) : emb E.n (sc f * Z) = sc f * emb E.n Z := ix_ext (by simp [sc_eq])
    apply Jet.ext <;> simp [up, this]
  trans ap (outOp 6 0 0) (ap F (js (src (.phi 0)) * E.corner 0 0))
  --> ⊢ E.M = (ap (outOp 6 0 0)) ((ap F) (js (src (Leg.phi 0)) * E.corner 0 0))
  · rw [M, ab_def, ap_ap]; refine ap_congr (S := loc 0) (mul_mem (src_mem (by simp)) corner_mem) fun f h => ?_
    --> f : 𝒜;  h : f ∈ Sup (loc 0)  ⊢ (siteOp 0) f = (outOp 6 0 0 ∘ₗ F) f
    have this (c : ℝ) : gauss (Kx 0 c) f = gauss (Kl c) (F f) := .symm <| (gauss_ren (L := .real fun _ _ => c) (Sup.univ _) (by simp [Kl])).trans <|
      gauss_heat.trans (gauss_congr h (by simp +contextual [Kx, sub_eq_add_neg]))
    norm_num [siteOp_loc h, this, avg_eq, avgF, z_eq, zProb.eq]
  --> ⊢ (ap (outOp 6 0 0)) ((ap F) (js (src (Leg.phi 0)) * E.corner 0 0)) = …
  rw [mid, c, (src_comm ..).left_comm, ← put_self E.mem]; simp only [← up_mul, ← ap_up, ← T.eq_1, corner, ← mul_assoc, b, ket, bra, C]
  rw [a, a, ap_mul_num (Y := E.up _), a, a, show ap F (js (src (.phi 0)) : JM E.V) = js (src ℓ) by apply Jet.ext <;> simp only [ap_jet, Jet.map_eq, ap_sc] <;> simp [F, src, Kx]]
  --> ⊢ js (src (Leg.phi 0)) ∈ sp {i | i ≠ Leg.site 0 (0 + 3)}
  all_goals (repeat' apply mul_mem) <;> first | exact Num.mem | exact src_mem nofun | exact put_mem (by simp)
lemma M_two : E.M = E.mid.lmap (twoL E.n) := by rw [M_heat]; generalize E.mid = X; /-> X : JM E.B  ⊢ (ap (outOp 6 0 0)) ((ap (ht ↑(zVar 2))) (E.ket ℓ) * E.up X * (ap (ht ↑(zVar 2))) (E.bra ℓ)) = (Jet.lmap (twoL E.n)) X -/ simp [Jet.ext_iff, ket, bra, up, put_self, bra_mem, twoL]
lemma M_L (h : Dual E.n 6 2 O) : E.M * E.L = (ap O (E.mid * (E.C0 * ap (𝐡 2) E.T0))).lmap (col E.n) ∧ E.L' * E.M = (ap O (ap (𝐡 2) E.T0 * E.C0 * E.mid)).lmap (row E.n) := by
  rw [M_heat, ← ap_mul_num, ← ap_num_mul (X := E.L'), mul_assoc, ← mul_assoc E.L', ← mul_assoc E.L']; /-> ⊢ (ap (outOp 6 0 0)) ((ap (ht ↑(zVar 2))) (E.ket ℓ) * E.up E.mid * ((ap (ht ↑(zVar 2))) (E.bra ℓ) * E.L)) = … ∧ (ap (outOp 6 0 0)) (E.L' * (ap (ht ↑(zVar 2))) (E.ket ℓ) * E.up E.mid * (ap (ht ↑(zVar 2))) (E.bra ℓ)) = … -/ simp only [L_heat, mul_assoc _ (E.up _) (E.up _), up_mul, dual h, and_self]
abbrev sq0 (E : Sys) := ap (outOp 5 0 0) (ap (𝐡 1) E.T0 * E.C0 * (E.C0 * ap (𝐡 1) E.T0))
instance : Num E.sq0 := ⟨ap_mem (sp_univ _) (by mem [avg_eq])⟩
lemma L_L : E.L' * E.L = E.up E.sq0 := by rw [L, col_eq.1, ← ap_num_mul, ← mul_assoc, L_heat.1, up_mul, ap_up, ap_num_mul (X := E.C0)]
lemma val_eq : val0 (E.C * (E.L' * E.M * E.L) - E.L' * E.L * (E.L' * E.L)) =
    val0 (E.C0 * ap (outOp 6 0 0) (ap (𝐡 2) E.T0 * E.C0 * (E.mid * (E.C0 * ap (𝐡 2) E.T0))) - E.sq0 * E.sq0) := by
  have this (X) : val0 (E.up X) = val0 X := congr(ct $(str_up).c)
  rw [L_L, M_heat, ← ap_num_mul, ← ap_mul_num, ← this]; simp only [mul_assoc, L_heat]; rw [← mul_assoc E.L']; /-> ⊢ val0 (E.C * (ap (outOp 6 0 0)) (E.L' * (ap (ht ↑(zVar 2))) (E.ket ℓ) * (E.up E.mid * E.up (E.C0 * (ap (ht ↑(zVar 2))) E.T0))) - E.up E.sq0 * E.up E.sq0) = val0 (E.up (E.C0 * (ap (outOp 6 0 0)) ((ap (ht ↑(zVar 2))) E.T0 * (E.C0 * (js (src ℓ) * ((ap (ht ↑(zVar 2))) E.T0 * (E.C0 * ((ap (ht ↑(zVar 2))) E.T0 * (E.C0 * (ap (ht ↑(zVar 2))) E.T0))))))) - E.sq0 * E.sq0)) -/ simp only [L_heat, C, up_mul, ap_up, map_sub, mul_assoc]
lemma U_eq : E.U = (E.C0 * E.T0 * E.Ci0).lmap (col E.n) ∧ E.U' = (E.Ci0 * (E.T0 * E.C0)).lmap (row E.n) := by simp only [U, U', L, L', Ci, col_up, and_self]
lemma R0_eq : E.R0 = E.up (E.sq0 + (-1 : ℂ) • (E.C0 * E.C0)) := by simp [R0, L_L, C, up_mul, sub_eq_add_neg]
lemma eL_eq (h : Dual E.n 6 2 O) : E.e * E.L = (ap O (E.mid * (E.C0 * ap (𝐡 2) E.T0)) + (-1 : ℂ) • (E.C0 * E.T0 * E.Ci0 * E.sq0)).lmap (col E.n) ∧
    E.L' * E.e = (ap O (ap (𝐡 2) E.T0 * E.C0 * E.mid) + (-1 : ℂ) • (E.sq0 * (E.Ci0 * (E.T0 * E.C0)))).lmap (row E.n) := by
  rw [e, sub_mul, mul_sub, U, mul_assoc _ E.L', L_L, mul_assoc E.L _ E.L', ← mul_assoc E.L', L_L]; simp only [M_L h]; /-> ⊢ (Jet.lmap (col E.n)) ((ap O) …) - E.L * E.Ci * E.up E.sq0 = (Jet.lmap (col E.n)) ((ap O) (E.mid * (E.C0 * (ap (ht ↑(zVar 2))) E.T0)) + -1 • (E.C0 * E.T0 * E.Ci0 * E.sq0)) ∧ (Jet.lmap (row E.n)) ((ap O) …) - E.up E.sq0 * (E.Ci * E.L') = (Jet.lmap (row E.n)) ((ap O) ((ap (ht ↑(zVar 2))) E.T0 * E.C0 * E.mid) + …) -/ simp only [L, L', Ci, col_up, map_add, neg_one_smul, map_neg, sub_eq_add_neg, and_self]
lemma e_eq : let X := (E.C0 * E.T0 * E.Ci0).lmap (col E.n) * (E.T0 * E.C0).lmap (row E.n)
    E.e = E.mid.lmap (twoL E.n) + (-1 : ℂ) • X ∧ X = (E.C0 * E.T0).lmap (col E.n) * (E.Ci0 * (E.T0 * E.C0)).lmap (row E.n) := by
  rw [← U_eq.1, ← U_eq.2, ← M_two]; /-> ⊢ let X := E.U * (Jet.lmap (row E.n)) (E.T0 * E.C0); E.e = E.M + -1 • X ∧ X = (Jet.lmap (col E.n)) (E.C0 * E.T0) * E.U' -/ simp [e, U, U', L, L', mul_assoc, sub_eq_add_neg]
end Sys

end
end RW
end
section -- T.Form
skip_all "AddGroupSeminormClass.map_neg_eq_map AddLECancellable.add_tsub_cancel_left AddLECancellable.add_tsub_cancel_right AdicCompletion.val_zero AffineBasis.linear_combination_coord_eq_self AffineBasis.sum_coord_apply_eq_one Algebra.Extension.H1Cotangent.val_zero ArchimedeanClass.FiniteElement.val_zero BooleanRing.mul_add_mul CStarModule.inner_sub_right CompTriple.comp_eq Complex.im_ofNat Complex.norm_ofNat Complex.ofReal_ofNat Complex.re_ofNat Even.all Even.neg_pow Fin.exists_succAbove_eq_iff Fin.exists_succ_eq FiniteMultiplicity.neg_iff FiniteMultiplicity.not_of_isUnit_left Finset.diag_me … (5716 more characters)


/-! Bounds on letters in terms of weighted atoms. The orientation `o` reverses the order of everything. -/
namespace RW
noncomputable section
setup
open scoped Matrix
variable {W : Sp} {A A' K N : NM W} {u x z : W → ℂ} {X : Mat W} {o : Bool} {c d : ℝ} {g : Leg → ℕ → ℝ} {S : Set Leg}

def sqn (x : W → ℂ) := ∑ i, ‖x i‖ ^ 2
lemma sqn_nonneg : 0 ≤ sqn x := by unfold sqn; /-> ⊢ 0 ≤ ∑ i, ‖x i‖ ^ 2 -/ positivity
def frm (A : NM W) := ∑ k, r1 (A k)
@[simp] lemma pair_frm : pair (frm A) (r1 x) = sqn (A *ᵥ x) := by simp only [frm, sum_pair, pair_r1]; /-> ⊢ ∑ x_1, ‖∑ i, A x_1 i * x i‖ ^ 2 = sqn (A *ᵥ x) -/ rfl
@[simp] lemma bil_cm : bil u (cm N) x = (u ⬝ᵥ N *ᵥ x) • 1 := by simp [bil, smul_smul, ← sum_smul, dotProduct, Matrix.mulVec, mul_comm]
lemma bil_tr : bil u Xᵀ x = bil x X u := by simp only [bil, smul_sum]; rw [sum_comm]; /-> ⊢ ∑ y, ∑ x_1, u x_1 • x y • Xᵀ x_1 y = ∑ x_1, ∑ x_2, x x_1 • u x_2 • X x_1 x_2 -/ simp [smul_comm (u _)]
lemma bil_mul : bil u (cm K * X * cm N) x = bil (u ᵥ* K) X (N *ᵥ x) := by
  have this (X : Mat W) (u x N) : bil u (X * cm N) x = bil u X (N *ᵥ x) := by
    unfold bil; congr! 2; simp [Matrix.mul_apply, Matrix.mulVec, dotProduct, smul_sum, sum_smul, smul_smul, mul_comm]; /-> x✝ : W.V;  a✝ : x✝ ∈ univ  ⊢ ∑ x_1, ∑ x_2, (x x_1 * N x_2 x_1) • X x✝ x_2 = ∑ x_1, ∑ i, (x i * N x_1 i) • X x✝ x_1 -/ exact sum_comm
  rw [this, ← bil_tr, ← bil_tr (X := X), ← Matrix.mulVec_transpose, ← this]; congr 1; ext; /-> i✝ j✝ : W.V  ⊢ (cm K * X)ᵀ i✝ j✝ = (Xᵀ * cm Kᵀ) i✝ j✝ -/ simp [Matrix.mul_apply]

@[simp] def tsp {R} (o : Bool) (X : Matrix W W R) := bif o then Xᵀ else X
@[simp] def Ori {α β : Type} (o : Bool) (P : α → α → β) (s t) := bif o then P t s else P s t
@[simps] def sd (o : Bool) (A : NM W) : St W := { left := !o, F := frm A, psd := .sum fun _ _ => .r1 _ }
lemma sd_rt : (sd true A).Rt := ⟨rfl, rfl⟩
lemma tsp_cm : tsp o (cm N) = cm (tsp o N) := by cases o <;> ext <;> simp

def Chan (A A' N : NM W) (c : ℝ) := ∀ x, sqn (A *ᵥ N *ᵥ x) ≤ c ^ 2 * sqn (A' *ᵥ x)
def Snk (A A' N : NM W) (c : ℝ) := ∀ x z, ‖x ⬝ᵥ N *ᵥ z‖ ^ 2 ≤ c ^ 2 * (sqn (A *ᵥ x) * sqn (A' *ᵥ z))
def Fro (γ : W → ℤ) (A A' N : NM W) (c : ℝ) := ∀ ν, ∑ k with γ k = ν, ∑ l, ‖(A *ᵥ N *ᵥ A' l) k‖ ^ 2 ≤ c ^ 2

lemma Bd.op (hc : 0 ≤ c) (m : X ∈ sp S) (h : ∀ x, ∑ k, ‖bil (A k) (tsp o (ap (dg (wt g)) X)) x‖ ^ 2 ≤ c ^ 2 * sqn (A' *ᵥ x)) :
    Ori o (Bd g S) (sd o A) (sd o A') X c := by
  have : Le (gram (tsp o (ap (dg (wt g)) X))ᵀ (frm A)) (c ^ 2) (frm A') := fun x => by
    --> x : W.V → ℂ
    --> ⊢ pair (gram (tsp o ((ap (dg (wt g))) X))ᵀ (frm A)) (r1 x) ≤ c ^ 2 * pair (frm A') (r1 x)
    rw [← pair_gram_tr, pair_frm, frm]; /-> ⊢ pair (∑ k, r1 (A k)) (gram (tsp o ((ap (dg (wt g))) X)) (r1 x)) ≤ c ^ 2 * sqn (A' *ᵥ x) -/ simpa only [sum_pair, pair_gram_r1] using h x
  cases o; /-> h : ∀ (x : W.V → ℂ), ∑ k, ‖bil (A k) (tsp false ((ap (dg (wt g))) X)) x‖ ^ 2 ≤ c ^ 2 * sqn (A' *ᵥ x);  this : Le (gram (tsp false ((ap (dg (wt g))) X))ᵀ (frm A)) (c ^ 2) (frm A')  ⊢ Ori false (Bd g S) (sd false A) (sd false A') X c -/ exacts [LL rfl rfl hc m this, RR sd_rt sd_rt hc m this]
lemma Chan.bd (hc : 0 ≤ c) (h : Chan A A' (tsp o N) c) : Ori o (Bd g ∅) (sd o A) (sd o A') (cm N) c :=
  Bd.op hc Num.mem (by simpa [-tsp, tsp_cm] using! h)
lemma Fro.bd (hc : 0 ≤ c) (h : Fro 0 A A' (tsp o N) c) : Ori o (Bd g ∅) (sd o A) (sd (!o) A') (cm N) c := by
  have : pair (frm A) (gram (tsp o (cm N)) (frm A')) ≤ c ^ 2 := by rw [tsp_cm]; /-> ⊢ pair (frm A) (gram (cm (tsp o N)) (frm A')) ≤ c ^ 2 -/ simpa [frm, pair_gram_r1, -Matrix.mulVec_mulVec] using! sum_comm.trans_le (h 0)
  cases o <;> refine Bd.LR rfl sd_rt hc Num.mem ?_ <;> rw [wt_num]; exact this; /-> h : Fro 0 A A' (tsp true N) c;  this : pair (frm A) (gram (tsp true (cm N)) (frm A')) ≤ c ^ 2  ⊢ pair (sd (!true) A').F (gram (cm N) (sd true A).F) ≤ c ^ 2 -/ rwa [pair_gram_tr, pair_comm]

open ComplexOrder in
lemma Snk.sink (hc : 0 ≤ c) (h : Snk A A' N c) : Sink (sd true A) (sd false A') (cm N) c := by
  have H : (Matrix.fromBlocks ((c : ℂ) • (frm A)ᵀ) N Nᴴ ((c : ℂ) • frm A')).IsHermitian := by ext (i | i) (j | j) <;> simp [frm, r1, Matrix.sum_apply, mul_comm]
  obtain ⟨n, u, e⟩ := psd_of_posSemidef <| .of_dotProduct_mulVec_nonneg H fun x => ⟨by
    --> x : W.V ⊕ W.V → ℂ
    --> ⊢ Complex.re 0 ≤ (star x ⬝ᵥ Matrix.fromBlocks (↑c • (frm A)ᵀ) N Nᴴ (↑c • frm A') *ᵥ x).re
    have a := neg_le_of_abs_le <| (Complex.abs_re_le_norm _).trans <| le_of_sq_le_sq (b := c / 2 * (sqn (A *ᵥ star (x ∘ .inl)) + sqn (A' *ᵥ x ∘ .inr)))
      ((h (star (x ∘ .inl)) (x ∘ .inr)).trans (by rw [mul_pow]; grw [← four_mul_le_sq_add]; linarith only)) pos
    --> a : -(c / 2 * (sqn (A *ᵥ star (x ∘ Sum.inl)) + sqn (A' *ᵥ x ∘ Sum.inr))) ≤ (star (x ∘ Sum.inl) ⬝ᵥ N *ᵥ x ∘ Sum.inr).re
    have b : (star (x ∘ .inr) ⬝ᵥ Nᴴ *ᵥ x ∘ .inl).re = (star (x ∘ .inl) ⬝ᵥ N *ᵥ x ∘ .inr).re := by
      rw [Matrix.star_dotProduct]; /-> ⊢ (star (star (Nᴴ *ᵥ x ∘ Sum.inl) ⬝ᵥ x ∘ Sum.inr)).re = (star (x ∘ Sum.inl) ⬝ᵥ N *ᵥ x ∘ Sum.inr).re -/ simp [Matrix.star_mulVec, Matrix.dotProduct_mulVec]
    have e (G : NM W) (x) : (star x ⬝ᵥ G *ᵥ x).re = pair G (r1 x) ∧ pair Gᵀ (r1 x) = pair G (r1 (star x)) := by
      only; unfold pair; constructor <;> apply congrArg; swap; rw [sum_comm]; /-> ⊢ ∑ y, ∑ x_1, Gᵀ x_1 y * r1 x x_1 y = ∑ i, ∑ j, G i j * r1 (star x) i j -/ all_goals simp [r1, dotProduct, Matrix.mulVec, mul_sum]; ac_rfl
    rw [Matrix.fromBlocks_mulVec, ← Sum.elim_comp_inl_inr (star x), sumElim_dotProduct_sumElim]
    --> ⊢ Complex.re 0 ≤ (star x ∘ Sum.inl ⬝ᵥ ((↑c • (frm A)ᵀ) *ᵥ x ∘ Sum.inl + N *ᵥ x ∘ Sum.inr) + star x ∘ Sum.inr ⬝ᵥ (Nᴴ *ᵥ x ∘ Sum.inl + (↑c • frm A') *ᵥ x ∘ Sum.inr)).re
    change 0 ≤ (star (x ∘ .inl) ⬝ᵥ _ + star (x ∘ .inr) ⬝ᵥ _).re
    --> ⊢ 0 ≤ (star (x ∘ Sum.inl) ⬝ᵥ … + star (x ∘ Sum.inr) ⬝ᵥ …).re
    simp [Matrix.smul_mulVec, e, b]; linarith only [a], (H.im_star_dotProduct_mulVec_self x).symm⟩
  --> n : ℕ;  u : Fin n → W.V ⊕ W.V → ℂ
  --> e : Matrix.fromBlocks (↑c • (frm A)ᵀ) N Nᴴ (↑c • frm A') = ∑ t, r1 (u t)
  replace e (i j) := congr($e i j); simp [Matrix.sum_apply, r1] at e
  --> e : (∀ (a : W.V), (∀ (a_1 : W.V), ↑c * frm A a_1 a = ∑ c, (starRingEnd ℂ) (u c (Sum.inl a)) * u c (Sum.inl a_1)) ∧ ∀ (b : W.V), N a b = ∑ c, (starRingEnd ℂ) (u c (Sum.inl a)) * u c (Sum.inr b)) ∧ ∀ (b : W.V), (∀ (a : W.V), (starRingEnd ℂ) (N a b) = ∑ c, (starRingEnd ℂ) (u c (Sum.inr b)) * u c (Sum.inl a)) ∧ ∀ (b_1 : W.V), ↑c * frm A' b b_1 = ∑ c, (starRingEnd ℂ) (u c (Sum.inr b)) * u c (Sum.inr b_1)
  refine ⟨hc, n, fun t i => conj (u t (.inl i)), fun t i => u t (.inr i), congrArg _ ?_, fun _ => ?_, fun _ => ?_⟩
  --> ⊢ N = ∑ t, Matrix.vecMulVec ((fun t i => (starRingEnd ℂ) (u t (Sum.inl i))) t) ((fun t i => u t (Sum.inr i)) t)
  all_goals (try refine (congrArg (pair · _) ?_).trans_le (smul_pair c).le); ext i j; simp [Matrix.sum_apply, Matrix.vecMulVec, r1, e, mul_comm]
lemma Snk.tr (h : Snk A A' Nᵀ c) : Snk A' A N c := fun x z => by
  --> ⊢ ‖x ⬝ᵥ N *ᵥ z‖ ^ 2 ≤ c ^ 2 * (sqn (A' *ᵥ x) * sqn (A *ᵥ z))
  simpa [Matrix.dotProduct_mulVec x, Matrix.mulVec_transpose, dotProduct_comm z, mul_comm] using h z x

section
variable (γ : W → ℤ) {ν δ : ℤ}
def Hom (δ) (N : NM W) := ∀ i j, N i j = 0 ∨ γ i = γ j + δ
def prj (ν) (x : W → ℂ) (i) := if γ i = ν then x i else 0
variable {γ}
lemma Hom.prj (h : Hom γ δ N) : N *ᵥ prj γ ν x = prj γ (ν + δ) (N *ᵥ x) := by
  ext i; simp only [RW.prj, Matrix.mulVec, dotProduct, ite_sum_zero]; congr! 1 with j; /-> i j : W.V;  a✝ : j ∈ univ  ⊢ (N i j * if γ j = ν then x j else 0) = if γ i = ν + δ then N i j * x j else 0 -/ obtain h | h := h i j <;> simp [h]
lemma Snk.conv {ι} [Fintype ι] {z : ι → _} {a b} (h : Snk A A' K c) (hA : Hom γ a A) (hA' : Hom γ b A') (hK : Hom γ δ K) (e : ∀ i, ∃ ν, prj γ ν (z i) = z i)
    (l : ∀ ν, ∑ k with γ k = ν, ∑ i, ‖(A' *ᵥ z i) k‖ ^ 2 ≤ d ^ 2) (x) : ∑ i, ‖x ⬝ᵥ K *ᵥ z i‖ ^ 2 ≤ (c * d) ^ 2 * sqn (A *ᵥ x) := by
  trans ∑ i, c ^ 2 * ∑ k, (∑ l with γ l = γ k - a - δ + b, ‖(A' *ᵥ z i) l‖ ^ 2) * ‖(A *ᵥ x) k‖ ^ 2
  --> ⊢ ∑ i, ‖x ⬝ᵥ K *ᵥ z i‖ ^ 2 ≤ ∑ i, c ^ 2 * ∑ k, (∑ l with γ l = γ k - a - δ + b, ‖(A' *ᵥ z i) l‖ ^ 2) * ‖(A *ᵥ x) k‖ ^ 2
  · refine sum_le_sum fun i _ => ?_; obtain ⟨ν, e⟩ := e i; rw [← e]
    --> i : ι;  x✝ : i ∈ univ;  ν : ℤ;  e : prj γ ν (z i) = z i
    --> ⊢ ‖x ⬝ᵥ K *ᵥ prj γ ν (z i)‖ ^ 2 ≤ c ^ 2 * ∑ k, (∑ l with γ l = γ k - a - δ + b, ‖(A' *ᵥ prj γ ν (z i)) l‖ ^ 2) * ‖(A *ᵥ x) k‖ ^ 2
    refine le_trans (le_of_eq ?_) ((h (prj γ (ν + δ) x) (prj γ ν (z i))).trans ?_)
    --> ⊢ ‖x ⬝ᵥ K *ᵥ prj γ ν (z i)‖ ^ 2 = ‖prj γ (ν + δ) x ⬝ᵥ K *ᵥ prj γ ν (z i)‖ ^ 2
    · simp +contextual [hK.prj, dotProduct, prj]
    --> ⊢ c ^ 2 * (sqn (A *ᵥ prj γ (ν + δ) x) * sqn (A' *ᵥ prj γ ν (z i))) ≤ …
    simp only [hA.prj, hA'.prj, sqn, sum_filter]; rw [sum_mul]; gcongr 2 with k
    --> k : W.V;  a✝ : k ∈ univ
    --> ⊢ ‖prj γ (ν + δ + a) (A *ᵥ x) k‖ ^ 2 * ∑ x, ‖prj γ (ν + b) (A' *ᵥ z i) x‖ ^ 2 ≤ (∑ a_1, if γ a_1 = γ k - a - δ + b then ‖prj γ (ν + b) (A' *ᵥ z i) a_1‖ ^ 2 else 0) * ‖(A *ᵥ x) k‖ ^ 2
    by_cases h : γ k = ν + δ + a <;> simp [prj, h]; simp +contextual [apply_ite norm, mul_comm]; /-> h : ¬γ k = ν + δ + a  ⊢ 0 ≤ (∑ a_1, if γ a_1 = γ k - a - δ + b then ‖if γ a_1 = ν + b then (A' *ᵥ z i) a_1 else 0‖ ^ 2 else 0) * ‖(A *ᵥ x) k‖ ^ 2 -/ positivity
  --> ⊢ ∑ i, c ^ 2 * ∑ k, (∑ l with γ l = γ k - a - δ + b, ‖(A' *ᵥ z i) l‖ ^ 2) * ‖(A *ᵥ x) k‖ ^ 2 ≤ (c * d) ^ 2 * sqn (A *ᵥ x)
  rw [← mul_sum, sum_comm]; simp only [← sum_mul, sum_comm (γ := ι)]; /-> ⊢ c ^ 2 * ∑ x_1, (∑ y with γ y = γ x_1 - a - δ + b, ∑ x, ‖(A' *ᵥ z x) y‖ ^ 2) * ‖(A *ᵥ x) x_1‖ ^ 2 ≤ (c * d) ^ 2 * sqn (A *ᵥ x) -/ grw [l, ← mul_sum, mul_pow, mul_assoc, sqn]
lemma Hom.col (h : Hom γ δ N) (a : Hom γ 0 A) (l) : RW.prj γ (γ l + δ) (N *ᵥ A l) = N *ᵥ A l := by
  rw [← h.prj]; congr; ext i; /-> i : W.V  ⊢ RW.prj γ (γ l) (A l) i = A l i -/ obtain h | h := a l i <;> simp [h, RW.prj]
end

/-- Weights, and sets of atoms that respect them and the vacuum. -/
class Gr (B : Sp) where
  ch : B → ℤ
  sg a : B.sg a = (-1) ^ ch a
  atom : Bool → ℕ → NM B
  blk o f k a : atom o f k a = 0 ∨ ch k = ch a ∧ (k = B.v ↔ a = B.v)
end

noncomputable section
setup
open scoped Matrix
attribute [-simp] univ_eq_attach Subtype.forall Matrix.mulVec_mulVec
variable {B : Sp} [Γ : Gr B] {n f f' f₀ : ℕ} {o : Bool} {c d : ℝ} {g : Leg → ℕ → ℝ} {i : Leg} {z : ℂ} {a b : B} {m : Ms n}
  {K N : NM (B.ext n)} {X : Mat (B.ext n)} {x : B.ext n → ℂ}
abbrev Sc := ℤ × Bool → Mo → ℂ
variable {ρ ρ' ρ₀ τ : Sc}
def bl (a : B) : ℤ × Bool := (Γ.ch a, a = B.v)
def vc {R} (f : B → Ms n → R) (i) := blk (fun a m _ _ => f a m) i i
omit Γ in
@[simp] lemma vc_ix {R} (f : _ → _ → R) : vc f (ix a m) = f a m := blk_ix _
def cv (k : ℤ) : B.ext n → ℤ := vc fun a m => Γ.ch a + k * mw m
def hat (B) [Γ : Gr B] (n) (o : Bool) (f : ℕ) (ρ : Sc) : NM (B.ext n) := blk fun k m a m' => if m = m' then ρ (bl k) m * Γ.atom o f k a else 0
def δ₀ : Sc := fun _ m => if m = 0 then 1 else 0
local notation "Â" => hat B n

@[simp] lemma hat_vec : (Â o f ρ *ᵥ x) (ix a m) = ρ (bl a) m * ∑ b, Γ.atom o f a b * x (ix b m) := by simp [hat, Matrix.mulVec, dotProduct, mul_sum, mul_assoc]
lemma atom_sum (τ : Sc) (m) (x : B → ℂ) : ∑ b, Γ.atom o f a b * (τ (bl b) m * x b) = τ (bl a) m * ∑ b, Γ.atom o f a b * x b := by
  rw [mul_sum]; congr! 1 with b; /-> b : B.V;  a✝ : b ∈ univ  ⊢ Gr.atom o f a b * (τ (bl b) m * x b) = τ (bl a) m * (Gr.atom o f a b * x b) -/ obtain h | h := Γ.blk o f a b <;> simp [bl, h, mul_left_comm]
lemma hat_hom : Hom (cv 1) 0 (Â o f ρ) := ix_cases fun a m => ix_cases fun b m' => by
  --> ⊢ Â o f ρ (ix a m) (ix b m') = 0 ∨ cv 1 (ix a m) = cv 1 (ix b m') + 0
  obtain h | h := Γ.blk o f a b <;> by_cases e : m = m' <;> simp [hat, cv, h, e]
lemma chan_diag (τ : Sc) (l : ∀ b m, ‖τ b m‖ ≤ 1) (e : ∀ a m b m', N (ix a m) (ix b m') = if a = b then if m = m' then τ (bl a) m else 0 else 0) :
    Chan (Â o f ρ) (Â o f ρ) N 1 := fun x => by
  --> ⊢ sqn (Â o f ρ *ᵥ N *ᵥ x) ≤ 1 ^ 2 * sqn (Â o f ρ *ᵥ x)
  simp only [sqn, sum_ix, hat_vec]; simp [Matrix.mulVec, dotProduct, e, atom_sum]; grw [l]; /-> ⊢ ∑ x_1, ∑ x_2, (‖ρ (bl x_1) ↑x_2‖ * (1 * ‖∑ b, Gr.atom o f x_1 b * x (ix b x_2)‖)) ^ 2 ≤ ∑ x_1, ∑ x_2, (‖ρ (bl x_1) ↑x_2‖ * ‖∑ b, Gr.atom o f x_1 b * x (ix b x_2)‖) ^ 2 -/ simp

def at0 (x : B → ℂ) : B.ext n → ℂ := vc fun a m => if m = 0 then x a else 0
lemma sqn_at0 (x) : sqn (Â o f δ₀ *ᵥ at0 x) = sqn (Γ.atom o f *ᵥ x) := by simp [sqn, at0, δ₀, apply_ite norm]; /-> ⊢ ∑ x_1, ‖∑ x_2, Gr.atom o f x_1 x_2 * x x_2‖ ^ 2 = ∑ i, ‖(Gr.atom o f *ᵥ x) i‖ ^ 2 -/ rfl
def I0 : NM (B.ext n) := .diagonal (at0 1)
omit Γ in
lemma cm_I0 : cm I0 = emb n (1 : Mat B) := ix_ext <| by simp [I0, at0, Matrix.diagonal_apply, Matrix.one_apply]; /-> ⊢ ∀ (a : B.V) (m : Ms n) (b : B.V) (m' : Ms n), (if a = b ∧ m = m' then if m = 0 then 1 else 0 else 0) = if m = 0 then if m' = 0 then if a = b then 1 else 0 else 0 else 0 -/ grind only
lemma Snk.down {o'} (h : Snk (Â o f δ₀) (Â o' f' δ₀) I0 c) : Snk (Γ.atom o f) (Γ.atom o' f') 1 c := fun x z => by
  --> ⊢ ‖x ⬝ᵥ 1 *ᵥ z‖ ^ 2 ≤ c ^ 2 * (sqn (Gr.atom o f *ᵥ x) * sqn (Gr.atom o' f' *ᵥ z))
  have := h (at0 x) (at0 z); simp only [sqn_at0] at this; /-> this : ‖at0 x ⬝ᵥ I0 *ᵥ at0 z‖ ^ 2 ≤ c ^ 2 * (sqn (Gr.atom o f *ᵥ x) * sqn (Gr.atom o' f' *ᵥ z)) -/ simpa [I0, dotProduct, Matrix.mulVec_diagonal, at0] using this
lemma Snk.lift {o'} (h : Snk (Γ.atom o f) (Γ.atom o' f') 1 c) (l : ∀ b m, 1 ≤ ‖ρ b m * ρ' b m‖) : Snk (Â o f ρ) (Â o' f' ρ') 1 c := fun x z => by
  --> ⊢ ‖x ⬝ᵥ 1 *ᵥ z‖ ^ 2 ≤ c ^ 2 * (sqn (Â o f ρ *ᵥ x) * sqn (Â o' f' ρ' *ᵥ z))
  have ne (b m) : ρ b m ≠ 0 := left_ne_zero_of_mul (norm_pos_iff.1 (one_pos.trans_le (l b m)))
  simp only [Matrix.one_mulVec, dotProduct, sqn, sum_ix, sum_comm (γ := B) (α := Ms n)]
  --> ⊢ ‖∑ y, ∑ x_1, x (ix x_1 y) * z (ix x_1 y)‖ ^ 2 ≤ c ^ 2 * ((∑ y, ∑ x_1, ‖(Â o f ρ *ᵥ x) (ix x_1 y)‖ ^ 2) * ∑ y, ∑ x, ‖(Â o' f' ρ' *ᵥ z) (ix x y)‖ ^ 2)
  grw [norm_sum_le, ← mul_assoc, mul_sum (a := c ^ 2)]
  --> ⊢ (∑ i, ‖∑ x_1, x (ix x_1 i) * z (ix x_1 i)‖) ^ 2 ≤ (∑ i, c ^ 2 * ∑ x_1, ‖(Â o f ρ *ᵥ x) (ix x_1 i)‖ ^ 2) * …
  refine sum_sq_le_sum_mul_sum_of_sq_le_mul _ (fun _ _ => pos) (fun _ _ => pos) fun m _ => le_trans ?_
    ((h (fun a => ρ (bl a) m * x (ix a m)) fun a => ρ⁻¹ (bl a) m * z (ix a m)).trans ?_)
  --> m : Ms n;  x✝ : m ∈ univ
  --> ⊢ ‖∑ x_1, x (ix x_1 m) * z (ix x_1 m)‖ ^ 2 ≤ ‖(fun a => ρ (bl a) ↑m * x (ix a m)) ⬝ᵥ 1 *ᵥ fun a => ρ⁻¹ (bl a) ↑m * z (ix a m)‖ ^ 2
  · simp [dotProduct, mul_mul_mul_comm _ (x _), ne]
  --> m : Ms n;  x✝ : m ∈ univ
  --> ⊢ c ^ 2 * (sqn (Gr.atom o f *ᵥ fun a => ρ (bl a) ↑m * x (ix a m)) * sqn (Gr.atom o' f' *ᵥ fun a => ρ⁻¹ (bl a) ↑m * z (ix a m))) ≤ (c ^ 2 * ∑ x_1, ‖(Â o f ρ *ᵥ x) (ix x_1 m)‖ ^ 2) * ∑ x, ‖(Â o' f' ρ' *ᵥ z) (ix x m)‖ ^ 2
  simp only [hat_vec, mul_assoc, sqn]; simp only [Matrix.mulVec, dotProduct, atom_sum, norm_mul]; gcongr
  --> x : B.V;  a✝ : x ∈ univ  ⊢ ‖ρ⁻¹ (bl x) ↑m‖ ≤ ‖ρ' (bl x) ↑m‖
  simpa [inv_le_iff_one_le_mul₀', ne] using l _ _

/-- `X` is a bra with weights below `ρ`. -/
def Leggy (ρ : Sc) (X : Mat (B.ext n)) := ∃ τ : Sc, (∀ b m, ‖τ b m‖ ≤ ‖ρ b m‖) ∧
  ∀ u x, ‖bil u X x‖ ^ 2 = ∑ m : Ms n, ‖∑ a, u (ix a 0) * (τ (bl a) m * x (ix a m))‖ ^ 2
def bk (B n) (o : Bool) (i) (z : ℂ) := put i (bif o then ket0 B n else bra0 B n) + (z - 1) • emb n (1 - B.P)
def lw (g : ℕ → ℝ) (z : ℂ) : Sc := fun b m => if m = 0 then if b.2 then 1 else z else g (deg m)
def Dom (g z) (ρ : Sc) := ∀ b m, ‖lw g z b m‖ ≤ ‖ρ b m‖
omit Γ in
lemma norm_mos (o : Bool) (x : Ms n → ℂ) : ‖∑ m, x m • bif o then mo' i m else mo i m‖ ^ 2 = ∑ m, ‖x m‖ ^ 2 := by
  rw [norm_sq]; /-> ⊢ ⟪∑ m, x m • bif o then mo' i ↑m else mo i ↑m, ∑ m, x m • bif o then mo' i ↑m else mo i ↑m⟫.re = ∑ m, ‖x m‖ ^ 2 -/ cases o <;> simp [Complex.mul_conj', ← Complex.ofReal_pow]
lemma bil_bk (u) : ‖bil u (tsp o (ap (dg (wt g)) (bk B n o i z))) x‖ ^ 2 = ∑ m : Ms n, ‖∑ a, u (ix a 0) * (lw (g i) z (bl a) m * x (ix a m))‖ ^ 2 := by
  have this (a m b m') : tsp o (ap (dg (wt g)) (bk B n o i z)) (ix a m) (ix b m') =
      if m = 0 then if a = b then lw (g i) z (bl a) m' • bif o then mo' i m' else mo i m' else 0 else 0 := by
    rcases eq_or_ne m 0 with rfl | p <;> rcases eq_or_ne m' 0 with rfl | q <;> rcases eq_or_ne a b with rfl | e <;> cases o <;>
      simp [bk, bra0, ket0, lw, bl, wt, Matrix.single_apply, *, Ne.symm, apply_ite (dg _)] <;> (try split_ifs) <;> first | module | grind only
  rw [← norm_mos (i := i) o]; simp [bil, this, -tsp, smul_sum, sum_smul, smul_smul, mul_comm]; rw [sum_comm]; /-> ⊢ ‖∑ y, ∑ x_1, (lw (g i) z (bl x_1) ↑y * (x (ix x_1 y) * u (ix x_1 0))) • bif o then mo' i ↑y else mo i ↑y‖ = ‖∑ x_1, ∑ i_1, (x (ix i_1 x_1) * lw (g i) z (bl i_1) ↑x_1 * u (ix i_1 0)) • bif o then mo' i ↑x_1 else mo i ↑x_1‖ -/ ac_rfl
lemma Dom.leggy (h : Dom (g i) z ρ) (o) : Leggy ρ (tsp o (ap (dg (wt g)) (bk B n o i z))) := ⟨_, h, fun _ _ => bil_bk _⟩
omit Γ in
lemma bk_mem : bk B n o i z ∈ sp {i} := by mem [bk, put_mem, emb_mem, Num.mem, Set.mem_singleton]
lemma Dom.bd (h : Dom (g i) z ρ) : Ori o (Bd g {i}) (sd o (Â o f δ₀)) (sd o (Â o f ρ)) (bk B n o i z) 1 := Bd.op pos bk_mem fun x => by
  --> ⊢ ∑ k, ‖bil (Â o f δ₀ k) (tsp o ((ap (dg (wt g))) (bk B n o i z))) x‖ ^ 2 ≤ 1 ^ 2 * sqn (Â o f ρ *ᵥ x)
  simp only [bil_bk, sqn, sum_ix, hat_vec, one_pow, one_mul]; gcongr 1
  --> b : B.V;  a✝ : b ∈ univ
  --> ⊢ ∑ m, ∑ m_1, ‖∑ a, Â o f δ₀ (ix b m) (ix a 0) * (lw (g i) z (bl a) ↑m_1 * x (ix a m_1))‖ ^ 2 ≤ ∑ x_1, ‖ρ (bl b) ↑x_1 * ∑ b_1, Gr.atom o f b b_1 * x (ix b_1 x_1)‖ ^ 2
  rw [sum_eq_single 0] <;> simp +contextual [hat, δ₀, atom_sum]; /-> ⊢ ∑ x_1, (‖lw (g i) z (bl b) ↑x_1‖ * ‖…‖) ^ 2 ≤ ∑ x_1, (‖ρ (bl b) ↑x_1‖ * ‖∑ b_1, Gr.atom o f b b_1 * x (ix b_1 x_1)‖) ^ 2 -/ grw [h _ _]

variable {δ δ' : ℤ} {o₀ o' : Bool}
lemma Leggy.conv (h : Leggy ρ X) (k : Snk (Â o₀ f₀ ρ₀) (Â o f δ₀) K c) (l : Fro (cv 0) (Â o f ρ) (Â o' f' ρ') N d) (hK : Hom (cv 1) δ K)
    (hN : Hom (cv 1) δ' N) (x) : ∑ l, ‖bil (x ᵥ* K) X (N *ᵥ Â o' f' ρ' l)‖ ^ 2 ≤ (c * d) ^ 2 * sqn (Â o₀ f₀ ρ₀ *ᵥ x) := by
  obtain ⟨τ, le, e⟩ := h
  --> τ : Sc;  le : ∀ (b : ℤ × Bool) (m : Mo), ‖τ b m‖ ≤ ‖ρ b m‖
  --> e : ∀ (u x : (B.ext n).V → ℂ), ‖bil u X x‖ ^ 2 = ∑ m, ‖∑ a, u (ix a 0) * (τ (bl a) ↑m * x (ix a m))‖ ^ 2
  refine le_trans ?_ (k.conv (z := fun p : _ × Ms n => at0 fun a => τ (bl a) p.2 * (N *ᵥ Â o' f' ρ' p.1) (ix a p.2)) hat_hom hat_hom hK
    (fun p => ⟨cv 1 p.1 + δ' - mw p.2, funext <| ix_cases fun a m => ?_⟩) (fun ν => le_trans ?_ (l ν)) x)
  --> ⊢ … ≤ ∑ i, ‖x ⬝ᵥ K *ᵥ at0 fun a => τ (bl a) ↑i.2 * (N *ᵥ Â o' f' ρ' i.1) (ix a i.2)‖ ^ 2
  · simp only [e, Fintype.sum_prod_type, Matrix.dotProduct_mulVec]; congr! 4; /-> x✝¹ : (B.ext n).V;  a✝¹ : x✝¹ ∈ univ;  x✝ : Ms n;  a✝ : x✝ ∈ univ  ⊢ ∑ a, (x ᵥ* K) (ix a 0) * (τ (bl a) ↑x✝ * (N *ᵥ Â o' f' ρ' x✝¹) (ix a x✝)) = x ᵥ* K ⬝ᵥ at0 fun a => τ (bl a) ↑x✝ * (N *ᵥ Â o' f' ρ' x✝¹) (ix a x✝) -/ simp [dotProduct, at0]
  swap; /-> p : (B.ext n).V × Ms n;  a : B.V;  m : Ms n  ⊢ prj (cv 1) (cv 1 p.1 + δ' - mw ↑p.2) (at0 fun a => τ (bl a) ↑p.2 * (N *ᵥ Â o' f' ρ' p.1) (ix a p.2)) (ix a m) = at0 (fun a => τ (bl a) ↑p.2 * (N *ᵥ Â o' f' ρ' p.1) (ix a p.2)) (ix a m) -/ ·  rw [← hN.col hat_hom]; /-> ⊢ prj (cv 1) (cv 1 p.1 + δ' - mw ↑p.2) (at0 fun a => τ (bl a) ↑p.2 * prj (cv 1) (cv 1 p.1 + δ') (N *ᵥ Â o' f' ρ' p.1) (ix a p.2)) (ix a m) = at0 (fun a => τ (bl a) ↑p.2 * prj (cv 1) (cv 1 p.1 + δ') (N *ᵥ Â o' f' ρ' p.1) (ix a p.2)) (ix a m) -/ by_cases h : m = 0 <;> simp +contextual [prj, at0, h, cv, show mw 0 = 0 from rfl, eq_sub_iff_add_eq]
  --> ν : ℤ
  --> ⊢ ∑ k with cv 1 k = ν, ∑ i, ‖(Â o f δ₀ *ᵥ at0 fun a => τ (bl a) ↑i.2 * (N *ᵥ Â o' f' ρ' i.1) (ix a i.2)) k‖ ^ 2 ≤ ∑ k with cv 0 k = ν, ∑ l, ‖(Â o f ρ *ᵥ N *ᵥ Â o' f' ρ' l) k‖ ^ 2
  rw [sum_filter, sum_filter, sum_ix, sum_ix]; gcongr 1
  --> b : B.V;  a✝ : b ∈ univ
  --> ⊢ (∑ m, if cv 1 (ix b m) = ν then ∑ i, ‖… (ix b m)‖ ^ 2 else 0) ≤ ∑ m, if cv 0 (ix b m) = ν then ∑ l, ‖(Â o f ρ *ᵥ N *ᵥ Â o' f' ρ' l) (ix b m)‖ ^ 2 else 0
  rw [sum_eq_single 0] <;> simp +contextual [δ₀, at0, cv, show mw 0 = 0 from rfl, atom_sum, -sum_ix, Fintype.sum_prod_type_right]
  --> ⊢ (if Gr.ch b = ν then ∑ x, ∑ x_1, (‖τ (bl b) ↑x‖ * ‖∑ x_2, Gr.atom o f b x_2 * (N *ᵥ Â o' f' ρ' x_1) (ix x_2 x)‖) ^ 2 else 0) ≤ if Gr.ch b = ν then ∑ x, ∑ x_1, (‖ρ (bl b) ↑x‖ * ‖∑ b_1, Gr.atom o f b b_1 * (N *ᵥ Â o' f' ρ' x_1) (ix b_1 x)‖) ^ 2 else 0
  split; grw [le]; /-> h✝ : ¬Gr.ch b = ν  ⊢ 0 ≤ 0 -/ rfl

lemma Fro.max (l : Fro (cv 1) (Â o f ρ) (Â (!o) f' ρ') (tsp o N) d) (k : Snk (Â (!o) f₀ ρ₀) (Â o f ρ) 1 1) (hd : 0 ≤ d) (h : Hom (cv 1) δ (tsp o N)) :
    Ori (!o) (Bd g ∅) (sd (!o) (Â (!o) f' ρ')) (sd (!o) (Â (!o) f₀ ρ₀)) (cm N) d := Bd.op hd Num.mem fun x => by
  --> ⊢ ∑ k, ‖bil (Â (!o) f' ρ' k) (tsp (!o) ((ap (dg (wt g))) (cm N))) x‖ ^ 2 ≤ d ^ 2 * sqn (Â (!o) f₀ ρ₀ *ᵥ x)
  have := k.conv (δ := 0) hat_hom hat_hom (fun i j => by by_cases i = j <;> simp [*]) (fun _ => ⟨_, h.col hat_hom _⟩) l x
  --> this : ∑ i, ‖x ⬝ᵥ 1 *ᵥ tsp o N *ᵥ Â (!o) f' ρ' i‖ ^ 2 ≤ (1 * d) ^ 2 * sqn (Â (!o) f₀ ρ₀ *ᵥ x)
  rw [wt_num, show tsp (!o) (cm N) = (tsp o (cm N))ᵀ by cases o <;> rfl, tsp_cm]; /-> ⊢ ∑ k, ‖bil (Â (!o) f' ρ' k) (cm (tsp o N))ᵀ x‖ ^ 2 ≤ d ^ 2 * sqn (Â (!o) f₀ ρ₀ *ᵥ x) -/ simpa [bil_tr] using this
lemma Fro.conv (l : Fro (cv 0) (Â o f ρ) (Â (!o) f' ρ') (tsp o N) d) (k : Snk (Â (!o) f₀ ρ₀) (Â o f δ₀) (tsp o K) c) (h : Dom (g i) z ρ) (hd : 0 ≤ c * d)
    (hK : Hom (cv 1) δ (tsp o K)) (hN : Hom (cv 1) δ' (tsp o N)) :
    Ori (!o) (Bd g {i}) (sd (!o) (Â (!o) f' ρ')) (sd (!o) (Â (!o) f₀ ρ₀)) (Ori o (· * bk B n o i z * ·) (cm K) (cm N)) (c * d) := by
  refine Bd.op hd (by cases o <;> exact mul_mem (mul_mem Num.mem bk_mem) Num.mem) fun x => le_trans (le_of_eq ?_) ((h.leggy o).conv k l hK hN x)
  --> x : (B.ext n).V → ℂ
  --> ⊢ ∑ k, ‖bil (Â (!o) f' ρ' k) (tsp (!o) ((ap (dg (wt g))) …)) x‖ ^ 2 = ∑ l, ‖bil (x ᵥ* tsp o K) (tsp o ((ap (dg (wt g))) (bk B n o i z))) (tsp o N *ᵥ Â (!o) f' ρ' l)‖ ^ 2
  simp only [← bil_mul, ← bil_tr (x := x), ← tsp_cm]; congr! 4
  --> x✝ : (B.ext n).V;  a✝ : x✝ ∈ univ
  --> ⊢ tsp (!o) … = (tsp o (cm K) * tsp o ((ap (dg (wt g))) (bk B n o i z)) * tsp o (cm N))ᵀ
  cases o <;> simp [ap_mul_num, ap_num_mul]; ext; simp [Matrix.mul_apply, smul_sum, smul_comm (K _ _), -sum_ix]; /-> l : Fro (cv 0) (Â true f ρ) (Â (!true) f' ρ') (tsp true N) d;  k : Snk (Â (!true) f₀ ρ₀) (Â true f δ₀) (tsp true K) c;  hK : Hom (cv 1) δ (tsp true K);  hN : Hom (cv 1) δ' (tsp true N)  ⊢ ∑ x, ∑ x_1, N i✝ x_1 • K x j✝ • (dg (wt g)) (bk B n true i z x_1 x) = ∑ x, ∑ x_1, N i✝ x • K x_1 j✝ • (dg (wt g)) (bk B n true i z x x_1) -/ rw [sum_comm]

/-- The state after a bra whose defect will be converted. -/
def pend (B) [Gr B] (n f : ℕ) (ρ : Sc) : St (B.ext n) := { sd true (hat B n true f δ₀) with
  ok := {G | ∃ H X, Psd H ∧ Leggy ρ X ∧ G = gram Xᵀ H ∧ pair G (frm (hat B n true f δ₀)) = pair H (frm (hat B n true f δ₀))} }
lemma Dom.pend (h : Dom (g i) 1 ρ) : Bd g {i} (sd true (Â true f δ₀)) (pend B n f ρ) (bk B n false i 1) 1 := by
  refine ⟨pos, bk_mem, fun e => ⟨e.1.gram _, pos, fun G _ ⟨p, z, q, _⟩ => ?_⟩⟩
  --> H✝ : NM (B.ext n);  r✝ : ℝ;  e : (RW.pend B n f ρ).Has H✝ r✝;  G : NM (B.ext n);  x✝¹ : ℝ
  --> x✝ : (sd true (Â true f δ₀)).Test G x✝¹;  p : Psd G;  z : 0 ≤ x✝¹
  --> q : x✝¹ = pair G (sd true (Â true f δ₀)).F;  right✝ : G ∈ (sd true (Â true f δ₀)).ok
  --> ⊢ pair G (gram ((ap (dg (wt g))) (bk B n false i 1)) H✝) ≤ 1 ^ 2 * r✝ * x✝¹
  have : pair G (gram (tsp false (ap (dg (wt g)) (bk B n false i 1))) (frm (Â true f δ₀))) = pair G (frm (Â true f δ₀)) := by
    only p Γ; induction p; swap; /-> G✝ H✝ : Matrix (B.ext n).V (B.ext n).V ℂ;  a✝¹ : Psd G✝;  a✝ : Psd H✝;  a_ih✝¹ : pair G✝ (gram (tsp false ((ap (dg (wt g))) (bk B n false i 1))) (frm (Â true f δ₀))) = pair G✝ (frm (Â true f δ₀));  a_ih✝ : pair H✝ (gram (tsp false ((ap (dg (wt g))) (bk B n false i 1))) (frm (Â true f δ₀))) = pair H✝ (frm (Â true f δ₀))  ⊢ pair (G✝ + H✝) … = pair (G✝ + H✝) (frm (Â true f δ₀)) -/ simp only [add_pair, *]
    --> u✝ : (B.ext n).V → ℂ  ⊢ pair (r1 u✝) … = pair (r1 u✝) (frm (Â true f δ₀))
    simp only [frm, gram_sum, pair_sum, pair_gram_r1, pair_r1, bil_bk]; congr 1; refine funext (ix_cases fun a m => ?_)
    --> a : B.V;  m : Ms n
    --> ⊢ ∑ m_1, ‖∑ a_1, u✝ (ix a_1 0) * (lw (g i) 1 (bl a_1) ↑m_1 * Â true f δ₀ (ix a m) (ix a_1 m_1))‖ ^ 2 = ‖∑ i, u✝ i * Â true f δ₀ (ix a m) i‖ ^ 2
    by_cases h : m = 0 <;> simp [hat, δ₀, h, apply_ite norm, lw]
  rw [pair_gram_tr] at this ⊢; /-> this : pair (gram …ᵀ G) (frm (Â true f δ₀)) = pair G (frm (Â true f δ₀))  ⊢ pair (gram ((ap (dg (wt g))) (bk B n false i 1))ᵀ G) H✝ ≤ 1 ^ 2 * r✝ * x✝¹ -/ simpa using e.2.2 _ _ ⟨p.gram _, z, q.trans this.symm, _, _, p, h.leggy false, rfl, this⟩
lemma Fro.pend (l : Fro (cv 0) (Â false f ρ) (Â true f' ρ') N d) (k : Snk (Â true f₀ δ₀) (Â false f δ₀) I0 1) (hd : 0 ≤ d) (hN : Hom (cv 1) δ N) :
    Bd g ∅ (pend B n f₀ ρ) (sd true (Â true f' ρ')) (cm N) d := by
  refine ⟨hd, Num.mem, fun {_ r} e => ⟨e.1.gram _, pos, ?_⟩⟩
  --> r : ℝ;  e : (sd true (Â true f' ρ')).Has x✝ r
  --> ⊢ ∀ (G : NM (B.ext n)) (ρ_1 : ℝ), (RW.pend B n f₀ ρ).Test G ρ_1 → pair G (gram ((ap (dg (wt g))) (cm N)) x✝) ≤ d ^ 2 * r * ρ_1
  rintro _ _ ⟨-, -, rfl, G, X, p, h, rfl, q⟩; obtain ⟨-, r0, e⟩ := (St.has (.inr rfl)).1 e
  --> G : Matrix (B.ext n).V (B.ext n).V ℂ;  X : Mat (B.ext n);  p : Psd G;  h : Leggy ρ X
  --> q : pair (gram Xᵀ G) (frm (Â true f₀ δ₀)) = pair G (frm (Â true f₀ δ₀));  r0 : 0 ≤ r
  --> e : if (sd true (Â true f' ρ')).left = true then pair (sd true (Â true f' ρ')).F x✝ ≤ r else Le x✝ r (sd true (Â true f' ρ')).F
  --> ⊢ pair (gram Xᵀ G) (gram ((ap (dg (wt g))) (cm N)) x✝) ≤ d ^ 2 * r * pair (gram Xᵀ G) (RW.pend B n f₀ ρ).F
  refine (Le.gram e (p.gram _)).trans ?_; dsimp only [RW.pend, sd]; rw [q, mul_comm _ r, mul_assoc, ← pair_gram_tr, wt_num]; gcongr
  --> ⊢ pair G (gram X (gram (cm N) (frm (Â true f' ρ')))) ≤ d ^ 2 * pair G (frm (Â true f₀ δ₀))
  clear q; induction p with
  --> a✝¹ : Psd G✝;  a✝ : Psd H✝
  --> a_ih✝¹ : pair G✝ (gram X (gram (cm N) (frm (Â true f' ρ')))) ≤ d ^ 2 * pair G✝ (frm (Â true f₀ δ₀))
  --> a_ih✝ : pair H✝ (gram X (gram (cm N) (frm (Â true f' ρ')))) ≤ d ^ 2 * pair H✝ (frm (Â true f₀ δ₀))
  --> ⊢ pair (G✝ + H✝) (gram X (gram (cm N) (frm (Â true f' ρ')))) ≤ d ^ 2 * pair (G✝ + H✝) (frm (Â true f₀ δ₀))
  | add => simp only [add_pair]; /-> ⊢ pair G✝ … + pair H✝ (gram X (gram (cm N) (frm (Â true f' ρ')))) ≤ d ^ 2 * (pair G✝ (frm (Â true f₀ δ₀)) + pair H✝ (frm (Â true f₀ δ₀))) -/ linarith
  | r1 x =>
  --> x : (B.ext n).V → ℂ
  --> ⊢ pair (r1 x) (gram X (gram (cm N) (frm (Â true f' ρ')))) ≤ d ^ 2 * pair (r1 x) (frm (Â true f₀ δ₀))
  have e (u) : gram (cm N) (r1 u) = r1 (N *ᵥ u) := by rw [gram_r1]; ext; /-> i✝ j✝ : (B.ext n).V  ⊢ Matrix.gram ℂ (fun i => ∑ k, u k • cm N i k) i✝ j✝ = r1 (N *ᵥ u) i✝ j✝ -/ simp [r1, smul_smul, ← sum_smul, Matrix.mulVec, dotProduct, mul_comm]
  have := h.conv (δ := 0) k l (fun i j => by by_cases i = j <;> simp [*, I0]) hN x; obtain ⟨τ, -, h⟩ := h
  --> this : ∑ l, ‖bil (x ᵥ* I0) X (N *ᵥ Â true f' ρ' l)‖ ^ 2 ≤ (1 * d) ^ 2 * sqn (Â true f₀ δ₀ *ᵥ x)
  --> τ : Sc
  --> h : ∀ (u x : (B.ext n).V → ℂ), ‖bil u X x‖ ^ 2 = ∑ m, ‖∑ a, u (ix a 0) * (τ (bl a) ↑m * x (ix a m))‖ ^ 2
  rw [pair_comm (H := frm _), pair_frm]; simp only [frm, gram_sum, pair_sum, e, pair_gram_r1]; /-> ⊢ ∑ x_1, ‖bil x X (N *ᵥ Â true f' ρ' x_1)‖ ^ 2 ≤ d ^ 2 * sqn (Â true f₀ δ₀ *ᵥ x) -/ simpa [h, I0, Matrix.vecMul_diagonal, at0] using this

lemma Bd.down {S} {X : Mat B} (h : Bd g S (sd true (Â true f δ₀)) (sd true (Â true f δ₀)) (emb n X) c) :
    Bd g S (sd true (Γ.atom true f)) (sd true (Γ.atom true f)) X c := Bd.op (o := true) h.nn (fun a b => by simpa using h.mem (ix a 0) (ix b 0)) fun x => by
  --> ⊢ ∑ k, ‖bil (Gr.atom true f k) (tsp true ((ap (dg (wt g))) X)) x‖ ^ 2 ≤ c ^ 2 * sqn (Gr.atom true f *ᵥ x)
  have := ((St.has (.inr rfl)).1 (h.le ((St.has (r := 1) (.inr rfl)).2 ⟨St.psd _, pos, fun _ => (one_mul _).ge⟩))).2.2 (at0 x)
  --> this : pair (gram ((ap (dg (wt g))) ((emb n) X)) (sd true (Â true f δ₀)).F) (r1 (at0 x)) ≤ c ^ 2 * 1 * pair (sd true (Â true f δ₀)).F (r1 (at0 x))
  simp only [sd_F, pair_frm, sqn_at0, mul_one] at this; grw [← this, pair_comm]
  --> this : pair (gram ((ap (dg (wt g))) ((emb n) X)) (frm (Â true f δ₀))) (r1 (at0 x)) ≤ c ^ 2 * sqn (Gr.atom true f *ᵥ x)
  --> ⊢ … ≤ pair (r1 (at0 x)) (gram ((ap (dg (wt g))) ((emb n) X)) (frm (Â true f δ₀)))
  simp only [frm, gram_sum, pair_sum, pair_gram_r1, tsp, cond, bil_tr, ap_emb, sum_ix]
  --> ⊢ ∑ x_1, ‖bil x ((ap (dg (wt g))) X) (Gr.atom true f x_1)‖ ^ 2 ≤ ∑ x_1, ∑ x_2, ‖bil (at0 x) ((emb n) ((ap (dg (wt g))) X)) (Â true f δ₀ (ix x_1 x_2))‖ ^ 2
  exact sum_le_sum fun _ _ => le_trans (by simp [bil, at0, hat, δ₀]) (single_le_sum (fun _ _ => sq_nonneg _) (mem_univ 0))

def kr (A : NM B) (n) (F : 𝒜 →ₗ[ℂ] 𝒜) : NM (B.ext n) := blk fun a m b m' => A a b * qm n F m m'
lemma exa_leg : Exa g (sd false (Â false f 1)) (1 - emb n 1) 1 := fun k hk => by
  --> ⊢ ∃ ρ, pm ρ = ρ ∧ 1 - (emb n) 1 = -(D k) ((D 0) ρ) ∧ Bd g ∅ (sd false (Â false f 1)) (sd false (Â false f 1)) ρ 1
  have : Loc (hty k) := by unfold hty; /-> ⊢ Loc ((Q k).adj.op ∘ₗ (Q 0).adj.op ∘ₗ dg fun l => (↑l.card ^ 2)⁻¹) -/ infer_instance
  have : Loc .id := ⟨id, by simp⟩
  have mul (A A' : NM B) (F G) [Loc G] : kr A n F * kr A' n G = kr (A * A') n (F ∘ₗ G) :=
    ix_ext <| by simp [kr, ← qm_mul, Matrix.mul_apply, sum_mul_sum, mul_mul_mul_comm (A ..) (A' ..)]
  have σ : .diagonal (B.ext n).sg = kr (.diagonal B.sg) n (par).toLinearMap := ix_ext <| by simp [kr, qm_par, Matrix.diagonal_apply, ← ite_and, and_comm]
  have A (k) : (B.ext n).A k = kr (B.A k) n .id + kr (.diagonal B.sg) n (Q k).op := ix_ext <| by simp [kr, qm, Matrix.diagonal_apply]
  have p (N : NM (B.ext n)) : pm (cm N) = cm (.diagonal (B.ext n).sg * N * .diagonal (B.ext n).sg) := by simp [pm_eq]
  have d (k) (N : NM (B.ext n)) : D k (cm N) = cm ((B.ext n).A k * N) - pm (cm N) * cm ((B.ext n).A k) := by simp [D_eq]
  have q (k) (f) := eq_sub_of_add_eq (op_adj k f)
  --> q : ∀ (k : Fin 4) (f : 𝒜), (Q k).op ((Q k).adj.op f) = (dg fun l => ↑l.card) f - (Q k).adj.op ((Q k).op f)
  refine ⟨cm (kr 1 n (hty k)), ?_, ?_, Chan.bd (o := false) pos fun x => ?_⟩
  --> ⊢ pm (cm (kr 1 n (hty k))) = cm (kr 1 n (hty k))
  · rw [p, σ, mul, mul, mul_one, B.sg_mul]; /-> ⊢ cm (kr 1 n ((par.toLinearMap ∘ₗ hty k) ∘ₗ par.toLinearMap)) = cm (kr 1 n (hty k)) -/ simp [kr, qm, hty, par_op, scale_dg, -par_mo]
  --> ⊢ 1 - (emb n) 1 = -(D k) ((D 0) (cm (kr 1 n (hty k))))
  · rw [show D 0 _ = -cm (kr (.diagonal B.sg) n ((Q k).adj.op ∘ₗ dg fun l => l.card * (l.card ^ 2 : ℝ)⁻¹)) from ?_, map_neg, neg_neg, ← cm_I0, ← map_one cm]
    --> ⊢ cm 1 - cm I0 = (D k) (cm (kr (Matrix.diagonal B.sg) n ((Q k).adj.op ∘ₗ dg fun l => ↑l.card * (↑l.card ^ 2)⁻¹)))
    all_goals simp only [d, p, ← map_mul, ← map_sub, ← map_neg, σ, A, mul_add, add_mul, mul, B.sg_mul, one_mul, mul_one, B.odd]; only q hk
    all_goals refine congrArg _ (ix_ext fun a m b m' => ?_)
    --> a : B.V;  m : Ms n;  b : B.V;  m' : Ms n  ⊢ (long)
    · simp [kr, qm, I0, at0, par_op, q, Matrix.diagonal_apply, Matrix.one_apply, -par_mo, scale_dg, ← op_dg, inner_sub_right]
      --> ⊢ ((if a = b ∧ m = m' then 1 else 0) - if a = b ∧ m = m' then if m = 0 then 1 else 0 else 0) = (if a = b then ↑(deg ↑m') * (↑(deg ↑m') ^ 2)⁻¹ * ((if m = m' then ↑(deg ↑m') else 0) - ⟪mo ℓ ↑m, (Q k).adj.op ((Q k).op (mo ℓ ↑m'))⟫) else 0) + if a = b then ↑(deg ↑m') * (↑(deg ↑m') ^ 2)⁻¹ * ⟪mo ℓ ↑m, (Q k).adj.op ((Q k).op (mo ℓ ↑m'))⟫ else 0
      by_cases e : m' = 0 <;> by_cases m = m' <;> split_ifs <;> simp_all; have : deg m' ≠ 0 := by simpa
      --> e : ¬m' = 0;  h✝¹ : m = m';  h✝ : a = b
      --> ⊢ 1 = ↑(deg ↑m') * (↑(deg ↑m') ^ 2)⁻¹ * (↑(deg ↑m') - ⟪mo ℓ ↑m', (Q k).adj.op ((Q k).op (mo ℓ ↑m'))⟫) + ↑(deg ↑m') * (↑(deg ↑m') ^ 2)⁻¹ * ⟪mo ℓ ↑m', (Q k).adj.op ((Q k).op (mo ℓ ↑m'))⟫
      field
    --> a : B.V;  m : Ms n;  b : B.V;  m' : Ms n
    --> ⊢ (kr (B.A 0) n (LinearMap.id ∘ₗ hty k) + kr (Matrix.diagonal B.sg) n ((Q 0).op ∘ₗ hty k) - (kr (B.A 0) n (((par.toLinearMap ∘ₗ hty k) ∘ₗ par.toLinearMap) ∘ₗ LinearMap.id) + kr (Matrix.diagonal B.sg) n (((par.toLinearMap ∘ₗ hty k) ∘ₗ par.toLinearMap) ∘ₗ (Q 0).op))) (ix a m) (ix b m') = (-kr (Matrix.diagonal B.sg) n …) (ix a m) (ix b m')
    · simp [kr, qm, hty, par_op, -par_mo, scale_dg, ← neg_eq_iff_eq_neg.2 (op_adj' hk _), q, ← op_dg, inner_sub_right]; /-> ⊢ Matrix.diagonal B.sg a b * ((↑(deg ↑m') ^ 2)⁻¹ * (⟪mo ℓ ↑m, (Q k).adj.op ((Q 0).adj.op ((Q 0).op (mo ℓ ↑m')))⟫ - ↑(deg ↑m') * ⟪mo ℓ ↑m, (Q k).adj.op (mo ℓ ↑m')⟫)) - Matrix.diagonal B.sg a b * ((↑(deg ↑m') ^ 2)⁻¹ * ⟪mo ℓ ↑m, (Q k).adj.op ((Q 0).adj.op ((Q 0).op (mo ℓ ↑m')))⟫) = -(Matrix.diagonal B.sg a b * (↑(deg ↑m') * (↑(deg ↑m') ^ 2)⁻¹ * ⟪mo ℓ ↑m, (Q k).adj.op (mo ℓ ↑m')⟫)) -/ ring
  --> x : (B.ext n).V → ℂ
  --> ⊢ sqn (Â false f 1 *ᵥ tsp false (kr 1 n (hty k)) *ᵥ x) ≤ 1 ^ 2 * sqn (Â false f 1 *ᵥ x)
  simp only [sqn, sum_ix, hat_vec, one_pow, one_mul, Pi.one_apply]; gcongr 1 with a
  --> a : B.V;  a✝ : a ∈ univ
  --> ⊢ ∑ x_1, ‖∑ b, Gr.atom false f a b * (tsp false (kr 1 n (hty k)) *ᵥ x) (ix b x_1)‖ ^ 2 ≤ ∑ x_1, ‖∑ b, Gr.atom false f a b * x (ix b x_1)‖ ^ 2
  let F := ∑ m : Ms n, (∑ b, Γ.atom false f a b * x (ix b m)) • mo ℓ m
  rw [← norm_mos (i := ℓ) false, ← norm_mos (i := ℓ) false]; gcongr
  --> ⊢ ‖∑ m, (∑ b, Gr.atom false f a b * (tsp false (kr 1 n (hty k)) *ᵥ x) (ix b m)) • bif false then mo' ℓ ↑m else mo ℓ ↑m‖ ≤ ‖∑ m, (∑ b, Gr.atom false f a b * x (ix b m)) • bif false then mo' ℓ ↑m else mo ℓ ↑m‖
  convert (norm_hty k F).trans (norm_dg_le (w' := fun _ => 1) (Sup.univ _) zero_le_one (by simp [Nat.cast_inv_le_one])) using 1 <;> simp [F]
  --> ⊢ ‖∑ m, (∑ b, Gr.atom false f a b * (kr 1 n (hty k) *ᵥ x) (ix b m)) • mo ℓ ↑m‖ = ‖∑ x_1, (∑ b, Gr.atom false f a b * x (ix b x_1)) • (hty k) (mo ℓ ↑x_1)‖
  simp [← sum_qm (F := hty k), Matrix.mulVec, dotProduct, kr, Matrix.one_apply]; simp only [smul_sum]; rw [sum_comm]
  --> ⊢ ‖∑ x_1, (∑ x_2, Gr.atom false f a x_2 * ∑ x_3, qm n (hty k) x_1 x_3 * x (ix x_2 x_3)) • mo ℓ ↑x_1‖ = ‖∑ y, ∑ x_1, … • qm n (hty k) y x_1 • mo ℓ ↑y‖
  simp only [smul_smul, ← sum_smul, mul_sum, sum_mul, sum_comm (γ := B), mul_assoc, mul_comm (x _)]

end
end RW
end
section -- T.Box
skip_all "AddLECancellable.add_tsub_cancel_left AddLECancellable.add_tsub_cancel_right CharP.cast_eq_zero Finset.Icc_eq_empty_of_lt Finset.Icc_self Finset.diag_mem_sym2_mem_iff Finset.forall_mem_const Finset.forall_mem_not_eq Finset.forall_mem_not_eq' Finset.insert_eq_of_mem Function.forall_isFixedPt_iff GroupSeminormClass.map_one_eq_zero Int.add_left_inj Int.add_right_inj Int.add_sub_cancel Int.cast_ofNat_Int Int.le_refl Int.lt_irrefl Int.neg_ofNat_le_ofNat Int.sub_self Int.zero_le_ofNat IsAddLeftRegular.add_left_eq_self_iff IsAddRightRegular.add_right_eq_self_iff IsAddUnit.add_neg_cancel IsA … (7228 more characters)

/-! Rectangles, rotated coordinates and ordered products. -/
namespace RW
noncomputable section
setup

section
variable {M N : Type} [Monoid M] [Monoid N] {X X' : ℤ → M} {Y : ℤ → N} {a b c : ℤ}
def pr (X : ℤ → M) (a b : ℤ) := ((List.range (b - a).toNat).map fun k : ℕ => X (a + k)).prod
@[simp] lemma pr_self : pr X a a = 1 := by simp [pr]
lemma pr_succ (h : a ≤ b) : pr X a (b + 1) = pr X a b * X b := by
  simp [pr, show (b + 1 - a).toNat = (b - a).toNat + 1 by omega, List.range_succ, h]
lemma pr_add (h : a ≤ b) (h' : b ≤ c) : pr X a c = pr X a b * pr X b c := by
  induction c, h' using Int.leInduction with
  --> ⊢ pr X a b = pr X a b * pr X b b
  | base => simp
  --> l : b ≤ c;  ih : pr X a c = pr X a b * pr X b c  ⊢ pr X a (c + 1) = pr X a b * pr X b (c + 1)
  | succ c l ih => rw [pr_succ l, pr_succ (h.trans l), ih, mul_assoc]
lemma pr_pred (h : a < b) : pr X a b = X a * pr X (a + 1) b := by rw [pr_add (b := a + 1) (by omega) h, pr_succ] <;> simp
lemma pr_rel (r : M → N → Prop) (one : r 1 1) (h : ∀ p x y, a ≤ p → p < b → r x y → r (X p * x) (Y p * y)) : r (pr X a b) (pr Y a b) := by
  have := fun k => (@List.mem_range k (b - a).toNat).1
  --> this : ∀ k ∈ List.range (b - a).toNat, k < (b - a).toNat
  unfold pr; generalize List.range _ = l at *
  --> l : List ℕ;  this : ∀ k ∈ l, k < (b - a).toNat
  --> ⊢ r (List.map (fun k => X (a + ↑k)) l).prod (List.map (fun k => Y (a + ↑k)) l).prod
  induction l with
  --> this : ∀ k ∈ [], k < (b - a).toNat
  --> ⊢ r (List.map (fun k => X (a + ↑k)) []).prod (List.map (fun k => Y (a + ↑k)) []).prod
  | nil => exact one
  --> k : ℕ
  --> ih : (∀ k ∈ l, k < (b - a).toNat) → r (List.map (fun k => X (a + ↑k)) l).prod (List.map (fun k => Y (a + ↑k)) l).prod
  --> this : ∀ k_1 ∈ k :: l, k_1 < (b - a).toNat
  --> ⊢ r (List.map (fun k => X (a + ↑k)) (k :: l)).prod (List.map (fun k => Y (a + ↑k)) (k :: l)).prod
  | cons k l ih => rw [List.forall_mem_cons] at this; /-> this : k < (b - a).toNat ∧ ∀ x ∈ l, x < (b - a).toNat -/ exact h _ _ _ (by omega) (by omega) (ih this.2)
lemma pr_congr (h : ∀ p, a ≤ p → p < b → X p = X' p) : pr X a b = pr X' a b := pr_rel _ rfl (by simp +contextual [h])
lemma pr_mem {σ} [SetLike σ M] [SubmonoidClass σ M] {S : σ} (h : ∀ p, a ≤ p → p < b → X p ∈ S) : pr X a b ∈ S :=
  pr_rel (Y := X) (fun x _ => x ∈ S) (one_mem _) fun p _ _ a b => mul_mem (h p a b)
lemma map_pr {F} [FunLike F M N] [MonoidHomClass F M N] (f : F) : f (pr X a b) = pr (f <| X ·) a b :=
  pr_rel (f · = ·) (by simp) (by simp +contextual)
lemma pr_eq {M} [CommMonoid M] (X : ℤ → M) (h : a ≤ b) : pr X a b = ∏ p ∈ Ico a b, X p := by
  induction b, h using Int.leInduction <;> simp [*, pr_succ, ← insert_Ico_right_eq_Ico_add_one, mul_comm, -Ico_insert_right]
attribute [irreducible] pr
def cyc4 (X : Fin 4 → M) (s : Fin 4 := 0) := X s * (X (s + 1) * (X (s + 2) * X (s + 3)))
end

abbrev Box := Fin 4 → ℤ
def box (h : Box) : Finset Site := Icc (-h 2, -h 3) (h 0, h 1)
def pt (s : Fin 4) (u v : ℤ) : Site := u • dir s + v • dir (s + 1)
def grow (h : Box) (s : Fin 4) : Box := fun k => if k = s then h s + 1 else h k
variable {h : Box} {s : Fin 4} {u v u' v' : ℤ} {x : Site}

macro "dirs " s:ident : tactic => `(tactic| (cases $s:ident using four <;> simp [pt, dir, co, all4, Prod.ext_iff] <;> omega))
lemma rot4 {P : Fin 4 → Prop} (s) : (∀ k, P k) ↔ P s ∧ P (s + 1) ∧ P (s + 2) ∧ P (s + 3) := by
  rw [← (Equiv.addLeft s).forall_congr_right, all4]; /-> ⊢ P ((Equiv.addLeft s) 0) ∧ P ((Equiv.addLeft s) 1) ∧ P ((Equiv.addLeft s) 2) ∧ P ((Equiv.addLeft s) 3) ↔ … -/ simp
@[to_additive] lemma prod_rot4 {M} [CommMonoid M] (f : Fin 4 → M) (s) : ∏ k, f k = f s * f (s + 1) * f (s + 2) * f (s + 3) := by
  rw [← Equiv.prod_comp (.addLeft s), Fin.prod_univ_four]; /-> ⊢ f ((Equiv.addLeft s) 0) * f ((Equiv.addLeft s) 1) * f ((Equiv.addLeft s) 2) * f ((Equiv.addLeft s) 3) = … -/ simp
@[simp] lemma four_add : s + 1 + 1 = s + 2 ∧ s + 1 + 2 = s + 3 ∧ s + 1 + 3 = s ∧ s + 2 + 1 = s + 3 ∧ s + 2 + 2 = s ∧ s + 2 + 3 = s + 1 ∧
    s + 3 + 1 = s ∧ s + 3 + 2 = s + 1 ∧ s + 3 + 3 = s + 2 := by simp [add_assoc]
lemma mem_box : x ∈ box h ↔ ∀ s, co s x ≤ h s := by simp [box, all4, co, Prod.le_def]; /-> ⊢ (-h 2 ≤ x.1 ∧ -h 3 ≤ x.2) ∧ x.1 ≤ h 0 ∧ x.2 ≤ h 1 ↔ x.1 ≤ h 0 ∧ x.2 ≤ h 1 ∧ -x.1 ≤ h 2 ∧ -x.2 ≤ h 3 -/ omega
@[simp] lemma pt_dir : pt s u v + dir s = pt s (u + 1) v ∧ pt s u v + dir (s + 1) = pt s u (v + 1) ∧
    pt s u v + -dir s = pt s (u - 1) v ∧ pt s u v + dir (s + 3) = pt s u (v - 1) := by dirs s
@[simp] lemma co_pt : co s (pt s u v) = u ∧ co (s + 1) (pt s u v) = v ∧ co (s + 2) (pt s u v) = -u ∧ co (s + 3) (pt s u v) = -v := by
  dirs s
lemma pt_rot : pt (s + 1) u v = pt s (-v) u ∧ pt (s + 2) u v = pt s (-u) (-v) ∧ pt (s + 3) u v = pt s v (-u) := by dirs s
lemma pt_co (s x) : pt s (co s x) (co (s + 1) x) = x := by dirs s
lemma exists_pt (s x) : ∃ u v, pt s u v = x := ⟨_, _, pt_co s x⟩
@[simp] lemma pt_inj : pt s u v = pt s u' v' ↔ u = u' ∧ v = v' := by dirs s
@[simp] lemma pt_mem_box : pt s u v ∈ box h ↔ u ≤ h s ∧ v ≤ h (s + 1) ∧ -u ≤ h (s + 2) ∧ -v ≤ h (s + 3) := by simp [mem_box, rot4 s]
@[simp] lemma grow_eq {k} : grow h s k = if k = s then h s + 1 else h k := rfl

/-- The rectangle is not empty. -/
def Box.OK (h : Box) := ∀ s, 0 ≤ h s + h (s + 2)
lemma Box.OK.at (o : h.OK) (s) : 0 ≤ h s + h (s + 2) ∧ 0 ≤ h (s + 1) + h (s + 3) := ⟨o s, by simpa using o (s + 1)⟩
lemma Box.OK.grow (o : h.OK) (s) : (grow h s).OK := by have := o.at s; simp [OK, rot4 s]; /-> this : 0 ≤ h s + h (s + 2) ∧ 0 ≤ h (s + 1) + h (s + 3)  ⊢ 0 ≤ h s + 1 + h (s + 2) ∧ 0 ≤ h (s + 1) + h (s + 3) ∧ 0 ≤ h (s + 2) + (h s + 1) ∧ 0 ≤ h (s + 3) + h (s + 1) -/ omega
/-- The product along a side. -/
def along {M} [Monoid M] (h : Box) (s : Fin 4) (X : ℤ → M) := pr X (-h (s + 3)) (h (s + 1) + 1)
def Box.at (h : Box) (s : Fin 4) := pt s (h s)
def Box.pos' (h : Box) (s : Fin 4) := Ico (-h (s + 3)) (h (s + 1) + 1)
@[simp] lemma mem_pos : v ∈ h.pos' s ↔ -h (s + 3) ≤ v ∧ v ≤ h (s + 1) := by simp [Box.pos']
lemma co_opp : co (s + 2) x = -co s x ∧ co (s + 3) x = -co (s + 1) x := by dirs s

end
end RW
end
section -- T.Geo
skip_all "AddLECancellable.add_add_tsub_cancel AddLECancellable.add_tsub_cancel_left AddLECancellable.add_tsub_cancel_right AddLECancellable.add_tsub_tsub_cancel AffineBasis.linear_combination_coord_eq_self AffineBasis.sum_coord_apply_eq_one Bool.and_eq_left_iff_imp Bool.and_eq_right_iff_imp Bool.and_self BooleanRing.mul_add_mul Fin.exists_succAbove_eq_iff Fin.exists_succ_eq Finset.Ico_filter_lt Finset.biUnion_op_smul_finset Finset.biUnion_op_vadd_finset Finset.biUnion_smul_finset Finset.biUnion_vadd_finset Finset.diag_mem_sym2_mem_iff Finset.filter_const Finset.filter_false Finset.filter_true … (19045 more characters)



/-! Differences of partition functions are rings. -/
namespace RW
noncomputable section
setup
open scoped Matrix
attribute [local simp] mul_add add_mul mul_sub sub_mul mul_assoc

variable {E : Sys} {W : Sp} {h : Box} {s d : Fin 4} {u a b : ℤ} {x : Site} {R : Finset Site} {S : Set Leg} {i j : Leg}
  {A X Y : JM E.V} {ε : Finset (Fin 4)}

def low (s : Fin 4) (u : ℤ) : Set Leg := {i | co s i.at ≤ u}
@[simp] lemma mem_low : i ∈ low s u ↔ co s i.at ≤ u := .rfl

def covs (W : Sp) : Subalgebra ℂ (JM W) where
  carrier := {X | Cov X}
  mul_mem' (_ _ : Cov _) := show Cov _ from inferInstance
  add_mem' (_ _ : Cov _) := show Cov _ from inferInstance
  algebraMap_mem' _ := show Cov _ by rw [Algebra.algebraMap_eq_smul_one]; /-> ⊢ Cov (x✝ • 1) -/ infer_instance

lemma cyc4_rot {M σ α} [Monoid M] [SetLike σ M] [MulMemClass σ M] {S : σ} (f : M → α) (h : ∀ X ∈ S, ∀ Y ∈ S, f (X * Y) = f (Y * X))
    {X : Fin 4 → M} (m : ∀ s, X s ∈ S) (s) : f (cyc4 X) = f (cyc4 X s) := by
  have this (s) : f (cyc4 X s) = f (cyc4 X (s + 1)) := by rw [cyc4, h] <;> simp [cyc4, m, mul_mem]
  exact four (P := fun s => _ = f (cyc4 X s)) rfl (this 0) ((this 0).trans (this 1)) (this 3).symm s

namespace Sys
lemma peel (h : x ∉ R) (a : A ∈ sp (loc x)ᶜ) (b : Y ∈ sp (loc x)ᶜ) : Net E.n (insert x R) (A * (X * Y)) =
    Net E.n R (A * (ab x (jb (∏ d, if x + dir d ∈ R then bond E.n (e0 (x, d)) (e1 (x, d)) else 1) * X) * Y)) := by
  rw [Net_insert h, ab_mul b, mul_ab a, mul_assoc, (jb_comm ..).left_comm]

def bcell (E : Sys) (s : Fin 4) (u : ℤ) (β : ℤ → Bool) (F : ℤ → JM E.V) (p : ℤ) :=
  if β p then (if β (p - 1) then 1 else E.ket (.site (pt s (u + 1) p) (s + 3))) * E.T (.site (pt s (u + 1) p) s) *
    if β (p + 1) then 1 else E.bra (.site (pt s (u + 1) p) (s + 1)) else F p

lemma bcell_mem {β F p} (a : F p ∈ sp S) (b : β p = true → ∀ d, .site (pt s (u + 1) p) d ∈ S) : E.bcell s u β F p ∈ sp S := by
  unfold bcell; /-> ⊢ (if β p = true then (if β (p - 1) = true then 1 else E.ket (Leg.site (pt s (u + 1) p) (s + 3))) * E.T (Leg.site (pt s (u + 1) p) s) * if β (p + 1) = true then 1 else E.bra (Leg.site (pt s (u + 1) p) (s + 1)) else F p) ∈ sp S -/ split_ifs <;> mem [T_mem]

lemma run {β : ℤ → Bool} {F} (l : a ≤ b) (hR : ∀ x ∈ R, co s x ≤ u)
    (hβ : ∀ p, β p → a ≤ p ∧ p < b ∧ pt s u p ∈ R ∧ F p = E.w (pt s u p) s) (hF : ∀ p, a ≤ p → p < b → F p ∈ sp (low s u))
    (hA : A ∈ sp (low s u)) (hY : Y ∈ sp (low s u)) :
    Net E.n (R ∪ {p ∈ Ico a b | β p}.image (pt s (u + 1))) (A * (pr (E.bcell s u β F) a b * Y)) = Net E.n R (A * (pr F a b * Y)) := by
  suffices ∀ k ≤ b, a ≤ k → Net E.n (R ∪ {p ∈ Ico a k | β p}.image (pt s (u + 1))) (A * (pr (E.bcell s u β F) a k *
      ((if β (k - 1) ∧ β k then E.bra (.site (pt s (u + 1) (k - 1)) (s + 1)) else 1) * Y))) = Net E.n R (A * (pr F a k * Y)) by
    --> this : ∀ k ≤ b, a ≤ k → (Net E.n (R ∪ image (pt s (u + 1)) ({p ∈ Ico a k | β p = true}))) (A * (pr (E.bcell s u β F) a k * ((if β (k - 1) = true ∧ β k = true then E.bra (Leg.site (pt s (u + 1) (k - 1)) (s + 1)) else 1) * Y))) = (Net E.n R) (A * (pr F a k * Y))
    simpa [mt (hβ b)] using this b le_rfl l
  intro k l' l
  --> k : ℤ;  l' : k ≤ b;  l : a ≤ k
  induction k, l using Int.leInduction generalizing Y with
  --> l l' : a ≤ b
  --> ⊢ (Net E.n (R ∪ image (pt s (u + 1)) ({p ∈ Ico a a | β p = true}))) (A * (pr (E.bcell s u β F) a a * ((if β (a - 1) = true ∧ β a = true then E.bra (Leg.site (pt s (u + 1) (a - 1)) (s + 1)) else 1) * Y))) = (Net E.n R) (A * (pr F a a * Y))
  | base => simp [mt (hβ (a - 1))]
  | succ k l ih =>
  --> ih : ∀ {Y : JM E.V}, Y ∈ sp (low s u) → k ≤ b → (Net E.n (R ∪ image (pt s (u + 1)) ({p ∈ Ico a k | β p = true}))) (A * (pr (E.bcell s u β F) a k * ((if β (k - 1) = true ∧ β k = true then E.bra (Leg.site (pt s (u + 1) (k - 1)) (s + 1)) else 1) * Y))) = (Net E.n R) (A * (pr F a k * Y))
  --> l' : k + 1 ≤ b
  --> ⊢ (Net E.n (R ∪ image (pt s (u + 1)) ({p ∈ Ico a (k + 1) | β p = true}))) (A * (pr (E.bcell s u β F) a (k + 1) * ((if β (k + 1 - 1) = true ∧ β (k + 1) = true then E.bra (Leg.site (pt s (u + 1) (k + 1 - 1)) (s + 1)) else 1) * Y))) = (Net E.n R) (A * (pr F a (k + 1) * Y))
  rw [pr_succ l, pr_succ l, mul_assoc, mul_assoc, ← ih (mul_mem (hF k l l') hY) (by omega), ← insert_Ico_right_eq_Ico_add_one l, filter_insert]
  --> ⊢ (Net E.n (R ∪ image (pt s (u + 1)) (if β k = true then insert k ({p ∈ Ico a k | β p = true}) else {p ∈ Ico a k | β p = true}))) (A * (pr (E.bcell s u β F) a k * (E.bcell s u β F k * …))) = (Net E.n (R ∪ image (pt s (u + 1)) ({p ∈ Ico a k | β p = true}))) (A * (pr (E.bcell s u β F) a k * ((if β (k - 1) = true ∧ β k = true then E.bra (Leg.site (pt s (u + 1) (k - 1)) (s + 1)) else 1) * (F k * Y))))
  clear ih
  by_cases e : β k; swap; /-> e : ¬β k = true -/ simp [e, bcell]
  --> e : β k = true
  have n (v) : pt s (u + 1) v ∉ R ∧ pt s (u + 1 + 1) v ∉ R := by constructor <;> apply mt (hR _) <;> simp
  rw [if_pos e, image_insert, union_insert, ← mul_assoc, ← mul_assoc _ _ Y]
  --> ⊢ (Net E.n (insert (pt s (u + 1) k) …)) (A * pr (E.bcell s u β F) a k * ((E.bcell s u β F k * if β (k + 1 - 1) = true ∧ β (k + 1) = true then E.bra (Leg.site (pt s (u + 1) (k + 1 - 1)) (s + 1)) else 1) * Y)) = (Net E.n (R ∪ image (pt s (u + 1)) ({p ∈ Ico a k | β p = true}))) …
  have m : low s u ⊆ (loc (pt s (u + 1) k))ᶜ := fun i a (b : i.at = _) => by simp [b] at a
  refine (peel (by simp [n]) (mul_mem (sp_mono hA m) (pr_mem fun p a b =>
    bcell_mem (sp_mono (hF p a (by omega)) m) (by simp [b.ne]))) (sp_mono hY m)).trans ?_
  rw [mul_assoc, ← mul_assoc _ (F k), prod_rot4 _ s]; refine congrArg (fun X => Net _ _ (A * (pr _ a k * (X * Y)))) ?_
  have l (p : β (k - 1)) : a < k := by linarith [(hβ (k - 1) p).1]
  by_cases p : β (k - 1) <;> simp [n, l, hβ k e, p, e, w]
  --> p : β (k - 1) = true  ⊢ (long)
  rw [mul_ab (T_mem (by simp)).2.1]
  all_goals split <;> simp [bcell, e, p, ‹_›, e0, e1, bra_ket, (jb_comm _ (E.bra _)).left_comm, bond_comm (j := .site _ (s + 1))]

def _root_.RW.region (h : Box) (β : Fin 4 → ℤ → Bool) (σ : Finset (Fin 4) := univ) :=
  box h ∪ σ.biUnion fun s => {p ∈ h.pos' s | β s p}.image (pt s (h s + 1))

lemma co_le (o : h.OK) (a : b ∈ h.pos' d) : co s (h.at d b) ≤ h s ∧ (d ≠ s → co s (pt d (h d + 1) b) ≤ h s) := by
  have := o.at s; revert d; simp [rot4 s, Box.at, pt_rot]; /-> this : 0 ≤ h s + h (s + 2) ∧ 0 ≤ h (s + 1) + h (s + 3)  ⊢ (-h s ≤ b → b ≤ h (s + 2) → -b ≤ h s) ∧ (-h (s + 1) ≤ b → b ≤ h (s + 3) → -h (s + 2) ≤ h s ∧ -1 ≤ h s + h (s + 2)) -/ omega

/-- Moves the sites of the cells `w` into the bulk. -/
lemma bumps (o : h.OK) {β : Fin 4 → ℤ → Bool} {K : Fin 4 → JM E.V} {F : Fin 4 → ℤ → JM E.V} [∀ s, Num (K s)] [∀ s, Cov (K s)]
    [∀ s p, Cov (F s p)] (hβ : ∀ s p, β s p → p ∈ h.pos' s ∧ F s p = E.w (h.at s p) s) (hF : ∀ s p, F s p ∈ sp {.site (h.at s p) s}) :
    Net E.n (region h β) (cyc4 fun s => K s * along h s (E.bcell s (h s) (β s) (F s))) =
    Net E.n (box h) (cyc4 fun s => K s * along h s (F s)) := by
  let G (σ : Finset _) (s) := K s * along h s (if s ∈ σ then E.bcell s (h s) (β s) (F s) else F s)
  suffices ∀ σ, Net E.n (region h β σ) (cyc4 (G σ)) = Net E.n (box h) (cyc4 (G ∅)) by simpa [G] using this univ
  have c (R σ) := cyc4_rot (S := covs E.V) (Net E.n R) (fun X (_ : Cov _) Y (_ : Cov _) => Net_comm X Y) (X := G σ) fun s =>
    mul_mem (show Cov _ from inferInstance) <| pr_mem fun p _ _ => show Cov _ by unfold bcell; /-> ⊢ Cov ((if s ∈ σ then fun p => if β s p = true then (if β s (p - 1) = true then 1 else E.ket (Leg.site (pt s (h s + 1) p) (s + 3))) * E.T (Leg.site (pt s (h s + 1) p) s) * if β s (p + 1) = true then 1 else E.bra (Leg.site (pt s (h s + 1) p) (s + 1)) else F s p else F s) p) -/ split <;> infer_instance
  --> c : ∀ (R : Finset Site) (σ : Finset (Fin 4)) (s : Fin 4), (Net E.n R) (cyc4 (G σ)) = (Net E.n R) (cyc4 (G σ) s)
  intro σ
  --> σ : Finset (Fin 4)
  induction σ using Finset.induction with
  --> ⊢ (Net E.n (region h β ∅)) (cyc4 (G ∅)) = (Net E.n (box h)) (cyc4 (G ∅))
  | empty => simp [region]
  | insert s σ hs ih =>
  --> s : Fin 4;  hs : s ∉ σ;  ih : (Net E.n (region h β σ)) (cyc4 (G σ)) = (Net E.n (box h)) (cyc4 (G ∅))
  --> ⊢ (Net E.n (region h β (insert s σ))) (cyc4 (G (insert s σ))) = (Net E.n (box h)) (cyc4 (G ∅))
  have f (d p a b) := sp_mono (T := low s (h s)) (hF d p) (Set.singleton_subset_iff.2 (co_le o (mem_Ico.2 ⟨a, b⟩)).1)
  --> f : ∀ (d : Fin 4) (p : ℤ), -h (d + 3) ≤ p → p < h (d + 1) + 1 → F d p ∈ sp (low s (h s))
  have g (d) (n : d ≠ s) : G (insert s σ) d = G σ d ∧ G σ d ∈ sp (low s (h s)) := ⟨by simp [G, n], mul_mem Num.mem <| pr_mem fun p a b => by
    --> d : Fin 4;  n : d ≠ s;  p : ℤ;  a : -h (d + 3) ≤ p;  b : p < h (d + 1) + 1
    --> ⊢ (if d ∈ σ then E.bcell d (h d) (β d) (F d) else F d) p ∈ sp (low s (h s))
    split; /-> h✝ : d ∈ σ  ⊢ E.bcell d (h d) (β d) (F d) p ∈ sp (low s (h s)) -/ exacts [bcell_mem (f d p a b) fun _ _ => (co_le o (mem_Ico.2 ⟨a, b⟩)).2 n, f d p a b]⟩
  rw [← ih, c _ _ s, c _ _ s, cyc4, cyc4, (g (s + 1) (by simp)).1, (g (s + 2) (by simp)).1, (g (s + 3) (by simp)).1,
    region, biUnion_insert, union_comm (image ..), ← union_assoc]
  --> ⊢ (Net E.n ((box h ∪ σ.biUnion fun s => image (pt s (h s + 1)) ({p ∈ h.pos' s | β s p = true})) ∪ image (pt s (h s + 1)) ({p ∈ h.pos' s | β s p = true}))) (G (insert s σ) s * (G σ (s + 1) * (G σ (s + 2) * G σ (s + 3)))) = (Net E.n (region h β σ)) (G σ s * (G σ (s + 1) * (G σ (s + 2) * G σ (s + 3))))
  have m : G σ (s + 1) * (G σ (s + 2) * G σ (s + 3)) ∈ sp (low s (h s)) := by only g; mem [ne_eq, add_eq_left, Fin.reduceEq, not_false_eq_true]
  simp only [G, hs, mem_insert_self, mul_assoc] at m ⊢
  --> m : K (s + 1) * (along h (s + 1) (if s + 1 ∈ σ then E.bcell (s + 1) (h (s + 1)) (β (s + 1)) (F (s + 1)) else F (s + 1)) * (K (s + 2) * (along h (s + 2) (if s + 2 ∈ σ then E.bcell (s + 2) (h (s + 2)) (β (s + 2)) (F (s + 2)) else F (s + 2)) * (K (s + 3) * along h (s + 3) (if s + 3 ∈ σ then E.bcell (s + 3) (h (s + 3)) (β (s + 3)) (F (s + 3)) else F (s + 3)))))) ∈ sp (low s (h s))
  --> ⊢ (long)
  have := o.at s
  --> this : 0 ≤ h s + h (s + 2) ∧ 0 ≤ h (s + 1) + h (s + 3)  ⊢ (long)
  refine run (by omega) (forall_mem_union.2 ⟨fun _ h => mem_box.1 h s, fun x h => ?_⟩) (fun p h => ?_) (f s) Num.mem m
  --> o : h✝.OK;  hβ : ∀ (s : Fin 4) (p : ℤ), β s p = true → p ∈ h✝.pos' s ∧ F s p = E.w (h✝.at s p) s
  --> hF : ∀ (s : Fin 4) (p : ℤ), F s p ∈ sp {Leg.site (h✝.at s p) s}
  --> ih : (Net E.n (region h✝ β σ)) (cyc4 (G σ)) = (Net E.n (box h✝)) (cyc4 (G ∅))
  --> f : ∀ (d : Fin 4) (p : ℤ), -h✝ (d + 3) ≤ p → p < h✝ (d + 1) + 1 → F d p ∈ sp (low s (h✝ s))
  --> g : ∀ (d : Fin 4), d ≠ s → G (insert s σ) d = G σ d ∧ G σ d ∈ sp (low s (h✝ s))
  --> m : K (s + 1) * (along h✝ (s + 1) (if s + 1 ∈ σ then E.bcell (s + 1) (h✝ (s + 1)) (β (s + 1)) (F (s + 1)) else F (s + 1)) * (K (s + 2) * (along h✝ (s + 2) (if s + 2 ∈ σ then E.bcell (s + 2) (h✝ (s + 2)) (β (s + 2)) (F (s + 2)) else F (s + 2)) * (K (s + 3) * along h✝ (s + 3) (if s + 3 ∈ σ then E.bcell (s + 3) (h✝ (s + 3)) (β (s + 3)) (F (s + 3)) else F (s + 3)))))) ∈ sp (low s (h✝ s))
  --> this : 0 ≤ h✝ s + h✝ (s + 2) ∧ 0 ≤ h✝ (s + 1) + h✝ (s + 3);  x : Site
  --> h : x ∈ σ.biUnion fun s => image (pt s (h✝ s + 1)) ({p ∈ h✝.pos' s | β s p = true})  ⊢ co s x ≤ h✝ s
  · simp only [mem_biUnion, mem_image, mem_filter] at h
    --> h : ∃ a ∈ σ, ∃ a_1, (a_1 ∈ h✝.pos' a ∧ β a a_1 = true) ∧ pt a (h✝ a + 1) a_1 = x
    obtain ⟨d, a, p, b, rfl⟩ := h; exact (co_le o b.1).2 (ne_of_mem_of_not_mem a hs)
  --> o : h✝.OK;  hβ : ∀ (s : Fin 4) (p : ℤ), β s p = true → p ∈ h✝.pos' s ∧ F s p = E.w (h✝.at s p) s
  --> hF : ∀ (s : Fin 4) (p : ℤ), F s p ∈ sp {Leg.site (h✝.at s p) s}
  --> ih : (Net E.n (region h✝ β σ)) (cyc4 (G σ)) = (Net E.n (box h✝)) (cyc4 (G ∅))
  --> f : ∀ (d : Fin 4) (p : ℤ), -h✝ (d + 3) ≤ p → p < h✝ (d + 1) + 1 → F d p ∈ sp (low s (h✝ s))
  --> g : ∀ (d : Fin 4), d ≠ s → G (insert s σ) d = G σ d ∧ G σ d ∈ sp (low s (h✝ s))
  --> m : K (s + 1) * (along h✝ (s + 1) (if s + 1 ∈ σ then E.bcell (s + 1) (h✝ (s + 1)) (β (s + 1)) (F (s + 1)) else F (s + 1)) * (K (s + 2) * (along h✝ (s + 2) (if s + 2 ∈ σ then E.bcell (s + 2) (h✝ (s + 2)) (β (s + 2)) (F (s + 2)) else F (s + 2)) * (K (s + 3) * along h✝ (s + 3) (if s + 3 ∈ σ then E.bcell (s + 3) (h✝ (s + 3)) (β (s + 3)) (F (s + 3)) else F (s + 3)))))) ∈ sp (low s (h✝ s))
  --> this : 0 ≤ h✝ s + h✝ (s + 2) ∧ 0 ≤ h✝ (s + 1) + h✝ (s + 3);  p : ℤ;  h : β s p = true
  --> ⊢ -h✝ (s + 3) ≤ p ∧ p < h✝ (s + 1) + 1 ∧ (pt s (h✝ s) p ∈ box h✝ ∪ σ.biUnion fun s => image (pt s (h✝ s + 1)) ({p ∈ h✝.pos' s | β s p = true})) ∧ F s p = E.w (pt s (h✝ s) p) s
  · obtain ⟨a, b⟩ := hβ s p h; simp [b, Box.at] at a ⊢; /-> b : F s p = E.w (h✝.at s p) s;  a : -h✝ (s + 3) ≤ p ∧ p ≤ h✝ (s + 1)  ⊢ -h✝ (s + 3) ≤ p ∧ p ≤ h✝ (s + 1) ∧ (p ≤ h✝ (s + 1) ∧ -h✝ s ≤ h✝ (s + 2) ∧ -p ≤ h✝ (s + 3) ∨ ∃ a ∈ σ, ∃ a_1, ((-h✝ (a + 3) ≤ a_1 ∧ a_1 ≤ h✝ (a + 1)) ∧ β a a_1 = true) ∧ pt a (h✝ a + 1) a_1 = pt s (h✝ s) p) -/ omega

variable (E)
abbrev M4 := Matrix (Fin 4) (Fin 4) (JM E.V)
def cel' (x : Site) (d : Fin 4) : Fin 4 → Fin 4 → JM E.V
  | 0, 0 => E.T (.site x d)
  | 1, 1 => E.bra (.site x d) * E.U
  | 1, 2 => E.bra (.site x d) * E.e
  | 1, 3 => E.bra (.site x d) * (E.e * E.L)
  | 2, 2 => E.w x d
  | 2, 3 => E.e * E.ket (.site x d)
  | 3, 3 => E.U' * E.ket (.site x d)
  | _, _ => 0
def cor' : Fin 4 → Fin 4 → JM E.V
  | 0, 0 => E.C | 0, 1 | 3, 0 => E.I | 1, 0 => E.R0
  | 1, 1 => E.R0 * E.Ci | 1, 2 => E.L' * E.e | 1, 3 => E.L' * E.e * E.L
  | 2, 2 => E.e | 2, 3 => E.e * E.L | 3, 1 => E.Ci
  | _, _ => 0
def cel (x : Site) (d : Fin 4) : E.M4 := .of (E.cel' x d)
def cor : E.M4 := .of E.cor'
open Classical in
def prj (b : Prop) : E.M4 := if b then 1 - .single 0 0 1 else .single 0 0 1
def body (h : Box) (ε : Finset (Fin 4)) (s) := E.prj (s ∈ ε) * along h s fun p => E.cel (h.at s p) s
/-- The partition function, differenced in the positions of the sides `ε`. -/
def ring (h ε) := Net E.n (box h) (cyc4 fun s => E.cor * E.body h ε s).trace
def K0 : Fin 4 → JM E.V := ![E.C, E.R0, 0, E.I]
def Kc : Fin 4 → JM E.V := ![E.L', E.L' * E.e + E.R0 * E.U', E.e, E.U']
def KA : Fin 4 → JM E.V := ![1, E.Ci, -E.U', -E.U' * E.L]
def KB : Fin 4 → JM E.V := ![0, 0, 1, E.L]
def Kr := E.L • E.KA + E.M • E.KB
def KN (X : JM E.V) := Matrix.vecMulVec E.Kc (X • E.Kr)
variable {E}

macro "kalg" : tactic => `(tactic| (simp [funext_iff, ← Matrix.ext_iff, all4, Matrix.vecMulVec, Matrix.vecMul, Matrix.mulVec, dotProduct,
  Fin.sum_univ_four, -Matrix.cons_vecMul, -Matrix.mulVec_cons, cel, cel', cor, cor', K0, Kc, KA, KB, e, R0, U, U'] <;> and_intros <;> abel))
lemma cor_eq : E.cor = .vecMulVec E.K0 E.KA + .vecMulVec E.Kc E.KB := by kalg
lemma K_cel : E.KA ᵥ* E.cel x d = E.T (.site x d) • E.KA ∧ E.KB ᵥ* E.cel x d = E.w x d • E.KB := by kalg
lemma K_dot : E.KA ⬝ᵥ E.K0 = 0 ∧ E.KA ⬝ᵥ E.Kc = 0 ∧ E.KB ⬝ᵥ E.K0 = E.L ∧ E.KB ⬝ᵥ E.Kc = E.M := by kalg
lemma cel_K : ∀ k, (E.cel x d * E.cor) k 0 = E.Kc k * E.ket (.site x d) := by simp only [Matrix.mul_apply]; /-> ⊢ ∀ (k : Fin 4), ∑ j, E.cel x d k j * E.cor j 0 = E.Kc k * E.ket (Leg.site x d) -/ kalg
lemma cel_zero : .single 0 0 X * E.cel x d = .single 0 0 (X * E.T (.site x d)) ∧
    E.cel x d * .single 0 0 X = .single 0 0 (E.T (.site x d) * X) := by simp [← Matrix.ext_iff, all4, cel, cel']
lemma cel_prj (b) : Commute (E.cel x d) (E.prj b) := by simp [Commute, SemiconjBy, prj, cel_zero]

lemma cor_pr (x : ℤ → Site) : E.cor * (pr (fun p => E.cel (x p) d) a b * E.cor) = E.KN (pr (fun p => E.w (x p) d) a b) := by
  have {v : Fin 4 → JM E.V} {t : ℤ → JM E.V} (h : ∀ p, v ᵥ* E.cel (x p) d = t p • v) : v ᵥ* pr (fun p => E.cel (x p) d) a b = pr t a b • v :=
    pr_rel (v ᵥ* · = · • v) (by simp) (by simp +contextual [← Matrix.vecMul_vecMul, h, Matrix.smul_vecMul, mul_smul])
  simp [cor_eq, Matrix.vecMulVec_mul, ← Matrix.vecMul_vecMul, this fun _ => K_cel.1, this fun _ => K_cel.2, Matrix.smul_vecMul,
    Matrix.vecMul_vecMulVec, K_dot, KN, Kr, Matrix.vecMulVec_add, mul_smul]

lemma cel_cor {x' d'} : E.cel x d * E.cor * .single 0 0 X * (E.cor * E.cel x' d') = E.KN (E.ket (.site x d) * X * E.bra (.site x' d')) := by
  have this (k) : (E.cor * E.cel x' d') 0 k = E.bra (.site x' d') * E.Kr k := by
    simp [cor_eq, Matrix.vecMulVec_mul, K_cel]; /-> ⊢ Matrix.vecMulVec E.K0 (E.T (Leg.site x' d') • E.KA) 0 k + Matrix.vecMulVec E.Kc (E.w x' d' • E.KB) 0 k = E.bra (Leg.site x' d') * E.Kr k -/ simp [Matrix.vecMulVec, Kr, K0, Kc]
  ext1 a b; rw [Matrix.mul_apply, Fin.sum_univ_four]
  --> a b : Fin 4
  --> ⊢ (E.cel x d * E.cor * Matrix.single 0 0 X) a 0 * (E.cor * E.cel x' d') 0 b + (E.cel x d * E.cor * Matrix.single 0 0 X) a 1 * (E.cor * E.cel x' d') 1 b + (E.cel x d * E.cor * Matrix.single 0 0 X) a 2 * (E.cor * E.cel x' d') 2 b + (E.cel x d * E.cor * Matrix.single 0 0 X) a 3 * (E.cor * E.cel x' d') 3 b = E.KN … a b
  simp [-mul_assoc, cel_K, this]; /-> ⊢ E.Kc a * E.ket (Leg.site x d) * X * (E.bra (Leg.site x' d') * E.Kr b) = … -/ simp [KN, Matrix.vecMulVec]

instance (p q) : Cov (E.cel' x d p q) := by unfold cel'; /-> ⊢ Cov (match p, q with | 0, 0 => E.T (Leg.site x d) | 1, 1 => E.bra (Leg.site x d) * E.U | 1, 2 => E.bra (Leg.site x d) * E.e | 1, 3 => E.bra (Leg.site x d) * (E.e * E.L) | 2, 2 => E.w x d | 2, 3 => E.e * E.ket (Leg.site x d) | 3, 3 => E.U' * E.ket (Leg.site x d) | x, x_1 => 0) -/ split <;> infer_instance
instance (p q) : Cov (E.cor' p q) := by unfold cor'; /-> ⊢ Cov (match p, q with | 0, 0 => E.C | 0, 1 => E.I | 3, 0 => E.I | 1, 0 => E.R0 | 1, 1 => E.R0 * E.Ci | 1, 2 => E.L' * E.e | 1, 3 => E.L' * E.e * E.L | 2, 2 => E.e | 2, 3 => E.e * E.L | 3, 1 => E.Ci | x, x_1 => 0) -/ split <;> infer_instance
instance (p q) : Num (E.cor' p q) := by unfold cor'; /-> ⊢ Num (match p, q with | 0, 0 => E.C | 0, 1 => E.I | 3, 0 => E.I | 1, 0 => E.R0 | 1, 1 => E.R0 * E.Ci | 1, 2 => E.L' * E.e | 1, 3 => E.L' * E.e * E.L | 2, 2 => E.e | 2, 3 => E.e * E.L | 3, 1 => E.Ci | x, x_1 => 0) -/ split <;> infer_instance
lemma cel_mem (h : .site x d ∈ S) (p q) : E.cel' x d p q ∈ sp S := by unfold cel'; /-> ⊢ (match p, q with | 0, 0 => E.T (Leg.site x d) | 1, 1 => E.bra (Leg.site x d) * E.U | 1, 2 => E.bra (Leg.site x d) * E.e | 1, 3 => E.bra (Leg.site x d) * (E.e * E.L) | 2, 2 => E.w x d | 2, 3 => E.e * E.ket (Leg.site x d) | 3, 3 => E.U' * E.ket (Leg.site x d) | x, x_1 => 0) ∈ sp S -/ split <;> mem [T_mem, w_mem, Num.mem]
instance : Num E.cor := ⟨fun p q => Num.mem (X := E.cor' p q)⟩
lemma prj_mem (S : Subalgebra ℂ (JM E.V)) (b) : E.prj b ∈ S.matrix := by
  have : (.single 0 0 1 : E.M4) ∈ S.matrix := fun _ _ => by simp [Matrix.single_apply, ite_mem]
  simp [prj, ite_mem, sub_mem, this]
instance (b) : Num (E.prj b) := ⟨prj_mem _ _⟩

lemma Net_trace : ∀ X ∈ (covs W).matrix (n := Fin 4), ∀ Y ∈ (covs W).matrix, Net E.n R (X * Y).trace = Net E.n R (Y * X).trace := by
  intro X a Y b
  --> X : Matrix (Fin 4) (Fin 4) (JM W);  a : X ∈ (covs W).matrix;  Y : Matrix (Fin 4) (Fin 4) (JM W)
  --> b : Y ∈ (covs W).matrix
  simp only [Matrix.trace, Matrix.diag, Matrix.mul_apply, map_sum]; rw [sum_comm]
  --> ⊢ ∑ y, ∑ x, (Net E.n R) (X x y * Y y x) = ∑ x, ∑ x_1, (Net E.n R) (Y x x_1 * X x_1 x)
  exact sum_congr rfl fun _ _ => sum_congr rfl fun _ _ => @Net_comm _ _ _ _ _ (a ..) (b ..)
lemma cor_cov : E.cor ∈ (covs _).matrix := fun p q => inferInstanceAs (Cov (E.cor' p q))
lemma cel_cov : E.cel x d ∈ (covs _).matrix := fun p q => inferInstanceAs (Cov (E.cel' x d p q))
lemma ring_rot (s) : E.ring h ε = Net E.n (box h) (cyc4 (fun s => E.cor * E.body h ε s) s).trace :=
  cyc4_rot (fun X : E.M4 => Net _ _ X.trace) Net_trace (fun _ => mul_mem cor_cov <| mul_mem (prj_mem _ _) <| pr_mem fun _ _ _ => cel_cov) s

lemma Net_KN {R' X'} {A B : E.M4} (a : A ∈ sp S) (b : B ∈ sp S)
    (h : ∀ A ∈ sp S, ∀ Y ∈ sp S, Net E.n R (A * (X * Y)) = Net E.n R' (A * (X' * Y))) :
    Net E.n R (A * (E.KN X * B)).trace = Net E.n R' (A * (E.KN X' * B)).trace := by
  have : ∀ k, E.Kc k ∈ sp S ∧ E.Kr k ∈ sp S := by simp [all4, Kc, Kr, KA, KB]
  simp only [KN, Matrix.vecMulVec_mul, Matrix.mul_vecMulVec, Matrix.smul_vecMul, Matrix.trace, map_sum, Matrix.diag,
    Matrix.vecMulVec_apply, Pi.smul_apply, smul_eq_mul, Matrix.mulVec, Matrix.vecMul, dotProduct]
  --> ⊢ ∑ x, (Net E.n R) ((∑ x_1, A x x_1 * E.Kc x_1) * (X * ∑ x_1, E.Kr x_1 * B x_1 x)) = ∑ x, (Net E.n R') ((∑ x_1, A x x_1 * E.Kc x_1) * (X' * ∑ x_1, E.Kr x_1 * B x_1 x))
  exact sum_congr rfl fun _ _ => h _ (sum_mem fun k _ => mul_mem (a _ _) (this k).1) _ (sum_mem fun k _ => mul_mem (this k).2 (b _ _))

lemma Net_grow (o : h.OK) (a : A ∈ sp (low s (h s))) (b : Y ∈ sp (low s (h s))) :
    Net E.n (box (grow h s)) (A * (E.ket (.site (pt s (h s + 1) (-h (s + 3))) (s + 3)) * along h s (fun p => E.T (.site (pt s (h s + 1) p) s)) *
      E.bra (.site (pt s (h s + 1) (h (s + 1))) (s + 1)) * Y)) = Net E.n (box h) (A * (along h s (fun p => E.w (h.at s p) s) * Y)) := by
  have := o.at s
  --> this : 0 ≤ h s + h (s + 2) ∧ 0 ≤ h (s + 1) + h (s + 3)
  refine .trans ?_ (run (β := (· ∈ h.pos' s)) (by omega) (fun _ h => mem_box.1 h s) (by simp [Box.at]; /-> ⊢ ∀ (p : ℤ), -h (s + 3) ≤ p → p ≤ h (s + 1) → -h (s + 3) ≤ p ∧ p ≤ h (s + 1) ∧ -h s ≤ h (s + 2) ∧ -p ≤ h (s + 3) -/ omega)
    (fun _ _ _ => w_mem (by simp [Box.at])) a b)
  --> ⊢ … = (Net E.n (box h ∪ image (pt s (h s + 1)) ({p ∈ Ico (-h (s + 3)) (h (s + 1) + 1) | decide (p ∈ h.pos' s) = true}))) (A * (pr (E.bcell s (h s) (fun x => decide (x ∈ h.pos' s)) fun p => E.w (h.at s p) s) (-h (s + 3)) (h (s + 1) + 1) * Y))
  refine congr(Net _ $(?_) (A * ($(?_) * Y)))
  --> ⊢ box (grow h s) = box h ∪ …
  · ext x; obtain ⟨u, v, rfl⟩ := exists_pt s x; simp; /-> u v : ℤ  ⊢ u ≤ h s + 1 ∧ v ≤ h (s + 1) ∧ -u ≤ h (s + 2) ∧ -v ≤ h (s + 3) ↔ u ≤ h s ∧ v ≤ h (s + 1) ∧ -u ≤ h (s + 2) ∧ -v ≤ h (s + 3) ∨ (-h (s + 3) ≤ v ∧ v ≤ h (s + 1)) ∧ h s + 1 = u -/ omega
  --> ⊢ (E.ket (Leg.site (pt s (h s + 1) (-h (s + 3))) (s + 3)) * along h s fun p => E.T (Leg.site (pt s (h s + 1) p) s)) * E.bra (Leg.site (pt s (h s + 1) (h (s + 1))) (s + 1)) = pr (E.bcell s (h s) (fun x => decide (x ∈ h.pos' s)) fun p => E.w (h.at s p) s) (-h (s + 3)) (h (s + 1) + 1)
  have l : -h (s + 3) ≤ h (s + 1) := by omega
  suffices ∀ k ≤ h (s + 1), -h (s + 3) ≤ k → ∀ F Z, pr (E.bcell s (h s) (· ∈ h.pos' s) F) (-h (s + 3)) k *
      ((if decide (k - 1 ∈ h.pos' s) then 1 else E.ket (.site (pt s (h s + 1) k) (s + 3))) * Z) =
      E.ket (.site (pt s (h s + 1) (-h (s + 3))) (s + 3)) * (pr (fun p => E.T (.site (pt s (h s + 1) p) s)) (-h (s + 3)) k * Z) by
    --> this : ∀ k ≤ h (s + 1), -h (s + 3) ≤ k → ∀ (F : ℤ → JM E.V) (Z : JM E.V), pr (E.bcell s (h s) (fun x => decide (x ∈ h.pos' s)) F) (-h (s + 3)) k * ((if decide (k - 1 ∈ h.pos' s) = true then 1 else E.ket (Leg.site (pt s (h s + 1) k) (s + 3))) * Z) = E.ket (Leg.site (pt s (h s + 1) (-h (s + 3))) (s + 3)) * (pr (fun p => E.T (Leg.site (pt s (h s + 1) p) s)) (-h (s + 3)) k * Z)
    rw [along, pr_succ l, pr_succ l, bcell, if_pos (by simpa)]; simp only [mul_assoc, this _ le_rfl l]; simp
  intro k l' l F
  --> k : ℤ;  l' : k ≤ h (s + 1);  l : -h (s + 3) ≤ k;  F : ℤ → JM E.V  ⊢ ∀ (Z : JM E.V), …
  induction k, l using Int.leInduction with
  --> l l' : -h (s + 3) ≤ h (s + 1)
  --> ⊢ ∀ (Z : JM E.V), pr … (-h (s + 3)) (-h (s + 3)) * ((if decide (-h (s + 3) - 1 ∈ h.pos' s) = true then 1 else …) * Z) = E.ket (Leg.site (pt s (h s + 1) (-h (s + 3))) (s + 3)) * (pr … (-h (s + 3)) (-h (s + 3)) * Z)
  | base => simp
  | succ k l ih =>
    --> ih : k ≤ h (s + 1) → ∀ (Z : JM E.V), pr (E.bcell s (h s) (fun x => decide (x ∈ h.pos' s)) F) (-h (s + 3)) k * ((if decide (k - 1 ∈ h.pos' s) = true then 1 else E.ket (Leg.site (pt s (h s + 1) k) (s + 3))) * Z) = E.ket (Leg.site (pt s (h s + 1) (-h (s + 3))) (s + 3)) * (pr (fun p => E.T (Leg.site (pt s (h s + 1) p) s)) (-h (s + 3)) k * Z)
    --> l' : k + 1 ≤ h (s + 1)
    --> ⊢ ∀ (Z : JM E.V), pr … (-h (s + 3)) (k + 1) * ((if decide (k + 1 - 1 ∈ h.pos' s) = true then 1 else E.ket (Leg.site (pt s (h s + 1) (k + 1)) (s + 3))) * Z) = … * (pr … (-h (s + 3)) (k + 1) * Z)
    have : k < h (s + 1) ∧ k ≤ h (s + 1) ∧ -h (s + 3) ≤ k + 1 := by omega
    rw [pr_succ l, pr_succ l, bcell, if_pos (by simp [l, this])]; simp only [mul_assoc, ih this.2.1]; simp [l, this]

lemma ring_grow (o : h.OK) (hs : s ∉ ε) : E.ring (grow h s) ε = E.ring h ε + E.ring h (insert s ε) := by
  have m (d) : E.body h ε d ∈ sp (low s (h s)) := mul_mem Num.mem <| pr_mem fun p a b => cel_mem (co_le o (mem_Ico.2 ⟨a, b⟩)).1
  have := o.at s
  --> this : 0 ≤ h s + h (s + 2) ∧ 0 ≤ h (s + 1) + h (s + 3)
  refine .trans ?_ <| (Net_KN (mul_mem (Num.mem (X := E.cor)) (m (s + 3))) (mul_mem (m (s + 1)) (mul_mem (Num.mem (X := E.cor)) (m (s + 2))))
    fun _ a _ => Net_grow o a).trans ?_
  --> ⊢ E.ring (grow h s) ε = (Net E.n (box (grow h s))) (E.cor * E.body h ε (s + 3) * (E.KN ((E.ket (Leg.site (pt s (h s + 1) (-h (s + 3))) (s + 3)) * along h s fun p => E.T (Leg.site (pt s (h s + 1) p) s)) * E.bra (Leg.site (pt s (h s + 1) (h (s + 1))) (s + 1))) * (E.body h ε (s + 1) * (E.cor * E.body h ε (s + 2))))).trace
  · have a : E.body (grow h s) ε s = .single 0 0 (along h s fun p => E.T (.site (pt s (h s + 1) p) s)) := by
      simp [body, along, Box.at, prj, hs]
      --> ⊢ Matrix.single 0 0 1 * pr (fun p => E.cel (pt s (h s + 1) p) s) (-h (s + 3)) (h (s + 1) + 1) = Matrix.single 0 0 (pr (fun p => E.T (Leg.site (pt s (h s + 1) p) s)) (-h (s + 3)) (h (s + 1) + 1))
      refine (pr_rel (fun (A : E.M4) t => ∀ X, (.single 0 0 X : E.M4) * A = .single 0 0 (X * t)) (by simp) ?_ 1).trans (by rw [one_mul])
      --> ⊢ ∀ (p : ℤ) (x : E.M4) (y : JM E.V), -h (s + 3) ≤ p → p < h (s + 1) + 1 → (∀ (X : JM E.V), Matrix.single 0 0 X * x = Matrix.single 0 0 (X * y)) → ∀ (X : JM E.V), Matrix.single 0 0 X * (E.cel (pt s (h s + 1) p) s * x) = Matrix.single 0 0 (X * (E.T (Leg.site (pt s (h s + 1) p) s) * y))
      simp +contextual only [← mul_assoc, cel_zero, implies_true]
    rw [ring_rot (s + 3), ← cel_cor, ← a]
    --> ⊢ (Net E.n (box (grow h s))) (cyc4 (fun s_1 => E.cor * E.body (grow h s) ε s_1) (s + 3)).trace = (Net E.n (box (grow h s))) (E.cor * E.body h ε (s + 3) * (E.cel (pt s (h s + 1) (-h (s + 3))) (s + 3) * E.cor * E.body (grow h s) ε s * (E.cor * E.cel (pt s (h s + 1) (h (s + 1))) (s + 1)) * …)).trace
    simp [cyc4, body, along, Box.at, pr_succ (show -h (s + 2) ≤ h s + 1 by omega), pr_pred (show -1 + -h s < h (s + 2) + 1 by omega),
      pt_rot, (cel_prj _).left_comm]
  --> ⊢ (Net E.n (box h)) (E.cor * E.body h ε (s + 3) * (E.KN (along h s fun p => E.w (h.at s p) s) * (E.body h ε (s + 1) * (E.cor * E.body h ε (s + 2))))).trace = E.ring h ε + E.ring h (insert s ε)
  · simp only [ring_rot (s + 3), along, ← cor_pr]; /-> ⊢ (Net E.n (box h)) (E.cor * E.body h ε (s + 3) * (E.cor * (pr (fun p => E.cel (h.at s p) s) (-h (s + 3)) (h (s + 1) + 1) * E.cor) * …)).trace = (Net E.n (box h)) (cyc4 (fun s => E.cor * E.body h ε s) (s + 3)).trace + (Net E.n (box h)) (cyc4 (fun s_1 => E.cor * E.body h (insert s ε) s_1) (s + 3)).trace -/ simp [cyc4, body, prj.eq_1 E True, prj.eq_1 E False, hs, along]

lemma ring_one (e : h 2 = -h 0) (e' : h 3 = -h 1) :
    E.ring h {0, 1} = val0 (E.r2 * E.r2) + val0 (E.C * (E.L' * E.M * E.L) - E.L' * E.L * (E.L' * E.L)) := by
  have b (ε) : ∀ s, E.body h ε s = E.prj (s ∈ ε) * E.cel (h 0, h 1) s := by simp [all4, body, along, e, e', pr_succ, Box.at, pt, dir, -zsmul_eq_mul]
  rw [ring, box, e, e', neg_neg, neg_neg, Icc_self]
  --> ⊢ (Net E.n {(h 0, h 1)}) (cyc4 (fun s => E.cor * E.body h {0, 1} s) 0).trace = …
  generalize (h 0, h 1) = x at *
  --> x : ℤ × ℤ;  b : ∀ (ε : Finset (Fin 4)) (s : Fin 4), E.body h ε s = E.prj (s ∈ ε) * E.cel x s
  --> ⊢ (Net E.n {x}) … = …
  have k := Net_KN (E := E) (X := E.corner x 2) (X' := E.M) (R := {x}) (R' := ∅) (A := E.prj True * E.cor * E.prj True) (B := 1) Num.mem Num.mem
    fun _ a _ b => by simpa [M_eq] using peel (X := E.corner x 2) (notMem_empty x) a b
  --> k : (Net E.n {x}) (E.prj True * E.cor * E.prj True * (E.KN (E.corner x 2) * 1)).trace = (Net E.n ∅) (E.prj True * E.cor * E.prj True * (E.KN E.M * 1)).trace
  rw (occs := [1]) [show E.corner x 2 = E.ket (.site x 1) * (E.T (.site x 2) * E.cor 0 0 * E.T (.site x 3)) * E.bra (.site x 0) by
    simp [corner, cor, cor']] at k
  --> k : (Net E.n {x}) (E.prj True * E.cor * E.prj True * (E.KN (E.ket (Leg.site x 1) * (E.T (Leg.site x 2) * E.cor 0 0 * E.T (Leg.site x 3)) * E.bra (Leg.site x 0)) * 1)).trace = …
  rw [← cel_cor, ← Matrix.single_mul_mul_single] at k
  --> k : (Net E.n {x}) (E.prj True * E.cor * E.prj True * (E.cel x 1 * E.cor * (Matrix.single 0 0 (E.T (Leg.site x 2)) * E.cor * Matrix.single 0 0 (E.T (Leg.site x 3))) * (E.cor * E.cel x 0) * 1)).trace = …
  trans Net E.n {x} (E.cor * E.cel x 0 * (E.prj True * E.cor * E.prj True * E.cel x 1 * E.cor * (E.prj False * E.cel x 2) * E.cor *
    (E.prj False * E.cel x 3))).trace
  --> ⊢ … = (Net E.n {x}) (E.cor * E.cel x 0 * (E.prj True * E.cor * E.prj True * E.cel x 1 * E.cor * (E.prj False * E.cel x 2) * E.cor * (E.prj False * E.cel x 3))).trace
  · simp [cyc4, b, (cel_prj _).left_comm]
  --> ⊢ (Net E.n {x}) (E.cor * E.cel x 0 * (E.prj True * E.cor * E.prj True * E.cel x 1 * E.cor * (E.prj False * E.cel x 2) * E.cor * (E.prj False * E.cel x 3))).trace = …
  rw [Net_trace _ (mul_mem cor_cov cel_cov) _ (by only; /-> ⊢ … * (E.prj False * E.cel x 3) ∈ (covs E.V).matrix -/ mem [prj_mem, cor_cov, cel_cov])]
  --> ⊢ (Net E.n {x}) (… * (E.prj False * E.cel x 3) * (E.cor * E.cel x 0)).trace = …
  simp only [prj.eq_1 E False, if_false, cel_zero, one_mul]
  --> ⊢ (Net E.n {x}) (… * Matrix.single 0 0 (E.T (Leg.site x 2)) * E.cor * Matrix.single 0 0 (E.T (Leg.site x 3)) * (E.cor * E.cel x 0)).trace = …
  simp only [mul_assoc, mul_one] at k ⊢
  --> k : (Net E.n {x}) (Matrix.trace (E.prj True * (E.cor * (E.prj True * (E.cel x 1 * (E.cor * (… * (E.cor * (… * (E.cor * E.cel x 0)))))))))) = (Net E.n ∅) (Matrix.trace (E.prj True * (E.cor * (E.prj True * E.KN E.M))))
  --> ⊢ (Net E.n {x}) (E.prj True * (E.cor * (E.prj True * (E.cel x 1 * (E.cor * (… * (E.cor * (… * (E.cor * E.cel x 0))))))))).trace = val0 (E.r2 * E.r2) + val0 (E.C * (E.L' * (E.M * E.L)) - E.L' * (E.L * (E.L' * E.L)))
  have c : ∀ k, Cov (E.Kc k) ∧ Cov (E.Kr k) := by simp [all4, Kc, Kr, KA, KB]; /-> ⊢ (Cov E.L' ∧ Cov E.L) ∧ (Cov (E.L' * E.e + E.R0 * E.U') ∧ Cov (E.L * E.Ci)) ∧ (Cov E.e ∧ Cov (-(E.L * E.U') + E.M)) ∧ Cov E.U' ∧ Cov (-(E.L * (E.U' * E.L)) + E.M * E.L) -/ and_intros <;> infer_instance
  have : E.Kr ⬝ᵥ (E.prj True * E.cor * E.prj True) *ᵥ E.Kc = E.r2 * E.M - (E.M * E.L - E.L * E.C) * E.L' := by
    simp only [← Matrix.mulVec_mulVec, Kr, prj]; simp only [r2]; /-> ⊢ (E.L • E.KA + E.M • E.KB) ⬝ᵥ (if True then 1 - Matrix.single 0 0 1 else Matrix.single 0 0 1) *ᵥ E.cor *ᵥ (if True then 1 - Matrix.single 0 0 1 else Matrix.single 0 0 1) *ᵥ E.Kc = (E.M * E.M - E.L * E.L') * E.M - (E.M * E.L - E.L * E.C) * E.L' -/ kalg
  rw [k]; trans Net E.n ∅ (E.M * (E.Kr ⬝ᵥ (E.prj True * E.cor * E.prj True) *ᵥ E.Kc))
  --> ⊢ (Net E.n ∅) (Matrix.trace (E.prj True * (E.cor * (E.prj True * E.KN E.M)))) = (Net E.n ∅) (E.M * E.Kr ⬝ᵥ (E.prj True * E.cor * E.prj True) *ᵥ E.Kc)
  · simp only [KN, Matrix.mul_vecMulVec, Matrix.mulVec_mulVec, Matrix.trace, dotProduct, mul_sum, map_sum, ← mul_assoc, Matrix.diag,
      Matrix.vecMulVec_apply, Pi.smul_apply, smul_eq_mul]
    --> ⊢ ∑ x, (Net E.n ∅) (((E.prj True * E.cor * E.prj True) *ᵥ E.Kc) x * E.M * E.Kr x) = ∑ x, (Net E.n ∅) (E.M * E.Kr x * ((E.prj True * E.cor * E.prj True) *ᵥ E.Kc) x)
    refine sum_congr rfl fun k _ => ?_
    --> k : Fin 4;  x✝ : k ∈ univ  ⊢ (Net E.n ∅) (… k * E.M * E.Kr k) = (Net E.n ∅) (E.M * E.Kr k * … k)
    rw [mul_assoc _ E.M]; refine @Net_comm _ _ _ _ _ ?_ (have := (c k).2; inferInstance)
    --> ⊢ Cov (((E.prj True * E.cor * E.prj True) *ᵥ E.Kc) k)
    simp only [Matrix.mulVec, dotProduct]
    --> ⊢ Cov (∑ x, (E.prj True * E.cor * E.prj True) k x * E.Kc x)
    exact (covs _).sum_mem fun j _ => mul_mem (mul_mem (mul_mem (prj_mem _ _) cor_cov) (prj_mem _ _) k j) (c j).1
  --> ⊢ (Net E.n ∅) (E.M * E.Kr ⬝ᵥ (E.prj True * E.cor * E.prj True) *ᵥ E.Kc) = …
  rw [this, show Net E.n ∅ (_ : JM E.V) = val0 _ from Net_empty]
  --> ⊢ val0 (E.M * (E.r2 * E.M - (E.M * E.L - E.L * E.C) * E.L')) = …
  have a := val0_comm (E.M * E.L * E.L') E.M; have b := val0_comm (E.M * E.M) (E.L * E.L')
  --> a : val0 (E.M * E.L * E.L' * E.M) = val0 (E.M * (E.M * E.L * E.L'))
  --> b : val0 (E.M * E.M * (E.L * E.L')) = val0 (E.L * E.L' * (E.M * E.M))
  have c := val0_comm (E.M * E.L) (E.C * E.L'); have d := val0_comm (E.L * E.L' * E.L) E.L'
  --> c : val0 (E.M * E.L * (E.C * E.L')) = val0 (E.C * E.L' * (E.M * E.L))
  --> d : val0 (E.L * E.L' * E.L * E.L') = val0 (E.L' * (E.L * E.L' * E.L))
  simp [r2] at a b c d ⊢; linear_combination c - a - b - d
end Sys

end
end RW
end
section -- T.Split
skip_all "AddLeftCancelMonoid.add_eq_zero AddRightCancelMonoid.add_eq_zero AffineBasis.linear_combination_coord_eq_self AffineBasis.sum_coord_apply_eq_one BooleanRing.mul_add_mul Complex.norm_ofNat Complex.ofReal_ofNat EmbeddingLike.apply_eq_iff_eq EuclideanDomain.div_self Fin.exists_succAbove_eq_iff Fin.exists_succ_eq Finset.Ico_eq_empty_of_le Finset.diag_mem_sym2_mem_iff Finset.forall_mem_const Finset.forall_mem_not_eq Finset.forall_mem_not_eq' Finset.insert_eq_of_mem Finset.isUnit_iff_singleton_aux Finset.prod_const Finset.prod_const_one Finset.prod_dite_eq Finset.prod_dite_eq' Finset.prod_ … (18056 more characters)

/-! Polynomials in the line variables, and the splitting of a ring at a dead line. -/
namespace RW
noncomputable section
setup
attribute [local simp] mul_add add_mul mul_assoc co_opp

abbrev LZ := Line → ℂ
section
variable {M N : Type} [Ring M] [Algebra ℂ M] [Ring N] [Algebra ℂ N] {X Y : LZ → M}
inductive Hol : (LZ → M) → Prop
  | const (X : M) : Hol fun _ => X
  | var (l) {X : LZ → M} : Hol X → Hol fun z => z l • X z
  | add {X Y : LZ → M} : Hol X → Hol Y → Hol fun z => X z + Y z
lemma Hol.map (h : Hol X) (F : M →ₗ[ℂ] N) : Hol fun z => F (X z) := by induction h <;> simp [const, var, add, *]
lemma Hol.mul (h : Hol X) (b : Hol Y) : Hol fun z => X z * Y z := by
  induction h; /-> X✝ : M  ⊢ Hol fun z => (fun x => X✝) z * Y z -/ exact b.map (.mulLeft ℂ _)
  --> l✝ : Line;  a✝ : Hol X✝;  a_ih✝ : Hol fun z => X✝ z * Y z
  --> ⊢ Hol fun z => (fun z => z l✝ • X✝ z) z * Y z
  all_goals simp [var, add, *]
lemma Hol.sub (h : Hol X) (b : Hol Y) : Hol fun z => X z - Y z := by simpa [sub_eq_add_neg] using h.add (b.map (-1))
def hol : Subsemiring (LZ → M) := ⟨⟨⟨{X | Hol X}, Hol.mul⟩, .const 1⟩, Hol.add, .const 0⟩
lemma Hol.tilt (l) (X Y : M) : Hol fun z => X + (z l - 1) • Y := by simp (maxDischargeDepth := 4) [sub_smul, add, sub, var, const]
end

def Disc (z : LZ) := ∀ l, ‖z l‖ ≤ 4 / 3
lemma Disc.one : Disc 1 := by norm_num [Disc]

lemma Hol.schwarz {F : LZ → ℂ} (h : Hol F) (Λ : Finset Line) {C} (h0 : ∀ l ∈ Λ, ∀ z, z l = 0 → F z = 0)
    (hC : ∀ z, Disc z → ‖F z‖ ≤ C) : ‖F 1‖ ≤ (3 / 4) ^ #Λ * C := by
  suffices ∀ z, Disc z → (∀ l ∈ Λ, z l = 1) → ‖F z‖ ≤ (3 / 4) ^ #Λ * C from this 1 .one (by simp)
  induction Λ using Finset.induction with
  --> h0 : ∀ l ∈ ∅, ∀ (z : LZ), z l = 0 → F z = 0
  --> ⊢ ∀ (z : LZ), Disc z → (∀ l ∈ ∅, z l = 1) → ‖F z‖ ≤ (3 / 4) ^ #∅ * C
  | empty => simpa
  | insert l Λ n ih =>
  --> l : Line;  n : l ∉ Λ
  --> ih : (∀ l ∈ Λ, ∀ (z : LZ), z l = 0 → F z = 0) → ∀ (z : LZ), Disc z → (∀ l ∈ Λ, z l = 1) → ‖F z‖ ≤ (3 / 4) ^ #Λ * C
  --> h0 : ∀ l_1 ∈ insert l Λ, ∀ (z : LZ), z l_1 = 0 → F z = 0
  --> ⊢ ∀ (z : LZ), Disc z → (∀ l_1 ∈ insert l Λ, z l_1 = 1) → ‖F z‖ ≤ (3 / 4) ^ #(insert l Λ) * C
  simp only [forall_mem_insert] at h0 ⊢
  --> h0 : (∀ (z : LZ), z l = 0 → F z = 0) ∧ ∀ x ∈ Λ, ∀ (z : LZ), z x = 0 → F z = 0
  --> ⊢ ∀ (z : LZ), Disc z → (z l = 1 ∧ ∀ x ∈ Λ, z x = 1) → ‖F z‖ ≤ (3 / 4) ^ #(insert l Λ) * C
  intro z a b
  --> z : LZ;  a : Disc z;  b : z l = 1 ∧ ∀ x ∈ Λ, z x = 1
  have d : Differentiable ℂ fun x => F (Function.update z l x) := by
    clear hC h0 ih; induction h; simp; simp only [Function.update_apply]; split
    --> a✝ : Hol X✝;  a_ih✝ : Differentiable ℂ fun x => X✝ (Function.update z l x);  h✝ : l✝ = l
    --> ⊢ Differentiable ℂ fun x => x • X✝ (Function.update z l x)
    exacts [differentiable_id.mul ‹_›, .const_mul ‹_› _, .add ‹_› ‹_›]
  have := Complex.dist_le_div_mul_dist_of_mapsTo_ball (c := 0) (z := z l) (R₁ := 4 / 3) (R₂ := (3 / 4) ^ #Λ * C) d.differentiableOn
    (fun x hx => by simp [h0.1] at hx ⊢; apply ih h0.2 <;> (only a b n hx; grind [Disc])) (by norm_num [b])
  --> this : dist (F (Function.update z l (z l))) (F (Function.update z l 0)) ≤ (3 / 4) ^ #Λ * C / (4 / 3) * dist (z l) 0
  simp [h0.1 (Function.update z l 0)] at this; grw [this]; simp [b, n, pow_succ']; /-> this : ‖F z‖ ≤ (3 / 4) ^ #Λ * C / (4 / 3) * ‖z l‖  ⊢ (3 / 4) ^ #Λ * C / (4 / 3) ≤ 3 / 4 * ((3 / 4) ^ #Λ * C) -/ linarith

variable {W : Sp} {S T : Set Leg} {Λ : 𝒜 →ₗ[ℂ] ℂ} {R : Reg} {z : LZ} {h : Box} {s : Fin 4} {p : ℤ} {x x' : Site} {X Y : JM W}

def gam (Λ : 𝒜 →ₗ[ℂ] ℂ) (X : JM W) := Λ (src 𝐬 * X.lmap str).c
lemma gam_lin (Λ) : IsLinearMap ℂ (gam (W := W) Λ) := by constructor <;> simp [gam, -Jet.mul_c]
lemma str_js (f) : str (js f * X).c = (f * X.lmap str).c := by simp [str_sc]
lemma ap_js (F f) : ap F (js f : JM W) = js (ap F f) := by jet
lemma gam_comm : ∀ X ∈ covs W, ∀ Y ∈ covs W, gam Λ (X * Y) = gam Λ (Y * X) := fun X (_ : Cov _) Y (_ : Cov _) => by rw [gam, cyc, gam]

lemma Hol.gam {X : LZ → JM W} (h : Hol X) : Hol fun z => gam (R.Φ z) (X z) := by
  have this (c : Cfg) (l) : Hol fun z => if l ∈ c.2 then z l else 1 - z l := by
    have := tilt l (1 : ℂ) 1; simp at this; /-> this : Hol fun z => z l -/ split <;> simp [sub, const, this]
  have this (c) := ((const (ber R.R (fun _ => (3 / 4 : ℂ)) c.1)).mul ((hol (M := ℂ)).prod_mem (t := R.Λ) fun l _ => this c l)).mul
    (h.map (gam_lin (gauss (R.K c))).mk')
  --> this : ∀ (c : Cfg), Hol fun z => ber R.R (fun x => 3 / 4) c.1 * (∏ i ∈ R.Λ, fun z => if i ∈ c.2 then z i else 1 - z i) z * (IsLinearMap.mk' (RW.gam (gauss (R.K c))) ⋯) (X z)
  simpa [hol, RW.gam, Reg.Φ, Reg.pw, Finset.sum_fn, ber, -Jet.mul_c] using hol.sum_mem (t := R.cfgs) fun c _ => this c

lemma str_PP (X Y : JM W) : (jc W.P * X * (jc W.P * Y)).lmap str = (jc W.P * X).lmap str * (jc W.P * Y).lmap str := by
  have (X Y : Mat W) : (X * (W.P * Y)) W.v W.v = X W.v W.v * Y W.v W.v := by simp [Matrix.mul_apply, Matrix.single_apply, ite_and]
  ext <;> simp [str_P, this]

@[simp] lemma vev_src (i) : vev (js (src i) : JM W) = 1 := by simp [vev, src]

lemma gam_PP {K : Ker} [Cov X] [Cov Y] (a : X ∈ sp S) (b : Y ∈ sp T) (h : ∀ i ∈ S, ∀ j ∈ T, K i j = 0) (hs : K 𝐬 𝐬 = 0) :
    gam (gauss K) (jc W.P * X * (jc W.P * Y)) = vev X * gam (gauss K) (jc W.P * Y) + vev Y * gam (gauss K) (jc W.P * X) := by
  have c (X : JM W) [Cov X] := Closed.str (Λ := gauss K) (fun k _ => gauss_op k) (js (src 𝐬) * (jc W.P * X))
  --> c : ∀ (X : JM W) [Cov X], (gauss K) (str (js (src 𝐬) * (jc W.P * X)).o) = vev (js (src 𝐬) * (jc W.P * X)) * (gauss K) 1 ∧ (gauss K) (str (js (src 𝐬) * (jc W.P * X)).a) = 0 ∧ (gauss K) (str (js (src 𝐬) * (jc W.P * X)).b) = 0
  have d := c Y; replace c := c X
  --> d : (gauss K) (str (js (src 𝐬) * (jc W.P * Y)).o) = vev (js (src 𝐬) * (jc W.P * Y)) * (gauss K) 1 ∧ (gauss K) (str (js (src 𝐬) * (jc W.P * Y)).a) = 0 ∧ (gauss K) (str (js (src 𝐬) * (jc W.P * Y)).b) = 0
  --> c : (gauss K) (str (js (src 𝐬) * (jc W.P * X)).o) = vev (js (src 𝐬) * (jc W.P * X)) * (gauss K) 1 ∧ (gauss K) (str (js (src 𝐬) * (jc W.P * X)).a) = 0 ∧ (gauss K) (str (js (src 𝐬) * (jc W.P * X)).b) = 0
  simp only [sp_jet, sp_mat, sp_self, vev_mul, vev_src, vev_P] at a b c d
  --> a : (∀ (i j : W.V), X.o i j ∈ Sup S) ∧ (∀ (i j : W.V), X.a i j ∈ Sup S) ∧ (∀ (i j : W.V), X.b i j ∈ Sup S) ∧ ∀ (i j : W.V), X.c i j ∈ Sup S
  --> b : (∀ (i j : W.V), Y.o i j ∈ Sup T) ∧ (∀ (i j : W.V), Y.a i j ∈ Sup T) ∧ (∀ (i j : W.V), Y.b i j ∈ Sup T) ∧ ∀ (i j : W.V), Y.c i j ∈ Sup T
  --> c : … = 1 * (1 * vev X) * (gauss K) 1 ∧ …;  d : … = 1 * (1 * vev Y) * (gauss K) 1 ∧ …
  simp [gam, str_PP, -mul_assoc]
  simp [src, str_sc, str_P, gauss_y, hs, show Cp.a.sgn = fun _ => 1 from rfl] at c d ⊢
  --> c : (gauss K) (X.o W.v W.v) = vev X ∧ (gauss K) (X.a W.v W.v) + (gauss K) ((dv (K.k 𝐬) Cp.a) (X.o W.v W.v)) = 0 ∧ (gauss K) (X.b W.v W.v) + (gauss K) ((dv (K.k 𝐬) Cp.b) (X.o W.v W.v)) = 0
  --> d : (gauss K) (Y.o W.v W.v) = vev Y ∧ (gauss K) (Y.a W.v W.v) + (gauss K) ((dv (K.k 𝐬) Cp.a) (Y.o W.v W.v)) = 0 ∧ (gauss K) (Y.b W.v W.v) + (gauss K) ((dv (K.k 𝐬) Cp.b) (Y.o W.v W.v)) = 0
  --> ⊢ (long)
  simp (maxDischargeDepth := 4) only [fun f g a b => @gauss_mul S T f g K a b h, Sup.dv, a, b, c.1, d.1]
  only c d; grind only

/-- The legs of a set of sites. -/
def lg (Q : Site → Prop) : Set Leg := {i | ∃ x d, i = .site x d ∧ Q x}
@[simp] lemma mem_lg {Q d} : .site x d ∈ lg Q ↔ Q x := by simp [lg, -Prod.exists]
lemma lg_mono {Q Q'} (a : X ∈ sp (lg Q)) (h : ∀ x, Q x → Q' x) : X ∈ sp (lg Q') := sp_mono a fun _ ⟨x, d, a, b⟩ => ⟨x, d, a, h x b⟩

/-- Without its legs, `X` factors through the vacuum. -/
def Cuts (X : JM W) := ∃ A B, Cov A ∧ Cov B ∧ Num A ∧ Num B ∧ ah (kill .univ) X = A * jc W.P * B

lemma G_split {R ω} (h : ∀ x ∈ ω, co s x ≠ p) (a : p < co s x) (b : co s x' < p) (hx : x ∈ R) : G R ω x x' = 0 := by
  refine le_antisymm ((max_principle (u := (G R ω · x')) (v := fun x => if co s x < p then G R ω x x' else 0) (fun x hx => ?_) x hx).trans
    (if_neg a.not_gt).le) G_nonneg
  --> a : p < co s x✝;  hx✝ : x✝ ∈ R
  --> ⊢ (G R ω x x' ≤ if co s x < p then G R ω x x' else 0) ∨ G R ω x x' - lam * nb R (fun x => G R ω x x') x ≤ (if co s x < p then G R ω x x' else 0) - lam * nb R (fun x => if co s x < p then G R ω x x' else 0) x
  by_cases a : co s x < p; /-> a : co s x < p -/ simp [a]
  --> a : ¬co s x < p
  by_cases o : x ∈ ω; swap; /-> o : x ∉ ω -/ simp [G_zero o]
  --> o : x ∈ ω
  have this (d) : ¬co s (x + dir d) < p := by have := h x o; only a this; revert a this; /-> ⊢ ¬co s x < p → co s x ≠ p → ¬co s (x + dir d) < p -/ cases d using four <;> dirs s
  right; rw (occs := [1]) [G_eq]; /-> ⊢ (if x ∈ R ∧ x ∈ ω then lam * ((if x = x' then 1 else 0) + nb R (fun x => G R ω x x') x) else 0) - lam * nb R (fun x => G R ω x x') x ≤ … -/ simp [hx, o, a, this, nb, show x ≠ x' by rintro rfl; /-> b : co s x < p  ⊢ False -/ omega]

lemma gam_split (l : ⟨s, p⟩ ∈ R.Λ) (hz : z ⟨s, p⟩ = 0) (a : Cuts X) (b : Cuts Y) (mx : X ∈ sp (lg (co (s + 1) · = p)))
    (my : Y ∈ sp (lg (co (s + 1) · = p))) : ∃ γ γ' : JM W → ℂ, ∀ A B, Cov A → Cov B → A ∈ sp (lg (p < co (s + 1) ·)) →
    B ∈ sp (lg (co (s + 1) · < p)) → gam (R.Φ z) (X * A * (Y * B)) = vev A * γ B + vev B * γ' A := by
  obtain ⟨X1, X2, _, _, _, _, a⟩ := a
  --> X1 X2 : JM W;  left✝³ : Cov X1;  left✝² : Cov X2;  left✝¹ : Num X1;  left✝ : Num X2
  --> a : (ap (kill Set.univ).toLinearMap) X = X1 * jc W.P * X2
  obtain ⟨Y1, Y2, _, _, _, _, b⟩ := b
  --> Y1 Y2 : JM W;  left✝³ : Cov Y1;  left✝² : Cov Y2;  left✝¹ : Num Y1;  left✝ : Num Y2
  --> b : (ap (kill Set.univ).toLinearMap) Y = Y1 * jc W.P * Y2
  refine ⟨fun B => vev X2 * vev Y1 * gam (R.Φ z) (jc W.P * (Y2 * B * X1)), fun A => vev Y2 * vev X1 * gam (R.Φ z) (jc W.P * (X2 * A * Y1)),
    fun A B _ _ ma mb => ?_⟩
  --> A B : JM W;  x✝¹ : Cov A;  x✝ : Cov B;  ma : A ∈ sp (lg fun x => p < co (s + 1) x)
  --> mb : B ∈ sp (lg fun x => co (s + 1) x < p)
  --> ⊢ gam (R.Φ z) (X * A * (Y * B)) = vev A * (fun B => vev X2 * vev Y1 * gam (R.Φ z) (jc W.P * (Y2 * B * X1))) B + vev B * (fun A => vev Y2 * vev X1 * gam (R.Φ z) (jc W.P * (X2 * A * Y1))) A
  have e (X : JM W) : gam (R.Φ z) X = ∑ c ∈ R.cfgs, R.pw z c * gam (gauss (R.K c)) X := LinearMap.sum_apply ..
  simp only [e, mul_sum, ← sum_add_distrib]; congr! 1 with c
  --> c : Cfg;  a✝ : c ∈ R.cfgs
  --> ⊢ R.pw z c * gam (gauss (R.K c)) (X * A * (Y * B)) = vev A * (vev X2 * vev Y1 * (R.pw z c * gam (gauss (R.K c)) (jc W.P * (Y2 * B * X1)))) + vev B * (vev Y2 * vev X1 * (R.pw z c * gam (gauss (R.K c)) (jc W.P * (X2 * A * Y1))))
  by_cases n : ⟨s, p⟩ ∈ c.2
  --> n : ⟨s, p⟩ ∈ c.2
  · rw [Reg.pw, ber.eq_1 R.Λ, prod_eq_zero l] <;> simp [n, hz]
  --> n : ⟨s, p⟩ ∉ c.2
  have d (x) (h : co (s + 1) x = p) : x ∉ R.live c := fun a => n <| (mem_filter.1 a).2 (mem_filter.2 ⟨l, h⟩)
  have o (x h) : x ∉ R.opn c := fun a => d x h (mem_inter.1 a).2
  have := gam_PP (K := R.K c) (X := X2 * A * Y1) (Y := Y2 * B * X1) (mul_mem (mul_mem Num.mem ma) Num.mem) (mul_mem (mul_mem Num.mem mb) Num.mem) (by
    --> ⊢ ∀ i ∈ lg fun x => p < co (s + 1) x, ∀ j ∈ lg fun x => co (s + 1) x < p, (R.K c).k i j = 0
    rintro _ ⟨x, _, rfl, a⟩ _ ⟨x', _, rfl, b⟩
    --> x : Site;  a : p < co (s + 1) x;  x' : Site;  b : co (s + 1) x' < p
    --> ⊢ (R.K c).k (Leg.site x w✝¹) (Leg.site x' w✝) = 0
    simp +contextual [Reg.K, KR, GG, pot, G_split (fun x a b => o x b a) a b, show x ≠ x' by rintro rfl; exact lt_asymm a b]) (by simp [Reg.K, KR])
  --> this : gam (gauss (R.K c)) (jc W.P * (X2 * A * Y1) * (jc W.P * (Y2 * B * X1))) = vev (X2 * A * Y1) * gam (gauss (R.K c)) (jc W.P * (Y2 * B * X1)) + vev (Y2 * B * X1) * gam (gauss (R.K c)) (jc W.P * (X2 * A * Y1))
  refine .trans (congrArg _ (.trans ?_ this)) (by simp only [vev_mul]; /-> ⊢ R.pw z c * (vev X2 * vev A * vev Y1 * … + vev Y2 * vev B * vev X1 * …) = vev A * (vev X2 * vev Y1 * (R.pw z c * gam (gauss (R.K c)) (jc W.P * (Y2 * B * X1)))) + vev B * (vev Y2 * vev X1 * (R.pw z c * gam (gauss (R.K c)) (jc W.P * (X2 * A * Y1)))) -/ ring)
  --> ⊢ … = gam (gauss (R.K c)) (jc W.P * (X2 * A * Y1) * (jc W.P * (Y2 * B * X1)))
  let k := kill (lg (co (s + 1) · = p))
  trans gam (gauss (R.K c)) (ah k (X * A * (Y * B)))
  --> ⊢ gam (gauss (R.K c)) (X * A * (Y * B)) = gam (gauss (R.K c)) ((ap k.toLinearMap) (X * A * (Y * B)))
  · rw [gam, ← gauss_kill (K := R.K c) (S := lg (co (s + 1) · = p)) (Sup.univ _) (by simp)
      (by rintro _ - j - ⟨x, _, rfl, h⟩; /-> j : Leg;  x : Site;  h : co (s + 1) x = p  ⊢ (R.K c).k (Leg.site x w✝) j = 0 -/ simp [Reg.K, KR, GG, pot, G_zero (o x h), d x h])]
    --> ⊢ (gauss (R.K c)) ((kill (lg fun x => co (s + 1) x = p)) (src 𝐬 * (Jet.lmap str) (X * A * (Y * B))).c) = …
    generalize X * A * _ = X; /-> mx : X✝ ∈ sp (lg fun x => co (s + 1) x = p);  a : (ap (kill Set.univ).toLinearMap) X✝ = X1 * jc W.P * X2  ⊢ (gauss (R.K c)) (… (src 𝐬 * (Jet.lmap str) X).c) = gam (gauss (R.K c)) ((ap k.toLinearMap) X) -/ classical simp [gam, str_ap, src, kill_y, k, show ∀ Q, 𝐬 ∉ lg Q by simp [lg]]
  --> ⊢ gam (gauss (R.K c)) ((ap k.toLinearMap) (X * A * (Y * B))) = …
  have k1 {X : JM W} (h : X ∈ sp (lg (co (s + 1) · = p))) : ah k X = ah (kill .univ) X :=
    ap_congr h fun f h => (kill_all h).trans (kill_all (Sup.univ f)).symm
  have k2 {X : JM W} {Q} (h : X ∈ sp (lg Q)) (e : ∀ x, Q x → co (s + 1) x ≠ p) : ah k X = X :=
    ap_eq h fun f h => kill_eq h fun _ ⟨x, _, a, b⟩ => by simp [a, e x b]
  simp only [ah_mul, k1 mx, k1 my, a, b, k2 ma fun _ => ne_of_gt, k2 mb fun _ => ne_of_lt, mul_assoc]
  --> ⊢ gam (gauss (R.K c)) (X1 * (jc W.P * (X2 * (A * (Y1 * (jc W.P * (Y2 * B))))))) = gam (gauss (R.K c)) (jc W.P * (X2 * (A * (Y1 * (jc W.P * (Y2 * (B * X1)))))))
  rw [gam, cyc]; /-> ⊢ (gauss (R.K c)) (src 𝐬 * (Jet.lmap str) (jc W.P * … * X1)).c = … -/ simp only [gam, mul_assoc]

section
variable {M N : Type} [Monoid M] [Monoid N] (h : Box) (K : Fin 4 → M) (F : Fin 4 → ℤ → M)
def loop := cyc4 fun s => K s * along h s (F s)
def half (s p) := pr (F s) (p + 1) (h (s + 1) + 1) * (K (s + 1) * along h (s + 1) (F (s + 1)) * K (s + 2)) * pr (F (s + 2)) (-h (s + 1)) (-p)
variable {h K F} {σ : Type} [SetLike σ M] [SubmonoidClass σ M] {S : σ}
lemma loop_mem (a : ∀ s, K s ∈ S) (b : ∀ s, ∀ p ∈ h.pos' s, F s p ∈ S) : loop h K F ∈ S := by
  have this (s) : along h s (F s) ∈ S := pr_mem fun p l r => b s p (mem_Ico.2 ⟨l, r⟩)
  mem [loop, cyc4]
lemma map_loop {G} [FunLike G M N] [MonoidHomClass G M N] (f : G) : f (loop h K F) = loop h (f <| K ·) (f <| F · ·) := by
  simp [loop, cyc4, along, map_pr]
lemma loop_prod (K : _ → M × N) (F) : (loop h K F).1 = loop h (K · |>.1) (F · · |>.1) ∧ (loop h K F).2 = loop h (K · |>.2) (F · · |>.2) :=
  ⟨map_loop (MonoidHom.fst M N), map_loop (MonoidHom.snd M N)⟩
lemma Hol.loop {K} {X : LZ → _ → _ → JM W} (a : ∀ s p, Hol (X · s p)) : Hol fun z => loop h K (X z) := by
  convert show Hol _ from loop_mem (S := hol) (h := h) (fun s => const (K s)) fun s p _ => a s p with z
  --> z : LZ  ⊢ RW.loop h K (X z) = RW.loop h (fun s x => K s) (fun s p x => X x s p) z
  exact (map_loop (K := fun s _ => K s) (F := fun s p z => X z s p) (Pi.evalMonoidHom _ z)).symm
lemma loop_eq {M} [CommMonoid M] (o : h.OK) (K : _ → M) (F) : loop h K F = ∏ s, K s * ∏ p ∈ h.pos' s, F s p := by
  have this (s) : along h s (F s) = _ := pr_eq _ (by have := o.at s; /-> s : Fin 4;  this : 0 ≤ h s + h (s + 2) ∧ 0 ≤ h (s + 1) + h (s + 3)  ⊢ -h (s + 3) ≤ h (s + 1) + 1 -/ omega)
  --> this : ∀ (s : Fin 4), along h s (F s) = ∏ p ∈ Ico (-h (s + 3)) (h (s + 1) + 1), F s p
  simp [loop, cyc4, this, Fin.prod_univ_four, Box.pos']
end

structure Cells (h : Box) (K : Fin 4 → JM W) (F : Fin 4 → ℤ → JM W) : Prop where
  ok : h.OK
  num s : Num (K s)
  cor s : K s ∈ covs W
  cov s : ∀ p ∈ h.pos' s, F s p ∈ covs W
  mem s : ∀ p ∈ h.pos' s, F s p ∈ sp (lg fun x => co (s + 1) x = p ∧ h s ≤ co s x)

lemma Cells.half {K : _ → JM W} {F} (c : Cells h K F) (a : -h (s + 3) < p ∧ p < h (s + 1)) :
    half h K F s p ∈ covs W ⊓ sp (lg (p < co (s + 1) ·)) := by
  have k (s S) : K s ∈ covs W ⊓ sp S := ⟨c.cor s, (c.num s).mem⟩
  refine mul_mem (mul_mem ?_ (mul_mem (mul_mem (k ..) ?_) (k ..))) ?_ <;>
    exact pr_mem fun v _ _ => ⟨c.cov _ _ (by simp at *; omega), lg_mono (c.mem _ _ (by simp at *; omega)) fun _ => by simp; omega⟩

lemma Cells.split {K : _ → JM W} {F} (c : Cells h K F) (l : ⟨s, p⟩ ∈ R.Λ) (hz : z ⟨s, p⟩ = 0) (i : -h (s + 3) < p ∧ p < h (s + 1))
    (a : Cuts (F s p)) (b : Cuts (F (s + 2) (-p))) : ∃ γ γ' : JM W → ℂ, ∀ F', Cells h K F' → F' s p = F s p → F' (s + 2) (-p) = F (s + 2) (-p) →
    let A := RW.half h K F' s p; let B := RW.half h K F' (s + 2) (-p)
    gam (R.Φ z) (loop h K F') = vev A * γ B + vev B * γ' A := by
  have i' : -h (s + 2 + 3) < -p ∧ -p < h (s + 2 + 1) := by simp; /-> ⊢ p < h (s + 1) ∧ -p < h (s + 3) -/ omega
  obtain ⟨γ, γ', e⟩ := gam_split l hz a b (lg_mono (c.mem _ _ (by simp; omega)) fun _ => (·.1))
    (lg_mono (c.mem _ _ (by simp; omega)) (by simp +contextual))
  --> γ γ' : JM W → ℂ
  --> e : ∀ (A B : JM W), Cov A → Cov B → A ∈ sp (lg fun x => p < co (s + 1) x) → B ∈ sp (lg fun x => co (s + 1) x < p) → gam (R.Φ z) (F s p * A * (F (s + 2) (-p) * B)) = vev A * γ B + vev B * γ' A
  refine ⟨γ, γ', fun F c a b => .trans ?_ (e _ _ (c.half i).1 (c.half i').1 (c.half i).2 (lg_mono (c.half i').2 (by simp)))⟩
  --> c✝ : Cells h K F✝;  a✝ : Cuts (F✝ s p);  b✝ : Cuts (F✝ (s + 2) (-p))
  --> e : ∀ (A B : JM W), Cov A → Cov B → … → … → gam (R.Φ z) (F✝ s p * A * (F✝ (s + 2) (-p) * B)) = vev A * γ B + vev B * γ' A
  --> a : F s p = F✝ s p;  b : F (s + 2) (-p) = F✝ (s + 2) (-p)
  --> ⊢ gam (R.Φ z) (loop h K F) = gam (R.Φ z) (F✝ s p * RW.half h K F s p * (F✝ (s + 2) (-p) * RW.half h K F (s + 2) (-p)))
  have k (s a b) (_ : -h (s + 3) ≤ a) (_ : b ≤ h (s + 1) + 1) : pr (F s) a b ∈ covs W := pr_mem fun _ _ _ => c.cov _ _ (by simp; omega)
  have m (s) : along h s (F s) ∈ covs W := k _ _ _ le_rfl le_rfl
  have {s p} (i : -h (s + 3) < p ∧ p < h (s + 1)) : let A := pr (F s) (-h (s + 3)) p; let B := pr (F s) (p + 1) (h (s + 1) + 1)
      along h s (F s) = A * (F s p * B) ∧ A ∈ covs W ∧ B ∈ covs W ∧ F s p ∈ covs W :=
    ⟨by rw [← pr_pred, ← pr_add, along] <;> omega, by apply k <;> omega, by apply k <;> omega, c.cov _ _ (by simp; omega)⟩
  have u := this i; have v := this i'; simp only [four_add] at u v
  --> u : along h s (F s) = pr (F s) (-h (s + 3)) p * (F s p * pr (F s) (p + 1) (h (s + 1) + 1)) ∧ pr (F s) (-h (s + 3)) p ∈ covs W ∧ pr (F s) (p + 1) (h (s + 1) + 1) ∈ covs W ∧ F s p ∈ covs W
  --> v : along h (s + 2) (F (s + 2)) = pr (F (s + 2)) (-h (s + 1)) (-p) * (F (s + 2) (-p) * pr (F (s + 2)) (-p + 1) (h (s + 3) + 1)) ∧ pr (F (s + 2)) (-h (s + 1)) (-p) ∈ covs W ∧ pr (F (s + 2)) (-p + 1) (h (s + 3) + 1) ∈ covs W ∧ F (s + 2) (-p) ∈ covs W
  rw [← a, ← b, loop, cyc4_rot _ gam_comm (fun s => mul_mem (c.cor s) (m s)) s, cyc4, u.1, v.1, ← mul_assoc (K s), mul_assoc (K s * _), gam_comm]
  --> ⊢ gam (R.Φ z) (F s p * pr (F s) (p + 1) (h (s + 1) + 1) * (K (s + 1) * along h (s + 1) (F (s + 1)) * (K (s + 2) * (pr (F (s + 2)) (-h (s + 1)) (-p) * (F (s + 2) (-p) * pr (F (s + 2)) (-p + 1) (h (s + 3) + 1))) * (K (s + 3) * along h (s + 3) (F (s + 3))))) * (K s * pr (F s) (-h (s + 3)) p)) = gam (R.Φ z) (F s p * RW.half h K F s p * (F (s + 2) (-p) * RW.half h K F (s + 2) (-p)))
  · simp [RW.half]
  --> ⊢ K s * pr (F s) (-h (s + 3)) p ∈ covs W
  all_goals only c m u v; mem [c.cor]

end
end RW
end
section -- T.Frame
skip_all "AddLECancellable.add_tsub_cancel_left AddLECancellable.add_tsub_cancel_right AddLECancellable.add_tsub_tsub_cancel AffineBasis.linear_combination_coord_eq_self AffineBasis.sum_coord_apply_eq_one Bool.and_eq_left_iff_imp Bool.and_eq_right_iff_imp Bool.and_not_self Bool.and_self Bool.and_self_right Bool.not_or_self Bool.or_eq_left_iff_imp Bool.or_eq_right_iff_imp Bool.or_self Classical.imp_iff_left_iff EuclideanDomain.div_self EuclideanDomain.mod_self Field.mod_eq Fin.exists_succAbove_eq_iff Fin.exists_succ_eq Fin.sub_self Finset.Icc_eq_empty_of_lt Finset.Icc_self Finset.biUnion_op_smu … (15856 more characters)

/-! A rectangle with bumps, and the certificates for its legs. -/
namespace RW
noncomputable section
setup

/-- A cell, whether it and its neighbours are bumps, and the parameters of its legs. -/
structure Shape where (prev bump next : Bool) (p : Fin 4 → LP)

namespace Shape
variable (c : Shape)
def has : Fin 4 → Bool | 0 => true | 1 => c.bump && !c.next | 2 => false | 3 => c.bump && !c.prev
simp_eqns has
def out : ℤ := if c.bump then 1 else 0
def SC (t : Fin 4 → ℝ) (σ : ℝ) (u : ℝ × ℝ) (n : Fin 4 → ℝ × ℝ) :=
  ∃ g : Fin 4 → _, lam • ((σ, 0) + ∑ d, g d) ≤ u ∧ ∀ d, if c.has d then Gh (t d) u (g d) else n d ≤ g d
def OK := ∀ d, c.has d → (c.p d).OK ∧ ∀ d', c.has d' → (c.p d').rk = (c.p d).rk → d' = d
end Shape

abbrev Mask := Fin 4 → ℤ → Set Shape
def LP.vis (p : LP) (f : ℕ → Bool) := if f p.rk then p.t else 0

abbrev Msk := Shape → (Fin 4 → ℝ) → Prop
def see (M : Set Shape) (f : ℕ → Bool) : Msk := fun c t => c ∈ M ∧ t = fun d => (c.p d).vis f

/-- The inequalities at a site with the distances `r` to the sides, the masks `m` in the four directions, and the neighbouring values `n`. -/
def Pt (r : Box) (m : Fin 4 → Msk) (σ : ℝ) (u : ℝ × ℝ) (n : Fin 4 → ℝ × ℝ) :=
  ((∀ k, 0 ≤ r k) → ∃ g : Fin 4 → _, lam • ((σ, 0) + ∑ d, g d) ≤ u ∧ ∀ k, n k ≤ g k ∧ ∀ c t, r k = 0 → m k c t → ¬c.bump → Gh (t 0) u (g k)) ∧
  ∀ k c t, r k = -1 → 0 ≤ r (k + 1) → 0 ≤ r (k + 3) → m k c t → c.bump → c.SC t σ u (n <| k + ·)
def Sol (_ : Hop) (e : Box) (m : Fin 4 → ℤ → Msk) (σ : Site → ℝ) (u : Site → ℝ × ℝ) :=
  ∀ x, 0 ≤ u x ∧ Pt (fun k => e k - co k x) (fun k => m k (co (k + 1) x)) (σ x) (u x) fun d => hop x d • u (x + dir d)

def Box.rel (h : Box) (s : Fin 4) (o : Site) : Box := fun k => h (s + k) - co (s + k) o
def rel (s : Fin 4) (o x : Site) : Site := (co s x - co s o, co (s + 1) x - co (s + 1) o)

variable {h : Box} {s k d : Fin 4} {o x x' : Site} {a p v : ℤ} {M : Mask} {vis : Fin 4 → ℤ → ℕ → Bool} {σ : Site → ℝ}
  {u : Site → ℝ × ℝ} {U U' : ℝ} {χ χ' : Hop} {bs : Set Site}

@[simp] lemma co_rel : co k (rel s o x) = co (s + k) x - co (s + k) o := by unfold rel; /-> ⊢ co k (co s x - co s o, co (s + 1) x - co (s + 1) o) = co (s + k) x - co (s + k) o -/ cases k using four <;> dirs s
lemma rel_dir : rel s o (x + dir (s + d)) = rel s o x + dir d := by unfold rel; /-> ⊢ (co s (x + dir (s + d)) - co s o, co (s + 1) (x + dir (s + d)) - co (s + 1) o) = (co s x - co s o, co (s + 1) x - co (s + 1) o) + dir d -/ cases d using four <;> dirs s
lemma rel_pt : rel s o (pt (s + k) a v) = pt k (a - co (s + k) o) (v - co (s + k + 1) o) := by
  rw [← pt_co k (rel ..)]; /-> ⊢ pt k (co k (rel s o (pt (s + k) a v))) (co (k + 1) (rel s o (pt (s + k) a v))) = … -/ simp [← add_assoc]
lemma rel_inj : rel s o x = rel s o x' ↔ x = x' := by unfold rel; /-> ⊢ (co s x - co s o, co (s + 1) x - co (s + 1) o) = (co s x' - co s o, co (s + 1) x' - co (s + 1) o) ↔ x = x' -/ dirs s

lemma Sol.map {e m m' σ'} (a : Sol χ' e m' σ' u) (π : Site → Site) (s) (hσ : ∀ x, σ x = σ' (π x))
    (hr : ∀ x k, let r := h (s + k) - co (s + k) x; let r' := e k - co k (π x); (r ≤ 0 → r' = r) ∧ (0 ≤ r → 0 ≤ r'))
    (hm : ∀ x k, m (s + k) (co (s + k + 1) x) ≤ m' k (co (k + 1) (π x)))
    (hn : ∀ x k, @hop χ x (s + k) • u (π (x + dir (s + k))) ≤ @hop χ' (π x) k • u (π x + dir k)) : Sol χ h m σ (u <| π ·) := fun x => by
  --> ⊢ 0 ≤ (fun x => u (π x)) x ∧ Pt (fun k => h k - co k x) (fun k => m k (co (k + 1) x)) (σ x) ((fun x => u (π x)) x) fun d => hop x d • (fun x => u (π x)) (x + dir d)
  obtain ⟨n, a, b⟩ := a (π x); replace hr := hr x; rw [hσ]; dsimp only at hr a b
  --> n : 0 ≤ u (π x)
  --> a : (∀ (k : Fin 4), 0 ≤ e k - co k (π x)) → ∃ g, lam • ((σ' (π x), 0) + ∑ d, g d) ≤ u (π x) ∧ ∀ (k : Fin 4), hop (π x) k • u (π x + dir k) ≤ g k ∧ ∀ (c : Shape) (t : Fin 4 → ℝ), e k - co k (π x) = 0 → m' k (co (k + 1) (π x)) c t → ¬c.bump = true → Gh (t 0) (u (π x)) (g k)
  --> b : ∀ (k : Fin 4) (c : Shape) (t : Fin 4 → ℝ), e k - co k (π x) = -1 → 0 ≤ e (k + 1) - co (k + 1) (π x) → 0 ≤ e (k + 3) - co (k + 3) (π x) → m' k (co (k + 1) (π x)) c t → c.bump = true → c.SC t (σ' (π x)) (u (π x)) fun x_1 => hop (π x) (k + x_1) • u (π x + dir (k + x_1))
  --> hr : ∀ (k : Fin 4), (h (s + k) - co (s + k) x ≤ 0 → e k - co k (π x) = h (s + k) - co (s + k) x) ∧ (0 ≤ h (s + k) - co (s + k) x → 0 ≤ e k - co k (π x))
  --> ⊢ 0 ≤ (fun x => u (π x)) x ∧ Pt (fun k => h k - co k x) (fun k => m k (co (k + 1) x)) (σ' (π x)) ((fun x => u (π x)) x) …
  refine ⟨n, fun l => ?_, (add_left_surjective s).forall.2 fun k c t e p q i j => ?_⟩
  --> l : ∀ (k : Fin 4), 0 ≤ (fun k => h k - co k x) k
  --> ⊢ ∃ g, lam • ((σ' (π x), 0) + ∑ d, g d) ≤ (fun x => u (π x)) x ∧ ∀ (k : Fin 4), (fun d => …) k ≤ g k ∧ ∀ (c : Shape) (t : Fin 4 → ℝ), (fun k => h k - co k x) k = 0 → (fun k => m k (co (k + 1) x)) k c t → ¬c.bump = true → Gh (t 0) ((fun x => u (π x)) x) (g k)
  · obtain ⟨g, e, c⟩ := a fun k => (hr k).2 (l _)
    --> a✝ : Sol χ' e✝ m' σ' u
    --> a : (∀ (k : Fin 4), 0 ≤ e✝ k - co k (π x)) → ∃ g, … ∧ ∀ (k : Fin 4), hop (π x) k • u (π x + dir k) ≤ g k ∧ ∀ (c : Shape) (t : Fin 4 → ℝ), e✝ k - co k (π x) = 0 → …
    --> b : ∀ (k : Fin 4) (c : Shape) (t : Fin 4 → ℝ), e✝ k - co k (π x) = -1 → 0 ≤ e✝ (k + 1) - co (k + 1) (π x) → 0 ≤ e✝ (k + 3) - co (k + 3) (π x) → …
    --> hr : ∀ (k : Fin 4), (h (s + k) - co (s + k) x ≤ 0 → e✝ k - co k (π x) = h (s + k) - co (s + k) x) ∧ (0 ≤ h (s + k) - co (s + k) x → 0 ≤ e✝ k - co k (π x))
    --> g : Fin 4 → ℝ × ℝ;  e : lam • ((σ' (π x), 0) + ∑ d, g d) ≤ u (π x)
    --> c : ∀ (k : Fin 4), hop (π x) k • u (π x + dir k) ≤ g k ∧ ∀ (c : Shape) (t : Fin 4 → ℝ), e✝ k - co k (π x) = 0 → m' k (co (k + 1) (π x)) c t → ¬c.bump = true → Gh (t 0) (u (π x)) (g k)
    refine ⟨fun d => g (d - s), by rwa [← Equiv.sum_comp (.subRight s)] at e, (add_left_surjective s).forall.2 fun k => ?_⟩
    --> k : Fin 4
    --> ⊢ … (s + k) ≤ (fun d => g (d - s)) (s + k) ∧ ∀ (c : Shape) (t : Fin 4 → ℝ), (fun k => h k - co k x) (s + k) = 0 → (fun k => m k (co (k + 1) x)) (s + k) c t → ¬c.bump = true → Gh (t 0) ((fun x => u (π x)) x) ((fun d => g (d - s)) (s + k))
    simp only [add_sub_cancel_left]; /-> ⊢ hop x (s + k) • u (π (x + dir (s + k))) ≤ g k ∧ ∀ (c : Shape) (t : Fin 4 → ℝ), h (s + k) - co (s + k) x = 0 → m (s + k) (co (s + k + 1) x) c t → ¬c.bump = true → Gh (t 0) (u (π x)) (g k) -/ exact ⟨(hn x k).trans (c k).1, fun _ _ e i => (c k).2 _ _ (((hr k).1 e.le).trans e) (hm x k _ _ i)⟩
  --> a✝ : Sol χ' e✝ m' σ' u
  --> a : (∀ (k : Fin 4), 0 ≤ e✝ k - co k (π x)) → ∃ g, … ∧ ∀ (k : Fin 4), hop (π x) k • u (π x + dir k) ≤ g k ∧ ∀ (c : Shape) (t : Fin 4 → ℝ), e✝ k - co k (π x) = 0 → …
  --> b : ∀ (k : Fin 4) (c : Shape) (t : Fin 4 → ℝ), e✝ k - co k (π x) = -1 → 0 ≤ e✝ (k + 1) - co (k + 1) (π x) → 0 ≤ e✝ (k + 3) - co (k + 3) (π x) → …
  --> hr : ∀ (k : Fin 4), (h (s + k) - co (s + k) x ≤ 0 → e✝ k - co k (π x) = h (s + k) - co (s + k) x) ∧ (0 ≤ h (s + k) - co (s + k) x → 0 ≤ e✝ k - co k (π x))
  --> k : Fin 4;  c : Shape;  t : Fin 4 → ℝ;  e : (fun k => h k - co k x) (s + k) = -1
  --> p : 0 ≤ (fun k => h k - co k x) (s + k + 1);  q : 0 ≤ (fun k => h k - co k x) (s + k + 3)
  --> i : (fun k => m k (co (k + 1) x)) (s + k) c t;  j : c.bump = true
  --> ⊢ c.SC t (σ' (π x)) ((fun x => u (π x)) x) fun x_1 => (fun d => …) (s + k + x_1)
  simp only [add_assoc] at e p q ⊢
  --> e : h (s + k) - co (s + k) x = -1;  p : 0 ≤ h (s + (k + 1)) - co (s + (k + 1)) x
  --> q : 0 ≤ h (s + (k + 3)) - co (s + (k + 3)) x
  --> ⊢ c.SC t (σ' (π x)) (u (π x)) fun x_1 => hop x (s + (k + x_1)) • u (π (x + dir (s + (k + x_1))))
  refine (b k c t (((hr k).1 (by omega)).trans e) ((hr _).2 p) ((hr _).2 q) (hm x k _ _ i) j).imp fun g => .imp_right <| forall_imp fun d => ?_
  --> g : Fin 4 → ℝ × ℝ;  d : Fin 4
  --> ⊢ (if c.has d = true then Gh (t d) (u (π x)) (g d) else (fun x_1 => hop (π x) (k + x_1) • u (π x + dir (k + x_1))) d ≤ g d) → if c.has d = true then Gh (t d) (u (π x)) (g d) else (fun x_1 => …) d ≤ g d
  split; /-> h✝ : c.has d = true  ⊢ Gh (t d) (u (π x)) (g d) → Gh (t d) (u (π x)) (g d) -/ exacts [id, (hn _ _).trans]
lemma Sol.mono {m m'} (a : Sol χ' h m' σ u) (l : ∀ e, χ'.κ e → χ.κ e) (hm : m ≤ m') : Sol χ h m σ u :=
  a.map id 0 (by simp) (by simp) (fun _ _ => by simp [hm _ _]) fun x k => by
    --> ⊢ hop x (0 + k) • u (id (x + dir (0 + k))) ≤ hop (id x) k • u (id x + dir k)
    simp only [zero_add, id]; refine smul_le_smul_of_nonneg_right ?_ (a _).1; unfold hop; split; positivity; /-> h✝ : ¬Hop.κ (x + (x + dir k)) = true  ⊢ 1 ≤ if Hop.κ (x + (x + dir k)) = true then 0 else 1 -/ rw [if_neg (mt (l _) ‹_›)]
lemma Sol.abs {m} (a : Sol χ' (h.rel s o) m σ u) (l : ∀ e, χ'.κ (rel s (o + o) e) → χ.κ e) :
    Sol χ h (fun k p => m (k - s) (p - co (k + 1) o)) (σ <| rel s o ·) (u <| rel s o ·) :=
  .mono (χ' := ⟨_⟩) (a.map _ s (by simp) (by simp [Box.rel]) (by simp [add_assoc]) fun x k => by
    --> ⊢ hop x (s + k) • u (rel s o (x + dir (s + k))) ≤ hop (rel s o x) k • u (rel s o x + dir k)
    have this (x y) : rel s (o + o) (x + y) = rel s o x + rel s o y := by unfold rel; /-> ⊢ (co s (x + y) - co s (o + o), co (s + 1) (x + y) - co (s + 1) (o + o)) = (co s x - co s o, co (s + 1) x - co (s + 1) o) + (co s y - co s o, co (s + 1) y - co (s + 1) o) -/ dirs s
    simp only [hop, Hop.κ, this, rel_dir]; rfl) l le_rfl

def sees (r : ℕ) (k : Fin 4) (v : ℤ) (r' : ℕ) : Bool := r' < r ∨ r' = r ∧ (k ≠ 0 ∨ v < 0)
abbrev Near (b : Site) := (b.1 = 1 ∨ b.1 = -1) ∧ b.2 % 2 = 0 ∧ -8 ≤ b.2 ∧ b.2 ≤ 4
def wide (w : ℤ) : ℕ := if w ≤ 1 then 1 else 2
def Fit (e m) (o : ℤ) (p : LP) (κ φ) := ∃ u, Sol (cutAt κ) e m (if · = (o, 0) then 1 else 0) u ∧ p.Fits φ (u (o, 0))

/-- The legs of `c` have the factors `f` if the sides are at the distances `e` and the other cells are in `M`; the edges `bs` may be cut. -/
structure Shape.Good (c : Shape) (e : Box) (M : Mask) (bs : Set Site) (f : Fin 4 → ℝ) : Prop where
  ok : c.OK
  share : #{k | if c.bump then k = 0 else e k = 0} * ∑ d with c.has d, (c.p d).n ≤ 12
  sol d : c.has d → ∃ B q, Avg B q (f d) (Fit e (fun k v => see (M k v) (sees (c.p d).rk k v)) c.out (c.p d)) ∧ 1 ≤ q ∧
    ∀ b ∈ B, Near b ∧ b ∈ bs ∧ 84 ≤ q * ((c.p d).n * wide (e 2) : ℕ)
def Shape.F (c : Shape) (f : Fin 4 → ℝ) := ∏ d with c.has d, (c.p d).F (f d)
lemma Shape.F_nonneg (c : Shape) (f) : 0 ≤ c.F f := by unfold F; /-> ⊢ 0 ≤ ∏ d with c.has d = true, (c.p d).F (f d) -/ positivity

lemma Shape.Good.one {c : Shape} {f} (g : c.Good h M bs f) : 1 ≤ c.F f := one_le_prod fun d h => by
  --> ⊢ 1 ≤ (c.p d).F (f d)
  simp at h; have o := (g.ok d h).1; obtain ⟨_, _, a, -⟩ := g.sol d h; grw [LP.F, ← a.1, ← o.f']; /-> h : c.has d = true;  o : (c.p d).OK;  w✝¹ : Finset Site;  w✝ : ℝ;  a : Avg w✝¹ w✝ (f d) (Fit h✝ (fun k v => see (M k v) (sees (c.p d).rk k v)) c.out (c.p d))  ⊢ 1 ≤ √(1 + (c.p d).c * (1 - 1) + (c.p d).c' * (1 - 1)) -/ simp

def Src (e : Box) (M : Fin 4 → Set Shape) (U : ℝ) := ∃ u, Sol noHop e (fun k _ => see (M k) ⊤) 1 u ∧ al * ∑ x ∈ box (e + 1), (u x).2 ≤ U

structure Fr where
  h : Box
  sh : Fin 4 → ℤ → Shape
  ok : h.OK
  nb s : ∀ p ∈ h.pos' s, (sh s p).bump →
    ((sh s p).prev ↔ -h (s + 3) < p ∧ (sh s (p - 1)).bump) ∧ ((sh s p).next ↔ p < h (s + 1) ∧ (sh s (p + 1)).bump)

def Box.cells (h : Box) : Finset Line := univ.sigma h.pos'
@[simp] lemma mem_cells {c} : c ∈ h.cells ↔ c.2 ∈ h.pos' c.1 := by simp [Box.cells]

namespace Fr
variable (F : Fr)
def R := region F.h fun s p => p ∈ F.h.pos' s ∧ (F.sh s p).bump
def site (s p) := pt s (F.h s + (F.sh s p).out) p
def leg (a : Σ _ : Line, Fin 4) := Leg.site (F.site a.1.1 a.1.2) (a.1.1 + a.2)
def slots (A : Finset Line) := A.sigma fun c => ({d | (F.sh c.1 c.2).has d} : Finset _)
def J (A) := (F.slots A).image F.leg
def P := Function.extend (fun a : F.slots F.h.cells => F.leg a) (fun a => (F.sh a.1.1.1 a.1.1.2).p a.1.2) fun _ => (F.sh 0 0).p 0
attribute [irreducible] R P
variable {F} {A : Finset Line}
@[simp] lemma mem_slots {a} : a ∈ F.slots A ↔ a.1 ∈ A ∧ (F.sh a.1.1 a.1.2).has a.2 := by simp [slots]
lemma slots_mono {B} (h : A ⊆ B) : F.slots A ⊆ F.slots B := sigma_mono h fun _ => subset_rfl

lemma mem_R (l : F.h s < a) : pt s a v ∈ F.R ↔ a = F.h s + 1 ∧ v ∈ F.h.pos' s ∧ (F.sh s v).bump := by
  have := F.ok.at s
  --> this : 0 ≤ F.h s + F.h (s + 2) ∧ 0 ≤ F.h (s + 1) + F.h (s + 3)
  rw [← not_iff_not]; simp [R, region, rot4 s, pt_rot]; grind
lemma mem_R' (h : p ∈ F.h.pos' s) : pt s (F.h s) p ∈ F.R := by rw [R]; /-> ⊢ pt s (F.h s) p ∈ region F.h fun s p => decide (p ∈ F.h.pos' s ∧ (F.sh s p).bump = true) -/ exact mem_union_left _ <| mem_box.2 fun _ => (Sys.co_le F.ok h).1

lemma bump_nb (h : p ∈ F.h.pos' s) (b : (F.sh s p).bump) : ∀ d, pt s (F.h s + 1) p + dir (s + d) ∈ F.R ↔ ¬(F.sh s p).has d := by
  have := F.nb s p h b
  --> this : ((F.sh s p).prev = true ↔ -F.h (s + 3) < p ∧ (F.sh s (p - 1)).bump = true) ∧ ((F.sh s p).next = true ↔ p < F.h (s + 1) ∧ (F.sh s (p + 1)).bump = true)
  simp [all4, b, mem_R, mem_R' h, this] at h ⊢; /-> h : -F.h (s + 3) ≤ p ∧ p ≤ F.h (s + 1)  ⊢ ((F.sh s (p + 1)).bump = true → p < F.h (s + 1) → -F.h (s + 3) ≤ p + 1) ∧ ((F.sh s (p - 1)).bump = true → -F.h (s + 3) < p → p ≤ F.h (s + 1) + 1) -/ grind only [mem_pos]

lemma bdy (l : A ⊆ F.h.cells) : ∀ i ∈ F.J A, Bdy F.R i := forall_mem_image.2 fun ⟨⟨s, p⟩, d⟩ h => by
  --> ⊢ Bdy F.R (F.leg ⟨⟨s, p⟩, d⟩)
  obtain ⟨h, e⟩ := mem_slots.1 h; replace h := mem_cells.1 (l h); dsimp at h e
  --> e : (F.sh s p).has d = true;  h : p ∈ F.h.pos' s
  by_cases b : (F.sh s p).bump <;> simp [leg, site, Shape.out, b]
  --> b : (F.sh s p).bump = true  ⊢ Bdy F.R (Leg.site (pt s (F.h s + 1) p) (s + d))
  · exact ⟨_, _, by simp [mem_R, h, b], by simpa [bump_nb h b]⟩
  --> b : ¬(F.sh s p).bump = true  ⊢ Bdy F.R (Leg.site (pt s (F.h s) p) (s + d))
  · revert d; simp [all4, b]; /-> ⊢ ⟨s, p⟩ ∈ A → Bdy F.R (Leg.site (pt s (F.h s) p) s) -/ exact fun _ => ⟨_, _, mem_R' h, by simp [mem_R, b]⟩

lemma site_eq (a : p ∈ F.h.pos' s) (b : v ∈ F.h.pos' k) (e : F.site k v = F.site s p) :
    k = s ∧ v = p ∨ k ≠ s ∧ ¬(F.sh s p).bump ∧ ¬(F.sh k v).bump := by
  obtain rfl | n := eq_or_ne k s; simp [site] at e; /-> a : p ∈ F.h.pos' k;  e : (F.sh k v).out = (F.sh k p).out ∧ v = p  ⊢ k = k ∧ v = p ∨ k ≠ k ∧ ¬(F.sh k p).bump = true ∧ ¬(F.sh k v).bump = true -/ simp [e.2]
  --> n : k ≠ s
  have a := Sys.co_le (s := k) F.ok a; have b := Sys.co_le (s := s) F.ok b
  --> a : co k (F.h.at s p) ≤ F.h k ∧ (s ≠ k → co k (pt s (F.h s + 1) p) ≤ F.h k)
  --> b : co s (F.h.at k v) ≤ F.h s ∧ (k ≠ s → co s (pt k (F.h k + 1) v) ≤ F.h s)
  have c := congr(co s $e); replace e := congr(co k $e)
  --> c : co s (F.site k v) = co s (F.site s p);  e : co k (F.site k v) = co k (F.site s p)
  simp only [site, Shape.out, Box.at, co_pt] at *; only a b c e n; /-> a : co k (pt s (F.h s) p) ≤ F.h k ∧ (s ≠ k → co k (pt s (F.h s + 1) p) ≤ F.h k);  b : co s (pt k (F.h k) v) ≤ F.h s ∧ (k ≠ s → co s (pt k (F.h k + 1) v) ≤ F.h s);  c : co s (pt k (F.h k + if (F.sh k v).bump = true then 1 else 0) v) = F.h s + if (F.sh s p).bump = true then 1 else 0;  e : (F.h k + if (F.sh k v).bump = true then 1 else 0) = co k (pt s (F.h s + if (F.sh s p).bump = true then 1 else 0) p) -/ split_ifs at c e <;> grind only

lemma leg_inj : Set.InjOn F.leg (F.slots F.h.cells) := fun ⟨⟨s, p⟩, d⟩ a ⟨⟨k, v⟩, d'⟩ b e => by
  --> ⊢ ⟨⟨s, p⟩, d⟩ = ⟨⟨k, v⟩, d'⟩
  simp [leg, -mem_pos] at a b e
  --> a : p ∈ F.h.pos' s ∧ (F.sh s p).has d = true;  b : v ∈ F.h.pos' k ∧ (F.sh k v).has d' = true
  --> e : F.site s p = F.site k v ∧ s + d = k + d'
  obtain ⟨rfl, rfl⟩ | h := site_eq a.1 b.1 e.1.symm; /-> a : v ∈ F.h.pos' k ∧ (F.sh k v).has d = true;  e : F.site k v = F.site k v ∧ k + d = k + d'  ⊢ ⟨⟨k, v⟩, d⟩ = ⟨⟨k, v⟩, d'⟩ -/ simpa using e
  --> h : k ≠ s ∧ ¬(F.sh s p).bump = true ∧ ¬(F.sh k v).bump = true
  revert d d'; /-> ⊢ ∀ (d d' : Fin 4), p ∈ F.h.pos' s ∧ (F.sh s p).has d = true → v ∈ F.h.pos' k ∧ (F.sh k v).has d' = true → F.site s p = F.site k v ∧ s + d = k + d' → ⟨⟨s, p⟩, d⟩ = ⟨⟨k, v⟩, d'⟩ -/ simp [all4, h, h.1.symm]

lemma P_leg {a} (h : a ∈ F.slots F.h.cells) : F.P (F.leg a) = (F.sh a.1.1 a.1.2).p a.2 := by rw [P]; /-> ⊢ Function.extend (fun a => F.leg ↑a) (fun a => (F.sh (↑a).fst.fst (↑a).fst.snd).p (↑a).snd) (fun x => (F.sh 0 0).p 0) (F.leg a) = (F.sh a.fst.fst a.fst.snd).p a.snd -/ exact leg_inj.injective.extend_apply _ _ ⟨a, h⟩

lemma sc {t : Leg → ℝ} (a : Sol χ F.h (fun k v => see (M k v) (vis k v)) σ u) (m : ∀ s, ∀ p ∈ F.h.pos' s, F.sh s p ∈ M s p) (t0 : ∀ i, 0 ≤ t i)
    (ht : ∀ a ∈ F.slots F.h.cells, t (F.leg a) ≤ (F.P (F.leg a)).vis (vis a.1.1 a.1.2)) : @SC χ F.R t σ u := fun x hx => by
  --> ⊢ ∃ g, lam • ((σ x, 0) + ∑ d, g d) ≤ u x ∧ ∀ (d : Fin 4), if x + dir d ∈ F.R then hop x d • u (x + dir d) ≤ g d else Gh (t (Leg.site x d)) (u x) (g d)
  have key {s p d u g} (h : p ∈ F.h.pos' s) (e : (F.sh s p).has d) (a : Gh (((F.sh s p).p d).vis (vis s p)) u g) :=
    have : ⟨⟨s, p⟩, d⟩ ∈ F.slots F.h.cells := by simp [h, e]
    a.mono (t0 _) (P_leg this ▸ ht _ this)
  --> key : ∀ {s : Fin 4} {p : ℤ} {d : Fin 4} {u g : ℝ × ℝ}, p ∈ F.h.pos' s → (F.sh s p).has d = true → Gh (((F.sh s p).p d).vis (vis s p)) u g → Gh (t (F.leg ⟨⟨s, p⟩, d⟩)) u g
  simp only [leg, site, Shape.out] at key
  --> key : ∀ {s : Fin 4} {p : ℤ} {d : Fin 4} {u g : ℝ × ℝ}, p ∈ F.h.pos' s → (F.sh s p).has d = true → … → Gh (t (Leg.site (pt s (F.h s + if (F.sh s p).bump = true then 1 else 0) p) (s + d))) u g
  rw [R] at hx; obtain hx | hx := mem_union.1 hx
  --> hx✝ : x ∈ region F.h fun s p => decide (p ∈ F.h.pos' s ∧ (F.sh s p).bump = true);  hx : x ∈ box F.h
  · refine ((a x).2.1 (by simpa [mem_box] using hx)).imp fun g => .imp_right <| forall_imp fun s a => ?_
    --> g : Fin 4 → ℝ × ℝ;  s : Fin 4
    --> a : (fun d => hop x d • u (x + dir d)) s ≤ g s ∧ ∀ (c : Shape) (t : Fin 4 → ℝ), (fun k => F.h k - co k x) s = 0 → (fun k => (fun k v => see (M k v) (vis k v)) k (co (k + 1) x)) s c t → ¬c.bump = true → Gh (t 0) (u x) (g s)
    --> ⊢ if x + dir s ∈ F.R then hop x s • u (x + dir s) ≤ g s else Gh (t (Leg.site x s)) (u x) (g s)
    split_ifs with n; /-> n : x + dir s ∈ F.R  ⊢ hop x s • u (x + dir s) ≤ g s -/ exact a.1
    --> n : x + dir s ∉ F.R  ⊢ Gh (t (Leg.site x s)) (u x) (g s)
    obtain ⟨v, p, rfl⟩ := exists_pt s x
    --> v p : ℤ;  hx✝ : pt s v p ∈ region F.h fun s p => decide (p ∈ F.h.pos' s ∧ (F.sh s p).bump = true)
    --> hx : pt s v p ∈ box F.h
    --> a : (fun d => hop (pt s v p) d • u (pt s v p + dir d)) s ≤ g s ∧ ∀ (c : Shape) (t : Fin 4 → ℝ), (fun k => F.h k - co k (pt s v p)) s = 0 → (fun k => (fun k v => see (M k v) (vis k v)) k (co (k + 1) (pt s v p))) s c t → ¬c.bump = true → Gh (t 0) (u (pt s v p)) (g s)
    --> n : pt s v p + dir s ∉ F.R  ⊢ Gh (t (Leg.site (pt s v p) s)) (u (pt s v p)) (g s)
    obtain ⟨rfl, h⟩ : v = F.h s ∧ p ∈ F.h.pos' s := by rw [R] at n; have := mt (mem_union_left _) n; simp at this hx ⊢; /-> n : pt s v p + dir s ∉ region F.h fun s p => decide (p ∈ F.h.pos' s ∧ (F.sh s p).bump = true);  this : v < F.h s → p ≤ F.h (s + 1) → -1 ≤ F.h (s + 2) + v → F.h (s + 3) < -p;  hx : v ≤ F.h s ∧ p ≤ F.h (s + 1) ∧ -v ≤ F.h (s + 2) ∧ -p ≤ F.h (s + 3)  ⊢ v = F.h s ∧ -F.h (s + 3) ≤ p ∧ p ≤ F.h (s + 1) -/ omega
    --> ⊢ Gh (t (Leg.site (pt s (F.h s) p) s)) (u (pt s (F.h s) p)) (g s)
    simp [mem_R, h] at n; /-> n : (F.sh s p).bump = false -/ simpa [n] using key h rfl (a.2 _ _ (by simp) ⟨by simpa using m s p h, by rw [co_pt.2.1]⟩ (by simpa) :)
  --> hx✝ : x ∈ region F.h fun s p => decide (p ∈ F.h.pos' s ∧ (F.sh s p).bump = true)
  --> hx : x ∈ univ.biUnion fun s => image (pt s (F.h s + 1)) ({p ∈ F.h.pos' s | (fun s p => decide (p ∈ F.h.pos' s ∧ (F.sh s p).bump = true)) s p = true})
  simp only [mem_biUnion, mem_image, mem_filter, decide_eq_true_eq] at hx
  --> hx : ∃ a ∈ univ, ∃ a_1, (a_1 ∈ F.h.pos' a ∧ a_1 ∈ F.h.pos' a ∧ (F.sh a a_1).bump = true) ∧ pt a (F.h a + 1) a_1 = x
  obtain ⟨s, -, p, ⟨-, h, b⟩, rfl⟩ := hx
  --> s : Fin 4;  p : ℤ;  h : p ∈ F.h.pos' s;  b : (F.sh s p).bump = true
  --> hx : pt s (F.h s + 1) p ∈ region F.h fun s p => decide (p ∈ F.h.pos' s ∧ (F.sh s p).bump = true)
  --> ⊢ ∃ g, lam • ((σ (pt s (F.h s + 1) p), 0) + ∑ d, g d) ≤ u (pt s (F.h s + 1) p) ∧ ∀ (d : Fin 4), if pt s (F.h s + 1) p + dir d ∈ F.R then hop (pt s (F.h s + 1) p) d • u (pt s (F.h s + 1) p + dir d) ≤ g d else Gh (t (Leg.site (pt s (F.h s + 1) p) d)) (u (pt s (F.h s + 1) p)) (g d)
  obtain ⟨g, e, c⟩ := (a (pt s (F.h s + 1) p)).2.2 s _ _ (by simp) (by simp [mem_pos.1 h]) (by simp at h ⊢; omega) ⟨by simpa using m s p h, rfl⟩ b
  --> g : Fin 4 → ℝ × ℝ;  e : lam • ((σ (pt s (F.h s + 1) p), 0) + ∑ d, g d) ≤ u (pt s (F.h s + 1) p)
  --> c : ∀ (d : Fin 4), if (F.sh s p).has d = true then Gh ((fun d => ((F.sh s p).p d).vis (vis s (co (s + 1) (pt s (F.h s + 1) p)))) d) (u (pt s (F.h s + 1) p)) (g d) else (fun x => (fun d => hop (pt s (F.h s + 1) p) d • u (pt s (F.h s + 1) p + dir d)) (s + x)) d ≤ g d
  simp only [co_pt] at c
  --> c : ∀ (d : Fin 4), if (F.sh s p).has d = true then Gh (((F.sh s p).p d).vis (vis s p)) (u (pt s (F.h s + 1) p)) (g d) else hop (pt s (F.h s + 1) p) (s + d) • u (pt s (F.h s + 1) p + dir (s + d)) ≤ g d
  refine ⟨fun d => g (d - s), by rwa [← Equiv.sum_comp (.subRight s)] at e, (add_left_surjective s).forall.2 fun d => ?_⟩
  --> d : Fin 4
  --> ⊢ if pt s (F.h s + 1) p + dir (s + d) ∈ F.R then hop (pt s (F.h s + 1) p) (s + d) • u (pt s (F.h s + 1) p + dir (s + d)) ≤ (fun d => g (d - s)) (s + d) else Gh (t (Leg.site (pt s (F.h s + 1) p) (s + d))) (u (pt s (F.h s + 1) p)) ((fun d => g (d - s)) (s + d))
  specialize c d
  --> c : if (F.sh s p).has d = true then Gh (((F.sh s p).p d).vis (vis s p)) (u (pt s (F.h s + 1) p)) (g d) else hop (pt s (F.h s + 1) p) (s + d) • u (pt s (F.h s + 1) p + dir (s + d)) ≤ g d
  split_ifs at c with e <;> simp [bump_nb h b, e, c]; /-> e : (F.sh s p).has d = true;  c : Gh (((F.sh s p).p d).vis (vis s p)) (u (pt s (F.h s + 1) p)) (g d)  ⊢ Gh (t (Leg.site (pt s (F.h s + 1) p) (s + d))) (u (pt s (F.h s + 1) p)) (g d) -/ simpa [b] using key h e c

lemma src {M} (a : Src (F.h.rel s o) M U) (m : ∀ k, ∀ p ∈ F.h.pos' k, F.sh k p ∈ M (k - s)) (ok : ∀ i ∈ F.J F.h.cells, (F.P i).OK) :
    ∃ U', SrcOK F.R (F.J F.h.cells) F.P U' U := by
  obtain ⟨u, a, e⟩ := a
  --> u : Site → ℝ × ℝ;  a : Sol noHop (F.h.rel s o) (fun k x => see (M k) ⊤) 1 u
  --> e : al * ∑ x ∈ box (F.h.rel s o + 1), (u x).2 ≤ U
  have t0 (i) : 0 ≤ res (F.J F.h.cells) (F.P · |>.t) i := by unfold res; /-> ⊢ 0 ≤ if i ∈ F.J F.h.cells then (fun x => (F.P x).t) i else 0 -/ split <;> positivity
  have := al_pos
  --> this : 0 < al
  grw [← sum_le_sum_of_subset_of_nonneg (s := F.R.image (rel s o)) (image_subset_iff.2 fun x h => mem_box.2 fun k => ?_) fun x _ _ => (a x).1.2,
    sum_image fun _ _ _ _ => rel_inj.1] at e
  --> e : al * ∑ x ∈ F.R, (u (rel s o x)).2 ≤ U
  · exact ⟨_, fun χ => (sc (χ := χ) (a.abs nofun) m t0 fun a h => (if_pos (mem_image_of_mem _ h)).le).cert (bdy le_rfl) (by simp) t0
      (if_neg (mt (bdy le_rfl _) (not_bdy _))) le_rfl (by simpa using e)⟩
  --> x : Site;  h : x ∈ F.R;  k : Fin 4  ⊢ co k (rel s o x) ≤ (F.h.rel s o + 1) k
  simp only [R, region, mem_union, mem_biUnion, mem_image, mem_filter, mem_box, co_rel, Box.rel, Pi.add_apply, Pi.one_apply] at h ⊢
  --> h : (∀ (s : Fin 4), co s x ≤ F.h s) ∨ ∃ a ∈ univ, ∃ a_1, (a_1 ∈ F.h.pos' a ∧ decide (a_1 ∈ F.h.pos' a ∧ (F.sh a a_1).bump = true) = true) ∧ pt a (F.h a + 1) a_1 = x
  --> ⊢ co (s + k) x - co (s + k) o ≤ F.h (s + k) - co (s + k) o + 1
  obtain h | ⟨d, -, p, ⟨h, -⟩, rfl⟩ := h; have := h (s + k); /-> h : ∀ (s : Fin 4), co s x ≤ F.h s;  this : co (s + k) x ≤ F.h (s + k) -/ omega
  --> d : Fin 4;  p : ℤ;  h : p ∈ F.h.pos' d
  --> ⊢ co (s + k) (pt d (F.h d + 1) p) - co (s + k) o ≤ F.h (s + k) - co (s + k) o + 1
  obtain rfl | n := eq_or_ne d (s + k); simp; /-> h : p ∈ F.h.pos' (s + k)  ⊢ F.h (s + k) < F.h (s + k) - co (s + k) o + 1 + co (s + k) o -/ omega
  --> n : d ≠ s + k
  have := (Sys.co_le F.ok h).2 n; /-> this : co (s + k) (pt d (F.h d + 1) p) ≤ F.h (s + k) -/ omega

lemma near_le (F : Fr) : ∑ c ∈ F.h.cells with Near (rel c.1 (F.h.at c.1 c.2 + F.h.at c.1 c.2) x), wide (F.h (c.1 + 2) + F.h c.1) ≤ 14 := by
  rw [Box.cells, filter_sigma, sum_sigma];  simp only [sum_const]
  --> ⊢ ∑ x_1, #({x_2 ∈ F.h.pos' x_1 | Near (rel x_1 (F.h.at x_1 x_2 + F.h.at x_1 x_2) x)}) • wide (F.h (x_1 + 2) + F.h x_1) ≤ 14
  have this (s) : #{p ∈ F.h.pos' s | Near (rel s (F.h.at s p + F.h.at s p) x)} ≤
      if (co s x = 2 * F.h s + 1 ∨ co s x = 2 * F.h s - 1) ∧ co (s + 1) x % 2 = 0 then 7 else 0 := by
    have this (u v) : pt s u v + pt s u v = pt s (2 * u) (2 * v) := by dirs s
    split; grw [card_le_card (t := Icc (co (s + 1) x / 2 - 2) (co (s + 1) x / 2 + 4)) fun _ => ?_]
    --> h✝ : (co s x = 2 * F.h s + 1 ∨ co s x = 2 * F.h s - 1) ∧ co (s + 1) x % 2 = 0
    --> ⊢ #(Icc (co (s + 1) x / 2 - 2) (co (s + 1) x / 2 + 4)) ≤ 7
    all_goals simp [Near, rel, Box.at, this]; omega
  grw [this]; have := F.ok.at 0; simp [Fin.sum_univ_four, co, wide] at this ⊢; /-> this : 0 ≤ F.h 0 + F.h 2 ∧ 0 ≤ F.h 1 + F.h 3  ⊢ (long) -/ grind (splits := 40) only

def _root_.RW.Cnt (Λ : Finset Line) (s p) := ⟨s, p⟩ ∈ Λ ∨ ⟨s + 2, -p⟩ ∈ Λ
lemma mem_all {Λ two} (hΛ : ∀ l ∈ Λ, -F.h (l.1 + 3) < l.2 ∧ l.2 < F.h (l.1 + 1)) (n : Near x) (l : Cnt Λ s (p + x.2 / 2))
    (r : x.1 = 1 ∨ ¬Cnt Λ (s + 3) (F.h s - 1)) : x ∈ (Reg.all ⟨F.R, Λ, two⟩).image (rel s (F.h.at s p + F.h.at s p)) := by
  generalize e : p + _ = v at l
  --> v : ℤ;  e : p + x.2 / 2 = v;  l : Cnt Λ s v
  have := F.mem_R' (s := s) (p := v) (by obtain l | l := l <;> have := hΛ _ l <;> simp at this ⊢ <;> omega)
  --> this : pt s (F.h s) v ∈ F.R
  refine mem_image.2 ⟨_, (Reg.mem_cuts (d := if x.1 = 1 then s else s + 2)).2 ⟨mem_union_left _ this, mem_union_right _ (mem_image₂_of_mem this (mem_univ _)), ?_⟩,
    by only n e; unfold rel Box.at Near at *; /-> n : (x.1 = 1 ∨ x.1 = -1) ∧ x.2 % 2 = 0 ∧ -8 ≤ x.2 ∧ x.2 ≤ 4  ⊢ (co s (pt s (F.h s) v + (pt s (F.h s) v + dir (if x.1 = 1 then s else s + 2))) - co s (pt s (F.h s) p + pt s (F.h s) p), co (s + 1) (pt s (F.h s) v + (pt s (F.h s) v + dir (if x.1 = 1 then s else s + 2))) - co (s + 1) (pt s (F.h s) p + pt s (F.h s) p)) = x -/ split <;> dirs s⟩
  --> ⊢ { R := F.R, Λ := Λ, two := two }.blk (pt s (F.h s) v + dir (if x.1 = 1 then s else s + 2)) = { R := F.R, Λ := Λ, two := two }.blk (pt s (F.h s) v)
  suffices e : Reg.ln ⟨F.R, Λ, two⟩ _ = Reg.ln ⟨F.R, Λ, two⟩ (pt s (F.h s) v) by
    --> e : { R := F.R, Λ := Λ, two := two }.ln ?m.392 = { R := F.R, Λ := Λ, two := two }.ln (pt s (F.h s) v)
    have : Reg.ln ⟨F.R, Λ, two⟩ (pt s (F.h s) v) ≠ ∅ := by obtain l | l := l <;> exact ne_empty_of_mem (mem_filter.2 ⟨l, by simp⟩)
    rw [Reg.blk, e, Reg.blk, if_neg this, if_neg this]
  --> ⊢ { R := F.R, Λ := Λ, two := two }.ln … = { R := F.R, Λ := Λ, two := two }.ln (pt s (F.h s) v)
  refine filter_congr fun ⟨k, w⟩ h => ?_
  --> x✝ : Line;  k : Fin 4;  w : ℤ;  h : ⟨k, w⟩ ∈ { R := F.R, Λ := Λ, two := two }.Λ
  --> ⊢ co (⟨k, w⟩.fst + 1) … = ⟨k, w⟩.snd ↔ co (⟨k, w⟩.fst + 1) (pt s (F.h s) v) = ⟨k, w⟩.snd
  have := hΛ _ h; only this h r; revert k; /-> ⊢ ∀ (k : Fin 4), ⟨k, w⟩ ∈ { R := F.R, Λ := Λ, two := two }.Λ → -F.h (⟨k, w⟩.fst + 3) < ⟨k, w⟩.snd ∧ ⟨k, w⟩.snd < F.h (⟨k, w⟩.fst + 1) → (… ↔ …) -/ split <;> simp [rot4 s, Cnt] at r ⊢ <;> grind only

variable (F A) in
structure Good (M : Line → Mask) (bs : Line → Set Site) (f : Line → Fin 4 → ℝ) : Prop where
  le : A ⊆ F.h.cells
  good : ∀ c ∈ A, (F.sh c.1 c.2).Good (F.h.rel c.1 (F.h.at c.1 c.2)) (M c) (bs c) (f c)
  mask : ∀ c ∈ A, ∀ k, ∀ v ∈ F.h.pos' k, F.sh k v ∈ M c (k - c.1) (v - co (k + 1) (F.h.at c.1 c.2))

lemma Good.ok {M bs f} (g : F.Good A M bs f) : ∀ i ∈ F.J A, (F.P i).OK := forall_mem_image.2 fun _ h =>
  P_leg (slots_mono g.1 h) ▸ ((g.2 _ (mem_slots.1 h).1).ok _ (mem_slots.1 h).2).1

lemma Good.share {M bs f} (g : F.Good A M bs f) : ∑ i ∈ F.J A with i.at = x, (F.P i).n ≤ 12 := by
  let B := {c ∈ A | F.site c.1 c.2 = x}
  trans ∑ c ∈ B, ∑ d with (F.sh c.1 c.2).has d, ((F.sh c.1 c.2).p d).n
  --> ⊢ … ≤ ∑ c ∈ B, ∑ d with (F.sh c.fst c.snd).has d = true, ((F.sh c.fst c.snd).p d).n
  · rw [sum_filter, J, sum_image (leg_inj.mono (slots_mono g.1)), sum_congr rfl fun a h => by rw [P_leg (slots_mono g.1 h)], slots, sum_sigma, sum_filter]
    --> ⊢ (∑ a ∈ A, ∑ s with (F.sh a.fst a.snd).has s = true, if (F.leg ⟨a, s⟩).at = x then ((F.sh ⟨a, s⟩.fst.fst ⟨a, s⟩.fst.snd).p ⟨a, s⟩.snd).n else 0) ≤ ∑ a ∈ A, if F.site a.fst a.snd = x then ∑ d with (F.sh a.fst a.snd).has d = true, ((F.sh a.fst a.snd).p d).n else 0
    simp [leg]
  --> ⊢ ∑ c ∈ B, ∑ d with (F.sh c.fst c.snd).has d = true, ((F.sh c.fst c.snd).p d).n ≤ 12
  refine (sum_le_card_nsmul _ _ (12 / #B) fun ⟨s, p⟩ h => (Nat.le_div_iff_mul_le (card_pos.2 ⟨_, h⟩)).2 ?_).trans (Nat.mul_div_le ..)
  --> x✝ : Line;  s : Fin 4;  p : ℤ;  h : ⟨s, p⟩ ∈ B
  --> ⊢ (∑ d with (F.sh ⟨s, p⟩.fst ⟨s, p⟩.snd).has d = true, ((F.sh ⟨s, p⟩.fst ⟨s, p⟩.snd).p d).n) * #B ≤ 12
  obtain ⟨h', rfl⟩ := mem_filter.1 h
  --> h' : ⟨s, p⟩ ∈ A
  grw [mul_comm, ← (g.2 _ h').share]; gcongr 1
  --> ⊢ #B ≤ #{k | if (F.sh ⟨s, p⟩.fst ⟨s, p⟩.snd).bump = true then k = 0 else F.h.rel ⟨s, p⟩.fst (F.h.at ⟨s, p⟩.fst ⟨s, p⟩.snd) k = 0}
  refine card_le_card_of_injOn (·.1 - s) (fun ⟨k, v⟩ a => ?_) fun ⟨k, v⟩ a ⟨k', v'⟩ b e => ?_ <;> replace a := mem_filter.1 a
  --> k : Fin 4;  v : ℤ;  a : ⟨k, v⟩ ∈ A ∧ F.site ⟨k, v⟩.fst ⟨k, v⟩.snd = F.site ⟨s, p⟩.fst ⟨s, p⟩.snd
  --> ⊢ (fun x => x.fst - s) ⟨k, v⟩ ∈ ↑…
  · refine mem_filter.2 ⟨mem_univ _, ?_⟩
    --> ⊢ if … then (fun x => x.fst - s) ⟨k, v⟩ = 0 else F.h.rel ⟨s, p⟩.fst (F.h.at ⟨s, p⟩.fst ⟨s, p⟩.snd) ((fun x => x.fst - s) ⟨k, v⟩) = 0
    obtain e | e := site_eq (mem_cells.1 (g.1 h')) (mem_cells.1 (g.1 a.1)) a.2 <;> dsimp at e <;> simp [e, Box.rel, Box.at]
    --> e : ¬k = s ∧ ¬(F.sh s p).bump = true ∧ ¬(F.sh k v).bump = true  ⊢ F.h k - co k (pt s (F.h s) p) = 0
    have := a.2; simp [site, Shape.out, e] at this; /-> this : pt k (F.h k) v = pt s (F.h s) p -/ simp [← this]
  --> k : Fin 4;  v : ℤ;  k' : Fin 4;  v' : ℤ;  b : ⟨k', v'⟩ ∈ ↑B
  --> e : (fun x => x.fst - s) ⟨k, v⟩ = (fun x => x.fst - s) ⟨k', v'⟩
  --> a : ⟨k, v⟩ ∈ A ∧ F.site ⟨k, v⟩.fst ⟨k, v⟩.snd = F.site ⟨s, p⟩.fst ⟨s, p⟩.snd  ⊢ ⟨k, v⟩ = ⟨k', v'⟩
  · have := (mem_filter.1 b).2.trans a.2.symm; simp at e; simp [site, e] at this; /-> e : k = k';  this : (F.sh k' v').out = (F.sh k' v).out ∧ v' = v -/ simp [e, this.2]

lemma Good.du {M bs f Λ two z} {w : Leg → ℕ → ℝ} (g : F.Good A M bs f) (t0 : ∀ a ∈ F.slots F.h.cells, 0 ≤ (F.P (F.leg a)).t)
    (hΛ : ∀ l ∈ Λ, -F.h (l.1 + 3) < l.2 ∧ l.2 < F.h (l.1 + 1))
    (n : ∀ a ∈ F.slots A, Cnt Λ a.1.1 a.1.2 → ((F.sh a.1.1 a.1.2).p a.2).n' = 0)
    (hb : ∀ c ∈ A, ∀ b ∈ bs c, Cnt Λ c.1 (c.2 + b.2 / 2) ∧ (b.1 = 1 ∨ ¬Cnt Λ (c.1 + 3) (F.h c.1 - 1)))
    (src : SrcOK F.R (F.J A) F.P U' U) (hz : Disc z) (hw : ∀ i ∈ F.J A, ∀ N, (F.P i).w N ≤ w i N ^ 2) :
    Dus (F.J A) w (Reg.Φ ⟨F.R, Λ, two⟩ z) U' U (∏ c ∈ A, (F.sh c.1 c.2).F (f c)) := by
  have l := slots_mono (F := F) g.1
  --> l : F.slots A ⊆ F.slots F.h.cells
  choose! B q av q1 hB using fun a (h : a ∈ F.slots A) => (g.2 _ (mem_slots.1 h).1).sol _ (mem_slots.1 h).2
  --> B : (_ : Line) × Fin 4 → Finset Site;  q : (_ : Line) × Fin 4 → ℝ
  --> av : ∀ a ∈ F.slots A, Avg (B a) (q a) (f a.fst a.snd) (Fit (F.h.rel a.fst.fst (F.h.at a.fst.fst a.fst.snd)) (fun k v => see (M a.fst k v) (sees ((F.sh a.fst.fst a.fst.snd).p a.snd).rk k v)) (F.sh a.fst.fst a.fst.snd).out ((F.sh a.fst.fst a.fst.snd).p a.snd))
  --> q1 : ∀ a ∈ F.slots A, 1 ≤ q a
  --> hB : ∀ a ∈ F.slots A, ∀ b ∈ B a, Near b ∧ b ∈ bs a.fst ∧ 84 ≤ q a * ↑(((F.sh a.fst.fst a.fst.snd).p a.snd).n * wide (F.h.rel a.fst.fst (F.h.at a.fst.fst a.fst.snd) 2))
  let r (c : Line) := rel c.1 (F.h.at c.1 c.2 + F.h.at c.1 c.2)
  have ok (a h) := g.ok _ (mem_image_of_mem (a := a) _ h)
  --> ok : ∀ a ∈ F.slots A, (F.P (F.leg a)).OK
  obtain ⟨φ, hφ, le⟩ := Avg.prod (S := Reg.all ⟨F.R, Λ, two⟩) (r := (r ·.1)) (α := fun a => let p := F.P (F.leg a); 1 - p.c + p.c' * (p.f' - 1)) av
    (fun a h => ⟨fun _ _ => rel_inj.1, fun b e => have ⟨n, e, _⟩ := hB a h b e; (hb _ (mem_slots.1 h).1 b e).elim (mem_all hΛ n), q1 a h,
      have := sub_nonneg.2 (ok a h).c.2; have := sub_nonneg.2 (ok a h).f'; by dsimp only; positivity, (ok a h).c.1⟩) fun e => by
      --> e : Site  ⊢ ∑ i ∈ F.slots A with r i.fst e ∈ B i, (2 * q i)⁻¹ ≤ 1
      trans (∑ a ∈ F.slots {c ∈ A | Near (r c e)}, ((F.sh a.1.1 a.1.2).p a.2).n * wide (F.h (a.1.1 + 2) + F.h a.1.1) : ℕ) / 168
      --> ⊢ … ≤ ↑(∑ a ∈ F.slots ({c ∈ A | Near (r c e)}), ((F.sh a.fst.fst a.fst.snd).p a.snd).n * wide (F.h (a.fst.fst + 2) + F.h a.fst.fst)) / 168
      · rw [Nat.cast_sum, sum_div]; refine sum_le_inj id id (fun a h => ?_) fun _ _ => pos
        --> a : (_ : Line) × Fin 4;  h : a ∈ {i ∈ F.slots A | r i.fst e ∈ B i}
        --> ⊢ id a ∈ F.slots ({c ∈ A | Near (r c e)}) ∧ id (id a) = a ∧ (2 * q a)⁻¹ ≤ ↑(((F.sh (id a).fst.fst (id a).fst.snd).p (id a).snd).n * wide (F.h ((id a).fst.fst + 2) + F.h (id a).fst.fst)) / 168
        rw [mem_filter] at h; obtain ⟨n, -, k⟩ := hB a h.1 _ h.2; have := q1 a h.1
        --> h : a ∈ F.slots A ∧ r a.fst e ∈ B a;  n : Near (r a.fst e)
        --> k : 84 ≤ q a * ↑(((F.sh a.fst.fst a.fst.snd).p a.snd).n * wide (F.h.rel a.fst.fst (F.h.at a.fst.fst a.fst.snd) 2))
        --> this : 1 ≤ q a
        refine ⟨mem_slots.2 ((mem_slots.1 h.1).imp_left (mem_filter.2 ⟨·, n⟩)), rfl, ?_⟩
        --> ⊢ (2 * q a)⁻¹ ≤ ↑(((F.sh (id a).fst.fst (id a).fst.snd).p (id a).snd).n * wide (F.h ((id a).fst.fst + 2) + F.h (id a).fst.fst)) / 168
        simp only [Box.rel, Box.at, co_pt, sub_neg_eq_add] at k; rw [inv_le_iff_one_le_mul₀ pos, id]; /-> k : 84 ≤ q a * ↑(((F.sh a.fst.fst a.fst.snd).p a.snd).n * wide (F.h (a.fst.fst + 2) + F.h a.fst.fst))  ⊢ 1 ≤ ↑(((F.sh a.fst.fst a.fst.snd).p a.snd).n * wide (F.h (a.fst.fst + 2) + F.h a.fst.fst)) / 168 * (2 * q a) -/ linarith only [k]
      --> ⊢ ↑(∑ a ∈ F.slots ({c ∈ A | Near (r c e)}), ((F.sh a.fst.fst a.fst.snd).p a.snd).n * wide (F.h (a.fst.fst + 2) + F.h a.fst.fst)) / 168 ≤ 1
      rw [div_le_one pos, slots, sum_sigma]; norm_cast; refine le_trans ?_ (Nat.mul_le_mul_left 12 (F.near_le (x := e)))
      --> ⊢ ∑ a ∈ A with Near (r a e), ∑ s with (F.sh a.fst a.snd).has s = true, ((F.sh ⟨a, s⟩.fst.fst ⟨a, s⟩.fst.snd).p ⟨a, s⟩.snd).n * wide (F.h (⟨a, s⟩.fst.fst + 2) + F.h ⟨a, s⟩.fst.fst) ≤ 12 * ∑ c ∈ F.h.cells with Near (rel c.fst (F.h.at c.fst c.snd + F.h.at c.fst c.snd) e), wide (F.h (c.fst + 2) + F.h c.fst)
      grw [← g.1, mul_sum]; simp only [← sum_mul]; gcongr with c h
      --> c : Line;  h : c ∈ {c ∈ A | Near (r c e)}
      --> ⊢ ∑ i with (F.sh c.fst c.snd).has i = true, ((F.sh c.fst c.snd).p i).n ≤ 12
      refine le_trans (Nat.le_mul_of_pos_left _ (card_pos.2 ⟨0, ?_⟩)) (g.2 _ (mem_of_mem_filter _ h)).share; rw [mem_filter]; /-> ⊢ 0 ∈ univ ∧ if (F.sh c.fst c.snd).bump = true then 0 = 0 else F.h.rel c.fst (F.h.at c.fst c.snd) 0 = 0 -/ split <;> simp [Box.rel, Box.at]
  --> φ : Finset Site → (_ : Line) × Fin 4 → ℝ
  --> hφ : ∀ (κ : Finset Site), ∀ i ∈ F.slots A, 1 ≤ φ κ i ∧ Fit (F.h.rel i.fst.fst (F.h.at i.fst.fst i.fst.snd)) (fun k v => see (M i.fst k v) (sees ((F.sh i.fst.fst i.fst.snd).p i.snd).rk k v)) (F.sh i.fst.fst i.fst.snd).out ((F.sh i.fst.fst i.fst.snd).p i.snd) (image (r i.fst) κ ∩ B i) (φ κ i)
  --> le : (Ex { R := F.R, Λ := Λ, two := two }.all fun κ => ∏ i ∈ F.slots A, √((let p := F.P (F.leg i); 1 - p.c + p.c' * (p.f' - 1)) + (F.P (F.leg i)).c * φ κ i)) ≤ ∏ i ∈ F.slots A, √((let p := F.P (F.leg i); 1 - p.c + p.c' * (p.f' - 1)) + (F.P (F.leg i)).c * f i.fst i.snd)
  obtain ⟨f', hf⟩ : ∃ f' : _ → Leg → ℝ, ∀ κ, ∀ a ∈ F.slots A, f' κ (F.leg a) = φ κ a :=
    ⟨_, fun κ a h => leg_inj.injective.extend_apply (φ κ ·.1) 0 ⟨a, l h⟩⟩
  --> f' : Finset Site → Leg → ℝ;  hf : ∀ (κ : Finset Site), ∀ a ∈ F.slots A, f' κ (F.leg a) = φ κ a
  refine (Bulk.du (R := ⟨F.R, Λ, two⟩) (f := f') ⟨bdy g.1, g.ok, fun κ => forall_mem_image.2 fun a h => hf κ a h ▸ (hφ κ a h).1, fun _ _ => g.share,
    forall_mem_image.2 fun a h => ?_, src, fun κ I hJ ne => ?_⟩ (fun l _ => hz l) hw).mono ?_
  rotate_right
  --> ⊢ (Ex { R := F.R, Λ := Λ, two := two }.all fun κ => ∏ i ∈ F.J A, (F.P i).F (f' κ i)) ≤ ∏ c ∈ A, (F.sh c.fst c.snd).F (f c)
  · have (p : LP) (x) : √(1 - p.c + p.c' * (p.f' - 1) + p.c * x) = p.F x := congrArg _ (by ring)
    simp +contextual only [J, prod_image (leg_inj.mono l), hf, this] at le ⊢
    --> le : (Ex … fun κ => ∏ x ∈ F.slots A, (F.P (F.leg x)).F (φ κ x)) ≤ ∏ x ∈ F.slots A, (F.P (F.leg x)).F (f x.fst x.snd)
    --> ⊢ (Ex … fun κ => ∏ x ∈ F.slots A, (F.P (F.leg x)).F (φ κ x)) ≤ ∏ c ∈ A, (F.sh c.fst c.snd).F (f c)
    grw [le, prod_congr (s₁ := F.slots A) rfl fun a h => by rw [P_leg (l h)], slots, prod_sigma]; /-> ⊢ ∏ a ∈ A, ∏ s with (F.sh a.fst a.snd).has s = true, ((F.sh ⟨a, s⟩.fst.fst ⟨a, s⟩.fst.snd).p ⟨a, s⟩.snd).F (f ⟨a, s⟩.fst ⟨a, s⟩.snd) ≤ ∏ c ∈ A, (F.sh c.fst c.snd).F (f c) -/ rfl
  --> a : (_ : Line) × Fin 4;  h : a ∈ F.slots A
  --> ⊢ { R := F.R, Λ := Λ, two := two }.ln (F.leg a).at = ∅ ∨ #({ R := F.R, Λ := Λ, two := two }.ln (F.leg a).at) ≤ 1 ∧ (F.P (F.leg a)).n' = 0
  all_goals clear le av q1 hB ok
  · have (m) (hm : m ∈ Reg.ln ⟨F.R, Λ, two⟩ (F.leg a).at) : m ∈ Λ ∧ m.1 < 2 ∧ (m = a.1 ∨ m = ⟨a.1.1 + 2, -a.1.2⟩) := by
      obtain ⟨b, c⟩ := mem_filter.1 hm; refine ⟨b, two _ b, ?_⟩
      --> b : m ∈ { R := F.R, Λ := Λ, two := two }.Λ;  c : co (m.fst + 1) (F.leg a).at = m.snd
      --> ⊢ m = a.fst ∨ m = ⟨a.fst.fst + 2, -a.fst.snd⟩
      have := hΛ _ b; only c this; obtain ⟨k, v⟩ := m; revert k; simp [rot4 a.1.1, Sigma.ext_iff, leg, site, Shape.out]; /-> v : ℤ  ⊢ (long) -/ omega
    rw [P_leg (l h), or_iff_not_imp_left, ← ne_eq, ← nonempty_iff_ne_empty, card_le_one]
    --> ⊢ ….Nonempty → (∀ a_2 ∈ { R := F.R, Λ := Λ, two := two }.ln (F.leg a).at, ∀ b ∈ { R := F.R, Λ := Λ, two := two }.ln (F.leg a).at, a_2 = b) ∧ ((F.sh a.fst.fst a.fst.snd).p a.snd).n' = 0
    have n := n a h; only this n; rintro ⟨_, _⟩; /-> n : Cnt Λ a.fst.fst a.fst.snd → ((F.sh a.fst.fst a.fst.snd).p a.snd).n' = 0;  w✝ : Line;  h✝ : w✝ ∈ { R := F.R, Λ := Λ, two := two }.ln (F.leg a).at  ⊢ (∀ a_1 ∈ …, ∀ b ∈ …, a_1 = b) ∧ … -/ grind only [Cnt]
  --> κ : Finset Site;  I : Finset Leg;  hJ : I ⊆ F.J A;  ne : I.Nonempty
  --> ⊢ ∃ i ∈ I, ∃ u, SC { R := F.R, Λ := Λ, two := two }.R (res (I.erase i) fun x => (F.P x).t) (prof i) u ∧ (F.P i).Fits (f' κ i) (u i.at)
  obtain ⟨I, hI, rfl⟩ := subset_image_iff.1 hJ
  --> I : Finset ((_ : Line) × Fin 4);  hI : I ⊆ F.slots A;  hJ : image F.leg I ⊆ F.J A
  --> ne : (image F.leg I).Nonempty
  --> ⊢ ∃ i ∈ image F.leg I, ∃ u, SC { R := F.R, Λ := Λ, two := two }.R (res ((image F.leg I).erase i) fun x => (F.P x).t) (prof i) u ∧ (F.P i).Fits (f' κ i) (u i.at)
  obtain ⟨⟨⟨s, p⟩, d⟩, h, mx⟩ := I.exists_max_image (fun a => toLex (((F.sh a.1.1 a.1.2).p a.2).rk, a.1.2)) ne.of_image
  --> d s : Fin 4;  p : ℤ;  h : ⟨⟨s, p⟩, d⟩ ∈ I
  --> mx : ∀ x' ∈ I, toLex (((F.sh x'.fst.fst x'.fst.snd).p x'.snd).rk, x'.fst.snd) ≤ toLex (((F.sh ⟨⟨s, p⟩, d⟩.fst.fst ⟨⟨s, p⟩, d⟩.fst.snd).p ⟨⟨s, p⟩, d⟩.snd).rk, ⟨⟨s, p⟩, d⟩.fst.snd)
  obtain ⟨a, b⟩ := mem_slots.1 (hI h)
  --> a : ⟨⟨s, p⟩, d⟩.fst ∈ A
  --> b : (F.sh ⟨⟨s, p⟩, d⟩.fst.fst ⟨⟨s, p⟩, d⟩.fst.snd).has ⟨⟨s, p⟩, d⟩.snd = true
  have c := g.2 _ a; have m := g.3 _ a; dsimp only at b c m
  --> b : (F.sh s p).has d = true
  --> c : (F.sh s p).Good (F.h.rel s (F.h.at s p)) (M ⟨s, p⟩) (bs ⟨s, p⟩) (f ⟨s, p⟩)
  --> m : ∀ (k : Fin 4), ∀ v ∈ F.h.pos' k, F.sh k v ∈ M ⟨s, p⟩ (k - s) (v - co (k + 1) (F.h.at s p))
  obtain ⟨-, u, e, fit⟩ := hφ κ _ (hI h)
  --> u : Site → ℝ × ℝ
  --> e : Sol (cutAt (image (r ⟨⟨s, p⟩, d⟩.fst) κ ∩ B ⟨⟨s, p⟩, d⟩)) (F.h.rel ⟨⟨s, p⟩, d⟩.fst.fst (F.h.at ⟨⟨s, p⟩, d⟩.fst.fst ⟨⟨s, p⟩, d⟩.fst.snd)) (fun k v => see (M ⟨⟨s, p⟩, d⟩.fst k v) (sees ((F.sh ⟨⟨s, p⟩, d⟩.fst.fst ⟨⟨s, p⟩, d⟩.fst.snd).p ⟨⟨s, p⟩, d⟩.snd).rk k v)) (fun x => if x = ((F.sh ⟨⟨s, p⟩, d⟩.fst.fst ⟨⟨s, p⟩, d⟩.fst.snd).out, 0) then 1 else 0) u
  --> fit : ((F.sh ⟨⟨s, p⟩, d⟩.fst.fst ⟨⟨s, p⟩, d⟩.fst.snd).p ⟨⟨s, p⟩, d⟩.snd).Fits (φ κ ⟨⟨s, p⟩, d⟩) (u ((F.sh ⟨⟨s, p⟩, d⟩.fst.fst ⟨⟨s, p⟩, d⟩.fst.snd).out, 0))
  have := e.abs (χ := cutAt κ) (by simp +contextual [Hop.κ, r, rel_inj, -Prod.exists])
  have r : ((F.sh s p).out, 0) = rel s (F.h.at s p) (F.site s p) := by simp [rel, site, Box.at]
  simp only [r, rel_inj] at this
  --> this : Sol (cutAt κ) F.h (fun k p_1 => see (M ⟨s, p⟩ (k - s) (p_1 - co (k + 1) (F.h.at s p))) (sees ((F.sh s p).p d).rk (k - s) (p_1 - co (k + 1) (F.h.at s p)))) (fun x => if x = F.site s p then 1 else 0) fun x => u (rel s (F.h.at s p) x)
  rw [show (fun x => if x = F.site s p then 1 else 0) = prof (F.leg ⟨⟨s, p⟩, d⟩) by ext; simp [leg]] at this
  --> this : Sol (cutAt κ) F.h … (prof (F.leg ⟨⟨s, p⟩, d⟩)) fun x => u (rel s (F.h.at s p) x)
  refine ⟨_, mem_image_of_mem _ h, _, sc this m (fun i => ?_) fun j hj => ?_, by rw [hf _ _ (hI h), P_leg (l (hI h))]; rwa [r] at fit⟩ <;>
    unfold res <;> split_ifs with e
  --> i : Leg;  e : i ∈ (image F.leg I).erase (F.leg ⟨⟨s, p⟩, d⟩)  ⊢ 0 ≤ (fun x => (F.P x).t) i
  · exact (g.ok i (image_mono _ hI (mem_of_mem_erase e))).t.le
  --> i : Leg;  e : i ∉ (image F.leg I).erase (F.leg ⟨⟨s, p⟩, d⟩)  ⊢ 0 ≤ 0
  · rfl
  swap; unfold LP.vis; /-> j : (_ : Line) × Fin 4;  hj : j ∈ F.slots F.h.cells;  e : F.leg j ∉ (image F.leg I).erase (F.leg ⟨⟨s, p⟩, d⟩)  ⊢ 0 ≤ if sees ((F.sh s p).p d).rk (j.fst.fst - s) (j.fst.snd - co (j.fst.fst + 1) (F.h.at s p)) (F.P (F.leg j)).rk = true then (F.P (F.leg j)).t else 0 -/ positivity
  --> j : (_ : Line) × Fin 4;  hj : j ∈ F.slots F.h.cells
  --> e : F.leg j ∈ (image F.leg I).erase (F.leg ⟨⟨s, p⟩, d⟩)
  --> ⊢ (fun x => (F.P x).t) (F.leg j) ≤ (F.P (F.leg j)).vis (sees ((F.sh s p).p d).rk (j.fst.fst - s) (j.fst.snd - co (j.fst.fst + 1) (F.h.at s p)))
  rw [mem_erase, mem_image] at e; obtain ⟨n, j, p, q⟩ := e
  --> h : ⟨⟨s, p✝⟩, d⟩ ∈ I
  --> mx : ∀ x' ∈ I, … ≤ toLex (((F.sh ⟨⟨s, p✝⟩, d⟩.fst.fst ⟨⟨s, p✝⟩, d⟩.fst.snd).p ⟨⟨s, p✝⟩, d⟩.snd).rk, ⟨⟨s, p✝⟩, d⟩.fst.snd)
  --> a : ⟨⟨s, p✝⟩, d⟩.fst ∈ A;  b : (F.sh s p✝).has d = true
  --> c : (F.sh s p✝).Good (F.h.rel s (F.h.at s p✝)) (M ⟨s, p✝⟩) (bs ⟨s, p✝⟩) (f ⟨s, p✝⟩)
  --> m : ∀ (k : Fin 4), ∀ v ∈ F.h.pos' k, F.sh k v ∈ M ⟨s, p✝⟩ (k - s) (v - co (k + 1) (F.h.at s p✝))
  --> e : Sol (cutAt (image (r✝ ⟨⟨s, p✝⟩, d⟩.fst) κ ∩ B ⟨⟨s, p✝⟩, d⟩)) (F.h.rel ⟨⟨s, p✝⟩, d⟩.fst.fst (F.h.at ⟨⟨s, p✝⟩, d⟩.fst.fst ⟨⟨s, p✝⟩, d⟩.fst.snd)) (fun k v => see (M ⟨⟨s, p✝⟩, d⟩.fst k v) (sees ((F.sh ⟨⟨s, p✝⟩, d⟩.fst.fst ⟨⟨s, p✝⟩, d⟩.fst.snd).p ⟨⟨s, p✝⟩, d⟩.snd).rk k v)) (fun x => if x = ((F.sh ⟨⟨s, p✝⟩, d⟩.fst.fst ⟨⟨s, p✝⟩, d⟩.fst.snd).out, 0) then 1 else 0) u
  --> fit : ((F.sh ⟨⟨s, p✝⟩, d⟩.fst.fst ⟨⟨s, p✝⟩, d⟩.fst.snd).p ⟨⟨s, p✝⟩, d⟩.snd).Fits (φ κ ⟨⟨s, p✝⟩, d⟩) (u ((F.sh ⟨⟨s, p✝⟩, d⟩.fst.fst ⟨⟨s, p✝⟩, d⟩.fst.snd).out, 0))
  --> r : ((F.sh s p✝).out, 0) = rel s (F.h.at s p✝) (F.site s p✝)
  --> this : Sol (cutAt κ) F.h (fun k p => see (M ⟨s, p✝⟩ (k - s) (p - co (k + 1) (F.h.at s p✝))) (sees ((F.sh s p✝).p d).rk (k - s) (p - co (k + 1) (F.h.at s p✝)))) (prof (F.leg ⟨⟨s, p✝⟩, d⟩)) fun x => u (rel s (F.h.at s p✝) x)
  --> hj : j✝ ∈ F.slots F.h.cells;  n : F.leg j✝ ≠ F.leg ⟨⟨s, p✝⟩, d⟩;  p : j ∈ I;  q : F.leg j = F.leg j✝
  --> ⊢ (fun x => (F.P x).t) (F.leg j✝) ≤ (F.P (F.leg j✝)).vis (sees ((F.sh s p✝).p d).rk (j✝.fst.fst - s) (j✝.fst.snd - co (j✝.fst.fst + 1) (F.h.at s p✝)))
  cases leg_inj (l (hI p)) hj q
  --> hj : j ∈ F.slots F.h.cells;  n : F.leg j ≠ F.leg ⟨⟨s, p✝⟩, d⟩;  q : F.leg j = F.leg j
  --> ⊢ (fun x => (F.P x).t) (F.leg j) ≤ (F.P (F.leg j)).vis (sees ((F.sh s p✝).p d).rk (j.fst.fst - s) (j.fst.snd - co (j.fst.fst + 1) (F.h.at s p✝)))
  refine (if_pos ?_).ge
  --> ⊢ sees ((F.sh s p✝).p d).rk (j.fst.fst - s) … (F.P (F.leg j)).rk = true
  have a := Prod.Lex.toLex_le_toLex.1 (mx j p); have b := (c.ok d b).2 j.2; have c := (mem_slots.1 hj).2
  --> b : (F.sh s p✝).has j.snd = true → ((F.sh s p✝).p j.snd).rk = ((F.sh s p✝).p d).rk → j.snd = d
  --> c : (F.sh j.fst.fst j.fst.snd).has j.snd = true
  rw [P_leg hj]; only a b c n; obtain ⟨⟨k, v⟩, d'⟩ := j
  --> p : ℤ;  d' k : Fin 4;  v : ℤ;  n : F.leg ⟨⟨k, v⟩, d'⟩ ≠ F.leg ⟨⟨s, p⟩, d⟩
  --> b : (F.sh s p).has ⟨⟨k, v⟩, d'⟩.snd = true → ((F.sh s p).p ⟨⟨k, v⟩, d'⟩.snd).rk = ((F.sh s p).p d).rk → ⟨⟨k, v⟩, d'⟩.snd = d
  --> c : (F.sh ⟨⟨k, v⟩, d'⟩.fst.fst ⟨⟨k, v⟩, d'⟩.fst.snd).has ⟨⟨k, v⟩, d'⟩.snd = true
  --> ⊢ sees ((F.sh s p).p d).rk (⟨⟨k, v⟩, d'⟩.fst.fst - s) (⟨⟨k, v⟩, d'⟩.fst.snd - co (⟨⟨k, v⟩, d'⟩.fst.fst + 1) (F.h.at s p)) ((F.sh ⟨⟨k, v⟩, d'⟩.fst.fst ⟨⟨k, v⟩, d'⟩.fst.snd).p ⟨⟨k, v⟩, d'⟩.snd).rk = true
  obtain rfl | e := eq_or_ne k s <;> simp [sees, sub_eq_zero, Box.at] at * <;> grind only

def JS (F : Fr) (A) (Q : Line → Prop) := F.leg '' {a | a ∈ F.slots A ∧ Q a.1}
lemma loop_rel {M T : Type} [Monoid M] (r : Set Leg → T → T → M → Prop) (one : ∀ S t, r S t t 1)
    (mul : ∀ {A B C s t u X Y}, r A s t X → r B t u Y → Disjoint A B → A ∪ B ⊆ C → r C s u (X * Y)) (l : A ⊆ F.h.cells) {K X}
    (t : Fin 4 → ℤ → T) (hK : ∀ s, r ∅ (t (s + 3) (F.h s + 1)) (t s (-F.h (s + 3))) (K s))
    (hX : ∀ s, ∀ p ∈ F.h.pos' s, r (F.J (A ∩ {⟨s, p⟩})) (t s p) (t s (p + 1)) (X s p)) : ∃ t, r (F.J A) t t (loop F.h K X) := by
  have m {Q Q' s t u X Y} (Q'' : Line → Prop) (a : r (F.JS A Q) s t X) (b : r (F.JS A Q') t u Y)
      (h : ∀ c, ¬(Q c ∧ Q' c) ∧ (Q c ∨ Q' c → Q'' c)) : r (F.JS A Q'') s u (X * Y) :=
    mul a b (.image (Set.disjoint_left.2 fun _ a b => (h _).1 ⟨a.2, b.2⟩) (leg_inj.mono (slots_mono l)) (fun _ h => h.1) fun _ h => h.1)
      ((Set.image_union ..).ge.trans (Set.image_mono fun a => fun e => (and_or_left.2 e).imp_right (h a.1).2))
  have k (s) : r (F.JS A (·.1 = s)) (t (s + 3) (F.h s + 1)) (t s (F.h (s + 1) + 1)) (K s * along F.h s (X s)) := by
    refine m (Q := fun _ => False) (Q' := fun c => c.1 = s ∧ c.2 < F.h (s + 1) + 1) (·.1 = s) (by simpa [JS] using hK s) ?_ (by simp +contextual)
    --> ⊢ r (F.JS A fun c => c.fst = s ∧ c.snd < F.h (s + 1) + 1) (t s (-F.h (s + 3))) (t s (F.h (s + 1) + 1)) (along F.h s (X s))
    suffices ∀ k ≥ -F.h (s + 3), k ≤ F.h (s + 1) + 1 → r (F.JS A fun c => c.1 = s ∧ c.2 < k) (t s (-F.h (s + 3))) (t s k) (pr (X s) (-F.h (s + 3)) k) from
      this _ (by linarith [F.ok.at s]) le_rfl
    --> ⊢ ∀ k ≥ -F.h (s + 3), k ≤ F.h (s + 1) + 1 → r (F.JS A fun c => c.fst = s ∧ c.snd < k) (t s (-F.h (s + 3))) (t s k) (pr (X s) (-F.h (s + 3)) k)
    refine Int.leInduction (by simp [one]) fun k a ih b => ?_
    --> k : ℤ;  a : -F.h (s + 3) ≤ k
    --> ih : k ≤ F.h (s + 1) + 1 → r (F.JS A fun c => c.fst = s ∧ c.snd < k) (t s (-F.h (s + 3))) (t s k) (pr (X s) (-F.h (s + 3)) k)
    --> b : k + 1 ≤ F.h (s + 1) + 1
    --> ⊢ r (F.JS A fun c => c.fst = s ∧ c.snd < k + 1) (t s (-F.h (s + 3))) (t s (k + 1)) (pr (X s) (-F.h (s + 3)) (k + 1))
    rw [pr_succ a]; refine m (Q' := (· = ⟨s, k⟩)) (fun c => c.1 = s ∧ c.2 < k + 1) (ih (by omega)) ?_ fun c => by by_cases h : c.1 = s <;> simp [Sigma.ext_iff, h]; /-> c : Line;  h : c.fst = s  ⊢ (c.snd < k → ¬c.snd = k) ∧ (c.snd < k ∨ c.snd = k → c.snd ≤ k) -/ omega
    --> ⊢ r (F.JS A fun x => x = ⟨s, k⟩) (t s k) (t s (k + 1)) (X s k)
    convert hX s k (mem_Ico.2 ⟨a, b⟩); rw [J, coe_image, JS]; apply congrArg; ext; /-> x✝ : (_ : Line) × Fin 4  ⊢ x✝ ∈ {a | a ∈ F.slots A ∧ a.fst = ⟨s, k⟩} ↔ x✝ ∈ ↑(F.slots (A ∩ {⟨s, k⟩})) -/ simp [and_right_comm]
  refine ⟨_, mul (k 0) (m (0 < ·.1) (k 1) (m (1 < ·.1) (k 2) (k 3) fun ⟨s, _⟩ => by dsimp; /-> x✝ : Line;  s : Fin 4;  snd✝ : ℤ  ⊢ ¬(s = 2 ∧ s = 3) ∧ (s = 2 ∨ s = 3 → 1 < s) -/ decide +revert)
    fun ⟨s, _⟩ => by dsimp; decide +revert) ?_ ?_⟩
  --> ⊢ Disjoint (F.JS A fun x => x.fst = 0) (F.JS A fun x => 0 < x.fst)
  · exact .image (Set.disjoint_left.2 fun _ a b => b.2.ne' a.2) (leg_inj.mono (slots_mono l)) (fun _ h => h.1) fun _ h => h.1
  --> ⊢ ((F.JS A fun x => x.fst = 0) ∪ F.JS A fun x => 0 < x.fst) ⊆ ↑(F.J A)
  · rw [J, coe_image]; /-> ⊢ ((F.JS A fun x => x.fst = 0) ∪ F.JS A fun x => 0 < x.fst) ⊆ F.leg '' ↑(F.slots A) -/ apply Set.union_subset <;> exact Set.image_mono fun _ h => h.1
end Fr

end
end RW
end
section -- T.Word
skip_all "AddGroupSeminormClass.map_neg_eq_map AddLECancellable.add_tsub_cancel_left AddLECancellable.add_tsub_cancel_right AddLeftCancelMonoid.add_eq_zero AddRightCancelMonoid.add_eq_zero AffineBasis.linear_combination_coord_eq_self AffineBasis.sum_coord_apply_eq_one Bool.and_eq_left_iff_imp Bool.and_eq_right_iff_imp Bool.and_self Bool.and_self_left BooleanRing.mul_add_mul Classical.imp_and_neg_imp_iff CompTriple.comp_eq Complex.ofReal_ofNat EmbeddingLike.apply_eq_iff_eq EmbeddingLike.map_eq_zero_iff EuclideanDomain.div_self Fin.exists_succAbove_eq_iff Fin.exists_succ_eq Fin.lt_irrefl Finset. … (24925 more characters)

/-! The estimate for one word of a ring. -/
namespace RW
noncomputable section
setup

abbrev Ins := Fin 5
abbrev 𝒞 := Ins → Jet ℝ
instance : IsOrderedModule ℝ (Jet ℝ) := .of_smul_nonneg (by simp +contextual [Jet.le_def, mul_nonneg])
instance : IsOrderedModule (Ins → ℝ) 𝒞 := .of_smul_nonneg fun _ a _ b j => smul_nonneg (α := ℝ) (β := Jet ℝ) (a j) (b j)
shortcut CommSemiring 𝒞, Semiring 𝒞, CommMonoid 𝒞, Monoid 𝒞, AddCommMonoid 𝒞, PartialOrder 𝒞, Preorder 𝒞, IsOrderedRing 𝒞, PosMulMono 𝒞,
  MulPosMono 𝒞, AddLeftMono 𝒞, AddRightMono 𝒞

/-- The instances, and the norm of the homotopy. -/
class Par where
  (θ κ : Ins → ℝ)
  β : ℝ
  nn : 0 ≤ β ∧ ∀ j, 0 ≤ θ j ∧ 0 ≤ κ j
  unity (N : ℕ) : N ≠ 0 → 1 ≤ N * ∑ j ∈ {0}ᶜ, κ j * θ j ^ N
variable [π : Par] {W : Sp} {E : Sys} {g : Leg → ℕ → ℝ} {S T : Set Leg} {J : Finset Leg} {U Z : ℝ} {c c' : 𝒞}
lemma Par.β_nonneg : 0 ≤ π.β := π.nn.1
lemma Par.θ_nonneg (j) : 0 ≤ π.θ j := (π.nn.2 j).1
lemma Par.κ_nonneg (j) : 0 ≤ π.κ j := (π.nn.2 j).2

def iw (g : Leg → ℕ → ℝ) (j i N) := π.θ j ^ N * g i N
def iβ (j : Ins) := if j = 0 then π.β else -1
def bnd (U : ℝ) (c : 𝒞) := 2 * π.β * (c 0).c + ∑ j ∈ {0}ᶜ, π.κ j * ((c j).c + √U * ((c j).a + (c j).b) + √2 * U * (c j).o)
@[gcongr] lemma bnd_mono (hU : 0 ≤ U) (h : c ≤ c') : bnd U c ≤ bnd U c' := by
  simp only [Pi.le_def, Jet.le_def] at h; unfold bnd; /-> h : ∀ (i : Ins), (c i).o ≤ (c' i).o ∧ (c i).a ≤ (c' i).a ∧ (c i).b ≤ (c' i).b ∧ (c i).c ≤ (c' i).c  ⊢ 2 * Par.β * (c 0).c + ∑ j ∈ {0}ᶜ, Par.κ j * ((c j).c + √U * ((c j).a + (c j).b) + √2 * U * (c j).o) ≤ 2 * Par.β * (c' 0).c + ∑ j ∈ {0}ᶜ, Par.κ j * ((c' j).c + √U * ((c' j).a + (c' j).b) + √2 * U * (c' j).o) -/ gcongr <;> simp [h]
def bulk (Z : ℝ) (j : Ins) := if j = 0 then 1 else Z
lemma bnd_smul : bnd U (Z • c) = Z * bnd U c := by simp [bnd, mul_add, mul_sum, mul_left_comm _ Z]
omit π in
lemma bulk_nonneg (h : 0 ≤ Z) : 0 ≤ bulk Z := fun _ => ite_nonneg zero_le_one h
omit π in
lemma Closed.parts {Λ f} (cl : Closed Λ) (h : par f = f) (k l g) : Λ (f * (Q k).op ((Q l).op g)) = -Λ ((Q l).op ((Q k).op f) * g) := by
  have a := cl k (f * (Q l).op g); have b := cl l ((Q k).op f * g)
  --> a : Λ ((Q k).op (f * (Q l).op g)) = 0;  b : Λ ((Q l).op ((Q k).op f * g)) = 0
  simp [par_op, h] at a b; /-> a : Λ ((Q k).op f * (Q l).op g) + Λ (f * (Q k).op ((Q l).op g)) = 0;  b : Λ ((Q l).op ((Q k).op f) * g) + -Λ ((Q k).op f * (Q l).op g) = 0 -/ linear_combination a + b
omit π in
lemma Closed.gam {Λ} (cl : Closed Λ) (X : JM W) [Cov X] (v : vev X = 0) :
    gam Λ X = Λ (RW.str X.c) + 2 * Λ (y 𝐬 .b ^ 1 * hty 1 (RW.str X.b)) + Λ (y 𝐬 .b ^ 2 * hty 1 (RW.str X.o)) := by
  have this (f g) (h : par f = f) (a : (Q 0).op g = 0 ∧ (Q 1).op g = 0) (b : ct g = 0) : Λ (f * g) = Λ ((Q 0).op ((Q 1).op f) * hty 1 g) := by
    rw [← neg_inj, ← cl.parts h]
    --> ⊢ -Λ (f * g) = Λ (f * (Q 1).op ((Q 0).op ((hty 1) g)))
    rw (occs := [1]) [← ct_add_dg (w := fun l => l.card * (l.card * (l.card ^ 2 : ℝ)⁻¹)) g fun l => by split <;> simp [*, sq]]
    --> ⊢ -Λ (f * (ct g • 1 + (dg fun l => ↑l.card * (↑l.card * (↑l.card ^ 2)⁻¹)) g)) = …
    rw [← dg_dg, ← dg_dg (f := g), ← op_adj 1]; /-> ⊢ -Λ (f * (ct g • 1 + ((Q 1).op ((Q 1).adj.op ((dg fun l => ↑l.card) ((dg fun l => (↑l.card ^ 2)⁻¹) g))) + (Q 1).adj.op ((Q 1).op ((dg fun l => ↑l.card) ((dg fun l => (↑l.card ^ 2)⁻¹) g)))))) = … -/ simp [hty, ← neg_eq_iff_eq_neg.2 (op_adj' (k := 1) _ _), eq_sub_of_add_eq (op_adj 0 _), op_dg (q := Q _), a, b]
  obtain ⟨o, -, b⟩ := Closed.str (Λ := ct.toLinearMap) (fun _ _ => ct_op) X
  --> o : ct.toLinearMap (RW.str X.o) = vev X * ct.toLinearMap 1;  b : ct.toLinearMap (RW.str X.b) = 0
  have a := cl.parts (f := y 𝐬 .a) (by simp) 0 1 (RW.str X.a)
  --> a : Λ (y 𝐬 Cp.a * (Q 0).op ((Q 1).op (RW.str X.a))) = -Λ ((Q 1).op ((Q 0).op (y 𝐬 Cp.a)) * RW.str X.a)
  replace b := this (y 𝐬 .a) _ (by simp) (by simp [← tr_D]) b
  --> b : Λ (y 𝐬 Cp.a * RW.str X.b) = Λ ((Q 0).op ((Q 1).op (y 𝐬 Cp.a)) * (hty 1) (RW.str X.b))
  replace o := this (y 𝐬 .a * y 𝐬 .b) _ (by simp) (by simp [← tr_D]) (o.trans (by simp [v]))
  --> o : Λ (y 𝐬 Cp.a * y 𝐬 Cp.b * RW.str X.o) = Λ ((Q 0).op ((Q 1).op (y 𝐬 Cp.a * y 𝐬 Cp.b)) * (hty 1) (RW.str X.o))
  simp [RW.gam, src, ← str_DD, sq] at a b o ⊢; linear_combination 2 * b + o - a

lemma val_le {s : Ins → St W} {X Λ} {η : ℝ} (a : ∀ j, Path (iw g j) (iβ j) 2 J (s j) (s j) X (c j))
    (g0 : ∀ i N, 0 < g i N) (cl : Closed Λ) (h1 : ‖Λ 1‖ ≤ η) (hU : 0 ≤ U)
    (du : ∀ o ≤ 2, Du J (wt g) (Λ ∘ₗ .mulLeft ℂ (y 𝐬 .b ^ o)) (√(o.factorial * U ^ o) * (η * Z))) : ‖gam Λ X‖ ≤ η * bnd U (bulk Z • c) := by
  have w (j l) : wt (iw g j) l = π.θ j ^ l.card * wt g l := by simp [wt, iw, prod_mul_distrib, prod_pow_eq_pow_sum]
  have w0 (l) : 0 < wt g l := by unfold wt; /-> ⊢ 0 < ∏ i ∈ l.toFinset, g i (Multiset.count i l) -/ positivity
  have un (l) (n : l ≠ 0) : wt g l ≤ l.card * ∑ j ∈ {0}ᶜ, π.κ j * |wt (iw g j) l| := by
    simpa [w, abs_of_nonneg, π.nn, (w0 l).le, ← mul_assoc, ← sum_mul, w0] using π.unity l.card (by simpa)
  have m := (a 0).arc.mem; have := (a 0).arc.jb.cov
  --> m : X ∈ sp ↑J;  this : Cov X
  have d : Du J (wt g) Λ (η * Z) := by simpa using du 0 pos
  have k := ValN.sum {0}ᶜ cl d (fun j _ => ⟨π.κ_nonneg j, (a j).close.2.1⟩) (fun l n _ => ⟨w0 l, un l n⟩) (str_mem m.2.2.2)
  --> k : ‖Λ (str X.c) - ct (str X.c) * Λ 1‖ ≤ η * Z * ∑ j ∈ {0}ᶜ, Par.κ j * (c j).c
  have key (o) (ho : o ≤ 2) {f} {c : Ins → ℝ} (m : f ∈ Sup J) (l : ∀ j, ‖dg (wt (iw g j)) f‖ ≤ c j) :
      ‖Λ (y 𝐬 .b ^ o * hty 1 f)‖ ≤ √(o.factorial * U ^ o) * (η * Z) * ∑ j ∈ {0}ᶜ, π.κ j * c j := by
    refine ((du o ho).2 _ (Sup.hty m 1)).trans (mul_le_mul_of_nonneg_left ?_ (du o ho).1)
    --> ⊢ ‖(dg (wt g)) ((hty 1) f)‖ ≤ ∑ j ∈ {0}ᶜ, Par.κ j * c j
    grw [← hty_dg, norm_hty, dg_dg, norm_dg_le (c := 1) (w' := fun l => ∑ j ∈ {0}ᶜ, π.κ j * wt (iw g j) l) m pos fun l _ => ?_, dg_sum, norm_sum_le, ← l]
    --> ⊢ 1 * ∑ i ∈ {0}ᶜ, ‖(dg fun l => Par.κ i * wt (iw g i) l) f‖ ≤ ∑ j ∈ {0}ᶜ, Par.κ j * ‖(dg (wt (iw g j))) f‖
    · simp [← dg_dg, abs_of_nonneg, π.nn]
    --> l : Multiset Leg;  x✝ : ∀ i ∈ l, i ∈ ↑J
    --> ⊢ |(↑l.card)⁻¹ * wt g l| ≤ 1 * |∑ j ∈ {0}ᶜ, Par.κ j * wt (iw g j) l|
    by_cases n : l = 0; /-> n : l = 0 -/ simp [n]
    --> n : ¬l = 0
    simpa [w, abs_of_nonneg, π.nn, (w0 l).le, inv_mul_le_iff₀, Multiset.card_pos, n] using (un l n).trans (mul_le_mul_of_nonneg_left (le_abs_self _) pos)
  have b (c l) := key 1 (by simp) (c := c) (str_mem m.2.2.1) l
  --> b : ∀ (c : Ins → ℝ), (∀ (j : Ins), ‖(dg (wt (iw g j))) (str X.b)‖ ≤ c j) → ‖Λ (y 𝐬 Cp.b ^ 1 * (hty 1) (str X.b))‖ ≤ √(↑(Nat.factorial 1) * U ^ 1) * (η * Z) * ∑ j ∈ {0}ᶜ, Par.κ j * c j
  grw [cl.gam X (a 0).vev_eq, norm_add₃_le, norm_le_norm_sub_add (Λ _), k, norm_mul_le_of_le (a₁ := ct _) ((a 0).close.1 π.nn.1) h1, norm_mul,
    key 2 le_rfl (str_mem m.1) (a · |>.close.2.2.1)]
  --> ⊢ η * Z * ∑ j ∈ {0}ᶜ, Par.κ j * (c j).c + 2 * iβ 0 * (c 0).c * η + ‖2‖ * ‖Λ (y 𝐬 Cp.b ^ 1 * (hty 1) (str X.b))‖ + √(↑(Nat.factorial 2) * U ^ 2) * (η * Z) * ∑ j ∈ {0}ᶜ, Par.κ j * (c j).o ≤ η * bnd U (bulk Z • c)
  simp +contextual only [bnd, bulk, Pi.smul_apply', fun j : Ins => (mem_compl (s := {0}) (a := j)).1 |> (mt mem_singleton.2 ∘ ·)]
  --> ⊢ … ≤ η * (2 * Par.β * ((if True then 1 else Z) • c 0).c + ∑ x ∈ {0}ᶜ, Par.κ x * (((if False then 1 else Z) • c x).c + √U * (((if False then 1 else Z) • c x).a + ((if False then 1 else Z) • c x).b) + √2 * U * ((if False then 1 else Z) • c x).o))
  simp [iβ, hU, mul_add, sum_add_distrib, mul_left_comm (π.κ _), ← mul_sum] at b ⊢
  --> b : ∀ (c : Ins → ℝ), … → ‖Λ (y 𝐬 Cp.b * (hty 1) (str X.b))‖ ≤ √U * (η * Z) * ∑ j ∈ {0}ᶜ, Par.κ j * c j
  --> ⊢ … + 2 * Par.β * (c 0).c * η + 2 * ‖Λ (y 𝐬 Cp.b * (hty 1) (str X.b))‖ + √2 * U * (η * Z) * ∑ j ∈ {0}ᶜ, Par.κ j * (c j).o ≤ η * (2 * Par.β * (c 0).c) + (η * (Z * ∑ i ∈ {0}ᶜ, Par.κ i * (c i).c) + (η * (√U * (Z * ∑ i ∈ {0}ᶜ, Par.κ i * (c i).a)) + η * (√U * (Z * ∑ i ∈ {0}ᶜ, Par.κ i * (c i).b))) + η * (√2 * U * (Z * ∑ i ∈ {0}ᶜ, Par.κ i * (c i).o)))
  linarith only [b _ (a · |>.close.2.2.2.1), b _ (a · |>.close.2.2.2.2)]

structure Gauge (W : Sp) where
  (a b : JM W)
  inv : a ⬝ b ≡ 1 ∧ b ⬝ a ≡ 1
  [ca : Cov a] [cb : Cov b] [na : Num a] [nb : Num b]
attribute [instance] Gauge.ca Gauge.cb Gauge.na Gauge.nb

/-- A state of the word, a credit of half sinks, a gauge, and a form for each instance. -/
structure Ty (W : Sp) where (q : Fin 4) (cr : ℕ) (G : Gauge W) (st : Ins → St W)
def Seg (g : Leg → ℕ → ℝ) (δ S) (s t : Ty W) (X : JM W) (c : 𝒞) :=
  ∃ k, t.cr + δ ≤ s.cr + 2 * k ∧ ∀ j, Path (iw g j) (iβ j) k S (s.st j) (t.st j) (s.G.a * X * t.G.b) (c j)
def Til (g) (cut : Prop) (S) (s t : Ty W) (X c) :=
  ∃ Y, vev Y = 0 ∧ (cut → Cuts (X - Y)) ∧ ∀ z : ℂ, ‖z‖ ≤ 4 / 3 → Seg g 0 S s t (X + (z - 1) • Y) c
section
variable {s t u : Ty W} {X Y : JM W} {δ δ' : ℕ}
lemma Seg.one : Seg g 0 S s s 1 1 := ⟨0, le_rfl, by simp [Path, s.G.inv, Arc.one]⟩
lemma Seg.mul {V} (a : Seg g δ S s t X c) (b : Seg g δ' T t u Y c') (h : Disjoint S T) (l : S ∪ T ⊆ V) : Seg g (δ + δ') V s u (X * Y) (c * c') :=
  let ⟨k, _, a⟩ := a; let ⟨k', _, b⟩ := b; ⟨k + k', by omega, fun j => by simpa [mul_assoc, t.G.inv] using ((a j).mul (b j) h).mono l le_rfl⟩
lemma Seg.mem (a : Seg g δ S s t X c) : Cov X ∧ X ∈ sp S := by
  obtain ⟨_, _, a⟩ := a; have := (a 0).arc.jb.cov
  --> left✝ : t.cr + δ ≤ s.cr + 2 * w✝
  --> a : ∀ (j : Ins), Path (iw g j) (iβ j) w✝ S (s.st j) (t.st j) (s.G.a * X * t.G.b) (c j)
  --> this : Cov (s.G.a * X * t.G.b)
  rw [show X = s.G.b * (s.G.a * X * t.G.b) * t.G.a by simp [mul_assoc, Gauge.inv]]
  --> ⊢ Cov (s.G.b * (s.G.a * X * t.G.b) * t.G.a) ∧ s.G.b * (s.G.a * X * t.G.b) * t.G.a ∈ sp S
  exact ⟨inferInstance, mul_mem (mul_mem Num.mem (a 0).arc.mem) Num.mem⟩
lemma Seg.nn (a : Seg g δ S s t X c) : 0 ≤ c := let ⟨_, _, a⟩ := a; (a · |>.arc.jb.nn)
lemma Seg.close (a : Seg g 4 S s s X c) : vev X = 0 ∧ ∃ Y, (∀ Λ, gam Λ Y = gam Λ X) ∧ ∀ j, Path (iw g j) (iβ j) 2 S (s.st j) (s.st j) Y (c j) := by
  have := a.mem.1; obtain ⟨_, _, a⟩ := a
  --> this : Cov X;  w✝ : ℕ;  left✝ : s.cr + 4 ≤ s.cr + 2 * w✝
  --> a : ∀ (j : Ins), Path (iw g j) (iβ j) w✝ S (s.st j) (s.st j) (s.G.a * X * s.G.b) (c j)
  replace a (j) := (a j).le (m := 2) (by omega)
  --> a : ∀ (j : Ins), Path (iw g j) (iβ j) 2 S (s.st j) (s.st j) (s.G.a * X * s.G.b) (c j)
  refine ⟨by simpa [-mul_eq_zero, mul_right_comm _ (vev X), (vev_mul.symm.trans congr(vev $(s.G.inv.1.1)))] using (a 0).vev_eq, _, fun _ => ?_, a⟩
  --> x✝ : 𝒜 →ₗ[ℂ] ℂ  ⊢ gam x✝ (s.G.a * X * s.G.b) = gam x✝ X
  rw [gam, cyc, s.G.inv.2.2, one_mul, gam]
end

def tiny : ℝ := 1 / 10 ^ 30
def LP.wt (p : LP) (N) := max √(p.w N) tiny
def Sys.cell (E : Sys) (c : Shape) (x s q q') := if c.bump then
  (if c.prev then 1 else E.ket (.site x (s + 3))) * E.T (.site x s) * if c.next then 1 else E.bra (.site x (s + 1)) else E.cel' x s q q'
def CellT (cut) (c : Shape) (s t : Ty E.V) (m) := ∀ g x k, (∀ d, c.has d → g (.site x (k + d)) = (c.p d).wt) →
  Til g cut ((fun d => .site x (k + d)) '' {d | c.has d}) s t (E.cell c x k s.q t.q) m
def CorT (s t : Ty E.V) (m) := ∀ g, Seg g 1 ∅ s t (E.cor' s.q t.q) m

/-- A cell is counted if the margin `m` is positive and its distances to both ends are at least `m`. -/
def counted (m : ℕ) (a b : ℤ) : Bool := 0 < m ∧ m ≤ a ∧ m ≤ b
def bits (m m' : ℕ) (e : Box) := {b : Site | counted m (e 1 - b.2 / 2) (e 3 + b.2 / 2) ∧ (b.1 = 1 ∨ ¬counted m' 1 (e 2 - 1))}
def Item (m m' : ℕ) (e : Box) (M) (c : Shape) (s t : Ty E.V) (x : 𝒞) := let cut := counted m (e 1) (e 3)
  (c.bump → s.q = 2 ∧ t.q = 2) ∧ ∃ f k, c.Good e M (bits m m' e) f ∧
  (cut → ∀ d, c.has d → (c.p d).n' = 0) ∧ CellT cut c s t k ∧ (if cut then 0.8661 else 1 : ℝ) • bulk (c.F f) • k ≤ x

/-- The truncation at degree `n` hardly matters on the frames around `h`. -/
def Fine (n : ℕ) (h : Box) := ∀ R ∈ Iic (region h ⊤), ∀ Λ ∈ Iic h.cells, ∀ J ∈ Iic (allLegs R), ∀ two, (∀ i ∈ J, Bdy R i) →
  ∃ L, Closed L ∧ (∀ o ≤ 2, ∀ g, (∀ i N, tiny ≤ g i N) → Du J (wt g) (L ∘ₗ .mulLeft ℂ (y 𝐬 .b ^ o)) ((3 / 4) ^ #Λ / 1000)) ∧
  ∀ Ψ ∈ sp J, (Q 0).op Ψ.o = 0 → net n R Ψ = Reg.Φ ⟨R, Λ, two⟩ 1 (src 𝐬 * Ψ).c + ct Ψ.o * mass R + L (src 𝐬 * Ψ).c

omit π
lemma tiny_pos : 0 < tiny := by norm_num [tiny]
lemma fine (h : Box) : ∀ᶠ n in .atTop, Fine n h := by
  simp only [Fine, Finset.eventually_all]; simp only [Filter.eventually_all]
  intro R _ Λ _ J _ two b
  --> R : Finset Site;  a✝² : R ∈ Iic (region h ⊤);  Λ : Finset Line;  a✝¹ : Λ ∈ Iic h.cells
  --> J : Finset Leg;  a✝ : J ∈ Iic (allLegs R);  two : ∀ l ∈ Λ, l.fst < 2;  b : ∀ i ∈ J, Bdy R i
  --> ⊢ ∀ᶠ (x : ℕ) in Filter.atTop, ∃ L, Closed L ∧ (∀ o ≤ 2, ∀ (g : Leg → ℕ → ℝ), (∀ (i : Leg) (N : ℕ), tiny ≤ g i N) → Du (↑J) (wt g) (L ∘ₗ LinearMap.mulLeft ℂ (y 𝐬 Cp.b ^ o)) ((3 / 4) ^ #Λ / 1000)) ∧ ∀ Ψ ∈ sp ↑J, (Q 0).op Ψ.o = 0 → net x R Ψ = ({ R := R, Λ := Λ, two := two }.Φ 1) (src 𝐬 * Ψ).c + ct Ψ.o * ↑(mass R) + L (src 𝐬 * Ψ).c
  have hs := mt (b 𝐬) (not_bdy _)
  --> hs : 𝐬 ∉ J
  obtain ⟨L, a, b⟩ := net_eq ⟨R, Λ, two⟩ b
  --> L : ℕ → 𝒜 →ₗ[ℂ] ℂ;  a : L ∈ Small ↑(insert 𝐬 J)
  --> b : ∀ (n : ℕ), Closed (L n) ∧ ∀ Ψ ∈ sp ↑J, (Q 0).op Ψ.o = 0 → net n { R := R, Λ := Λ, two := two }.R Ψ = ({ R := R, Λ := Λ, two := two }.Φ 1) (src 𝐬 * Ψ).c + ct Ψ.o * ↑(mass { R := R, Λ := Λ, two := two }.R) + (L n) (src 𝐬 * Ψ).c
  choose ε a du using a
  --> ε : ℕ → ℕ → ℝ;  a : ∀ (o : ℕ), Filter.Tendsto (ε o) Filter.atTop (nhds 0)
  --> du : ∀ (o n : ℕ), Du (↑(insert 𝐬 J)) (fun x => 1) (L n ∘ₗ srcDeg o) (ε o n)
  filter_upwards [(Iic 2).eventually_all.2 fun o _ => ((a o).mul_const ‖y 𝐬 .b ^ o‖).eventually_le_const
    (u := (3 / 4) ^ #Λ / 1000 * tiny ^ #J) (by simp [tiny_pos])] with n e
  --> n : ℕ;  e : ∀ i ∈ Iic 2, ε i n * ‖y 𝐬 Cp.b ^ i‖ ≤ (3 / 4) ^ #Λ / 1000 * tiny ^ #J
  --> ⊢ ∃ L, Closed L ∧ … ∧ ∀ Ψ ∈ sp ↑J, (Q 0).op Ψ.o = 0 → net n R Ψ = …
  refine ⟨L n, (b n).1, fun o ho g hg => ⟨pos, fun f hf => ?_⟩, (b n).2⟩
  --> o : ℕ;  ho : o ≤ 2;  g : Leg → ℕ → ℝ;  hg : ∀ (i : Leg) (N : ℕ), tiny ≤ g i N;  f : 𝒜
  --> hf : f ∈ Sup ↑J
  --> ⊢ ‖(L n ∘ₗ LinearMap.mulLeft ℂ (y 𝐬 Cp.b ^ o)) f‖ ≤ (3 / 4) ^ #Λ / 1000 * ‖(dg (wt g)) f‖
  have this (o) : srcDeg o (y 𝐬 .b ^ o * f) = y 𝐬 .b ^ o * f := by
    induction o with
    --> ho : o ≤ 2  ⊢ (srcDeg 0) (y 𝐬 Cp.b ^ 0 * f) = y 𝐬 Cp.b ^ 0 * f
    | zero => simpa [srcDeg] using dg_congr hf (w' := fun _ => 1) fun l h => by simpa using mt (h _) hs
    --> a✝² : R ∈ Iic (region h✝ ⊤);  a✝¹ : Λ ∈ Iic h✝.cells
    --> h : (srcDeg o) (y 𝐬 Cp.b ^ o * f) = y 𝐬 Cp.b ^ o * f
    --> ⊢ (srcDeg (o + 1)) (y 𝐬 Cp.b ^ (o + 1) * f) = y 𝐬 Cp.b ^ (o + 1) * f
    | succ o h => simpa [srcDeg, pow_succ', mul_assoc] using congr(y 𝐬 .b * $h)
  have k := (du o n).2 (y 𝐬 .b ^ o * f) (mul_mem (pow_mem (y_mem (by simp)) _) (Sup.mono hf (by simp)))
  --> k : ‖(L n ∘ₗ srcDeg o) (y 𝐬 Cp.b ^ o * f)‖ ≤ ε o n * ‖(dg fun x => 1) (y 𝐬 Cp.b ^ o * f)‖
  simp [this, norm_mul_eq (S := {𝐬}) (by simpa) (pow_mem (y_mem (Set.mem_singleton _)) _) hf] at k
  --> k : ‖(L n) (y 𝐬 Cp.b ^ o * f)‖ ≤ ε o n * (‖y 𝐬 Cp.b ^ o‖ * ‖f‖)
  refine k.trans ?_
  --> ⊢ ε o n * (‖y 𝐬 Cp.b ^ o‖ * ‖f‖) ≤ (3 / 4) ^ #Λ / 1000 * ‖(dg (wt g)) f‖
  grw [← mul_assoc, e o (by simpa), show ‖f‖ = ‖dg (fun _ => 1) f‖ by simp, norm_dg_le (c := (tiny ^ #J)⁻¹) (w' := wt g) hf pos fun l hl => ?_]; field_simp [tiny_pos.ne']; /-> ⊢ ‖(dg (wt g)) f‖ ≤ ‖(dg (wt g)) f‖ -/ rfl
  --> l : Multiset Leg;  hl : ∀ i ∈ l, i ∈ ↑J  ⊢ |1| ≤ (tiny ^ #J)⁻¹ * |wt g l|
  grw [← le_abs_self (wt g l), wt, ← prod_le_prod (fun _ _ => tiny_pos.le) fun _ _ => hg .., le_inv_mul_iff₀ pos]
  --> ⊢ tiny ^ #J * |1| ≤ ∏ i ∈ l.toFinset, tiny
  simpa using pow_le_pow_of_le_one tiny_pos.le (by norm_num [tiny]) (card_le_card fun i h => hl i (Multiset.mem_toFinset.1 h))

lemma Fine.eq {n Λ A} {F : Fr} {X : JM W} (a : Fine n F.h) (l : Λ ⊆ F.h.cells) (two) (l' : A ⊆ F.h.cells) (c : Cov X) (m : X ∈ sp (F.J A)) :
    ∃ L, Closed L ∧ (∀ o ≤ 2, ∀ g, (∀ i N, tiny ≤ g i N) → Du (F.J A) (wt g) (L ∘ₗ .mulLeft ℂ (y 𝐬 .b ^ o)) ((3 / 4) ^ #Λ / 1000)) ∧
    Net n F.R X = gam (Reg.Φ ⟨F.R, Λ, two⟩ 1) X + vev X * mass F.R + gam L X := by
  obtain ⟨L, a, b, e⟩ := a F.R (by
    --> ⊢ F.R ∈ Iic (region F.h ⊤)
    rw [mem_Iic, Fr.R]; exact union_subset_union_right <| biUnion_mono fun _ _ => image_mono _ (monotone_filter_right _ fun _ _ _ => rfl)) Λ (by simpa) _
    (mem_Iic.2 fun i h => by cases F.bdy l' i h; simp [allLegs, e0, -Prod.exists]; exact ⟨(_, _), ‹_›, rfl, rfl⟩) two (F.bdy l')
  --> L : 𝒜 →ₗ[ℂ] ℂ;  a : Closed L
  --> b : ∀ o ≤ 2, ∀ (g : Leg → ℕ → ℝ), (∀ (i : Leg) (N : ℕ), tiny ≤ g i N) → Du (↑(F.J A)) (wt g) (L ∘ₗ LinearMap.mulLeft ℂ (y 𝐬 Cp.b ^ o)) ((3 / 4) ^ #Λ / 1000)
  --> e : ∀ Ψ ∈ sp ↑(F.J A), (Q 0).op Ψ.o = 0 → net n F.R Ψ = ({ R := F.R, Λ := Λ, two := two }.Φ 1) (src 𝐬 * Ψ).c + ct Ψ.o * ↑(mass F.R) + L (src 𝐬 * Ψ).c
  refine ⟨L, a, b, ?_⟩
  --> ⊢ (Net n F.R) X = gam ({ R := F.R, Λ := Λ, two := two }.Φ 1) X + vev X * ↑(mass F.R) + gam L X
  rw [Net_eq, e _ ⟨str_mem m.1, str_mem m.2.1, str_mem m.2.2.1, str_mem m.2.2.2⟩ (by simp [← tr_D]), show ct (X.lmap str).o = vev X by
    simpa using (Closed.str (Λ := ct.toLinearMap) (fun _ _ => ct_op) X).1]; /-> ⊢ … (src 𝐬 * (Jet.lmap str) X).c + vev X * ↑(mass F.R) + L (src 𝐬 * (Jet.lmap str) X).c = gam ({ R := F.R, Λ := Λ, two := two }.Φ 1) X + vev X * ↑(mass F.R) + gam L X -/ rfl

lemma Fr.J_single (F : Fr) (s p) : F.J {⟨s, p⟩} = (fun d => Leg.site (F.site s p) (s + d)) '' {d | (F.sh s p).has d} := by
  ext; /-> x✝ : Leg  ⊢ x✝ ∈ ↑(F.J {⟨s, p⟩}) ↔ x✝ ∈ (fun d => Leg.site (F.site s p) (s + d)) '' {d | (F.sh s p).has d = true} -/ simp [J, leg, and_assoc]
lemma Fr.mem_lg {F : Fr} {s p} {X : JM W} (h : X ∈ sp (F.J {⟨s, p⟩})) : X ∈ sp (lg fun x => co (s + 1) x = p ∧ F.h s ≤ co s x) :=
  sp_mono h <| F.J_single s p ▸ Set.image_subset_iff.2 fun _ _ => by simp [site, Shape.out]; /-> ⊢ 0 ≤ if (F.sh s p).bump = true then 1 else 0 -/ omega
def Fr.wt (F : Fr) (i) := (F.P i).wt
lemma Fr.le_g (F : Fr) (i N) : tiny ≤ F.wt i N := le_max_right ..
lemma Fr.w_le (F : Fr) (A) : ∀ i ∈ F.J A, ∀ N, (F.P i).w N ≤ F.wt i N ^ 2 := fun _ _ _ => (Real.sqrt_le_iff.1 (le_max_left ..)).2

lemma loop_congr {h K} {F G : _ → _ → JM W} (e : ∀ s p, -h (s + 3) ≤ p → p < h (s + 1) + 1 → F s p = G s p) : loop h K F = loop h K G := by
  simp only [loop, along, pr_congr (e _)]
lemma vev_pr {X : ℤ → JM W} {a b} (l : a ≤ b) (h : ∀ p, a ≤ p → p < b → Cov (X p)) : Cov (pr X a b) ∧ vev (pr X a b) = ∏ p ∈ Ico a b, vev (X p) :=
  pr_eq (vev <| X ·) l ▸ pr_rel (fun X x => Cov X ∧ vev X = x) ⟨inferInstance, vev_one⟩ fun p _ _ a b ⟨_, e⟩ =>
    have := h p a b; ⟨inferInstance, by simp [e]⟩
lemma Cells.vev {h K s p} {F : _ → _ → JM W} (c : Cells h K F) (a : -h (s + 3) < p ∧ p < h (s + 1)) : vev (RW.half h K F s p) =
    (∏ v ∈ Ico (p + 1) (h (s + 1) + 1), vev (F s v)) * (vev (K (s + 1)) * (∏ v ∈ h.pos' (s + 1), vev (F (s + 1) v)) * vev (K (s + 2))) *
    ∏ v ∈ Ico (-h (s + 1)) (-p), vev (F (s + 2) v) := by
  have k (s a b) (e : a ≤ b ∧ -h (s + 3) ≤ a ∧ b ≤ h (s + 1) + 1) := vev_pr (X := F s) e.1 fun _ _ _ => c.cov _ _ (by simp; /-> a✝ : -h (s✝ + 3) < p ∧ p < h (s✝ + 1);  a b : ℤ;  e : a ≤ b ∧ -h (s + 3) ≤ a ∧ b ≤ h (s + 1) + 1;  x✝¹ : a ≤ x✝²;  x✝ : x✝² < b  ⊢ -h (s + 3) ≤ x✝² ∧ x✝² ≤ h (s + 1) -/ omega)
  --> k : ∀ (s : Fin 4) (a b : ℤ), a ≤ b ∧ -h (s + 3) ≤ a ∧ b ≤ h (s + 1) + 1 → Cov (pr (F s) a b) ∧ RW.vev (pr (F s) a b) = ∏ p ∈ Ico a b, RW.vev (F s p)
  have ⟨_, k1⟩ := k s (p + 1) (h (s + 1) + 1) (by omega)
  --> left✝ : Cov (pr (F s) (p + 1) (h (s + 1) + 1))
  --> k1 : RW.vev (pr (F s) (p + 1) (h (s + 1) + 1)) = ∏ p ∈ Ico (p + 1) (h (s + 1) + 1), RW.vev (F s p)
  have ⟨_, k2⟩ := k (s + 2) (-h (s + 1)) (-p) (by simp; /-> ⊢ p ≤ h (s + 1) ∧ -p ≤ h (s + 3) + 1 -/ omega)
  --> left✝ : Cov (pr (F (s + 2)) (-h (s + 1)) (-p))
  --> k2 : RW.vev (pr (F (s + 2)) (-h (s + 1)) (-p)) = ∏ p ∈ Ico (-h (s + 1)) (-p), RW.vev (F (s + 2) p)
  have ⟨_, k3⟩ := k (s + 1) _ _ ⟨by linarith [c.ok.at (s + 1)], le_rfl, le_rfl⟩
  --> left✝ : Cov (pr (F (s + 1)) (-h (s + 1 + 3)) (h (s + 1 + 1) + 1))
  --> k3 : RW.vev (pr (F (s + 1)) (-h (s + 1 + 3)) (h (s + 1 + 1) + 1)) = ∏ p ∈ Ico (-h (s + 1 + 3)) (h (s + 1 + 1) + 1), RW.vev (F (s + 1) p)
  have this (s) : Cov (K s) := c.cor s
  simp only [RW.half, along, vev_mul, k1, k2, k3, Box.pos']

lemma vev_word : (∀ a q b, q ≠ 0 → vev (E.cor' a q) = 0 ∨ vev (E.cor' q b) = 0) ∧ ∀ x d q q', q ≠ q' → vev (E.cel' x d q q') = 0 := by
  simp [all4, Sys.cor', Sys.cel']

variable {h : Box} {ε : Fin 4 → ℕ} {s : Fin 4} {p : ℤ}
def Box.cut (h : Box) (ε : Fin 4 → ℕ) (s p) := counted (ε s) (h (s + 1) - p) (h (s + 3) + p)
def Box.lines (h : Box) (ε) := {l ∈ h.cells | l.1 < 2 ∧ h.cut ε l.1 l.2}
lemma cut_iff : h.cut ε s p ↔ 0 < ε s ∧ ε s ≤ h (s + 1) - p ∧ ε s ≤ h (s + 3) + p := decide_eq_true_iff
lemma cut_opp (hε : ∀ s, ε (s + 2) = ε s) (s p) : h.cut ε (s + 2) (-p) = h.cut ε s p := by
  simp [Bool.eq_iff_iff (b := h.cut ..), cut_iff, hε, and_comm, sub_eq_add_neg]
lemma cut_int (a : h.cut ε s p) : (-h (s + 3) < p ∧ p < h (s + 1)) ∧ p ∈ h.pos' s := by simp [cut_iff] at a ⊢; /-> a : 0 < ε s ∧ ↑(ε s) ≤ h (s + 1) - p ∧ ↑(ε s) ≤ h (s + 3) + p  ⊢ (-h (s + 3) < p ∧ p < h (s + 1)) ∧ -h (s + 3) ≤ p ∧ p ≤ h (s + 1) -/ omega

lemma cost_le {k : _ → 𝒞} {c m : _ → _ → 𝒞} {f : _ → _ → ℝ} (o : h.OK) (hε : ∀ s, ε (s + 2) = ε s) (k0 : ∀ s, 0 ≤ k s) (f0 : ∀ s p, 0 ≤ f s p)
    (c0 : ∀ s, ∀ p ∈ h.pos' s, 0 ≤ c s p) (le : ∀ s, ∀ p ∈ h.pos' s, (if h.cut ε s p then 0.8661 else 1 : ℝ) • bulk (f s p) • c s p ≤ m s p) :
    (3 / 4 : ℝ) ^ #(h.lines ε) • bulk (∏ c ∈ h.cells, f c.1 c.2) • loop h k c ≤ loop h k m := by
  have k0 := prod_nonneg (s := univ) fun s _ => k0 s
  --> k0 : 0 ≤ ∏ i, k i
  simp only [loop_eq o, prod_mul_distrib, prod_sigma' univ h.pos']
  --> ⊢ (3 / 4) ^ #(h.lines ε) • bulk (∏ c ∈ h.cells, f c.fst c.snd) • ((∏ x, k x) * ∏ x ∈ univ.sigma h.pos', c x.fst x.snd) ≤ (∏ x, k x) * ∏ x ∈ univ.sigma h.pos', m x.fst x.snd
  grw [← Box.cells, ← prod_le_prod (s := h.cells) (fun c h => smul_nonneg pos (smul_nonneg (bulk_nonneg pos) (c0 _ _ (mem_cells.1 h))))
    fun c h => le _ _ (mem_cells.1 h), prod_smul, prod_smul, mul_smul_comm, mul_smul_comm]
  --> ⊢ (3 / 4) ^ #(h.lines ε) • bulk (∏ c ∈ h.cells, f c.fst c.snd) • ((∏ x, k x) * ∏ x ∈ h.cells, c x.fst x.snd) ≤ (∏ i ∈ h.cells, if h.cut ε i.fst i.snd = true then 0.8661 else 1) • (∏ i ∈ h.cells, bulk (f i.fst i.snd)) • ((∏ x, k x) * ∏ i ∈ h.cells, c i.fst i.snd)
  refine (smul_le_smul_of_nonneg_right ?_ (smul_nonneg (bulk_nonneg pos) (mul_nonneg k0
    (prod_nonneg fun _ h => c0 _ _ (mem_cells.1 h))))).trans_eq congr(_ • $(by ext; simp [bulk]) • _)
  --> ⊢ (3 / 4) ^ #(h.lines ε) ≤ ∏ i ∈ h.cells, if h.cut ε i.fst i.snd = true then 0.8661 else 1
  have this (s) : #{p ∈ h.pos' (s + 2) | h.cut ε (s + 2) p} = #{p ∈ h.pos' s | h.cut ε s p} :=
    (card_equiv (.neg ℤ) (by simp [cut_opp hε, neg_le, and_comm])).symm
  grw [show (3 / 4 : ℝ) ≤ 0.8661 ^ 2 by norm_num, ← prod_filter, prod_const, ← pow_mul]
  --> ⊢ 0.8661 ^ (2 * #(h.lines ε)) ≤ 0.8661 ^ #({a ∈ h.cells | h.cut ε a.fst a.snd = true})
  have a := this 0; have b := this 1
  --> a : #({p ∈ h.pos' (0 + 2) | h.cut ε (0 + 2) p = true}) = #({p ∈ h.pos' 0 | h.cut ε 0 p = true})
  --> b : #({p ∈ h.pos' (1 + 2) | h.cut ε (1 + 2) p = true}) = #({p ∈ h.pos' 1 | h.cut ε 1 p = true})
  simp [Box.lines, Box.cells, filter_sigma, Fin.sum_univ_four] at a b ⊢; apply le_of_eq; congr 1; omega

theorem word_le [Par] (F : Fr) {t : Fin 4 → ℤ → Ty E.V} {k m} {M : Line → Mask} (fn : Fine E.n F.h)
    (hε : ∀ s, ε (s + 2) = ε s) (hq : ∀ s, 0 < ε (s + 3) → (t s (-F.h (s + 3))).q ≠ 0) (hU : 1 ≤ U)
    (src : (∀ i ∈ F.J F.h.cells, (F.P i).OK) → ∃ A, SrcOK F.R (F.J F.h.cells) F.P A U)
    (hK : ∀ s, CorT (t (s + 3) (F.h s + 1)) (t s (-F.h (s + 3))) (k s))
    (hX : ∀ s, ∀ p ∈ F.h.pos' s, Item (ε s) (ε (s + 3)) (F.h.rel s (F.h.at s p)) (M ⟨s, p⟩) (F.sh s p) (t s p) (t s (p + 1)) (m s p))
    (hM : ∀ c ∈ F.h.cells, ∀ k, ∀ v ∈ F.h.pos' k, F.sh k v ∈ M c (k - c.1) (v - co (k + 1) (F.h.at c.1 c.2))) :
    ‖Net E.n (box F.h) (loop F.h (fun s => E.cor' (t (s + 3) (F.h s + 1)).q (t s (-F.h (s + 3))).q)
      fun s p => E.cel' (F.h.at s p) s (t s p).q (t s (p + 1)).q)‖ ≤ 1.001 * bnd U (loop F.h k m) := by
  simp only [Item, show ∀ s p, counted (ε s) (F.h.rel s (F.h.at s p) 1) (F.h.rel s (F.h.at s p) 3) = F.h.cut ε s p by simp [Box.cut, Box.rel, Box.at]] at hX
  choose! hb f c good n' ct le using hX
  --> hb : ∀ (s : Fin 4), ∀ p ∈ F.h.pos' s, (F.sh s p).bump = true → (t s p).q = 2 ∧ (t s (p + 1)).q = 2
  --> f : Fin 4 → ℤ → Fin 4 → ℝ;  c : Fin 4 → ℤ → 𝒞
  --> good : ∀ (s : Fin 4), ∀ p ∈ F.h.pos' s, (F.sh s p).Good (F.h.rel s (F.h.at s p)) (M ⟨s, p⟩) (bits (ε s) (ε (s + 3)) (F.h.rel s (F.h.at s p))) (f s p)
  --> n' : ∀ (s : Fin 4), ∀ p ∈ F.h.pos' s, F.h.cut ε s p = true → ∀ (d : Fin 4), (F.sh s p).has d = true → ((F.sh s p).p d).n' = 0
  --> ct : ∀ (s : Fin 4), ∀ p ∈ F.h.pos' s, CellT (F.h.cut ε s p = true) (F.sh s p) (t s p) (t s (p + 1)) (c s p)
  --> le : ∀ (s : Fin 4), ∀ p ∈ F.h.pos' s, (if F.h.cut ε s p = true then 0.8661 else 1) • bulk ((F.sh s p).F (f s p)) • c s p ≤ m s p
  have gd : F.Good F.h.cells M _ fun c => f c.1 c.2 := ⟨le_rfl, fun c h => good _ _ (mem_cells.1 h), hM⟩
  --> gd : F.Good F.h.cells M (fun c => bits (ε c.fst) (ε (c.fst + 3)) (F.h.rel c.fst (F.h.at c.fst c.snd))) fun c => f c.fst c.snd
  have this (s p h) := ct s p h F.wt (F.site s p) s fun d e => congrArg LP.wt (F.P_leg (a := ⟨⟨s, p⟩, d⟩) (by simp [h, e]))
  --> this : ∀ (s : Fin 4), ∀ p ∈ F.h.pos' s, Til F.wt (F.h.cut ε s p = true) ((fun d => Leg.site (F.site s p) (s + d)) '' {d | (F.sh s p).has d = true}) (t s p) (t s (p + 1)) (E.cell (F.sh s p) (F.site s p) s (t s p).q (t s (p + 1)).q) (c s p)
  simp only [← F.J_single] at this
  --> this : ∀ (s : Fin 4), ∀ p ∈ F.h.pos' s, Til F.wt (F.h.cut ε s p = true) (↑(F.J {⟨s, p⟩})) (t s p) (t s (p + 1)) … (c s p)
  choose! Y v cut sg using this
  --> Y : Fin 4 → ℤ → JM E.V;  v : ∀ (s : Fin 4), ∀ p ∈ F.h.pos' s, vev (Y s p) = 0
  --> cut : ∀ (s : Fin 4), ∀ p ∈ F.h.pos' s, F.h.cut ε s p = true → Cuts (E.cell (F.sh s p) (F.site s p) s (t s p).q (t s (p + 1)).q - Y s p)
  --> sg : ∀ (s : Fin 4), ∀ p ∈ F.h.pos' s, ∀ (z : ℂ), ‖z‖ ≤ 4 / 3 → Seg F.wt 0 (↑(F.J {⟨s, p⟩})) (t s p) (t s (p + 1)) (E.cell (F.sh s p) (F.site s p) s (t s p).q (t s (p + 1)).q + (z - 1) • Y s p) (c s p)
  let K (s) := E.cor' (t (s + 3) (F.h s + 1)).q (t s (-F.h (s + 3))).q
  let X (z : LZ) (s p) := E.cell (F.sh s p) (F.site s p) s (t s p).q (t s (p + 1)).q + (z (if s < 2 then ⟨s, p⟩ else ⟨s + 2, -p⟩) - 1) • Y s p
  let Λ := F.h.lines ε
  have hΛ (l) : l ∈ Λ ↔ l.1 < 2 ∧ F.h.cut ε l.1 l.2 := mem_filter.trans (and_iff_right_of_imp fun h => mem_cells.2 (cut_int h.2).2)
  have two (l h) := ((hΛ l).1 h).1
  --> two : ∀ l ∈ Λ, l.fst < 2
  have path {z} (hz : Disc z) : ∃ s, Seg F.wt 4 (F.J F.h.cells) s s (loop F.h K (X z)) (loop F.h k c) := by
    have a := F.loop_rel (M := (JM E.V × 𝒞) × Multiplicative ℕ) (K := fun s => ((K s, k s), .ofAdd 1)) (X := fun s p => ((X z s p, c s p), 1))
      (fun S s t X => Seg F.wt X.2.toAdd S s t X.1.1 X.1.2) (fun _ _ => .one) Seg.mul le_rfl t (hK · _) fun s p h => by
        --> s : Fin 4;  p : ℤ;  h : p ∈ F.h.pos' s
        --> ⊢ Seg F.wt (Multiplicative.toAdd ((X z s p, c s p), 1).2) (↑(F.J (F.h.cells ∩ {⟨s, p⟩}))) (t s p) (t s (p + 1)) ((X z s p, c s p), 1).1.1 ((X z s p, c s p), 1).1.2
        rw [inter_singleton_of_mem (by rwa [mem_cells])]; dsimp only [X, toAdd_one]; /-> ⊢ Seg F.wt 0 (↑(F.J {⟨s, p⟩})) (t s p) (t s (p + 1)) (E.cell (F.sh s p) (F.site s p) s (t s p).q (t s (p + 1)).q + (z (if s < 2 then ⟨s, p⟩ else ⟨s + 2, -p⟩) - 1) • Y s p) (c s p) -/ exact sg s p h _ (hz _)
    --> a : ∃ t, Seg F.wt (Multiplicative.toAdd (loop F.h (fun s => ((K s, k s), Multiplicative.ofAdd 1)) fun s p => ((X z s p, c s p), 1)).2) (↑(F.J F.h.cells)) t t (loop F.h (fun s => ((K s, k s), Multiplicative.ofAdd 1)) fun s p => ((X z s p, c s p), 1)).1.1 (loop F.h (fun s => ((K s, k s), Multiplicative.ofAdd 1)) fun s p => ((X z s p, c s p), 1)).1.2
    simp only [loop_prod] at a; /-> a : ∃ t, Seg F.wt (Multiplicative.toAdd (loop F.h (fun x => Multiplicative.ofAdd 1) fun x1 x2 => 1)) (↑(F.J F.h.cells)) t t (loop F.h (fun x => K x) fun x1 x2 => X z x1 x2) (loop F.h (fun x => k x) fun x1 x2 => c x1 x2) -/ simpa [loop_eq F.ok] using a
  have cells (z) : Cells F.h K (X z) := by
    have this {S : Subalgebra ℂ (JM E.V)} {X Y} (z : ℂ) (h : ∀ z : ℂ, ‖z‖ ≤ 4 / 3 → X + (z - 1) • Y ∈ S) : X + (z - 1) • Y ∈ S := by
      convert add_mem (S.smul_mem (h 1 (by norm_num)) z) (S.smul_mem (h 0 (by norm_num)) (1 - z)) using 1; /-> ⊢ X + (z - 1) • Y = z • (X + (1 - 1) • Y) + (1 - z) • (X + (0 - 1) • Y) -/ module
    exact ⟨F.ok, fun _ => inferInstance, fun _ => E.cor_cov .., fun s p h => this _ fun z e => (sg s p h z e).mem.1,
      fun s p h => this _ fun z e => F.mem_lg (sg s p h z e).mem.2⟩
  have null (z s) (h : 0 < ε (s + 3)) : vev (K s) * (∏ p ∈ F.h.pos' s, vev (X z s p)) * vev (K (s + 1)) = 0 := by
    by_cases e : ∏ p ∈ F.h.pos' s, vev (X z s p) = 0; /-> e : ∏ p ∈ F.h.pos' s, vev (X z s p) = 0 -/ simp [e]
    --> e : ¬∏ p ∈ F.h.pos' s, vev (X z s p) = 0
    have : ∀ p ≥ -F.h (s + 3), p ≤ F.h (s + 1) + 1 → (t s p).q = (t s (-F.h (s + 3))).q := Int.leInduction (by simp) fun p a ih b => by
      --> p : ℤ;  a : -F.h (s + 3) ≤ p;  ih : p ≤ F.h (s + 1) + 1 → (t s p).q = (t s (-F.h (s + 3))).q
      --> b : p + 1 ≤ F.h (s + 1) + 1  ⊢ (t s (p + 1)).q = (t s (-F.h (s + 3))).q
      rw [← ih (by omega)]; contrapose e; have h := mem_Ico.2 ⟨a, b⟩
      --> e : ¬(t s (p + 1)).q = (t s p).q;  h : p ∈ Ico (-F.h (s + 3)) (F.h (s + 1) + 1)
      --> ⊢ ∏ p ∈ F.h.pos' s, vev (X z s p) = 0
      exact prod_eq_zero h (by simp [X, v s p h, Sys.cell, mt (hb s p h) fun h => e (h.2.trans h.1.symm), vev_word.2 _ _ _ _ (Ne.symm e)])
    simpa [e, K, this _ (by linarith [F.ok.at s]) le_rfl] using vev_word.1 _ _ _ (hq s h)
  have g0 (i N) := tiny_pos.trans_le (F.le_g i N)
  --> g0 : ∀ (i : Leg) (N : ℕ), 0 < F.wt i N
  obtain ⟨A, src⟩ := src gd.ok
  --> A : ℝ;  src : SrcOK F.R (F.J F.h.cells) F.P A U
  have cn (s p) : Cnt Λ s p ↔ F.h.cut ε s p := by simp only [Cnt, hΛ, cut_opp hε]; only; /-> ⊢ s < 2 ∧ F.h.cut ε s p = true ∨ s + 2 < 2 ∧ F.h.cut ε s p = true ↔ F.h.cut ε s p = true -/ grind only
  have main := (Hol.gam (R := ⟨F.R, Λ, two⟩) (X := fun z => loop F.h K (X z)) (.loop fun _ _ => .tilt ..)).schwarz Λ (fun ⟨s, p⟩ l z hz => ?_) fun z hz =>
    (path hz).elim fun _ a => have ⟨_, _, e, a⟩ := a.close; e _ ▸ val_le (η := 1) (Z := ∏ c ∈ F.h.cells, (F.sh c.1 c.2).F (f c.1 c.2)) a g0
      (Reg.closed _ _) (by simp) (pos : 0 ≤ U) fun o ho => by
      --> z : LZ;  hz : Disc z;  x✝ : Ty E.V
      --> a✝ : Seg F.wt 4 (↑(F.J F.h.cells)) x✝ x✝ (loop F.h K (X z)) (loop F.h k c)
      --> left✝ : vev (loop F.h K (X z)) = 0;  w✝ : JM E.V
      --> e : ∀ (Λ : 𝒜 →ₗ[ℂ] ℂ), gam Λ w✝ = gam Λ (loop F.h K (X z))
      --> a : ∀ (j : Ins), Path (iw F.wt j) (iβ j) 2 (↑(F.J F.h.cells)) (x✝.st j) (x✝.st j) w✝ (loop F.h k c j)
      --> o : ℕ;  ho : o ≤ 2
      --> ⊢ Du (↑(F.J F.h.cells)) (wt F.wt) ({ R := F.R, Λ := Λ, two := two }.Φ z ∘ₗ LinearMap.mulLeft ℂ (y 𝐬 Cp.b ^ o)) (√(↑o.factorial * U ^ o) * (1 * ∏ c ∈ F.h.cells, (F.sh c.fst c.snd).F (f c.fst c.snd)))
      convert gd.du (fun _ h => (gd.ok _ (mem_image_of_mem _ h)).t.le) (fun l h => (cut_int ((hΛ l).1 h).2).1)
        (fun a h e => n' _ _ (mem_cells.1 (F.mem_slots.1 h).1) ((cn _ _).1 e) _ (F.mem_slots.1 h).2)
        (by simp only [cn]; only; simp [bits, Box.cut, counted, Box.rel, Box.at]; intros; omega) src hz (F.w_le _) (.replicate o .b) (by simpa) using 1
      --> ⊢ … ∘ₗ LinearMap.mulLeft ℂ (y 𝐬 Cp.b ^ o) = { R := F.R, Λ := Λ, two := ?m.1149 }.Φ z ∘ₗ LinearMap.mulLeft ℂ (sy (List.replicate o Cp.b))
      simp [sy]; swap; exact two; /-> ⊢ √(↑o.factorial * U ^ o) * … = √(us A U (List.replicate o Cp.b)) * ∏ c ∈ F.h.cells, (F.sh c.fst c.snd).F (f c.fst c.snd) -/ interval_cases o <;> simp [← two_mul]
  swap
  --> x✝ : Line;  z : LZ;  s : Fin 4;  p : ℤ;  l : ⟨s, p⟩ ∈ Λ;  hz : z ⟨s, p⟩ = 0
  --> ⊢ gam ({ R := F.R, Λ := Λ, two := two }.Φ z) (loop F.h K (X z)) = 0
  · obtain ⟨a, b⟩ := (hΛ _).1 l; dsimp at a b; have b' := (cut_opp hε s p).trans b
    --> a : s < 2;  b : F.h.cut ε s p = true;  b' : F.h.cut ε (s + 2) (-p) = true
    obtain ⟨γ, γ', e⟩ := (cells z).split (R := ⟨F.R, Λ, two⟩) l hz (cut_int b).1 (by simpa [X, a, hz, sub_eq_add_neg] using cut _ _ (cut_int b).2 b)
      (by simpa [X, (by decide : ∀ s : Fin 4, s < 2 → ¬s + 2 < 2) s a, hz, sub_eq_add_neg] using cut _ _ (cut_int b').2 b')
    --> γ γ' : JM E.V → ℂ
    --> e : ∀ (F' : Fin 4 → ℤ → JM E.V), Cells F.h K F' → F' s p = X z s p → F' (s + 2) (-p) = X z (s + 2) (-p) → have A := half F.h K F' s p; have B := half F.h K F' (s + 2) (-p); gam ({ R := F.R, Λ := Λ, two := two }.Φ z) (loop F.h K F') = vev A * γ B + vev B * γ' A
    have n := null z (s + 1) (by simp [cut_iff.1 b]); have n' := null z (s + 3) (by simp [cut_iff.1 b'])
    --> n : (vev (K (s + 1)) * ∏ p ∈ F.h.pos' (s + 1), vev (X z (s + 1) p)) * vev (K (s + 1 + 1)) = 0
    --> n' : (vev (K (s + 3)) * ∏ p ∈ F.h.pos' (s + 3), vev (X z (s + 3) p)) * vev (K (s + 3 + 1)) = 0
    rw [e _ (cells z) rfl rfl, (cells z).vev (cut_int b).1, (cells z).vev (cut_int b').1]
    simp only [four_add] at n n' ⊢; /-> n : (vev (K (s + 1)) * ∏ p ∈ F.h.pos' (s + 1), vev (X z (s + 1) p)) * vev (K (s + 2)) = 0;  n' : (vev (K (s + 3)) * ∏ p ∈ F.h.pos' (s + 3), vev (X z (s + 3) p)) * vev (K s) = 0  ⊢ (long) -/ simp only [n, n', mul_zero, zero_mul, add_zero]
  --> main : ‖gam ({ R := F.R, Λ := Λ, two := two }.Φ 1) (loop F.h K (X 1))‖ ≤ (3 / 4) ^ #Λ * (1 * bnd U (bulk (∏ c ∈ F.h.cells, (F.sh c.fst c.snd).F (f c.fst c.snd)) • loop F.h k c))
  obtain ⟨s, a⟩ := path .one
  --> s : Ty E.V;  a : Seg F.wt 4 (↑(F.J F.h.cells)) s s (loop F.h K (X 1)) (loop F.h k c)
  have ⟨cov, mem⟩ := a.mem; obtain ⟨v0, _, e', a⟩ := a.close
  --> cov : Cov (loop F.h K (X 1));  mem : loop F.h K (X 1) ∈ sp ↑(F.J F.h.cells)
  --> v0 : vev (loop F.h K (X 1)) = 0;  w✝ : JM E.V
  --> e' : ∀ (Λ : 𝒜 →ₗ[ℂ] ℂ), gam Λ w✝ = gam Λ (loop F.h K (X 1))
  --> a : ∀ (j : Ins), Path (iw F.wt j) (iβ j) 2 (↑(F.J F.h.cells)) (s.st j) (s.st j) w✝ (loop F.h k c j)
  obtain ⟨L, cl, du, e⟩ := fn.eq (Λ := Λ) (filter_subset ..) two le_rfl cov mem
  --> L : 𝒜 →ₗ[ℂ] ℂ;  cl : Closed L
  --> du : ∀ o ≤ 2, ∀ (g : Leg → ℕ → ℝ), (∀ (i : Leg) (N : ℕ), tiny ≤ g i N) → Du (↑(F.J F.h.cells)) (wt g) (L ∘ₗ LinearMap.mulLeft ℂ (y 𝐬 Cp.b ^ o)) ((3 / 4) ^ #Λ / 1000)
  --> e : (Net E.n F.R) (loop F.h K (X 1)) = gam ({ R := F.R, Λ := Λ, two := two }.Φ 1) (loop F.h K (X 1)) + vev (loop F.h K (X 1)) * ↑(mass F.R) + gam L (loop F.h K (X 1))
  have Z1 := one_le_prod fun c h => (gd.2 c h).one
  --> Z1 : 1 ≤ ∏ i ∈ F.h.cells, (F.sh i.fst i.snd).F (f i.fst i.snd)
  have small := val_le (η := (3 / 4) ^ #Λ / 1000) (Z := ∏ c ∈ F.h.cells, (F.sh c.1 c.2).F (f c.1 c.2)) a g0 cl
    (by simpa using (du 0 pos _ F.le_g).2 1 (one_mem _)) (pos : 0 ≤ U) fun o ho => (du o ho _ F.le_g).mono <| by
      --> o : ℕ;  ho : o ≤ 2
      --> ⊢ (3 / 4) ^ #Λ / 1000 ≤ √(↑o.factorial * U ^ o) * ((3 / 4) ^ #Λ / 1000 * ∏ c ∈ F.h.cells, (F.sh c.fst c.snd).F (f c.fst c.snd))
      grw [← Z1, ← hU, ← show 1 ≤ _ from o.factorial_pos]; /-> ⊢ (3 / 4) ^ #Λ / 1000 ≤ √(↑1 * 1 ^ o) * ((3 / 4) ^ #Λ / 1000 * 1) -/ simp
  --> small : ‖gam L w✝‖ ≤ (3 / 4) ^ #Λ / 1000 * bnd U (bulk (∏ c ∈ F.h.cells, (F.sh c.fst c.snd).F (f c.fst c.snd)) • loop F.h k c)
  rw [loop, ← Sys.bumps F.ok (K := K) (F := fun s p => E.cel' (F.h.at s p) s (t s p).q (t s (p + 1)).q)
    (β := fun s p => p ∈ F.h.pos' s ∧ (F.sh s p).bump) (fun s p h => by
    --> a✝ : Seg F.wt 4 (↑(F.J F.h.cells)) s✝ s✝ (loop F.h K (X 1)) (loop F.h k c)
    --> a : ∀ (j : Ins), Path (iw F.wt j) (iβ j) 2 (↑(F.J F.h.cells)) (s✝.st j) (s✝.st j) w✝ (loop F.h k c j)
    --> s : Fin 4;  p : ℤ;  h : decide (p ∈ F.h.pos' s ∧ (F.sh s p).bump = true) = true
    --> ⊢ p ∈ F.h.pos' s ∧ E.cel' (F.h.at s p) s (t s p).q (t s (p + 1)).q = E.w (F.h.at s p) s
    obtain ⟨a, b⟩ := of_decide_eq_true h; simp [a, hb s p a b, Sys.cel']) fun _ _ => Sys.cel_mem (Set.mem_singleton _) _ _, ← Fr.R, ← loop,
    loop_congr (G := X 1) fun s p a b => ?_]; swap
  --> a✝¹ : Seg F.wt 4 (↑(F.J F.h.cells)) s✝ s✝ (loop F.h K (X 1)) (loop F.h k c)
  --> a✝ : ∀ (j : Ins), Path (iw F.wt j) (iβ j) 2 (↑(F.J F.h.cells)) (s✝.st j) (s✝.st j) w✝ (loop F.h k c j)
  --> s : Fin 4;  p : ℤ;  a : -F.h (s + 3) ≤ p;  b : p < F.h (s + 1) + 1
  --> ⊢ E.bcell s (F.h s) (fun p => decide (p ∈ F.h.pos' s ∧ (F.sh s p).bump = true)) (fun p => …) p = X 1 s p
  · have h := F.nb s p (mem_Ico.2 ⟨a, b⟩)
    --> h : (F.sh s p).bump = true → ((F.sh s p).prev = true ↔ -F.h (s + 3) < p ∧ (F.sh s (p - 1)).bump = true) ∧ ((F.sh s p).next = true ↔ p < F.h (s + 1) ∧ (F.sh s (p + 1)).bump = true)
    by_cases e : (F.sh s p).bump <;> simp [X, Sys.cell, Sys.bcell, Fr.site, Shape.out, Box.at, e, h, a, b.le, Int.le_of_lt_add_one b, Int.le_add_one a]
  --> ⊢ ‖(Net E.n F.R) (loop F.h K (X 1))‖ ≤ 1.001 * bnd U (loop F.h k m)
  grw [e, v0, zero_mul, add_zero, norm_add_le, main, ← e', small, ← bnd_mono (U := U) pos <| cost_le F.ok hε (fun s => (hK s 0).nn)
    (fun s p => (F.sh s p).F_nonneg (f s p)) (fun s p h => (sg s p h 0 (by norm_num)).nn) le, bnd_smul]
  --> ⊢ (3 / 4) ^ #Λ * (1 * bnd U (bulk (∏ c ∈ F.h.cells, (F.sh c.fst c.snd).F (f c.fst c.snd)) • loop F.h k c)) + (3 / 4) ^ #Λ / 1000 * bnd U (bulk (∏ c ∈ F.h.cells, (F.sh c.fst c.snd).F (f c.fst c.snd)) • loop F.h k c) ≤ 1.001 * ((3 / 4) ^ #(F.h.lines ε) * bnd U (bulk (∏ c ∈ F.h.cells, (F.sh c.fst c.snd).F (f c.fst c.snd)) • loop F.h k c))
  linarith only

end
end RW
end
section -- T.Win
skip_all "AddLECancellable.add_tsub_cancel_left AddLECancellable.add_tsub_cancel_right AddLECancellable.add_tsub_tsub_cancel AffineBasis.linear_combination_coord_eq_self AffineBasis.sum_coord_apply_eq_one Bool.and_not_self Bool.and_self BooleanRing.mul_one_add_self CharP.cast_eq_zero EuclideanDomain.div_self Finset.Icc_eq_empty_of_lt Finset.Icc_self Finset.diag_mem_sym2_mem_iff Finset.filter_const Finset.filter_false Finset.filter_true Finset.forall_mem_const Finset.forall_mem_not_eq Finset.forall_mem_not_eq' Finset.isUnit_iff_singleton_aux Finset.sum_boole Finset.sum_const_zero Finset.sum_dit … (12542 more characters)

/-! Explicit supersolutions. -/
namespace RW
noncomputable section
setup

def ghost (t a b : ℝ) := lam * a + max 0 (t * al * (b - lam * t * a) / (1 - (lam * t) ^ 2))
lemma gh_ghost {t} (a : 0 ≤ t) (b : t ≤ 4) (u) : Gh t u (ghost t u.1 u.2, ghost t u.2 u.1) := by
  have : 1 - (lam * t) ^ 2 ≠ 0 := (sub_pos.2 (by grw [b]; norm_num [lam])).ne'
  refine ⟨(_, _), ⟨le_max_left .., le_max_left ..⟩, ?_, le_rfl⟩
  --> ⊢ t • (al • u - lam • (max 0.1 (t * al * (u.2 - lam * t * u.1) / (1 - (lam * t) ^ 2)), max 0.2 (t * al * (u.1 - lam * t * u.2) / (1 - (lam * t) ^ 2)))).swap ≤ (max 0.1 (t * al * (u.2 - lam * t * u.1) / (1 - (lam * t) ^ 2)), max 0.2 (t * al * (u.1 - lam * t * u.2) / (1 - (lam * t) ^ 2)))
  constructor <;> dsimp <;> grw [← le_max_right, ← le_max_right] <;> apply le_of_eq <;> grind only

/-- Repeats the line `va k` another `ex k` times. -/
def fold (va ex : Box) (k : Fin 4) (v : ℤ) := v - max 0 (min (v - va k) (ex k)) + max 0 (min (-v - va (k + 2)) (ex (k + 2)))
def fold₂ (va ex : Box) (x : Site) : Site := (fold va ex 0 x.1, fold va ex 1 x.2)
def Valley (k v) (u : Site → ℝ × ℝ) := ∀ x, co k x = v → u x ≤ u (x + dir k) ∧ u x ≤ u (x + dir (k + 2))

lemma Sol.stretch {χ e m m' σ u} (a : Sol χ e m σ u) (va ex : Box) (n : ∀ k, 0 ≤ ex k ∧ 0 ≤ va k ∧ 0 ≤ e k ∧ (0 < ex k → va k ≤ e k))
    (h : ∀ k, 0 < ex k → Valley k (va k) u ∧ ∀ b, χ.κ b → co k b + 1 < 2 * va k) (hm : ∀ k v, m' k v ≤ m k (fold va ex (k + 1) v))
    (hσ : ∀ x, σ x = σ (fold₂ va ex x)) : Sol χ (e + ex) m' σ (u <| fold₂ va ex ·) := by
  have c (k x y) : fold₂ va ex (pt k x y) = pt k (fold va ex k x) (fold va ex (k + 1) y) := by
    cases k using four <;> simp [fold₂, fold, pt, dir] <;> (try constructor) <;> ring
  refine a.map _ 0 hσ (fun x k => ?_) (fun x k => ?_) fun x k => ?_ <;> simp only [zero_add]
  --> x : Site;  k : Fin 4
  --> ⊢ ((e + ex) k - co k x ≤ 0 → e k - co k (fold₂ va ex x) = (e + ex) k - co k x) ∧ (0 ≤ (e + ex) k - co k x → 0 ≤ e k - co k (fold₂ va ex x))
  iterate 2 · obtain ⟨x, y, rfl⟩ := exists_pt k x; simp only [c, co_pt, hm] <;> (have := n k; have := n (k + 2); dsimp [fold]; omega)
  --> x : Site;  k : Fin 4
  --> ⊢ hop x k • u (fold₂ va ex (x + dir k)) ≤ hop (fold₂ va ex x) k • u (fold₂ va ex x + dir k)
  refine smul_le_smul ?_ ?_ (hop_nonneg (χ := χ)) (a _).1
  --> ⊢ hop x k ≤ hop (fold₂ va ex x) k
  · by_cases b : χ.κ (fold₂ va ex x + (fold₂ va ex x + dir k)); swap; /-> b : ¬Hop.κ (fold₂ va ex x + (fold₂ va ex x + dir k)) = true -/ exact (hop_le (χ := χ)).trans (if_neg b).ge
    --> b : Hop.κ (fold₂ va ex x + (fold₂ va ex x + dir k)) = true
    suffices fold₂ va ex x = x by rw [this]
    suffices e : ∀ d, fold va ex d (co d x) = co d x from Prod.ext (e 0) (e 1)
    intro d; have b (l) := (h d l).2 _ b
    --> d : Fin 4;  b : 0 < ex d → co d (fold₂ va ex x + (fold₂ va ex x + dir k)) + 1 < 2 * va d
    have this (x) : 2 * co d x ≤ co d (x + (x + dir k)) + 1 := by only; cases k using four <;> dirs d
    obtain ⟨x, y, rfl⟩ := exists_pt d x; grw [← this] at b; have := n d; have := n (d + 2)
    --> x y : ℤ;  b✝ : Hop.κ (fold₂ va ex (pt d x y) + (fold₂ va ex (pt d x y) + dir k)) = true
    --> b : 0 < ex d → 2 * co d (fold₂ va ex (pt d x y)) < 2 * va d
    --> this✝ : 0 ≤ ex d ∧ 0 ≤ va d ∧ 0 ≤ e d ∧ (0 < ex d → va d ≤ e d)
    --> this : 0 ≤ ex (d + 2) ∧ 0 ≤ va (d + 2) ∧ 0 ≤ e (d + 2) ∧ (0 < ex (d + 2) → va (d + 2) ≤ e (d + 2))
    --> ⊢ fold va ex d (co d (pt d x y)) = co d (pt d x y)
    have b' (l) := (h (d + 2) l).2 _ ‹_›
    --> b' : 0 < ex (d + 2) → co (d + 2) (fold₂ va ex (pt d x y) + (fold₂ va ex (pt d x y) + dir k)) + 1 < 2 * va (d + 2)
    have this (x) : 2 * co (d + 2) x ≤ co (d + 2) (x + (x + dir k)) + 1 := by only; cases k using four <;> dirs d
    grw [← this] at b'; simp only [c, co_pt, fold] at b b' ⊢; /-> b : 0 < ex d → 2 * (x - max 0 (min (x - va d) (ex d)) + max 0 (min (-x - va (d + 2)) (ex (d + 2)))) < 2 * va d;  b' : 0 < ex (d + 2) → 2 * -(x - max 0 (min (x - va d) (ex d)) + max 0 (min (-x - va (d + 2)) (ex (d + 2)))) < 2 * va (d + 2)  ⊢ x - max 0 (min (x - va d) (ex d)) + max 0 (min (-x - va (d + 2)) (ex (d + 2))) = x -/ omega
  --> ⊢ u (fold₂ va ex (x + dir k)) ≤ u (fold₂ va ex x + dir k)
  obtain ⟨x, y, rfl⟩ := exists_pt k x; simp only [c, pt_dir]
  --> x y : ℤ
  --> ⊢ u (pt k (fold va ex k (x + 1)) (fold va ex (k + 1) y)) ≤ u (pt k (fold va ex k x + 1) (fold va ex (k + 1) y))
  obtain e | ⟨e, ⟨l, v⟩ | ⟨l, v⟩⟩ : let f := fold va ex k; f (x + 1) = f x + 1 ∨ f (x + 1) = f x ∧ (0 < ex k ∧ f x = va k ∨ 0 < ex (k + 2) ∧ -f x = va (k + 2)) := by
    have := n k; have := n (k + 2); dsimp [fold]; /-> this✝ : 0 ≤ ex k ∧ 0 ≤ va k ∧ 0 ≤ e k ∧ (0 < ex k → va k ≤ e k);  this : 0 ≤ ex (k + 2) ∧ 0 ≤ va (k + 2) ∧ 0 ≤ e (k + 2) ∧ (0 < ex (k + 2) → va (k + 2) ≤ e (k + 2))  ⊢ (long) -/ omega
  all_goals rw [e]
  --> e : fold va ex k (x + 1) = fold va ex k x;  l : 0 < ex k;  v : fold va ex k x = va k
  --> ⊢ u (pt k (fold va ex k x) (fold va ex (k + 1) y)) ≤ u (pt k (fold va ex k x + 1) (fold va ex (k + 1) y))
  · simpa using ((h _ l).1 (pt k _ _) (co_pt.1.trans v)).1
  --> e : fold va ex k (x + 1) = fold va ex k x;  l : 0 < ex (k + 2);  v : -fold va ex k x = va (k + 2)
  --> ⊢ u (pt k (fold va ex k x) (fold va ex (k + 1) y)) ≤ u (pt k (fold va ex k x + 1) (fold va ex (k + 1) y))
  · simpa using ((h _ l).1 (pt k _ _) (co_pt.2.2.1.trans v)).2

def lmass (t : ℝ) := 1 - lam - t * al / (1 + lam * t)
def Shape.mass (c : Shape) := ∑ d with c.has d, lmass (c.p d).t

lemma gh_mass {t y : ℝ} {u g} (_ : 0 ≤ t) (_ : 0 ≤ y) (a : u ≤ y • 1) (b : (y - lmass t * y) • 1 ≤ g) : Gh t u g := by
  have := al_pos; have := lam_pos
  --> this✝ : 0 < al;  this : 0 < lam
  refine ⟨(t * al / (1 + lam * t) * y) • 1, smul_nonneg pos zero_le_one, ?_, by grw [a, ← b, lmass]; apply le_of_eq; /-> ⊢ lam • y • 1 + (t * al / (1 + lam * t) * y) • 1 = (y - (1 - lam - t * al / (1 + lam * t)) * y) • 1 -/ module⟩
  --> ⊢ t • (al • u - lam • (t * al / (1 + lam * t) * y) • 1).swap ≤ (t * al / (1 + lam * t) * y) • 1
  constructor <;> dsimp <;> [grw [a.2]; grw [a.1]] <;> apply le_of_eq <;> simp <;> field

lemma src_poly {a b : ℕ} {M : Fin 4 → Set Shape} {μ U : ℝ} (h0 : 0 < μ) (h : ∀ k, ∀ c ∈ M k, (∀ d, c.has d → 0 ≤ (c.p d).t) ∧ μ ≤ c.mass)
    (hU : (a + 3) * (b + 3) * ((b + 4) / (2 * μ)) ≤ U) : Src ![a, b, 0, 0] M U := by
  obtain ⟨C, _, eC, hC⟩ : ∃ C, 0 < C ∧ (b + 4) / (2 * μ) = C ∧ μ * C = (b + 4) / 2 := ⟨_, pos, rfl, by field_simp⟩
  have card : #(box (![(a : ℤ), b, 0, 0] + 1)) = (a + 3) * (b + 3) := by simp [box, card_Icc_prod]; /-> ⊢ (↑a + 1 + 1 + 1).toNat * (↑b + 1 + 1 + 1).toNat = (a + 3) * (b + 3) -/ rfl
  generalize he : ![(a : ℤ), b, 0, 0] = e at card
  --> e : Fin (Nat.succ 0).succ.succ.succ → ℤ;  he : ![↑a, ↑b, 0, 0] = e
  --> card : #(box (e + 1)) = (a + 3) * (b + 3)  ⊢ Src e M U
  obtain ⟨r, hr⟩ : ∃ r : Site → ℤ, ∀ x, (∀ k, r x ≤ e k - co k x) ∧ (∃ k, r x = e k - co k x) ∧ 2 * r x ≤ b :=
    ⟨fun x => min (min (a - x.1) x.1) (min (b - x.2) x.2), fun x => by simp [← he, all4, Fin.exists_fin_succ, co]; /-> x : Site  ⊢ (↑a ≤ x.1 + x.1 ∧ ↑a ≤ ↑b - x.2 + x.1 ∧ ↑a ≤ x.2 + x.1 ∨ min (↑a - x.1) (min x.1 (min (↑b - x.2) x.2)) = ↑b - x.2 ∨ min (↑a - x.1) (min x.1 (min (↑b - x.2) x.2)) = x.1 ∨ min (↑a - x.1) (min x.1 (min (↑b - x.2) x.2)) = x.2) ∧ 2 * min (↑a - x.1) (min x.1 (min (↑b - x.2) x.2)) ≤ ↑b -/ omega⟩
  let q (x) : ℝ := max 0 ((r x + 1) * (b + 2 - r x) / 2)
  have le (x k) (z : ℤ) (l : e k - co k x ≤ z ∧ -1 ≤ z ∧ 2 * z ≤ b + 2) : q x ≤ (z + 1) * (b + 2 - z) / 2 := by
    have a := ((hr x).1 k).trans l.1; have c := (hr x).2.2; replace l := l.2; rify at a c l; /-> hU : (↑a✝ + 3) * (↑b + 3) * ((↑b + 4) / (2 * μ)) ≤ U;  he : ![↑a✝, ↑b, 0, 0] = e;  card : #(box (e + 1)) = (a✝ + 3) * (b + 3);  a : ↑(r x) ≤ ↑z;  c : 2 * ↑(r x) ≤ ↑b;  l : -1 ≤ ↑z ∧ 2 * ↑z ≤ ↑b + 2 -/ apply max_le <;> nlinarith only [a, c, l]
  have q0 (x) : 0 ≤ q x := le_max_left ..
  have st (x k d) : co k (x + dir (k + d)) = co k x + ![1, 0, -1, 0] d := by only; cases d using four <;> dirs k
  have out (x k) (l : e k - co k x < 0) : (C + q x, C) = C • 1 := by simpa [Prod.ext_iff] using (q0 x).antisymm' (by simpa using le x k (-1) (by omega))
  refine ⟨fun x => (C + q x, C), fun x => ?_, by grw [← hU, eC, (by simp [al] : al ≤ 1)]; /-> ⊢ 1 * ∑ x ∈ box (e + 1), ((fun x => (C + q x, C)) x).2 ≤ (↑a + 3) * (↑b + 3) * C -/ simp [card]⟩
  --> x : Site
  --> ⊢ 0 ≤ (fun x => (C + q x, C)) x ∧ Pt (fun k => e k - co k x) (fun k => (fun k x => see (M k) ⊤) k (co (k + 1) x)) (1 x) ((fun x => (C + q x, C)) x) fun d => hop x d • (fun x => (C + q x, C)) (x + dir d)
  have := q0 x; simp only [hop_one, one_smul]
  --> this : 0 ≤ q x
  --> ⊢ 0 ≤ (C + q x, C) ∧ Pt (fun k => e k - co k x) (fun k => see (M k) ⊤) (1 x) (C + q x, C) fun d => (C + q (x + dir d), C)
  refine ⟨⟨pos, pos⟩, fun l => ⟨_, ?_, fun k => ⟨le_rfl, ?_⟩⟩, ?_⟩
  --> l : ∀ (k : Fin 4), 0 ≤ (fun k => e k - co k x) k
  --> ⊢ lam • ((1 x, 0) + ∑ d, (C + q (x + dir d), C)) ≤ (C + q x, C)
  · obtain ⟨k, c⟩ := (hr x).2.1; have := (hr x).2.2; specialize l k; dsimp at l
    --> k : Fin (Nat.succ 0).succ.succ.succ;  l : 0 ≤ e k - co k x;  c : r x = e k - co k x
    --> this : 2 * r x ≤ ↑b
    have n (d) := le (x + dir (k + d)) k (r x - ![1, 0, -1, 0] d) (by rw [st]; /-> d : Fin 4  ⊢ e k - (co k x + ![1, 0, -1, 0] d) ≤ r x - ![1, 0, -1, 0] d ∧ -1 ≤ r x - ![1, 0, -1, 0] d ∧ 2 * (r x - ![1, 0, -1, 0] d) ≤ ↑b + 2 -/ cases d using four <;> dsimp <;> omega)
    --> n : ∀ (d : Fin 4), q (x + dir (k + d)) ≤ (↑(r x - ![1, 0, -1, 0] d) + 1) * (↑b + 2 - ↑(r x - ![1, 0, -1, 0] d)) / 2
    have m : _ ≤ q x := le_max_right ..
    --> m : (↑(r x) + 1) * (↑b + 2 - ↑(r x)) / 2 ≤ q x
    rw [← Equiv.sum_comp (.addLeft k)]; simp [Prod.le_def, Fin.sum_univ_four, all4, lam] at n ⊢; constructor <;> linarith [n.1, n.2.1, n.2.2.1, n.2.2.2]
  --> l : ∀ (k : Fin 4), 0 ≤ (fun k => e k - co k x) k;  k : Fin 4
  --> ⊢ ∀ (c : Shape) (t : Fin 4 → ℝ), (fun k => e k - co k x) k = 0 → (fun k => see (M k) ⊤) k c t → ¬c.bump = true → Gh (t 0) (C + q x, C) (C + q (x + dir k), C)
  · rintro c _ z ⟨m, rfl⟩ f; obtain ⟨ok, ms⟩ := h k c m; dsimp at z
    --> c : Shape;  z : e k - co k x = 0;  m : c ∈ M k;  f : ¬c.bump = true
    --> ok : ∀ (d : Fin 4), c.has d = true → 0 ≤ (c.p d).t;  ms : μ ≤ c.mass
    --> ⊢ Gh ((fun d => (c.p d).vis ⊤) 0) (C + q x, C) (C + q (x + dir k), C)
    rw [Shape.mass, sum_eq_single 0 (by simp [all4, f]) (by simp)] at ms
    --> ms : μ ≤ lmass (c.p 0).t
    refine gh_mass (y := C + q x) (ok 0 rfl) pos (by simpa [Prod.le_def]) ((smul_le_smul_of_nonneg_right ?_ zero_le_one).trans (out _ k ?_).ge)
    --> ⊢ C + q x - lmass ((fun d => (c.p d).vis ⊤) 0) * (C + q x) ≤ C
    · have := le x k 0 (by omega); simp [LP.vis] at this ⊢; grw [← ms]; /-> this : q x ≤ (↑b + 2) / 2  ⊢ q x ≤ μ * (C + q x) -/ linarith [(pos : 0 ≤ μ * q x)]
    --> ⊢ e k - co k (x + dir k) < 0
    · rw (occs := [3]) [← add_zero k]; rw [st]; dsimp; /-> ⊢ e k - (co k x + 1) < 0 -/ omega
  --> ⊢ ∀ (k : Fin 4) (c : Shape) (t : Fin 4 → ℝ), (fun k => e k - co k x) k = -1 → 0 ≤ (fun k => e k - co k x) (k + 1) → 0 ≤ (fun k => e k - co k x) (k + 3) → (fun k => see (M k) ⊤) k c t → c.bump = true → c.SC t (1 x) (C + q x, C) fun x_1 => (fun d => (C + q (x + dir d), C)) (k + x_1)
  rintro k c _ z - - ⟨m, rfl⟩ -; obtain ⟨ok, ms⟩ := h k c m; dsimp at z; rw [out x k (by omega)]
  --> k : Fin 4;  c : Shape;  z : e k - co k x = -1;  m : c ∈ M k
  --> ok : ∀ (d : Fin 4), c.has d = true → 0 ≤ (c.p d).t;  ms : μ ≤ c.mass
  --> ⊢ c.SC (fun d => (c.p d).vis ⊤) (1 x) (C • 1) fun x_1 => (fun d => (C + q (x + dir d), C)) (k + x_1)
  refine ⟨fun d => (C + (if d = 2 then (b + 2 : ℝ) / 2 else 0) - (if c.has d then lmass (c.p d).t else 0) * C) • 1, ?_, fun d => ?_⟩
  --> ⊢ lam • ((1 x, 0) + ∑ d, (fun d => ((C + if d = 2 then (↑b + 2) / 2 else 0) - (if c.has d = true then lmass (c.p d).t else 0) * C) • 1) d) ≤ C • 1
  · rw [← sum_smul, sum_sub_distrib, ← sum_mul, ← sum_filter, ← Shape.mass]; simp [Prod.le_def, sum_add_distrib, lam]
    --> ⊢ 4⁻¹ - (10 ^ 30)⁻¹ + (4⁻¹ - (10 ^ 30)⁻¹) * (4 * C + (↑b + 2) / 2 - c.mass * C) ≤ C ∧ (4⁻¹ - (10 ^ 30)⁻¹) * (4 * C + (↑b + 2) / 2 - c.mass * C) ≤ C
    constructor <;> linarith [mul_le_mul_of_nonneg_right ms (pos : 0 ≤ C)]
  --> d : Fin 4
  --> ⊢ if c.has d = true then Gh ((fun d => (c.p d).vis ⊤) d) (C • 1) ((fun d => ((C + if d = 2 then (↑b + 2) / 2 else 0) - (if c.has d = true then lmass (c.p d).t else 0) * C) • 1) d) else (fun x_1 => …) d ≤ (fun d => ((C + if d = 2 then (↑b + 2) / 2 else 0) - (if c.has d = true then lmass (c.p d).t else 0) * C) • 1) d
  by_cases f : c.has d <;> simp only [f]
  --> f : c.has d = true
  --> ⊢ if True then Gh ((c.p d).vis ⊤) (C • 1) ((… - (if True then lmass (c.p d).t else 0) * C) • 1) else (C + q (x + dir (k + d)), C) ≤ (… - (if True then lmass (c.p d).t else 0) * C) • 1
  · exact gh_mass (ok d f) pos le_rfl (by simp [LP.vis, show d ≠ 2 by rintro rfl; /-> f : c.has 2 = true  ⊢ False -/ cases f])
  --> f : ¬c.has d = true
  --> ⊢ if false = true then Gh ((c.p d).vis ⊤) (C • 1) ((… - (if false = true then lmass (c.p d).t else 0) * C) • 1) else (C + q (x + dir (k + d)), C) ≤ (… - (if false = true then lmass (c.p d).t else 0) * C) • 1
  have := le (x + dir (k + d)) k (if d = 2 then 0 else -1) (by rw [st]; only z; /-> ⊢ (e k - (co k x + ![1, 0, -1, 0] d) ≤ if d = 2 then 0 else -1) ∧ (-1 ≤ if d = 2 then 0 else -1) ∧ (2 * if d = 2 then 0 else -1) ≤ ↑b + 2 -/ cases d using four <;> simp <;> omega)
  --> this : q (x + dir (k + d)) ≤ (↑(if d = 2 then 0 else -1) + 1) * (↑b + 2 - ↑(if d = 2 then 0 else -1)) / 2
  split_ifs at this with n <;> simp [n, Prod.le_def] at this ⊢; /-> n : d = 2;  this : q (x + -dir k) ≤ (↑b + 2) / 2  ⊢ q (x + -dir k) ≤ (↑b + 2) / 2 ∧ 0 ≤ (↑b + 2) / 2 -/ exacts [⟨this, pos⟩, this]

end
end RW
end
section -- T.Cert
skip_all "AddLECancellable.add_tsub_cancel_left AddLECancellable.add_tsub_cancel_right AffineBasis.linear_combination_coord_eq_self AffineBasis.sum_coord_apply_eq_one CategoryTheory.ObjectProperty.prop_inf_iff EuclideanDomain.div_self EuclideanDomain.mod_self EuclideanDomain.zero_mod Field.mod_eq Fin.val_eq_zero Finset.diag_mem_sym2_mem_iff Finset.erase_eq_of_notMem Finset.filter_const Finset.filter_false Finset.filter_true Finset.forall_mem_const Finset.forall_mem_not_eq Finset.forall_mem_not_eq' Finset.range_filter_eq Finset.sum_boole Finset.sum_const Finset.sum_const_zero Finset.sum_dite_eq … (12537 more characters)


/-! The supersolutions in the data. -/
namespace RW
noncomputable section
setup
open Numerics
variable {n r s t T : ℕ} {e : Box} {x : Site} {k : Fin 4} {f g : ℕ → ℕ}

def Shape.cls (c : Shape) : ℕ := if c.bump then (if c.prev then 1 else 2) + if c.next then 0 else 2 else 0
lemma Shape.cls_eq (c : Shape) : c.cls < 5 ∧ (0 < c.cls ↔ c.bump) ∧ ∀ d : Fin 4, hasLeg c.cls d = 0 ↔ c.has d := by
  simp only [hasLeg.iff, all4, has, cls]; generalize c.bump = a, c.prev = b, c.next = c; /-> a b c : Bool  ⊢ (long) -/ decide +revert
def InR (r) (e : Box) := ∀ k : Fin 4, rLo r k ≤ e k ∧ min (e k) 999 ≤ rHi r k
lemma InR.mono (a : InR r e) (h : rSub r s = 0) : InR s e := fun k => by have := a k; have := rSub.iff.1 h k; /-> this✝ : ↑(rLo r ↑k) ≤ e k ∧ min (e k) 999 ≤ ↑(rHi r ↑k);  this : rLo s ↑k ≤ rLo r ↑k ∧ rHi r ↑k ≤ rHi s ↑k  ⊢ ↑(rLo s ↑k) ≤ e k ∧ min (e k) 999 ≤ ↑(rHi s ↑k) -/ omega
def profile (P : ℕ) : Msk := fun c t => ∀ d, c.has d → ∃ T < pfT P (4 * c.cls + d), 0 ≤ t d ∧ t d ≤ T / 4096
def scene (s : ℕ) (k : Fin 4) (v : ℤ) := profile (scP s (mPos k (v + 128).toNat))
lemma mPos_lt (k : Fin 4) (v) : mPos k v < 20 := by rw [mPos.eq]; /-> ⊢ (if ↑k = 0 then min (v - 120) 16 else 16 + ↑k) < 20 -/ split <;> omega
lemma scene_mono (h : scSub r s = 0) : scene r ≤ scene s := fun _ _ c _ => forall₂_imp fun d _ => .imp fun _ => .imp_left fun l =>
  ((scSub.iff.1 h).2.2 _ (mPos_lt ..)).elim (· ▸ l) fun h => l.trans_le (h _ (by have := c.cls_eq.1; /-> this : c.cls < 5  ⊢ 4 * c.cls + ↑d < 20 -/ omega))

def bsite (b : ℕ) : Site := (1 - 2 * (b % 2), 2 * (b / 2) - 8)
@[simp] lemma bsite_inj : bsite r = bsite s ↔ r = s := by simp [bsite]; /-> ⊢ ↑r % 2 = ↑s % 2 ∧ ↑r / 2 = ↑s / 2 ↔ r = s -/ omega
def digs (n d) := {b ∈ range 14 | kDig (wK n) b = d}.image bsite
lemma digs_sub {d B} : digs n d ⊆ B ↔ ∀ b < 14, kDig (wK n) b = d → bsite b ∈ B := by simp [digs, image_subset_iff]
def six (x : Site) := (x.1 + 512 * x.2 + 65664).toNat
lemma six_eq (h : ∀ k, co k x < 128) (k : Fin 4) : cco k (six x) = (co k x + 128).toNat ∧ nbr k (six x) = six (x + dir k) ∧
    ∀ b < 14, six x + six (x + dir k) = bitPos b → bsite b = x + (x + dir k) := by
  obtain ⟨i, j, rfl⟩ : ∃ i j : ℕ, x = ((i - 128, j - 128) : Site) := ⟨(x.1 + 128).toNat, (x.2 + 128).toNat, by simp [all4, co, Prod.ext_iff] at *; /-> h : x.1 < 128 ∧ x.2 < 128 ∧ -x.1 < 128 ∧ -x.2 < 128  ⊢ x.1 = max (x.1 + 128) 0 - 128 ∧ x.2 = max (x.2 + 128) 0 - 128 -/ omega⟩
  --> ⊢ cco (↑k) (six (↑i - 128, ↑j - 128)) = (co k (↑i - 128, ↑j - 128) + 128).toNat ∧ nbr (↑k) (six (↑i - 128, ↑j - 128)) = six ((↑i - 128, ↑j - 128) + dir k) ∧ ∀ b < 14, six (↑i - 128, ↑j - 128) + six ((↑i - 128, ↑j - 128) + dir k) = bitPos b → bsite b = (↑i - 128, ↑j - 128) + ((↑i - 128, ↑j - 128) + dir k)
  have : six (i - 128, j - 128) = i + 512 * j := by rw [six]; /-> ⊢ ((↑i - 128, ↑j - 128).1 + 512 * (↑i - 128, ↑j - 128).2 + 65664).toNat = i + 512 * j -/ omega
  simp [all4, co] at h; simp only [this, cco.eq, divmod (show i < 512 by omega)]
  --> h : ↑i - 128 < 128 ∧ ↑j - 128 < 128 ∧ 0 < i ∧ 0 < j
  --> ⊢ (if ↑k = 0 then i else if ↑k = 1 then j else if ↑k = 2 then 256 - i else 256 - j) = … ∧ nbr (↑k) (i + 512 * j) = six ((↑i - 128, ↑j - 128) + dir k) ∧ ∀ b < 14, i + 512 * j + six ((↑i - 128, ↑j - 128) + dir k) = bitPos b → …
  cases k using four <;> simp [six, nbr.eq, bitPos.eq, bsite, co, dir] <;> and_intros <;> omega

def wv (n : ℕ) (f : ℕ → ℕ) := (wU n * 268435456 : ℝ)⁻¹ • ((f 0, f 1) : ℝ × ℝ)
lemma wv_mono (h : ∀ c, f c ≤ g c) : wv n f ≤ wv n g := smul_le_smul_of_nonneg_left (by simp [h]) pos
lemma wv_nn : 0 ≤ wv n f := smul_nonneg pos (by simp [Prod.le_def])
lemma wv_sum {g : ℕ → ℕ → ℕ} {p} [Decidable p] (n0 : 0 < wU n) (h : ∀ c < 2, (if p then wU n * 268435456 else 0) * (1 - c) + ∑ d ∈ range 4, g d c ≤ 4 * f c) :
    lam • ((if p then 1 else 0, 0) + ∑ d : Fin 4, wv n (g d)) ≤ wv n f := by
  replace h (c l) := Nat.mono_cast (α := ℝ) (h c l); have a := h 0 pos; have b := h 1 one_lt_two; simp [sum_range] at a b
  --> h : ∀ c < 2, ↑((if p then wU n * 268435456 else 0) * (1 - c) + ∑ d ∈ range 4, g d c) ≤ ↑(4 * f c)
  --> a : (if p then ↑(wU n) * 268435456 else 0) + ∑ x, ↑(g (↑x) 0) ≤ 4 * ↑(f 0)
  --> b : ∑ x, ↑(g (↑x) 1) ≤ 4 * ↑(f 1)
  have : (if p then 1 else 0, 0) = wv n fun c => (if p then wU n * 268435456 else 0) * (1 - c) := by split <;> simp [wv]; /-> h✝ : p  ⊢ 1 = 268435456⁻¹ * (↑(wU n))⁻¹ * (↑(wU n) * 268435456) -/ field_simp
  simp only [this, wv, ← smul_sum, ← smul_add, smul_comm lam]; gcongr
  --> ⊢ lam • ((↑((if p then wU n * 268435456 else 0) * (1 - 0)), ↑((if p then wU n * 268435456 else 0) * (1 - 1))) + ∑ x, (↑(g (↑x) 0), ↑(g (↑x) 1))) ≤ (↑(f 0), ↑(f 1))
  simp [Prod.le_def, Prod.fst_sum, Prod.snd_sum, -smul_add]; grw [a, b, show lam ≤ 4⁻¹ by simp [lam]]; /-> ⊢ 4⁻¹ * (4 * ↑(f 0)) ≤ ↑(f 0) ∧ 4⁻¹ * (4 * ↑(f 1)) ≤ ↑(f 1) -/ simp

def Box.ext (n : ℕ) : Box := (wE n ·)
def wu (n : ℕ) (x : Site) := if ∀ k, co k x ≤ wE n k + 1 then wv n (wSol n (six x) · * 268435456) else 0
lemma wu_le : 0 ≤ wu n x ∧ wu n x ≤ wv n (wSol n (six x) · * 268435456) := by unfold wu; /-> ⊢ (0 ≤ if ∀ (k : Fin 4), co k x ≤ ↑(wE n ↑k) + 1 then … else 0) ∧ (if ∀ (k : Fin 4), co k x ≤ ↑(wE n ↑k) + 1 then wv n fun x_1 => wSol n (six x) x_1 * 268435456 else 0) ≤ wv n fun x_1 => wSol n (six x) x_1 * 268435456 -/ split <;> simp [wv_nn]
def wσ (n : ℕ) (x : Site) : ℝ := if scOut (wS n) = 2 ∨ x = (↑(scOut (wS n)), 0) then 1 else 0
def wfold (n) (e : Box) := fold₂ (wV n ·) (e - e ⊓ .ext n)

@[simp] lemma lamR_eq : lamR = lam ∧ alR = al := by norm_num [lamR.eq, alR.eq, lam, al]
def win_ix (h : wOk n = 0) (l : ∀ k, co k x ≤ wE n k + 1) := six_eq (x := x) fun k => by linarith [l k, (wOk.iff.1 h).2.1 k]
def win_site (h : wOk n = 0) (l : ∀ k, co k x ≤ wE n k + 1) (c) (hc : c < 2) := by
  have : wSite n (six x) c = 0 := by
    obtain ⟨-, sm, h, -⟩ := wOk.iff.1 h; simp [all4, co] at l sm
    --> h : ∀ i < wE n 0 + wE n 2 + 3, ∀ j < wE n 1 + wE n 3 + 3, ∀ c < 2, wSite n (127 - wE n 2 + i + 512 * (127 - wE n 3 + j)) c = 0
    --> l : x.1 ≤ ↑(wE n 0) + 1 ∧ x.2 ≤ ↑(wE n 1) + 1 ∧ -x.1 ≤ ↑(wE n 2) + 1 ∧ -x.2 ≤ ↑(wE n 3) + 1
    --> sm : (wE n 0 < 127 ∧ scOut (wS n) < 3) ∧ (wE n 1 < 127 ∧ scOut (wS n) < 3) ∧ (wE n 2 < 127 ∧ scOut (wS n) < 3) ∧ wE n 3 < 127 ∧ scOut (wS n) < 3
    convert h (x.1 + wE n 2 + 1).toNat (by omega) (x.2 + wE n 3 + 1).toNat (by omega) c hc; rw [six]; /-> ⊢ (x.1 + 512 * x.2 + 65664).toNat = 127 - wE n 2 + (x.1 + ↑(wE n 2) + 1).toNat + 512 * (127 - wE n 3 + (x.2 + ↑(wE n 3) + 1).toNat) -/ omega
  simp only [wSite.iff, wSrc.eq, wIn.iff, win_ix h l] at this; exact this

variable [hW : WinFacts]
lemma wv_gh {p a b} (l : T < pfT a b) : Gh (T / 4096) (wv n (wSol n p · * 268435456)) (wv n (wGh n p (pfT a b))) := by
  have h : pfT a b < 8192 := by rw [pfT.eq]; /-> ⊢ pfRaw a b % 8192 < 8192 -/ omega
  obtain ⟨t, e⟩ := Nat.exists_eq_succ_of_ne_zero l.ne_bot; rw [e] at h l ⊢
  --> t : ℕ;  l : T < t.succ;  h : t.succ < 8192;  e : pfT a b = t.succ
  --> ⊢ Gh (↑T / 4096) (wv n fun x => wSol n p x * 268435456) (wv n (wGh n p t.succ))
  obtain ⟨a, b⟩ := hW.ghosts _ h; simp only [Nat.succ_sub_one] at a b
  --> e : pfT a✝ b✝ = t.succ;  a : ghC t * 268435456 ≤ ↑(ghA t.succ)
  --> b : ghB t.succ = 0 ∨ ↑(ghB t.succ) ≤ ghC t * (lamR * (↑t / 4096)) * 268435456
  have t2 : (t / 4096 : ℝ) ≤ 2 := by rify at h; /-> h : ↑t + 1 < 8192 -/ linarith
  have : 0 ≤ 1 - (lam * (t / 4096)) ^ 2 := by grw [t2]; /-> ⊢ 0 ≤ 1 - (lam * 2) ^ 2 -/ norm_num [lam]
  simp only [ghC.eq, lamR_eq] at a b; replace b := b.elim (by simp only [·, Nat.cast_zero] <;> positivity) id
  --> a : ↑t / 4096 * al / (1 - (lam * (↑t / 4096)) ^ 2) * 268435456 ≤ ↑(ghA t.succ)
  --> b : ↑(ghB t.succ) ≤ ↑t / 4096 * al / (1 - (lam * (↑t / 4096)) ^ 2) * (lam * (↑t / 4096)) * 268435456
  refine ((gh_ghost pos (t2.trans (by norm_num)) _).mono pos (by gcongr; omega)).imp fun _ => .imp_right <| .imp_right (le_trans · ?_)
  --> x✝¹ : ℝ × ℝ
  --> x✝ : (lam • wv n fun x => wSol n p x * 268435456) + x✝¹ ≤ (ghost (↑t / 4096) (wv n fun x => wSol n p x * 268435456).1 (wv n fun x => wSol n p x * 268435456).2, ghost (↑t / 4096) (wv n fun x => wSol n p x * 268435456).2 (wv n fun x => wSol n p x * 268435456).1)
  --> ⊢ (ghost (↑t / 4096) ….1 (wv n fun x => wSol n p x * 268435456).2, ghost (↑t / 4096) (wv n fun x => wSol n p x * 268435456).2 (wv n fun x => wSol n p x * 268435456).1) ≤ wv n (wGh n p t.succ)
  have su (x y : ℕ) : (x - y : ℝ) ≤ (x - y : ℕ) := by only; rw [sub_le_iff_le_add]; norm_cast; /-> ⊢ x ≤ x - y + y -/ omega
  generalize (t / 4096 : ℝ) = τ at *; simp only [wv, wGh.eq]; have z : 0 ≤ (wU n * 268435456 : ℝ)⁻¹ := pos; generalize (wU n * _ : ℝ)⁻¹ = c at *
  --> τ : ℝ;  t2 : τ ≤ 2;  this : 0 ≤ 1 - (lam * τ) ^ 2
  --> a : τ * al / (1 - (lam * τ) ^ 2) * 268435456 ≤ ↑(ghA t.succ)
  --> b : ↑(ghB t.succ) ≤ τ * al / (1 - (lam * τ) ^ 2) * (lam * τ) * 268435456
  --> x✝ : … ≤ (ghost τ … …, ghost τ … …);  c : ℝ;  z : 0 ≤ c  ⊢ (long)
  constructor <;> dsimp <;> push_cast <;> rw [mul_add] <;> refine add_le_add (by grw [show lam ≤ 4⁻¹ by simp [lam]]; linarith only) (max_le pos ?_) <;>
    (grw [← su]; push_cast; grw [← a, b]; linear_combination)

lemma win_sol (h : wOk n = 0) (he : ∀ k : Fin 4, wLo n k ≤ e k + 128 ∧ e k ≤ wE n k) : Sol (cutAt (digs n 2)) e (scene (wS n)) (wσ n) (wu n) := fun x => by
  --> ⊢ 0 ≤ wu n x ∧ Pt (fun k => e k - co k x) (fun k => scene (wS n) k (co (k + 1) x)) (wσ n x) (wu n x) fun d => hop x d • wu n (x + dir d)
  obtain ⟨n0, sm, -⟩ := wOk.iff.1 h
  --> n0 : 0 < wU n;  sm : ∀ (k : Fin 4), wE n ↑k < 127 ∧ scOut (wS n) < 3
  refine ⟨wu_le.1, ?_⟩; dsimp only [Pt]
  by_cases l : ∀ k, co k x ≤ wE n k + 1; swap
  --> l : ¬∀ (k : Fin 4), co k x ≤ ↑(wE n ↑k) + 1  ⊢ (long)
  · refine ⟨fun a => (l fun k => by linarith [a k, he k]).elim, fun k _ _ a b c => (l ?_).elim⟩
    --> k : Fin 4;  x✝¹ : Shape;  x✝ : Fin 4 → ℝ;  a : e k - co k x = -1;  b : 0 ≤ e (k + 1) - co (k + 1) x
    --> c : 0 ≤ e (k + 3) - co (k + 3) x  ⊢ ∀ (k : Fin 4), co k x ≤ ↑(wE n ↑k) + 1
    only a b c he; obtain ⟨x, y, rfl⟩ := exists_pt k x; simp [rot4 k, wLo.eq] at *; omega
  --> l : ∀ (k : Fin 4), co k x ≤ ↑(wE n ↑k) + 1  ⊢ (long)
  have ix := win_ix h l; replace h := win_site h l
  --> ix : ∀ (k : Fin 4), cco (↑k) (six x) = (co k x + 128).toNat ∧ nbr (↑k) (six x) = six (x + dir k) ∧ ∀ b < 14, six x + six (x + dir k) = bitPos b → bsite b = x + (x + dir k)
  --> ⊢ (long)
  have : six x = 65664 + scOut (wS n) ↔ x = (↑(scOut (wS n)), 0) := by only l sm; simp [all4, co, six, Prod.ext_iff] at *; /-> sm : (wE n 0 < 127 ∧ scOut (wS n) < 3) ∧ (wE n 1 < 127 ∧ scOut (wS n) < 3) ∧ (wE n 2 < 127 ∧ scOut (wS n) < 3) ∧ wE n 3 < 127 ∧ scOut (wS n) < 3;  l : x.1 ≤ ↑(wE n 0) + 1 ∧ x.2 ≤ ↑(wE n 1) + 1 ∧ -x.1 ≤ ↑(wE n 2) + 1 ∧ -x.2 ≤ ↑(wE n 3) + 1  ⊢ (x.1 + 512 * x.2 + 65664).toNat = 65664 + scOut (wS n) ↔ x.1 = ↑(scOut (wS n)) ∧ x.2 = 0 -/ omega
  simp only [this] at h
  have nb (k) : @hop (cutAt (digs n 2)) x k • wu n (x + dir k) ≤ wv n (wNb n (six x) k ·) := by
    simp only [wNb.eq, ix]; split_ifs with c; swap; /-> c : ¬wCut n (six x + six (x + dir k)) = 0  ⊢ hop x k • wu n (x + dir k) ≤ wv n fun x_1 => wSol n (six (x + dir k)) x_1 * 268435456 -/ exact (hop_smul (χ := cutAt _) wu_le.1).trans wu_le.2
    --> c : wCut n (six x + six (x + dir k)) = 0  ⊢ hop x k • wu n (x + dir k) ≤ wv n fun x => 0
    obtain ⟨a, b, c⟩ := wCut.iff.1 c; unfold hop; /-> a : six x + six (x + dir k) = bitPos ((six x + six (x + dir k)) / 512 - 248 + (256 - (six x + six (x + dir k)) % 512));  b : (six x + six (x + dir k)) / 512 - 248 + (256 - (six x + six (x + dir k)) % 512) < 14;  c : kDig (wK n) ((six x + six (x + dir k)) / 512 - 248 + (256 - (six x + six (x + dir k)) % 512)) = 2  ⊢ (if Hop.κ (x + (x + dir k)) = true then 0 else 1) • wu n (x + dir k) ≤ wv n fun x => 0 -/ simp [Hop.κ, ← (ix k).2.2 _ b a, digs_sub.1 subset_rfl _ b c, wv_nn]
  rw [wu, if_pos l]
  refine ⟨fun a => ⟨_, wv_sum n0 fun c hc => (h c hc).1 fun k => ?_, fun k => ⟨(nb k).trans (wv_mono (by simp [wFlat.eq])), fun c t a m b => ?_⟩⟩,
    fun k c t a b d m bu => ⟨_, wv_sum n0 fun _ hc => (h _ hc).2.1 k ?_ _ c.cls_eq.1 ⟨c.cls_eq.2.1.2 bu, ?_⟩, fun d => ?_⟩⟩
  --> a : ∀ (k : Fin 4), 0 ≤ e k - co k x;  c : ℕ;  hc : c < 2;  k : Fin 4
  --> ⊢ (co k x + 128).toNat ≤ 128 + wE n ↑k
  · have := a k; have := he k; /-> this✝ : 0 ≤ e k - co k x;  this : ↑(wLo n ↑k) ≤ e k + 128 ∧ e k ≤ ↑(wE n ↑k) -/ omega
  --> a✝ : ∀ (k : Fin 4), 0 ≤ e k - co k x;  k : Fin 4;  c : Shape;  t : Fin 4 → ℝ;  a : e k - co k x = 0
  --> m : scene (wS n) k (co (k + 1) x) c t;  b : ¬c.bump = true
  --> ⊢ Gh (t 0) (wv n fun x_1 => wSol n (six x) x_1 * 268435456) (wv n (wFlat n (six x) ↑k))
  · obtain ⟨T, m, e⟩ := m 0 rfl; simp [Shape.cls, b] at m
    --> he : ∀ (k : Fin 4), ↑(wLo n ↑k) ≤ e✝ k + 128 ∧ e✝ k ≤ ↑(wE n ↑k)
    --> a✝ : ∀ (k : Fin 4), 0 ≤ e✝ k - co k x;  a : e✝ k - co k x = 0;  T : ℕ;  e : 0 ≤ t 0 ∧ t 0 ≤ ↑T / 4096
    --> m : T < pfT (scP (wS n) (mPos (↑k) (co (k + 1) x + 128).toNat)) 0
    refine ((wv_gh m).mono e.1 e.2).imp fun _ => .imp_right <| .imp_right (le_trans · (wv_mono fun _ => ?_))
    --> x✝² : ℝ × ℝ
    --> x✝¹ : (lam • wv n fun x_1 => wSol n (six x) x_1 * 268435456) + x✝² ≤ wv n (wGh n (six x) (pfT (scP (wS n) (mPos (↑k) (co (k + 1) x + 128).toNat)) 0))
    --> ⊢ wGh n (six x) (pfT (scP (wS n) (mPos (↑k) (co (k + 1) x + 128).toNat)) 0) x✝ ≤ wFlat n (six x) (↑k) x✝
    simp only [wFlat.eq, wT.eq, fin_add, ix]; rw [if_pos (by have := he k; omega)]; /-> ⊢ … ≤ max (wNb n (six x) (↑k) x✝) (wGh n (six x) (pfT (scP (wS n) (mPos (↑k) (co (k + 1) x + 128).toNat)) 0) x✝) -/ simp
  --> k : Fin 4;  c : Shape;  t : Fin 4 → ℝ;  a : e k - co k x = -1;  b : 0 ≤ e (k + 1) - co (k + 1) x
  --> d : 0 ≤ e (k + 3) - co (k + 3) x;  m : scene (wS n) k (co (k + 1) x) c t;  bu : c.bump = true
  --> hc : x✝ < 2
  --> ⊢ wLo n ↑k < (co k x + 128).toNat ∧ (co (k + 1) x + 128).toNat ≤ 128 + wE n ↑(k + 1) ∧ (co (k + 3) x + 128).toNat ≤ 128 + wE n ↑(k + 3)
  · only a b d he; simp only [rot4 k] at he; /-> he : (↑(wLo n ↑k) ≤ e k + 128 ∧ e k ≤ ↑(wE n ↑k)) ∧ (↑(wLo n ↑(k + 1)) ≤ e (k + 1) + 128 ∧ e (k + 1) ≤ ↑(wE n ↑(k + 1))) ∧ (↑(wLo n ↑(k + 2)) ≤ e (k + 2) + 128 ∧ e (k + 2) ≤ ↑(wE n ↑(k + 2))) ∧ ↑(wLo n ↑(k + 3)) ≤ e (k + 3) + 128 ∧ e (k + 3) ≤ ↑(wE n ↑(k + 3)) -/ omega
  --> k : Fin 4;  c : Shape;  t : Fin 4 → ℝ;  a : e k - co k x = -1;  b : 0 ≤ e (k + 1) - co (k + 1) x
  --> d : 0 ≤ e (k + 3) - co (k + 3) x;  m : scene (wS n) k (co (k + 1) x) c t;  bu : c.bump = true
  --> hc : x✝ < 2  ⊢ 0 < wT n (↑k) (six x) (4 * c.cls)
  · simp only [wT.eq, fin_add, ix]; /-> ⊢ 0 < pfT (scP (wS n) (mPos (↑k) (co (k + 1) x + 128).toNat)) (4 * c.cls) -/ exact (m 0 rfl).choose_spec.1.pos
  --> k : Fin 4;  c : Shape;  t : Fin 4 → ℝ;  a : e k - co k x = -1;  b : 0 ≤ e (k + 1) - co (k + 1) x
  --> d✝ : 0 ≤ e (k + 3) - co (k + 3) x;  m : scene (wS n) k (co (k + 1) x) c t;  bu : c.bump = true
  --> d : Fin 4
  --> ⊢ if c.has d = true then Gh (t d) (wv n fun x_1 => wSol n (six x) x_1 * 268435456) (wv n fun x_1 => wBump n (six x) (↑k) c.cls (↑d) x_1) else (fun x_1 => hop x (k + x_1) • wu n (x + dir (k + x_1))) d ≤ wv n fun x_1 => wBump n (six x) (↑k) c.cls (↑d) x_1
  by_cases e : c.has d <;> simp only [e, wBump.eq, c.cls_eq, wT.eq, fin_add, ix]; swap; exact nb _
  --> he : ∀ (k : Fin 4), ↑(wLo n ↑k) ≤ e✝ k + 128 ∧ e✝ k ≤ ↑(wE n ↑k);  a : e✝ k - co k x = -1
  --> b : 0 ≤ e✝ (k + 1) - co (k + 1) x;  d✝ : 0 ≤ e✝ (k + 3) - co (k + 3) x;  e : c.has d = true
  --> ⊢ if True then Gh (t d) … (wv n fun x_1 => if True then wGh n (six x) (pfT (scP (wS n) (mPos (↑k) (co (k + 1) x + 128).toNat)) (4 * c.cls + ↑d)) x_1 else wNb n (six x) (↑(k + d)) x_1) else hop x (k + d) • wu n (x + dir (k + d)) ≤ wv n fun x_1 => if True then wGh n (six x) (pfT (scP (wS n) (mPos (↑k) (co (k + 1) x + 128).toNat)) (4 * c.cls + ↑d)) x_1 else wNb n (six x) (↑(k + d)) x_1
  obtain ⟨T, m, e⟩ := m d e; /-> he : ∀ (k : Fin 4), ↑(wLo n ↑k) ≤ e✝¹ k + 128 ∧ e✝¹ k ≤ ↑(wE n ↑k);  a : e✝¹ k - co k x = -1;  b : 0 ≤ e✝¹ (k + 1) - co (k + 1) x;  d✝ : 0 ≤ e✝¹ (k + 3) - co (k + 3) x;  T : ℕ;  m : T < pfT (scP (wS n) (mPos (↑k) (co (k + 1) x + 128).toNat)) (4 * c.cls + ↑d);  e : 0 ≤ t d ∧ t d ≤ ↑T / 4096 -/ exact (wv_gh m).mono e.1 e.2

theorem win_ok (l : n < nWin) (a : InR (wR n) e) : Sol (cutAt (digs n 2)) e (scene (wS n)) (wσ n) (wu n <| wfold n e ·) ∧
    ∀ x, wfold n e x = (↑(scOut (wS n)), 0) ↔ x = (↑(scOut (wS n)), 0) := by
  obtain ⟨-, sm, -, va, eq⟩ := wOk.iff.1 (hW.wins n l)
  --> sm : ∀ (k : Fin 4), wE n ↑k < 127 ∧ scOut (wS n) < 3
  --> va : ∀ (k : Fin 4), wE n ↑k < rHi (wR n) ↑k → scOut (wS n) < wV n ↑k ∧ wV n ↑k ≤ wE n ↑k ∧ ∀ b < 14, kDig (wK n) b = 2 → cco (↑k) (bitPos b - 65664) < 127 + 2 * wV n ↑k
  --> eq : ∀ t < 17, scP (wS n) t = scP (wS n) (max (min t (8 + wV n 1)) (8 - wV n 3))
  have st (k) (l : 0 < (e - e ⊓ .ext n) k) := va k (by have := a k; have := sm k; simp [Box.ext] at l; /-> k : Fin 4;  this✝ : ↑(rLo (wR n) ↑k) ≤ e k ∧ min (e k) 999 ≤ ↑(rHi (wR n) ↑k);  this : wE n ↑k < 127 ∧ scOut (wS n) < 3;  l : ↑(wE n ↑k) < e k  ⊢ wE n ↑k < rHi (wR n) ↑k -/ omega)
  --> st : ∀ (k : Fin 4), 0 < (e - e ⊓ Box.ext n) k → scOut (wS n) < wV n ↑k ∧ wV n ↑k ≤ wE n ↑k ∧ ∀ b < 14, kDig (wK n) b = 2 → cco (↑k) (bitPos b - 65664) < 127 + 2 * wV n ↑k
  have nn (k) : 0 ≤ (e - e ⊓ .ext n) k := by simp
  have fo (k v) : let f := fold (wV n ·) (e - e ⊓ .ext n) k v; f = v ∨ scOut (wS n) < f ∧ wV n k ≤ f ∧ f ≤ v ∨ f < 0 ∧ wV n (k + 2).1 ≤ -f ∧ v ≤ f := by
    have a := (st k · |>.1); have b := (st (k + 2) · |>.1); have c := nn k; have d := nn (k + 2); only a b c d; dsimp only [fold]; /-> a : 0 < (e - e ⊓ Box.ext n) k → scOut (wS n) < wV n ↑k;  b : 0 < (e - e ⊓ Box.ext n) (k + 2) → scOut (wS n) < wV n ↑(k + 2);  c : 0 ≤ (e - e ⊓ Box.ext n) k;  d : 0 ≤ (e - e ⊓ Box.ext n) (k + 2)  ⊢ (long) -/ omega
  have fx (x) : wfold n e x = (↑(scOut (wS n)), 0) ↔ x = (↑(scOut (wS n)), 0) := by
    have a := fo 0 x.1; have b := fo 1 x.2; only a b; simp only [wfold, fold₂, Prod.ext_iff] at *; /-> ⊢ fold (fun x => ↑(wV n ↑x)) (e - e ⊓ Box.ext n) 0 x.1 = ↑(scOut (wS n)) ∧ fold (fun x => ↑(wV n ↑x)) (e - e ⊓ Box.ext n) 1 x.2 = 0 ↔ x.1 = ↑(scOut (wS n)) ∧ x.2 = 0 -/ omega
  refine ⟨?_, fx⟩; rw (occs := [1]) [← add_sub_cancel (e ⊓ .ext n) e]
  --> ⊢ Sol (cutAt (digs n 2)) (e ⊓ Box.ext n + (e - e ⊓ Box.ext n)) (scene (wS n)) (wσ n) fun x => wu n (wfold n e x)
  refine (win_sol (hW.wins n l) fun k => ?_).stretch _ _ (fun k => ⟨nn k, pos, ?_⟩) (fun k l => ⟨fun x e => ?_, fun b h => ?_⟩)
    (fun k v => le_of_eq ?_) fun x => by simp only [wσ, ← fx x]; /-> x : Site  ⊢ (if scOut (wS n) = 2 ∨ wfold n e x = (↑(scOut (wS n)), 0) then 1 else 0) = if scOut (wS n) = 2 ∨ fold₂ (fun x => ↑(wV n ↑x)) (e - e ⊓ Box.ext n) x = (↑(scOut (wS n)), 0) then 1 else 0 -/ rfl
  --> k : Fin 4  ⊢ ↑(wLo n ↑k) ≤ (e ⊓ Box.ext n) k + 128 ∧ (e ⊓ Box.ext n) k ≤ ↑(wE n ↑k)
  · have := a k; simp [wLo.eq, Box.ext]; /-> this : ↑(rLo (wR n) ↑k) ≤ e k ∧ min (e k) 999 ≤ ↑(rHi (wR n) ↑k)  ⊢ 128 + min ↑(rLo (wR n) ↑k) ↑(wE n ↑k) ≤ min (e k) ↑(wE n ↑k) + 128 -/ omega
  --> k : Fin 4  ⊢ 0 ≤ (e ⊓ Box.ext n) k ∧ (0 < (e - e ⊓ Box.ext n) k → ↑(wV n ↑k) ≤ (e ⊓ Box.ext n) k)
  · have := a k; have := (st k · |>.2.1); simp [Box.ext] at this ⊢; /-> this✝ : ↑(rLo (wR n) ↑k) ≤ e k ∧ min (e k) 999 ≤ ↑(rHi (wR n) ↑k);  this : ↑(wE n ↑k) < e k → wV n ↑k ≤ wE n ↑k  ⊢ 0 ≤ e k ∧ (↑(wE n ↑k) < e k → ↑(wV n ↑k) ≤ e k ∧ wV n ↑k ≤ wE n ↑k) -/ omega
  --> a : InR (wR n) e✝;  st : ∀ (k : Fin 4), 0 < (e✝ - e✝ ⊓ Box.ext n) k → …
  --> nn : ∀ (k : Fin 4), 0 ≤ (e✝ - e✝ ⊓ Box.ext n) k
  --> fo : ∀ (k : Fin 4) (v : ℤ), let f := fold (fun x => ↑(wV n ↑x)) (e✝ - e✝ ⊓ Box.ext n) k v; …
  --> fx : ∀ (x : Site), wfold n e✝ x = (↑(scOut (wS n)), 0) ↔ x = (↑(scOut (wS n)), 0);  k : Fin 4
  --> l : 0 < (e✝ - e✝ ⊓ Box.ext n) k;  x : Site;  e : co k x = ↑(wV n ↑k)
  --> ⊢ wu n x ≤ wu n (x + dir k) ∧ wu n x ≤ wu n (x + dir (k + 2))
  · by_cases i : ∀ k, co k x ≤ wE n k + 1; swap; rw [wu, if_neg i]; /-> i : ¬∀ (k : Fin 4), co k x ≤ ↑(wE n ↑k) + 1  ⊢ 0 ≤ wu n (x + dir k) ∧ 0 ≤ wu n (x + dir (k + 2)) -/ exact ⟨wu_le.1, wu_le.1⟩
    --> i : ∀ (k : Fin 4), co k x ≤ ↑(wE n ↑k) + 1
    have := (st k l).2.1; have h (c hc) := (win_site (hW.wins n ‹_›) i c hc).2.2 k (by omega)
    --> this : wV n ↑k ≤ wE n ↑k
    --> h : ∀ c < 2, wSol n (six x) c ≤ wSol n (six (x + dir k)) c ∧ wSol n (six x) c ≤ wSol n (six (x + dir (k + 2))) c
    obtain ⟨x, y, rfl⟩ := exists_pt k x; rw [wu, if_pos i]; simp [rot4 k] at i e
    --> x y : ℤ
    --> h : ∀ c < 2, wSol n (six (pt k x y)) c ≤ wSol n (six (pt k x y + dir k)) c ∧ wSol n (six (pt k x y)) c ≤ wSol n (six (pt k x y + dir (k + 2))) c
    --> i : x ≤ ↑(wE n ↑k) + 1 ∧ y ≤ ↑(wE n ↑(k + 1)) + 1 ∧ -x ≤ ↑(wE n ↑(k + 2)) + 1 ∧ -y ≤ ↑(wE n ↑(k + 3)) + 1
    --> e : x = ↑(wV n ↑k)
    --> ⊢ (wv n fun x_1 => wSol n (six (pt k x y)) x_1 * 268435456) ≤ wu n (pt k x y + dir k) ∧ (wv n fun x_1 => wSol n (six (pt k x y)) x_1 * 268435456) ≤ wu n (pt k x y + dir (k + 2))
    constructor <;> rw [wu, if_pos (by simp [rot4 k]; omega)] <;> exact smul_le_smul_of_nonneg_left (by simp at h; simp [h]) pos
  --> k : Fin 4;  l : 0 < (e - e ⊓ Box.ext n) k;  b : Site;  h : Hop.κ b = true
  --> ⊢ co k b + 1 < 2 * ↑(wV n ↑k)
  · obtain ⟨b, m, rfl⟩ := mem_image.1 (of_decide_eq_true h); replace h := mem_filter.1 m; rw [mem_range] at h; have := (st k l).2.2 b h.1 h.2
    --> b : ℕ;  m : b ∈ {b ∈ range 14 | kDig (wK n) b = 2};  h : b < 14 ∧ kDig (wK n) b = 2
    --> this : cco (↑k) (bitPos b - 65664) < 127 + 2 * wV n ↑k  ⊢ co k (bsite b) + 1 < 2 * ↑(wV n ↑k)
    only h this; cases k using four <;> simp [cco.eq, bitPos.eq, bsite, co] at * <;> omega
  --> k : Fin 4;  v : ℤ
  --> ⊢ scene (wS n) k v = scene (wS n) k (fold (fun x => ↑(wV n ↑x)) (e - e ⊓ Box.ext n) (k + 1) v)
  ext c t; simp only [scene]; by_cases z : k = 0 <;> simp only [mPos.eq, Fin.val_eq_zero_iff, z, if_true, if_false]
  --> c : Shape;  t : Fin 4 → ℝ;  z : k = 0
  --> ⊢ profile (scP (wS n) (min ((v + 128).toNat - 120) 16)) c t ↔ profile (scP (wS n) (min ((fold (fun x => ↑(wV n ↑x)) (e - e ⊓ Box.ext n) (0 + 1) v + 128).toNat - 120) 16)) c t
  have key (a b) (e : max (min (min a 16) (8 + wV n 1)) (8 - wV n 3) = max (min (min b 16) (8 + wV n 1)) (8 - wV n 3)) :
      scP (wS n) (min a 16) = scP (wS n) (min b 16) := by only e eq; rw [eq, e, ← eq] <;> omega
  rw [key]; have := fo 1 v; only this; dsimp at *; /-> ⊢ max (min (min ((v + 128).toNat - 120) 16) (8 + wV n 1)) (8 - wV n 3) = max (min (min ((fold (fun x => ↑(wV n ↑x)) (e - e ⊓ Box.ext n) 1 v + 128).toNat - 120) 16) (8 + wV n 1)) (8 - wV n 3) -/ omega

theorem tree_ok {m B o} {q : ℝ} {p : LP} (l : n < nTree) (a : InR (wR n) e) (hm : m ≤ scene (wS n)) (ho : scOut (wS n) = o) (o2 : o < 2)
    (ht : p.t = scT (wS n) / 4096) (hq : n < nWin ∨ q = 84 / wNu n) (hB : digs n 1 ⊆ B) :
    Avg B q (wF n) fun κ' φ => ∀ κ ⊇ κ', digs n 2 ⊆ κ → Fit e m o p κ φ := by
  induction n using Nat.strong_induction_on generalizing B with | _ n ih
  --> ih : ∀ m_1 < n, ∀ {B : Finset Site}, m_1 < nTree → InR (wR m_1) e → m ≤ scene (wS m_1) → scOut (wS m_1) = o → p.t = ↑(scT (wS m_1)) / 4096 → m_1 < nWin ∨ q = 84 / ↑(wNu m_1) → digs m_1 1 ⊆ B → Avg B q (wF m_1) fun κ' φ => ∀ κ ⊇ κ', digs m_1 2 ⊆ κ → Fit e m (↑o) p κ φ
  obtain ⟨f1, h⟩ := wTree.iff.1 (hW.trees n l) (ho ▸ o2)
  --> f1 : 1 ≤ wF n
  --> h : if n < nWin then ↑(scT (wS n)) / 4096 * (wA n + wB n) < 1 ∧ wFF n ≤ wF n else wBit n < 14 ∧ kDig (wK n) (wBit n) = 1 ∧ (∀ c < 2, wKidOk n c = 0) ∧ 3 / 4 * wPow n (wF (wKid n 0)) + 1 / 4 * wPow n (wF (wKid n 1)) ≤ wPow n (wF n)
  split_ifs at h with w
  --> w : n < nWin;  h : ↑(scT (wS n)) / 4096 * (wA n + wB n) < 1 ∧ wFF n ≤ wF n
  · obtain ⟨a, b⟩ := win_ok w a; unfold wσ at a; simp only [ho, o2.ne, false_or] at a b
    --> a : Sol (cutAt (digs n 2)) e (scene (wS n)) (fun x => if x = (↑o, 0) then 1 else 0) fun x => wu n (wfold n e x)
    --> b : ∀ (x : Site), wfold n e x = (↑o, 0) ↔ x = (↑o, 0)
    refine .const f1 fun _ κ _ s => ⟨_, a.mono (by simpa [Hop.κ, -Prod.forall]) hm, ?_⟩
    --> κ : Finset Site;  x✝ : κ ⊇ x✝¹;  s : digs n 2 ⊆ κ  ⊢ p.Fits (wF n) (wu n (wfold n e (↑o, 0)))
    rw [(b _).2 rfl, wu, if_pos (by simp [all4, co]; omega), show six (o, 0) = 65664 + o by rw [six]; /-> ⊢ ((↑o, 0).1 + 512 * (↑o, 0).2 + 65664).toNat = 65664 + o -/ omega]
    --> ⊢ p.Fits (wF n) (wv n fun x => wSol n (65664 + o) x * 268435456)
    simpa [LP.Fits, wFF.eq, wA.eq, wB.eq, ht, ho, wv, inv_mul_eq_div, mul_div_mul_right, -mul_inv_rev, ff, den] using h
  --> w : ¬n < nWin
  --> h : wBit n < 14 ∧ kDig (wK n) (wBit n) = 1 ∧ (∀ c < 2, wKidOk n c = 0) ∧ 3 / 4 * wPow n (wF (wKid n 0)) + 1 / 4 * wPow n (wF (wKid n 1)) ≤ wPow n (wF n)
  obtain ⟨b, d, kid, le⟩ := h; replace hq := hq.resolve_left w; simp only [wKidOk.iff] at kid
  --> b : wBit n < 14;  d : kDig (wK n) (wBit n) = 1
  --> le : 3 / 4 * wPow n (wF (wKid n 0)) + 1 / 4 * wPow n (wF (wKid n 1)) ≤ wPow n (wF n)
  --> hq : q = 84 / ↑(wNu n)
  --> kid : ∀ c < 2, wKid n c < n ∧ (wKid n c < nWin ∨ wNu (wKid n c) = wNu n) ∧ rSub (wR n) (wR (wKid n c)) = 0 ∧ scSub (wS n) (wS (wKid n c)) = 0 ∧ ∀ b < 14, kDig (wK (wKid n c)) b = 0 ∨ kDig (wK (wKid n c)) b = if b = wBit n then 2 * c else kDig (wK n) b
  have this (c hc) := have ⟨lt, ν, r, s, k⟩ := kid c hc; have e := scSub.iff.1 s
    @ih _ lt (B.erase (bsite (wBit n))) (lt.trans l) (a.mono r) (hm.trans (scene_mono s)) (e.1.trans ho) (e.2.1 ▸ ht) (ν.imp_right (by simp +contextual [hq])) <|
      digs_sub.2 fun b l e => by have a := digs_sub.1 hB b l; have k := k b l; only a k e; simp; /-> c b : ℕ;  e : kDig (wK (wKid n c)) b = 1;  a : kDig (wK n) b = 1 → bsite b ∈ B;  k : kDig (wK (wKid n c)) b = 0 ∨ kDig (wK (wKid n c)) b = if b = wBit n then 2 * c else kDig (wK n) b  ⊢ ¬b = wBit n ∧ bsite b ∈ B -/ grind only
  --> this : ∀ c < 2, Avg (B.erase (bsite (wBit n))) q (wF (wKid n c)) fun κ' φ => ∀ κ ⊇ κ', digs (wKid n c) 2 ⊆ κ → Fit e m (↑o) p κ φ
  have x := this 0 pos; have y := this 1 one_lt_two
  --> x : Avg (B.erase (bsite (wBit n))) q (wF (wKid n 0)) fun κ' φ => ∀ κ ⊇ κ', digs (wKid n 0) 2 ⊆ κ → Fit e m (↑o) p κ φ
  --> y : Avg (B.erase (bsite (wBit n))) q (wF (wKid n 1)) fun κ' φ => ∀ κ ⊇ κ', digs (wKid n 1) 2 ⊆ κ → Fit e m (↑o) p κ φ
  simp only [wPow.eq, ← hq, ← Real.rpow_def_of_pos (one_pos.trans_le _), x.1, y.1, f1] at le
  --> le : 3 / 4 * wF (wKid n 0) ^ q + 1 / 4 * wF (wKid n 1) ^ q ≤ wF n ^ q
  refine .node (digs_sub.1 hB _ b d) ?_ ?_ f1 le
  --> ⊢ Avg (B.erase (bsite (wBit n))) q (wF (wKid n 0)) fun κ' φ => ∀ κ ⊇ κ', digs n 2 ⊆ κ → Fit e m (↑o) p κ φ
  · refine x.mono fun _ _ h κ l s => h κ l ?_; have := (kid 0 pos).2.2.2.2; only this s; simp [digs_sub] at *; /-> κ : Finset Site;  s : ∀ b < 14, kDig (wK n) b = 2 → bsite b ∈ κ;  this : ∀ b < 14, kDig (wK (wKid n 0)) b = 0 ∨ kDig (wK (wKid n 0)) b = if b = wBit n then 0 else kDig (wK n) b  ⊢ ∀ b < 14, kDig (wK (wKid n 0)) b = 2 → bsite b ∈ κ -/ grind only
  --> ⊢ Avg (B.erase (bsite (wBit n))) q (wF (wKid n 1)) fun κ φ => ∀ κ_1 ⊇ insert (bsite (wBit n)) κ, digs n 2 ⊆ κ_1 → Fit e m (↑o) p κ_1 φ
  · refine y.mono fun _ _ h κ l s => h κ ((subset_insert ..).trans l) ?_
    --> h : ∀ κ ⊇ x✝¹, digs (wKid n 1) 2 ⊆ κ → Fit e m (↑o) p κ x✝;  κ : Finset Site
    --> l : κ ⊇ insert (bsite (wBit n)) x✝¹;  s : digs n 2 ⊆ κ  ⊢ digs (wKid n 1) 2 ⊆ κ
    have := (kid 1 one_lt_two).2.2.2.2; replace l := l (mem_insert_self ..); only this s l; simp [digs_sub] at *; /-> l : bsite (wBit n) ∈ κ;  s : ∀ b < 14, kDig (wK n) b = 2 → bsite b ∈ κ;  this : ∀ b < 14, kDig (wK (wKid n 1)) b = 0 ∨ kDig (wK (wKid n 1)) b = if b = wBit n then 2 else kDig (wK n) b  ⊢ ∀ b < 14, kDig (wK (wKid n 1)) b = 2 → bsite b ∈ κ -/ grind only

end
end RW
end
section -- T.Soft
skip_all "Bool.and_eq_left_iff_imp Bool.and_eq_right_iff_imp Bool.and_self BooleanRing.mul_add_mul CanonicallyOrderedAdd.mul_pos CharP.cast_eq_zero Complex.norm_ofNat EuclideanDomain.div_self Fin.lt_irrefl Finset.Ico_eq_empty_of_le Finset.Ioc_eq_empty_of_le Finset.biUnion_op_smul_finset Finset.biUnion_op_vadd_finset Finset.biUnion_smul_finset Finset.biUnion_vadd_finset Finset.diag_mem_sym2_mem_iff Finset.filter_const Finset.filter_true Finset.forall_mem_const Finset.forall_mem_not_eq Finset.forall_mem_not_eq' Finset.prod_const_one Finset.prod_dite_eq Finset.prod_dite_eq' Finset.prod_dite_irrel … (17209 more characters)

/-! A boundary of which only the cells `A` are not the vacuum. -/
namespace RW
noncomputable section
setup
open Filter (atTop eventually_ge_atTop)
variable {W : Sp} {g w : Leg → ℕ → ℝ} {S S' : Set Leg} {s t : St W} {i : Leg} {c d ε : ℝ}

section
variable {X Y : Mat W}
lemma Bd.ren (a : Bd w S s t X c) (i) (l : S.Subsingleton) (h : ∀ j ∈ S, i ∈ S' ∧ g i = w j) : Bd g S' s t (put i X) c := by
  rw [put_def]; refine ⟨a.nn, ap_mem a.mem fun _ e => Sup.ren e (h · · |>.1), fun e => ?_⟩
  --> H✝ : NM W;  e : t.Has H✝ r✝
  --> ⊢ s.Has (gram ((ap (dg (wt g))) ((ap (RW.ren fun x => i).toLinearMap) X)) H✝) (c ^ 2 * r✝)
  have m := sp_mat.1 a.mem
  --> m : ∀ (i j : W.V), X i j ∈ sp S
  have this (x y) := dg_congr (m x y) (w := fun l => wt g (l.map fun _ => i)) (w' := wt w) fun m k => by
    --> x y : W.V;  m : Multiset Leg;  k : ∀ i ∈ m, i ∈ S  ⊢ wt g (Multiset.map (fun x => i) m) = wt w m
    obtain rfl | ⟨j, e⟩ := m.empty_or_exists_mem; /-> m : ∀ (i j : W.V), X i j ∈ sp S;  k : ∀ i ∈ 0, i ∈ S  ⊢ wt g (Multiset.map (fun x => i) 0) = wt w 0 -/ simp
    --> j : Leg;  e : j ∈ m
    rw [Multiset.eq_replicate_card.2 fun b a => l (k b a) (k j e)]; simp [wt]; /-> ⊢ ∏ x ∈ if m = 0 then ∅ else {i}, g x (Multiset.count x (Multiset.replicate m.card i)) = ∏ x ∈ if m = 0 then ∅ else {j}, w x (Multiset.count x (Multiset.replicate m.card j)) -/ split <;> simp [h j (k j e)]
  --> this : ∀ (x y : W.V), (dg fun l => wt g (Multiset.map (fun x => i) l)) (X x y) = (dg (wt w)) (X x y)
  convert a.le e using 1; ext
  --> i✝ j✝ : W.V
  --> ⊢ gram ((ap (dg (wt g))) ((ap (RW.ren fun x => i).toLinearMap) X)) H✝ i✝ j✝ = gram ((ap (dg (wt w))) X) H✝ i✝ j✝
  simp only [gram, ap_entry, ap_self, AlgHom.toLinearMap_apply, dg_ren, this, inner_ren (l.injOn _) (Sup.dg (m ..)) (Sup.dg (m ..))]
lemma Bd.put {w} (a : Bd (fun _ => w) {ℓ} s t X c) (h : g i = w) : Bd g {i} s t (put i X) c := a.ren i (by simp) (by simpa)
lemma Bd.num (a : Bd w ∅ s t X c) : Bd g S s t X c := by have : Num X := ⟨a.mem⟩; simpa using a.ren (g := g) (S' := S) ℓ

variable (hs : s.Rt) (ht : t.left) (k : Sink s t 1 d)
include hs ht
lemma Bd.soft' (h : X ∈ sp S) (w) : ∃ c, Bd w S t s X c := ⟨_, .LR ht hs (Real.sqrt_nonneg _) h (Real.sqrt_le_iff.1 le_rfl).2⟩
include k
lemma Bd.soft (h : X ∈ sp S) (w) : ∀ᶠ c in atTop, Bd w S s s X c := let ⟨_, a⟩ := soft' hs ht h w
  (eventually_ge_atTop _).mono fun _ => one_mul X ▸ ((RL hs ht k).mul0 a).mono le_rfl
lemma Bd.str : ∃ K, ∀ {g S X c}, Bd g S s s X c → ‖dg (wt g) (str X)‖ ≤ K * c := by
  obtain ⟨a, p⟩ := soft' hs ht (Num.out (X := W.σ)) 0; obtain ⟨b, q⟩ := soft' hs ht (one_mem (sp ∅)) 0
  --> a : ℝ;  p : Bd 0 ∅ t s W.σ a;  b : ℝ;  q : Bd 0 ∅ t s 1 b
  refine ⟨a * d * b * d, fun h => le_trans ?_ (((p.num.mul0 h).close ht hs ht hs (T := ∅) (by simp) k q.num k).trans_eq (by ring))⟩
  --> g✝ : Leg → ℕ → ℝ;  S✝ : Set Leg;  X✝ : Mat W;  h : Bd g✝ S✝ s s X✝ c✝
  --> ⊢ ‖(dg (wt g✝)) (RW.str X✝)‖ ≤ ‖(dg (wt g✝)) (W.σ * X✝ * 1 * 1 * 1).trace‖
  simp [str_def]
end

variable {X Y C T : JM W}
def JK (g S s) (ε : ℝ) (X : JM W) (c) := ∃ o a l, Bd g S s s X.o o ∧ (Bd g S s s X.a a ∧ Bd g S s s X.b a ∧ Bd g S s s X.c l) ∧
  o + 2 * ε * a + ε ^ 2 * l ≤ c
lemma Bd.jk {X} (a : Bd g S s s X c) : JK g S s ε (jc X) c := ⟨c, 0, 0, by simpa⟩
lemma JK.mul (e : 0 ≤ ε) {V} (a : JK g S s ε X c) (b : JK g S' s ε Y d) (h : Disjoint S S') (l : S ∪ S' ⊆ V) : JK g V s ε (X * Y) (c * d) := by
  obtain ⟨_, x, y, o, ⟨a, b', c⟩, p⟩ := a; obtain ⟨_, u, v, o', ⟨a', b, c'⟩, q⟩ := b
  --> x y : ℝ;  o : Bd g S s s X.o w✝¹;  p : w✝¹ + 2 * ε * x + ε ^ 2 * y ≤ c✝;  a : Bd g S s s X.a x
  --> b' : Bd g S s s X.b x;  c : Bd g S s s X.c y;  u v : ℝ;  o' : Bd g S' s s Y.o w✝
  --> q : w✝ + 2 * ε * u + ε ^ 2 * v ≤ d;  a' : Bd g S' s s Y.a u;  b : Bd g S' s s Y.b u
  --> c' : Bd g S' s s Y.c v  ⊢ JK g V s ε (X * Y) (c✝ * d)
  have m {X Y c d} (a : Bd g S s s X c) (b : Bd g S' s s Y d) := (a.mul b h).mono l le_rfl
  --> m : ∀ {X Y : Mat W} {c d : ℝ}, Bd g S s s X c → Bd g S' s s Y d → Bd g V s s (X * Y) (c * d)
  refine ⟨_, _, _, by simpa using m o o', by
    --> ⊢ Bd g V s s (X * Y).a ?m.162 ∧ Bd g V s s (X * Y).b ?m.162 ∧ Bd g V s s (X * Y).c ?m.165
    simpa using And.intro ((m o a').add (m a o')) <| And.intro ((m o b).add (m b' o')) ((((m o c').add (m c o')).add (m a b)).add (m b' a')), ?_⟩
  --> ⊢ w✝¹ * w✝ + 2 * ε * (w✝¹ * u + x * w✝) + ε ^ 2 * (w✝¹ * v + y * w✝ + x * u + x * u) ≤ c✝ * d
  grw [← mul_le_mul p q pos (le_trans pos p)]
  --> ⊢ … ≤ (w✝¹ + 2 * ε * x + ε ^ 2 * y) * (w✝ + 2 * ε * u + ε ^ 2 * v)
  linarith only [(pos : 0 ≤ ε ^ 2 * (2 * x * u + 2 * ε * (x * v + y * u) + ε ^ 2 * y * v))]

lemma JK.gam {J : Finset Leg} {K Λ Z} (a : JK g J s ε X c) (e : 0 < ε ∧ ε ≤ 1)
    (k : ∀ {X c}, Bd g J s s X c → ‖dg (wt g) (str X)‖ ≤ K * c) (du : ∀ o, o.length ≤ 2 → Du J (wt g) (Λ ∘ₗ .mulLeft ℂ (sy o)) Z) :
    ‖gam Λ X‖ ≤ Z * (K * (c / ε ^ 2)) := by
  obtain ⟨x, u, v, o, ⟨a, b, l⟩, p⟩ := a
  --> x u v : ℝ;  o : Bd g (↑J) s s X.o x;  p : x + 2 * ε * u + ε ^ 2 * v ≤ c;  a : Bd g (↑J) s s X.a u
  --> b : Bd g (↑J) s s X.b u;  l : Bd g (↑J) s s X.c v
  have := (du [] pos).1; have : 0 ≤ K := by simpa using (norm_nonneg _).trans (k .one)
  have {X c} (a : Bd g J s s X c) (o) (ho : o.length ≤ 2) : ‖Λ (sy o * str X)‖ ≤ Z * (K * c) := by
    grw [← k a]; /-> ⊢ ‖Λ (sy o * str X)‖ ≤ Z * ‖(dg (wt g)) (str X)‖ -/ exact (du o ho).2 _ (str_mem a.mem)
  refine le_trans (by simp [RW.gam, src, sy]) <| (norm_add_le_of_le (norm_add_le_of_le (norm_add_le_of_le (this l [] (by simp))
    (this o [.a, .b] le_rfl)) (this b [.a] (by simp))) (this a [.b] (by simp))).trans ?_
  --> ⊢ Z * (K * v) + Z * (K * x) + Z * (K * u) + Z * (K * u) ≤ Z * (K * (c / ε ^ 2))
  grw [← p]; simp only [← mul_add]; gcongr; rw [le_div_iff₀ pos]
  --> ⊢ (v + x + u + u) * ε ^ 2 ≤ x + 2 * ε * u + ε ^ 2 * v
  have := sub_nonneg.2 e.2; /-> this : 0 ≤ 1 - ε -/ linarith only [(pos : 0 ≤ (1 - ε) * ((1 + ε) * x + 2 * ε * u))]

def flat (p : LP) : Shape := ⟨false, false, false, fun _ => p⟩
def cold (p : LP) : LP := ⟨min p.t 1e-31, 1, 1, 1, 0, 0, p.rk⟩

lemma flat_has (p) : ∀ d, (flat p).has d ↔ d = 0 := by simp [all4, flat]
lemma cold_good {p : LP} (o : p.OK) (l : p.t ≤ 1) (e) : (flat (cold p)).Good e (fun _ _ => {flat p, flat (cold p)}) ∅ 2 := by
  have : (cold p).OK := by constructor <;> norm_num [cold, lam, o.t]
  have a := this.t; have b : (cold p).t ≤ 1e-31 := min_le_right ..
  --> a : 0 < (cold p).t
  have n : (0 : ℝ × ℝ) ≤ 10 ^ 30 := by norm_num [Prod.le_def]
  refine ⟨by simpa [Shape.OK, flat_has], by simp [flat, cold], fun _ _ => ⟨∅, 1, .const (by simp) fun κ => ⟨fun _ => 10 ^ 30,
    fun _ => ⟨n, fun _ => ⟨fun _ => 10 ^ 30, ?_, fun _ => ⟨hop_smul (χ := cutAt κ) n, ?_⟩⟩, by rintro _ _ _ - - - ⟨rfl | rfl, -⟩ ⟨⟩⟩, ?_⟩, by simp⟩⟩
  --> x✝³ : Fin 4;  x✝² : (flat (cold p)).has x✝³ = true;  κ : Finset Site;  x✝¹ : Site
  --> x✝ : ∀ (k : Fin 4), 0 ≤ (fun k => e k - co k x✝¹) k
  --> ⊢ lam • (((fun x => if x = ((flat (cold p)).out, 0) then 1 else 0) x✝¹, 0) + ∑ d, (fun x => 10 ^ 30) d) ≤ (fun x => 10 ^ 30) x✝¹
  · dsimp only; /-> ⊢ lam • ((if x✝¹ = ((flat (cold p)).out, 0) then 1 else 0, 0) + ∑ d, 10 ^ 30) ≤ 10 ^ 30 -/ split <;> norm_num [Prod.le_def, lam]
  --> x✝⁴ : Fin 4;  x✝³ : (flat (cold p)).has x✝⁴ = true;  κ : Finset Site;  x✝² : Site
  --> x✝¹ : ∀ (k : Fin 4), 0 ≤ (fun k => e k - co k x✝²) k;  x✝ : Fin 4
  --> ⊢ ∀ (c : Shape) (t : Fin 4 → ℝ), (fun k => e k - co k x✝²) x✝ = 0 → (fun k => (fun k v => see {flat p, flat (cold p)} (sees ((flat (cold p)).p x✝⁴).rk k v)) k (co (k + 1) x✝²)) x✝ c t → ¬c.bump = true → Gh (t 0) ((fun x => 10 ^ 30) x✝²) ((fun x => 10 ^ 30) x✝)
  · rintro _ _ - ⟨rfl | rfl, rfl⟩ - <;> exact Gh.mono (t := 1) ⟨(1 - lam) • 10 ^ 30, by norm_num [Prod.le_def, lam, al]⟩
      (by dsimp [LP.vis, flat]; positivity) (by dsimp [LP.vis, flat]; split <;> linarith)
  --> x✝¹ : Fin 4;  x✝ : (flat (cold p)).has x✝¹ = true;  κ : Finset Site
  --> ⊢ ((flat (cold p)).p x✝¹).Fits (2 x✝¹) ((fun x => 10 ^ 30) ((flat (cold p)).out, 0))
  · norm_num [LP.Fits, ff, flat, den, al, lam]; refine ⟨by linarith, (div_le_iff₀ ?_).2 ?_⟩ <;> nlinarith only [a, b]

/-- The edge tensor `T`, tilted along `Y`, grows by at most `1.111` per site next to a half plane. -/
structure Stable (T Y : JM W) (s t : St W) (p : LP) (r : ℕ) (ρ d : ℝ) (f : Fin 4 → ℝ) : Prop where
  [covT : Cov T] [covY : Cov Y] [numY : Num Y]
  vev : ∀ i, vev (put i T) = 1 ∧ vev Y = 0
  mem : T ∈ sp {ℓ}
  cut i : Cuts (put i T - Y)
  sink : s.Rt ∧ t.left ∧ Sink s t 1 d
  P : Bd 0 ∅ s s W.P 1
  bd (z : ℂ) : ‖z‖ ≤ 4 / 3 → Bd (fun _ => p.wt) {ℓ} s s (T + (z - 1) • Y).o ρ
  good (e : Box) : e 0 = 0 → (∀ k ≠ 0, r ≤ e k) → (flat p).Good e (fun _ _ => {flat p, flat (cold p)}) ∅ f
  le : p.t ≤ 1 ∧ p.n' = 0 ∧ (flat p).F f * ρ < 1.111

def edge (T Y : JM W) (h : Box) (A : Finset Line) (z : LZ) (s p) :=
  if ⟨s, p⟩ ∈ A then put (.site (h.at s p) s) T + (z (if s < 2 then ⟨s, p⟩ else ⟨s + 2, -p⟩) - 1) • Y else jc W.P

lemma Stable.bound {p r ρ f} (st : Stable T Y s t p r ρ d f) (C : JM W) [n : Num C] : ∃ K, ∀ (h : Box) Λ two z, ∀ A ⊆ h.cells,
    (∀ s, r ≤ h s + h (s + 2)) → (∀ l ∈ Λ, -h (l.1 + 3) < l.2 ∧ l.2 < h (l.1 + 1)) → Disc z →
    ‖gam (Reg.Φ ⟨box h, Λ, two⟩ z) (loop h (fun _ => C) (edge T Y h A z))‖ ≤ K * ((#A + 1) * 1.111 ^ #A) := by
  obtain ⟨hs, ht, k⟩ := st.sink; have := st.numY
  --> hs : s.Rt;  ht : t.left = true;  k : Sink s t 1 d;  this : Num Y
  have g1 := st.good ![0, r, r, r] rfl (by simp [all4]); have ok : p.OK := (g1.ok 0 rfl).1; have g2 := cold_good ok st.le.1
  --> g1 : (flat p).Good ![0, ↑r, ↑r, ↑r] (fun x x_1 => {flat p, flat (cold p)}) ∅ f
  --> g2 : ∀ (e : Box), (flat (cold p)).Good e (fun x x_1 => {flat p, flat (cold p)}) ∅ 2
  have s0 {X} (h : X ∈ sp ∅) := Bd.soft hs ht k h 0
  --> s0 : ∀ {X : Mat W}, X ∈ sp ∅ → ∀ᶠ (c : ℝ) in atTop, Bd 0 ∅ s s X c
  have s1 {X Y} (a : X ∈ sp {ℓ}) (b : Y ∈ sp ∅) : ∀ᶠ c in atTop, ∀ q ∈ ({p, cold p} : Set LP), ∀ g i, g i = q.wt → ∀ z : ℂ, ‖z‖ ≤ 4 / 3 →
      Bd g {i} s s (put i X + (z - 1) • Y) c := (Set.toFinite _).eventually_all.2 fun q _ => by
    --> st : Stable T Y✝ s t p r ρ d f;  this : Num Y✝;  X Y : Mat W;  a : X ∈ sp {ℓ};  b : Y ∈ sp ∅;  q : LP
    --> x✝ : q ∈ {p, cold p}
    --> ⊢ ∀ᶠ (x : ℝ) in atTop, ∀ (g : Leg → ℕ → ℝ) (i : Leg), g i = q.wt → ∀ (z : ℂ), ‖z‖ ≤ 4 / 3 → Bd g {i} s s ((put i) X + (z - 1) • Y) x
    obtain ⟨x, a⟩ := (Bd.soft hs ht k a fun _ => q.wt).exists; obtain ⟨y, b⟩ := (s0 b).exists
    --> x : ℝ;  a : Bd (fun x => q.wt) {ℓ} s s X x;  y : ℝ;  b : Bd 0 ∅ s s Y y
    filter_upwards [eventually_ge_atTop (x + (4 / 3 + 1) * y)] with c l g i e z hz
    --> c : ℝ;  l : x + (4 / 3 + 1) * y ≤ c;  g : Leg → ℕ → ℝ;  i : Leg;  e : g i = q.wt;  z : ℂ
    --> hz : ‖z‖ ≤ 4 / 3  ⊢ Bd g {i} s s ((put i) X + (z - 1) • Y) c
    exact ((a.put e).add (b.num.smul _)).mono le_rfl (by grw [norm_sub_le, hz, norm_one, l])
  obtain ⟨K, ⟨K1, co, ca, cb, cc⟩, to', ta, tb, tc⟩ := (((eventually_ge_atTop 1).and <| (s0 n.1.1).and <| (s0 n.1.2.1).and <| (s0 n.1.2.2.1).and (s0 n.1.2.2.2)).and <|
    (s1 st.mem.1 this.1.1).and <| (s1 st.mem.2.1 this.1.2.1).and <| (s1 st.mem.2.2.1 this.1.2.2.1).and (s1 st.mem.2.2.2 this.1.2.2.2)).exists
  --> K : ℝ;  K1 : 1 ≤ K;  co : Bd 0 ∅ s s C.o K;  ca : Bd 0 ∅ s s C.a K;  cb : Bd 0 ∅ s s C.b K
  --> cc : Bd 0 ∅ s s C.c K
  --> to' : ∀ q ∈ {p, cold p}, ∀ (g : Leg → ℕ → ℝ) (i : Leg), g i = q.wt → ∀ (z : ℂ), ‖z‖ ≤ 4 / 3 → Bd g {i} s s ((put i) T.o + (z - 1) • Y.o) K
  --> ta : ∀ q ∈ {p, cold p}, ∀ (g : Leg → ℕ → ℝ) (i : Leg), g i = q.wt → ∀ (z : ℂ), ‖z‖ ≤ 4 / 3 → Bd g {i} s s ((put i) T.a + (z - 1) • Y.a) K
  --> tb : ∀ q ∈ {p, cold p}, ∀ (g : Leg → ℕ → ℝ) (i : Leg), g i = q.wt → ∀ (z : ℂ), ‖z‖ ≤ 4 / 3 → Bd g {i} s s ((put i) T.b + (z - 1) • Y.b) K
  --> tc : ∀ q ∈ {p, cold p}, ∀ (g : Leg → ℕ → ℝ) (i : Leg), g i = q.wt → ∀ (z : ℂ), ‖z‖ ≤ 4 / 3 → Bd g {i} s s ((put i) T.c + (z - 1) • Y.c) K
  obtain ⟨ε, e, le⟩ : ∃ ε, (0 < ε ∧ ε ≤ 1) ∧ (flat p).F f * (ρ + 2 * ε * K + ε ^ 2 * K) ≤ 1.111 :=
    (Filter.Eventually.and (Ioc_mem_nhdsGT one_pos) <| nhdsWithin_le_nhds <|
      (Continuous.tendsto (by fun_prop) 0).eventually_le_const (by simp [st.le])).exists
  obtain ⟨K', str⟩ := Bd.str hs ht k; obtain ⟨M, _, src⟩ := exists_src
  --> K' : ℝ
  --> str : ∀ {g : Leg → ℕ → ℝ} {S : Set Leg} {X : Mat W} {c : ℝ}, Bd g S s s X c → ‖(dg (wt g)) (RW.str X)‖ ≤ K' * c
  --> M : ℝ;  left✝ : 0 ≤ M
  --> src : ∀ (x : Hop) (R : Finset Site) (J : Finset Leg) (t : Leg → ℝ), (∀ i ∈ J, Bdy R i) → (∀ (i : Leg), 0 ≤ t i ∧ t i ≤ 1) → t 𝐬 = 0 → Cert (insert 𝐬 J) (KR R R R) t 𝐬 (↑(#J) * M) (↑(#J) * M)
  have l4 : K + 2 * ε * K + ε ^ 2 * K ≤ 4 * K := by grw [e.2]; /-> ⊢ K + 2 * 1 * K + 1 ^ 2 * K ≤ 4 * K -/ linarith
  have := (st.bd 1 (by norm_num)).nn; have : 0 ≤ K' := by simpa using (norm_nonneg _).trans (@str 0 ∅ _ _ .one)
  have F2 : 1 ≤ (flat (cold p)).F 2 * (4 * K) := by nlinarith only [(g2 0).one, K1]
  refine ⟨4 * (M + 1) * K' / ε ^ 2 * (4 * K) ^ 4 * ((flat (cold p)).F 2 * (4 * K)) ^ (4 * (r + r)), fun h Λ two z A hA w hΛ hz => ?_⟩
  --> h : Box;  Λ : Finset Line;  two : ∀ l ∈ Λ, l.fst < 2;  z : LZ;  A : Finset Line;  hA : A ⊆ h.cells
  --> w : ∀ (s : Fin 4), ↑r ≤ h s + h (s + 2);  hΛ : ∀ l ∈ Λ, -h (l.fst + 3) < l.snd ∧ l.snd < h (l.fst + 1)
  --> hz : Disc z
  --> ⊢ … ≤ 4 * (M + 1) * K' / ε ^ 2 * (4 * K) ^ 4 * ((flat (cold p)).F 2 * (4 * K)) ^ (4 * (r + r)) * ((↑(#A) + 1) * 1.111 ^ #A)
  let hot (s v) : Bool := r ≤ h (s + 1) - v ∧ r ≤ h (s + 3) + v
  obtain ⟨F, rfl, sh⟩ : ∃ F : Fr, F.h = h ∧ ∀ s v, F.sh s v = flat (if hot s v then p else cold p) :=
    ⟨⟨h, _, fun s => le_trans pos (w s), by exact fun _ _ _ => nofun⟩, rfl, fun _ _ => rfl⟩
  --> ⊢ ‖gam ({ R := box F.h, Λ := Λ, two := two }.Φ z) (loop F.h (fun x => C) (edge T Y F.h A z))‖ ≤ …
  have R : box F.h = F.R := by simp [Fr.R, region, sh, flat]
  have gd : F.Good A (fun _ _ _ => {flat p, flat (cold p)}) (fun _ => ∅) fun c => if hot c.1 c.2 then f else 2 := by
    refine ⟨hA, fun c _ => ?_, by intros; rw [sh]; /-> c✝ : Line;  a✝¹ : c✝ ∈ A;  k✝ : Fin 4;  v✝ : ℤ;  a✝ : v✝ ∈ F.h.pos' k✝  ⊢ flat (if hot k✝ v✝ = true then p else cold p) ∈ {flat p, flat (cold p)} -/ split <;> simp⟩
    --> c : Line;  x✝ : c ∈ A
    --> ⊢ (F.sh c.fst c.snd).Good (F.h.rel c.fst (F.h.at c.fst c.snd)) (fun x x_1 => {flat p, flat (cold p)}) ∅ (if hot c.fst c.snd = true then f else 2)
    rw [sh]; split_ifs with a; swap; /-> a : ¬hot c.fst c.snd = true  ⊢ (flat (cold p)).Good (F.h.rel c.fst (F.h.at c.fst c.snd)) (fun x x_1 => {flat p, flat (cold p)}) ∅ 2 -/ apply g2
    --> a : hot c.fst c.snd = true
    --> ⊢ (flat p).Good (F.h.rel c.fst (F.h.at c.fst c.snd)) (fun x x_1 => {flat p, flat (cold p)}) ∅ f
    exact st.good (F.h.rel c.1 (F.h.at c.1 c.2)) (by simp [Box.rel, Box.at]) (by have := w c.1; simp [all4, Box.rel, Box.at, hot] at a ⊢; /-> this : ↑r ≤ F.h c.fst + F.h (c.fst + 2);  a : ↑r ≤ F.h (c.fst + 1) - c.snd ∧ ↑r ≤ F.h (c.fst + 3) + c.snd  ⊢ ↑r ≤ F.h (c.fst + 1) - c.snd ∧ ↑r ≤ F.h (c.fst + 2) + F.h c.fst ∧ ↑r ≤ F.h (c.fst + 3) + c.snd -/ omega)
  --> gd : F.Good A (fun x x_1 x_2 => {flat p, flat (cold p)}) (fun x => ∅) fun c => if hot c.fst c.snd = true then f else 2
  obtain ⟨-, a⟩ := F.loop_rel (K := fun _ => (C, 4 * K))
    (X := fun s v => (edge T Y F.h A z s v, if ⟨s, v⟩ ∈ A then if hot s v then ρ + 2 * ε * K + ε ^ 2 * K else 4 * K else 1))
    (fun S _ _ X => JK F.wt S s ε X.1 X.2) (fun _ _ => Bd.one.jk) (JK.mul e.1.le) hA (fun _ _ => ())
    (fun _ => ⟨_, _, _, co.num, ⟨ca.num, cb.num, cc.num⟩, l4⟩) fun k v h => by
      --> k : Fin 4;  v : ℤ;  h : v ∈ F.h.pos' k
      --> ⊢ JK F.wt (↑(F.J (A ∩ {⟨k, v⟩}))) s ε (edge T Y F.h A z k v, if ⟨k, v⟩ ∈ A then if hot k v = true then ρ + 2 * ε * K + ε ^ 2 * K else 4 * K else 1).1 (edge T Y F.h A z k v, if ⟨k, v⟩ ∈ A then if hot k v = true then ρ + 2 * ε * K + ε ^ 2 * K else 4 * K else 1).2
      by_cases a : ⟨k, v⟩ ∈ A <;> simp only [edge, a, if_true, if_false]; swap; /-> a : ⟨k, v⟩ ∉ A  ⊢ JK F.wt (↑(F.J (A ∩ {⟨k, v⟩}))) s ε (jc W.P) 1 -/ exact st.P.num.jk
      --> a : ⟨k, v⟩ ∈ A
      --> ⊢ JK F.wt (↑(F.J (A ∩ {⟨k, v⟩}))) s ε ((put (Leg.site (F.h.at k v) k)) T + (z (if k < 2 then ⟨k, v⟩ else ⟨k + 2, -v⟩) - 1) • Y) (if hot k v = true then ρ + 2 * ε * K + ε ^ 2 * K else 4 * K)
      have e : F.site k v = F.h.at k v := by simp [Fr.site, sh, flat, Shape.out, Box.at]
      have g : F.wt (.site (F.h.at k v) k) = LP.wt (if hot k v then p else cold p) :=
        congrArg LP.wt (by simpa [Fr.leg, e, h, sh, flat] using F.P_leg (a := ⟨⟨k, v⟩, 0⟩))
      simp only [inter_singleton_of_mem a, F.J_single, sh, flat_has, Set.ofPred_eq_eq_singleton, Set.image_singleton, add_zero, e]
      --> ⊢ JK F.wt {Leg.site (F.h.at k v) k} s ε … …
      have m : (if hot k v then p else cold p) ∈ ({p, cold p} : Set LP) := by split <;> simp
      simp only [JK, Jet.add_o, Jet.add_a, Jet.add_b, Jet.add_c, put_jet]
      refine ⟨if hot k v then ρ else K, K, K, ?_, ⟨ta _ m _ _ g _ (hz _), tb _ m _ _ g _ (hz _), tc _ m _ _ g _ (hz _)⟩, by split <;> simp [l4]⟩
      --> ⊢ Bd F.wt {Leg.site (F.h.at k v) k} s s ((put (Leg.site (F.h.at k v) k)) T.o + (… • Y).o) (if hot k v = true then ρ else K)
      by_cases a : hot k v; swap; rw [if_neg a]; /-> a : ¬hot k v = true  ⊢ Bd F.wt {Leg.site (F.h.at k v) k} s s … K -/ exact to' _ m _ _ g _ (hz _)
      --> a : hot k v = true
      have : Num Y.o := ⟨st.numY.1.1⟩; rw [if_pos a] at g
      --> g : F.wt (Leg.site (F.h.at k v) k) = p.wt
      simpa [a] using (st.bd _ (hz (if k < 2 then ⟨k, v⟩ else ⟨k + 2, -v⟩))).put g
  --> a : JK F.wt (↑(F.J A)) s ε (loop F.h (fun x => (C, 4 * K)) fun s v => (edge T Y F.h A z s v, if ⟨s, v⟩ ∈ A then if hot s v = true then ρ + 2 * ε * K + ε ^ 2 * K else 4 * K else 1)).1 (loop F.h (fun x => (C, 4 * K)) fun s v => (edge T Y F.h A z s v, if ⟨s, v⟩ ∈ A then if hot s v = true then ρ + 2 * ε * K + ε ^ 2 * K else 4 * K else 1)).2
  simp only [loop_prod, loop_eq F.ok] at a; rw [prod_mul_distrib, prod_sigma' univ, ← Box.cells] at a
  --> a : JK F.wt (↑(F.J A)) s ε (loop F.h (fun x => C) fun x1 x2 => edge T Y F.h A z x1 x2) ((∏ x, 4 * K) * ∏ x ∈ F.h.cells, if ⟨x.fst, x.snd⟩ ∈ A then if hot x.fst x.snd = true then ρ + 2 * ε * K + ε ^ 2 * K else 4 * K else 1)
  have t (a) (h : a ∈ F.slots F.h.cells) : 0 ≤ (F.P (F.leg a)).t ∧ (F.P (F.leg a)).t ≤ 1 := by
    rw [F.P_leg h, sh]; /-> ⊢ 0 ≤ ((flat (if hot a.fst.fst a.fst.snd = true then p else cold p)).p a.snd).t ∧ ((flat (if hot a.fst.fst a.fst.snd = true then p else cold p)).p a.snd).t ≤ 1 -/ split <;> norm_num [flat, cold, st.le, ok.t.le]
  have n := mt (F.bdy hA 𝐬) (not_bdy _)
  --> n : 𝐬 ∉ F.J A
  have c (χ) := src χ F.R _ (res (F.J A) (F.P · |>.t)) (F.bdy hA) (fun i => by
    --> χ : Hop;  i : Leg  ⊢ 0 ≤ res (F.J A) (fun x => (F.P x).t) i ∧ res (F.J A) (fun x => (F.P x).t) i ≤ 1
    unfold res; split; swap; simp; obtain ⟨a, h, rfl⟩ := mem_image.1 ‹i ∈ _›; exact t a (F.slots_mono hA h)) (if_neg n)
  --> c : ∀ (χ : Hop), Cert (insert 𝐬 (F.J A)) (KR F.R F.R F.R) (res (F.J A) fun x => (F.P x).t) 𝐬 (↑(#(F.J A)) * M) (↑(#(F.J A)) * M)
  have u (o) : √(us (#(F.J A) * M) (#(F.J A) * M) o) ≤ 4 * ((#A + 1) * (M + 1)) := by
    have (U : ℝ) (h : 0 ≤ U) : √(us U U o) ≤ 4 * (U + 1) := Real.sqrt_le_iff.2 ⟨pos, by unfold us; simp only [ite_self]; /-> U : ℝ;  h : 0 ≤ U  ⊢ (match o with | [] => 1 | [head] => U | μ :: ν :: tail => U ^ 2 + U ^ 2) ≤ (4 * (U + 1)) ^ 2 -/ split <;> nlinarith only [h]⟩
    grw [this _ pos, Fr.J, card_image_le]; simp [Fr.slots, sh, flat_has, filter_eq']; /-> ⊢ ↑(#A) * M + 1 ≤ (↑(#A) + 1) * (M + 1) -/ linarith only [(pos : 0 ≤ #A + M)]
  have : #{c ∈ A | ¬hot c.1 c.2} ≤ 4 * (r + r) := by
    grw [hA, Box.cells, filter_sigma, card_sigma]; refine sum_le_card_nsmul univ _ _ fun s _ => ?_
    --> st : Stable T Y s✝ t✝ p r ρ d f;  hs : s✝.Rt;  k : Sink s✝ t✝ 1 d
    --> s0 : ∀ {X : Mat W}, X ∈ sp ∅ → ∀ᶠ (c : ℝ) in atTop, Bd 0 ∅ s✝ s✝ X c
    --> s1 : ∀ {X Y : Mat W}, X ∈ sp {ℓ} → Y ∈ sp ∅ → ∀ᶠ (c : ℝ) in atTop, ∀ q ∈ {p, cold p}, ∀ (g : Leg → ℕ → ℝ) (i : Leg), g i = q.wt → ∀ (z : ℂ), ‖z‖ ≤ 4 / 3 → Bd g {i} s✝ s✝ ((put i) X + (z - 1) • Y) c
    --> co : Bd 0 ∅ s✝ s✝ C.o K;  ca : Bd 0 ∅ s✝ s✝ C.a K;  cb : Bd 0 ∅ s✝ s✝ C.b K;  cc : Bd 0 ∅ s✝ s✝ C.c K
    --> to' : ∀ q ∈ {p, cold p}, ∀ (g : Leg → ℕ → ℝ) (i : Leg), g i = q.wt → ∀ (z : ℂ), ‖z‖ ≤ 4 / 3 → Bd g {i} s✝ s✝ ((put i) T.o + (z - 1) • Y.o) K
    --> ta : ∀ q ∈ {p, cold p}, ∀ (g : Leg → ℕ → ℝ) (i : Leg), g i = q.wt → ∀ (z : ℂ), ‖z‖ ≤ 4 / 3 → Bd g {i} s✝ s✝ ((put i) T.a + (z - 1) • Y.a) K
    --> tb : ∀ q ∈ {p, cold p}, ∀ (g : Leg → ℕ → ℝ) (i : Leg), g i = q.wt → ∀ (z : ℂ), ‖z‖ ≤ 4 / 3 → Bd g {i} s✝ s✝ ((put i) T.b + (z - 1) • Y.b) K
    --> tc : ∀ q ∈ {p, cold p}, ∀ (g : Leg → ℕ → ℝ) (i : Leg), g i = q.wt → ∀ (z : ℂ), ‖z‖ ≤ 4 / 3 → Bd g {i} s✝ s✝ ((put i) T.c + (z - 1) • Y.c) K
    --> str : ∀ {g : Leg → ℕ → ℝ} {S : Set Leg} {X : Mat W} {c : ℝ}, Bd g S s✝ s✝ X c → ‖(dg (wt g)) (RW.str X)‖ ≤ K' * c
    --> a : JK F.wt (↑(F.J A)) s✝ ε … …;  s : Fin 4;  x✝ : s ∈ univ
    --> ⊢ #({x ∈ F.h.pos' s | ¬hot ⟨s, x⟩.fst ⟨s, x⟩.snd = true}) ≤ r + r
    grw [card_le_card (t := Ioc (F.h (s + 1) - r) (F.h (s + 1)) ∪ Ico (-F.h (s + 3)) (-F.h (s + 3) + r)) fun _ => by simp [hot]; omega, card_union_le]; /-> ⊢ #(Ioc (F.h (s + 1) - ↑r) (F.h (s + 1))) + #(Ico (-F.h (s + 3)) (-F.h (s + 3) + ↑r)) ≤ r + r -/ simp
  grw [R, a.gam e str fun o ho => (gd.du (t · · |>.1) hΛ (by intros; rw [sh]; split <;> simp [flat, cold, st.le]) (by simp) c hz
    (F.w_le _) o ho).mono (mul_le_mul_of_nonneg_right (u o) pos), ← pow_le_pow_right₀ F2 this]
  --> ⊢ (4 * ((↑(#A) + 1) * (M + 1)) * ∏ c ∈ A, (F.sh c.fst c.snd).F (if hot c.fst c.snd = true then f else 2)) * (K' * (((∏ x, 4 * K) * ∏ x ∈ F.h.cells, if ⟨x.fst, x.snd⟩ ∈ A then if hot x.fst x.snd = true then ρ + 2 * ε * K + ε ^ 2 * K else 4 * K else 1) / ε ^ 2)) ≤ … * ((flat (cold p)).F 2 * (4 * K)) ^ #({c ∈ A | ¬hot c.fst c.snd = true}) * ((↑(#A) + 1) * 1.111 ^ #A)
  suffices (∏ c ∈ A, (F.sh c.1 c.2).F (if hot c.1 c.2 then f else 2)) * ∏ c ∈ A, (if hot c.1 c.2 then ρ + 2 * ε * K + ε ^ 2 * K else 4 * K) ≤
      ((flat (cold p)).F 2 * (4 * K)) ^ #{c ∈ A | ¬hot c.1 c.2} * 1.111 ^ #A by
    --> this : ((∏ c ∈ A, (F.sh c.fst c.snd).F (if hot c.fst c.snd = true then f else 2)) * ∏ c ∈ A, if hot c.fst c.snd = true then ρ + 2 * ε * K + ε ^ 2 * K else 4 * K) ≤ ((flat (cold p)).F 2 * (4 * K)) ^ … * 1.111 ^ #A
    simp only [Sigma.eta, prod_ite_mem, inter_eq_right.2 hA, Fin.prod_const]
    --> ⊢ … * (K' * (((4 * K) ^ 4 * ∏ x ∈ A, …) / ε ^ 2)) ≤ …
    linear_combination 4 * (M + 1) * K' / ε ^ 2 * (4 * K) ^ 4 * (#A + 1) * this
  simp only [← prod_const, prod_filter, ← prod_mul_distrib, sh]; gcongr 1 with c
  --> c : Line;  a✝ : c ∈ A
  --> ⊢ ((flat (if hot c.fst c.snd = true then p else cold p)).F … * …) ≤ (if ¬hot c.fst c.snd = true then (flat (cold p)).F 2 * (4 * K) else 1) * 1.111
  by_cases a : hot c.1 c.2 <;> simp [a, le]; /-> a : ¬hot c.fst c.snd = true  ⊢ (flat (cold p)).F 2 * (4 * K) ≤ (flat (cold p)).F 2 * (4 * K) * 1.111 -/ linarith only [F2]

end
end RW
end
section -- T.Cell
skip_all "AffineBasis.linear_combination_coord_eq_self AffineBasis.sum_coord_apply_eq_one Bool.and_eq_left_iff_imp Bool.and_eq_right_iff_imp Bool.and_not_self Bool.and_self Bool.eq_true_and_eq_false_self BooleanRing.mul_add_mul CanonicallyOrderedAdd.mul_pos EmbeddingLike.apply_eq_iff_eq EmbeddingLike.map_eq_one_iff EmbeddingLike.map_eq_zero_iff EuclideanDomain.div_self EuclideanDomain.mod_self EuclideanDomain.zero_mod Even.all Even.neg_pow Field.mod_eq Fin.val_eq_zero FiniteMultiplicity.neg_iff FiniteMultiplicity.not_of_isUnit_left Finset.diag_mem_sym2_mem_iff Finset.forall_mem_const Finset.fo … (24438 more characters)




/-! The cells and corners in the data. -/
namespace RW
noncomputable section
setup
open Numerics
open scoped Matrix
attribute [-simp] univ_eq_attach Subtype.forall Matrix.mulVec_mulVec

@[simps] def j3 (c : ℕ → ℝ) : Jet ℝ := ⟨c 0, c 1, c 1, c 2⟩
section
variable {W : Sp} {X Y : JM W} {c d : ℕ → ℝ} {P : Mat W → ℝ → Prop} {k : ℕ}
lemma j3_mul : j3 c * j3 d = j3 fun k => if k = 0 then c 0 * d 0 else if k = 1 then c 0 * d 1 + c 1 * d 0 else c 0 * d 2 + c 2 * d 0 + 2 * (c 1 * d 1) := by
  ext <;> simp; /-> ⊢ c 0 * d 2 + c 2 * d 0 + c 1 * d 1 + c 1 * d 1 = c 0 * d 2 + c 2 * d 0 + 2 * (c 1 * d 1) -/ ring
lemma j3_sum (s : Finset ℕ) (c : _ → _) : ∑ i ∈ s, j3 (c i) = j3 fun k => ∑ i ∈ s, c i k := by jet
lemma j3_le : j3 c ≤ j3 d ↔ ∀ k < 3, c k ≤ d k := by simp [Jet.le_def, ↓Nat.forall_lt_succ_left]
lemma j3_nn (h : ∀ k < 3, 0 ≤ c k) : 0 ≤ j3 c := (j3_le (c := 0)).2 h
def prt (X : JM W) (k : ℕ) : NM W := ct.mapMatrix (if k = 0 then X.o else if k = 1 then X.b else D 0 (D 3 X.c))
lemma prt_cm (N : NM W) : prt (jc (cm N)) k = if k = 0 then N else 0 := by split <;> ext <;> simp [prt, *]
lemma JB.prt [Cov X] [n : Num X] (nn : ∀ k < 3, 0 ≤ c k) (z : P 0 0) (h : ∀ k < 3, P (cm (prt X k)) (c k)) : JB P X (j3 c) := by
  have {Z : Mat W} (h : Z ∈ sp ∅) : cm (Z.map ct) = Z := by ext; /-> i✝ j✝ : W.V  ⊢ cm (Matrix.map Z ⇑ct) i✝ j✝ = Z i✝ j✝ -/ simp [Sup.empty (h _ _)]
  obtain ⟨a, -, b, c⟩ := n.1; simp [↓Nat.forall_lt_succ_left, RW.prt, this, a, b, D_mem (D_mem c)] at h
  --> nn : ∀ k < 3, 0 ≤ c✝ k;  a : X.o ∈ sp ∅;  b : X.b ∈ sp ∅;  c : X.c ∈ sp ∅
  --> h : P X.o (c✝ 0) ∧ P X.b (c✝ 1) ∧ P ((D 0) ((D 3) X.c)) (c✝ 2)  ⊢ JB P X (j3 c✝)
  exact .of (j3_nn nn) z h.1 h.2.1 h.2.1 h.2.2
lemma JB.prt2 {Z} [Cov X] [Num X] [Cov Y] [Num Y] [Cov (jc Z)] (a : ∀ k < 3, 0 ≤ c k) (b : ∀ k < 3, 0 ≤ d k) (z : P 0 0) (A : Cone P)
    (h : ∀ k < 3, ∀ l < 3, P (cm (RW.prt X k) * Z * cm (RW.prt Y l)) (c k * d l)) : JB P (X * jc Z * Y) (j3 c * j3 d) := by
  refine (prt (P := fun M x => M = 0 ∧ x = 0 ∨ ∃ k < 3, M = cm (RW.prt Y k) ∧ x = d k) b (by simp) fun k l => .inr ⟨k, l, rfl, rfl⟩).app A <|
    mul_one (j3 c) ▸ app (P := fun M x => M = 0 ∧ x = 0 ∨ M = Z ∧ x = 1) (by apply of <;> simp) A.res (prt a ?_ fun k l => ?_)
  --> ⊢ Res (fun M x => M = 0 ∧ x = 0 ∨ M = Z ∧ x = 1) (Res (fun M x => M = 0 ∧ x = 0 ∨ ∃ k < 3, M = cm (RW.prt Y k) ∧ x = d k) P) 0 0
  all_goals rintro _ _ (⟨rfl, rfl⟩ | ⟨rfl, rfl⟩) _ _ (⟨rfl, rfl⟩ | ⟨_, _, rfl, rfl⟩) <;> simp [*]
end

def legLP (l n n' rk : ℕ) : LP := ⟨lT l / 4096, lC l * (0.9764 ^ n') ^ 2, lT2 l, lC2 l * (0.9126 ^ n * 0.9764 ^ n') ^ 2, n, n', rk⟩
def legWt (l : ℕ) := (legLP l 0 0 0).wt
@[simp] lemma legLP_wt {l n n' rk} : (legLP l n n' rk).wt = legWt l := by
  ext; /-> ⊢ (legLP l n n' rk).wt x✝ = legWt l x✝ -/ simp (disch := positivity) only [legWt, LP.wt, LP.w, legLP, LP.g, LP.g', div_mul_eq_div_div _ (_ * _), div_mul_cancel_right₀]
def ρw (w : ℕ) : Sc := if w % 2 = 1 then fun b m => vSec w (dCs (b.1 + mw m).natAbs % 32) else
  lw (fun N => (vTh w / 4096) ^ N * legWt (vLeg w) N) (if vTilt w = 0 then 1 else 4 / 3)

namespace Sys
variable (E : Sys)
def ltr : ℕ → JM E.V
  | 0 => 1 | 1 => E.I | 2 => E.Ci | 3 => E.e | 4 => E.R0 | 5 => E.Tc | 6 => E.U | 7 => E.e * E.L | 8 => E.L | 9 => E.Tr | 10 => E.U' | 11 => E.L' * E.e | _ + 12 => E.L'
simp_eqns ltr
instance (l) : Cov (E.ltr l) := by unfold ltr; /-> ⊢ Cov (match l with | 0 => 1 | 1 => E.I | 2 => E.Ci | 3 => E.e | 4 => E.R0 | 5 => E.Tc | 6 => E.U | 7 => E.e * E.L | 8 => E.L | 9 => E.Tr | 10 => E.U' | 11 => E.L' * E.e | n.succ.succ.succ.succ.succ.succ.succ.succ.succ.succ.succ.succ => E.L') -/ split <;> infer_instance
instance (l) : Num (E.ltr l) := by unfold ltr; /-> ⊢ Num (match l with | 0 => 1 | 1 => E.I | 2 => E.Ci | 3 => E.e | 4 => E.R0 | 5 => E.Tc | 6 => E.U | 7 => E.e * E.L | 8 => E.L | 9 => E.Tr | 10 => E.U' | 11 => E.L' * E.e | n.succ.succ.succ.succ.succ.succ.succ.succ.succ.succ.succ.succ => E.L') -/ split <;> infer_instance
def bz (o : Bool) (i) (z : ℂ) := (bif o then E.ket i else E.bra i) + (z - 1) • (E.I - jc E.V.P)
instance (o i z) : Cov (E.bz o i z) := by cases o <;> dsimp [bz] <;> infer_instance
lemma I_eq : E.I = jc (cm I0) := by simp [Jet.ext_iff, I, up, cm_I0]
lemma bz_eq (o i z) : E.bz o i z = jc (bk E.B E.n o i z) := by cases o <;> simp [Jet.ext_iff, bz, bk, bra, ket, I_eq, cm_I0, emb_P]
def gauge (x : ℕ) : Gauge E.V :=
  let a := E.Ci + (1 - E.I); let b := E.C + (1 - E.I); have h : a ⬝ b ≡ 1 ∧ b ⬝ a ≡ 1 := by constructor <;> apply both <;> simp [a, b, mul_add, add_mul, mul_sub, sub_mul]
  if x = 4 then ⟨a, b, h⟩ else if x = 5 then ⟨b, a, h.symm⟩ else ⟨1, 1, by simp⟩
def qOf (x : ℕ) : Fin 4 := if x = 4 then 1 else .clamp x 3

lemma cell_eq {x y o k l} (h : ceWord x y o k l = 0) (p s) : (E.gauge x).a * (if x = 2 ∧ y = 2 then E.T (.site p s) else E.cel' p s (qOf x) (qOf y)) * (E.gauge y).b =
    Ori (o ≠ 0) (· * E.bz (o ≠ 0) (.site p s) 1 * ·) (E.ltr (pLet k o)) (E.ltr (pLet l o)) := by
  simp only [ceWord.iff, show ∀ k, k < 2 ↔ k = 0 ∨ k = 1 by omega] at h
  have a := both (@T_eq (.site p s) E).1; have b := both (@T_eq (.site p s) E).2
  --> a : E.bra (Leg.site p s) * E.Tc = E.T (Leg.site p s) ∧ ∀ (Z : JM E.V), E.bra (Leg.site p s) * (E.Tc * Z) = E.T (Leg.site p s) * Z
  --> b : E.Tr * E.ket (Leg.site p s) = E.T (Leg.site p s) ∧ ∀ (Z : JM E.V), E.Tr * (E.ket (Leg.site p s) * Z) = E.T (Leg.site p s) * Z
  casesm* _ ∨ _, (_ : ℕ) = _ ∧ _, (_ ∨ _) ∧ _ <;> subst_vars <;>
    simp [gauge, qOf, Fin.clamp, cel', bz, pLet.eq, U, U', mul_assoc, mul_add, add_mul, mul_sub, sub_mul, a, b]
lemma corner_eq {x y k l} (h : coWord x y k l = 0) : (E.gauge x).a * E.cor' (qOf x) (qOf y) * (E.gauge y).b = E.ltr k * E.ltr l := by
  rw [coWord.iff] at h; /-> h : x = 0 ∧ y = 1 ∧ k = 1 ∧ l = 0 ∨ x = 3 ∧ y = 0 ∧ k = 1 ∧ l = 0 ∨ x = 1 ∧ y = 0 ∧ k = 4 ∧ l = 0 ∨ x = 1 ∧ y = 1 ∧ k = 4 ∧ l = 2 ∨ x = 1 ∧ y = 4 ∧ k = 4 ∧ l = 0 ∨ x = 1 ∧ y = 2 ∧ k = 11 ∧ l = 0 ∨ x = 1 ∧ y = 3 ∧ k = 12 ∧ l = 7 ∨ x = 1 ∧ y = 3 ∧ k = 11 ∧ l = 8 ∨ x = 2 ∧ y = 2 ∧ k = 3 ∧ l = 0 ∨ x = 2 ∧ y = 3 ∧ k = 7 ∧ l = 0 ∨ x = 3 ∧ y = 1 ∧ k = 2 ∧ l = 0 ∨ x = 3 ∧ y = 4 ∧ k = 1 ∧ l = 0 ∨ x = 5 ∧ y = 1 ∧ k = 1 ∧ l = 0 -/ casesm* _ ∨ _, _ ∧ _ <;> subst_vars <;> simp [gauge, qOf, Fin.clamp, cor', mul_assoc, mul_add, add_mul, mul_sub, sub_mul, R0]

variable [Gr E.B]
def Hat (o) (F : ℕ) := hat E.B E.n o (F % 4096) (ρw (F / 4096))
def st (s : ℕ) : St E.V := if s % 4 < 2 then sd (s % 4 = 1) (E.Hat (s % 4 = 1) (s / 4)) else pend E.B E.n (s / 4 % 4096) (ρw (s / 4 / 4096))
@[simp] lemma st_eq (F) : E.st (4 * F) = sd false (E.Hat false F) ∧ E.st (4 * F + 1) = sd true (E.Hat true F) ∧
    E.st (4 * F + 2) = pend E.B E.n (F % 4096) (ρw (F / 4096)) := by simp [st, Nat.mul_add_div]
def ty (t cr : ℕ) : Ty E.V := ⟨qOf (tyX t), cr, E.gauge (tyX t), (E.st <| tySt t ·)⟩
def Claim (o : Bool) (F G : ℕ) : ℕ → NM E.V → ℝ → Prop
  | 0 => Chan (E.Hat o F) (E.Hat o G) | 1 => Snk (E.Hat (!o) F) (E.Hat o G)
  | k + 2 => Fro (if k = 0 then 0 else cv (2 - k)) (E.Hat o F) (E.Hat (!o) G)
simp_eqns Claim
def Holds (i) := ∀ o, ∀ k < 3, E.Claim o (fF i) (fG i) (fKind i) (tsp o (prt (E.ltr (pLet (fLet i) o.toNat)) k)) (fC i k)

/-- What the large computations show. -/
class Sound : Prop where
  hom l k : ∃ δ, Hom (cv 1) δ (prt (E.ltr l) k)
  hard : ∀ i < nFact, fEasy i ≠ 0 → E.Holds i
  beta g : ∀ F < nNice, Exa g (sd false (E.Hat false F)) (emb E.n (1 - E.B.P)) dBeta
end Sys

variable [hC : CellFacts] {E : Sys} [Gr E.B] [hS : E.Sound] {a b c i l o F G : ℕ} {g : Leg → ℕ → ℝ} {β : ℝ} {z : ℂ} {x : Leg}
@[simp] lemma ρw_eq : ρw 0 = δ₀ ∧ ρw 1 = 1 := by simp +contextual [funext_iff, ρw, hC.unit, lw, δ₀, Nat.mod_lt]
lemma dom_ok {w t} (h : vDom w l t c = 0) (a : ‖z‖ ≤ 4 / 3) (b : c = 0 → z = 1) : Dom (fun N => (t / 4096) ^ N * legWt l N) z (ρw w) := fun _ m => by
  --> ⊢ ‖lw (fun N => (↑t / 4096) ^ N * legWt l N) z x✝ m‖ ≤ ‖ρw w x✝ m‖
  obtain ⟨e, h, c⟩ := vDom.iff.1 h; rw [ρw, if_neg (by omega), lw, lw]; split
  --> h✝¹ : vDom w l t c✝ = 0;  b : c✝ = 0 → z = 1;  e : w % 2 = 0;  h : t = 0 ∨ vLeg w = l ∧ t ≤ vTh w
  --> c : c✝ ≤ vTilt w;  h✝ : m = 0
  --> ⊢ ‖if x✝.2 = true then 1 else z‖ ≤ ‖if x✝.2 = true then 1 else if vTilt w = 0 then 1 else 4 / 3‖
  · split_ifs; rfl; rw [b (by omega)]; /-> h✝¹ : ¬x✝.2 = true;  h✝ : ¬vTilt w = 0  ⊢ ‖z‖ ≤ ‖4 / 3‖ -/ simpa
  --> h✝¹ : vDom w l t c✝ = 0;  b : c✝ = 0 → z = 1;  e : w % 2 = 0;  h : t = 0 ∨ vLeg w = l ∧ t ≤ vTh w
  --> c : c✝ ≤ vTilt w;  h✝ : ¬m = 0
  --> ⊢ ‖↑((↑t / 4096) ^ deg m * legWt l (deg m))‖ ≤ ‖↑((↑(vTh w) / 4096) ^ deg m * legWt (vLeg w) (deg m))‖
  obtain rfl | ⟨rfl, h⟩ := h <;> simp [‹¬m = 0›]; positivity; /-> h✝ : t ≤ vTh w;  h : vDom w (vLeg w) t c✝ = 0  ⊢ (↑t / 4096) ^ deg m * |legWt (vLeg w) (deg m)| ≤ (↑(vTh w) / 4096) ^ deg m * |legWt (vLeg w) (deg m)| -/ gcongr
lemma geo_ok {w} (h : vGeo w = 0) (b m) : √((lT (vLeg w) / 4096 : ℝ) ^ deg m)⁻¹ ≤ ‖ρw w b m‖ := by
  obtain ⟨e, t, c, _, _, _⟩ := vGeo.iff.1 h; rw [ρw, if_neg (by omega), lw]; split; /-> e : w % 2 = 0;  t : vTh w = 4096;  c : lC (vLeg w) = 1;  left✝¹ : 0 < lT (vLeg w);  left✝ : 0 < lC2 (vLeg w);  right✝ : 0 < lT2 (vLeg w);  h✝ : m = 0  ⊢ √((↑(lT (vLeg w)) / 4096) ^ deg m)⁻¹ ≤ ‖if b.2 = true then 1 else if vTilt w = 0 then 1 else 4 / 3‖ -/ split_ifs <;> norm_num [‹m = 0›]
  --> e : w % 2 = 0;  t : vTh w = 4096;  c : lC (vLeg w) = 1;  left✝¹ : 0 < lT (vLeg w)
  --> left✝ : 0 < lC2 (vLeg w);  right✝ : 0 < lT2 (vLeg w);  h✝ : ¬m = 0
  --> ⊢ √((↑(lT (vLeg w)) / 4096) ^ deg m)⁻¹ ≤ ‖↑((↑(vTh w) / 4096) ^ deg m * legWt (vLeg w) (deg m))‖
  rw [Complex.norm_real]; refine le_trans ?_ (le_abs_self _); simp [t, legWt, LP.wt, LP.w, LP.g, LP.g', legLP, c, -Real.sqrt_inv]
  --> ⊢ … ≤ √((if Even (deg m) then (lT2 (vLeg w) ^ deg m)⁻¹ * (lC2 (vLeg w))⁻¹ else 0) + ((↑(lT (vLeg w)) / 4096) ^ deg m)⁻¹) ∨ √((↑(lT (vLeg w)) / 4096) ^ deg m)⁻¹ ≤ tiny
  exact .inl (Real.sqrt_le_sqrt (le_add_of_nonneg_left pos))
lemma meet_ok (h : vMeet a c = 0) (b m) : 1 ≤ ‖ρw a b m * ρw c b m‖ := by
  obtain ⟨p, q, h⟩ | ⟨p, q, h⟩ := vMeet.iff.1 h; /-> p : a % 2 = 1;  q : c % 2 = 1;  h : ∀ c_1 < 32, 1 ≤ vSec a c_1 * vSec c c_1 -/ simpa [ρw, p, q] using (h _ (Nat.mod_lt _ pos)).trans (le_abs_self _)
  --> p : vGeo a = 0;  q : vGeo c = 0;  h : ↑(lT (vLeg a)) / 4096 * (↑(lT (vLeg c)) / 4096) ≤ 1
  have := (vGeo.iff.1 p).2.2.2.1; have := (vGeo.iff.1 q).2.2.2.1; grw [norm_mul, ← geo_ok p, ← geo_ok q, ← Real.sqrt_mul pos, ← mul_inv, ← mul_pow, h]; /-> this✝ : 0 < lT (vLeg a);  this : 0 < lT (vLeg c)  ⊢ 1 ≤ √(1 ^ deg m)⁻¹ -/ simp
lemma fC_nn (l : i < nFact) : ∀ k < 3, 0 ≤ fC i k := (fOk.iff.1 (hC.facts i l)).2.1

namespace Sys
lemma hom (o l k) : ∃ δ, Hom (cv 1) δ (tsp o (prt (E.ltr l) k)) := by
  obtain ⟨δ, h⟩ := hS.hom l k; cases o; /-> δ : ℤ;  h : Hom (cv 1) δ (prt (E.ltr l) k)  ⊢ ∃ δ, Hom (cv 1) δ (tsp false (prt (E.ltr l) k)) -/ exacts [⟨δ, h⟩, ⟨-δ, fun i j => (h j i).imp_right (by omega)⟩]
lemma prt_one (o) : tsp o (prt (1 : JM E.V) c) = (if c = 0 then 1 else 0) ∧ tsp o (prt E.I c) = if c = 0 then I0 else 0 := by
  rw [I_eq, ← map_one jc, ← map_one cm, prt_cm, prt_cm]; /-> ⊢ (tsp o (if c = 0 then 1 else 0) = if c = 0 then 1 else 0) ∧ tsp o (if c = 0 then I0 else 0) = if c = 0 then I0 else 0 -/ split <;> simp [I0]
lemma snk_I (h : fSink i 1 F G = 0) (o) : Snk (E.Hat (!o) F) (E.Hat o G) I0 1 := by
  rw [fSink.iff] at h; /-> h : i < nFact ∧ fKind i = 1 ∧ fLet i = 1 ∧ fF i = F ∧ fG i = G ∧ fC i 0 = 1 -/ simpa [h, pLet.eq, prt_one, -tsp] using hS.hard i h.1 (by simp [fEasy.iff, h]) o 0 pos
lemma holds (l : i < nFact) : E.Holds i := by
  by_cases e : fEasy i = 0; swap; /-> e : ¬fEasy i = 0 -/ exact hS.hard i l e
  --> e : fEasy i = 0
  obtain ⟨c, h⟩ := (fOk.iff.1 (hC.facts i l)).2.2 e; intro o k _
  --> c : fC i 0 = 1
  --> h : fKind i = 1 → fSink (fH i) 1 (fF i % 4096) (fG i % 4096) = 0 ∧ vMeet (fF i / 4096) (fG i / 4096) = 0
  --> o : Bool;  k : ℕ;  a✝ : k < 3
  --> ⊢ E.Claim o (fF i) (fG i) (fKind i) (tsp o (prt (E.ltr (pLet (fLet i) o.toNat)) k)) (fC i k)
  obtain ⟨a, b, e⟩ | ⟨a, b⟩ := fEasy.iff.1 e
  --> a : fKind i = 0;  b : fLet i < 2;  e : fF i = fG i
  · interval_cases fLet i <;> simp [a, e, pLet.eq, prt_one, -tsp] <;> split <;> first | simp only [‹k = 0›, c] | (intro; simp [sqn]; positivity)
    --> b : 0 < 2;  h✝ : k = 0  ⊢ Chan (E.Hat o (fG i)) (E.Hat o (fG i)) 1 1
    · exact chan_diag 1 (by simp) (by simp [Matrix.one_apply, ite_and])
    --> b : 1 < 2;  h✝ : k = 0  ⊢ Chan (E.Hat o (fG i)) (E.Hat o (fG i)) I0 1
    · exact chan_diag δ₀ (by simp [δ₀, apply_ite norm, ite_le_one]) (by simp [I0, at0, δ₀, Matrix.diagonal_apply, ite_and])
  --> a : fKind i = 1;  b : fLet i = 0
  obtain ⟨s, h⟩ := h a; simp [a, b, pLet.eq, prt_one, -tsp]; split; swap; intro _ _; simp; /-> s : fSink (fH i) 1 (fF i % 4096) (fG i % 4096) = 0;  h : vMeet (fF i / 4096) (fG i / 4096) = 0;  h✝ : ¬k = 0;  x✝ z✝ : E.V.V → ℂ  ⊢ 0 ≤ fC i k ^ 2 * (sqn (E.Hat (!o) (fF i) *ᵥ x✝) * sqn (E.Hat o (fG i) *ᵥ z✝)) -/ positivity
  --> s : fSink (fH i) 1 (fF i % 4096) (fG i % 4096) = 0;  h : vMeet (fF i / 4096) (fG i / 4096) = 0
  --> h✝ : k = 0  ⊢ Snk (E.Hat (!o) (fF i)) (E.Hat o (fG i)) 1 (fC i k)
  rw [‹k = 0›, c]; /-> ⊢ Snk (E.Hat (!o) (fF i)) (E.Hat o (fG i)) 1 1 -/ exact .lift (.down (n := E.n) (by simpa [Hat] using E.snk_I s o)) (meet_ok h)

lemma cut_of (l : i < nFact) (h : ∀ k < 3, Snk (E.Hat true F) (E.Hat false G) (prt (E.ltr c) k) (fC i k)) :
    Cut g (sd true (E.Hat true F)) (sd false (E.Hat false G)) (E.ltr c) (j3 (fC i)) :=
  ⟨sd_rt, rfl, .prt (fC_nn l) (by simpa using Snk.sink (N := (0 : NM E.V)) le_rfl (by simp [Snk])) fun k a => (h k a).sink (fC_nn l k a),
    (chan_diag (fun b m => (-1) ^ b.1 * (-1) ^ fd m.2.2) (by simp) (by simp [Matrix.diagonal_apply, ite_and, Gr.sg, bl])).bd (o := false) pos, inferInstance⟩
lemma nice (h : 0 ≤ β → β = dBeta ∧ F < nNice) (e : l = 1 ∨ l = 2) : Nice g (sd false (E.Hat false F)) (E.ltr l) β := fun p => by
  --> ⊢ Bd g ∅ (sd false (E.Hat false F)) (sd false (E.Hat false F)) (E.B.ext E.n).P 1 ∧ ∃ E_1, Cov (jc E_1) ∧ Exa g (sd false (E.Hat false F)) E_1 β ∧ E.ltr l * jc ((E.B.ext E.n).P + E_1) = E.ltr l
  obtain ⟨rfl, lt⟩ := h p; have : jc (emb E.n (1 - E.B.P)) = E.I - jc E.V.P := by simp [I_eq, cm_I0, emb_P]
  --> lt : F < nNice;  h : 0 ≤ dBeta → dBeta = dBeta ∧ F < nNice;  p : 0 ≤ dBeta
  --> ⊢ … ∧ ∃ E_1, Cov (jc E_1) ∧ Exa g (sd false (E.Hat false F)) E_1 dBeta ∧ …
  refine ⟨(chan_diag (fun b m => if b.2 ∧ m = 0 then 1 else 0) (by simp [apply_ite norm, ite_le_one]) ?_).bd (o := false) pos, _,
    this ▸ inferInstance, hS.beta g F lt, by rw [map_add, this]; /-> ⊢ E.ltr l * (jc (E.B.ext E.n).P + (E.I - jc E.V.P)) = E.ltr l -/ rcases e with rfl | rfl <;> simp⟩
  --> ⊢ ∀ (a : E.B.V) (m : Ms E.n) (b : E.B.V) (m' : Ms E.n), tsp false (Matrix.single (E.B.ext E.n).v (E.B.ext E.n).v 1) (ix a m) (ix b m') = if a = b then if m = m' then if (bl a).2 = true ∧ ↑m = 0 then 1 else 0 else 0 else 0
  only; simp [Matrix.single_apply, bl]; /-> ⊢ ∀ (a : E.B.V) (m : Ms E.n) (b : E.B.V) (m' : Ms E.n), (if (E.B.v = a ∧ 0 = m) ∧ E.B.v = b ∧ 0 = m' then 1 else 0) = if a = b then if m = m' then if a = E.B.v ∧ m = 0 then 1 else 0 else 0 else 0 -/ grind only

lemma prim_ok (h : pOk i o = 0) (hb : 0 ≤ β → β = dBeta ∧ pNice i o = 0) :
    Path g β (pN i) ∅ (E.st (pSrc i i o)) (E.st (pTgt i i o)) (E.ltr (pLet (fLet i) o)) (j3 (fC i)) := by
  rw [pOk.iff] at h; obtain ⟨l, o2, h⟩ := h; have n := fC_nn l; have k := (fOk.iff.1 (hC.facts i l)).1
  --> l : i < nFact;  o2 : o < 2
  --> h : (fKind i = 1 → fLet i = 1 ∨ fLet i = 2) ∧ (fKind i = 2 → fLet i = 3 ∨ fLet i = 4 ∨ fLet i = 7) ∧ (fKind i = 3 → fSink (fH i) 0 (fF (fH i)) (fF i) = 0) ∧ (fKind i = 4 → o = 0 ∧ fF (fH i) < 4096 ∧ fSink (fH i) 1 (fF (fH i)) (fF i % 4096) = 0)
  --> n : ∀ k < 3, 0 ≤ fC i k;  k : fKind i < 5
  obtain ⟨o, rfl⟩ : ∃ b : Bool, o = b.toNat := by simp; /-> ⊢ o = 0 ∨ o = 1 -/ omega
  --> ⊢ Path g β (pN i) ∅ (E.st (pSrc i i o.toNat)) (E.st (pTgt i i o.toNat)) (E.ltr (pLet (fLet i) o.toNat)) (j3 (fC i))
  have H := E.holds l o
  --> H : ∀ k < 3, E.Claim o (fF i) (fG i) (fKind i) (tsp o (prt (E.ltr (pLet (fLet i) o.toNat)) k)) (fC i k)
  have arc {s t X} [Cov X] [Num X] (h : ∀ k < 3, Bd g ∅ s t (cm (prt X k)) (fC i k)) (z) : Path (W := E.V) g β 0 ∅ s t X (j3 (fC i)) := ⟨.prt n .zero h, z, Num.mem⟩
  simp only [pN.eq, pSrc.eq, pTgt.eq, pEnd0.eq, pEnd1.eq, pNice.iff] at hb ⊢
  --> hb : 0 ≤ β → β = dBeta ∧ (fKind i = 1 → (if o.toNat = 0 then fG i else fF i) < nNice)  ⊢ (long)
  interval_cases fKind i <;> simp at h hb
  --> k : 0 < 5
  --> H : ∀ k < 3, E.Claim o (fF i) (fG i) 0 (tsp o (prt (E.ltr (pLet (fLet i) o.toNat)) k)) (fC i k)
  --> h : True;  hb : 0 ≤ β → β = dBeta  ⊢ (long)
  · cases o <;> simp <;> exact arc (fun k a => (H k a).bd (n k a)) (by simp)
  --> k : 1 < 5
  --> H : ∀ k < 3, E.Claim o (fF i) (fG i) 1 (tsp o (prt (E.ltr (pLet (fLet i) o.toNat)) k)) (fC i k)
  --> h : fLet i = 1 ∨ fLet i = 2;  hb : 0 ≤ β → β = dBeta ∧ (if o = false then fG i else fF i) < nNice
  --> ⊢ (long)
  · have this {F G c} (a) (b) : Path g β 1 ∅ _ _ (E.ltr c) (j3 (fC i)) := ⟨∅, ∅, _, _, 1, _, 1, 1, _, 1, by simp, .one, E.cut_of (F := F) (G := G) (c := c) l a, b, Arc.one, by simp⟩
    --> this : ∀ {F G c : ℕ}, (∀ k < 3, Snk (E.Hat true F) (E.Hat false G) (prt (E.ltr c) k) (fC i k)) → Nice g (sd false (E.Hat false G)) (E.ltr c) β → Path g β 1 ∅ (sd true (E.Hat true F)) (sd false (E.Hat false G)) (E.ltr c) (j3 (fC i))
    --> ⊢ (long)
    have e : pLet (fLet i) o.toNat = fLet i := by rw [pLet.eq, if_pos (by omega)]
    rw [e] at H ⊢; cases o <;> simp; /-> o2 : false.toNat < 2;  H : ∀ k < 3, E.Claim false (fF i) (fG i) 1 (tsp false (prt (E.ltr (fLet i)) k)) (fC i k);  hb : 0 ≤ β → β = dBeta ∧ (if false = false then fG i else fF i) < nNice;  e : pLet (fLet i) false.toNat = fLet i  ⊢ Path g β 1 ∅ (sd true (E.Hat true (fF i))) (sd false (E.Hat false (fG i))) (E.ltr (fLet i)) (j3 (fC i)) -/ exacts [this H (nice hb h), this (H · · |>.tr) (nice hb h)]
  --> k : 2 < 5
  --> H : ∀ k < 3, E.Claim o (fF i) (fG i) 2 (tsp o (prt (E.ltr (pLet (fLet i) o.toNat)) k)) (fC i k)
  --> h : fLet i = 3 ∨ fLet i = 4 ∨ fLet i = 7;  hb : 0 ≤ β → β = dBeta  ⊢ (long)
  · cases o <;> simp <;> exact arc (fun k a => (H k a).bd (n k a)) (by rcases h with h | h | h <;> simp [h, pLet.eq])
  --> k : 3 < 5
  --> H : ∀ k < 3, E.Claim o (fF i) (fG i) 3 (tsp o (prt (E.ltr (pLet (fLet i) o.toNat)) k)) (fC i k)
  --> h : fSink (fH i) 0 (fF (fH i)) (fF i) = 0;  hb : 0 ≤ β → β = dBeta  ⊢ (long)
  · rw [fSink.iff] at h; have s := E.holds h.1 o 0 pos; simp [h, pLet.eq, prt_one, -tsp] at s
    --> h : fH i < nFact ∧ fKind (fH i) = 1 ∧ fLet (fH i) = 0 ∧ fF (fH i) = fF (fH i) ∧ fG (fH i) = fF i ∧ fC (fH i) 0 = 1
    --> s : Snk (E.Hat (!o) (fF (fH i))) (E.Hat o (fF i)) 1 1  ⊢ (long)
    replace H (k a) := (H k a).max (g := g) s (n k a) (hom ..).choose_spec
    --> H : ∀ k < 3, Ori (!o) (Bd g ∅) (sd (!o) (hat E.B E.n (!o) (fG i % 4096) (ρw (fG i / 4096)))) (sd (!o) (hat E.B E.n (!o) (fF (fH i) % 4096) (ρw (fF (fH i) / 4096)))) (cm …) (fC i k)
    --> ⊢ (long)
    cases o <;> simp <;> exact arc H (by simp)
  --> k : 4 < 5
  --> H : ∀ k < 3, E.Claim o (fF i) (fG i) 4 (tsp o (prt (E.ltr (pLet (fLet i) o.toNat)) k)) (fC i k)
  --> h : o = false ∧ fF (fH i) < 4096 ∧ fSink (fH i) 1 (fF (fH i)) (fF i % 4096) = 0
  --> hb : 0 ≤ β → β = dBeta  ⊢ (long)
  obtain ⟨rfl, f, s⟩ := h; replace s := E.snk_I s false; simp [Hat, Nat.div_eq_of_lt f, divmod f _, Nat.mod_eq_of_lt f] at s ⊢
  --> o2 : false.toNat < 2
  --> H : ∀ k < 3, E.Claim false (fF i) (fG i) 4 (tsp false (prt (E.ltr (pLet (fLet i) false.toNat)) k)) (fC i k)
  --> f : fF (fH i) < 4096
  --> s : Snk (hat E.B E.n true (fF (fH i)) δ₀) (hat E.B E.n false (fF i % 4096) δ₀) I0 1
  --> ⊢ Path g β 0 ∅ (pend E.B E.n (fF (fH i)) (ρw (fF i / 4096))) (sd true (hat E.B E.n true (fG i % 4096) (ρw (fG i / 4096)))) (E.ltr (pLet (fLet i) 0)) (j3 (fC i))
  exact arc (fun k a => (H k a).pend s (n k a) (hom ..).choose_spec) nofun

lemma dom_arc (d : Dom (g x) z (ρw (F / 4096))) : Arc g {x} (E.st (4 * (F % 4096))) (E.st (4 * F)) (E.bz false x z) 1 ∧
    Arc g {x} (E.st (4 * F + 1)) (E.st (4 * (F % 4096) + 1)) (E.bz true x z) 1 ∧ (z = 1 → Arc g {x} (E.st (4 * (F % 4096) + 1)) (E.st (4 * F + 2)) (E.bz false x z) 1) := by
  have this (o) : Cov (jc (bk E.B E.n o x z)) := E.bz_eq .. ▸ inferInstance
  rw [← one_smul ℝ (1 : Jet ℝ)]; simp [bz_eq, Hat, -one_smul]
  exact ⟨Bd.arc (d.bd (o := false)) rfl, Bd.arc (d.bd (o := true)) rfl, by rintro rfl; /-> d : Dom (g x) 1 (ρw (F / 4096));  this : ∀ (o : Bool), Cov (jc (bk E.B E.n o x 1))  ⊢ Arc g {x} (sd true (hat E.B E.n true (F % 4096) δ₀)) (pend E.B E.n (F % 4096) (ρw (F / 4096))) (jc (bk E.B E.n false x 1)) (1 • 1) -/ exact d.pend.arc rfl⟩
lemma core_ok (h : pCore a b o c = 0) (hb : 0 ≤ β → β = dBeta ∧ pNice a o = 0) (d : Dom (g x) z (ρw (pLeg b o c / 4096))) :
    Path g β (if pConv b o c = 0 then 0 else pN a) {x} (E.st (pFrom a b o c)) (E.st (pInto a b o c))
      (Ori (o ≠ 0) (· * E.bz (o ≠ 0) x z * ·) (E.ltr (pLet (fLet a) o)) (E.ltr (pLet (fLet b) c))) (j3 (fC a) * j3 (fC b)) := by
  rw [pCore.iff] at h; obtain ⟨p, e, h⟩ := h; obtain ⟨l, o2, -⟩ := pOk.iff.1 p
  --> p : pOk a o = 0;  e : pEnd1 a o = 4 * (pLeg b o c % 4096) + o
  --> h : if pConv b o c = 0 then b < nFact ∧ fKind a = 1 else pOk b c = 0 ∧ (if o = 0 then pSrc b b c else pTgt b b c) = 4 * pLeg b o c + o
  --> l : a < nFact;  o2 : o < 2
  obtain ⟨o, rfl⟩ : ∃ b : Bool, o = b.toNat := by simp; omega
  --> ⊢ Path g β (if pConv b o.toNat c = 0 then 0 else pN a) {x} (E.st (pFrom a b o.toNat c)) (E.st (pInto a b o.toNat c)) (Ori (decide (o.toNat ≠ 0)) (fun x1 x2 => x1 * E.bz (decide (o.toNat ≠ 0)) x z * x2) (E.ltr (pLet (fLet a) o.toNat)) (E.ltr (pLet (fLet b) c))) (j3 (fC a) * j3 (fC b))
  have : Cov (jc (bk E.B E.n o x z)) := E.bz_eq .. ▸ inferInstance
  rw [pFrom.eq, pInto.eq]; by_cases k : pConv b o.toNat c = 0 <;> simp only [k, ↓reduceIte] at h ⊢
  --> k : pConv b o.toNat c = 0;  h : b < nFact ∧ fKind a = 1
  --> ⊢ Path g β 0 {x} (E.st (if o.toNat = 0 then pSrc a a o.toNat else pSrc b b c)) (E.st (if o.toNat = 0 then pTgt b b c else pTgt a a o.toNat)) … (j3 (fC a) * j3 (fC b))
  · rw [pConv.iff] at k; obtain ⟨k, rfl⟩ := k; rw [pLeg.eq, if_pos rfl] at e d; replace e : fG a = fF b % 4096 := by simp [pEnd1.eq, h] at e; /-> k : fKind b = 4;  d : Dom (g x) z (ρw (fF b / 4096));  e : 4 * fG a = 4 * (fF b % 4096) -/ omega
    --> k : fKind b = 4;  d : Dom (g x) z (ρw (fF b / 4096))
    --> ⊢ Path g β 0 {x} (E.st (if o.toNat = 0 then pSrc a a o.toNat else pSrc b b o.toNat)) (E.st (if o.toNat = 0 then pTgt b b o.toNat else pTgt a a o.toNat)) (Ori (decide (o.toNat ≠ 0)) … (E.ltr (pLet (fLet a) o.toNat)) (E.ltr (pLet (fLet b) o.toNat))) (j3 (fC a) * j3 (fC b))
    have A := E.holds l o; have B := E.holds h.1 o; simp [k, h, e, Hat, -tsp] at A B
    --> A : ∀ k < 3, Snk (hat E.B E.n (!o) (fF a % 4096) (ρw (fF a / 4096))) (hat E.B E.n o (fF b % 4096) δ₀) (tsp o (prt (E.ltr (pLet (fLet a) o.toNat)) k)) (fC a k)
    --> B : ∀ k < 3, Fro (cv 0) (hat E.B E.n o (fF b % 4096) (ρw (fF b / 4096))) (hat E.B E.n (!o) (fG b % 4096) (ρw (fG b / 4096))) (tsp o (prt (E.ltr (pLet (fLet b) o.toNat)) k)) (fC b k)
    have H (k a m b) := (B m b).conv (A k a) d (mul_nonneg (fC_nn l k a) (fC_nn h.1 m b)) (hom ..).choose_spec (hom ..).choose_spec
    --> H : ∀ k < 3, ∀ m < 3, Ori (!o) (Bd g {x}) (sd (!o) (hat E.B E.n (!o) (fG b % 4096) (ρw (fG b / 4096)))) (sd (!o) (hat E.B E.n (!o) (fF a % 4096) (ρw (fF a / 4096)))) (Ori o (fun x1 x2 => x1 * bk E.B E.n o x z * x2) (cm (prt (E.ltr (pLet (fLet a) o.toNat)) k)) (cm (prt (E.ltr (pLet (fLet b) o.toNat)) m))) (fC a k * fC b m)
    cases o <;> simp [pSrc.eq, pTgt.eq, pEnd0.eq, pEnd1.eq, k, h, bz_eq] <;> refine ⟨?_, by simp, mul_mem (mul_mem Num.mem (sp_jc.2 bk_mem)) Num.mem⟩
    --> hb : 0 ≤ β → β = dBeta ∧ pNice a false.toNat = 0;  p : pOk a false.toNat = 0;  o2 : false.toNat < 2
    --> this : Cov (jc (bk E.B E.n false x z))
    --> A : ∀ k < 3, Snk (hat E.B E.n (!false) (fF a % 4096) (ρw (fF a / 4096))) (hat E.B E.n false (fF b % 4096) δ₀) (tsp false (prt (E.ltr (pLet (fLet a) false.toNat)) k)) (fC a k)
    --> B : ∀ k < 3, Fro (cv 0) (hat E.B E.n false (fF b % 4096) (ρw (fF b / 4096))) (hat E.B E.n (!false) (fG b % 4096) (ρw (fG b / 4096))) (tsp false (prt (E.ltr (pLet (fLet b) false.toNat)) k)) (fC b k)
    --> H : ∀ k < 3, ∀ m < 3, Ori (!false) (Bd g {x}) (sd (!false) (hat E.B E.n (!false) (fG b % 4096) (ρw (fG b / 4096)))) (sd (!false) (hat E.B E.n (!false) (fF a % 4096) (ρw (fF a / 4096)))) (Ori false (fun x1 x2 => x1 * bk E.B E.n false x z * x2) (cm (prt (E.ltr (pLet (fLet a) false.toNat)) k)) (cm (prt (E.ltr (pLet (fLet b) false.toNat)) m))) (fC a k * fC b m)
    --> ⊢ JB (Bd g {x} (sd true (E.Hat true (fF a))) (sd true (E.Hat true (fG b)))) (E.ltr (pLet (fLet a) 0) * jc (bk E.B E.n false x z) * E.ltr (pLet (fLet b) 0)) (j3 (fC a) * j3 (fC b))
    · exact .prt2 (fC_nn l) (fC_nn h.1) .zero Bd.add H
    --> hb : 0 ≤ β → β = dBeta ∧ pNice a true.toNat = 0;  p : pOk a true.toNat = 0;  o2 : true.toNat < 2
    --> this : Cov (jc (bk E.B E.n true x z))
    --> A : ∀ k < 3, Snk (hat E.B E.n (!true) (fF a % 4096) (ρw (fF a / 4096))) (hat E.B E.n true (fF b % 4096) δ₀) (tsp true (prt (E.ltr (pLet (fLet a) true.toNat)) k)) (fC a k)
    --> B : ∀ k < 3, Fro (cv 0) (hat E.B E.n true (fF b % 4096) (ρw (fF b / 4096))) (hat E.B E.n (!true) (fG b % 4096) (ρw (fG b / 4096))) (tsp true (prt (E.ltr (pLet (fLet b) true.toNat)) k)) (fC b k)
    --> H : ∀ k < 3, ∀ m < 3, Ori (!true) (Bd g {x}) (sd (!true) (hat E.B E.n (!true) (fG b % 4096) (ρw (fG b / 4096)))) (sd (!true) (hat E.B E.n (!true) (fF a % 4096) (ρw (fF a / 4096)))) (Ori true (fun x1 x2 => x1 * bk E.B E.n true x z * x2) (cm (prt (E.ltr (pLet (fLet a) true.toNat)) k)) (cm (prt (E.ltr (pLet (fLet b) true.toNat)) m))) (fC a k * fC b m)
    --> ⊢ JB (Bd g {x} (sd false (E.Hat false (fG b))) (sd false (E.Hat false (fF a)))) (E.ltr (pLet (fLet b) 1) * jc (bk E.B E.n true x z) * E.ltr (pLet (fLet a) 1)) (j3 (fC a) * j3 (fC b))
    · rw [mul_comm (j3 _)]; /-> ⊢ JB … … (j3 (fC b) * j3 (fC a)) -/ exact .prt2 (fC_nn h.1) (fC_nn l) .zero Bd.add fun k p m q => mul_comm (fC a m) _ ▸ H m q k p
  --> k : ¬pConv b o.toNat c = 0
  --> h : pOk b c = 0 ∧ (if o.toNat = 0 then pSrc b b c else pTgt b b c) = 4 * pLeg b o.toNat c + o.toNat
  --> ⊢ Path g β (pN a) {x} (E.st (if o.toNat = 0 then pSrc a a o.toNat else pSrc b b c)) (E.st (if o.toNat = 0 then pTgt b b c else pTgt a a o.toNat)) … (j3 (fC a) * j3 (fC b))
  have A := E.prim_ok (g := g) p hb; have B := (E.prim_ok (g := g) (β := -1) h.1 (by norm_num)).arc; have D := E.dom_arc d
  --> A : Path g β (pN a) ∅ (E.st (pSrc a a o.toNat)) (E.st (pTgt a a o.toNat)) (E.ltr (pLet (fLet a) o.toNat)) (j3 (fC a))
  --> B : Arc g ∅ (E.st (pSrc b b c)) (E.st (pTgt b b c)) (E.ltr (pLet (fLet b) c)) (j3 (fC b))
  --> D : Arc g {x} (E.st (4 * (pLeg b o.toNat c % 4096))) (E.st (4 * pLeg b o.toNat c)) (E.bz false x z) 1 ∧ Arc g {x} (E.st (4 * pLeg b o.toNat c + 1)) (E.st (4 * (pLeg b o.toNat c % 4096) + 1)) (E.bz true x z) 1 ∧ (z = 1 → Arc g {x} (E.st (4 * (pLeg b o.toNat c % 4096) + 1)) (E.st (4 * pLeg b o.toNat c + 2)) (E.bz false x z) 1)
  replace h := h.2; cases o <;> simp at e h <;> simp only [h] at B <;> simp [pSrc.eq a, pTgt.eq a, e, -st_eq] at A B ⊢
  --> hb : 0 ≤ β → β = dBeta ∧ pNice a false.toNat = 0;  d : Dom (g x) z (ρw (pLeg b false.toNat c / 4096))
  --> p : pOk a false.toNat = 0;  o2 : false.toNat < 2;  this : Cov (jc (bk E.B E.n false x z))
  --> k : ¬pConv b false.toNat c = 0
  --> D : Arc g {x} (E.st (4 * (pLeg b false.toNat c % 4096))) (E.st (4 * pLeg b false.toNat c)) (E.bz false x z) 1 ∧ Arc g {x} (E.st (4 * pLeg b false.toNat c + 1)) (E.st (4 * (pLeg b false.toNat c % 4096) + 1)) (E.bz true x z) 1 ∧ (z = 1 → Arc g {x} (E.st (4 * (pLeg b false.toNat c % 4096) + 1)) (E.st (4 * pLeg b false.toNat c + 2)) (E.bz false x z) 1)
  --> e : pEnd1 a 0 = 4 * (pLeg b 0 c % 4096);  h : pSrc b b c = 4 * pLeg b 0 c
  --> B : Arc g ∅ (E.st (4 * pLeg b 0 c)) (E.st (pTgt b b c)) (E.ltr (pLet (fLet b) c)) (j3 (fC b))
  --> A : Path g β (pN a) ∅ (E.st (pEnd0 a 0)) (E.st (4 * (pLeg b 0 c % 4096))) (E.ltr (pLet (fLet a) 0)) (j3 (fC a))
  --> ⊢ Path g β (pN a) {x} (E.st (pEnd0 a 0)) (E.st (pTgt b b c)) (E.ltr (pLet (fLet a) 0) * E.bz false x z * E.ltr (pLet (fLet b) c)) (j3 (fC a) * j3 (fC b))
  · simpa [mul_assoc] using A.mul (m := 0) (D.1.mul B (by simp))
  --> hb : 0 ≤ β → β = dBeta ∧ pNice a true.toNat = 0;  d : Dom (g x) z (ρw (pLeg b true.toNat c / 4096))
  --> p : pOk a true.toNat = 0;  e : pEnd1 a 1 = 4 * (pLeg b 1 c % 4096) + 1;  o2 : true.toNat < 2
  --> this : Cov (jc (bk E.B E.n true x z));  k : ¬pConv b true.toNat c = 0
  --> D : Arc g {x} (E.st (4 * (pLeg b true.toNat c % 4096))) (E.st (4 * pLeg b true.toNat c)) (E.bz false x z) 1 ∧ Arc g {x} (E.st (4 * pLeg b true.toNat c + 1)) (E.st (4 * (pLeg b true.toNat c % 4096) + 1)) (E.bz true x z) 1 ∧ (z = 1 → Arc g {x} (E.st (4 * (pLeg b true.toNat c % 4096) + 1)) (E.st (4 * pLeg b true.toNat c + 2)) (E.bz false x z) 1)
  --> h : pTgt b b c = 4 * pLeg b 1 c + 1
  --> B : Arc g ∅ (E.st (pSrc b b c)) (E.st (4 * pLeg b 1 c + 1)) (E.ltr (pLet (fLet b) c)) (j3 (fC b))
  --> A : Path g β (pN a) ∅ (E.st (4 * (pLeg b 1 c % 4096) + 1)) (E.st (pEnd0 a 1)) (E.ltr (pLet (fLet a) 1)) (j3 (fC a))
  --> ⊢ Path g β (pN a) {x} (E.st (pSrc b b c)) (E.st (pEnd0 a 1)) (E.ltr (pLet (fLet b) c) * E.bz true x z * E.ltr (pLet (fLet a) 1)) (j3 (fC a) * j3 (fC b))
  · rw [mul_comm (j3 _)]; /-> ⊢ Path g β (pN a) {x} (E.st (pSrc b b c)) (E.st (pEnd0 a 1)) … (j3 (fC b) * j3 (fC a)) -/ simpa using Path.mul (n := 0) (B.mul D.2.1 (by simp)) A

section
variable [π : Par] (hβ : π.β = dBeta) {cr cr' : ℕ}
include hβ
lemma iβ_nn {j p} (h : j.1 = 0 → p) (l : 0 ≤ iβ j) : iβ j = dBeta ∧ p := by unfold iβ at *; split at l <;> simp_all; /-> h✝ : ¬j = 0;  l : 1 ≤ 0  ⊢ -1 = dBeta ∧ p -/ norm_num at l
theorem cor_ok (l : c < nCor) (h : cr' + 1 ≤ cr + 2 * coN c) : CorT (E.ty (coSrc c) cr) (E.ty (coTgt c) cr') (j3 <| coC c ·) := fun g => ⟨_, h, fun j => by
  --> ⊢ Path (iw g j) (iβ j) (coN c) ∅ ((E.ty (coSrc c) cr).st j) ((E.ty (coTgt c) cr').st j) ((E.ty (coSrc c) cr).G.a * E.cor' (E.ty (coSrc c) cr).q (E.ty (coTgt c) cr').q * (E.ty (coTgt c) cr').G.b) ((fun x => j3 (coC c ↑x)) j)
  obtain ⟨w, a, b, n, l, e⟩ := coInst.iff.1 (hC.cors c l j j.2)
  --> w : coWord (tyX (coSrc c)) (tyX (coTgt c)) (pLet (fLet (coF c (↑j) 0)) (coO c 0)) (pLet (fLet (coF c (↑j) 1)) (coO c 1)) = 0
  --> a : pOk (coF c (↑j) 0) (coO c 0) = 0;  b : pOk (coF c (↑j) 1) (coO c 1) = 0
  --> n : ↑j = 0 → pNice (coF c (↑j) 0) (coO c 0) = 0 ∧ pNice (coF c (↑j) 1) (coO c 1) = 0
  --> l : coN c ≤ pN (coF c (↑j) 0) + pN (coF c (↑j) 1)
  --> e : pSrc (coF c (↑j) 0) (coF c (↑j) 0) (coO c 0) = tySt (coSrc c) ↑j ∧ pTgt (coF c (↑j) 0) (coF c (↑j) 0) (coO c 0) = pSrc (coF c (↑j) 1) (coF c (↑j) 1) (coO c 1) ∧ pTgt (coF c (↑j) 1) (coF c (↑j) 1) (coO c 1) = tySt (coTgt c) ↑j
  have := ((e.2.1 ▸ E.prim_ok (g := iw g j) a (iβ_nn hβ (n · |>.1))).mul (E.prim_ok b (iβ_nn hβ (n · |>.2))) (by simp)).le l
  --> this : Path (iw g j) (iβ j) (coN c) (∅ ∪ ∅) (E.st (pSrc (coF c (↑j) 0) (coF c (↑j) 0) (coO c 0))) (E.st (pTgt (coF c (↑j) 1) (coF c (↑j) 1) (coO c 1))) (E.ltr (pLet (fLet (coF c (↑j) 0)) (coO c 0)) * E.ltr (pLet (fLet (coF c (↑j) 1)) (coO c 1))) (j3 (fC (coF c (↑j) 0)) * j3 (fC (coF c (↑j) 1)))
  simpa only [ty, E.corner_eq w, e, j3_mul, ← coC.eq, Set.union_self] using this⟩

theorem cell_ok {s : Shape} {cut : Prop} (l : c < nCell) (hθ : ∀ j, π.θ j = pTh (cePar c) j / 4096) (h : cr' ≤ cr + 2 * ceN c) (hs : s.cls = ceCls c)
    (hw : ∀ d, (s.p d).wt = legWt (ceLeg c d)) (hc : cut → ceCut c ≠ 0) :
    (s.bump → qOf (tyX (ceSrc c)) = 2 ∧ qOf (tyX (ceTgt c)) = 2) ∧ CellT cut s (E.ty (ceSrc c) cr) (E.ty (ceTgt c) cr') (j3 <| ceC c ·) := by
  obtain ⟨w, bu, ins⟩ := ceOk.iff.1 (hC.cells c l)
  --> w : ceWord (tyX (ceSrc c)) (tyX (ceTgt c)) (ceO c) (fLet (ceA c 0)) (fLet (ceB c 0)) = 0
  --> bu : if tyX (ceSrc c) = 2 ∧ tyX (ceTgt c) = 2 then 0 < ceCls c else ceCls c = 0
  --> ins : ∀ j < 5, ceInst c j = 0
  replace bu : s.bump ↔ tyX (ceSrc c) = 2 ∧ tyX (ceTgt c) = 2 := by rw [← s.cls_eq.2.1]; only bu hs; /-> ⊢ 0 < s.cls ↔ tyX (ceSrc c) = 2 ∧ tyX (ceTgt c) = 2 -/ grind only
  refine ⟨by simp +contextual [bu]; intros; rfl, fun g x k hg => ?_⟩
  --> g : Leg → ℕ → ℝ;  x : Site;  k : Fin 4
  --> hg : ∀ (d : Fin 4), s.has d = true → g (Leg.site x (k + d)) = (s.p d).wt
  --> ⊢ Til g cut ((fun d => Leg.site x (k + d)) '' {d | s.has d = true}) (E.ty (ceSrc c) cr) (E.ty (ceTgt c) cr') (E.cell s x k (E.ty (ceSrc c) cr).q (E.ty (ceTgt c) cr').q) fun x => j3 (ceC c ↑x)
  let L := if s.has 3 then E.bz true (.site x (k + 3)) 1 else 1; let R := if s.has 1 then E.bz false (.site x (k + 1)) 1 else 1
  let β := E.bz (ceO c ≠ 0) (.site x k)
  let X (z) := L * Ori (ceO c ≠ 0) (· * β z * ·) (E.ltr (pLet (fLet (ceA c 0)) (ceO c))) (E.ltr (pLet (fLet (ceB c 0)) (ceO c))) * R
  simp only [Til, Seg, ty]; have e := E.cell_eq w x k
  --> e : ((E.gauge (tyX (ceSrc c))).a * if tyX (ceSrc c) = 2 ∧ tyX (ceTgt c) = 2 then E.T (Leg.site x k) else E.cel' x k (qOf (tyX (ceSrc c))) (qOf (tyX (ceTgt c)))) * (E.gauge (tyX (ceTgt c))).b = Ori (decide (ceO c ≠ 0)) (fun x1 x2 => x1 * E.bz (decide (ceO c ≠ 0)) (Leg.site x k) 1 * x2) (E.ltr (pLet (fLet (ceA c 0)) (ceO c))) (E.ltr (pLet (fLet (ceB c 0)) (ceO c)))
  --> ⊢ ∃ Y, vev Y = 0 ∧ (cut → Cuts (E.cell s x k (qOf (tyX (ceSrc c))) (qOf (tyX (ceTgt c))) - Y)) ∧ ∀ (z : ℂ), ‖z‖ ≤ 4 / 3 → ∃ k_1, cr' + 0 ≤ cr + 2 * k_1 ∧ ∀ (j : Ins), Path (iw g j) (iβ j) k_1 … (E.st (tySt (ceSrc c) ↑j)) (E.st (tySt (ceTgt c) ↑j)) ((E.gauge (tyX (ceSrc c))).a * (E.cell s x k (qOf (tyX (ceSrc c))) (qOf (tyX (ceTgt c))) + (z - 1) • Y) * (E.gauge (tyX (ceTgt c))).b) (j3 (ceC c ↑j))
  set G := E.gauge (tyX (ceSrc c)); set H := E.gauge (tyX (ceTgt c))
  --> ⊢ ∃ Y, vev Y = 0 ∧ … ∧ ∀ (z : ℂ), ‖z‖ ≤ 4 / 3 → ∃ k_1, cr' + 0 ≤ cr + 2 * k_1 ∧ ∀ (j : Ins), Path (iw g j) (iβ j) k_1 … (E.st (tySt (ceSrc c) ↑j)) (E.st (tySt (ceTgt c) ↑j)) (G.a * … * H.b) (j3 (ceC c ↑j))
  replace e : E.cell s x k (qOf (tyX (ceSrc c))) (qOf (tyX (ceTgt c))) = G.b * X 1 * H.a := by
    simp only [X, β, ← e, ← bu]; by_cases b : s.bump <;> simp [cell, b, L, R, mul_assoc, Gauge.inv]
    --> b : s.bump = true  ⊢ (long)
    cases s.prev <;> cases s.next <;> simp [G, H, gauge, bu.1 b, bz]
  obtain ⟨A, B, _, _, f⟩ : ∃ A B, Cov A ∧ Cov B ∧ ∀ z, G.b * X z * H.a = A * β z * B := by
    have this (a b) : ∃ A B, Cov A ∧ Cov B ∧ ∀ z, G.b * (L * (E.ltr a * β z * E.ltr b) * R) * H.a = A * β z * B :=
      ⟨G.b * L * E.ltr a, E.ltr b * R * H.a, inferInstance, inferInstance, by simp only [mul_assoc, implies_true]⟩
    unfold X; /-> ⊢ ∃ A B, Cov A ∧ Cov B ∧ ∀ (z : ℂ), G.b * (L * Ori (decide (ceO c ≠ 0)) (fun x1 x2 => x1 * β z * x2) (E.ltr (pLet (fLet (ceA c 0)) (ceO c))) (E.ltr (pLet (fLet (ceB c 0)) (ceO c))) * R) * H.a = A * β z * B -/ cases decide (ceO c ≠ 0) <;> apply this
  let y : ℂ := if ceCut c = 0 then 0 else 1
  refine ⟨y • (A * (E.I - jc E.V.P) * B), by simp, fun h => ⟨ah (kill .univ) A, ah (kill .univ) B, inferInstance, inferInstance,
    ⟨ap_mem (sp_univ _) fun _ h => by simp [kill_all h]; mem [y_mem]⟩, ⟨ap_mem (sp_univ _) fun _ h => by simp [kill_all h]; mem [y_mem]⟩, ?_⟩, fun z hz => ⟨_, h, fun j => ?_⟩⟩
  --> h : cut
  --> ⊢ (ap (kill Set.univ).toLinearMap) (… - y • (A * (E.I - jc E.V.P) * B)) = (ap (kill Set.univ).toLinearMap) A * jc E.V.P * (ap (kill Set.univ).toLinearMap) B
  · simp only [e, f, β]; /-> ⊢ (ap (kill Set.univ).toLinearMap) (A * E.bz (decide (ceO c ≠ 0)) (Leg.site x k) 1 * B - y • (A * (E.I - jc E.V.P) * B)) = … -/ cases decide (ceO c ≠ 0) <;> simp [y, hc h, bz, kill_bra, mul_sub, sub_mul]
  --> z : ℂ;  hz : ‖z‖ ≤ 4 / 3;  j : Ins
  --> ⊢ Path (iw g j) (iβ j) (ceN c) … (E.st (tySt (ceSrc c) ↑j)) (E.st (tySt (ceTgt c) ↑j)) (G.a * (… + (z - 1) • y • (A * (E.I - jc E.V.P) * B)) * H.b) (j3 (ceC c ↑j))
  obtain ⟨z', hz, z1, eq⟩ : ∃ z', ‖z'‖ ≤ 4 / 3 ∧ (ceCut c = 0 → z' = 1) ∧ (z - 1) * y = z' - 1 := by
    by_cases h : ceCut c = 0 <;> [use 1; use z] <;> norm_num [y, h, hz]
  rw [e, show _ + (z - 1) • _ = G.b * X z' * H.a by rw [f, f, smul_smul, eq]; /-> ⊢ A * β 1 * B + (z' - 1) • (A * (E.I - jc E.V.P) * B) = A * β z' * B -/ simp [β, bz, mul_add, add_mul],
    show G.a * _ * H.b = X z' by simp [mul_assoc, Gauge.inv]]
  --> ⊢ Path (iw g j) (iβ j) (ceN c) … (E.st (tySt (ceSrc c) ↑j)) (E.st (tySt (ceTgt c) ↑j)) (X z') (j3 (ceC c ↑j))
  obtain ⟨a, b, co, n, ni, d, p, q⟩ := ceInst.iff.1 (ins j j.2)
  --> a : fLet (ceA c ↑j) = fLet (ceA c 0)
  --> b : pLet (fLet (ceB c ↑j)) (ceP c) = pLet (fLet (ceB c 0)) (ceO c)
  --> co : pCore (ceA c ↑j) (ceB c ↑j) (ceO c) (ceP c) = 0
  --> n : ceN c ≤ if pConv (ceB c ↑j) (ceO c) (ceP c) = 0 then 0 else pN (ceA c ↑j)
  --> ni : ↑j = 0 → pNice (ceA c ↑j) (ceO c) = 0
  --> d : vDom (pLeg (ceB c ↑j) (ceO c) (ceP c) / 4096) (ceLeg c 0) (pTh (cePar c) ↑j) (ceCut c) = 0
  --> p : if hasLeg (ceCls c) 3 = 0 then tySt (ceSrc c) ↑j % 4 = 1 ∧ pFrom (ceA c ↑j) (ceB c ↑j) (ceO c) (ceP c) = 4 * (tySt (ceSrc c) ↑j / 4 % 4096) + 1 ∧ vDom (tySt (ceSrc c) ↑j / 4 / 4096) (ceLeg c 3) (pTh (cePar c) ↑j) 0 = 0 else pFrom (ceA c ↑j) (ceB c ↑j) (ceO c) (ceP c) = tySt (ceSrc c) ↑j
  --> q : if hasLeg (ceCls c) 1 = 0 then tySt (ceTgt c) ↑j % 2 = 0 ∧ pInto (ceA c ↑j) (ceB c ↑j) (ceO c) (ceP c) = 4 * (tySt (ceTgt c) ↑j / 4 % 4096) + tySt (ceTgt c) ↑j % 4 / 2 ∧ vDom (tySt (ceTgt c) ↑j / 4 / 4096) (ceLeg c 1) (pTh (cePar c) ↑j) 0 = 0 else pInto (ceA c ↑j) (ceB c ↑j) (ceO c) (ceP c) = tySt (ceTgt c) ↑j
  have dom {w c' z} (d) (e : s.has d) (h : vDom w (ceLeg c d) (pTh (cePar c) j) c' = 0) (a : ‖z‖ ≤ 4 / 3) (b : c' = 0 → z = 1) :
      Dom (iw g j (.site x (k + d))) z (ρw w) := by unfold iw; rw [hg d e, hw, hθ]; /-> ⊢ Dom (fun N => (↑(pTh (cePar c) ↑j) / 4096) ^ N * legWt (ceLeg c ↑d) N) z (ρw w) -/ exact dom_ok h a b
  have core := (E.core_ok co (iβ_nn hβ ni) (dom 0 rfl d hz z1)).le n
  --> core : Path (iw g j) (iβ j) (ceN c) {Leg.site x (k + 0)} (E.st (pFrom (ceA c ↑j) (ceB c ↑j) (ceO c) (ceP c))) (E.st (pInto (ceA c ↑j) (ceB c ↑j) (ceO c) (ceP c))) (Ori (decide (ceO c ≠ 0)) (fun x1 x2 => x1 * E.bz (decide (ceO c ≠ 0)) (Leg.site x (k + 0)) z' * x2) (E.ltr (pLet (fLet (ceA c ↑j)) (ceO c))) (E.ltr (pLet (fLet (ceB c ↑j)) (ceP c)))) (j3 (fC (ceA c ↑j)) * j3 (fC (ceB c ↑j)))
  simp only [← hs, show hasLeg s.cls 3 = 0 ↔ _ from s.cls_eq.2.2 3, show hasLeg s.cls 1 = 0 ↔ _ from s.cls_eq.2.2 1] at p q
  --> p : if s.has 3 = true then … else …;  q : if s.has 1 = true then … else …
  have p : Arc (iw g j) {i | s.has 3 ∧ i = .site x (k + 3)} (E.st (tySt (ceSrc c) j)) (E.st (pFrom (ceA c j) (ceB c j) (ceO c) (ceP c))) L 1 := by
    unfold L; split_ifs at p ⊢ with e; swap; /-> e : ¬s.has 3 = true;  p : pFrom (ceA c ↑j) (ceB c ↑j) (ceO c) (ceP c) = tySt (ceSrc c) ↑j  ⊢ Arc (iw g j) … (E.st (tySt (ceSrc c) ↑j)) … 1 1 -/ exact p ▸ .one
    --> e : s.has 3 = true
    --> p : tySt (ceSrc c) ↑j % 4 = 1 ∧ pFrom (ceA c ↑j) (ceB c ↑j) (ceO c) (ceP c) = 4 * (tySt (ceSrc c) ↑j / 4 % 4096) + 1 ∧ vDom (tySt (ceSrc c) ↑j / 4 / 4096) (ceLeg c 3) (pTh (cePar c) ↑j) 0 = 0
    --> ⊢ Arc (iw g j) … (E.st (tySt (ceSrc c) ↑j)) … (E.bz true (Leg.site x (k + 3)) 1) 1
    rw [p.2.1]; rw (occs := [1]) [← Nat.div_add_mod (tySt ..) 4]
    --> ⊢ Arc (iw g j) … (E.st (4 * (tySt (ceSrc c) ↑j / 4) + tySt (ceSrc c) ↑j % 4)) (E.st (4 * (tySt (ceSrc c) ↑j / 4 % 4096) + 1)) (E.bz true (Leg.site x (k + 3)) 1) 1
    simpa only [p.1, e, true_and] using! (E.dom_arc (dom 3 e p.2.2 (z := 1) (by norm_num) (by simp))).2.1
  have q : Arc (iw g j) {i | s.has 1 ∧ i = .site x (k + 1)} (E.st (pInto (ceA c j) (ceB c j) (ceO c) (ceP c))) (E.st (tySt (ceTgt c) j)) R 1 := by
    unfold R; split_ifs at q ⊢ with e; swap; /-> e : ¬s.has 1 = true;  q : pInto (ceA c ↑j) (ceB c ↑j) (ceO c) (ceP c) = tySt (ceTgt c) ↑j  ⊢ Arc (iw g j) … … (E.st (tySt (ceTgt c) ↑j)) 1 1 -/ exact q ▸ .one
    --> e : s.has 1 = true
    --> q : tySt (ceTgt c) ↑j % 2 = 0 ∧ pInto (ceA c ↑j) (ceB c ↑j) (ceO c) (ceP c) = 4 * (tySt (ceTgt c) ↑j / 4 % 4096) + tySt (ceTgt c) ↑j % 4 / 2 ∧ vDom (tySt (ceTgt c) ↑j / 4 / 4096) (ceLeg c 1) (pTh (cePar c) ↑j) 0 = 0
    --> ⊢ Arc (iw g j) … … (E.st (tySt (ceTgt c) ↑j)) (E.bz false (Leg.site x (k + 1)) 1) 1
    have d := E.dom_arc (dom 1 e q.2.2 (z := 1) (by norm_num) (by simp))
    rw (occs := [1]) [← Nat.div_add_mod (tySt ..) 4]
    --> ⊢ Arc (iw g j) … … (E.st (4 * (tySt (ceTgt c) ↑j / 4) + tySt (ceTgt c) ↑j % 4)) (E.bz false (Leg.site x (k + 1)) 1) 1
    obtain h | h : tySt (ceTgt c) j % 4 = 0 ∨ tySt (ceTgt c) j % 4 = 2 := by omega
    all_goals simp only [q.2.1, e, h, true_and]
    --> ⊢ Arc (iw g j) {i | i = Leg.site x (k + 1)} (E.st (4 * (tySt (ceTgt c) ↑j / 4 % 4096) + 0 / 2)) (E.st (4 * (tySt (ceTgt c) ↑j / 4) + 0)) (E.bz false (Leg.site x (k + 1)) 1) 1
    exacts [d.1, d.2.2 rfl]
  simp only [a, b, add_zero] at core
  --> core : Path (iw g j) (iβ j) (ceN c) {Leg.site x k} … … (Ori (decide (ceO c ≠ 0)) (fun x1 x2 => x1 * E.bz (decide (ceO c ≠ 0)) (Leg.site x k) z' * x2) (E.ltr (pLet (fLet (ceA c 0)) (ceO c))) (E.ltr (pLet (fLet (ceB c 0)) (ceO c)))) …
  refine (((Path.mul (n := 0) p core (by simp)).mul (m := 0) q (by simp +contextual [Set.disjoint_right])).le (by simp)).mono ?_ (by simp [j3_mul, ← ceC.eq])
  --> ⊢ {i | s.has 3 = true ∧ i = Leg.site x (k + 3)} ∪ {Leg.site x k} ∪ {i | s.has 1 = true ∧ i = Leg.site x (k + 1)} ⊆ (fun d => Leg.site x (k + d)) '' {d | s.has d = true}
  rintro _ ((⟨e, rfl⟩ | rfl) | ⟨e, rfl⟩); /-> e : s.has 3 = true  ⊢ Leg.site x (k + 3) ∈ (fun d => Leg.site x (k + d)) '' {d | s.has d = true} -/ exacts [⟨_, e, rfl⟩, ⟨0, rfl, by simp⟩, ⟨_, e, rfl⟩]
end

theorem square_le : ‖val0 (E.r2 * E.r2)‖ ≤ dTail 0 := by
  obtain ⟨t, k, one, ni, le⟩ := hC.square; simp only [fSink.iff] at k
  --> t : ∀ u < 2, ∀ v < 2, sqTerm u v 0 3 3 0 = 0 ∧ sqTerm u v 1 7 10 0 = 0 ∧ sqTerm u v 2 6 11 0 = 0 ∧ sqTerm u v 3 6 4 10 = 0
  --> one : fG (sqK 0) / 4096 = 1;  ni : fG (sqK 1) < nNice
  --> le : sqC5 0 0 2 + sqC5 0 1 2 + 2 * dBeta * sqC5 1 1 2 ≤ dTail 0
  --> k : ∀ u < 2, sqK u < nFact ∧ fKind (sqK u) = 1 ∧ fLet (sqK u) = u ∧ True ∧ True ∧ fC (sqK u) 0 = 1
  have st {u v t x l} (h : sqStep u v t x l = 0) : Arc 0 ∅ (E.st (sqS u v t x)) (E.st (sqS u v t (x + 1))) (E.ltr l) (j3 (fC (sqF u v t x))) := by
    rw [sqStep.iff] at h; /-> h : pOk (sqF u v t x) (sqO u v t x) = 0 ∧ pLet (fLet (sqF u v t x)) (sqO u v t x) = l ∧ pSrc (sqF u v t x) (sqF u v t x) (sqO u v t x) = sqS u v t x ∧ pTgt (sqF u v t x) (sqF u v t x) (sqO u v t x) = sqS u v t (x + 1) -/ simpa only [h] using (E.prim_ok (β := -1) h.1 (by norm_num)).arc
  replace st {u v t a b c} (h : sqTerm u v t a b c = 0) := have ⟨a, b, c, e, f⟩ := sqTerm.iff.1 h; e ▸ f ▸ ((st a).mul (st b) (by simp)).mul (st c) (by simp)
  --> st : ∀ {u v t a b c : ℕ}, sqTerm u v t a b c = 0 → Arc 0 (∅ ∪ ∅ ∪ ∅) (E.st (4 * fG (sqK u))) (E.st (4 * fF (sqK v) + 1)) (E.ltr a * E.ltr b * E.ltr c) (j3 (fC (sqF u v t 0)) * j3 (fC (sqF u v t (0 + 1))) * j3 (fC (sqF u v t (0 + 1 + 1))))
  have r (u) (a : u < 2) (v) (b : v < 2) : Arc 0 ∅ (sd false (E.Hat false (fG (sqK u)))) (sd true (E.Hat true (fF (sqK v)))) E.r2 (j3 (sqC3 u v)) := by
    obtain ⟨a, b, c, d⟩ := t u a v b; convert (((st a).add (st b)).add (st c)).add (st d) using 1 <;> only <;> try simp
    --> ⊢ E.r2 = E.e * E.e + E.e * E.L * E.U' + E.U * (E.L' * E.e) + E.U * E.R0 * E.U'
    · simp [r2, e, R0, U, U', mul_assoc, mul_sub, sub_mul]
    --> ⊢ j3 (sqC3 u v) = j3 (fC (sqF u v 0 0)) * j3 (fC (sqF u v 0 1)) * j3 (fC (sqF u v 0 2)) + j3 (fC (sqF u v 1 0)) * j3 (fC (sqF u v 1 1)) * j3 (fC (sqF u v 1 2)) + j3 (fC (sqF u v 2 0)) * j3 (fC (sqF u v 2 1)) * j3 (fC (sqF u v 2 2)) + j3 (fC (sqF u v 3 0)) * j3 (fC (sqF u v 3 1)) * j3 (fC (sqF u v 3 2))
    · jet; /-> ⊢ sqC3 u v 0 = fC (sqF u v 0 0) 0 * fC (sqF u v 0 1) 0 * fC (sqF u v 0 2) 0 + (fC (sqF u v 1 0) 0 * fC (sqF u v 1 1) 0 * fC (sqF u v 1 2) 0 + (fC (sqF u v 2 0) 0 * fC (sqF u v 2 1) 0 * fC (sqF u v 2 2) 0 + fC (sqF u v 3 0) 0 * fC (sqF u v 3 1) 0 * fC (sqF u v 3 2) 0)) -/ all_goals simp [sqC3.eq, sqC2.eq, sum_range_succ]; ring
  have K (u a) := E.cut_of (g := 0) (c := u) (k u a).1 (by simpa [k u a, pLet.eq] using E.holds (k u a).1 false)
  --> K : ∀ u < 2, Cut 0 (sd true (E.Hat true (fF (sqK u)))) (sd false (E.Hat false (fG (sqK u)))) (E.ltr u) (j3 (fC (sqK u)))
  have c (u v) : (j3 (sqC3 u v) * j3 (fC (sqK v)) * j3 (sqC3 v u) * j3 (fC (sqK u))).c = sqC5 u v 2 := by
    rw [mul_assoc, j3_mul, j3_mul]; simp only [← sqC4.eq]; rw [j3_mul, sqC5.eq]; /-> ⊢ (j3 fun k => if k = 0 then sqC4 u v 0 * sqC4 v u 0 else if k = 1 then sqC4 u v 0 * sqC4 v u 1 + sqC4 u v 1 * sqC4 v u 0 else sqC4 u v 0 * sqC4 v u 2 + sqC4 u v 2 * sqC4 v u 0 + 2 * (sqC4 u v 1 * sqC4 v u 1)).c = if 2 = 0 then sqC4 u v 0 * sqC4 v u 0 else if 2 = 1 then sqC4 u v 0 * sqC4 v u 1 + sqC4 u v 1 * sqC4 v u 0 else sqC4 u v 0 * sqC4 v u 2 + sqC4 u v 2 * sqC4 v u 0 + 2 * (sqC4 u v 1 * sqC4 v u 1) -/ rfl
  have a (v l) := ((r 0 pos v l).jb.close (by simp) (K v l) (r v l 0 pos).jb (K 0 pos)).exa (by simpa [Hat, one] using exa_leg)
  --> a : ∀ v < 2, ‖val0 (jc (1 - (emb E.n) 1) * (E.r2 * E.ltr v * E.r2 * E.ltr 0))‖ ≤ 1 * (j3 (sqC3 0 v) * j3 (fC (sqK v)) * j3 (sqC3 v 0) * j3 (fC (sqK 0))).c
  have p : Path 0 dBeta 1 ∅ _ _ _ _ := ⟨∅, ∅, _, _, _, _, 1, _, _, 1, by simp, r 1 one_lt_two 1 one_lt_two, K 1 one_lt_two, nice (by simp [ni]) (by simp),
    Arc.one, rfl, by simp, le_rfl⟩
  --> p : Path 0 dBeta 1 ∅ (sd false (E.Hat false (fG (sqK 1)))) (sd false (E.Hat false (fG (sqK 1)))) (E.r2 * E.ltr 1 * 1) (j3 (sqC3 1 1) * j3 (fC (sqK 1)) * 1)
  have b := (p.mul p (by simp)).close.1 hC.unit.2.2.2
  --> b : ‖val0 (E.r2 * E.ltr 1 * 1 * (E.r2 * E.ltr 1 * 1))‖ ≤ 2 * dBeta * (j3 (sqC3 1 1) * j3 (fC (sqK 1)) * 1 * (j3 (sqC3 1 1) * j3 (fC (sqK 1)) * 1)).c
  simp only [mul_one, ← mul_assoc, c, one_mul] at a b
  --> a : ∀ v < 2, ‖val0 (jc (1 - (emb E.n) 1) * E.r2 * E.ltr v * E.r2 * E.ltr 0)‖ ≤ sqC5 0 v 2
  --> b : ‖val0 (E.r2 * E.ltr 1 * E.r2 * E.ltr 1)‖ ≤ 2 * dBeta * sqC5 1 1 2
  grw [← le, ← b, ← a 0 pos, ← a 1 one_lt_two, ← norm_add₃_le]; apply le_of_eq; congr 1
  --> ⊢ val0 (E.r2 * E.r2) = val0 (jc (1 - (emb E.n) 1) * E.r2 * E.ltr 0 * E.r2 * E.ltr 0) + val0 (jc (1 - (emb E.n) 1) * E.r2 * E.ltr 1 * E.r2 * E.ltr 0) + val0 (E.r2 * E.ltr 1 * E.r2 * E.ltr 1)
  have x := val0_comm (E.I * E.r2) E.r2; have y := val0_comm E.I (E.r2 * E.I * E.r2)
  --> x : val0 (E.I * E.r2 * E.r2) = val0 (E.r2 * (E.I * E.r2))
  --> y : val0 (E.I * (E.r2 * E.I * E.r2)) = val0 (E.r2 * E.I * E.r2 * E.I)
  simp [← cm_I0, ← I_eq, sub_mul, ← mul_assoc] at x y ⊢; /-> x : val0 (E.I * E.r2 * E.r2) = val0 (E.r2 * E.I * E.r2);  y : val0 (E.I * E.r2 * E.I * E.r2) = val0 (E.r2 * E.I * E.r2 * E.I)  ⊢ val0 (E.r2 * E.r2) = val0 (E.r2 * E.r2) - val0 (E.I * E.r2 * E.r2) + (val0 (E.r2 * E.I * E.r2) - val0 (E.I * E.r2 * E.I * E.r2)) + val0 (E.r2 * E.I * E.r2 * E.I) -/ linear_combination x + y

theorem stable_of {p : LP} {r f} (l : i < nFact) (h : fKind i = 0 ∧ fLet i = 5 ∧ fG i = fF i % 4096) (s : fSink a 1 (fG i) (G % 4096) = 0)
    (d : vDom (fF i / 4096) c 4096 1 = 0) (hw : p.wt = legWt c)
    (good : ∀ e : Box, e 0 = 0 → (∀ k ≠ 0, (r : ℕ) ≤ e k) → (flat p).Good e (fun _ _ => {flat p, flat (cold p)}) ∅ f)
    (le : p.t ≤ 1 ∧ p.n' = 0 ∧ (flat p).F f * fC i 0 < 1.111) : ∃ Y s t, Stable E.T0 Y s t p r (fC i 0) 1 f := by
  have : Num (ah (kill .univ) E.T0) := ⟨ap_mem (sp_univ _) fun _ h => by simp [kill_all h]; /-> x✝ : 𝒜;  h : x✝ ∈ Sup Set.univ  ⊢ ct x✝ • 1 ∈ Sup ∅ -/ mem [y_mem]⟩
  have s := E.snk_I s false; have H := (E.holds l true 0 pos); simp [h, Hat, pLet.eq] at s H
  --> s : Snk (hat E.B E.n true (fF i % 4096) δ₀) (hat E.B E.n false (G % 4096) δ₀) I0 1
  --> H : Chan (hat E.B E.n true (fF i % 4096) (ρw (fF i / 4096))) (hat E.B E.n true (fF i % 4096) δ₀) (prt E.Tr 0)ᵀ (fC i 0)
  refine ⟨ah (kill .univ) E.T0 * (1 - jc E.B.P), _, _, fun _ => ⟨by simpa [vev] using E.vev0.2, by simp⟩, E.mem,
    fun i => ⟨_, 1, inferInstance, inferInstance, this, inferInstance, ?_⟩, ⟨sd_rt, rfl, by simpa using s.down.sink pos⟩, .down (n := E.n) ?_, fun z hz => .down (n := E.n) ?_, good, le⟩
  --> l : i✝ < nFact;  h : fKind i✝ = 0 ∧ fLet i✝ = 5 ∧ fG i✝ = fF i✝ % 4096
  --> s✝ : fSink a 1 (fG i✝) (G % 4096) = 0;  d : vDom (fF i✝ / 4096) c 4096 1 = 0
  --> le : p.t ≤ 1 ∧ p.n' = 0 ∧ (flat p).F f * fC i✝ 0 < 1.111
  --> s : Snk (hat E.B E.n true (fF i✝ % 4096) δ₀) (hat E.B E.n false (G % 4096) δ₀) I0 1
  --> H : Chan (hat E.B E.n true (fF i✝ % 4096) (ρw (fF i✝ / 4096))) (hat E.B E.n true (fF i✝ % 4096) δ₀) (prt E.Tr 0)ᵀ (fC i✝ 0)
  --> i : Leg
  --> ⊢ (ap (kill Set.univ).toLinearMap) ((put i) E.T0 - (ap (kill Set.univ).toLinearMap) E.T0 * (1 - jc E.B.P)) = (ap (kill Set.univ).toLinearMap) E.T0 * jc E.B.P * 1
  · rw [map_sub, put_def, ap_ap, ap_congr (G := (kill .univ).toLinearMap) (sp_univ _) (by simp [kill_all])]; /-> ⊢ … - (ap (kill Set.univ).toLinearMap) (… * (1 - jc E.B.P)) = (ap (kill Set.univ).toLinearMap) E.T0 * jc E.B.P * 1 -/ simp [mul_sub]
  --> ⊢ Bd 0 ∅ (sd true (hat E.B E.n true (fF i % 4096) δ₀)) (sd true (hat E.B E.n true (fF i % 4096) δ₀)) ((emb E.n) E.B.P) 1
  · rw [emb_P]; refine (chan_diag (fun b m => if b.2 ∧ m = 0 then 1 else 0) (by simp [apply_ite norm, ite_le_one]) ?_).bd (o := true) pos
    --> ⊢ ∀ (a : E.B.V) (m : Ms E.n) (b : E.B.V) (m' : Ms E.n), tsp true (Matrix.single (E.B.ext E.n).v (E.B.ext E.n).v 1) (ix a m) (ix b m') = if a = b then if m = m' then if (bl a).2 = true ∧ ↑m = 0 then 1 else 0 else 0 else 0
    only; simp [Matrix.single_apply, bl]; grind only
  --> z : ℂ;  hz : ‖z‖ ≤ 4 / 3
  --> ⊢ Bd (fun x => p.wt) {ℓ} (sd true (hat E.B E.n true (fF i % 4096) δ₀)) (sd true (hat E.B E.n true (fF i % 4096) δ₀)) ((emb E.n) (E.T0 + (z - 1) • ((ap (kill Set.univ).toLinearMap) E.T0 * (1 - jc E.B.P))).o) (fC i 0)
  convert (H.bd (o := true) (fC_nn l 0 pos)).mul0 (Dom.bd (g := fun _ => p.wt) (i := ℓ) (z := z) (o := true) (by simpa [hw] using dom_ok d hz nofun)) using 1; swap; /-> ⊢ fC i 0 = fC i 0 * 1 -/ simp
  --> ⊢ (emb E.n) … = cm (prt E.Tr 0) * bk E.B E.n true ℓ z
  have a := congr($((@T_eq ℓ E).2).o); have b := congr((ah (kill .univ) $((@T_eq ℓ E).2)).o)
  --> s✝ : fSink a✝ 1 (fG i) (G % 4096) = 0;  a : (E.Tr * E.ket ℓ).o = (E.T ℓ).o
  --> b : ((ap (kill Set.univ).toLinearMap) (E.Tr * E.ket ℓ)).o = ((ap (kill Set.univ).toLinearMap) (E.T ℓ)).o
  have : cm (prt E.Tr 0) = E.Tr.o := by ext; /-> i✝ j✝ : E.V.V  ⊢ cm (prt E.Tr 0) i✝ j✝ = E.Tr.o i✝ j✝ -/ simp [prt, Tr, row]
  simp only [ah_mul, ah_num, kill_bra (Set.mem_univ _)] at b
  --> b : (E.Tr * E.I).o = ((ap (kill Set.univ).toLinearMap) (E.T ℓ)).o
  simp [ket, T, up, I, put_self E.mem, ap_emb] at a b
  --> a : E.Tr.o * (put ℓ) (ket0 E.B E.n) = (emb E.n) E.T0.o
  --> b : E.Tr.o * (emb E.n) 1 = (emb E.n) ((ap (kill Set.univ).toLinearMap) E.T0.o)
  rw [this, bk, mul_add, cond, a, ← one_mul (1 - E.B.P), ← emb_mul, mul_smul_comm, ← mul_assoc, b, emb_mul]; /-> ⊢ … = (emb E.n) E.T0.o + (z - 1) • (emb E.n) ((ap (kill Set.univ).toLinearMap) E.T0.o * (1 - E.B.P)) -/ simp
end Sys

end
end RW
end
section -- T.Wts
skip_all "AddLECancellable.add_tsub_cancel_left AddLECancellable.add_tsub_cancel_right AddLECancellable.add_tsub_tsub_cancel CharP.cast_eq_zero EuclideanDomain.div_self EuclideanDomain.mod_eq_zero EuclideanDomain.mod_self EuclideanDomain.zero_div EuclideanDomain.zero_mod Even.all Even.neg_pow Field.mod_eq Fin.val_eq_zero FiniteMultiplicity.neg_iff FiniteMultiplicity.not_of_isUnit_left Finset.diag_mem_sym2_mem_iff Finset.filter_const Finset.filter_eq_self Finset.filter_false Finset.filter_true Finset.forall_mem_const Finset.forall_mem_not_eq Finset.forall_mem_not_eq' Finset.isUnit_iff_singleton … (11164 more characters)


/-! The weights of the ports, and quadratic forms that split into sectors. -/
namespace RW
noncomputable section
setup
open Numerics
variable {a b c f k k' l n o p s v w x F : ℕ} {m : Mo} {y z y' z' : ℕ → ℂ}

def sbl (k : ℕ) : ℤ × Bool := (sW k - 2048, sI k = 0)
def rho (F k m) := ‖ρw (F / 4096) (sbl k) m‖ * nPw (lAmp (F % 4096) k)
lemma rho_nonneg : 0 ≤ rho F k m := by unfold rho; /-> ⊢ 0 ≤ ‖ρw (F / 4096) (sbl k) m‖ * nPw (lAmp (F % 4096) k) -/ positivity
lemma legWt_eq : legWt l n = max √(legW l n) 1e-30 := by simp [legWt, LP.wt, LP.w, LP.g, LP.g', legLP, legW.eq, Nat.even_iff]; /-> ⊢ max (√((if n % 2 = 0 then (lT2 l ^ n)⁻¹ * (lC2 l)⁻¹ else 0) + ((↑(lT l) / 4096) ^ n)⁻¹ * (lC l)⁻¹)) tiny = max (√((if n % 2 = 0 then (lT2 l ^ n)⁻¹ * (lC2 l)⁻¹ else 0) + ((↑(lT l) / 4096) ^ n)⁻¹ * (lC l)⁻¹)) 1e-30 -/ norm_num [tiny]
@[gcongr] lemma nPw_le (h : a ≤ b) : nPw a ≤ nPw b := by logs
lemma rSig_pow : rSig ^ n = Ee (lSig * n : ℕ) := by simp [rSig.eq, nPw_eq, Ee_pow, mul_comm]
lemma legMax_le (h : a < k) : lLeg w (n + 2 * a + 1 - (v - (n + 2 * a))) - lSig * (n + 2 * a) ≤ legMax w v n k := by
  induction a generalizing n k <;> rw [legMax.eq, if_neg (by omega)]; /-> h : 0 < k  ⊢ lLeg w (n + 2 * 0 + 1 - (v - (n + 2 * 0))) - lSig * (n + 2 * 0) ≤ max (lLeg w (n + 1 - (v - n)) - lSig * n) (legMax w v (n + 2) (k - 1)) -/ simp
  --> a✝ : ∀ {k n : ℕ}, n✝ < k → lLeg w (n + 2 * n✝ + 1 - (v - (n + 2 * n✝))) - lSig * (n + 2 * n✝) ≤ legMax w v n k
  --> h : n✝ + 1 < k
  --> ⊢ lLeg w (n + 2 * (n✝ + 1) + 1 - (v - (n + 2 * (n✝ + 1)))) - lSig * (n + 2 * (n✝ + 1)) ≤ max (lLeg w (n + 1 - (v - n)) - lSig * n) (legMax w v (n + 2) (k - 1))
  rename_i ih; /-> ih : ∀ {k n : ℕ}, n✝ < k → lLeg w (n + 2 * n✝ + 1 - (v - (n + 2 * n✝))) - lSig * (n + 2 * n✝) ≤ legMax w v n k -/ exact le_max_of_le_right (by rw [mul_add 2, add_comm (2 * _), ← add_assoc]; /-> ⊢ lLeg w (n + 2 * 1 + 2 * n✝ + 1 - (v - (n + 2 * 1 + 2 * n✝))) - lSig * (n + 2 * 1 + 2 * n✝) ≤ legMax w v (n + 2) (k - 1) -/ exact ih (by omega))
lemma fmHas_iff : fmHas f k = 0 ↔ fmPar f = wPar (sW k) ∧ ∃ e < fmN f, ∃ t < grN (fmLo f + e), grAt (fmLo f + e) t = k := by simp [fmHas.iff]
lemma sum_ms {M} [AddCommMonoid M] (s) (f : Mo → M) : ∑ m ∈ mos n, f m = ∑ m ∈ mos n, f (ms s m) := sum_invol (by simp) f
@[simp] lemma ms_zero : ms s 0 = 0 ∧ (ms s m = 0 ↔ m = 0) := by simp only [← deg_eq_zero, ms_eq, deg_zero, and_self]

variable [hB : Basis]
lemma ρw_odd {b} (h : w < nWt) (e : w % 2 = 1) : ‖ρw w b m‖ ≤ nPw (lSec w (dCs (b.1 + mw m).natAbs % 32)) := by
  simpa [ρw, lSecR.eq, e] using hB.wts.lSec_ w h _ (Nat.mod_lt _ pos)
lemma ρw_max {b} (h : w < nWt) (e : w % 2 = 1) (l : n < 65) : ‖ρw w b m‖ ≤ nPw (lLeg w n) := by
  grw [ρw_odd h e, ← hB.wts.lLeg_ w h n l]; simp only [lLegR.eq, e, ↓reduceIte]; /-> ⊢ nPw (lSec w (dCs (b.1 + mw m).natAbs % 32)) ≤ nPw ((range 32).sup fun c => lSec w c) -/ exact nPw_le (le_most _ (Nat.mod_lt _ pos))
lemma ρw_sym (hk : k < nSt) (e : sW k' = wSym s (sW k) ∧ min (sI k') 1 = min (sI k) 1) : ρw w (sbl k') (ms s m) = ρw w (sbl k) m := by
  have : dCs (sW k' - 2048 + mw (ms s m)).natAbs = dCs (sW k - 2048 + mw m).natAbs := by
    have {q z : ℤ} (h : -4 ≤ z ∧ z ≤ 4) : dCs (16 * q + z).natAbs = 2 * min q.natAbs 7 + min z.natAbs 1 := by only h; rw [dCs.eq]; congr 1; congr 2; omega; /-> ⊢ min ((16 * q + z).natAbs % 16) 1 = min z.natAbs 1 -/ omega
    obtain ⟨q, z, a, b, c⟩ := (Mir.st s hk).add (.mw s m); rw [e.1, a, b, this c, this (by lia)]; /-> q z : ℤ;  a : ↑(sW k) - 2048 + mw m = 16 * q + z;  b : ↑(wSym s (sW k)) - 2048 + mw (ms s m) = (16 * if s % 2 = 0 then q else -q) + if s < 2 then z else -z;  c : -↑(3 + 1) ≤ z ∧ z ≤ ↑(3 + 1)  ⊢ 2 * min (if s % 2 = 0 then q else -q).natAbs 7 + min (if s < 2 then z else -z).natAbs 1 = 2 * min q.natAbs 7 + min z.natAbs 1 -/ simp [apply_ite]
  simp [ρw, sbl, this, lw, show sI k' = 0 ↔ sI k = 0 by omega, ite_apply]
lemma rho_sym (hF : fPlain F = 0) (hk : k < nSt) (l : s < 4) : rho F (atP s k) (ms s m) = rho F k m := by
  rw [fPlain.iff] at hF; rw [rho, rho, ρw_sym hk (atP0 hk l).2.2, ← (hB.wts.forms _ hF.1).2 k hk s l]; /-> hF : F % 4096 < nForm ∧ F / 4096 < nWt ∧ fSet (F % 4096) = 0  ⊢ ‖ρw (F / 4096) (sbl k) m‖ * nPw (lAmp (F % 4096) (atP s k)) = ‖ρw (F / 4096) (sbl k) m‖ * nPw (lAmp (F % 4096) (atP s (fSet (F % 4096) * nSt + k))) -/ simp [hF]
lemma sum_atP {M} [AddCommMonoid M] (l : s < 4) (f : ℕ → M) : ∑ k ∈ range nSt, f k = ∑ k ∈ range nSt, f (atP s k) := sum_invol (by simp +contextual [atP0, l]) f

lemma bxDeg_eq (B : bxHas c x k (deg m) = 0) (hk : k < nSt) (e : mw m + sW k = w) : ∃ a, bxDeg c x (wPar w) + 2 * a = deg m := by
  have : (deg m + wPar (sW k) + wPar w) % 2 = 0 := by
    have P {w : ℕ} (q z) (h : (w : ℤ) = 16 * q + z ∧ -4 ≤ z ∧ z ≤ 4) : wPar w = (q + z) % 2 := by
      only h; push_cast [wPar.eq]; rw [show (w + 8 : ℤ) / 16 = q by omega]; /-> ⊢ (q + ↑w) % 2 = (q + z) % 2 -/ omega
    obtain ⟨q, z, a, -, b⟩ := Mir.st 0 hk; unfold mw at e; have c := @P (sW k) (q + 128) z (by omega)
    --> B : bxHas c✝ x k (deg m) = 0
    --> e : 16 * ↑m.1 + ↑(↑m.2.2 % 2) - (16 * ↑m.2.1 + ↑(↑m.2.2 / 2)) + ↑(sW k) = ↑w;  q z : ℤ
    --> a : ↑(sW k) - 2048 = 16 * q + z;  b : -↑3 ≤ z ∧ z ≤ ↑3;  c : ↑(wPar (sW k)) = (q + 128 + z) % 2
    have d := @P w (q + 128 + m.1 - m.2.1) (z + m.2.2.1 % 2 - m.2.2.1 / 2) (by omega); only c d; rw [deg_eq]; /-> d : ↑(wPar w) = (q + 128 + ↑m.1 - ↑m.2.1 + (z + ↑↑m.2.2 % 2 - ↑↑m.2.2 / 2)) % 2  ⊢ (m.1 + m.2.1 + (↑m.2.2 + 1) / 2 + wPar (sW k) + wPar w) % 2 = 0 -/ omega
  rw [bxHas.iff, fmHas_iff] at B; rw [bxDeg.eq]; /-> B : x < bxN c ∧ bxLo c x ≤ deg m ∧ deg m < bxHi c x ∧ (fmPar (bxF c x) = wPar (sW k) ∧ ∃ e < fmN (bxF c x), ∃ t < grN (fmLo (bxF c x) + e), grAt (fmLo (bxF c x) + e) t = k) ∧ ∀ (k_1 : Fin 4), bxOf c (atP (↑k_1) k) (deg m) = x  ⊢ ∃ a, bxLo c x + (bxLo c x + fmPar (bxF c x) + wPar w) % 2 + 2 * a = deg m -/ exact ⟨(deg m - bxLo c x) / 2, by omega⟩
lemma bxWt_le (B : bxHas c x k (deg m) = 0) (hc : c < 54) (hk : k < nSt) (h : F / 4096 < nWt) (e : mw m + sW k = w) :
    rho F k m / rSig ^ deg m * nPw (4096 * bxU c x) ≼ bxWt c F x (wPar w) - 3 * 2 ^ 20 := by
  obtain ⟨a, e⟩ := bxDeg_eq B hk e; rw [bxHas.iff, fmHas_iff] at B; obtain ⟨l, -, u, ⟨-, g, i, t, j, q⟩, -⟩ := B; replace l := ((hB.box.sizes.2 c hc).2 x l).1
  --> a : ℕ;  e : bxDeg c x (wPar w) + 2 * a = deg m;  u : deg m < bxHi c x;  g : ℕ;  i : g < fmN (bxF c x)
  --> t : ℕ;  j : t < grN (fmLo (bxF c x) + g);  q : grAt (fmLo (bxF c x) + g) t = k;  l : bxHi c x ≤ 64
  simp only [bxWt.eq, rSig_pow]; generalize bxF c x = f, bxDeg .. = n at *
  --> f n : ℕ;  e : n + 2 * a = deg m;  i : g < fmN f;  j : t < grN (fmLo f + g)
  --> q : grAt (fmLo f + g) t = k
  --> ⊢ rho F k m / Ee ↑(lSig * deg m) * nPw (4096 * bxU c x) ≼ ↑(fmAmp (F % 4096) f + legMax (F / 4096) (fmVac f) n ((bxHi c x + 1 - n) / 2) + 4096 * bxU c x) - 3 * 2 ^ 20
  have A : lAmp (F % 4096) k ≤ fmAmp (F % 4096) f := by rw [fmAmp.eq]; /-> ⊢ lAmp (F % 4096) k ≤ have most0 := fun o0_ => have el := fun e => have most1 := fun o0__ => have el_ := fun t => lAmp (F % 4096) (grAt (fmLo f + e) t); have nn := grN (fmLo f + e); (range nn).sup el_; most1 o0_; have nn := fmN f; (range nn).sup el; most0 o0 -/ exact le_sup_of_le (mem_range.2 i) (le_sup_of_le (mem_range.2 j) (q ▸ le_rfl))
  have V : fmVac f ≤ 1 - sI k := by rw [fmVac.eq, ← q]; gcongr; /-> ⊢ sI (grAt (fmLo f + g) t) ≤ ∑ e ∈ range (fmN f), ∑ t ∈ range (grN (fmLo f + e)), sI (grAt (fmLo f + e) t) -/ grw [← single_le_sum_of_canonicallyOrdered (mem_range.2 i), ← single_le_sum_of_canonicallyOrdered (mem_range.2 j)]
  have L := e ▸ @legMax_le a ((bxHi c x + 1 - n) / 2) n (fmVac f) (F / 4096) (by omega); rw [rho]; generalize F / 4096 = w at *
  --> e✝ : mw m + ↑(sW k) = ↑w✝;  h : w < nWt
  --> L : lLeg w (deg m + 1 - (fmVac f - deg m)) - lSig * deg m ≤ legMax w (fmVac f) n ((bxHi c x + 1 - n) / 2)
  --> ⊢ ‖ρw w (sbl k) m‖ * nPw (lAmp (F % 4096) k) / Ee ↑(lSig * deg m) * nPw (4096 * bxU c x) ≼ ↑(fmAmp (F % 4096) f + legMax w (fmVac f) n ((bxHi c x + 1 - n) / 2) + 4096 * bxU c x) - 3 * 2 ^ 20
  suffices h : _ ≤ nPw (lLeg w (deg m + 1 - (fmVac f - deg m))) from ((((Lg.pw h (norm_nonneg _)).mul (.pw le_rfl)).div _).mul (.pw le_rfl)).mono
  --> ⊢ ‖ρw w (sbl k) m‖ ≤ nPw (lLeg w (deg m + 1 - (fmVac f - deg m)))
  by_cases o : w % 2 = 1; /-> o : w % 2 = 1 -/ exact ρw_max h o (by omega)
  --> o : ¬w % 2 = 1
  grw [← hB.wts.lLeg_ w h _ (by omega)]; simp only [lLegR.eq, ρw, o, ↓reduceIte, lw, sbl, decide_eq_true_eq, ← deg_eq_zero]; only V; split
  --> h✝ : deg m = 0
  --> ⊢ ‖if sI k = 0 then 1 else if vTilt w = 0 then 1 else 4 / 3‖ ≤ if deg m + 1 - (fmVac f - deg m) < 2 then if (deg m + 1 - (fmVac f - deg m)) * vTilt w = 0 then 1 else 4 / 3 else (↑(vTh w) / 4096) ^ (deg m + 1 - (fmVac f - deg m) - 1) * max (√(legW (vLeg w) (deg m + 1 - (fmVac f - deg m) - 1))) 1e-30
  · rw [if_pos (c := _ < 2) (by omega)]; split_ifs <;> norm_num; simp_all; /-> h✝³ : m = 0;  h✝² : ¬sI k = 0;  h✝¹ : ¬vTilt w = 0;  h✝ : 1 - fmVac f = 0  ⊢ False -/ omega
  --> h✝ : ¬deg m = 0
  --> ⊢ ‖↑((↑(vTh w) / 4096) ^ deg m * legWt (vLeg w) (deg m))‖ ≤ if deg m + 1 - (fmVac f - deg m) < 2 then if (deg m + 1 - (fmVac f - deg m)) * vTilt w = 0 then 1 else 4 / 3 else (↑(vTh w) / 4096) ^ (deg m + 1 - (fmVac f - deg m) - 1) * max (√(legW (vLeg w) (deg m + 1 - (fmVac f - deg m) - 1))) 1e-30
  rw [if_neg (by omega), show deg m + 1 - _ - 1 = deg m by omega, legWt_eq, Complex.norm_of_nonneg pos]

def pj (w) (z : ℕ → ℂ) (a) := if a < nSt ∧ sW a = w then z a else 0
def Act (s) (z' z : ℕ → ℂ) := ∀ a < nSt, Sg (syS s (sT a)) (z' (sP s a)) (z a)
structure Sect (p) (Φ : (ℕ → ℂ) → (ℕ → ℂ) → ℝ) : Prop where
  sum : ∀ y z, Φ y z = ∑ w ∈ range 4096, Φ (pj (4112 - (pW p + w)) y) (pj w z)
  sym : ∀ s < 4, pSym s p = p ∧ zSign s (pW p) = 0 → ∀ {y z y' z'}, Act s y' y → Act s z' z → Φ y' z' = Φ y z
omit hB in
lemma Sect.lin {Φ Ψ} (h : Sect p Φ) (k : Sect p Ψ) (a b : ℝ) : Sect p fun y z => a * Φ y z - b * Ψ y z :=
  ⟨fun y z => by rw [h.1, k.1, mul_sum, mul_sum, sum_sub_distrib], fun s l e _ _ _ _ a b => by rw [h.2 s l e a b, k.2 s l e a b]⟩
lemma Sect.le {Φ} (h : Sect (oPart o) Φ) (ho : o < 3) (e : ∀ y, Φ y 0 ≤ 0)
    (J : ∀ b < nSt, ∀ y z, let w := wSym (symOf o (sW b)) (sW b); Φ (pj (4112 - (pW (oPart o) + w)) y) (pj w z) ≤ 0) (y z) : Φ y z ≤ 0 := by
  rw [h.1]; refine sum_nonpos fun w _ => ?_; by_cases k : ∃ b < nSt, sW b = w; swap
  --> w : ℕ;  x✝ : w ∈ range 4096;  k : ¬∃ b < nSt, sW b = w
  --> ⊢ Φ (pj (4112 - (pW (oPart o) + w)) y) (pj w z) ≤ 0
  · rw [show pj w z = 0 from funext fun a => if_neg fun h => k ⟨a, h⟩]; /-> ⊢ Φ (pj (4112 - (pW (oPart o) + w)) y) 0 ≤ 0 -/ apply e
  --> w : ℕ;  x✝ : w ∈ range 4096;  k : ∃ b < nSt, sW b = w
  --> ⊢ Φ (pj (4112 - (pW (oPart o) + w)) y) (pj w z) ≤ 0
  obtain ⟨b, hb, rfl⟩ := k; specialize J b hb; have l := symOf_lt o (sW b); have ⟨hp, _, _, P⟩ := oPart_eq o ho; replace P := (P _ l).2
  --> b : ℕ
  --> J : ∀ (y z : ℕ → ℂ), let w := wSym (symOf o (sW b)) (sW b); Φ (pj (4112 - (pW (oPart o) + w)) y) (pj w z) ≤ 0
  --> hb : b < nSt;  x✝ : sW b ∈ range 4096;  l : symOf o (sW b) < 4;  hp : oPart o < 6
  --> left✝¹ : pOrd (oPart o) = o;  left✝ : pW (oPart o) = if o = 1 then 0 else 16
  --> P : pSym (sAct o (symOf o (sW b))) (oPart o) = oPart o ∧ zSign (symOf o (sW b)) (pW (oPart o)) = 0
  --> ⊢ Φ (pj (4112 - (pW (oPart o) + sW b)) y) (pj (sW b) z) ≤ 0
  rw [show sAct o (symOf o (sW b)) = symOf o (sW b) by only; rw [sAct.eq, symOf.eq]; lia] at P; generalize symOf .. = s at *
  --> s : ℕ;  J : ∀ (y z : ℕ → ℂ), let w := wSym s (sW b); Φ (pj (4112 - (pW (oPart o) + w)) y) (pj w z) ≤ 0
  --> l : s < 4;  P : pSym s (oPart o) = oPart o ∧ zSign s (pW (oPart o)) = 0
  have A (z) {v w} (h : ∀ a < nSt, sW (sP s a) = v ↔ sW a = w) : Act s (pj v fun a => (-1) ^ syS s (sT (sP s a)) * z (sP s a)) (pj w z) := fun a i => by
    --> v : ℕ;  h : ∀ a < nSt, sW (sP s a) = v ↔ sW a = w;  a : ℕ;  i : a < nSt
    --> ⊢ Sg (syS s (sT a)) (pj v (fun a => (-1) ^ syS s (sT (sP s a)) * z (sP s a)) (sP s a)) (pj w z a)
    simp [pj, h a i, i, (sP_eq i l).1, sP_sP i l, Sg]
  refine (h.2 s l P (A _ fun a i => ?_) (A _ fun a i => ?_)).ge.trans (J _ _)
  --> a : ℕ;  i : a < nSt
  --> ⊢ sW (sP s a) = 4112 - (pW (oPart o) + wSym s (sW b)) ↔ sW a = 4112 - (pW (oPart o) + sW b)
  · have B {a} (i : a < nSt) := And.intro (sW_bar i) ((sP_sP i l).2.1 ▸ sW_bar (sP_eq i l).1)
    --> B : ∀ {a : ℕ}, a < nSt → sW (sP 3 a) + sW a = 4096 ∧ sW (sP s (sP 3 a)) + sW (sP s a) = 4096
    have := Bal_sym (m := 0) hp (sP_eq i (lt_add_one 3)).1 (sP_eq hb (lt_add_one 3)).1 l; simp only [Bal, P, ms_zero (m := 0), show mw 0 = 0 from rfl] at this
    --> this : 0 + ↑(sW (sP s (sP 3 a))) + ↑(sW (sP s (sP 3 b))) = ↑(pW (oPart o)) + 4080 ↔ 0 + ↑(sW (sP 3 a)) + ↑(sW (sP 3 b)) = ↑(pW (oPart o)) + 4080
    have := B i; have := B hb; have := (isSt i).w.1; have := (isSt (sP_eq i l).1).w.1; rw [← (sP_eq hb l).2.2.2]; /-> this✝² : sW (sP 3 a) + sW a = 4096 ∧ sW (sP s (sP 3 a)) + sW (sP s a) = 4096;  this✝¹ : sW (sP 3 b) + sW b = 4096 ∧ sW (sP s (sP 3 b)) + sW (sP s b) = 4096;  this✝ : 1792 < sW a;  this : 1792 < sW (sP s a)  ⊢ sW (sP s a) = 4112 - (pW (oPart o) + sW (sP s b)) ↔ sW a = 4112 - (pW (oPart o) + sW b) -/ omega
  --> a : ℕ;  i : a < nSt  ⊢ sW (sP s a) = wSym s (sW b) ↔ sW a = sW b
  have := (Mir.st s i).iff (.st s hb); simp only [sP_eq i l]; /-> this : 3 + 3 < 16 → (↑(wSym s (sW a)) - 2048 = ↑(wSym s (sW b)) - 2048 ↔ ↑(sW a) - 2048 = ↑(sW b) - 2048)  ⊢ wSym s (sW a) = wSym s (sW b) ↔ sW a = sW b -/ omega

lemma sum_pj (f : ℕ → ℂ) (l : w < 8192) : ∑ a ∈ range nSt, f a * pj w z a = ∑ i ∈ range (secN w), f (secLo w + i) * z (secLo w + i) := by
  rw [sum_sec w (by simp +contextual [pj])]; inside i h; /-> i : ℕ;  h : i < secN w  ⊢ f (secLo w + i) * pj w z (secLo w + i) = f (secLo w + i) * z (secLo w + i) -/ simp [pj, sec_eq h]
lemma row_split {f : ℕ → ℂ} {r} (γ : ℕ → ℕ) (h : ∀ a < nSt, f a ≠ 0 → ∃ v < 4096, ∀ b < nSt, f b ≠ 0 → ∀ w, sW b = γ w ↔ v = w) :
    (r * ‖∑ a ∈ range nSt, f a * z a‖) ^ 2 = ∑ w ∈ range 4096, (r * ‖∑ a ∈ range nSt, f a * pj (γ w) z a‖) ^ 2 := by
  obtain ⟨v, l, h⟩ : ∃ v < 4096, ∀ b < nSt, f b ≠ 0 → ∀ w, sW b = γ w ↔ v = w :=
    by_contra fun e => e ⟨0, pos, fun b i k => (e (h b i k)).elim⟩
  have this (w) : ∑ a ∈ range nSt, f a * pj (γ w) z a = ∑ a ∈ range nSt, if v = w then f a * z a else 0 := by
    inside a i; by_cases e : f a = 0; simp [e]; /-> a : ℕ;  i : a < nSt;  e : ¬f a = 0  ⊢ f a * pj (γ w) z a = if v = w then f a * z a else 0 -/ simp [pj, i, h a i e]
  rw [sum_eq_single (M := ℝ) v] <;> simp +contextual [this, l, @eq_comm _ v]
def QF (f) (z : ℕ → ℂ) := ∑ k ∈ range nSt, (nPw (lAmp f k) * ‖amix (fSet f) k z‖) ^ 2
omit hB in
lemma QF_nonneg : 0 ≤ QF f z := by unfold QF; /-> ⊢ 0 ≤ ∑ k ∈ range nSt, (nPw (lAmp f k) * ‖amix (fSet f) k z‖) ^ 2 -/ positivity
lemma amix_ne (hn : n < 2) (hk : k < nSt) (h : amix n k z ≠ 0) : ∃ a < nSt, sW a = sW k ∧ z a ≠ 0 := by
  obtain ⟨a, l, h⟩ := exists_ne_zero_of_sum_ne_zero h; simp at l h; /-> a : ℕ;  l : a < nSt;  h : ¬atm n k a = 0 ∧ ¬z a = 0 -/ exact ⟨a, l, ((atm_zero hn hk a).resolve_left h.1).1, h.2⟩
lemma QF_sect (hf : f < nForm) (hp : p < 6) : Sect p (fun y _ => QF f y) ∧ Sect p fun _ => QF f := by
  have ⟨n, A⟩ := hB.wts.forms f hf; have P := (pSym_eq 0 pos p hp).2.2.2.2.1
  --> n : fSet f < 2;  A : ∀ k < nSt, ∀ s < 4, lAmp f (atP s (fSet f * nSt + k)) = lAmp f k;  P : pW p ≤ 32
  have a (γ : ℕ → ℕ) (h : ∀ v, 1792 < v → v < 2304 → γ v < 4096 ∧ ∀ w, v = γ w ↔ γ v = w) (z) : QF f z = ∑ w ∈ range 4096, QF f (pj (γ w) z) := by
    unfold QF; hoist k hk nSt; specialize h _ (isSt hk).w.1 (isSt hk).w.2.1
    --> k : ℕ;  h : γ (sW k) < 4096 ∧ ∀ (w : ℕ), sW k = γ w ↔ γ (sW k) = w;  hk : k < nSt
    --> ⊢ (nPw (lAmp f k) * ‖amix (fSet f) k z‖) ^ 2 = ∑ x ∈ range 4096, (nPw (lAmp f k) * ‖amix (fSet f) k (pj (γ x) z)‖) ^ 2
    exact row_split γ fun _ _ _ => ⟨_, h.1, fun b _ e => ((atm_zero n hk b).resolve_left (by simpa using e)).1 ▸ h.2⟩
  have b {s z' z} (l : s < 4) (h : Act s z' z) : QF f z' = QF f z := by
    rw [QF, sum_invol (φ := fun k => atP s (fSet f * nSt + k)) (by simp +contextual [atP_eq, n, l])]; inside k hk
    --> k : ℕ;  hk : k < nSt
    --> ⊢ (nPw (lAmp f (atP s (fSet f * nSt + k))) * ‖amix (fSet f) (atP s (fSet f * nSt + k)) z'‖) ^ 2 = (nPw (lAmp f k) * ‖amix (fSet f) k z‖) ^ 2
    rw [A k hk s l, (Sg.sym (c := 0) (y := z) n hk l (by simpa [Act] using h)).norm]
  exact ⟨⟨fun _ _ => a (fun w => 4112 - (pW p + w)) (fun _ _ _ => ⟨by omega, by omega⟩) _, fun _ l _ _ _ _ _ h _ => b l h⟩, fun _ => a (·) fun _ _ _ => ⟨by omega, by omega⟩, fun _ l _ _ _ _ _ _ => b l⟩
lemma QF_pj (hf : f < nForm) (l : w < 8192) : QF f (pj w z) = ∑ e ∈ range (secN w), (nPw (lAmp f (secLo w + e)) * ‖amix (fSet f) (secLo w + e) (pj w z)‖) ^ 2 :=
  sum_sec w fun k i e => by rw [not_imp_comm.1 (amix_ne (hB.wts.forms f hf).1 i) (by simp +contextual [pj, e])]; /-> ⊢ (nPw (lAmp f k) * ‖0‖) ^ 2 = 0 -/ simp

variable [hC : Cfs]
def Nz (l p a b m) := Bal p a b m ∧ (l % 4 = 3 ∨ deg m / 2 < hReg l ∨ l < 5 ∧ deg m = 0)
def QO (l p F n) (z : ℕ → ℂ) := ∑ m ∈ mos n, ∑ k ∈ range nSt, (rho F k m * ‖∑ b ∈ range nSt, (-1) ^ sG b * G1 (𝔵 l) p k (sP 3 b) m * z b‖) ^ 2
def Kab (l p a b) := (-1) ^ (sG a + sG (sP 3 b)) * G0 (𝔵 l) p (sP 3 a) (sP 3 b) 0
def KF (l p) (y z : ℕ → ℂ) := ∑ a ∈ range nSt, (∑ b ∈ range nSt, Kab l p a b * z b) * y a
omit hC in
lemma bar_lt (h : a < nSt) : sP 3 a < nSt := (sP_eq h (by simp)).1
variable (hl : 0 < l ∧ l < 9) (hp : p < 6)
include hl hp
lemma G0_nz (ha : a < nSt) (hb : b < nSt) (h : G0 (𝔵 l) p a b m ≠ 0) : Nz l p a b m := by
  obtain ⟨f, h⟩ := ite_ne_right_iff.1 h; obtain ⟨_, -, h⟩ := exists_ne_zero_of_sum_ne_zero h; obtain ⟨_, i, h⟩ := exists_ne_zero_of_sum_ne_zero (right_ne_zero_of_mul h)
  --> f : Bal p a b m
  --> h✝¹ : ∑ k ∈ range 2, ↑(nrm m * ↑(gMul m.1 m.2.1 (↑m.2.2) k)) * ∑ h ∈ range (nH (pOrd p)(sI a)(sI b)), ↑(yReal p (sT a) (sT b) h k) * 𝔵 l (pOrd p) (sI a) (sI b) h (deg m) ≠ 0
  --> h✝ : ↑(nrm m * ↑(gMul m.1 m.2.1 (↑m.2.2) w✝¹)) * ∑ h ∈ range (nH (pOrd p)(sI a)(sI b)), ↑(yReal p (sT a) (sT b) h w✝¹) * 𝔵 l (pOrd p) (sI a) (sI b) h (deg m) ≠ 0
  --> i : w✝ ∈ range (nH (pOrd p)(sI a)(sI b))
  --> h : ↑(yReal p (sT a) (sT b) w✝ w✝¹) * 𝔵 l (pOrd p) (sI a) (sI b) w✝ (deg m) ≠ 0
  exact ⟨f, ((hC.near _ ⟨hl.1, hl.2, by simp; omega, (isSt ha).i, (isSt hb).i, mem_range.1 i⟩).zero (right_ne_zero_of_mul h)).2.2⟩
lemma G1_nz (ha : a < nSt) (hb : b < nSt) (h : G1 (𝔵 l) p a b m ≠ 0) : Nz l p a b m := by
  obtain ⟨_, i, e, h⟩ := amix_ne two_pos ha h; /-> i : w✝ < nSt;  e : sW w✝ = sW a;  h : G0 (𝔵 l) p w✝ b m ≠ 0 -/ simpa only [Nz, Bal, e] using G0_nz hl hp i hb h
lemma G2_nz (ha : a < nSt) (hb : b < nSt) (h : G2 (𝔵 l) p a b m ≠ 0) : Nz l p a b m := by
  obtain ⟨_, i, e, h⟩ := amix_ne two_pos hb h; /-> i : w✝ < nSt;  e : sW w✝ = sW b;  h : G1 (𝔵 l) p a w✝ m ≠ 0 -/ simpa only [Nz, Bal, e] using G1_nz hl hp ha i h
lemma QO_sect (hF : fPlain F = 0) : Sect p fun _ => QO l p F n where
  sum _ z := by
    --> ⊢ QO l p F n z = ∑ w ∈ range 4096, QO l p F n (pj w z)
    unfold QO; rw [sum_comm (s := range 4096)]; refine sum_congr rfl fun m _ => ?_; hoist k hk nSt
    --> m : Mo;  x✝ : m ∈ mos n;  k : ℕ;  hk : k < nSt
    --> ⊢ (rho F k m * ‖∑ b ∈ range nSt, (-1) ^ sG b * G1 (𝔵 l) p k (sP 3 b) m * z b‖) ^ 2 = ∑ x ∈ range 4096, (rho F k m * ‖∑ b ∈ range nSt, (-1) ^ sG b * G1 (𝔵 l) p k (sP 3 b) m * pj x z b‖) ^ 2
    have A {b} (i : b < nSt) (h : (-1) ^ sG b * G1 (𝔵 l) p k (sP 3 b) m ≠ 0) := And.intro (sW_bar i) (G1_nz hl hp hk (bar_lt i) (right_ne_zero_of_mul h)).1
    --> A : ∀ {b : ℕ}, b < nSt → (-1) ^ sG b * G1 (𝔵 l) p k (sP 3 b) m ≠ 0 → sW (sP 3 b) + sW b = 4096 ∧ Bal p k (sP 3 b) m
    exact row_split _ fun a i e => ⟨sW a, (isSt i).w.2.1.trans (by simp), fun b j f => by have := A i e; have := A j f; unfold Bal at *; omega⟩
  sym s h P _ _ _ _ _ A := by
    --> ⊢ QO l p F n x✝¹ = QO l p F n x✝³
    rw [QO, sum_ms s]; refine sum_congr rfl fun m _ => ?_; rw [sum_atP h]; inside k hk; rw [rho_sym hF hk h, sum_sP h]; congr 2
    --> x✝¹ : Act s x✝³ x✝⁵;  A : Act s x✝² x✝⁴;  m : Mo;  x✝ : m ∈ mos n;  k : ℕ;  hk : k < nSt
    --> ⊢ ‖∑ a ∈ range nSt, (-1) ^ sG (sP s a) * G1 (𝔵 l) p (atP s k) (sP 3 (sP s a)) (ms s m) * x✝² (sP s a)‖ = ‖∑ b ∈ range nSt, (-1) ^ sG b * G1 (𝔵 l) p k (sP 3 b) m * x✝⁴ b‖
    refine (Sg.sum (a := msg s m + atS s k) fun b i => ?_).norm; rw [mem_range] at i; have ⟨_, e, _⟩ := sP_sP i h
    --> b : ℕ;  i : b < nSt;  left✝ : sP s (sP s b) = b;  e : sP 3 (sP s b) = sP s (sP 3 b)
    --> right✝ : (sG (sP s b) + sG b + syS s (sT b) + syS s (sT (sP 3 b))) % 2 = 0 ∧ (sG b + sG (sP 3 b) + sW b) % 2 = 0
    --> ⊢ Sg (msg s m + atS s k) ((-1) ^ sG (sP s b) * G1 (𝔵 l) p (atP s k) (sP 3 (sP s b)) (ms s m) * x✝² (sP s b)) (… * x✝⁴ b)
    have := G1_sym (x := 𝔵 l) (m := m) hp hk (bar_lt i) h; rw [P.1, ← e] at this; /-> this : Sg (zSign s (pW p) + msg s m + atS s k + syS s (sT (sP 3 b))) (G1 (𝔵 l) p (atP s k) (sP 3 (sP s b)) (ms s m)) (G1 (𝔵 l) p k (sP 3 b) m) -/ exact (((Sg.pow ..).mul this).mul (A b i)).mod
lemma KF_sect : Sect p fun y z => (KF l p y z).re where
  sum y z := by
    --> ⊢ (KF l p y z).re = ∑ w ∈ range 4096, (KF l p (pj (4112 - (pW p + w)) y) (pj w z)).re
    rw [← Complex.re_sum]; congr 1; simp only [KF, sum_mul]; rw [sum_comm (s := range 4096)]; inside a i; rw [sum_comm]; inside b j
    --> a : ℕ;  i : a < nSt;  b : ℕ;  j : b < nSt
    --> ⊢ Kab l p a b * z b * y a = ∑ x ∈ range 4096, Kab l p a b * pj x z b * pj (4112 - (pW p + x)) y a
    by_cases e : Kab l p a b = 0; /-> e : Kab l p a b = 0 -/ simp [e]
    --> e : ¬Kab l p a b = 0
    have := (G0_nz hl hp (bar_lt i) (bar_lt j) (right_ne_zero_of_mul e)).1; rw [Bal, show mw 0 = 0 from rfl] at this
    --> this : 0 + ↑(sW (sP 3 a)) + ↑(sW (sP 3 b)) = ↑(pW p) + 4080
    have : 4112 - (pW p + sW b) = sW a ∧ sW b < 4096 := by have := sW_bar i; have := sW_bar j; have := (isSt j).w; /-> this✝¹ : sW (sP 3 a) + sW a = 4096;  this✝ : sW (sP 3 b) + sW b = 4096;  this : 1792 < sW b ∧ sW b < 2304 ∧ (sW b + 3) % 16 < 7 -/ omega
    simp [pj, i, j, -mul_ite, mul_ite (sW b = _), this]
  sym s h P _ _ _ _ A B := by
    --> ⊢ (KF l p x✝¹ x✝).re = (KF l p x✝³ x✝²).re
    refine congrArg _ (Eq.trans (?_ : Sg 0 _ _) (one_mul _)); simp only [KF, sum_mul]; rw [sum_sP h]; refine .sum fun a i => ?_; rw [sum_sP h]; refine .sum fun b j => ?_
    --> a : ℕ;  i : a ∈ range nSt;  b : ℕ;  j : b ∈ range nSt
    --> ⊢ Sg 0 (Kab l p (sP s a) (sP s b) * x✝ (sP s b) * x✝¹ (sP s a)) (Kab l p a b * x✝² b * x✝³ a)
    rw [mem_range] at i j; have ⟨_, e, _⟩ := sP_sP i h; have ⟨_, f, _⟩ := sP_sP j h; have g := (sP_sP (bar_lt j) h).2.2.1; rw [(sP_sP j (by simp)).1] at g
    --> i : a < nSt;  j : b < nSt;  left✝¹ : sP s (sP s a) = a;  e : sP 3 (sP s a) = sP s (sP 3 a)
    --> right✝¹ : (sG (sP s a) + sG a + syS s (sT a) + syS s (sT (sP 3 a))) % 2 = 0 ∧ (sG a + sG (sP 3 a) + sW a) % 2 = 0
    --> left✝ : sP s (sP s b) = b;  f : sP 3 (sP s b) = sP s (sP 3 b)
    --> right✝ : (sG (sP s b) + sG b + syS s (sT b) + syS s (sT (sP 3 b))) % 2 = 0 ∧ (sG b + sG (sP 3 b) + sW b) % 2 = 0
    --> g : (sG (sP s (sP 3 b)) + sG (sP 3 b) + syS s (sT (sP 3 b)) + syS s (sT b)) % 2 = 0
    have := G0_sym (x := 𝔵 l) (m := 0) hp (bar_lt i) (bar_lt j) h; simp [P, ms_zero (m := 0), msg] at this
    --> this : Sg (syS s (sT (sP 3 b)) + syS s (sT (sP 3 a))) (G0 (𝔵 l) p (sP s (sP 3 a)) (sP s (sP 3 b)) 0) (G0 (𝔵 l) p (sP 3 a) (sP 3 b) 0)
    rw [Kab, e, f]; /-> ⊢ Sg 0 ((-1) ^ (sG (sP s a) + sG (sP s (sP 3 b))) * G0 (𝔵 l) p (sP s (sP 3 a)) (sP s (sP 3 b)) 0 * x✝ (sP s b) * x✝¹ (sP s a)) (Kab l p a b * x✝² b * x✝³ a) -/ exact ((((Sg.pow ..).mul this).mul (B b j)).mul (A a i)).mod

end
end RW
end
section -- T.Gram
skip_all "AddLECancellable.add_tsub_cancel_left AddLECancellable.add_tsub_cancel_right BooleanRing.mul_add_mul CanonicallyOrderedAdd.mul_pos Complex.im_ofNat Complex.re_ofNat EuclideanDomain.div_self EuclideanDomain.mod_self EuclideanDomain.zero_div EuclideanDomain.zero_mod Even.add_self Even.all Even.neg_pow Field.mod_eq Fin.val_eq_zero Finset.diag_mem_sym2_mem_iff Finset.forall_mem_const Finset.forall_mem_not_eq Finset.forall_mem_not_eq' Finset.sum_boole Finset.sum_dite_eq Finset.sum_dite_eq' Finset.sum_dite_irrel Finset.sum_eq_zero_iff Finset.sum_ite_eq' Finset.sum_ite_mem Finset.sum_neg_di … (15322 more characters)


/-! Operator norms and sinks. -/
namespace RW
noncomputable section
setup
open Numerics
variable {a b c e f i j k l n o p q t v w x N : ℕ} {m : Mo} {y z ξ : ℕ → ℂ} {P Q : ℕ → ℕ → ℝ} {A B : ℕ → ℕ}

def wsq (A : ℕ → ℕ) (p n) := ∑ e ∈ range n, pairs fun k => A ((p + e) * 8 + 7 - k) + 2 ^ 59
irreducible_def wdot (A B : ℕ → ℕ) (p q n : ℕ) : ℕ :=
  ∑ e ∈ range n, pairs (fun k => A ((p + e) * 8 + 7 - k) + B ((q + e) * 8 + 7 - (k ^^^ 1))) + n * 2 ^ 54 + 2 ^ 50 - (wsq A p n + wsq B q n)
lemma wdot_le (h : 0 < wdot A B p q n) : |wdot A B p q n - (2 ^ 50 : ℝ) - (∑ e ∈ range (8 * n), sw (A (8 * p + e)) * sw (B (8 * q + e))) / 2 ^ 68| ≤ (n * 3 : ℝ) := by
  let x (A : ℕ → ℕ) (p e k) := A ((p + e) * 8 + 7 - k)
  refine le_of_eq_of_le (congrArg _ ?_) (@abs_sum_le n (fun e => pairs (fun k => x A p e k + x B q e (k ^^^ 1)) - pairs (x A p e · + 2 ^ 59) - pairs (x B q e · + 2 ^ 59) + 2 ^ 54 -
    (∑ k ∈ range 8, sw (A (8 * p + (8 * e + k))) * sw (B (8 * q + (8 * e + k)))) / 2 ^ 68) _ fun e _ => abs_le.2 ?_)
  --> ⊢ … = ∑ e ∈ range n, (↑(pairs fun k => x A p e k + x B q e (k ^^^ 1)) - ↑(pairs fun x_1 => x A p e x_1 + 2 ^ 59) - ↑(pairs fun x_1 => x B q e x_1 + 2 ^ 59) + 2 ^ 54 - (∑ k ∈ range 8, sw (A (8 * p + (8 * e + k))) * sw (B (8 * q + (8 * e + k)))) / 2 ^ 68)
  · rw [wdot_def] at *; rw [Nat.cast_sub (Nat.lt_of_sub_pos h).le, sum_chunks]; simp only [sum_sub_distrib, sum_add_distrib, ← sum_div, wsq, x, sum_const, card_range]; push_cast; /-> h : 0 < (∑ e ∈ range n, pairs fun k => A ((p + e) * 8 + 7 - k) + B ((q + e) * 8 + 7 - (k ^^^ 1))) + n * 2 ^ 54 + 2 ^ 50 - (wsq A p n + wsq B q n)  ⊢ (long) -/ ring1
  --> e : ℕ;  x✝ : e < n  ⊢ (long)
  have h := And.intro (pairs_le fun k => x A p e k + x B q e (k ^^^ 1)) (And.intro (pairs_le (x A p e · + 2 ^ 59)) (pairs_le (x B q e · + 2 ^ 59)))
  simp [x, sw, sum_range_succ, mul_comm _ 8, mul_add, ← add_assoc] at h ⊢; constructor <;> linarith only [h]
macro "dots" "[" l:Lean.Parser.Tactic.simpLemma,* "]" : tactic => `(tactic| simp only [wdot_def, wsq, pairs, Nat.reduceXor, Nat.reducePow, Nat.sub_zero, $l,*])

def qf (ξ : ℕ → ℂ) (N) (M : ℕ → ℕ → ℝ) := ∑ i ∈ range N, ∑ j ∈ range N, M i j * inner ℝ (ξ i) (ξ j)
lemma qf_gram (v : ℕ → ℝ) : qf ξ N (fun i j => v i * v j) = ‖∑ i ∈ range N, v i * ξ i‖ ^ 2 := by
  simp only [qf, ← real_inner_self_eq_norm_sq, ← Complex.real_smul]; rw [sum_inner]; simp only [inner_sum, real_inner_smul_left, real_inner_smul_right]; /-> ⊢ ∑ x ∈ range N, ∑ x_1 ∈ range N, v x * v x_1 * inner ℝ (ξ x) (ξ x_1) = ∑ x ∈ range N, ∑ x_1 ∈ range N, v x_1 * (v x * inner ℝ (ξ x) (ξ x_1)) -/ ac_rfl
lemma qf_sum (P : _ → _ → _ → _) : qf ξ N (fun i j => ∑ e ∈ range n, P i j e) = ∑ e ∈ range n, qf ξ N (P · · e) := by simp only [qf, sum_mul, sum_comm (t := range n)]
lemma qf_mul (c) : qf ξ N (fun i j => c * P i j) = c * qf ξ N P ∧ qf ξ N (fun i j => P i j / c) = qf ξ N P / c := by
  simp only [qf, mul_sum, sum_div, mul_assoc, div_mul_eq_mul_div, and_self]
lemma qf_le {D : ℕ → ℝ} {κ} {L : ℕ → ℕ → ℝ} (s : ∀ i j, P i j = P j i ∧ Q i j = Q j i)
    (h : ∀ i < N, ∀ j ≤ i, |P i j - Q i j - (if i = j then N * κ + D i else 0) - (∑ e ∈ range n, L i e * L j e) / 2 ^ 68| ≤ κ) :
    qf ξ N Q + ∑ i ∈ range N, D i * ‖ξ i‖ ^ 2 ≤ qf ξ N P := by
  have : ∑ i ∈ range N, ∑ j ∈ range N, -κ * ((‖ξ i‖ ^ 2 + ‖ξ j‖ ^ 2) / 2) ≤ qf ξ N fun i j => P i j - Q i j - (if i = j then N * κ + D i else 0) - (∑ e ∈ range n, L i e * L j e) / 2 ^ 68 := by
    refine range_le fun i a => range_le fun j b => ?_; rw [neg_mul]; apply neg_le_of_abs_le; rw [abs_mul]; refine mul_le_mul ?_ ?_ pos ((abs_nonneg _).trans (h i a i le_rfl))
    --> i : ℕ;  a : i < N;  j : ℕ;  b : j < N  ⊢ |(fun i j => …) i j| ≤ κ
    · obtain l | l := le_or_gt j i; exact h i a j l; /-> l : i < j -/ simpa [s i j, l.ne, l.ne', mul_comm] using h j b i l.le
    --> i : ℕ;  a : i < N;  j : ℕ;  b : j < N  ⊢ |inner ℝ (ξ i) (ξ j)| ≤ (‖ξ i‖ ^ 2 + ‖ξ j‖ ^ 2) / 2
    grw [abs_real_inner_le_norm]; /-> ⊢ ‖ξ i‖ * ‖ξ j‖ ≤ (‖ξ i‖ ^ 2 + ‖ξ j‖ ^ 2) / 2 -/ linarith [two_mul_le_add_sq ‖ξ i‖ ‖ξ j‖]
  have a : 0 ≤ qf ξ N fun i j => (∑ e ∈ range n, L i e * L j e) / 2 ^ 68 := by rw [(qf_mul _).2, qf_sum]; simp only [qf_gram]; /-> ⊢ 0 ≤ (∑ x ∈ range n, ‖∑ i ∈ range N, ↑(L i x) * ξ i‖ ^ 2) / 2 ^ 68 -/ positivity
  only this a; simp +contextual only [qf, sub_mul, sum_sub_distrib, ite_mul, zero_mul, sum_ite_eq, ↓reduceIte, add_mul, sum_add_distrib, ← mul_sum, ← sum_div,
    real_inner_self_eq_norm_sq, sum_const, card_range, nsmul_eq_mul] at *; linarith
lemma row_eq (h : e < 8 * n) (i) : (8 * (i * n) + e) / (8 * n) = i ∧ (8 * (i * n) + e) % (8 * n) = e ∧ ∀ N, i < N → 8 * (i * n) + e < 8 * (N * n) := by
  simp +contextual only [mul_left_comm 8, divmod h, pair_lt _ h, implies_true, and_self]

set_option hygiene false in local macro:max "°" f:ident : term => `($(Lean.mkIdent (`Numerics ++ f.getId)) l o w)
set_option hygiene false in local macro:max "§" f:ident : term => `($(Lean.mkIdent (`Numerics ++ f.getId)) l o w t)
def _root_.Numerics.tG (l o w t i j) := (∑ e ∈ range (8 * §t8), sw (§tV (8 * (i * §t8) + e)) * sw (§tV (8 * (j * §t8) + e))) / 2 ^ 68
def _root_.Numerics.tTol (l o w t : ℕ) : ℝ := §tKap - 8 * §tm - 3 * §t8 - 10
lemma tG_comm : §tG i j = §tG j i := by simp only [tG, mul_comm]
lemma tForm_le : 0 < §tForm i j → |§tForm i j - (2 ^ 50 : ℝ) - §tG i j| ≤ (§t8 * 3 : ℝ) := by
  rw [show §tForm i j = wdot §tV §tV (i * §t8) (j * §t8) §t8 by dots [tForm.eq, tVDot.eq, tVC.eq, tVSq.eq]]; /-> ⊢ 0 < wdot (tV l o w t) (tV l o w t) (i * t8 l o w t) (j * t8 l o w t) (t8 l o w t) → |↑(wdot (tV l o w t) (tV l o w t) (i * t8 l o w t) (j * t8 l o w t) (t8 l o w t)) - 2 ^ 50 - tG l o w t i j| ≤ ↑(t8 l o w t) * 3 -/ exact wdot_le
lemma test_ok (T : §testScope = 0) (ξ Q) (s : ∀ i j, Q i j = Q j i) (h : ∀ i < §tN, ∀ j, ¬i < j → 0 < §tNeg i j → |§tNeg i j - (2 ^ 50 : ℝ) - Q i j| ≤ §tTol) :
    qf ξ §tN Q + ∑ i ∈ range §tN, (§tSlack i + 2 * §tN) * ‖ξ i‖ ^ 2 ≤ qf ξ §tN fun i j => if i < °jn ↔ j < °jn then §tG i j else 0 := by
  refine qf_le (κ := §tKap - 2) (n := 8 * §tm) (L := fun i e => sw (§tL (8 * (i * §tm) + e))) (fun i j => ⟨if_congr Iff.comm tG_comm rfl, s ..⟩) fun i a j b => ?_
  --> i : ℕ;  a : i < tN l o w t;  j : ℕ;  b : j ≤ i
  --> ⊢ |((if i < jn l o w ↔ j < jn l o w then tG l o w t i j else 0) - Q i j - if i = j then ↑(tN l o w t) * (↑(tKap l o w t) - 2) + … else 0) - (∑ e ∈ range (8 * tm l o w t), sw (tL l o w t (8 * (i * tm l o w t) + e)) * sw (tL l o w t (8 * (j * tm l o w t) + e))) / 2 ^ 68| ≤ ↑(tKap l o w t) - 2
  have F := tFits.iff.1 ((flag_zero.1 (testScope.ret .. ▸ T)).2 i a j (by omega))
  --> F : 0 < tLDot l o w t (i * tm l o w t) (j * tm l o w t) (tm l o w t) (tLC l o w t i + tLC l o w t j) ∧ 0 < tPos l o w t i j ∧ 0 < tNeg l o w t i j ∧ nDist (tPos l o w t i j + 1125899906842624) (tRest l o w t i j + tLDot l o w t (i * tm l o w t) (j * tm l o w t) (tm l o w t) (tLC l o w t i + tLC l o w t j)) ≤ 5 * tm l o w t + 8
  rw [show tLDot .. = wdot §tL §tL (i * §tm) (j * §tm) §tm by dots [tLDot.eq, tLC.eq, tLSq.eq], tRest.eq] at F; obtain ⟨d, p, n, F⟩ := F
  --> d : 0 < wdot (tL l o w t) (tL l o w t) (i * tm l o w t) (j * tm l o w t) (tm l o w t)
  --> p : 0 < tPos l o w t i j;  n : 0 < tNeg l o w t i j
  --> F : nDist … ((tNeg l o w t i j + if i = j then tN l o w t * tKap l o w t + tSlack l o w t i else 0) + wdot (tL l o w t) (tL l o w t) (i * tm l o w t) (j * tm l o w t) (tm l o w t)) ≤ 5 * tm l o w t + 8
  replace p : |§tPos i j - (2 ^ 50 : ℝ) - if i < °jn ↔ j < °jn then §tG i j else 0| ≤ (§t8 * 3 : ℝ) := by
    simp only [tPos.eq, show i < j ∨ j < °jn ∧ °jn ≤ i ↔ ¬(i < °jn ↔ j < °jn) by omega, ite_not] at p ⊢; split_ifs at p ⊢; exact tForm_le p; /-> h✝ : ¬(i < jn l o w ↔ j < jn l o w);  p : 0 < 1125899906842624  ⊢ |↑1125899906842624 - 2 ^ 50 - 0| ≤ ↑(t8 l o w t) * 3 -/ norm_num
  replace d := wdot_le d; specialize h i a j b.not_gt n; only F p d h; rw [← Nat.cast_le (α := ℝ)] at F; rw [nDist_eq] at F; push_cast at F; rw [tTol] at h; rw [abs_le] at *; split_ifs at F p ⊢ <;> constructor <;> linarith
lemma jLo_le (h : x < c) : °jLo x + °jCh x ≤ °jLo c := by rw [jLo.eq, jLo.eq, ← sum_range_succ]; gcongr; /-> ⊢ x + 1 ≤ c -/ exact h
lemma jOwn_eq (h : x < °jc) (k : e < 8 * °jCh x) : °jOwn ((8 * °jLo x + e) / 8) = x := by
  rw [jOwn.eq, ← card_filter]; convert card_range x; ext i; rw [mem_filter, jLo.eq, sum_range_succ, ← jLo.eq]; have := @jLo_le i l o w x; have := @jLo_le x l o w i
  --> i : ℕ;  this✝ : x < i → jLo l o w x + jCh l o w x ≤ jLo l o w i
  --> this : i < x → jLo l o w i + jCh l o w i ≤ jLo l o w x
  --> ⊢ i ∈ range (Numerics.jc l o w) ∧ jLo l o w i + jCh l o w i ≤ (8 * jLo l o w x + e) / 8 ↔ i ∈ range x
  obtain rfl | _ := eq_or_ne i x <;> simp <;> omega
def _root_.Numerics.jq (l o w x e c) := sw (°jQ (8 * (c * °jr + °jLo x) + e))
lemma tNeg_le (J : ∀ p < 8 * (°jn * °jn * °j8), 0 < °jG p) (k : §tk = 0 ∧ ¬l < 3) (a : i < °jn) (b : ¬i < j) (p : 0 < §tNeg i j) :
    |§tNeg i j - (2 ^ 50 : ℝ) - ∑ x ∈ range °jc, nUp (§tLog x) / 2 ^ 127 * ∑ e ∈ range (8 * °jCh x), °jq x e i * °jq x e j| ≤ §tTol := by
  rw [show §tNeg i j = wdot §tW °jG 0 ((i * °jn + j) * °j8) °j8 by rw [tNeg.eq, if_neg b, if_neg (by simp [k]), if_neg k.2]; dots [tWDot.eq, tWC.eq, tWSq.eq, jGC.eq, jGSq.eq]] at p ⊢
  --> p : 0 < wdot (tW l o w t) (jG l o w) 0 ((i * jn l o w + j) * j8 l o w) (j8 l o w)
  --> ⊢ |↑(wdot (tW l o w t) (jG l o w) 0 ((i * jn l o w + j) * j8 l o w) (j8 l o w)) - 2 ^ 50 - …| ≤ tTol l o w t
  have c : °jc ≤ 8 * °j8 ∧ j < °jn := by rw [j8.eq]; /-> ⊢ Numerics.jc l o w ≤ 8 * ((Numerics.jc l o w + 7) / 8) ∧ j < jn l o w -/ omega
  refine (abs_sub_le ..).trans ((add_le_add (α := ℝ) (wdot_le p) (d := (∑ x ∈ range °jc, (§tW x / 1099511627776 + 1 - 524288) * °jCh x : ℕ) / (131072 : ℕ)) ?_).trans ?_); swap
  --> ⊢ ↑(j8 l o w) * 3 + ↑(∑ x ∈ range (Numerics.jc l o w), (tW l o w t x / 1099511627776 + 1 - 524288) * jCh l o w x) / ↑131072 ≤ tTol l o w t
  · grw [(div_near _ _).2, tTol, tKap.eq]; push_cast; /-> ⊢ ↑(j8 l o w) * 3 + (↑((∑ x ∈ range (Numerics.jc l o w), (tW l o w t x / 1099511627776 - 524287) * jCh l o w x) / 131072) + 1) ≤ 8 * ↑(tm l o w t) + 6 * ↑(t8 l o w t) + 3 * ↑(j8 l o w) + 20 + ↑((∑ x ∈ range (Numerics.jc l o w), (tW l o w t x / 1099511627776 - 524287) * jCh l o w x) / 131072) - 8 * ↑(tm l o w t) - 3 * ↑(t8 l o w t) - 10 -/ linarith [show (0 : ℝ) ≤ §t8 from pos]
  --> ⊢ |(∑ e ∈ range (8 * j8 l o w), sw (tW l o w t (8 * 0 + e)) * sw (jG l o w (8 * ((i * jn l o w + j) * j8 l o w) + e))) / 2 ^ 68 - …| ≤ ↑(∑ x ∈ range (Numerics.jc l o w), (tW l o w t x / 1099511627776 + 1 - 524288) * jCh l o w x) / ↑131072
  rw [← sum_subset (range_mono c.1) fun x _ h => by rw [mem_range] at h; norm_num [tW.eq, h, sw], sum_div, ← sum_sub_distrib, Nat.cast_sum, sum_div]
  --> ⊢ |∑ x ∈ range (Numerics.jc l o w), (sw (tW l o w t (8 * 0 + x)) * sw (jG l o w (8 * ((i * jn l o w + j) * j8 l o w) + x)) / 2 ^ 68 - …)| ≤ ∑ i ∈ range (Numerics.jc l o w), ↑((tW l o w t i / 1099511627776 + 1 - 524288) * jCh l o w i) / ↑131072
  refine (abs_sum_le_sum_abs ..).trans (range_le fun x h => ?_); have R := row_eq (h.trans_le c.1) (i * °jn + j); specialize J _ (R.2.2 _ (pair_lt a c.2))
  --> x : ℕ;  J : 0 < jG l o w (8 * ((i * jn l o w + j) * j8 l o w) + x);  h : x < Numerics.jc l o w
  --> R : (8 * ((i * jn l o w + j) * j8 l o w) + x) / (8 * j8 l o w) = i * jn l o w + j ∧ (8 * ((i * jn l o w + j) * j8 l o w) + x) % (8 * j8 l o w) = x ∧ ∀ (N : ℕ), i * jn l o w + j < N → 8 * ((i * jn l o w + j) * j8 l o w) + x < 8 * (N * j8 l o w)
  --> ⊢ |… - …| ≤ ↑((tW l o w t x / 1099511627776 + 1 - 524288) * jCh l o w x) / ↑131072
  simp only [jG.eq, R, divmod c.2, jGram.eq, h, not_lt.1 b, and_self, ↓reduceIte, mul_zero, zero_add, tW.eq] at J ⊢
  --> J : 0 < 512 * jQDot l o w (i * jr l o w + jLo l o w x) (j * jr l o w + jLo l o w x) (jCh l o w x) (jQC l o w i x + jQC l o w j x)
  --> ⊢ |sw (576460752303423488 + nUp (tLog l o w t x)) * sw (512 * jQDot l o w (i * jr l o w + jLo l o w x) (j * jr l o w + jLo l o w x) (jCh l o w x) (jQC l o w i x + jQC l o w j x)) / 2 ^ 68 - …| ≤ ↑(((576460752303423488 + nUp (tLog l o w t x)) / 1099511627776 + 1 - 524288) * jCh l o w x) / ↑131072
  rw [show jQDot .. = wdot °jQ °jQ (i * °jr + °jLo x) (j * °jr + °jLo x) (°jCh x) by dots [jQDot.eq, jQC.eq, jQSq.eq]] at J ⊢
  --> J : 0 < 512 * wdot (jQ l o w) (jQ l o w) (i * jr l o w + jLo l o w x) (j * jr l o w + jLo l o w x) (jCh l o w x)
  --> ⊢ |… * sw (512 * wdot (jQ l o w) (jQ l o w) (i * jr l o w + jLo l o w x) (j * jr l o w + jLo l o w x) (jCh l o w x)) / 2 ^ 68 - …| ≤ …
  replace J := wdot_le (Nat.pos_of_lt_mul_left J); only J; unfold jq; generalize @Finset.sum ℕ ℝ .. = s, wdot .. = d, nUp _ = u at *; generalize °jCh x = n at *
  --> s : ℝ;  d u n : ℕ;  J : |↑d - 2 ^ 50 - s / 2 ^ 68| ≤ ↑n * 3
  --> ⊢ |sw (576460752303423488 + u) * sw (512 * d) / 2 ^ 68 - ↑u / 2 ^ 127 * s| ≤ ↑(((576460752303423488 + u) / 1099511627776 + 1 - 524288) * n) / ↑131072
  generalize e : _ + 1 - 524288 = v; replace e : u ≤ 2 ^ 40 * v := by omega
  --> v : ℕ
  --> ⊢ |sw (576460752303423488 + u) * sw (512 * d) / 2 ^ 68 - ↑u / 2 ^ 127 * s| ≤ ↑(v * n) / ↑131072
  rw [show _ - _ = u / 2 ^ 59 * (d - 2 ^ 50 - s / 2 ^ 68) by push_cast [sw]; ring]; grw [abs_mul, J, abs_of_nonneg pos, e]; push_cast; /-> ⊢ 1099511627776 * ↑v / 2 ^ 59 * (↑n * 3) ≤ ↑v * ↑n / 131072 -/ linarith [show (0 : ℝ) ≤ v * n from pos]
lemma sq_split (a b : ℝ) : (a + b) ^ 2 ≤ Ee 3 * a ^ 2 + 2 ^ 11 * b ^ 2 := by
  grw [← show 2048 / 2047 ≤ Ee 3 by unfold Ee; grw [← Real.add_one_le_exp, logUnit.eq, ← Real.log_two_gt_d9]; norm_num]; /-> ⊢ (a + b) ^ 2 ≤ 2048 / 2047 * a ^ 2 + 2 ^ 11 * b ^ 2 -/ linarith [sq_nonneg (a - 2047 * b)]

variable [hB : Basis]
def Crd (l w) (ξ z : ℕ → ℂ) := ∀ i < secN w, z (secLo w + i) = 2 ^ colE l (secLo w + i) * ξ i
omit hB in
lemma Crd.ex (l w z) : ∃ ξ, Crd l w ξ z := ⟨_, fun _ _ => (mul_div_cancel₀ _ (by simp)).symm⟩
lemma form_eq (T : §testScope = 0) (hf : f < nForm) (hv : v < 8192) (C : Crd l v ξ z) (h : b = 0 ∧ v = w ∧ f = fG t ∨ b = °jn ∧ v = §tw ∧ f = fF t ∧ l < 3) :
    qf ξ (secN v) (fun i j => §tG (b + i) (b + j)) = (∑ e ∈ range (secN v), (§tAmp (b + e) * ‖amix (fSet f) (secLo v + e) (pj v z)‖) ^ 2) / 2 ^ 48 := by
  replace h (i) (k : i < secN v) : b + i < §tn ∧ i < 8 * §t8 ∧ §tSt (b + i) = secLo v + i ∧ §tSize (b + i) = secN v ∧ (if b + i < °jn then 0 else °jn) = b ∧ (if b + i < °jn then fG t else fF t) = f := by
    only h k; obtain ⟨rfl, rfl, rfl⟩ | ⟨rfl, rfl, rfl, h⟩ := h <;> simp [tn.eq, t8.eq, jn.eq, tSt.eq, tSize.eq, jlo.eq, *] <;> omega
  have V (e) (k : e < 8 * §t8) : ∑ i ∈ range (secN v), sw (§tV (8 * ((b + i) * §t8) + e)) * ξ i = if e < secN v then 1024 * §tAmp (b + e) * amix (fSet f) (secLo v + e) (pj v z) else 0 := by
    rw [amix, sum_pj _ hv, mul_sum, ← sum_const_zero (s := range (secN v)), ← sum_ite_irrel]; inside i a; have H := h e; specialize h i a; have R := row_eq k (b + i)
    --> i : ℕ
    --> h : b + i < tn l o w t ∧ i < 8 * t8 l o w t ∧ tSt l o w t (b + i) = secLo v + i ∧ tSize l o w t (b + i) = secN v ∧ (if b + i < jn l o w then 0 else jn l o w) = b ∧ (if b + i < jn l o w then fG t else fF t) = f
    --> a : i < secN v
    --> H : e < secN v → b + e < tn l o w t ∧ e < 8 * t8 l o w t ∧ tSt l o w t (b + e) = secLo v + e ∧ tSize l o w t (b + e) = secN v ∧ (if b + e < jn l o w then 0 else jn l o w) = b ∧ (if b + e < jn l o w then fG t else fF t) = f
    --> R : (8 * ((b + i) * t8 l o w t) + e) / (8 * t8 l o w t) = b + i ∧ (8 * ((b + i) * t8 l o w t) + e) % (8 * t8 l o w t) = e ∧ ∀ (N : ℕ), b + i < N → 8 * ((b + i) * t8 l o w t) + e < 8 * (N * t8 l o w t)
    --> ⊢ … = if e < secN v then 1024 * ↑(tAmp l o w t (b + e)) * (↑(atm (fSet f) (secLo v + e) (secLo v + i)) * z (secLo v + i)) else 0
    replace T := (flag_zero.1 (testScope.ret .. ▸ T)).1 _ (R.2.2 _ h.1); simp only [get_tV_eq, tV.eq, R, tEnt.eq, h] at T ⊢; split_ifs at T ⊢ with c; swap; /-> c : ¬e < secN v;  T : 0 < 576460752303423488  ⊢ ↑(sw 576460752303423488) * ξ i = 0 -/ norm_num [sw]
    --> c : e < secN v;  T : 0 < 576460752303423488 + tAtom l o w t (b + i) e 0 - tAtom l o w t (b + i) e 1
    --> ⊢ ↑(sw (576460752303423488 + tAtom l o w t (b + i) e 0 - tAtom l o w t (b + i) e 1)) * ξ i = …
    rw [sw, Nat.cast_sub (Nat.lt_of_sub_pos T).le, C i a, atm_den (hB.wts.forms f hf).1 (sec_eq c).1 (sec_eq a).1 (by simp [sec_eq a, sec_eq c])]
    --> ⊢ ↑(↑(576460752303423488 + tAtom l o w t (b + i) e 0) - ↑(tAtom l o w t (b + i) e 1) - 2 ^ 59) * ξ i = 1024 * ↑(tAmp l o w t (b + e)) * (↑((↑(atDen (fSet f * nSt + (secLo v + e)) (2 * sX (secLo v + i))) - ↑(atDen (fSet f * nSt + (secLo v + e)) (2 * sX (secLo v + i) + 1))) / 1024) * (2 ^ colE l (secLo v + i) * ξ i))
    simp [tAtom.eq, h, add_comm e, H c, sec_eq a]; ring
  simp only [tG, qf_mul, qf_sum, qf_gram]; rw [range_congr fun e k => by rw [V e k], ← sum_subset (s₁ := range (secN v)) (by simpa [subset_iff] using fun i k => (h i k).2.1) (by simp +contextual [-not_lt])]
  --> ⊢ (∑ x ∈ range (secN v), ‖if x < secN v then 1024 * ↑(tAmp l o w t (b + x)) * amix (fSet f) (secLo v + x) (pj v z) else 0‖ ^ 2) / 2 ^ 68 = …
  rw [sum_div, sum_div]; inside e k; simp [k]; /-> e : ℕ;  k : e < secN v  ⊢ (1024 * ↑(tAmp l o w t (b + e)) * …) ^ 2 / 2 ^ 68 = (↑(tAmp l o w t (b + e)) * ‖amix (fSet f) (secLo v + e) (pj v z)‖) ^ 2 / 2 ^ 48 -/ ring
lemma amp_le (a b) : nDown (a + b - 2097152) ≤ nPw b * nPw a ∧ nPw b * nPw a ≤ nUp (a + b - 2097152) := by
  refine ⟨?_, ((Lg.pw le_rfl).mul (.pw le_rfl)).mono.up⟩; generalize e : a + b - _ = n; obtain rfl | h := n.eq_zero_or_pos
  --> e : a + b - 2097152 = 0  ⊢ ↑(nDown 0) ≤ nPw b * nPw a
  · rw [show nDown 0 = 0 by have := hB.fix.mant.1; simp [nDown.eq, nScl.eq]; omega]; simp; /-> ⊢ 0 ≤ nPw b * nPw a -/ positivity
  --> n : ℕ;  e : a + b - 2097152 = n;  h : n > 0  ⊢ ↑(nDown n) ≤ nPw b * nPw a
  grw [(nDown_le _).1]; /-> ⊢ Ee ↑n ≤ nPw b * nPw a -/ logs
lemma form_le (T : §testScope = 0) (hf : f < nForm) (hv : v < 8192) (C : Crd l v ξ z) (h : b = 0 ∧ v = w ∧ f = fG t ∨ b = °jn ∧ v = §tw ∧ f = fF t ∧ l < 3) {s}
    (k : ∀ e < secN v, §tAmp (b + e) = nDown (lAmp f (secLo v + e) + s - 2097152)) : qf ξ (secN v) (fun i j => §tG (b + i) (b + j)) ≤ nPw s ^ 2 * QF f (pj v z) / 2 ^ 48 := by
  rw [form_eq T hf hv C h, QF_pj hf hv, mul_sum]; gcongr 2 with e i; grw [k e (mem_range.1 i), (amp_le ..).1]; /-> e : ℕ;  i : e ∈ range (secN v)  ⊢ (nPw s * nPw (lAmp f (secLo v + e)) * ‖amix (fSet f) (secLo v + e) (pj v z)‖) ^ 2 ≤ nPw s ^ 2 * (nPw (lAmp f (secLo v + e)) * ‖amix (fSet f) (secLo v + e) (pj v z)‖) ^ 2 -/ linarith
lemma formG (T : §testScope = 0) (hf : fG t < nForm) (hv : w < 8192) (C : Crd l w ξ z) : qf ξ °jn §tG ≤ nPw (fS t o 0) ^ 2 * QF (fG t) (pj w z) / 2 ^ 48 := by
  simpa [jn.eq] using form_le (b := 0) T hf hv C (by simp) fun e h => by
    --> e : ℕ;  h : e < secN w
    --> ⊢ tAmp l o w t (0 + e) = nDown (lAmp (fG t) (secLo w + e) + fS t o 0 - 2097152)
    have : ¬§tN ≤ e := by rw [tN.eq, tn.eq, jn.eq]; /-> ⊢ ¬(if tk l o w t = 0 then secN w else secN w + if l < 3 then secN (tw l o w t) else 0) ≤ e -/ split <;> omega
    simp only [tAmp.eq, this, tSt.eq, jn.eq, jlo.eq, h, ↓reduceIte, zero_add]
lemma chan_ok (T : §testScope = 0) (hf : fG t < nForm) (hv : w < 8192) (C : Crd l w ξ z) (k : §tk = 0) (s : ∀ i j, Q i j = Q j i)
    (h : ∀ i < °jn, ∀ j, ¬i < j → 0 < §tNeg i j → |§tNeg i j - (2 ^ 50 : ℝ) - Q i j| ≤ §tTol) :
    qf ξ °jn Q + ∑ i ∈ range °jn, §tSlack i * ‖ξ i‖ ^ 2 ≤ nPw (fS t o 0) ^ 2 * QF (fG t) (pj w z) / 2 ^ 48 := by
  have := test_ok T ξ Q s; rw [tN.eq, if_pos k] at this; grw [← formG T hf hv C]
  --> this : (∀ i < jn l o w, ∀ (j : ℕ), ¬i < j → 0 < tNeg l o w t i j → |↑(tNeg l o w t i j) - 2 ^ 50 - Q i j| ≤ tTol l o w t) → qf ξ (jn l o w) Q + ∑ i ∈ range (jn l o w), (↑(tSlack l o w t i) + 2 * ↑(jn l o w)) * ‖ξ i‖ ^ 2 ≤ qf ξ (jn l o w) fun i j => if i < jn l o w ↔ j < jn l o w then tG l o w t i j else 0
  --> ⊢ qf ξ (jn l o w) Q + ∑ i ∈ range (jn l o w), ↑(tSlack l o w t i) * ‖ξ i‖ ^ 2 ≤ qf ξ (jn l o w) (tG l o w t)
  exact le_trans (by gcongr; simp) ((this h).trans (range_le fun i a => range_le fun j b => by simp [a, b]))
omit hB in
lemma tKap_le : §t8 * 3 + 2 ≤ §tTol := by simp only [le_sub_iff_add_le, tTol, tKap.eq]; norm_cast; /-> ⊢ t8 l o w t * 3 + 2 + 10 + 3 * t8 l o w t + 8 * tm l o w t ≤ 8 * tm l o w t + 6 * t8 l o w t + 3 * j8 l o w + 20 + (∑ x ∈ range (Numerics.jc l o w), (tW l o w t x / 1099511627776 + 1 - 524288) * jCh l o w x) / 131072 -/ omega

lemma major_ok (T : §testScope = 0) (hf : fF t < nForm) (hg : fG t < nForm) (hv : w < 8192) (k : §tk = 0) (hl : l < 3) :
    nPw (fS t o 1) ^ 2 * QF (fF t) (pj w z) ≤ nPw (fS t o 0) ^ 2 * QF (fG t) (pj w z) := by
  obtain ⟨ξ, C⟩ := Crd.ex l w z; have e : §tw = w := by rw [tw.eq, if_pos k]
  --> ξ : ℕ → ℂ;  C : Crd l w ξ z
  have := chan_ok (Q := fun i j => §tG (°jn + i) (°jn + j)) T hg hv C k (fun _ _ => tG_comm) fun i _ j b => by
    --> i : ℕ;  x✝ : i < jn l o w;  j : ℕ;  b : ¬i < j
    --> ⊢ 0 < tNeg l o w t i j → |↑(tNeg l o w t i j) - 2 ^ 50 - tG l o w t (jn l o w + i) (jn l o w + j)| ≤ tTol l o w t
    rw [tNeg.eq, if_neg b, if_neg (by simp [k]), if_pos hl]; intro h; grw [tForm_le h, ← tKap_le]; /-> h : 0 < tForm l o w t (jn l o w + i) (jn l o w + j)  ⊢ ↑(t8 l o w t) * 3 ≤ ↑(t8 l o w t) * 3 + 2 -/ simp
  --> this : (qf ξ (jn l o w) fun i j => tG l o w t (jn l o w + i) (jn l o w + j)) + ∑ i ∈ range (jn l o w), ↑(tSlack l o w t i) * ‖ξ i‖ ^ 2 ≤ nPw (fS t o 0) ^ 2 * QF (fG t) (pj w z) / 2 ^ 48
  refine (div_le_div_iff_of_pos_right pos).1 ((le_add_of_le_of_nonneg ?_ pos).trans this); nth_rw 1 [jn.eq]
  --> ⊢ … / 2 ^ 48 ≤ qf ξ (secN w) fun i j => tG l o w t (jn l o w + i) (jn l o w + j)
  rw [form_eq T hf hv C (by simp [e, hl]), QF_pj hf hv, mul_sum]; gcongr 2; grw [← mul_pow, ← mul_assoc, (amp_le ..).2]; /-> i : ℕ;  a✝ : i ∈ range (secN w)  ⊢ (↑(nUp (lAmp (fF t) (secLo w + i) + fS t o 1 - 2097152)) * ‖amix (fSet (fF t)) (secLo w + i) (pj w z)‖) ^ 2 ≤ (↑(tAmp l o w t (jn l o w + i)) * ‖amix (fSet (fF t)) (secLo w + i) (pj w z)‖) ^ 2 -/ simp [tAmp.eq, tN.eq, k, tSt.eq, e]

variable [hC : Cfs] [hJ : JobFacts]
lemma kab_le (ha : a < nSt) (hb : b < nSt) (ho : o < 3) (hl : 0 < l ∧ l < 3) (e : sW a = 4112 - (pW (oPart o) + sW b)) :
    ‖(2 ^ colE l a * 2 ^ colE l b * nPw (4096 * kerE l o) : ℝ) * Kab l (oPart o) a b - kerV l o a b‖ ≤ kerS l o a b 1 := by
  have := norm_lin (f := fun h => yReal (oPart o) (sT (sP 3 a)) (sT (sP 3 b)) h 0) fun h i _ => (hC.near 0 ⟨hl.1, by omega, ho, (isSt ha).i, (isSt hb).i, mem_range.1 i⟩).ker rfl hl.2
  --> this : ‖∑ i ∈ range (nH o(sI a)(sI b)), ↑(yReal (oPart o) (sT (sP 3 a)) (sT (sP 3 b)) i 0) * 𝔵 l o (sI a) (sI b) i 0 - ↑(∑ i ∈ range (nH o(sI a)(sI b)), yReal (oPart o) (sT (sP 3 a)) (sT (sP 3 b)) i 0 * kerX l o (sI a) (sI b) i)‖ ≤ ∑ i ∈ range (nH o(sI a)(sI b)), |yReal (oPart o) (sT (sP 3 a)) (sT (sP 3 b)) i 0| * 1e-32
  simp only [kerV.eq, kerS.eq, one_ne_zero, ↓reduceIte, show twoR (768 + kerE l o) = nPw (4096 * kerE l o) by only; logs, mul_comm (kerX ..)]
  --> ⊢ ‖… - ↑(pm1 (sG a + sG (sP 3 b)) * ((∑ x ∈ range (nH o(sI a)(sI b)), yReal (oPart o) (sT (sP 3 a)) (sT (sP 3 b)) x 0 * kerX l o (sI a) (sI b) x) * ↑(two (colE l a)) * ↑(two (colE l b)) * nPw (4096 * kerE l o)))‖ ≤ (∑ x ∈ range (nH o(sI a)(sI b)), |yReal (oPart o) (sT (sP 3 a)) (sT (sP 3 b)) x 0| * 1e-32) * ↑(two (colE l a)) * ↑(two (colE l b)) * nPw (4096 * kerE l o)
  rw [Kab, G0, if_pos (by have := sW_bar ha; have := sW_bar hb; have := (isSt ha).w.1; rw [Bal, show mw 0 = 0 from rfl]; omega)]; grw [← this]
  rw [show _ - _ = (-1) ^ (sG a + sG (sP 3 b)) * _ * 2 ^ colE l a * 2 ^ colE l b * (nPw (4096 * kerE l o) : ℂ) from ?_]
  --> ⊢ ‖(-1) ^ (sG a + sG (sP 3 b)) * ?m.261 * 2 ^ colE l a * 2 ^ colE l b * ↑(nPw (4096 * kerE l o))‖ ≤ ‖∑ i ∈ range (nH o(sI a)(sI b)), ↑(yReal (oPart o) (sT (sP 3 a)) (sT (sP 3 b)) i 0) * 𝔵 l o (sI a) (sI b) i 0 - ↑(∑ i ∈ range (nH o(sI a)(sI b)), yReal (oPart o) (sT (sP 3 a)) (sT (sP 3 b)) i 0 * kerX l o (sI a) (sI b) i)‖ * ↑(two (colE l a)) * ↑(two (colE l b)) * nPw (4096 * kerE l o)
  · simp only [norm_mul, norm_pow, norm_neg, norm_one, one_pow, one_mul, Complex.norm_ofNat, Complex.norm_of_nonneg (nPw_pos _).le, two.eq, Nat.cast_pow, Nat.cast_ofNat]; /-> ⊢ ‖?m.261‖ * 2 ^ colE l a * 2 ^ colE l b * nPw (4096 * kerE l o) ≤ … * 2 ^ colE l a * 2 ^ colE l b * nPw (4096 * kerE l o) -/ rfl
  simp [sum_range_succ, gMul.eq, nrm, (oPart_eq o ho).2.1, (sP_eq ha (lt_add_one 3)).2.1, (sP_eq hb (lt_add_one 3)).2.1]; ring
lemma sink_ok (T : §testScope = 0) (J : ∀ a < °jm, °jNear a = 0) (hf : fF t < nForm) (hg : fG t < nForm) (hw : w < 8192) (k : §tk = 1) (ho : o < 3) (hl : 0 < l ∧ l < 3)
    (e : 4112 - (pW (oPart o) + w) = v) : 2 ^ 49 * nPw (4096 * kerE l o) * (KF l (oPart o) (pj v y) (pj w z)).re ≤ nPw (fS t o 1) ^ 2 * QF (fF t) (pj v y) + nPw (fS t o 0) ^ 2 * QF (fG t) (pj w z) := by
  obtain ⟨ξ, C⟩ := Crd.ex l w z; obtain ⟨η, D⟩ := Crd.ex l v y; have hv : v < 8192 := by omega
  --> ξ : ℕ → ℂ;  C : Crd l w ξ z;  η : ℕ → ℂ;  D : Crd l v η y
  have E : §tw = v ∧ °jv = v ∧ °jm = secN v ∧ §tN = °jn + secN v := by simp [tw.eq, jv.eq, jm.eq, tN.eq, tn.eq, jp.eq, k, e, hl]
  let K (i j) := if j < °jn ∧ °jn ≤ i then °jKR (i - °jn) j else 0
  replace J (a) (i : a < secN v) (b) (j : b < secN w) := And.intro (jNear.iff.1 (J a (by omega)) b (by rwa [jn.eq])) (kab_le (sec_eq i).1 (sec_eq j).1 ho hl (by simp [sec_eq i, sec_eq j, e]))
  --> J : ∀ a < secN v, ∀ b < secN w, |jKR l o w a b + 1125899906842624 - ↑(jK l o w a b)| + kerS l o (secLo (jv l o w) + a) (jlo l o w + b) 1 ≤ 2 ∧ ‖↑(2 ^ colE l (secLo v + a) * 2 ^ colE l (secLo w + b) * nPw (4096 * kerE l o)) * Kab l (oPart o) (secLo v + a) (secLo w + b) - ↑(kerV l o (secLo v + a) (secLo w + b))‖ ≤ kerS l o (secLo v + a) (secLo w + b) 1
  simp only [E, jlo.eq] at J
  --> J : ∀ a < secN v, ∀ b < secN w, … + … ≤ 2 ∧ ‖↑(2 ^ colE l (secLo v + a) * 2 ^ colE l (secLo w + b) * nPw (4096 * kerE l o)) * Kab l (oPart o) (secLo v + a) (secLo w + b) - ↑(kerV l o (secLo v + a) (secLo w + b))‖ ≤ kerS l o (secLo v + a) (secLo w + b) 1
  have A := test_ok T (fun i => if i < °jn then ξ i else conj (η (i - °jn))) (fun i j => K i j + K j i) (fun _ _ => add_comm _ _) fun i a j b _ => by
    --> i : ℕ;  a : i < tN l o w t;  j : ℕ;  b : ¬i < j;  x✝ : 0 < tNeg l o w t i j
    --> ⊢ |↑(tNeg l o w t i j) - 2 ^ 50 - (K i j + K j i)| ≤ tTol l o w t
    grw [← tKap_le, ← le_add_of_nonneg_left (b := (§t8 * 3 : ℝ)) pos, tNeg.eq, if_neg b, if_pos (by simp [k]), show K j i = 0 from if_neg (by omega)]; simp only [K]; split; swap; /-> h✝ : ¬(j < jn l o w ∧ jn l o w ≤ i)  ⊢ |↑1125899906842624 - 2 ^ 50 - (0 + 0)| ≤ 2 -/ norm_num
    --> h✝ : j < jn l o w ∧ jn l o w ≤ i
    --> ⊢ |↑(jK l o w (i - jn l o w) j) - 2 ^ 50 - (jKR l o w (i - jn l o w) j + 0)| ≤ 2
    have ⟨a, b⟩ := J (i - °jn) (by omega) j (by rw [← jn.eq l o]; omega); replace b := (norm_nonneg _).trans b; only a b; /-> a : |jKR l o w (i - jn l o w) j + 1125899906842624 - ↑(jK l o w (i - jn l o w) j)| + kerS l o (secLo v + (i - jn l o w)) (secLo w + j) 1 ≤ 2;  b : 0 ≤ kerS l o (secLo v + (i - jn l o w)) (secLo w + j) 1 -/ grind
  have B := form_le (b := °jn) (s := fS t o 1) T hf hv D (by simp [E, hl]) fun e h => by simp [tAmp.eq, tSt.eq, E, h.not_ge]
  --> B : (qf η (secN v) fun i j => tG l o w t (jn l o w + i) (jn l o w + j)) ≤ nPw (fS t o 1) ^ 2 * QF (fF t) (pj v y) / 2 ^ 48
  have G := formG T hg hw C
  --> G : qf ξ (jn l o w) (tG l o w t) ≤ nPw (fS t o 0) ^ 2 * QF (fG t) (pj w z) / 2 ^ 48
  have H : nPw (4096 * kerE l o) * (KF l (oPart o) (pj v y) (pj w z)).re ≤ ∑ a ∈ range (secN v), ∑ b ∈ range °jn, (°jKR a b * (η a * ξ b).re + (‖η a‖ ^ 2 + ‖ξ b‖ ^ 2)) := by
    simp only [KF, sum_pj _ hv, sum_pj _ hw, jn.eq]; simp only [sum_mul, Complex.re_sum, mul_sum]; refine range_le fun a i => range_le fun b j => ?_
    --> a : ℕ;  i : a < secN v;  b : ℕ;  j : b < secN w
    --> ⊢ nPw (4096 * kerE l o) * (Kab l (oPart o) (secLo v + a) (secLo w + b) * z (secLo w + b) * y (secLo v + a)).re ≤ jKR l o w a b * (η a * ξ b).re + (‖η a‖ ^ 2 + ‖ξ b‖ ^ 2)
    have ⟨p, q⟩ := J a i b j; replace q := q.trans ((le_add_of_nonneg_left pos).trans p); rw [C b j, D a i, ← sub_le_iff_le_add']; only q E
    --> q : ‖↑(2 ^ colE l (secLo v + a) * 2 ^ colE l (secLo w + b) * nPw (4096 * kerE l o)) * Kab l (oPart o) (secLo v + a) (secLo w + b) - ↑(kerV l o (secLo v + a) (secLo w + b))‖ ≤ 2
    --> ⊢ nPw (4096 * kerE l o) * (… * (2 ^ colE l (secLo w + b) * ξ b) * (2 ^ colE l (secLo v + a) * η a)).re - jKR l o w a b * (η a * ξ b).re ≤ ‖η a‖ ^ 2 + ‖ξ b‖ ^ 2
    grw [← two_mul_le_add_sq, ← q, ← norm_mul, ← norm_mul, ← Complex.re_le_norm, ← Complex.re_ofReal_mul, ← Complex.re_ofReal_mul, ← Complex.sub_re]
    --> ⊢ (↑(nPw (4096 * kerE l o)) * … - ↑(jKR l o w a b) * (η a * ξ b)).re ≤ ((↑(2 ^ colE l (secLo v + a) * 2 ^ colE l (secLo w + b) * nPw (4096 * kerE l o)) * Kab l (oPart o) (secLo v + a) (secLo w + b) - ↑(kerV l o (secLo v + a) (secLo w + b))) * η a * ξ b).re
    simp only [jKR.eq, E, jlo.eq]; /-> ⊢ (… - … * (η a * ξ b)).re ≤ ((↑(2 ^ colE l (secLo v + a) * 2 ^ colE l (secLo w + b) * nPw (4096 * kerE l o)) * Kab l (oPart o) (secLo v + a) (secLo w + b) - ↑(kerV l o (secLo v + a) (secLo w + b))) * η a * ξ b).re -/ exact (congrArg _ (by push_cast; ring)).le
  have I (a b : ℂ) : inner ℝ (conj a) (conj b) = inner ℝ a b := by simp
  have I' (a b) : inner ℝ (conj (η a)) (ξ b) = (η a * ξ b).re ∧ inner ℝ (ξ b) (conj (η a)) = (η a * ξ b).re := by simp [mul_comm]
  only A B G H I I' E; replace A := le_trans (add_le_add_right (sum_le_sum fun _ _ => mul_le_mul_of_nonneg_right (le_add_of_nonneg_left (Nat.cast_nonneg _)) (sq_nonneg _)) _) A
  --> A : (qf (fun i => if i < jn l o w then ξ i else (starRingEnd ℂ) (η (i - jn l o w))) (tN l o w t) fun i j => K i j + K j i) + ∑ i ∈ range (tN l o w t), 2 * ↑(tN l o w t) * ‖if i < jn l o w then ξ i else (starRingEnd ℂ) (η (i - jn l o w))‖ ^ 2 ≤ qf (fun i => if i < jn l o w then ξ i else (starRingEnd ℂ) (η (i - jn l o w))) (tN l o w t) fun i j => if i < jn l o w ↔ j < jn l o w then tG l o w t i j else 0
  have R (i) (h : i ∈ range °jn) : i < °jn ∧ ¬°jn ≤ i := by simpa using h
  simp +contextual [qf, E, sum_range_add, K, R, -mem_range, -Complex.inner, -Complex.mul_re, -not_le, I, I', sum_add_distrib, ← mul_sum, sum_comm (s := range °jn) (t := range (secN v))] at A B G H
  --> G : ∑ i ∈ range (jn l o w), ∑ j ∈ range (jn l o w), tG l o w t i j * inner ℝ (ξ i) (ξ j) ≤ …
  --> B : ∑ x ∈ range (secN v), ∑ x_1 ∈ range (secN v), tG l o w t (jn l o w + x) (jn l o w + x_1) * inner ℝ (η x) (η x_1) ≤ …
  --> H : … ≤ ∑ x ∈ range (secN v), ∑ x_1 ∈ range (jn l o w), jKR l o w x x_1 * (η x * ξ x_1).re + (↑(jn l o w) * ∑ i ∈ range (secN v), ‖η i‖ ^ 2 + ↑(secN v) * ∑ x ∈ range (jn l o w), ‖ξ x‖ ^ 2)
  linarith [show 0 ≤ °jn * ∑ i ∈ range °jn, ‖ξ i‖ ^ 2 + secN v * ∑ i ∈ range (secN v), ‖η i‖ ^ 2 from pos]

section
variable (J : °jOk = 0) (ho : o < 3) (hl : 5 ≤ l ∧ l ≤ 6) (hw : w < 8192)
include J ho hl hw
lemma jq_ok (hk : k < nSt) (hc : c < secN w) (f : Nz l (oPart o) k (sP 3 (secLo w + c)) m) (hx : °jBox k (yx m) = x) (he : °jFind k (yx m) = e) :
    (bxHas °js x k (deg m) = 0 ∧ mw m + sW k = plW °jh ∧ e < 8 * °jCh x ∧ let r := rwRec (°jRow (8 * °jLo x + e) - 1); r / 16384 % 65536 = k ∧ r % 128 = yx m) ∧
    ‖(-1) ^ tSign 0 (pW (oPart o)) w * (rSig ^ deg m / nPw (4096 * bxU °js x) : ℝ) * ((-1) ^ sG (secLo w + c) * G1 (𝔵 l) (oPart o) k (sP 3 (secLo w + c)) m * 2 ^ colE l (secLo w + c)) - °jq x e c‖ ≤
      Ee (°jEpsSq (8 * °jLo x + e) / 2) * Ee (°jErr c - °jTop) := by
  obtain ⟨S, R, Q, -, F⟩ := (jOk.iff.1 J).resolve_left (by omega); have K := @cuts l _ (by omega); have hm : deg m < 2 * dCut l 0 := by have := f.2; /-> S : secOk (jh l o w) l o w 1 = 0;  R : jARng l o w + jBRng l o w = 0;  Q : ∀ p < 8 * (jn l o w * jr l o w), 0 < jQ l o w p;  F : ∀ k < nSt, ∀ y < plNy (jh l o w) k, jFound l o w k y = 0;  K : dCut l 0 ≤ dCut l 1 ∧ dCut l 1 ≤ kCut l ∧ kCut l = min (hReg l) 64 ∧ dCut l 0 ≤ 32 ∧ hReg 8 ≤ dCut 3 0 ∧ dCut 3 0 ≤ 32 ∧ (dCut l 0 = hReg l ∨ (l + 1) / 2 ≠ 3);  this : l % 4 = 3 ∨ deg m / 2 < hReg l ∨ l < 5 ∧ deg m = 0 -/ omega
  --> S : secOk (jh l o w) l o w 1 = 0;  R : jARng l o w + jBRng l o w = 0
  --> Q : ∀ p < 8 * (jn l o w * jr l o w), 0 < jQ l o w p
  --> F : ∀ k < nSt, ∀ y < plNy (jh l o w) k, jFound l o w k y = 0
  --> K : dCut l 0 ≤ dCut l 1 ∧ dCut l 1 ≤ kCut l ∧ kCut l = min (hReg l) 64 ∧ dCut l 0 ≤ 32 ∧ hReg 8 ≤ dCut 3 0 ∧ dCut 3 0 ≤ 32 ∧ (dCut l 0 = hReg l ∨ (l + 1) / 2 ≠ 3)
  have j : °js / 6 = l ∧ °js < 54 ∧ °js % 2 = 0 ∧ ¬l < 3 := by rw [js.eq]; /-> ⊢ (6 * l + 2 * o) / 6 = l ∧ 6 * l + 2 * o < 54 ∧ (6 * l + 2 * o) % 2 = 0 ∧ ¬l < 3 -/ omega
  simp only [Nat.add_eq_zero_iff, jARng.iff, jBRng.iff, j0.eq, j1.eq, j, ↓reduceIte] at R
  --> R : (∀ p < 4096 * plPos (jh l o w + 1) - 4096 * plPos (jh l o w), 0 < jA l o w p ∧ jA l o w p ≤ 562949953421312) ∧ ∀ p < 4096 * plPos (jh l o w + 1) - 4096 * plPos (jh l o w), 0 < jB l o w p ∧ jB l o w p ≤ 562949953421312
  have M : Mixed °jh (°jh + 1) °jA °jB := ⟨⟨R.1, fun _ _ _ _ A => by simp only [jA.eq, jAWord.eq, j0.eq, A.eq, ↓reduceIte]⟩, R.2,
    fun _ _ _ _ A => by simp only [jB.eq, jBWord.eq, jAMix.eq, wmix_def, j0.eq, A.eq, ↓reduceIte]⟩
  have B := sec_eq hc; obtain ⟨A, d, -, -, a, b⟩ := M.sec (B.2.1.symm ▸ S : secOk °jh l o (sW _) 1 = 0) (by omega) (by omega) ho hk B.1 (by simpa [atBar.eq] using f.1) (by omega : deg m < _) (by rw [wSwap.eq, if_neg]; /-> B : secLo w + c < nSt ∧ sW (secLo w + c) = w ∧ sX (secLo w + c) = c  ⊢ ¬(l = 3 ∧ wCls 0 (sW k) < wCls 0 (sW (secLo w + c))) -/ omega)
  --> B : secLo w + c < nSt ∧ sW (secLo w + c) = w ∧ sX (secLo w + c) = c
  --> A : At (jh l o w) (jh l o w + 1) (jh l o w) k (yx m) (sX (secLo w + c))
  --> d : mw m + 2048 = ↑(plD (jh l o w) k)
  --> a : Apx ((-1) ^ (1 * (sG (secLo w + c) + tSign 0 (pW (oPart o)) (sW (secLo w + c)))) * ↑rSig ^ deg m * G1 (𝔵 l) (oPart o) k (atBar 1 (secLo w + c)) m) (↑(jB l o w (pa (jh l o w) (jh l o w) k (yx m) (sX (secLo w + c)))) - 2 ^ 48) (vExp l o) (rSt l 1 (atBar 1 (secLo w + c)) * (nPw (lRho l 0 k) * eps' l o m))
  --> b : nPw (4096 * vExp l o) ≤ nPw (lRho l 0 k) * eps' l o m
  have X := hB.view.boxes k hk °js j.2.1 (deg m) (by simp only [j]; omega); replace F := jFound.iff.1 (F k hk _ A.3); rw [hx, he, ← rwOf] at F
  --> X : bxHas (Numerics.js l o w) (bxOf (Numerics.js l o w) k (deg m)) k (deg m) = 0
  --> F : e < 8 * jCh l o w x ∧ jRow l o w (8 * jLo l o w x + e) = rwOf (jh l o w) k (yx m) + 1
  rw [jBox.eq, monId_yx d, (mc_eq (by omega)).2.2.2.1] at hx; rw [hx] at X; have i : x < °jc := jc.eq .. ▸ (bxHas.iff.1 X).1
  --> hx : bxOf (Numerics.js l o w) k (deg m) = x;  X : bxHas (Numerics.js l o w) x k (deg m) = 0
  refine ⟨⟨X, by have : -2048 < mw m := (by have : deg m < 64 := (by omega); only this; arith m); rw [plD.eq] at d; omega, by simp only [F, Nat.add_sub_cancel, A.eq, and_self]⟩, ?_⟩
  --> ⊢ ‖(-1) ^ tSign 0 (pW (oPart o)) w * ↑(rSig ^ deg m / nPw (4096 * bxU (Numerics.js l o w) x)) * ((-1) ^ sG (secLo w + c) * G1 (𝔵 l) (oPart o) k (sP 3 (secLo w + c)) m * 2 ^ colE l (secLo w + c)) - ↑(jq l o w x e c)‖ ≤ Ee (↑(jEpsSq l o w (8 * jLo l o w x + e)) / 2) * Ee (↑(jErr l o w c) - ↑(jTop l o w))
  have I := @row_eq (8 * °jLo x + e) °jr (by have := @jLo_le _ l o w _ i; rw [jr.eq]; omega) c; specialize Q _ (I.2.2 _ (jn.eq l o w ▸ hc))
  --> Q : 0 < jQ l o w (8 * (c * jr l o w) + (8 * jLo l o w x + e))
  --> I : (8 * (c * jr l o w) + (8 * jLo l o w x + e)) / (8 * jr l o w) = c ∧ (8 * (c * jr l o w) + (8 * jLo l o w x + e)) % (8 * jr l o w) = 8 * jLo l o w x + e ∧ ∀ (N : ℕ), c < N → 8 * (c * jr l o w) + (8 * jLo l o w x + e) < 8 * (N * jr l o w)
  have p : (rwOf °jh k (yx m) + 1 - °jR) * °jn + c = pa °jh °jh k (yx m) c := by
    have := (@pa_eq °jh k c (yx m) _ le_rfl).1; simp [(secOk.iff.1 S).2.1] at this; /-> this : pa (jh l o w) (jh l o w) k (yx m) c = (rwOf (jh l o w) k (yx m) - plRow (jh l o w)) * secN w + c -/ simp [jR.eq, jn.eq, this]
  rw [jq, mul_add 8, add_assoc]; simp only [jQ.eq, jEpsSq.eq, jEps.eq, I, F, p, jUnit.eq, jOwn_eq i F.1, Nat.add_one_ne_zero, ↓reduceIte, Nat.add_sub_cancel, A.eq, monId_yx d, jE.eq, jlo.eq, jErr.eq] at Q ⊢
  --> Q : 0 < nMov (jB l o w (pa (jh l o w) (jh l o w) k (yx m) c)) 281474976710656 576460752303423488 0 (vExp l o + colE l (secLo w + c)) (bxU (Numerics.js l o w) x)
  --> ⊢ ‖… - ↑(sw (nMov (jB l o w (pa (jh l o w) (jh l o w) k (yx m) c)) 281474976710656 576460752303423488 0 (vExp l o + colE l (secLo w + c)) (bxU (Numerics.js l o w) x)))‖ ≤ Ee (↑(2 * (lRho l 0 k + eLog l o (mc m) - (2097152 + 4096 * bxU (Numerics.js l o w) x) + 4096 + jTop l o w)) / 2) * Ee (↑(lSt l 1 (sP 3 (secLo w + c)) + 4096 * colE l (secLo w + c)) - ↑(jTop l o w))
  replace Q := nMov_le (.inl Q); simp only [B, atBar.eq, one_ne_zero, ↓reduceIte, Apx] at a; only Q a b
  --> Q : |↑(nMov … 281474976710656 576460752303423488 0 (vExp l o + colE l (secLo w + c)) (bxU (Numerics.js l o w) x)) - ↑576460752303423488 - (-1) ^ 0 * (↑(jB l o w (pa (jh l o w) (jh l o w) k (yx m) c)) - ↑281474976710656) * (2 ^ (vExp l o + colE l (secLo w + c)) / 2 ^ bxU (Numerics.js l o w) x)| ≤ 1
  --> a : ‖(-1) ^ (1 * (sG (secLo w + c) + tSign 0 (pW (oPart o)) w)) * ↑rSig ^ deg m * G1 (𝔵 l) (oPart o) k (sP 3 (secLo w + c)) m - ↑((↑(jB l o w (pa (jh l o w) (jh l o w) k (yx m) c)) - 2 ^ 48) * nPw (4096 * vExp l o))‖ ≤ rSt l 1 (sP 3 (secLo w + c)) * (nPw (lRho l 0 k) * eps' l o m)
  generalize nMov .. = q at *; generalize secLo w + c = c', bxU .. = U at *; have u : (2 ^ (vExp l o + colE l c') / 2 ^ U : ℝ) = 2 ^ colE l c' / nPw (4096 * U) * nPw (4096 * vExp l o) := by logs
  --> q c' U : ℕ
  --> a : ‖(-1) ^ (1 * (sG c' + tSign 0 (pW (oPart o)) w)) * ↑rSig ^ deg m * G1 (𝔵 l) (oPart o) k (sP 3 c') m - …‖ ≤ rSt l 1 (sP 3 c') * (nPw (lRho l 0 k) * eps' l o m)
  --> Q : |↑q - ↑576460752303423488 - … * (2 ^ (vExp l o + colE l c') / 2 ^ U)| ≤ 1
  --> ⊢ ‖(-1) ^ tSign 0 (pW (oPart o)) w * ↑(rSig ^ deg m / nPw (4096 * U)) * ((-1) ^ sG c' * G1 (𝔵 l) (oPart o) k (sP 3 c') m * 2 ^ colE l c') - ↑(sw q)‖ ≤ Ee (↑(2 * (lRho l 0 k + eLog l o (mc m) - (2097152 + 4096 * U) + 4096 + jTop l o w)) / 2) * Ee (↑(lSt l 1 (sP 3 c') + 4096 * colE l c') - ↑(jTop l o w))
  replace a := norm_mul_le_of_le (Complex.norm_of_nonneg (r := 2 ^ colE l c' / nPw (4096 * U)) pos).le a; rw [mul_sub, ← Complex.ofReal_mul] at a
  --> a : ‖↑(2 ^ colE l c' / nPw (4096 * U)) * (… * G1 (𝔵 l) (oPart o) k (sP 3 c') m) - ↑(2 ^ colE l c' / nPw (4096 * U) * …)‖ ≤ 2 ^ colE l c' / nPw (4096 * U) * (rSt l 1 (sP 3 c') * (nPw (lRho l 0 k) * eps' l o m))
  refine (le_of_eq_of_le (by congr 2; push_cast; ring) (near_trans a 1 Q (u := sw q) (by rw [u, sw]; push_cast; ring))).trans ?_
  --> ⊢ 2 ^ colE l c' / nPw (4096 * U) * (rSt l 1 (sP 3 c') * (nPw (lRho l 0 k) * eps' l o m)) + 1 * 1 ≤ …
  simp only [eps', rSt_eq, nPw_eq, Ee_two, ← Ee_add, ← Ee_sub, mul_one]; rw [← Ee_zero]; /-> ⊢ Ee (↑(colE l c') * 4096 - (↑(4096 * U) - 2 ^ 20) + (↑(lSt l 1 (sP 3 c')) + (↑(lRho l 0 k) - 2 ^ 20 + (↑(eLog l o (mc m)) - 2 ^ 21)))) + Ee 0 ≤ Ee (… / 2 + …) -/ exact ((Lg.ee _).dbl (.ee 0)).mono.2

lemma op_ok (T : §testScope = 0) (hf : fF t / 4096 < nWt) (hg : fG t < nForm) (k : §tk = 0) :
    nPw (fS t o 1) ^ 2 * QO l (oPart o) (fF t) n (pj w z) ≤ nPw (fS t o 0) ^ 2 * QF (fG t) (pj w z) := by
  obtain ⟨ξ, C⟩ := Crd.ex l w z; have L : ¬l < 3 := by omega
  --> ξ : ℕ → ℂ;  C : Crd l w ξ z
  refine (div_le_div_iff_of_pos_right pos).1 (le_trans ?_ (chan_ok T hg hw C k (by simp [mul_comm]) fun i a j b => tNeg_le ((jOk.iff.1 J).resolve_left L).2.2.2.1 ⟨k, L⟩ a b))
  --> ⊢ … / 2 ^ 48 ≤ (qf ξ (jn l o w) fun i j => ∑ x ∈ range (Numerics.jc l o w), ↑(nUp (tLog l o w t x)) / 2 ^ 127 * ∑ e ∈ range (8 * jCh l o w x), jq l o w x e i * jq l o w x e j) + ∑ i ∈ range (jn l o w), ↑(tSlack l o w t i) * ‖ξ i‖ ^ 2
  simp only [qf_sum, qf_mul, qf_gram]; let S := ∑ i ∈ range °jn, Ee (°jErr i - °jTop) * ‖ξ i‖
  --> ⊢ … ≤ ∑ x ∈ range (Numerics.jc l o w), ↑(nUp (tLog l o w t x)) / 2 ^ 127 * ∑ x_1 ∈ range (8 * jCh l o w x), ‖∑ i ∈ range (jn l o w), ↑(jq l o w x x_1 i) * ξ i‖ ^ 2 + …
  trans ∑ x ∈ range °jc, ∑ e ∈ range (8 * °jCh x), (nUp (§tLog x) / 2 ^ 127 * ‖∑ i ∈ range °jn, °jq x e i * ξ i‖ ^ 2 + Ee (§tLog x - 116 * 4096) * Ee (°jEpsSq (8 * °jLo x + e)) * S ^ 2); swap
  --> ⊢ ∑ x ∈ range (Numerics.jc l o w), ∑ e ∈ range (8 * jCh l o w x), (↑(nUp (tLog l o w t x)) / 2 ^ 127 * ‖∑ i ∈ range (jn l o w), ↑(jq l o w x e i) * ξ i‖ ^ 2 + Ee (↑(tLog l o w t x) - 116 * 4096) * Ee ↑(jEpsSq l o w (8 * jLo l o w x + e)) * S ^ 2) ≤ …
  · simp only [sum_add_distrib, ← sum_mul, ← mul_sum, S]; grw [sq_sum_le_card_mul_sum_sq, ← mul_assoc, mul_sum, card_range]; gcongr 2 with i h; rw [mul_pow, ← mul_assoc, tSlack.eq, if_pos (mem_range.1 h)]; gcongr
    --> i : ℕ;  h : i ∈ range (jn l o w)
    --> ⊢ (∑ i ∈ range (Numerics.jc l o w), Ee (↑(tLog l o w t i) - 116 * 4096) * ∑ i_1 ∈ range (8 * jCh l o w i), Ee ↑(jEpsSq l o w (8 * jLo l o w i + i_1))) * ↑(jn l o w) * Ee (↑(jErr l o w i) - ↑(jTop l o w)) ^ 2 ≤ ↑(nUp (tDel l o w t + 2 * jErr l o w i - (2 * jTop l o w + 1089536)))
    refine (Lg.mul (a := §tDel - 266 * 4096) ?_ (Lg.ee _).sq).mono.up; rw [tDel.eq]; refine ((Lg.lg _).div 40960).of ?_ (by rw [sub_sub]; /-> ⊢ ↑(nLg ?m.511) - (2 ^ 20 + 40960) ≤ ↑(nLg (jn l o w * ∑ x ∈ range (Numerics.jc l o w), nUp (tLog l o w t x + jDel l o w x - 434176))) - 266 * 4096 -/ rfl)
    --> ⊢ … ≤ ↑(jn l o w * ∑ x ∈ range (Numerics.jc l o w), nUp (tLog l o w t x + jDel l o w x - 434176)) / Ee 40960
    rw [mul_comm, Nat.cast_mul, ← mul_div, Nat.cast_sum, sum_div]; gcongr with x; rw [le_div_iff₀ pos, show °jDel x = lse (8 * °jCh x) fun e => °jEpsSq (8 * °jLo x + e) by simp only [jDel.eq, lse_def]]
    --> x : ℕ;  a✝ : x ∈ range (Numerics.jc l o w)
    --> ⊢ (Ee (↑(tLog l o w t x) - 116 * 4096) * ∑ i ∈ range (8 * jCh l o w x), Ee ↑(jEpsSq l o w (8 * jLo l o w x + i))) * Ee 40960 ≤ ↑(nUp ((tLog l o w t x + lse (8 * jCh l o w x) fun e => jEpsSq l o w (8 * jLo l o w x + e)) - 434176))
    exact (((Lg.ee _).mul (.lse (c := 0) (f := fun e => °jEpsSq (8 * °jLo x + e)) fun _ _ => (Lg.ee _).mono)).mul (.ee _)).mono.up
  --> ⊢ … ≤ ∑ x ∈ range (Numerics.jc l o w), ∑ e ∈ range (8 * jCh l o w x), (↑(nUp (tLog l o w t x)) / 2 ^ 127 * ‖∑ i ∈ range (jn l o w), ↑(jq l o w x e i) * ξ i‖ ^ 2 + Ee (↑(tLog l o w t x) - 116 * 4096) * Ee ↑(jEpsSq l o w (8 * jLo l o w x + e)) * S ^ 2)
  rw [QO, ← sum_product', sum_sigma', mul_sum, sum_div]; simp only [sum_pj _ hw]
  refine sum_rel (fun a b => mw a.1 + sW a.2 = plW °jh ∧ let r := rwRec (°jRow (8 * °jLo b.1 + b.2) - 1); r / 16384 % 65536 = a.2 ∧ r % 128 = yx a.1) ?_ ?_; swap
  --> ⊢ ∀ (a c : Mo × ℕ) (b : (_ : ℕ) × ℕ), (mw a.1 + ↑(sW a.2) = ↑(plW (jh l o w)) ∧ let r := rwRec (jRow l o w (8 * jLo l o w b.fst + b.snd) - 1); r / 16384 % 65536 = a.2 ∧ r % 128 = yx a.1) → (mw c.1 + ↑(sW c.2) = ↑(plW (jh l o w)) ∧ let r := rwRec (jRow l o w (8 * jLo l o w b.fst + b.snd) - 1); r / 16384 % 65536 = c.2 ∧ r % 128 = yx c.1) → a = c
  · rintro ⟨m, k⟩ ⟨u, j⟩ _ ⟨a, rfl, b⟩ ⟨c, rfl, d⟩; dsimp only at *; rw [@yx_inj m u (by omega) (by omega)]
  rintro ⟨m, k⟩ hk e; simp at hk e; obtain ⟨c, hc, e⟩ := exists_ne_zero_of_sum_ne_zero e.2.2; simp at hc e
  --> m : Mo;  k : ℕ;  hk : deg m ≤ n ∧ k < nSt
  --> e✝ : ¬nPw (fS t o 1) = 0 ∧ ¬rho (fF t) k m = 0 ∧ ¬∑ x ∈ range (secN w), (-1) ^ sG (secLo w + x) * G1 (𝔵 l) (oPart o) k (sP 3 (secLo w + x)) m * z (secLo w + x) = 0
  --> c : ℕ;  hc : c < secN w;  e : ¬G1 (𝔵 l) (oPart o) k (sP 3 (secLo w + c)) m = 0 ∧ ¬z (secLo w + c) = 0
  --> ⊢ (long)
  have N := G1_nz (by omega) (oPart_eq o ho).1 hk.2 (bar_lt (sec_eq hc).1) e.1
  --> N : Nz l (oPart o) k (sP 3 (secLo w + c)) m  ⊢ (long)
  have R {i} (h : i < secN w) := jq_ok (m := m) J ho hl hw hk.2 h (by simpa [Nz, Bal, sP_eq, sec_eq h, sec_eq hc] using N) rfl rfl
  have ⟨X, d, i, r⟩ := (R hc).1; generalize jBox .. = x, jFind .. = e at *; refine ⟨⟨x, e⟩, by simp [i, jc.eq, bxHas.iff.1 X], ⟨d, r⟩, ?_⟩
  --> d : mw m + ↑(sW k) = ↑(plW (jh l o w));  x e : ℕ;  X : bxHas (Numerics.js l o w) x k (deg m) = 0
  --> i : e < 8 * jCh l o w x
  --> r : have r := rwRec (jRow l o w (8 * jLo l o w x + e) - 1); r / 16384 % 65536 = k ∧ r % 128 = yx m
  --> ⊢ (long)
  have W := bxWt_le X (by rw [js.eq]; omega) hk.2 hf d; have H := norm_sum_le_of_le _ fun i h => norm_mul_le_of_le (R (mem_range.1 h)).2 (le_refl ‖ξ i‖)
  --> W : rho (fF t) k m / rSig ^ deg m * nPw (4096 * bxU (Numerics.js l o w) x) ≼ ↑(bxWt (Numerics.js l o w) (fF t) x (wPar (plW (jh l o w)))) - 3 * 2 ^ 20
  --> H : ‖∑ b ∈ range (secN w), ((-1) ^ tSign 0 (pW (oPart o)) w * ↑(rSig ^ deg m / nPw (4096 * bxU (Numerics.js l o w) x)) * ((-1) ^ sG (secLo w + b) * G1 (𝔵 l) (oPart o) k (sP 3 (secLo w + b)) m * 2 ^ colE l (secLo w + b)) - ↑(jq l o w x e b)) * ξ b‖ ≤ ∑ b ∈ range (secN w), Ee (↑(jEpsSq l o w (8 * jLo l o w x + e)) / 2) * Ee (↑(jErr l o w b) - ↑(jTop l o w)) * ‖ξ b‖
  --> ⊢ (long)
  simp only [sub_mul, sum_sub_distrib, mul_assoc, ← mul_sum] at H; replace H := sub_le_iff_le_add'.1 ((norm_sub_norm_le ..).trans H)
  --> H : ‖(-1) ^ tSign 0 (pW (oPart o)) w * (… * ∑ i ∈ range (secN w), (-1) ^ sG (secLo w + i) * (G1 (𝔵 l) (oPart o) k (sP 3 (secLo w + i)) m * (2 ^ colE l (secLo w + i) * ξ i)))‖ ≤ ‖∑ x_1 ∈ range (secN w), ↑(jq l o w x e x_1) * ξ x_1‖ + … * ∑ i ∈ range (secN w), Ee (↑(jErr l o w i) - ↑(jTop l o w)) * ‖ξ i‖
  --> ⊢ (long)
  dsimp only; rw [range_congr fun i h => by rw [C i h, mul_assoc]]; unfold S; only W H; rw [norm_mul, norm_mul, Complex.norm_of_nonneg pos] at H
  --> H : ‖(-1) ^ tSign 0 (pW (oPart o)) w‖ * (rSig ^ deg m / … * ‖…‖) ≤ …
  --> ⊢ nPw (fS t o 1) ^ 2 * (rho (fF t) k m * ‖∑ i ∈ range (secN w), (-1) ^ sG (secLo w + i) * (G1 (𝔵 l) (oPart o) k (sP 3 (secLo w + i)) m * (2 ^ colE l (secLo w + i) * ξ i))‖) ^ 2 / 2 ^ 48 ≤ … + … * (∑ i ∈ range (jn l o w), Ee (↑(jErr l o w i) - ↑(jTop l o w)) * ‖ξ i‖) ^ 2
  rw [show ‖(-1 : ℂ) ^ _‖ = 1 by simp, one_mul, ← le_inv_mul_iff₀ pos, inv_div] at H; grw [H, ← mul_assoc, ← mul_comm_div, W.2, mul_pow, sq_split, ← (Lg.ee _).up, jn.eq, mul_pow]
  --> H : … ≤ nPw (4096 * bxU (Numerics.js l o w) x) / rSig ^ deg m * (… + …)  ⊢ (long)
  simp only [mul_add, add_div, ← mul_assoc, mul_div_right_comm _ (_ ^ 2)]; gcongr ?_ * _ + ?_ * _ <;> rw [tLog.eq] <;> only <;> logs
end

lemma job_ok (ht : t < nFact) (k : fKind t ≤ 1) (e : fEasy t ≠ 0) (ho : o < 3) (h : fLet t = 1 → o = 0) : fNorm t o = 0 ∧ ∀ b < nSt,
    let l := fLet t; let w := wSym (symOf o (sW b)) (sW b); w < 8192 ∧ °jOk = 0 ∧ (∀ a < °jm, °jNear a = 0) ∧ §testScope = 0 := by
  have N := ((hJ.norms t ht).resolve_left k.not_gt).resolve_left e o (by lia); refine ⟨N, fun b hb => ?_⟩; have P := sP_eq hb (symOf_lt o (sW b))
  --> N : fNorm t o = 0;  b : ℕ;  hb : b < nSt
  --> P : sP (symOf o (sW b)) b < nSt ∧ sI (sP (symOf o (sW b)) b) = sI b ∧ sT (sP (symOf o (sW b)) b) = syV (symOf o (sW b)) (sT b) ∧ sW (sP (symOf o (sW b)) b) = wSym (symOf o (sW b)) (sW b)
  obtain ⟨j, i, q⟩ := (jobsOk.iff.1 (fNorm.iff.1 N).2.2.2.1 _ ((isSt hb).w.2.1.trans (by simp))).resolve_left (isSt hb).sec.2.pos.ne'
  --> j : ℕ;  i : j < nGram
  --> q : dGram j 0 = fLet t ∧ dGram j 1 = o ∧ dGram j 2 = wSym (symOf o (sW b)) (sW b)
  have := hJ.jobs j i; simp only [q, jobScope.ret, flag_zero] at this
  --> this : jOk (fLet t) o (wSym (symOf o (sW b)) (sW b)) = 0 ∧ (∀ a < jm (fLet t) o (wSym (symOf o (sW b)) (sW b)), jNear (fLet t) o (wSym (symOf o (sW b)) (sW b)) a = 0) ∧ ∀ i < nFact, 1 < fKind i ∨ fLet i ≠ fLet t ∨ fEasy i = 0 ∨ testScope (fLet t) o (wSym (symOf o (sW b)) (sW b)) i = 0
  exact ⟨P.2.2.2 ▸ (isSt P.1).w.2.1.trans (by simp), this.1, this.2.1, by simpa [k.not_gt, e] using this.2.2 t ht⟩
theorem norm_ok (ht : t < nFact) (k : fKind t = 0) (e : fEasy t ≠ 0) (ho : o < 3) (h : fLet t = 1 → o = 0) (n z) :
    (if fLet t = 1 then QF (fF t) z else QO (fLet t) (oPart o) (fF t) n z) ≤ fC t o ^ 2 * QF (fG t) z := by
  have ⟨N, J⟩ := job_ok ht (by omega) e ho h; obtain ⟨f, g, -, -, s, N⟩ := fNorm.iff.1 N; have hp := (oPart_eq o ho).1; simp [k] at s
  --> N✝ : fNorm t o = 0
  --> J : ∀ b < nSt, have l := fLet t; have w := wSym (symOf o (sW b)) (sW b); w < 8192 ∧ jOk l o w = 0 ∧ (∀ a < jm l o w, jNear l o w a = 0) ∧ testScope l o w t = 0
  --> f : fF t % 4096 < nForm;  g : fG t < nForm
  --> N : fF t < 4096 ∧ 1 ≤ fLet t ∧ fLet t ≤ 1 + fKind t ∨ fKind t = 0 ∧ 5 ≤ fLet t ∧ fLet t ≤ 6 ∧ fSet (fF t % 4096) = 0 ∧ fF t / 4096 < nWt
  --> hp : oPart o < 6;  s : fS t o 0 + 1048576 ≤ fL t o + fS t o 1
  suffices ∀ y : ℕ → ℂ, ∀ z, nPw (fS t o 1) ^ 2 * (if fLet t = 1 then QF (fF t) z else QO (fLet t) (oPart o) (fF t) n z) - nPw (fS t o 0) ^ 2 * QF (fG t) z ≤ 0 by
    --> this : ∀ (y z : ℕ → ℂ), (nPw (fS t o 1) ^ 2 * if fLet t = 1 then QF (fF t) z else QO (fLet t) (oPart o) (fF t) n z) - nPw (fS t o 0) ^ 2 * QF (fG t) z ≤ 0
    grw [(le_inv_mul_iff₀ pos).2 (sub_nonpos.1 (this 0 z)), ← mul_assoc, inv_mul_eq_div, fC.eq]; gcongr; only s; /-> ⊢ nPw (fS t o 0) ^ 2 / nPw (fS t o 1) ^ 2 ≤ nPw (fL t o) ^ 2 -/ logs
  have K {l w} : §tk = 0 := by rwa [tk.eq]
  split
  --> h✝ : fLet t = 1
  --> ⊢ ∀ (y z : ℕ → ℂ), nPw (fS t o 1) ^ 2 * QF (fF t) z - nPw (fS t o 0) ^ 2 * QF (fG t) z ≤ 0
  · have f : fF t < nForm := by omega
    exact ((QF_sect f hp).2.lin (QF_sect g hp).2 _ _).le ho (by simp [QF, amix]) fun b i _ _ => sub_nonpos.2 (major_ok (J b i).2.2.2 f g (J b i).1 K (by omega))
  --> h✝ : ¬fLet t = 1
  --> ⊢ ∀ (y z : ℕ → ℂ), nPw (fS t o 1) ^ 2 * QO (fLet t) (oPart o) (fF t) n z - nPw (fS t o 0) ^ 2 * QF (fG t) z ≤ 0
  exact ((QO_sect (by omega) hp (by rw [fPlain.iff]; omega)).lin (QF_sect g hp).2 _ _).le ho (by simp [QF, QO, amix]) fun b i _ _ =>
    sub_nonpos.2 (op_ok (J b i).2.1 ho (by omega) (J b i).1 (J b i).2.2.2 (by omega) g K)
theorem sinks_ok (ht : t < nFact) (k : fKind t = 1) (e : fEasy t ≠ 0) (ho : o < 3) (h : fLet t = 1 → o = 0) (y z) :
    ‖KF (fLet t) (oPart o) y z‖ ^ 2 ≤ fC t o ^ 2 * (QF (fF t) y * QF (fG t) z) := by
  have ⟨N, J⟩ := job_ok ht (by omega) e ho h; obtain ⟨f, g, -, -, s, N⟩ := fNorm.iff.1 N; have hp := (oPart_eq o ho).1; simp [k] at s; replace f : fF t < nForm := by omega
  --> N✝ : fNorm t o = 0
  --> J : ∀ b < nSt, have l := fLet t; have w := wSym (symOf o (sW b)) (sW b); w < 8192 ∧ jOk l o w = 0 ∧ (∀ a < jm l o w, jNear l o w a = 0) ∧ testScope l o w t = 0
  --> g : fG t < nForm
  --> N : fF t < 4096 ∧ 1 ≤ fLet t ∧ fLet t ≤ 1 + fKind t ∨ fKind t = 0 ∧ 5 ≤ fLet t ∧ fLet t ≤ 6 ∧ fSet (fF t % 4096) = 0 ∧ fF t / 4096 < nWt
  --> hp : oPart o < 6;  s : fS t o 0 + fS t o 1 ≤ fL t o + 4096 * (kerE (fLet t) o + 48)
  have H := (((@KF_sect (fLet t) _ _ _ (by omega) hp).lin (QF_sect f hp).1 (2 ^ 49 * nPw (4096 * kerE (fLet t) o)) (nPw (fS t o 1) ^ 2)).lin (QF_sect g hp).2 1 (nPw (fS t o 0) ^ 2)).le ho
    (by simp [QF, KF, amix]; intro; positivity) fun b i y z => by linarith [sink_ok (y := y) (z := z) (J b i).2.2.2 (J b i).2.2.1 f g (J b i).1 (by rwa [tk.eq]) ho (by omega) rfl]
  --> H : ∀ (y z : ℕ → ℂ), 1 * (2 ^ 49 * nPw (4096 * kerE (fLet t) o) * (KF (fLet t) (oPart o) y z).re - nPw (fS t o 1) ^ 2 * QF (fF t) y) - nPw (fS t o 0) ^ 2 * QF (fG t) z ≤ 0
  have A (c) : KF (fLet t) (oPart o) (c * y ·) z = c * KF (fLet t) (oPart o) y z ∧ QF (fF t) (c * y ·) = ‖c‖ ^ 2 * QF (fF t) y := by
    simp only [KF, QF, amix_mul, norm_mul, mul_left_comm _ c, mul_left_comm _ ‖c‖, mul_pow, ← mul_sum, and_self]
  only A H s; generalize KF _ _ y z = K at *; obtain rfl | e := eq_or_ne K 0; simp; /-> A : ∀ (c : ℂ), … = c * 0 ∧ …  ⊢ 0 ≤ fC t o ^ 2 * (QF (fF t) y * QF (fG t) z) -/ positivity
  --> K : ℂ;  A : ∀ (c : ℂ), … = c * K ∧ …;  e : K ≠ 0
  --> ⊢ ‖K‖ ^ 2 ≤ fC t o ^ 2 * (QF (fF t) y * QF (fG t) z)
  grw [← show nPw (fS t o 1) * nPw (fS t o 0) / (2 ^ 48 * nPw (4096 * kerE (fLet t) o)) ≤ fC t o by rw [fC.eq]; logs, div_pow, div_mul_eq_mul_div, le_div_iff₀ pos]
  --> ⊢ ‖K‖ ^ 2 * (2 ^ 48 * nPw (4096 * kerE (fLet t) o)) ^ 2 ≤ (nPw (fS t o 1) * nPw (fS t o 0)) ^ 2 * (QF (fF t) y * QF (fG t) z)
  have := discrim_le_zero (a := nPw (fS t o 1) ^ 2 * QF (fF t) y) (b := -2 ^ 49 * nPw (4096 * kerE (fLet t) o) * ‖K‖) (c := nPw (fS t o 0) ^ 2 * QF (fG t) z) fun x => by
    --> x : ℝ
    --> ⊢ 0 ≤ nPw (fS t o 1) ^ 2 * QF (fF t) y * (x * x) + -2 ^ 49 * nPw (4096 * kerE (fLet t) o) * ‖K‖ * x + nPw (fS t o 0) ^ 2 * QF (fG t) z
    specialize H (x * ‖K‖ / K * y ·) z; simp [A, e] at H; /-> H : … * (x * ‖K‖) ≤ nPw (fS t o 0) ^ 2 * QF (fG t) z + nPw (fS t o 1) ^ 2 * (x ^ 2 * QF (fF t) y) -/ linarith
  --> this : discrim (nPw (fS t o 1) ^ 2 * QF (fF t) y) (-2 ^ 49 * nPw (4096 * kerE (fLet t) o) * ‖K‖) (nPw (fS t o 0) ^ 2 * QF (fG t) z) ≤ 0
  rw [discrim] at this; /-> this : … ^ 2 - 4 * (nPw (fS t o 1) ^ 2 * QF (fF t) y) * (nPw (fS t o 0) ^ 2 * QF (fG t) z) ≤ 0 -/ linarith

end
end RW
end
section -- T.Tail
skip_all "AddLECancellable.add_tsub_cancel_left AddLECancellable.add_tsub_cancel_right BooleanRing.mul_add_mul Complex.ofReal_ofNat EuclideanDomain.div_self EuclideanDomain.mod_eq_zero EuclideanDomain.mod_self EuclideanDomain.zero_div EuclideanDomain.zero_mod Field.mod_eq Fin.val_eq_zero Finset.Icc_eq_empty_of_lt Finset.Icc_self Finset.Ico_eq_empty_of_le Finset.diag_mem_sym2_mem_iff Finset.filter_const Finset.filter_false Finset.filter_true Finset.forall_mem_const Finset.forall_mem_not_eq Finset.forall_mem_not_eq' Finset.sum_boole Finset.sum_dite_eq Finset.sum_dite_eq' Finset.sum_dite_irrel Fi … (14451 more characters)


/-! The crude bound on the high degrees. -/
namespace RW
noncomputable section
setup
open Numerics
open scoped Nat
variable {a b e h i j k l n o p r t v F N : ℕ} {m u : Mo}

lemma wcs {ι} (s : Finset ι) (f : ι → ℝ) (z : ι → ℂ) : ‖∑ i ∈ s, f i * z i‖ ^ 2 ≤ (∑ i ∈ s, |f i|) * ∑ i ∈ s, |f i| * ‖z i‖ ^ 2 := by
  grw [norm_sum_le]; /-> ⊢ (∑ i ∈ s, ‖↑(f i) * z i‖) ^ 2 ≤ (∑ i ∈ s, |f i|) * ∑ i ∈ s, |f i| * ‖z i‖ ^ 2 -/ exact sum_sq_le_sum_mul_sum_of_sq_le_mul _ (by simp) (fun _ _ => pos) fun _ _ => le_of_eq (by rw [norm_mul, Complex.norm_real, Real.norm_eq_abs]; /-> x✝¹ : ι;  x✝ : x✝¹ ∈ s  ⊢ (|f x✝¹| * ‖z x✝¹‖) ^ 2 = |f x✝¹| * (|f x✝¹| * ‖z x✝¹‖ ^ 2) -/ ring)
lemma _root_.Numerics.mFac_nonneg : 0 ≤ mFac n e := by rw [mFac.eq]; /-> ⊢ 0 ≤ if e ≤ n ∧ (n + e) % 2 = 0 then ↑((n + e) / 2)! * ↑((n - e) / 2)! else 0 -/ positivity
lemma _root_.Numerics.mDiag_nonneg : 0 ≤ mDiag i := by simp only [mDiag.eq]; /-> ⊢ 0 ≤ ↑((range (tyDim (muTy i))).sup fun v => mCol (sNum i v)) / 1048576 -/ positivity
lemma _root_.Numerics.mGen_nonneg : 0 ≤ mGen v o t r h := by simp only [mGen.eq, mAmp.eq]; /-> ⊢ 0 ≤ (if h < gN o t r then ∑ v ∈ range (tyDim t), ∑ w ∈ range (tyDim r), ∑ k ∈ range 2, ↑(two (tsE (40 * t + v) + tsE (40 * r + w))) * |yReal (oPart o) (40 * t + v) (40 * r + w) h k| else 0) * ↑(gNorm o t r h ^ v) -/ positivity
lemma _root_.Numerics.mVal_nonneg : 0 ≤ mVal l a b := by rw [mVal.eq]; /-> ⊢ 0 ≤ (↑(b + 1) * unit (hCls l a) + rad (hCls l a)) ^ 2 -/ positivity
lemma _root_.Numerics.mMass_nonneg : 0 ≤ mMass l o n a b := by simp only [mMass.eq, mSlot.eq, mRow.eq, mPair.eq, mBand.eq, mCnt.eq, mTy.eq]; positivity
lemma _root_.Numerics.vKap_nonneg : 0 ≤ vKap v a := by rw [vKap.eq]; positivity
lemma _root_.Numerics.vThe_nonneg : 0 ≤ vThe v a := by rw [vThe.eq]; /-> ⊢ 0 ≤ if v % 2 = 1 then 1 else if a = 0 then 0 else (↑(vTh v) / 4096) ^ 2 / |if a = 1 then ↑(lT (vLeg v)) / 4096 else if a = 2 then lT2 (vLeg v) else 1| -/ positivity
lemma mo_inj (h : mw m = mw u ∧ deg m = deg u ∧ m.2.2.1 / 3 = u.2.2 / 3) : m = u := by obtain ⟨_, _, c⟩ := u; /-> fst✝¹ fst✝ : ℕ;  c : Fin 4;  h : mw m = mw (fst✝¹, fst✝, c) ∧ deg m = deg (fst✝¹, fst✝, c) ∧ ↑m.2.2 / 3 = ↑(fst✝¹, fst✝, c).2.2 / 3  ⊢ m = (fst✝¹, fst✝, c) -/ cases c using four <;> arith m
lemma fac_le {x y g} (l : i ≤ j) (h : g ≤ 1 ∧ (j ≤ x ∧ i = y ∨ x = j + 1 ∧ i = y + 1) ∨ g ≤ j + 1 ∧ (g = i + 1 ∧ x = j + 1 ∧ y = g ∨ x = j + 2 ∧ y = i)) : i ! * j ! * g ^ 2 ≤ x ! * y ! := by
  rw [sq]; obtain ⟨h, ⟨k, rfl⟩ | ⟨rfl, rfl⟩⟩ | ⟨h, ⟨rfl, rfl, rfl⟩ | ⟨rfl, rfl⟩⟩ := h; grw [k]; /-> h : g ≤ 1;  k : j ≤ x  ⊢ i ! * x ! * (g * g) ≤ x ! * i ! -/ interval_cases g <;> simp [mul_comm]
  --> h : g ≤ 1;  l : y + 1 ≤ j  ⊢ (y + 1)! * j ! * (g * g) ≤ (j + 1)! * y !
  all_goals simp only [Nat.factorial_succ]
  --> ⊢ (y + 1) * y ! * j ! * (g * g) ≤ (j + 1) * j ! * y !
  grw [Nat.mul_le_mul h h, l, ← j.le_add_right 1]; linarith; nth_grw 1 [h]; linarith; grw [Nat.mul_le_mul h h, ← (j + 1).le_add_right 1]; /-> h : g ≤ j + 1;  l : y ≤ j  ⊢ y ! * j ! * ((j + 1) * (j + 1)) ≤ (j + 1) * ((j + 1) * j !) * y ! -/ linarith
lemma mFac_le (d : mw m + 2048 = a) (h : yFit e a k = 0) (l : e ≤ deg m ∧ (deg m + e) % 2 = 0) : (nrm m * gMul m.1 m.2.1 m.2.2 k) ^ 2 ≤ mFac (deg m) e := by
  rw [mul_pow, nrm, Real.sq_sqrt pos, mFac.eq, if_pos l]; norm_cast; rw [← fn_min_mul_fn_max Nat.factorial]
  --> ⊢ (min m.1 m.2.1)! * (max m.1 m.2.1)! * gMul m.1 m.2.1 (↑m.2.2) k ^ 2 ≤ ((deg m + e) / 2)! * ((deg m - e) / 2)!
  obtain ⟨y, n, p, q⟩ : ∃ y, deg m = 2 * y + e ∧ (deg m + e) / 2 = y + e ∧ (deg m - e) / 2 = y := ⟨_, by omega, by omega, rfl⟩
  rw [p, q]; apply fac_le min_le_max; replace d := wQ_eq d; simp only [yFit.iff, show wQ a = max m.1 m.2.1 - min m.1 m.2.1 by rw [wQ.eq, nDist.eq]; omega] at h; replace d := d.2; only n d h
  --> h : if wZ a = 1 then e = max m.1 m.2.1 - min m.1 m.2.1 + 2 ∨ k = 0 ∧ e = max m.1 m.2.1 - min m.1 m.2.1 else k = 0 ∧ wZ a < 3 ∧ e = max m.1 m.2.1 - min m.1 m.2.1 + 1
  --> d : wZ a + ↑m.2.2 / 2 = 1 + ↑m.2.2 % 2
  --> ⊢ gMul m.1 m.2.1 (↑m.2.2) k ≤ 1 ∧ (max m.1 m.2.1 ≤ y + e ∧ min m.1 m.2.1 = y ∨ y + e = max m.1 m.2.1 + 1 ∧ min m.1 m.2.1 = y + 1) ∨ gMul m.1 m.2.1 (↑m.2.2) k ≤ max m.1 m.2.1 + 1 ∧ (gMul m.1 m.2.1 (↑m.2.2) k = min m.1 m.2.1 + 1 ∧ y + e = max m.1 m.2.1 + 1 ∧ y = gMul m.1 m.2.1 (↑m.2.2) k ∨ y + e = max m.1 m.2.1 + 2 ∧ y = min m.1 m.2.1)
  simp only [deg, gMul.eq, nDist.eq, ← min_add_max m.1 m.2.1] at n ⊢; have := @min_le_max _ _ m.1 m.2.1; generalize min m.1 _ = i, max m.1 _ = j, m.2.2 = c at *
  --> i j : ℕ;  c : Fin 4
  --> h : if wZ a = 1 then e = j - i + 2 ∨ k = 0 ∧ e = j - i else k = 0 ∧ wZ a < 3 ∧ e = j - i + 1
  --> d : wZ a + ↑c / 2 = 1 + ↑c % 2;  n : i + j + fd c = 2 * y + e;  this : i ≤ j
  --> ⊢ (if ↑c < 3 then 1 - k else (if k = 0 then i else j - i) + 1) ≤ 1 ∧ (j ≤ y + e ∧ i = y ∨ y + e = j + 1 ∧ i = y + 1) ∨ (if ↑c < 3 then 1 - k else (if k = 0 then i else j - i) + 1) ≤ j + 1 ∧ (((if ↑c < 3 then 1 - k else (if k = 0 then i else j - i) + 1) = i + 1 ∧ y + e = j + 1 ∧ y = if ↑c < 3 then 1 - k else (if k = 0 then i else j - i) + 1) ∨ y + e = j + 2 ∧ y = i)
  cases c using four <;> simp at d n ⊢ <;> simp [d] at h <;> lia
lemma hAdr_comm (s : j < i) : hTerm 3 o j i = hTerm 3 o i j ∧ hAdr 3 o j i = hAdr 3 o i j := by
  constructor <;> ext <;> simp [hTerm.eq, hIx.eq, hAdr.eq, hSw.eq, s.le, s.not_ge]; /-> ⊢ (if band j ≤ band i then band j + 5 * band i else band i + 5 * band j) = if band i ≤ band j then band i + 5 * band j else band j + 5 * band i -/ lia
/-- A sum over the coefficients of a slice. -/
def gs (v o) (f : _ → _ → _ → ℝ) := ∑ i ∈ range nMu, ∑ j ∈ range nMu, mDiag i * mDiag j * ∑ h ∈ range (nH o i j), mGen v o (muTy i) (muTy j) h * f i j h
lemma gs_le {f g c} (H : ∀ i < nMu, ∀ j < nMu, ∀ h < nH o i j, f i j h ≤ c * g i j h) : gs v o f ≤ c * gs v o g := by
  simp only [gs, mul_sum, mul_left_comm c]; gcongr; /-> a✝² : x✝ ∈ range nMu;  x : ℕ;  a✝¹ : x ∈ range nMu;  i : ℕ;  a✝ : i ∈ range (nH o x✝ x)  ⊢ f x✝ x i ≤ c * g x✝ x i -/ apply H <;> rwa [← mem_range]
lemma sum_band [Basis] (f : _ → _ → ℝ) : ∑ a ∈ range 5, ∑ i ∈ range nMu, (if band i = a then f i a else 0) = ∑ i ∈ range nMu, f i (band i) := by rw [sum_comm]; /-> ⊢ (∑ y ∈ range nMu, ∑ x ∈ range 5, if band y = x then f y x else 0) = ∑ i ∈ range nMu, f i (band i) -/ simp [band_lt]
lemma Stored.le {z} (H : Stored l o i j h k z) : ‖z‖ ^ 2 ≤ mVal l (hTerm l o i j k) (nDist (hRd l (hAdr l o i j k (hTerm l o i j k) + h)) 576460752303423488) := by
  have := unit_nn (hCls l (hTerm l o i j k)); grw [norm_le_norm_sub_add z, H.1, Complex.norm_real, Real.norm_eq_abs, abs_mul, abs_of_nonneg this.1, mVal.eq]; norm_num [sw]; /-> this : 0 ≤ unit (hCls l (hTerm l o i j k)) ∧ 0 ≤ rad (hCls l (hTerm l o i j k))  ⊢ (rad (hCls l (hTerm l o i j k)) + unit (hCls l (hTerm l o i j k)) + unit (hCls l (hTerm l o i j k)) * |↑… - 576460752303423488|) ^ 2 ≤ ((|↑(hRd l (hAdr l o i j k (hTerm l o i j k) + h)) - 576460752303423488| + 1) * unit (hCls l (hTerm l o i j k)) + rad (hCls l (hTerm l o i j k))) ^ 2 -/ linarith
def slDen (l n) := if n < 512 then zFac (hZs l) (n % 2) (n / 2) else (256)! / zTail (hZs l) ^ 256 / 2

variable [hB : Basis]
lemma sum_st {M} [AddCommMonoid M] (f : _ → _ → M) : ∑ i ∈ range nMu, ∑ v ∈ range (tyDim (muTy i)), f i v = ∑ a ∈ range nSt, f (sI a) (sV a) := by
  rw [sum_sigma']; /-> ⊢ ∑ x ∈ (range nMu).sigma fun i => range (tyDim (muTy i)), f x.fst x.snd = ∑ a ∈ range nSt, f (sI a) (sV a) -/ apply sum_nbij' (fun p => sNum p.1 p.2) (fun a => ⟨sI a, sV a⟩) <;> simp +contextual [hB.sta.nums, hB.sta.states]
lemma schur_le (z) : ∑ k ∈ range nSt, ‖amix 0 k z‖ ^ 2 ≤ ∑ a ∈ range nSt, mDiag (sI a) * ‖z a‖ ^ 2 := by
  let w (k a) := ∑ e ∈ range (atN k), if atSt k e = a then atE (200 * k + e) % 65536 / 2 else 0
  have A (k a) : |atm 0 k a| ≤ w k a / 1024 := by grw [atm, abs_sum_le_sum_abs]; /-> ⊢ ∑ i ∈ range (atN (0 * nSt + k)), |if atSt (0 * nSt + k) i = a then sint (atE (200 * (0 * nSt + k) + i) % 65536) / 1024 else 0| ≤ ↑(w k a) / 1024 -/ simp [w, sum_div, apply_ite abs, abs_div, abs_sint, ite_div]
  have B (k) : ∑ a ∈ range nSt, |atm 0 k a| ≤ atL1 k / 1024 := by grw [A, ← sum_div, ← Nat.cast_sum, sum_comm, atL1.eq]; gcongr; simp; /-> y : ℕ;  a✝ : y ∈ range (atN k)  ⊢ (if atSt k y < nSt then atE (200 * k + y) % 65536 / 2 else 0) ≤ atE (200 * k + y) % 65536 / 2 -/ split <;> simp
  simp only [amix]; grw [wcs, B, A]; simp only [mul_sum]; rw [sum_comm]; refine range_le fun a i => ?_; have I := isSt i; simp only [← mul_assoc, ← sum_mul, mDiag.eq]; gcongr
  --> a : ℕ;  i : a < nSt;  I : IsSt a
  --> ⊢ ∑ i ∈ range nSt, ↑(atL1 i) / 1024 * (↑(w i a) / 1024) ≤ ↑((range (tyDim (muTy (sI a)))).sup fun v => mCol (sNum (sI a) v)) / 1048576
  have W := I.w; grw [← le_most _ I.v, I.num, sum_sec (sW a) fun k l e => ?_]
  --> W : 1792 < sW a ∧ sW a < 2304 ∧ (sW a + 3) % 16 < 7
  --> ⊢ ∑ i ∈ range (secN (sW a)), ↑(atL1 (secLo (sW a) + i)) / 1024 * (↑(w (secLo (sW a) + i) a) / 1024) ≤ ↑(mCol a) / 1048576
  · push_cast only [mCol.eq, Nat.cast_sum, sum_div]; refine range_le fun e l => ?_; have S := sec_eq l
    --> e : ℕ;  l : e < secN (sW a)
    --> S : secLo (sW a) + e < nSt ∧ sW (secLo (sW a) + e) = sW a ∧ sX (secLo (sW a) + e) = e
    --> ⊢ ↑(atL1 (secLo (sW a) + e)) / 1024 * (↑(w (secLo (sW a) + e) a) / 1024) ≤ ↑(atL1 (secLo (sW a) + e) * (atDen (secLo (sW a) + e) (2 * sX a) + atDen (secLo (sW a) + e) (2 * sX a + 1))) / 1048576
    rw [div_mul_div_comm, ← Nat.cast_mul]; norm_num1; gcongr; simp only [w, atDen.eq, divmod S.1 0, S, ← sum_add_distrib]; gcongr; simp [Nat.mul_add_div, I.sec]; only; /-> ⊢ (if atSt (secLo (sW a) + e✝) e = a then atE (200 * (secLo (sW a) + e✝) + e) % 65536 / 2 else 0) ≤ (if atSt (secLo (sW a) + e✝) e = a ∧ atE (200 * (secLo (sW a) + e✝) + e) % 2 = 0 then atE (200 * (secLo (sW a) + e✝) + e) % 65536 / 2 else 0) + if atSt (secLo (sW a) + e✝) e = a ∧ atE (200 * (secLo (sW a) + e✝) + e) % 2 = 1 then atE (200 * (secLo (sW a) + e✝) + e) % 65536 / 2 else 0 -/ lia
  --> W : 1792 < sW a ∧ sW a < 2304 ∧ (sW a + 3) % 16 < 7;  k : ℕ;  l : k < nSt;  e : sW k ≠ sW a
  --> ⊢ ↑(atL1 k) / 1024 * (↑(w k a) / 1024) = 0
  rw [show w k a = 0 from sum_eq_zero fun j h => if_neg fun c => e ?_]; /-> ⊢ ↑(atL1 k) / 1024 * (↑0 / 1024) = 0 -/ simp
  --> j : ℕ;  h : j ∈ range (atN k);  c : atSt k j = a  ⊢ sW k = sW a
  simpa [c] using ((atOk.iff.1 (hB.sta.atoms k l 0 pos)).2.2.2.1 j (by simpa using h)).2.1.symm
lemma gs_band (ho : o < 3) (f : ℕ → ℝ) (V : _ → _ → ℝ) : gs v o (fun i j h => f (gL o (muTy i) (muTy j) h) * V (band i) (band j)) =
    ∑ a ∈ range 5, ∑ b ∈ range 5, (∑ e ∈ range nL, mBand v o a b e * f e) * V a b := by
  have A (g : _ → _ → ℝ) : ∑ i ∈ range nMu, mDiag i * g (band i) (muTy i) = ∑ a ∈ range 5, ∑ t ∈ range nTy, mCnt a t * g a t := by
    simp [mCnt.eq, sum_mul, sum_comm (t := range nMu), ite_and, band_lt]
  simp only [gs, mul_assoc (mDiag _), ← mul_sum]; rw [A fun a t => ∑ j ∈ range nMu, mDiag j * ∑ h ∈ range (gN o t (muTy j)), mGen v o t (muTy j) h * (f (gL o t (muTy j) h) * V a (band j))]
  --> ⊢ ∑ a ∈ range 5, ∑ t ∈ range nTy, mCnt a t * ∑ j ∈ range nMu, mDiag j * ∑ h ∈ range (gN o t (muTy j)), mGen v o t (muTy j) h * (f (gL o t (muTy j) h) * V a (band j)) = …
  inside a _a; simp only [fun t => A fun b r => ∑ h ∈ range (gN o t r), mGen v o t r h * (f (gL o t r h) * V a b)]; simp only [mBand.eq, mTy.eq, sum_mul, mul_sum]
  --> a : ℕ;  _a : a < 5
  --> ⊢ ∑ x ∈ range nTy, ∑ x_1 ∈ range 5, ∑ x_2 ∈ range nTy, ∑ i ∈ range (gN o x x_2), mCnt a x * (mCnt x_1 x_2 * (mGen v o x x_2 i * (f (gL o x x_2 i) * V a x_1))) = ∑ x ∈ range 5, ∑ x_1 ∈ range nL, ∑ x_2 ∈ range nTy, ∑ x_3 ∈ range nTy, ∑ i ∈ range (gN o x_2 x_3), mCnt a x_2 * (mCnt x x_3 * if gL o x_2 x_3 i = x_1 then mGen v o x_2 x_3 i else 0) * f x_1 * V a x
  hoist b _b 5; rw [sum_comm (s := range nL)]; inside t ht; rw [sum_comm]; inside r hr; rw [sum_comm]; inside h i; /-> b : ℕ;  _b : b < 5;  t : ℕ;  ht : t < nTy;  r : ℕ;  hr : r < nTy;  h : ℕ;  i : h < gN o t r  ⊢ mCnt a t * (mCnt b r * (mGen v o t r h * (f (gL o t r h) * V a b))) = ∑ x ∈ range nL, mCnt a t * (mCnt b r * if gL o t r h = x then mGen v o t r h else 0) * f x * V a b -/ simp [(hB.gen.gens o ho t ht r hr h i).2.2.2.1, mul_assoc]
lemma slot_le (ho : o < 3) : gs 1 o (fun i j h => mFac n (gL o (muTy i) (muTy j) h) *
      mVal l (hTerm l o i j (n / 2)) (nDist (hRd l (hAdr l o i j (n / 2) (hTerm l o i j (n / 2)) + h)) 576460752303423488)) / slDen l n ^ 2 ≤ ∑ a ∈ range 5, ∑ b ∈ range 5, mSlot l o a b n := by
  simp only [mSlot.eq, ← sum_div, slDen, sum_add_distrib, ← gs_band ho]; gcongr
  --> ⊢ … ≤ (gs 1 o fun i j h => mFac n (lH o i j h) * mVal l (hIx l o (band i) (band j) (n / 2)) (mThr l (hIx l o (band i) (band j) (n / 2)))) + ∑ x ∈ range 5, ∑ x_1 ∈ range 5, if hKind (hCls l (hIx l o x x_1 (n / 2))) = 0 then 0 else ∑ i ∈ range nMu, if band i = x then mRow l o i x_1 n (hIx l o x x_1 (n / 2)) else 0
  have this (i b x) : mRow l o i b n x = ∑ j ∈ range nMu, if band j = b then if mSmall l (hAdr l o i j (n / 2) x) (nH o i j) (mThr l x) = 0 then 0 else mDiag i * mDiag j * mPair l o i j n x else 0 := by
    simp only [mRow.eq, every_iff]; rw [ite_eq_right_iff.2 fun h => (sum_eq_zero fun j l => if_pos (h j (mem_range.1 l))).symm]; congr! 1; /-> a✝ : x✝ ∈ range nMu  ⊢ (if (if band x✝ ≠ b ∨ mSmall l (hAdr l o i x✝ (n / 2) x) (nH o i x✝) (mThr l x) = 0 then 0 else 1) = 0 then 0 else mDiag i * mDiag x✝ * mPair l o i x✝ n x) = if band x✝ = b then if mSmall l (hAdr l o i x✝ (n / 2) x) (nH o i x✝) (mThr l x) = 0 then 0 else mDiag i * mDiag x✝ * mPair l o i x✝ n x else 0 -/ by_cases band ‹_› = b <;> simp [*]
  have H (p) [Decidable p] (a) (f : ℕ → ℝ) : (if p then 0 else ∑ i ∈ range nMu, if band i = a then f i else 0) = ∑ i ∈ range nMu, if band i = a then if p then 0 else f i else 0 := by split <;> simp
  rw [sum_comm]; simp only [H, sum_band]; rw [sum_comm]; simp only [this, H, sum_band, gs, ← sum_add_distrib, ← hTerm.eq]; only; gcongr with i _ j
  --> i : ℕ;  a✝¹ : i ∈ range nMu;  j : ℕ;  a✝ : j ∈ range nMu  ⊢ (long)
  generalize hTerm .. = x; have := unit_nn (hCls l x); split_ifs with a b; /-> x : ℕ;  this : 0 ≤ unit (hCls l x) ∧ 0 ≤ rad (hCls l x);  a : hKind (hCls l x) = 0  ⊢ mDiag i * mDiag j * ∑ x_1 ∈ range (nH o i j), mGen 1 o (muTy i) (muTy j) x_1 * (mFac n (lH o i j x_1) * mVal l x (nDist (hRd l (hAdr l o i j (n / 2) x + x_1)) 576460752303423488)) ≤ mDiag i * mDiag j * ∑ x_1 ∈ range (nH o i j), mGen 1 o (muTy i) (muTy j) x_1 * (mFac n (lH o i j x_1) * mVal l x (mThr l x)) + 0 -/ simp [mVal.eq, unit.eq, a]
  --> x : ℕ;  this : 0 ≤ unit (hCls l x) ∧ 0 ≤ rad (hCls l x);  a : ¬hKind (hCls l x) = 0
  --> b : mSmall l (hAdr l o i j (n / 2) x) (nH o i j) (mThr l x) = 0
  --> ⊢ mDiag i * mDiag j * ∑ x_1 ∈ range (nH o i j), mGen 1 o (muTy i) (muTy j) x_1 * (mFac n (lH o i j x_1) * mVal l x (nDist (hRd l (hAdr l o i j (n / 2) x + x_1)) 576460752303423488)) ≤ mDiag i * mDiag j * ∑ x_1 ∈ range (nH o i j), mGen 1 o (muTy i) (muTy j) x_1 * (mFac n (lH o i j x_1) * mVal l x (mThr l x)) + 0
  · simp only [add_zero, mVal.eq]; gcongr with h k; /-> h : ℕ;  k : h ∈ range (nH o i j)  ⊢ nDist (hRd l (hAdr l o i j (n / 2) x + h)) 576460752303423488 ≤ mThr l x -/ exact mSmall.iff.1 b h (mem_range.1 k)
  --> x : ℕ;  this : 0 ≤ unit (hCls l x) ∧ 0 ≤ rad (hCls l x);  a : ¬hKind (hCls l x) = 0
  --> b : ¬mSmall l (hAdr l o i j (n / 2) x) (nH o i j) (mThr l x) = 0
  --> ⊢ mDiag i * mDiag j * ∑ x_1 ∈ range (nH o i j), mGen 1 o (muTy i) (muTy j) x_1 * (mFac n (lH o i j x_1) * mVal l x (nDist (hRd l (hAdr l o i j (n / 2) x + x_1)) 576460752303423488)) ≤ mDiag i * mDiag j * ∑ x_1 ∈ range (nH o i j), mGen 1 o (muTy i) (muTy j) x_1 * (mFac n (lH o i j x_1) * mVal l x (mThr l x)) + mDiag i * mDiag j * mPair l o i j n x
  simp only [mPair.eq, mul_assoc]; /-> ⊢ mDiag i * (mDiag j * …) ≤ mDiag i * (mDiag j * …) + mDiag i * (mDiag j * ∑ x_1 ∈ range (nH o i j), mGen 1 o (muTy i) (muTy j) x_1 * (mFac n (lH o i j x_1) * mVal l x (nDist (hRd l (hAdr l o i j (n / 2) x + x_1)) 576460752303423488))) -/ exact le_add_of_nonneg_left pos
lemma rates (hl : l < 9) : 0 < dAl l 0 ∧ zTail (hZs l) * dAl l 0 ≤ 0.85 ∧ 0 < dAl l 1 ∧ (zLam * dAl l 1) ^ 2 < 1 := by
  have ⟨a, b, c, d⟩ := hB.tail.rates.2.2.2 l hl; /-> a : 0 < dAl l 0;  b : zTail (hZs l) * dAl l 0 ≤ 0.85;  c : 0 < dAl l 1;  d : dAl l 1 ≤ 4 -/ exact ⟨a, b, c, by grw [d]; /-> ⊢ (zLam * 4) ^ 2 < 1 -/ norm_num [zLam.eq]⟩
lemma _root_.Numerics.mWt_nonneg (hl : l < 9) : 0 ≤ mWt l n := by have R := rates hl; have := sub_pos.2 R.2.2.2; simp only [mWt.eq]; split; positivity; simp; /-> R : 0 < dAl l 0 ∧ zTail (hZs l) * dAl l 0 ≤ 0.85 ∧ 0 < dAl l 1 ∧ (zLam * dAl l 1) ^ 2 < 1;  this : 0 < 1 - (zLam * dAl l 1) ^ 2;  h✝ : ¬l = 3  ⊢ 0 ≤ 2 * dAl l 0 ^ n * 0 ^ (2 * dCut l 0 - n) -/ positivity
lemma hReg_eq (hl : l < 9) : hReg l ≤ 256 ∧ (l % 4 = 3 → hReg l = 256) ∧ hReg 4 = 0 :=
  ⟨(hB.view.slots l hl).2.2.1, by have := hB.tail.rates; simp only [hReg.eq, hZs.eq]; /-> this : zReg 3 = 256 ∧ zReg 4 = 256 ∧ nL ≤ 500 ∧ ∀ l < 9, 0 < dAl l 0 ∧ zTail (hZs l) * dAl l 0 ≤ 0.85 ∧ 0 < dAl l 1 ∧ dAl l 1 ≤ 4  ⊢ (l % 4 = 3 → (if l % 4 = 3 then zReg (if l = 3 then 4 else if l = 7 then 3 else 0) else if l < 5 then 0 else zLo 0 24) = 256) ∧ (if 4 % 4 = 3 then zReg (if 4 = 3 then 4 else if 4 = 7 then 3 else 0) else if 4 < 5 then 0 else zLo 0 24) = 0 -/ lia⟩
lemma tail_step (hl : l < 9) (H : n < 512 ∧ j = 0 ∧ n / 2 < hReg l ∨ n / 2 = 256) (he : e ≤ 500) :
    4 * mWt l (n + 2 * j) * mFac (n + 2 * j) e / scl l (n + 2 * j) ^ 2 ≤ (if n < 512 then 4 * 0 ^ j else (3 / 4) ^ j) * mWt l n * mFac n e / slDen l n ^ 2 := by
  have K := cuts hl; have G := (hReg_eq hl).1; have R := rates hl; have Z := z_pos l; obtain H | H := H; /-> K : dCut l 0 ≤ dCut l 1 ∧ dCut l 1 ≤ kCut l ∧ kCut l = min (hReg l) 64 ∧ dCut l 0 ≤ 32 ∧ hReg 8 ≤ dCut 3 0 ∧ dCut 3 0 ≤ 32 ∧ (dCut l 0 = hReg l ∨ (l + 1) / 2 ≠ 3);  G : hReg l ≤ 256;  R : 0 < dAl l 0 ∧ zTail (hZs l) * dAl l 0 ≤ 0.85 ∧ 0 < dAl l 1 ∧ (zLam * dAl l 1) ^ 2 < 1;  Z : 0 < zOm (hZs l) ∧ 0 < zTail (hZs l);  H : n < 512 ∧ j = 0 ∧ n / 2 < hReg l -/ simp [H, slDen, scl]
  --> K : dCut l 0 ≤ dCut l 1 ∧ dCut l 1 ≤ kCut l ∧ kCut l = min (hReg l) 64 ∧ dCut l 0 ≤ 32 ∧ hReg 8 ≤ dCut 3 0 ∧ dCut 3 0 ≤ 32 ∧ (dCut l 0 = hReg l ∨ (l + 1) / 2 ≠ 3)
  --> G : hReg l ≤ 256
  --> R : 0 < dAl l 0 ∧ zTail (hZs l) * dAl l 0 ≤ 0.85 ∧ 0 < dAl l 1 ∧ (zLam * dAl l 1) ^ 2 < 1
  --> Z : 0 < zOm (hZs l) ∧ 0 < zTail (hZs l);  H : n / 2 = 256
  simp (disch := omega) only [slDen, scl, if_neg];  induction j with | zero => rw [mul_zero, add_zero, H]; generalize ((256)! : ℝ) / _ = x; exact le_of_eq (by ring) | succ j ih
  --> ih : 4 * mWt l (n + 2 * j) * mFac (n + 2 * j) e / (↑((n + 2 * j) / 2)! / zTail (hZs l) ^ ((n + 2 * j) / 2)) ^ 2 ≤ (3 / 4) ^ j * mWt l n * mFac n e / (↑256! / zTail (hZs l) ^ 256 / 2) ^ 2
  --> ⊢ 4 * mWt l (n + 2 * (j + 1)) * mFac (n + 2 * (j + 1)) e / (↑((n + 2 * (j + 1)) / 2)! / zTail (hZs l) ^ ((n + 2 * (j + 1)) / 2)) ^ 2 ≤ (3 / 4) ^ (j + 1) * mWt l n * mFac n e / (↑256! / zTail (hZs l) ^ 256 / 2) ^ 2
  rw [pow_succ' _ j, mul_assoc (3 / 4), mul_assoc (3 / 4), mul_div_assoc (3 / 4), mul_add_one, ← add_assoc]; grw [← ih]; replace H : 512 ≤ n + 2 * j := by omega
  --> ⊢ 4 * mWt l (n + 2 * j + 2) * mFac (n + 2 * j + 2) e / (↑((n + 2 * j + 2) / 2)! / zTail (hZs l) ^ ((n + 2 * j + 2) / 2)) ^ 2 ≤ 3 / 4 * (4 * mWt l (n + 2 * j) * mFac (n + 2 * j) e / (↑((n + 2 * j) / 2)! / zTail (hZs l) ^ ((n + 2 * j) / 2)) ^ 2)
  clear ih; generalize n + 2 * j = n at *; rw [show mWt l (n + 2) = dAl l 0 ^ 2 * mWt l n by simp (disch := omega) only [mWt.eq, Nat.sub_eq_zero_of_le]; /-> H : 512 ≤ n  ⊢ 2 * dAl l 0 ^ (n + 2) * (if l = 3 then zLam * dAl l 1 else 0) ^ 0 / (1 - (if l = 3 then zLam * dAl l 1 else 0) ^ 2) = dAl l 0 ^ 2 * (2 * dAl l 0 ^ n * (if l = 3 then zLam * dAl l 1 else 0) ^ 0 / (1 - (if l = 3 then zLam * dAl l 1 else 0) ^ 2)) -/ ring]
  --> H : 512 ≤ n
  --> ⊢ 4 * (dAl l 0 ^ 2 * mWt l n) * mFac (n + 2) e / (↑((n + 2) / 2)! / zTail (hZs l) ^ ((n + 2) / 2)) ^ 2 ≤ 3 / 4 * (4 * mWt l n * mFac n e / (↑(n / 2)! / zTail (hZs l) ^ (n / 2)) ^ 2)
  have : mFac (n + 2) e ≤ 1.01 * ((n / 2 : ℕ) + 1 : ℝ) ^ 2 * mFac n e := by
    simp only [mFac.eq, show e ≤ n + 2 ∧ e ≤ n ∧ (n + 2 + e) % 2 = (n + e) % 2 ∧ (n + 2 + e) / 2 = (n + e) / 2 + 1 ∧ (n + 2 - e) / 2 = (n - e) / 2 + 1 by omega]; split; swap; /-> h✝ : ¬(True ∧ (n + e) % 2 = 0)  ⊢ 0 ≤ 1.01 * (↑(n / 2) + 1) ^ 2 * 0 -/ simp
    --> h✝ : True ∧ (n + e) % 2 = 0
    --> ⊢ ↑((n + e) / 2 + 1)! * ↑((n - e) / 2 + 1)! ≤ 1.01 * (↑(n / 2) + 1) ^ 2 * (↑((n + e) / 2)! * ↑((n - e) / 2)!)
    have : 500 * ((n + e) / 2 + (n - e) / 2 + 2) ≤ 1002 * (n / 2 + 1) := by omega
    generalize (n + e) / 2 = a, (n - e) / 2 = b, n / 2 = c at *; only this; rify at this; push_cast [Nat.factorial_succ]; rw [mul_mul_mul_comm]; gcongr ?_ * _
    --> a b c : ℕ;  this : 500 * (↑a + ↑b + 2) ≤ 1002 * (↑c + 1)  ⊢ (↑a + 1) * (↑b + 1) ≤ 1.01 * (↑c + 1) ^ 2
    linarith [sq_nonneg (a - b : ℝ), pow_le_pow_left₀ pos this 2, sq_nonneg (c + 1 : ℝ)]
  grw [this, ← show 1.01 * (zTail (hZs l) * dAl l 0) ^ 2 ≤ 3 / 4 by grw [R.2.1]; norm_num]; push_cast [Nat.add_div_right n two_pos, Nat.factorial_succ]; /-> ⊢ 4 * (dAl l 0 ^ 2 * mWt l n) * (1.01 * (↑(n / 2) + 1) ^ 2 * mFac n e) / ((↑(n / 2) + 1) * ↑(n / 2)! / zTail (hZs l) ^ (n / 2 + 1)) ^ 2 ≤ 1.01 * (zTail (hZs l) * dAl l 0) ^ 2 * … -/ exact le_of_eq (by field)
lemma rho_le (h : F / 4096 < nWt) (hk : k < nSt) : rho F k m ^ 2 ≤ nPw (fTop (F % 4096)) ^ 2 * ∑ a ∈ range 4, vKap (F / 4096) a * vThe (F / 4096) a ^ deg m := by
  rw [rho, mul_pow, mul_comm, fTop.eq]; gcongr; /-> ⊢ lAmp (F % 4096) k ≤ have most0 := fun o0_ => have el := fun k => lAmp (F % 4096) k; have nn := nSt; (range nn).sup el; most0 o0 -/ exact le_most _ hk
  --> ⊢ ‖ρw (F / 4096) (sbl k) m‖ ^ 2 ≤ ∑ a ∈ range 4, vKap (F / 4096) a * vThe (F / 4096) a ^ deg m
  generalize F / 4096 = w at *; by_cases o : w % 2 = 1; grw [ρw_max (n := 0) h o pos]; all_goals simp [sum_range_succ, vKap.eq, vThe.eq, o]
  simp only [ρw, o, ↓reduceIte, lw]; split
  · refine le_add_of_le_of_nonneg (le_add_of_le_of_nonneg (le_add_of_le_of_nonneg ?_ pos) pos) pos; /-> w : ℕ;  h : w < nWt;  o : ¬w % 2 = 1;  h✝ : m = 0  ⊢ ‖if (sbl k).2 = true then 1 else if vTilt w = 0 then 1 else 4 / 3‖ ^ 2 ≤ 16 / 9 * 0 ^ deg m -/ split_ifs <;> norm_num [*]
  have : legWt (vLeg w) (deg m) ^ 2 ≤ |1 / (lC2 (vLeg w) * lT2 (vLeg w) ^ deg m)| + |1 / (lC (vLeg w) * (lT (vLeg w) / 4096) ^ deg m)| + (1e60)⁻¹ := by
    --> w : ℕ;  h : w < nWt;  o : ¬w % 2 = 1;  h✝ : ¬m = 0
    rw [legWt_eq, max_def]; split; /-> h✝ : √(legW (vLeg w) (deg m)) ≤ 1e-30  ⊢ 1e-30 ^ 2 ≤ … -/ exact le_add_of_nonneg_of_le pos (by norm_num)
    --> h✝ : ¬√(legW (vLeg w) (deg m)) ≤ 1e-30  ⊢ √(legW (vLeg w) (deg m)) ^ 2 ≤ …
    refine le_add_of_le_of_nonneg ?_ pos; rw [Real.sq_sqrt', legW.eq]; refine max_le (add_le_add ?_ (le_abs_self _)) pos; split; /-> h✝ : deg m % 2 = 0  ⊢ 1 / (lC2 (vLeg w) * lT2 (vLeg w) ^ deg m) ≤ |1 / (lC2 (vLeg w) * lT2 (vLeg w) ^ deg m)| -/ exacts [le_abs_self _, pos]
  rw [Complex.norm_real, Real.norm_eq_abs, sq_abs]; grw [mul_pow, this]; generalize (vTh w / 4096 : ℝ) = x, (lT _ / 4096 : ℝ) = y; simp [‹¬m = 0›, abs_div]; exact le_of_eq (by ring)
lemma frobs (ht : t < nFact) (k : 1 < fKind t) : (∀ a < 4, ∀ b < 4, fRateOk t a b = 0) ∧ fPlain (fF t) = 0 ∧ fPlain (fG t) = 0 ∧ (∃ i < 4, fLet t = qLet i) ∧
    fKind t < 5 := any_iff (P := (fLet t = qLet ·)).eq ▸ (hB.tail.frobs t ht).resolve_left (by omega)

variable [hC : Cfs]
abbrev Flt (l) := l = 3 ∨ l = 4 ∨ l = 7 ∨ l = 8
def krl (l : ℕ) (u v m) := if l = 3 then krn u v m else if m = u ∧ v = 0 then 1 else 0
def MV (l p k j u v) := ∑ m ∈ mos (deg u + deg v), krl l u v m * G2 (𝔵 l) p k j m
lemma ent_le (hl : Flt l) (ho : o < 3) (hv : v < 2) (ha : a < nSt) (hb : b < nSt) : let t := muTy (sI a); let r := muTy (sI b)
    ∑ m ∈ mos N with deg m = n, ‖G0 (𝔵 l) (oPart o) a b m‖ ^ 2 ≤ ∑ _c ∈ range 2, 2 * ∑ k ∈ range 2, 2 ^ (tsE (sT a) + tsE (sT b)) * ∑ h ∈ range (gN o t r),
      |yReal (oPart o) (sT a) (sT b) h k * gNorm o t r h ^ v| * (mFac n (gL o t r h) * ‖𝔵 l o (sI a) (sI b) h n / gNorm o t r h ^ v‖ ^ 2) := by
  have A := isSt ha; have B := isSt hb; have ⟨hp, O, _⟩ := oPart_eq o ho
  --> A : IsSt a;  B : IsSt b;  hp : oPart o < 6;  O : pOrd (oPart o) = o
  --> right✝ : (pW (oPart o) = if o = 1 then 0 else 16) ∧ ∀ s < 4, sAct o s < 4 ∧ pSym (sAct o s) (oPart o) = oPart o ∧ zSign s (pW (oPart o)) = 0
  refine sum_rel (fun m c => Bal (oPart o) a b m ∧ deg m = n ∧ m.2.2 / 3 = c) (fun m i e => ?_) fun m u _ a b => mo_inj (by unfold Bal at *; /-> ha : a✝ < nSt;  hb : b✝ < nSt;  A : IsSt a✝;  B : IsSt b✝;  m u : Mo;  a : mw m + ↑(sW a✝) + ↑(sW b✝) = ↑(pW (oPart o)) + 4080 ∧ deg m = n ∧ ↑m.2.2 / 3 = x✝;  b : mw u + ↑(sW a✝) + ↑(sW b✝) = ↑(pW (oPart o)) + 4080 ∧ deg u = n ∧ ↑u.2.2 / 3 = x✝  ⊢ mw m = mw u ∧ deg m = deg u ∧ ↑m.2.2 / 3 = ↑u.2.2 / 3 -/ omega)
  --> m : Mo;  i : m ∈ {m ∈ mos N | deg m = n};  e : ‖G0 (𝔵 l) (oPart o) a b m‖ ^ 2 ≠ 0
  --> ⊢ ∃ b_1 ∈ range 2, (Bal (oPart o) a b m ∧ deg m = n ∧ ↑m.2.2 / 3 = b_1) ∧ ‖G0 (𝔵 l) (oPart o) a b m‖ ^ 2 ≤ 2 * ∑ k ∈ range 2, 2 ^ (tsE (sT a) + tsE (sT b)) * ∑ h ∈ range (nH o(sI a)(sI b)), |yReal (oPart o) (sT a) (sT b) h k * ↑(gNorm o (muTy (sI a)) (muTy (sI b)) h) ^ v| * (mFac n (lH o(sI a)(sI b)h) * ‖𝔵 l o (sI a) (sI b) h n / ↑(gNorm o (muTy (sI a)) (muTy (sI b)) h) ^ v‖ ^ 2)
  obtain ⟨-, rfl⟩ := mem_filter.1 i; have f : Bal (oPart o) a b m := by contrapose e; /-> i : m ∈ {m_1 ∈ mos N | deg m_1 = deg m};  e : ¬Bal (oPart o) a b m  ⊢ ‖G0 (𝔵 l) (oPart o) a b m‖ ^ 2 = 0 -/ simp [G0, e]
  --> i : m ∈ {m_1 ∈ mos N | deg m_1 = deg m}
  --> ⊢ ∃ b_1 ∈ range 2, (Bal (oPart o) a b m ∧ deg m = deg m ∧ ↑m.2.2 / 3 = b_1) ∧ ‖G0 (𝔵 l) (oPart o) a b m‖ ^ 2 ≤ 2 * ∑ k ∈ range 2, 2 ^ (tsE (sT a) + tsE (sT b)) * ∑ h ∈ range (nH o(sI a)(sI b)), … * (mFac (deg m) (lH o(sI a)(sI b)h) * ‖𝔵 l o (sI a) (sI b) h (deg m) / …‖ ^ 2)
  refine ⟨_, by simp; omega, ⟨f, rfl, Eq.refl (m.2.2.1 / 3)⟩, ?_⟩; rw [G0, if_pos f, O]; grw [norm_sum_le, sq_sum_le_card_mul_sum_sq]; gcongr 1; simp; refine range_le fun k c => ?_
  --> k : ℕ;  c : k < 2
  --> ⊢ ‖↑(nrm m * ↑(gMul m.1 m.2.1 (↑m.2.2) k)) * ∑ h ∈ range (nH o(sI a)(sI b)), ↑(yReal (oPart o) (sT a) (sT b) h k) * 𝔵 l o (sI a) (sI b) h (deg m)‖ ^ 2 ≤ …
  have Y := (ylist (l := 0) (t := 0) hp A.ok B.ok c hv).1.trans (c := 2 ^ (tsE (sT a) + tsE (sT b))) (by simp only [tsE.eq]; only; logs); simp only [yN.eq, A.t, B.t, O] at Y
  --> Y : ∑ x ∈ range (nH o(sI a)(sI b)), |yReal (oPart o) (sT a) (sT b) x k * ↑(gNorm o (muTy (sI a)) (muTy (sI b)) x) ^ v| ≤ 2 ^ (tsE (sT a) + tsE (sT b))
  grw [← Y]; only hl ho A B f; trans; swap; refine mul_le_mul_of_nonneg_left (range_le (f := fun h => |yReal (oPart o) (sT a) (sT b) h k * gNorm o (muTy (sI a)) (muTy (sI b)) h ^ v| *
    ‖(nrm m * gMul m.1 m.2.1 m.2.2 k : ℝ) * (𝔵 l o (sI a) (sI b) h (deg m) / gNorm o (muTy (sI a)) (muTy (sI b)) h ^ v)‖ ^ 2) fun h i => ?_) pos; swap
  --> ⊢ … ≤ (∑ x ∈ range (nH o(sI a)(sI b)), |yReal (oPart o) (sT a) (sT b) x k * ↑(gNorm o (muTy (sI a)) (muTy (sI b)) x) ^ v|) * ∑ i ∈ range (nH o(sI a)(sI b)), |yReal (oPart o) (sT a) (sT b) i k * ↑(gNorm o (muTy (sI a)) (muTy (sI b)) i) ^ v| * ‖↑(nrm m * ↑(gMul m.1 m.2.1 (↑m.2.2) k)) * (𝔵 l o (sI a) (sI b) i (deg m) / ↑(gNorm o (muTy (sI a)) (muTy (sI b)) i) ^ v)‖ ^ 2
  · grw [← wcs, mul_sum]; apply le_of_eq; congr 2; inside h i; have := (gNorm_pos o (muTy (sI a)) (muTy (sI b)) h).ne'; push_cast; /-> h : ℕ;  i : h < nH o(sI a)(sI b);  this : gNorm o (muTy (sI a)) (muTy (sI b)) h ≠ 0  ⊢ ↑(nrm m) * ↑(gMul m.1 m.2.1 (↑m.2.2) k) * (… * 𝔵 l o (sI a) (sI b) h (deg m)) = ↑(yReal (oPart o) (sT a) (sT b) h k) * ↑(gNorm o (muTy (sI a)) (muTy (sI b)) h) ^ v * (↑(nrm m) * ↑(gMul m.1 m.2.1 (↑m.2.2) k) * (𝔵 l o (sI a) (sI b) h (deg m) / ↑(gNorm o (muTy (sI a)) (muTy (sI b)) h) ^ v)) -/ field
  --> h : ℕ;  i : h < nH o(sI a)(sI b)
  --> ⊢ … * ‖↑(nrm m * ↑(gMul m.1 m.2.1 (↑m.2.2) k)) * (𝔵 l o (sI a) (sI b) h (deg m) / …)‖ ^ 2 ≤ |yReal (oPart o) (sT a) (sT b) h k * ↑(gNorm o (muTy (sI a)) (muTy (sI b)) h) ^ v| * (mFac (deg m) (lH o(sI a)(sI b)h) * ‖𝔵 l o (sI a) (sI b) h (deg m) / ↑(gNorm o (muTy (sI a)) (muTy (sI b)) h) ^ v‖ ^ 2)
  by_cases y : yHas (oPart o) (sT a) (sT b) h k = 0; swap; /-> y : ¬yHas (oPart o) (sT a) (sT b) h k = 0 -/ simp [yReal.eq, y]
  --> y : yHas (oPart o) (sT a) (sT b) h k = 0
  by_cases z : 𝔵 l o (sI a) (sI b) h (deg m) = 0; /-> z : 𝔵 l o (sI a) (sI b) h (deg m) = 0 -/ simp [z]
  --> z : ¬𝔵 l o (sI a) (sI b) h (deg m) = 0
  replace z := (hC.near _ ⟨by omega, by omega, ho, A.i, B.i, i⟩).zero z; simp only [yHas.iff, A.t, B.t, (oPart_eq o ho).2.1] at y
  --> z : lH o(sI a)(sI b)h ≤ deg m ∧ (deg m + lH o(sI a)(sI b)h) % 2 = 0 ∧ (l % 4 = 3 ∨ deg m / 2 < hReg l ∨ l < 5 ∧ deg m = 0)
  --> y : yFit (lH o(sI a)(sI b)h) (yD (oPart o) (sT a) (sT b)) k = 0
  grw [← mFac_le (by have := A.w; have := B.w; simp only [yD.eq, ← sW.eq]; omega) y ⟨z.1, z.2.1⟩, norm_mul, Complex.norm_of_nonneg pos, mul_pow]
lemma mass_le (hl : Flt l) (ho : o < 3) (hv : v < 2) : ∑ m ∈ mos N with deg m = n, ∑ k ∈ range nSt, ∑ j ∈ range nSt, ‖G2 (𝔵 l) (oPart o) k j m‖ ^ 2 ≤
    4 * gs v o fun i j h => mFac n (gL o (muTy i) (muTy j) h) * ‖𝔵 l o i j h n / gNorm o (muTy i) (muTy j) h ^ v‖ ^ 2 := by
  trans ∑ a ∈ range nSt, ∑ b ∈ range nSt, mDiag (sI b) * (mDiag (sI a) * ∑ m ∈ mos N with deg m = n, ‖G0 (𝔵 l) (oPart o) a b m‖ ^ 2)
  --> ⊢ … ≤ ∑ a ∈ range nSt, ∑ b ∈ range nSt, mDiag (sI b) * (mDiag (sI a) * ∑ m ∈ mos N with deg m = n, ‖G0 (𝔵 l) (oPart o) a b m‖ ^ 2)
  · simp only [mul_sum, sum_comm (γ := ℕ) (α := Mo), G2, G1]; gcongr 1; grw [schur_le]; rw [sum_comm]; conv_rhs => rw [sum_comm]
    --> m : Mo;  a✝ : m ∈ {m ∈ mos N | deg m = n}
    --> ⊢ ∑ y ∈ range nSt, ∑ x ∈ range nSt, mDiag (sI y) * ‖amix 0 x fun x => G0 (𝔵 l) (oPart o) x y m‖ ^ 2 ≤ ∑ y ∈ range nSt, ∑ x ∈ range nSt, mDiag (sI y) * (mDiag (sI x) * ‖G0 (𝔵 l) (oPart o) x y m‖ ^ 2)
    simp only [← mul_sum]; /-> ⊢ ∑ x ∈ range nSt, mDiag (sI x) * ∑ i ∈ range nSt, ‖amix 0 i fun x_1 => G0 (𝔵 l) (oPart o) x_1 x m‖ ^ 2 ≤ ∑ x ∈ range nSt, mDiag (sI x) * ∑ i ∈ range nSt, mDiag (sI i) * ‖G0 (𝔵 l) (oPart o) i x m‖ ^ 2 -/ grw [schur_le]
  --> ⊢ ∑ a ∈ range nSt, ∑ b ∈ range nSt, mDiag (sI b) * (mDiag (sI a) * ∑ m ∈ mos N with deg m = n, ‖G0 (𝔵 l) (oPart o) a b m‖ ^ 2) ≤ …
  refine (range_le fun a i => range_le fun b j => mul_le_mul_of_nonneg_left (mul_le_mul_of_nonneg_left (ent_le hl ho hv i j) mDiag_nonneg) mDiag_nonneg).trans (le_of_eq ?_)
  --> ⊢ ∑ i ∈ range nSt, ∑ i_1 ∈ range nSt, mDiag (sI i_1) * (mDiag (sI i) * ∑ _c ∈ range 2, 2 * ∑ k ∈ range 2, 2 ^ (tsE (sT i) + tsE (sT i_1)) * ∑ h ∈ range (nH o(sI i)(sI i_1)), |yReal (oPart o) (sT i) (sT i_1) h k * ↑(gNorm o (muTy (sI i)) (muTy (sI i_1)) h) ^ v| * (mFac n (lH o(sI i)(sI i_1)h) * ‖𝔵 l o (sI i) (sI i_1) h n / ↑(gNorm o (muTy (sI i)) (muTy (sI i_1)) h) ^ v‖ ^ 2)) = …
  simp +contextual only [gs, mGen.eq, mAmp.eq, ← mem_range, ↓reduceIte]; simp only [mul_sum, sum_mul]; simp only [fun t r x => @sum_comm ℕ ℝ ℕ _ (range (gN o t r)) (range (tyDim x))]
  conv_rhs => enter [2, i]; rw [sum_comm]
  simp only [sum_st, ← sT.eq]; inside a _a; inside b _b; rw [sum_comm (s := range (gN ..))]; simp [mul_sum, abs_mul]; congr! 2; /-> a : ℕ;  _a : a < nSt;  b : ℕ;  _b : b < nSt;  a✝¹ : x✝¹ ∈ range 2;  a✝ : x✝ ∈ range (nH o(sI a)(sI b))  ⊢ (long) -/ ring
lemma degree_le (hl : Flt l) (ho : o < 3) (H : n < 512 ∧ j = 0 ∧ dCut l 1 ≤ n / 2 ∨ n / 2 = 256) :
    mWt l (n + 2 * j) * ∑ m ∈ mos N with deg m = n + 2 * j, ∑ k ∈ range nSt, ∑ j ∈ range nSt, ‖G2 (𝔵 l) (oPart o) k j m‖ ^ 2 ≤
    (if n < 512 then 4 * 0 ^ j else (3 / 4) ^ j) * mWt l n * ∑ a ∈ range 5, ∑ b ∈ range 5, mMass l o n a b := by
  have L : l < 9 := by omega
  have K := cuts L; have G := hReg_eq L; have C {i k h} (a b c) := @hC.near l o i k h (n + 2 * j) ⟨by omega, L, ho, a, b, c⟩
  --> K : dCut l 0 ≤ dCut l 1 ∧ dCut l 1 ≤ kCut l ∧ kCut l = min (hReg l) 64 ∧ dCut l 0 ≤ 32 ∧ hReg 8 ≤ dCut 3 0 ∧ dCut 3 0 ≤ 32 ∧ (dCut l 0 = hReg l ∨ (l + 1) / 2 ≠ 3)
  --> G : hReg l ≤ 256 ∧ (l % 4 = 3 → hReg l = 256) ∧ hReg 4 = 0
  --> C : ∀ {i k h : ℕ}, i < nMu → k < nMu → h < nH o i k → Cof l o i k h (n + 2 * j) (𝔵 l o i k h (n + 2 * j))
  by_cases e : l = 4 ∧ n = 0
  --> e : l = 4 ∧ n = 0
  · obtain ⟨rfl, rfl, rfl⟩ : l = 4 ∧ n = 0 ∧ j = 0 := by omega
    --> ⊢ mWt 4 (0 + 2 * 0) * ∑ m ∈ mos N with deg m = 0 + 2 * 0, ∑ k ∈ range nSt, ∑ j ∈ range nSt, ‖G2 (𝔵 4) (oPart o) k j m‖ ^ 2 ≤ (if 0 < 512 then 4 * 0 ^ 0 else (3 / 4) ^ 0) * mWt 4 0 * ∑ a ∈ range 5, ∑ b ∈ range 5, mMass 4 o 0 a b
    grw [mass_le hl ho two_pos, gs_le (c := 1) fun i a k b h c => by grw [one_mul, pow_zero, div_one, (C a b c).res rfl], gs_band ho _ (kSlack o · · ^ 2)]
    --> ⊢ mWt 4 (0 + 2 * 0) * (4 * (1 * ∑ a ∈ range 5, ∑ b ∈ range 5, (∑ e ∈ range nL, mBand 0 o a b e * mFac (0 + 2 * 0) e) * kSlack o a b ^ 2)) ≤ …
    simp only [mMass.eq, mFac.eq, mul_sum]; refine range_le fun a _ => range_le fun b _ => ?_; simp [ite_and]; split; linarith; simp only [mBand.eq, mCnt.eq, mTy.eq]; /-> a : ℕ;  x✝¹ : a < 5;  b : ℕ;  x✝ : b < 5;  h✝ : ¬0 < nL  ⊢ 0 ≤ 4 * mWt 4 0 * ((∑ x ∈ range nTy, (∑ i ∈ range nMu, if band i = a ∧ muTy i = x then mDiag i else 0) * ∑ x_1 ∈ range nTy, (∑ i ∈ range nMu, if band i = b ∧ muTy i = x_1 then mDiag i else 0) * ∑ h ∈ range (gN o x x_1), if gL o x x_1 h = 0 then mGen 0 o x x_1 h else 0) * kSlack o a b ^ 2) -/ positivity
  --> e : ¬(l = 4 ∧ n = 0)
  grw [mass_le hl ho one_lt_two]; by_cases d : l % 4 = 3 ∨ n / 2 < hReg l; swap
  --> d : ¬(l % 4 = 3 ∨ n / 2 < hReg l)
  --> ⊢ mWt l (n + 2 * j) * (4 * gs 1 o fun i j_1 h => mFac (n + 2 * j) (lH o i j_1 h) * ‖𝔵 l o i j_1 h (n + 2 * j) / ↑(gNorm o (muTy i) (muTy j_1) h) ^ 1‖ ^ 2) ≤ …
  · grw [gs_le (c := 0) (g := 0) fun i a k b h c => by simp [not_imp_comm.1 (C a b c).zero (by omega)]]; simp only [zero_mul, mul_zero]; /-> ⊢ 0 ≤ (if n < 512 then 4 * 0 ^ j else (3 / 4) ^ j) * mWt l n * ∑ a ∈ range 5, ∑ b ∈ range 5, mMass l o n a b -/ positivity
  --> d : l % 4 = 3 ∨ n / 2 < hReg l
  --> ⊢ mWt l (n + 2 * j) * (4 * gs 1 o fun i j_1 h => mFac (n + 2 * j) (lH o i j_1 h) * ‖𝔵 l o i j_1 h (n + 2 * j) / ↑(gNorm o (muTy i) (muTy j_1) h) ^ 1‖ ^ 2) ≤ …
  simp only [mMass.eq, e, ↓reduceIte, show dCut l 1 ≤ n / 2 ∧ n / 2 < hReg l + l % 4 / 3 by omega, and_self]; grw [← slot_le ho]
  --> ⊢ … ≤ … * ((gs 1 o fun i j h => mFac n (lH o i j h) * mVal l (hTerm l o i j (n / 2)) (nDist (hRd l (hAdr l o i j (n / 2) (hTerm l o i j (n / 2)) + h)) 576460752303423488)) / slDen l n ^ 2)
  simp only [gs, sum_div, mul_sum]; refine range_le fun i a => range_le fun k b => range_le fun h c => ?_
  --> i : ℕ;  a : i < nMu;  k : ℕ;  b : k < nMu;  h : ℕ;  c : h < nH o i k
  --> ⊢ mWt l (n + 2 * j) * (4 * (mDiag i * mDiag k * (mGen 1 o (muTy i) (muTy k) h * (mFac (n + 2 * j) (lH o i k h) * ‖𝔵 l o i k h (n + 2 * j) / ↑(gNorm o (muTy i) (muTy k) h) ^ 1‖ ^ 2)))) ≤ … * (mDiag i * mDiag k * (mGen 1 o (muTy i) (muTy k) h * (mFac n (lH o i k h) * mVal l (hTerm l o i k (n / 2)) (nDist (hRd l (hAdr l o i k (n / 2) (hTerm l o i k (n / 2)) + h)) 576460752303423488))) / slDen l n ^ 2)
  by_cases z : 𝔵 l o i k h (n + 2 * j) = 0; rw [z]; /-> z : 𝔵 l o i k h (n + 2 * j) = 0  ⊢ mWt l (n + 2 * j) * (4 * (mDiag i * mDiag k * (mGen 1 o (muTy i) (muTy k) h * (mFac (n + 2 * j) (lH o i k h) * ‖0 / ↑(gNorm o (muTy i) (muTy k) h) ^ 1‖ ^ 2)))) ≤ … -/ exact le_of_eq_of_le (by simp) (b := 0) pos
  --> z : ¬𝔵 l o i k h (n + 2 * j) = 0
  replace z := ((C a b c).zero z).2.1; have ⟨g, _, _, q, _⟩ := hB.gen.gens o ho _ (muTy_lt i) _ (muTy_lt k) h c
  --> z : (n + 2 * j + lH o i k h) % 2 = 0;  g : lH o k i h = lH o i k h
  --> left✝¹ : gE o (muTy k) (muTy i) h = gE o (muTy i) (muTy k) h
  --> left✝ : gG o (muTy k) (muTy i) h = gG o (muTy i) (muTy k) h;  q : lH o i k h < nL
  --> right✝ : (if h < nZ o i k then lH o i k h = 0 else lH o i k h > 0) ∧ (if h < nZ o i k ∧ h + nZ o i k < nH o i k then lH o i k(h + nZ o i k) = 2 ∧ gG o (muTy i) (muTy k) (h + nZ o i k) = gG o (muTy i) (muTy k) h ∧ gE o (muTy i) (muTy k) (h + nZ o i k) = gE o (muTy i) (muTy k) h else 0 = 0) ∧ ∀ g < nH o i k, if h = g then gDot o (muTy i) (muTy k) h g ≠ 0 else gDot o (muTy i) (muTy k) h g = 0
  have : ‖(scl l (n + 2 * j) / gNorm o (muTy i) (muTy k) h ^ hNm l : ℝ) * 𝔵 l o i k h (n + 2 * j)‖ ^ 2 ≤ _ := if s : l = 3 → i ≤ k then ((C a b c).word s (by omega) z).le else by
    --> s : ¬(l = 3 → i ≤ k)
    --> ⊢ ‖↑(scl l (n + 2 * j) / ↑(gNorm o (muTy i) (muTy k) h) ^ hNm l) * 𝔵 l o i k h (n + 2 * j)‖ ^ 2 ≤ mVal l (hTerm l o i k (min ((n + 2 * j) / 2) 256)) (nDist (hRd l (hAdr l o i k (min ((n + 2 * j) / 2) 256) (hTerm l o i k (min ((n + 2 * j) / 2) 256)) + h)) 576460752303423488)
    have := ((C b a ((hB.gen.comps o ho _ (muTy_lt i) _ (muTy_lt k)).1 ▸ c)).word (by omega) (by omega) (by omega)).le
    --> this : ‖↑(scl l (n + 2 * j) / ↑(gNorm o (muTy k) (muTy i) h) ^ hNm l) * 𝔵 l o k i h (n + 2 * j)‖ ^ 2 ≤ mVal l (hTerm l o k i (min ((n + 2 * j) / 2) 256)) (nDist (hRd l (hAdr l o k i (min ((n + 2 * j) / 2) 256) (hTerm l o k i (min ((n + 2 * j) / 2) 256)) + h)) 576460752303423488)
    obtain rfl : l = 3 := (by omega); simp at s
    --> s : k < i
    --> ⊢ ‖↑(scl 3 (n + 2 * j) / ↑(gNorm o (muTy i) (muTy k) h) ^ hNm 3) * 𝔵 3 o i k h (n + 2 * j)‖ ^ 2 ≤ mVal 3 (hTerm 3 o i k (min ((n + 2 * j) / 2) 256)) (nDist (hRd 3 (hAdr 3 o i k (min ((n + 2 * j) / 2) 256) (hTerm 3 o i k (min ((n + 2 * j) / 2) 256)) + h)) 576460752303423488)
    rw [norm_mul, (hC.tr o ho i a k b h c _).norm, ← norm_mul] at this; only this s ho
    --> this : ‖… * 𝔵 3 o i k h (n + 2 * j)‖ ^ 2 ≤ …
    simpa only [gNorm.eq, min_comm (muTy k), max_comm (muTy k), (hB.gen.comps o ho _ (muTy_lt i) _ (muTy_lt k)).2.1, hAdr_comm s] using this
  --> this : ‖↑(scl l (n + 2 * j) / ↑(gNorm o (muTy i) (muTy k) h) ^ hNm l) * 𝔵 l o i k h (n + 2 * j)‖ ^ 2 ≤ mVal l (hTerm l o i k (min ((n + 2 * j) / 2) 256)) (nDist (hRd l (hAdr l o i k (min ((n + 2 * j) / 2) 256) (hTerm l o i k (min ((n + 2 * j) / 2) 256)) + h)) 576460752303423488)
  rw [show min _ 256 = n / 2 by omega, norm_mul, Complex.norm_real, norm_div, mul_pow, div_pow, norm_pow, Real.norm_natCast, Real.norm_eq_abs, sq_abs] at this
  --> this : scl l (n + 2 * j) ^ 2 / (↑(gNorm o (muTy i) (muTy k) h) ^ hNm l) ^ 2 * ‖𝔵 l o i k h (n + 2 * j)‖ ^ 2 ≤ mVal l (hTerm l o i k (n / 2)) (nDist (hRd l (hAdr l o i k (n / 2) (hTerm l o i k (n / 2)) + h)) 576460752303423488)
  have s : 0 < scl l (n + 2 * j) := by have := z_pos l; unfold scl; /-> this : 0 < zOm (hZs l) ∧ 0 < zTail (hZs l)  ⊢ 0 < if (n + 2 * j) / 2 < hReg l then zFac (hZs l) ((n + 2 * j) % 2) ((n + 2 * j) / 2) else ↑((n + 2 * j) / 2)! / zTail (hZs l) ^ ((n + 2 * j) / 2) -/ positivity
  have T := @tail_step (gL o (muTy i) (muTy k) h) j l n _ L (by omega) (q.le.trans hB.tail.rates.2.2.1); only T this s L
  --> T : 4 * mWt l (n + 2 * j) * mFac (n + 2 * j) (lH o i k h) / scl l (n + 2 * j) ^ 2 ≤ (if n < 512 then 4 * 0 ^ j else (3 / 4) ^ j) * mWt l n * mFac n (lH o i k h) / slDen l n ^ 2
  grw [← this, pow_le_pow_right₀ (m := hNm l) (Nat.one_le_cast.2 (gNorm_pos ..)) (Nat.le_of_lt_succ (hNm_lt l))]; simp only [norm_div, norm_pow, Complex.norm_natCast]
  --> ⊢ mWt l (n + 2 * j) * (4 * (mDiag i * mDiag k * (mGen 1 o (muTy i) (muTy k) h * (mFac (n + 2 * j) (lH o i k h) * (‖𝔵 l o i k h (n + 2 * j)‖ / ↑(gNorm o (muTy i) (muTy k) h) ^ 1) ^ 2)))) ≤ … * (mDiag i * mDiag k * (mGen 1 o (muTy i) (muTy k) h * (mFac n (lH o i k h) * (scl l (n + 2 * j) ^ 2 / (↑(gNorm o (muTy i) (muTy k) h) ^ 1) ^ 2 * ‖𝔵 l o i k h (n + 2 * j)‖ ^ 2))) / slDen l n ^ 2)
  generalize ‖𝔵 l o i k h _‖ = x; convert mul_le_mul_of_nonneg_left T (a := mDiag i * mDiag k * mGen 1 o (muTy i) (muTy k) h * (scl l (n + 2 * j) * x / gNorm o (muTy i) (muTy k) h) ^ 2) pos using 1
  --> x : ℝ
  --> ⊢ mWt l (n + 2 * j) * (4 * (mDiag i * mDiag k * (mGen 1 o (muTy i) (muTy k) h * (mFac (n + 2 * j) (lH o i k h) * (x / ↑(gNorm o (muTy i) (muTy k) h) ^ 1) ^ 2)))) = mDiag i * mDiag k * mGen 1 o (muTy i) (muTy k) h * (scl l (n + 2 * j) * x / ↑(gNorm o (muTy i) (muTy k) h)) ^ 2 * (4 * mWt l (n + 2 * j) * mFac (n + 2 * j) (lH o i k h) / scl l (n + 2 * j) ^ 2)
  field_simp; /-> x : ℝ  ⊢ … * (mDiag i * mDiag k * (mGen 1 o (muTy i) (muTy k) h * (mFac n (lH o i k h) * (… * x ^ 2))) / slDen l n ^ 2) = mDiag i * mDiag k * mGen 1 o (muTy i) (muTy k) h * (scl l (n + 2 * j) * x / ↑(gNorm o (muTy i) (muTy k) h)) ^ 2 * ((if n < 512 then 4 * 0 ^ j else (3 / 4) ^ j) * mWt l n * mFac n (lH o i k h) / slDen l n ^ 2) -/ ring
theorem mSum_le (hl : Flt l) (ho : o < 3) : ∑ m ∈ mos N with 2 * dCut l 1 ≤ deg m, mWt l (deg m) * ∑ k ∈ range nSt, ∑ j ∈ range nSt, ‖G2 (𝔵 l) (oPart o) k j m‖ ^ 2 ≤ mSum l o := by
  have L : l < 9 := by omega
  rw [mSum.eq, mul_sum]; generalize e : 514 = M
  --> M : ℕ;  e : 514 = M
  --> ⊢ … ≤ ∑ i ∈ range M, 4.1 * (mWt l i * ∑ a ∈ range 5, ∑ b ∈ range 5, mMass l o i a b)
  trans ∑ p ∈ range M ×ˢ Ico 0 (N + 1), (if p.1 < 512 then 4 * 0 ^ p.2 else (3 / 4) ^ p.2) * mWt l p.1 * ∑ a ∈ range 5, ∑ b ∈ range 5, mMass l o p.1 a b; swap
  --> ⊢ ∑ p ∈ range M ×ˢ Ico 0 (N + 1), (if p.1 < 512 then 4 * 0 ^ p.2 else (3 / 4) ^ p.2) * mWt l p.1 * ∑ a ∈ range 5, ∑ b ∈ range 5, mMass l o p.1 a b ≤ …
  · simp only [sum_product, mul_assoc, ← sum_mul, sum_ite_irrel]; gcongr; rw [← mul_sum]; /-> x : ℕ;  a✝ : x ∈ range M  ⊢ (if x < 512 then 4 * ∑ i ∈ Ico 0 (N + 1), 0 ^ i else ∑ x ∈ Ico 0 (N + 1), (3 / 4) ^ x) ≤ 4.1 -/ split <;> grw [geom_sum_Ico_le_of_lt_one] <;> norm_num
  --> ⊢ … ≤ ∑ p ∈ range M ×ˢ Ico 0 (N + 1), (if p.1 < 512 then 4 * 0 ^ p.2 else (3 / 4) ^ p.2) * mWt l p.1 * ∑ a ∈ range 5, ∑ b ∈ range 5, mMass l o p.1 a b
  rw [← filter_congr (p := (deg · ∈ Icc (2 * dCut l 1) N)) (by simp +contextual), ← sum_fiberwise_eq_sum_filter]
  --> ⊢ ∑ j ∈ Icc (2 * dCut l 1) N, ∑ i ∈ mos N with deg i = j, mWt l (deg i) * ∑ k ∈ range nSt, ∑ j ∈ range nSt, ‖G2 (𝔵 l) (oPart o) k j i‖ ^ 2 ≤ …
  refine sum_cover (fun p => p.1 + 2 * p.2) fun n i _ => ?_; rw [mem_Icc] at i
  --> n : ℕ;  i : 2 * dCut l 1 ≤ n ∧ n ≤ N
  --> x✝ : ∑ i ∈ mos N with deg i = n, mWt l (deg i) * ∑ k ∈ range nSt, ∑ j ∈ range nSt, ‖G2 (𝔵 l) (oPart o) k j i‖ ^ 2 ≠ 0
  --> ⊢ ∃ b ∈ range M ×ˢ Ico 0 (N + 1), b.1 + 2 * b.2 = n ∧ ∑ i ∈ mos N with deg i = n, … ≤ (if b.1 < 512 then 4 * 0 ^ b.2 else (3 / 4) ^ b.2) * mWt l b.1 * ∑ a ∈ range 5, ∑ b_1 ∈ range 5, mMass l o b.1 a b_1
  obtain ⟨n, j, rfl, H⟩ : ∃ k j, k + 2 * j = n ∧ (k < 512 ∧ j = 0 ∨ k / 2 = 256) := ⟨min n (512 + n % 2), n / 2 - 256, by omega⟩
  --> ⊢ ∃ b ∈ range M ×ˢ Ico 0 (N + 1), b.1 + 2 * b.2 = n + 2 * j ∧ ∑ i ∈ mos N with deg i = n + 2 * j, … ≤ …
  refine ⟨(n, j), by simp; omega, rfl, le_of_eq_of_le ?_ (degree_le (N := N) hl ho (by omega))⟩; rw [mul_sum]; /-> ⊢ … = ∑ i ∈ mos N with deg i = (n, j).1 + 2 * (n, j).2, mWt l ((n, j).1 + 2 * (n, j).2) * ∑ k ∈ range nSt, ∑ j ∈ range nSt, ‖G2 (𝔵 l) (oPart o) k j i‖ ^ 2 -/ exact sum_congr rfl (by simp +contextual)

lemma MV_eq (h : l ≠ 3) : MV l p k j u m = if m = 0 then G2 (𝔵 l) p k j u else 0 := by simp [MV, krl, h, apply_ite Complex.ofReal, ite_and]
theorem far_le (ht : t < nFact) (h : 1 < fKind t) (L : fLet t < 9) (hk : k < nSt) (hj : j < nSt) :
    ∑ q ∈ mos n ×ˢ mos n with 2 * dCut (fLet t) 0 ≤ deg q.1 + deg q.2, (rho (fF t) k q.1 * rho (fG t) j q.2) ^ 2 * (2 * ‖MV (fLet t) p k j q.1 q.2‖ ^ 2) ≤
    fTail t * ∑ m ∈ mos (2 * n), mWt (fLet t) (deg m) * ‖G2 (𝔵 (fLet t)) p k j m‖ ^ 2 := by
  have ⟨R, F, G, _⟩ := frobs ht h; have A := rates L; simp only [mul_pow (rho ..)]; grw [rho_le (fPlain.iff.1 F).2.1 hk, rho_le (fPlain.iff.1 G).2.1 hj]
  --> R : ∀ a < 4, ∀ b < 4, fRateOk t a b = 0;  F : fPlain (fF t) = 0;  G : fPlain (fG t) = 0
  --> right✝ : (∃ i < 4, fLet t = qLet i) ∧ fKind t < 5
  --> A : 0 < dAl (fLet t) 0 ∧ zTail (hZs (fLet t)) * dAl (fLet t) 0 ≤ 0.85 ∧ 0 < dAl (fLet t) 1 ∧ (zLam * dAl (fLet t) 1) ^ 2 < 1
  --> ⊢ ∑ x ∈ mos n ×ˢ mos n with 2 * dCut (fLet t) 0 ≤ deg x.1 + deg x.2, (nPw (fTop (fF t % 4096)) ^ 2 * ∑ a ∈ range 4, vKap (fF t / 4096) a * vThe (fF t / 4096) a ^ deg x.1) * (nPw (fTop (fG t % 4096)) ^ 2 * ∑ a ∈ range 4, vKap (fG t / 4096) a * vThe (fG t / 4096) a ^ deg x.2) * (2 * ‖MV (fLet t) p k j x.1 x.2‖ ^ 2) ≤ …
  generalize S : ∑ m ∈ mos (2 * n), mWt .. * _ = s; simp only [fTail.eq, mul_mul_mul_comm (nPw _ ^ 2), sum_mul_sum]; simp only [mul_sum, sum_mul]
  --> s : ℝ;  S : ∑ m ∈ mos (2 * n), mWt (fLet t) (deg m) * ‖G2 (𝔵 (fLet t)) p k j m‖ ^ 2 = s  ⊢ (long)
  rw [sum_comm]; refine range_le fun a i => ?_; rw [sum_comm]; refine range_le fun b e => ?_; obtain ⟨r0, r1, R⟩ := fRateOk.iff.1 (R a i b e)
  --> a : ℕ;  i : a < 4;  b : ℕ;  e : b < 4;  r0 : 0 < fRate t a b;  r1 : fRate t a b ≤ 1
  --> R : fLet t = 3 → fMean t a b < fRate t a b * dAl 3 1 ∧ (vThe (fF t / 4096) a - fMean t a b) ^ 2 ≤ (fRate t a b * dAl 3 0 - fMean t a b) * (fRate t a b * dAl 3 1 - fMean t a b)
  --> ⊢ ∑ x ∈ mos n ×ˢ mos n with …, nPw (fTop (fF t % 4096)) ^ 2 * nPw (fTop (fG t % 4096)) ^ 2 * (… * (vKap (fG t / 4096) b * vThe (fG t / 4096) b ^ deg x.2)) * … ≤ 2 * (nPw (fTop (fF t % 4096)) * nPw (fTop (fG t % 4096))) ^ 2 * (vKap (fF t / 4096) a * vKap (fG t / 4096) b * fRate t a b ^ (2 * dCut (fLet t) 0)) * s
  suffices ∑ q ∈ mos n ×ˢ mos n with 2 * dCut (fLet t) 0 ≤ deg q.1 + deg q.2, vThe (fF t / 4096) a ^ deg q.1 * vThe (fG t / 4096) b ^ deg q.2 * ‖MV (fLet t) p k j q.1 q.2‖ ^ 2 ≤
      fRate t a b ^ (2 * dCut (fLet t) 0) * s by rw [mul_assoc, mul_assoc _ _ s]; grw [← this]; simp only [mul_sum]; /-> this : ∑ q ∈ mos n ×ˢ mos n with 2 * dCut (fLet t) 0 ≤ deg q.1 + deg q.2, vThe (fF t / 4096) a ^ deg q.1 * vThe (fG t / 4096) b ^ deg q.2 * ‖MV (fLet t) p k j q.1 q.2‖ ^ 2 ≤ fRate t a b ^ (2 * dCut (fLet t) 0) * s  ⊢ … ≤ ∑ i ∈ mos n ×ˢ mos n with 2 * dCut (fLet t) 0 ≤ deg i.1 + deg i.2, … * (… * (vThe (fF t / 4096) a ^ deg i.1 * vThe (fG t / 4096) b ^ deg i.2 * ‖MV (fLet t) p k j i.1 i.2‖ ^ 2)) -/ exact sum_le_sum fun _ _ => le_of_eq (by ring)
  subst S; by_cases e : fLet t = 3
  --> e : fLet t = 3
  --> ⊢ … ≤ fRate t a b ^ (2 * dCut (fLet t) 0) * ∑ m ∈ mos (2 * n), mWt (fLet t) (deg m) * ‖G2 (𝔵 (fLet t)) p k j m‖ ^ 2
  · rw [e] at A ⊢; /-> A : 0 < dAl 3 0 ∧ zTail (hZs 3) * dAl 3 0 ≤ 0.85 ∧ 0 < dAl 3 1 ∧ (zLam * dAl 3 1) ^ 2 < 1  ⊢ ∑ q ∈ mos n ×ˢ mos n with 2 * dCut 3 0 ≤ deg q.1 + deg q.2, … * ‖MV 3 p k j q.1 q.2‖ ^ 2 ≤ fRate t a b ^ (2 * dCut 3 0) * ∑ m ∈ mos (2 * n), mWt 3 (deg m) * ‖G2 (𝔵 3) p k j m‖ ^ 2 -/ simpa only [MV, krl, mWt.eq, ↓reduceIte] using krn_tail ⟨pos, pos, R e⟩ (fMean.eq ..) ⟨A.1, A.2.2.1, r0, r1, A.2.2.2⟩ _
  --> e : ¬fLet t = 3
  --> ⊢ … ≤ fRate t a b ^ (2 * dCut (fLet t) 0) * ∑ m ∈ mos (2 * n), mWt (fLet t) (deg m) * ‖G2 (𝔵 (fLet t)) p k j m‖ ^ 2
  have : vThe (fF t / 4096) a ≤ fRate t a b * dAl (fLet t) 0 := by rw [← div_le_iff₀ A.1]; /-> ⊢ vThe (fF t / 4096) a / dAl (fLet t) 0 ≤ fRate t a b -/ norm_num [fRate.eq, e, div_eq_mul_inv]
  simp only [sum_filter, sum_product, mul_sum, MV_eq e]; refine sum_cover id fun m i _ => ⟨m, by simp at i ⊢; omega, rfl, ?_⟩
  --> m : Mo;  i : m ∈ mos n
  --> x✝ : (∑ x ∈ mos n, if 2 * dCut (fLet t) 0 ≤ deg m + deg x then vThe (fF t / 4096) a ^ deg m * vThe (fG t / 4096) b ^ deg x * ‖if x = 0 then G2 (𝔵 (fLet t)) p k j m else 0‖ ^ 2 else 0) ≠ 0
  --> ⊢ (∑ x ∈ mos n, if 2 * dCut (fLet t) 0 ≤ deg m + deg x then vThe (fF t / 4096) a ^ deg m * vThe (fG t / 4096) b ^ deg x * ‖if x = 0 then G2 (𝔵 (fLet t)) p k j m else 0‖ ^ 2 else 0) ≤ fRate t a b ^ (2 * dCut (fLet t) 0) * (mWt (fLet t) (deg m) * ‖G2 (𝔵 (fLet t)) p k j m‖ ^ 2)
  rw [sum_eq_single 0 (by simp +contextual [-Prod.forall]) (by simp)]; split; swap; /-> h✝ : ¬2 * dCut (fLet t) 0 ≤ deg m + deg 0  ⊢ 0 ≤ fRate t a b ^ (2 * dCut (fLet t) 0) * (mWt (fLet t) (deg m) * ‖G2 (𝔵 (fLet t)) p k j m‖ ^ 2) -/ positivity
  --> h✝ : 2 * dCut (fLet t) 0 ≤ deg m + deg 0
  --> ⊢ vThe (fF t / 4096) a ^ deg m * vThe (fG t / 4096) b ^ deg 0 * ‖if 0 = 0 then G2 (𝔵 (fLet t)) p k j m else 0‖ ^ 2 ≤ …
  rename_i c; simp at c; grw [this, mul_pow, pow_le_pow_of_le_one pos r1 c]; simp [mWt.eq, e, c, mul_assoc]; gcongr _ * ?_; /-> c : 2 * dCut (fLet t) 0 ≤ deg m  ⊢ dAl (fLet t) 0 ^ deg m * ‖G2 (𝔵 (fLet t)) p k j m‖ ^ 2 ≤ 2 * (dAl (fLet t) 0 ^ deg m * ‖G2 (𝔵 (fLet t)) p k j m‖ ^ 2) -/ exact le_mul_of_one_le_left pos one_le_two

end
end RW
end
section -- T.Row
skip_all "AddLECancellable.add_tsub_cancel_left AddLECancellable.add_tsub_cancel_right BooleanRing.mul_add_mul Complex.norm_ofNat Complex.ofReal_ofNat EuclideanDomain.div_self EuclideanDomain.zero_div Even.add_self Even.all Even.mul_right Field.mod_eq Fin.val_eq_zero Finset.diag_mem_sym2_mem_iff Finset.forall_mem_const Finset.forall_mem_not_eq Finset.forall_mem_not_eq' Finset.sum_boole Finset.sum_const_zero Finset.sum_dite_eq Finset.sum_dite_eq' Finset.sum_dite_irrel Finset.sum_ite_eq Finset.sum_ite_eq' Finset.sum_ite_irrel Finset.sum_ite_mem Finset.sum_neg_distrib Finset.sum_pi_single FirstOr … (13489 more characters)


/-! An entry of `U * L'`, as a dot product of packed rows. -/
namespace RW
noncomputable section
setup
open Numerics
variable {a b c e g h j k l n o p q r s t w y N : ℕ} {m u v : Mo} {α β A B : ℕ → ℂ}

def nr (N) (x : ℕ → ℂ) := √(∑ t ∈ range N, ‖x t‖ ^ 2)
lemma nr_nonneg : 0 ≤ nr N α := Real.sqrt_nonneg _
lemma dot_le (α β : ℕ → ℂ) : ‖∑ t ∈ range N, α t * β t‖ ≤ nr N α * nr N β := (norm_sum_le_of_le _ fun _ _ => norm_mul_le ..).trans (Real.sum_mul_le_sqrt_mul_sqrt ..)
lemma nr_le {x y : ℕ → ℝ} (h : ∀ t < N, ‖α t‖ ≤ x t + y t) : nr N α ≤ √(∑ t ∈ range N, x t ^ 2) + √(∑ t ∈ range N, y t ^ 2) := by
  refine Real.sqrt_le_iff.2 ⟨pos, (range_le fun t l => pow_le_pow_left₀ (norm_nonneg _) (h t l) 2).trans ?_⟩
  --> ⊢ ∑ i ∈ range N, (x i + y i) ^ 2 ≤ (√(∑ t ∈ range N, x t ^ 2) + √(∑ t ∈ range N, y t ^ 2)) ^ 2
  grw [add_sq, mul_assoc, ← Real.sum_mul_le_sqrt_mul_sqrt, Real.sq_sqrt pos, Real.sq_sqrt pos]; /-> ⊢ ∑ i ∈ range N, (x i + y i) ^ 2 ≤ ∑ t ∈ range N, x t ^ 2 + 2 * ∑ i ∈ range N, x i * y i + ∑ t ∈ range N, y t ^ 2 -/ simp [add_sq, sum_add_distrib, mul_sum, mul_assoc]
def RowB (N α A) (n e : ℤ) := nr N (α - A) + nr N A ≼ n ∧ nr N (α - A) ≼ e
lemma RowB.dot {a b c d} (h : RowB N α A a b) (k : RowB N β B c d) : ‖∑ t ∈ range N, α t * β t‖ ≼ a + c ∧
    ‖∑ t ∈ range N, α t * β t - ∑ t ∈ range N, A t * B t‖ ≼ max (a + d) (b + c) + 4096 := by
  have := norm_add_le_of_le (norm_add_le_of_le (@dot_le N (α - A) (β - B)) (@dot_le N (α - A) B)) (@dot_le N A (β - B))
  --> this : ‖∑ t ∈ range N, (α - A) t * (β - B) t + ∑ t ∈ range N, (α - A) t * B t + ∑ t ∈ range N, A t * (β - B) t‖ ≤ nr N (α - A) * nr N (β - B) + nr N (α - A) * nr N B + nr N A * nr N (β - B)
  rw [← sum_add_distrib, ← sum_add_distrib, range_congr (g := fun t => α t * β t - A t * B t) fun _ _ => by dsimp; ring, sum_sub_distrib] at this
  --> this : ‖∑ x ∈ range N, α x * β x - ∑ x ∈ range N, A x * B x‖ ≤ …
  refine ⟨(h.1.mul k.1).of ?_, ((h.1.mul k.2).dbl (h.2.mul k.1)).of (this.trans ?_)⟩; grw [norm_le_norm_sub_add _ (∑ t ∈ range N, A t * B t), this, dot_le]
  --> ⊢ nr N (α - A) * nr N (β - B) + nr N (α - A) * nr N B + nr N A * nr N (β - B) + nr N A * nr N B ≤ (nr N (α - A) + nr N A) * (nr N (β - B) + nr N B)
  all_goals linarith [(h.2.mul k.2).1]
def lanes (x : ℕ) := x / 4294967296 * (x % 4294967296) / 1024
lemma lanes_le (h : a % 4294967296 < 2147483648) (k : b % 4294967296 < 2147483648) : |(lanes (a + b) + 2 ^ 52 - (lanes (a + 4611686019501129728) + lanes (b + 4611686019501129728)) -
    (((a % 4294967296 : ℕ) - 2 ^ 30) * ((b / 4294967296 : ℕ) - 2 ^ 30) + ((a / 4294967296 : ℕ) - 2 ^ 30) * ((b % 4294967296 : ℕ) - 2 ^ 30)) / 1024 : ℝ)| ≤ 2 := by
  have L {a b} (h : a % 4294967296 < 2147483648) (k : b % 4294967296 < 2147483648) : lanes (a + b) = (a / 4294967296 + b / 4294967296) * (a % 4294967296 + b % 4294967296) / 1024 := by
    rw [lanes, Nat.add_div_eq_of_add_mod_lt (by omega), Nat.add_mod_of_add_mod_lt (by omega)]
  rw [L h k, L h (by norm_num), L k (by norm_num)]; only; norm_num1; generalize a / _ = a', a % _ = a, b / _ = b', b % _ = b
  --> a' b' : ℕ
  --> ⊢ |↑((a' + b') * (a + b) / 1024) + 4503599627370496 - (↑((a' + 1073741824) * (a + 1073741824) / 1024) + ↑((b' + 1073741824) * (b + 1073741824) / 1024)) - ((↑a - 1073741824) * (↑b' - 1073741824) + (↑a' - 1073741824) * (↑b - 1073741824)) / 1024| ≤ 2
  have D (x y) := div_near (x * y) 1024; have := And.intro (D (a' + b') (a + b)) (And.intro (D (a' + 2 ^ 30) (a + 2 ^ 30)) (D (b' + 2 ^ 30) (b + 2 ^ 30)))
  --> D : ∀ (x y : ℕ), ↑(x * y / 1024) ≤ ↑(x * y) / ↑1024 ∧ ↑(x * y) / ↑1024 < ↑(x * y / 1024) + 1
  push_cast at this; rw [abs_le]; /-> ⊢ -2 ≤ … ∧ ↑((a' + b') * (a + b) / 1024) + 4503599627370496 - (↑((a' + 1073741824) * (a + 1073741824) / 1024) + ↑((b' + 1073741824) * (b + 1073741824) / 1024)) - ((↑a - 1073741824) * (↑b' - 1073741824) + (↑a' - 1073741824) * (↑b - 1073741824)) / 1024 ≤ 2 -/ constructor <;> linarith
lemma uMul_le (H : n ≤ 256 ∧ g % 2 = 0 ∧ h % 2 = 1 ∧ p < 1099511627776 ∧ q < 1099511627776) (R : ∀ e < 4 * n, uP (p + e) % 4294967296 < 2147483648 ∧ uP (q + e) % 4294967296 < 2147483648) :
    |sint (nSgn (uMul p q n + n * 18014398509481984) (uSq p n + uSq q n)) - (∑ t ∈ range (8 * n), (uLane (2 * p + t) g - 2 ^ 30 : ℝ) * (uLane (2 * q + t) h - 2 ^ 30)) / 1024| ≤ 2048 := by
  refine le_of_eq_of_le (congrArg _ ?_) ((abs_sum_le fun e l => lanes_le (R e l).1 (R e l).2).trans (by grw [H.1]; /-> ⊢ ↑(4 * 256) * 2 ≤ 2048 -/ norm_num))
  --> ⊢ … = ∑ e ∈ range (4 * n), (↑(lanes (uP (p + e) + uP (q + e))) + 2 ^ 52 - (↑(lanes (uP (p + e) + 4611686019501129728)) + ↑(lanes (uP (q + e) + 4611686019501129728))) - ((↑(uP (p + e) % 4294967296) - 2 ^ 30) * (↑(uP (q + e) / 4294967296) - 2 ^ 30) + (↑(uP (p + e) / 4294967296) - 2 ^ 30) * (↑(uP (q + e) % 4294967296) - 2 ^ 30)) / 1024)
  rw [sum_sub_distrib, nSgn_eq]; refine congrArg₂ _ ?_ ?_
  --> ⊢ ↑… - ↑(uSq p n + uSq q n) = ∑ x ∈ range (4 * n), (↑(lanes (uP (p + x) + uP (q + x))) + 2 ^ 52 - (↑(lanes (uP (p + x) + 4611686019501129728)) + ↑(lanes (uP (q + x) + 4611686019501129728))))
  · have (e) (l : e ∈ range n) : e % 256 * 4 = 4 * e := by simp at l; /-> l : e < n -/ omega
    simp +contextual only [uMul.eq, uSq.eq, ← lanes.eq_1, this, Nat.mod_eq_of_lt H.2.2.2.1, Nat.mod_eq_of_lt H.2.2.2.2]; only; generalize 4611686019501129728 = z, lanes = f
    --> z : ℕ;  f : ℕ → ℕ  ⊢ (long)
    rw [sum_chunks]; simp [sum_range_succ, sum_add_distrib, ← add_assoc]; ring1
  --> ⊢ … = ∑ x ∈ range (4 * n), ((↑(uP (p + x) % 4294967296) - 2 ^ 30) * (↑(uP (q + x) / 4294967296) - 2 ^ 30) + (↑(uP (p + x) / 4294967296) - 2 ^ 30) * (↑(uP (q + x) % 4294967296) - 2 ^ 30)) / 1024
  rw [show 8 * n = 2 * (4 * n) by omega, sum_chunks, sum_div]; inside e _l; simp only [sum_range_succ, uLane.eq]; generalize 4294967296 = W; only H
  --> e W : ℕ  ⊢ (long)
  simp (disch := omega) [if_pos, if_neg, Nat.mul_add_div, -Nat.mul_add_mod_self_left]

def UL (x y : ℕ → ℕ → ℕ → Mo → ℂ) (p a b u v) := ∑ q ∈ range 6, ∑ c ∈ range nSt,
  sint (pMul p q) * (-1) ^ (sG c + pW q * sW c + sW b * (sW a + fd u.2.2)) * (x q a c u * y (pRest p q) b (sP 3 c) v)
lemma tSign_eq : tSign p a b % 2 = (a * b + p * (a + b)) % 2 := by
  simp only [tSign.eq, Nat.add_mod (a * b), Nat.add_mod a, Nat.mul_mod a, Nat.mul_mod p]; /-> ⊢ (p % 2 + a % 2 + b % 2) / 2 % 2 = (a % 2 * (b % 2) % 2 + p % 2 * ((a % 2 + b % 2) % 2) % 2) % 2 -/ obtain e | e := p.mod_two_eq_zero_or_one <;> obtain f | f := a.mod_two_eq_zero_or_one <;> rw [e, f] <;> omega
lemma pMul_eq : ∀ o < 3, ∀ q < 6, let p := oPart o; let r := pRest p q; r < 6 ∧ (pMul p q = 0 ∨ pMul p q = 2 + (if r = 3 then 1 else 0) ∧ pW r % 2 = pW q % 2 ∧ pW q + pW r = pW p + 16) := by
  decide +kernel
lemma mw_le (m) : -16 * deg m ≤ mw m ∧ mw m ≤ 16 * deg m ∧ mw m % 2 = fd m.2.2 % 2 := by arith m

variable [hB : Basis] (U : uOk = 0)
lemma rwOf_sec (hk : k < nSt) : pa 0 h k y t = plAt h (rwOf h k y) + t ∧ (plN h % 8 = 0 → plAt h (rwOf h k y) % 8 = 0) := by
  have := (@pa_eq h k t y 0 (by simp)).1; rw [plRag.zero] at this; rw [plAt.eq]; /-> this : 4096 * 0 + pa 0 h k y t = 4096 * plPos h + ((rwOf h k y - plRow h) * plN h + t)  ⊢ pa 0 h k y t = 4096 * plPos h + (rwOf h k y - plRow h) * plN h + t ∧ (plN h % 8 = 0 → (4096 * plPos h + (rwOf h k y - plRow h) * plN h) % 8 = 0) -/ exact ⟨by omega, fun e => by simp [Nat.add_mod, Nat.mul_mod, e]⟩
include U
lemma lane_ok (A : At 0 (plFirst 0) h k y t) (n : plN h % 8 = 0) : let p := pa 0 h k y t; (uP (p / 2) % 4294967296 < 2147483648 ∧ p < 1099511627776) ∧
    |(2 ^ uSc (rwOf h k y) * (uLane p h - 2 ^ 30) - (rmix uA h k p - 2 ^ 53) : ℝ)| ≤ 2 ^ uSc (rwOf h k y) := by
  intro p; have P (t) := (@rwOf_sec h k t y _ A.2).1; have Q := (@rwOf_sec h k t y _ A.2).2 n; have l := A.eq.1.2.2.2; have R := (uOk.iff.1 U).2 (p / 2) (by rw [u1.eq]; /-> p : ℕ;  P : ∀ (t : ℕ), pa 0 h k y t = plAt h (rwOf h k y) + t;  Q : plAt h (rwOf h k y) % 8 = 0;  l : pa 0 h k y t < 4096 * plPos (plFirst 0) - 4096 * plPos 0  ⊢ p / 2 < 4096 * plPos (plFirst 0) / 2 -/ omega)
  --> p : ℕ;  P : ∀ (t : ℕ), pa 0 h k y t = plAt h (rwOf h k y) + t;  Q : plAt h (rwOf h k y) % 8 = 0
  --> l : pa 0 h k y t < 4096 * plPos (plFirst 0) - 4096 * plPos 0
  --> R : 0 < uP (p / 2) % 4294967296 ∧ uP (p / 2) % 4294967296 < 2147483648 ∧ 4294967296 ≤ uP (p / 2) ∧ uP (p / 2) < 9223372036854775808
  --> ⊢ (uP (p / 2) % 4294967296 < 2147483648 ∧ p < 1099511627776) ∧ |2 ^ uSc (rwOf h k y) * (↑(uLane p h) - 2 ^ 30) - (↑(rmix uA h k p) - 2 ^ 53)| ≤ 2 ^ uSc (rwOf h k y)
  refine ⟨⟨R.2.1, by have := hB.kr.sizes; have := plRag.mono this.2.2.2; omega⟩, ?_⟩
  --> ⊢ |2 ^ uSc (rwOf h k y) * (↑(uLane p h) - 2 ^ 30) - (↑(rmix uA h k p) - 2 ^ 53)| ≤ 2 ^ uSc (rwOf h k y)
  have E := (At.mk A.1 A.2 A.3 ((Nat.mul_div_le t 2).trans_lt A.4)).eq; simp only [plRag.zero, mul_zero, zero_add, show pa 0 h k y (2 * (t / 2)) = 2 * (p / 2) by simp only [p, P]; omega] at E
  --> E : (plOwn (2 * (p / 2) / 4096) = h ∧ plRow h + (2 * (p / 2) - 4096 * plPos h) / plN h = rwOf h k y ∧ (2 * (p / 2) - 4096 * plPos h) % plN h = 2 * (t / 2) ∧ 2 * (p / 2) < 4096 * plPos (plFirst 0) - 0) ∧ rwRec (rwOf h k y) % 128 = y ∧ rwRec (rwOf h k y) / 128 % 128 = plNy h k ∧ rwRec (rwOf h k y) / 16384 % 65536 = k ∧ rwRec (rwOf h k y) / 1073741824 = h ∧ rwOf h k y < plRow (h + 1)
  have : uLane p h = uPack (rmix uA h k p) (uSc (rwOf h k y)) ∧ 0 < uLane p h ∧ uLane p h < 2147483648 := by
    let f (p) := uPack (rmix uA h k p) (uSc (rwOf h k y)); have b (p) : f p ≤ 2147483648 := (uPack.eq ..).trans_le (min_le_right ..)
    have e : uP (p / 2) = f (2 * (p / 2) + h % 2) + 4294967296 * f (2 * (p / 2) + 1 - h % 2) := by simp only [uP.eq, uPWord.eq, uAMix.eq, wmix_def, E, ↓reduceIte, f]
    change _ = f p ∧ _; rw [uLane.eq]; clear_value f p; only b e R; have := b (2 * (p / 2) + h % 2); split <;>
      [rw [show _ + h % 2 = p by omega] at e this; rw [show _ - h % 2 = p by omega] at e] <;> omega
  rw [uPack.eq, two.eq, two.eq] at this; only this; generalize uLane .. = x, rmix .. = w, uSc _ = s at *
  --> x w s : ℕ
  --> this : x = min ((w + 2 ^ (s + 30) - 9007199254740992) / 2 ^ s) 2147483648 ∧ 0 < x ∧ x < 2147483648
  --> ⊢ |2 ^ s * (↑x - 2 ^ 30) - (↑w - 2 ^ 53)| ≤ 2 ^ s
  obtain ⟨rfl, a⟩ : x = (w + 2 ^ (s + 30) - 9007199254740992) / 2 ^ s ∧ 0 < x := by omega
  --> ⊢ |2 ^ s * (↑((w + 2 ^ (s + 30) - 9007199254740992) / 2 ^ s) - 2 ^ 30) - (↑w - 2 ^ 53)| ≤ 2 ^ s
  have := div_near (w + 2 ^ (s + 30) - 9007199254740992) (2 ^ s); rw [le_div_iff₀ pos, div_lt_iff₀ pos, Nat.cast_sub (Nat.lt_of_sub_pos (Nat.pos_of_div_pos a)).le] at this
  --> this : ↑… * ↑(2 ^ s) ≤ ↑(w + 2 ^ (s + 30)) - ↑9007199254740992 ∧ ↑(w + 2 ^ (s + 30)) - ↑9007199254740992 < (↑(… / 2 ^ s) + 1) * ↑(2 ^ s)
  generalize _ / 2 ^ s = x at *; push_cast [pow_add] at this; rw [abs_le]; /-> this✝ : x = min x 2147483648 ∧ 0 < x ∧ x < 2147483648;  a : 0 < x;  this : ↑x * 2 ^ s ≤ ↑w + 2 ^ s * 1073741824 - 9007199254740992 ∧ ↑w + 2 ^ s * 1073741824 - 9007199254740992 < (↑x + 1) * 2 ^ s  ⊢ -2 ^ s ≤ 2 ^ s * (↑x - 2 ^ 30) - (↑w - 2 ^ 53) ∧ 2 ^ s * (↑x - 2 ^ 30) - (↑w - 2 ^ 53) ≤ 2 ^ s -/ constructor <;> linarith [show (0 : ℝ) < 2 ^ s from pos]

variable [hC : Cfs]
def rowV (o h k m t) := colV (plL h) (plCol (plCols h o + t)) k m / nPw (4096 * plE (plCols h o + t))
lemma row_ok (H : jbHalf o w h s n = 0) (hk : k < nSt) (d : mw m + sW k = w) (hm : deg m < 2 * hReg 8) (hr : rwOf h k (yx m) = r) : ∃ p, plAt h r + plStart h o = 2 * p ∧
    (∀ e < 4 * n, uP (p + e) % 4294967296 < 2147483648 ∧ p < 1099511627776) ∧ qRow l o (3 * r + 2) = uSq p n ∧
    RowB (8 * n) (rowV o h k m) (fun t => (2 ^ uSc r * (uLane (2 * p + t) h - 2 ^ 30) : ℝ)) (qRow l o (3 * r) - 2048 * (qE l o + 768)) (qRow l o (3 * r + 1) - 2048 * (qE l o + 768)) := by
  obtain ⟨a, b, P, N, N', -, -, L, S⟩ := jbHalf.iff.1 H; rw [plOk.iff] at P; have hl : plL h < 9 := by omega
  --> a : h < plFirst 0;  b : h % 2 = s;  P : h < nPl ∧ plL h = 6 + 2 * s ∧ plW h = w ∧ plK h = hReg 8
  --> N : plN h % 8 = 0;  N' : 8 * n ≤ plN h;  L : plLen h (o + 1) = n
  --> S : ∀ t < 8 * n, jbSide w s (plCol (plCols h o + t)) = 0
  have K : plK h ≤ kCut (plL h) ∧ deg m < 64 := by have := cuts hl; have : hReg (plL h) = hReg 8 := (by simp (disch := omega) only [hReg.eq, if_neg]); omega
  have D : mw m + 2048 = plD h k := by have := mw_le m; rw [plD.eq]; /-> this : -16 * ↑(deg m) ≤ mw m ∧ mw m ≤ 16 * ↑(deg m) ∧ mw m % 2 = ↑(fd m.2.2) % 2  ⊢ mw m + 2048 = ↑(plW h + 2048 - sW k) -/ omega
  have Y : yx m < plNy h k := by rwa [plNy.eq, if_pos (by rw [wSwap.eq, if_neg]; omega), yx_lt D, P.2.2.2]
  have st : plStart h o % 8 = 0 ∧ plStart h o + 8 * n ≤ plN h := by rw [plStart.eq, L]; only N N'; /-> ⊢ h % 2 * (plN h - 8 * n) % 8 = 0 ∧ h % 2 * (plN h - 8 * n) + 8 * n ≤ plN h -/ obtain e | e := h.mod_two_eq_zero_or_one <;> rw [e] <;> omega
  have T {t} (i : t < 8 * n) : At 0 (plFirst 0) h k (yx m) (plStart h o + t) := ⟨by omega, hk, Y, by omega⟩
  obtain ⟨p, e⟩ : 2 ∣ plAt h r + plStart h o := by have := hr ▸ (@rwOf_sec h k 0 (yx m) _ hk).2 N; /-> this : plAt h r % 8 = 0 -/ omega
  have E (t) : pa 0 h k (yx m) (plStart h o + t) = 2 * p + t := by rw [(rwOf_sec hk).1, hr, ← add_assoc, e]
  have R {t} (i) := lane_ok U (@T t i) N; simp only [E, hr] at R
  --> R : ∀ {t : ℕ}, t < 8 * n → (uP ((2 * p + t) / 2) % 4294967296 < 2147483648 ∧ 2 * p + t < 1099511627776) ∧ |2 ^ uSc r * (↑(uLane (2 * p + t) h) - 2 ^ 30) - (↑(rmix uA h k (2 * p + t)) - 2 ^ 53)| ≤ 2 ^ uSc r
  refine ⟨p, e, fun e i => by have := (@R (2 * e) (by omega)).1; rw [show (2 * p + 2 * e) / 2 = p + e by omega] at this; omega, ?_⟩
  --> ⊢ qRow l o (3 * r + 2) = uSq p n ∧ RowB (8 * n) (rowV o h k m) (fun t => ↑(2 ^ uSc r * (↑(uLane (2 * p + t) h) - 2 ^ 30))) (↑(qRow l o (3 * r)) - 2048 * (↑(qE l o) + 768)) (↑(qRow l o (3 * r + 1)) - 2048 * (↑(qE l o) + 768))
  have F := hr ▸ rwOf_eq ⟨P.1, K.1⟩ hk Y; dsimp only at F
  --> F : rwRec r % 128 = yx m ∧ rwRec r / 128 % 128 = plNy h k ∧ rwRec r / 16384 % 65536 = k ∧ rwRec r / 1073741824 = h ∧ r < plRow (h + 1)
  simp only [qRow.eq, show 2 * p / 2 = p ∧ (3 * r + 2) / 3 = r ∧ (3 * r + 1) / 3 = r ∧ 3 * r / 3 = r by only; omega, Nat.mul_add_mod, Nat.mul_mod_right, Nat.reduceMod, Nat.reduceEqDiff,
    ↓reduceIte, true_and, F, e, L, monId_yx D, mc_eq (K.2.trans (by simp))]
  generalize hd : nAdd (_ - _) _ + 1 = δ; set A : ℕ → ℂ := fun t => (2 ^ uSc r * (uLane (2 * p + t) h - 2 ^ 30) : ℝ)
  --> δ : ℕ
  --> hd : nAdd (lRho (plL h) 0 k + gLog (plL h) (mc m) + qCol l o h (deg m / 2) / 2 - 5242880) (nLg (32 * n) / 2 + 4096 * (uSc r + 128)) + 1 = δ
  --> ⊢ RowB (8 * n) (rowV o h k m) A (↑(2048 * (qE l o + 256) + nAdd δ (nLg (∑ x ∈ range (8 * n), uTerm (2 * p + x) h) / 2 + 4096 * (uSc r + 138) + 1)) - 2048 * (↑(qE l o) + 768)) (↑(2048 * (qE l o + 256) + δ) - 2048 * (↑(qE l o) + 768))
  have X : nr (8 * n) A ≼ (nLg (∑ t ∈ range (8 * n), uTerm (2 * p + t) h) / 2 + 4096 * (uSc r + 138) + 1 : ℕ) - 2 ^ 20 := by
    unfold A; only hB; refine ((Lg.two (uSc r + 10)).mul (Lg.lg (∑ t ∈ range (8 * n), uTerm (2 * p + t) h)).sqrt).of (Real.sqrt_le_iff.2 ⟨pos, ?_⟩)
    --> ⊢ ∑ t ∈ range (8 * n), ‖(fun t => ↑(2 ^ uSc r * (↑(uLane (2 * p + t) h) - 2 ^ 30))) t‖ ^ 2 ≤ (2 ^ (uSc r + 10) * √↑…) ^ 2
    rw [mul_pow, Real.sq_sqrt pos, Nat.cast_sum, mul_sum]; gcongr with t; have := (div_near (nDist (uLane (2 * p + t) h) 1073741824) 1024).2
    --> t : ℕ;  a✝ : t ∈ range (8 * n)
    --> this : ↑(nDist (uLane (2 * p + t) h) 1073741824) / ↑1024 < ↑(nDist (uLane (2 * p + t) h) 1073741824 / 1024) + 1
    --> ⊢ … ≤ (2 ^ (uSc r + 10)) ^ 2 * ↑(uTerm (2 * p + t) h)
    rw [div_lt_iff₀ pos, nDist_eq] at this; rw [Complex.norm_real, uTerm.eq]; norm_num at this ⊢; grw [this]; /-> this : |↑(uLane (2 * p + t) h) - 1073741824| < (↑(nDist (uLane (2 * p + t) h) 1073741824 / 1024) + 1) * 1024  ⊢ (2 ^ uSc r * ((↑(nDist (uLane (2 * p + t) h) 1073741824 / 1024) + 1) * 1024)) ^ 2 ≤ (2 ^ (uSc r + 10)) ^ 2 * ((↑(nDist (uLane (2 * p + t) h) 1073741824 / 1024) + 1) * (↑(nDist (uLane (2 * p + t) h) 1073741824 / 1024) + 1)) -/ exact le_of_eq (by ring)
  suffices h : nr (8 * n) (rowV o h k m - A) ≼ δ - 2 ^ 20 by only h X; /-> X : nr (8 * n) A ≼ ↑(nLg (∑ t ∈ range (8 * n), uTerm (2 * p + t) h✝) / 2 + 4096 * (uSc r + 138) + 1) - 2 ^ 20;  h : nr (8 * n) (rowV o h✝ k m - A) ≼ ↑δ - 2 ^ 20  ⊢ RowB (8 * n) (rowV o h✝ k m) A (↑(2048 * (qE l o + 256) + nAdd δ (nLg (∑ x ∈ range (8 * n), uTerm (2 * p + x) h✝) / 2 + 4096 * (uSc r + 138) + 1)) - 2048 * (↑(qE l o) + 768)) … -/ exact ⟨(h.add X).mono, h.mono⟩
  let f (t) := let c := plCols h o + t; lSt (plL h) 1 (atBar (h % 2) (plCol c / 16)) + lKeep (plL h) (pOrd (plCol c % 8)) (deg m / 2) + 4194304 - 4096 * plE c
  have Q := (Lg.lse (c := 0) (n := 8 * n) (f := (2 * f ·)) fun t _ => (Lg.ee (f t)).sq.mono (by simp)).sqrt; rw [show lse .. = qCol l o h (deg m / 2) by simp only [qCol.eq, lse_def, L, f]] at Q
  --> Q : √(∑ i ∈ range (8 * n), Ee ↑(f i) ^ 2) ≼ (↑(qCol l o h (deg m / 2)) - 0 + 1) / 2
  rw [show (δ : ℤ) - 2 ^ 20 = (δ - 1 : ℕ) - (2 ^ 20 - 1) by only hd; omega, ← hd, Nat.add_sub_cancel]
  --> ⊢ nr (8 * n) (rowV o h k m - A) ≼ ↑(nAdd (lRho (plL h) 0 k + gLog (plL h) (mc m) + qCol l o h (deg m / 2) / 2 - 5242880) (nLg (32 * n) / 2 + 4096 * (uSc r + 128))) - (2 ^ 20 - 1)
  refine (Lg.add (((Lg.ee (lRho (plL h) 0 k + gLog (plL h) (mc m) - 6 * 2 ^ 20)).mul Q).mono (by only; omega)) (((Lg.lg (32 * n)).sqrt.mul (.two (uSc r))).mono (by only; omega))).of
    ((nr_le (x := fun t => Ee (lRho (plL h) 0 k + gLog (plL h) (mc m) - 6 * 2 ^ 20) * Ee (f t)) (y := fun _ => 2 * 2 ^ uSc r) fun t i => ?_).trans (add_le_add ?_ ?_)) le_rfl; rotate_left
  --> ⊢ √(∑ t ∈ range (8 * n), (Ee (↑(lRho (plL h) 0 k) + ↑(gLog (plL h) (mc m)) - 6 * 2 ^ 20) * Ee ↑(f t)) ^ 2) ≤ Ee (↑(lRho (plL h) 0 k) + ↑(gLog (plL h) (mc m)) - 6 * 2 ^ 20) * √(∑ i ∈ range (8 * n), Ee ↑(f i) ^ 2)
  iterate 2 refine Real.sqrt_le_iff.2 ⟨pos, ?_⟩; (first | rw [mul_pow _ √_] | rw [mul_pow √_]); rw [Real.sq_sqrt pos]; simp [mul_pow, mul_sum] <;> linarith
  --> t : ℕ;  i : t < 8 * n
  --> ⊢ ‖(rowV o h k m - A) t‖ ≤ Ee (↑(lRho (plL h) 0 k) + ↑(gLog (plL h) (mc m)) - 6 * 2 ^ 20) * Ee ↑(f t) + 2 * 2 ^ uSc r
  have M : Lifted 0 (plFirst 0) uA := ⟨by simpa [Rg, plRag.zero, u1.eq] using uARng.iff.1 (uOk.iff.1 U).1, fun _ _ _ _ A => by
    --> X : nr (8 * n) A✝ ≼ ↑(nLg (∑ t ∈ range (8 * n), uTerm (2 * p + t) h) / 2 + 4096 * (uSc r + 138) + 1) - 2 ^ 20
    --> A : At 0 (plFirst 0) x✝³ x✝² x✝¹ x✝  ⊢ uA (pa 0 x✝³ x✝² x✝¹ x✝) = plWord x✝³ x✝² x✝¹ (plLo x✝³ + x✝)
    have := A.eq; simp only [plRag.zero, mul_zero, zero_add] at this; simp only [uA.eq, uAWord.eq, this, ↓reduceIte]⟩
  replace S := jbSide.iff.1 (S t i); replace M := M.mix (T i) D ⟨rfl, rfl, rfl⟩ hl (by rw [← add_assoc, ← plCols.eq, colSt, S.1, Bal]; only S d; /-> S : plCol (plCols h o + t) / 8 % 2 = s ∧ (5 < plCol (plCols h o + t) % 8 ∨ atBar s (plCol (plCols h o + t) / 16) < nSt ∧ w + sW (atBar s (plCol (plCols h o + t) / 16)) = pW (plCol (plCols h o + t) % 8) + 4080)  ⊢ plCol (plCols h o + t) % 8 < 6 → atBar s (plCol (plCols h o + t) / 16) < nSt ∧ mw m + ↑(sW k) + ↑(sW (atBar s (plCol (plCols h o + t) / 16))) = ↑(pW (plCol (plCols h o + t) % 8)) + 4080 -/ omega)
    ⟨mul_nonneg (rSt_pos ..).1.le (Ee_pos _).le, (nPw_pos _).le⟩ fun _ _ => le_rfl
  --> S : plCol (plCols h o + t) / 8 % 2 = s ∧ (5 < plCol (plCols h o + t) % 8 ∨ atBar s (plCol (plCols h o + t) / 16) < nSt ∧ w + sW (atBar s (plCol (plCols h o + t) / 16)) = pW (plCol (plCols h o + t) % 8) + 4080)
  rw [← add_assoc, ← plCols.eq, colSt, S.1, ← b, E] at M; replace R := (R i).2; dsimp only [Pi.sub_apply, A, rowV, f]; only M R; generalize plCols h o + t = c at *
  --> R : |2 ^ uSc r * (↑(uLane (2 * p + t) h) - 2 ^ 30) - (↑(rmix uA h k (2 * p + t)) - 2 ^ 53)| ≤ 2 ^ uSc r
  --> c : ℕ
  --> M : Apx (colV (plL h) (plCol c) k m) (↑(rmix uA h k (2 * p + t)) - 2 ^ 53) (plE c) ((nPw (lRho (plL h) 0 k) - 1) * (rSt (plL h) 1 (atBar (h % 2) (plCol c / 16)) * Ee (↑(gLog (plL h) (mc m)) + ↑(lKeep (plL h) (pOrd (plCol c % 8)) (deg m / 2)) - 2 ^ 21)) + 31 * nPw (4096 * plE c) + nPw (4096 * plE c))
  --> ⊢ ‖colV (plL h) (plCol c) k m / ↑(nPw (4096 * plE c)) - ↑(2 ^ uSc r * (↑(uLane (2 * p + t) h) - 2 ^ 30))‖ ≤ … * Ee ↑(lSt (plL h) 1 (atBar (h % 2) (plCol c / 16)) + lKeep (plL h) (pOrd (plCol c % 8)) (deg m / 2) + 4194304 - 4096 * plE c) + 2 * 2 ^ uSc r
  rw [Apx, ← div_le_div_iff_of_pos_right (nPw_pos (4096 * plE c))] at M; nth_rw 2 [← Complex.norm_of_nonneg (nPw_pos (4096 * plE c)).le] at M
  --> M : ‖colV (plL h) (plCol c) k m - ↑(… * nPw (4096 * plE c))‖ / ‖↑(nPw (4096 * plE c))‖ ≤ … / nPw (4096 * plE c)
  rw [← norm_div, sub_div, ← Complex.ofReal_div, mul_div_cancel_right₀ _ pos] at M; grw [near_trans M 1 R (one_mul _), sub_le_self _ zero_le_one]
  --> M : ‖colV (plL h) (plCol c) k m / ↑(nPw (4096 * plE c)) - ↑…‖ ≤ …
  --> ⊢ (nPw (lRho (plL h) 0 k) * (rSt (plL h) 1 (atBar (h % 2) (plCol c / 16)) * Ee (↑(gLog (plL h) (mc m)) + ↑(lKeep (plL h) (pOrd (plCol c % 8)) (deg m / 2)) - 2 ^ 21)) + 31 * nPw (4096 * plE c) + nPw (4096 * plE c)) / nPw (4096 * plE c) + 1 * 2 ^ uSc r ≤ …
  rw [add_div, add_div, mul_div_cancel_right₀ _ pos, div_self pos, add_assoc, add_assoc]; gcongr ?_ + ?_; /-> ⊢ … / nPw (4096 * plE c) ≤ … -/ logs
  --> ⊢ 31 + (1 + 1 * 2 ^ uSc r) ≤ 2 * 2 ^ uSc r
  linarith [pow_le_pow_right₀ (one_le_two (α := ℝ)) (show 5 ≤ uSc r by simp [uSc.eq])]

omit U
lemma term_nz (ho : o < 3) (hq : q < 6) (hk : k < nSt) (hj : j < nSt) (hc : c < nSt) {z} (h : sint (pMul (oPart o) q) * z * (G1 (𝔵 6) q k c u * G1 (𝔵 8) (pRest (oPart o) q) j (sP 3 c) v) ≠ 0) :
    (deg u < 2 * hReg 8 ∧ deg v < 2 * hReg 8 ∧ mw u + mw v + sW k + sW j = pW (oPart o) + 4080) ∧ ∀ w : ℕ, mw u + sW k = w → jbPair o w q c = 0 := by
  simp at h; have P := pMul_eq o ho q hq; have n : pMul (oPart o) q ≠ 0 := fun e => by simp [e] at h
  --> h : (¬sint (pMul (oPart o) q) = 0 ∧ ¬z = 0) ∧ ¬G1 (𝔵 6) q k c u = 0 ∧ ¬… = 0
  --> P : have p := oPart o; have r := pRest p q; r < 6 ∧ (pMul p q = 0 ∨ (pMul p q = 2 + if r = 3 then 1 else 0) ∧ pW r % 2 = pW q % 2 ∧ pW q + pW r = pW p + 16)
  have a := G1_nz (by simp) hq hk hc h.2.1; have b := G1_nz (by simp) P.1 hj (bar_lt hc) h.2.2; have := sW_bar hc
  --> a : Nz 6 q k c u;  b : Nz 8 (pRest (oPart o) q) j (sP 3 c) v;  this : sW (sP 3 c) + sW c = 4096
  simp only [Nz, Bal, show hReg 6 = hReg 8 by simp [hReg.eq], jbPair.iff, wRest.eq] at *; exact ⟨by omega, by omega⟩
lemma pair_eq (J : jbOk o w = 0) (ho : o < 3) (n : jbLen o w ≠ 0) (hk : k < nSt) (hj : j < nSt) (d : mw u + sW k = w) :
    Ee (4096 * dPair o 0 - 2 ^ 21) * ∑ t ∈ range (8 * jbLen o w), rowV o (jbPl w) k u t * rowV o (plMate (jbPl w) o) j v t =
    (-1) ^ tSign 0 (sW j) w * (rSig ^ (deg u + deg v) * UL (G1 (𝔵 6)) (G1 (𝔵 8)) (oPart o) k j u v) := by
  obtain ⟨S, J⟩ := jbOk.iff.1 J; obtain ⟨A, B, -, C⟩ := J.resolve_left n; simp only [jbHalf.iff, plOk.iff, jbCol.iff] at A B C; generalize jbPl w = g at *
  --> g : ℕ
  --> S : ∀ q < 6, ∀ c < nSt, jbPair o w q c = 0 → 0 < jbLen o w ∧ plOff g q + sX c < 8 * jbLen o w ∧ plCol (plLo g + (plOff g q + sX c)) = 16 * c + q
  --> J : jbLen o w = 0 ∨ jbHalf o w g 0 (jbLen o w) = 0 ∧ jbHalf o (wRest (oPart o) w) (plMate g o) 1 (jbLen o w) = 0 ∧ plMate (plMate g o) o = g ∧ ∀ t < 8 * jbLen o w, jbCol o w g t = 0
  --> A : g < plFirst 0 ∧ g % 2 = 0 ∧ (g < nPl ∧ plL g = 6 + 2 * 0 ∧ plW g = w ∧ plK g = hReg 8) ∧ plN g % 8 = 0 ∧ 8 * jbLen o w ≤ plN g ∧ plN g < 2048 ∧ plLen g 0 = 0 ∧ plLen g (o + 1) = jbLen o w ∧ ∀ t < 8 * jbLen o w, jbSide w 0 (plCol (plCols g o + t)) = 0
  --> B : plMate g o < plFirst 0 ∧ plMate g o % 2 = 1 ∧ (plMate g o < nPl ∧ plL (plMate g o) = 6 + 2 * 1 ∧ plW (plMate g o) = wRest (oPart o) w ∧ plK (plMate g o) = hReg 8) ∧ plN (plMate g o) % 8 = 0 ∧ 8 * jbLen o w ≤ plN (plMate g o) ∧ plN (plMate g o) < 2048 ∧ plLen (plMate g o) 0 = 0 ∧ plLen (plMate g o) (o + 1) = jbLen o w ∧ ∀ t < 8 * jbLen o w, jbSide (wRest (oPart o) w) 1 (plCol (plCols (plMate g o) o + t)) = 0
  --> C : ∀ t < 8 * jbLen o w, plCol (plLo g + t) % 16 = 6 ∧ plCol (plCols (plMate g o) o + t) % 8 = 6 ∨ jbPair o w (plCol (plLo g + t) % 16) (plCol (plLo g + t) / 16) = 0 ∧ t = plOff g (plCol (plLo g + t) % 16) + sX (plCol (plLo g + t) / 16) ∧ plCol (plCols (plMate g o) o + t) = 16 * (plCol (plLo g + t) / 16) + 8 + pRest (oPart o) (plCol (plLo g + t) % 16) ∧ plE (plLo g + t) + plE (plCols (plMate g o) o + t) = dPair o 0
  --> ⊢ … * ∑ t ∈ range (8 * jbLen o w), rowV o g k u t * rowV o (plMate g o) j v t = …
  have L : plL g = 6 ∧ plL (plMate g o) = 8 ∧ plCols g o = plLo g := by simp [A.2.2.1, B.2.2.1, plCols.eq, plStart.eq, A.2.1]
  rw [UL, ← sum_product']; simp only [mul_sum, rowV, L]; only S C ho hk hj d
  suffices ∀ (f : ℕ → ℂ) (F : ℕ × ℕ → ℂ), (∀ q < 6, ∀ c < nSt, F (q, c) ≠ 0 → jbPair o w q c = 0) →
      (∀ t < 8 * jbLen o w, let c := plCol (plLo g + t); c % 16 = 6 ∧ f t = 0 ∨ (c % 16 < 6 ∧ c / 16 < nSt) ∧ plOff g (c % 16) + sX (c / 16) = t ∧ f t = F (c % 16, c / 16)) →
      ∑ t ∈ range (8 * jbLen o w), f t = ∑ p ∈ range 6 ×ˢ range nSt, F p by
    --> this : ∀ (f : ℕ → ℂ) (F : ℕ × ℕ → ℂ), (∀ q < 6, ∀ c < nSt, F (q, c) ≠ 0 → jbPair o w q c = 0) → (∀ t < 8 * jbLen o w, let c := plCol (plLo g + t); c % 16 = 6 ∧ f t = 0 ∨ (c % 16 < 6 ∧ c / 16 < nSt) ∧ plOff g (c % 16) + sX (c / 16) = t ∧ f t = F (c % 16, c / 16)) → ∑ t ∈ range (8 * jbLen o w), f t = ∑ p ∈ range 6 ×ˢ range nSt, F p
    --> ⊢ (long)
    refine this _ _ (fun q a c b h => (term_nz ho a hk hj b (right_ne_zero_of_mul (right_ne_zero_of_mul h))).2 w d) fun t i => (C t i).imp (fun h => ⟨h.1, ?_⟩) fun ⟨a, b, z, e⟩ => ?_
    --> t : ℕ;  i : t < 8 * jbLen o w
    --> h : plCol (plLo g + t) % 16 = 6 ∧ plCol (plCols (plMate g o) o + t) % 8 = 6
    --> ⊢ … * (colV 6 (plCol (plLo g + t)) k u / ↑(nPw (4096 * plE (plLo g + t))) * (colV 8 (plCol (plCols (plMate g o) o + t)) j v / ↑(nPw (4096 * plE (plCols (plMate g o) o + t))))) = 0
    · rw [colV, if_neg (by omega)]; /-> ⊢ … * (0 * G1 (𝔵 6) (plCol (plLo g + t) % 8) k (colSt (plCol (plLo g + t))) u / ↑(nPw (4096 * plE (plLo g + t))) * …) = 0 -/ simp
    --> t : ℕ;  i : t < 8 * jbLen o w
    --> x✝ : jbPair o w (plCol (plLo g + t) % 16) (plCol (plLo g + t) / 16) = 0 ∧ t = plOff g (plCol (plLo g + t) % 16) + sX (plCol (plLo g + t) / 16) ∧ plCol (plCols (plMate g o) o + t) = 16 * (plCol (plLo g + t) / 16) + 8 + pRest (oPart o) (plCol (plLo g + t) % 16) ∧ plE (plLo g + t) + plE (plCols (plMate g o) o + t) = dPair o 0
    --> a : jbPair o w (plCol (plLo g + t) % 16) (plCol (plLo g + t) / 16) = 0
    --> b : t = plOff g (plCol (plLo g + t) % 16) + sX (plCol (plLo g + t) / 16)
    --> z : plCol (plCols (plMate g o) o + t) = 16 * (plCol (plLo g + t) / 16) + 8 + pRest (oPart o) (plCol (plLo g + t) % 16)
    --> e : plE (plLo g + t) + plE (plCols (plMate g o) o + t) = dPair o 0  ⊢ (long)
    rw [jbPair.iff] at a; refine ⟨by omega, b.symm, ?_⟩; obtain ⟨p, P⟩ := pMul_eq o ho _ a.1; replace P := P.resolve_left a.2.1; replace a := a.1; only a z e p P d
    --> p : pRest (oPart o) (plCol (plLo g + t) % 16) < 6
    --> P : (pMul (oPart o) (plCol (plLo g + t) % 16) = 2 + if pRest (oPart o) (plCol (plLo g + t) % 16) = 3 then 1 else 0) ∧ pW (pRest (oPart o) (plCol (plLo g + t) % 16)) % 2 = pW (plCol (plLo g + t) % 16) % 2 ∧ pW (plCol (plLo g + t) % 16) + pW (pRest (oPart o) (plCol (plLo g + t) % 16)) = pW (oPart o) + 16
    --> a : plCol (plLo g + t) % 16 < 6  ⊢ (long)
    generalize plCol (plLo g + t) = x, plCol (plCols _ o + t) = y, plE (plLo g + t) = E, plE (plCols _ o + t) = F at *
    --> x y E F : ℕ;  z : y = 16 * (x / 16) + 8 + pRest (oPart o) (x % 16);  e : E + F = dPair o 0
    --> p : pRest (oPart o) (x % 16) < 6
    --> P : (pMul (oPart o) (x % 16) = 2 + if pRest (oPart o) (x % 16) = 3 then 1 else 0) ∧ pW (pRest (oPart o) (x % 16)) % 2 = pW (x % 16) % 2 ∧ pW (x % 16) + pW (pRest (oPart o) (x % 16)) = pW (oPart o) + 16
    --> a : x % 16 < 6
    --> ⊢ … * (colV 6 x k u / ↑(nPw (4096 * E)) * (colV 8 y j v / ↑(nPw (4096 * F)))) = (-1) ^ tSign 0 (sW j) w * (↑rSig ^ (deg u + deg v) * (↑(sint (pMul (oPart o) (x % 16, x / 16).1)) * (-1) ^ (sG (x % 16, x / 16).2 + pW (x % 16, x / 16).1 * sW (x % 16, x / 16).2 + sW j * (sW k + fd u.2.2)) * (G1 (𝔵 6) (x % 16, x / 16).1 k (x % 16, x / 16).2 u * G1 (𝔵 8) (pRest (oPart o) (x % 16, x / 16).1) j (sP 3 (x % 16, x / 16).2) v)))
    simp only [colV, colSg, show x % 8 = x % 16 ∧ x / 8 % 2 = 0 ∧ y % 8 = pRest (oPart o) (x % 16) ∧ y / 8 % 2 = 1 ∧ y / 16 = x / 16 by only a z p; omega, colSt, atBar.eq, a, p, one_ne_zero, ↓reduceIte]
    generalize x % 16 = q, x / 16 = c at *; generalize pRest _ q = r at *; rw [show Ee _ = nPw (4096 * E) * nPw (4096 * F) by only e; logs]; simp only [pow_add]
    --> q c : ℕ;  a : q < 6;  r : ℕ;  z : y = 16 * c + 8 + r;  p : r < 6
    --> P : (pMul (oPart o) q = 2 + if r = 3 then 1 else 0) ∧ pW r % 2 = pW q % 2 ∧ pW q + pW r = pW (oPart o) + 16
    --> ⊢ (long)
    rw [sgn_eq (tSign 0 (pW r) _) (pW q * sW c) (by simp [tSign_eq, Nat.mul_mod, P]), sgn_eq (tSign ..) (sW j * (sW k + fd u.2.2))
      (by simp [tSign_eq, Nat.mul_mod _ w, show w % 2 = (sW k + fd u.2.2) % 2 by have := mw_le u; omega]), P.1]
    have this (n) := (nPw_pos n).ne'; /-> this : ∀ (n : ℕ), nPw n ≠ 0  ⊢ (long) -/ split <;> simp [sint.eq] <;> field_simp (disch := simp [this]) <;> simp [← pow_mul]
  only S; intro f F a b; refine sum_bij_ne_zero (fun t _ _ => (plCol (plLo g + t) % 16, plCol (plLo g + t) / 16)) (by grind) (by grind) (fun ⟨q, c⟩ i e => ?_) (by grind)
  --> f : ℕ → ℂ;  F : ℕ × ℕ → ℂ;  a : ∀ q < 6, ∀ c < nSt, F (q, c) ≠ 0 → jbPair o w q c = 0
  --> b : ∀ t < 8 * jbLen o w, let c := plCol (plLo g + t); c % 16 = 6 ∧ f t = 0 ∨ (c % 16 < 6 ∧ c / 16 < nSt) ∧ plOff g (c % 16) + sX (c / 16) = t ∧ f t = F (c % 16, c / 16)
  --> x✝ : ℕ × ℕ;  q c : ℕ;  i : (q, c) ∈ range 6 ×ˢ range nSt;  e : F (q, c) ≠ 0
  --> ⊢ ∃ a, ∃ (_ : a ∈ range (8 * jbLen o w)) (_ : f a ≠ 0), (plCol (plLo g + a) % 16, plCol (plLo g + a) / 16) = (q, c)
  simp at i; have ⟨_, l, h⟩ := S q i.1 c i.2 (a q i.1 c i.2 e); specialize b _ l; have : (16 * c + q) % 16 = q ∧ (16 * c + q) / 16 = c := by omega
  --> b : let c_1 := plCol (plLo g + (plOff g q + sX c)); c_1 % 16 = 6 ∧ f (plOff g q + sX c) = 0 ∨ (c_1 % 16 < 6 ∧ c_1 / 16 < nSt) ∧ plOff g (c_1 % 16) + sX (c_1 / 16) = plOff g q + sX c ∧ f (plOff g q + sX c) = F (c_1 % 16, c_1 / 16)
  --> i : q < 6 ∧ c < nSt;  left✝ : 0 < jbLen o w;  l : plOff g q + sX c < 8 * jbLen o w
  --> h : plCol (plLo g + (plOff g q + sX c)) = 16 * c + q
  simp only [h, this] at b; /-> b : q = 6 ∧ f (plOff g q + sX c) = 0 ∨ (q < 6 ∧ c < nSt) ∧ True ∧ f (plOff g q + sX c) = F (q, c) -/ exact ⟨_, mem_range.2 l, by grind, by simp only [h, this]⟩

def PV (l p k j u v) := if l = 3 then UL (G1 (𝔵 6)) (G1 (𝔵 8)) p k j u v else 0
/-- The item `i` is on the side `s` and has the monomial `u`. -/
structure Itm (l o s i : ℕ) (u : Mo) : Prop where
  eq : qSd l o i = s ∧ qYy l o i = yx u ∧ qMo l o i = mc u
  lab : mw u + grW (qGr l o i) = qLab l o (qJw l o i) s
  lt : deg u < 64 ∧ qGr l o i < nGrp ∧ qGr l o i < qG l o
def InGr (g k) := k < nSt ∧ sW k = grW g
lemma PV_nz (ho : o < 3) (hk : k < nSt) (hj : j < nSt) (h : PV l (oPart o) k j u v ≠ 0) : l = 3 ∧ (deg u < 2 * hReg 8 ∧ deg v < 2 * hReg 8 ∧ mw u + mw v + sW k + sW j = pW (oPart o) + 4080) ∧
    ∀ w : ℕ, mw u + sW k = w → jbOk o w = 0 → jbLen o w ≠ 0 := by
  obtain ⟨e, h⟩ := ite_ne_right_iff.1 h; obtain ⟨q, a, h⟩ := exists_ne_zero_of_sum_ne_zero h; obtain ⟨c, b, h⟩ := exists_ne_zero_of_sum_ne_zero h; rw [mem_range] at a b
  --> e : l = 3;  h✝¹ : UL (G1 (𝔵 6)) (G1 (𝔵 8)) (oPart o) k j u v ≠ 0;  q : ℕ;  a : q < 6
  --> h✝ : ∑ c ∈ range nSt, ↑(sint (pMul (oPart o) q)) * (-1) ^ (sG c + pW q * sW c + sW j * (sW k + fd u.2.2)) * (G1 (𝔵 6) q k c u * G1 (𝔵 8) (pRest (oPart o) q) j (sP 3 c) v) ≠ 0
  --> c : ℕ;  b : c < nSt
  --> h : ↑(sint (pMul (oPart o) q)) * (-1) ^ (sG c + pW q * sW c + sW j * (sW k + fd u.2.2)) * (G1 (𝔵 6) q k c u * G1 (𝔵 8) (pRest (oPart o) q) j (sP 3 c) v) ≠ 0
  exact ⟨e, (term_nz ho a hk hj b h).imp_right fun h w d J => ((jbOk.iff.1 J).1 q a c b (h w d)).1.ne'⟩
include U
theorem PV_ok (ho : o < 3) (A : Itm l o 0 a u) (B : Itm l o 1 b v) (hw : qJw l o a = w ∧ qJw l o b = w) (J : l = 3 → jbOk o w = 0) (hk : InGr (qGr l o a) k) (hj : InGr (qGr l o b) j)
    (hr : qRw l o a k = r) (ht : qRw l o b j = t) : let P := rSig ^ (deg u + deg v) * PV l (oPart o) k j u v; let κ := if r * t = 0 then 0 else Ee (4096 * (uSc (r - 1) + uSc (t - 1) + qE l o - 502))
    ‖P‖ ≼ qGet l o r 0 + qGet l o t 0 - 5 * 2 ^ 20 ∧ ‖(-1) ^ tSign 0 (sW j) w * P - (sint (if r * t = 0 then 0 else qDot l o (qPl l o a) (qPl l o b) (r - 1) (t - 1)) * κ : ℝ)‖ ≤
      Ee (max (qGet l o r 0 + qGet l o t 1) (qGet l o r 1 + qGet l o t 0) + 4096 - 5 * 2 ^ 20) + κ * 2048 := by
  have x := A.lab; have y := B.lab; simp only [← hk.2, ← hj.2, hw, qLab.eq, one_ne_zero, ↓reduceIte, show qFlip l o w = wRest (oPart o) w by simp [qFlip.eq, qAll.eq, wRest.eq, qp.eq]] at x y
  --> x : mw u + ↑(sW k) = ↑w;  y : mw v + ↑(sW j) = ↑(wRest (oPart o) w)
  have Z := not_imp_comm.1 (@PV_nz j k l o u v _ _ ho hk.1 hj.1); rw [qRw.eq] at hr ht; by_cases e : l ≠ 3 ∨ jbLen o w = 0
  --> hr : (have a_1 := qPl l o a * nSt + k; have r := rwPos a_1 + qYy l o a; if a_1 < qH l o * nSt ∧ r < rwPos (a_1 + 1) then r + 1 else 0) = r
  --> ht : (have a := qPl l o b * nSt + j; have r := rwPos a + qYy l o b; if a < qH l o * nSt ∧ r < rwPos (a + 1) then r + 1 else 0) = t
  --> Z : ¬(l = 3 ∧ (deg u < 2 * hReg 8 ∧ deg v < 2 * hReg 8 ∧ mw u + mw v + ↑(sW k) + ↑(sW j) = ↑(pW (oPart o)) + 4080) ∧ ∀ (w : ℕ), mw u + ↑(sW k) = ↑w → jbOk o w = 0 → jbLen o w ≠ 0) → PV l (oPart o) k j u v = 0
  --> e : l ≠ 3 ∨ jbLen o w = 0
  · obtain rfl : 0 = r := by simpa only [qPl.eq, hw, e, ↓reduceIte, (Nat.le_add_right ..).not_gt, false_and] using hr
    --> ⊢ let P := …; let κ := if 0 * t = 0 then 0 else Ee (4096 * (↑(uSc (0 - 1)) + ↑(uSc (t - 1)) + ↑(qE l o) - 502)); ‖P‖ ≼ ↑(qGet l o 0 0) + ↑(qGet l o t 0) - 5 * 2 ^ 20 ∧ ‖(-1) ^ tSign 0 (sW j) w * P - ↑(sint (if 0 * t = 0 then 0 else qDot l o (qPl l o a) (qPl l o b) (0 - 1) (t - 1)) * κ)‖ ≤ Ee (↑(max (qGet l o 0 0 + qGet l o t 1) (qGet l o 0 1 + qGet l o t 0)) + 4096 - 5 * 2 ^ 20) + κ * 2048
    rw [Z fun h => e.elim (· h.1) (h.2.2 w x (J h.1))]; simp; /-> ⊢ 0 ≤ Ee (max (↑(qGet l o 0 0) + ↑(qGet l o t 1)) (↑(qGet l o 0 1) + ↑(qGet l o t 0)) + 4096 - 5242880) -/ positivity
  --> hr : (have a_1 := qPl l o a * nSt + k; have r := rwPos a_1 + qYy l o a; if a_1 < qH l o * nSt ∧ r < rwPos (a_1 + 1) then r + 1 else 0) = r
  --> ht : (have a := qPl l o b * nSt + j; have r := rwPos a + qYy l o b; if a < qH l o * nSt ∧ r < rwPos (a + 1) then r + 1 else 0) = t
  --> Z : ¬(l = 3 ∧ (deg u < 2 * hReg 8 ∧ deg v < 2 * hReg 8 ∧ mw u + mw v + ↑(sW k) + ↑(sW j) = ↑(pW (oPart o)) + 4080) ∧ ∀ (w : ℕ), mw u + ↑(sW k) = ↑w → jbOk o w = 0 → jbLen o w ≠ 0) → PV l (oPart o) k j u v = 0
  --> e : ¬(l ≠ 3 ∨ jbLen o w = 0)
  simp only [qPl.eq, hw, e, A.eq, B.eq, one_ne_zero, ↓reduceIte] at hr ht ⊢; simp at e; obtain ⟨rfl, e⟩ := e; specialize J rfl; obtain ⟨G, H, -⟩ := (jbOk.iff.1 J).2.resolve_left e
  --> e : ¬jbLen o w = 0;  A : Itm 3 o 0 a u;  B : Itm 3 o 1 b v;  hw : qJw 3 o a = w ∧ qJw 3 o b = w
  --> J : jbOk o w = 0;  hk : InGr (qGr 3 o a) k;  hj : InGr (qGr 3 o b) j
  --> Z : ¬(3 = 3 ∧ …) → PV 3 (oPart o) k j u v = 0
  --> hr : (if jbPl w * nSt + k < qH 3 o * nSt ∧ rwPos (jbPl w * nSt + k) + yx u < rwPos (jbPl w * nSt + k + 1) then rwPos (jbPl w * nSt + k) + yx u + 1 else 0) = r
  --> ht : (if plMate (jbPl w) o * nSt + j < qH 3 o * nSt ∧ rwPos (plMate (jbPl w) o * nSt + j) + yx v < rwPos (plMate (jbPl w) o * nSt + j + 1) then rwPos (plMate (jbPl w) o * nSt + j) + yx v + 1 else 0) = t
  --> G : jbHalf o w (jbPl w) 0 (jbLen o w) = 0
  --> H : jbHalf o (wRest (oPart o) w) (plMate (jbPl w) o) 1 (jbLen o w) = 0  ⊢ (long)
  have R {w h s n k u} (H : jbHalf o w h s n = 0) (hk : k < nSt) (d : mw u + sW k = w) (l : deg u < 64) :
      h * nSt + k < qH 3 o * nSt ∧ rwPos (h * nSt + k) + yx u < rwPos (h * nSt + k + 1) ↔ deg u < 2 * hReg 8 := by
    only H hk d l hB; obtain ⟨a, b, P, -⟩ := jbHalf.iff.1 H; rw [plOk.iff] at P; have := mw_le u
    --> a : h < plFirst 0;  b : h % 2 = s;  P : h < nPl ∧ plL h = 6 + 2 * s ∧ plW h = w ∧ plK h = hReg 8
    --> this : -16 * ↑(deg u) ≤ mw u ∧ mw u ≤ 16 * ↑(deg u) ∧ mw u % 2 = ↑(fd u.2.2) % 2
    rw [and_iff_right (pair_lt (by simpa [qH.eq]) hk), rwRag.succ, rwSz.eq, add_lt_add_iff_left]; simp only [divmod hk]
    --> ⊢ yx u < plNy h k ↔ deg u < 2 * hReg 8
    rw [plNy.eq, if_pos (by rw [wSwap.eq, if_neg]; omega), yx_lt (by rw [plD.eq]; omega), P.2.2.2]
  simp only [R G hk.1 x A.lt.1, R H hj.1 y B.lt.1] at hr ht; by_cases d : deg u < 2 * hReg 8 ∧ deg v < 2 * hReg 8; swap
  --> hr : (if deg u < 2 * hReg 8 then rwPos (jbPl w * nSt + k) + yx u + 1 else 0) = r
  --> ht : (if deg v < 2 * hReg 8 then rwPos (plMate (jbPl w) o * nSt + j) + yx v + 1 else 0) = t
  --> d : ¬(deg u < 2 * hReg 8 ∧ deg v < 2 * hReg 8)  ⊢ (long)
  · rw [Z (by only d; tauto), show r * t = 0 by only hr ht d; grind]; simp; /-> ⊢ 0 ≤ Ee (max (↑(qGet 3 o r 0) + ↑(qGet 3 o t 1)) (↑(qGet 3 o r 1) + ↑(qGet 3 o t 0)) + 4096 - 5242880) -/ positivity
  --> hr : (if deg u < 2 * hReg 8 then rwPos (jbPl w * nSt + k) + yx u + 1 else 0) = r
  --> ht : (if deg v < 2 * hReg 8 then rwPos (plMate (jbPl w) o * nSt + j) + yx v + 1 else 0) = t
  --> d : deg u < 2 * hReg 8 ∧ deg v < 2 * hReg 8  ⊢ (long)
  simp only [d, ↓reduceIte, ← rwOf.eq_1] at hr ht; subst hr ht; obtain ⟨p, a, b, c, X⟩ := row_ok (l := 3) U G hk.1 x d.1 rfl; obtain ⟨q, a', b', c', Y⟩ := row_ok (l := 3) U H hj.1 y d.2 rfl
  --> A : Itm 3 o 0 a✝ u;  B : Itm 3 o 1 b✝ v;  hw : qJw 3 o a✝ = w ∧ qJw 3 o b✝ = w
  --> hk : InGr (qGr 3 o a✝) k;  hj : InGr (qGr 3 o b✝) j;  p : ℕ
  --> a : plAt (jbPl w) (rwOf (jbPl w) k (yx u)) + plStart (jbPl w) o = 2 * p
  --> b : ∀ e < 4 * jbLen o w, uP (p + e) % 4294967296 < 2147483648 ∧ p < 1099511627776
  --> c : qRow 3 o (3 * rwOf (jbPl w) k (yx u) + 2) = uSq p (jbLen o w)
  --> X : RowB (8 * jbLen o w) (rowV o (jbPl w) k u) (fun t => ↑(2 ^ uSc (rwOf (jbPl w) k (yx u)) * (↑(uLane (2 * p + t) (jbPl w)) - 2 ^ 30))) (↑(qRow 3 o (3 * rwOf (jbPl w) k (yx u))) - 2048 * (↑(qE 3 o) + 768)) (↑(qRow 3 o (3 * rwOf (jbPl w) k (yx u) + 1)) - 2048 * (↑(qE 3 o) + 768))
  --> q : ℕ
  --> a' : plAt (plMate (jbPl w) o) (rwOf (plMate (jbPl w) o) j (yx v)) + plStart (plMate (jbPl w) o) o = 2 * q
  --> b' : ∀ e < 4 * jbLen o w, uP (q + e) % 4294967296 < 2147483648 ∧ q < 1099511627776
  --> c' : qRow 3 o (3 * rwOf (plMate (jbPl w) o) j (yx v) + 2) = uSq q (jbLen o w)
  --> Y : RowB (8 * jbLen o w) (rowV o (plMate (jbPl w) o) j v) (fun t => ↑(2 ^ uSc (rwOf (plMate (jbPl w) o) j (yx v)) * (↑(uLane (2 * q + t) (plMate (jbPl w) o)) - 2 ^ 30))) (↑(qRow 3 o (3 * rwOf (plMate (jbPl w) o) j (yx v))) - 2048 * (↑(qE 3 o) + 768)) (↑(qRow 3 o (3 * rwOf (plMate (jbPl w) o) j (yx v) + 1)) - 2048 * (↑(qE 3 o) + 768))
  --> ⊢ (long)
  have P := pair_eq (v := v) J ho e hk.1 hj.1 x; obtain ⟨-, g, -, -, N, N', -, L, -⟩ := jbHalf.iff.1 G; rw [plStart.eq, g, zero_mul, add_zero] at a
  --> a : plAt (jbPl w) (rwOf (jbPl w) k (yx u)) = 2 * p
  --> P : ↑(Ee (4096 * ↑(dPair o 0) - 2 ^ 21)) * ∑ t ∈ range (8 * jbLen o w), rowV o (jbPl w) k u t * rowV o (plMate (jbPl w) o) j v t = (-1) ^ tSign 0 (sW j) w * (↑rSig ^ (deg u + deg v) * UL (G1 (𝔵 6)) (G1 (𝔵 8)) (oPart o) k j u v)
  --> g : jbPl w % 2 = 0;  N : 8 * jbLen o w ≤ plN (jbPl w);  N' : plN (jbPl w) < 2048
  --> L : plLen (jbPl w) (o + 1) = jbLen o w  ⊢ (long)
  have M := uMul_le ⟨by only N N'; omega, g, (jbHalf.iff.1 H).2.1, (b 0 pos).2, (b' 0 pos).2⟩ fun e l => ⟨(b e l).1, (b' e l).1⟩; replace X := X.dot Y; only M X P a a' c c' L
  --> M : |sint (nSgn (uMul p q (jbLen o w) + jbLen o w * 18014398509481984) (uSq p (jbLen o w) + uSq q (jbLen o w))) - (∑ t ∈ range (8 * jbLen o w), (↑(uLane (2 * p + t) (jbPl w)) - 2 ^ 30) * (↑(uLane (2 * q + t) (plMate (jbPl w) o)) - 2 ^ 30)) / 1024| ≤ 2048
  --> ⊢ (long)
  generalize rwOf _ k _ = r, rwOf _ j _ = t at *; simp only [qGet.eq, qDot.eq, mul_eq_zero, Nat.succ_ne_zero, or_self, ↓reduceIte, Nat.add_sub_cancel, a, a', c, c', L, Nat.mul_div_cancel_left _ two_pos, add_zero]
  --> a : plAt (jbPl w) r = 2 * p;  c : qRow 3 o (3 * r + 2) = uSq p (jbLen o w)
  --> a' : plAt (plMate (jbPl w) o) t + plStart (plMate (jbPl w) o) o = 2 * q
  --> c' : qRow 3 o (3 * t + 2) = uSq q (jbLen o w)  ⊢ (long)
  have E {z : ℂ} {a} (h : ‖z‖ ≼ a) : ‖Ee (4096 * dPair o 0 - 2 ^ 21) * z‖ ≼ 4096 * dPair o 0 - 2 ^ 21 + a := by rw [norm_mul, Complex.norm_of_nonneg pos]; /-> ⊢ Ee (4096 * ↑(dPair o 0) - 2 ^ 21) * ‖z‖ ≼ 4096 * ↑(dPair o 0) - 2 ^ 21 + a -/ exact .mul (.ee _) h
  replace X := X.imp E E; rw [mul_sub, P, qE.eq] at X; rw [qE.eq, PV, if_pos rfl]; only X M; refine ⟨X.1.cast (by simp), ?_⟩; simp only [← Complex.ofReal_mul, ← Complex.ofReal_sum] at X
  refine near_trans X.2.mono.2 _ M ?_; simp only [mul_mul_mul_comm (2 ^ uSc r : ℝ), ← mul_sum]
  rw [show Ee (4096 * _) = Ee (4096 * dPair o 0 - 2 ^ 21) * 2 ^ uSc r * 2 ^ uSc t * 2 ^ 10 by logs]; ring

end
end RW
end
section -- T.Bet
skip_all "AddLECancellable.add_tsub_cancel_left AddLECancellable.add_tsub_cancel_right BooleanRing.mul_add_mul ENNReal.ofNat_ne_top ENNReal.ofReal_ofNat EuclideanDomain.div_self EuclideanDomain.mod_self Field.mod_eq Finset.Ico_eq_empty_of_le Finset.diag_mem_sym2_mem_iff Finset.filter_const Finset.filter_false Finset.filter_true Finset.forall_mem_const Finset.forall_mem_not_eq Finset.forall_mem_not_eq' Finset.range_filter_eq Finset.sum_dite_eq Finset.sum_dite_eq' Finset.sum_dite_irrel Finset.sum_ite_eq Finset.sum_ite_eq' Finset.sum_ite_mem Finset.sum_neg_distrib Finset.sum_pi_single FirstOrder. … (11840 more characters)

/-! Sampling in proportion to a bound. Entries are intervals on a line, which has one random point in each stretch of length `2 ^ 24`. -/
namespace RW
noncomputable section
setup
open Chance MeasureTheory
def Likely (S : Set Draw) := (1 : ℝ) / 10 ^ 9 < law.real S
variable {S : Set Draw} {ι : Type} {s : Finset ι} {C : ℕ}

lemma Likely.ex (P : Likely S) {κ : ι → ℕ} (k : Set.InjOn κ s) (c : 0 < C) (g : ι → ℕ → ℝ) (h : ∀ i ∈ s, ∑ u ∈ range C, (g i u).exp ≤ C) :
    ∃ d ∈ S, ∑ i ∈ s, g i (randint d (κ i) C) < 21 := by
  have a := ProbabilityTheory.lintegral_prod_eq_prod_lintegral_of_indepFun s.attach (fun i d => .ofReal (g i (randint d (κ i) C)).exp)
    ((indep_uniform.precomp k.injective).comp _ fun i => (measurable_from_nat (f := … (left out)
  --> a : ∫⁻ (ω : Draw), ∏ i ∈ s.attach, ENNReal.ofReal (Real.exp (g (↑i) (randint ω (κ ↑i) C))) ∂law = ∏ i ∈ s.attach, ∫⁻ (ω : Draw), ENNReal.ofReal (Real.exp (g (↑i) (randint ω (κ ↑i) C))) ∂law
  have b := (mul_meas_ge_le_lintegral (by fun_prop) (.ofReal (10 ^ 9))).trans (a.le.trans (prod_le_one' fun i _ => by
    --> i : ↥s;  x✝ : i ∈ s.attach
    --> ⊢ ∫⁻ (ω : Draw), ENNReal.ofReal (Real.exp (g (↑i) (randint ω (κ ↑i) C))) ∂law ≤ 1
    rw [← lintegral_map (f := fun u => .ofReal (g i u).exp) (by fun_prop) (by fun_prop), lintegral_countable', tsum_eq_sum (s := range C) fun u l => ?_]
    --> ⊢ ∑ b ∈ range C, ENNReal.ofReal (Real.exp (g (↑i) b)) * (Measure.map (fun ω => randint ω (κ ↑i) C) law) {b} ≤ 1
    · grw [← ENNReal.ofReal_one, ← div_le_one_of_le₀ (h i i.2) pos, sum_div, ENNReal.ofReal_sum_of_nonneg fun _ _ => pos]; gcongr with u l
      --> u : ℕ;  l : u ∈ range C
      --> ⊢ ENNReal.ofReal (Real.exp (g (↑i) u)) * … {u} ≤ ENNReal.ofReal (Real.exp (g (↑i) u) / ↑C)
      rw [div_eq_mul_one_div, ← law_randint (κ i) (mem_range.1 l), ENNReal.ofReal_mul pos, ofReal_measureReal, Measure.map_apply (by fun_prop) .of_discrete]; /-> ⊢ … * law ((fun ω => randint ω (κ ↑i) C) ⁻¹' {u}) ≤ ENNReal.ofReal (Real.exp (g (↑i) u)) * law {d | randint d (κ ↑i) C = u} -/ rfl
    --> u : ℕ;  l : u ∉ range C
    --> ⊢ ENNReal.ofReal (Real.exp (g (↑i) u)) * (Measure.map (fun ω => randint ω (κ ↑i) C) law) {u} = 0
    rw [Measure.map_apply (by fun_prop) .of_discrete, Set.preimage_singleton_eq_empty.2 fun ⟨d, e⟩ => l (mem_range.2 (e ▸ randint_lt _ _ c))]; /-> ⊢ ENNReal.ofReal (Real.exp (g (↑i) u)) * law ∅ = 0 -/ simp))
  --> b : ENNReal.ofReal (10 ^ 9) * law {x | ENNReal.ofReal (10 ^ 9) ≤ ∏ i ∈ s.attach, ENNReal.ofReal (Real.exp (g (↑i) (randint x (κ ↑i) C)))} ≤ 1
  have := ENNReal.toReal_mono (by simp) b; rw [ENNReal.toReal_mul, ENNReal.toReal_ofReal pos, ← le_div_iff₀' pos] at this
  --> this : (law {x | ENNReal.ofReal (10 ^ 9) ≤ ∏ i ∈ s.attach, ENNReal.ofReal (Real.exp (g (↑i) (randint x (κ ↑i) C)))}).toReal ≤ ENNReal.toReal 1 / 10 ^ 9
  by_contra! e; refine P.not_ge (le_trans (measureReal_mono fun d l => ?_) this)
  --> e : ∀ d ∈ S, 21 ≤ ∑ i ∈ s, g i (randint d (κ i) C);  d : Draw;  l : d ∈ S
  --> ⊢ d ∈ {x | ENNReal.ofReal (10 ^ 9) ≤ ∏ i ∈ s.attach, ENNReal.ofReal (Real.exp (g (↑i) (randint x (κ ↑i) C)))}
  rw [Set.mem_ofPred, ← ENNReal.ofReal_prod_of_nonneg fun _ _ => pos, ← Real.exp_sum]; rw [← forall₂_congr fun _ _ => by rw [← sum_attach]] at e
  --> e : ∀ a ∈ S, 21 ≤ ∑ x ∈ s.attach, g (↑x) (randint a (κ ↑x) C)
  --> ⊢ ENNReal.ofReal (10 ^ 9) ≤ ENNReal.ofReal (Real.exp (∑ x ∈ s.attach, g (↑x) (randint d (κ ↑x) C)))
  grw [← e d l, show (21 : ℝ) = (21 : ℕ) from rfl, ← Real.exp_one_pow, ← Real.exp_one_gt_d9]; /-> ⊢ ENNReal.ofReal (10 ^ 9) ≤ ENNReal.ofReal (2.7182818283 ^ 21) -/ exact ENNReal.ofReal_le_ofReal (by norm_num)

def bias (x : ℝ) := x + x ^ 2 / 2 ^ 40
def Est (m : ℝ) (F : (ℕ → ℕ) → ℕ) := ∃ n ≤ 2 ^ 16, ∃ φ : ℕ → ℝ, (∀ p, 0 ≤ φ p ∧ φ p ≤ 2 ^ 39) ∧
  ∀ U, (∀ e, U e < 2 ^ 24) → m - F U ≤ ∑ e ∈ range n, ((∑ u ∈ range (2 ^ 24), φ (2 ^ 24 * e + u)) / 2 ^ 24 - bias (φ (2 ^ 24 * e + U e)))

lemma bias_le {φ : ℕ → ℝ} {ω μ : ℝ} (h : ∀ p, 0 ≤ φ p ∧ φ p ≤ 2 ^ 39) (o : 0 ≤ ω ∧ ω ≤ 2) (e : ∑ u ∈ range C, φ u = C * μ) :
    ∑ u ∈ range C, (ω * (μ - bias (φ u)) / 2 ^ 41).exp ≤ (C : ℝ) := by
  have this (u) : (-(ω * bias (φ u) / 2 ^ 41)).exp ≤ 1 - ω / 2 ^ 41 * φ u := by
    have a : ω / 2 ^ 41 * φ u ≤ 1 / 2 := by grw [o.2, (h u).2]; /-> ⊢ 2 / 2 ^ 41 * 2 ^ 39 ≤ 1 / 2 -/ norm_num
    have b : 0 ≤ ω / 2 ^ 41 * φ u := pos
    set y := ω / 2 ^ 41 * φ u; grw [← show y + y ^ 2 ≤ ω * bias (φ u) / 2 ^ 41 by unfold bias y; /-> ⊢ ω / 2 ^ 41 * φ u + (ω / 2 ^ 41 * φ u) ^ 2 ≤ ω * (φ u + φ u ^ 2 / 2 ^ 40) / 2 ^ 41 -/ nlinarith [show 0 ≤ ω * φ u ^ 2 from pos]]
    --> ⊢ Real.exp (-(y + y ^ 2)) ≤ 1 - y
    grw [Real.exp_neg, ← Real.quadratic_le_exp_of_nonneg pos, inv_le_iff_one_le_mul₀ pos]; only a b; /-> ⊢ 1 ≤ (1 - y) * (1 + (y + y ^ 2) + (y + y ^ 2) ^ 2 / 2) -/ nlinarith [pow_nonneg b 2, pow_nonneg b 3, pow_nonneg b 4]
  simp only [mul_sub, sub_div]; simp only [sub_eq_add_neg, Real.exp_add]
  --> ⊢ ∑ x ∈ range C, Real.exp (ω * μ / 2 ^ 41) * Real.exp (-(ω * bias (φ x) / 2 ^ 41)) ≤ ↑C
  grw [this, ← mul_sum, sum_sub_distrib, ← mul_sum, e, ← le_inv_mul_iff₀ pos, ← Real.exp_neg, ← Real.add_one_le_exp]; simp; /-> ⊢ ↑C ≤ (-(ω * μ / 2 ^ 41) + 1) * ↑C + ω / 2 ^ 41 * (↑C * μ) -/ linarith

lemma Likely.le (P : Likely S) {κ : ι → ℕ} (k : Set.InjOn κ s) {ω m : ι → ℝ} {F : ι → _} {B} (o : ∀ c ∈ s, 0 ≤ ω c ∧ ω c ≤ 2) (h : ∀ c ∈ s, Est (m c) (F c))
    (l : ∀ d ∈ S, ∑ c ∈ s, ω c * F c (fun e => randint d (κ c * 65536 + e) (2 ^ 24)) ≤ B) : ∑ c ∈ s, ω c * m c ≤ B + 43 * 2 ^ 40 := by
  choose! n a φ b h using h
  --> n : ι → ℕ;  a : ∀ c ∈ s, n c ≤ 2 ^ 16;  φ : ι → ℕ → ℝ
  --> b : ∀ c ∈ s, ∀ (p : ℕ), 0 ≤ φ c p ∧ φ c p ≤ 2 ^ 39
  --> h : ∀ c ∈ s, ∀ (U : ℕ → ℕ), (∀ (e : ℕ), U e < 2 ^ 24) → m c - ↑(F c U) ≤ ∑ e ∈ range (n c), ((∑ u ∈ range (2 ^ 24), φ c (2 ^ 24 * e + u)) / 2 ^ 24 - bias (φ c (2 ^ 24 * e + U e)))
  obtain ⟨d, i, e⟩ := P.ex (s := s.sigma fun c => range (n c)) (κ := fun c => κ c.1 * 65536 + c.2) (C := 2 ^ 24)
    (by rintro ⟨c, e⟩ i ⟨d, f⟩ j; simp at i j ⊢; have := a c i.1; have := a d j.1; exact fun _ => ⟨k i.1 j.1 (by omega), by omega⟩) pos _
    fun c i => have i := (mem_sigma.1 i).1; bias_le (fun u => b _ i (2 ^ 24 * c.2 + u)) (o _ i) (mul_div_cancel₀ _ pos).symm
  --> d : Draw;  i : d ∈ S
  --> e : ∑ i ∈ s.sigma fun c => range (n c), ω i.fst * ((∑ u ∈ range (2 ^ 24), φ i.fst (2 ^ 24 * i.snd + u)) / ↑(2 ^ 24) - bias (φ i.fst (2 ^ 24 * i.snd + randint d (κ i.fst * 65536 + i.snd) (2 ^ 24)))) / 2 ^ 41 < 21
  simp only [← sum_div, sum_sigma, ← mul_sum, Nat.cast_pow, Nat.cast_ofNat] at e
  --> e : (∑ x ∈ s, ω x * ∑ i ∈ range (n x), ((∑ x_1 ∈ range (2 ^ 24), φ x (2 ^ 24 * i + x_1)) / 2 ^ 24 - bias (φ x (2 ^ 24 * i + randint d (κ x * 65536 + i) (2 ^ 24))))) / 2 ^ 41 < 21
  have := sum_le_sum fun c i => (mul_sub ..).ge.trans (mul_le_mul_of_nonneg_left (h c i _ fun e => randint_lt d (κ c * 65536 + e) pos) (o c i).1)
  --> this : ∑ i ∈ s, (ω i * m i - ω i * ↑(F i fun e => randint d (κ i * 65536 + e) (2 ^ 24))) ≤ ∑ i ∈ s, ω i * ∑ e ∈ range (n i), ((∑ u ∈ range (2 ^ 24), φ i (2 ^ 24 * e + u)) / 2 ^ 24 - bias (φ i (2 ^ 24 * e + randint d (κ i * 65536 + e) (2 ^ 24))))
  rw [sum_sub_distrib] at this; norm_num1 at e this l ⊢; linarith [l d i]

def hit (a b p : ℕ) := if a ≤ p ∧ p < b then 1 else 0
def hits (U : ℕ → ℕ) (a b) := let f (e) := hit a b (e * 2 ^ 24 + U e); f (a / 2 ^ 24) + if a / 2 ^ 24 = b / 2 ^ 24 then 0 else f (b / 2 ^ 24)
lemma Est.line {N T} {ps b : ℕ → ℕ} {τ : ℕ → ℝ} {F : (ℕ → ℕ) → ℕ → ℕ} (hN : N < 2 ^ 16) (e : ∀ n, ps n = ∑ r ∈ range n, min (b r) (2 ^ 24) % 2 ^ 24)
    (t : T < 2 ^ 24 → ∑ r ∈ range N, b r ≤ T) (h : ∀ r < N, 0 ≤ τ r ∧ (b r < 2 ^ 24 → τ r ≤ 2 ^ 15 * b r))
    (f : ∀ U, ∀ r < N, ∀ n : ℕ, ps (r + 1) = ps r + n → τ r * 2 ^ 24 / n ≤ 2 ^ 39 → (if n = 0 then τ r else hits U (ps r) (ps r + n) * bias (τ r * 2 ^ 24 / n)) ≤ F U r) :
    Est (∑ r ∈ range N, τ r) fun U => if T ≤ U 0 then 0 else ∑ r ∈ range N, F U r := by
  have mo {i j} (h : i ≤ j) : ps i ≤ ps j := by rw [e, e]; /-> ⊢ ∑ r ∈ range i, min (b r) (2 ^ 24) % 2 ^ 24 ≤ ∑ r ∈ range j, min (b r) (2 ^ 24) % 2 ^ 24 -/ gcongr
  have sc (r) : ps (r + 1) = ps r + min (b r) (2 ^ 24) % 2 ^ 24 := by rw [e, e, sum_range_succ]
  have u : ps N ≤ N * 2 ^ 24 := by grw [e, sum_le_card_nsmul _ _ (2 ^ 24) (by omega)]; /-> ⊢ #(range N) • 2 ^ 24 ≤ N * 2 ^ 24 -/ simp
  have v : ps N ≤ ∑ r ∈ range N, b r := e N ▸ sum_le_sum (by omega)
  let x (r) := τ r * 2 ^ 24 / (min (b r) (2 ^ 24) % 2 ^ 24 : ℕ)
  have hx (r) (l : r < N) : 0 ≤ x r ∧ x r ≤ 2 ^ 39 := by
    refine ⟨pos, ?_⟩; obtain k | k := le_or_gt (2 ^ 24) (b r); simp only [x, min_eq_right k]; /-> k : 2 ^ 24 ≤ b r  ⊢ τ r * 2 ^ 24 / ↑(2 ^ 24 % 2 ^ 24) ≤ 2 ^ 39 -/ simp
    --> k : b r < 2 ^ 24  ⊢ x r ≤ 2 ^ 39
    refine div_le_of_le_mul₀ pos pos ?_; rw [show _ % _ = b r by omega]; /-> ⊢ τ r * 2 ^ 24 ≤ 2 ^ 39 * ↑(b r) -/ linarith [(h r l).2 k]
  have this (p) : ∃ y, (0 ≤ y ∧ y ≤ 2 ^ 39) ∧ ∀ g : ℝ → ℝ, g 0 = 0 → g y = ∑ r ∈ range N, hit (ps r) (ps (r + 1)) p * g (x r) := by
    by_cases k : ∃ r < N, ps r ≤ p ∧ p < ps (r + 1)
    --> k : ∃ r < N, ps r ≤ p ∧ p < ps (r + 1)
    · obtain ⟨r, l, k⟩ := k; refine ⟨_, hx r l, fun g _ => ?_⟩; rw [sum_eq_single r] <;> simp [hit, k, l]; intro i; have := @mo (r + 1) i; have := @mo (i + 1) r; /-> r : ℕ;  l : r < N;  k : ps r ≤ p ∧ p < ps (r + 1);  g : ℝ → ℝ;  x✝ : g 0 = 0;  i : ℕ;  this✝ : r + 1 ≤ i → ps (r + 1) ≤ ps i;  this : i + 1 ≤ r → ps (i + 1) ≤ ps r  ⊢ i < N → ¬i = r → ps i ≤ p → p < ps (i + 1) → g (x i) = 0 -/ omega
    --> k : ¬∃ r < N, ps r ≤ p ∧ p < ps (r + 1)
    exact ⟨0, by simp, fun g z => z.trans (sum_eq_zero fun r l => by rw [hit, if_neg fun h => k ⟨r, mem_range.1 l, h⟩]; simp).symm⟩
  choose φ a c using this; refine ⟨N + 1, hN, φ, a, fun U hU => ?_⟩
  --> φ : ℕ → ℝ;  a : ∀ (p : ℕ), 0 ≤ φ p ∧ φ p ≤ 2 ^ 39
  --> c : ∀ (p : ℕ) (g : ℝ → ℝ), g 0 = 0 → g (φ p) = ∑ r ∈ range N, ↑(hit (ps r) (ps (r + 1)) p) * g (x r)
  --> U : ℕ → ℕ;  hU : ∀ (e : ℕ), U e < 2 ^ 24
  --> ⊢ ∑ r ∈ range N, τ r - ↑((fun U => …) U) ≤ ∑ e ∈ range (N + 1), ((∑ u ∈ range (2 ^ 24), φ (2 ^ 24 * e + u)) / 2 ^ 24 - bias (φ (2 ^ 24 * e + U e)))
  rw [sum_sub_distrib, ← sum_div, ← sum_chunks]; simp only [c _ bias (by simp [bias])]
  --> ⊢ ∑ r ∈ range N, τ r - ↑(if T ≤ U 0 then 0 else ∑ r ∈ range N, F U r) ≤ (∑ e ∈ range (2 ^ 24 * (N + 1)), φ e) / 2 ^ 24 - ∑ x_1 ∈ range (N + 1), ∑ r ∈ range N, ↑(hit (ps r) (ps (r + 1)) (2 ^ 24 * x_1 + U x_1)) * bias (x r)
  simp only [c _ (·) rfl, sum_comm (t := range N), ← sum_mul, sum_div, ← sum_sub_distrib, ← Nat.cast_sum]
  --> ⊢ … ≤ ∑ x_1 ∈ range N, (↑(∑ x ∈ range (2 ^ 24 * (N + 1)), hit (ps x_1) (ps (x_1 + 1)) x) * x x_1 / 2 ^ 24 - ↑(∑ x ∈ range (N + 1), hit (ps x_1) (ps (x_1 + 1)) (2 ^ 24 * x + U x)) * bias (x x_1))
  rw [show ite _ 0 _ = ∑ r ∈ range N, if T ≤ U 0 then 0 else F U r by simp, Nat.cast_sum, ← sum_sub_distrib]; refine range_le fun r l => ?_
  --> r : ℕ;  l : r < N
  --> ⊢ τ r - ↑(if T ≤ U 0 then 0 else F U r) ≤ ↑(∑ x ∈ range (2 ^ 24 * (N + 1)), hit (ps r) (ps (r + 1)) x) * x r / 2 ^ 24 - ↑(∑ x ∈ range (N + 1), hit (ps r) (ps (r + 1)) (2 ^ 24 * x + U x)) * bias (x r)
  have m := @mo (r + 1) N l; have s := single_le_sum_of_canonicallyOrdered (f := b) (mem_range.2 l); specialize f U r l _ (sc r) (hx r l).2; simp only [x, sc] at m ⊢
  --> f : (if min (b r) (2 ^ 24) % 2 ^ 24 = 0 then τ r else ↑(hits U (ps r) (ps r + min (b r) (2 ^ 24) % 2 ^ 24)) * bias (τ r * 2 ^ 24 / ↑(min (b r) (2 ^ 24) % 2 ^ 24))) ≤ ↑(F U r)
  --> s : b r ≤ ∑ j ∈ range N, b j;  m : ps r + min (b r) (2 ^ 24) % 2 ^ 24 ≤ ps N
  --> ⊢ … ≤ ↑(∑ x ∈ range (2 ^ 24 * (N + 1)), hit (ps r) (ps r + min (b r) (2 ^ 24) % 2 ^ 24) x) * (τ r * 2 ^ 24 / ↑(min (b r) (2 ^ 24) % 2 ^ 24)) / 2 ^ 24 - ↑(∑ x ∈ range (N + 1), hit (ps r) (ps r + min (b r) (2 ^ 24) % 2 ^ 24) (2 ^ 24 * x + U x)) * bias (τ r * 2 ^ 24 / ↑(min (b r) (2 ^ 24) % 2 ^ 24))
  generalize e : min (b r) _ % _ = n, ps r = p at *; replace h := h r l; only h m s f e u v t hU
  --> n p : ℕ;  e : min (b r) (2 ^ 24) % 2 ^ 24 = n
  --> f : (if n = 0 then τ r else ↑(hits U p (p + n)) * bias (τ r * 2 ^ 24 / ↑n)) ≤ ↑(F U r)
  --> m : p + n ≤ ps N;  h : 0 ≤ τ r ∧ (b r < 2 ^ 24 → τ r ≤ 2 ^ 15 * ↑(b r))
  --> ⊢ … ≤ ↑(∑ x ∈ range (2 ^ 24 * (N + 1)), hit p (p + n) x) * (τ r * 2 ^ 24 / ↑n) / 2 ^ 24 - ↑(∑ x ∈ range (N + 1), hit p (p + n) (2 ^ 24 * x + U x)) * bias (τ r * 2 ^ 24 / ↑n)
  have (M) (h : p + n ≤ M) : ∑ i ∈ range M, hit p (p + n) i = n := by simp [hit]; rw [show filter .. = Ico p (p + n) by ext; simp; omega]; /-> ⊢ #(Ico p (p + n)) = n -/ simp
  rw [this _ (by omega)]
  --> ⊢ … ≤ ↑n * (τ r * 2 ^ 24 / ↑n) / 2 ^ 24 - …
  have z (h : n = 0 ∨ T ≤ U 0) (i) : hit p (p + n) (2 ^ 24 * i + U i) = 0 := if_neg (by have := hU 0; /-> h : n = 0 ∨ T ≤ U 0;  i : ℕ;  this : U 0 < 2 ^ 24  ⊢ ¬(p ≤ 2 ^ 24 * i + U i ∧ 2 ^ 24 * i + U i < p + n) -/ cases i <;> omega)
  by_cases k : n = 0
  --> k : n = 0
  · simp only [z (.inl k)]; simp [k] at f ⊢; split; swap; /-> f : τ r ≤ ↑(F U r);  h✝ : ¬T ≤ U 0  ⊢ τ r ≤ ↑(F U r) -/ exact f
    --> f : τ r ≤ ↑(F U r);  h✝ : T ≤ U 0  ⊢ τ r ≤ 0
    simpa [show b r = 0 by have := hU 0; omega] using h.2
  --> k : ¬n = 0
  rw [mul_div_cancel₀ _ pos]; split; simp only [z (.inr ‹_›)]; /-> h✝ : T ≤ U 0  ⊢ τ r - ↑0 ≤ τ r * 2 ^ 24 / 2 ^ 24 - ↑(∑ x ∈ range (N + 1), 0) * bias (τ r * 2 ^ 24 / ↑n) -/ simp
  --> h✝ : ¬T ≤ U 0  ⊢ τ r - ↑(F U r) ≤ τ r * 2 ^ 24 / 2 ^ 24 - …
  rw [show ∑ i ∈ range (N + 1), hit .. = hits U p (p + n) from ?_]; rw [if_neg k] at f; /-> f : ↑(hits U p (p + n)) * bias (τ r * 2 ^ 24 / ↑n) ≤ ↑(F U r)  ⊢ τ r - ↑(F U r) ≤ τ r * 2 ^ 24 / 2 ^ 24 - ↑(hits U p (p + n)) * bias (τ r * 2 ^ 24 / ↑n) -/ linarith
  --> ⊢ ∑ i ∈ range (N + 1), hit p (p + n) (2 ^ 24 * i + U i) = hits U p (p + n)
  rw [← sum_subset (f := fun i => hit p (p + n) (2 ^ 24 * i + U i)) (s₁ := {p / 2 ^ 24, (p + n) / 2 ^ 24}) (by simp [insert_subset_iff]; omega) fun i _ h => if_neg (by simp at h; have := hU i; omega), hits]
  --> ⊢ ∑ x ∈ {p / 2 ^ 24, (p + n) / 2 ^ 24}, hit p (p + n) (2 ^ 24 * x + U x) = (fun e => hit p (p + n) (e * 2 ^ 24 + U e)) (p / 2 ^ 24) + if p / 2 ^ 24 = (p + n) / 2 ^ 24 then 0 else (fun e => hit p (p + n) (e * 2 ^ 24 + U e)) ((p + n) / 2 ^ 24)
  generalize p / 2 ^ 24 = i, (p + n) / 2 ^ 24 = j; only; /-> i j : ℕ  ⊢ ∑ x ∈ {i, j}, hit p (p + n) (2 ^ 24 * x + U x) = … i + if i = j then 0 else … j -/ split <;> simp [*, mul_comm]

end
end RW
end
section -- T.Mid
skip_all "AddLECancellable.add_tsub_cancel_left AddLECancellable.add_tsub_cancel_right BooleanRing.mul_add_mul Complex.norm_ofNat Complex.ofReal_ofNat Even.add_self Even.all Even.neg_pow Field.mod_eq Fin.val_eq_zero Finset.diag_mem_sym2_mem_iff Finset.filter_const Finset.filter_false Finset.filter_true Finset.forall_mem_const Finset.forall_mem_not_eq Finset.forall_mem_not_eq' Finset.sum_boole Finset.sum_dite_eq Finset.sum_dite_eq' Finset.sum_dite_irrel Finset.sum_eq_zero_iff Finset.sum_ite_eq Finset.sum_ite_eq' Finset.sum_ite_irrel Finset.sum_ite_mem Finset.sum_neg_distrib Finset.sum_pi_single … (13099 more characters)


/-! An entry of `M`, and the estimate for a cell. -/
namespace RW
noncomputable section
setup
open Numerics
variable {a b c d i j k l n o p r s t w y : ℕ} {m u v : Mo}

lemma qAll_eq : qAll l o = pW (oPart o) + 4080 := by simp [qAll.eq, wRest.eq, qp.eq]
lemma yx_ms : yx (ms s m) = yx m := by obtain ⟨i, j, c⟩ := m; /-> i j : ℕ;  c : Fin 4  ⊢ yx (ms s (i, j, c)) = yx (i, j, c) -/ cases c using four <;> simp only [ms] <;> split_ifs <;> simp [yx, min_comm]
lemma mw_eq (m) : ∃ q z, mw m = 16 * q + z ∧ -1 ≤ z ∧ z ≤ 1 ∧ (q + z + deg m) % 2 = 0 ∧ yx m ≤ deg m := ⟨m.1 - m.2.1, m.2.2.1 % 2 - m.2.2.1 / 2, by arith m⟩
lemma mw_par (h : mw m = mw u + mw v) : deg m % 2 = (deg u + deg v) % 2 ∧ yx m ≤ deg m := by
  obtain ⟨_, _, _⟩ := mw_eq m; obtain ⟨_, _, _⟩ := mw_eq u; obtain ⟨_, _, _⟩ := mw_eq v; /-> w✝⁵ w✝⁴ : ℤ;  h✝² : mw m = 16 * w✝⁵ + w✝⁴ ∧ -1 ≤ w✝⁴ ∧ w✝⁴ ≤ 1 ∧ (w✝⁵ + w✝⁴ + ↑(deg m)) % 2 = 0 ∧ yx m ≤ deg m;  w✝³ w✝² : ℤ;  h✝¹ : mw u = 16 * w✝³ + w✝² ∧ -1 ≤ w✝² ∧ w✝² ≤ 1 ∧ (w✝³ + w✝² + ↑(deg u)) % 2 = 0 ∧ yx u ≤ deg u;  w✝¹ w✝ : ℤ;  h✝ : mw v = 16 * w✝¹ + w✝ ∧ -1 ≤ w✝ ∧ w✝ ≤ 1 ∧ (w✝¹ + w✝ + ↑(deg v)) % 2 = 0 ∧ yx v ≤ deg v -/ lia
lemma yx_top (h : mw m + 2048 = d) (e : Numerics.cnt d (n + 1) = yx m + 1) (l : deg m % 2 = n % 2) : deg m = n ∧ (wZ d ≠ 1 ∨ yx m % 2 = 0) := by
  have := wQ_eq h; rw [cnt.eq, yx, wQ.eq, nDist.eq] at e; rw [yx, deg_eq] at *; clear h; generalize (d + 8) / 16 = q at *; split_ifs at * <;> omega
lemma eps_ms (h : deg m < 128) : eLog l o (mc (ms s m)) = eLog l o (mc m) := by
  have a (k) : gMul (ms s m).1 (ms s m).2.1 (ms s m).2.2 k = gMul m.1 m.2.1 m.2.2 k := by only; arith m
  have b (f : ℕ → ℝ) : f (ms s m).1 * f (ms s m).2.1 = f m.1 * f m.2.1 := by dsimp only [ms]; /-> ⊢ f (if s % 2 = 0 then m.1 else m.2.1) * f (if s % 2 = 0 then m.2.1 else m.1) = f m.1 * f m.2.1 -/ split <;> ring
  simp only [eLog.eq, gLog.eq, gLogR.eq, gSum.eq, gBase.eq, mc_eq h, @mc_eq (ms s m) (by simpa), ms_eq, a, b (·.factorial)]
lemma diff_le {M P : ℂ} {κ κ' e e'} (Z : ℝ) (f g : ℕ → ℕ) (h : ‖(-1) ^ s * M - (sint a * κ : ℝ)‖ ≤ e + κ * 256) (k : ‖(-1) ^ t * P - (sint b * κ' : ℝ)‖ ≤ e' + κ' * 2048) (z : 0 < Z)
    (F : ∀ x, f x ≤ x * (κ * Z) ∧ x * (κ * Z) < f x + 1) (G : ∀ x, g x ≤ x * (κ' * Z) ∧ x * (κ' * Z) < g x + 1) (E : e * Z ≤ c) (E' : e' * Z ≤ d) :
    ‖M - P‖ * (Z / 2 ^ 6) ≤ (((if (s + t + a % 2 + b % 2) % 2 = 0 then nDist (f (a / 2)) (g (b / 2)) else f (a / 2) + g (b / 2)) + f 256 + g 2048 + c + d + 67) / 64 : ℕ) := by
  have N (s) (M : ℂ) (x : ℝ) : ‖(-1) ^ s * M - x‖ = ‖M - ((-1) ^ s * x : ℝ)‖ := Sg.norm (a := s) (by simp [Sg, mul_sub, ← mul_assoc, ← mul_pow])
  rw [N] at h k; replace h := norm_sub_le_of_le h k; rw [sub_sub_sub_comm, ← Complex.ofReal_sub] at h; grw [← norm_sub_norm_le, Complex.norm_real] at h
  --> k : ‖P - ↑((-1) ^ t * (sint b * κ'))‖ ≤ e' + κ' * 2048
  --> h : ‖M - P‖ - ‖(-1) ^ s * (sint a * κ) - (-1) ^ t * (sint b * κ')‖ ≤ e + κ * 256 + (e' + κ' * 2048)
  generalize hD : ite (_ = 0) (nDist ..) _ = D; have : ‖(-1) ^ s * (sint a * κ) - (-1) ^ t * (sint b * κ')‖ * Z ≤ D + 2 := by
    --> D : ℕ
    --> hD : (if (s + t + a % 2 + b % 2) % 2 = 0 then nDist (f (a / 2)) (g (b / 2)) else f (a / 2) + g (b / 2)) = D
    specialize F (a / 2); specialize G (b / 2); only F G hD z; simp only [sint_eq, ← mul_assoc, ← pow_add]; rw [← Real.norm_of_nonneg z.le, ← norm_mul, ← hD]; generalize a / 2 = x, b / 2 = y at *
    --> x y : ℕ;  F : ↑(f x) ≤ ↑x * (κ * Z) ∧ ↑x * (κ * Z) < ↑(f x) + 1
    --> G : ↑(g y) ≤ ↑y * (κ' * Z) ∧ ↑y * (κ' * Z) < ↑(g y) + 1
    --> hD : (if (s + t + a % 2 + b % 2) % 2 = 0 then nDist (f x) (g y) else f x + g y) = D
    --> ⊢ ‖((-1) ^ (s + a) * ↑x * κ - (-1) ^ (t + b) * ↑y * κ') * Z‖ ≤ ↑(if (s + t + a % 2 + b % 2) % 2 = 0 then nDist (f x) (g y) else f x + g y) + 2
    rw [sgn_eq (t + b) (s + a + (s + t + a % 2 + b % 2) % 2), pow_add _ (s + a)]; simp only [mul_assoc, ← mul_sub]; rw [norm_mul]; have := abs_le.1 (le_refl |(f x - g y : ℝ)|)
    --> this : -|↑(f x) - ↑(g y)| ≤ ↑(f x) - ↑(g y) ∧ ↑(f x) - ↑(g y) ≤ |↑(f x) - ↑(g y)|
    --> ⊢ ‖(-1) ^ (s + a)‖ * ‖(↑x * κ - (-1) ^ ((s + t + a % 2 + b % 2) % 2) * (↑y * κ')) * Z‖ ≤ …
    obtain e | e := (s + t + a % 2 + b % 2).mod_two_eq_zero_or_one <;> rw [e] <;> simp [-norm_mul, -abs_mul] <;> refine abs_le.2 ⟨?_, ?_⟩ <;> linarith
  --> D : ℕ
  --> hD : (if (s + t + a % 2 + b % 2) % 2 = 0 then nDist (f (a / 2)) (g (b / 2)) else f (a / 2) + g (b / 2)) = D
  --> ⊢ ‖M - P‖ * (Z / 2 ^ 6) ≤ ↑((D + f 256 + g 2048 + c + d + 67) / 64)
  have R (n : ℕ) : (n + 4 : ℝ) ≤ 64 * ((n + 67) / 64 : ℕ) := by only; norm_cast; /-> ⊢ n + 4 ≤ 64 * ((n + 67) / 64) -/ omega
  specialize R (D + f 256 + g 2048 + c + d); specialize F 256; specialize G 2048; push_cast at R F G; /-> F : ↑(f 256) ≤ 256 * (κ * Z) ∧ 256 * (κ * Z) < ↑(f 256) + 1;  G : ↑(g 2048) ≤ 2048 * (κ' * Z) ∧ 2048 * (κ' * Z) < ↑(g 2048) + 1;  R : ↑D + ↑(f 256) + ↑(g 2048) + ↑c + ↑d + 4 ≤ 64 * ↑((D + f 256 + g 2048 + c + d + 67) / 64) -/ linarith [mul_le_mul_of_nonneg_right h z.le]
lemma wSoft_le {τ : ℝ} (h : 0 ≤ τ ∧ τ ≤ w) (e : 0 < n ∧ n < 16777216) (k : τ * 2 ^ 24 / n ≤ 2 ^ 39) : bias (τ * 2 ^ 24 / n) ≤ wSoft l o a b w n := by
  simp only [wSoft.eq]; generalize hy : min (_ + 1) _ = y; have : τ * 2 ^ 24 / n ≤ y := by
    --> y : ℕ;  hy : min (min w 549755813888 * 16777216 / n + 1) 549755813888 = y
    rw [← hy]; push_cast; refine le_min ?_ (by linarith); grw [← (div_near _ n).2]; push_cast; gcongr; swap; /-> ⊢ 2 ^ 24 ≤ 16777216 -/ norm_num
    --> ⊢ τ ≤ min (↑w) 549755813888
    have := h.1; grw [e.2.le] at k; /-> k : τ * 2 ^ 24 / ↑16777216 ≤ 2 ^ 39;  this : 0 ≤ τ -/ exact le_min h.2 (by push_cast at k; /-> k : τ * 2 ^ 24 / 16777216 ≤ 2 ^ 39  ⊢ τ ≤ 549755813888 -/ linarith)
  --> y : ℕ;  hy : min (min w 549755813888 * 16777216 / n + 1) 549755813888 = y
  --> ⊢ bias (τ * 2 ^ 24 / ↑n) ≤ ↑(y + (y / 1048576 + 1) * (y / 1048576 + 1))
  rw [bias]; push_cast; grw [this, ← sq, ← (div_near y _).2]; push_cast; /-> ⊢ ↑y + ↑y ^ 2 / 2 ^ 40 ≤ ↑y + (↑y / 1048576) ^ 2 -/ linarith
lemma cMul2_near {x} (a : w ≤ 2 ^ 49) (h : |x| ≤ 1.1 ∧ |sw c - 2 ^ 58 * x| ≤ 41) : |cMul2 (2048 * w) c - 2 ^ 54 - 32 * (x * (w - 2 ^ 48))| ≤ 4 := by
  have b := @cMul2_le (2048 * w) c (by omega); rify at a
  --> b : 2 ^ 57 ≤ c ∧ c ≤ 7 * 2 ^ 57 → |↑(cMul2 (2048 * w) c) - 2 ^ 54 - sw (2048 * w) * sw c / 2 ^ 64| ≤ 2
  --> a : ↑w ≤ 2 ^ 49
  have e := norm_mul_le_of_le (a₁ := (w - 2 ^ 48 : ℝ)) (r₁ := 2 ^ 48) (abs_le.2 ⟨by simp, by linarith⟩) h.2; simp only [Real.norm_eq_abs, abs_le, sw] at *
  --> h : (-1.1 ≤ x ∧ x ≤ 1.1) ∧ -41 ≤ ↑c - 2 ^ 59 - 2 ^ 58 * x ∧ ↑c - 2 ^ 59 - 2 ^ 58 * x ≤ 41
  --> b : 2 ^ 57 ≤ c ∧ c ≤ 7 * 2 ^ 57 → -2 ≤ ↑(cMul2 (2048 * w) c) - 2 ^ 54 - (↑(2048 * w) - 2 ^ 59) * (↑c - 2 ^ 59) / 2 ^ 64 ∧ ↑(cMul2 (2048 * w) c) - 2 ^ 54 - (↑(2048 * w) - 2 ^ 59) * (↑c - 2 ^ 59) / 2 ^ 64 ≤ 2
  --> e : -(2 ^ 48 * 41) ≤ (↑w - 2 ^ 48) * (↑c - 2 ^ 59 - 2 ^ 58 * x) ∧ (↑w - 2 ^ 48) * (↑c - 2 ^ 59 - 2 ^ 58 * x) ≤ 2 ^ 48 * 41
  --> ⊢ -4 ≤ … ∧ ↑(cMul2 (2048 * w) c) - 2 ^ 54 - 32 * (x * (↑w - 2 ^ 48)) ≤ 4
  specialize b (by rify; constructor <;> linarith); push_cast at b; /-> b : -2 ≤ ↑(cMul2 (2048 * w) c) - 2 ^ 54 - (2048 * ↑w - 2 ^ 59) * (↑c - 2 ^ 59) / 2 ^ 64 ∧ ↑(cMul2 (2048 * w) c) - 2 ^ 54 - (2048 * ↑w - 2 ^ 59) * (↑c - 2 ^ 59) / 2 ^ 64 ≤ 2 -/ constructor <;> linarith

variable [hB : Basis]
lemma krCo_le (h : i + j < 64 ∧ r < 64 ∧ n < 32) : Fx (krTab (4096 * i + 64 * j + r)) (krCo i j r) 1 ∧ (r ≤ i + j ∧ i + j ≤ r + n → |krCo i j r| ≼ krMax (2048 * i + 32 * j + n) - 2 ^ 20) := by
  have e : krCo i j r = krVal i j r := by rw [krVal.eq, if_pos h.1]
  rw [e]; refine ⟨?_, fun l => (Lg.pw (krLgR.eq .. ▸ hB.kr.krLg_ i (by omega) j (by omega) r h.2.1)).mono ?_⟩
  --> ⊢ Fx (krTab (4096 * i + 64 * j + r)) (krVal i j r) 1
  · convert Fx.of (hB.kr.krTab_ (4096 * i + 64 * j + r) (by omega)); rw [krTabR.eq]; /-> ⊢ krVal i j r = krVal ((4096 * i + 64 * j + r) / 4096) ((4096 * i + 64 * j + r) / 64 % 64) ((4096 * i + 64 * j + r) % 64) -/ congr <;> omega
  --> l : r ≤ i + j ∧ i + j ≤ r + n  ⊢ ↑(krLg i j r) - 2 ^ 20 ≤ ↑(krMax (2048 * i + 32 * j + n)) - 2 ^ 20
  simp only [krMax.eq, show (2048 * i + 32 * j + n) / 2048 = i ∧ (2048 * i + 32 * j + n) / 32 % 64 = j ∧ (2048 * i + 32 * j + n) % 32 = n by omega, h, ↓reduceIte]
  --> ⊢ ↑(krLg i j r) - 2 ^ 20 ≤ ↑((range (n + 1)).sup fun k => krLg i j (i + j - k)) - 2 ^ 20
  grw [← le_most (k := i + j - r) _ (by omega), Nat.sub_sub_self l.1]
def cof (l u v m) := krl l u v m * rSig ^ (deg u + deg v - deg m)
lemma cof_le (h : deg m ≤ deg u + deg v ∧ deg u + deg v < 64) (e : mw m = mw u + mw v) (z : l ≠ 3 → v = 0) :
    |cof l u v m| ≼ qKap l o (mc u) (mc v) - 3 * 2 ^ 20 + -((4096 - lSig) * (deg u + deg v - deg m) : ℕ) ∧ |cof l u v m| ≤ 1.1 ∧
    |sw (if l = 3 then krWord (mc u) (mc v) (mc m) else if mc m = mc u then 864691128455135232 else 576460752303423488) - 2 ^ 58 * cof l u v m| ≤ 41 := by
  have a := @mc_eq m (by omega); have b := @mc_eq u (by omega); rw [cof, krl, qKap.eq]; split; swap
  --> a : uI (mc m) = m.1 ∧ uJ (mc m) = m.2.1 ∧ mc m % 4 = ↑m.2.2 ∧ uN (mc m) = deg m ∧ mc m < 65536
  --> b : uI (mc u) = u.1 ∧ uJ (mc u) = u.2.1 ∧ mc u % 4 = ↑u.2.2 ∧ uN (mc u) = deg u ∧ mc u < 65536
  --> h✝ : ¬l = 3
  --> ⊢ |(if m = u ∧ v = 0 then 1 else 0) * rSig ^ (deg u + deg v - deg m)| ≼ ↑3145728 - 3 * 2 ^ 20 + … ∧ |(if m = u ∧ v = 0 then 1 else 0) * rSig ^ (deg u + deg v - deg m)| ≤ 1.1 ∧ |sw (if mc m = mc u then 864691128455135232 else 576460752303423488) - 2 ^ 58 * ((if m = u ∧ v = 0 then 1 else 0) * rSig ^ (deg u + deg v - deg m))| ≤ 41
  · have : mc m = mc u ↔ m = u := ⟨fun e => by rw [e] at a; only a b; ext <;> omega, congrArg _⟩
    simp only [this, z ‹_›, and_true]; only; split <;> norm_num [sw, *]; /-> h✝ : m = u  ⊢ 1 ≼ 0 -/ simpa using Lg.ee 0
  --> a : uI (mc m) = m.1 ∧ uJ (mc m) = m.2.1 ∧ mc m % 4 = ↑m.2.2 ∧ uN (mc m) = deg m ∧ mc m < 65536
  --> b : uI (mc u) = u.1 ∧ uJ (mc u) = u.2.1 ∧ mc u % 4 = ↑u.2.2 ∧ uN (mc u) = deg u ∧ mc u < 65536
  --> h✝ : l = 3
  --> ⊢ |krn u v m * rSig ^ (deg u + deg v - deg m)| ≼ ↑(krLog (mc u) (mc v)) - 3 * 2 ^ 20 + … ∧ |krn u v m * rSig ^ (deg u + deg v - deg m)| ≤ 1.1 ∧ |sw (krWord (mc u) (mc v) (mc m)) - 2 ^ 58 * (krn u v m * rSig ^ (deg u + deg v - deg m))| ≤ 41
  simp only [krn, e, ↓reduceIte, krWord.eq, krLog.eq, a, b, @mc_eq v (by omega)]; only h e hB
  have P := Fx.of (hB.kr.krPow_ (deg u + deg v - deg m) (by omega)); rw [krPowR.eq] at P; simp only [deg_eq] at h; generalize hn : min _ (_ : ℕ) = n
  --> P : Fx (krPow (deg u + deg v - deg m)) ((√zLam * rSig) ^ (deg u + deg v - deg m)) 1
  --> h : m.1 + m.2.1 + (↑m.2.2 + 1) / 2 ≤ u.1 + u.2.1 + (↑u.2.2 + 1) / 2 + (v.1 + v.2.1 + (↑v.2.2 + 1) / 2) ∧ u.1 + u.2.1 + (↑u.2.2 + 1) / 2 + (v.1 + v.2.1 + (↑v.2.2 + 1) / 2) < 64
  --> n : ℕ;  hn : min (u.1 + v.1) (u.2.1 + v.2.1) = n  ⊢ (long)
  have I := @krCo_le u.1 v.1 n m.1 _ (by omega); have J := @krCo_le u.2.1 v.2.1 n m.2.1 _ (by omega); clear h; constructor
  --> I : Fx (krTab (4096 * u.1 + 64 * v.1 + m.1)) (krCo u.1 v.1 m.1) 1 ∧ (m.1 ≤ u.1 + v.1 ∧ u.1 + v.1 ≤ m.1 + n → |krCo u.1 v.1 m.1| ≼ ↑(krMax (2048 * u.1 + 32 * v.1 + n)) - 2 ^ 20)
  --> J : Fx (krTab (4096 * u.2.1 + 64 * v.2.1 + m.2.1)) (krCo u.2.1 v.2.1 m.2.1) 1 ∧ (m.2.1 ≤ u.2.1 + v.2.1 ∧ u.2.1 + v.2.1 ≤ m.2.1 + n → |krCo u.2.1 v.2.1 m.2.1| ≼ ↑(krMax (2048 * u.2.1 + 32 * v.2.1 + n)) - 2 ^ 20)
  --> ⊢ |kr0 u v m * rSig ^ (deg u + deg v - deg m)| ≼ ↑(feLg ↑u.2.2 ↑v.2.2 + krMax (2048 * u.1 + 32 * v.1 + n) + krMax (2048 * u.2.1 + 32 * v.2.1 + n)) - 3 * 2 ^ 20 + …
  · by_cases z : kr0 u v m = 0; /-> z : kr0 u v m = 0 -/ simp [z]
    --> z : ¬kr0 u v m = 0
    obtain ⟨a, b, _, -, c⟩ := kr0_ne z; replace c := c.1 e; have F := Lg.pw (feLgR.eq .. ▸ hB.kr.feLg_ _ u.2.2.2 _ v.2.2.2)
    --> a : m.1 ≤ u.1 + v.1;  b : m.2.1 ≤ u.2.1 + v.2.1;  c : u.2.1 + v.2.1 - m.2.1 = u.1 + v.1 - m.1
    --> F : |feVal ↑u.2.2 ↑v.2.2| ≼ ↑(feLg ↑u.2.2 ↑v.2.2) - 2 ^ 20
    refine ((((I.2 (by omega)).mul (J.2 (by omega))).mul F).mul (.ee (-((4096 - lSig) * (deg u + deg v - deg m) : ℕ)))).of ?_ (by only; omega); only hB
    --> ⊢ … ≤ |krCo u.1 v.1 m.1| * |krCo u.2.1 v.2.1 m.2.1| * |feVal ↑u.2.2 ↑v.2.2| * Ee (-…)
    rw [kr0, mul_assoc, ← mul_pow, Nat.cast_mul, ← neg_mul, mul_comm (-_ : ℤ), ← Ee_pow]; simp only [abs_mul, abs_pow, abs_neg, abs_one, one_pow, one_mul]; gcongr _ * ?_ * ?_ ^ _
    --> ⊢ |feCo ↑u.2.2 ↑v.2.2 ↑m.2.2| ≤ |feVal ↑u.2.2 ↑v.2.2|
    · rw [feCo.eq]; /-> ⊢ |feVal ↑u.2.2 ↑v.2.2 * if ↑m.2.2 = ↑u.2.2 + ↑v.2.2 then 1 else if ↑m.2.2 + 3 ≠ ↑u.2.2 + ↑v.2.2 then 0 else if ↑u.2.2 * ↑v.2.2 = 2 then 1 else -1| ≤ |feVal ↑u.2.2 ↑v.2.2| -/ split_ifs <;> simp
    --> ⊢ |√zLam| * |rSig| ≤ Ee (-↑(4096 - lSig))
    grw [abs_of_nonneg pos, abs_of_pos rSig_pos, show √zLam ≤ Ee 0 / 2 ^ 1 from Real.sqrt_le_iff.2 (by norm_num; exact zLam_pos.2.le), rSig.eq]; have := hB.kr.sizes.1; /-> this : lSig ≤ 4096  ⊢ Ee 0 / 2 ^ 1 * nPw (1048576 + lSig) ≤ Ee (-↑(4096 - lSig)) -/ logs
  --> I : Fx (krTab (4096 * u.1 + 64 * v.1 + m.1)) (krCo u.1 v.1 m.1) 1 ∧ (m.1 ≤ u.1 + v.1 ∧ u.1 + v.1 ≤ m.1 + n → |krCo u.1 v.1 m.1| ≼ ↑(krMax (2048 * u.1 + 32 * v.1 + n)) - 2 ^ 20)
  --> J : Fx (krTab (4096 * u.2.1 + 64 * v.2.1 + m.2.1)) (krCo u.2.1 v.2.1 m.2.1) 1 ∧ (m.2.1 ≤ u.2.1 + v.2.1 ∧ u.2.1 + v.2.1 ≤ m.2.1 + n → |krCo u.2.1 v.2.1 m.2.1| ≼ ↑(krMax (2048 * u.2.1 + 32 * v.2.1 + n)) - 2 ^ 20)
  --> ⊢ |kr0 u v m * rSig ^ (deg u + deg v - deg m)| ≤ 1.1 ∧ |sw (nMov (nOff (nMul (nMul (nMul (krTab (4096 * u.1 + 64 * v.1 + m.1)) (krTab (4096 * u.2.1 + 64 * v.2.1 + m.2.1))) (feTab (16 * ↑u.2.2 + 4 * ↑v.2.2 + ↑m.2.2))) (krPow (deg u + deg v - deg m)))) 144115188075855872 576460752303423488 (u.1 + v.1 + m.1) 2 0) - 2 ^ 58 * (kr0 u v m * rSig ^ (deg u + deg v - deg m))| ≤ 41
  have F : Fx (feTab (16 * u.2.2 + 4 * v.2.2 + m.2.2)) (feCo u.2.2 v.2.2 m.2.2) 1 := by
    only hB; convert Fx.of (hB.kr.feTab_ (16 * u.2.2 + 4 * v.2.2 + m.2.2) (by omega)); rw [feTabR.eq]; /-> ⊢ feCo ↑u.2.2 ↑v.2.2 ↑m.2.2 = feCo ((16 * ↑u.2.2 + 4 * ↑v.2.2 + ↑m.2.2) / 16) ((16 * ↑u.2.2 + 4 * ↑v.2.2 + ↑m.2.2) / 4 % 4) ((16 * ↑u.2.2 + 4 * ↑v.2.2 + ↑m.2.2) % 4) -/ congr <;> omega
  replace F := ((I.1.mul J.1).mul F).mul P; only F; rw [kr0, mul_assoc, ← mul_pow, mul_assoc]; generalize nMul _ (krPow _) = w, _ * (√zLam * _) ^ _ = x, u.1 + _ + _ = s at *
  --> w : ℕ;  x : ℝ;  s : ℕ;  F : Fx w x (1 + 6 + 6 + 6)
  --> ⊢ |(-1) ^ s * x| ≤ 1.1 ∧ |sw (nMov (nOff w) 144115188075855872 576460752303423488 s 2 0) - 2 ^ 58 * ((-1) ^ s * x)| ≤ 41
  have a := abs_le.1 F.off; have b := abs_le.1 F.1; have := abs_le.1 (@nMov_le 2 0 (nOff w) (2 ^ 59) (2 ^ 57) s (.inr (by norm_num; /-> a : -10 ≤ ↑(nOff w) - 2 ^ 57 - x * 2 ^ 56 ∧ ↑(nOff w) - 2 ^ 57 - x * 2 ^ 56 ≤ 10;  b : -(1 + (1 + 6 + 6 + 6) / 10 ^ 4) ≤ x ∧ x ≤ 1 + (1 + 6 + 6 + 6) / 10 ^ 4  ⊢ |↑(nOff w) - 144115188075855872| * 4 ≤ 576460752303423488 -/ cases abs_cases (nOff w - 144115188075855872 : ℝ) <;> linarith)))
  --> a : -10 ≤ ↑(nOff w) - 2 ^ 57 - x * 2 ^ 56 ∧ ↑(nOff w) - 2 ^ 57 - x * 2 ^ 56 ≤ 10
  --> b : -(1 + (1 + 6 + 6 + 6) / 10 ^ 4) ≤ x ∧ x ≤ 1 + (1 + 6 + 6 + 6) / 10 ^ 4
  --> this : -1 ≤ ↑(nMov (nOff w) (2 ^ 57) (2 ^ 59) s 2 0) - ↑(2 ^ 59) - (-1) ^ s * (↑(nOff w) - ↑(2 ^ 57)) * (2 ^ 2 / 2 ^ 0) ∧ ↑(nMov (nOff w) (2 ^ 57) (2 ^ 59) s 2 0) - ↑(2 ^ 59) - (-1) ^ s * (↑(nOff w) - ↑(2 ^ 57)) * (2 ^ 2 / 2 ^ 0) ≤ 1
  rw [sw, abs_le, abs_le]; norm_num1 at this; obtain e | e := neg_one_pow_eq_or ℝ s <;> rw [e] at this ⊢ <;> refine ⟨⟨?_, ?_⟩, ?_, ?_⟩ <;> linarith
lemma orbit (ho : o < 3) (h : 500 < w ∧ w < 3600 ∧ (w + 4) % 16 < 9) : type_of% ((hB.sym.orbits o ho w (by omega)).resolve_left (not_not.2 (wGood.iff.2 h))) :=
  (hB.sym.orbits o ho w (by omega)).resolve_left (not_not.2 (wGood.iff.2 h))
lemma qD_eq (hk : k < nSt) (hj : j < nSt) : qD l o (sW k) (sW j) + sW k + sW j = pW (oPart o) + 6128 ∧ 1472 ≤ qD l o (sW k) (sW j) := by
  have := (isSt hk).w; have := (isSt hj).w; rw [qD.eq, qAll_eq]; /-> this✝ : 1792 < sW k ∧ sW k < 2304 ∧ (sW k + 3) % 16 < 7;  this : 1792 < sW j ∧ sW j < 2304 ∧ (sW j + 3) % 16 < 7  ⊢ pW (oPart o) + 4080 + 2048 - (sW k + sW j) + sW k + sW j = pW (oPart o) + 6128 ∧ 1472 ≤ pW (oPart o) + 4080 + 2048 - (sW k + sW j) -/ omega
lemma Bal.atP (hp : p < 6) (hk : k < nSt) (hj : j < nSt) (l : s < 4) (f : Bal p k j m) : Bal (pSym s p) (atP s k) (atP s j) (ms s m) := by
  simpa only [Bal, sP_eq hk l, sP_eq hj l, atP0 hk l, atP0 hj l] using (Bal_sym hp hk hj l).2 f

variable [hC : Cfs] (Q : qOk l o = 0) (hl : Flt l) (ho : o < 3)
include Q hl ho
lemma qC_ok (hk : k < nSt) (hj : j < nSt) (f : Bal (oPart o) k j m) (hm : deg m < 2 * dCut l 1) (hp : qAt l o k j + yx m = p) :
    (Apx ((-1) ^ qSgn l o k j * (rSig ^ deg m * G2 (𝔵 l) (oPart o) k j m)) (qC l o p - 2 ^ 48) (vExp l o) (Ee ((lRho l 0 k + lRho l 1 j : ℕ) - 2 ^ 22) * Ee (eLog l o (mc m))) ∧ qC l o p ≤ 2 ^ 49) ∧
    ∃ s, ∃ d ≥ 1472, mw (ms s m) + 2048 = (d : ℕ) ∧ (deg m < qCut l o → wZ d ≠ 1 ∨ yx m % 2 = 0 → qMu l o p = qMuAt l o p k j d (yx m)) := by
  have W {k} (hk : k < nSt) : (2 * sW k - 3584) % 2 = 0 ∧ (2 * sW k - 3584) / 2 + 1792 = sW k ∧ (2 * sW k + 1 - 3584) % 2 = 1 ∧ (2 * sW k + 1 - 3584) / 2 + 1792 = sW k := by
    have := (isSt hk).w.1; only this; /-> this : 1792 < sW k -/ omega
  have O := oPart_eq o ho; have R := hB.lif.rhos; replace hl : l < 9 := by omega
  --> O : oPart o < 6 ∧ pOrd (oPart o) = o ∧ (pW (oPart o) = if o = 1 then 0 else 16) ∧ ∀ s < 4, sAct o s < 4 ∧ pSym (sAct o s) (oPart o) = oPart o ∧ zSign s (pW (oPart o)) = 0
  --> R : ∀ k < nSt, lRho 3 0 k = lRho 3 1 k ∧ ∀ l < 9, ∀ u < 2, ∀ s < 4, lRho l u (atP s k) = lRho l u k
  simp only [qAt.eq, qAdr.eq, divmod hk, divmod hj, W hk, W hj, qSec.eq] at hp; clear W; wlog e : wSwap l (sW k) (sW j) = 0 generalizing k j
  --> e : ¬wSwap l (sW k) (sW j) = 0
  · obtain ⟨rfl, a⟩ : l = 3 ∧ wSwap l (sW k) (sW j) = 1 ∧ wSwap l (sW j) (sW k) = 0 := by only e; simp only [wSwap.eq] at *; /-> e : ¬(if l = 3 ∧ wCls 0 (sW k) < wCls 0 (sW j) then 1 else 0) = 0  ⊢ l = 3 ∧ (if l = 3 ∧ wCls 0 (sW k) < wCls 0 (sW j) then 1 else 0) = 1 ∧ (if l = 3 ∧ wCls 0 (sW j) < wCls 0 (sW k) then 1 else 0) = 0 -/ grind
    --> ⊢ (Apx ((-1) ^ qSgn 3 o k j * (↑rSig ^ deg m * G2 (𝔵 3) (oPart o) k j m)) (↑(qC 3 o p) - 2 ^ 48) (vExp 3 o) (Ee (↑(lRho 3 0 k + lRho 3 1 j) - 2 ^ 22) * Ee ↑(eLog 3 o (mc m))) ∧ qC 3 o p ≤ 2 ^ 49) ∧ ∃ s, ∃ d ≥ 1472, mw (ms s m) + 2048 = ↑d ∧ (deg m < qCut 3 o → wZ d ≠ 1 ∨ yx m % 2 = 0 → qMu 3 o p = qMuAt 3 o p k j d (yx m))
    have D : qD 3 o (sW j) (sW k) = qD 3 o (sW k) (sW j) := by rw [qD.eq, qD.eq, add_comm (sW j)]
    replace this := this hj hk (by only f; omega) (by simp only [← hp, a, D, one_ne_zero, zero_ne_one, ↓reduceIte]; ring1) a.2
    --> this : (Apx ((-1) ^ qSgn 3 o j k * (↑rSig ^ deg m * G2 (𝔵 3) (oPart o) j k m)) (↑(qC 3 o p) - 2 ^ 48) (vExp 3 o) (Ee (↑(lRho 3 0 j + lRho 3 1 k) - 2 ^ 22) * Ee ↑(eLog 3 o (mc m))) ∧ qC 3 o p ≤ 2 ^ 49) ∧ ∃ s, ∃ d ≥ 1472, mw (ms s m) + 2048 = ↑d ∧ (deg m < qCut 3 o → wZ d ≠ 1 ∨ yx m % 2 = 0 → qMu 3 o p = qMuAt 3 o p j k d (yx m))
    simp only [qMuAt.eq, (R k hk).1, (R j hj).1, add_comm (lRho 3 1 j)] at this ⊢; convert this using 3
    --> this : (Apx … (↑(qC 3 o p) - 2 ^ 48) (vExp 3 o) (Ee (↑(lRho 3 1 k + lRho 3 1 j) - 2 ^ 22) * Ee ↑(eLog 3 o (mc m))) ∧ qC 3 o p ≤ 2 ^ 49) ∧ ∃ s, ∃ d ≥ 1472, mw (ms s m) + 2048 = ↑d ∧ (deg m < qCut 3 o → wZ d ≠ 1 ∨ yx m % 2 = 0 → qMu 3 o p = nLg (qAmp 3 o p (4096 * d + 65 * yx m) (yx m) + nUp (lRho 3 1 k + lRho 3 1 j + qErr 3 o (d - 1472) (yx m) - 4096 * (qe 3 o + 768))) + 4096 * qe 3 o)
    --> ⊢ (-1) ^ qSgn 3 o k j * … = (-1) ^ qSgn 3 o j k * (↑rSig ^ deg m * G2 (𝔵 3) (oPart o) j k m)
    rw [G2_tr O.1 hk hj hC.tr, show tSign (pW (oPart o)) = tSign 0 by ext; rw [O.2.2.1]; split <;> simp [tSign.eq]]; simp only [qSgn.eq, qSec.eq, a, D, one_ne_zero, ↓reduceIte]; /-> ⊢ (-1) ^ (zSign (symOf o (sW k)) (qD 3 o (sW k) (sW j)) + 1 * tSign 0 (sW k) (sW j) + atS (symOf o (sW k)) k + atS (symOf o (sW k)) j) * … = (-1) ^ (zSign (symOf o (sW k)) (qD 3 o (sW k) (sW j)) + 0 * tSign 0 (sW j) (sW k) + atS (symOf o (sW k)) j + atS (symOf o (sW k)) k) * (↑rSig ^ deg m * ((-1) ^ tSign 0 (sW k) (sW j) * G2 (𝔵 3) (oPart o) k j m)) -/ ring1
  --> e : wSwap l (sW k) (sW j) = 0
  have hs := symOf_lt o (sW j); have P := (O.2.2.2 _ hs).2; rw [show sAct o _ = symOf o (sW j) by only; rw [sAct.eq, symOf.eq]; split_ifs <;> omega] at P
  --> hs : symOf o (sW j) < 4
  --> P : pSym (symOf o (sW j)) (oPart o) = oPart o ∧ zSign (symOf o (sW j)) (pW (oPart o)) = 0
  obtain ⟨G, -, -, S, -⟩ := qOk.iff.1 Q; have x := (isSt hk).w; have y := (isSt hj).w
  --> G : qARng l o + qBRng l o + qCRng l o = 0;  S : ∀ w < 4096, qPlane l o w = 0 ∧ qJob l o w = 0
  --> x : 1792 < sW k ∧ sW k < 2304 ∧ (sW k + 3) % 16 < 7
  --> y : 1792 < sW j ∧ sW j < 2304 ∧ (sW j + 3) % 16 < 7
  replace S := (qPlane.iff.1 (S (sW j) (by only y; omega)).1).resolve_left (mul_ne_zero (isSt hj).sec.2.ne_zero (qFar.eq l o ▸ hm.ne_zero))
  --> S : plFirst (qi l o) ≤ plOf (qi l o) (wCan o (sW j)) ∧ plOf (qi l o) (wCan o (sW j)) < plFirst (qi l o + 1) ∧ secOk (plOf (qi l o) (wCan o (sW j))) l o (wCan o (sW j)) 0 = 0
  simp only [e, one_ne_zero, ↓reduceIte, wCan.eq, qSgn.eq, qSec.eq, qFar.eq, q0.eq] at hp S ⊢; generalize symOf .. = s at *; generalize plOf .. = h at *
  --> s : ℕ;  hs : s < 4;  P : pSym s (oPart o) = oPart o ∧ zSign s (pW (oPart o)) = 0;  h : ℕ
  --> hp : plAt h (rwPos (h * nSt + atP s k)) - 4096 * plPos (plFirst (qi l o)) + sX (atP s j) * cnt (qD l o (sW k) (sW j)) (2 * dCut l 1) + yx m = p
  --> S : plFirst (qi l o) ≤ h ∧ h < plFirst (qi l o + 1) ∧ secOk h l o (wSym s (sW j)) 0 = 0
  --> ⊢ (Apx ((-1) ^ (zSign s (qD l o (sW k) (sW j)) + 0 * tSign 0 (sW k) (sW j) + atS s k + atS s j) * …) (↑(qC l o p) - 2 ^ 48) (vExp l o) … ∧ qC l o p ≤ 2 ^ 49) ∧ …
  simp only [Nat.add_eq_zero_iff, qARng.iff, qBRng.iff, qCRng.iff, q0.eq, q1.eq] at G
  --> G : ((∀ p < 4096 * plPos (plFirst (qi l o + 1)) - 4096 * plPos (plFirst (qi l o)), 0 < qA l o p ∧ qA l o p ≤ 562949953421312) ∧ ∀ p < 4096 * plPos (plFirst (qi l o + 1)) - 4096 * plPos (plFirst (qi l o)), 0 < qB l o p ∧ qB l o p ≤ 562949953421312) ∧ ∀ p < 4096 * plPos (plFirst (qi l o + 1)) - 4096 * plPos (plFirst (qi l o)), 0 < qC l o p ∧ qC l o p ≤ 562949953421312
  have M : Mixed _ _ (qA l o) (qB l o) := ⟨⟨G.1.1, fun _ _ _ _ A => by simp only [qA.eq, qAWord.eq, q0.eq, A.eq, ↓reduceIte]⟩, G.1.2,
    fun _ _ _ _ A => by simp only [qB.eq, qBWord.eq, qAMix.eq, wmix_def, q0.eq, A.eq, ↓reduceIte]⟩
  --> M : Mixed (plFirst (qi l o)) (plFirst (qi l o + 1)) (qA l o) (qB l o)
  have K := atP0 hk hs; have J := atP0 hj hs; have F := P.1 ▸ f.atP O.1 hk hj hs; have D := @qD_eq j k l o _ hk hj
  --> K : atP s k < nSt ∧ atP s (atP s k) = k ∧ sW (atP s k) = wSym s (sW k) ∧ min (sI (atP s k)) 1 = min (sI k) 1
  --> J : atP s j < nSt ∧ atP s (atP s j) = j ∧ sW (atP s j) = wSym s (sW j) ∧ min (sI (atP s j)) 1 = min (sI j) 1
  --> F : Bal (oPart o) (atP s k) (atP s j) (ms s m)
  --> D : qD l o (sW k) (sW j) + sW k + sW j = pW (oPart o) + 6128 ∧ 1472 ≤ qD l o (sW k) (sW j)
  have d : mw m + 2048 = qD l o (sW k) (sW j) := by only D f; omega
  have C {k} (hk : k < nSt) : wCls 0 (wSym s (sW k)) = wCls 0 (sW k) := by
    only hk hs hB; have := (isSt hk).w; replace this := ((@orbit 0 (sW k) _ pos (by omega)).2.1 s hs).1; simp [sAct.eq, wKey.eq, wPar.eq] at this; /-> this : 2 * wCls 0 (wSym s (sW k)) + ((wSym s (sW k) + 8) / 16 + wSym s (sW k)) % 2 = 2 * wCls 0 (sW k) + ((sW k + 8) / 16 + sW k) % 2 -/ omega
  replace M {b} (hb) (w : sW b = wSym s (sW j)) := M.sec (m := ms s m) (w ▸ S.2.2) ⟨S.1, S.2.1, two_pos⟩ hl ho K.1 hb (by simpa only [Bal, atBar.eq, ↓reduceIte, w, J] using F)
    (by simpa) (by rwa [wSwap.eq, w, K.2.2.1, C hk, C hj, ← wSwap.eq])
  obtain ⟨A, d', N, c, -⟩ := M J.1 J.2.2.1; have w := wQ_ms d d'; rw [yx_ms] at A
  --> A : At (plFirst (qi l o)) (plFirst (qi l o + 1)) h (atP s k) (yx m) (sX (atP s j))
  --> d' : mw (ms s m) + 2048 = ↑(plD h (atP s k))
  --> N : plNy h (atP s k) = cnt (plD h (atP s k)) (2 * dCut l 1)
  --> c : plCol (plLo h + sX (atP s j)) / 16 = atP s j
  --> w : wQ (plD h (atP s k)) = wQ (qD l o (sW k) (sW j)) ∧ (wZ (plD h (atP s k)) = 1 ↔ wZ (qD l o (sW k) (sW j)) = 1) ∧ wZ (qD l o (sW k) (sW j)) < 3 ∧ wZ (plD h (atP s k)) < 3
  rw [show Numerics.cnt _ _ = plNy h (atP s k) by simp only [N, cnt.eq, w]] at hp; set E := sX (atP s j) * plNy h (atP s k) + yx m
  --> hp : … + sX (atP s j) * plNy h (atP s k) + yx m = p
  have B := At.mk A.1 A.2 (Nat.div_lt_of_lt_mul (pair_lt A.4 A.3)) (E.mod_lt A.4.pos) |>.eq
  simp only [pa, E, Nat.div_add_mod', ← add_assoc (_ - _), hp] at B; refine ⟨⟨?_, (G.2 p B.1.2.2.2).2⟩, s, _, ?_, d', fun a b => ?_⟩; rotate_left
  --> ⊢ plD h (atP s k) ≥ 1472
  · have := @qD_eq _ _ l o _ K.1 J.1; only this F d'; /-> this : qD l o (sW (atP s k)) (sW (atP s j)) + sW (atP s k) + sW (atP s j) = pW (oPart o) + 6128 ∧ 1472 ≤ qD l o (sW (atP s k)) (sW (atP s j)) -/ omega
  --> a : deg m < qCut l o;  b : wZ (plD h (atP s k)) ≠ 1 ∨ yx m % 2 = 0
  --> ⊢ qMu l o p = qMuAt l o p k j (plD h (atP s k)) (yx m)
  · simp only [qMu.eq, qMuWord.eq, q0.eq, B, ↓reduceIte, Nat.div_add_mod', divmod A.3, c]; rw [if_pos, qMuAt.eq, qMuAt.eq, (R k hk).2 l hl 0 two_pos s hs, (R j hj).2 l hl 1 one_lt_two s hs]
    --> ⊢ yx m < cnt (plD h (atP s k)) (qCut l o) ∧ (wZ (plD h (atP s k)) ≠ 1 ∨ yx m % 2 = 0)
    rwa [and_iff_left b, ← @yx_ms s, yx_lt d', ms_eq.2.1]
  --> ⊢ Apx ((-1) ^ (zSign s (qD l o (sW k) (sW j)) + 0 * tSign 0 (sW k) (sW j) + atS s k + atS s j) * (↑rSig ^ deg m * G2 (𝔵 l) (oPart o) k j m)) (↑(qC l o p) - 2 ^ 48) (vExp l o) (Ee (↑(lRho l 0 k + lRho l 1 j) - 2 ^ 22) * Ee ↑(eLog l o (mc m)))
  have T := (G2_sym (x := 𝔵 l) (m := m) O.1 hk hj hs).ml (rSig ^ deg m); simp only [P] at T
  --> T : Sg (0 + msg s m + atS s k + atS s j) (↑rSig ^ deg m * G2 (𝔵 l) (oPart o) (atP s k) (atP s j) (ms s m)) (↑rSig ^ deg m * G2 (𝔵 l) (oPart o) k j m)
  rw [← T.mod (by rw [zSign.eq, msg, show qD .. % 4 / 3 = m.2.2.1 % 3 / 2 by only d; arith m]; simp), G2, ← amix_mul]
  --> ⊢ Apx (amix 0 (atP s j) fun a => ↑rSig ^ deg m * G1 (𝔵 l) (oPart o) (atP s k) a (ms s m)) (↑(qC l o p) - 2 ^ 48) (vExp l o) …
  refine (mix_ok (A := qB l o) (p := p - E + yx m * plN h) (d := 1) (r := nPw (lRho l 0 k) * eps' l o (ms s m)) hl one_lt_two J.1 ⟨by unfold eps'; positivity, le_rfl⟩ fun b hb w => ?_).of
    (by simp only [qC.eq, qCWord.eq, qBMix.eq, wmix_def, q0.eq, B, ↓reduceIte, Nat.div_add_mod', divmod A.3, c, E]) (G.2 p B.1.2.2.2).1 ?_
  --> b : ℕ;  hb : b < nSt;  w : sW b = sW (atP s j)
  --> ⊢ qB l o (p - E + yx m * plN h + sX b * 1) ≤ 2 ^ 49 ∧ Apx (↑rSig ^ deg m * G1 (𝔵 l) (oPart o) (atP s k) b (ms s m)) (↑(qB l o (p - E + yx m * plN h + sX b * 1)) - 2 ^ 48) (vExp l o) (rSt l 1 b * (nPw (lRho l 0 k) * eps' l o (ms s m)) + 0)
  · obtain ⟨A, -, -, -, a, -⟩ := M hb (w.trans J.2.2.1); rw [show _ + sX b * 1 = pa (plFirst (qi l o)) h (atP s k) (yx (ms s m)) (sX b) by rw [pa, yx_ms]; unfold E; only hp; /-> ⊢ p - (sX (atP s j) * plNy h (atP s k) + yx m) + yx m * plN h + sX b * 1 = plAt h (rwPos (h * nSt + atP s k)) - 4096 * plPos (plFirst (qi l o)) + (yx m * plN h + sX b) -/ omega]
    --> A : At (plFirst (qi l o)) (plFirst (qi l o + 1)) h (atP s k) (yx (ms s m)) (sX b)
    --> a : Apx ((-1) ^ (0 * (sG b + tSign 0 (pW (oPart o)) (sW b))) * ↑rSig ^ deg (ms s m) * G1 (𝔵 l) (oPart o) (atP s k) (atBar 0 b) (ms s m)) (↑(qB l o (pa (plFirst (qi l o)) h (atP s k) (yx (ms s m)) (sX b))) - 2 ^ 48) (vExp l o) (rSt l 1 (atBar 0 b) * (nPw (lRho l 0 (atP s k)) * eps' l o (ms s m)))
    --> ⊢ qB l o (pa (plFirst (qi l o)) h (atP s k) (yx (ms s m)) (sX b)) ≤ 2 ^ 49 ∧ Apx … (↑(qB l o (pa (plFirst (qi l o)) h (atP s k) (yx (ms s m)) (sX b))) - 2 ^ 48) (vExp l o) …
    exact ⟨(G.1.2 _ A.eq.1.2.2.2).2, by simpa [atBar.eq, (R k hk).2 l hl 0 two_pos s hs] using a⟩
  --> ⊢ (nPw (lRho l 1 (atP s j)) - 1) * (nPw (lRho l 0 k) * eps' l o (ms s m)) + 31 * 0 + nPw (4096 * vExp l o) ≤ … * Ee ↑(eLog l o (mc m))
  replace M := (M J.1 J.2.2.1).2.2.2.2.2; rw [(R k hk).2 l hl 0 two_pos s hs] at M
  --> M : nPw (4096 * vExp l o) ≤ nPw (lRho l 0 k) * eps' l o (ms s m)
  grw [M, (R j hj).2 l hl 1 one_lt_two s hs, mul_zero, add_zero, sub_one_mul, sub_add_cancel]; only hm hl hB; rw [eps', eps_ms (by have := cuts hl; omega)]; /-> ⊢ nPw (lRho l 1 j) * (nPw (lRho l 0 k) * Ee (↑(eLog l o (mc m)) - 2 ^ 21)) ≤ … -/ logs

lemma qRest_le : ∑ m ∈ mos n, mWt l (deg m) * ∑ k ∈ range nSt, ∑ j ∈ range nSt, ‖G2 (𝔵 l) (oPart o) k j m‖ ^ 2 ≤ qRest l o := by
  rw [← sum_filter_add_sum_filter_not _ (2 * dCut l 1 ≤ deg ·), qRest.eq]; refine add_le_add (mSum_le hl ho) ?_; split; swap
  --> h✝ : ¬l = 3
  --> ⊢ ∑ x ∈ mos n with ¬2 * dCut l 1 ≤ deg x, mWt l (deg x) * ∑ k ∈ range nSt, ∑ j ∈ range nSt, ‖G2 (𝔵 l) (oPart o) k j x‖ ^ 2 ≤ ↑0 * nPw (4096 * qe l o + dPair o 1) ^ 2
  · have := (qOk.iff.1 Q).2.1.resolve_left ‹_›; rw [qFar.eq, qCut.eq] at this; rw [sum_eq_zero fun m h => ?_]; /-> this : 2 * dCut l 1 = 2 * dCut l 0  ⊢ 0 ≤ ↑0 * nPw (4096 * qe l o + dPair o 1) ^ 2 -/ simp
    --> this : 2 * dCut l 1 = 2 * dCut l 0;  m : Mo;  h : m ∈ {x ∈ mos n | ¬2 * dCut l 1 ≤ deg x}
    --> ⊢ mWt l (deg m) * ∑ k ∈ range nSt, ∑ j ∈ range nSt, ‖G2 (𝔵 l) (oPart o) k j m‖ ^ 2 = 0
    simp at h; simp [mWt.eq, ‹¬l = 3›]; /-> h : deg m ≤ n ∧ deg m < 2 * dCut l 1  ⊢ (dAl l 0 = 0 ∧ ¬m = 0 ∨ ¬2 * dCut l 0 - deg m = 0) ∨ … = 0 -/ omega
  --> h✝ : l = 3
  --> ⊢ ∑ x ∈ mos n with ¬2 * dCut l 1 ≤ deg x, mWt l (deg x) * ∑ k ∈ range nSt, ∑ j ∈ range nSt, ‖G2 (𝔵 l) (oPart o) k j x‖ ^ 2 ≤ ↑(∑ k ∈ range nSt, ∑ l_1 ∈ range nSt, qEnt l o k l_1) * nPw (4096 * qe l o + dPair o 1) ^ 2
  simp only [mul_sum, sum_comm (t := range nSt) (s := filter ..), Nat.cast_sum, sum_mul, qEnt.eq]; refine range_le fun k hk => range_le fun j hj => ?_
  --> k : ℕ;  hk : k < nSt;  j : ℕ;  hj : j < nSt  ⊢ (long)
  refine sum_rel (fun m y => Bal (oPart o) k j m ∧ yx m = y) (fun m h z => ?_) fun _ _ _ a b => yx_inj (by only a b; omega) (a.2.trans b.2.symm)
  --> m : Mo;  h : m ∈ {x ∈ mos n | ¬2 * dCut l 1 ≤ deg x}
  --> z : mWt l (deg m) * ‖G2 (𝔵 l) (oPart o) k j m‖ ^ 2 ≠ 0  ⊢ (long)
  have f := (G2_nz (l := l) (m := m) (by omega) (oPart_eq o ho).1 hk hj fun e => by simp [e] at z).1; simp at h; have D := @qD_eq j k l o _ hk hj
  --> f : Bal (oPart o) k j m;  h : deg m ≤ n ∧ deg m < 2 * dCut l 1
  --> D : qD l o (sW k) (sW j) + sW k + sW j = pW (oPart o) + 6128 ∧ 1472 ≤ qD l o (sW k) (sW j)  ⊢ (long)
  replace D : mw m + 2048 = qD l o (sW k) (sW j) := by only D f; omega
  refine ⟨_, mem_range.2 ((yx_lt D).2 (qFar.eq .. ▸ h.2)), ⟨f, rfl⟩, ?_⟩; have i : deg m < 128 := by have := @cuts l _ (by omega); only this h; /-> this : dCut l 0 ≤ dCut l 1 ∧ dCut l 1 ≤ kCut l ∧ kCut l = min (hReg l) 64 ∧ dCut l 0 ≤ 32 ∧ hReg 8 ≤ dCut 3 0 ∧ dCut 3 0 ≤ 32 ∧ (dCut l 0 = hReg l ∨ (l + 1) / 2 ≠ 3) -/ omega
  have A := (qC_ok Q hl ho hk hj f h.2 rfl).1.1; subst l; only A i D hB; rw [monId_yx D, (mc_eq i).2.2.2.1, qe.eq]; generalize qC .. = w, G2 .. = z, lRho .. + _ = r at *
  --> D : mw m + 2048 = ↑(qD 3 o (sW k) (sW j));  w : ℕ;  z : ℂ;  r : ℕ
  --> A : Apx ((-1) ^ qSgn 3 o k j * (↑rSig ^ deg m * z)) (↑w - 2 ^ 48) (vExp 3 o) (Ee (↑r - 2 ^ 22) * Ee ↑(eLog 3 o (mc m)))
  --> ⊢ mWt 3 (deg m) * ‖z‖ ^ 2 ≤ ↑((nScl (nDist w 281474976710656 + nUp (r + eLog 3 o (mc m) - 4096 * (vExp 3 o + 768))) (qMul 3 o (deg m)) + 1) * (nScl (nDist w 281474976710656 + nUp (r + eLog 3 o (mc m) - 4096 * (vExp 3 o + 768))) (qMul 3 o (deg m)) + 1)) * nPw (4096 * vExp 3 o + dPair o 1) ^ 2
  have F := (Lg.ee (lFar (deg m) - 2 ^ 20 - dPair o 1 + (32 : ℕ) * 4096)).mono.up.trans_eq (congrArg _ (qMul.eq 3 o (deg m)).symm)
  --> F : Ee (↑(lFar (deg m)) - 2 ^ 20 - ↑(dPair o 1) + ↑32 * 4096) ≤ ↑(qMul 3 o (deg m))
  have E := ((Lg.ee (r - 2 ^ 22)).mul (.ee (eLog 3 o (mc m))) |>.div ((4096 * vExp 3 o : ℕ) - 2 ^ 20)).mono.up (n := r + eLog 3 o (mc m) - 4096 * (vExp 3 o + 768))
  --> E : Ee (↑r - 2 ^ 22) * Ee ↑(eLog 3 o (mc m)) / Ee (↑(4096 * vExp 3 o) - 2 ^ 20) ≤ ↑(nUp (r + eLog 3 o (mc m) - 4096 * (vExp 3 o + 768)))
  rw [Nat.cast_mul, ← sq, ← mul_pow, ← Real.sq_sqrt (mWt_nonneg (by simp)), ← mul_pow]; gcongr ?_ ^ 2
  --> ⊢ √(mWt 3 (deg m)) * ‖z‖ ≤ ↑… * nPw (4096 * vExp 3 o + dPair o 1)
  grw [Nat.cast_succ, ← (nScl_le ..).2, ← F, Nat.cast_add, ← E, Ee_add, Ee_sub _ (dPair ..), ← Ee_two, ← nPw_eq, ← nPw_eq, ← hB.kr.lFar_ _ i, lFarR.eq, ← (norm_sub_norm_le ..).trans A]
  --> ⊢ √(mWt 3 (deg m)) * ‖z‖ ≤ (↑(nDist w 281474976710656) + (‖(-1) ^ qSgn 3 o k j * (↑rSig ^ deg m * z)‖ - ‖↑((↑w - 2 ^ 48) * nPw (4096 * vExp 3 o))‖) / nPw (4096 * vExp 3 o)) * (√(mWt 3 (deg m)) / rSig ^ deg m / Ee ↑(dPair o 1) * 2 ^ 32) / 2 ^ 32 * nPw (4096 * vExp 3 o + dPair o 1)
  rw [Complex.norm_real, show nPw (_ + _) = nPw (4096 * vExp 3 o) * Ee (dPair o 1) by only; logs]; norm_num [abs_of_pos, nPw_pos, rSig_pos]; /-> ⊢ √(mWt 3 (deg m)) * ‖z‖ ≤ (|↑w - 281474976710656| + (rSig ^ deg m * ‖z‖ - |↑w - 281474976710656| * nPw (4096 * vExp 3 o)) / nPw (4096 * vExp 3 o)) * (… * 4294967296) / 4294967296 * (nPw (4096 * vExp 3 o) * Ee ↑(dPair o 1)) -/ exact le_of_eq (by field_simp; /-> ⊢ √(mWt 3 (deg m)) * ‖z‖ * rSig ^ deg m = √(mWt 3 (deg m)) * (… + (‖z‖ * rSig ^ deg m - |↑w - 281474976710656| * nPw (4096 * vExp 3 o))) -/ ring)

omit Q hl ho hB hC
structure Cel (l o a b u v) : Prop where (A : Itm l o 0 a u) (B : Itm l o 1 b v) (w : qJw l o b = qJw l o a) (J : l = 3 → jbOk o (qJw l o a) = 0) (z : l ≠ 3 → v = 0)
lemma Cel.eq (C : Cel l o a b u v) : qMo l o a = mc u ∧ qMo l o b = mc v ∧ uN (mc u) = deg u ∧ uN (mc v) = deg v := by
  simp only [C.A.eq, C.B.eq, mc_eq (C.A.lt.1.trans (by simp)), mc_eq (C.B.lt.1.trans (by simp)), and_self]
include Q hl ho hB hC
def MN (l o k j u v) := if deg u + deg v < qCut l o then MV l (oPart o) k j u v else 0
theorem MV_ok (C : Cel l o a b u v) (hk : InGr (qGr l o a) k) (hj : InGr (qGr l o b) j) (hn : xn l o a b = n) (hd : xD l o a b = d) :
    let M := rSig ^ (deg u + deg v) * MN l o k j u v; let κ := nPw (4096 * vExp l o) / 2 ^ 5
    (n = 0 → M = 0) ∧ ‖M‖ ≼ xKap l o a b + qMu l o (qAt l o k j + (n - 1)) - 5 * 2 ^ 20 ∧ ‖(-1) ^ qSgn l o k j * M - (sint (nSgn (wKer l o a b (qAt l o k j)) (n * 18014398509481984)) * κ : ℝ)‖ ≤
      (if n = 0 then 0 else Ee (xKap l o a b + lRho l 0 k + lRho l 1 j + qErr l o (d - 1472) (n - 1) - 7 * 2 ^ 20)) + κ * 256 := by
  intro M κ; have D := @qD_eq j k l o _ hk.1 hj.1; rw [show qD .. = d by simp only [← hd, xD.eq, xg.eq, xh.eq, hk.2, hj.2]] at D
  --> M : ℂ;  κ : ℝ;  D : d + sW k + sW j = pW (oPart o) + 6128 ∧ 1472 ≤ d
  --> ⊢ (n = 0 → M = 0) ∧ ‖M‖ ≼ ↑(xKap l o a b) + ↑(qMu l o (qAt l o k j + (n - 1))) - 5 * 2 ^ 20 ∧ ‖(-1) ^ qSgn l o k j * M - ↑(sint (nSgn (wKer l o a b (qAt l o k j)) (n * 18014398509481984)) * κ)‖ ≤ (if n = 0 then 0 else Ee (↑(xKap l o a b) + ↑(lRho l 0 k) + ↑(lRho l 1 j) + ↑(qErr l o (d - 1472) (n - 1)) - 7 * 2 ^ 20)) + κ * 256
  have e : mw u + mw v + 2048 = d := by
    have x := C.A.lab; have y := C.B.lab; simp only [← hk.2, ← hj.2, C.w, qLab.eq, one_ne_zero, ↓reduceIte, qFlip.eq, qAll_eq] at x y
    --> x : mw u + ↑(sW k) = ↑(qJw l o a);  y : mw v + ↑(sW j) = ↑(pW (oPart o) + 4080 - qJw l o a)
    have := And.intro (mw_le u).2.1 (And.intro C.A.lt.1 (isSt hk.1).w.2.1); only x y D this; /-> this : mw u ≤ 16 * ↑(deg u) ∧ deg u < 64 ∧ sW k < 2304 -/ omega
  have K := xKap.eq l o a b; have W := wKer.eq l o a b (qAt l o k j); simp only [wCo.eq, C.eq, hd, hn] at W; simp only [xn.eq, xN.eq, C.eq, hd] at hn K
  --> W : wKer l o a b (qAt l o k j) = ∑ x ∈ range n, cMul2 (2048 * qC l o (qAt l o k j + x)) (if l = 3 then krWord (mc u) (mc v) (monId d x) else if monId d x = mc u then 864691128455135232 else 576460752303423488)
  --> hn : (if deg u + deg v < qCut l o then cnt d ((deg u + deg v) / 2 * 2 + 2) else 0) = n
  --> K : xKap l o a b = if deg u + deg v < qCut l o then qKap l o (mc u) (mc v) else 0
  have hM : M = _ * ite .. := rfl; clear_value M; replace C := C.z; rw [MV] at hM; generalize hN : deg u + deg v = N at *
  --> C : l ≠ 3 → v = 0;  N : ℕ;  hN : deg u + deg v = N
  --> hn : (if N < qCut l o then cnt d (N / 2 * 2 + 2) else 0) = n
  --> K : xKap l o a b = if N < qCut l o then qKap l o (mc u) (mc v) else 0
  --> hM : M = ↑rSig ^ N * if N < qCut l o then ∑ m ∈ mos N, ↑(krl l u v m) * G2 (𝔵 l) (oPart o) k j m else 0
  rw [show Numerics.cnt .. = Numerics.cnt d (N + 1) by
    only e hN; refine eq_of_forall_lt_iff fun _ => ⟨fun h => ?_, fun h => ?_⟩ <;> obtain ⟨m, a, b, rfl⟩ := yx_ex h <;> rw [yx_lt a] <;> have := @mw_par m u v <;> omega] at hn
  --> hn : (if N < qCut l o then cnt d (N + 1) else 0) = n
  choose! μ U using fun z => @yx_ex d (N + 1) z
  --> μ : ℕ → Mo;  U : ∀ z < cnt d (N + 1), mw (μ z) + 2048 = ↑d ∧ deg (μ z) < N + 1 ∧ yx (μ z) = z
  replace hM : M = ∑ z ∈ range n, cof l u v (μ z) * (rSig ^ deg (μ z) * G2 (𝔵 l) (oPart o) k j (μ z)) := by
    only hM hn U e hN; rw [hM, ← hn]; split; swap; /-> h✝ : ¬N < qCut l o  ⊢ ↑rSig ^ N * 0 = ∑ x ∈ range 0, ↑(cof l u v (μ x)) * (↑rSig ^ deg (μ x) * G2 (𝔵 l) (oPart o) k j (μ x)) -/ simp
    --> h✝ : N < qCut l o
    --> ⊢ ↑rSig ^ N * ∑ m ∈ mos N, ↑(krl l u v m) * G2 (𝔵 l) (oPart o) k j m = ∑ x ∈ range (cnt d (N + 1)), ↑(cof l u v (μ x)) * (↑rSig ^ deg (μ x) * G2 (𝔵 l) (oPart o) k j (μ x))
    rw [← sum_yx e, mul_sum, sum_filter]; refine sum_congr rfl fun m h => ?_; rw [mem_mos] at h; split
    --> m : Mo;  h : deg m ≤ N;  h✝ : mw m = mw u + mw v
    --> ⊢ ↑rSig ^ N * (↑(krl l u v m) * G2 (𝔵 l) (oPart o) k j m) = ↑(cof l u v (μ (yx m))) * (↑rSig ^ deg (μ (yx m)) * G2 (𝔵 l) (oPart o) k j (μ (yx m)))
    · specialize U (yx m) ((yx_lt (by omega)).2 (by omega)); rw [yx_inj (by omega) U.2.2, cof, hN, ← pow_sub_mul_pow _ h]; push_cast; /-> U : mw (μ (yx m)) + 2048 = ↑d ∧ deg (μ (yx m)) < N + 1 ∧ yx (μ (yx m)) = yx m  ⊢ ↑rSig ^ (N - deg m) * ↑rSig ^ deg m * … = ↑(krl l u v m) * ↑rSig ^ (N - deg m) * (↑rSig ^ deg m * G2 (𝔵 l) (oPart o) k j m) -/ ring1
    --> m : Mo;  h : deg m ≤ N;  h✝ : ¬mw m = mw u + mw v
    --> ⊢ ↑rSig ^ N * (↑(krl l u v m) * G2 (𝔵 l) (oPart o) k j m) = 0
    rw [krl]; split_ifs; rw [not_imp_comm.1 (krn_ne · |>.1) ‹_›]; /-> h✝ : l = 3  ⊢ ↑rSig ^ N * (↑0 * G2 (𝔵 l) (oPart o) k j m) = 0 -/ all_goals simp_all [mw]
  obtain _ | y := n; simp [hM, W, κ]; /-> W : wKer l o a b (qAt l o k j) = ∑ x ∈ range 0, …;  hn : (if N < qCut l o then cnt d (N + 1) else 0) = 0;  hM : M = ∑ z ∈ range 0, ↑(cof l u v (μ z)) * (↑rSig ^ deg (μ z) * G2 (𝔵 l) (oPart o) k j (μ z))  ⊢ 0 ≤ nPw (4096 * vExp l o) / 2 ^ 5 -/ positivity
  --> y : ℕ;  W : wKer l o a b (qAt l o k j) = ∑ x ∈ range (y + 1), …
  --> hn : (if N < qCut l o then cnt d (N + 1) else 0) = y + 1
  --> hM : M = ∑ z ∈ range (y + 1), ↑(cof l u v (μ z)) * (↑rSig ^ deg (μ z) * G2 (𝔵 l) (oPart o) k j (μ z))
  --> ⊢ (y + 1 = 0 → M = 0) ∧ ‖M‖ ≼ ↑(xKap l o a b) + ↑(qMu l o (qAt l o k j + (y + 1 - 1))) - 5 * 2 ^ 20 ∧ ‖(-1) ^ qSgn l o k j * M - ↑(sint (nSgn (wKer l o a b (qAt l o k j)) ((y + 1) * 18014398509481984)) * κ)‖ ≤ (if y + 1 = 0 then 0 else Ee (… + ↑(qErr l o (d - 1472) (y + 1 - 1)) - 7 * 2 ^ 20)) + κ * 256
  have L : N < qCut l o := by only hn; grind
  rw [if_pos L] at hn K; simp only [hn] at U; have L' : N < 64 := by have := @cuts l _ (by omega); rw [qCut.eq] at L; only L this; /-> L : N < 2 * dCut l 0;  this : dCut l 0 ≤ dCut l 1 ∧ dCut l 1 ≤ kCut l ∧ kCut l = min (hReg l) 64 ∧ dCut l 0 ≤ 32 ∧ hReg 8 ≤ dCut 3 0 ∧ dCut 3 0 ≤ 32 ∧ (dCut l 0 = hReg l ∨ (l + 1) / 2 ≠ 3) -/ omega
  --> K : xKap l o a b = qKap l o (mc u) (mc v);  hn : cnt d (N + 1) = y + 1
  --> U : ∀ z < y + 1, mw (μ z) + 2048 = ↑d ∧ deg (μ z) < N + 1 ∧ yx (μ z) = z
  have w {z} (h : z < y + 1) : mw (μ z) = mw u + mw v := by have := (U z h).1; only this e; /-> this : mw (μ z) + 2048 = ↑d -/ omega
  have Y := lt_add_one y; have P := hN ▸ mw_par (w Y); have T := yx_top (U y Y).1 (by rw [hn, (U y Y).2.2]) P.1; rw [(U y Y).2.2] at T P
  --> Y : y < y + 1;  P : deg (μ y) % 2 = N % 2 ∧ y ≤ deg (μ y);  T : deg (μ y) = N ∧ (wZ d ≠ 1 ∨ y % 2 = 0)
  have c {z} (h : z < y + 1) := @cof_le l o _ u v _ (by have := U z h; only this hN L'; omega) (@w z h) C; simp only [hN, ← K, Ee_add] at c
  --> c : ∀ {z : ℕ}, z < y + 1 → |cof l u v (μ z)| ≼ ↑(xKap l o a b) - 3 * 2 ^ 20 + -↑((4096 - lSig) * (N - deg (μ z))) ∧ |cof l u v (μ z)| ≤ 1.1 ∧ |sw (if l = 3 then krWord (mc u) (mc v) (mc (μ z)) else if mc (μ z) = mc u then 864691128455135232 else 576460752303423488) - 2 ^ 58 * cof l u v (μ z)| ≤ 41
  have q {z} (h : z < y + 1) := @qC_ok j k l o (qAt l o k j + z) (μ z) _ _ Q hl ho hk.1 hj.1 (by have := U z h; only this D; /-> z : ℕ;  this : mw (μ z) + 2048 = ↑d ∧ deg (μ z) < N + 1 ∧ yx (μ z) = z  ⊢ Bal (oPart o) k j (μ z) -/ omega)
    (by have := And.intro (U z h) (@cuts l _ (by omega)).1; rw [qCut.eq] at L; only this L; omega) (by rw [(U z h).2.2])
  let g (z) := Ee (-((4096 - lSig) * (N - deg (μ z)) : ℕ)); let S := ∑ z ∈ range (y + 1), cof l u v (μ z) * (qC l o (qAt l o k j + z) - 2 ^ 48)
  have G {s} {d' : ℕ} (e : mw (ms s (μ y)) + 2048 = d') {z} (h : z < y + 1) : eLog l o (monId d' z) = eLog l o (mc (μ z)) ∧ uN (monId d' z) = deg (μ z) := by
    rw [((Mir.mw s (μ y)).iff (.mw s (μ z)) (by simp)).2 (by rw [w Y, w h])] at e; replace e := monId_yx e; specialize U z h; only e U L'
    --> U : mw (μ z) + 2048 = ↑d ∧ deg (μ z) < N + 1 ∧ yx (μ z) = z
    --> e : monId d' (yx (ms s (μ z))) = mc (ms s (μ z))
    rw [yx_ms, U.2.2] at e; /-> e : monId d' z = mc (ms s (μ z)) -/ rw [e, eps_ms, (mc_eq _).2.2.2.1] <;> (try simp) <;> omega
  have E {s} {d' : ℕ} (e : mw (ms s (μ y)) + 2048 = d') (i : 1472 ≤ d') :
      ‖(-1) ^ qSgn l o k j * M - (S * nPw (4096 * vExp l o) : ℝ)‖ ≼ qErr l o (d' - 1472) y - (7 * 2 ^ 20 - (xKap l o a b + lRho l 0 k + lRho l 1 j)) := by
    have := (yx_lt e).2 (ms_eq.2.1.trans T.1 ▸ L); rw [yx_ms, (U y Y).2.2] at this
    --> this : y < cnt d' (qCut l o)
    rw [show qErr .. = lse (y + 1) fun z => eLog l o (monId d' z) - krGap d' y z by simp only [qErr.eq, lse_def, Nat.sub_add_cancel i, Nat.min_eq_left this], hM]
    --> ⊢ ‖(-1) ^ qSgn l o k j * ∑ z ∈ range (y + 1), ↑(cof l u v (μ z)) * (↑rSig ^ deg (μ z) * G2 (𝔵 l) (oPart o) k j (μ z)) - ↑(S * nPw (4096 * vExp l o))‖ ≼ ↑(lse (y + 1) fun z => eLog l o (monId d' z) - krGap d' y z) - …
    simp only [S, mul_sum, sum_mul, mul_left_comm ((-1 : ℂ) ^ _) (cof ..), mul_assoc]
    --> ⊢ ‖∑ x ∈ range (y + 1), ↑(cof l u v (μ x)) * ((-1) ^ qSgn l o k j * (↑rSig ^ deg (μ x) * G2 (𝔵 l) (oPart o) k j (μ x))) - ↑(∑ x ∈ range (y + 1), cof l u v (μ x) * ((↑(qC l o (qAt l o k j + x)) - 2 ^ 48) * nPw (4096 * vExp l o)))‖ ≼ …
    refine (Lg.lse fun z h => ?_).of (norm_lin fun z h _ => (q (mem_range.1 h)).1.1) le_rfl
    --> z : ℕ;  h : z < y + 1
    --> ⊢ |cof l u v (μ z)| * (Ee (↑(lRho l 0 k + lRho l 1 j) - 2 ^ 22) * Ee ↑(eLog l o (mc (μ z)))) ≼ ↑(eLog l o (monId d' z) - krGap d' y z) - …
    refine ((c h).1.mul (.mul (.ee _) (.ee _))).mono ?_; simp only [krGap.eq, G e h, G e Y, T]; only; /-> ⊢ ↑(xKap l o a b) - 3 * 2 ^ 20 + -↑((4096 - lSig) * (N - deg (μ z))) + (↑(lRho l 0 k + lRho l 1 j) - 2 ^ 22 + ↑(eLog l o (mc (μ z)))) ≤ ↑(eLog l o (mc (μ z)) - (4096 - lSig) * (N - deg (μ z))) - … -/ omega
  simp only [Nat.succ_ne_zero, Nat.add_sub_cancel, ↓reduceIte, false_implies, true_and]; constructor; swap
  --> ⊢ … ≤ Ee (… + ↑(qErr l o (d - 1472) y) - 7 * 2 ^ 20) + κ * 256
  · refine near_trans ((@E 0 d (by simpa [ms] using (U y Y).1) D.2).2.trans (Ee_le (by only; omega))) κ
      ((abs_sum_le fun z h => cMul2_near (q h).1.2 (c h).2).trans (by only P T L'; norm_cast; omega)) ?_
    --> ⊢ κ * ∑ e ∈ range (y + 1), (↑(cMul2 (2048 * qC l o (qAt l o k j + e)) (if l = 3 then krWord (mc u) (mc v) (mc (μ e)) else if mc (μ e) = mc u then 864691128455135232 else 576460752303423488)) - 2 ^ 54 - 32 * (cof l u v (μ e) * (↑(qC l o (qAt l o k j + e)) - 2 ^ 48))) = … * κ - S * nPw (4096 * vExp l o)
    rw [nSgn_eq, W, sum_sub_distrib, sum_sub_distrib, ← mul_sum, ← Nat.cast_sum, range_congr fun z h => by rw [← monId_yx (U z h).1, (U z h).2.2]]; simp [κ, S]; ring1
  --> ⊢ ‖M‖ ≼ ↑(xKap l o a b) + ↑(qMu l o (qAt l o k j + y)) - 5 * 2 ^ 20
  obtain ⟨s, d', i, e', m⟩ := (q Y).2; rw [T.1, (U y Y).2.2, Ne, (wQ_ms (U y Y).1 e').2.1] at m; rw [m L T.2, qMuAt.eq, qe.eq]
  --> s d' : ℕ;  i : d' ≥ 1472;  e' : mw (ms s (μ y)) + 2048 = ↑d'
  --> m : N < qCut l o → ¬wZ d = 1 ∨ y % 2 = 0 → qMu l o (qAt l o k j + y) = qMuAt l o (qAt l o k j + y) k j d' y
  --> ⊢ ‖M‖ ≼ ↑(xKap l o a b) + ↑(nLg (qAmp l o (qAt l o k j + y) (4096 * d' + 65 * y) y + nUp (lRho l 0 k + lRho l 1 j + qErr l o (d' - 1472) y - 4096 * (vExp l o + 768))) + 4096 * vExp l o) - 5 * 2 ^ 20
  have A : |S| ≤ Ee (xKap l o a b - 3 * 2 ^ 20) * qAmp l o (qAt l o k j + y) (4096 * d' + 65 * y) y := by
    grw [qAmp.eq, Nat.cast_sum, mul_sum, abs_sum_le_sum_abs]; refine sum_cover (y - ·) fun z h n => ?_; rw [mem_range] at h; refine ⟨y - z, mem_range.2 ?_, by only h; omega, ?_⟩
    --> z : ℕ;  h : z < y + 1;  n : |cof l u v (μ z) * (↑(qC l o (qAt l o k j + z)) - 2 ^ 48)| ≠ 0
    --> ⊢ y - z < if l = 3 then y + 1 else min (y + 1) 2
    · split; only; /-> ⊢ y - z < y + 1 -/ omega
      --> h✝ : ¬l = 3  ⊢ y - z < min (y + 1) 2
      simp [cof, krl, ‹¬l = 3›] at n; have := And.intro (U z h) (U y Y); simp only [n] at this hN; only this hN T; generalize μ y = m at *
      --> hN : deg u + deg 0 = N;  m : Mo;  T : deg m = N ∧ (wZ d ≠ 1 ∨ y % 2 = 0)
      --> this : (mw u + 2048 = ↑d ∧ deg u < N + 1 ∧ yx u = z) ∧ mw m + 2048 = ↑d ∧ deg m < N + 1 ∧ yx m = y
      have := wQ_eq this.1.1; have := @wQ_eq d m (by omega); simp [yx, deg_eq] at *; split_ifs at * <;> omega
    --> z : ℕ;  h : z < y + 1;  n : |cof l u v (μ z) * (↑(qC l o (qAt l o k j + z)) - 2 ^ 48)| ≠ 0
    --> ⊢ |cof l u v (μ z) * (↑(qC l o (qAt l o k j + z)) - 2 ^ 48)| ≤ Ee (↑(xKap l o a b) - 3 * 2 ^ 20) * ↑(nScl (2 * nDist (qC l o (qAt l o k j + y - (y - z))) 281474976710656) (krDamp (4096 * d' + 65 * y - (y - z))) + 1)
    have := (Lg.ee (-((4096 - lSig) * (N - deg (μ z)) : ℕ) + (31 : ℕ) * 4096)).mono (b := (126976 - krGap d' y z : ℕ)) (by simp only [krGap.eq, G e' h, G e' Y, T]; only; /-> ⊢ -↑((4096 - lSig) * (N - deg (μ z))) + ↑31 * 4096 ≤ ↑(126976 - (4096 - lSig) * (N - deg (μ z))) -/ omega)
    --> this : Ee (-↑((4096 - lSig) * (N - deg (μ z))) + ↑31 * 4096) ≼ ↑(126976 - krGap d' y z)
    have i : z < 64 ∧ y < 64 ∧ 4096 * d' + 65 * y - (y - z) = (d' * 64 + y) * 64 + z ∧ qAt l o k j + y - (y - z) = qAt l o k j + z := by only h P T L'; omega
    simp only [krDamp.eq, i, ← Nat.div_div_eq_div_mul _ 64 64, divmod i.1, divmod i.2.1]
    --> ⊢ … ≤ Ee (↑(xKap l o a b) - 3 * 2 ^ 20) * ↑(nScl (2 * nDist (qC l o (qAt l o k j + z)) 281474976710656) (nUp (126976 - krGap d' y z)) + 1)
    grw [Nat.cast_succ, ← (nScl_le ..).2, ← this.up, abs_mul, (c h).1.2, Ee_add, Ee_add, ← Ee_two]; only; norm_num; /-> ⊢ Ee (↑(xKap l o a b) - 3145728) * Ee (-(↑(4096 - lSig) * ↑(N - deg (μ z)))) * |↑(qC l o (qAt l o k j + z)) - 281474976710656| ≤ Ee (↑(xKap l o a b) - 3145728) * (2 * |↑(qC l o (qAt l o k j + z)) - 281474976710656| * (Ee (-(↑(4096 - lSig) * ↑(N - deg (μ z)))) * 2147483648) / 4294967296) -/ exact le_of_eq (by ring)
  replace E := (((E e' i).div (xKap l o a b - 3 * 2 ^ 20)).div ((4096 * vExp l o : ℕ) - 2 ^ 20)).mono (by only; omega) |>.up (n := lRho l 0 k + lRho l 1 j + qErr l o (d' - 1472) y - 4096 * (vExp l o + 768))
  --> E : … / Ee (↑(xKap l o a b) - 3 * 2 ^ 20) / Ee (↑(4096 * vExp l o) - 2 ^ 20) ≤ ↑(nUp (lRho l 0 k + lRho l 1 j + qErr l o (d' - 1472) y - 4096 * (vExp l o + 768)))
  clear_value S; only A E hB; generalize qAmp .. = x, nUp _ = z at *
  --> x z : ℕ;  A : |S| ≤ Ee (↑(xKap l o a b) - 3 * 2 ^ 20) * ↑x
  --> E : ‖(-1) ^ qSgn l o k j * M - ↑(S * nPw (4096 * vExp l o))‖ / Ee (↑(xKap l o a b) - 3 * 2 ^ 20) / Ee (↑(4096 * vExp l o) - 2 ^ 20) ≤ ↑z
  --> ⊢ ‖M‖ ≼ ↑(xKap l o a b) + ↑(nLg (x + z) + 4096 * vExp l o) - 5 * 2 ^ 20
  refine (((Lg.ee (xKap l o a b - 3 * 2 ^ 20)).mul (.lg (x + z))).mul (.pw (n := 4096 * vExp l o) le_rfl)).of ?_
  --> ⊢ ‖M‖ ≤ Ee (↑(xKap l o a b) - 3 * 2 ^ 20) * ↑(x + z) * nPw (4096 * vExp l o)
  grw [← nPw_eq, div_le_iff₀ pos, div_le_iff₀ pos, ← norm_sub_norm_le] at E; simp [abs_of_pos (nPw_pos _)] at E; grw [E, A]; push_cast; /-> E : ‖M‖ ≤ ↑z * nPw (4096 * vExp l o) * Ee (↑(xKap l o a b) - 3145728) + |S| * nPw (4096 * vExp l o)  ⊢ ↑z * nPw (4096 * vExp l o) * Ee (↑(xKap l o a b) - 3145728) + Ee (↑(xKap l o a b) - 3145728) * ↑x * nPw (4096 * vExp l o) ≤ Ee (↑(xKap l o a b) - 3145728) * (↑x + ↑z) * nPw (4096 * vExp l o) -/ linarith

omit Q hl ho hC
lemma inGr (h : a < nGrp) (l : t < grN a) : InGr a (grAt a t) := (hB.box.groups a h).2 t l
lemma big_sum {f : ℕ → ℕ} (h : ∑ r ∈ range n, Ee (f r - b + 256) ≼ a - b + 256) (l : nBig (a + 256 - b) < 2 ^ 24) : ∑ r ∈ range n, nBig (f r - b) ≤ nBig (a + 256 - b) + n * 2 := by
  refine (Nat.cast_le (α := ℝ)).1 ?_; push_cast; grw [← h.mono.cap.resolve_right l.not_ge, range_le fun _ _ => nBig_le .., sum_add_distrib]; /-> ⊢ ∑ x ∈ range n, Ee (↑(f x) - ↑b + 256) + ∑ x ∈ range n, 2 ≤ ∑ r ∈ range n, Ee (↑(f r) - ↑b + 256) + ↑n * 2 -/ simp
include hC
def esq (l o T f k j u v) := (‖rSig ^ (deg u + deg v) * (MN l o k j u v - PV l (oPart o) k j u v)‖ * (Ee (4096 * (518 - (T : ℕ))) / 2 ^ 6)) ^ 2 * 2 ^ (f + if deg u + deg v < qCut l o then 0 else 1 : ℕ)
lemma esq_nonneg : 0 ≤ esq l o t c k j u v := by unfold esq; /-> ⊢ 0 ≤ (‖↑rSig ^ (deg u + deg v) * (MN l o k j u v - PV l (oPart o) k j u v)‖ * (Ee (4096 * (518 - ↑t)) / 2 ^ 6)) ^ 2 * 2 ^ (c + if deg u + deg v < qCut l o then 0 else 1) -/ positivity
variable (U : uOk = 0) (C : Cel l o a b u v)
include Q hl ho U C
lemma wSq_le (hi : i < xR l o a b) (hj : j < xC l o a b) (hk : grAt (qGr l o a) i = k) (hc : grAt (qGr l o b) j = c) : let τ := esq l o (xT l o a b) (wOrb o (qJw l o a)) k c u v
    (wAdr l o a b i j = qAt l o k c ∧ wInfo l o a b (2 * i + 1) = qGet l o (qRw l o a k) 0 ∧ wInfo l o a b (2 * (xR l o a b + j) + 1) = qGet l o (qRw l o b c) 0) ∧ τ ≤ wSq l o a b i j ∧
    let n := nBig (2 * (qGet l o (qRw l o a k) 0 + qGet l o (qRw l o b c) 0) - xBase l o a b) + if xn l o a b = 0 then 0 else nBig (2 * (xKap l o a b + qMu l o (qAt l o k c + (xn l o a b - 1))) - xBase l o a b)
    n < 2 ^ 24 → τ ≤ 2 ^ 15 * n := by
  have K := hk ▸ inGr C.A.lt.2.1 (t := i) (by rwa [xR.eq, qGn.eq] at hi); have J := hc ▸ inGr C.B.lt.2.1 (t := j) (by rwa [xC.eq, qGn.eq] at hj)
  --> K : InGr (qGr l o a) k;  J : InGr (qGr l o b) c
  refine (and_iff_left_of_imp fun I => ?_).2 (by simp [wAdr.eq, wInfo.eq, qAt.eq, xg.eq, xh.eq, Nat.mul_add_div, hi, hk, hc, K.2, J.2])
  --> I : wAdr l o a b i j = qAt l o k c ∧ wInfo l o a b (2 * i + 1) = qGet l o (qRw l o a k) 0 ∧ wInfo l o a b (2 * (xR l o a b + j) + 1) = qGet l o (qRw l o b c) 0
  --> ⊢ … ≤ ↑(wSq l o a b i j) ∧ let n := …; n < 2 ^ 24 → esq l o (xT l o a b) (wOrb o (qJw l o a)) k c u v ≤ 2 ^ 15 * ↑n
  have M := MV_ok Q hl ho C K J rfl rfl; have P := PV_ok U ho C.A C.B ⟨rfl, C.w⟩ C.J K J rfl rfl; have f := xFac.eq l o a b; simp only [xN.eq, xw.eq, C.eq] at f
  --> f : xFac l o a b = wOrb o (qJw l o a) + if deg u + deg v < qCut l o then 0 else 1
  simp only [esq, ← f, wSq.eq, I, xg.eq, xh.eq, xw.eq, xP.eq, xQ.eq, hk, hc, ← J.2, qe.eq, mul_sub (_ ^ _ : ℂ), xBase.eq]
  replace f : xFac l o a b ≤ 3 := by only f; rw [f, wOrb.eq]; /-> ⊢ ((if o = 1 ∨ 2040 < qJw l o a ∧ qJw l o a < 2056 then 0 else 1) + min (qJw l o a % 16) 1 + if deg u + deg v < qCut l o then 0 else 1) ≤ 3 -/ split_ifs <;> omega
  only M P f hB; dsimp only at M P; generalize _ * MN .. = x, _ * PV .. = y, qRw l o a k = r, qRw l o b c = t, xT .. = T, xFac .. = F, xn .. = n at *; constructor
  --> x y : ℂ;  r t T F n : ℕ
  --> M : (n = 0 → x = 0) ∧ ‖x‖ ≼ ↑(xKap l o a b) + ↑(qMu l o (qAt l o k c + (n - 1))) - 5 * 2 ^ 20 ∧ ‖(-1) ^ qSgn l o k c * x - ↑(sint (nSgn (wKer l o a b (qAt l o k c)) (n * 18014398509481984)) * (nPw (4096 * vExp l o) / 2 ^ 5))‖ ≤ (if n = 0 then 0 else Ee (↑(xKap l o a b) + ↑(lRho l 0 k) + ↑(lRho l 1 c) + ↑(qErr l o (xD l o a b - 1472) (n - 1)) - 7 * 2 ^ 20)) + nPw (4096 * vExp l o) / 2 ^ 5 * 256
  --> f : F ≤ 3  ⊢ (long)
  · rw [Nat.cast_mul, Nat.cast_mul, ← sq, two.eq, Nat.cast_pow]; gcongr ?_ ^ 2 * ?_; swap; /-> ⊢ 2 ^ F ≤ ↑2 ^ F -/ rfl
    refine diff_le _ (nShf · _ _) (fun x => if r * t = 0 then 0 else nShf x _ _) M.2.2 P.2 pos (fun x => ?_) (fun x => ?_) ?_ (((Lg.ee _).mul (.ee _)).mono (by only; omega)).up <;> only hB
    --> x : ℕ
    --> ⊢ ↑(nShf x (vExp l o + 257) T) ≤ ↑x * (nPw (4096 * vExp l o) / 2 ^ 5 * Ee (4096 * (518 - ↑T))) ∧ ↑x * (nPw (4096 * vExp l o) / 2 ^ 5 * Ee (4096 * (518 - ↑T))) < ↑(nShf x (vExp l o + 257) T) + 1
    · convert nShf_le x _ _ using 3 <;> logs
    --> x : ℕ
    --> ⊢ ↑(if r * t = 0 then 0 else nShf x (uSc (r - 1) + uSc (t - 1) + qE l o + 16) T) ≤ ↑x * ((if r * t = 0 then 0 else Ee (4096 * (↑(uSc (r - 1)) + ↑(uSc (t - 1)) + ↑(qE l o) - 502))) * Ee (4096 * (518 - ↑T))) ∧ ↑x * ((if r * t = 0 then 0 else Ee (4096 * (↑(uSc (r - 1)) + ↑(uSc (t - 1)) + ↑(qE l o) - 502))) * Ee (4096 * (518 - ↑T))) < ↑(if r * t = 0 then 0 else nShf x (uSc (r - 1) + uSc (t - 1) + qE l o + 16) T) + 1
    · split; /-> h✝ : r * t = 0  ⊢ ↑0 ≤ ↑x * (0 * Ee (4096 * (518 - ↑T))) ∧ ↑x * (0 * Ee (4096 * (518 - ↑T))) < ↑0 + 1 -/ simp
      --> h✝ : ¬r * t = 0
      --> ⊢ ↑(nShf x … T) ≤ ↑x * (… * Ee (4096 * (518 - ↑T))) ∧ ↑x * (… * Ee (4096 * (518 - ↑T))) < ↑(nShf x … T) + 1
      convert nShf_le x _ _ using 3 <;> logs
    --> ⊢ (if n = 0 then 0 else Ee (↑(xKap l o a b) + ↑(lRho l 0 k) + ↑(lRho l 1 c) + ↑(qErr l o (xD l o a b - 1472) (n - 1)) - 7 * 2 ^ 20)) * Ee (4096 * (518 - ↑T)) ≤ ↑(if n = 0 then 0 else nUp (xKap l o a b + lRho l 0 k + lRho l 1 c + qErr l o (xD l o a b - 1472) (n - 1) - 4096 * (T + 1274)))
    split; simp; /-> h✝ : ¬n = 0  ⊢ … * Ee (4096 * (518 - ↑T)) ≤ ↑(nUp …) -/ exact ((Lg.ee _).mul (.ee _)).mono.up
  --> x y : ℂ;  r t T F n : ℕ
  --> M : (n = 0 → x = 0) ∧ ‖x‖ ≼ ↑(xKap l o a b) + ↑(qMu l o (qAt l o k c + (n - 1))) - 5 * 2 ^ 20 ∧ ‖(-1) ^ qSgn l o k c * x - ↑(sint (nSgn (wKer l o a b (qAt l o k c)) (n * 18014398509481984)) * (nPw (4096 * vExp l o) / 2 ^ 5))‖ ≤ (if n = 0 then 0 else Ee (↑(xKap l o a b) + ↑(lRho l 0 k) + ↑(lRho l 1 c) + ↑(qErr l o (xD l o a b - 1472) (n - 1)) - 7 * 2 ^ 20)) + nPw (4096 * vExp l o) / 2 ^ 5 * 256
  --> f : F ≤ 3  ⊢ (long)
  have H {z : ℂ} {a b : ℕ} (h : ‖z‖ ≼ a + b - 5 * 2 ^ 20) := ((((h.mul ((Lg.ee (4096 * (518 - T))).div ((13 : ℕ) * 4096))).sq.mul (.two F)).mono (by only f; omega)).cap
    (n := 2 * (a + b) - 4096 * (2 * T + 1550 - F))).resolve_right
  --> H : ∀ {z : ℂ} {a b : ℕ}, ‖z‖ ≼ ↑a + ↑b - 5 * 2 ^ 20 → ¬2 ^ 24 ≤ nBig (2 * (a + b) - 4096 * (2 * T + 1550 - F)) → (‖z‖ * (Ee (4096 * (518 - ↑T)) / Ee (↑13 * 4096))) ^ 2 * 2 ^ F ≤ ↑(nBig (2 * (a + b) - 4096 * (2 * T + 1550 - F)))
  --> ⊢ (long)
  intro h; grw [norm_sub_le, mul_pow, add_sq_le, Nat.cast_add, ← H P.1 (by only h; omega)]; split_ifs at h ⊢ with e
  --> e : n = 0;  h : nBig (2 * (qGet l o r 0 + qGet l o t 0) - 4096 * (2 * T + 1550 - F)) + 0 < 2 ^ 24
  --> ⊢ 2 * (‖x‖ ^ 2 + ‖y‖ ^ 2) * (Ee (4096 * (518 - ↑T)) / 2 ^ 6) ^ 2 * 2 ^ F ≤ 2 ^ 15 * ((‖y‖ * (Ee (4096 * (518 - ↑T)) / Ee (↑13 * 4096))) ^ 2 * 2 ^ F + ↑0)
  on_goal 1 => rw [M.1 e]
  on_goal 2 => grw [← H M.2.1 (by only h; /-> h : nBig (2 * (qGet l o r 0 + qGet l o t 0) - 4096 * (2 * T + 1550 - F)) + nBig (2 * (xKap l o a b + qMu l o (qAt l o k c + (n - 1))) - 4096 * (2 * T + 1550 - F)) < 2 ^ 24  ⊢ ¬2 ^ 24 ≤ nBig (2 * (xKap l o a b + qMu l o (qAt l o k c + (n - 1))) - 4096 * (2 * T + 1550 - F)) -/ omega)]
  --> ⊢ 2 * (‖0‖ ^ 2 + ‖y‖ ^ 2) * … * 2 ^ F ≤ …
  all_goals only; rw [← Ee_two]; norm_num; exact le_of_eq (by ring)
theorem cell_est : let f := wOrb o (qJw l o a); ∃ F, Est (∑ r ∈ range (xR l o a b * xC l o a b), esq l o (xT l o a b) f (grAt (qGr l o a) (r / xC l o a b)) (grAt (qGr l o b) (r % xC l o a b)) u v) F ∧
    ∀ d, F (qRand d l o a b) = qCell d l o a b f := by
  have W {r} (h : r < xR l o a b * xC l o a b) := wSq_le Q hl ho U C (Nat.div_lt_of_lt_mul (h.trans_eq (mul_comm ..))) (r.mod_lt (Nat.pos_of_lt_mul_left h)) rfl rfl; dsimp only at W
  have X : xR l o a b = grN (qGr l o a) ∧ xC l o a b = grN (qGr l o b) := by simp [xR.eq, xC.eq, qGn.eq]
  let P := rowScope.wPos (xC l o a b) (wLen l o a b); let V (r) := wSq l o a b (r / xC l o a b) (r % xC l o a b)
  have e (r) : P (r + 1) = P r + wLen l o a b (r / xC l o a b) (r % xC l o a b) := (rowScope.wPos.eq_1 ..).trans (if_neg r.succ_ne_zero)
  simp only [wLen.eq] at e
  --> e : ∀ (r : ℕ), P (r + 1) = P r + min (nBig (2 * (wInfo l o a b (2 * (r / xC l o a b) + 1) + wInfo l o a b (2 * (xR l o a b + r % xC l o a b) + 1)) - xBase l o a b) + if xn l o a b = 0 then 0 else nBig (2 * (xKap l o a b + qMu l o (wAdr l o a b (r / xC l o a b) (r % xC l o a b) + (xn l o a b - 1))) - xBase l o a b)) 16777216 % 16777216
  refine ⟨_, .line (ps := P) (T := qTot l o a b (wOrb o (qJw l o a))) (F := fun U r => if P r = P (r + 1) then V r else hits U (P r) (P (r + 1)) * wSoft l o a b (V r) (P (r + 1) - P r))
    (X.1 ▸ X.2 ▸ @Nat.mul_lt_mul'' _ _ 256 256 (hB.box.groups _ C.A.lt.2.1).1 (hB.box.groups _ C.B.lt.2.1).1) (fun n => (sum_range_induction _ _ (rowScope.wPos.eq_1 ..) n fun r _ => e r).symm) ?_
    (fun r h => ⟨pos, by simpa only [(W h).1] using (W h).2.2⟩) fun U r h n z k => ?_, fun d => ?_⟩
  --> ⊢ qTot l o a b (wOrb o (qJw l o a)) < 2 ^ 24 → ∑ r ∈ range (xR l o a b * xC l o a b), (nBig (2 * (wInfo l o a b (2 * (r / xC l o a b) + 1) + wInfo l o a b (2 * (xR l o a b + r % xC l o a b) + 1)) - xBase l o a b) + if xn l o a b = 0 then 0 else nBig (2 * (xKap l o a b + qMu l o (wAdr l o a b (r / xC l o a b) (r % xC l o a b) + (xn l o a b - 1))) - xBase l o a b)) ≤ qTot l o a b (wOrb o (qJw l o a))
  · have f := xBase.eq l o a b; simp only [xFac.eq, xT.eq, xw.eq] at f
    --> f : xBase l o a b = 4096 * (2 * (qUn l o a + qUn l o b) + 1550 - (wOrb o (qJw l o a) + if xN l o a b < qCut l o then 0 else 1))
    rw [range_congr fun r h => by rw [(W h).1.1, (W h).1.2.1, (W h).1.2.2], sum_add_distrib]; simp only [qTot.eq, ← xN.eq, ← f, ← xR.eq l o a b, ← xC.eq l o a b]
    replace C := C.B.lt.2.2; only X C hl hB; intro h; rw [show ∀ n, 4 * n = n * 2 + n * 2 by only; omega, add_add_add_comm]; refine add_le_add (big_sum ?_ (by omega)) ?_
    --> C : qGr l o b < qG l o
    --> h : (nBig (qBox l o a + qBox l o b + 256 - xBase l o a b) + if xN l o a b < qCut l o then nBig (2 * qKap l o (qMo l o a) (qMo l o b) + qGrp l o ((qGr l o a * 32 + xN l o a b / 2) * qG l o + qGr l o b) + 256 - xBase l o a b) else 0) + 4 * (xR l o a b * xC l o a b) < 2 ^ 24
    --> ⊢ ∑ r ∈ range (xR l o a b * xC l o a b), Ee (↑(2 * (qGet l o (qRw l o a (grAt (qGr l o a) (r / xC l o a b))) 0 + qGet l o (qRw l o b (grAt (qGr l o b) (r % xC l o a b))) 0)) - ↑(xBase l o a b) + 256) ≼ ↑(qBox l o a + qBox l o b) - ↑(xBase l o a b) + 256
    · have L (a c) := Lg.lse (n := grN (qGr l o a)) (c := c) (f := fun t => 2 * qGet l o (qRw l o a (grAt (qGr l o a) t)) 0) fun _ _ => .ee _
      --> L : ∀ (a : ℕ) (c : ℤ), ∑ i ∈ range (grN (qGr l o a)), Ee (↑(2 * qGet l o (qRw l o a (grAt (qGr l o a) i)) 0) - c) ≼ ↑(lse (grN (qGr l o a)) fun t => 2 * qGet l o (qRw l o a (grAt (qGr l o a) t)) 0) - c
      refine ((L a 0).mul (L b (xBase l o a b - 256))).cast ?_ (le_of_eq (by simp only [qBox.eq, lse_def, Nat.cast_add]; ring1))
      --> ⊢ (∑ i ∈ range (grN (qGr l o a)), Ee (↑(2 * qGet l o (qRw l o a (grAt (qGr l o a) i)) 0) - 0)) * ∑ i ∈ range (grN (qGr l o b)), Ee (↑(2 * qGet l o (qRw l o b (grAt (qGr l o b) i)) 0) - (↑(xBase l o a b) - 256)) = …
      rw [sum_mul_sum, ← sum_divmod, X.1, X.2]; only; inside r _h; /-> r : ℕ;  _h : r < grN (qGr l o a) * grN (qGr l o b)  ⊢ Ee (↑(2 * qGet l o (qRw l o a (grAt (qGr l o a) (r / grN (qGr l o b)))) 0) - 0) * Ee (↑(2 * qGet l o (qRw l o b (grAt (qGr l o b) (r % grN (qGr l o b)))) 0) - (↑(xBase l o a b) - 256)) = Ee (↑(2 * (qGet l o (qRw l o a (grAt (qGr l o a) (r / grN (qGr l o b)))) 0 + qGet l o (qRw l o b (grAt (qGr l o b) (r % grN (qGr l o b)))) 0)) - ↑(xBase l o a b) + 256) -/ logs
    --> C : qGr l o b < qG l o
    --> h : (nBig (qBox l o a + qBox l o b + 256 - xBase l o a b) + if xN l o a b < qCut l o then nBig (2 * qKap l o (qMo l o a) (qMo l o b) + qGrp l o ((qGr l o a * 32 + xN l o a b / 2) * qG l o + qGr l o b) + 256 - xBase l o a b) else 0) + 4 * (xR l o a b * xC l o a b) < 2 ^ 24
    --> ⊢ (long)
    by_cases z : xn l o a b = 0; /-> z : xn l o a b = 0  ⊢ (long) -/ simp [z]
    --> z : ¬xn l o a b = 0  ⊢ (long)
    have N := (ite_ne_right_iff.1 (xn.eq l o a b ▸ z)).1; simp only [z, N, ↓reduceIte] at h ⊢; refine big_sum ?_ (by omega)
    --> N : xN l o a b < qCut l o;  h : … + … + 4 * (xR l o a b * xC l o a b) < 2 ^ 24
    --> ⊢ ∑ r ∈ range (xR l o a b * xC l o a b), Ee (↑(2 * (xKap l o a b + qMu l o (qAt l o (grAt (qGr l o a) (r / xC l o a b)) (grAt (qGr l o b) (r % xC l o a b)) + (xn l o a b - 1)))) - ↑(xBase l o a b) + 256) ≼ ↑(2 * qKap l o (qMo l o a) (qMo l o b) + qGrp l o ((qGr l o a * 32 + xN l o a b / 2) * qG l o + qGr l o b)) - ↑(xBase l o a b) + 256
    refine (Lg.lse (c := xBase l o a b - 256 - 2 * xKap l o a b) (f := fun r => 2 * qMu l o (qAt l o (grAt (qGr l o a) (r / xC l o a b)) (grAt (qGr l o b) (r % xC l o a b)) + (xn l o a b - 1)))
      fun _ _ => (Lg.ee _).mono (by only; omega)).mono (le_of_eq ?_)
    --> ⊢ ↑(lse (xR l o a b * xC l o a b) fun r => 2 * …) - (↑(xBase l o a b) - 256 - 2 * ↑(xKap l o a b)) = …
    have i : xN l o a b / 2 < 32 ∧ xN l o a b / 2 * 2 < qCut l o := by have := @cuts l _ (by omega); rw [qCut.eq] at *; only this N; /-> N : xN l o a b < 2 * dCut l 0;  this : dCut l 0 ≤ dCut l 1 ∧ dCut l 1 ≤ kCut l ∧ kCut l = min (hReg l) 64 ∧ dCut l 0 ≤ 32 ∧ hReg 8 ≤ dCut 3 0 ∧ dCut 3 0 ≤ 32 ∧ (dCut l 0 = hReg l ∨ (l + 1) / 2 ≠ 3)  ⊢ xN l o a b / 2 < 32 ∧ xN l o a b / 2 * 2 < 2 * dCut l 0 -/ omega
    have e := (xn.eq ..).trans (if_pos N); rw [xD.eq, xg.eq, xh.eq] at e
    --> e : xn l o a b = cnt (qD l o (grW (qGr l o a)) (grW (qGr l o b))) (xN l o a b / 2 * 2 + 2)
    simp only [qGrp.eq, divmod C, divmod i.1, i, ← e, Nat.pos_of_ne_zero z, and_self, ↓reduceIte, qMass.eq, lse_def, X, xKap.eq, N]; push_cast; ring1
  --> U : ℕ → ℕ;  r : ℕ;  h : r < xR l o a b * xC l o a b;  n : ℕ;  z : P (r + 1) = P r + n
  --> k : esq l o (xT l o a b) (wOrb o (qJw l o a)) (grAt (qGr l o a) (r / xC l o a b)) (grAt (qGr l o b) (r % xC l o a b)) u v * 2 ^ 24 / ↑n ≤ 2 ^ 39
  --> ⊢ (if n = 0 then esq l o (xT l o a b) (wOrb o (qJw l o a)) (grAt (qGr l o a) (r / xC l o a b)) (grAt (qGr l o b) (r % xC l o a b)) u v else ↑(hits U (P r) (P r + n)) * bias (esq l o (xT l o a b) (wOrb o (qJw l o a)) (grAt (qGr l o a) (r / xC l o a b)) (grAt (qGr l o b) (r % xC l o a b)) u v * 2 ^ 24 / ↑n)) ≤ ↑(if P r = P (r + 1) then V r else hits U (P r) (P (r + 1)) * wSoft l o a b (V r) (P (r + 1) - P r))
  · specialize e r; replace W := (W h).2.1; simp only [z, left_eq_add, Nat.add_sub_cancel_left]; split; exact W
    --> e : P (r + 1) = P r + min (nBig (2 * (wInfo l o a b (2 * (r / xC l o a b) + 1) + wInfo l o a b (2 * (xR l o a b + r % xC l o a b) + 1)) - xBase l o a b) + if xn l o a b = 0 then 0 else nBig (2 * (xKap l o a b + qMu l o (wAdr l o a b (r / xC l o a b) (r % xC l o a b) + (xn l o a b - 1))) - xBase l o a b)) 16777216 % 16777216
    --> W : esq l o (xT l o a b) (wOrb o (qJw l o a)) (grAt (qGr l o a) (r / xC l o a b)) (grAt (qGr l o b) (r % xC l o a b)) u v ≤ ↑(wSq l o a b (r / xC l o a b) (r % xC l o a b))
    --> h✝ : ¬n = 0  ⊢ … ≤ ↑(hits U (P r) (P r + n) * wSoft l o a b (V r) n)
    grw [wSoft_le (l := l) (o := o) (a := a) (b := b) ⟨pos, W⟩ (by omega) k, Nat.cast_mul]
  --> d : Chance.Draw
  --> ⊢ (if qTot l o a b (wOrb o (qJw l o a)) ≤ qRand d l o a b 0 then 0 else ∑ r ∈ range (xR l o a b * xC l o a b), if P r = P (r + 1) then V r else hits (qRand d l o a b) (P r) (P (r + 1)) * wSoft l o a b (V r) (P (r + 1) - P r)) = qCell d l o a b (wOrb o (qJw l o a))
  rw [qCell.eq, cellScope.ret, fast_eq]; only P V; refine if_congr .rfl rfl (range_congr fun r _ => ?_)
  --> r : ℕ;  x✝ : r < xR l o a b * xC l o a b  ⊢ (if P r = P (r + 1) then V r else …) = wOne d l o a b r
  have H (x y) : wHit d l o a b (x / 16777216) x y + (if x / 16777216 = y / 16777216 then 0 else wHit d l o a b (y / 16777216) x y) = hits (qRand d l o a b) x y := by simp [hits, hit, wHit.eq, wPt.eq]
  simp only [wOne.eq, H, P, V]; only; generalize rowScope.wPos _ _ = f; generalize f r = x, f (r + 1) = y; generalize hits .. = n
  --> f : ℕ → ℕ;  x y n : ℕ
  --> ⊢ (if x = y then wSq l o a b (r / xC l o a b) (r % xC l o a b) else n * wSoft l o a b (wSq l o a b (r / xC l o a b) (r % xC l o a b)) (y - x)) = if x = y then if 0 < n ∨ x = y then wSq l o a b (r / xC l o a b) (r % xC l o a b) else 0 else if n = 0 then 0 else n * wSoft l o a b (if 0 < n ∨ x = y then wSq l o a b (r / xC l o a b) (r % xC l o a b) else 0) (y - x)
  by_cases h : x = y <;> cases n <;> simp [h]

end
end RW
end
section -- T.Tab
skip_all "AddLECancellable.add_tsub_cancel_left AddLECancellable.add_tsub_cancel_right BooleanRing.mul_add_mul Complex.norm_ofNat Complex.ofReal_ofNat EuclideanDomain.div_self EuclideanDomain.mod_eq_zero EuclideanDomain.mod_self Even.all Field.mod_eq FiniteMultiplicity.neg_iff FiniteMultiplicity.not_of_isUnit_left Finset.diag_mem_sym2_mem_iff Finset.filter_const Finset.filter_eq_self Finset.filter_false Finset.filter_true Finset.forall_mem_const Finset.forall_mem_not_eq Finset.forall_mem_not_eq' Finset.isUnit_iff_singleton_aux Finset.range_filter_eq Finset.sum_const Finset.sum_dite_eq Finset.s … (14852 more characters)

/-! The Frobenius norms, from the table of estimates. -/
namespace RW
noncomputable section
setup
open Numerics
variable {a b c i j k l n o p s t w x z : ℕ} {u v : Mo} {α β : ℕ × Mo} {S : Set Chance.Draw} {d : Chance.Draw}

lemma pMul_sym : ∀ o < 3, ∀ s < 4, ∀ q < 6, let p := oPart o; pSym s p = p → pW (pSym s q) % 2 = pW q % 2 ∧ pMul p (pSym s q) / 2 = pMul p q / 2 ∧
    (pMul p q / 2 = 0 ∨ pRest p (pSym s q) = pSym s (pRest p q) ∧ (pMul p (pSym s q) + pMul p q + zSign s (pW q) + zSign s (pW (pRest p q))) % 2 = 0) := by
  simp only [← mem_range]; /-> ⊢ ∀ o ∈ range 3, ∀ s ∈ range 4, ∀ q ∈ range 6, pSym s (oPart o) = oPart o → pW (pSym s q) % 2 = pW q % 2 ∧ pMul (oPart o) (pSym s q) / 2 = pMul (oPart o) q / 2 ∧ (pMul (oPart o) q / 2 = 0 ∨ pRest (oPart o) (pSym s q) = pSym s (pRest (oPart o) q) ∧ (pMul (oPart o) (pSym s q) + pMul (oPart o) q + zSign s (pW q) + zSign s (pW (pRest (oPart o) q))) % 2 = 0) -/ decide +kernel
def pMate (p q) := if pMul p q = 0 then q else pRest p q
lemma pMate_eq : ∀ o < 3, ∀ q ∈ range 6, let p := oPart o; let r := pRest p q; (pMate p q ∈ range 6 ∧ pMate p (pMate p q) = q) ∧
    (pMul p q = 0 ∨ pRest p r = q ∧ pMul p r / 2 = pMul p q / 2 ∧ (pMul p r + pMul p q) % 2 = pW q % 2) := by decide +kernel
lemma Sg.num (h : a / 2 = b / 2) : Sg (a + b) (sint a) (sint b) := by simpa [sint_eq, h] using (pow a b).mr _
def lab (α : ℕ × Mo) := (mw α.2 + sW α.1).toNat
def ixs (n) := range nSt ×ˢ mos n
def mir (s) (α : ℕ × Mo) := (atP s α.1, ms s α.2)
def bxI (l o s) (α : ℕ × Mo) := bxOf (qSys l o s) α.1 (deg α.2)
def selOf (t) (α : ℕ × Mo) := if fKind t = 2 then 2048 else if fKind t = 3 then lab α else sW α.1
lemma qSys_eq : qs l o = qSys l o 0 ∧ qt l o = qSys l o 1 ∧ qX l o = bxN (qSys l o 0) ∧ qV l o = bxN (qSys l o 1) + 64 := by simp [qSys.eq, qX.eq, qV.eq]
lemma qSys3 : qSys 3 o 1 = qSys 3 o 0 := by simp [qSys.eq, qt.eq]
lemma sAct_of : sAct o (symOf o w) = symOf o w := by rw [sAct.eq, symOf.eq]; /-> ⊢ (if o = 1 then ((if w < 2040 ∧ o ≠ 1 then 1 else 0) + if (w + 8) % 16 < 8 then 2 else 0) / 2 * 2 else (if w < 2040 ∧ o ≠ 1 then 1 else 0) + if (w + 8) % 16 < 8 then 2 else 0) = (if w < 2040 ∧ o ≠ 1 then 1 else 0) + if (w + 8) % 16 < 8 then 2 else 0 -/ split_ifs <;> omega
lemma wKey_eq : wKey o w / 2 = wCls o w ∧ wKey o w % 2 = wPar w ∧ wKey o w / 2 < 64 ∧ (wKey 1 w < 64 ↔ 2040 ≤ w) := by
  simp only [wKey.eq, wPar.eq, wCls.eq, dCs.eq, true_and]; generalize nDist .. = x; /-> x : ℕ  ⊢ (long) -/ split_ifs <;> omega

def oAt (l o t s x k) := if oOdd l o t s = 1 then k / 2 else (x : ℕ)
def oPre (l o t s x k : ℕ) : ℝ := if oOdd l o t s = 1 then qOdd l o s (2 * x + k % 2) / 2 ^ 32 else 1
def oFac (l o t s a : ℕ) : ℝ := nSq (oLog l o t s a) (oTop l o t s) / 2 ^ 32
def oWt (l o t s x k) := oPre l o t s x k * oFac l o t s (2 * oAt l o t s x k + k % 2)
def oWt2 (l o t w x z a b) := if oIn l o t w (oAt l o t 0 x a) = 0 ∧ (a + o) % 2 = b % 2 then oWt l o t 0 x a * oWt l o t 1 z b else 0
lemma oFac_nonneg : 0 ≤ oFac l o t s a := by unfold oFac; /-> ⊢ 0 ≤ ↑(nSq (oLog l o t s a) (oTop l o t s)) / 2 ^ 32 -/ positivity
lemma oPre_nonneg : 0 ≤ oPre l o t s x k := by unfold oPre; /-> ⊢ 0 ≤ if oOdd l o t s = 1 then ↑(qOdd l o s (2 * x + k % 2)) / 2 ^ 32 else 1 -/ positivity
lemma line_le (l o t s) (h : k / 2 < 64) (f F : ℕ → ℕ) (g : ℕ → ℝ) (e : ∀ v, F v = if 64 ≤ v then f (v - 64) else if v = k / 2 then
    ∑ x ∈ range (bxN (qSys l o s)), (nScl (f x) (qOdd l o s (2 * x + k % 2)) + 1) else 0) (p : ∀ v, 0 ≤ g v := by intro; positivity) :
    ∑ x ∈ range (bxN (qSys l o s)), oPre l o t s x k * g (oAt l o t s x k) * f x ≤ ∑ v ∈ range (oN l o t s), g v * F (oLo l o t s + v) := by
  obtain a | a := oOdd.eq l o t s ▸ Nat.mod_two_eq_zero_or_one _ <;> simp [oPre, oAt, oN.eq, oLo.eq, a]; /-> a : oOdd l o t s = 0  ⊢ ∑ x ∈ range (bxN (qSys l o s)), g x * ↑(f x) ≤ ∑ x ∈ range (bxN (qSys l o s)), g x * ↑(F (64 + x)) -/ simp [e]
  --> a : oOdd l o t s = 1
  --> ⊢ ∑ x ∈ range (bxN (qSys l o s)), ↑(qOdd l o s (2 * x + k % 2)) / 2 ^ 32 * g (k / 2) * ↑(f x) ≤ ∑ x ∈ range 64, g x * ↑(F x)
  grw [← single_le_sum (fun _ _ => pos) (mem_range.2 h), e, if_neg h.not_ge, if_pos rfl, Nat.cast_sum, mul_sum]; refine range_le fun _ _ => ?_
  --> x✝ : x✝¹ < bxN (qSys l o s)
  --> ⊢ ↑(qOdd l o s (2 * x✝¹ + k % 2)) / 2 ^ 32 * g (k / 2) * ↑(f x✝¹) ≤ g (k / 2) * ↑(nScl (f x✝¹) (qOdd l o s (2 * x✝¹ + k % 2)) + 1)
  grw [Nat.cast_succ, ← (nScl_le ..).2]; /-> ⊢ … ≤ g (k / 2) * (↑(f x✝¹) * ↑(qOdd l o s (2 * x✝¹ + k % 2)) / 2 ^ 32) -/ linarith
lemma table_le : ∑ c ∈ range (2 * qU l o), ∑ x ∈ range (bxN (qSys l o 0)), ∑ z ∈ range (bxN (qSys l o 1)), oWt2 l o t w x z (qKeys l o (c / 2) (c % 2)) (qKeys l o (c / 2) (1 - c % 2)) * qAsk d l o c x z ≤
    (∑ a ∈ range (2 * oN l o t 0), if oIn l o t w (a / 2) = 0 then oRow d l o t t a else 0 : ℕ) := by
  let g (a) := if oIn l o t w (a / 2) = 0 then oFac l o t 0 a else 0; have p (a) : 0 ≤ g a := pos
  trans ∑ a ∈ range (2 * oN l o t 0), ∑ v ∈ range (oN l o t 1), ∑ c ∈ range (2 * qU l o), oFac l o t 1 (2 * v + (a + o) % 2) * (g a * qPart d l o c (2 * oLo l o t 0 + a) (oLo l o t 1 + v)); swap
  --> ⊢ ∑ a ∈ range (2 * oN l o t 0), ∑ v ∈ range (oN l o t 1), ∑ c ∈ range (2 * qU l o), oFac l o t 1 (2 * v + (a + o) % 2) * (g a * ↑(qPart d l o c (2 * oLo l o t 0 + a) (oLo l o t 1 + v))) ≤ …
  · rw [Nat.cast_sum]; refine range_le fun a _ => ?_; unfold g; split; swap; /-> a : ℕ;  x✝ : a < 2 * oN l o t 0;  h✝ : ¬oIn l o t w (a / 2) = 0  ⊢ ∑ x ∈ range (oN l o t 1), ∑ x_1 ∈ range (2 * qU l o), oFac l o t 1 (2 * x + (a + o) % 2) * (0 * ↑(qPart d l o x_1 (2 * oLo l o t 0 + a) (oLo l o t 1 + x))) ≤ ↑0 -/ simp
    --> a : ℕ;  x✝ : a < 2 * oN l o t 0;  h✝ : oIn l o t w (a / 2) = 0
    --> ⊢ ∑ x ∈ range (oN l o t 1), ∑ x_1 ∈ range (2 * qU l o), oFac l o t 1 (2 * x + (a + o) % 2) * (oFac l o t 0 a * ↑(qPart d l o x_1 (2 * oLo l o t 0 + a) (oLo l o t 1 + x))) ≤ ↑(oRow d l o t t a)
    grw [oRow.eq, Nat.cast_succ, ← (nScl_le ..).2, oDots.eq, oDot.eq, oN1.eq, oT0.eq, Nat.cast_sum, sum_mul, sum_div]; refine range_le fun v h => ?_
    --> v : ℕ;  h : v < oN l o t 1
    --> ⊢ ∑ x ∈ range (2 * qU l o), oFac l o t 1 (2 * v + (a + o) % 2) * (oFac l o t 0 a * ↑(qPart d l o x (2 * oLo l o t 0 + a) (oLo l o t 1 + v))) ≤ ↑(nScl (qZ d l o ((2 * oLo l o t 0 + a) * qV l o + oLo l o t 1 + v)) (oG l o t (2 * v + (2 * oLo l o t 0 + a + o) % 2)) + 1) * ↑(nSq (oLog l o t 0 a) (oTop l o t 0)) / 2 ^ 32
    replace h : oLo l o t 1 + v < qV l o := by simp only [oLo.eq, oN.eq, qSys_eq] at *; /-> x✝ : a < 2 * if oOdd l o t 0 = 1 then 64 else bxN (qSys l o 0);  h : v < if oOdd l o t 1 = 1 then 64 else bxN (qSys l o 1)  ⊢ 64 * (1 - oOdd l o t 1) + v < bxN (qSys l o 1) + 64 -/ split at h <;> omega
    grw [Nat.cast_succ, ← (nScl_le ..).2]; simp only [qZ.eq, add_assoc, Nat.mul_add_mod, divmod h, oG.eq, oT1.eq, oFac, ← mul_sum]; push_cast; /-> ⊢ ↑(nSq (oLog l o t 1 (2 * v + (a + o) % 2)) (oTop l o t 1)) / 2 ^ 32 * (… / 2 ^ 32 * ∑ i ∈ range (2 * qU l o), ↑(qPart d l o i (2 * oLo l o t 0 + a) (oLo l o t 1 + v))) ≤ (∑ x ∈ range (2 * qU l o), ↑(qPart d l o x (2 * oLo l o t 0 + a) (oLo l o t 1 + v))) * ↑(nSq (oLog l o t 1 (2 * v + (a + o) % 2)) (oTop l o t 1)) / 2 ^ 32 * ↑(nSq (oLog l o t 0 a) (oTop l o t 0)) / 2 ^ 32 -/ linarith
  --> ⊢ … ≤ ∑ a ∈ range (2 * oN l o t 0), ∑ v ∈ range (oN l o t 1), ∑ c ∈ range (2 * qU l o), oFac l o t 1 (2 * v + (a + o) % 2) * (g a * ↑(qPart d l o c (2 * oLo l o t 0 + a) (oLo l o t 1 + v)))
  simp only [sum_comm (t := range (2 * qU l o))]; refine range_le fun c _ => ?_; have K {u s} : qKeys l o u s / 2 < 64 := qKeys.eq .. ▸ wKey_eq.2.2.1
  --> c : ℕ;  x✝ : c < 2 * qU l o
  --> ⊢ … ≤ ∑ x ∈ range (2 * oN l o t 0), ∑ x_1 ∈ range (oN l o t 1), oFac l o t 1 (2 * x_1 + (x + o) % 2) * (g x * ↑(qPart d l o c (2 * oLo l o t 0 + x) (oLo l o t 1 + x_1)))
  have A (V) := line_le l o t 0 (@K (c / 2) (c % 2)) (qLine d l o c · V) (fun v => qPart d l o c (2 * v + qKeys l o (c / 2) (c % 2) % 2) V) (fun v => g (2 * v + qKeys l o (c / 2) (c % 2) % 2)) fun v => by
    --> V v : ℕ
    --> ⊢ qPart d l o c (2 * v + qKeys l o (c / 2) (c % 2) % 2) V = if 64 ≤ v then qLine d l o c (v - 64) V else if v = qKeys l o (c / 2) (c % 2) / 2 then ∑ x ∈ range (bxN (qSys l o 0)), (nScl (qLine d l o c x V) (qOdd l o 0 (2 * x + qKeys l o (c / 2) (c % 2) % 2)) + 1) else 0
    simp only [qPart.eq, qCn.eq, qSys_eq]; only; generalize qKeys .. = k; rw [if_neg (by omega), show (2 * v + k % 2) / 2 = v by omega]; /-> k : ℕ  ⊢ (if 128 ≤ 2 * v + k % 2 then qLine d l o c (v - 64) V else if 2 * v + k % 2 = k then ∑ x ∈ range (bxN (qSys l o 0)), (nScl (qLine d l o c x V) (qOdd l o 0 (2 * x + k % 2)) + 1) else 0) = if 64 ≤ v then qLine d l o c (v - 64) V else if v = k / 2 then ∑ x ∈ range (bxN (qSys l o 0)), (nScl (qLine d l o c x V) (qOdd l o 0 (2 * x + k % 2)) + 1) else 0 -/ refine if_congr ?_ rfl (if_congr ?_ rfl rfl) <;> omega
  --> A : ∀ (V : ℕ), ∑ x ∈ range (bxN (qSys l o 0)), oPre l o t 0 x (qKeys l o (c / 2) (c % 2)) * g (2 * oAt l o t 0 x (qKeys l o (c / 2) (c % 2)) + qKeys l o (c / 2) (c % 2) % 2) * ↑(qLine d l o c x V) ≤ ∑ v ∈ range (oN l o t 0), g (2 * v + qKeys l o (c / 2) (c % 2) % 2) * ↑(qPart d l o c (2 * (oLo l o t 0 + v) + qKeys l o (c / 2) (c % 2) % 2) V)
  have B (x) := line_le l o t 1 (@K (c / 2) (1 - c % 2)) (qAsk d l o c x) (qLine d l o c x) (fun v => oFac l o t 1 (2 * v + (qKeys l o (c / 2) (c % 2) + o) % 2)) (by simp [qLine.eq, qLn.eq, qSys_eq])
  --> B : ∀ (x : ℕ), ∑ x_1 ∈ range (bxN (qSys l o 1)), oPre l o t 1 x_1 (qKeys l o (c / 2) (1 - c % 2)) * oFac l o t 1 (2 * oAt l o t 1 x_1 (qKeys l o (c / 2) (1 - c % 2)) + (qKeys l o (c / 2) (c % 2) + o) % 2) * ↑(qAsk d l o c x x_1) ≤ ∑ v ∈ range (oN l o t 1), oFac l o t 1 (2 * v + (qKeys l o (c / 2) (c % 2) + o) % 2) * ↑(qLine d l o c x (oLo l o t 1 + v))
  generalize qKeys l o _ (c % 2) = k at *; grw [sum_chunks, ← range_le (n := oN l o t 0) fun _ _ => single_le_sum (fun _ _ => pos) (mem_range.2 (k.mod_lt two_pos)), sum_comm (s := range (oN l o t 0))]
  --> k : ℕ
  --> A : ∀ (V : ℕ), ∑ x ∈ range (bxN (qSys l o 0)), oPre l o t 0 x k * g (2 * oAt l o t 0 x k + k % 2) * ↑(qLine d l o c x V) ≤ ∑ v ∈ range (oN l o t 0), g (2 * v + k % 2) * ↑(qPart d l o c (2 * (oLo l o t 0 + v) + k % 2) V)
  --> B : ∀ (x : ℕ), ∑ x_1 ∈ range (bxN (qSys l o 1)), … * oFac l o t 1 (… + (k + o) % 2) * ↑(qAsk d l o c x x_1) ≤ ∑ v ∈ range (oN l o t 1), oFac l o t 1 (2 * v + (k + o) % 2) * …
  --> ⊢ ∑ x ∈ range (bxN (qSys l o 0)), ∑ z ∈ range (bxN (qSys l o 1)), oWt2 l o t w x z k (qKeys l o (c / 2) (1 - c % 2)) * ↑(qAsk d l o c x z) ≤ ∑ y ∈ range (oN l o t 1), ∑ x ∈ range (oN l o t 0), oFac l o t 1 (2 * y + (2 * x + k % 2 + o) % 2) * (g (2 * x + k % 2) * ↑(qPart d l o c (2 * oLo l o t 0 + (2 * x + k % 2)) (oLo l o t 1 + y)))
  simp only [add_assoc _ _ o, Nat.mul_add_mod, Nat.mod_add_mod, ← add_assoc _ (2 * _), ← mul_add, ← mul_sum]; grw [← range_le fun _ _ => mul_le_mul_of_nonneg_left (A _) oFac_nonneg]
  --> ⊢ … ≤ ∑ i ∈ range (oN l o t 1), oFac l o t 1 (2 * i + (k + o) % 2) * ∑ x ∈ range (bxN (qSys l o 0)), oPre l o t 0 x k * g (2 * oAt l o t 0 x k + k % 2) * ↑(qLine d l o c x (oLo l o t 1 + i))
  simp only [mul_sum, sum_comm (s := range (oN l o t 1)), mul_left_comm (oFac ..)]; refine range_le fun x _ => ?_; grw [← mul_sum, ← B, mul_sum]; refine range_le fun z _ => ?_
  --> x : ℕ;  x✝¹ : x < bxN (qSys l o 0);  z : ℕ;  x✝ : z < bxN (qSys l o 1)
  --> ⊢ … ≤ … * (oPre l o t 1 z (qKeys l o (c / 2) (1 - c % 2)) * oFac l o t 1 (2 * oAt l o t 1 z (qKeys l o (c / 2) (1 - c % 2)) + (k + o) % 2) * ↑(qAsk d l o c x z))
  rw [oWt2]; split; swap; rw [zero_mul]; /-> h✝ : ¬(oIn l o t w (oAt l o t 0 x k) = 0 ∧ (k + o) % 2 = qKeys l o (c / 2) (1 - c % 2) % 2)  ⊢ 0 ≤ oPre l o t 0 x k * g (2 * oAt l o t 0 x k + k % 2) * (oPre l o t 1 z (qKeys l o (c / 2) (1 - c % 2)) * oFac l o t 1 (2 * oAt l o t 1 z (qKeys l o (c / 2) (1 - c % 2)) + (k + o) % 2) * ↑(qAsk d l o c x z)) -/ positivity
  --> h✝ : oIn l o t w (oAt l o t 0 x k) = 0 ∧ (k + o) % 2 = qKeys l o (c / 2) (1 - c % 2) % 2
  --> ⊢ oWt l o t 0 x k * oWt l o t 1 z (qKeys l o (c / 2) (1 - c % 2)) * ↑(qAsk d l o c x z) ≤ …
  simp [g, oWt, Nat.mul_add_div, ‹_ ∧ _›, mul_assoc]

def cov (l o x z w) := if 0 < qIx l o x z ∧ (qi l o = 10 → wKey o w < 64) then wMul o w else 0
def itMo (l o s a) := Classical.epsilon (Itm l o s a)
lemma Itm.mo (h : Itm l o s a u) : itMo l o s a = u :=
  have k := Classical.epsilon_spec ⟨u, h⟩; yx_inj (add_right_cancel (k.lab.trans h.lab.symm)) (k.eq.2.1.symm.trans h.eq.2.1)
def Listed (l o a b) := let x := qBx l o a; let z := qBx l o b; let P := rowScope.qPos (qNum l o); let p := (2 * z + 1) * qJ l o + qJb l o a
  Cel l o a b (itMo l o 0 a) (itMo l o 1 b) ∧ ∃ u < qU l o, (∀ s < 2, wKey o (qLab l o (qJw l o a) s) = qKeys l o u s) ∧ (0 < qIx l o x z ∧ qLive l o (bxLo (qs l o) x) (bxLo (qt l o) z) = 0) ∧
    x < bxN (qSys l o 0) ∧ z < bxN (qSys l o 1) ∧ qFrom l o x u ≤ a ∧ a < qFrom l o x (u + 1) ∧ P p ≤ b ∧ b < P (p + 1)
lemma qAsk_eq (h : c < qU l o) : qAsk d l o (2 * c) x z =
    (if 0 < qIx l o x z ∧ qLive l o (bxLo (qs l o) x) (bxLo (qt l o) z) = 0 then 1 else 0) * ∑ e ∈ range (qFrom l o x (c + 1) - qFrom l o x c), qCells d l o (qFrom l o x c + e) z := by
  have e := qIx.eq l o x z; dsimp only at e; split at e; swap; /-> h✝ : ¬((z + (qV l o - 64) - x % (qV l o - 64)) % (qV l o - 64) < qW l o ∧ (x + (z + (qV l o - 64) - x % (qV l o - 64)) % (qV l o - 64)) % (qV l o - 64) = z);  e : qIx l o x z = 0 -/ simp [qAsk.eq, e]
  --> h✝ : (z + (qV l o - 64) - x % (qV l o - 64)) % (qV l o - 64) < qW l o ∧ (x + (z + (qV l o - 64) - x % (qV l o - 64)) % (qV l o - 64)) % (qV l o - 64) = z
  --> e : qIx l o x z = x * qW l o + (z + (qV l o - 64) - x % (qV l o - 64)) % (qV l o - 64) + 1
  rename_i a; generalize (_ - _ : ℕ) % _ = y at a e; /-> y : ℕ;  a : y < qW l o ∧ (x + y) % (qV l o - 64) = z;  e : qIx l o x z = x * qW l o + y + 1 -/ simp [qAsk.eq, e, qY.eq, divmod h, divmod a.1, a.2]

variable [hB : Basis]
lemma oWt2_nonneg : 0 ≤ oWt2 l o t w x z a b ∧ oWt2 l o t w x z a b ≤ 1 := by
  have A (s a) : oFac l o t s a ≤ 1 := div_le_one_of_le₀ (nSq_le <| by
    --> s : ℕ  ⊢ oLog l o t s a < oTop l o t s
    rw [oTop.eq]; refine Nat.lt_succ_of_le ((lt_or_ge ..).elim (le_most _) fun h => ?_); rw [oLog.eq, if_pos] <;> omega) pos
  have B (s x k) : oPre l o t s x k ≤ 1 := ite_le_one (div_le_one_of_le₀ (by
    --> s k : ℕ  ⊢ ↑(qOdd l o s (2 * x + k % 2)) ≤ 2 ^ 32
    rw [qOdd.eq, qTop.eq]; split; exact nSq_le (Nat.lt_succ_of_le (le_most _ (by omega))); simp) pos) le_rfl
  unfold oWt2 oWt; /-> ⊢ (0 ≤ if oIn l o t w (oAt l o t 0 x a) = 0 ∧ (a + o) % 2 = b % 2 then oPre l o t 0 x a * oFac l o t 0 (2 * oAt l o t 0 x a + a % 2) * (oPre l o t 1 z b * oFac l o t 1 (2 * oAt l o t 1 z b + b % 2)) else 0) ∧ (if oIn l o t w (oAt l o t 0 x a) = 0 ∧ (a + o) % 2 = b % 2 then oPre l o t 0 x a * oFac l o t 0 (2 * oAt l o t 0 x a + a % 2) * (oPre l o t 1 z b * oFac l o t 1 (2 * oAt l o t 1 z b + b % 2)) else 0) ≤ 1 -/ exact ⟨pos, ite_le_one (by grw [A, A, B, B]; simp) zero_le_one⟩
abbrev Fair (w) := 500 < w ∧ w < 3600 ∧ (w + 4) % 16 < 9
structure Boxed (l o s) (α : ℕ × Mo) : Prop where
  st : α.1 < nSt
  lt : qSys l o s < 54 ∧ deg α.2 < 64 ∧ deg α.2 < if s = 0 ∨ l = 3 then qCut l o else 1
  eq : mw α.2 + sW α.1 = lab α
  fair : Fair (lab α) ∧ Fair (sW α.1)
  box : bxHas (qSys l o s) (bxI l o s α) α.1 (deg α.2) = 0
namespace Boxed
lemma of (hl : Flt l) (ho : o < 3 ∧ s < 2) (hk : α.1 < nSt) (h : deg α.2 < qCut l o) (z : s = 0 ∨ l = 3 ∨ deg α.2 = 0) : Boxed l o s α := by
  have c : qSys l o s / 6 = l ∧ qSys l o s < 54 ∧ (qSys l o s % 2 = 0 ∨ deg α.2 = 0) := by rw [qSys.eq, qt.eq, qs.eq, qi.eq]; /-> ⊢ (if s = 0 then 2 * (3 * l + o) else 2 * (3 * l + o) + if l = 3 then 0 else 1) / 6 = l ∧ (if s = 0 then 2 * (3 * l + o) else 2 * (3 * l + o) + if l = 3 then 0 else 1) < 54 ∧ ((if s = 0 then 2 * (3 * l + o) else 2 * (3 * l + o) + if l = 3 then 0 else 1) % 2 = 0 ∨ deg α.2 = 0) -/ split_ifs <;> omega
  have d : deg α.2 < 64 := by have := (@cuts l _ (by omega)).2.2.2.1; rw [qCut.eq] at h; only this h; /-> h : deg α.2 < 2 * dCut l 0;  this : dCut l 0 ≤ 32 -/ omega
  have e : mw α.2 + sW α.1 = lab α ∧ Fair (lab α) ∧ Fair (sW α.1) := by have := (isSt hk).w; only this d; have := mw_le α.2; obtain ⟨_, _, _, _, _, -⟩ := mw_eq α.2; unfold Fair lab; omega
  exact ⟨hk, ⟨c.2.1, d, by only h z; split <;> omega⟩, e.1, e.2, hB.view.boxes _ hk _ c.2.1 _ (by rw [c.1, ← qCut.eq l o]; only c d h; /-> ⊢ deg α.2 < min (qCut l o) (64 - qSys l o s % 2 * 63) -/ omega)⟩
variable (H : Boxed l o s α)
include H
lemma sel : Fair (selOf t α) := by unfold selOf; split_ifs; /-> h✝ : fKind t = 2  ⊢ Fair 2048 -/ exacts [by simp [Fair], H.fair.1, H.fair.2]
lemma sym (h : c < 4) : bxI l o s (mir c α) = bxI l o s α ∧ lab (mir c α) = wSym c (lab α) ∧ selOf t (mir c α) = wSym c (selOf t α) := by
  have A := (atP0 H.st h).2.2.1; have e : lab (mir c α) = wSym c (lab α) := by
    --> A : sW (atP c α.1) = wSym c (sW α.1)
    have := H.fair.1; have := ((Mir.mw c α.2).add (.st c H.st)).iff (.wt (w := lab α) c 4) (by simp); have := H.eq; rw [lab]; dsimp only [mir]; /-> this✝¹ : Fair (lab α);  this✝ : mw (ms c α.2) + (↑(wSym c (sW α.1)) - 2048) = ↑(wSym c (lab α)) - 2048 ↔ mw α.2 + (↑(sW α.1) - 2048) = ↑(lab α) - 2048;  this : mw α.2 + ↑(sW α.1) = ↑(lab α)  ⊢ (mw (ms c α.2) + ↑(sW (atP c α.1))).toNat = wSym c (lab α) -/ omega
  --> A : sW (atP c α.1) = wSym c (sW α.1)
  refine ⟨by simpa [bxI, mir] using (bxHas.iff.1 H.box).2.2.2.2 ⟨c, h⟩, e, ?_⟩; unfold selOf; split_ifs; simp [wSym.eq]; /-> h✝¹ : ¬fKind t = 2;  h✝ : fKind t = 3  ⊢ lab (mir c α) = wSym c (lab α) -/ assumption'
lemma wt (h : fPlain (fPort t s) = 0) : (rho (fPort t s) α.1 α.2 / rSig ^ deg α.2 * nPw (4096 * bxU (qSys l o s) (bxI l o s α))) ^ 2 ≤ oWt l o t s (bxI l o s α) (wKey o (lab α)) * Ee (2 * oTop l o t s - 6 * 2 ^ 20) := by
  have N (a b : ℕ) : Ee (2 * a - 2 * b) ≤ nSq a b / 2 ^ 32 := by rw [le_div_iff₀ pos, nSq.eq]; /-> ⊢ Ee (2 * ↑a - 2 * ↑b) * 2 ^ 32 ≤ ↑(nUp (2 * a + 131072 - 2 * b)) -/ exact ((Lg.ee _).mul (.two _)).mono.up
  have B := (bxHas.iff.1 H.box).1; have K := @wKey_eq o (lab α); have M := (wKey o (lab α)).mod_lt two_pos
  --> B : bxI l o s α < bxN (qSys l o s)
  --> K : wKey o (lab α) / 2 = wCls o (lab α) ∧ wKey o (lab α) % 2 = wPar (lab α) ∧ wKey o (lab α) / 2 < 64 ∧ (wKey 1 (lab α) < 64 ↔ 2040 ≤ lab α)
  --> M : wKey o (lab α) % 2 < 2
  grw [oWt, oFac, ← N, oPre, oLog.eq, oN.eq, oAt, mul_comm 2 (ite .. : ℕ), (divmod M _).1, (divmod M _).2.1]; split; swap
  --> h✝ : ¬oOdd l o t s = 1
  --> ⊢ … ≤ 1 * Ee (2 * ↑(have F := fPort t s; if bxN (qSys l o s) ≤ bxI l o s α then 0 else bxWt (qSys l o s) F (bxI l o s α) (wKey o (lab α) % 2)) - 2 * ↑(oTop l o t s)) * …
  · rw [if_neg B.not_ge, one_mul, K.2.1, ← Ee_add]; /-> ⊢ … ≤ Ee (2 * ↑(bxWt (qSys l o s) (fPort t s) (bxI l o s α) (wPar (lab α))) - 2 * ↑(oTop l o t s) + (2 * ↑(oTop l o t s) - 6 * 2 ^ 20)) -/ exact (bxWt_le H.box H.lt.1 H.st (fPlain.iff.1 h).2.1 H.eq).sq.mono.2
  --> h✝ : oOdd l o t s = 1
  --> ⊢ … ≤ ↑(qOdd l o s (2 * bxI l o s α + wKey o (lab α) % 2)) / 2 ^ 32 * Ee (2 * ↑(have F := fPort t s; if 64 ≤ wKey o (lab α) / 2 then 0 else fTop (F % 4096) + lSec (F / 4096) (wKey o (lab α) / 2 % 32) + qTop l o s) - 2 * ↑(oTop l o t s)) * …
  obtain ⟨_, e⟩ := bxDeg_eq H.box H.st H.eq; replace e := Nat.mul_le_mul_left lSig (Nat.le.intro e)
  --> e : lSig * bxDeg (qSys l o s) (bxI l o s α) (wPar (lab α)) ≤ lSig * deg α.2
  grw [if_neg K.2.2.1.not_ge, qOdd.eq, if_pos (by omega), ← N, rho, ρw_odd (fPlain.iff.1 h).2.1 (by rwa [← oOdd.eq l o]), le_most (lAmp _) H.st, qPlain.eq, mul_comm 2 (bxI ..), (divmod M _).1, (divmod M _).2.1, K.1, K.2.1,
    show dCs _ % 32 = wCls o (lab α) % 32 by rw [wCls.eq, show Int.natAbs _ = nDist (lab α) 2048 by have := H.eq; simp only [sbl, nDist.eq]; omega]; /-> ⊢ dCs (nDist (lab α) 2048) % 32 = (dCs (nDist (lab α) 2048) + if o = 1 ∧ lab α < 2040 then 32 else 0) % 32 -/ split <;> simp]
  --> ⊢ (nPw (lSec (fPort t s / 4096) (wCls o (lab α) % 32)) * nPw ((range nSt).sup (lAmp (fPort t s % 4096))) / rSig ^ deg α.2 * …) ^ 2 ≤ Ee (2 * ↑(4096 * bxU (qSys l o s) (bxI l o s α) - lSig * bxDeg (qSys l o s) (bxI l o s α) (wPar (lab α))) - 2 * ↑(qTop l o s)) * Ee (2 * ↑(fTop (fPort t s % 4096) + lSec (fPort t s / 4096) (wCls o (lab α) % 32) + qTop l o s) - 2 * ↑(oTop l o t s)) * …
  rw [show sup .. = fTop (fPort t s % 4096) from (fTop.eq _).symm, rSig_pow]; only e; /-> ⊢ (… * nPw (fTop (fPort t s % 4096)) / Ee ↑(lSig * deg α.2) * …) ^ 2 ≤ … -/ logs
lemma inn (ho : o < 3) (ht : t < nFact) (k : 1 < fKind t) (e : s = 0) : oIn l o t (wCan o (selOf t α)) (oAt l o t 0 (bxI l o 0 α) (wKey o (lab α))) = 0 := by
  subst e; rw [oIn.iff, oKind.eq]; split; swap; /-> H : Boxed l o 0 α;  h✝ : ¬fKind t + oOdd l o t 0 = 4  ⊢ 2 = 2 ∨ if 2 = 3 then oAt l o t 0 (bxI l o 0 α) (wKey o (lab α)) = wCls o (wCan o (selOf t α)) else qIn l o (wCan o (selOf t α)) … = 0 -/ simp
  --> H : Boxed l o 0 α;  h✝ : fKind t + oOdd l o t 0 = 4
  --> ⊢ fKind t = 2 ∨ if fKind t = 3 then oAt l o t 0 (bxI l o 0 α) (wKey o (lab α)) = wCls o (wCan o (selOf t α)) else qIn l o (wCan o (selOf t α)) … = 0
  have F := oOdd.eq l o t 0; rw [oAt, selOf]; right; split_ifs <;> (try omega); /-> F : oOdd l o t 0 = fPort t 0 / 4096 % 2;  h✝² : fKind t = 3;  h✝¹ : oOdd l o t 0 = 1;  h✝ : ¬fKind t = 2  ⊢ wKey o (lab α) / 2 = wCls o (wCan o (lab α)) -/ rw [← wKey_eq.1, wCan.eq, ← sAct_of, ((orbit ho H.fair.1).2.1 _ (symOf_lt ..)).1]
  --> F : oOdd l o t 0 = fPort t 0 / 4096 % 2;  h✝² : ¬fKind t = 3;  h✝¹ : ¬fKind t = 2
  --> h✝ : ¬oOdd l o t 0 = 1  ⊢ qIn l o (wCan o (sW α.1)) (bxI l o 0 α) = 0
  have B := bxHas.iff.1 H.box; obtain ⟨-, e, a, t, b, c⟩ := fmHas_iff.1 B.2.2.2.1; have := (hB.box.sizes.2 _ H.lt.1).2 _ B.1
  --> ht : t✝ < nFact;  k : 1 < fKind t✝;  h✝³ : fKind t✝ + oOdd l o t✝ 0 = 4
  --> F : oOdd l o t✝ 0 = fPort t✝ 0 / 4096 % 2;  h✝² : ¬fKind t✝ = 3;  h✝¹ : ¬fKind t✝ = 2
  --> h✝ : ¬oOdd l o t✝ 0 = 1
  --> B : bxI l o 0 α < bxN (qSys l o 0) ∧ bxLo (qSys l o 0) (bxI l o 0 α) ≤ deg α.2 ∧ deg α.2 < bxHi (qSys l o 0) (bxI l o 0 α) ∧ fmHas (bxF (qSys l o 0) (bxI l o 0 α)) α.1 = 0 ∧ ∀ (k : Fin 4), bxOf (qSys l o 0) (atP (↑k) α.1) (deg α.2) = bxI l o 0 α
  --> e : ℕ;  a : e < fmN (bxF (qSys l o 0) (bxI l o 0 α))
  --> b : t < grN (fmLo (bxF (qSys l o 0) (bxI l o 0 α)) + e)
  --> c : grAt (fmLo (bxF (qSys l o 0) (bxI l o 0 α)) + e) t = α.1
  --> this : bxHi (qSys l o 0) (bxI l o 0 α) ≤ 64 ∧ fmLo (bxF (qSys l o 0) (bxI l o 0 α) + 1) ≤ nGrp
  rw [qIn.iff, qSys_eq.1]; /-> ⊢ ∃ i < fmN (bxF (qSys l o 0) (bxI l o 0 α)), wCan o (grW (fmLo (bxF (qSys l o 0) (bxI l o 0 α)) + i)) = wCan o (sW α.1) -/ exact ⟨e, a, by rw [← c, (inGr (by rw [fmN.eq] at a; omega) b).2]⟩
lemma ask : qSome l o (lab α) (if s = 0 ∨ l = 3 then qCut l o else 1) = 0 :=
  qSome.iff.2 ⟨_, H.st, ((yx_lt (by have := H.eq; have := H.lt.2.1; have := mw_le α.2; omega)).2 H.lt.2.2).pos⟩
lemma item (Q : qListed l o j = 0) (hs : s < 2) (e : qLab l o (jbW (qi l o) j) s = lab α) : let p := (2 * bxI l o s α + s) * qJ l o + j; ∃ a < 16777216,
    (rowScope.qPos (qNum l o) p ≤ a ∧ a < rowScope.qPos (qNum l o) (p + 1)) ∧ (qJb l o a = j ∧ qBx l o a = bxI l o s α) ∧ Itm l o s a α.2 ∧ ∃ t < grN (qGr l o a), grAt (qGr l o a) t = α.1 := by
  obtain ⟨x, a, b, f, -⟩ := bxHas.iff.1 H.box; obtain ⟨-, i, h, t, c, k⟩ := fmHas_iff.1 f; replace Q := qItems.iff.1 (qListed.iff.1 Q s hs _ x i h)
  --> x : bxI l o s α < bxN (qSys l o s);  a : bxLo (qSys l o s) (bxI l o s α) ≤ deg α.2
  --> b : deg α.2 < bxHi (qSys l o s) (bxI l o s α);  f : fmHas (bxF (qSys l o s) (bxI l o s α)) α.1 = 0
  --> i : ℕ;  h : i < fmN (bxF (qSys l o s) (bxI l o s α));  t : ℕ
  --> c : t < grN (fmLo (bxF (qSys l o s) (bxI l o s α)) + i)
  --> k : grAt (fmLo (bxF (qSys l o s) (bxI l o s α)) + i) t = α.1
  --> Q : ∀ y < bxNy (qSys l o s) (bxI l o s α) (qLab l o (jbW (qi l o) j) s + 2048 - grW (fmLo (bxF (qSys l o s) (bxI l o s α)) + i)), qItem l o j s (bxI l o s α) (fmLo (bxF (qSys l o s) (bxI l o s α)) + i) (bxY (qSys l o s) (bxI l o s α) (qLab l o (jbW (qi l o) j) s + 2048 - grW (fmLo (bxF (qSys l o s) (bxI l o s α)) + i)) + y) = 0
  have g := (Nat.add_lt_of_lt_sub' (fmN.eq _ ▸ h)).trans_le ((hB.box.sizes.2 _ H.lt.1).2 _ x).2; generalize fmLo _ + i = G at *; have W := H.eq; rw [← k, (inGr g c).2] at W
  --> G : ℕ;  c : t < grN G;  k : grAt G t = α.1
  --> Q : ∀ y < bxNy (qSys l o s) (bxI l o s α) (qLab l o (jbW (qi l o) j) s + 2048 - grW G), qItem l o j s (bxI l o s α) G (bxY (qSys l o s) (bxI l o s α) (qLab l o (jbW (qi l o) j) s + 2048 - grW G) + y) = 0
  --> g : G < nGrp;  W : mw α.2 + ↑(grW G) = ↑(lab α)
  have D : mw α.2 + 2048 = (lab α + 2048 - grW G : ℕ) := by have := H.lt.2.1; have := mw_le α.2; /-> this✝ : deg α.2 < 64;  this : -16 * ↑(deg α.2) ≤ mw α.2 ∧ mw α.2 ≤ 16 * ↑(deg α.2) ∧ mw α.2 % 2 = ↑(fd α.2.2.2) % 2 -/ omega
  rw [← not_lt] at a; rw [← yx_lt D] at a b; rw [not_lt] at a; rw [e, bxNy.eq, bxY.eq] at Q; specialize Q _ (Nat.sub_lt_sub_right a b); rw [Nat.add_sub_cancel' a] at Q
  --> b : yx α.2 < cnt (lab α + 2048 - grW G) (bxHi (qSys l o s) (bxI l o s α))
  --> a : cnt (lab α + 2048 - grW G) (bxLo (qSys l o s) (bxI l o s α)) ≤ yx α.2
  --> Q : qItem l o j s (bxI l o s α) G (yx α.2) = 0
  obtain ⟨y, r, q⟩ := qItem.iff.1 Q; /-> y : ℕ;  r : y < rowScope.qPos (qNum l o) ((2 * bxI l o s α + s) * qJ l o + j + 1) - rowScope.qPos (qNum l o) ((2 * bxI l o s α + s) * qJ l o + j) -/ refine ⟨_, q.2.2.2.2.2.1, by only r; omega, ?_, ⟨?_, ?_, ?_⟩, t, ?_⟩ <;> simp only [qMo.eq, qJw.eq, q, e, monId_yx D, W, H.lt, g, c, k, and_self]
end Boxed

variable [hC : Cfs]
lemma MV_sym (hp : p < 6) (hk : k < nSt) (hj : j < nSt) (hs : s < 4) (P : pSym s p = p ∧ zSign s (pW p) = 0) :
    Sg (msg s u + msg s v + atS s k + atS s j) (MV l p (atP s k) (atP s j) (ms s u) (ms s v)) (MV l p k j u v) := by
  rw [MV, sum_ms s]; simp only [ms_eq]; refine .sum fun m _ => ?_; have := G2_sym (x := 𝔵 l) (m := m) hp hk hj hs; simp only [P] at this
  --> m : Mo;  x✝ : m ∈ mos (deg u + deg v)
  --> this : Sg (0 + msg s m + atS s k + atS s j) (G2 (𝔵 l) p (atP s k) (atP s j) (ms s m)) (G2 (𝔵 l) p k j m)
  --> ⊢ Sg … (↑(krl l (ms s u) (ms s v) (ms s m)) * G2 (𝔵 l) p (atP s k) (atP s j) (ms s m)) (↑(krl l u v m) * G2 (𝔵 l) p k j m)
  refine (Sg.mul (a := msg s u + msg s v + msg s m) ?_ this).mod; unfold krl; split; /-> h✝ : l = 3  ⊢ Sg (msg s u + msg s v + msg s m) ↑(krn (ms s u) (ms s v) (ms s m)) ↑(krn u v m) -/ exact (krn_sym s).resolve_right hs.not_ge
  --> h✝ : ¬l = 3
  --> ⊢ Sg (msg s u + msg s v + msg s m) ↑(if ms s m = ms s u ∧ ms s v = 0 then 1 else 0) ↑(if m = u ∧ v = 0 then 1 else 0)
  simp only [ms_zero, Function.Involutive.injective (f := ms s) (fun _ => ms_eq.1) |>.eq_iff]; /-> ⊢ Sg (msg s u + msg s v + msg s m) ↑(if m = u ∧ v = 0 then 1 else 0) ↑(if m = u ∧ v = 0 then 1 else 0) -/ split <;> simp [Sg, ‹_›, show msg s 0 = 0 from rfl]
lemma UL_sym {x y} (ho : o < 3) (hk : k < nSt) (hj : j < nSt) (hs : s < 4) (P : pSym s (oPart o) = oPart o) :
    Sg (msg s u + msg s v + atS s k + atS s j) (UL (G1 x) (G1 y) (oPart o) (atP s k) (atP s j) (ms s u) (ms s v)) (UL (G1 x) (G1 y) (oPart o) k j u v) := by
  rw [UL, sum_invol (φ := pSym s) (by simp +contextual [pSym_eq s hs])]; refine .sum fun q hq => ?_; rw [sum_sP hs]; refine .sum fun c hc => ?_; rw [mem_range] at hq hc
  --> q : ℕ;  hq : q < 6;  c : ℕ;  hc : c < nSt
  --> ⊢ Sg … (↑(sint (pMul (oPart o) (pSym s q))) * (-1) ^ (sG (sP s c) + pW (pSym s q) * sW (sP s c) + sW (atP s j) * (sW (atP s k) + fd (ms s u).2.2)) * (G1 x (pSym s q) (atP s k) (sP s c) (ms s u) * G1 y (pRest (oPart o) (pSym s q)) (atP s j) (sP 3 (sP s c)) (ms s v))) (↑(sint (pMul (oPart o) q)) * (-1) ^ (sG c + pW q * sW c + sW j * (sW k + fd u.2.2)) * (G1 x q k c u * G1 y (pRest (oPart o) q) j (sP 3 c) v))
  obtain ⟨a, b, e | e⟩ := pMul_sym o ho s hs q hq P; /-> a : pW (pSym s q) % 2 = pW q % 2;  b : pMul (oPart o) (pSym s q) / 2 = pMul (oPart o) q / 2;  e : pMul (oPart o) q / 2 = 0 -/ simp [sint_eq, b, e]
  --> a : pW (pSym s q) % 2 = pW q % 2;  b : pMul (oPart o) (pSym s q) / 2 = pMul (oPart o) q / 2
  --> e : pRest (oPart o) (pSym s q) = pSym s (pRest (oPart o) q) ∧ (pMul (oPart o) (pSym s q) + pMul (oPart o) q + zSign s (pW q) + zSign s (pW (pRest (oPart o) q))) % 2 = 0
  have W {k} (h : k < nSt) : wSym s (sW k) % 2 = sW k % 2 := by only h hB; obtain ⟨_, _, _⟩ := Mir.st (a := k) s h; /-> w✝¹ w✝ : ℤ;  h✝ : ↑(sW k) - 2048 = 16 * w✝¹ + w✝ ∧ (↑(wSym s (sW k)) - 2048 = (16 * if s % 2 = 0 then w✝¹ else -w✝¹) + if s < 2 then w✝ else -w✝) ∧ -↑3 ≤ w✝ ∧ w✝ ≤ ↑3 -/ lia
  have C := (sP_sP hc hs).2; rw [e.1, C.1]; refine (((Sg.num b).mul (.pow ..)).mul ((G1_sym hq hk hc hs).mul (G1_sym (pMul_eq o ho q hq).1 hj (bar_lt hc) hs))).mod ?_
  --> C : sP 3 (sP s c) = sP s (sP 3 c) ∧ (sG (sP s c) + sG c + syS s (sT c) + syS s (sT (sP 3 c))) % 2 = 0 ∧ (sG c + sG (sP 3 c) + sW c) % 2 = 0
  --> ⊢ (pMul (oPart o) (pSym s q) + pMul (oPart o) q + (… + … + …) + (zSign s (pW q) + msg s u + atS s k + syS s (sT c) + (zSign s (pW (pRest (oPart o) q)) + msg s v + atS s j + syS s (sT (sP 3 c))))) % 2 = (msg s u + msg s v + atS s k + atS s j) % 2
  simp only [sP_eq hc hs, atP0 hk hs, atP0 hj hs, show fd (ms s u).2.2 = fd u.2.2 by only; dsimp only [ms]; split; rfl; generalize u.2.2 = c; /-> h✝ : ¬s < 2;  c : Fin 4  ⊢ fd (fbar c) = fd c -/ decide +revert]
  --> ⊢ (… + (sG (sP s c) + pW (pSym s q) * wSym s (sW c) + wSym s (sW j) * (wSym s (sW k) + fd u.2.2) + …) + …) % 2 = …
  have := And.intro (Nat.ModEq.mul a (W hc)) (Nat.ModEq.mul (W hj) (.add_right (fd u.2.2) (W hk))); unfold Nat.ModEq at this; only this C e; /-> this : pW (pSym s q) * wSym s (sW c) % 2 = pW q * sW c % 2 ∧ wSym s (sW j) * (wSym s (sW k) + fd u.2.2) % 2 = sW j * (sW k + fd u.2.2) % 2 -/ omega
lemma UL_tr (G : Co (ℕ → ℂ) → _) (N : ∀ {l p a b m}, 0 < l ∧ l < 9 → p < 6 → a < nSt → b < nSt → (G (𝔵 l) : _ → _ → _ → _ → ℂ) p a b m ≠ 0 → Nz l p a b m) (ho : o < 3) (hk : k < nSt) (hj : j < nSt) :
    Sg (fd u.2.2 * fd v.2.2 + sW k * sW j) (UL (G (𝔵 8)) (G (𝔵 6)) (oPart o) j k v u) (UL (G (𝔵 6)) (G (𝔵 8)) (oPart o) k j u v) := by
  rw [UL, sum_invol fun q h => (pMate_eq o ho q h).1]; refine .sum fun q hq => ?_; rw [sum_sP (lt_add_one 3)]; refine .sum fun c hc => ?_; rw [pMate]; split; simp [‹_ = 0›]
  --> q : ℕ;  hq : q ∈ range 6;  c : ℕ;  hc : c ∈ range nSt;  h✝ : ¬pMul (oPart o) q = 0  ⊢ (long)
  have M := (pMate_eq o ho q hq).2.resolve_left ‹_›; rw [mem_range] at hq hc; have C := sP_sP hc (lt_add_one 3); have P := pMul_eq o ho q hq; rw [M.1, C.1, mul_comm (G ..)]
  --> hq : q < 6;  hc : c < nSt
  --> M : pRest (oPart o) (pRest (oPart o) q) = q ∧ pMul (oPart o) (pRest (oPart o) q) / 2 = pMul (oPart o) q / 2 ∧ (pMul (oPart o) (pRest (oPart o) q) + pMul (oPart o) q) % 2 = pW q % 2
  --> C : sP 3 (sP 3 c) = c ∧ sP 3 (sP 3 c) = sP 3 (sP 3 c) ∧ (sG (sP 3 c) + sG c + syS 3 (sT c) + syS 3 (sT (sP 3 c))) % 2 = 0 ∧ (sG c + sG (sP 3 c) + sW c) % 2 = 0
  --> P : have p := oPart o; have r := pRest p q; r < 6 ∧ (pMul p q = 0 ∨ (pMul p q = 2 + if r = 3 then 1 else 0) ∧ pW r % 2 = pW q % 2 ∧ pW q + pW r = pW p + 16)
  --> ⊢ Sg (fd u.2.2 * fd v.2.2 + sW k * sW j) (↑(sint (pMul (oPart o) (pRest (oPart o) q))) * (-1) ^ (sG (sP 3 c) + pW (pRest (oPart o) q) * sW (sP 3 c) + sW k * (sW j + fd v.2.2)) * (G (𝔵 6) q k c u * G (𝔵 8) (pRest (oPart o) q) j (sP 3 c) v)) (↑(sint (pMul (oPart o) q)) * (-1) ^ (sG c + pW q * sW c + sW j * (sW k + fd u.2.2)) * (G (𝔵 6) q k c u * G (𝔵 8) (pRest (oPart o) q) j (sP 3 c) v))
  refine (((Sg.num M.2.1).mul (.pow ..)).mr _).mod' fun h => ?_; replace h := mul_ne_zero_iff.1 (right_ne_zero_of_mul h)
  --> h : G (𝔵 6) q k c u ≠ 0 ∧ G (𝔵 8) (pRest (oPart o) q) j (sP 3 c) v ≠ 0
  --> ⊢ (pMul (oPart o) (pRest (oPart o) q) + pMul (oPart o) q + (… + sW k * (sW j + fd v.2.2) + …)) % 2 = (fd u.2.2 * fd v.2.2 + sW k * sW j) % 2
  have a := (N (by simp) hq hk hc h.1).1; have b := (N (by simp) P.1 hj (bar_lt hc) h.2).1; replace P := (P.2.resolve_left ‹_›).2.1; have w := sW_bar hc
  --> a : Bal q k c u;  b : Bal (pRest (oPart o) q) j (sP 3 c) v;  P : pW (pRest (oPart o) q) % 2 = pW q % 2
  --> w : sW (sP 3 c) + sW c = 4096
  have e : fd u.2.2 % 2 = (sW k + sW c + pW q) % 2 ∧ fd v.2.2 % 2 = (sW j + sW c + pW q) % 2 ∧ sW (sP 3 c) % 2 = sW c % 2 := by only a b w P; have := (mw_le u).2.2; have := (mw_le v).2.2; /-> this✝ : mw u % 2 = ↑(fd u.2.2) % 2;  this : mw v % 2 = ↑(fd v.2.2) % 2 -/ omega
  replace C : _ = 0 % 2 := C.2.2.2; replace M := M.2.2; only e P C M; simp only [← ZMod.natCast_eq_natCast_iff'] at *; push_cast at *
  --> P : ↑(pW (pRest (oPart o) q)) = ↑(pW q)
  --> e : ↑(fd u.2.2) = ↑(sW k) + ↑(sW c) + ↑(pW q) ∧ ↑(fd v.2.2) = ↑(sW j) + ↑(sW c) + ↑(pW q) ∧ ↑(sW (sP 3 c)) = ↑(sW c)
  --> C : ↑(sG c) + ↑(sG (sP 3 c)) + ↑(sW c) = 0
  --> M : ↑(pMul (oPart o) (pRest (oPart o) q)) + ↑(pMul (oPart o) q) = ↑(pW q)
  --> ⊢ ↑(pMul (oPart o) (pRest (oPart o) q)) + ↑(pMul (oPart o) q) + (↑(sG (sP 3 c)) + ↑(pW (pRest (oPart o) q)) * ↑(sW (sP 3 c)) + ↑(sW k) * (↑(sW j) + ↑(fd v.2.2)) + (↑(sG c) + ↑(pW q) * ↑(sW c) + ↑(sW j) * (↑(sW k) + ↑(fd u.2.2)))) = ↑(fd u.2.2) * ↑(fd v.2.2) + ↑(sW k) * ↑(sW j)
  have := ZMod.pow_card (sW c + pW q : ZMod 2); /-> this : (↑(sW c) + ↑(pW q)) ^ 2 = ↑(sW c) + ↑(pW q) -/ grind
def ULU (n) := ∀ o < 3, ∀ α ∈ ixs n, ∀ β ∈ ixs n, UL (G1 (𝔵 6)) (G1 (𝔵 8)) (oPart o) α.1 β.1 α.2 β.2 = UL (G1 (𝔵 8)) (G1 (𝔵 6)) (oPart o) α.1 β.1 α.2 β.2
def emass (l o) (α β : ℕ × Mo) := esq l o (bxU (qSys l o 0) (bxI l o 0 α) + bxU (qSys l o 1) (bxI l o 1 β)) 0 α.1 β.1 α.2 β.2
lemma emass_nonneg : 0 ≤ emass l o α β := esq_nonneg
section
variable (hl : Flt l) (ho : o < 3) (hk : α.1 < nSt) (hj : β.1 < nSt)
include ho hk hj
lemma emass_tr (T : ULU n) (a : α ∈ ixs n) (b : β ∈ ixs n) : emass 3 o β α = emass 3 o α β := by
  simp only [emass, esq, bxI, qSys3, norm_mul, MN, PV, add_comm (deg β.2), add_comm (bxU _ (bxOf _ β.1 _)), ↓reduceIte]; congr 4; have O := oPart_eq o ho
  --> O : oPart o < 6 ∧ pOrd (oPart o) = o ∧ (pW (oPart o) = if o = 1 then 0 else 16) ∧ ∀ s < 4, sAct o s < 4 ∧ pSym (sAct o s) (oPart o) = oPart o ∧ zSign s (pW (oPart o)) = 0
  --> ⊢ ‖(if deg α.2 + deg β.2 < qCut 3 o then MV 3 (oPart o) β.1 α.1 β.2 α.2 else 0) - UL (G1 (𝔵 6)) (G1 (𝔵 8)) (oPart o) β.1 α.1 β.2 α.2‖ = ‖(if deg α.2 + deg β.2 < qCut 3 o then MV 3 (oPart o) α.1 β.1 α.2 β.2 else 0) - UL (G1 (𝔵 6)) (G1 (𝔵 8)) (oPart o) α.1 β.1 α.2 β.2‖
  rw [T o ho _ b _ a]; refine (Sg.sub ?_ (UL_tr G1 G1_nz ho hk hj)).norm; split; swap; /-> h✝ : ¬deg α.2 + deg β.2 < qCut 3 o  ⊢ Sg (fd α.2.2.2 * fd β.2.2.2 + sW α.1 * sW β.1) 0 0 -/ simp
  --> h✝ : deg α.2 + deg β.2 < qCut 3 o
  --> ⊢ Sg (fd α.2.2.2 * fd β.2.2.2 + sW α.1 * sW β.1) (MV 3 (oPart o) β.1 α.1 β.2 α.2) (MV 3 (oPart o) α.1 β.1 α.2 β.2)
  rw [MV, add_comm (deg _)]; /-> ⊢ Sg … (∑ m ∈ mos (deg α.2 + deg β.2), ↑(krl 3 β.2 α.2 m) * G2 (𝔵 3) (oPart o) β.1 α.1 m) (MV 3 (oPart o) α.1 β.1 α.2 β.2) -/ exact .sum fun _ _ => (krn_comm.mul (G2_tr O.1 hk hj hC.tr)).mod (Nat.ModEq.add_left _ (by rw [Nat.ModEq, tSign_eq, O.2.2.1]; only; /-> ⊢ (sW α.1 * sW β.1 + (if o = 1 then 0 else 16) * (sW α.1 + sW β.1)) % 2 = sW α.1 * sW β.1 % 2 -/ split <;> omega))
include hl
lemma emass_nz (h : MN l o α.1 β.1 α.2 β.2 - PV l (oPart o) α.1 β.1 α.2 β.2 ≠ 0) : Boxed l o 0 α ∧ Boxed l o 1 β ∧ (l ≠ 3 → β.2 = 0) ∧ lab α + lab β = qAll l o ∧ qLive l o (deg α.2) (deg β.2) = 0 := by
  suffices e : (l ≠ 3 → deg β.2 = 0) ∧ mw α.2 + mw β.2 + sW α.1 + sW β.1 = pW (oPart o) + 4080 ∧ max (deg α.2) (deg β.2) < qCut l o ∧ qLive l o (deg α.2) (deg β.2) = 0 by
    --> e : (l ≠ 3 → deg β.2 = 0) ∧ mw α.2 + mw β.2 + ↑(sW α.1) + ↑(sW β.1) = ↑(pW (oPart o)) + 4080 ∧ max (deg α.2) (deg β.2) < qCut l o ∧ qLive l o (deg α.2) (deg β.2) = 0
    have A := Boxed.of hl ⟨ho, two_pos⟩ hk (by omega) (by omega); have B := Boxed.of hl ⟨ho, one_lt_two⟩ hj (by omega) (by omega)
    --> A : Boxed l o 0 α;  B : Boxed l o 1 β
    exact ⟨A, B, by simpa using e.1, by have := A.eq; have := B.eq; rw [qAll_eq]; /-> this✝ : mw α.2 + ↑(sW α.1) = ↑(lab α);  this : mw β.2 + ↑(sW β.1) = ↑(lab β)  ⊢ lab α + lab β = pW (oPart o) + 4080 ∧ qLive l o (deg α.2) (deg β.2) = 0 -/ omega⟩
  rw [qLive.iff, qK.eq]; obtain h | h := Ne.ne_or_ne 0 (sub_ne_zero.1 h); swap
  --> h : PV l (oPart o) α.1 β.1 α.2 β.2 ≠ 0
  --> ⊢ (l ≠ 3 → deg β.2 = 0) ∧ … ∧ max (deg α.2) (deg β.2) < qCut l o ∧ (deg α.2 + deg β.2 < qCut l o ∨ max (deg α.2) (deg β.2) < 2 * hReg 8)
  · obtain ⟨rfl, h, -⟩ := PV_nz ho hk hj h; have := hB.kr.sizes.2.1; rw [qCut.eq]; only h this; /-> h : deg α.2 < 2 * hReg 8 ∧ deg β.2 < 2 * hReg 8 ∧ mw α.2 + mw β.2 + ↑(sW α.1) + ↑(sW β.1) = ↑(pW (oPart o)) + 4080;  this : hReg 8 ≤ dCut 3 0  ⊢ (3 ≠ 3 → deg β.2 = 0) ∧ … ∧ max (deg α.2) (deg β.2) < 2 * dCut 3 0 ∧ (deg α.2 + deg β.2 < 2 * dCut 3 0 ∨ …) -/ omega
  --> h : MN l o α.1 β.1 α.2 β.2 ≠ 0
  --> ⊢ (l ≠ 3 → deg β.2 = 0) ∧ … ∧ max (deg α.2) (deg β.2) < qCut l o ∧ (deg α.2 + deg β.2 < qCut l o ∨ max (deg α.2) (deg β.2) < 2 * hReg 8)
  obtain ⟨a, h⟩ := ite_ne_right_iff.1 h; obtain ⟨m, -, h⟩ := exists_ne_zero_of_sum_ne_zero h; simp [krl] at h
  --> a : deg α.2 + deg β.2 < qCut l o;  h✝ : MV l (oPart o) α.1 β.1 α.2 β.2 ≠ 0;  m : Mo
  --> h : ¬(if l = 3 then krn α.2 β.2 m else if m = α.2 ∧ β.2 = 0 then 1 else 0) = 0 ∧ ¬G2 (𝔵 l) (oPart o) α.1 β.1 m = 0
  have b := (G2_nz (by omega) (oPart_eq o ho).1 hk hj h.2).1; only a b h; split at h; have := (krn_ne h.1).1; /-> b : Bal (oPart o) α.1 β.1 m;  h✝ : l = 3;  h : ¬krn α.2 β.2 m = 0 ∧ ¬G2 (𝔵 l) (oPart o) α.1 β.1 m = 0;  this : mw m = mw α.2 + mw β.2 -/ omega
  --> b : Bal (oPart o) α.1 β.1 m;  h✝ : ¬l = 3
  --> h : ¬(if m = α.2 ∧ β.2 = 0 then 1 else 0) = 0 ∧ ¬G2 (𝔵 l) (oPart o) α.1 β.1 m = 0
  simp at h; simp only [h, Bal, deg_zero, show mw 0 = 0 from rfl] at a b ⊢; /-> h : (m = α.2 ∧ β.2 = 0) ∧ ¬G2 (𝔵 l) (oPart o) α.1 β.1 m = 0;  a : deg α.2 + 0 < qCut l o;  b : mw α.2 + ↑(sW α.1) + ↑(sW β.1) = ↑(pW (oPart o)) + 4080  ⊢ (l ≠ 3 → True) ∧ mw α.2 + 0 + ↑(sW α.1) + ↑(sW β.1) = ↑(pW (oPart o)) + 4080 ∧ max (deg α.2) 0 < qCut l o ∧ (deg α.2 + 0 < qCut l o ∨ max (deg α.2) 0 < 2 * hReg 8) -/ grind
lemma emass_sym (hs : s < 4) : emass l o (mir (sAct o s) α) (mir (sAct o s) β) = emass l o α β := by
  obtain ⟨p, -, -, O⟩ := oPart_eq o ho; obtain ⟨h, P, -⟩ := O s hs; generalize sAct o s = s at h P ⊢
  --> hs : s✝ < 4;  p : oPart o < 6
  --> O : ∀ s < 4, sAct o s < 4 ∧ pSym (sAct o s) (oPart o) = oPart o ∧ zSign s (pW (oPart o)) = 0
  --> h : s < 4;  P : pSym s (oPart o) = oPart o  ⊢ emass l o (mir s α) (mir s β) = emass l o α β
  have : ‖MN l o (mir s α).1 (mir s β).1 (mir s α).2 (mir s β).2 - PV l (oPart o) (mir s α).1 (mir s β).1 (mir s α).2 (mir s β).2‖ = ‖MN l o α.1 β.1 α.2 β.2 - PV l (oPart o) α.1 β.1 α.2 β.2‖ := by
    simp only [MN, PV, mir, ms_eq]; refine (Sg.sub (a := msg s α.2 + msg s β.2 + atS s α.1 + atS s β.1) ?_ ?_).norm <;> split
    --> h✝ : deg α.2 + deg β.2 < qCut l o
    --> ⊢ Sg (msg s α.2 + msg s β.2 + atS s α.1 + atS s β.1) (MV l (oPart o) (atP s α.1) (atP s β.1) (ms s α.2) (ms s β.2)) (MV l (oPart o) α.1 β.1 α.2 β.2)
    exacts [MV_sym p hk hj h ⟨P, (O s h).2.2⟩, .zero, UL_sym ho hk hj h P, .zero]
  simp only [emass, esq, norm_mul, this]; obtain e | ⟨A, B, -⟩ := or_iff_not_imp_left.2 (emass_nz hl ho hk hj); /-> e : MN l o α.1 β.1 α.2 β.2 - PV l (oPart o) α.1 β.1 α.2 β.2 = 0  ⊢ (long) -/ simp [e]
  --> A : Boxed l o 0 α;  B : Boxed l o 1 β  ⊢ (long)
  simp only [A.sym (t := 0) h, B.sym (t := 0) h]; simp only [mir, ms_eq]
end
omit hB hC in
@[simp] lemma mem_ixs : α ∈ ixs n ↔ α.1 < nSt ∧ deg α.2 ≤ n := by simp [ixs]
lemma emass_ne (h : emass l o α β ≠ 0) : MN l o α.1 β.1 α.2 β.2 - PV l (oPart o) α.1 β.1 α.2 β.2 ≠ 0 := fun e => by simp [emass, esq, e] at h

variable (P : Likely S) (U : uOk = 0) (Q : qOk l o = 0) (hl : Flt l) (ho : o < 3)
include P U Q hl ho
lemma cover_le (Ω : ℕ → ℕ → ℕ → ℕ → ℝ) {B} (O : ∀ {x z a b}, 0 ≤ Ω x z a b ∧ Ω x z a b ≤ 2)
    (h : ∀ d ∈ S, ∑ u ∈ range (qU l o), ∑ x ∈ range (bxN (qSys l o 0)), ∑ z ∈ range (bxN (qSys l o 1)), Ω x z (qKeys l o u 0) (qKeys l o u 1) * qAsk d l o (2 * u) x z ≤ B) :
    ∑ α ∈ ixs n, ∑ β ∈ ixs n, cov l o (bxI l o 0 α) (bxI l o 1 β) (lab α) * Ω (bxI l o 0 α) (bxI l o 1 β) (wKey o (lab α)) (wKey o (lab β)) * emass l o α β ≤ B + 43 * 2 ^ 40 := by
  choose! F E e using fun a b (C : Listed l o a b) => cell_est Q hl ho U C.1
  --> F : ℕ → ℕ → (ℕ → ℕ) → ℕ
  --> E : ∀ (a b : ℕ), Listed l o a b → Est (∑ r ∈ range (xR l o a b * xC l o a b), esq l o (xT l o a b) (wOrb o (qJw l o a)) (grAt (qGr l o a) (r / xC l o a b)) (grAt (qGr l o b) (r % xC l o a b)) (itMo l o 0 a) (itMo l o 1 b)) (F a b)
  --> e : ∀ (a b : ℕ), Listed l o a b → ∀ (d : Chance.Draw), F a b (qRand d l o a b) = qCell d l o a b (wOrb o (qJw l o a))
  obtain ⟨s, hs⟩ : ∃ s : Finset (ℕ × ℕ), ∀ {c}, c ∈ s ↔ (c.1 < 16777216 ∧ c.2 < 16777216) ∧ Listed l o c.1 c.2 := by
    only; generalize 16777216 = N; /-> N : ℕ  ⊢ ∃ s, ∀ {c : ℕ × ℕ}, c ∈ s ↔ (c.1 < N ∧ c.2 < N) ∧ Listed l o c.1 c.2 -/ classical exact ⟨{c ∈ range N ×ˢ range N | Listed l o c.1 c.2}, by simp⟩
  refine le_trans ?_ (P.le (s := s) (κ := fun c => c.1 * 16777216 + c.2) (fun a h b k e => by have := (hs.1 h).1; have := (hs.1 k).1; dsimp at e; /-> a : ℕ × ℕ;  h : a ∈ ↑s;  b : ℕ × ℕ;  k : b ∈ ↑s;  e : a.1 * 16777216 + a.2 = b.1 * 16777216 + b.2;  this✝ : a.1 < 16777216 ∧ a.2 < 16777216;  this : b.1 < 16777216 ∧ b.2 < 16777216  ⊢ a = b -/ ext <;> omega)
    (ω := fun c => Ω (qBx l o c.1) (qBx l o c.2) (wKey o (qLab l o (qJw l o c.1) 0)) (wKey o (qLab l o (qJw l o c.1) 1))) (fun _ _ => O) (fun c h => E _ _ (hs.1 h).2) fun d m => le_trans ?_ (h d m)); swap
  --> d : Chance.Draw;  m : d ∈ S
  --> ⊢ ∑ c ∈ s, Ω (qBx l o c.1) (qBx l o c.2) (wKey o (qLab l o (qJw l o c.1) 0)) (wKey o (qLab l o (qJw l o c.1) 1)) * ↑(F c.1 c.2 fun e => Chance.randint d ((c.1 * 16777216 + c.2) * 65536 + e) (2 ^ 24)) ≤ ∑ u ∈ range (qU l o), ∑ x ∈ range (bxN (qSys l o 0)), ∑ z ∈ range (bxN (qSys l o 1)), Ω x z (qKeys l o u 0) (qKeys l o u 1) * ↑(qAsk d l o (2 * u) x z)
  · only e hs O; rw [range_congr fun u h => by simp only [qAsk_eq h]; rfl]; simp only [qCells.eq, mul_sum, Nat.cast_sum]; simp only [sum_sigma']
    refine sum_cover (fun ⟨u, x, z, i, j⟩ => (qFrom l o x u + i, rowScope.qPos (qNum l o) ((2 * z + 1) * qJ l o + qJb l o (qFrom l o x u + i)) + j)) fun ⟨a, b⟩ h _ => ?_
    --> x✝¹ : ℕ × ℕ;  a b : ℕ;  h : (a, b) ∈ s
    --> x✝ : Ω (qBx l o (a, b).1) (qBx l o (a, b).2) (wKey o (qLab l o (qJw l o (a, b).1) 0)) (wKey o (qLab l o (qJw l o (a, b).1) 1)) * ↑(F (a, b).1 (a, b).2 fun e => Chance.randint d (((a, b).1 * 16777216 + (a, b).2) * 65536 + e) (2 ^ 24)) ≠ 0
    --> ⊢ (long)
    replace h : Listed l o a b := (hs.1 h).2; specialize e _ _ h d; obtain ⟨-, u, i, k, c, r⟩ := h
    --> e : F a b (qRand d l o a b) = qCell d l o a b (wOrb o (qJw l o a));  u : ℕ;  i : u < qU l o
    --> k : ∀ s < 2, wKey o (qLab l o (qJw l o a) s) = qKeys l o u s
    --> c : 0 < qIx l o (qBx l o a) (qBx l o b) ∧ qLive l o (bxLo (qs l o) (qBx l o a)) (bxLo (qt l o) (qBx l o b)) = 0
    --> r : qBx l o a < bxN (qSys l o 0) ∧ qBx l o b < bxN (qSys l o 1) ∧ qFrom l o (qBx l o a) u ≤ a ∧ a < qFrom l o (qBx l o a) (u + 1) ∧ rowScope.qPos (qNum l o) ((2 * qBx l o b + 1) * qJ l o + qJb l o a) ≤ b ∧ b < rowScope.qPos (qNum l o) ((2 * qBx l o b + 1) * qJ l o + qJb l o a + 1)
    --> ⊢ (long)
    refine ⟨⟨u, qBx l o a, qBx l o b, a - qFrom l o (qBx l o a) u, b - rowScope.qPos (qNum l o) ((2 * qBx l o b + 1) * qJ l o + qJb l o a)⟩, by simp [i, r, Nat.sub_lt_sub_right], ?_⟩
    simp [r, c, k, ← e, funext (qRand.eq d l o a b)]
  --> ⊢ … ≤ ∑ c ∈ s, Ω (qBx l o c.1) (qBx l o c.2) (wKey o (qLab l o (qJw l o c.1) 0)) (wKey o (qLab l o (qJw l o c.1) 1)) * ∑ r ∈ range (xR l o c.1 c.2 * xC l o c.1 c.2), esq l o (xT l o c.1 c.2) (wOrb o (qJw l o c.1)) (grAt (qGr l o c.1) (r / xC l o c.1 c.2)) (grAt (qGr l o c.2) (r % xC l o c.1 c.2)) (itMo l o 0 c.1) (itMo l o 1 c.2)
  only hs O Q hl ho; simp only [mul_sum, sum_sigma']
  refine sum_rel (fun e ⟨⟨a, b⟩, r⟩ => e = ⟨(grAt (qGr l o a) (r / xC l o a b), itMo l o 0 a), grAt (qGr l o b) (r % xC l o a b), itMo l o 1 b⟩) (fun ⟨α, β⟩ m h => ?_) fun _ _ ⟨⟨_, _⟩, _⟩ a b => a.trans b.symm
  --> x✝ : (_ : ℕ × Mo) × ℕ × Mo;  α β : ℕ × Mo;  m : ⟨α, β⟩ ∈ (ixs n).sigma fun a => ixs n
  --> h : ↑(cov l o (bxI l o 0 ⟨α, β⟩.fst) (bxI l o 1 ⟨α, β⟩.snd) (lab ⟨α, β⟩.fst)) * Ω (bxI l o 0 ⟨α, β⟩.fst) (bxI l o 1 ⟨α, β⟩.snd) (wKey o (lab ⟨α, β⟩.fst)) (wKey o (lab ⟨α, β⟩.snd)) * emass l o ⟨α, β⟩.fst ⟨α, β⟩.snd ≠ 0
  --> ⊢ (long)
  simp [cov, wMul.eq, two.eq] at m h; obtain ⟨x, q, w, -, h⟩ := h; obtain ⟨A, B, z, e, L⟩ := emass_nz hl ho m.1.1 m.2.1 (emass_ne h); obtain ⟨-, -, I, J, -⟩ := qOk.iff.1 Q
  --> m : (α.1 < nSt ∧ deg α.2 ≤ n) ∧ β.1 < nSt ∧ deg β.2 ≤ n;  x : 0 < qIx l o (bxI l o 0 α) (bxI l o 1 β)
  --> q : qi l o = 10 → wKey o (lab α) < 64;  w : wCan o (lab α) = lab α;  h : ¬emass l o α β = 0
  --> A : Boxed l o 0 α;  B : Boxed l o 1 β;  z : l ≠ 3 → β.2 = 0;  e : lab α + lab β = qAll l o
  --> L : qLive l o (deg α.2) (deg β.2) = 0;  I : ∀ j < qJ l o, qListed l o j = 0
  --> J : ∀ w < 4096, qPlane l o w = 0 ∧ qJob l o w = 0  ⊢ (long)
  replace e : qFlip l o (lab α) = lab β := by simp [qFlip.eq, ← e]
  obtain ⟨J, K⟩ := qHas.iff.1 <| qJob.iff.1 (J _ (A.fair.1.2.1.trans (by simp))).2
    ⟨w, fun e => (@wKey_eq 1 _).2.2.2.1 (by convert q e; rw [qi.eq] at e; only e ho; omega), by simpa using A.ask, by simpa [e] using B.ask⟩
  --> J : l = 3 → jbOk o (lab α) = 0
  --> K : (∑ u ∈ range (qU l o), ∑ j ∈ range (qJ l o), if jbW (qi l o) j = lab α ∧ jbLo (qi l o) u ≤ j ∧ j < jbLo (qi l o) (u + 1) ∧ ∀ s < 2, wKey o (qLab l o (lab α) s) = qKeys l o u s then 1 else 0) ≠ 0
  --> ⊢ (long)
  simp at K; obtain ⟨u, hu, j, hj, W, j1, j2, K⟩ := K; replace e : qLab l o (lab α) 0 = lab α ∧ qLab l o (lab α) 1 = lab β := by simp [qLab.eq, e]
  --> u : ℕ;  hu : u < qU l o;  j : ℕ;  hj : j < qJ l o;  W : jbW (qi l o) j = lab α
  --> j1 : jbLo (qi l o) u ≤ j;  j2 : j < jbLo (qi l o) (u + 1)
  --> K : ∀ x ≤ 1, wKey o (qLab l o (lab α) x) = qKeys l o u x  ⊢ (long)
  obtain ⟨a, a1, a2, a3, a4, r, a5, a6⟩ := A.item (I j hj) two_pos (W ▸ e.1); obtain ⟨b, b1, b2, b3, b4, t, b5, b6⟩ := B.item (I j hj) one_lt_two (W ▸ e.2)
  --> a : ℕ;  a1 : a < 16777216
  --> a2 : rowScope.qPos (qNum l o) ((2 * bxI l o 0 α + 0) * qJ l o + j) ≤ a ∧ a < rowScope.qPos (qNum l o) ((2 * bxI l o 0 α + 0) * qJ l o + j + 1)
  --> a3 : qJb l o a = j ∧ qBx l o a = bxI l o 0 α;  a4 : Itm l o 0 a α.2;  r : ℕ;  a5 : r < grN (qGr l o a)
  --> a6 : grAt (qGr l o a) r = α.1;  b : ℕ;  b1 : b < 16777216
  --> b2 : rowScope.qPos (qNum l o) ((2 * bxI l o 1 β + 1) * qJ l o + j) ≤ b ∧ b < rowScope.qPos (qNum l o) ((2 * bxI l o 1 β + 1) * qJ l o + j + 1)
  --> b3 : qJb l o b = j ∧ qBx l o b = bxI l o 1 β;  b4 : Itm l o 1 b β.2;  t : ℕ;  b5 : t < grN (qGr l o b)
  --> b6 : grAt (qGr l o b) t = β.1  ⊢ (long)
  have M : Monotone (rowScope.qPos (qNum l o)) := monotone_nat_of_le_succ fun n => by rw [rowScope.qPos.eq_1 _ (n + 1)]; /-> m : (α.1 < nSt ∧ deg α.2 ≤ n✝) ∧ β.1 < nSt ∧ deg β.2 ≤ n✝  ⊢ rowScope.qPos (qNum l o) n ≤ if n + 1 = 0 then 0 else rowScope.qPos (qNum l o) (n + 1 - 1) + qNum l o (n + 1 - 1) 999 -/ simp
  have X : qJw l o a = lab α ∧ qJw l o b = lab α := by simp [qJw.eq, a3, b3, W]
  replace A := bxHas.iff.1 A.box; replace B := bxHas.iff.1 B.box; use ⟨(a, b), r * grN (qGr l o b) + t⟩
  --> A : bxI l o 0 α < bxN (qSys l o 0) ∧ bxLo (qSys l o 0) (bxI l o 0 α) ≤ deg α.2 ∧ deg α.2 < bxHi (qSys l o 0) (bxI l o 0 α) ∧ fmHas (bxF (qSys l o 0) (bxI l o 0 α)) α.1 = 0 ∧ ∀ (k : Fin 4), bxOf (qSys l o 0) (atP (↑k) α.1) (deg α.2) = bxI l o 0 α
  --> B : bxI l o 1 β < bxN (qSys l o 1) ∧ bxLo (qSys l o 1) (bxI l o 1 β) ≤ deg β.2 ∧ deg β.2 < bxHi (qSys l o 1) (bxI l o 1 β) ∧ fmHas (bxF (qSys l o 1) (bxI l o 1 β)) β.1 = 0 ∧ ∀ (k : Fin 4), bxOf (qSys l o 1) (atP (↑k) β.1) (deg β.2) = bxI l o 1 β
  --> ⊢ (long)
  simp only [mem_sigma, mem_range, hs, Listed, xR.eq, xC.eq, qGn.eq, pair_lt a5 b5, divmod b5, a1, b1, a3, b3, b2, a6, b6, a4.mo, b4.mo, X, x, A.1, B.1, e, true_and, and_true]
  --> ⊢ (Cel l o a b α.2 β.2 ∧ ∃ u < qU l o, (∀ s < 2, wKey o (qLab l o (lab α) s) = qKeys l o u s) ∧ qLive l o (bxLo (qs l o) (bxI l o 0 α)) (bxLo (qt l o) (bxI l o 1 β)) = 0 ∧ qFrom l o (bxI l o 0 α) u ≤ a ∧ a < qFrom l o (bxI l o 0 α) (u + 1)) ∧ … ≤ Ω (bxI l o 0 α) (bxI l o 1 β) (wKey o (lab α)) (wKey o (lab β)) * esq l o (xT l o a b) (wOrb o (lab α)) α.1 β.1 α.2 β.2
  refine ⟨⟨⟨a4, b4, by simp [X], X.1 ▸ J, z⟩, u, hu, by simpa using K, ?_, by grw [qFrom.eq, ← a2.1]; exact M (by simpa), a2.2.trans_le (qFrom.eq .. ▸ M (by simpa))⟩, ?_⟩
  --> ⊢ qLive l o (bxLo (qs l o) (bxI l o 0 α)) (bxLo (qt l o) (bxI l o 1 β)) = 0
  · simp only [qLive.iff, qSys_eq] at L ⊢; have := And.intro A.2.1 B.2.1; only L this; /-> L : deg α.2 + deg β.2 < qCut l o ∨ max (deg α.2) (deg β.2) < qK l o;  this : bxLo (qSys l o 0) (bxI l o 0 α) ≤ deg α.2 ∧ bxLo (qSys l o 1) (bxI l o 1 β) ≤ deg β.2  ⊢ bxLo (qSys l o 0) (bxI l o 0 α) + bxLo (qSys l o 1) (bxI l o 1 β) < qCut l o ∨ max (bxLo (qSys l o 0) (bxI l o 0 α)) (bxLo (qSys l o 1) (bxI l o 1 β)) < qK l o -/ omega
  --> ⊢ ↑(cov l o (bxI l o 0 α) (bxI l o 1 β) (lab α)) * Ω (bxI l o 0 α) (bxI l o 1 β) (wKey o (lab α)) (wKey o (lab β)) * emass l o α β ≤ Ω (bxI l o 0 α) (bxI l o 1 β) (wKey o (lab α)) (wKey o (lab β)) * esq l o (xT l o a b) (wOrb o (lab α)) α.1 β.1 α.2 β.2
  rw [cov, if_pos ⟨x, q⟩, wMul.eq, if_pos w]; simp only [emass, esq, xT.eq, qUn.eq, a4.eq, b4.eq, a3, b3, two.eq]; push_cast; exact le_of_eq (by ring)

lemma near_le (T : ULU n) (ht : t < nFact) (k : 1 < fKind t) {B} (h : ∀ d ∈ S, oSeg d l o t t (wCan o w) * Ee (2 * (oTop l o t 0 + oTop l o t 1) - 12 * 2 ^ 20) ≤ B) :
    ∑ α ∈ ixs n with selOf t α = w, ∑ β ∈ ixs n, (rho (fF t) α.1 α.2 * rho (fG t) β.1 β.2 * ‖MN l o α.1 β.1 α.2 β.2 - PV l (oPart o) α.1 β.1 α.2 β.2‖) ^ 2 * 2 ^ (if deg α.2 + deg β.2 < qCut l o then 0 else 1) ≤ B := by
  let W := oWt2 l o t (wCan o w); let f (α β) := W (bxI l o 0 α) (bxI l o 1 β) (wKey o (lab α)) (wKey o (lab β)) * emass l o α β; have q : 0 < two (wOrb o (wCan o w)) := by simp [two.eq]
  have p {x z a b} : 0 ≤ W x z a b ∧ W x z a b ≤ 1 := oWt2_nonneg
  have p' (α β) : 0 ≤ f α β := pos
  have C := cover_le (n := n) P U Q hl ho (fun x z a b => W x z a b + if l = 3 then W z x b a else 0) (B := B / Ee (2 * (oTop l o t 0 + oTop l o t 1) - 12 * 2 ^ 20) * two (wOrb o (wCan o w)) - 43 * 2 ^ 40)
    ⟨pos, one_add_one_eq_two (R := ℝ) ▸ add_le_add p.2 (ite_le_one p.2 pos)⟩ fun d m => by
    --> d : Chance.Draw;  m : d ∈ S
    --> ⊢ ∑ u ∈ range (qU l o), ∑ x ∈ range (bxN (qSys l o 0)), ∑ z ∈ range (bxN (qSys l o 1)), (W x z (qKeys l o u 0) (qKeys l o u 1) + if l = 3 then W z x (qKeys l o u 1) (qKeys l o u 0) else 0) * ↑(qAsk d l o (2 * u) x z) ≤ B / Ee (2 * (↑(oTop l o t 0) + ↑(oTop l o t 1)) - 12 * 2 ^ 20) * ↑(two (wOrb o (wCan o w))) - 43 * 2 ^ 40
    grw [← h d m, mul_div_cancel_right₀ _ pos, oSeg.eq, oN0.eq, Nat.cast_succ, ← (div_near _ _ q).2, div_mul_cancel₀ _ pos, Nat.cast_add, ← table_le, sum_chunks]; only W
    --> ⊢ … ≤ ∑ k ∈ range (qU l o), ∑ e ∈ range 2, ∑ x ∈ range (bxN (qSys l o 0)), ∑ z ∈ range (bxN (qSys l o 1)), oWt2 l o t (wCan o w) x z (qKeys l o ((2 * k + e) / 2) ((2 * k + e) % 2)) (qKeys l o ((2 * k + e) / 2) (1 - (2 * k + e) % 2)) * ↑(qAsk d l o (2 * k + e) x z) + ↑47278999994368 - 43 * 2 ^ 40
    have e (u x z) : qAsk d l o (2 * u + 1) x z = if l = 3 then qAsk d l o (2 * u) z x else 0 := by split <;> simp [qAsk.eq, *, Nat.mul_add_div]
    norm_num [sum_range_succ, e, Nat.mul_add_div]; refine range_le fun u _ => ?_; simp only [add_mul, sum_add_distrib]; refine add_le_add le_rfl ?_; split; swap; /-> u : ℕ;  x✝ : u < qU l o;  h✝ : ¬l = 3  ⊢ ∑ x ∈ range (bxN (qSys l o 0)), ∑ x_1 ∈ range (bxN (qSys l o 1)), 0 * ↑(qAsk d l o (2 * u) x x_1) ≤ 0 -/ simp
    --> u : ℕ;  x✝ : u < qU l o;  h✝ : l = 3
    --> ⊢ ∑ x ∈ range (bxN (qSys l o 0)), ∑ x_1 ∈ range (bxN (qSys l o 1)), W x_1 x (qKeys l o u 1) (qKeys l o u 0) * ↑(qAsk d l o (2 * u) x x_1) ≤ ∑ x ∈ range (bxN (qSys l o 0)), ∑ x_1 ∈ range (bxN (qSys l o 1)), oWt2 l o t (wCan o w) x x_1 (qKeys l o u 1) (qKeys l o u 0) * ↑(qAsk d l o (2 * u) x_1 x)
    subst l; /-> e : ∀ (u x z : ℕ), qAsk d 3 o (2 * u + 1) x z = if 3 = 3 then qAsk d 3 o (2 * u) z x else 0;  x✝ : u < qU 3 o  ⊢ ∑ x ∈ range (bxN (qSys 3 o 0)), ∑ x_1 ∈ range (bxN (qSys 3 o 1)), W x_1 x (qKeys 3 o u 1) (qKeys 3 o u 0) * ↑(qAsk d 3 o (2 * u) x x_1) ≤ ∑ x ∈ range (bxN (qSys 3 o 0)), ∑ x_1 ∈ range (bxN (qSys 3 o 1)), oWt2 3 o t (wCan o w) x x_1 (qKeys 3 o u 1) (qKeys 3 o u 0) * ↑(qAsk d 3 o (2 * u) x_1 x) -/ rw [sum_comm, qSys3]
  --> C : ∑ α ∈ ixs n, ∑ β ∈ ixs n, ↑(cov l o (bxI l o 0 α) (bxI l o 1 β) (lab α)) * (W (bxI l o 0 α) (bxI l o 1 β) (wKey o (lab α)) (wKey o (lab β)) + if l = 3 then W (bxI l o 1 β) (bxI l o 0 α) (wKey o (lab β)) (wKey o (lab α)) else 0) * emass l o α β ≤ B / Ee (2 * (↑(oTop l o t 0) + ↑(oTop l o t 1)) - 12 * 2 ^ 20) * ↑(two (wOrb o (wCan o w))) - 43 * 2 ^ 40 + 43 * 2 ^ 40
  rw [sub_add_cancel, ← div_le_iff₀ pos, le_div_iff₀ pos] at C; clear h P U; grw [← C, ← show ∑ α ∈ ixs n, ∑ β ∈ ixs n, wOnly o w (selOf t α) * f α β ≤ ∑ α ∈ ixs n, ∑ β ∈ ixs n, _ * emass l o α β from ?_] <;> clear C
  --> ⊢ … ≤ (∑ α ∈ ixs n, ∑ β ∈ ixs n, ↑(wOnly o w (selOf t α)) * f α β) / ↑(two (wOrb o (wCan o w))) * Ee (2 * (↑(oTop l o t 0) + ↑(oTop l o t 1)) - 12 * 2 ^ 20)
  · simp only [sum_filter, sum_div, sum_mul, wOnly.eq]; gcongr with α a; split; swap; /-> α : ℕ × Mo;  a : α ∈ ixs n;  h✝ : ¬selOf t α = w  ⊢ 0 ≤ ∑ x ∈ ixs n, ↑0 * f α x / ↑(two (wOrb o (wCan o w))) * … -/ simp
    --> α : ℕ × Mo;  a : α ∈ ixs n;  h✝ : selOf t α = w
    --> ⊢ (∑ β ∈ ixs n, …) ≤ ∑ x ∈ ixs n, ↑(two (wOrb o (wCan o w))) * f α x / ↑(two (wOrb o (wCan o w))) * …
    refine sum_le_sum fun β b => ?_; obtain e | ⟨A, B, -, e, -⟩ := or_iff_not_imp_left.2 (emass_nz hl ho (mem_ixs.1 a).1 (mem_ixs.1 b).1); simp [e]; /-> β : ℕ × Mo;  b : β ∈ ixs n;  e : MN l o α.1 β.1 α.2 β.2 - PV l (oPart o) α.1 β.1 α.2 β.2 = 0  ⊢ 0 ≤ f α β * Ee (2 * (↑(oTop l o t 0) + ↑(oTop l o t 1)) - 12582912) -/ positivity
    --> β : ℕ × Mo;  b : β ∈ ixs n;  A : Boxed l o 0 α;  B : Boxed l o 1 β;  e : lab α + lab β = qAll l o
    --> ⊢ (… * …) ≤ ↑(two (wOrb o (wCan o w))) * f α β / ↑(two (wOrb o (wCan o w))) * …
    have F := (frobs ht k).2; have := mul_le_mul (A.wt (t := t) (by simp [fPort.eq, F])) (B.wt (t := t) (by simp [fPort.eq, F])) pos (by unfold oWt; /-> F : fPlain (fF t) = 0 ∧ fPlain (fG t) = 0 ∧ (∃ i < 4, fLet t = qLet i) ∧ fKind t < 5  ⊢ 0 ≤ oPre l o t 0 (bxI l o 0 α) (wKey o (lab α)) * oFac l o t 0 (2 * oAt l o t 0 (bxI l o 0 α) (wKey o (lab α)) + wKey o (lab α) % 2) * Ee (2 * ↑(oTop l o t 0) - 6 * 2 ^ 20) -/ positivity)
    --> F : fPlain (fF t) = 0 ∧ fPlain (fG t) = 0 ∧ (∃ i < 4, fLet t = qLet i) ∧ fKind t < 5
    --> this : (rho (fPort t 0) α.1 α.2 / rSig ^ deg α.2 * nPw (4096 * bxU (qSys l o 0) (bxI l o 0 α))) ^ 2 * (rho (fPort t 1) β.1 β.2 / rSig ^ deg β.2 * nPw (4096 * bxU (qSys l o 1) (bxI l o 1 β))) ^ 2 ≤ oWt l o t 0 (bxI l o 0 α) (wKey o (lab α)) * Ee (2 * ↑(oTop l o t 0) - 6 * 2 ^ 20) * (oWt l o t 1 (bxI l o 1 β) (wKey o (lab β)) * Ee (2 * ↑(oTop l o t 1) - 6 * 2 ^ 20))
    rw [mul_div_cancel_left₀ _ pos]; dsimp only [f, W]; subst w; rw [oWt2, if_pos (And.intro (A.inn ho ht k rfl) _)]; swap
    --> q : 0 < two (wOrb o (wCan o (selOf t α)))  ⊢ (wKey o (lab α) + o) % 2 = wKey o (lab β) % 2
    · rw [Nat.add_mod, wKey_eq.2.1, wKey_eq.2.1, wPar.eq, wPar.eq]; rw [qAll_eq, (oPart_eq o ho).2.2.1] at e; have := A.fair.1; only e this ho
      --> e : lab α + lab β = (if o = 1 then 0 else 16) + 4080;  this : Fair (lab α)
      --> ⊢ (((lab α + 8) / 16 + lab α) % 2 + o % 2) % 2 = ((lab β + 8) / 16 + lab β) % 2
      replace this : (lab α + 8) / 16 + (lab β + 8) / 16 + o % 2 = 256 ∧ lab α % 2 = lab β % 2 := by split at e <;> omega
      only this; generalize (lab α + 8) / 16 = x, (lab β + 8) / 16 = y at *; /-> x y : ℕ;  this : x + y + o % 2 = 256 ∧ lab α % 2 = lab β % 2  ⊢ ((x + lab α) % 2 + o % 2) % 2 = (y + lab β) % 2 -/ lia
    --> q : 0 < two (wOrb o (wCan o (selOf t α)))
    --> ⊢ … ≤ oWt l o t 0 (bxI l o 0 α) (wKey o (lab α)) * oWt l o t 1 (bxI l o 1 β) (wKey o (lab β)) * emass l o α β * …
    only this; convert mul_le_mul_of_nonneg_right this (@emass_nonneg l o α β _ _) using 1; swap
    --> ⊢ … = oWt l o t 0 (bxI l o 0 α) (wKey o (lab α)) * Ee (2 * ↑(oTop l o t 0) - 6 * 2 ^ 20) * (oWt l o t 1 (bxI l o 1 β) (wKey o (lab β)) * Ee (2 * ↑(oTop l o t 1) - 6 * 2 ^ 20)) * emass l o α β
    · rw [mul_mul_mul_comm, ← Ee_add, mul_right_comm]; congr 3; /-> ⊢ … - 12 * 2 ^ 20 = 2 * ↑(oTop l o t 0) - 6 * 2 ^ 20 + (2 * ↑(oTop l o t 1) - 6 * 2 ^ 20) -/ ring1
    --> ⊢ … = (rho (fPort t 0) α.1 α.2 / rSig ^ deg α.2 * nPw (4096 * bxU (qSys l o 0) (bxI l o 0 α))) ^ 2 * (rho (fPort t 1) β.1 β.2 / rSig ^ deg β.2 * nPw (4096 * bxU (qSys l o 1) (bxI l o 1 β))) ^ 2 * emass l o α β
    simp only [emass, esq, fPort.eq, show ∀ a b : ℕ, Ee (4096 * (518 - (a + b : ℕ))) = 2 ^ 6 / (nPw (4096 * a) * nPw (4096 * b)) by intros; /-> ⊢ Ee (4096 * (518 - ↑(a✝ + b✝))) = 2 ^ 6 / (nPw (4096 * a✝) * nPw (4096 * b✝)) -/ logs]
    --> ⊢ … = (rho (if True then fF t else fG t) α.1 α.2 / rSig ^ deg α.2 * …) ^ 2 * (rho (if 1 = 0 then fF t else fG t) β.1 β.2 / rSig ^ deg β.2 * …) ^ 2 * ((‖↑rSig ^ (deg α.2 + deg β.2) * (MN l o α.1 β.1 α.2 β.2 - PV l (oPart o) α.1 β.1 α.2 β.2)‖ * (2 ^ 6 / (nPw (4096 * bxU (qSys l o 0) (bxI l o 0 α)) * nPw (4096 * bxU (qSys l o 1) (bxI l o 1 β))) / 2 ^ 6)) ^ 2 * 2 ^ (0 + if deg α.2 + deg β.2 < qCut l o then 0 else 1))
    simp [abs_of_pos rSig_pos, pow_add, -pow_ite]; /-> ⊢ … = (rho (fF t) α.1 α.2 / rSig ^ deg α.2 * …) ^ 2 * (rho (fG t) β.1 β.2 / rSig ^ deg β.2 * …) ^ 2 * ((rSig ^ deg α.2 * rSig ^ deg β.2 * ‖MN l o α.1 β.1 α.2 β.2 - PV l (oPart o) α.1 β.1 α.2 β.2‖ * …) ^ 2 * 2 ^ …) -/ field_simp
  --> ⊢ ∑ α ∈ ixs n, ∑ β ∈ ixs n, ↑(wOnly o w (selOf t α)) * f α β ≤ ∑ α ∈ ixs n, ∑ β ∈ ixs n, ↑(cov l o (bxI l o 0 α) (bxI l o 1 β) (lab α)) * (W (bxI l o 0 α) (bxI l o 1 β) (wKey o (lab α)) (wKey o (lab β)) + if l = 3 then W (bxI l o 1 β) (bxI l o 0 α) (wKey o (lab β)) (wKey o (lab α)) else 0) * emass l o α β
  trans ∑ α ∈ ixs n, ∑ β ∈ ixs n, (cov l o (bxI l o 0 α) (bxI l o 1 β) (lab α) + if l = 3 then cov l o (bxI l o 1 β) (bxI l o 0 α) (lab β) else 0 : ℕ) * f α β; swap
  --> ⊢ ∑ α ∈ ixs n, ∑ β ∈ ixs n, ↑(cov l o (bxI l o 0 α) (bxI l o 1 β) (lab α) + if l = 3 then cov l o (bxI l o 1 β) (bxI l o 0 α) (lab β) else 0) * f α β ≤ …
  · simp only [Nat.cast_add, mul_add, add_mul, sum_add_distrib, mul_assoc]; refine add_le_add le_rfl ?_; split; swap; /-> h✝ : ¬l = 3  ⊢ ∑ x ∈ ixs n, ∑ x_1 ∈ ixs n, ↑0 * f x x_1 ≤ ∑ x ∈ ixs n, ∑ x_1 ∈ ixs n, ↑(cov l o (bxI l o 0 x) (bxI l o 1 x_1) (lab x)) * (0 * emass l o x x_1) -/ simp
    --> h✝ : l = 3
    --> ⊢ ∑ x ∈ ixs n, ∑ x_1 ∈ ixs n, ↑(cov l o (bxI l o 1 x_1) (bxI l o 0 x) (lab x_1)) * f x x_1 ≤ ∑ x ∈ ixs n, ∑ x_1 ∈ ixs n, ↑(cov l o (bxI l o 0 x) (bxI l o 1 x_1) (lab x)) * (W (bxI l o 1 x_1) (bxI l o 0 x) (wKey o (lab x_1)) (wKey o (lab x)) * emass l o x x_1)
    subst l; rw [sum_comm]; gcongr ∑ α ∈ _, ∑ β ∈ _, ?_ with α a β b; simp only [f, emass_tr ho (mem_ixs.1 a).1 (mem_ixs.1 b).1 T a b, bxI, qSys3]; /-> Q : qOk 3 o = 0;  hl : Flt 3;  α : ℕ × Mo;  a : α ∈ ixs n;  β : ℕ × Mo;  b : β ∈ ixs n  ⊢ (long) -/ rfl
  --> ⊢ … ≤ ∑ α ∈ ixs n, ∑ β ∈ ixs n, ↑(cov l o (bxI l o 0 α) (bxI l o 1 β) (lab α) + if l = 3 then cov l o (bxI l o 1 β) (bxI l o 0 α) (lab β) else 0) * f α β
  have O {s} (h) := ((oPart_eq o ho).2.2.2 s (mem_range.1 h)).1
  --> O : ∀ {s : ℕ}, s ∈ range 4 → sAct o s < 4
  have M (f : _ → _ → ℝ) : ∑ α ∈ ixs n, ∑ β ∈ ixs n, f α β = (∑ α ∈ ixs n, ∑ β ∈ ixs n, ∑ s ∈ range 4, f (mir (sAct o s) α) (mir (sAct o s) β)) / 4 := by
    have I {s} (h : s ∈ range 4) (f : _ → ℝ) := (sum_invol (s := ixs n) (φ := mir (sAct o s)) (by simp +contextual [mir, atP0 _ (@O s h)]) f).symm
    --> I : ∀ {s : ℕ}, s ∈ range 4 → ∀ (f : ℕ × Mo → ℝ), ∑ a ∈ ixs n, f (mir (sAct o s) a) = ∑ a ∈ ixs n, f a
    simp only [sum_comm (t := range 4)]; rw [sum_eq_card_nsmul fun s h => (sum_congr rfl fun _ _ => I h (f _)).trans (I h fun α => ∑ β ∈ ixs n, f α β)]; /-> ⊢ ∑ α ∈ ixs n, ∑ β ∈ ixs n, f α β = (#(range 4) • ∑ a ∈ ixs n, ∑ β ∈ ixs n, f a β) / 4 -/ simp
  refine (M _).trans_le (le_of_le_of_eq ?_ (M _).symm); clear M T; gcongr (∑ α ∈ _, ∑ β ∈ _, ?_) / _ with α a β b; replace a := (mem_ixs.1 a).1; replace b := (mem_ixs.1 b).1
  --> α β : ℕ × Mo;  a : α.1 < nSt;  b : β.1 < nSt
  --> ⊢ ∑ s ∈ range 4, ↑(wOnly o w (selOf t (mir (sAct o s) α))) * f (mir (sAct o s) α) (mir (sAct o s) β) ≤ ∑ s ∈ range 4, ↑(cov l o (bxI l o 0 (mir (sAct o s) α)) (bxI l o 1 (mir (sAct o s) β)) (lab (mir (sAct o s) α)) + if l = 3 then cov l o (bxI l o 1 (mir (sAct o s) β)) (bxI l o 0 (mir (sAct o s) α)) (lab (mir (sAct o s) β)) else 0) * f (mir (sAct o s) α) (mir (sAct o s) β)
  have E {s} (h) := emass_sym (s := s) hl ho a b (mem_range.1 h); by_cases e : emass l o α β = 0; /-> E : ∀ {s : ℕ}, s ∈ range 4 → emass l o (mir (sAct o s) α) (mir (sAct o s) β) = emass l o α β;  e : emass l o α β = 0 -/ simp +contextual only [f, E, e, mul_zero, le_rfl]
  --> E : ∀ {s : ℕ}, s ∈ range 4 → emass l o (mir (sAct o s) α) (mir (sAct o s) β) = emass l o α β
  --> e : ¬emass l o α β = 0
  obtain ⟨A, B, -, e, -⟩ := emass_nz hl ho a b (emass_ne e); have K {s c α} (A : Boxed l o c α) (h : s ∈ range 4) := And.intro (A.sym (t := t) (O h)) ((orbit ho A.fair.1).2.1 s (mem_range.1 h))
  --> A : Boxed l o 0 α;  B : Boxed l o 1 β;  e : lab α + lab β = qAll l o
  --> K : ∀ {s c : ℕ} {α : ℕ × Mo}, Boxed l o c α → s ∈ range 4 → (bxI l o c (mir (sAct o s) α) = bxI l o c α ∧ lab (mir (sAct o s) α) = wSym (sAct o s) (lab α) ∧ selOf t (mir (sAct o s) α) = wSym (sAct o s) (selOf t α)) ∧ wKey o (wSym (sAct o s) (lab α)) = wKey o (lab α) ∧ wCan o (wSym (sAct o s) (lab α)) = wCan o (lab α)
  simp +contextual only [f, E, K A, K B, cov]; simp only [← sum_mul, ← Nat.cast_sum]; gcongr Nat.cast ?_ * _; trans 4
  --> ⊢ ∑ x ∈ range 4, wOnly o w (wSym (sAct o x) (selOf t α)) ≤ 4
  · by_cases h : ∃ s < 4, wSym (sAct o s) (selOf t α) = w
    --> h : ∃ s < 4, wSym (sAct o s) (selOf t α) = w
    · obtain ⟨s, h, e⟩ := h; /-> s : ℕ;  h : s < 4;  e : wSym (sAct o s) (selOf t α) = w -/ exact e ▸ ((orbit ho A.sel).2.2 s h).le
    --> h : ¬∃ s < 4, wSym (sAct o s) (selOf t α) = w
    rw [sum_eq_zero fun s m => by rw [wOnly.eq, if_neg fun e => h ⟨s, mem_range.1 m, e⟩]]; /-> ⊢ 0 ≤ 4 -/ simp
  --> ⊢ 4 ≤ ∑ x ∈ range 4, ((if 0 < qIx l o (bxI l o 0 α) (bxI l o 1 β) ∧ (qi l o = 10 → wKey o (lab α) < 64) then wMul o (wSym (sAct o x) (lab α)) else 0) + if l = 3 then if 0 < qIx 3 o (bxI 3 o 1 β) (bxI 3 o 0 α) ∧ (qi 3 o = 10 → wKey o (lab β) < 64) then wMul o (wSym (sAct o x) (lab β)) else 0 else 0)
  have H {x} (h) := qHalf.iff.1 ((qOk.iff.1 Q).2.2.2.2 x h); simp only [qSys_eq] at H; have x := (bxHas.iff.1 A.box).1; have z := (bxHas.iff.1 B.box).1
  --> H : ∀ {x : ℕ}, x < bxN (qSys l o 0) → ∀ z < bxN (qSys l o 1), 0 < qIx l o x z ∨ l = 3 ∧ o ≠ 1 ∧ 0 < qIx l o z x
  --> x : bxI l o 0 α < bxN (qSys l o 0);  z : bxI l o 1 β < bxN (qSys l o 1)
  simp only [sum_add_distrib, sum_ite_irrel, orbit ho A.fair.1, orbit ho B.fair.1, qi.eq]; rw [qAll_eq, (oPart_eq o ho).2.2.1] at e
  --> e : lab α + lab β = (if o = 1 then 0 else 16) + 4080
  --> ⊢ 4 ≤ (if … ∧ (3 * l + o = 10 → wKey o (lab α) < 64) then 4 else ∑ x ∈ range 4, 0) + if l = 3 then if … ∧ (3 * 3 + o = 10 → wKey o (lab β) < 64) then 4 else ∑ x ∈ range 4, 0 else ∑ x ∈ range 4, 0
  only H x z e ho; have := @qSys3 o; have := (@wKey_eq 1 (lab α)).2.2.2; have := (@wKey_eq 1 (lab β)).2.2.2; have := H x _ z; specialize @H (bxI l o 1 β); /-> H : bxI l o 1 β < bxN (qSys l o 0) → ∀ z < bxN (qSys l o 1), 0 < qIx l o (bxI l o 1 β) z ∨ l = 3 ∧ o ≠ 1 ∧ 0 < qIx l o z (bxI l o 1 β);  this✝² : qSys 3 o 1 = qSys 3 o 0;  this✝¹ : wKey 1 (lab α) < 64 ↔ 2040 ≤ lab α;  this✝ : wKey 1 (lab β) < 64 ↔ 2040 ≤ lab β;  this : 0 < qIx l o (bxI l o 0 α) (bxI l o 1 β) ∨ l = 3 ∧ o ≠ 1 ∧ 0 < qIx l o (bxI l o 1 β) (bxI l o 0 α) -/ grind

omit U Q hl
theorem frob_ok (H : ∀ d ∈ S, rowScope d = 0) (T : ULU n) (ht : t < nFact) (k : 1 < fKind t) : Flt (fLet t) ∧ ∑ α ∈ ixs n with selOf t α = w, ∑ β ∈ ixs n,
    (rho (fF t) α.1 α.2 * rho (fG t) β.1 β.2 * ‖MV (fLet t) (oPart o) α.1 β.1 α.2 β.2 - PV (fLet t) (oPart o) α.1 β.1 α.2 β.2‖) ^ 2 ≤ fC t o ^ 2 := by
  obtain ⟨-, -, -, ⟨i, hi, e⟩, K⟩ := frobs ht k; have hl : Flt (fLet t) := by rw [e, qLet.eq]; /-> K : fKind t < 5;  i : ℕ;  hi : i < 4;  e : fLet t = qLet i  ⊢ Flt (3 + i + i / 2 * 2) -/ omega
  --> K : fKind t < 5;  i : ℕ;  hi : i < 4;  e : fLet t = qLet i
  simp only [rowScope.ret, tabScope.ret, ite_eq_left_iff, one_ne_zero, imp_false, not_not] at H; replace H (d m) := (H d m).imp_right (e ▸ · i hi o ho); clear e hi
  --> H : ∀ d ∈ S, uOk = 0 ∧ qOk (fLet t) o = 0 ∧ (∀ i < nFact, ¬qFact (fLet t) o i = 0 ∨ (∑ r ∈ range (nRep (fLet t)), if fG (dRep (fLet t) r) = fG i then 1 else 0) ≠ 0) ∧ ∀ r < nRep (fLet t), portScope d (fLet t) o (dRep (fLet t) r) = 0
  obtain ⟨d, m⟩ := MeasureTheory.nonempty_of_measureReal_ne_zero (lt_trans pos P : (0 : ℝ) < _).ne'; obtain ⟨U, Q, -⟩ := H d m
  --> d : Chance.Draw;  m : d ∈ S;  U : uOk = 0;  Q : qOk (fLet t) o = 0
  replace H (d) (m : d ∈ S) : nPw (factScope d (fLet t) o t t) + fTail t * qRest (fLet t) o ≤ fC t o ^ 2 := by
    obtain ⟨-, -, a, b⟩ := H d m; only a b ht k; simp [portScope.ret, qFact.iff, ← imp_iff_not_or, -not_and] at a b; obtain ⟨r, h, e⟩ := a t ht k rfl
    --> a : ∀ i < nFact, 1 < fKind i → fLet i = fLet t → ∃ x < nRep (fLet t), fG (dRep (fLet t) x) = fG i
    --> b : ∀ r < nRep (fLet t), ∀ i < nFact, 1 < fKind i → fLet i = fLet t → fG (dRep (fLet t) r) = fG i → nPw (factScope d (fLet t) o (dRep (fLet t) r) i) + fTail i * qRest (fLet t) o ≤ fC i o ^ 2
    --> r : ℕ;  h : r < nRep (fLet t);  e : fG (dRep (fLet t) r) = fG t
    replace b := b r h t ht k rfl e; only b e; generalize fLet t = l, dRep .. = g at *
    --> l g : ℕ;  e : fG g = fG t;  b : nPw (factScope d l o g t) + fTail t * qRest l o ≤ fC t o ^ 2
    --> ⊢ nPw (factScope d l o t t) + fTail t * qRest l o ≤ fC t o ^ 2
    have A : oLog l o g 1 = oLog l o t 1 ∧ oN l o g 1 = oN l o t 1 ∧ oLo l o g 1 = oLo l o t 1 := by simp [funext_iff, oLog.eq, oN.eq, oLo.eq, oOdd.eq, fPort.eq, e]
    have B : oAsk d l o g t = oAsk d l o t t := by ext; /-> ⊢ oAsk d l o g t x✝ = oAsk d l o t t x✝ -/ simp only [oAsk.eq, oSeg.eq, oN0.eq, oT0.eq, oRow.eq, oDots.eq, oDot.eq, oG.eq, oN1.eq, oT1.eq, oTop.eq, A]
    rw [factScope.ret] at b ⊢; simp only [oSum.eq, most7.eq, oT0.eq, oT1.eq, oTop.eq _ _ _ 1] at b ⊢; /-> b : nPw (2 * (oTop l o t 0 + (((range (2 * oN l o g 1)).sup fun a => oLog l o g 1 a) + 1)) + nLog ((range 4096).sup fun w => oAsk d l o g t w) - 12582912) + fTail t * qRest l o ≤ fC t o ^ 2  ⊢ nPw (2 * (oTop l o t 0 + (((range (2 * oN l o t 1)).sup fun a => oLog l o t 1 a) + 1)) + nLog ((range 4096).sup fun w => oAsk d l o t t w) - 12582912) + fTail t * qRest l o ≤ fC t o ^ 2 -/ rwa [B, A.1, A.2.1] at b
  have N := near_le (w := w) (n := n) P U Q hl ho T ht k (B := fC t o ^ 2 - fTail t * qRest (fLet t) o); refine ⟨hl, le_trans ?_ (le_sub_iff_add_le.1 (by_contra fun h => h (N fun d m => ?_)))⟩ <;> clear N
  --> ⊢ … ≤ (∑ α ∈ ixs n with selOf t α = w, ∑ β ∈ ixs n, (rho (fF t) α.1 α.2 * rho (fG t) β.1 β.2 * ‖MN (fLet t) o α.1 β.1 α.2 β.2 - PV (fLet t) (oPart o) α.1 β.1 α.2 β.2‖) ^ 2 * 2 ^ if deg α.2 + deg β.2 < qCut (fLet t) o then 0 else 1) + fTail t * qRest (fLet t) o
  · have p : 0 ≤ fTail t := by rw [fTail.eq]; simp only [pow_mul']; /-> ⊢ 0 ≤ 2 * (nPw (fTop (fF t % 4096)) * nPw (fTop (fG t % 4096))) ^ 2 * ∑ x ∈ range 4, ∑ x_1 ∈ range 4, vKap (fF t / 4096) x * vKap (fG t / 4096) x_1 * (fRate t x x_1 ^ dCut (fLet t) 0) ^ 2 -/ positivity
    grw [← qRest_le (n := 2 * n) Q hl ho]; simp only [mul_sum (range nSt), sum_comm (s := mos _)]; grw [← range_le fun _ a => range_le fun _ b => far_le ht k (by omega) a b]; only
    --> ⊢ … ≤ … + ∑ i ∈ range nSt, ∑ i_1 ∈ range nSt, ∑ q ∈ mos n ×ˢ mos n with 2 * dCut (fLet t) 0 ≤ deg q.1 + deg q.2, (rho (fF t) i q.1 * rho (fG t) i_1 q.2) ^ 2 * (2 * ‖MV (fLet t) (oPart o) i i_1 q.1 q.2‖ ^ 2)
    have E (f : _ → _ → _ → ℝ) : ∑ k ∈ range nSt, ∑ j ∈ range nSt, ∑ q ∈ mos n ×ˢ mos n, f k j q = ∑ α ∈ ixs n, ∑ β ∈ ixs n, f α.1 β.1 (α.2, β.2) := by
      simp only [ixs, sum_product, sum_comm (s := mos n) (t := range _)]
    simp only [sum_filter, E, ← sum_add_distrib]; gcongr with α; split; swap; /-> α : ℕ × Mo;  a✝ : α ∈ ixs n;  h✝ : ¬selOf t α = w  ⊢ 0 ≤ 0 + ∑ x ∈ ixs n, if 2 * dCut (fLet t) 0 ≤ deg α.2 + deg x.2 then (rho (fF t) α.1 α.2 * rho (fG t) x.1 x.2) ^ 2 * (2 * ‖MV (fLet t) (oPart o) α.1 x.1 α.2 x.2‖ ^ 2) else 0 -/ positivity
    --> α : ℕ × Mo;  a✝ : α ∈ ixs n;  h✝ : selOf t α = w
    --> ⊢ … ≤ (∑ β ∈ ixs n, …) + ∑ x ∈ ixs n, if 2 * dCut (fLet t) 0 ≤ deg α.2 + deg x.2 then (rho (fF t) α.1 α.2 * rho (fG t) x.1 x.2) ^ 2 * (2 * ‖MV (fLet t) (oPart o) α.1 x.1 α.2 x.2‖ ^ 2) else 0
    rw [← sum_add_distrib]; refine sum_le_sum fun β _ => ?_; simp only [MN, ← not_lt (b := 2 * _), qCut.eq, ite_not]; split; /-> β : ℕ × Mo;  x✝ : β ∈ ixs n;  h✝ : deg α.2 + deg β.2 < 2 * dCut (fLet t) 0  ⊢ … ≤ (… * ‖MV (fLet t) (oPart o) α.1 β.1 α.2 β.2 - …‖) ^ 2 * 2 ^ 0 + 0 -/ simp
    --> β : ℕ × Mo;  x✝ : β ∈ ixs n;  h✝ : ¬deg α.2 + deg β.2 < 2 * dCut (fLet t) 0
    --> ⊢ … ≤ (… * ‖0 - …‖) ^ 2 * 2 ^ 1 + (rho (fF t) α.1 α.2 * rho (fG t) β.1 β.2) ^ 2 * (2 * ‖MV (fLet t) (oPart o) α.1 β.1 α.2 β.2‖ ^ 2)
    grw [norm_sub_le, mul_pow, add_sq_le, zero_sub, norm_neg]; /-> ⊢ … * (2 * (… + ‖PV (fLet t) (oPart o) α.1 β.1 α.2 β.2‖ ^ 2)) ≤ (rho (fF t) α.1 α.2 * rho (fG t) β.1 β.2 * ‖PV (fLet t) (oPart o) α.1 β.1 α.2 β.2‖) ^ 2 * 2 ^ 1 + (rho (fF t) α.1 α.2 * rho (fG t) β.1 β.2) ^ 2 * (2 * ‖MV (fLet t) (oPart o) α.1 β.1 α.2 β.2‖ ^ 2) -/ linarith
  --> m✝ : d✝ ∈ S
  --> h : ¬(∑ α ∈ ixs n with selOf t α = w, ∑ β ∈ ixs n, (rho (fF t) α.1 α.2 * rho (fG t) β.1 β.2 * ‖MN (fLet t) o α.1 β.1 α.2 β.2 - PV (fLet t) (oPart o) α.1 β.1 α.2 β.2‖) ^ 2 * 2 ^ if deg α.2 + deg β.2 < qCut (fLet t) o then 0 else 1) ≤ fC t o ^ 2 - fTail t * qRest (fLet t) o
  --> ⊢ ↑(oSeg d (fLet t) o t t (wCan o w)) * Ee (2 * (↑(oTop (fLet t) o t 0) + ↑(oTop (fLet t) o t 1)) - 12 * 2 ^ 20) ≤ fC t o ^ 2 - fTail t * qRest (fLet t) o
  obtain ⟨α, a, h⟩ := exists_ne_zero_of_sum_ne_zero ((not_le.1 h).trans_le' (c := 0) (by grw [← H d m, add_sub_cancel_right]; positivity)).ne'; obtain ⟨β, b, z⟩ := exists_ne_zero_of_sum_ne_zero h
  --> α : ℕ × Mo;  a : α ∈ {α ∈ ixs n | selOf t α = w};  h : (∑ β ∈ ixs n, …) ≠ 0;  β : ℕ × Mo
  --> b : β ∈ ixs n
  --> z : ((rho (fF t) α.1 α.2 * rho (fG t) β.1 β.2 * ‖MN (fLet t) o α.1 β.1 α.2 β.2 - PV (fLet t) (oPart o) α.1 β.1 α.2 β.2‖) ^ 2 * 2 ^ if deg α.2 + deg β.2 < qCut (fLet t) o then 0 else 1) ≠ 0
  simp at a b; obtain ⟨⟨a, -⟩, rfl⟩ := a; have A := (emass_nz hl ho a b.1 fun e => by simp [e] at z).1.sel (t := t); only A H m k K a
  --> a : α.1 < nSt;  A : Fair (selOf t α)  ⊢ ↑(oSeg d (fLet t) o t t (wCan o (selOf t α))) * … ≤ …
  grw [← H d m, add_sub_cancel_right, factScope.ret, nPw_eq, oT0.eq, oT1.eq]; refine ((((Lg.log (oSum d (fLet t) o t t)).of (Nat.cast_le.2 ?_) le_rfl).mul (.ee _)).mono (by only; omega)).2
  --> ⊢ oSeg d (fLet t) o t t (wCan o (selOf t α)) ≤ oSum d (fLet t) o t t
  simp only [oSum.eq, most7.eq]; grw [← le_most _ (show wCan o (selOf t α) < 4096 by only A; rw [wCan.eq, wSym.eq]; split_ifs <;> omega), oAsk.eq, if_pos]
  --> ⊢ oAny (fLet t) o t (wCan o (selOf t α)) = 0
  rw [oAny.iff, wCan.eq, selOf]; split_ifs; simp [wSym.eq]; /-> h✝¹ : ¬fKind t = 2;  h✝ : fKind t = 3  ⊢ wSym (symOf o (lab α)) (lab α) = 2048 ∨ fKind t = 3 ∨ fKind t = 4 ∧ 0 < secN (wSym (symOf o (lab α)) (lab α)) -/ omega
  --> h✝¹ : ¬fKind t = 2;  h✝ : ¬fKind t = 3
  --> ⊢ wSym (symOf o (sW α.1)) (sW α.1) = 2048 ∨ fKind t = 3 ∨ fKind t = 4 ∧ 0 < secN (wSym (symOf o (sW α.1)) (sW α.1))
  have e := atP0 a (symOf_lt o (sW α.1)); have := e.2.2.1 ▸ (isSt e.1).sec.2; /-> e : atP (symOf o (sW α.1)) α.1 < nSt ∧ atP (symOf o (sW α.1)) (atP (symOf o (sW α.1)) α.1) = α.1 ∧ sW (atP (symOf o (sW α.1)) α.1) = wSym (symOf o (sW α.1)) (sW α.1) ∧ min (sI (atP (symOf o (sW α.1)) α.1)) 1 = min (sI α.1) 1;  this : sX (atP (symOf o (sW α.1)) α.1) < secN (wSym (symOf o (sW α.1)) (sW α.1)) -/ omega

end
end RW
end
section -- T.Snd
skip_all "AddGroupSeminormClass.map_neg_eq_map AddLECancellable.add_add_tsub_cancel AddLECancellable.add_tsub_cancel_left AddLECancellable.add_tsub_cancel_right AdicCompletion.val_zero AffineBasis.linear_combination_coord_eq_self AffineBasis.sum_coord_apply_eq_one Algebra.Extension.H1Cotangent.val_zero ArchimedeanClass.FiniteElement.val_zero BooleanRing.mul_add_mul CanonicallyOrderedAdd.mul_pos Complex.norm_ofNat Complex.ofReal_ofNat EuclideanDomain.div_self EuclideanDomain.mod_eq_zero EuclideanDomain.mod_self EuclideanDomain.zero_div EuclideanDomain.zero_mod Even.add_self Even.all Even.mul_ri … (26169 more characters)



/-! The facts about the letters. The orientation `true` lowers the indices. -/
namespace RW
noncomputable section
setup
open Numerics
open scoped Matrix Polynomial
attribute [-simp] univ_eq_attach Subtype.forall Matrix.mulVec_mulVec
variable {n N p l k i j t r h d d' F G w s : ℕ} {o : Bool} {a b : BV} {m u v : Mo} {y z : ℕ → ℂ}

lemma cf_pow {c} : cf (i, j, c) (xx ^ n * Yg p t r h s w) = if deg (i, j, c) = gL (pOrd p) t r h + 2 * n ∧ mw (i, j, c) = wgt p t s r w ∧ n ≤ min i j + c / 3 ∧ min i j + min c.1 1 ≤ n + 1 then
    (c / 3 * min i j : ℕ) * yNum (p % 5) t r h s w + (if c.1 = 3 ∧ min i j = n then yVal (p % 5) t r h s w (gL (pOrd p) t r h - 2) 3 else yNum (p % 5) t r h s w : ℂ) else 0 := by
  simp only [deg_eq, mw]; induction n generalizing i j c with
  | zero =>
    --> ⊢ (cf (i, j, c)) (xx ^ 0 * Yg p t r h s w) = if i + j + (↑c + 1) / 2 = gL (pOrd p) t r h + 2 * 0 ∧ 16 * ↑i + ↑(↑c % 2) - (16 * ↑j + ↑(↑c / 2)) = wgt p t s r w ∧ 0 ≤ min i j + ↑c / 3 ∧ min i j + min (↑c) 1 ≤ 0 + 1 then … + if ↑c = 3 ∧ min i j = 0 then … else ↑(yNum (p % 5) t r h s w) else 0
    simp only [pow_zero, one_mul, cf_Yg, iCoef.eq, apply_ite Complex.ofReal, wgt]; refine if_ctx_congr (by omega) (fun e => ?_) fun _ => rfl
    --> e : i + j + (↑c + 1) / 2 = gL (pOrd p) t r h + 2 * 0 ∧ 16 * ↑i + ↑(↑c % 2) - (16 * ↑j + ↑(↑c / 2)) = ↑(stW r w) + ↑(pW p) - (↑(stW t s) + 16) ∧ 0 ≤ min i j + ↑c / 3 ∧ min i j + min (↑c) 1 ≤ 0 + 1
    --> ⊢ ↑(yVal (p % 5) t r h s w (i + j) ↑c) = …
    rw [Nat.mul_eq_zero.2 (by omega)]; split; simp [*, show gL (pOrd p) t r h - 2 = i + j by omega]; rw [yVal.eq]; /-> h✝ : ¬(↑c = 3 ∧ min i j = 0)  ⊢ ↑(have n := gN0 (pOrd (p % 5)) t r; have y := yNum (p % 5) t r h s w; if ↑c < 3 then y else ↑(i + j + 1) * y - if n ≤ h ∧ h < 2 * n then yNum (p % 5) t r (h - n) s w else 0) = ↑0 * ↑(yNum (p % 5) t r h s w) + ↑(yNum (p % 5) t r h s w) -/ rsimp [if_pos]
  | succ n e =>
    --> e : ∀ {i j : ℕ} {c : Fin 4}, (cf (i, j, c)) (xx ^ n * Yg p t r h s w) = if i + j + (↑c + 1) / 2 = gL (pOrd p) t r h + 2 * n ∧ 16 * ↑i + ↑(↑c % 2) - (16 * ↑j + ↑(↑c / 2)) = wgt p t s r w ∧ n ≤ min i j + ↑c / 3 ∧ min i j + min (↑c) 1 ≤ n + 1 then ↑(↑c / 3 * min i j) * ↑(yNum (p % 5) t r h s w) + if ↑c = 3 ∧ min i j = n then ↑(yVal (p % 5) t r h s w (gL (pOrd p) t r h - 2) 3) else ↑(yNum (p % 5) t r h s w) else 0
    --> ⊢ (cf (i, j, c)) (xx ^ (n + 1) * Yg p t r h s w) = if i + j + (↑c + 1) / 2 = gL (pOrd p) t r h + 2 * (n + 1) ∧ 16 * ↑i + ↑(↑c % 2) - (16 * ↑j + ↑(↑c / 2)) = wgt p t s r w ∧ n + 1 ≤ min i j + ↑c / 3 ∧ min i j + min (↑c) 1 ≤ n + 1 + 1 then … + if ↑c = 3 ∧ min i j = n + 1 then … else ↑(yNum (p % 5) t r h s w) else 0
    rw [pow_succ', mul_assoc, cf_xx, e, e]; only; generalize (yVal .. : ℂ) = y, (yNum .. : ℂ) = z, gL .. = l, wgt .. = w
    --> y z : ℂ;  l : ℕ;  w : ℤ  ⊢ (long)
    rw [← ite_not, ← ite_and]; by_cases e : c = 3; swap
    --> e : ¬c = 3  ⊢ (long)
    · simp only [e, show c.1 / 3 = 0 ∧ c.1 ≠ 3 by omega, false_and, if_false, zero_mul, add_zero]; /-> ⊢ (if ¬(i = 0 ∨ j = 0) ∧ i - 1 + (j - 1) + (↑c + 1) / 2 = l + 2 * n ∧ 16 * ↑(i - 1) + ↑(↑c % 2) - (16 * ↑(j - 1) + ↑(↑c / 2)) = w ∧ n ≤ min (i - 1) (j - 1) ∧ min (i - 1) (j - 1) + min (↑c) 1 ≤ n + 1 then ↑0 * z + z else 0) = if i + j + (↑c + 1) / 2 = l + 2 * (n + 1) ∧ … = w ∧ n + 1 ≤ min i j ∧ min i j + min (↑c) 1 ≤ n + 1 + 1 then ↑0 * z + z else 0 -/ exact if_congr (by omega) rfl rfl
    --> e : c = 3  ⊢ (long)
    rcases i with _ | i <;> rcases j with _ | j <;> simp [e, -Nat.cast_min] <;> split_ifs <;> first | ring1 | omega
lemma cf_gen (P : ℂ[X]) (e : mw m + 2048 = d) (f : mw m = wgt p t s r w) : cf m (P.aeval xx * Yg p t r h s w) = (unf (gL (pOrd p) t r h) P).coeff (deg m) *
    ∑ k ∈ range 2, gMul m.1 m.2.1 m.2.2 k * if yFit (gL (pOrd p) t r h) d k = 0 then (yRaw p t r h s w k / (k * (gL (pOrd p) t r h - 2 : ℕ) + 1) : ℂ) else 0 := by
  induction P using Polynomial.induction_on' with | add _ _ a b => simp only [map_add, add_mul, a, b, Polynomial.coeff_add] | monomial n z => ?_
  --> n : ℕ;  z : ℂ
  --> ⊢ (cf m) ((Polynomial.aeval xx) ((Polynomial.monomial n) z) * Yg p t r h s w) = ((unf (gL (pOrd p) t r h)) ((Polynomial.monomial n) z)).coeff (deg m) * …
  obtain ⟨i, j, c⟩ := m; obtain ⟨a, b⟩ := wQ_eq e; replace a : wQ d = nDist i j ∧ nDist i j + 2 * min i j = i + j := by only a; simp only [wQ.eq, nDist.eq] at a ⊢; /-> i j : ℕ;  c : Fin 4;  a : (d + 8) / 16 + j = 128 + i  ⊢ max ((d + 8) / 16) 128 - min ((d + 8) / 16) 128 = max i j - min i j ∧ max i j - min i j + 2 * min i j = i + j -/ omega
  --> i j : ℕ;  c : Fin 4;  e : mw (i, j, c) + 2048 = ↑d;  f : mw (i, j, c) = wgt p t s r w
  --> b : wZ d + ↑(i, j, c).2.2 / 2 = 1 + ↑(i, j, c).2.2 % 2
  --> ⊢ (cf (i, j, c)) … = … (deg (i, j, c)) * ∑ k ∈ range 2, ↑(gMul (i, j, c).1 (i, j, c).2.1 (↑(i, j, c).2.2) k) * …
  rw [Polynomial.aeval_monomial, mul_assoc, ← Algebra.smul_def, map_smul, cf_pow]; replace b := Nat.eq_sub_of_add_eq b
  --> b : wZ d = 1 + ↑(i, j, c).2.2 % 2 - ↑(i, j, c).2.2 / 2
  --> ⊢ (z • if deg (i, j, c) = gL (pOrd p) t r h + 2 * n ∧ mw (i, j, c) = wgt p t s r w ∧ n ≤ min i j + ↑c / 3 ∧ min i j + min (↑c) 1 ≤ n + 1 then ↑(↑c / 3 * min i j) * ↑(yNum (p % 5) t r h s w) + if ↑c = 3 ∧ min i j = n then ↑(yVal (p % 5) t r h s w (gL (pOrd p) t r h - 2) 3) else ↑(yNum (p % 5) t r h s w) else 0) = …
  simp only [f, yFit.iff, a, b, gMul.eq, deg_eq, yRaw.eq]; replace a := a.2; only a; generalize nDist i j = q, min i j = u at a ⊢
  --> q u : ℕ;  a : q + 2 * u = i + j  ⊢ (long)
  have this (m) : yVal (p % 5) t r h s w m 0 = yNum (p % 5) t r h s w := by simp [yVal.eq]
  cases c using four <;> simp [sum_range_succ, Polynomial.coeff_monomial, this] <;> split_ifs <;> first | ring1 | omega | skip
  --> h✝⁴ : i + j + 2 = gL (pOrd p) t r h + 2 * n ∧ n ≤ u + 1 ∧ u ≤ n;  h✝³ : u = n
  --> h✝² : gL (pOrd p) t r h + 2 * n = i + j + 2;  h✝¹ : gL (pOrd p) t r h = q + 2 ∨ gL (pOrd p) t r h = q
  --> h✝ : gL (pOrd p) t r h = q + 2
  --> ⊢ z * (↑u * ↑(yNum (p % 5) t r h s w) + …) = z * ((↑u + 1) * ↑(yNum (p % 5) t r h s w) + (↑q + 1) * ((↑(yVal (p % 5) t r h s w (gL (pOrd p) t r h - 2) 3) - ↑(yNum (p % 5) t r h s w)) / (↑(gL (pOrd p) t r h - 2) + 1)))
  rw [show gL (pOrd p) t r h - 2 = q by omega, mul_div_cancel₀ _ q.cast_add_one_ne_zero]; /-> ⊢ z * (↑u * ↑(yNum (p % 5) t r h s w) + ↑(yVal (p % 5) t r h s w q 3)) = z * (… + (↑(yVal (p % 5) t r h s w q 3) - ↑(yNum (p % 5) t r h s w))) -/ ring

def sn (o : Bool) (a : BV) := bif o then sP 3 (sNum a.i a.v) else sNum a.i a.v
def mn (o : Bool) (m : Mo) := bif o then mbar m else m
def og (o : Bool) (a : ℕ) : ℂ := bif o then (-1) ^ sG a else 1
def th (o : Bool) (a b : ℕ) (u v : Mo) := bif o then feta u.2.2 * (-1) ^ (fd (mbar u).2.2 * fd v.2.2 + a * b) else feta v.2.2
@[simp] lemma norm_th : ‖th o k j u v‖ = 1 := by cases o <;> simp [th]
@[simp] lemma og_og {x} : og o k * (og o k * x) = x := by cases o <;> simp [og, ← mul_assoc, ← mul_pow]
@[simp] lemma mbar_zero : mbar 0 = 0 ∧ (mbar m = 0 ↔ m = 0) := ⟨rfl, by simp only [← deg_eq_zero, mbar_eq]⟩
@[simp] lemma mn_zero : mn o 0 = 0 ∧ ∀ m, (mn o m = 0 ↔ m = 0) := by cases o <;> simp [mn]
lemma sum_mn {M} [AddCommMonoid M] (o) (f : Mo → M) : ∑ m ∈ mos n, f m = ∑ m : Ms n, f (mn o m) := by cases o; swap; rw [sum_ms 3]; /-> ⊢ ∑ m ∈ mos n, f (ms 3 m) = ∑ m, f (mn true ↑m) -/ all_goals exact (sum_coe_sort ..).symm
lemma amix_sum {ι} {s : Finset ι} {f : ι → ℕ → ℂ} : amix n k (∑ i ∈ s, f i ·) = ∑ i ∈ s, amix n k (f i) := by simp only [amix, mul_sum]; /-> ⊢ ∑ x ∈ range nSt, ∑ i ∈ s, ↑(atm n k x) * f i x = ∑ i ∈ s, ∑ a ∈ range nSt, ↑(atm n k a) * f i a -/ exact sum_comm
lemma amix_lin : (∀ x, amix n k (y · * x) = amix n k y * x) ∧ (∀ z : ℕ → ℂ, amix n k (fun a => y a - z a) = amix n k y - amix n k z) ∧
    ∀ P [Decidable P], amix n k (if P then y · else 0) = if P then amix n k y else 0 := by simp [amix, sum_mul, mul_assoc, mul_sub]

variable [hB : Basis]
lemma sn_num (a : BV) : sn false a < nSt ∧ sI (sn false a) = a.i ∧ sV (sn false a) = a.v := hB.sta.nums _ a.lt.1 _ a.lt.2
@[simp] lemma sn_lt : sn o a < nSt ∧ sI (sn o a) = a.i := by have h := sn_num a; have := sP_eq h.1 (lt_add_one 3); cases o; simp [h]; /-> h : sn false a < nSt ∧ sI (sn false a) = a.i ∧ sV (sn false a) = a.v;  this : sP 3 (sn false a) < nSt ∧ sI (sP 3 (sn false a)) = sI (sn false a) ∧ sT (sP 3 (sn false a)) = syV 3 (sT (sn false a)) ∧ sW (sP 3 (sn false a)) = wSym 3 (sW (sn false a))  ⊢ sn true a < nSt ∧ sI (sn true a) = a.i -/ exact ⟨this.1, this.2.1.trans h.2.1⟩
@[simp] lemma sn_not : sP 3 (sn o a) = sn (!o) a := by cases o; rfl; /-> ⊢ sP 3 (sn true a) = sn (!true) a -/ exact (sP_sP (sn_num a).1 (lt_add_one 3)).1
lemma sn_inj (o) : (sn o).Injective := fun a b e => by
  --> ⊢ a = b
  replace e : sn false a = sn false b := by cases o; exact e; /-> e : sn true a = sn true b -/ simpa using congr(sP 3 $e)
  simpa [BV.ext, sn_num] using And.intro congr(sI $e) congr(sV $e)
lemma sn_ex (o) (l : k < nSt) : ∃ a, sn o a = k := by
  have {k} (l : k < nSt) : ∃ a, sn false a = k := (BV.ex (isSt l).i (isSt l).v).imp fun a e => by simp [sn, e, (isSt l).num]
  cases o; exact this l; /-> ⊢ ∃ a, sn true a = k -/ exact (this (bar_lt l)).imp fun a e => congr(sP 3 $e).trans (sP_sP l (lt_add_one 3)).1
lemma sum_sn {M} [AddCommMonoid M] (o) (f : ℕ → M) : ∑ a ∈ range nSt, f a = ∑ a : 𝔅, f (sn o a) :=
  (sum_nbij (sn o) (by simp) (sn_inj o).injOn (fun _ h => by simpa using sn_ex o (mem_range.1 h)) (by simp)).symm
lemma sn_w (o a) : (sW (sn o a) : ℤ) = 2048 + (-1) ^ o.toNat * (stW (muTy a.i) a.v - 512) := by
  have h := sn_num a; have e := sW_bar h.1; rw [sW.eq (sn ..), tsW.eq] at e; cases o; rw [sW.eq, tsW.eq]; /-> h : sn false a < nSt ∧ sI (sn false a) = a.i ∧ sV (sn false a) = a.v;  e : sW (sP 3 (sn false a)) + (stW (sT (sn false a) / 40) (sT (sn false a) % 40) + 1536) = 4096  ⊢ ↑(stW (sT (sn false a) / 40) (sT (sn false a) % 40) + 1536) = 2048 + (-1) ^ false.toNat * (↑(stW (muTy a.i) a.v) - 512) -/ all_goals simp [(isSt h.1).t, h] at e ⊢; omega
lemma mn_w (o m) : mw (mn o m) = (-1) ^ o.toNat * mw m := by cases o <;> simp [mn, mbar]; /-> ⊢ mw (m.2.1, m.1, fbar m.2.2) = -mw m -/ arith m
lemma amix_sec (θ : ℕ → ℂ) (hk : k < nSt) (hn : n < 2 := by omega) : amix n k (fun a => θ (sW a) * y a) = θ (sW k) * amix n k y :=
  (amix_congr hn hk fun _ _ e => by rw [e]).trans amix_mul

instance : Gr 𝔅 where
  ch a := stW (muTy a.i) a.v - 512
  sg a := by rw [zpow_sub₀ (by simp), Even.neg_one_zpow (n := 512) ⟨256, rfl⟩]; /-> ⊢ 𝔅.sg a = (-1) ^ ↑(stW (muTy (BV.i a)) (BV.v a)) / 1 -/ simp
  atom o f := .of fun k b => nPw (lAmp f (sn o k)) * (atm (fSet f % 2) (sn o k) (sn o b) * og o (sn o b))
  blk o f k a := (atm_zero (Nat.mod_lt (fSet f) pos) (@sn_lt o k _).1 (sn o a)).imp (by simp +contextual) fun ⟨e, h⟩ => by
    --> ⊢ ↑(stW (muTy (BV.i k)) (BV.v k)) - 512 = ↑(stW (muTy (BV.i a)) (BV.v a)) - 512 ∧ (k = 𝔅.v ↔ a = 𝔅.v)
    rw [← Int.natCast_inj] at e; simp [sn_w] at e; simp only [sn_lt] at h; simp [e, eq_comm (b := v0), v0_iff]; /-> e : stW (muTy (BV.i a)) (BV.v a) = stW (muTy (BV.i k)) (BV.v k);  h : min (BV.i a) 1 = min (BV.i k) 1  ⊢ BV.i k = 0 ↔ BV.i a = 0 -/ omega
abbrev HT (n o) (F : ℕ) := hat 𝔅 n o (F % 4096) (ρw (F / 4096))
def rh (o) (F : ℕ) (a : 𝔅) (m) := ρw (F / 4096) (bl a) m * nPw (lAmp (F % 4096) (sn o a))
@[simp] lemma norm_rh : ‖rh o F a m‖ = rho F (sn o a) (mn o m) := by
  have e : bl (B := 𝔅) a = sbl (sn false a) := by simp [bl, sbl, sn_w, Gr.ch, eq_comm (b := v0), v0_iff]
  rw [rh, rho, norm_mul, e, Complex.norm_of_nonneg pos]; congr 2; cases o; rfl; /-> ⊢ ρw (F / 4096) (sbl (sn false a)) m = ρw (F / 4096) (sbl (sn true a)) (mn true m) -/ exact (ρw_sym (s := 3) sn_lt.1 ⟨(sP_eq (sn_num a).1 (lt_add_one 3)).2.2.2, by simp⟩).symm
def Vec (o) (x : 𝔅.ext n → ℂ) (m) (z : ℕ → ℂ) := ∀ b, x (ix b m) = og o (sn o b) * z (sn o b)
variable {x : 𝔅.ext n → ℂ} {M : NM (𝔅.ext n)}
lemma Vec.ex (o) (x : 𝔅.ext n → ℂ) : ∃ z, Vec o x 0 z := ⟨(sn o).extend (fun b => og o (sn o b) * x (ix b 0)) 0, fun b => by simp [(sn_inj o).extend_apply]⟩
lemma Vec.hat {m} (e : Vec o x m z) : (HT n o F *ᵥ x) (ix a m) = rh o F a m * amix (fSet (F % 4096) % 2) (sn o a) z := by
  simp only [hat_vec, e _, Gr.atom, amix, sum_sn o, rh, Matrix.of_apply, mul_assoc, og_og, mul_sum]
lemma Vec.sqn [CellFacts] (e : Vec o x 0 z) (l : F < nForm ∧ F < 4096) (θ : ℕ → ℂ) (u : ∀ w, ‖θ w‖ = 1) : sqn (HT n o F *ᵥ x) = QF F fun a => θ (sW a) * z a := by
  have s := (hB.wts.forms F l.1).1; rw [RW.sqn, QF, sum_ix, sum_sn o]; congr! 1; rw [amix_sec θ sn_lt.1, Fintype.sum_eq_single 0, e.hat]
  --> s : fSet F < 2;  x✝ : 𝔅.V;  a✝ : x✝ ∈ univ
  --> ⊢ ‖rh o F x✝ ↑0 * amix (fSet (F % 4096) % 2) (sn o x✝) z‖ ^ 2 = (nPw (lAmp F (sn o x✝)) * ‖θ (sW (sn o x✝)) * amix (fSet F) (sn o x✝) z‖) ^ 2
  all_goals simp +contextual [rh, Nat.div_eq_of_lt l.2, Nat.mod_eq_of_lt, l, s, δ₀, u, mul_pow]

abbrev cxs (X : JM 𝔅) : Co (ℕ → ℂ) := fun o i j h n => cx X o i j h n
variable {X Y Y' : JM 𝔅}
lemma Has.entry (A : Ok d X) (hp : p < 6) : ⟪mo ℓ m, X.part p a b⟫ = (-1) ^ sG (sn true b) * G0 (cxs X) p (sn false a) (sn true b) m := by
  have B : Bal p (sn false a) (sn true b) m ↔ mw m = RW.wgt p (muTy a.i) a.v (muTy b.i) b.v := by simp [Bal, sn_w, RW.wgt]; /-> ⊢ mw m + (2048 + (↑(stW (muTy a.i) a.v) - 512)) + (2048 + (512 - ↑(stW (muTy b.i) b.v))) = ↑(pW p) + 4080 ↔ mw m = ↑(stW (muTy b.i) b.v) + ↑(pW p) - (↑(stW (muTy a.i) a.v) + 16) -/ omega
  rw [mo_cf, G0]; split; swap; /-> h✝ : ¬Bal p (sn false a) (sn true b) m  ⊢ ↑(nrm m) * (cf m) (Jet.part X p a b) = (-1) ^ sG (sn true b) * 0 -/ simp [(mem_ch.1 (A.wgt p hp a b)).2 m (B.not.1 ‹_›)]
  --> h✝ : Bal p (sn false a) (sn true b) m
  --> ⊢ ↑(nrm m) * (cf m) (Jet.part X p a b) = (-1) ^ sG (sn true b) * ∑ k ∈ range 2, ↑(nrm m * ↑(gMul m.1 m.2.1 (↑m.2.2) k)) * ∑ h ∈ range (nH (pOrd p)(sI (sn false a))(sI (sn true b))), ↑(yReal p (sT (sn false a)) (sT (sn true b)) h k) * cxs X (pOrd p) (sI (sn false a)) (sI (sn true b)) h (RW.deg m)
  rename_i e; obtain ⟨P, u, v⟩ := A.ex_poly; have S (o a) := isSt (@sn_lt o a _).1; have c := (sP_eq (@sn_lt true b _).1 (lt_add_one 3)).2.2.1
  --> e : Bal p (sn false a) (sn true b) m;  P : Co ℂ[X];  u : unfC P ≐ crd X
  --> v : ∀ p < 6, Jet.part X p = poly P p;  S : ∀ (o : Bool) (a : BV), IsSt (sn o a)
  --> c : sT (sP 3 (sn true b)) = syV 3 (sT (sn true b))
  have f := (tsSym.iff.1 ((S true b).sym 3 (by simp))).2.2.2.2.1; simp [← c, (S _ _).t, sn_num] at f
  --> f : stN (muTy b.i) b.v = stN (muTy b.i) (sV (sn true b))
  have g (h P) := cf_gen (h := h) (d := yD p (sT (sn false a)) (sT (sn true b))) P (by rw [yD.eq, ← sW.eq, ← sW.eq]; have := (S false a).w; have := (S true b).w; omega) (B.1 e)
  --> g : ∀ (h : ℕ) (P : ℂ[X]), (cf m) ((Polynomial.aeval xx) P * Yg p (muTy a.i) (muTy b.i) h a.v b.v) = ((unf (lH (pOrd p)a.i b.i h)) P).coeff (RW.deg m) * ∑ k ∈ range 2, ↑(gMul m.1 m.2.1 (↑m.2.2) k) * if yFit (lH (pOrd p)a.i b.i h) (yD p (sT (sn false a)) (sT (sn true b))) k = 0 then ↑(yRaw p (muTy a.i) (muTy b.i) h a.v b.v k) / (↑k * ↑(lH (pOrd p)a.i b.i h - 2) + 1) else 0
  have N (t v) : (stN t v : ℝ) = stR t v ^ 2 := by simp [stR.eq]
  simp [v p hp, RW.poly, bm, rsmul, g, yReal.eq, yHas.eq, yInt.eq, yDen.eq, ← c, (S _ _).t, sn_num, stR.eq _ (sV _), ← f, N, abs_of_pos (stR_pos b), Real.sqrt_sq_eq_abs, mul_sum, sG.eq]
  rw [sum_comm]; inside h l; inside k hk; split; swap; /-> h : ℕ;  l : h < 2;  k : ℕ;  hk : k < nH (pOrd p)a.i b.i;  h✝ : ¬yFit (lH (pOrd p)a.i b.i k) (yD p (sT (sn false a)) (sT (sn true b))) h = 0  ⊢ 0 = (-1) ^ (muEta b.i + syS 4 (sT (sn true b))) * (↑(nrm m) * ↑(gMul m.1 m.2.1 (↑m.2.2) h) * (↑0 * cxs X (pOrd p) a.i b.i k (RW.deg m))) -/ simp
  --> h : ℕ;  l : h < 2;  k : ℕ;  hk : k < nH (pOrd p)a.i b.i
  --> h✝ : yFit (lH (pOrd p)a.i b.i k) (yD p (sT (sn false a)) (sT (sn true b))) h = 0  ⊢ (long)
  simp [← u ⟨pOrd_lt.2 (by omega), a.lt.1, b.lt.1, hk⟩, unfC, cxs]; only hB; have := (stR_pos a).ne'; rw [← Complex.ofReal_ne_zero] at this; field_simp; ring_nf; /-> this : ↑(stR (muTy a.i) a.v) ≠ 0  ⊢ (long) -/ simp
lemma Pr.trp (A : Pr d Y Y') : Trp (cxs Y') (cxs Y) := fun o ho i hi j hj h hh n => by
  --> ⊢ Sg (gE o (muTy i) (muTy j) h) (cxs Y' o j i h n) (cxs Y o i j h n)
  have I : Inx o i j h := ⟨ho, hi, hj, hh⟩; simp [Sg, cxs, A.2.eq I.symm, trC, kEps.eq, I.gens.2.1]
omit hB in
lemma prt_eq {W} {X : JM W} (hk : k < 3) (i j) : prt X k i j = ct (X.part (oPart k) i j) := by interval_cases k <;> simp [prt, oPart.eq]
lemma prt_col (A : Ok d X) (hk : k < 3) (u v) : prt (X.lmap (col n)) k (ix a u) (ix b v) = (if v = 0 then (-1) ^ sG (sn true b) * G0 (cxs X) (oPart k) (sn false a) (sn true b) u else 0) ∧
    prt (X.lmap (row n)) k (ix a u) (ix b v) = if u = 0 then feta v.1.2.2 * ((-1) ^ sG (sn true b) * G0 (cxs X) (oPart k) (sn false a) (sn true b) (mbar v)) else 0 := by
  simp only [prt_eq hk, part_lmap]; /-> ⊢ (ct ((col n) (Jet.part X (oPart k)) (ix a u) (ix b v)) = …) ∧ ct ((row n) (Jet.part X (oPart k)) (ix a u) (ix b v)) = … -/ simp [col, row, mo', A.entry (oPart_eq k hk).1, apply_ite ct]
lemma prt_mul (A : Ok d X) (B : Pr d' Y Y') (hk : k < 3) (u v) : prt (X.lmap (col n) * Y'.lmap (row n)) k (ix a u) (ix b v) =
    feta v.1.2.2 * (-1) ^ sG (sn true b) * UL (G0 (cxs X)) (G0 (cxs Y)) (oPart k) (sn false a) (sn true b) u (mbar v) := by
  have := A.cov; have := B.2.cov; have := cov_col (n := n) A.mem; have := cov_row (n := n) B.2.mem
  --> this✝² : Cov X;  this✝¹ : Cov Y';  this✝ : Cov ((Jet.lmap (col n)) X)
  --> this : Cov ((Jet.lmap (row n)) Y')
  rw [prt_eq hk, part_mul _ (oPart_eq k hk).1, UL, mul_sum, Matrix.sum_apply, map_sum]; inside q hq; obtain ⟨hr, e | e⟩ := pMul_eq k hk q hq; simp [e]
  --> q : ℕ;  hq : q < 6;  hr : pRest (oPart k) q < 6
  --> e : (pMul (oPart k) q = 2 + if pRest (oPart k) q = 3 then 1 else 0) ∧ pW (pRest (oPart k) q) % 2 = pW q % 2 ∧ pW q + pW (pRest (oPart k) q) = pW (oPart k) + 16
  --> ⊢ ct ((↑(sint (pMul (oPart k) q)) • (((Jet.lmap (col n)) X).part q * ((Jet.lmap (row n)) Y').part (pRest (oPart k) q))) (ix a u) (ix b v)) = … * ∑ c ∈ range nSt, ↑(sint (pMul (oPart k) q)) * (-1) ^ (sG c + pW q * sW c + sW (sn true b) * (sW (sn false a) + fd (↑u).2.2)) * (G0 (cxs X) q (sn false a) c ↑u * G0 (cxs Y) (pRest (oPart k) q) (sn true b) (sP 3 c) (mbar ↑v))
  simp only [part_lmap]; simp [col, row, Matrix.mul_apply, apply_ite ct, mo', A.entry hq, B.symm.1.entry hr, sum_sn true, mul_sum]; congr! 1 with c
  --> c : 𝔅.V;  a✝ : c ∈ univ
  --> ⊢ ↑(sint (pMul (oPart k) q)) * (feta (↑v).2.2 * ((-1) ^ sG (sn true b) * G0 (cxs Y') (pRest (oPart k) q) (sn false c) (sn true b) (mbar ↑v)) * ((-1) ^ sG (sn true c) * G0 (cxs X) q (sn false a) (sn true c) ↑u)) = … * (↑(sint (pMul (oPart k) q)) * (-1) ^ (sG (sn true c) + pW q * sW (sn true c) + …) * (G0 (cxs X) q (sn false a) (sn true c) ↑u * G0 (cxs Y) (pRest (oPart k) q) (sn true b) (sn false c) (mbar ↑v)))
  by_cases z : Bal q (sn false a) (sn true c) u; swap; /-> z : ¬Bal q (sn false a) (sn true c) ↑u -/ simp [G0, z]
  --> z : Bal q (sn false a) (sn true c) ↑u
  rw [(G0_tr hr sn_lt.1 sn_lt.1 B.trp).mod (b := pW q * sW (sn true c) + sW (sn true b) * (sW (sn false a) + fd u.1.2.2)) ?_]; ring
  --> ⊢ tSign (pW (pRest (oPart k) q)) (sW (sn true b)) (sW (sn false c)) % 2 = (pW q * sW (sn true c) + …) % 2
  have w := sW_bar (sn_num c).1; have m := (mw_le u).2.2; replace e := e.2.1; rw [tSign_eq]; simp at w; replace w : sW (sn false c) % 2 = sW (sn true c) % 2 := by omega
  --> m : mw ↑u % 2 = ↑(fd (↑u).2.2) % 2;  e : pW (pRest (oPart k) q) % 2 = pW q % 2
  --> ⊢ (sW (sn true b) * sW (sn false c) + pW (pRest (oPart k) q) * (sW (sn true b) + sW (sn false c))) % 2 = …
  replace m : (sW (sn false a) + fd u.1.2.2) % 2 = (pW q + sW (sn true c)) % 2 := by omega
  only w m e; simp only [← ZMod.natCast_eq_natCast_iff'] at *; push_cast at *; rw [w, m, e]; /-> e : ↑(pW (pRest (oPart k) q)) = ↑(pW q);  w : ↑(sW (sn false c)) = ↑(sW (sn true c));  m : ↑(sW (sn false a)) + ↑(fd (↑u).2.2) = ↑(pW q) + ↑(sW (sn true c))  ⊢ ↑(sW (sn true b)) * ↑(sW (sn true c)) + ↑(pW q) * (↑(sW (sn true b)) + ↑(sW (sn true c))) = ↑(pW q) * ↑(sW (sn true c)) + ↑(sW (sn true b)) * (↑(pW q) + ↑(sW (sn true c))) -/ ring

section
variable [hC : Cfs] (hl : 0 < l ∧ l < 9) (hk : k < 3)
def Low (l p a b u v) := ∑ m ∈ mos (deg u + deg v), krl l u v m * G0 (𝔵 l) p a b m - if l = 3 then UL (G0 (𝔵 6)) (G0 (𝔵 8)) p a b u v else 0
lemma Low_one (e : l ≠ 3) : Low l p i j u v = if v = 0 then G0 (𝔵 l) p i j u else 0 := by split <;> simp [Low, krl, *, apply_ite Complex.ofReal]
lemma UL_mix {x y} (hi : i < nSt) (hj : j < nSt) : amix 0 i (fun a => amix 0 j (UL (G0 x) (G0 y) p a · u v)) = UL (G1 x) (G1 y) p i j u v := by
  unfold UL; rw [amix_congr pos hi fun _ _ e => amix_congr pos hj fun _ _ f => by rw [e, f]]; /-> ⊢ (amix 0 i fun x_1 => amix 0 j fun x_2 => ∑ q ∈ range 6, ∑ c ∈ range nSt, ↑(sint (pMul p q)) * (-1) ^ (sG c + pW q * sW c + sW j * (sW i + fd u.2.2)) * (G0 x q x_1 c u * G0 y (pRest p q) x_2 (sP 3 c) v)) = ∑ q ∈ range 6, ∑ c ∈ range nSt, ↑(sint (pMul p q)) * (-1) ^ (sG c + pW q * sW c + sW j * (sW i + fd u.2.2)) * (G1 x q i c u * G1 y (pRest p q) j (sP 3 c) v) -/ simp only [amix_sum, amix_mul, amix_lin, G1]
def Lowd (o l k) (M : NM (𝔅.ext n)) := ∀ a u b v, M (ix a u) (ix b v) =
  og (!o) (sn (!o) b) * (og o (sn o a) * (th o (sW (sn o a)) (sW (sn (!o) b)) u v * Low l (oPart k) (sn o a) (sn (!o) b) (mn o u) (mn (!o) v)))
namespace Lowd
variable (L : Lowd o l k M)
include L
lemma mix (f : fPlain F = 0) (g : fPlain G = 0) (u v) : ‖(HT n o F *ᵥ M *ᵥ HT n (!o) G (ix b v)) (ix a u)‖ =
    rho F (sn o a) (mn o u) * rho G (sn (!o) b) (mn (!o) v) * ‖(MV - PV) l (oPart k) (sn o a) (sn (!o) b) (mn o u) (mn (!o) v)‖ := by
  rw [fPlain.iff] at f g; rw [Vec.hat (z := fun a => rh (!o) G b v * (th o (sW a) (sW (sn (!o) b)) u v * amix 0 (sn (!o) b) (Low l (oPart k) a · (mn o u) (mn (!o) v)))) fun a => ?_]
  --> f : F % 4096 < nForm ∧ F / 4096 < nWt ∧ fSet (F % 4096) = 0
  --> g : G % 4096 < nForm ∧ G / 4096 < nWt ∧ fSet (G % 4096) = 0
  --> ⊢ ‖rh o F a ↑u * amix (fSet (F % 4096) % 2) (sn o a) fun a => rh (!o) G b ↑v * (th o (sW a) (sW (sn (!o) b)) ↑u ↑v * amix 0 (sn (!o) b) fun x => Low l (oPart k) a x (mn o ↑u) (mn (!o) ↑v))‖ = …
  · rw [amix_mul, amix_sec (th o · _ u v) sn_lt.1]; simp [f, Low, amix_lin, amix_sum, amix_mul, UL_mix, MV, PV, mul_assoc]; congr! 6
    --> x✝ : Mo;  a✝ : x✝ ∈ mos (deg (mn o ↑u) + deg (mn (!o) ↑v))
    --> ⊢ (amix 0 (sn o a) fun a => amix 0 (sn (!o) b) fun a_1 => G0 (𝔵 l) (oPart k) a a_1 x✝) = G2 (𝔵 l) (oPart k) (sn o a) (sn (!o) b) x✝
    simp only [G2, G1, amix, mul_sum]; rw [sum_comm]; /-> ⊢ ∑ y ∈ range nSt, ∑ x ∈ range nSt, ↑(atm 0 (sn o a) x) * (↑(atm 0 (sn (!o) b) y) * G0 (𝔵 l) (oPart k) x y x✝) = ∑ x ∈ range nSt, ∑ i ∈ range nSt, ↑(atm 0 (sn (!o) b) x) * (↑(atm 0 (sn o a) i) * G0 (𝔵 l) (oPart k) i x x✝) -/ simp only [mul_left_comm]
  --> f : F % 4096 < nForm ∧ F / 4096 < nWt ∧ fSet (F % 4096) = 0
  --> g : G % 4096 < nForm ∧ G / 4096 < nWt ∧ fSet (G % 4096) = 0;  a : 𝔅.V
  --> ⊢ (M *ᵥ HT n (!o) G (ix b v)) (ix a u) = og o (sn o a) * (fun a => rh (!o) G b ↑v * (th o (sW a) (sW (sn (!o) b)) ↑u ↑v * amix 0 (sn (!o) b) fun x => Low l (oPart k) a x (mn o ↑u) (mn (!o) ↑v))) (sn o a)
  refine (dotProduct_comm ..).trans ((Vec.hat (z := fun b => og o _ * (th o _ (sW b) u v * Low _ _ _ b _ _)) (L a u · v)).trans ?_)
  --> ⊢ (rh (!o) G b ↑v * amix (fSet (G % 4096) % 2) (sn (!o) b) fun b => og o (sn o a) * (th o (sW (sn o a)) (sW b) ↑u ↑v * Low l (oPart k) (sn o a) b (mn o ↑u) (mn (!o) ↑v))) = …
  rw [amix_mul, amix_sec (th o _ · u v) sn_lt.1, g.2.2, mul_left_comm]
include hl hk
lemma hom : ∃ δ, Hom (cv 1) δ (tsp o M) := by
  suffices Hom (cv 1) ((-1) ^ o.toNat * (pW (oPart k) - 16)) M by cases o; /-> L : Lowd false l k M;  this : Hom (cv 1) ((-1) ^ false.toNat * (↑(pW (oPart k)) - 16)) M  ⊢ ∃ δ, Hom (cv 1) δ (tsp false M) -/ exacts [⟨_, this⟩, ⟨pW (oPart k) - 16, fun i j => (this j i).imp_right (by simp +contextual; /-> L : Lowd true l k M;  this : Hom (cv 1) ((-1) ^ true.toNat * (↑(pW (oPart k)) - 16)) M;  i j : (𝔅.ext n).V  ⊢ cv 1 j = cv 1 i + (16 - ↑(pW (oPart k))) → cv 1 i = cv 1 i + (16 - ↑(pW (oPart k))) + (↑(pW (oPart k)) - 16) -/ omega)⟩]
  refine ix_cases fun a u => ix_cases fun b v => or_iff_not_imp_left.2 fun h => ?_; simp [L _ _ _ _, Low, sub_eq_zero] at h
  --> a : 𝔅.V;  u : Ms n;  b : 𝔅.V;  v : Ms n
  --> h : ¬og (!o) (sn (!o) b) = 0 ∧ ¬og o (sn o a) = 0 ∧ ¬th o (sW (sn o a)) (sW (sn (!o) b)) ↑u ↑v = 0 ∧ ¬∑ m ∈ mos (deg (mn o ↑u) + deg (mn (!o) ↑v)), ↑(krl l (mn o ↑u) (mn (!o) ↑v) m) * G0 (𝔵 l) (oPart k) (sn o a) (sn (!o) b) m = if l = 3 then UL (G0 (𝔵 6)) (G0 (𝔵 8)) (oPart k) (sn o a) (sn (!o) b) (mn o ↑u) (mn (!o) ↑v) else 0
  --> ⊢ cv 1 (ix a u) = cv 1 (ix b v) + (-1) ^ o.toNat * (↑(pW (oPart k)) - 16)
  suffices mw (mn o u) + mw (mn (!o) v) + sW (sn o a) + sW (sn (!o) b) = pW (oPart k) + 4080 by cases o <;> simp [cv, Gr.ch, sn_w, mn_w] at this ⊢ <;> omega
  obtain h | h := Ne.ne_or_ne 0 h.2.2.2
  --> h : ∑ m ∈ mos (deg (mn o ↑u) + deg (mn (!o) ↑v)), ↑(krl l (mn o ↑u) (mn (!o) ↑v) m) * G0 (𝔵 l) (oPart k) (sn o a) (sn (!o) b) m ≠ 0
  · obtain ⟨m, -, h⟩ := exists_ne_zero_of_sum_ne_zero h; simp [krl] at h; have b := (G0_nz hl (oPart_eq k hk).1 sn_lt.1 sn_lt.1 h.2).1
    --> h✝¹ : ¬og (!o) (sn (!o) b✝) = 0 ∧ ¬og o (sn o a) = 0 ∧ ¬th o (sW (sn o a)) (sW (sn (!o) b✝)) ↑u ↑v = 0 ∧ ¬∑ m ∈ mos (deg (mn o ↑u) + deg (mn (!o) ↑v)), ↑(krl l (mn o ↑u) (mn (!o) ↑v) m) * G0 (𝔵 l) (oPart k) (sn o a) (sn (!o) b✝) m = if l = 3 then UL (G0 (𝔵 6)) (G0 (𝔵 8)) (oPart k) (sn o a) (sn (!o) b✝) (mn o ↑u) (mn (!o) ↑v) else 0
    --> h✝ : ∑ m ∈ mos (deg (mn o ↑u) + deg (mn (!o) ↑v)), ↑(krl l (mn o ↑u) (mn (!o) ↑v) m) * G0 (𝔵 l) (oPart k) (sn o a) (sn (!o) b✝) m ≠ 0
    --> m : Mo
    --> h : ¬(if l = 3 then krn (mn o ↑u) (mn (!o) ↑v) m else if m = mn o ↑u ∧ v = 0 then 1 else 0) = 0 ∧ ¬G0 (𝔵 l) (oPart k) (sn o a) (sn (!o) b✝) m = 0
    --> b : Bal (oPart k) (sn o a) (sn (!o) b✝) m
    --> ⊢ mw (mn o ↑u) + mw (mn (!o) ↑v) + ↑(sW (sn o a)) + ↑(sW (sn (!o) b✝)) = ↑(pW (oPart k)) + 4080
    split at h; have := (krn_ne h.1).1; /-> h✝ : l = 3;  h : ¬krn (mn o ↑u) (mn (!o) ↑v) m = 0 ∧ ¬G0 (𝔵 l) (oPart k) (sn o a) (sn (!o) b✝) m = 0;  this : mw m = mw (mn o ↑u) + mw (mn (!o) ↑v) -/ omega
    --> h✝ : ¬l = 3
    --> h : ¬(if m = mn o ↑u ∧ v = 0 then 1 else 0) = 0 ∧ ¬G0 (𝔵 l) (oPart k) (sn o a) (sn (!o) b✝) m = 0
    obtain ⟨rfl, e⟩ := (ite_ne_right_iff.1 h.1).1; /-> e : v = 0;  b : Bal (oPart k) (sn o a) (sn (!o) b✝) (mn o ↑u);  h : ¬(if mn o ↑u = mn o ↑u ∧ v = 0 then 1 else 0) = 0 ∧ ¬G0 (𝔵 l) (oPart k) (sn o a) (sn (!o) b✝) (mn o ↑u) = 0 -/ rwa [e, Ms.zero, mn_zero.1, show mw 0 = 0 from rfl, add_zero]
  --> h : (if l = 3 then UL (G0 (𝔵 6)) (G0 (𝔵 8)) (oPart k) (sn o a) (sn (!o) b) (mn o ↑u) (mn (!o) ↑v) else 0) ≠ 0
  obtain ⟨q, hq, h⟩ := exists_ne_zero_of_sum_ne_zero (ite_ne_right_iff.1 h).2; obtain ⟨c, hc, h⟩ := exists_ne_zero_of_sum_ne_zero h; simp at h hq hc
  --> q : ℕ
  --> h✝ : ∑ c ∈ range nSt, ↑(sint (pMul (oPart k) q)) * (-1) ^ (sG c + pW q * sW c + sW (sn (!o) b) * (sW (sn o a) + fd (mn o ↑u).2.2)) * (G0 (𝔵 6) q (sn o a) c (mn o ↑u) * G0 (𝔵 8) (pRest (oPart k) q) (sn (!o) b) (sP 3 c) (mn (!o) ↑v)) ≠ 0
  --> c : ℕ
  --> h : ¬sint (pMul (oPart k) q) = 0 ∧ ¬G0 (𝔵 6) q (sn o a) c (mn o ↑u) = 0 ∧ ¬G0 (𝔵 8) (pRest (oPart k) q) (sn (!o) b) (sP 3 c) (mn (!o) ↑v) = 0
  --> hq : q < 6;  hc : c < nSt
  obtain ⟨hr, e | e⟩ := pMul_eq k hk q hq; /-> hr : pRest (oPart k) q < 6;  e : pMul (oPart k) q = 0 -/ simp [e] at h
  --> hr : pRest (oPart k) q < 6
  --> e : (pMul (oPart k) q = 2 + if pRest (oPart k) q = 3 then 1 else 0) ∧ pW (pRest (oPart k) q) % 2 = pW q % 2 ∧ pW q + pW (pRest (oPart k) q) = pW (oPart k) + 16
  have := (G0_nz (by simp) hq sn_lt.1 hc h.2.1).1; have := (G0_nz (by simp) hr sn_lt.1 (bar_lt hc) h.2.2).1; have := sW_bar hc; /-> this✝¹ : Bal q (sn o a) c (mn o ↑u);  this✝ : Bal (pRest (oPart k) q) (sn (!o) b) (sP 3 c) (mn (!o) ↑v);  this : sW (sP 3 c) + sW c = 4096 -/ omega
lemma vec (e : l ≠ 3) (V : Vec o x 0 z) (u : Ms n) : ∃ θ : ℕ → ℂ, (∀ w, ‖θ w‖ = 1) ∧
    Vec o (M *ᵥ x) u fun a => θ (sW a) * ∑ b ∈ range nSt, (-1) ^ sG b * G0 (𝔵 l) (oPart k) a (sP 3 b) (mn o u) * z b := by
  refine ⟨fun w => let W := (pW (oPart k) + 4080 - mw (mn o u) - w).toNat; th o w W u 0 * (-1) ^ ((!o).toNat * W), by simp, fun a => ?_⟩
  --> a : 𝔅.V
  --> ⊢ (M *ᵥ x) (ix a u) = og o (sn o a) * (fun a => (fun w => let W := (↑(pW (oPart k)) + 4080 - mw (mn o ↑u) - ↑w).toNat; th o w W (↑u) 0 * (-1) ^ ((!o).toNat * W)) (sW a) * …) (sn o a)
  simp [Matrix.mulVec, dotProduct, L _ _ _ _, Low_one e, V _, sum_sn o, mul_sum, -Int.toNat_sub']; congr! 1 with b
  --> b : 𝔅.V;  a✝ : b ∈ univ
  --> ⊢ og (!o) (sn (!o) b) * (og o (sn o a) * (th o (sW (sn o a)) (sW (sn (!o) b)) (↑u) 0 * G0 (𝔵 l) (oPart k) (sn o a) (sn (!o) b) (mn o ↑u))) * (og o (sn o b) * z (sn o b)) = og o (sn o a) * (th o (sW (sn o a)) (… - ↑(sW (sn o a))).toNat (↑u) 0 * (-1) ^ ((!o).toNat * (↑(pW (oPart k)) + 4080 - mw (mn o ↑u) - ↑(sW (sn o a))).toNat) * ((-1) ^ sG (sn o b) * G0 (𝔵 l) (oPart k) (sn o a) (sn (!o) b) (mn o ↑u) * z (sn o b)))
  by_cases B : Bal (oPart k) (sn o a) (sn (!o) b) (mn o u); swap; /-> B : ¬Bal (oPart k) (sn o a) (sn (!o) b) (mn o ↑u) -/ simp [G0, B]
  --> B : Bal (oPart k) (sn o a) (sn (!o) b) (mn o ↑u)
  rw [show Int.toNat _ = sW (sn (!o) b) by omega]; have := (sP_sP (@sn_lt true b _).1 (lt_add_one 3)).2.2.2; simp at this
  --> this : (sG (sn true b) + sG (sn false b) + sW (sn true b)) % 2 = 0
  --> ⊢ … = og o (sn o a) * (th o (sW (sn o a)) (sW (sn (!o) b)) (↑u) 0 * (-1) ^ ((!o).toNat * sW (sn (!o) b)) * …)
  cases o <;> simp [og]; rw [sgn_eq (sG (sn false b)) (sG (sn true b) + sW (sn true b))]; ring_nf; simp; ring
end Lowd

variable [hJ : JobFacts] [hE : CellFacts]
lemma Lowd.claim {S} (L : 0 < fLet t ∧ fLet t < 9 → Lowd o (fLet t) k M) (P : Likely S) (H : ∀ d ∈ S, rowScope d = 0) (U : ULU n) (ht : t < nFact) (e : fEasy t ≠ 0)
    (hk : k < 3) (I : fLet t = 1 → M = if k = 0 then I0 else 0) : match fKind t with
    | 0 => Chan (HT n o (fF t)) (HT n o (fG t)) M (fC t k) | 1 => Snk (HT n (!o) (fF t)) (HT n o (fG t)) M (fC t k)
    | c + 2 => Fro (if c = 0 then 0 else cv (2 - c)) (HT n o (fF t)) (HT n (!o) (fG t)) M (fC t k) := by
  rcases K : fKind t with _ | _ | c <;> dsimp only; rotate_right
  --> c : ℕ;  K : fKind t = c + 1 + 1
  --> ⊢ Fro (if c = 0 then 0 else cv (2 - ↑c)) (HT n o (fF t)) (HT n (!o) (fG t)) M (fC t k)
  · intro ν; obtain ⟨l, h⟩ := frob_ok (w := (2048 + (-1) ^ o.toNat * ν).toNat) P hk H U ht (by omega); have f := (frobs ht (by omega)).2
    --> ν : ℤ;  l : Flt (fLet t)
    --> h : ∑ α ∈ ixs n with selOf t α = (2048 + (-1) ^ o.toNat * ν).toNat, ∑ β ∈ ixs n, (rho (fF t) α.1 α.2 * rho (fG t) β.1 β.2 * ‖MV (fLet t) (oPart k) α.1 β.1 α.2 β.2 - PV (fLet t) (oPart k) α.1 β.1 α.2 β.2‖) ^ 2 ≤ fC t k ^ 2
    --> f : fPlain (fF t) = 0 ∧ fPlain (fG t) = 0 ∧ (∃ i < 4, fLet t = qLet i) ∧ fKind t < 5
    --> ⊢ ∑ k with (if c = 0 then 0 else cv (2 - ↑c)) k = ν, ∑ l, ‖(HT n o (fF t) *ᵥ M *ᵥ HT n (!o) (fG t) l) k‖ ^ 2 ≤ fC t k ^ 2
    grw [← h]; simp only [sum_filter, ixs, sum_product, sum_ix, (L (by omega)).mix f.1 f.2.1]; have := (fOk.iff.1 (hE.facts t ht)).1; only K this
    --> this : fKind t < 5  ⊢ (long)
    rw [sum_sn o]; gcongr 1 with a; rw [sum_mn o]; gcongr 1; rw [sum_sn (!o)]; simp only [sum_mn (!o)]; refine iteInduction (motive := (· ≤ (_ : ℝ))) (fun e => ?_) fun _ => pos
    --> a : 𝔅.V;  a✝¹ : a ∈ univ;  x : Ms n;  a✝ : x ∈ univ
    --> e : (if c = 0 then 0 else cv (2 - ↑c)) (ix a x) = ν  ⊢ (long)
    rw [if_pos]; rfl; subst e; simp only [selOf, lab, K, mn_w]; have w := sn_w o a
    --> w : ↑(sW (sn o a)) = 2048 + (-1) ^ o.toNat * (↑(stW (muTy (BV.i a)) (BV.v a)) - 512)
    --> ⊢ (if c + 1 + 1 = 2 then 2048 else if c + 1 + 1 = 3 then ((-1) ^ o.toNat * mw ↑x + ↑(sW (sn o a))).toNat else sW (sn o a)) = (2048 + (-1) ^ o.toNat * (if c = 0 then 0 else cv (2 - ↑c)) (ix a x)).toNat
    obtain _ | _ | _ | c := c <;> simp [cv, Gr.ch] <;> cases o <;> simp at w ⊢ <;> omega
  --> K : fKind t = 0  ⊢ Chan (HT n o (fF t)) (HT n o (fG t)) M (fC t k)
  all_goals
    by_cases i : fLet t = 1 ∧ k ≠ 0; simp [I i.1, i, Chan, Snk, sqn]; intros; positivity
    have J := fNorm.iff.1 (job_ok ht (by omega) e hk (by omega)).1; obtain ⟨f, g, s, -, -, J⟩ := J; specialize L (by omega); clear P H U
  --> L : Lowd o (fLet t) k M;  i : ¬(fLet t = 1 ∧ k ≠ 0);  f : fF t % 4096 < nForm;  g : fG t < nForm
  --> s : nForm ≤ 4096
  --> J : fF t < 4096 ∧ 1 ≤ fLet t ∧ fLet t ≤ 1 + fKind t ∨ fKind t = 0 ∧ 5 ≤ fLet t ∧ fLet t ≤ 6 ∧ fSet (fF t % 4096) = 0 ∧ fF t / 4096 < nWt
  · intro x; obtain ⟨z, V⟩ := Vec.ex o x; rw [V.sqn (by omega) 1 (by simp)]; simp only [Pi.one_apply, one_mul]; grw [← norm_ok ht K e hk (by omega) n]; split
    --> x : (𝔅.ext n).V → ℂ;  z : ℕ → ℂ;  V : Vec o x 0 z;  h✝ : fLet t = 1
    --> ⊢ sqn (HT n o (fF t) *ᵥ M *ᵥ x) ≤ QF (fF t) fun a => z a
    · rw [Vec.sqn (z := z) _ (by omega) 1] <;> simp [Vec, I ‹_›, show k = 0 by omega, I0, at0, Matrix.mulVec_diagonal, V _]
    --> x : (𝔅.ext n).V → ℂ;  z : ℕ → ℂ;  V : Vec o x 0 z;  h✝ : ¬fLet t = 1
    --> ⊢ sqn (HT n o (fF t) *ᵥ M *ᵥ x) ≤ QO (fLet t) (oPart k) (fF t) n fun a => z a
    rw [sqn, sum_ix, sum_comm, QO, sum_mn o]; gcongr 1 with u; obtain ⟨θ, a, b⟩ := L.vec (by omega) hk (by omega) V u; rw [sum_sn o]; gcongr 2
    --> V : Vec o x✝ 0 z;  u : Ms n;  a✝¹ : u ∈ univ;  θ : ℕ → ℂ;  a : ∀ (w : ℕ), ‖θ w‖ = 1
    --> b : Vec o (M *ᵥ x✝) u fun a => θ (sW a) * ∑ b ∈ range nSt, (-1) ^ sG b * G0 (𝔵 (fLet t)) (oPart k) a (sP 3 b) (mn o ↑u) * z b
    --> x : 𝔅.V;  a✝ : x ∈ univ
    --> ⊢ ‖(HT n o (fF t) *ᵥ M *ᵥ x✝) (ix x u)‖ ≤ rho (fF t) (sn o x) (mn o ↑u) * ‖∑ b ∈ range nSt, (-1) ^ sG b * G1 (𝔵 (fLet t)) (oPart k) (sn o x) (sP 3 b) (mn o ↑u) * z b‖
    rw [b.hat, amix_sec θ sn_lt.1]; /-> ⊢ ‖rh o (fF t) x ↑u * (θ (sW (sn o x)) * amix (fSet (fF t % 4096) % 2) (sn o x) fun a => ∑ b ∈ range nSt, (-1) ^ sG b * G0 (𝔵 (fLet t)) (oPart k) a (sP 3 b) (mn o ↑u) * z b)‖ ≤ … -/ simp [a, amix_sum, amix_lin, amix_mul, G1, show fSet (fF t % 4096) = 0 by omega]
  --> L : Lowd o (fLet t) k M;  K : fKind t = 0 + 1;  i : ¬(fLet t = 1 ∧ k ≠ 0);  f : fF t % 4096 < nForm
  --> g : fG t < nForm;  s : nForm ≤ 4096
  --> J : fF t < 4096 ∧ 1 ≤ fLet t ∧ fLet t ≤ 1 + fKind t ∨ fKind t = 0 ∧ 5 ≤ fLet t ∧ fLet t ≤ 6 ∧ fSet (fF t % 4096) = 0 ∧ fF t / 4096 < nWt
  --> ⊢ Snk (HT n (!o) (fF t)) (HT n o (fG t)) M (fC t k)
  intro x x'; obtain ⟨y, W⟩ := Vec.ex (!o) x; obtain ⟨z, V⟩ := Vec.ex o x'; choose θ a b using L.vec (by omega) hk (by omega) V
  --> x x' : (𝔅.ext n).V → ℂ;  y : ℕ → ℂ;  W : Vec (!o) x 0 y;  z : ℕ → ℂ;  V : Vec o x' 0 z
  --> θ : Ms n → ℕ → ℂ;  a : ∀ (u : Ms n) (w : ℕ), ‖θ u w‖ = 1
  --> b : ∀ (u : Ms n), Vec o (M *ᵥ x') u fun a => θ u (sW a) * ∑ b ∈ range nSt, (-1) ^ sG b * G0 (𝔵 (fLet t)) (oPart k) a (sP 3 b) (mn o ↑u) * z b
  --> ⊢ ‖x ⬝ᵥ M *ᵥ x'‖ ^ 2 ≤ fC t k ^ 2 * (sqn (HT n (!o) (fF t) *ᵥ x) * sqn (HT n o (fG t) *ᵥ x'))
  grw [V.sqn (by omega) ((-1) ^ ·) (by simp), W.sqn (by omega) (fun w => θ 0 (4096 - w) * (-1) ^ (o.toNat * w)) (by simp [a]), ← sinks_ok ht K e hk (by omega)]
  --> ⊢ ‖x ⬝ᵥ M *ᵥ x'‖ ^ 2 ≤ ‖KF (fLet t) (oPart k) (fun a => θ 0 (4096 - sW a) * (-1) ^ (o.toNat * sW a) * y a) fun a => (-1) ^ sW a * z a‖ ^ 2
  refine (congrArg (‖·‖ ^ 2) ?_).le; rw [KF, dotProduct, sum_ix, sum_sn (!o)]; congr! 1 with c; rw [Fintype.sum_eq_single 0 fun u h => ?_]
  --> c : 𝔅.V;  a✝ : c ∈ univ
  --> ⊢ x (ix c 0) * (M *ᵥ x') (ix c 0) = (∑ b ∈ range nSt, Kab (fLet t) (oPart k) (sn (!o) c) b * ((-1) ^ sW b * z b)) * (θ 0 (4096 - sW (sn (!o) c)) * (-1) ^ (o.toNat * sW (sn (!o) c)) * y (sn (!o) c))
  · have s {a} (l : a < nSt) := sgn_eq (R := ℂ) (sG (sP 3 a)) (sG a + sW a) (by have := (sP_sP l (lt_add_one 3)).2.2.2; only this; /-> a : ℕ;  this : (sG a + sG (sP 3 a) + sW a) % 2 = 0  ⊢ sG (sP 3 a) % 2 = (sG a + sW a) % 2 -/ omega)
    --> s : ∀ {a : ℕ}, a < nSt → (-1) ^ sG (sP 3 a) = (-1) ^ (sG a + sW a)
    simp only [W c, b 0 c, Kab, mul_sum, sum_mul, ← Nat.eq_sub_of_add_eq (sW_bar sn_lt.1), sn_not, Bool.not_not]; inside j l; have := s (sn_num c).1
    --> j : ℕ;  l : j < nSt
    --> this : (-1) ^ sG (sP 3 (sn false c)) = (-1) ^ (sG (sn false c) + sW (sn false c))
    --> ⊢ og (!o) (sn (!o) c) * y (sn (!o) c) * (og o (sn o c) * (θ 0 (sW (sn o c)) * ((-1) ^ sG j * G0 (𝔵 (fLet t)) (oPart k) (sn o c) (sP 3 j) (mn o ↑0) * z j))) = (-1) ^ (sG (sn (!o) c) + sG (sP 3 j)) * G0 (𝔵 (fLet t)) (oPart k) (sn o c) (sP 3 j) 0 * ((-1) ^ sW j * z j) * (θ 0 (sW (sn o c)) * (-1) ^ (o.toNat * sW (sn (!o) c)) * y (sn (!o) c))
    simp at this; rw [pow_add, s l]; only this; /-> this : (-1) ^ sG (sn true c) = (-1) ^ (sG (sn false c) + sW (sn false c))  ⊢ … = (-1) ^ sG (sn (!o) c) * (-1) ^ (sG j + sW j) * … * ((-1) ^ sW j * z j) * … -/ cases o <;> simp [og, this, mn_zero.1] <;> ring_nf <;> simp
  --> c : 𝔅.V;  a✝ : c ∈ univ;  u : Ms n;  h : u ≠ 0  ⊢ x (ix c u) * (M *ᵥ x') (ix c u) = 0
  rw [b u c]; dsimp only; rw [sum_eq_zero fun j l => ?_]; /-> ⊢ x (ix c u) * (og o (sn o c) * (θ u (sW (sn o c)) * 0)) = 0 -/ simp
  --> j : ℕ;  l : j ∈ range nSt
  --> ⊢ (-1) ^ sG j * G0 (𝔵 (fLet t)) (oPart k) (sn o c) (sP 3 j) (mn o ↑u) * z j = 0
  rw [not_imp_comm.1 (G0_nz (by omega) (oPart_eq k hk).1 sn_lt.1 (bar_lt (mem_range.1 l)))]; simp; rsimp [Nz, hReg.eq, if_neg, if_pos, h]; /-> ⊢ Bal (oPart k) (sn o c) (sP 3 j) (mn o ↑u) → ¬fLet t % 4 = 3 -/ omega

lemma beta_ok (l : F < nNice) (hk : k < 4) : Chan (HT n false F) (HT n false F) (blk fun a u b v => if u = 0 then if v = 0 then mRho k a b else 0 else 0) dBeta := fun x => by
  --> ⊢ sqn (HT n false F *ᵥ (blk fun a u b v => if u = 0 then if v = 0 then mRho k a b else 0 else 0) *ᵥ x) ≤ dBeta ^ 2 * sqn (HT n false F *ᵥ x)
  obtain ⟨a, b, s, A, e⟩ := fNice.iff.1 (hB.wts.nice F l); generalize fG (fTwin F 0) = G at *
  --> e : fC (fTwin F 0) 0 * dRhoMax * fC (fTwin F 1) 0 ≤ dBeta;  G : ℕ;  a : fMajor (fTwin F 0) F G = 0
  --> b : fMajor (fTwin F 1) G F = 0;  s : fSet G = 1;  A : ∀ a < nSt, lAmp G a = lAmp G (sNum (sI a) 0)
  have H {i F G} (h : fMajor i F G = 0) : (G < nForm ∧ G < 4096) ∧ 0 ≤ fC i 0 ∧ ∀ z, QF F z ≤ fC i 0 ^ 2 * QF G z := by
    obtain ⟨l, K, L, rfl, rfl, e⟩ := fMajor.iff.1 h; replace e : fEasy i ≠ 0 := by simp [fEasy.iff, e, K]
    --> e✝ : fC (fTwin F 0) 0 * dRhoMax * fC (fTwin F 1) 0 ≤ dBeta;  a : fMajor (fTwin F 0) F G = 0
    --> b : fMajor (fTwin F 1) G F = 0;  s : fSet G = 1;  A : ∀ a < nSt, lAmp G a = lAmp G (sNum (sI a) 0)
    --> l : i < nFact;  K : fKind i = 0;  L : fLet i = 1;  h : fMajor i (fF i) (fG i) = 0
    --> ⊢ (fG i < nForm ∧ fG i < 4096) ∧ 0 ≤ fC i 0 ∧ ∀ (z : ℕ → ℂ), QF (fF i) z ≤ fC i 0 ^ 2 * QF (fG i) z
    obtain ⟨-, g, s, -⟩ := fNorm.iff.1 (job_ok (o := 0) l (by omega) e pos (by simp)).1
    --> g : fG i < nForm;  s : nForm ≤ 4096
    exact ⟨by omega, fC_nn l 0 pos, by simpa [L] using norm_ok (o := 0) l K e pos (by simp) 0⟩
  apply H at a; apply H at b; obtain ⟨z, V⟩ := Vec.ex false x; obtain ⟨y, W⟩ := Vec.ex false ((blk fun a u b v => if u = 0 then if v = 0 then mRho k a b else 0 else 0) *ᵥ x)
  --> a : (G < nForm ∧ G < 4096) ∧ 0 ≤ fC (fTwin F 0) 0 ∧ ∀ (z : ℕ → ℂ), QF F z ≤ fC (fTwin F 0) 0 ^ 2 * QF G z
  --> b : (F < nForm ∧ F < 4096) ∧ 0 ≤ fC (fTwin F 1) 0 ∧ ∀ (z : ℕ → ℂ), QF G z ≤ fC (fTwin F 1) 0 ^ 2 * QF F z
  --> z : ℕ → ℂ;  V : Vec false x 0 z;  y : ℕ → ℂ
  --> W : Vec false ((blk fun a u b v => if u = 0 then if v = 0 then mRho k a b else 0 else 0) *ᵥ x) 0 y
  rw [V.sqn b.1 1 (by simp), W.sqn b.1 1 (by simp)]; simp only [Pi.one_apply, one_mul]; have R := hB.wts.rho
  --> R : 0 ≤ dRhoMax ∧ ∀ t < nTy, ∀ k < 4, rhoSq t k ≤ dRhoMax ^ 2
  --> ⊢ (QF F fun a => y a) ≤ dBeta ^ 2 * QF F fun a => z a
  suffices QF G y ≤ dRhoMax ^ 2 * QF G z by grw [a.2.2, this, b.2.2, ← e]; /-> this : QF G y ≤ dRhoMax ^ 2 * QF G z  ⊢ fC (fTwin F 0) 0 ^ 2 * (dRhoMax ^ 2 * (fC (fTwin F 1) 0 ^ 2 * QF F z)) ≤ (fC (fTwin F 0) 0 * dRhoMax * fC (fTwin F 1) 0) ^ 2 * QF F fun a => z a -/ linarith only
  have P (z) : QF G z = ∑ i ∈ range nMu, nPw (lAmp G (sNum i 0)) ^ 2 * ∑ v ∈ range (tyDim (muTy i)), ‖z (sNum i v)‖ ^ 2 := by
    simp only [mul_sum, BV.sum, QF, sum_sn false, s, mul_pow, A _ sn_lt.1, sn_lt]; congr! 4 with a; have l := (sn_num a).1; change _ = z (sn false a); generalize sn false a = k at l
    --> hk : k✝ < 4
    --> W : Vec false ((blk fun a u b v => if u = 0 then if v = 0 then mRho k✝ a b else 0 else 0) *ᵥ x) 0 y
    --> a : 𝔅.V;  a✝ : a ∈ univ;  l : k < nSt  ⊢ amix 1 k z = z k
    have S := isSt l; have p := hB.sta.plain k l; rw [amix, sum_sec (sW k) (fun a _ e => by simp [(atm_zero one_lt_two l a).resolve_right (e ·.1)]) (by have := S.w; /-> S : IsSt k;  p : ∀ x < secN (sW k), (atDen (nSt + k) (2 * x) = if x = sX k then 1024 else 0) ∧ atDen (nSt + k) (2 * x + 1) = 0;  this : 1792 < sW k ∧ sW k < 2304 ∧ (sW k + 3) % 16 < 7  ⊢ sW k < 8192 -/ omega)]
    --> S : IsSt k
    --> p : ∀ x < secN (sW k), (atDen (nSt + k) (2 * x) = if x = sX k then 1024 else 0) ∧ atDen (nSt + k) (2 * x + 1) = 0
    --> ⊢ ∑ i ∈ range (secN (sW k)), ↑(atm 1 k (secLo (sW k) + i)) * z (secLo (sW k) + i) = z k
    rw [range_congr (g := fun i => if i = sX k then z k else 0) fun i h => ?_]; /-> ⊢ (∑ i ∈ range (secN (sW k)), if i = sX k then z k else 0) = z k -/ simp [S.sec]
    --> i : ℕ;  h : i < secN (sW k)
    --> ⊢ ↑(atm 1 k (secLo (sW k) + i)) * z (secLo (sW k) + i) = if i = sX k then z k else 0
    have c := sec_eq h (by have := S.w; omega); rw [atm_den one_lt_two l c.1 c.2.1]; simp only [c, one_mul, p i h]; /-> c : secLo (sW k) + i < nSt ∧ sW (secLo (sW k) + i) = sW k ∧ sX (secLo (sW k) + i) = i  ⊢ ↑((↑(if i = sX k then 1024 else 0) - ↑0) / 1024) * z (secLo (sW k) + i) = if i = sX k then z k else 0 -/ split <;> simp [*, S.sec]
  rw [P, P, mul_sum]; refine range_le fun i l => ?_; grw [mul_left_comm, ← R.2 _ (muTy_lt i) k hk, rhoSq.eq, sum_mul]; gcongr 2 with v h
  --> i : ℕ;  l : i < nMu;  v : ℕ;  h : v ∈ range (tyDim (muTy i))
  --> ⊢ ‖y (sNum i v)‖ ^ 2 ≤ (∑ w ∈ range (tyDim (muTy i)), (stR (muTy i) v / stR (muTy i) w * (iRho (muTy i) k v w * ↑(tyDen (muTy i) ^ 2) / rhoDen (muTy i))) ^ 2) * ∑ v ∈ range (tyDim (muTy i)), ‖z (sNum i v)‖ ^ 2
  obtain ⟨a, rfl, rfl⟩ := BV.ex l (mem_range.1 h); specialize W a; simp [og, Matrix.mulVec, dotProduct, V _, sn, mRho, bd, bm] at W
  --> a : BV;  l : a.i < nMu;  h : a.v ∈ range (tyDim (muTy a.i))
  --> W : (∑ x, if a.i = BV.i x then ↑(stR (muTy a.i) a.v) / ↑(stR (muTy (BV.i x)) (BV.v x)) * (↑(iRho (muTy a.i) k a.v (BV.v x)) * ↑(tyDen (muTy a.i)) ^ 2 / ↑(rhoDen (muTy a.i))) * z (sNum (BV.i x) (BV.v x)) else 0) = y (sNum a.i a.v)
  --> ⊢ ‖y (sNum a.i a.v)‖ ^ 2 ≤ (∑ w ∈ range (tyDim (muTy a.i)), (stR (muTy a.i) a.v / stR (muTy a.i) w * (iRho (muTy a.i) k a.v w * ↑(tyDen (muTy a.i) ^ 2) / rhoDen (muTy a.i))) ^ 2) * ∑ v ∈ range (tyDim (muTy a.i)), ‖z (sNum a.i v)‖ ^ 2
  erw [← W, ← BV.sum fun i v => if a.i = i then stR (muTy a.i) a.v / stR (muTy i) v * (iRho (muTy a.i) k a.v v * tyDen (muTy a.i) ^ 2 / rhoDen (muTy a.i)) * z (sNum i v) else 0]; simp
  --> ⊢ ‖∑ x ∈ range (tyDim (muTy a.i)), ↑(stR (muTy a.i) a.v) / ↑(stR (muTy a.i) x) * (↑(iRho (muTy a.i) k a.v x) * ↑(tyDen (muTy a.i)) ^ 2 / ↑(rhoDen (muTy a.i))) * z (sNum a.i x)‖ ^ 2 ≤ (∑ x ∈ range (tyDim (muTy a.i)), (stR (muTy a.i) a.v / stR (muTy a.i) x * (iRho (muTy a.i) k a.v x * ↑(tyDen (muTy a.i)) ^ 2 / rhoDen (muTy a.i))) ^ 2) * …
  grw [norm_sum_le]; /-> ⊢ (∑ i ∈ range (tyDim (muTy a.i)), ‖↑(stR (muTy a.i) a.v) / ↑(stR (muTy a.i) i) * (↑(iRho (muTy a.i) k a.v i) * ↑(tyDen (muTy a.i)) ^ 2 / ↑(rhoDen (muTy a.i))) * z (sNum a.i i)‖) ^ 2 ≤ … -/ exact sum_sq_le_sum_mul_sum_of_sq_le_mul _ (fun _ _ => pos) (fun _ _ => pos) (by simp [mul_pow, div_pow])
end

variable [Runs] (h : ap (cutoff n) T₀ = T₀)
def sys : Sys := { B := 𝔅, C0 := C₀, Ci0 := Ci₀, T0 := T₀, n, inv := Ci_eq.2.2.1, mem := prT.1.mem, cut := h
                   vev0 := ⟨vev_C0, by rw [← vev_t (v := 0) pos, ap_eq (sp_univ _)]; simp [zVar.eq]⟩ }
instance : Gr (sys h).B := inferInstanceAs (Gr 𝔅)
def letter : ℕ → JM (𝔅.ext n) := (sys h).ltr
open Sys in unseal Tc Tr L L' I Ci in
lemma ltr_eq (b : Large n N) (e : 0 < l ∧ l < 9 ∧ l ≠ 3 := by omega) : ∃ d Y, Pr d (obj N l) Y ∧ letter h l = (obj N l).lmap (col n) ∧ letter h (pLet l 1) = Y.lmap (row n) := by
  have u (K : JM 𝔅) [k : Num K] := @up_eq (sys h) K k; obtain ⟨x, y, z⟩ := e; interval_cases l <;> simp only [obj, pLet.eq, Nat.reduceLT, ↓reduceIte, Nat.reduceMul, Nat.reduceAdd, letter, ltr, R0_eq]
  --> u : ∀ (K : JM 𝔅) [k : Num K], (sys h).up K = (Jet.lmap (col (sys h).n)) K ∧ (sys h).up K = (Jet.lmap (row (sys h).n)) K
  --> x : 0 < 1;  y : 1 < 9;  z : 1 ≠ 3
  --> ⊢ ∃ d Y, Pr d 1 Y ∧ (sys h).I = (Jet.lmap (col n)) 1 ∧ (sys h).I = (Jet.lmap (row n)) Y
  exacts [⟨_, _, .one, u 1⟩, ⟨_, _, Ci_eq.1, u Ci₀⟩, (z rfl).elim, ⟨_, _, prG0.add ((prC.mul prC).smul (-1)), have : Num G₀ := inferInstanceAs (Num (sys h).sq0); u (G₀ + (-1 : ℂ) • (C₀ * C₀))⟩, ⟨_, _, prT, rfl, rfl⟩,
    ⟨_, _, prU, U_eq⟩, ⟨_, _, ((prQ.mul (prl 2).symm).out ..).add (((prU.mul prG0).smul _).mono _), eL_eq (E := sys h) b.2.1⟩, ⟨_, _, prL, rfl, rfl⟩]
theorem sound [JobFacts] [CellFacts] {S} (P : Likely S) (H : ∀ d ∈ S, rowScope d = 0) : (sys h).Sound := by
  obtain ⟨N, B⟩ := ex_large n; let := cfs N B.1; have X (l) : 𝔵 l = cxs (obj N l) := rfl
  --> N : ℕ;  B : Large n N
  have c : let X := (C₀ * T₀ * Ci₀).lmap (col n) * (T₀ * C₀).lmap (row n)
    letter h 3 = Q₁.lmap (twoL n) + (-1 : ℂ) • X ∧ X = (C₀ * T₀).lmap (col n) * (Ci₀ * (T₀ * C₀)).lmap (row n) := (sys h).e_eq
  dsimp only at c
  --> c : letter h 3 = (Jet.lmap (twoL n)) Q₁ + -1 • ((Jet.lmap (col n)) (C₀ * T₀ * Ci₀) * (Jet.lmap (row n)) (T₀ * C₀)) ∧ … = …
  have U {k i j u v} (hk : k < 3) (a : i < nSt ∧ deg u ≤ n) (b : j < nSt ∧ deg v ≤ n) : UL (G0 (𝔵 6)) (G0 (𝔵 8)) (oPart k) i j u v = UL (G0 (𝔵 8)) (G0 (𝔵 6)) (oPart k) i j u v := by
    obtain ⟨p, rfl⟩ := sn_ex false a.1; obtain ⟨q, rfl⟩ := sn_ex true b.1; have e := prt_mul (n := n) (a := p) (b := q) prU.1 prL hk ⟨u, by simp [a]⟩ ⟨mbar v, by simp [b]⟩
    --> p : BV;  a : sn false p < nSt ∧ deg u ≤ n;  q : BV;  b : sn true q < nSt ∧ deg v ≤ n
    --> e : prt ((Jet.lmap (col n)) (C₀ * T₀ * Ci₀) * (Jet.lmap (row n)) (T₀ * C₀)) k (ix p ⟨u, ⋯⟩) (ix q ⟨mbar v, ⋯⟩) = feta (↑⟨mbar v, ⋯⟩).2.2 * (-1) ^ sG (sn true q) * UL (G0 (cxs (C₀ * T₀ * Ci₀))) (G0 (cxs (C₀ * T₀))) (oPart k) (sn false p) (sn true q) (↑⟨u, ⋯⟩) (mbar ↑⟨mbar v, ⋯⟩)
    --> ⊢ UL (G0 (𝔵 6)) (G0 (𝔵 8)) (oPart k) (sn false p) (sn true q) u v = UL (G0 (𝔵 8)) (G0 (𝔵 6)) (oPart k) (sn false p) (sn true q) u v
    rw [c.2, prt_mul prL.1 prU hk] at e; /-> e : … * UL (G0 (cxs (C₀ * T₀))) (G0 (cxs (C₀ * T₀ * Ci₀))) (oPart k) (sn false p) (sn true q) (↑⟨u, ⋯⟩) (mbar ↑⟨mbar v, ⋯⟩) = feta (↑⟨mbar v, ⋯⟩).2.2 * (-1) ^ sG (sn true q) * … -/ simpa only [mbar_eq] using! mul_left_cancel₀ (by simp [← norm_pos_iff]) e.symm
  have L {l k} (o : Bool) (hk : k < 3) (hl : 0 < l ∧ l < 9) : Lowd o l k (tsp o (prt (letter h (pLet l o.toNat)) k)) := fun a u b v => by
    --> l k : ℕ;  o : Bool;  hk : k < 3;  hl : 0 < l ∧ l < 9;  a : 𝔅.V;  u : Ms n;  b : 𝔅.V;  v : Ms n
    --> ⊢ tsp o (prt (letter h (pLet l o.toNat)) k) (ix a u) (ix b v) = og (!o) (sn (!o) b) * (og o (sn o a) * (th o (sW (sn o a)) (sW (sn (!o) b)) ↑u ↑v * Low l (oPart k) (sn o a) (sn (!o) b) (mn o ↑u) (mn (!o) ↑v)))
    have O := oPart_eq k hk
    --> O : oPart k < 6 ∧ pOrd (oPart k) = k ∧ (pW (oPart k) = if k = 1 then 0 else 16) ∧ ∀ s < 4, sAct k s < 4 ∧ pSym (sAct k s) (oPart k) = oPart k ∧ zSign s (pW (oPart k)) = 0
    have T {x y m} (T : Trp x y) := (G0_tr (m := m) O.1 (@sn_lt true a _).1 (sn_num b).1 T).mod (b := sW (sn true a) * sW (sn false b)) (by rw [tSign_eq, O.2.2.1]; only; /-> ⊢ (sW (sn true a) * sW (sn false b) + (if k = 1 then 0 else 16) * (sW (sn true a) + sW (sn false b))) % 2 = sW (sn true a) * sW (sn false b) % 2 -/ split <;> omega)
    --> T : ∀ {x y : Co (ℕ → ℂ)} {m : Mo}, Trp x y → Sg (sW (sn true a) * sW (sn false b)) (G0 x (oPart k) (sn false b) (sn true a) m) (G0 y (oPart k) (sn true a) (sn false b) m)
    obtain rfl | e := eq_or_ne l 3; swap
    --> e : l ≠ 3
    · obtain ⟨d, Y, A, p, q⟩ := ltr_eq (l := l) h B; rw [Low_one e, X]; cases o
      --> d : ℕ;  Y : JM 𝔅;  A : Pr d (obj N l) Y;  p : letter h l = (Jet.lmap (col n)) (obj N l)
      --> q : letter h (pLet l 1) = (Jet.lmap (row n)) Y
      --> ⊢ tsp false (prt (letter h (pLet l false.toNat)) k) (ix a u) (ix b v) = og (!false) (sn (!false) b) * (og false (sn false a) * (th false (sW (sn false a)) (sW (sn (!false) b)) ↑u ↑v * if mn (!false) ↑v = 0 then G0 (cxs (obj N l)) (oPart k) (sn false a) (sn (!false) b) (mn false ↑u) else 0))
      · simp +contextual [show pLet l 0 = l by simp [pLet.eq], p, prt_col A.1 hk, og, th, mn]
      --> d : ℕ;  Y : JM 𝔅;  A : Pr d (obj N l) Y;  p : letter h l = (Jet.lmap (col n)) (obj N l)
      --> q : letter h (pLet l 1) = (Jet.lmap (row n)) Y
      --> ⊢ tsp true (prt (letter h (pLet l true.toNat)) k) (ix a u) (ix b v) = og (!true) (sn (!true) b) * (og true (sn true a) * (th true (sW (sn true a)) (sW (sn (!true) b)) ↑u ↑v * if mn (!true) ↑v = 0 then G0 (cxs (obj N l)) (oPart k) (sn true a) (sn (!true) b) (mn true ↑u) else 0))
      simp +contextual [q, prt_col A.symm.1 hk, og, th, mn, fun m => Eq.trans (@T _ _ m A.trp) rfl]; /-> ⊢ (if v = 0 then feta (↑u).2.2 * ((-1) ^ sG (sn true a) * ((-1) ^ (sW (sn true a) * sW (sn false b)) * G0 (cxs (obj N l)) (oPart k) (sn true a) (sn false b) (mbar ↑u))) else 0) = if v = 0 then (-1) ^ sG (sn true a) * (feta (↑u).2.2 * (-1) ^ (sW (sn true a) * sW (sn false b)) * G0 (cxs (obj N l)) (oPart k) (sn true a) (sn false b) (mbar ↑u)) else 0 -/ ac_rfl
    --> hl : 0 < 3 ∧ 3 < 9
    --> ⊢ tsp o (prt (letter h (pLet 3 o.toNat)) k) (ix a u) (ix b v) = og (!o) (sn (!o) b) * (og o (sn o a) * (… * Low 3 (oPart k) (sn o a) (sn (!o) b) (mn o ↑u) (mn (!o) ↑v)))
    have E (a u b v) : prt (letter h 3) k (ix a u) (ix b v) = feta v.1.2.2 * (-1) ^ sG (sn true b) * Low 3 (oPart k) (sn false a) (sn true b) u (mbar v) := by
      rw [Low, mul_sub, if_pos rfl, X, X, X, obj, obj, obj, ← prt_mul prU.1 prL hk, c.1]
      --> ⊢ prt ((Jet.lmap (twoL n)) Q₁ + -1 • ((Jet.lmap (col n)) (C₀ * T₀ * Ci₀) * (Jet.lmap (row n)) (T₀ * C₀))) k (ix a u) (ix b v) = … * ∑ m ∈ mos (deg ↑u + deg (mbar ↑v)), ↑(krl 3 (↑u) (mbar ↑v) m) * G0 (cxs ((ap (outOp 4 N ↑(zDil 4))) Q₁)) (oPart k) (sn false a) (sn true b) m - prt ((Jet.lmap (col n)) (C₀ * T₀ * Ci₀) * (Jet.lmap (row n)) (T₀ * C₀)) k (ix a u) (ix b v)
      simp only [prt_eq hk, part_add, part_smul, part_lmap]; simp [B.two, sub_eq_add_neg, mul_sum, krl]; congr! 1
      --> T : ∀ {x y : Co (ℕ → ℂ)} {m : Mo}, Trp x y → Sg (sW (sn true a✝¹) * sW (sn false b✝)) (G0 x (oPart k) (sn false b✝) (sn true a✝¹) m) (G0 y (oPart k) (sn true a✝¹) (sn false b✝) m)
      --> x✝ : Mo;  a✝ : x✝ ∈ mos (deg ↑u + deg ↑v)
      --> ⊢ feta (↑v).2.2 * (↑(krn (↑u) (mbar ↑v) x✝) * ⟪mo ℓ x✝, (outOp 4 N ↑(zDil 4)) (Jet.part Q₁ (oPart k) a b)⟫) = … * (↑(krn (↑u) (mbar ↑v) x✝) * G0 … (oPart k) (sn false a) (sn true b) x✝)
      rw [← ap_self, ← ap_entry, ← part_ap, (prQ.out ..).1.entry O.1]; /-> ⊢ feta (↑v).2.2 * (↑(krn (↑u) (mbar ↑v) x✝) * ((-1) ^ sG (sn true b) * …)) = feta (↑v).2.2 * (-1) ^ sG (sn true b) * (↑(krn (↑u) (mbar ↑v) x✝) * G0 (cxs ((ap (outOp 4 N ↑(zDil 4))) Q₁)) (oPart k) (sn false a) (sn true b) x✝) -/ ring
    cases o <;> simp [pLet.eq, E, og, th, mn]; /-> ⊢ feta (↑v).2.2 * (-1) ^ sG (sn true b) * Low 3 (oPart k) (sn false a) (sn true b) (↑u) (mbar ↑v) = (-1) ^ sG (sn true b) * (feta (↑v).2.2 * Low 3 (oPart k) (sn false a) (sn true b) (↑u) (mbar ↑v)) -/ ring
    --> ⊢ feta (↑u).2.2 * (-1) ^ sG (sn true a) * Low 3 (oPart k) (sn false b) (sn true a) (↑v) (mbar ↑u) = (-1) ^ sG (sn true a) * (feta (↑u).2.2 * (-1) ^ (fd (mbar ↑u).2.2 * fd (↑v).2.2 + sW (sn true a) * sW (sn false b)) * Low 3 (oPart k) (sn true a) (sn false b) (mbar ↑u) ↑v)
    rw [show Low 3 _ (sn false b) (sn true a) v (mbar u) = _ * Low 3 (oPart k) (sn true a) (sn false b) (mbar u) v from
      Sg.sub (add_comm (deg _) _ ▸ .sum fun _ _ => krn_comm.mul (T this.tr)) ((U hk ⟨sn_lt.1, mem_mos.1 v.2⟩ (by simpa using mem_mos.1 u.2)).trans (UL_tr G0 G0_nz hk sn_lt.1 sn_lt.1))]; /-> ⊢ … * (… * …) = (-1) ^ sG (sn true a) * (feta (↑u).2.2 * (-1) ^ (fd (mbar ↑u).2.2 * fd (↑v).2.2 + sW (sn true a) * sW (sn false b)) * Low 3 (oPart k) (sn true a) (sn false b) (mbar ↑u) ↑v) -/ ring
  replace U : ULU n := fun k hk _ a _ b => by
    --> k : ℕ;  hk : k < 3;  x✝¹ : ℕ × Mo;  a : x✝¹ ∈ ixs n;  x✝ : ℕ × Mo;  b : x✝ ∈ ixs n
    --> ⊢ UL (G1 (𝔵 6)) (G1 (𝔵 8)) (oPart k) x✝¹.1 x✝.1 x✝¹.2 x✝.2 = UL (G1 (𝔵 8)) (G1 (𝔵 6)) (oPart k) x✝¹.1 x✝.1 x✝¹.2 x✝.2
    rw [mem_ixs] at a b; rw [← UL_mix a.1 b.1, ← UL_mix a.1 b.1]; /-> a : x✝¹.1 < nSt ∧ deg x✝¹.2 ≤ n;  b : x✝.1 < nSt ∧ deg x✝.2 ≤ n  ⊢ (amix 0 x✝¹.1 fun a => amix 0 x✝.1 fun x => UL (G0 (𝔵 6)) (G0 (𝔵 8)) (oPart k) a x x✝¹.2 x✝.2) = amix 0 x✝¹.1 fun a => amix 0 x✝.1 fun x => UL (G0 (𝔵 8)) (G0 (𝔵 6)) (oPart k) a x x✝¹.2 x✝.2 -/ exact amix_congr pos a.1 fun _ p _ => amix_congr pos b.1 fun _ q _ => U hk ⟨p, a.2⟩ ⟨q, b.2⟩
  refine ⟨fun l k => ?_, fun t ht e o k hk => ?_, fun g F l => ?_⟩
  --> l k : ℕ  ⊢ ∃ δ, Hom (cv 1) δ (prt ((sys h).ltr l) k)
  · change ∃ δ, Hom (cv 1) δ (prt (letter h l) k); rw [show prt _ k = prt (letter h l) (min k 2) by obtain _ | _ | k := k <;> simp [prt]]; obtain rfl | p := l.eq_zero_or_pos
    --> ⊢ ∃ δ, Hom (cv 1) δ (prt (letter h 0) (min k 2))
    · rw [show letter h 0 = 1 from rfl, ← map_one jc, ← map_one cm, prt_cm]; /-> ⊢ ∃ δ, Hom (cv 1) δ (if min k 2 = 0 then 1 else 0) -/ exact ⟨0, fun i j => by by_cases i = j <;> split <;> simp [*]⟩
    --> p : l > 0  ⊢ ∃ δ, Hom (cv 1) δ (prt (letter h l) (min k 2))
    by_cases a : l < 9; /-> a : l < 9 -/ simpa [pLet.eq] using (L false (k := min k 2) (by omega) ⟨p, a⟩).hom ⟨p, a⟩ (by omega)
    --> a : ¬l < 9
    obtain ⟨l, rfl⟩ := Nat.exists_eq_add_of_le' (not_lt.1 a); have := (L true (l := min l 3 + 5) (k := min k 2) (by omega) (by omega)).hom (by omega) (by omega)
    --> p : l + 9 > 0;  a : ¬l + 9 < 9
    --> this : ∃ δ, Hom (cv 1) δ (tsp true (tsp true (prt (letter h (pLet (min l 3 + 5) true.toNat)) (min k 2))))
    --> ⊢ ∃ δ, Hom (cv 1) δ (prt (letter h (l + 9)) (min k 2))
    obtain _ | _ | _ | l := l <;> simpa [pLet.eq] using! this
  --> t : ℕ;  ht : t < nFact;  e : fEasy t ≠ 0;  o : Bool;  k : ℕ;  hk : k < 3
  --> ⊢ (sys h).Claim o (fF t) (fG t) (fKind t) (tsp o (prt ((sys h).ltr (pLet (fLet t) o.toNat)) k)) (fC t k)
  · have := Lowd.claim (L o hk) P H U ht e hk fun e => by simp only [e, pLet.eq, Nat.reduceLT, if_true, show letter h 1 = jc (cm I0) from (sys h).I_eq, prt_cm]; /-> e : fLet t = 1  ⊢ tsp o (if k = 0 then I0 else 0) = if k = 0 then I0 else 0 -/ split <;> simp [I0]
    --> this : match fKind t with | 0 => Chan (HT n o (fF t)) (HT n o (fG t)) (tsp o (prt (letter h (pLet (fLet t) o.toNat)) k)) (fC t k) | 1 => Snk (HT n (!o) (fF t)) (HT n o (fG t)) (tsp o (prt (letter h (pLet (fLet t) o.toNat)) k)) (fC t k) | c.succ.succ => Fro (if c = 0 then 0 else cv (2 - ↑c)) (HT n o (fF t)) (HT n (!o) (fG t)) (tsp o (prt (letter h (pLet (fLet t) o.toNat)) k)) (fC t k)
    split at this <;> rwa [‹fKind t = _›]
  --> g : Leg → ℕ → ℝ;  F : ℕ;  l : F < nNice
  --> ⊢ Exa g (sd false ((sys h).Hat false F)) ((emb (sys h).n) (1 - (sys h).B.P)) dBeta
  change Exa g (sd false (HT n false F)) (emb n (1 - 𝔅.P)) dBeta; intro k e; obtain ⟨a, b⟩ := rho_ok (k := k) (c := 0) (by omega); simp only [Fin.val_zero, add_zero] at a b
  --> k : Fin 4;  e : k = 1 ∨ k = 3;  a : pm (cm (mRho ↑k)) = cm (mRho ↑k)
  --> b : (D k) ((D 0) (cm (mRho ↑k))) = (-1) ^ ↑k • (1 - 𝔅.P)
  --> ⊢ ∃ ρ, pm ρ = ρ ∧ (emb n) (1 - 𝔅.P) = -(D k) ((D 0) ρ) ∧ Bd g ∅ (sd false (HT n false F)) (sd false (HT n false F)) ρ dBeta
  refine ⟨emb n (cm (mRho k)), by rw [pm_emb, a], by rw [D_emb, D_emb, b]; rcases e with rfl | rfl <;> norm_num <;> rfl, ?_⟩
  --> ⊢ Bd g ∅ (sd false (HT n false F)) (sd false (HT n false F)) ((emb n) (cm (mRho ↑k))) dBeta
  convert! (beta_ok (n := n) l k.2).bd (o := false) (g := g) CellFacts.unit.2.2.2; /-> ⊢ (emb n) (cm (mRho ↑k)) = cm (blk fun a u b v => if u = 0 then if v = 0 then mRho (↑k) a b else 0 else 0) -/ exact ix_ext (by simp)

end
end RW
end
section -- T.Side
skip_all "BEq.rfl Bool.or_eq_left_iff_imp Bool.or_eq_right_iff_imp Bool.or_self BooleanRing.mul_add_mul CharP.cast_eq_zero Classical.imp_and_neg_imp_iff Complex.norm_ofNat Fin.le_refl Fin.sub_self FiniteMultiplicity.neg_iff FiniteMultiplicity.not_of_isUnit_left Finset.diag_mem_sym2_mem_iff Finset.filter_const Finset.filter_false Finset.filter_true Finset.forall_mem_const Finset.forall_mem_not_eq Finset.forall_mem_not_eq' Finset.image_add_right Finset.image_id' Finset.image_mul_right Finset.isUnit_iff_singleton_aux Finset.prod_const Finset.prod_dite_eq Finset.prod_dite_eq' Finset.prod_dite_irre … (23828 more characters)

/-! The sum over the words of a ring is bounded by sums over paths in automata. -/
namespace RW
noncomputable section
setup

section
variable {V J R : Type} [Fintype V] [DecidableEq V] {a : ℕ}
def pn [Monoid R] (X : ℕ → R) (a : ℕ) := ((List.range a).map X).prod
@[simp] lemma pn_eq [Monoid R] (X : ℕ → R) : pn X 0 = 1 ∧ ∀ a, pn X (a + 1) = pn X a * X a := by simp [pn, List.range_succ]
open Classical in
def walks (V : Type) [Fintype V] (a : ℕ) : Finset (ℕ → V) := univ.image fun (w : Fin _ → V) i => w (.clamp i a)
lemma mem_walks {w} : w ∈ walks V a ↔ ∀ i, w (min i a) = w i := by
  simp only [walks, mem_image]; /-> ⊢ (∃ a_1 ∈ univ, (fun i => a_1 (Fin.clamp i a)) = w) ↔ ∀ (i : ℕ), w (min i a) = w i -/ exact ⟨fun ⟨_, _, e⟩ => by simp [← e, Fin.clamp], fun h => ⟨(w ·), mem_univ _, funext h⟩⟩

variable [Semiring R]
lemma mul_pn (K : Matrix J V R) (X : ℕ → Matrix V V R) (x v) :
    (K * pn X a) x v = ∑ w ∈ walks V a, if w a = v then K x (w 0) * pn (fun i => X i (w i) (w (i + 1))) a else 0 := by
  induction a generalizing v with
  --> ⊢ (K * pn X 0) x v = ∑ w ∈ walks V 0, if w 0 = v then K x (w 0) * pn (fun i => X i (w i) (w (i + 1))) 0 else 0
  | zero => rw [sum_eq_single_of_mem fun _ => v] <;> simp +contextual [mem_walks, funext_iff]; /-> ⊢ ∀ (b : ℕ → V), (∀ (i : ℕ), b 0 = b i) → ∀ (x_1 : ℕ), ¬b x_1 = v → b 0 = v → K x v = 0 -/ grind only
  | succ a ih =>
  --> ih : ∀ (v : V), (K * pn X a) x v = ∑ w ∈ walks V a, if w a = v then K x (w 0) * pn (fun i => X i (w i) (w (i + 1))) a else 0
  --> ⊢ (K * pn X (a + 1)) x v = ∑ w ∈ walks V (a + 1), if w (a + 1) = v then K x (w 0) * pn (fun i => X i (w i) (w (i + 1))) (a + 1) else 0
  simp only [pn_eq, ← Matrix.mul_assoc]; rw [Matrix.mul_apply]; simp only [ih, sum_mul]
  --> ⊢ ∑ x_1, ∑ i ∈ walks V a, (if i a = x_1 then K x (i 0) * pn (fun i_1 => X i_1 (i i_1) (i (i_1 + 1))) a else 0) * X a x_1 v = ∑ x_1 ∈ walks V (a + 1), if x_1 (a + 1) = v then K x (x_1 0) * (pn (fun i => X i (x_1 i) (x_1 (i + 1))) a * X a (x_1 a) (x_1 (a + 1))) else 0
  rw [sum_comm, ← sum_filter]; clear ih
  --> ⊢ ∑ y ∈ walks V a, ∑ x_1, (if y a = x_1 then K x (y 0) * pn (fun i => X i (y i) (y (i + 1))) a else 0) * X a x_1 v = ∑ a_1 ∈ walks V (a + 1) with a_1 (a + 1) = v, K x (a_1 0) * (pn (fun i => X i (a_1 i) (a_1 (i + 1))) a * X a (a_1 a) (a_1 (a + 1)))
  refine sum_nbij' (fun w i => if i ≤ a then w i else v) (fun w i => w (min i a)) ?_ (by simp [mem_walks]) ?_ ?_ fun w _ => ?_
  --> ⊢ ∀ a_1 ∈ walks V a, (fun i => if i ≤ a then a_1 i else v) ∈ {a_3 ∈ walks V (a + 1) | a_3 (a + 1) = v}
  iterate 3 · simp [mem_walks, funext_iff] <;> grind only [= Nat.min_def]
  --> w : ℕ → V;  x✝ : w ∈ walks V a
  --> ⊢ ∑ x_1, (if w a = x_1 then K x (w 0) * pn (fun i => X i (w i) (w (i + 1))) a else 0) * X a x_1 v = K x ((fun i => if i ≤ a then w i else v) 0) * (pn (fun i => X i ((fun i => if i ≤ a then w i else v) i) ((fun i => if i ≤ a then w i else v) (i + 1))) a * X a ((fun i => if i ≤ a then w i else v) a) ((fun i => if i ≤ a then w i else v) (a + 1)))
  simp [mul_assoc, pn]; congr 3; /-> ⊢ List.map (fun i => X i (w i) (w (i + 1))) (List.range a) = List.map (fun i => X i (if i ≤ a then w i else v) (if i < a then w (i + 1) else v)) (List.range a) -/ simp +contextual [le_of_lt]

lemma sum_pi4 {α} {A : Fin 4 → Finset α} (f : _ → R) : ∑ x ∈ Fintype.piFinset A, f x = ∑ a ∈ A 0, ∑ b ∈ A 1, ∑ c ∈ A 2, ∑ d ∈ A 3, f ![a, b, c, d] := by
  simp [← sum_nbij' (s := A 0 ×ˢ A 1 ×ˢ A 2 ×ˢ A 3) (t := Fintype.piFinset A) (g := f) (fun p => ![p.1, p.2.1, p.2.2.1, p.2.2.2]) (fun w => (w 0, w 1, w 2, w 3))
    (by simp [all4]) (by simp [all4]) (by simp) (by simp [funext_iff, all4]) fun _ _ => rfl, sum_product]
lemma trace_cyc4 {α} {A : Fin 4 → Finset α} {X : Fin 4 → Matrix V V R} (o : _ → α → V) (u : _ → α → V → R)
    (h : ∀ s x v, X s x v = ∑ w ∈ A s, if o s w = v then u s w x else 0) :
    (cyc4 X).trace = ∑ ω ∈ Fintype.piFinset A, cyc4 fun s => u s (ω s) (o (s + 3) (ω (s + 3))) := by
  have (s) (Y : Matrix V V R) (x v) : (X s * Y) x v = ∑ w ∈ A s, u s w x * Y (o s w) v := by
    simp only [Matrix.mul_apply, h, sum_mul]; rw [sum_comm]; /-> ⊢ ∑ y ∈ A s, ∑ x_1, (if o s y = x_1 then u s y x else 0) * Y x_1 v = ∑ w ∈ A s, u s w x * Y (o s w) v -/ simp
  simp [sum_pi4, cyc4, Matrix.trace, this, h, mul_sum, sum_comm (s := univ)]
end

variable [π : Par] {E : Sys}
open Classical in
local instance : DecidableEq (ℕ → Fin 4) := inferInstance

def corOK : Fin 4 → Fin 4 → Bool := fun q q' => q = 1 ∨ (q = 2 ↔ 2 ≤ q')
abbrev celOK (q q' : Fin 4) := q ≤ q' ∧ (q = 0 → q' = 0)
abbrev entOK (b b' : Bool) (q : Fin 4) := (q ≠ 0 ↔ b) ∧ (b' ∨ q < 2)
abbrev extOK (b' : Bool) (q : Fin 4) := b' ∨ q ≠ 2

/-- Whether a side is differenced, its margin, the types at its end, and its cells. -/
structure Sd (E : Sys) where (b : Bool) (ε n : ℕ) (ty : ℕ → Ty E.V) (M : Set Shape)
abbrev Env (E) := Fin 4 → Sd E

lemma CellT.nn {p c s t x} (a : CellT (E := E) p c s t x) : 0 ≤ x :=
  ((a (fun | .site _ d => (c.p d).wt | _ => 0) 0 0 (by simp)).choose_spec.2.2 0 (by norm_num)).nn
lemma Item.nn {m m' e M c s t x} : Item (E := E) m m' e M c s t x → 0 ≤ x
  | ⟨_, _, _, _, _, a, l⟩ => (smul_nonneg pos (smul_nonneg (bulk_nonneg pos) a.nn)).trans l

namespace Env
variable (e : Env E) (a w : ℕ) (q : ℕ → Fin 4) (sh : ℕ → Shape)
def Item (x) (own : ℤ → Set Shape) (c s t m) := c ∈ (e 0).M ∧ RW.Item (E := E) (e 0).ε (e 3).ε x (fun k v => if k = 0 then own v else (e k).M) c s t m
def Word := entOK (e 0).b (e 3).b (q 0) ∧ ∀ i < a, celOK (q i) (q (i + 1))
def Cel (i s t m) := ((sh i).bump → ((sh i).prev ↔ 0 < i ∧ (sh (i - 1)).bump) ∧ ((sh i).next ↔ i + 1 < a ∧ (sh (i + 1)).bump)) ∧
  ∃ own, e.Item ![0, a - 1 - i, w, i] own (sh i) s t m ∧ ∀ j < a, sh j ∈ own (j - i)
/-- The first `i` cells of a side of length `a`, with its first corner, if the opposite side is at the distance `w`. -/
def Run (i s) (c : ℕ → 𝒞) := ∃ (t : ℕ → Ty E.V) (m : ℕ → 𝒞), t i = s ∧ (∀ j, (t j).q = q (min j i)) ∧ (∀ j < i, e.Cel a w sh j (t j) (t (j + 1)) (m j)) ∧
  ∀ x < (e 3).n, corOK ((e 3).ty x).q (q 0) → ∃ k, CorT ((e 3).ty x) (t 0) k ∧ k * ∏ j ∈ range i, m j ≤ c x
def Sum (n) (c : _ → ℕ → ℕ → 𝒞) (H : ℕ → ℕ → 𝒞) := (∀ q v x, 0 ≤ c q v x) ∧ ∀ v < n, ∀ x < (e 3).n, ∑ q ∈ walks (Fin 4) a, c q v x ≤ H v x
def Side (H) := ∃ c, e.Sum a (e 0).n c H ∧ ∀ q, e.Word a q → extOK (e 3).b (q a) → ∃ v < (e 0).n, ∃ sh, e.Run a w q sh a ((e 0).ty v) (c (q <| min · a) v)
end Env

def Box.wd (h : Box) (s) := (h s + h (s + 2)).toNat

lemma bnd_sum {α U} (A : Finset α) (c) : bnd U (A.sum c) = ∑ a ∈ A, bnd U (c a) :=
  map_sum (AddMonoidHom.mk' (bnd U) fun _ _ => by simp [bnd, mul_add, sum_add_distrib]; ring) ..
section
omit π
lemma cyc4_zero {M} [MonoidWithZero M] {X : _ → M} : ∀ s, X s = 0 → cyc4 X = 0 := by simp +contextual [all4, cyc4]
open Classical in
lemma cor_prj' (b q) : ∀ q', (E.cor * E.prj b) q q' = if q' ≠ 0 ↔ b then E.cor' q q' else 0 := by
  by_cases b <;> simp [*, Sys.prj, all4, Sys.cor, mul_sub]
lemma cor_prj (b) : ∀ q q', (E.cor * E.prj b) q q' ≠ 0 → corOK q q' ∧ (q' ≠ 0 ↔ b) := by simp +contextual [cor_prj', all4, corOK, Sys.cor']
lemma cel_ne : ∀ q q' x s, E.cel x s q q' ≠ 0 → celOK q q' := by simp [all4, celOK, Sys.cel, Sys.cel']
end

def tr4 (n : Fin 4 → ℕ) (H : Fin 4 → ℕ → ℕ → 𝒞) := ∑ x ∈ Fintype.piFinset (range <| n ·), ∏ s, H s (x s) (x (s + 3))
def Env.OK (e : Env E) := ∀ s, (e (s + 2)).b = (e s).b ∧ (e (s + 2)).ε = (e s).ε ∧ (0 < (e (s + 3)).ε → (e s).b)

theorem ring_le {h : Box} {ε} {e : Env E} {H U s₀ x₀} (o : h.OK) (fn : Fine E.n h) (ok : e.OK) (hb : ∀ s, s ∈ ε ↔ (e s).b) (hU : 1 ≤ U)
    (src : Src (h.rel s₀ x₀) (fun k => (e (s₀ + k)).M) U) (sd : ∀ s, Env.Side (e <| s + ·) (h.wd (s + 1) + 1) (h.wd s) (H s)) :
    ‖E.ring h ε‖ ≤ 1.001 * bnd U (tr4 (e · |>.n) H) := by
  obtain ⟨a, ha⟩ : ∃ a : _ → ℕ, ∀ s, h.wd (s + 1) + 1 = a s := ⟨_, fun _ => rfl⟩
  --> a : Fin 4 → ℕ;  ha : ∀ (s : Fin 4), h.wd (s + 1) + 1 = a s
  simp only [ha, Env.Side, Env.Sum, Env.Run, Env.Cel, Env.Item, Env.Word, add_zero, and_assoc] at sd
  replace ha (s) : h (s + 1) + 1 + h (s + 3) = a s := by have := o.at s; simp [← ha, Box.wd]; /-> this : 0 ≤ h s + h (s + 2) ∧ 0 ≤ h (s + 1) + h (s + 3)  ⊢ h (s + 1) + 1 + h (s + 3) = max (h (s + 1) + h (s + 3)) 0 + 1 -/ omega
  have al {M} [Monoid M] (s) (X : ℤ → M) : along h s X = pn (fun i => X (i - h (s + 3))) (a s) := by simp [along, pr, pn, ha, neg_add_eq_sub]
  choose c c0 le run using sd
  --> c : Fin 4 → (ℕ → Fin 4) → ℕ → ℕ → 𝒞;  c0 : ∀ (s : Fin 4) (q : ℕ → Fin 4) (v x : ℕ), 0 ≤ c s q v x
  --> le : ∀ (s : Fin 4), ∀ v < (e s).n, ∀ x < (e (s + 3)).n, ∑ x_1 ∈ walks (Fin 4) (a s), c s x_1 v x ≤ H s v x
  grw [← bnd_mono (U := U) (c := tr4 (e · |>.n) fun s v x => ∑ q ∈ walks _ (a s), c s q v x) (c' := tr4 _ H) pos <| sum_le_sum fun x h =>
    prod_le_prod (fun _ _ => sum_nonneg fun _ _ => c0 _ _ _ _) fun s _ => by simp at h; exact le s _ (h _) _ (h _), Sys.ring,
    trace_cyc4 (A := (walks _ <| a ·)) (fun s q => q (a s)) (fun s q x => (E.cor * E.prj (s ∈ ε)) x (q 0) *
      pn (fun i => E.cel (h.at s (i - h (s + 3))) s (q i) (q (i + 1))) (a s))]
  swap; intros; /-> ⊢ (E.cor * E.body h ε s✝) x✝ v✝ = ∑ w ∈ walks (Fin 4) (a s✝), if w (a s✝) = v✝ then (E.cor * E.prj (s✝ ∈ ε)) x✝ (w 0) * pn (fun i => E.cel (h.at s✝ (↑i - h (s✝ + 3))) s✝ (w i) (w (i + 1))) (a s✝) else 0 -/ rw [Sys.body, ← mul_assoc, al, mul_pn]
  --> ⊢ ‖(Net E.n (box h)) (∑ ω ∈ Fintype.piFinset fun x => walks (Fin 4) (a x), cyc4 fun s => (E.cor * E.prj (s ∈ ε)) (ω (s + 3) (a (s + 3))) (ω s 0) * pn (fun i => E.cel (h.at s (↑i - h (s + 3))) s (ω s i) (ω s (i + 1))) (a s))‖ ≤ 1.001 * bnd U (tr4 (fun x => (e x).n) fun s v x => ∑ q ∈ walks (Fin 4) (a s), c s q v x)
  simp only [tr4, prod_univ_sum]; rw [map_sum, sum_comm, bnd_sum, mul_sum]
  --> ⊢ ‖∑ x ∈ …, (Net E.n (box h)) (cyc4 fun s => (E.cor * E.prj (s ∈ ε)) (x (s + 3) (a (s + 3))) (x s 0) * pn (fun i => E.cel (h.at s (↑i - h (s + 3))) s (x s i) (x s (i + 1))) (a s))‖ ≤ ∑ i ∈ Fintype.piFinset fun x => walks (Fin 4) (a x), 1.001 * bnd U (∑ x ∈ Fintype.piFinset fun x => range (e x).n, ∏ i_1, c i_1 (i i_1) (x i_1) (x (i_1 + 3)))
  refine norm_sum_le_of_le _ fun q hq => ?_
  --> q : Fin 4 → ℕ → Fin 4;  hq : q ∈ Fintype.piFinset fun x => walks (Fin 4) (a x)
  --> ⊢ ‖(Net E.n (box h)) (cyc4 fun s => (E.cor * E.prj (s ∈ ε)) (q (s + 3) (a (s + 3))) (q s 0) * pn (fun i => E.cel (h.at s (↑i - h (s + 3))) s (q s i) (q s (i + 1))) (a s))‖ ≤ 1.001 * bnd U (∑ x ∈ …, ∏ i, c i (q i) (x i) (x (i + 3)))
  replace c0 (x : Fin 4 → ℕ) := prod_nonneg (s := univ) fun s _ => c0 s (q s) (x s) (x (s + 3))
  --> c0 : ∀ (x : Fin 4 → ℕ), 0 ≤ ∏ i, c i (q i) (x i) (x (i + 3))
  clear le
  generalize z : cyc4 (M := JM E.V) _ = X
  --> X : JM E.V
  --> z : (cyc4 fun s => (E.cor * E.prj (s ∈ ε)) (q (s + 3) (a (s + 3))) (q s 0) * pn (fun i => E.cel (h.at s (↑i - h (s + 3))) s (q s i) (q s (i + 1))) (a s)) = X
  --> ⊢ ‖(Net E.n (box h)) X‖ ≤ …
  obtain rfl | n := eq_or_ne X 0
  --> z : (cyc4 fun s => (E.cor * E.prj (s ∈ ε)) (q (s + 3) (a (s + 3))) (q s 0) * pn (fun i => E.cel (h.at s (↑i - h (s + 3))) s (q s i) (q s (i + 1))) (a s)) = 0
  --> ⊢ ‖(Net E.n (box h)) 0‖ ≤ …
  · grw [← bnd_mono (U := U) pos (sum_nonneg fun x _ => c0 x)]; /-> ⊢ ‖(Net E.n (box h)) 0‖ ≤ 1.001 * bnd U 0 -/ simp [bnd]
  --> n : X ≠ 0
  subst z
  --> n : (cyc4 fun s => (E.cor * E.prj (s ∈ ε)) (q (s + 3) (a (s + 3))) (q s 0) * pn (fun i => E.cel (h.at s (↑i - h (s + 3))) s (q s i) (q s (i + 1))) (a s)) ≠ 0
  --> ⊢ ‖(Net E.n (box h)) (cyc4 fun s => (E.cor * E.prj (s ∈ ε)) (q (s + 3) (a (s + 3))) (q s 0) * pn (fun i => E.cel (h.at s (↑i - h (s + 3))) s (q s i) (q s (i + 1))) (a s))‖ ≤ …
  have v (s) : corOK (q (s + 3) (a (s + 3))) (q s 0) ∧ (q s 0 ≠ 0 ↔ s ∈ ε) ∧ ∀ i < a s, celOK (q s i) (q s (i + 1)) := by
    have := mt (cyc4_zero s) n
    --> this : ¬(E.cor * E.prj (s ∈ ε)) (q (s + 3) (a (s + 3))) (q s 0) * pn (fun i => E.cel (h.at s (↑i - h (s + 3))) s (q s i) (q s (i + 1))) (a s) = 0
    refine and_assoc.1 ⟨cor_prj _ _ _ (left_ne_zero_of_mul this), fun i l => cel_ne _ _ (h.at s (i - h (s + 3))) s fun z =>
      right_ne_zero_of_mul this (List.prod_eq_zero (List.mem_map.2 ⟨i, List.mem_range.2 l, z⟩))⟩
  simp only [hb] at v
  --> v : ∀ (s : Fin 4), … ∧ (q s 0 ≠ 0 ↔ (e s).b = true) ∧ …
  have v' (s) : ∀ i ≤ a s, q s i ≠ 0 ↔ (e s).b := fun i l => by
    --> s : Fin 4;  i : ℕ;  l : i ≤ a s  ⊢ q s i ≠ 0 ↔ (e s).b = true
    induction i with
    --> l : 0 ≤ a s  ⊢ q s 0 ≠ 0 ↔ (e s).b = true
    | zero => exact (v s).2.1
    --> ih : i ≤ a s → (q s i ≠ 0 ↔ (e s).b = true);  l : i + 1 ≤ a s  ⊢ q s (i + 1) ≠ 0 ↔ (e s).b = true
    | succ i ih => rw [← ih (by omega)]; /-> ⊢ q s (i + 1) ≠ 0 ↔ q s i ≠ 0 -/ exact (by decide : ∀ q q', celOK q q' → (q' ≠ 0 ↔ q ≠ 0)) _ _ ((v s).2.2 i l)
  have k (s) := (by simp only [all4]; and_intros <;> decide : ∀ q q' (b b' : Bool), corOK q q' → (q ≠ 0 ↔ b) → (q' ≠ 0 ↔ b') → entOK b' b q' ∧ extOK b' q)
    _ _ _ _ (v s).1 (v' _ _ le_rfl) (v s).2.1
  --> k : ∀ (s : Fin 4), entOK (e s).b (e (s + 3)).b (q s 0) ∧ extOK (e s).b (q (s + 3) (a (s + 3)))
  choose! x hx sh t m out eq ce co using fun s => run s (q s) ⟨(k s).1.1, (k s).1.2, (v s).2.2⟩ (by simpa [← (ok (s + 1)).1] using (k (s + 1)).2)
  --> x : Fin 4 → ℕ;  hx : ∀ (s : Fin 4), x s < (e s).n;  sh : Fin 4 → ℕ → Shape;  t : Fin 4 → ℕ → Ty E.V
  --> m : Fin 4 → ℕ → 𝒞;  out : ∀ (s : Fin 4), t s (a s) = (e s).ty (x s)
  --> eq : ∀ (s : Fin 4) (j : ℕ), (t s j).q = q s (min j (a s))
  --> ce : ∀ (s : Fin 4), ∀ j < a s, ((sh s j).bump = true → ((sh s j).prev = true ↔ 0 < j ∧ (sh s (j - 1)).bump = true) ∧ ((sh s j).next = true ↔ j + 1 < a s ∧ (sh s (j + 1)).bump = true)) ∧ ∃ own, sh s j ∈ (e s).M ∧ Item (e s).ε (e (s + 3)).ε ![0, ↑(a s) - 1 - ↑j, ↑(h.wd s), ↑j] (fun k v => if k = 0 then own v else (e (s + k)).M) (sh s j) (t s j) (t s (j + 1)) (m s j) ∧ ∀ j_1 < a s, sh s j_1 ∈ own (↑j_1 - ↑j)
  --> co : ∀ (s : Fin 4), ∀ x_1 < (e (s + 3)).n, corOK ((e (s + 3)).ty x_1).q (q s 0) = true → ∃ k, CorT ((e (s + 3)).ty x_1) (t s 0) k ∧ k * ∏ x ∈ range (a s), m s x ≤ c s (fun x => q s (min x (a s))) (x s) x_1
  replace hq (s) := mem_walks.1 (Fintype.mem_piFinset.1 hq s)
  --> hq : ∀ (s : Fin 4) (i : ℕ), q s (min i (a s)) = q s i
  simp only [hq] at eq co
  --> eq : ∀ (s : Fin 4) (j : ℕ), (t s j).q = q s j
  --> co : ∀ (s : Fin 4), ∀ x_1 < (e (s + 3)).n, … → ∃ k, CorT ((e (s + 3)).ty x_1) (t s 0) k ∧ k * ∏ x ∈ range (a s), m s x ≤ c s (fun x => q s x) (x s) x_1
  choose! nb own mem it ow using ce
  --> nb : ∀ (s : Fin 4), ∀ j < a s, (sh s j).bump = true → ((sh s j).prev = true ↔ 0 < j ∧ (sh s (j - 1)).bump = true) ∧ ((sh s j).next = true ↔ j + 1 < a s ∧ (sh s (j + 1)).bump = true)
  --> own : Fin 4 → ℕ → ℤ → Set Shape;  mem : ∀ (s : Fin 4), ∀ j < a s, sh s j ∈ (e s).M
  --> it : ∀ (s : Fin 4), ∀ j < a s, Item (e s).ε (e (s + 3)).ε ![0, ↑(a s) - 1 - ↑j, ↑(h.wd s), ↑j] (fun k v => if k = 0 then own s j v else (e (s + k)).M) (sh s j) (t s j) (t s (j + 1)) (m s j)
  --> ow : ∀ (s : Fin 4), ∀ j < a s, ∀ j_1 < a s, sh s j_1 ∈ own s j (↑j_1 - ↑j)
  clear k
  choose k hK hc using fun s => co s _ (hx _) (by rw [← out, eq, (v s).1])
  --> k : Fin 4 → 𝒞;  hK : ∀ (s : Fin 4), CorT ((e (s + 3)).ty (x (s + 3))) (t s 0) (k s)
  --> hc : ∀ (s : Fin 4), k s * ∏ x ∈ range (a s), m s x ≤ c s (fun x => q s x) (x s) (x (s + 3))
  replace v (s) := (v s).2.1
  --> v : ∀ (s : Fin 4), q s 0 ≠ 0 ↔ (e s).b = true
  grw [← bnd_mono (U := U) pos (single_le_sum (a := x) (fun x _ => c0 x) (by simpa))]
  --> ⊢ … ≤ 1.001 * bnd U (∏ i, c i (q i) (x i) (x (i + 3)))
  clear run v' n co c0
  have ha' (s) : h s + 1 + h (s + 2) = a (s + 3) := by simpa using ha (s + 3)
  have ix {s p} (l : p ∈ h.pos' s) : ∃ i < a s, p = i - h (s + 3) := ⟨(p + h (s + 3)).toNat, by have := ha s; simp only [mem_pos] at l; /-> s : Fin 4;  p : ℤ;  this : h (s + 1) + 1 + h (s + 3) = ↑(a s);  l : -h (s + 3) ≤ p ∧ p ≤ h (s + 1)  ⊢ (p + h (s + 3)).toNat < a s ∧ p = ↑(p + h (s + 3)).toNat - h (s + 3) -/ omega⟩
  have su (i : ℕ) (x : ℤ) : (i - x + 1 + x).toNat = i + 1 ∧ (i - x - 1 + x).toNat = i - 1 := by omega
  let F : Fr := ⟨h, fun s p => sh s (p + h (s + 3)).toNat, o, fun s p l => by
    --> s : Fin 4;  p : ℤ;  l : p ∈ h.pos' s
    --> ⊢ (sh s (p + h (s + 3)).toNat).bump = true → ((sh s (p + h (s + 3)).toNat).prev = true ↔ -h (s + 3) < p ∧ (sh s (p - 1 + h (s + 3)).toNat).bump = true) ∧ ((sh s (p + h (s + 3)).toNat).next = true ↔ p < h (s + 1) ∧ (sh s (p + 1 + h (s + 3)).toNat).bump = true)
    obtain ⟨i, hi, rfl⟩ := ix l
    --> i : ℕ;  hi : i < a s;  l : ↑i - h (s + 3) ∈ h.pos' s
    --> ⊢ (sh s (↑i - h (s + 3) + h (s + 3)).toNat).bump = true → ((sh s (↑i - h (s + 3) + h (s + 3)).toNat).prev = true ↔ -h (s + 3) < ↑i - h (s + 3) ∧ (sh s (↑i - h (s + 3) - 1 + h (s + 3)).toNat).bump = true) ∧ ((sh s (↑i - h (s + 3) + h (s + 3)).toNat).next = true ↔ ↑i - h (s + 3) < h (s + 1) ∧ (sh s (↑i - h (s + 3) + 1 + h (s + 3)).toNat).bump = true)
    simpa [su, show i - h (s + 3) < h (s + 1) ↔ i + 1 < a s by have := ha s; omega] using nb s i hi⟩
  replace mem (s p) (l : p ∈ h.pos' s) : F.sh s p ∈ (e s).M := by obtain ⟨i, hi, rfl⟩ := ix l; /-> i : ℕ;  hi : i < a s;  l : ↑i - h (s + 3) ∈ h.pos' s  ⊢ F.sh s (↑i - h (s + 3)) ∈ (e s).M -/ simpa [F] using mem s i hi
  refine (word_le F (t := fun s p => t s (p + h (s + 3)).toNat) (m := fun s p => m s (p + h (s + 3)).toNat) (k := k) (ε := (e · |>.ε))
    (M := fun c k v => if k = 0 then own c.1 (c.2 + h (c.1 + 3)).toNat v else (e (c.1 + k)).M) fn (ok · |>.2.1) (by simpa [F, eq, v] using (ok · |>.2.2)) hU
    (F.src src (by simpa only [add_sub_cancel])) (by simpa [F, ha', out] using hK) (fun s p l => ?_) fun c m k v l => ?_).trans_eq' ?_ |>.trans ?_
  --> s : Fin 4;  p : ℤ;  l : p ∈ F.h.pos' s
  --> ⊢ Item (e s).ε (e (s + 3)).ε (F.h.rel s (F.h.at s p)) (fun k v => if k = 0 then own ⟨s, p⟩.fst (⟨s, p⟩.snd + h (⟨s, p⟩.fst + 3)).toNat v else (e (⟨s, p⟩.fst + k)).M) (F.sh s p) (t s (p + h (s + 3)).toNat) (t s (p + 1 + h (s + 3)).toNat) (m s (p + h (s + 3)).toNat)
  · obtain ⟨i, hi, rfl⟩ := ix l
    --> i : ℕ;  hi : i < a s;  l : ↑i - h (s + 3) ∈ F.h.pos' s
    --> ⊢ Item (e s).ε (e (s + 3)).ε (F.h.rel s (F.h.at s (↑i - h (s + 3)))) (fun k v => if k = 0 then own ⟨s, ↑i - h (s + 3)⟩.fst (⟨s, ↑i - h (s + 3)⟩.snd + h (⟨s, ↑i - h (s + 3)⟩.fst + 3)).toNat v else (e (⟨s, ↑i - h (s + 3)⟩.fst + k)).M) (F.sh s (↑i - h (s + 3))) (t s (↑i - h (s + 3) + h (s + 3)).toNat) (t s (↑i - h (s + 3) + 1 + h (s + 3)).toNat) (m s (↑i - h (s + 3) + h (s + 3)).toNat)
    have : h.rel s (h.at s (i - h (s + 3))) = ![(0 : ℤ), a s - 1 - i, h.wd s, i] := by
      have := ha s; have := o s; simp [funext_iff, all4, Box.rel, Box.at, Box.wd]; /-> this✝ : h (s + 1) + 1 + h (s + 3) = ↑(a s);  this : 0 ≤ h s + h (s + 2)  ⊢ h (s + 1) - (↑i - h (s + 3)) = ↑(a s) - 1 - ↑i ∧ h (s + 2) + h s = max (h s + h (s + 2)) 0 -/ omega
    simpa [F, this, su] using it s i hi
  --> it : ∀ (s : Fin 4), ∀ j < a s, Item (e s).ε (e (s + 3)).ε … … (sh s j) (t s j) (t s (j + 1)) (m✝ s j)
  --> hK : ∀ (s : Fin 4), CorT ((e (s + 3)).ty (x (s + 3))) (t s 0) (k✝ s)
  --> hc : ∀ (s : Fin 4), k✝ s * ∏ x ∈ range (a s), m✝ s x ≤ c✝ s (fun x => q s x) (x s) (x (s + 3))
  --> c : Line;  m : c ∈ F.h.cells;  k : Fin 4;  v : ℤ;  l : v ∈ F.h.pos' k
  --> ⊢ F.sh k v ∈ if k - c.fst = 0 then own c.fst (c.snd + h (c.fst + 3)).toNat (v - co (k + 1) (F.h.at c.fst c.snd)) else (e (c.fst + (k - c.fst))).M
  · split_ifs with n; swap; /-> n : ¬k - c.fst = 0  ⊢ F.sh k v ∈ (e (c.fst + (k - c.fst))).M -/ simpa using mem _ _ l
    --> n : k - c.fst = 0
    --> ⊢ F.sh k v ∈ own c.fst (c.snd + h (c.fst + 3)).toNat (v - co (k + 1) (F.h.at c.fst c.snd))
    cases sub_eq_zero.1 n; obtain ⟨j, hj, rfl⟩ := ix l; obtain ⟨i, hi, e⟩ := ix (mem_cells.1 m); simpa [Box.at, F, e] using ow _ i hi j hj
  --> ⊢ ‖(Net E.n (box F.h)) (loop F.h (fun s => E.cor' (t (s + 3) (F.h s + 1 + h (s + 3 + 3)).toNat).q (t s (-F.h (s + 3) + h (s + 3)).toNat).q) fun s p => E.cel' (F.h.at s p) s (t s (p + h (s + 3)).toNat).q (t s (p + 1 + h (s + 3)).toNat).q)‖ = …
  · simp [F, loop, al, ha', eq, su, Sys.cel, cor_prj', v, hb]
  --> ⊢ 1.001 * bnd U (loop F.h k fun s p => m s (p + h (s + 3)).toNat) ≤ …
  refine mul_le_mul_of_nonneg_left (bnd_mono pos (le_trans (le_of_eq ?_) (prod_le_prod (fun s _ => mul_nonneg (hK s 0).nn
    (prod_nonneg fun i h => (it s i (mem_range.1 h)).nn)) fun s _ => hc s))) pos
  --> ⊢ (loop F.h k fun s p => m s (p + h (s + 3)).toNat) = ∏ i, k i * ∏ i_1 ∈ range (a i), m i i_1
  simp [F, loop, al, cyc4, Fin.prod_univ_four, mul_assoc]; /-> ⊢ k 0 * (pn (fun i => m 0 i) (a 0) * (k 1 * (pn (fun i => m 1 i) (a 1) * (k 2 * (pn (fun i => m 2 i) (a 2) * (k 3 * pn (fun i => m 3 i) (a 3))))))) = k 0 * ((∏ i ∈ range (a 0), m 0 i) * (k 1 * ((∏ i ∈ range (a 1), m 1 i) * (k 2 * ((∏ i ∈ range (a 2), m 2 i) * (k 3 * ∏ i ∈ range (a 3), m 3 i)))))) -/ rfl

/-- A vertex of an automaton has a type and a flag: 0 if no bump comes before it, 1 if none comes after it, 2 between two bumps.
The cell at the distance `k` before it is in `ds 0 k`, and the one after it in `ds 1 k`. -/
structure Vx (E : Sys) where (ty : Ty E.V) (fl : ℕ) (ds : ℕ → ℕ → Set Shape)
/-- Each word that ends in `q` reaches all vertices of a set in `dfa q`. -/
structure Lvl (E : Sys) where (n : ℕ) (v : ℕ → Vx E) (dfa : Fin 4 → Set (Set ℕ))
def Shift (c : Shape) (A B : ℕ → Set Shape) := c ∈ B 0 ∧ ∀ k, A k ⊆ B (k + 1)
def Env.Edge (e : Env E) (x) (u v : Vx E) (m) := ∃ c : Shape,
  (if c.bump then u.fl = (if c.prev then 2 else 0) ∧ v.fl = if c.next then 2 else 1 else u.fl ≠ 2 ∧ v.fl ≠ 2) ∧
  Shift c (u.ds 0) (v.ds 0) ∧ Shift c (v.ds 1) (u.ds 1) ∧
  e.Item x (fun k => if k = 0 then {c} else if k < 0 then u.ds 0 (-1 - k).toNat else v.ds 1 (k - 1).toNat) c u.ty v.ty m
def Vx.Sees (v : Vx E) (d n) (sh : ℕ → Shape) := (∀ k < n, sh k ∈ v.ds d k) ∧ v.fl ≠ if 0 < n ∧ (sh 0).bump then d else 2
def Env.Pre (e : Env E) (a w i) (p : Lvl E) (G) := ∃ c, e.Sum i p.n c G ∧ ∀ q, e.Word i q → ∃ S ∈ p.dfa (q i), ∀ v < p.n, v ∈ S →
  ∃ old : ℕ → Shape, ∀ sh, (∀ j < i, sh j = old j) → (p.v v).Sees 1 (a - i) (sh <| i + ·) →
  (p.v v).Sees 0 i (sh <| i - 1 - ·) ∧ e.Run a w q sh i (p.v v).ty (c (q <| min · i) v)

namespace Env.Pre
variable {e : Env E} {a w i : ℕ} {p p' : Lvl E} {G G' : ℕ → ℕ → 𝒞}
lemma mono (h : e.Pre a w i p G) (l : ∀ v < p.n, ∀ x < (e 3).n, G v x ≤ G' v x) : e.Pre a w i p G' :=
  h.imp fun _ => .imp_left <| .imp_right fun h v a x b => (h v a x b).trans (l v a x b)
lemma zero (n : ∀ v x, 0 ≤ G v x) (h : ∀ q, entOK (e 0).b (e 3).b q → ∃ S ∈ p.dfa q, ∀ v < p.n, v ∈ S → (p.v v).ty.q = q ∧ (p.v v).fl ≠ 2 ∧
    ∀ x < (e 3).n, corOK ((e 3).ty x).q q → CorT ((e 3).ty x) (p.v v).ty (G v x)) : e.Pre a w 0 p G := by
  refine ⟨fun q v x => if q = fun _ => (p.v v).ty.q then G v x else 0, ⟨fun _ _ _ => ite_nonneg (n _ _) le_rfl, fun _ _ _ _ => by simp [mem_walks]⟩,
    fun q a => (h _ a.1).imp fun S => .imp_right fun h v a b => ⟨fun _ => ⟨true, true, true, fun _ => ⟨0, 0, 0, 0, 0, 0, 0⟩⟩, fun sh _ _ => ?_⟩⟩
  --> q : ℕ → Fin 4;  a✝ : e.Word 0 q;  S : Set ℕ
  --> h : ∀ v < p.n, v ∈ S → (p.v v).ty.q = q 0 ∧ (p.v v).fl ≠ 2 ∧ ∀ x < (e 3).n, corOK ((e 3).ty x).q (q 0) = true → …
  --> v : ℕ;  a : v < p.n;  b : v ∈ S;  sh : ℕ → Shape
  --> x✝¹ : ∀ j < 0, sh j = (fun x => { prev := true, bump := true, next := true, p := fun x => { t := 0, c := 0, t' := 0, c' := 0, n := 0, n' := 0, rk := 0 } }) j
  --> x✝ : (p.v v).Sees 1 (a✝¹ - 0) fun x => sh (0 + x)
  --> ⊢ ((p.v v).Sees 0 0 fun x => sh (0 - 1 - x)) ∧ e.Run a✝¹ w q sh 0 (p.v v).ty ((fun q v x => if q = fun x => (p.v v).ty.q then G v x else 0) (fun x => q (min x 0)) v)
  obtain ⟨a, b, c⟩ := h v a b
  --> x✝ : (p.v v).Sees 1 (a✝² - 0) fun x => sh (0 + x);  a : (p.v v).ty.q = q 0;  b : (p.v v).fl ≠ 2
  --> c : ∀ x < (e 3).n, corOK ((e 3).ty x).q (q 0) = true → CorT ((e 3).ty x) (p.v v).ty (G v x)
  --> ⊢ … ∧ e.Run a✝² w q sh 0 (p.v v).ty …
  exact ⟨by simpa [Vx.Sees], fun _ => _, 1, rfl, by simp [a], nofun, fun x l o => ⟨_, c x l o, by simp [a]⟩⟩

lemma step {n : ℕ → ℕ} {u : ℕ → ℕ → ℕ} {m : ℕ → ℕ → 𝒞} (h : e.Pre a w i p G) (l : i < a)
    (ed : ∀ v < p'.n, ∀ k < n v, u v k < p.n ∧ e.Edge ![0, a - 1 - i, w, i] (p.v (u v k)) (p'.v v) (m v k))
    (dfa : ∀ q q', celOK q q' → ∀ S ∈ p.dfa q, ∃ S' ∈ p'.dfa q', ∀ v < p'.n, v ∈ S' → (p'.v v).ty.q = q' ∧ ∃ k < n v, u v k ∈ S) :
    e.Pre a w (i + 1) p' fun v x => ∑ k ∈ range (n v), G (u v k) x * m v k := by
  obtain ⟨c, ⟨c0, le⟩, h⟩ := h
  --> c : (ℕ → Fin 4) → ℕ → ℕ → 𝒞
  --> h : ∀ (q : ℕ → Fin 4), e.Word i q → ∃ S ∈ p.dfa (q i), ∀ v < p.n, v ∈ S → ∃ old, ∀ (sh : ℕ → Shape), (∀ j < i, sh j = old j) → ((p.v v).Sees 1 (a - i) fun x => sh (i + x)) → ((p.v v).Sees 0 i fun x => sh (i - 1 - x)) ∧ e.Run a w q sh i (p.v v).ty (c (fun x => q (min x i)) v)
  --> c0 : ∀ (q : ℕ → Fin 4) (v x : ℕ), 0 ≤ c q v x
  --> le : ∀ v < p.n, ∀ x < (e 3).n, ∑ q ∈ walks (Fin 4) i, c q v x ≤ G v x
  have m0 (v l k h) := (ed v l k (mem_range.1 h)).2.choose_spec.2.2.2.2.nn
  --> m0 : ∀ v < p'.n, ∀ k ∈ range (n v), 0 ≤ m v k
  refine ⟨fun q v x => if v < p'.n ∧ q (i + 1) = (p'.v v).ty.q then ∑ k ∈ range (n v), c (q <| min · i) (u v k) x * m v k else 0,
    ⟨fun _ _ _ => ?_, fun v a x b => ?_⟩, fun q o => ?_⟩
  --> x✝² : ℕ → Fin 4
  --> ⊢ 0 ≤ (fun q v x => if v < p'.n ∧ q (i + 1) = (p'.v v).ty.q then ∑ k ∈ range (n v), c (fun x => q (min x i)) (u v k) x * m v k else 0) x✝² x✝¹ x✝
  · dsimp only; split_ifs with a; exacts [sum_nonneg fun _ h => mul_nonneg (c0 _ _ _) (m0 _ a.1 _ h), le_rfl]
  --> l : i < a✝
  --> ed : ∀ v < p'.n, ∀ k < n v, u v k < p.n ∧ e.Edge ![0, ↑a✝ - 1 - ↑i, ↑w, ↑i] (p.v (u v k)) (p'.v v) (m v k)
  --> h : ∀ (q : ℕ → Fin 4), e.Word i q → ∃ S ∈ p.dfa (q i), ∀ v < p.n, v ∈ S → ∃ old, ∀ (sh : ℕ → Shape), (∀ j < i, sh j = old j) → ((p.v v).Sees 1 (a✝ - i) fun x => sh (i + x)) → … ∧ e.Run a✝ w q sh i (p.v v).ty (c (fun x => q (min x i)) v)
  --> v : ℕ;  a : v < p'.n;  x : ℕ;  b : x < (e 3).n
  --> ⊢ ∑ q ∈ walks (Fin 4) (i + 1), (fun q v x => if v < p'.n ∧ q (i + 1) = (p'.v v).ty.q then ∑ k ∈ range (n v), c (fun x => q (min x i)) (u v k) x * m v k else 0) q v x ≤ (fun v x => …) v x
  · rw [← sum_filter, sum_comm]; refine sum_le_sum fun k h => le_trans ?_ (mul_le_mul_of_nonneg_right (le _ (ed v a k (mem_range.1 h)).1 x b) (m0 v a k h))
    --> k : ℕ;  h : k ∈ range (n v)
    --> ⊢ ∑ x_1 ∈ walks (Fin 4) (i + 1) with v < p'.n ∧ x_1 (i + 1) = (p'.v v).ty.q, c (fun x => x_1 (min x i)) (u v k) x * m v k ≤ (∑ q ∈ walks (Fin 4) i, c q (u v k) x) * m v k
    rw [sum_mul, ← sum_image (g := fun (q : ℕ → Fin 4) j => q (min j i)) (f := (c · (u v k) x * m v k)) fun q a q' b e => ?_]
    --> ⊢ ∑ x_1 ∈ image (fun q j => q (min j i)) ({a ∈ walks (Fin 4) (i + 1) | v < p'.n ∧ a (i + 1) = (p'.v v).ty.q}), c x_1 (u v k) x * m v k ≤ ∑ i ∈ walks (Fin 4) i, c i (u v k) x * m v k
    · exact sum_le_sum_of_subset_of_nonneg (by simp [image_subset_iff, mem_walks]) fun _ _ _ => mul_nonneg (c0 _ _ _) (m0 v a k h)
    --> l : i < a✝¹
    --> ed : ∀ v < p'.n, ∀ k < n v, u v k < p.n ∧ e✝.Edge ![0, ↑a✝¹ - 1 - ↑i, ↑w, ↑i] (p.v (u v k)) (p'.v v) (m v k)
    --> h✝ : ∀ (q : ℕ → Fin 4), e✝.Word i q → ∃ S ∈ p.dfa (q i), ∀ v < p.n, v ∈ S → ∃ old, ∀ (sh : ℕ → Shape), (∀ j < i, sh j = old j) → ((p.v v).Sees 1 (a✝¹ - i) fun x => sh (i + x)) → ((p.v v).Sees 0 i fun x => sh (i - 1 - x)) ∧ e✝.Run a✝¹ w q sh i (p.v v).ty (c (fun x => q (min x i)) v)
    --> le : ∀ v < p.n, ∀ x < (e✝ 3).n, ∑ q ∈ walks (Fin 4) i, c q v x ≤ G v x;  b✝ : x < (e✝ 3).n
    --> q : ℕ → Fin 4;  a : q ∈ ↑({a ∈ walks (Fin 4) (i + 1) | v < p'.n ∧ a (i + 1) = (p'.v v).ty.q})
    --> q' : ℕ → Fin 4;  b : q' ∈ ↑({a ∈ walks (Fin 4) (i + 1) | v < p'.n ∧ a (i + 1) = (p'.v v).ty.q})
    --> e : (fun q j => q (min j i)) q = (fun q j => q (min j i)) q'  ⊢ q = q'
    simp [mem_walks] at a b; ext1 j; have := congrFun e j; rw [← a.1, ← b.1]; only a b this; /-> e : Env E;  a : (∀ (i_1 : ℕ), q (min i_1 (i + 1)) = q i_1) ∧ v < p'.n ∧ q (i + 1) = (p'.v v).ty.q;  b : (∀ (i_1 : ℕ), q' (min i_1 (i + 1)) = q' i_1) ∧ v < p'.n ∧ q' (i + 1) = (p'.v v).ty.q;  j : ℕ;  this : (fun q j => q (min j i)) q j = (fun q j => q (min j i)) q' j  ⊢ q (min j (i + 1)) = q' (min j (i + 1)) -/ grind only [= Nat.min_def]
  --> q : ℕ → Fin 4;  o : e.Word (i + 1) q
  --> ⊢ ∃ S ∈ p'.dfa (q (i + 1)), ∀ v < p'.n, v ∈ S → ∃ old, ∀ (sh : ℕ → Shape), (∀ j < i + 1, sh j = old j) → ((p'.v v).Sees 1 (a - (i + 1)) fun x => sh (i + 1 + x)) → ((p'.v v).Sees 0 (i + 1) fun x => sh (i + 1 - 1 - x)) ∧ e.Run a w q sh (i + 1) (p'.v v).ty ((fun q v x => if v < p'.n ∧ q (i + 1) = (p'.v v).ty.q then ∑ k ∈ range (n v), c (fun x => q (min x i)) (u v k) x * m v k else 0) (fun x => q (min x (i + 1))) v)
  obtain ⟨S, d, h⟩ := h q ⟨o.1, fun j _ => o.2 j (by omega)⟩
  --> S : Set ℕ;  d : S ∈ p.dfa (q i)
  --> h : ∀ v < p.n, v ∈ S → ∃ old, ∀ (sh : ℕ → Shape), (∀ j < i, sh j = old j) → ((p.v v).Sees 1 (a - i) fun x => sh (i + x)) → ((p.v v).Sees 0 i fun x => sh (i - 1 - x)) ∧ e.Run a w q sh i (p.v v).ty (c (fun x => q (min x i)) v)
  refine (dfa _ _ (o.2 i (by simp)) S d).imp fun S' => .imp_right fun d v a b => ?_
  --> l : i < a✝
  --> ed : ∀ v < p'.n, ∀ k < n v, u v k < p.n ∧ e.Edge ![0, ↑a✝ - 1 - ↑i, ↑w, ↑i] (p.v (u v k)) (p'.v v) (m v k)
  --> h✝ : ∀ (q : ℕ → Fin 4), e.Word i q → ∃ S ∈ p.dfa (q i), ∀ v < p.n, v ∈ S → ∃ old, ∀ (sh : ℕ → Shape), (∀ j < i, sh j = old j) → ((p.v v).Sees 1 (a✝ - i) fun x => sh (i + x)) → ((p.v v).Sees 0 i fun x => sh (i - 1 - x)) ∧ e.Run a✝ w q sh i (p.v v).ty (c (fun x => q (min x i)) v)
  --> h : ∀ v < p.n, v ∈ S → ∃ old, ∀ (sh : ℕ → Shape), (∀ j < i, sh j = old j) → ((p.v v).Sees 1 (a✝ - i) fun x => sh (i + x)) → … ∧ e.Run a✝ w q sh i (p.v v).ty (c (fun x => q (min x i)) v)
  --> S' : Set ℕ;  d : ∀ v < p'.n, v ∈ S' → (p'.v v).ty.q = q (i + 1) ∧ ∃ k < n v, u v k ∈ S;  v : ℕ
  --> a : v < p'.n;  b : v ∈ S'
  --> ⊢ ∃ old, ∀ (sh : ℕ → Shape), (∀ j < i + 1, sh j = old j) → ((p'.v v).Sees 1 (a✝ - (i + 1)) fun x => sh (i + 1 + x)) → … ∧ e.Run a✝ w q sh (i + 1) (p'.v v).ty …
  obtain ⟨e, k, hk, b⟩ := d v a b
  --> ed : ∀ v < p'.n, ∀ k < n v, u v k < p.n ∧ e✝.Edge ![0, ↑a✝ - 1 - ↑i, ↑w, ↑i] (p.v (u v k)) (p'.v v) (m v k)
  --> h✝ : ∀ (q : ℕ → Fin 4), e✝.Word i q → ∃ S ∈ p.dfa (q i), ∀ v < p.n, v ∈ S → ∃ old, ∀ (sh : ℕ → Shape), (∀ j < i, sh j = old j) → … → … ∧ e✝.Run a✝ w q sh i (p.v v).ty (c (fun x => q (min x i)) v)
  --> le : ∀ v < p.n, ∀ x < (e✝ 3).n, ∑ q ∈ walks (Fin 4) i, c q v x ≤ G v x;  o : e✝.Word (i + 1) q
  --> h : ∀ v < p.n, v ∈ S → ∃ old, ∀ (sh : ℕ → Shape), (∀ j < i, sh j = old j) → … → … ∧ e✝.Run a✝ w q sh i (p.v v).ty (c (fun x => q (min x i)) v)
  --> e : (p'.v v).ty.q = q (i + 1);  k : ℕ;  hk : k < n v;  b : u v k ∈ S
  --> ⊢ ∃ old, ∀ (sh : ℕ → Shape), (∀ j < i + 1, sh j = old j) → … → … ∧ e✝.Run a✝ w q sh (i + 1) (p'.v v).ty …
  obtain ⟨hu, s, fl, past, fut, it⟩ := ed v a k hk
  --> hu : u v k < p.n;  s : Shape
  --> fl : if s.bump = true then ((p.v (u v k)).fl = if s.prev = true then 2 else 0) ∧ (p'.v v).fl = if s.next = true then 2 else 1 else (p.v (u v k)).fl ≠ 2 ∧ (p'.v v).fl ≠ 2
  --> past : Shift s ((p.v (u v k)).ds 0) ((p'.v v).ds 0)
  --> fut : Shift s ((p'.v v).ds 1) ((p.v (u v k)).ds 1)
  --> it : e✝.Item ![0, ↑a✝ - 1 - ↑i, ↑w, ↑i] (fun k_1 => if k_1 = 0 then {s} else if k_1 < 0 then (p.v (u v k)).ds 0 (-1 - k_1).toNat else (p'.v v).ds 1 (k_1 - 1).toNat) s (p.v (u v k)).ty (p'.v v).ty (m v k)
  obtain ⟨old, h⟩ := h _ hu b
  --> old : ℕ → Shape
  --> h : ∀ (sh : ℕ → Shape), (∀ j < i, sh j = old j) → ((p.v (u v k)).Sees 1 (a✝ - i) fun x => sh (i + x)) → ((p.v (u v k)).Sees 0 i fun x => sh (i - 1 - x)) ∧ e✝.Run a✝ w q sh i (p.v (u v k)).ty (c (fun x => q (min x i)) (u v k))
  refine ⟨fun j => if j = i then s else old j, fun sh eq f => ?_⟩
  --> sh : ℕ → Shape;  eq : ∀ j < i + 1, sh j = (fun j => if j = i then s else old j) j
  --> f : (p'.v v).Sees 1 (a✝ - (i + 1)) fun x => sh (i + 1 + x)
  obtain rfl := (eq i (by simp)).trans (if_pos rfl)
  --> fl : if (sh i).bump = true then ((p.v (u v k)).fl = if (sh i).prev = true then 2 else 0) ∧ (p'.v v).fl = if (sh i).next = true then 2 else 1 else …
  --> past : Shift (sh i) ((p.v (u v k)).ds 0) ((p'.v v).ds 0)
  --> fut : Shift (sh i) ((p'.v v).ds 1) ((p.v (u v k)).ds 1)
  --> it : e✝.Item ![0, ↑a✝ - 1 - ↑i, ↑w, ↑i] (fun k_1 => if k_1 = 0 then {sh i} else …) (sh i) (p.v (u v k)).ty (p'.v v).ty (m v k)
  --> eq : ∀ j < i + 1, sh j = (fun j => if j = i then sh i else old j) j
  have key {S : Set Shape} {i j} (h : sh i ∈ S) (e : i = j) : sh j ∈ S := e ▸ h
  obtain ⟨b, t, m', t1, tq, ce, co⟩ := h sh (fun j l => (eq j (by omega)).trans (if_neg l.ne)) ⟨fun
    | 0, _ => fut.1 | k + 1, _ => fut.2 k (key (f.1 k (by omega)) (by omega)), by only fl l; /-> e : Env E;  a : ℕ;  l : i < a  ⊢ (p.v (u v k)).fl ≠ if 0 < a - i ∧ ((fun x => sh (i + x)) 0).bump = true then 1 else 2 -/ grind only⟩
  --> b : (p.v (u v k)).Sees 0 i fun x => sh (i - 1 - x);  t : ℕ → Ty E.V;  m' : ℕ → 𝒞
  --> t1 : t i = (p.v (u v k)).ty;  tq : ∀ (j : ℕ), (t j).q = q (min j i)
  --> ce : ∀ j < i, e✝.Cel a✝ w sh j (t j) (t (j + 1)) (m' j)
  --> co : ∀ x < (e✝ 3).n, corOK ((e✝ 3).ty x).q (q 0) = true → ∃ k_1, CorT ((e✝ 3).ty x) (t 0) k_1 ∧ k_1 * ∏ j ∈ range i, m' j ≤ c (fun x => q (min x i)) (u v k) x
  refine ⟨⟨fun | 0, _ => past.1 | k + 1, _ => past.2 k (key (b.1 k (by omega)) (by omega)), by only fl; /-> e : Env E;  a : ℕ  ⊢ (p'.v v).fl ≠ if 0 < i + 1 ∧ ((fun x => sh (i + 1 - 1 - x)) 0).bump = true then 0 else 2 -/ grind only⟩,
    fun j => if j ≤ i then t j else (p'.v v).ty, fun j => if j < i then m' j else m v k, by simp, by only tq e; /-> a : ℕ  ⊢ ∀ (j : ℕ), ((fun j => if j ≤ i then t j else (p'.v v).ty) j).q = q (min j (i + 1)) -/ grind only [= Nat.min_def],
    Nat.forall_lt_succ_right.2 ⟨fun j l => by simpa [l, l.le] using ce j l, ?_, _, by simpa [t1] using it, fun j _ => ?_⟩,
    fun x l o => (co x l o).imp fun _ => .imp_right fun h => ?_⟩
  --> ⊢ (sh i).bump = true → ((sh i).prev = true ↔ 0 < i ∧ (sh (i - 1)).bump = true) ∧ ((sh i).next = true ↔ i + 1 < a✝ ∧ (sh (i + 1)).bump = true)
  · replace b := b.2; replace f := f.2; only b f fl; /-> e : Env E;  a : ℕ;  b : (p.v (u v k)).fl ≠ if 0 < i ∧ ((fun x => sh (i - 1 - x)) 0).bump = true then 0 else 2;  f : (p'.v v).fl ≠ if 0 < a - (i + 1) ∧ ((fun x => sh (i + 1 + x)) 0).bump = true then 1 else 2  ⊢ (sh i).bump = true → … ∧ ((sh i).next = true ↔ i + 1 < a ∧ (sh (i + 1)).bump = true) -/ grind only
  --> j : ℕ;  x✝ : j < a✝
  --> ⊢ sh j ∈ if ↑j - ↑i = 0 then {sh i} else if ↑j - ↑i < 0 then (p.v (u v k)).ds 0 (-1 - (↑j - ↑i)).toNat else (p'.v v).ds 1 ((↑j - ↑i).toNat - 1)
  · split_ifs; /-> h✝ : ↑j - ↑i = 0  ⊢ sh j ∈ {sh i} -/ exacts [congrArg sh (by omega), key (b.1 _ (by omega)) (by omega), key (f.1 _ (by omega)) (by omega)]
  --> x : ℕ;  l : x < (e✝ 3).n;  o : corOK ((e✝ 3).ty x).q (q 0) = true;  x✝ : 𝒞
  --> h : x✝ * ∏ j ∈ range i, m' j ≤ c (fun x => q (min x i)) (u v k) x
  --> ⊢ x✝ * ∏ j ∈ range (i + 1), (fun j => if j < i then m' j else m v k) j ≤ … (fun x => q (min x (i + 1))) v x
  simp only [prod_range_succ, prod_ite_of_true fun _ => mem_range.1, lt_irrefl, a, e, min_self, and_self, if_true, if_false, ← mul_assoc]
  --> ⊢ (x✝ * ∏ x ∈ range i, m' x) * m v k ≤ ∑ x_1 ∈ range (n v), c (fun x => q (min (min x i) (i + 1))) (u v x_1) x * m v x_1
  refine le_trans ?_ (single_le_sum (fun _ h => mul_nonneg (c0 _ _ _) (m0 v a _ h)) (mem_range.2 hk))
  --> ⊢ (x✝ * ∏ x ∈ range i, m' x) * m v k ≤ c (fun x => q (min (min x i) (i + 1))) (u v k) x * m v k
  simpa [min_assoc] using mul_le_mul_of_nonneg_right h it.2.nn

lemma side (h : e.Pre a w a p G) (n : (e 0).n = p.n) (ty : (e 0).ty = (p.v · |>.ty))
    (ex : ∀ q, extOK (e 3).b q → ∀ S ∈ p.dfa q, ∃ v < p.n, v ∈ S ∧ (p.v v).fl ≠ 2) : e.Side a w G :=
  h.imp fun c h => ⟨n ▸ h.1, fun q a b => by
    --> ⊢ ∃ v < (e 0).n, ∃ sh, e.Run a✝ w q sh a✝ ((e 0).ty v) (c (fun x => q (min x a✝)) v)
    obtain ⟨S, d, h⟩ := h.2 q a; obtain ⟨v, a, b, c⟩ := ex _ b S d; obtain ⟨sh, h⟩ := h v a b
    --> h✝² : e.Pre a✝¹ w a✝¹ p G
    --> h✝¹ : e.Sum a✝¹ p.n c✝ G ∧ ∀ (q : ℕ → Fin 4), e.Word a✝¹ q → ∃ S ∈ p.dfa (q a✝¹), ∀ v < p.n, v ∈ S → ∃ old, ∀ (sh : ℕ → Shape), (∀ j < a✝¹, sh j = old j) → ((p.v v).Sees 1 (a✝¹ - a✝¹) fun x => sh (a✝¹ + x)) → ((p.v v).Sees 0 a✝¹ fun x => sh (a✝¹ - 1 - x)) ∧ e.Run a✝¹ w q sh a✝¹ (p.v v).ty (c✝ (fun x => q (min x a✝¹)) v)
    --> a✝ : e.Word a✝¹ q;  b✝ : extOK (e 3).b (q a✝¹);  S : Set ℕ;  d : S ∈ p.dfa (q a✝¹)
    --> h✝ : ∀ v < p.n, v ∈ S → ∃ old, ∀ (sh : ℕ → Shape), (∀ j < a✝¹, sh j = old j) → ((p.v v).Sees 1 (a✝¹ - a✝¹) fun x => sh (a✝¹ + x)) → ((p.v v).Sees 0 a✝¹ fun x => sh (a✝¹ - 1 - x)) ∧ e.Run a✝¹ w q sh a✝¹ (p.v v).ty (c✝ (fun x => q (min x a✝¹)) v)
    --> v : ℕ;  a : v < p.n;  b : v ∈ S;  c : (p.v v).fl ≠ 2;  sh : ℕ → Shape
    --> h : ∀ (sh_1 : ℕ → Shape), (∀ j < a✝¹, sh_1 j = sh j) → ((p.v v).Sees 1 (a✝¹ - a✝¹) fun x => sh_1 (a✝¹ + x)) → ((p.v v).Sees 0 a✝¹ fun x => sh_1 (a✝¹ - 1 - x)) ∧ e.Run a✝¹ w q sh_1 a✝¹ (p.v v).ty (c✝ (fun x => q (min x a✝¹)) v)
    --> ⊢ ∃ v < (e 0).n, ∃ sh, e.Run a✝¹ w q sh a✝¹ ((e 0).ty v) (c✝ (fun x => q (min x a✝¹)) v)
    exact ⟨v, n ▸ a, sh, ty ▸ (h sh (by simp) (by simpa [Vx.Sees])).2⟩⟩
end Env.Pre

end
end RW
end
section -- T.Aut
skip_all "BEq.rfl Bool.and_eq_left_iff_imp Bool.and_eq_right_iff_imp Bool.and_self Bool.and_self_left Bool.not_or_self Bool.or_eq_left_iff_imp Bool.or_eq_right_iff_imp Bool.or_self EuclideanDomain.div_self EuclideanDomain.mod_self EuclideanDomain.zero_mod Field.mod_eq Fin.le_refl Fin.lt_irrefl Fin.val_eq_zero Finset.diag_mem_sym2_mem_iff Finset.filter_const Finset.filter_false Finset.filter_true Finset.forall_mem_const Finset.forall_mem_not_eq Finset.forall_mem_not_eq' Finset.prod_const Finset.prod_const_one Finset.prod_dite_eq Finset.prod_dite_eq' Finset.prod_dite_irrel Finset.prod_div_distri … (11553 more characters)



/-! The automata in the data. -/
namespace RW
noncomputable section
setup
open Numerics
variable {c g m r l p a w i : ℕ} {s : Fin 4} {x : Shape} {e : Box}

def InR.out (a : InR r e) := by simp only [InR, all4] at a; dsimp at a; /-> a : (↑(rLo r 0) ≤ e 0 ∧ min (e 0) 999 ≤ ↑(rHi r 0)) ∧ (↑(rLo r 1) ≤ e 1 ∧ min (e 1) 999 ≤ ↑(rHi r 1)) ∧ (↑(rLo r 2) ≤ e 2 ∧ min (e 2) 999 ≤ ↑(rHi r 2)) ∧ ↑(rLo r 3) ≤ e 3 ∧ min (e 3) 999 ≤ ↑(rHi r 3)  ⊢ ?m.4 a✝ -/ exact a
def mask (c) (s : Fin 4) (m) := {x : Shape | ∀ d, x.has d → ∃ r < nRole c s, mHas m r = 0 ∧ roS c s r = 4 * x.cls + d ∧
  (x.p d).rk = roK c s r ∧ 0 ≤ (x.p d).t ∧ (x.p d).t ≤ roT c s r / 4096}
lemma mask_mono (h : mSub c s m r = 0) : mask c s m ⊆ mask c s r :=
  (mSub.iff.1 h).elim (· ▸ subset_rfl) fun h _ => forall₂_imp fun _ _ => .imp fun r a => ⟨a.1, h r a.1 a.2.1, a.2.2⟩
lemma see_le {M} {f : ℕ → Bool} (h : pfOk c s m l p = 0) (a : M ⊆ mask c s m) (e : ∀ r < 64, f r ↔ r < l) : see M f ≤ profile p := by
  rintro x _ ⟨m, rfl⟩ d hd; obtain ⟨r, l, m, s, k, t⟩ := a m d hd
  --> h : pfOk c (↑s✝) m✝¹ l✝ p = 0;  a : M ⊆ mask c s✝ m✝¹;  e : ∀ r < 64, f r = true ↔ r < l✝;  x : Shape
  --> m✝ : x ∈ M;  d : Fin 4;  hd : x.has d = true;  r : ℕ;  l : r < nRole c ↑s✝;  m : mHas m✝¹ r = 0
  --> s : roS c (↑s✝) r = 4 * x.cls + ↑d;  k : (x.p d).rk = roK c (↑s✝) r
  --> t : 0 ≤ (x.p d).t ∧ (x.p d).t ≤ ↑(roT c (↑s✝) r) / 4096
  --> ⊢ ∃ T < pfT p (4 * x.cls + ↑d), 0 ≤ (fun d => (x.p d).vis f) d ∧ (fun d => (x.p d).vis f) d ≤ ↑T / 4096
  refine ⟨_, s ▸ pfOk.iff.1 h r l m, ?_⟩; simp (disch := rw [roK.eq]; omega) only [LP.vis, k, e]; /-> ⊢ (0 ≤ if roK c (↑s✝) r < l✝ then (x.p d).t else 0) ∧ (if roK c (↑s✝) r < l✝ then (x.p d).t else 0) ≤ ↑(if roK c (↑s✝) r < l✝ then roT c (↑s✝) r else 0) / 4096 -/ split <;> simp [t]
def egLP (c) (s : Fin 4) (g) (d : Fin 4) := legLP (ceLeg (egCell g) d) (egN g d 0) (egN g d 1) (roK c s (egRole g d))

section
variable (hc : x.cls = ceCls (egCell g)) (hp : ∀ d, x.has d → x.p d = egLP c s g d)
include hc
lemma mem_mask (h : roleOk c s g m = 0) (hp : ∀ d, x.has d → (x.p d).rk = (egLP c s g d).rk ∧ 0 ≤ (x.p d).t ∧ (x.p d).t ≤ (egLP c s g d).t) :
    x ∈ mask c s m := fun d e => by
  --> ⊢ ∃ r < nRole c ↑s, mHas m r = 0 ∧ roS c (↑s) r = 4 * x.cls + ↑d ∧ (x.p d).rk = roK c (↑s) r ∧ 0 ≤ (x.p d).t ∧ (x.p d).t ≤ ↑(roT c (↑s) r) / 4096
  simp only [roleOk.iff, ← hc, x.cls_eq] at h; obtain ⟨a, b, c, l⟩ := h d e; obtain ⟨u, v, w⟩ := hp d e
  --> hp : ∀ (d : Fin 4), x.has d = true → (x.p d).rk = (egLP c✝ s g d).rk ∧ 0 ≤ (x.p d).t ∧ (x.p d).t ≤ (egLP c✝ s g d).t
  --> h : ∀ (k : Fin 4), x.has k = true → egRole g ↑k < nRole c✝ ↑s ∧ mHas m (egRole g ↑k) = 0 ∧ roS c✝ (↑s) (egRole g ↑k) = 4 * x.cls + ↑k ∧ lT (ceLeg (egCell g) ↑k) ≤ roT c✝ (↑s) (egRole g ↑k)
  --> a : egRole g ↑d < nRole c✝ ↑s;  b : mHas m (egRole g ↑d) = 0
  --> c : roS c✝ (↑s) (egRole g ↑d) = 4 * x.cls + ↑d
  --> l : lT (ceLeg (egCell g) ↑d) ≤ roT c✝ (↑s) (egRole g ↑d);  u : (x.p d).rk = (egLP c✝ s g d).rk
  --> v : 0 ≤ (x.p d).t;  w : (x.p d).t ≤ (egLP c✝ s g d).t
  --> ⊢ ∃ r < nRole c✝ ↑s, mHas m r = 0 ∧ roS c✝ (↑s) r = 4 * x.cls + ↑d ∧ (x.p d).rk = roK c✝ (↑s) r ∧ 0 ≤ (x.p d).t ∧ (x.p d).t ≤ ↑(roT c✝ (↑s) r) / 4096
  exact ⟨_, a, b, c, u, v, by grw [w, ← l]; /-> ⊢ (egLP c✝ s g d).t ≤ ↑(lT (ceLeg (egCell g) ↑d)) / 4096 -/ rfl⟩
include hp
lemma egZ_eq : x.F (wF <| egTree g ·) = egZ g := by
  simp +contextual [egZ.eq, prod_range, ← hc, x.cls_eq, Shape.F, prod_filter, hp, egF.eq, LP.F, egLP, legLP, egC.eq, egC2.eq, LP.f', ff, den]
lemma good_ok [WinFacts] {M : Mask} (h : goodOk c s r g = 0) (a : InR r e) (hM : ∀ k v, M k v ⊆ mask c (s + k) (egMask g (mPos k (v + 128).toNat))) :
    x.Good e M (bits (caM c s) (caM c (s + 3).1) e) (wF <| egTree g ·) := by
  simp only [goodOk.iff, legOk.iff, lpOk.iff, egC.eq, egC2.eq, lamR_eq, ← hc, x.cls_eq, sum_range] at h
  refine ⟨fun d e => ⟨?_, fun d' e' => ?_⟩, le_trans ?_ h.2, fun d hd => ?_⟩
  --> a : InR r e✝;  d : Fin 4;  e : x.has d = true  ⊢ (x.p d).OK
  · obtain ⟨a, b, c, t, u, v, w, n⟩ := (h.1 d e).1; rw [hp d e]; exact ⟨div_pos pos pos, ⟨b, c⟩, ⟨t, u⟩, ⟨v, w⟩, n⟩
  --> a : InR r e✝;  d : Fin 4;  e : x.has d = true;  d' : Fin 4;  e' : x.has d' = true
  --> ⊢ (x.p d').rk = (x.p d).rk → d' = d
  · rw [hp d e, hp d' e']; /-> ⊢ (egLP c s g d').rk = (egLP c s g d).rk → d' = d -/ exact Fin.ext ∘ (h.1 d e).2.2 d' e'
  --> ⊢ #{k | if x.bump = true then k = 0 else e k = 0} * ∑ d with x.has d = true, (x.p d).n ≤ (∑ i, if if x.bump = true then ↑i = 0 else rLo r ↑i = 0 then 1 else 0) * ∑ x_1, if x.has x_1 = true then egN g (↑x_1) 0 else 0
  · rw [card_filter, sum_filter]; gcongr with k _ d; swap; /-> d : Fin 4;  a✝ : d ∈ univ  ⊢ (if x.has d = true then (x.p d).n else 0) ≤ if x.has d = true then egN g (↑d) 0 else 0 -/ simp +contextual [hp d, egLP, legLP]
    --> k : Fin 4;  a✝ : k ∈ univ
    --> ⊢ (if … then 1 else 0) ≤ if if x.bump = true then ↑k = 0 else rLo r ↑k = 0 then 1 else 0
    have := (a k).1; only this; /-> this : ↑(rLo r ↑k) ≤ e k -/ grind only
  --> d : Fin 4;  hd : x.has d = true
  --> ⊢ ∃ B q, Avg B q (wF (egTree g ↑d)) (Fit e (fun k v => see (M k v) (sees (x.p d).rk k v)) x.out (x.p d)) ∧ 1 ≤ q ∧ ∀ b ∈ B, Near b ∧ b ∈ bits (caM c ↑s) (caM c ↑(s + 3)) e ∧ 84 ≤ q * ↑((x.p d).n * wide (e 2))
  obtain ⟨lt, sub, out, t, n0, n1, pf, bit⟩ := (h.1 d hd).2.1; clear h; rw [hp d hd]
  --> lt : egTree g ↑d < nTree;  sub : rSub r (wR (egTree g ↑d)) = 0
  --> out : scOut (wS (egTree g ↑d)) = if x.bump = true then 1 else 0
  --> t : scT (wS (egTree g ↑d)) = lT (ceLeg (egCell g) ↑d);  n0 : 0 < wNu (egTree g ↑d)
  --> n1 : wNu (egTree g ↑d) ≤ 84
  --> pf : ∀ p < 20, pfOk c ((↑s + (p - 16)) % 4) (egMask g p) (roK c (↑s) (egRole g ↑d) + if 8 ≤ p ∧ p ≤ 16 then 0 else 1) (scP (wS (egTree g ↑d)) p) = 0
  --> bit : ∀ b < 14, kDig (wK (egTree g ↑d)) b = 0 ∨ kDig (wK (egTree g ↑d)) b = 1 ∧ (wNu (egTree g ↑d) ≤ egN g (↑d) 0 * if rLo r 2 < 2 then 1 else 2) ∧ 0 < caM c ↑s ∧ caM c ↑s + b / 2 ≤ rLo r 1 + 4 ∧ caM c ↑s + 4 ≤ rLo r 3 + b / 2 ∧ (b % 2 = 0 ∨ (caM c ((↑s + 3) % 4) = 1 → rHi r 2 < 2))
  --> ⊢ ∃ B q, Avg B q (wF (egTree g ↑d)) (Fit e (fun k v => see (M k v) (sees (egLP c s g d).rk k v)) x.out (egLP c s g d)) ∧ 1 ≤ q ∧ ∀ b ∈ B, Near b ∧ … ∧ 84 ≤ q * ↑((egLP c s g d).n * wide (e 2))
  have m (k v) : see (M k v) (sees (roK c s (egRole g d)) k v) ≤ scene (wS (egTree g d)) k v := by
    have := pf _ (mPos_lt k (v + 128).toNat); rw [show _ % 4 = (s + k).1 by only; rw [mPos.eq]; split <;> omega] at this
    --> this : pfOk c (↑(s + k)) (egMask g (mPos (↑k) (v + 128).toNat)) (roK c (↑s) (egRole g ↑d) + if 8 ≤ mPos (↑k) (v + 128).toNat ∧ mPos (↑k) (v + 128).toNat ≤ 16 then 0 else 1) (scP (wS (egTree g ↑d)) (mPos (↑k) (v + 128).toNat)) = 0
    apply see_le this (hM k v); only; simp [sees, mPos.eq]; /-> ⊢ ∀ r < 64, r < roK c (↑s) (egRole g ↑d) ∨ r = roK c (↑s) (egRole g ↑d) ∧ (¬k = 0 ∨ v < 0) ↔ r < roK c (↑s) (egRole g ↑d) + if (8 ≤ if k = 0 then min ((v + 128).toNat - 120) 16 else 16 + ↑k) ∧ (if k = 0 then min ((v + 128).toNat - 120) 16 else 16 + ↑k) ≤ 16 then 0 else 1 -/ grind only [= Nat.min_def]
  refine ⟨_, _, (tree_ok (p := egLP c s g d) lt (a.mono sub) m out (by split <;> simp) (t ▸ rfl) (.inr rfl) subset_rfl).mono
    fun κ _ h => ?_, (one_le_div pos).2 (mod_cast n1), forall_mem_image.2 fun b h => ?_⟩
  --> κ : Finset Site;  x✝ : ℝ
  --> h : ∀ κ_1 ⊇ κ, digs (egTree g ↑d) 2 ⊆ κ_1 → Fit e (fun i i_1 => see (M i i_1) (sees (roK c (↑s) (egRole g ↑d)) i i_1)) (↑(if x.bump = true then 1 else 0)) (egLP c s g d) κ_1 x✝
  --> ⊢ Fit e (fun k v => see (M k v) (sees (egLP c s g d).rk k v)) x.out (egLP c s g d) κ x✝
  · simpa using! h κ subset_rfl (digs_sub.2 fun b l e => by simpa [e] using bit b l)
  --> b : ℕ;  h : b ∈ {b ∈ range 14 | kDig (wK (egTree g ↑d)) b = 1}
  --> ⊢ Near (bsite b) ∧ bsite b ∈ bits (caM c ↑s) (caM c ↑(s + 3)) e ∧ 84 ≤ 84 / ↑(wNu (egTree g ↑d)) * ↑((egLP c s g d).n * wide (e 2))
  rw [mem_filter, mem_range] at h; obtain ⟨-, n, o⟩ := (bit b h.1).resolve_left (by omega); replace a := a.out; only h n o a n0
  --> h : b < 14 ∧ kDig (wK (egTree g ↑d)) b = 1
  --> n : wNu (egTree g ↑d) ≤ egN g (↑d) 0 * if rLo r 2 < 2 then 1 else 2
  --> o : 0 < caM c ↑s ∧ caM c ↑s + b / 2 ≤ rLo r 1 + 4 ∧ caM c ↑s + 4 ≤ rLo r 3 + b / 2 ∧ (b % 2 = 0 ∨ (caM c ((↑s + 3) % 4) = 1 → rHi r 2 < 2))
  --> a : (↑(rLo r 0) ≤ e 0 ∧ min (e 0) 999 ≤ ↑(rHi r 0)) ∧ (↑(rLo r 1) ≤ e 1 ∧ min (e 1) 999 ≤ ↑(rHi r 1)) ∧ (↑(rLo r 2) ≤ e 2 ∧ min (e 2) 999 ≤ ↑(rHi r 2)) ∧ ↑(rLo r 3) ≤ e 3 ∧ min (e 3) 999 ≤ ↑(rHi r 3)
  refine ⟨by simp [Near, bsite]; omega, by simp [bits, counted, bsite]; simp only [fin_add] at o; omega, ?_⟩
  --> ⊢ 84 ≤ 84 / ↑(wNu (egTree g ↑d)) * ↑((egLP c s g d).n * wide (e 2))
  rw [div_mul_eq_mul_div, le_div_iff₀ pos]; gcongr; refine n.trans (Nat.mul_le_mul_left _ ?_); unfold wide; /-> ⊢ (if rLo r 2 < 2 then 1 else 2) ≤ if e 2 ≤ 1 then 1 else 2 -/ split_ifs <;> omega
end

def Par.Is (π : Par) (c) := π.β = dBeta ∧ (∀ j, π.θ j = pTh (caPar c) j / 4096) ∧ ∀ j, π.κ j = kapR c j
namespace Sys
variable (E : Sys) [Gr E.B]
@[simps] def vx (c : ℕ) (s : Fin 4) (u : ℕ) : Vx E := ⟨E.ty (vxTy u) (vxCr u), vxFl u, fun d k => mask c s (vxDs u d (min k 7))⟩
@[simps] def lvl (c : ℕ) (s : Fin 4) (p : ℕ) : Lvl E := ⟨lvN p, (E.vx c s <| lvV p ·), fun q => {S | ∃ i, S = {v | dfHas p i v = 0} ∧ i < lvD p ∧ dfQ p i = q}⟩
@[simps] def env (c : ℕ) (s : Fin 4) : Sd E := ⟨caB c s = 0, caM c s, nJn c s, ((E.lvl c s (caExit c s)).v · |>.ty), mask c s 0⟩
lemma lvQ_eq (p v) : lvQ p v = (E.ty (vxTy (lvV p v)) (vxCr (lvV p v))).q := by simp only [lvQ.eq, ty, qOf]; /-> ⊢ (if tyX (vxTy (lvV p v)) = 4 then 1 else min (tyX (vxTy (lvV p v))) 3) = ↑(if tyX (vxTy (lvV p v)) = 4 then 1 else Fin.clamp (tyX (vxTy (lvV p v))) 3) -/ split <;> rfl
variable {E} [CellFacts] [WinFacts] [hA : AutFacts] [E.Sound]

theorem half_ok : ∃ Y s t p ρ f, Stable E.T0 Y s t p 999 ρ 1 f := by
  obtain ⟨l, a, b, c, s, d, ok, cl, m, ro, r0, r, t, n, le⟩ := halfOk.iff.1 hA.half
  --> l : dHalf 3 < nFact;  a : fKind (dHalf 3) = 0;  b : fLet (dHalf 3) = 5
  --> c : fG (dHalf 3) = fF (dHalf 3) % 4096;  s : fSink (dHalf 4) 1 (fG (dHalf 3)) (dHalf 5 % 4096) = 0
  --> d : vDom (fF (dHalf 3) / 4096) (ceLeg (egCell (dHalf 2)) 0) 4096 1 = 0
  --> ok : goodOk (dHalf 0) 0 (dHalf 1) (dHalf 2) = 0;  cl : ceCls (egCell (dHalf 2)) = 0
  --> m : caM (dHalf 0) 0 = 0
  --> ro : ∀ (k : Fin 4), ∀ p < 20, roleOk (dHalf 0) (↑k) (dHalf 2) (egMask (dHalf 2) p) = 0 ∧ roK (dHalf 0) (↑k) (egRole (dHalf 2) 0) = roK (dHalf 0) 0 (egRole (dHalf 2) 0)
  --> r0 : rLo (dHalf 1) 0 = 0;  r : ∀ (k : Fin 4), ↑k = 0 ∨ rLo (dHalf 1) ↑k ≤ 999 ∧ 999 ≤ rHi (dHalf 1) ↑k
  --> t : ↑(lT (ceLeg (egCell (dHalf 2)) 0)) / 4096 ≤ 1;  n : egN (dHalf 2) 0 1 = 0
  --> le : egZ (dHalf 2) * fC (dHalf 3) 0 < 1.111
  let p := egLP (dHalf 0) 0 (dHalf 2); have hp : ∀ d, (flat (p 0)).has d → (flat (p 0)).p d = p d := by simp [flat_has]; /-> ⊢ (flat (p 0)).p 0 = p 0 -/ rfl
  replace cl {p} : (flat p).cls = _ := cl.symm
  --> cl : ∀ {p : LP}, (flat p).cls = ceCls (egCell (dHalf 2))
  refine (E.stable_of (p := p 0) (r := 999) l ⟨a, b, c⟩ s d legLP_wt (fun e z h => ?_) ⟨t, n, egZ_eq cl hp ▸ le⟩).imp fun _ => Exists₂.imp fun _ _ h => ⟨_, _, _, h⟩
  --> e : Box;  z : e 0 = 0;  h : ∀ (k : Fin 4), k ≠ 0 → ↑999 ≤ e k
  --> ⊢ (flat (p 0)).Good e (fun x x_1 => {flat (p 0), flat (cold (p 0))}) ∅ fun x => wF (egTree (dHalf 2) ↑x)
  convert good_ok (e := e) cl hp ok (fun k => ?_) fun k v x h => ?_
  --> ⊢ ∅ = bits (caM (dHalf 0) ↑0) (caM (dHalf 0) ↑(0 + 3)) e
  · simp [m, bits, counted]
  --> k : Fin 4  ⊢ ↑(rLo (dHalf 1) ↑k) ≤ e k ∧ min (e k) 999 ≤ ↑(rHi (dHalf 1) ↑k)
  · have a := r k; have b := h k; only a b z r0; /-> a : ↑k = 0 ∨ rLo (dHalf 1) ↑k ≤ 999 ∧ 999 ≤ rHi (dHalf 1) ↑k;  b : k ≠ 0 → ↑999 ≤ e k -/ grind only [= Int.min_def]
  --> k : Fin 4;  v : ℤ;  x : Shape;  h : x ∈ {flat (p 0), flat (cold (p 0))}
  --> ⊢ x ∈ mask (dHalf 0) (0 + k) (egMask (dHalf 2) (mPos (↑k) (v + 128).toNat))
  obtain ⟨a, b⟩ := ro k _ (mPos_lt k (v + 128).toNat); rw [zero_add]
  --> a : roleOk (dHalf 0) (↑k) (dHalf 2) (egMask (dHalf 2) (mPos (↑k) (v + 128).toNat)) = 0
  --> b : roK (dHalf 0) (↑k) (egRole (dHalf 2) 0) = roK (dHalf 0) 0 (egRole (dHalf 2) 0)
  --> ⊢ x ∈ mask (dHalf 0) k (egMask (dHalf 2) (mPos (↑k) (v + 128).toNat))
  obtain rfl | rfl := h <;> refine mem_mask cl a ?_ <;> simp only [flat_has] <;> simp [flat, cold, p, egLP, legLP, b, -le_inf_iff] <;> positivity

variable [π : Par] {G : ℕ → ℕ → 𝒞}
lemma exit_ok (h : exitOk c s = 0) (o : Env.Pre (E.env c <| s + ·) a w a (E.lvl c s (caExit c s)) G) : Env.Side (E.env c <| s + ·) a w G := by
  refine o.side (by simp [nJn.eq]) (by rw [add_zero]; rfl) ?_
  --> ⊢ ∀ (q : Fin 4), extOK (E.env c (s + 3)).b q → ∀ S ∈ (E.lvl c s (caExit c ↑s)).dfa q, ∃ v < (E.lvl c s (caExit c ↑s)).n, v ∈ S ∧ ((E.lvl c s (caExit c ↑s)).v v).fl ≠ 2
  rintro q e _ ⟨i, rfl, l, d⟩; /-> q : Fin 4;  e : extOK (E.env c (s + 3)).b q;  i : ℕ;  l : i < lvD (caExit c ↑s);  d : dfQ (caExit c ↑s) i = ↑q  ⊢ ∃ v < (E.lvl c s (caExit c ↑s)).n, v ∈ {v | dfHas (caExit c ↑s) i v = 0} ∧ … -/ exact exitOk.iff.1 h i l (e.imp of_decide_eq_true (by omega))

variable (hπ : π.Is c)
include hπ
lemma edge_ok (h : edgeOk c s r g = 0) (a : InR r e) : Env.Edge (E.env c <| s + ·) e (E.vx c s (egV g 0)) (E.vx c s (egV g 1)) (j3 <| egM g ·) := by
  obtain ⟨ok, m, own, s0, s1, l, l5, pa, u, v, cr, fl, must, may⟩ := edgeOk.iff.1 h
  --> ok : goodOk c (↑s) r g = 0;  m : roleOk c (↑s) g 0 = 0;  own : roleOk c (↑s) g (egOwn g) = 0
  --> s0 : shiftOk c (↑s) g 0 = 0;  s1 : shiftOk c (↑s) g 1 = 0;  l : egCell g < nCell
  --> l5 : ceCls (egCell g) < 5;  pa : cePar (egCell g) = caPar c;  u : ceSrc (egCell g) = vxTy (egV g 0)
  --> v : ceTgt (egCell g) = vxTy (egV g 1);  cr : vxCr (egV g 1) ≤ vxCr (egV g 0) + 2 * ceN (egCell g)
  --> fl : if 0 < ceCls (egCell g) then (vxFl (egV g 0) = if ceCls (egCell g) % 2 = 1 then 2 else 0) ∧ vxFl (egV g 1) = if ceCls (egCell g) < 3 then 2 else 1 else vxFl (egV g 0) ≠ 2 ∧ vxFl (egV g 1) ≠ 2
  --> must : egCut g = 0 ∨ 0 < caM c ↑s ∧ caM c ↑s ≤ min (rLo r 1) (rLo r 3)
  --> may : 0 < min (caM c ↑s) 999 ∧ min (caM c ↑s) 999 ≤ min (rHi r 1) (rHi r 3) → ceCut (egCell g) ≠ 0 ∧ ∀ (k : Fin 4), egN g (↑k) 1 = 0
  obtain ⟨x, hp, hc⟩ : ∃ x : Shape, (∀ d, x.p d = egLP c s g d) ∧ x.cls = ceCls (egCell g) := by
    only l5; generalize ceCls _ = h at *; /-> h : ℕ;  l5 : h < 5  ⊢ ∃ x, (∀ (d : Fin 4), x.p d = egLP c s g d) ∧ x.cls = h -/ exact ⟨⟨h % 2 = 1, 0 < h, h < 3, _⟩, fun _ => rfl, by interval_cases h <;> rfl⟩
  have mem {m} (h : roleOk c s g m = 0) := mem_mask hc h fun d _ => by rw [hp]; /-> m : ℕ;  h : roleOk c (↑s) g m = 0;  d : Fin 4;  x✝ : x.has d = true  ⊢ (egLP c s g d).rk = (egLP c s g d).rk ∧ 0 ≤ (egLP c s g d).t ∧ (egLP c s g d).t ≤ (egLP c s g d).t -/ exact ⟨rfl, div_nonneg pos pos, le_rfl⟩
  --> mem : ∀ {m : ℕ}, roleOk c (↑s) g m = 0 → x ∈ mask c s m
  have sh {d} (h : shiftOk c s g d = 0) : Shift x ((E.vx c s (egV g d)).ds d) ((E.vx c s (egV g (1 - d))).ds d) :=
    (shiftOk.iff.1 h).imp mem fun h k => mask_mono (by convert h (min k 7) (by omega) using 3; /-> d : ℕ;  h✝ : shiftOk c (↑s) g d = 0;  h : ∀ k < 8, mSub c (↑s) (vxDs (egV g d) d k) (vxDs (egV g (1 - d)) d (min (k + 1) 7)) = 0;  k : ℕ  ⊢ min (k + 1) 7 = min (min k 7 + 1) 7 -/ omega)
  replace may (h : counted (caM c s) (e 1) (e 3)) := may (by only h a; have := a.out; simp [counted] at h; /-> this : (↑(rLo r 0) ≤ e 0 ∧ min (e 0) 999 ≤ ↑(rHi r 0)) ∧ (↑(rLo r 1) ≤ e 1 ∧ min (e 1) 999 ≤ ↑(rHi r 1)) ∧ (↑(rLo r 2) ≤ e 2 ∧ min (e 2) 999 ≤ ↑(rHi r 2)) ∧ ↑(rLo r 3) ≤ e 3 ∧ min (e 3) 999 ≤ ↑(rHi r 3);  h : 0 < caM c ↑s ∧ ↑(caM c ↑s) ≤ e 1 ∧ ↑(caM c ↑s) ≤ e 3  ⊢ 0 < min (caM c ↑s) 999 ∧ min (caM c ↑s) 999 ≤ min (rHi r 1) (rHi r 3) -/ omega)
  --> may : counted (caM c ↑s) (e 1) (e 3) = true → ceCut (egCell g) ≠ 0 ∧ ∀ (k : Fin 4), egN g (↑k) 1 = 0
  obtain ⟨b, ce⟩ := E.cell_ok hπ.1 l (pa ▸ hπ.2.1) cr hc (fun d => by simp [hp, egLP]) (may · |>.1); rw [u, v] at b ce
  --> b : x.bump = true → qOf (tyX (vxTy (egV g 0))) = 2 ∧ qOf (tyX (vxTy (egV g 1))) = 2
  --> ce : CellT (counted (caM c ↑s) (e 1) (e 3) = true) x (E.ty (vxTy (egV g 0)) (vxCr (egV g 0))) (E.ty (vxTy (egV g 1)) (vxCr (egV g 1))) fun x => j3 (ceC (egCell g) ↑x)
  simp only [Env.Edge, Env.Item, add_zero]
  refine ⟨x, ?_, sh s0, sh s1, mem m, b, _, _, good_ok hc (fun d _ => hp d) ok a fun k v => ?_, fun h d _ => hp d ▸ (may h).2 d, ce, ?_⟩
  --> ⊢ if x.bump = true then ((E.vx c s (egV g 0)).fl = if x.prev = true then 2 else 0) ∧ (E.vx c s (egV g 1)).fl = if x.next = true then 2 else 1 else (E.vx c s (egV g 0)).fl ≠ 2 ∧ (E.vx c s (egV g 1)).fl ≠ 2
  · rw [← hc] at fl; only fl; /-> fl : if 0 < x.cls then (vxFl (egV g 0) = if x.cls % 2 = 1 then 2 else 0) ∧ vxFl (egV g 1) = if x.cls < 3 then 2 else 1 else … -/ obtain ⟨_ | _, _ | _, _ | _, _⟩ := x <;> simpa [Shape.cls] using fl
  --> k : Fin 4;  v : ℤ
  --> ⊢ (if k = 0 then if v = 0 then {x} else if v < 0 then (E.vx c s (egV g 0)).ds 0 (-1 - v).toNat else (E.vx c s (egV g 1)).ds 1 (v - 1).toNat else (E.env c (s + k)).M) ⊆ mask c (s + k) (egMask g (mPos (↑k) (v + 128).toNat))
  · by_cases z : k = 0 <;> simp only [mPos.eq, Fin.val_eq_zero_iff, z, if_true, if_false, add_zero, egMask.eq] <;> replace own := mem own <;> only own z <;>
      split_ifs <;> first | omega | rfl | simpa | (dsimp [vx]; apply Eq.subset; congr 2; omega)
  --> ⊢ ((if counted (E.env c s).ε (e 1) (e 3) = true then 0.8661 else 1) • bulk (x.F fun x => wF (egTree g ↑x)) • fun x => j3 (ceC (egCell g) ↑x)) ≤ fun x => j3 (egM g ↑x)
  rw [egZ_eq hc fun d _ => hp d]; refine (smul_le_smul_of_nonneg_right (a₂ := if egCut g = 0 then 1 else 0.8661) ?_
    (smul_nonneg (bulk_nonneg (egZ_eq hc (fun d _ => hp d) ▸ x.F_nonneg _)) ce.nn)).trans_eq ?_
  --> ⊢ (if counted (E.env c s).ε (e 1) (e 3) = true then 0.8661 else 1) ≤ if egCut g = 0 then 1 else 0.8661
  · have := a.out; only this must; split_ifs with h <;> norm_num; simp [counted] at h; /-> this : (↑(rLo r 0) ≤ e 0 ∧ min (e 0) 999 ≤ ↑(rHi r 0)) ∧ (↑(rLo r 1) ≤ e 1 ∧ min (e 1) 999 ≤ ↑(rHi r 1)) ∧ (↑(rLo r 2) ≤ e 2 ∧ min (e 2) 999 ≤ ↑(rHi r 2)) ∧ ↑(rLo r 3) ≤ e 3 ∧ min (e 3) 999 ≤ ↑(rHi r 3);  h✝ : ¬egCut g = 0;  h : 0 < caM c ↑s → ↑(caM c ↑s) ≤ e 1 → e 3 < ↑(caM c ↑s)  ⊢ False -/ omega
  --> ⊢ ((if egCut g = 0 then 1 else 0.8661) • bulk (egZ g) • fun x => j3 (ceC (egCell g) ↑x)) = fun x => j3 (egM g ↑x)
  · only; ext <;> simp [egM.eq, bulk, -ite_mul, -mul_ite, -ite_smul]

lemma layer_ok (o : Env.Pre (E.env c <| s + ·) a w i (E.lvl c s (lySt l 0)) G) (h : l < nLayer) (hc : lyC l = c ∧ lyS l = s) (e : a = i + 1 + r)
    (R : InR (lyR l) ![0, r, w, i]) : Env.Pre (E.env c <| s + ·) a w (i + 1) (E.lvl c s (lySt l 1))
      fun v x => ∑ k ∈ range (lyDeg l v), G (egSrc (lyEdge l v k)) x * (j3 <| egM (lyEdge l v k) ·.1) := by
  replace h := hA.layers l h; simp only [lyOk.iff, lyEnds.iff, dfOk.iff, hc, E.lvQ_eq, Fin.val_inj] at h
  refine o.step (by omega) (fun v l k b => (h.1 v l k b).imp_right ?_) ?_
  --> o : Env.Pre (fun x => E.env c (s + x)) a w i (E.lvl c s (lySt l✝ 0)) G;  hc : lyC l✝ = c ∧ lyS l✝ = ↑s
  --> R : InR (lyR l✝) ![0, ↑r, ↑w, ↑i];  v : ℕ;  l : v < (E.lvl c s (lySt l✝ 1)).n;  k : ℕ
  --> b : k < lyDeg l✝ v
  --> ⊢ egV (lyEdge l✝ v k) 0 = lvV (lySt l✝ 0) (egSrc (lyEdge l✝ v k)) ∧ egV (lyEdge l✝ v k) 1 = lvV (lySt l✝ 1) v ∧ edgeOk c (↑s) (lyR l✝) (lyEdge l✝ v k) = 0 → Env.Edge (fun x => E.env c (s + x)) ![0, ↑a - 1 - ↑i, ↑w, ↑i] ((E.lvl c s (lySt l✝ 0)).v (egSrc (lyEdge l✝ v k))) ((E.lvl c s (lySt l✝ 1)).v v) fun x => j3 (egM (lyEdge l✝ v k) ↑x)
  · intro ⟨u, v, g⟩; /-> l : v✝ < (E.lvl c s (lySt l✝ 1)).n;  b : k < lyDeg l✝ v✝;  u : egV (lyEdge l✝ v✝ k) 0 = lvV (lySt l✝ 0) (egSrc (lyEdge l✝ v✝ k));  v : egV (lyEdge l✝ v✝ k) 1 = lvV (lySt l✝ 1) v✝;  g : edgeOk c (↑s) (lyR l✝) (lyEdge l✝ v✝ k) = 0  ⊢ Env.Edge (fun x => E.env c (s + x)) ![0, ↑a - 1 - ↑i, ↑w, ↑i] ((E.lvl c s (lySt l✝ 0)).v (egSrc (lyEdge l✝ v✝ k))) ((E.lvl c s (lySt l✝ 1)).v v✝) fun x => j3 (egM (lyEdge l✝ v✝ k) ↑x) -/ simpa [u, v, show (a - 1 - i : ℤ) = r by omega] using E.edge_ok hπ g R
  --> ⊢ ∀ (q q' : Fin 4), celOK q q' → ∀ S ∈ (E.lvl c s (lySt l 0)).dfa q, ∃ S' ∈ (E.lvl c s (lySt l 1)).dfa q', ∀ v < (E.lvl c s (lySt l 1)).n, v ∈ S' → ((E.lvl c s (lySt l 1)).v v).ty.q = q' ∧ ∃ k < lyDeg l v, egSrc (lyEdge l v k) ∈ S
  rintro q q' e _ ⟨i, rfl, l, d⟩; obtain ⟨a, b, c⟩ := h.2 i l q' (by unfold celOK at e; omega); exact ⟨_, ⟨_, rfl, a, b⟩, c⟩

lemma root_ok (h : ∀ q : Fin 4, rootOk c s p q = 0) : Env.Pre (E.env c <| s + ·) a w 0 (E.lvl c s p) fun v x j => j3 (rootG (caCor c s v x) j) := by
  simp only [rootOk.iff, jnOk.iff, E.lvQ_eq, fin_add, Fin.val_inj] at h; simp only [fun c j => funext (rootG.eq c j)]
  --> ⊢ Env.Pre (fun x => E.env c (s + x)) a w 0 (E.lvl c s p) fun v x j => j3 fun x_1 => if caCor c (↑s) v x < nCor then coC (caCor c (↑s) v x) (↑j) x_1 else 0
  refine .zero (fun v x => ?_) fun q e => ?_
  --> v x : ℕ
  --> ⊢ 0 ≤ fun j => j3 fun x_1 => if caCor c (↑s) v x < nCor then coC (caCor c (↑s) v x) (↑j) x_1 else 0
  · split; /-> h✝ : caCor c (↑s) v x < nCor  ⊢ 0 ≤ fun j => j3 fun x_1 => coC (caCor c (↑s) v x) (↑j) x_1 -/ exacts [(E.cor_ok (cr := 1) (cr' := 0) hπ.1 ‹_› (by simp) 0).nn, le_rfl]
  --> q : Fin 4;  e : entOK (E.env c (s + 0)).b (E.env c (s + 3)).b q
  --> ⊢ ∃ S ∈ (E.lvl c s p).dfa q, ∀ v < (E.lvl c s p).n, v ∈ S → ((E.lvl c s p).v v).ty.q = q ∧ ((E.lvl c s p).v v).fl ≠ 2 ∧ ∀ x < (E.env c (s + 3)).n, corOK ((E.env c (s + 3)).ty x).q q = true → CorT ((E.env c (s + 3)).ty x) ((E.lvl c s p).v v).ty fun j => …
  obtain ⟨a, b, h⟩ := h q (by only e; simp [entOK] at e; /-> e : (¬q = 0 ↔ caB c ↑s = 0) ∧ (caB c ↑(s + 3) = 0 ∨ q < 2)  ⊢ if caB c ↑s = 0 then 0 < ↑q ∧ (caB c ↑(s + 3) = 0 ∨ ↑q < 2) else ↑q = 0 -/ split <;> omega)
  --> a : dfInit p ↑q < lvD p;  b : dfQ p (dfInit p ↑q) = ↑q
  refine ⟨_, ⟨_, rfl, a, b⟩, fun v l m => (h v l m).imp_right <| .imp_right fun h x l o => ?_⟩
  --> v : ℕ;  l✝ : v < (E.lvl c s p).n;  m : v ∈ {v | dfHas p (dfInit p ↑q) v = 0};  x : ℕ
  --> l : x < (E.env c (s + 3)).n;  o : corOK ((E.env c (s + 3)).ty x).q q = true
  obtain ⟨l, cr, e⟩ := h x l (by only o; simp [corOK] at o; /-> a : ℕ;  o : (E.ty (vxTy (lvV (caExit c ↑(s + 3)) x)) (vxCr (lvV (caExit c ↑(s + 3)) x))).q = 1 ∨ ((E.ty (vxTy (lvV (caExit c ↑(s + 3)) x)) (vxCr (lvV (caExit c ↑(s + 3)) x))).q = 2 ↔ 2 ≤ q)  ⊢ ↑(E.ty (vxTy (lvV (caExit c ↑(s + 3)) x)) (vxCr (lvV (caExit c ↑(s + 3)) x))).q = 1 ∨ if ↑(E.ty (vxTy (lvV (caExit c ↑(s + 3)) x)) (vxCr (lvV (caExit c ↑(s + 3)) x))).q = 2 then 2 ≤ ↑q else ↑q < 2 -/ split <;> omega)
  --> l : caCor c (↑s) v x < nCor
  --> cr : vxCr (lvV p v) + 1 ≤ vxCr (lvV (caExit c ↑(s + 3)) x) + 2 * coN (caCor c (↑s) v x)
  --> e : coSrc (caCor c (↑s) v x) = vxTy (lvV (caExit c ↑(s + 3)) x) ∧ coTgt (caCor c (↑s) v x) = vxTy (lvV p v)
  simpa [e, l] using E.cor_ok hπ.1 l cr
end Sys

end
end RW
end
section -- T.Tele
skip_all "AddLECancellable.add_tsub_cancel_left AddLECancellable.add_tsub_cancel_right Complex.norm_ofNat Finset.diag_mem_sym2_mem_iff Finset.filter_const Finset.filter_false Finset.filter_true Finset.forall_mem_const Finset.forall_mem_not_eq Finset.forall_mem_not_eq' Finset.insert_eq_of_mem Finset.range_filter_eq Finset.sum_boole Finset.sum_const Finset.sum_const_zero Finset.sum_dite_eq Finset.sum_dite_eq' Finset.sum_dite_irrel Finset.sum_ite_eq Finset.sum_ite_eq' Finset.sum_ite_irrel Finset.sum_ite_mem Finset.sum_neg_distrib Finset.sum_pi_single FirstOrder.Language.order.forall_relations Fun … (8670 more characters)

/-! The free energy of a site as a sum of rings. -/
namespace RW
noncomputable section
setup
variable {E : Sys} {a b : ℕ} {c : ℝ} {S : Bool}

/-- Bounds the ring, or the strip if `S`, around `a + 1` by `b + 1` sites. -/
def Sys.Bound (E : Sys) (S : Bool) (a b c) := ∀ (h : Box) s, h.OK → Fine E.n h → h.wd s = a → h.wd (s + 1) = b →
  ‖E.ring h (if S then {s, s + 2} else univ)‖ ≤ c
lemma Sys.Bound.symm (e : E.Bound false a b c) : E.Bound false b a c := fun h s o f p q =>
  e h (s + 1) o f q (by simp [← p, Box.wd, add_comm (h s)])
lemma Sys.Bound.mono (e : E.Bound S a b c) {d} (l : c ≤ d) : E.Bound S a b d := by unfold Bound; grw [← l]; /-> ⊢ ∀ (h : Box) (s : Fin 4), h.OK → Fine E.n h → h.wd s = a → h.wd (s + 1) = b → ‖E.ring h (if S = true then {s, s + 2} else univ)‖ ≤ c -/ exact e

lemma mode_le [Par] {e : Env E} {H U} (ok : e.OK) (hb : ∀ s, (e s).b = (!S || s.1 % 2 = 0)) (hU : 1 ≤ U) (src : Src ![a, b, 0, 0] (e · |>.M) U)
    (sd : ∀ s, Env.Side (e <| s + ·) (![b, a, b, a] s + 1) (![a, b, a, b] s) (H s)) : E.Bound S a b (1.001 * bnd U (tr4 (e · |>.n) H)) := by
  rintro h s o f rfl rfl
  --> h : Box;  s : Fin 4;  o : h.OK;  f : Fine E.n h
  --> src : Src ![↑(h.wd s), ↑(h.wd (s + 1)), 0, 0] (fun x => (e x).M) U
  --> sd : ∀ (s_1 : Fin 4), Env.Side (fun x => e (s_1 + x)) (![h.wd (s + 1), h.wd s, h.wd (s + 1), h.wd s] s_1 + 1) (![h.wd s, h.wd (s + 1), h.wd s, h.wd (s + 1)] s_1) (H s_1)
  --> ⊢ ‖E.ring h (if S = true then {s, s + 2} else univ)‖ ≤ 1.001 * bnd U (tr4 (fun x => (e x).n) H)
  convert ring_le (e := (e <| · - s)) (H := (H <| · - s)) (s₀ := s) (x₀ := pt s (-h (s + 2)) (-h (s + 3))) o f
    (fun k => by simpa only [add_sub_right_comm] using ok (k - s)) ?_ hU ?_ ?_ using 3
  --> ⊢ tr4 (fun x => (e x).n) H = tr4 (fun x => (e (x - s)).n) fun x => H (x - s)
  · refine sum_equiv (.piCongrLeft' _ (.addRight s)) (fun x => ?_) fun _ _ => Fintype.prod_equiv (.addRight s) _ _ (by simp [add_right_comm _ s])
    --> x : Fin 4 → ℕ
    --> ⊢ (x ∈ Fintype.piFinset fun x => range ((fun x => (e x).n) x)) ↔ (Equiv.piCongrLeft' (fun a => ℕ) (Equiv.addRight s)) x ∈ Fintype.piFinset fun x => range ((fun x => (e (x - s)).n) x)
    simp only [Fintype.mem_piFinset]; /-> ⊢ (∀ (a : Fin 4), x a ∈ range (e a).n) ↔ ∀ (a : Fin 4), … x a ∈ range (e (a - s)).n -/ exact (Equiv.addRight s).forall_congr (by simp)
  --> ⊢ ∀ (s_1 : Fin 4), (s_1 ∈ if S = true then {s, s + 2} else univ) ↔ (e (s_1 - s)).b = true
  · simp only [hb]; only; /-> ⊢ ∀ (s_1 : Fin 4), (s_1 ∈ if S = true then {s, s + 2} else univ) ↔ (!S || decide (↑(s_1 - s) % 2 = 0)) = true -/ decide +revert
  --> ⊢ Src (h.rel s (pt s (-h (s + 2)) (-h (s + 3)))) (fun k => (e (s + k - s)).M) U
  · convert src <;> simp [funext_iff, all4, Box.rel, Box.wd, o.at s]
  --> ⊢ ∀ (s_1 : Fin 4), Env.Side (fun x => e (s_1 + x - s)) (h.wd (s_1 + 1) + 1) (h.wd s_1) (H (s_1 - s))
  · rw [rot4 s]; /-> ⊢ Env.Side (fun x => e (s + x - s)) (h.wd (s + 1) + 1) (h.wd s) (H (s - s)) ∧ Env.Side (fun x => e (s + 1 + x - s)) (h.wd (s + 1 + 1) + 1) (h.wd (s + 1)) (H (s + 1 - s)) ∧ Env.Side (fun x => e (s + 2 + x - s)) (h.wd (s + 2 + 1) + 1) (h.wd (s + 2)) (H (s + 2 - s)) ∧ Env.Side (fun x => e (s + 3 + x - s)) (h.wd (s + 3 + 1) + 1) (h.wd (s + 3)) (H (s + 3 - s)) -/ simpa [all4, Box.wd, add_comm (h (s + 2)), add_comm (h (s + 3)), add_assoc s] using sd

def Need (k : ℕ → ℕ) (S : Bool) (a b) := if S then b = k a ∨ b = k a + 1 else k a ≤ b ∧ k b ≤ a
def Sys.Err (E : Sys) (K : ℕ) (D c) := ∀ L : ℕ, (∀ h ∈ Icc (-L : Box) L, Fine E.n h) →
  ∀ a ∈ Ico K L, ∀ b ∈ Ico K L, ‖E.ring ![a, b, 0, 0] {0, 1} - D‖ ≤ c

theorem tele {k K} (B : Bool → ℕ → ℕ → ℝ) (hk : ∀ a b, k a ≤ b ∨ k b ≤ a) (hK : ∀ a, k a < K) (h0 : ∀ S a b, 0 ≤ B S a b)
    (hB : ∀ S a b, Need k S a b → E.Bound S a b (B S a b)) (hs : ∀ N, ∑ a ∈ range N, ∑ b ∈ range N, (2 * B true a b + B false a b) ≤ c) :
    E.Err K (val0 (E.r2 * E.r2) + val0 (E.C * (E.L' * E.M * E.L) - E.L' * E.L * (E.L' * E.L))) c := by
  intro L f N hN M hM; rw [mem_Ico] at hN hM
  --> L : ℕ;  f : ∀ h ∈ Icc (-↑L) ↑L, Fine E.n h;  N : ℕ;  hN : K ≤ N ∧ N < L;  M : ℕ;  hM : K ≤ M ∧ M < L
  --> ⊢ ‖E.ring ![↑N, ↑M, 0, 0] {0, 1} - …‖ ≤ c
  let h (a b : ℕ) : Box := ![N, M, a - N, b - M]
  have o (a b) : (h a b).OK := by simp [h, Box.OK, all4]
  have g (a b) : h (a + 1) b = grow (h a b) 2 ∧ h a (b + 1) = grow (h a b) 3 := by simp [h, funext_iff, all4]; /-> ⊢ ↑a + 1 - ↑N = ↑a - ↑N + 1 ∧ ↑b + 1 - ↑M = ↑b - ↑M + 1 -/ omega
  have s2 (ε a b) (n : 2 ∉ ε) : E.ring (h a b) ε = E.ring (h 0 b) ε + ∑ i ∈ range a, E.ring (h i b) (insert 2 ε) := by
    induction a; simp; /-> a✝ : E.ring (h n✝ b) ε = E.ring (h 0 b) ε + ∑ i ∈ range n✝, E.ring (h i b) (insert 2 ε)  ⊢ E.ring (h (n✝ + 1) b) ε = E.ring (h 0 b) ε + ∑ i ∈ range (n✝ + 1), E.ring (h i b) (insert 2 ε) -/ rw [(g _ _).1, E.ring_grow (o _ _) n, sum_range_succ, ‹E.ring _ _ = _›, add_assoc]
  have s3 (ε a b) (n : 3 ∉ ε) : E.ring (h a b) ε = E.ring (h a 0) ε + ∑ i ∈ range b, E.ring (h a i) (insert 3 ε) := by
    induction b; simp; /-> a✝ : E.ring (h a n✝) ε = E.ring (h a 0) ε + ∑ i ∈ range n✝, E.ring (h a i) (insert 3 ε)  ⊢ E.ring (h a (n✝ + 1)) ε = E.ring (h a 0) ε + ∑ i ∈ range (n✝ + 1), E.ring (h a i) (insert 3 ε) -/ rw [(g _ _).2, E.ring_grow (o _ _) n, sum_range_succ, ‹E.ring _ _ = _›, add_assoc]
  have key : E.ring (h N M) {0, 1} - E.ring (h 0 0) {0, 1} = ∑ a ∈ range N, E.ring (h a (k a)) {2, 0, 1} +
      ∑ b ∈ range M, E.ring (h (k b) b) {3, 0, 1} + ∑ a ∈ range N, ∑ b ∈ range M, if k a ≤ b ∧ k b ≤ a then E.ring (h a b) univ else 0 := by
    rw [s3 _ N M (by decide), s2 _ N 0 (by decide)]
    --> ⊢ E.ring (h 0 0) {0, 1} + ∑ i ∈ range N, E.ring (h i 0) {2, 0, 1} + ∑ i ∈ range M, E.ring (h N i) {3, 0, 1} - E.ring (h 0 0) {0, 1} = …
    have r (a N) (l : K ≤ N) : range (k a) = {b ∈ range N | b < k a} := by ext; have := hK a; simp; /-> this : k a < K  ⊢ a✝ < k a → a✝ < N -/ omega
    simp (disch := decide) only [s2 _ N, s2 _ (k _), r _ N hN.1]
    --> ⊢ … + ∑ x ∈ range M, (E.ring (h 0 x) {3, 0, 1} + ∑ i ∈ range N, E.ring (h i x) {2, 3, 0, 1}) - E.ring (h 0 0) {0, 1} = … + ∑ x ∈ range M, (E.ring (h 0 x) {3, 0, 1} + ∑ x_1 ∈ range N with x_1 < k x, E.ring (h x_1 x) {2, 3, 0, 1}) + …
    simp (disch := decide) only [s3 _ _ (k _), r _ M hM.1, show ({2, 3, 0, 1} : Finset (Fin 4)) = univ ∧ ({3, 2, 0, 1} : Finset (Fin 4)) = univ by decide]
    --> ⊢ … + ∑ x ∈ range M, (E.ring (h 0 x) {3, 0, 1} + ∑ x_1 ∈ range N, E.ring (h x_1 x) univ) - E.ring (h 0 0) {0, 1} = ∑ x ∈ range N, (E.ring (h x 0) {2, 0, 1} + ∑ x_1 ∈ range M with x_1 < k x, E.ring (h x x_1) univ) + ∑ x ∈ range M, (E.ring (h 0 x) {3, 0, 1} + ∑ x_1 ∈ range N with x_1 < k x, E.ring (h x_1 x) univ) + …
    have (a b) (x : ℂ) : (if k a ≤ b ∧ k b ≤ a then x else 0) = x - (if b < k a then x else 0) - if a < k b then x else 0 := by
      have := hk a b; only this; /-> this : k a ≤ b ∨ k b ≤ a -/ grind only
    simp only [this, sum_filter, sum_add_distrib, sum_sub_distrib, sum_comm (s := range M)]; ring
  have b (S a b s) (g : Box) (o : g.OK) (n) (e : (∀ s, -L ≤ g s ∧ g s ≤ L) ∧ g.wd s = a ∧ g.wd (s + 1) = b) :=
    hB S a b n g s o (f g (mem_Icc.2 (forall_and.1 e.1))) e.2.1 e.2.2
  --> b : ∀ (S : Bool) (a b : ℕ) (s : Fin 4) (g : Box), g.OK → Need k S a b → (∀ (s : Fin 4), -↑L ≤ g s ∧ g s ≤ ↑L) ∧ g.wd s = a ∧ g.wd (s + 1) = b → ‖E.ring g (if S = true then {s, s + 2} else univ)‖ ≤ B S a b
  have d (a s) (g : Box) (o : g.OK) (e : (∀ s, -L ≤ g s ∧ g s < L) ∧ g.wd s = a ∧ g.wd (s + 1) = k a) (t) (n : t = s + 1 ∨ t = s + 3) :
      ‖E.ring g {t, s, s + 2}‖ ≤ ∑ b ∈ range L, B true a b := by
    grw [← sub_eq_of_eq_add' (E.ring_grow o (by rcases n with rfl | rfl <;> simp)), norm_sub_le]
    --> ⊢ ‖E.ring (grow g t) {s, s + 2}‖ + ‖E.ring g {s, s + 2}‖ ≤ ∑ b ∈ range L, B true a b
    refine le_trans (add_le_add (b true a _ s _ (o.grow t) (.inr rfl) ?_) (b true a _ s _ o (.inl rfl) ⟨fun s => (e.1 s).imp_right le_of_lt, e.2⟩))
      (add_le_sum (fun _ _ => h0 ..) (by simp; linarith [hK a]) (by simp; linarith [hK a]) (by simp))
    --> ⊢ (∀ (s : Fin 4), -↑L ≤ grow g t s ∧ grow g t s ≤ ↑L) ∧ (grow g t).wd s = a ∧ (grow g t).wd (s + 1) = k a + 1
    have := o.at s; only e n this; rw [rot4 s] at e ⊢; rcases n with rfl | rfl <;> simp [Box.wd] at e ⊢ <;> omega
  rw [← E.ring_one (h := h 0 0) (by simp [h]) (by simp [h]), show ![(N : ℤ), M, 0, 0] = h N M by simp [h], key]
  --> ⊢ ‖∑ a ∈ range N, E.ring (h a (k a)) {2, 0, 1} + ∑ b ∈ range M, E.ring (h (k b) b) {3, 0, 1} + ∑ a ∈ range N, ∑ b ∈ range M, if k a ≤ b ∧ k b ≤ a then E.ring (h a b) univ else 0‖ ≤ c
  have m {N} {f : ℕ → ℂ} {g : ℕ → ℝ} (l : N < L) (a : ∀ i, 0 ≤ g i) (b : ∀ i < N, ‖f i‖ ≤ g i) : ‖∑ i ∈ range N, f i‖ ≤ ∑ i ∈ range L, g i :=
    (norm_sum_le_of_le _ (by simpa)).trans (sum_mono_set_of_nonneg a (range_mono l.le))
  grw [← hs L]; simp only [two_mul, sum_add_distrib]
  --> ⊢ … ≤ ∑ x ∈ range L, ∑ x_1 ∈ range L, B true x x_1 + ∑ x ∈ range L, ∑ x_1 ∈ range L, B true x x_1 + ∑ x ∈ range L, ∑ x_1 ∈ range L, B false x x_1
  refine norm_add_le_of_le (norm_add_le_of_le (m hN.2 (fun _ => pos) fun a l => ?_) (m hM.2 (fun _ => pos) fun a l => ?_))
    (m hN.2 (fun _ => pos) fun a _ => m hM.2 (fun _ => pos) fun _ _ => ?_) <;> have := hK a
  --> a : ℕ;  l : a < N;  this : k a < K  ⊢ ‖E.ring (h a (k a)) {2, 0, 1}‖ ≤ ∑ x ∈ range L, B true a x
  · convert d a 0 _ (o a (k a)) (by simp [h, all4, Box.wd]; omega) 1 (by decide) using 3; /-> ⊢ {2, 0, 1} = {1, 0, 0 + 2} -/ decide
  --> a : ℕ;  l : a < M;  this : k a < K  ⊢ ‖E.ring (h (k a) a) {3, 0, 1}‖ ≤ ∑ x ∈ range L, B true a x
  · convert d a 1 _ (o (k a) a) (by simp [h, all4, Box.wd]; omega) 0 (by decide) using 3; /-> ⊢ {3, 0, 1} = {0, 1, 1 + 2} -/ decide
  --> a : ℕ;  x✝² : a < N;  x✝ : x✝¹ < M;  this : k a < K
  --> ⊢ ‖if k a ≤ x✝¹ ∧ k x✝¹ ≤ a then E.ring (h a x✝¹) univ else 0‖ ≤ B false a x✝¹
  · split; exact b false _ _ 0 _ (o _ _) ‹_› (by simp [h, all4, Box.wd]; omega); /-> h✝ : ¬(k a ≤ x✝¹ ∧ k x✝¹ ≤ a)  ⊢ ‖0‖ ≤ B false a x✝¹ -/ simp [h0]

end
end RW
end
section -- T.Plan
skip_all "AddLECancellable.add_tsub_cancel_left AddLECancellable.add_tsub_cancel_right AffineBasis.linear_combination_coord_eq_self AffineBasis.sum_coord_apply_eq_one Bool.or_self BooleanRing.mul_add_mul CategoryTheory.ObjectProperty.prop_inf_iff EuclideanDomain.div_self EuclideanDomain.mod_eq_zero EuclideanDomain.mod_self EuclideanDomain.zero_mod Field.mod_eq Fin.val_eq_zero Finset.diag_mem_sym2_mem_iff Finset.filter_const Finset.filter_eq_self Finset.filter_false Finset.filter_true Finset.forall_mem_const Finset.forall_mem_not_eq Finset.forall_mem_not_eq' Finset.prod_const Finset.prod_const_ … (12321 more characters)



/-! The sum of the bounds on all rings. -/
namespace Numerics
variable {c n k a : ℕ}
lemma ndInv_pos : 0 < ndInv c n := by rw [ndInv.eq]; /-> ⊢ 0 < ↑(ndRaw c n + 1) / 4096 -/ positivity
lemma mdInv_pos : 0 < mdInv c n k := by rw [mdInv.eq]; /-> ⊢ 0 < ndInv c (mdN c n (1 - k)) * ndInv c (mdN c n (3 - k)) -/ positivity
lemma mdA_pos : 0 < mdA c n k := by rw [mdA.eq, area.eq]; /-> ⊢ 0 < (rLo (mdR c n) k + 3) * (rLo (mdR c n) k + 4) ^ k -/ positivity
lemma mdTm_nonneg : 0 ≤ mdTm c n k a := by rw [mdTm.eq]; /-> ⊢ 0 ≤ if mdIn c n k a = 0 then ↑(area k a) / ↑(mdA c n k) / mdInv c n k ^ (a + 1) else 0 -/ positivity
end Numerics

namespace RW
noncomputable section
setup
open Numerics caseScope
variable {c m k a b : ℕ} {s : Fin 4}

lemma sum_tm (l : k < 2) (h : 999 ≤ rHi (mdR c m) k → 1.01 ≤ mdInv c m k) (N) : ∑ a ∈ range N, mdTm c m k a ≤ mdWt c m k := by
  trans ∑ a ∈ range (N + 999), mdTm c m k a + 200 * mdTm c m k (N + 999)
  --> ⊢ ∑ a ∈ range N, mdTm c m k a ≤ ∑ a ∈ range (N + 999), mdTm c m k a + 200 * mdTm c m k (N + 999)
  · rw [sum_range_add, add_assoc]; /-> ⊢ ∑ a ∈ range N, mdTm c m k a ≤ ∑ x ∈ range N, mdTm c m k x + (∑ x ∈ range 999, mdTm c m k (N + x) + 200 * mdTm c m k (N + 999)) -/ exact le_add_of_nonneg_right pos
  --> ⊢ ∑ a ∈ range (N + 999), mdTm c m k a + 200 * mdTm c m k (N + 999) ≤ mdWt c m k
  induction N with
  --> ⊢ ∑ a ∈ range (0 + 999), mdTm c m k a + 200 * mdTm c m k (0 + 999) ≤ mdWt c m k
  | zero => rw [mdWt.eq]
  | succ N ih =>
  --> ih : ∑ a ∈ range (N + 999), mdTm c m k a + 200 * mdTm c m k (N + 999) ≤ mdWt c m k
  --> ⊢ ∑ a ∈ range (N + 1 + 999), mdTm c m k a + 200 * mdTm c m k (N + 1 + 999) ≤ mdWt c m k
  suffices mdTm c m k (N + 999 + 1) ≤ 1.004 / 1.01 * mdTm c m k (N + 999) by rw [add_right_comm, sum_range_succ]; /-> this : mdTm c m k (N + 999 + 1) ≤ 1.004 / 1.01 * mdTm c m k (N + 999)  ⊢ ∑ x ∈ range (N + 999), mdTm c m k x + mdTm c m k (N + 999) + 200 * mdTm c m k (N + 999 + 1) ≤ mdWt c m k -/ linarith [(pos : 0 ≤ mdTm c m k (N + 999))]
  have : area k (N + 999 + 1) ≤ (1.004 : ℝ) * area k (N + 999) := by
    only l; interval_cases k <;> simp [area.eq] <;> linarith [N.cast_nonneg (α := ℝ), sq_nonneg (N : ℝ)]
  simp (disch := omega) only [mdTm.eq, mdIn.iff, min_eq_right]; split_ifs with e; swap; /-> e : ¬(rLo (mdR c m) k ≤ 999 ∧ 999 ≤ rHi (mdR c m) k)  ⊢ 0 ≤ 1.004 / 1.01 * 0 -/ simp
  --> e : rLo (mdR c m) k ≤ 999 ∧ 999 ≤ rHi (mdR c m) k
  --> ⊢ ↑(area k (N + 999 + 1)) / ↑(mdA c m k) / mdInv c m k ^ (N + 999 + 1 + 1) ≤ 1.004 / 1.01 * (↑(area k (N + 999)) / ↑(mdA c m k) / mdInv c m k ^ (N + 999 + 1))
  grw [this, pow_succ]; nth_grw 2 [← h e.2]; /-> ⊢ 1.004 * ↑(area k (N + 999)) / ↑(mdA c m k) / (mdInv c m k ^ (N + 1000) * 1.01) ≤ … -/ linear_combination

lemma InR.map {r e u p v y} (a : InR r e) (l : Fin 4) (h : rMap r l u p k v = 0) (_ : y + v = e l + u) : rLo p k ≤ (y : ℤ) ∧ min y 999 ≤ rHi p k := by
  have := a l; rw [rMap.iff] at h; /-> h : rLo p k + v ≤ rLo r ↑l + u ∧ (999 ≤ rHi p k ∨ rHi r ↑l < 999 ∧ rHi r ↑l + u ≤ rHi p k + v);  this : ↑(rLo r ↑l) ≤ e l ∧ min (e l) 999 ≤ ↑(rHi r ↑l) -/ omega
lemma InR.step {r p u} (R : InR r ![0, a, b, ↑(k + 1)]) (h : rStep r p u = 0) : InR p ![0, ↑(a + u), b, k] := fun k =>
  R.map k (rStep.iff.1 h k) (by cases k using four <;> rfl)

def mdGr (c m k a : ℕ) : ℝ := area k a / mdA c m k
lemma mdGr_ge (h : mdIn c m k a = 0) : 1 ≤ mdGr c m k a := by rw [mdIn.iff] at h; rw [mdGr, one_le_div pos, mdA.eq, area.eq, area.eq]; /-> h : rLo (mdR c m) k ≤ min a 999 ∧ min a 999 ≤ rHi (mdR c m) k  ⊢ ↑((rLo (mdR c m) k + 3) * (rLo (mdR c m) k + 4) ^ k) ≤ ↑((a + 3) * (a + 4) ^ k) -/ gcongr <;> omega
variable [WinFacts]
lemma src_ok (h : srcOk c m = 0) (u : 0 < mdU c m) (R : InR (mdR c m) ![a, b, 0, 0]) (g : 1 ≤ mdGr c m 1 b) :
    Src ![a, b, 0, 0] (mask c · 0) (mdGr c m 0 a * mdGr c m 1 b * mdU c m) := by
  rw [srcOk.iff] at h; generalize mdW c m = n at h; obtain ⟨pf, h⟩ := h; unfold mdGr at *
  --> g : 1 ≤ ↑(area 1 b) / ↑(mdA c m 1);  n : ℕ;  pf : ∀ p < 20, pfOk c (p - 16) 0 64 (scP (wS n) p) = 0
  --> ⊢ Src ![↑a, ↑b, 0, 0] (fun x => mask c x 0) (↑(area 0 a) / ↑(mdA c m 0) * (↑(area 1 b) / ↑(mdA c m 1)) * mdU c m)
  replace pf (k v) : see (mask c k 0) ⊤ ≤ scene (wS n) k v :=
    see_le (l := 64) (by convert pf _ (mPos_lt k _); only; rw [mPos.eq]; split <;> omega) subset_rfl (by simp)
  split_ifs at h with l; swap
  --> l : ¬n < nWin
  --> h : ∀ p < 20, ∀ h < 5, 0 < pfT (scP (wS n) p) (4 * h) → ↑(mdA c m 0 * mdA c m 1) / (2 * mdU c m) ≤ ∑ d ∈ range 4, if hasLeg h d = 0 then massR (pfT (scP (wS n) p) (4 * h + d) - 1) else 0
  · refine src_poly (μ := ↑(mdA c m 0 * mdA c m 1) / (2 * mdU c m)) pos (fun k x m => ?_) (le_of_eq (by simp [area.eq]; /-> ⊢ (↑a + 3) * (↑b + 3) * ((↑b + 4) / (2 * (↑(mdA c m 0) * ↑(mdA c m 1) / (2 * mdU c m)))) = (↑a + 3) / ↑(mdA c m 0) * ((↑b + 3) * (↑b + 4) / ↑(mdA c m 1)) * mdU c m -/ field_simp))
    --> u : 0 < mdU c m✝;  R : InR (mdR c m✝) ![↑a, ↑b, 0, 0];  g : 1 ≤ ↑(area 1 b) / ↑(mdA c m✝ 1)
    --> h : ∀ p < 20, ∀ h < 5, 0 < pfT (scP (wS n) p) (4 * h) → ↑(mdA c m✝ 0 * mdA c m✝ 1) / (2 * mdU c m✝) ≤ …
    --> k : Fin 4;  x : Shape;  m : x ∈ mask c k 0
    --> ⊢ (∀ (d : Fin 4), x.has d = true → 0 ≤ (x.p d).t) ∧ ↑(mdA c m✝ 0 * mdA c m✝ 1) / (2 * mdU c m✝) ≤ x.mass
    choose! T l n e using pf k 0 x _ ⟨m, rfl⟩; refine ⟨n, (h _ (mPos_lt k _) _ x.cls_eq.1 (l 0 rfl).pos).trans ?_⟩
    --> pf : ∀ (k : Fin 4) (v : ℤ), see (mask c k 0) ⊤ ≤ scene (wS n✝) k v;  l✝ : ¬n✝ < nWin
    --> h : ∀ p < 20, ∀ h < 5, 0 < pfT (scP (wS n✝) p) (4 * h) → … ≤ ∑ d ∈ range 4, if hasLeg h d = 0 then massR (pfT (scP (wS n✝) p) (4 * h + d) - 1) else 0
    --> T : Fin 4 → ℕ
    --> l : ∀ (d : Fin 4), x.has d = true → T d < pfT (scP (wS n✝) (mPos (↑k) (0 + 128).toNat)) (4 * x.cls + ↑d)
    --> n : ∀ (d : Fin 4), x.has d = true → 0 ≤ (fun d => (x.p d).vis ⊤) d
    --> e : ∀ (d : Fin 4), x.has d = true → (fun d => (x.p d).vis ⊤) d ≤ ↑(T d) / 4096
    --> ⊢ (∑ d ∈ range 4, if hasLeg x.cls d = 0 then massR (pfT (scP (wS n✝) (mPos (↑k) (0 + 128).toNat)) (4 * x.cls + d) - 1) else 0) ≤ x.mass
    simp only [Shape.mass, sum_range, sum_filter, x.cls_eq, massR.eq, lmass, lamR_eq]; gcongr with d; split_ifs with h; swap; /-> d : Fin 4;  a✝ : d ∈ univ;  h : ¬x.has d = true  ⊢ 0 ≤ 0 -/ rfl
    --> d : Fin 4;  a✝ : d ∈ univ;  h : x.has d = true
    --> ⊢ 1 - lam - ↑(pfT … (4 * x.cls + ↑d) - 1) / 4096 * al / (1 + lam * (↑(pfT (scP (wS n✝) (mPos (↑k) (0 + 128).toNat)) (4 * x.cls + ↑d) - 1) / 4096)) ≤ 1 - lam - (x.p d).t * al / (1 + lam * (x.p d).t)
    replace n : 0 ≤ (x.p d).t := n d h; replace e : (x.p d).t ≤ _ := e d h; grw [Nat.le_sub_one_of_lt (l d h)] at e
    --> e : (x.p d).t ≤ ↑(pfT (scP (wS n✝) (mPos (↑k) (0 + 128).toNat)) (4 * x.cls + ↑d) - 1) / 4096
    rw [sub_le_sub_iff_left, div_le_div_iff₀ pos pos]; /-> ⊢ (x.p d).t * al * … ≤ ↑(pfT (scP (wS n✝) (mPos (↑k) (0 + 128).toNat)) (4 * x.cls + ↑d) - 1) / 4096 * al * (1 + lam * (x.p d).t) -/ linear_combination al * e
  --> l : n < nWin
  --> h : scOut (wS n) = 2 ∧ rSub (mdR c m) (wR n) = 0 ∧ rHi (mdR c m) 1 ≤ min (wE n 1) 127 ∧ wE n 2 = 0 ∧ (∀ b < 14, kDig (wK n) b = 0) ∧ (∀ i < wE n 0 + 3, ∀ j < wE n 1 + 3, wSol n (127 + i + 512 * (127 + j)) 1 ≤ mdRow c m j) ∧ alR * (↑(∑ j ∈ range (wE n 1 + 3), mdRow c m j) / ↑(wU n)) ≤ mdU c m / ↑(mdA c m 0)
  obtain ⟨o, sub, hb, e2, dg, row, le⟩ := h; have so := (win_ok l (R.mono sub)).1; unfold wσ at so; simp only [o, true_or, if_true] at so
  --> o : scOut (wS n) = 2;  sub : rSub (mdR c m) (wR n) = 0;  hb : rHi (mdR c m) 1 ≤ min (wE n 1) 127
  --> e2 : wE n 2 = 0;  dg : ∀ b < 14, kDig (wK n) b = 0
  --> row : ∀ i < wE n 0 + 3, ∀ j < wE n 1 + 3, wSol n (127 + i + 512 * (127 + j)) 1 ≤ mdRow c m j
  --> le : alR * (↑(∑ j ∈ range (wE n 1 + 3), mdRow c m j) / ↑(wU n)) ≤ mdU c m / ↑(mdA c m 0)
  --> so : Sol (cutAt (digs n 2)) ![↑a, ↑b, 0, 0] (scene (wS n)) (fun x => 1) fun x => wu n (wfold n ![↑a, ↑b, 0, 0] x)
  refine ⟨_, so.mono (by rw [show digs n 2 = ∅ by simp +contextual [digs, dg]]; nofun) pf, ?_⟩
  --> ⊢ al * ∑ x ∈ box (![↑a, ↑b, 0, 0] + 1), (wu n (wfold n ![↑a, ↑b, 0, 0] x)).2 ≤ … * mdU c m
  replace hb : b ≤ wE n 1 := by have := R.out; dsimp at this; /-> this : (↑(rLo (mdR c m) 0) ≤ ↑a ∧ min (↑a) 999 ≤ ↑(rHi (mdR c m) 0)) ∧ (↑(rLo (mdR c m) 1) ≤ ↑b ∧ min (↑b) 999 ≤ ↑(rHi (mdR c m) 1)) ∧ (↑(rLo (mdR c m) 2) ≤ 0 ∧ min 0 999 ≤ ↑(rHi (mdR c m) 2)) ∧ ↑(rLo (mdR c m) 3) ≤ 0 ∧ min 0 999 ≤ ↑(rHi (mdR c m) 3) -/ omega
  have (x j) (l : j < b + 3) : (wu n (wfold n ![a, b, 0, 0] (x, -1 + j))).2 ≤ mdRow c m j / wU n := by
    only l hb e2 row; obtain ⟨x, e⟩ : ∃ y, wfold n ![a, b, 0, 0] (x, -1 + j) = (y, -1 + (j : ℤ)) := by simp [wfold, fold₂, fold, Box.ext, hb]
    --> ⊢ (wu n (wfold n ![↑a, ↑b, 0, 0] (x✝, -1 + ↑j))).2 ≤ ↑(mdRow c m j) / ↑(wU n)
    rw [e, wu]; split_ifs with h; swap; /-> h : ¬∀ (k : Fin 4), co k (x, -1 + ↑j) ≤ ↑(wE n ↑k) + 1  ⊢ 0.2 ≤ ↑(mdRow c m j) / ↑(wU n) -/ exact div_nonneg pos pos
    --> h : ∀ (k : Fin 4), co k (x, -1 + ↑j) ≤ ↑(wE n ↑k) + 1
    --> ⊢ (wv n fun x_1 => wSol n (six (x, -1 + ↑j)) x_1 * 268435456).2 ≤ ↑(mdRow c m j) / ↑(wU n)
    simp [all4, co] at h; grw [← row (x + 1).toNat (by omega) j (by omega), show 127 + _ + _ = six (x, -1 + j) by rw [six]; omega]; simp [wv]; /-> h : x ≤ ↑(wE n 0) + 1 ∧ ↑j ≤ 1 + (↑(wE n 1) + 1) ∧ -x ≤ ↑(wE n 2) + 1  ⊢ 268435456⁻¹ * (↑(wU n))⁻¹ * (↑(wSol n (six (x, -1 + ↑j)) 1) * 268435456) ≤ ↑(wSol n (six (x, -1 + ↑j)) 1) / ↑(wU n) -/ linear_combination
  trans area 0 a * (mdU c m / mdA c m 0); swap; grw [← g]; /-> ⊢ ↑(area 0 a) * (mdU c m / ↑(mdA c m 0)) ≤ ↑(area 0 a) / ↑(mdA c m 0) * 1 * mdU c m -/ linear_combination
  --> ⊢ … ≤ ↑(area 0 a) * (mdU c m / ↑(mdA c m 0))
  simp only [box, Icc_prod_def, sum_product, Int.Icc_eq_finset_map, sum_map]; change _ * ∑ i ∈ range (a + 3), ∑ j ∈ range (b + 3), (wu n (wfold n _ (_, -1 + j))).2 ≤ _
  --> ⊢ al * ∑ i ∈ range (a + 3), ∑ j ∈ range (b + 3), (wu n (wfold n ![↑a, ↑b, 0, 0] ((Nat.castEmbedding.trans (addLeftEmbedding (-(![↑a, ↑b, 0, 0] + 1) 2))) i, -1 + ↑j))).2 ≤ …
  grw [sum_le_sum fun _ _ => sum_le_sum fun j l => this _ j (mem_range.1 l), ← le, lamR_eq.2, ← hb]; simp [area.eq, ← sum_div]; /-> ⊢ al * ((↑a + 3) * ((∑ i ∈ range (b + 3), ↑(mdRow c m i)) / ↑(wU n))) ≤ (↑a + 3) * (al * ((∑ x ∈ range (b + 3), ↑(mdRow c m x)) / ↑(wU n))) -/ linear_combination

variable [CellFacts] [AutFacts] [hP : PlanFacts] {E : Sys} [Gr E.B] [E.Sound] (hc : c < nCase)
def case_sums (j : Ins) := by
  have := hP.sums _ (pair_lt hc j.2); simp only [divmod j.2, caseScope.ret, flag_zero, not_or_imp'] at this; /-> this : (∀ n < nNode c, ∀ b < 2, 1 < ndRk c n ∧ n ≤ ndP c n b → ∀ v < lvN (ndSt c n), ∀ x < nJn c ((ndS c n + 3) % 4), ∀ k < 3, ndKap c n b * ndG c (↑j) (ndP c n b) v x k ≤ ndG c (↑j) n v x k) ∧ ∑ m ∈ range (nMode c), ↑(if caS c = 0 then 1 + mdTr c m else 2) * (mdWt c m 0 * mdWt c m 1 * |mdV c (↑j) m|) ≤ dCase c ↑j -/ exact this
def nodeG (c n i v x : ℕ) : 𝒞 := (ndInv c n ^ i)⁻¹ • (j3 <| ndG c ·.1 n v x)
lemma Env.Sum.nn [Par] {e : Env E} {n c H v x} (h : e.Sum a n c H) (a : v < n) (b : x < (e 3).n) : 0 ≤ H v x := (sum_nonneg fun _ _ => h.1 _ _ _).trans (h.2 v a x b)

section
include hc
theorem node_ok [π : Par] (hπ : π.Is c) (n r w i : ℕ) (l : n < nNode c) (hs : ndS c n = s) (R : InR (ndR c n) ![0, r, w, i]) :
    Env.Pre (E.env c <| s + ·) (i + r) w i (E.lvl c s (ndSt c n)) (nodeG c n i) := by
  induction i using Nat.strong_induction_on generalizing n r with | _ i ih
  --> ih : ∀ m < i, ∀ (n r : ℕ), n < nNode c → ndS c n = ↑s → InR (ndR c n) ![0, ↑r, ↑w, ↑m] → Env.Pre (fun x => E.env c (s + x)) (m + r) w m (E.lvl c s (ndSt c n)) (nodeG c n m)
  induction n using (measure (ndRk c)).wf.induction with | _ n ih'
  --> ih' : ∀ (y : ℕ), WellFoundedRelation.rel y n → y < nNode c → ndS c y = ↑s → InR (ndR c y) ![0, ↑r, ↑w, ↑i] → Env.Pre (fun x => E.env c (s + x)) (i + r) w i (E.lvl c s (ndSt c y)) (nodeG c y i)
  have h := ndOk.iff.1 ((caOk.iff.1 (hP.cases c hc)).2.1 n l); have R3 := R 3; dsimp at R3; rw [hs] at h
  --> R3 : ↑(rLo (ndR c n) 3) ≤ ↑i ∧ min (↑i) 999 ≤ ↑(rHi (ndR c n) 3)
  have eq (v x) (a : v < lvN (ndSt c n)) (b : x < nJn c (s + 3).1) (j k) := (ndG.eq c j n v x k).trans (if_pos ⟨a, hs ▸ b⟩)
  split_ifs at h with r0 r1
  --> r0 : ndRk c n = 0;  h : rHi (ndR c n) 3 = 0 ∧ ∀ (k : Fin 4), rootOk c (↑s) (ndSt c n) ↑k = 0
  · obtain rfl : i = 0 := by omega
    --> ⊢ Env.Pre (fun x => E.env c (s + x)) (0 + r) w 0 (E.lvl c s (ndSt c n)) (nodeG c n 0)
    exact (E.root_ok hπ h.2).mono fun v a x b => le_of_eq (by ext <;> simp [nodeG, eq v x a b, r0, hs])
  --> r0 : ¬ndRk c n = 0;  r1 : ndRk c n = 1
  --> h : ndP c n 0 < n ∧ ndL c n < nLayer ∧ rStep (ndR c n) (ndR c (ndP c n 0)) 1 = 0 ∧ rStep (ndR c n) (lyR (ndL c n)) 0 = 0 ∧ ndS c (ndP c n 0) = ↑s ∧ ndInv c (ndP c n 0) = ndInv c n ∧ lyC (ndL c n) = c ∧ lyS (ndL c n) = ↑s ∧ lySt (ndL c n) 0 = ndSt c (ndP c n 0) ∧ lySt (ndL c n) 1 = ndSt c n
  · obtain ⟨p, ly, u, v, s, ρ, lc, ls, s0, s1⟩ := h
    --> ih : ∀ m < i, ∀ (n r : ℕ), n < nNode c → ndS c n = ↑s✝ → InR (ndR c n) ![0, ↑r, ↑w, ↑m] → Env.Pre (fun x => E.env c (s✝ + x)) (m + r) w m (E.lvl c s✝ (ndSt c n)) (nodeG c n m)
    --> ih' : ∀ (y : ℕ), WellFoundedRelation.rel y n → y < nNode c → ndS c y = ↑s✝ → InR (ndR c y) ![0, ↑r, ↑w, ↑i] → Env.Pre (fun x => E.env c (s✝ + x)) (i + r) w i (E.lvl c s✝ (ndSt c y)) (nodeG c y i)
    --> hs : ndS c n = ↑s✝;  p : ndP c n 0 < n;  ly : ndL c n < nLayer
    --> u : rStep (ndR c n) (ndR c (ndP c n 0)) 1 = 0;  v : rStep (ndR c n) (lyR (ndL c n)) 0 = 0
    --> s : ndS c (ndP c n 0) = ↑s✝;  ρ : ndInv c (ndP c n 0) = ndInv c n;  lc : lyC (ndL c n) = c
    --> ls : lyS (ndL c n) = ↑s✝;  s0 : lySt (ndL c n) 0 = ndSt c (ndP c n 0)
    --> s1 : lySt (ndL c n) 1 = ndSt c n
    --> ⊢ Env.Pre (fun x => E.env c (s✝ + x)) (i + r) w i (E.lvl c s✝ (ndSt c n)) (nodeG c n i)
    obtain _ | i := i; have := R.map (y := -1) 3 (rStep.iff.1 u 3) rfl; omega
    --> ih : ∀ m < i + 1, …
    --> ih' : ∀ (y : ℕ), WellFoundedRelation.rel y n → y < nNode c → ndS c y = ↑s✝ → InR (ndR c y) ![0, ↑r, ↑w, ↑(i + 1)] → Env.Pre (fun x => E.env c (s✝ + x)) (i + 1 + r) w (i + 1) (E.lvl c s✝ (ndSt c y)) (nodeG c y (i + 1))
    --> R : InR (ndR c n) ![0, ↑r, ↑w, ↑(i + 1)]
    --> R3 : ↑(rLo (ndR c n) 3) ≤ ↑(i + 1) ∧ min (↑(i + 1)) 999 ≤ ↑(rHi (ndR c n) 3)
    --> ⊢ Env.Pre (fun x => E.env c (s✝ + x)) (i + 1 + r) w (i + 1) (E.lvl c s✝ (ndSt c n)) (nodeG c n (i + 1))
    refine (s1 ▸ E.layer_ok (r := r) hπ (G := nodeG c (ndP c n 0) i) ?_ ly ⟨lc, ls⟩ rfl (R.step v)).mono
      fun v a x b => le_of_eq ?_
    --> ⊢ Env.Pre (fun x => E.env c (s✝ + x)) (i + 1 + r) w i (E.lvl c s✝ (lySt (ndL c n) 0)) (nodeG c (ndP c n 0) i)
    · rw [s0, add_right_comm]; /-> ⊢ Env.Pre (fun x => E.env c (s✝ + x)) (i + r + 1) w i (E.lvl c s✝ (ndSt c (ndP c n 0))) (nodeG c (ndP c n 0) i) -/ exact ih i (by simp) _ (r + 1) (p.trans l) s (R.step u)
    --> v : ℕ;  a : v < (E.lvl c s✝ (ndSt c n)).n;  x : ℕ;  b : x < (E.env c (s✝ + 3)).n
    --> ⊢ (∑ k ∈ range (lyDeg (ndL c n) v), nodeG c (ndP c n 0) i (egSrc (lyEdge (ndL c n) v k)) x * fun x => j3 (egM (lyEdge (ndL c n) v k) ↑x)) = nodeG c n (i + 1) v x
    simp only [nodeG, smul_mul_assoc, ← smul_sum, pow_succ, mul_inv, mul_smul, ρ]; apply congrArg; rw [eq_inv_smul_iff₀ pos]
    --> ⊢ (ndInv c n • ∑ x_1 ∈ range (lyDeg (ndL c n) v), (fun x_2 => j3 (ndG c (↑x_2) (ndP c n 0) (egSrc (lyEdge (ndL c n) v x_1)) x)) * fun x => j3 (egM (lyEdge (ndL c n) v x_1) ↑x)) = fun x_1 => j3 (ndG c (↑x_1) n v x)
    ext1; simp only [Pi.smul_apply, Finset.sum_apply, Pi.mul_apply, j3_mul, j3_sum]; /-> x✝ : Ins  ⊢ (long) -/ ext <;> simp [eq v x a b, r1, p]
  --> r0 : ¬ndRk c n = 0;  r1 : ¬ndRk c n = 1
  --> h : rJoin (ndR c n) (ndR c (ndP c n 0)) (ndR c (ndP c n 1)) = 0 ∧ ∀ b < 2, upOk c n (ndP c n b) = 0
  have up (b) (hb : b < 2) (R : InR (ndR c (ndP c n b)) ![0, r, w, i]) : Env.Pre (E.env c <| s + ·) (i + r) w i (E.lvl c s (ndSt c n)) (nodeG c n i) := by
    obtain ⟨p, s, st, rk, k⟩ := upOk.iff.1 (h.2 b hb); replace ih := st ▸ ih' _ rk p (s.trans hs) R; replace R := R 3; dsimp at R
    --> ih' : ∀ (y : ℕ), WellFoundedRelation.rel y n → y < nNode c → ndS c y = ↑s✝ → InR (ndR c y) ![0, ↑r, ↑w, ↑i] → Env.Pre (fun x => E.env c (s✝ + x)) (i + r) w i (E.lvl c s✝ (ndSt c y)) (nodeG c y i)
    --> hs : ndS c n = ↑s✝;  p : ndP c n b < nNode c;  s : ndS c (ndP c n b) = ndS c n
    --> st : ndSt c (ndP c n b) = ndSt c n;  rk : ndRk c (ndP c n b) < ndRk c n
    --> k : ndInv c n ≤ ndInv c (ndP c n b) ∨ rHi (ndR c (ndP c n b)) 3 < 999
    --> ih : Env.Pre (fun x => E.env c (s✝ + x)) (i + r) w i (E.lvl c s✝ (ndSt c n)) (nodeG c (ndP c n b) i)
    --> R : ↑(rLo (ndR c (ndP c n b)) 3) ≤ ↑i ∧ min (↑i) 999 ≤ ↑(rHi (ndR c (ndP c n b)) 3)
    --> ⊢ Env.Pre (fun x => E.env c (s✝ + x)) (i + r) w i (E.lvl c s✝ (ndSt c n)) (nodeG c n i)
    replace k : (ndInv c n / ndInv c (ndP c n b)) ^ i ≤ ndKap c n b := by
      only R k; simp only [ndKap.eq]; split_ifs with h; /-> s : Fin 4;  h : ndInv c n ≤ ndInv c (ndP c n b)  ⊢ (ndInv c n / ndInv c (ndP c n b)) ^ i ≤ (ndInv c n / ndInv c (ndP c n b)) ^ rLo (ndR c (ndP c n b)) 3 -/ exact pow_le_pow_of_le_one pos (div_le_one_of_le₀ h pos) (by omega)
      --> s : Fin 4;  h : ¬ndInv c n ≤ ndInv c (ndP c n b)
      --> ⊢ (ndInv c n / ndInv c (ndP c n b)) ^ i ≤ (ndInv c n / ndInv c (ndP c n b)) ^ rHi (ndR c (ndP c n b)) 3
      exact pow_le_pow_right₀ ((one_le_div pos).2 (by linarith)) (by have := k.resolve_left h; /-> this : rHi (ndR c (ndP c n b)) 3 < 999  ⊢ i ≤ rHi (ndR c (ndP c n b)) 3 -/ omega)
    refine ih.mono fun v a x e => ?_; have nn := (smul_nonneg_iff_nonneg_of_pos_left pos).1 (ih.choose_spec.1.nn a e)
    --> v : ℕ;  a : v < (E.lvl c s✝ (ndSt c n)).n;  x : ℕ;  e : x < (E.env c (s✝ + 3)).n
    --> nn : 0 ≤ fun x_1 => j3 (ndG c (↑x_1) (ndP c n b) v x)  ⊢ nodeG c (ndP c n b) i v x ≤ nodeG c n i v x
    rw [nodeG, nodeG, le_inv_smul_iff_of_pos pos, smul_smul, ← div_eq_mul_inv, ← div_pow]
    --> ⊢ ((ndInv c n / ndInv c (ndP c n b)) ^ i • fun x_1 => j3 (ndG c (↑x_1) (ndP c n b) v x)) ≤ fun x_1 => j3 (ndG c (↑x_1) n v x)
    refine (smul_le_smul_of_nonneg_right k nn).trans fun j => (j3_le (c := (ndKap c n b * ndG c j (ndP c n b) v x ·))).2 fun k hk => ?_
    --> j : Ins;  k : ℕ;  hk : k < 3  ⊢ ndKap c n b * ndG c (↑j) (ndP c n b) v x k ≤ ndG c (↑j) n v x k
    obtain q | q := le_or_gt n (ndP c n b); /-> q : n ≤ ndP c n b -/ exact (case_sums hc j).1 n l b hb ⟨by omega, q⟩ v a x (hs ▸ e) k hk
    --> q : ndP c n b < n
    rw [eq v x a e, if_neg r0, if_neg r1]; /-> ⊢ … ≤ max (if ndP c n 0 < n then ndKap c n 0 * ndG c (↑j) (ndP c n 0) v x k else 0) (if ndP c n 1 < n then ndKap c n 1 * ndG c (↑j) (ndP c n 1) v x k else 0) -/ interval_cases b <;> simp [q]
  obtain ⟨m, o⟩ := rJoin.iff.1 h.1
  --> m : ∀ (k : Fin 4), ↑k = 3 ∨ rMap (ndR c n) (↑k) 0 (ndR c (ndP c n 0)) (↑k) 0 = 0 ∧ rMap (ndR c n) (↑k) 0 (ndR c (ndP c n 1)) (↑k) 0 = 0
  --> o : rLo (ndR c (ndP c n 0)) 3 ≤ rLo (ndR c n) 3 ∧ rLo (ndR c (ndP c n 1)) 3 ≤ rHi (ndR c (ndP c n 0)) 3 + 1 ∧ rHi (ndR c n) 3 ≤ rHi (ndR c (ndP c n 1)) 3
  by_cases e : min i 999 ≤ rHi (ndR c (ndP c n 0)) 3 <;> [apply up 0 pos; apply up 1 one_lt_two] <;> only e m o R R3 <;> intro k <;> obtain h | h := m k
  --> e : min i 999 ≤ rHi (ndR c (ndP c n 0)) 3;  k : Fin 4;  h : ↑k = 3
  --> ⊢ ↑(rLo (ndR c (ndP c n 0)) ↑k) ≤ ![0, ↑r, ↑w, ↑i] k ∧ min (![0, ↑r, ↑w, ↑i] k) 999 ≤ ↑(rHi (ndR c (ndP c n 0)) ↑k)
  all_goals first | (cases (Fin.ext h : k = 3); dsimp; omega) | exact R.map k (u := 0) (v := 0) (by simp only [h]) rfl

theorem mode_ok (l : m < nMode c) (ha : mdIn c m 0 a = 0) (hb : mdIn c m 1 b = 0) :
    E.Bound (caS c ≠ 0) a b (mdTm c m 0 a * mdTm c m 1 b * (1.001 * ∑ j ∈ range 5, |mdV c j m|)) := by
  obtain ⟨ex, -, h, t, k, un⟩ := caOk.iff.1 (hP.cases c hc); obtain ⟨u, z, src, sd, -⟩ := mdOk.iff.1 (h m l)
  --> ex : ∀ (k : Fin 4), exitOk c ↑k = 0;  h : ∀ m < nMode c, mdOk c m = 0;  t : pTh (caPar c) 1 = 4096
  --> k : 1 ≤ 1024 * kapR c 1
  --> un : ∀ n < 1024, n = 0 ∨ 1 ≤ ↑n * ∑ j ∈ range 4, kapR c (j + 1) * (↑(pTh (caPar c) (j + 1)) / 4096) ^ n
  --> u : 1 ≤ mdU c m;  z : rLo (mdR c m) 2 + rLo (mdR c m) 3 = 0;  src : srcOk c m = 0
  --> sd : ∀ (k : Fin 4), mdSide c m ↑k = 0
  have k0 (j) : 0 ≤ kapR c j := by rw [kapR.eq]; /-> ⊢ 0 ≤ ↑(pKa (caPar c) j) / 1048576 -/ positivity
  obtain ⟨π, hπ⟩ : ∃ π : Par, π.Is c := by
    refine ⟨⟨(pTh (caPar c) · / 4096), (kapR c ·), dBeta, ⟨CellFacts.unit.2.2.2, fun _ => ⟨pos, pos⟩⟩, fun N n => ?_⟩, rfl, fun _ => rfl, fun _ => rfl⟩
    --> N : ℕ;  n : N ≠ 0  ⊢ 1 ≤ ↑N * ∑ j ∈ {0}ᶜ, kapR c ↑j * (↑(pTh (caPar c) ↑j) / 4096) ^ N
    obtain l | l := lt_or_ge N 1024
    --> l : N < 1024
    · rw [← Fin.image_succ_univ, sum_image (Fin.succ_injective _).injOn]; /-> ⊢ 1 ≤ ↑N * ∑ x, kapR c ↑x.succ * (↑(pTh (caPar c) ↑x.succ) / 4096) ^ N -/ exact (un N l).resolve_left n
    --> l : 1024 ≤ N
    grw [← single_le_sum (a := 1) (fun _ _ => pos) (by decide)]; simp [t]; grw [← l]; /-> ⊢ 1 ≤ ↑1024 * kapR c 1 -/ exact k
  have R : InR (mdR c m) ![a, b, 0, 0] := by rw [mdIn.iff] at ha hb; simp only [InR, all4]; dsimp; /-> ha : rLo (mdR c m) 0 ≤ min a 999 ∧ min a 999 ≤ rHi (mdR c m) 0;  hb : rLo (mdR c m) 1 ≤ min b 999 ∧ min b 999 ≤ rHi (mdR c m) 1  ⊢ (↑(rLo (mdR c m) 0) ≤ ↑a ∧ min (↑a) 999 ≤ ↑(rHi (mdR c m) 0)) ∧ (↑(rLo (mdR c m) 1) ≤ ↑b ∧ min (↑b) 999 ≤ ↑(rHi (mdR c m) 1)) ∧ (↑(rLo (mdR c m) 2) ≤ 0 ∧ min 0 999 ≤ ↑(rHi (mdR c m) 2)) ∧ ↑(rLo (mdR c m) 3) ≤ 0 ∧ min 0 999 ≤ ↑(rHi (mdR c m) 3) -/ omega
  replace sd (s) : Env.Side (E.env c <| s + ·) (![b, a, b, a] s + 1) (![a, b, a, b] s) (nodeG c (mdN c m s) (![b, a, b, a] s + 1)) := by
    obtain ⟨l, e, t, h⟩ := mdSide.iff.1 (sd s); refine E.exit_ok (ex s) (t ▸ node_ok hc hπ _ 0 _ _ l e ?_)
    --> l : mdN c m ↑s < nNode c;  e : ndS c (mdN c m ↑s) = ↑s;  t : ndSt c (mdN c m ↑s) = caExit c ↑s
    --> h : ∀ (k : Fin 4), rMap (mdR c m) (if ↑k < 2 then 2 else (↑s + ↑k) % 2) (↑k / 3) (ndR c (mdN c m ↑s)) (↑k) 0 = 0
    --> ⊢ InR (ndR c (mdN c m ↑s)) ![0, ↑0, ↑(![a, b, a, b] s), ↑(![b, a, b, a] s + 1)]
    only R h; refine fun k => R.map (u := k / 3) (v := 0) (if k < 2 then 2 else (s + k) % 2) (by convert h k; only; decide +revert) ?_
    --> k : Fin 4  ⊢ … k + ↑0 = ![↑a, ↑b, 0, 0] (if k < 2 then 2 else (s + k) % 2) + ↑(↑k / 3)
    cases s using four <;> cases k using four <;> rfl
  have g := one_le_mul_of_one_le_of_one_le (mdGr_ge ha) (mdGr_ge hb)
  --> g : 1 ≤ mdGr c m 0 a * mdGr c m 1 b
  refine (mode_le ?_ ?_ (one_le_mul_of_one_le_of_one_le g u) (src_ok src pos R (mdGr_ge hb)) sd).mono ?_
  --> ⊢ Env.OK (E.env c)
  iterate 2 · only; by_cases h : caS c = 0 <;> simp [Env.OK, all4, caB.iff, caM.eq, h]
  --> ⊢ 1.001 * bnd (mdGr c m 0 a * mdGr c m 1 b * mdU c m) (tr4 (fun x => (E.env c x).n) fun s => nodeG c (mdN c m ↑s) (![b, a, b, a] s + 1)) ≤ mdTm c m 0 a * mdTm c m 1 b * …
  generalize e : tr4 _ _ = X
  --> X : 𝒞;  e : (tr4 (fun x => (E.env c x).n) fun s => nodeG c (mdN c m ↑s) (![b, a, b, a] s + 1)) = X
  --> ⊢ 1.001 * bnd … X ≤ …
  have n : 0 ≤ X := e ▸ sum_nonneg fun x h => prod_nonneg fun s _ => by simp at h; /-> x : Fin 4 → ℕ;  s : Fin 4;  x✝ : s ∈ univ;  h : ∀ (a : Fin 4), x a < nJn c ↑a  ⊢ 0 ≤ (fun s => nodeG c (mdN c m ↑s) (![b, a, b, a] s + 1)) s (x s) (x (s + 3)) -/ exact (sd s).choose_spec.1.nn (by simp [h]) (h _)
  replace e : X = ((mdInv c m 0 ^ (a + 1))⁻¹ * (mdInv c m 1 ^ (b + 1))⁻¹) • (j3 <| mdT c ·.1 m) := by
    subst e; only; ext1 j; rw [tr4, sum_pi4, Pi.smul_apply, funext (mdT.eq c j m)]
    --> j : Ins  ⊢ (long)
    simp only [← j3_sum, ← j3_mul]; simp only [fun t y x => funext (mdH.eq c j m t y x), ← j3_sum, ← j3_mul]
    simp [nodeG, Fin.prod_univ_four, smul_smul, ← smul_sum, sum_mul_sum]; congr 1; simp [mdInv.eq]; /-> ⊢ (ndInv c (mdN c m 3) ^ (a + 1))⁻¹ * ((ndInv c (mdN c m 2) ^ (b + 1))⁻¹ * ((ndInv c (mdN c m 1) ^ (a + 1))⁻¹ * (ndInv c (mdN c m 0) ^ (b + 1))⁻¹)) = ((ndInv c (mdN c m 1) * ndInv c (mdN c m 3)) ^ (a + 1))⁻¹ * ((ndInv c (mdN c m 0) * ndInv c (mdN c m 2)) ^ (b + 1))⁻¹ -/ ring
    rw [sum_comm]; congr! 1; rw [sum_comm_cycle]; ac_rfl
  have : bnd (mdGr c m 0 a * mdGr c m 1 b * mdU c m) X ≤ mdGr c m 0 a * mdGr c m 1 b * bnd (mdU c m) X := by
    only n g u; generalize mdGr c m 0 a * _ = t at *; simp only [Pi.le_def, Jet.le_def] at n; dsimp at n; rw [← bnd_smul]; unfold bnd
    --> t : ℝ;  g : 1 ≤ t;  n : ∀ (i : Ins), 0 ≤ (X i).o ∧ 0 ≤ (X i).a ∧ 0 ≤ (X i).b ∧ 0 ≤ (X i).c
    --> ⊢ 2 * Par.β * (X 0).c + ∑ j ∈ {0}ᶜ, Par.κ j * ((X j).c + √(t * mdU c m) * ((X j).a + (X j).b) + √2 * (t * mdU c m) * (X j).o) ≤ 2 * Par.β * ((t • X) 0).c + ∑ j ∈ {0}ᶜ, Par.κ j * (((t • X) j).c + √(mdU c m) * (((t • X) j).a + ((t • X) j).b) + √2 * mdU c m * ((t • X) j).o)
    gcongr _ * ?_ + ∑ j ∈ _, _ * (?_ + ?_ + ?_) <;> dsimp; grw [← g, one_mul]; /-> j : Ins;  a✝ : j ∈ {0}ᶜ  ⊢ (X j).c ≤ t * (X j).c -/ grw [← g, one_mul]
    --> j : Ins;  a✝ : j ∈ {0}ᶜ
    --> ⊢ √(t * mdU c m) * ((X j).a + (X j).b) ≤ √(mdU c m) * (t * (X j).a + t * (X j).b)
    grw [Real.sqrt_mul pos, Real.sqrt_le_self_iff.2 (.inr g)]; /-> ⊢ t * √(mdU c m) * ((X j).a + (X j).b) ≤ √(mdU c m) * (t * (X j).a + t * (X j).b) -/ all_goals linear_combination
  have v : bnd (mdU c m) (j3 <| mdT c ·.1 m) = ∑ j ∈ range 5, mdV c j m := by
    rw [sum_range, Fintype.sum_eq_add_sum_compl 0]; /-> ⊢ (bnd (mdU c m) fun x => j3 (mdT c (↑x) m)) = mdV c (↑0) m + ∑ i ∈ {0}ᶜ, mdV c (↑i) m -/ simp [bnd, mdV.eq, hπ.1, hπ.2.2, two_mul, sum_ite_of_false]
  grw [this, e, bnd_smul, v, sum_le_sum fun _ _ => le_abs_self _]; simp [mdTm.eq, ha, hb, mdGr]; /-> ⊢ 1.001 * (↑(area 0 a) / ↑(mdA c m 0) * (↑(area 1 b) / ↑(mdA c m 1)) * ((mdInv c m 0 ^ (a + 1))⁻¹ * (mdInv c m 1 ^ (b + 1))⁻¹ * ∑ i ∈ range 5, |mdV c i m|)) ≤ ↑(area 0 a) / ↑(mdA c m 0) / mdInv c m 0 ^ (a + 1) * (↑(area 1 b) / ↑(mdA c m 1) / mdInv c m 1 ^ (b + 1)) * (1.001 * ∑ i ∈ range 5, |mdV c i m|) -/ linear_combination
end

theorem err_ok : E.Err 999 (val0 (E.r2 * E.r2) + val0 (E.C * (E.L' * E.M * E.L) - E.L' * E.L * (E.L' * E.L))) (dTail 1) := by
  have cv (a) := hP.cover (min a 999) (by omega); have cv' (a b) := (cv a).2.2.2 (min b 999) (by omega)
  --> cv : ∀ (a : ℕ), kOf (min a 999) < 999 ∧ cvOk 1 (min a 999) (kOf (min a 999)) = 0 ∧ cvOk 1 (min a 999) (kOf (min a 999) + 1) = 0 ∧ ∀ b < 1000, if kOf (min a 999) ≤ b then ¬kOf b ≤ min a 999 ∨ cvOk 0 (min a 999) b = 0 else kOf b ≤ min a 999
  --> cv' : ∀ (a b : ℕ), if kOf (min a 999) ≤ min b 999 then ¬kOf (min b 999) ≤ min a 999 ∨ cvOk 0 (min a 999) (min b 999) = 0 else kOf (min b 999) ≤ min a 999
  let F (c m a b) := mdTm c m 0 a * mdTm c m 1 b * (1.001 * ∑ j ∈ range 5, |mdV c j m|)
  have F0 (c m a b) : 0 ≤ F c m a b := pos
  let B (S : Bool) (a b) := ∑ c ∈ range nCase, ∑ m ∈ range (nMode c), if S ↔ caS c ≠ 0 then F c m a b + (if S then 0 else mdTr c m) * F c m b a else 0
  have key (S : Bool) (a b) (h : cvOk S.toNat (min a 999) (min b 999) = 0) : E.Bound S a b (B S a b) := by
    rw [cvOk.iff] at h; generalize cvOf _ _ _ 0 = c, cvOf _ _ _ 1 = m at h; obtain ⟨hc, l, e, h⟩ := h
    --> c m : ℕ;  hc : c < nCase;  l : m < nMode c;  e : caS c = S.toNat
    --> h : mdIn c m 0 (min a 999) = 0 ∧ mdIn c m 1 (min b 999) = 0 ∨ S.toNat = 0 ∧ mdTr c m = 1 ∧ mdIn c m 0 (min b 999) = 0 ∧ mdIn c m 1 (min a 999) = 0
    replace e : S = decide (caS c ≠ 0) := by simp [e]
    unfold B; refine .mono ?_ ((single_le_sum (fun _ _ => pos) (mem_range.2 hc)).trans' (single_le_sum (fun _ _ => pos) (mem_range.2 l))); rw [if_pos (by simp [e])]
    --> ⊢ E.Bound S a b (F c m a b + ↑(if S = true then 0 else mdTr c m) * F c m b a)
    have this (k a) : mdIn c m k (min a 999) = mdIn c m k a := by simp [mdIn.eq]
    simp [this] at h; obtain ⟨a, b⟩ | ⟨rfl, t, a, b⟩ := h <;> have := e ▸ mode_ok (E := E) hc l a b
    --> a : mdIn c m 0 a✝ = 0;  b : mdIn c m 1 b✝ = 0
    --> this : E.Bound S a✝ b✝ (mdTm c m 0 a✝ * mdTm c m 1 b✝ * (1.001 * ∑ j ∈ range 5, |mdV c j m|))
    --> ⊢ E.Bound S a✝ b✝ (F c m a✝ b✝ + ↑(if S = true then 0 else mdTr c m) * F c m b✝ a✝)
    exacts [this.mono (le_add_of_nonneg_right pos), this.symm.mono (le_add_of_nonneg_of_le pos (by simp [t, F]))]
  refine tele (k := fun a => kOf (min a 999)) B (fun a b => ?_) (cv · |>.1) (fun _ _ _ => pos) (fun S a b n => key S a b ?_) fun N => ?_
  --> a b : ℕ  ⊢ kOf (min a 999) ≤ b ∨ kOf (min b 999) ≤ a
  · have := cv' a b; /-> this : if kOf (min a 999) ≤ min b 999 then ¬kOf (min b 999) ≤ min a 999 ∨ cvOk 0 (min a 999) (min b 999) = 0 else kOf (min b 999) ≤ min a 999 -/ split at this <;> omega
  --> S : Bool;  a b : ℕ;  n : Need (fun a => kOf (min a 999)) S a b
  --> ⊢ cvOk S.toNat (min a 999) (min b 999) = 0
  · have x := cv' a b; have y := (cv b).1; obtain ⟨u, v, w, -⟩ := cv a; only x y u v w n; /-> x : if kOf (min a 999) ≤ min b 999 then ¬kOf (min b 999) ≤ min a 999 ∨ cvOk 0 (min a 999) (min b 999) = 0 else kOf (min b 999) ≤ min a 999;  y : kOf (min b 999) < 999;  u : kOf (min a 999) < 999;  v : cvOk 1 (min a 999) (kOf (min a 999)) = 0;  w : cvOk 1 (min a 999) (kOf (min a 999) + 1) = 0 -/ cases S <;> simp [Need] at * <;> grind only [= Nat.min_def]
  --> N : ℕ  ⊢ ∑ a ∈ range N, ∑ b ∈ range N, (2 * B true a b + B false a b) ≤ dTail 1
  grw [← hP.total]; simp only [B, mul_sum (s := range nCase), mul_sum (a := (2 : ℝ)), ← sum_add_distrib]; rw [sum_comm_cycle]; gcongr with c hc; rw [mem_range] at hc
  --> c : ℕ;  hc : c < nCase
  --> ⊢ ∑ x ∈ range N, ∑ y ∈ range N, ∑ x_1 ∈ range (nMode c), ((2 * if True ↔ caS c ≠ 0 then F c x_1 x y + ↑(if True then 0 else mdTr c x_1) * F c x_1 y x else 0) + if false = true ↔ caS c ≠ 0 then F c x_1 x y + ↑(if false = true then 0 else mdTr c x_1) * F c x_1 y x else 0) ≤ 1.001 * ∑ j ∈ range 5, dCase c j
  grw [sum_range (dCase c), ← sum_le_sum fun j _ => (case_sums hc j).2, sum_comm (s := univ), sum_comm_cycle, mul_sum]; gcongr with m l
  --> m : ℕ;  l : m ∈ range (nMode c)
  --> ⊢ ∑ x ∈ range N, ∑ y ∈ range N, ((2 * if True ↔ caS c ≠ 0 then F c m x y + ↑(if True then 0 else mdTr c m) * F c m y x else 0) + if false = true ↔ caS c ≠ 0 then F c m x y + ↑(if false = true then 0 else mdTr c m) * F c m y x else 0) ≤ 1.001 * ∑ x, ↑(if caS c = 0 then 1 + mdTr c m else 2) * (mdWt c m 0 * mdWt c m 1 * |mdV c (↑x) m|)
  have w (k h) := sum_tm h ((mdOk.iff.1 ((caOk.iff.1 (hP.cases c hc)).2.2.1 m (mem_range.1 l))).2.2.2.2 k h) N
  --> w : ∀ k < 2, ∑ a ∈ range N, mdTm c m k a ≤ mdWt c m k
  have := le_trans (a := 0) pos (w 1 one_lt_two); simp only [← mul_sum]; grw [← w 0 pos, ← w 1 one_lt_two]
  --> this : 0 ≤ mdWt c m 1
  --> ⊢ … ≤ 1.001 * (… * (((∑ a ∈ range N, mdTm c m 0 a) * ∑ a ∈ range N, mdTm c m 1 a) * ∑ i, |mdV c (↑i) m|))
  by_cases h : caS c = 0 <;> simp [h, F, sum_range (n := 5), sum_add_distrib, ← mul_sum, ← sum_mul] <;> linear_combination

end
end RW
end
section -- T.Walk
skip_all "AffineBasis.linear_combination_coord_eq_self AffineBasis.sum_coord_apply_eq_one BooleanRing.mul_add_mul BooleanRing.mul_one_add_self CharP.cast_eq_zero EuclideanDomain.div_self Fin.forall_fin_zero Fin.is_lt Fin.val_eq_zero Finset.diag_mem_sym2_mem_iff Finset.filter_const Finset.filter_false Finset.filter_true Finset.forall_mem_const Finset.forall_mem_not_eq Finset.forall_mem_not_eq' Finset.prod_const_one Finset.prod_dite_irrel Finset.prod_div_distrib Finset.prod_inv_distrib Finset.prod_ite_irrel Finset.sum_boole Finset.sum_dite_eq Finset.sum_dite_eq' Finset.sum_dite_irrel Finset.sum_ … (17843 more characters)


/-! The Green function among traps gives the lifetime of the walk. -/
namespace RW.Walk
noncomputable section
setup
open Problem (step visited survival)

abbrev WS := Finset Site × Site
def nxt (s : WS) (d : Fin 4) : WS := (insert (s.2 + step d) s.1, s.2 + step d)
def avg (f : WS → ℝ) (s : WS) : ℝ := (∑ d, f (nxt s d)) / 4
def run {n : ℕ} (w : Fin n → Fin 4) : WS := (visited w, ∑ k, step (w k))
def Ex (n : ℕ) (f : WS → ℝ) : ℝ := (∑ w : Fin n → Fin 4, f (run w)) / 4 ^ n
variable {n : ℕ} {f f' : WS → ℝ} {s : WS}

lemma run_zero (w : Fin 0 → Fin 4) : run w = ({0}, 0) := by simp [run, visited]
lemma run_snoc (w : Fin n → Fin 4) (d : Fin 4) : run (Fin.snoc w d) = nxt (run w) d := …  -- left out, as it's much like another proof

lemma Ex_zero : Ex 0 f = f ({0}, 0) := by simp [Ex, run_zero]
lemma Ex_succ : Ex (n + 1) f = Ex n (avg f) := by
  unfold Ex avg
  rw [← (Fin.snocEquiv fun _ => Fin 4).sum_comp, Fintype.sum_prod_type_right, ← sum_div, div_div, pow_succ']
  simp only [← run_snoc]; rfl

def len (a : Site) := a.1.natAbs + a.2.natAbs
def Reach (n) (s : WS) := s.2 ∈ s.1 ∧ #s.1 ≤ n + 1 ∧ ∀ a ∈ s.1, len a < #s.1
lemma Reach.le (h : Reach n s) : ∀ d, len (s.2 + step d) ≤ #s.1 := by have := h.2.2 _ h.1; simp [all4, step, len] at this ⊢; /-> this : s.2.1.natAbs + s.2.2.natAbs < #s.1  ⊢ (s.2.1 + 1).natAbs + s.2.2.natAbs ≤ #s.1 ∧ (s.2.1 + -1).natAbs + s.2.2.natAbs ≤ #s.1 ∧ s.2.1.natAbs + (s.2.2 + 1).natAbs ≤ #s.1 ∧ s.2.1.natAbs + (s.2.2 + -1).natAbs ≤ #s.1 -/ omega

lemma reach_run (w : Fin n → Fin 4) : Reach n (run w) := by
  induction w using Fin.snocInduction with
  --> ⊢ Reach 0 (run Fin.elim0)
  | elim0 => simp [run_zero, Reach, len]
  | snoc w d ih =>
    --> w : Fin n✝ → Fin 4;  d : Fin 4;  ih : Reach n✝ (run w)  ⊢ Reach (n✝ + 1) (run (Fin.snoc w d))
    rw [run_snoc]; have := ih.le d
    --> this : len ((run w).2 + step d) ≤ #(run w).1  ⊢ Reach (n✝ + 1) (nxt (run w) d)
    generalize run w = s at *
    --> s : WS;  ih : Reach n✝ s;  this : len (s.2 + step d) ≤ #s.1  ⊢ Reach (n✝ + 1) (nxt s d)
    by_cases h : s.2 + step d ∈ s.1 <;> simp [Reach, nxt, h, -Prod.forall] at ih ⊢ <;> grind only

lemma Ex_mono (h : ∀ s, Reach n s → f s ≤ f' s) : Ex n f ≤ Ex n f' := by unfold Ex; gcongr with w; /-> w : Fin n → Fin 4;  a✝ : w ∈ univ  ⊢ f (run w) ≤ f' (run w) -/ exact h _ (reach_run w)
lemma Ex_add : Ex n (fun s => f s + f' s) = Ex n f + Ex n f' := by simp [Ex, sum_add_distrib, add_div]
lemma Ex_mul {c} : Ex n (fun s => c * f s) = c * Ex n f := by simp [Ex, ← mul_sum, mul_div]
lemma Ex_const {c} : Ex n (fun _ => c) = c := by simp [Ex]

def nsq (a : Site) : ℝ := a.1 ^ 2 + a.2 ^ 2
lemma nsq_le {a r} (h : len a ≤ r) : nsq a ≤ r ^ 2 := by grw [← h]; simp [nsq, len, add_sq]; /-> ⊢ 0 ≤ 2 * |↑a.1| * |↑a.2| -/ positivity

lemma lyapunov (a b : ℕ → ℝ) (h : ∀ r : ℕ, 0 ≤ a r ∧ a (r + 1) ≤ a r ∧ a r * r ^ 2 ≤ b r ∧ b (r + 1) - a (r + 1) * r ^ 2 ≤ b r - a r * r ^ 2) :
    ∃ G : ℕ → ℝ, ∀ n, 0 ≤ G n ∧ G n ≤ Ex n (b #·.1) ∧ Ex n (a #·.1) + G (n + 1) ≤ G n := by
  refine ⟨(Ex · fun s => b #s.1 - a #s.1 * nsq s.2), fun n => ⟨Ex_const.ge.trans <| Ex_mono fun s r => ?_,
    Ex_mono fun _ _ => sub_le_self _ (by unfold nsq; positivity), ?_⟩⟩
  --> n : ℕ;  s : WS;  r : Reach n s  ⊢ 0 ≤ b #s.1 - a #s.1 * nsq s.2
  · grw [nsq_le (r.2.2 _ r.1).le]; /-> ⊢ 0 ≤ b #s.1 - a #s.1 * ↑(#s.1) ^ 2 -/ simp [h]
  --> n : ℕ
  --> ⊢ (Ex n fun x => a #x.1) + (fun x => Ex x fun s => b #s.1 - a #s.1 * nsq s.2) (n + 1) ≤ (fun x => Ex x fun s => b #s.1 - a #s.1 * nsq s.2) n
  dsimp; rw [Ex_succ, ← Ex_add]; refine Ex_mono fun s r => ?_
  --> s : WS;  r : Reach n s
  --> ⊢ a #s.1 + avg (fun s => b #s.1 - a #s.1 * nsq s.2) s ≤ b #s.1 - a #s.1 * nsq s.2
  grw [avg, sum_le_sum (g := fun d => b #s.1 - a #s.1 * nsq (s.2 + step d)) fun d _ => ?_]
  --> ⊢ a #s.1 + (∑ i, (b #s.1 - a #s.1 * nsq (s.2 + step i))) / 4 ≤ b #s.1 - a #s.1 * nsq s.2
  · simp [Fin.sum_univ_four, nsq, step]; /-> ⊢ a #s.1 + (4 * b #s.1 - (a #s.1 * ((↑s.2.1 + 1) ^ 2 + ↑s.2.2 ^ 2) + a #s.1 * ((↑s.2.1 + -1) ^ 2 + ↑s.2.2 ^ 2) + a #s.1 * (↑s.2.1 ^ 2 + (↑s.2.2 + 1) ^ 2) + a #s.1 * (↑s.2.1 ^ 2 + (↑s.2.2 + -1) ^ 2))) / 4 ≤ b #s.1 - a #s.1 * (↑s.2.1 ^ 2 + ↑s.2.2 ^ 2) -/ linarith
  --> d : Fin 4;  x✝ : d ∈ univ
  --> ⊢ b #(nxt s d).1 - a #(nxt s d).1 * nsq (nxt s d).2 ≤ b #s.1 - a #s.1 * nsq (s.2 + step d)
  by_cases e : s.2 + step d ∈ s.1 <;> simp [nxt, e]; /-> e : s.2 + step d ∉ s.1  ⊢ b (#s.1 + 1) ≤ b #s.1 - a #s.1 * nsq (s.2 + step d) + a (#s.1 + 1) * nsq (s.2 + step d) -/ nlinarith [nsq_le (r.le d), h #s.1]

lemma survival_eq : Ex n (fun s => (3 / 4) ^ #s.1) = survival n := rfl

lemma discount {x : ℝ} (h0 : 0 ≤ x) (h1 : x ≤ 1) : Summable survival ∧ ∀ n, |∑ k ∈ range n, survival k| ≤ 21 ∧
    |∑ k ∈ range n, (1 - x ^ k) * survival k| ≤ (1 - x) * 3045 := by
  let a (r : ℕ) : ℝ := (3 / 4) ^ r * (r ^ 2 + 6 * r + 21)
  obtain ⟨G, g⟩ := lyapunov ((3 / 4) ^ ·) a fun r => by unfold a; /-> r : ℕ  ⊢ 0 ≤ (3 / 4) ^ r ∧ (3 / 4) ^ (r + 1) ≤ (3 / 4) ^ r ∧ (3 / 4) ^ r * ↑r ^ 2 ≤ (3 / 4) ^ r * (↑r ^ 2 + 6 * ↑r + 21) ∧ (3 / 4) ^ (r + 1) * (↑(r + 1) ^ 2 + 6 * ↑(r + 1) + 21) - (3 / 4) ^ (r + 1) * ↑r ^ 2 ≤ (3 / 4) ^ r * (↑r ^ 2 + 6 * ↑r + 21) - (3 / 4) ^ r * ↑r ^ 2 -/ and_intros <;> rw [← sub_nonneg] <;> push_cast <;> ring_nf <;> positivity
  --> G : ℕ → ℝ
  --> g : ∀ (n : ℕ), 0 ≤ G n ∧ (G n ≤ Ex n fun x => a #x.1) ∧ (Ex n fun x => (3 / 4) ^ #x.1) + G (n + 1) ≤ G n
  obtain ⟨H, h⟩ := lyapunov a (fun r => (3 / 4) ^ r * (r ^ 4 + 12 * r ^ 3 + 126 * r ^ 2 + 876 * r + 3045)) fun r => by
    --> r : ℕ
    --> ⊢ 0 ≤ a r ∧ a (r + 1) ≤ a r ∧ a r * ↑r ^ 2 ≤ (3 / 4) ^ r * (↑r ^ 4 + 12 * ↑r ^ 3 + 126 * ↑r ^ 2 + 876 * ↑r + 3045) ∧ (3 / 4) ^ (r + 1) * (↑(r + 1) ^ 4 + 12 * ↑(r + 1) ^ 3 + 126 * ↑(r + 1) ^ 2 + 876 * ↑(r + 1) + 3045) - a (r + 1) * ↑r ^ 2 ≤ (3 / 4) ^ r * (↑r ^ 4 + 12 * ↑r ^ 3 + 126 * ↑r ^ 2 + 876 * ↑r + 3045) - a r * ↑r ^ 2
    unfold a; /-> ⊢ 0 ≤ (3 / 4) ^ r * (↑r ^ 2 + 6 * ↑r + 21) ∧ (3 / 4) ^ (r + 1) * (↑(r + 1) ^ 2 + 6 * ↑(r + 1) + 21) ≤ (3 / 4) ^ r * (↑r ^ 2 + 6 * ↑r + 21) ∧ (3 / 4) ^ r * (↑r ^ 2 + 6 * ↑r + 21) * ↑r ^ 2 ≤ … ∧ … - (3 / 4) ^ (r + 1) * (↑(r + 1) ^ 2 + 6 * ↑(r + 1) + 21) * ↑r ^ 2 ≤ … - (3 / 4) ^ r * (↑r ^ 2 + 6 * ↑r + 21) * ↑r ^ 2 -/ and_intros <;> rw [← sub_nonneg] <;> push_cast <;> ring_nf <;> positivity
  --> H : ℕ → ℝ
  --> h : ∀ (n : ℕ), 0 ≤ H n ∧ (H n ≤ Ex n fun x => (3 / 4) ^ #x.1 * (↑(#x.1) ^ 4 + 12 * ↑(#x.1) ^ 3 + 126 * ↑(#x.1) ^ 2 + 876 * ↑(#x.1) + 3045)) ∧ (Ex n fun x => a #x.1) + H (n + 1) ≤ H n
  simp only [survival_eq] at g
  --> g : ∀ (n : ℕ), 0 ≤ G n ∧ (G n ≤ Ex n fun x => a #x.1) ∧ survival n + G (n + 1) ≤ G n
  have s0 (n) : 0 ≤ survival n := by unfold survival; /-> ⊢ 0 ≤ (∑ w, (3 / 4) ^ #(visited w)) / 4 ^ n -/ positivity
  have x0 (n) := sub_nonneg.2 (pow_le_one₀ (n := n) h0 h1)
  --> x0 : ∀ (n : ℕ), 0 ≤ 1 - x ^ n
  have this (n) : ∑ k ∈ range n, survival k + G n ≤ 21 ∧ ∑ k ∈ range n, (1 - x ^ k) * survival k + (1 - x ^ n) * G n + (1 - x) * H n ≤ (1 - x) * 3045 := by
    have := sub_nonneg.2 h1
    --> this : 0 ≤ 1 - x
    induction n with
    --> ⊢ ∑ k ∈ range 0, survival k + G 0 ≤ 21 ∧ ∑ k ∈ range 0, (1 - x ^ k) * survival k + (1 - x ^ 0) * G 0 + (1 - x) * H 0 ≤ (1 - x) * 3045
    | zero => grw [(h 0).2.1, (g 0).2.1]; /-> ⊢ (∑ k ∈ range 0, survival k + Ex 0 fun x => a #x.1) ≤ 21 ∧ ((… + (1 - x ^ 0) * Ex 0 fun x => a #x.1) + (1 - x) * Ex 0 fun x => (3 / 4) ^ #x.1 * (↑(#x.1) ^ 4 + 12 * ↑(#x.1) ^ 3 + 126 * ↑(#x.1) ^ 2 + 876 * ↑(#x.1) + 3045)) ≤ (1 - x) * 3045 -/ norm_num [Ex_zero]
    | succ n ih =>
      --> ih : ∑ k ∈ range n, survival k + G n ≤ 21 ∧ ∑ k ∈ range n, (1 - x ^ k) * survival k + (1 - x ^ n) * G n + (1 - x) * H n ≤ (1 - x) * 3045
      --> ⊢ ∑ k ∈ range (n + 1), survival k + G (n + 1) ≤ 21 ∧ ∑ k ∈ range (n + 1), (1 - x ^ k) * survival k + (1 - x ^ (n + 1)) * G (n + 1) + (1 - x) * H (n + 1) ≤ (1 - x) * 3045
      simp only [sum_range_succ]
      --> ⊢ ∑ k ∈ range n, survival k + survival n + G (n + 1) ≤ 21 ∧ ∑ k ∈ range n, (1 - x ^ k) * survival k + (1 - x ^ n) * survival n + (1 - x ^ (n + 1)) * G (n + 1) + (1 - x) * H (n + 1) ≤ (1 - x) * 3045
      grw [← ih.1, ← ih.2, ← (h n).2.2, ← (g n).2.1, ← (g n).2.2, pow_succ]
      --> ⊢ … ≤ ∑ k ∈ range n, survival k + (survival n + G (n + 1)) ∧ … + (1 - x ^ n * x) * G (n + 1) + (1 - x) * H (n + 1) ≤ ∑ k ∈ range n, (1 - x ^ k) * survival k + (1 - x ^ n) * (survival n + G (n + 1)) + (1 - x) * (survival n + G (n + 1) + H (n + 1))
      constructor <;> linarith [show 0 ≤ (1 - x) * (survival n + (1 - x ^ n) * G (n + 1)) by have := x0 n; positivity]
  have l (n) := (le_add_of_nonneg_right (g n).1).trans (this n).1
  --> l : ∀ (n : ℕ), ∑ k ∈ range n, survival k ≤ 21
  refine ⟨summable_of_sum_range_le s0 l, fun n => ⟨by grw [abs_of_nonneg pos, l], ?_⟩⟩
  --> n : ℕ  ⊢ |∑ k ∈ range n, (1 - x ^ k) * survival k| ≤ (1 - x) * 3045
  rw [abs_of_nonneg (sum_nonneg fun n _ => mul_nonneg (x0 n) (s0 n))]; /-> ⊢ ∑ i ∈ range n, (1 - x ^ i) * survival i ≤ (1 - x) * 3045 -/ nlinarith only [(this n).2, x0 n, h1, (g n).1, (h n).1]

def life (R : Finset Site) (x : Site) (s : WS) := ∑ ω ∈ R.powerset, if s.1.image (x + ·) ⊆ ω then ber R (fun _ => 3 / 4) ω * pot R ω 1 (x + s.2) else 0
variable {R : Finset Site} {x : Site}

lemma life_le (R x s) : 0 ≤ life R x s ∧ life R x s ≤ 10 ^ 30 := by
  have b (ω) : 0 ≤ ber R (fun _ => (3 / 4 : ℝ)) ω := by unfold ber; /-> ⊢ 0 ≤ ∏ i ∈ R, if i ∈ ω then (fun x => 3 / 4) i else 1 - (fun x => 3 / 4) i -/ positivity
  --> b : ∀ (ω : Finset Site), 0 ≤ ber R (fun x => 3 / 4) ω
  have this (ω x) : pot R ω 1 x ≤ 10 ^ 30 := by
    by_cases h : x ∈ R; swap; rw [pot_eq]; /-> h : x ∉ R  ⊢ (if x ∈ R ∧ x ∈ ω then lam * (1 x + nb R (pot R ω 1) x) else 0) ≤ 10 ^ 30 -/ simp [h]
    --> h : x ∈ R
    exact pot_le (u := fun _ => 10 ^ 30) (fun x h => ⟨by simp, by grw [nb_le (M := 10 ^ 30) pos (by simp) h]; norm_num [lam]⟩) x h
  refine ⟨by unfold life pot; dsimp; positivity, le_trans (sum_le_sum (g := (ber R (fun _ => 3 / 4) · * 10 ^ 30)) fun ω _ => ?_) (by simp [← sum_mul])⟩
  --> ω : Finset Site;  x✝ : ω ∈ R.powerset
  --> ⊢ (if image (fun x_1 => x + x_1) s.1 ⊆ ω then ber R (fun x => 3 / 4) ω * pot R ω 1 (x + s.2) else 0) ≤ ber R (fun x => 3 / 4) ω * 10 ^ 30
  split; grw [this]; /-> h✝ : ¬image (fun x_1 => x + x_1) s.1 ⊆ ω  ⊢ 0 ≤ ber R (fun x => 3 / 4) ω * 10 ^ 30 -/ positivity

lemma life_eq (a : s.2 ∈ s.1) (b : s.1.image (x + ·) ⊆ R) (c : ∀ d, x + (s.2 + step d) ∈ R) :
    life R x s = lam * (3 / 4) ^ #s.1 + 4 * lam * avg (life R x) s := by
  rw [← card_image_of_injective _ (add_right_injective x), ← prod_const, ← sum_ber b]
  --> ⊢ life R x s = (lam * ∑ c ∈ R.powerset, if image (fun x_1 => x + x_1) s.1 ⊆ c then ber R (fun _x => 3 / 4) c else 0) + 4 * lam * avg (life R x) s
  simp only [avg, life, sum_comm (s := univ), sum_div (powerset _), mul_sum (powerset _), ← sum_add_distrib, nxt, image_insert, insert_subset_iff]
  --> ⊢ (∑ ω ∈ R.powerset, if image (fun x_1 => x + x_1) s.1 ⊆ ω then ber R (fun x => 3 / 4) ω * pot R ω 1 (x + s.2) else 0) = ∑ x_1 ∈ R.powerset, ((lam * if image (fun x_2 => x + x_2) s.1 ⊆ x_1 then ber R (fun _x => 3 / 4) x_1 else 0) + 4 * lam * ((∑ x_2, if x + (s.2 + step x_2) ∈ x_1 ∧ image (fun x_3 => x + x_3) s.1 ⊆ x_1 then ber R (fun x => 3 / 4) x_1 * pot R x_1 1 (x + (s.2 + step x_2)) else 0) / 4))
  congr! 1 with ω; split_ifs with h <;> simp [h, -image_add_left]
  --> ω : Finset Site;  a✝ : ω ∈ R.powerset;  h : image (fun x_1 => x + x_1) s.1 ⊆ ω
  --> ⊢ … = lam * ber R (fun _x => 3 / 4) ω + 4 * lam * ((∑ x_1, if x + (s.2 + step x_1) ∈ ω then ber R (fun x => 3 / 4) ω * pot R ω 1 (x + (s.2 + step x_1)) else 0) / 4)
  have m := mem_image_of_mem (x + ·) a
  --> m : x + s.2 ∈ image (fun x_1 => x + x_1) s.1
  have (x) (c : ℝ) : (if x ∈ ω then c * pot R ω 1 x else 0) = c * pot R ω 1 x := by simp +contextual [pot, G_zero]
  rw [pot_eq]; simp [all4, step] at c; simp only [this]; simp [h m, b m, nb, Fin.sum_univ_four, step, dir, add_assoc, c]; /-> c : x + (s.2 + (1, 0)) ∈ R ∧ x + (s.2 + (-1, 0)) ∈ R ∧ x + (s.2 + (0, 1)) ∈ R ∧ x + (s.2 + (0, -1)) ∈ R  ⊢ (long) -/ ring

lemma mass_eq : mass R = ∑ x ∈ R, al * life R x ({0}, 0) := by
  simp only [mass, life, GG, mul_sum]; rw [sum_comm]; congr! 2 with x _ ω
  --> x : Site;  a✝¹ : x ∈ R;  ω : Finset Site;  a✝ : ω ∈ R.powerset
  --> ⊢ ber R (fun x => 3 / 4) ω * (al * (prof 𝐬 x * pot R ω (prof 𝐬) x)) = al * if image (fun x_1 => x + x_1) {0} ⊆ ω then ber R (fun x => 3 / 4) ω * pot R ω 1 (x + 0) else 0
  by_cases h : x ∈ ω <;> simp [pot, G_zero, h]; /-> h : x ∈ ω  ⊢ ber R (fun x => 3 / 4) ω * (al * ∑ x_1 ∈ R, G R ω x x_1) = al * (ber R (fun x => 3 / 4) ω * ∑ x_1 ∈ R, G R ω x x_1) -/ ring

theorem exists_rad : ∃ k, ∀ R x, (∀ a, len a ≤ k → x + a ∈ R) → |al * life R x ({0}, 0) - 15 / 64 * value| ≤ 4e-27 := by
  have x1 : 4 * lam < 1 := by linarith [lam_lt]
  obtain ⟨s, d⟩ := discount pos x1.le
  --> s : Summable survival
  --> d : ∀ (n : ℕ), |∑ k ∈ range n, survival k| ≤ 21 ∧ |∑ k ∈ range n, (1 - (4 * lam) ^ k) * survival k| ≤ (1 - 4 * lam) * 3045
  obtain ⟨k, a, b⟩ := ((Metric.tendsto_nhds.1 s.tendsto_sum_tsum_nat 1e-30 pos).and
    ((tendsto_pow_atTop_nhds_zero_of_lt_one pos x1).eventually_le_const (u := 1e-60) pos)).exists
  --> k : ℕ;  a : dist (∑ i ∈ range k, survival i) (∑' (i : ℕ), survival i) < 1e-30
  --> b : (4 * lam) ^ k ≤ 1e-60
  refine ⟨k, fun R x h => ?_⟩
  --> R : Finset Site;  x : Site;  h : ∀ (a : Site), len a ≤ k → x + a ∈ R
  have (n) (l : n ≤ k) : life R x ({0}, 0) = lam * ∑ i ∈ range n, (4 * lam) ^ i * survival i + (4 * lam) ^ n * Ex n (life R x) := by
    induction n with
    --> l : 0 ≤ k
    --> ⊢ life R x ({0}, 0) = lam * ∑ i ∈ range 0, (4 * lam) ^ i * survival i + (4 * lam) ^ 0 * Ex 0 (life R x)
    | zero => simp [Ex_zero]
    | succ n ih =>
      --> ih : n ≤ k → life R x ({0}, 0) = lam * ∑ i ∈ range n, (4 * lam) ^ i * survival i + (4 * lam) ^ n * Ex n (life R x)
      --> l : n + 1 ≤ k
      --> ⊢ life R x ({0}, 0) = lam * ∑ i ∈ range (n + 1), (4 * lam) ^ i * survival i + (4 * lam) ^ (n + 1) * Ex (n + 1) (life R x)
      have (s) (r : Reach n s) := life_eq r.1 (image_subset_iff.2 fun a e => h a (by linarith [r.2.1, r.2.2 a e]))
        fun d => h _ (by linarith [r.2.1, r.le d])
      --> this : ∀ (s : WS), Reach n s → life R x s = lam * (3 / 4) ^ #s.1 + 4 * lam * avg (life R x) s
      rw [ih (by omega), le_antisymm (Ex_mono (this · · |>.le)) (Ex_mono (this · · |>.ge)), Ex_add, Ex_mul, Ex_mul, Ex_succ, survival_eq,
        sum_range_succ]; /-> ⊢ lam * ∑ i ∈ range n, (4 * lam) ^ i * survival i + (4 * lam) ^ n * (lam * survival n + 4 * lam * Ex n (avg (life R x))) = lam * (∑ x ∈ range n, (4 * lam) ^ x * survival x + (4 * lam) ^ n * survival n) + (4 * lam) ^ (n + 1) * Ex n (avg (life R x)) -/ ring
  have p := Ex_const.ge.trans (Ex_mono (n := k) fun s _ => (life_le R x s).1)
  --> p : 0 ≤ Ex k (life R x)
  have q := mul_le_mul b ((Ex_mono fun s _ => (life_le R x s).2).trans Ex_const.le) p pos
  --> q : (4 * lam) ^ k * Ex k (life R x) ≤ 1e-60 * 10 ^ 30
  replace p := mul_nonneg (a := (4 * lam) ^ k) pos p
  --> p : 0 ≤ (4 * lam) ^ k * Ex k (life R x)
  rw [this k le_rfl]; specialize d k
  --> d : |∑ k ∈ range k, survival k| ≤ 21 ∧ |∑ k ∈ range k, (1 - (4 * lam) ^ k) * survival k| ≤ (1 - 4 * lam) * 3045
  --> ⊢ |al * (lam * ∑ i ∈ range k, (4 * lam) ^ i * survival i + (4 * lam) ^ k * Ex k (life R x)) - 15 / 64 * value| ≤ 4e-27
  simp only [sub_mul, sum_sub_distrib, one_mul, abs_le, Real.dist_eq, abs_lt, value, al] at a d ⊢
  --> a : -1e-30 < ∑ i ∈ range k, survival i - ∑' (i : ℕ), survival i ∧ ∑ i ∈ range k, survival i - ∑' (i : ℕ), survival i < 1e-30
  --> d : (-21 ≤ ∑ k ∈ range k, survival k ∧ ∑ k ∈ range k, survival k ≤ 21) ∧ -(3045 - 4 * lam * 3045) ≤ ∑ k ∈ range k, survival k - ∑ x ∈ range k, (4 * lam) ^ x * survival x ∧ ∑ k ∈ range k, survival k - ∑ x ∈ range k, (4 * lam) ^ x * survival x ≤ 3045 - 4 * lam * 3045
  --> ⊢ -4e-27 ≤ … + (4 * lam) ^ k * Ex k (life R x) - lam ^ 2 * (lam * ∑ i ∈ range k, (4 * lam) ^ i * survival i + (4 * lam) ^ k * Ex k (life R x)) - 15 / 64 * ∑' (n : ℕ), survival n ∧ lam * ∑ i ∈ range k, (4 * lam) ^ i * survival i + (4 * lam) ^ k * Ex k (life R x) - lam ^ 2 * (lam * ∑ i ∈ range k, (4 * lam) ^ i * survival i + (4 * lam) ^ k * Ex k (life R x)) - 15 / 64 * ∑' (n : ℕ), survival n ≤ 4e-27
  simp only [lam] at d p q ⊢; /-> d : … ∧ -(3045 - 4 * (1 / 4 - 1 / 10 ^ 30) * 3045) ≤ ∑ k ∈ range k, survival k - ∑ x ∈ range k, (4 * (1 / 4 - 1 / 10 ^ 30)) ^ x * survival x ∧ ∑ k ∈ range k, survival k - ∑ x ∈ range k, (4 * (1 / 4 - 1 / 10 ^ 30)) ^ x * survival x ≤ 3045 - 4 * (1 / 4 - 1 / 10 ^ 30) * 3045;  p : 0 ≤ (4 * (1 / 4 - 1 / 10 ^ 30)) ^ k * Ex k (life R x);  q : (4 * (1 / 4 - 1 / 10 ^ 30)) ^ k * Ex k (life R x) ≤ 1e-60 * 10 ^ 30  ⊢ (long) -/ constructor <;> linarith only [a, d, p, q]

theorem mass_le : ∃ C : ℕ, ∀ a b : ℕ, C ≤ a → C ≤ b →
    |mass (box ![a, b, 0, 0]) - (a + 1) * (b + 1) * (15 / 64 * value)| ≤ 4e-27 * a * b + C * (a + b) := by
  obtain ⟨k, h⟩ := exists_rad
  --> k : ℕ
  --> h : ∀ (R : Finset Site) (x : Site), (∀ (a : Site), len a ≤ k → x + a ∈ R) → |al * life R x ({0}, 0) - 15 / 64 * value| ≤ 4e-27
  obtain ⟨M, m⟩ := exists_nat_ge (al * 10 ^ 30 + |15 / 64 * value|)
  --> M : ℕ;  m : al * 10 ^ 30 + |15 / 64 * value| ≤ ↑M
  refine ⟨2 * (k + 1) * (M + 1), fun a b p q => ?_⟩
  --> a b : ℕ;  p : 2 * (k + 1) * (M + 1) ≤ a;  q : 2 * (k + 1) * (M + 1) ≤ b
  --> ⊢ … ≤ 4e-27 * ↑a * ↑b + ↑(2 * (k + 1) * (M + 1)) * (↑a + ↑b)
  have l : box ![a - (k + 1), b - (k + 1), -(k + 1), -(k + 1)] ⊆ box ![a, b, 0, 0] := fun _ => by simp [mem_box, all4]; /-> x✝ : Site  ⊢ co 0 x✝ ≤ ↑a - (↑k + 1) → co 1 x✝ ≤ ↑b - (↑k + 1) → co 2 x✝ + ↑k ≤ -1 → co 3 x✝ + ↑k ≤ -1 → co 0 x✝ ≤ ↑a ∧ co 1 x✝ ≤ ↑b ∧ co 2 x✝ ≤ 0 ∧ co 3 x✝ ≤ 0 -/ omega
  have c (h : Box) (a : -h 2 ≤ h 0 + 1) (b : -h 3 ≤ h 1 + 1) : (#(box h) : ℝ) = (h 0 + 1 + h 2) * (h 1 + 1 + h 3) := by
    rw [← Int.cast_natCast, box, card_Icc_prod, Nat.cast_mul, Int.card_Icc_of_le _ _ a, Int.card_Icc_of_le _ _ b]; /-> ⊢ ↑((h 0 + 1 - -h 2) * (h 1 + 1 - -h 3)) = (↑(h 0) + 1 + ↑(h 2)) * (↑(h 1) + 1 + ↑(h 3)) -/ simp
  have d := c ![a, b, 0, 0] (by simp; omega) (by simp; omega); simp at d
  --> d : ↑(#(box ![↑a, ↑b, 0, 0])) = (↑a + 1) * (↑b + 1)
  grw [← d, ← nsmul_eq_mul, ← sum_const, mass_eq, ← sum_sub_distrib, abs_sum_le_sum_abs, ← sum_sdiff l,
    sum_le_card_nsmul (_ \ _) _ (M : ℝ) fun x _ => by grw [abs_sub, abs_of_nonneg (mul_nonneg pos (life_le ..).1), (life_le ..).2, m],
    sum_le_card_nsmul _ _ _ fun x e => h _ x fun _ => by simp [mem_box, all4, co, len] at e ⊢; /-> x x✝ : Site;  e : x.1 ≤ ↑a - (↑k + 1) ∧ x.2 ≤ ↑b - (↑k + 1) ∧ ↑k < x.1 ∧ ↑k < x.2  ⊢ x✝.1.natAbs + x✝.2.natAbs ≤ k → x.1 + x✝.1 ≤ ↑a ∧ x.2 + x✝.2 ≤ ↑b ∧ -x✝.1 ≤ x.1 ∧ -x✝.2 ≤ x.2 -/ omega,
    nsmul_eq_mul, nsmul_eq_mul, cast_card_sdiff l, d, c] <;> simp
  --> ⊢ ((↑a + 1) * (↑b + 1) - (↑a - (↑k + 1) + -↑k) * (↑b - (↑k + 1) + -↑k)) * ↑M + (↑a - (↑k + 1) + -↑k) * (↑b - (↑k + 1) + -↑k) * 4e-27 ≤ 4e-27 * ↑a * ↑b + 2 * (↑k + 1) * (↑M + 1) * (↑a + ↑b)
  · have : (k + 1 : ℝ) ≤ a ∧ (k + 1 : ℝ) ≤ b := by norm_cast; /-> ⊢ k + 1 ≤ a ∧ k + 1 ≤ b -/ constructor <;> nlinarith only [p, q]
    nlinarith only [this, (pos : (0 : ℝ) ≤ k), (pos : (0 : ℝ) ≤ M * k * (k + 1))]
  --> ⊢ ↑k ≤ ↑a - (↑k + 1)
  all_goals nlinarith only [p, q]

end
end Walk
end RW
end
section -- T.Ident
skip_all "AddLECancellable.add_tsub_cancel_left AddLECancellable.add_tsub_cancel_right AffineBasis.linear_combination_coord_eq_self AffineBasis.sum_coord_apply_eq_one BooleanRing.mul_add_mul CharP.cast_eq_zero Complex.norm_ofNat EmbeddingLike.map_eq_one_iff EuclideanDomain.div_self Filter.tendsto_comp_inv_atTop_iff Filter.tendsto_comp_neg_atTop_iff Fin.lt_irrefl Finset.Icc_eq_empty_of_lt Finset.Icc_self Finset.Ico_eq_empty_of_le Finset.Ioo_eq_empty Finset.Ioo_eq_empty_of_le Finset.diag_mem_sym2_mem_iff Finset.filter_const Finset.filter_false Finset.forall_mem_const Finset.forall_mem_not_eq Fin … (22123 more characters)



/-! The boundary contributes in proportion to its length, so the free energy of a site is the lifetime. -/
namespace RW
noncomputable section
setup
open Walk (len)

lemma steps (B : Finset Line → ℂ) (d : Line → ℕ) (c : ℕ → ℝ) (A) (h : ∀ j S, insert j S ⊆ A → j ∉ S → (∀ i ∈ S, d i ≤ d j) →
    ‖B (insert j S) - B S‖ ≤ c #S) : ‖B A‖ ≤ ‖B ∅‖ + ∑ i ∈ range #A, c i := by
  induction A using induction_on_max_value d with
  --> h : ∀ (j : Line) (S : Finset Line), insert j S ⊆ ∅ → j ∉ S → (∀ i ∈ S, d i ≤ d j) → ‖B (insert j S) - B S‖ ≤ c #S
  --> ⊢ ‖B ∅‖ ≤ ‖B ∅‖ + ∑ i ∈ range #∅, c i
  | empty => simp
  | insert j S n l ih =>
    --> j : Line;  S : Finset Line;  n : j ∉ S;  l : ∀ x ∈ S, d x ≤ d j
    --> ih : (∀ (j : Line) (S_1 : Finset Line), insert j S_1 ⊆ S → j ∉ S_1 → (∀ i ∈ S_1, d i ≤ d j) → ‖B (insert j S_1) - B S_1‖ ≤ c #S_1) → ‖B S‖ ≤ ‖B ∅‖ + ∑ i ∈ range #S, c i
    --> h : ∀ (j_1 : Line) (S_1 : Finset Line), insert j_1 S_1 ⊆ insert j S → j_1 ∉ S_1 → (∀ i ∈ S_1, d i ≤ d j_1) → ‖B (insert j_1 S_1) - B S_1‖ ≤ c #S_1
    --> ⊢ ‖B (insert j S)‖ ≤ ‖B ∅‖ + ∑ i ∈ range #(insert j S), c i
    grw [norm_le_insert' _ (B S), h j S le_rfl n l, ih fun j S l => h j S (l.trans (subset_insert ..)), card_insert_of_notMem n,
      sum_range_succ, add_assoc]

def Box.Sq (h : Box) (r : ℕ) := ∀ s, r ≤ h s + h (s + 2) ∧ 100 * (h s + h (s + 2)) ≤ 101 * (h (s + 1) + h (s + 3))

lemma ball {h : Box} {r k d S} (q : h.Sq r) (a : k ∈ h.cells) (l : S ⊆ h.cells) (e : ∀ i ∈ S, len (h.at i.1 i.2 - h.at k.1 k.2) ≤ d) :
    10 * #S ≤ 27 * d + 60 := by
  obtain ⟨k, p⟩ := k
  --> k : Fin 4;  p : ℤ;  a : ⟨k, p⟩ ∈ h.cells
  --> e : ∀ i ∈ S, len (h.at i.fst i.snd - h.at ⟨k, p⟩.fst ⟨k, p⟩.snd) ≤ d
  have this (s) : ∃ n : ℕ, #{i ∈ S | i.1 = s} = n ∧ let v := co (s + 1) (h.at k p); let R := d - h s + co s (h.at k p)
      n = 0 ∨ n ≤ h (s + 1) + h (s + 3) + 1 ∧ n ≤ h (s + 1) - v + R + 1 ∧ n ≤ h (s + 3) + v + R + 1 ∧ n ≤ 2 * R + 1 := by
    extract_lets v R
    --> v R : ℤ  ⊢ ∃ n, #({i ∈ S | i.fst = s}) = n ∧ (n = 0 ∨ …)
    have := card_le_card_of_injOn (s := {i ∈ S | i.1 = s}) (t := Icc (-h (s + 3) ⊔ (v - R)) (h (s + 1) ⊓ (v + R))) (·.2) (fun ⟨s', u⟩ m => by
      --> s' : Fin 4;  u : ℤ;  m : ⟨s', u⟩ ∈ ↑({i ∈ S | i.fst = s})
      --> ⊢ (fun x => x.snd) ⟨s', u⟩ ∈ ↑(Icc (max (-h (s + 3)) (v - R)) (min (h (s + 1)) (v + R)))
      obtain ⟨m', rfl⟩ := mem_filter.1 m
      --> m' : ⟨s', u⟩ ∈ S;  m : ⟨s', u⟩ ∈ ↑({i ∈ S | i.fst = ⟨s', u⟩.fst})
      --> ⊢ (fun x => x.snd) ⟨s', u⟩ ∈ ↑(Icc (max (-h (⟨s', u⟩.fst + 3)) (v - R)) (min (h (⟨s', u⟩.fst + 1)) (v + R)))
      have this (s x y) : len (x - y) = (co s x - co s y).natAbs + (co (s + 1) x - co (s + 1) y).natAbs := by only; unfold len; /-> ⊢ (x - y).1.natAbs + (x - y).2.natAbs = (co s x - co s y).natAbs + (co (s + 1) x - co (s + 1) y).natAbs -/ dirs s
      have a := l m'; have b := e _ m'; simp [this s', Box.at, v, R] at a b ⊢; omega) (by simp +contextual [Set.InjOn, Sigma.ext_iff])
    --> this : #({i ∈ S | i.fst = s}) ≤ #(Icc (max (-h (s + 3)) (v - R)) (min (h (s + 1)) (v + R)))
    simp at this; /-> this : #({i ∈ S | i.fst = s}) ≤ (min (h (s + 1)) (v + R) + 1 - max (-h (s + 3)) (v - R)).toNat -/ exact ⟨_, rfl, by omega⟩
  choose n e b using this
  --> n : Fin 4 → ℕ;  e : ∀ (s : Fin 4), #({i ∈ S | i.fst = s}) = n s
  --> b : ∀ (s : Fin 4), let v := co (s + 1) (h.at k p); let R := ↑d - h s + co s (h.at k p); n s = 0 ∨ ↑(n s) ≤ h (s + 1) + h (s + 3) + 1 ∧ ↑(n s) ≤ h (s + 1) - v + R + 1 ∧ ↑(n s) ≤ h (s + 3) + v + R + 1 ∧ ↑(n s) ≤ 2 * R + 1
  rw [card_eq_sum_card_fiberwise (f := (·.1)) (t := univ) (by simp), sum_rot4 _ k]; simp only [e]
  --> ⊢ 10 * (n k + n (k + 1) + n (k + 2) + n (k + 3)) ≤ 27 * d + 60
  have u := (q k).2; have v := (q (k + 1)).2
  --> u : 100 * (h k + h (k + 2)) ≤ 101 * (h (k + 1) + h (k + 3))
  --> v : 100 * (h (k + 1) + h (k + 1 + 2)) ≤ 101 * (h (k + 1 + 1) + h (k + 1 + 3))
  simp [rot4 k, Box.at] at a b v; /-> a : -h (k + 3) ≤ p ∧ p ≤ h (k + 1);  v : 100 * (h (k + 1) + h (k + 3)) ≤ 101 * (h (k + 2) + h k) -/ omega

variable {W : Sp} {T Y C : JM W} {s t : St W} {p : LP} {r : ℕ} {ρ d : ℝ} {f : Fin 4 → ℝ} [Num C] [Cov C]

lemma Stable.add {h : Box} {R : Reg} {z : LZ} {l j k : Line} (st : Stable T Y s t p r ρ d f) (vc : RW.vev C = 1) (o : h.OK) (hl : l ∈ R.Λ) (hz : z l = 0)
    (i : -h (l.1 + 3) < l.2 ∧ l.2 < h (l.1 + 1)) (S) : let G (A) := gam (R.Φ z) (loop h (fun _ => C) (edge T Y h A z))
    co (l.1 + 1) (h.at j.1 j.2) < l.2 → l.2 < co (l.1 + 1) (h.at k.1 k.2) →
    G (insert k (insert j S)) - G (insert j S) - (G (insert k S) - G S) = 0 := by
  intro G a b
  --> G : Finset Line → ℂ;  a : co (l.fst + 1) (h.at j.fst j.snd) < l.snd
  --> b : l.snd < co (l.fst + 1) (h.at k.fst k.snd)
  obtain ⟨s, v⟩ := l; dsimp only at a b i
  --> st : Stable T Y s✝ t p r ρ d f;  s : Fin 4;  v : ℤ;  hl : ⟨s, v⟩ ∈ R.Λ;  hz : z ⟨s, v⟩ = 0
  --> i : -h (s + 3) < v ∧ v < h (s + 1);  a : co (s + 1) (h.at j.fst j.snd) < v
  --> b : v < co (s + 1) (h.at k.fst k.snd)
  have := st.covT; have := st.covY; have := st.numY
  --> this✝¹ : Cov T;  this✝ : Cov Y;  this : Num Y
  have c (A) : Cells h (fun _ => C) (edge T Y h A z) := ⟨o, fun _ => ‹_›, fun _ => ‹_›, fun _ _ _ => show Cov _ by unfold edge; /-> ⊢ Cov (if ⟨x✝², x✝¹⟩ ∈ A then (put (Leg.site (h.at x✝² x✝¹) x✝²)) T + (z (if x✝² < 2 then ⟨x✝², x✝¹⟩ else ⟨x✝² + 2, -x✝¹⟩) - 1) • Y else jc W.P) -/ infer_instance,
    fun _ _ _ => by unfold edge; split; /-> A : Finset Line;  x✝ : x✝¹ ∈ h.pos' x✝²;  h✝ : ⟨x✝², x✝¹⟩ ∈ A  ⊢ (put (Leg.site (h.at x✝² x✝¹) x✝²)) T + (z (if x✝² < 2 then ⟨x✝², x✝¹⟩ else ⟨x✝² + 2, -x✝¹⟩) - 1) • Y ∈ sp (lg fun x => co (x✝² + 1) x = x✝¹ ∧ h x✝² ≤ co x✝² x) -/ exacts [add_mem (put_mem (by simp [Box.at])) Num.mem, Num.mem]⟩
  --> c : ∀ (A : Finset Line), Cells h (fun x => C) (edge T Y h A z)
  have cut (A s' p) (e : (if s' < 2 then ⟨s', p⟩ else ⟨s' + 2, -p⟩ : Line) = ⟨s, v⟩) : Cuts (edge T Y h A z s' p) := by
    rw [edge, e]; split; /-> h✝ : ⟨s', p⟩ ∈ A  ⊢ Cuts ((put (Leg.site (h.at s' p) s')) T + (z ⟨s, v⟩ - 1) • Y) -/ simpa [hz, sub_eq_add_neg] using st.cut _
    --> h✝ : ⟨s', p⟩ ∉ A  ⊢ Cuts (jc W.P)
    use 1, 1; simp; /-> ⊢ Cov 1 ∧ Num 1 -/ and_intros <;> infer_instance
  have two := R.two _ hl; dsimp at two
  --> two : s < 2
  obtain ⟨γ, γ', e⟩ := (c S).split hl hz i (cut _ _ _ (if_pos two)) (cut _ _ _ (by simp [(by decide : ∀ s : Fin 4, s < 2 → ¬s + 2 < 2) s two]))
  --> γ γ' : JM W → ℂ
  --> e : ∀ (F' : Fin 4 → ℤ → JM W), Cells h (fun x => C) F' → F' s v = edge T Y h S z s v → F' (s + 2) (-v) = edge T Y h S z (s + 2) (-v) → have A := half h (fun x => C) F' s v; have B := half h (fun x => C) F' (s + 2) (-v); gam (R.Φ z) (loop h (fun x => C) F') = RW.vev A * γ B + RW.vev B * γ' A
  have eq (j : Line) (S s p) (n : h.at s p ≠ h.at j.1 j.2) : edge T Y h (insert j S) z s p = edge T Y h S z s p := by
    simp [edge, show ⟨s, p⟩ ≠ j by rintro rfl; /-> a : co (s✝ + 1) (h.at j.fst j.snd) < v;  n : h.at s p ≠ h.at ⟨s, p⟩.fst ⟨s, p⟩.snd  ⊢ False -/ exact n rfl]
  have hf (j : Line) (s v) (l : v < h (s + 1)) (a : co (s + 1) (h.at j.1 j.2) < v) (S) :
      half h (fun _ => C) (edge T Y h (insert j S) z) s v = half h (fun _ => C) (edge T Y h S z) s v := by
    refine congr($(?_) * (C * $(?_) * C) * $(?_)) <;> exact pr_congr fun _ _ _ => eq _ _ _ _ fun e => by rw [← e] at a; simp [Box.at, pt_rot] at a; omega
  --> hf : ∀ (j : Line) (s : Fin 4), ∀ v < h (s + 1), co (s + 1) (h.at j.fst j.snd) < v → ∀ (S : Finset Line), half h (fun x => C) (edge T Y h (insert j S) z) s v = half h (fun x => C) (edge T Y h S z) s v
  have ne (j : Line) (n : co (s + 1) (h.at j.1 j.2) ≠ v) (S) := And.intro (eq j S s v fun e => n (by rw [← e]; simp [Box.at]))
    (eq j S (s + 2) (-v) fun e => n (by rw [← e]; simp [Box.at, pt_rot]))
  --> ne : ∀ (j : Line), co (s + 1) (h.at j.fst j.snd) ≠ v → ∀ (S : Finset Line), edge T Y h (insert j S) z s v = edge T Y h S z s v ∧ edge T Y h (insert j S) z (s + 2) (-v) = edge T Y h S z (s + 2) (-v)
  have i' : -h (s + 2 + 3) < -v ∧ -v < h (s + 2 + 1) := by simp; /-> ⊢ v < h (s + 1) ∧ -v < h (s + 3) -/ omega
  have ve (A s p) : RW.vev (edge T Y h A z s p) = 1 := by unfold edge; /-> ⊢ RW.vev (if ⟨s, p⟩ ∈ A then (put (Leg.site (h.at s p) s)) T + (z (if s < 2 then ⟨s, p⟩ else ⟨s + 2, -p⟩) - 1) • Y else jc W.P) = 1 -/ split <;> simp [st.vev, (st.vev ℓ).2]
  simp only [G, e, c, ne j a.ne, ne k b.ne', (c _).vev i, (c _).vev i', ve, hf j s v i.2 a, hf k _ _ i'.2 (by simpa [co_opp])]
  rw [insert_comm, hf j s v i.2 a]; ring

lemma Reg.Φ_eq {R Λ} (two) : Φ ⟨R, Λ, two⟩ 1 = Φ ⟨R, ∅, nofun⟩ 1 := by
  simp only [Φ, cfgs, sum_product]; congr! 1
  --> a✝ : x✝ ∈ R.powerset
  --> ⊢ ∑ y ∈ Λ.powerset, { R := R, Λ := Λ, two := two }.pw 1 (x✝, y) • gauss ({ R := R, Λ := Λ, two := two }.K (x✝, y)) = ∑ y ∈ ∅.powerset, { R := R, Λ := ∅, two := ⋯ }.pw 1 (x✝, y) • gauss ({ R := R, Λ := ∅, two := ⋯ }.K (x✝, y))
  rw [sum_eq_single_of_mem Λ (by simp) fun c a b => ?_]; /-> ⊢ { R := R, Λ := Λ, two := two }.pw 1 (x✝, Λ) • gauss ({ R := R, Λ := Λ, two := two }.K (x✝, Λ)) = … -/ simp +contextual [pw, ber, K, opn, live, ln]
  --> c : Finset Line;  a : c ∈ Λ.powerset;  b : c ≠ Λ
  --> ⊢ { R := R, Λ := Λ, two := two }.pw 1 (x✝, c) • gauss ({ R := R, Λ := Λ, two := two }.K (x✝, c)) = 0
  obtain ⟨l, a, b⟩ := exists_of_ssubset ((mem_powerset.1 a).lt_of_ne b)
  --> l : Line;  a : l ∈ Λ;  b : l ∉ c
  rw [pw, ber.eq_1 Λ, prod_eq_zero a] <;> simp [b]

lemma Stable.linear (st : Stable T Y s t p r ρ d f) (vc : RW.vev C = 1) : ∃ K, ∀ h : Box, h.Sq r →
    ‖gam (Reg.Φ ⟨box h, ∅, nofun⟩ 1) (loop h (fun _ => C) (edge T Y h h.cells 1))‖ ≤ K * (#h.cells + 1) := by
  obtain ⟨K, bd⟩ := st.bound C
  --> K : ℝ
  --> bd : ∀ (h : Box) (Λ : Finset Line) (two : ∀ l ∈ Λ, l.fst < 2) (z : LZ), ∀ A ⊆ h.cells, (∀ (s : Fin 4), ↑r ≤ h s + h (s + 2)) → (∀ l ∈ Λ, -h (l.fst + 3) < l.snd ∧ l.snd < h (l.fst + 1)) → Disc z → ‖gam ({ R := box h, Λ := Λ, two := two }.Φ z) (loop h (fun x => C) (edge T Y h A z))‖ ≤ K * ((↑(#A) + 1) * 1.111 ^ #A)
  let u (n : ℕ) := |K| * ((n + 1) * 1.111 ^ n)
  let c (n) := 4 * u (n + 2) * ((0.98941 ^ 10) ^ n / 0.98941 ^ 114)
  have sm : Summable c := by
    have this (k) := summable_pow_mul_geometric_of_norm_lt_one k (r := (1.111 * 0.98941 ^ 10 : ℝ)) (by norm_num)
    --> this : ∀ (k : ℕ), Summable fun n => ↑n ^ k * (1.111 * 0.98941 ^ 10) ^ n
    refine (((this 1).add ((this 0).mul_left 3)).mul_left (4 * |K| * 1.111 ^ 2 / 0.98941 ^ 114)).congr fun n => ?_
    --> n : ℕ
    --> ⊢ 4 * |K| * 1.111 ^ 2 / 0.98941 ^ 114 * (↑n ^ 1 * (1.111 * 0.98941 ^ 10) ^ n + 3 * (↑n ^ 0 * (1.111 * 0.98941 ^ 10) ^ n)) = c n
    simp only [c, u, mul_pow]; push_cast; /-> ⊢ 4 * |K| * 1.111 ^ 2 / 0.98941 ^ 114 * (↑n ^ 1 * (1.111 ^ n * (0.98941 ^ 10) ^ n) + 3 * (↑n ^ 0 * (1.111 ^ n * (0.98941 ^ 10) ^ n))) = 4 * (|K| * ((↑n + 2 + 1) * 1.111 ^ (n + 2))) * ((0.98941 ^ 10) ^ n / 0.98941 ^ 114) -/ ring
  have u0 (n) : 0 ≤ u n ∧ 0 ≤ c n := ⟨pos, pos⟩
  refine ⟨u 1 + u 0 + ∑' n, c n, fun h q => ?_⟩
  --> h : Box;  q : h.Sq r  ⊢ … ≤ (u 1 + u 0 + ∑' (n : ℕ), c n) * (↑(#h.cells) + 1)
  replace bd (Λ two l z hz A n) (e : A ⊆ h.cells) (m : #A ≤ n) := (bd h Λ two z A e (q · |>.1) l hz).trans (c := u n) (by unfold u; grw [le_abs_self K]; gcongr; /-> Λ : Finset Line;  two : ∀ l ∈ Λ, l.fst < 2;  l : ∀ l ∈ Λ, -h (l.fst + 3) < l.snd ∧ l.snd < h (l.fst + 1);  z : LZ;  hz : Disc z;  A : Finset Line;  n : ℕ;  e : A ⊆ h.cells;  m : #A ≤ n  ⊢ 1 ≤ 1.111 -/ norm_num)
  --> bd : ∀ (Λ : Finset Line) (two : ∀ l ∈ Λ, l.fst < 2), … → ∀ (z : LZ), Disc z → ∀ (A : Finset Line) (n : ℕ), A ⊆ h.cells → #A ≤ n → … ≤ u n
  have b0 := bd ∅ nofun nofun 1 .one
  --> b0 : ∀ (A : Finset Line) (n : ℕ), A ⊆ h.cells → #A ≤ n → ‖gam ({ R := box h, Λ := ∅, two := ⋯ }.Φ 1) (loop h (fun x => C) (edge T Y h A 1))‖ ≤ u n
  let G (A) := gam (Reg.Φ ⟨box h, ∅, nofun⟩ 1) (loop h (fun _ => C) (edge T Y h A 1))
  refine (steps G 0 (fun _ => u 1 + u 0 + ∑' n, c n) _ fun k A l _ _ => ?_).trans (by
    --> ⊢ ‖G ∅‖ + ∑ i ∈ range #h.cells, (u 1 + u 0 + ∑' (n : ℕ), c n) ≤ …
    grw [b0 ∅ 0 (by simp) le_rfl, sum_const, card_range, nsmul_eq_mul]; /-> ⊢ u 0 + ↑(#h.cells) * (u 1 + u 0 + ∑' (n : ℕ), c n) ≤ (u 1 + u 0 + ∑' (n : ℕ), c n) * (↑(#h.cells) + 1) -/ linarith [(pos : 0 ≤ u 1 + ∑' n, c n)])
  --> k : Line;  A : Finset Line;  l : insert k A ⊆ h.cells;  x✝¹ : k ∉ A;  x✝ : ∀ i ∈ A, 0 i ≤ 0 k
  --> ⊢ ‖G (insert k A) - G A‖ ≤ u 1 + u 0 + ∑' (n : ℕ), c n
  rw [insert_subset_iff] at l
  --> l : k ∈ h.cells ∧ A ⊆ h.cells
  grw [← sm.sum_le_tsum (range #A) fun _ _ => pos, ← norm_sub_le_of_le (b0 {k} 1 (by simp [l]) le_rfl) (b0 ∅ 0 (by simp) le_rfl)]
  --> ⊢ ‖G (insert k A) - G A‖ ≤ ‖gam ({ R := box h, Λ := ∅, two := ⋯ }.Φ 1) (loop h (fun x => C) (edge T Y h {k} 1)) - gam ({ R := box h, Λ := ∅, two := ⋯ }.Φ 1) (loop h (fun x => C) (edge T Y h ∅ 1))‖ + ∑ i ∈ range #A, c i
  refine steps (fun A => G (insert k A) - G A) (fun i => len (h.at i.1 i.2 - h.at k.1 k.2)) c A fun j S m _ e => ?_
  --> j : Line;  S : Finset Line;  m : insert j S ⊆ A;  x✝ : j ∉ S
  --> e : ∀ i ∈ S, len (h.at i.fst i.snd - h.at k.fst k.snd) ≤ len (h.at j.fst j.snd - h.at k.fst k.snd)
  --> ⊢ ‖G (insert k (insert j S)) - G (insert j S) - (G (insert k S) - G S)‖ ≤ c #S
  replace m := insert_subset_iff.1 (m.trans l.2)
  --> m : j ∈ h.cells ∧ S ⊆ h.cells
  replace e := ball q l.1 m.2 e
  --> e : 10 * #S ≤ 27 * len (h.at j.fst j.snd - h.at k.fst k.snd) + 60
  have o : h.OK := fun s => le_trans pos (q s).1
  obtain ⟨Λ, n, hΛ⟩ : ∃ Λ : Finset Line, 10 * #S ≤ 27 * #Λ + 114 ∧ ∀ l ∈ Λ, let a (i : Line) := co (l.1 + 1) (h.at i.1 i.2)
      l.1 < 2 ∧ (a j < l.2 ∧ l.2 < a k ∨ a k < l.2 ∧ l.2 < a j) := by
    dsimp at e ⊢; generalize h.at j.1 j.2 = x, h.at k.1 k.2 = y at e
    --> x y : Site;  e : 10 * #S ≤ 27 * len (x - y) + 60
    --> ⊢ ∃ Λ, 10 * #S ≤ 27 * #Λ + 114 ∧ ∀ l ∈ Λ, l.fst < 2 ∧ (co (l.fst + 1) x < l.snd ∧ l.snd < co (l.fst + 1) y ∨ co (l.fst + 1) y < l.snd ∧ l.snd < co (l.fst + 1) x)
    use .sigma {0, 1} fun s => Ioo (co (s + 1) x ⊓ co (s + 1) y) (co (s + 1) x ⊔ co (s + 1) y)
    --> ⊢ 10 * #S ≤ 27 * #({0, 1}.sigma fun s => Ioo (min (co (s + 1) x) (co (s + 1) y)) (max (co (s + 1) x) (co (s + 1) y))) + 114 ∧ ∀ l ∈ {0, 1}.sigma fun s => Ioo (min (co (s + 1) x) (co (s + 1) y)) (max (co (s + 1) x) (co (s + 1) y)), …
    constructor; simp [len, co] at e ⊢; omega; simp; /-> ⊢ ∀ (l : Line), l.fst = 0 ∨ l.fst = 1 → co (l.fst + 1) x < l.snd ∨ co (l.fst + 1) y < l.snd → l.snd < co (l.fst + 1) x ∨ l.snd < co (l.fst + 1) y → … -/ omega
  have two (l h) := (hΛ l h).1
  --> two : ∀ l ∈ Λ, l.fst < 2
  have i (x) (a : x ∈ Λ) : -h (x.1 + 3) < x.2 ∧ x.2 < h (x.1 + 1) := by
    have this (s) := And.intro (Sys.co_le (s := s) o (mem_cells.1 l.1)).1 (Sys.co_le (s := s) o (mem_cells.1 m.1)).1
    --> this : ∀ (s : Fin 4), co s (h.at k.fst k.snd) ≤ h s ∧ co s (h.at j.fst j.snd) ≤ h s
    have a := (hΛ x a).2; have b := this (x.1 + 1); have c := this (x.1 + 3); simp only [co_opp] at a c; omega
  have H (A) := Hol.gam (R := ⟨box h, Λ, two⟩) <| .loop (h := h) (K := fun _ => C) (X := edge T Y h A) fun s p => by
    --> st : Stable T Y s✝ t p✝ r ρ d f;  l : k ∈ h.cells ∧ A✝ ⊆ h.cells;  x✝² : k ∉ A✝
    --> x✝¹ : ∀ i ∈ A✝, 0 i ≤ 0 k;  s : Fin 4;  p : ℤ  ⊢ Hol fun x => edge T Y h A x s p
    by_cases a : ⟨s, p⟩ ∈ A <;> simp [edge, a, Hol.tilt, Hol.const]
  --> H : ∀ (A : Finset Line), Hol fun z => gam ({ R := box h, Λ := Λ, two := two }.Φ z) (loop h (fun x => C) (edge T Y h A z))
  have := (((H (insert k (insert j S))).sub (H (insert j S))).sub ((H (insert k S)).sub (H S))).schwarz Λ (C := 4 * u (#S + 2))
    (fun x a z hz => ?_) fun z hz => ?_
  · simp only [Reg.Φ_eq two] at this
    --> this : ‖gam ({ R := box h, Λ := ∅, two := ⋯ }.Φ 1) (loop h (fun x => C) (edge T Y h (insert k (insert j S)) 1)) - gam ({ R := box h, Λ := ∅, two := ⋯ }.Φ 1) (loop h (fun x => C) (edge T Y h (insert j S) 1)) - (gam ({ R := box h, Λ := ∅, two := ⋯ }.Φ 1) (loop h (fun x => C) (edge T Y h (insert k S) 1)) - gam ({ R := box h, Λ := ∅, two := ⋯ }.Φ 1) (loop h (fun x => C) (edge T Y h S 1)))‖ ≤ (3 / 4) ^ #Λ * (4 * u (#S + 2))
    refine this.trans ?_; rw [mul_comm]; unfold c; gcongr
    --> ⊢ (3 / 4) ^ #Λ ≤ (0.98941 ^ 10) ^ #S / 0.98941 ^ 114
    grw [le_div_iff₀ pos, show (3 / 4 : ℝ) ≤ 0.98941 ^ 27 by norm_num, ← pow_mul, ← pow_mul, ← pow_add]
    --> ⊢ 0.98941 ^ (27 * #Λ + 114) ≤ 0.98941 ^ (10 * #S)
    exact pow_le_pow_of_le_one pos (by norm_num) n
  --> x : Line;  a : x ∈ Λ;  z : LZ;  hz : z x = 0
  --> ⊢ gam ({ R := box h, Λ := Λ, two := two }.Φ z) (loop h (fun x => C) (edge T Y h (insert k (insert j S)) z)) - gam ({ R := box h, Λ := Λ, two := two }.Φ z) (loop h (fun x => C) (edge T Y h (insert j S) z)) - (gam ({ R := box h, Λ := Λ, two := two }.Φ z) (loop h (fun x => C) (edge T Y h (insert k S) z)) - gam ({ R := box h, Λ := Λ, two := two }.Φ z) (loop h (fun x => C) (edge T Y h S z))) = 0
  · have this {j k} := st.add (R := ⟨box h, Λ, two⟩) (j := j) (k := k) vc o a hz (i x a) S
    --> this : ∀ {j k : Line}, have G := fun A => gam ({ R := box h, Λ := Λ, two := two }.Φ z) (loop h (fun x => C) (edge T Y h A z)); co (x.fst + 1) (h.at j.fst j.snd) < x.snd → x.snd < co (x.fst + 1) (h.at k.fst k.snd) → G (insert k (insert j S)) - G (insert j S) - (G (insert k S) - G S) = 0
    obtain e | e := (hΛ x a).2; exact this e.1 e.2; rw [insert_comm, sub_sub_sub_comm]; /-> e : (fun i => co (x.fst + 1) (h.at i.fst i.snd)) k < x.snd ∧ x.snd < (fun i => co (x.fst + 1) (h.at i.fst i.snd)) j  ⊢ gam … (loop h (fun x => C) (edge T Y h (insert j (insert k S)) z)) - … - (gam … (loop h (fun x => C) (edge T Y h (insert j S) z)) - gam ({ R := box h, Λ := Λ, two := two }.Φ z) …) = 0 -/ exact this e.1 e.2
  --> z : LZ;  hz : Disc z
  --> ⊢ ‖gam ({ R := box h, Λ := Λ, two := two }.Φ z) (loop h (fun x => C) (edge T Y h (insert k (insert j S)) z)) - gam ({ R := box h, Λ := Λ, two := two }.Φ z) (loop h (fun x => C) (edge T Y h (insert j S) z)) - (gam ({ R := box h, Λ := Λ, two := two }.Φ z) (loop h (fun x => C) (edge T Y h (insert k S) z)) - gam ({ R := box h, Λ := Λ, two := two }.Φ z) (loop h (fun x => C) (edge T Y h S z)))‖ ≤ 4 * u (#S + 2)
  · refine le_trans (b := u (#S + 2) + u (#S + 2) + (u (#S + 2) + u (#S + 2))) ?_ (by linarith)
    --> ⊢ … ≤ u (#S + 2) + u (#S + 2) + (u (#S + 2) + u (#S + 2))
    apply norm_sub_le_of_le <;> apply norm_sub_le_of_le <;> apply bd Λ two i z hz _ _ (by simp only [insert_subset_iff, l, m, and_self]) <;>
      repeat first | omega | grw [card_insert_le]

def Sys.lift (E : Sys) (k : ℕ) : Sys := { E with
  n := E.n + k
  cut := by
    --> ⊢ (ap (cutoff (E.n + k))) E.T0 = E.T0
    rw [← E.cut, ap_ap]; congr 2; ext; simp only [cutoff, LinearMap.comp_apply, dg_dg]; congr 2; ext; split_ifs <;> simp; omega }

lemma Sys.ring_empty (E : Sys) (h) : E.ring h ∅ = Net E.n (box h) (loop h (fun _ => E.C0) fun s p => put (.site (h.at s p) s) E.T0) := by
  have this (s) : ∃ X, E.body h ∅ s = .single 0 0 X ∧ E.C * X = E.up (E.C0 * along h s fun p => put (.site (h.at s p) s) E.T0) := by
    rw [body, prj, if_neg (by simp)]
    --> ⊢ ∃ X, (Matrix.single 0 0 1 * along h s fun p => E.cel (h.at s p) s) = Matrix.single 0 0 X ∧ …
    exact pr_rel (fun (A : E.M4) t => ∀ Y Z, E.C * Y = E.up Z → ∃ X, (.single 0 0 Y : E.M4) * A = .single 0 0 X ∧ E.C * X = E.up (Z * t))
      (fun Y _ h => ⟨Y, by simpa⟩) (fun _ _ _ _ _ a Y Z e => by
        --> x✝⁴ : ℤ;  x✝³ : E.M4;  x✝² : JM E.B;  x✝¹ : -h (s + 3) ≤ x✝⁴;  x✝ : x✝⁴ < h (s + 1) + 1
        --> a : ∀ (Y : JM E.V) (Z : JM E.B), E.C * Y = E.up Z → ∃ X, Matrix.single 0 0 Y * x✝³ = Matrix.single 0 0 X ∧ E.C * X = E.up (Z * x✝²)
        --> Y : JM E.V;  Z : JM E.B;  e : E.C * Y = E.up Z
        --> ⊢ ∃ X, Matrix.single 0 0 Y * (E.cel (h.at s x✝⁴) s * x✝³) = Matrix.single 0 0 X ∧ E.C * X = E.up (Z * ((put (Leg.site (h.at s x✝⁴) s)) E.T0 * x✝²))
        rw [← mul_assoc, ← mul_assoc, cel_zero.1]; exact a _ _ (by rw [← mul_assoc, e, T, up_mul])) 1 _ (by rw [mul_one, C])
  choose X a b using this
  --> X : Fin 4 → JM E.V;  a : ∀ (s : Fin 4), E.body h ∅ s = Matrix.single 0 0 (X s)
  --> b : ∀ (s : Fin 4), E.C * X s = E.up (E.C0 * along h s fun p => (put (Leg.site (h.at s p) s)) E.T0)
  rw [ring, Net_eq, Net_eq, ← str_up]; refine congrArg (fun X => net _ _ (Jet.lmap str X)) ?_
  --> ⊢ (cyc4 (fun s => E.cor * E.body h ∅ s) 0).trace = E.up …
  simp only [loop, cyc4, ← up_mul (X := _ * _), ← b, a]; /-> ⊢ (E.cor * Matrix.single 0 0 (X 0) * (E.cor * Matrix.single 0 0 (X (0 + 1)) * (E.cor * Matrix.single 0 0 (X (0 + 2)) * (E.cor * Matrix.single 0 0 (X (0 + 3)))))).trace = E.C * X 0 * (E.C * X (0 + 1) * (E.C * X (0 + 2) * (E.C * X (0 + 3)))) -/ simp [← mul_assoc, Matrix.trace_mul_single, Matrix.mul_apply, Fin.sum_univ_four, cor, cor']

lemma ring_lim {E : Sys} {Y s t} {h : Box} (st : Stable E.T0 Y s t p r ρ d f) (o : h.OK) : Filter.Tendsto (fun k => (E.lift k).ring h ∅) .atTop
    (nhds (gam (Reg.Φ ⟨box h, ∅, nofun⟩ 1) (loop h (fun _ => E.C0) (edge E.T0 Y h h.cells 1)) + mass (box h))) := by
  rw [loop_congr (G := fun s p => put (.site (h.at s p) s) E.T0) (by simp +contextual [edge])]
  --> ⊢ Filter.Tendsto (fun k => (E.lift k).ring h ∅) Filter.atTop (nhds (gam … (loop h (fun x => E.C0) fun s p => (put (Leg.site (h.at s p) s)) E.T0) + ↑(mass (box h))))
  generalize e : loop (M := JM _) h _ _ = X
  --> X : JM E.B;  e : (loop h (fun x => E.C0) fun s p => (put (Leg.site (h.at s p) s)) E.T0) = X
  --> ⊢ Filter.Tendsto (fun k => (E.lift k).ring h ∅) Filter.atTop (nhds (gam … X + ↑(mass (box h))))
  have b : ∀ i ∈ h.cells.image fun c => .site (h.at c.1 c.2) c.1, Bdy (box h) i :=
    forall_mem_image.2 fun _ a => ⟨_, _, mem_box.2 fun _ => (Sys.co_le o (mem_cells.1 a)).1, by simp [Box.at]⟩
  obtain ⟨L, a, b⟩ := net_eq ⟨box h, ∅, nofun⟩ b
  --> L : ℕ → 𝒜 →ₗ[ℂ] ℂ
  --> a : L ∈ Small ↑(insert 𝐬 (image (fun c => Leg.site (h.at c.fst c.snd) c.fst) h.cells))
  --> b : ∀ (n : ℕ), Closed (L n) ∧ ∀ Ψ ∈ sp ↑(image … h.cells), (Q 0).op Ψ.o = 0 → net n { R := box h, Λ := ∅, two := ⋯ }.R Ψ = ({ R := box h, Λ := ∅, two := ⋯ }.Φ 1) (src 𝐬 * Ψ).c + ct Ψ.o * ↑(mass { R := box h, Λ := ∅, two := ⋯ }.R) + (L n) (src 𝐬 * Ψ).c
  generalize hJ : h.cells.image (β := Leg) _ = J at *
  --> J : Finset Leg;  hJ : image (fun c => Leg.site (h.at c.fst c.snd) c.fst) h.cells = J
  --> b✝ : ∀ i ∈ J, Bdy (box h) i;  a : L ∈ Small ↑(insert 𝐬 J)
  --> b : ∀ (n : ℕ), Closed (L n) ∧ ∀ Ψ ∈ sp ↑J, …
  have m : X ∈ sp J := e ▸ loop_mem (fun _ => Num.mem) fun s p a => put_mem (hJ ▸ mem_image.2 ⟨⟨s, p⟩, by rwa [mem_cells], rfl⟩)
  have ⟨_, v⟩ : Cov X ∧ vev X = 1 := e ▸ loop_mem (S := (⟨⟨{X | Cov X ∧ vev X = 1}, fun ⟨_, a⟩ ⟨_, b⟩ => ⟨inferInstance, by simp [a, b]⟩⟩,
    inferInstance, vev_one⟩ : Submonoid (JM E.B))) (fun _ => ⟨inferInstance, E.vev0.1⟩) fun _ _ _ => ⟨inferInstance, (st.vev _).1⟩
  replace m : X.lmap str ∈ sp J := ⟨str_mem m.1, str_mem m.2.1, str_mem m.2.2.1, str_mem m.2.2.2⟩
  have (f) (m : f ∈ Sup ↑(insert 𝐬 J)) : Filter.Tendsto (L · f) .atTop (nhds 0) := by
    induction m using Sup.indM with
    --> st : Stable E.T0 Y s t p r ρ d f✝¹;  m : (Jet.lmap str) X ∈ sp ↑J;  c : ℂ
    --> hf✝ : f✝ ∈ Sup ↑(insert 𝐬 J);  hg✝ : g✝ ∈ Sup ↑(insert 𝐬 J)
    --> a : Filter.Tendsto (fun x => (L x) f✝) Filter.atTop (nhds 0)
    --> b : Filter.Tendsto (fun x => (L x) g✝) Filter.atTop (nhds 0)
    --> ⊢ Filter.Tendsto (fun x => (L x) (c • f✝ + g✝)) Filter.atTop (nhds 0)
    | lin c _ _ a b => simpa using (a.const_mul c).add b
    | mon m h =>
      --> o : h✝.OK;  e : (loop h✝ (fun x => E.C0) fun s p => (put (Leg.site (h✝.at s p) s)) E.T0) = X
      --> hJ : image (fun c => Leg.site (h✝.at c.fst c.snd) c.fst) h✝.cells = J;  b✝ : ∀ i ∈ J, Bdy (box h✝) i
      --> b : ∀ (n : ℕ), Closed (L n) ∧ ∀ Ψ ∈ sp ↑J, (Q 0).op Ψ.o = 0 → net n { R := box h✝, Λ := ∅, two := ⋯ }.R Ψ = ({ R := box h✝, Λ := ∅, two := ⋯ }.Φ 1) (src 𝐬 * Ψ).c + ct Ψ.o * ↑(mass { R := box h✝, Λ := ∅, two := ⋯ }.R) + (L n) (src 𝐬 * Ψ).c
      --> m : Mon;  h : On (↑(insert 𝐬 J)) m  ⊢ Filter.Tendsto (fun x => (L x) (mon m)) Filter.atTop (nhds 0)
      obtain ⟨ε, a, b⟩ := a ((legs m).count 𝐬)
      --> ε : ℕ → ℝ;  a : Filter.Tendsto ε Filter.atTop (nhds 0)
      --> b : ∀ (n : ℕ), Du (↑(insert 𝐬 J)) (fun x => 1) (L n ∘ₗ srcDeg (Multiset.count 𝐬 (legs m))) (ε n)
      exact squeeze_zero_norm (fun n => by simpa [srcDeg] using (b n).2 _ h.mem) (zero_mul ‖mon m‖ ▸ a.mul_const ‖mon m‖)
  have := (this _ (mul_mem (a := src 𝐬) (sp_jet.2 (by simp [src, y_mem, mul_mem])) (sp_mono m (by simp))).2.2.2).comp (Filter.tendsto_add_atTop_nat E.n)
  --> this : Filter.Tendsto ((fun x => (L x) (src 𝐬 * (Jet.lmap str) X).c) ∘ fun a => a + E.n) Filter.atTop (nhds 0)
  rw [← add_zero (_ + _)]; refine (this.const_add _).congr fun k => ?_
  --> k : ℕ
  --> ⊢ … + ↑(mass (box h)) + ((fun x => (L x) (src 𝐬 * (Jet.lmap str) X).c) ∘ fun a => a + E.n) k = (E.lift k).ring h ∅
  have c := (Closed.str (Λ := ct.toLinearMap) (fun _ _ => ct_op) X).1; simp [v] at c
  --> c : ct (str X.o) = 1
  rw [show (E.lift k).ring h ∅ = Net (E.n + k) _ X from e ▸ (E.lift k).ring_empty h, Net_eq, (b _).2 _ m (by simp [← tr_D]), add_comm E.n]; /-> ⊢ … = ({ R := box h, Λ := ∅, two := ⋯ }.Φ 1) (src 𝐬 * (Jet.lmap str) X).c + ct ((Jet.lmap str) X).o * ↑(mass { R := box h, Λ := ∅, two := ⋯ }.R) + (L (k + E.n)) (src 𝐬 * (Jet.lmap str) X).c -/ simp [c, gam]

theorem ident {E : Sys} {Y s t K D c} (st : Stable E.T0 Y s t p r ρ d f) (er : ∀ k, (E.lift k).Err K D c) : ‖15 / 64 * value - D‖ ≤ c + 2e-22 := by
  obtain ⟨A, lin⟩ := st.linear E.vev0.1
  --> A : ℝ
  --> lin : ∀ (h : Box), h.Sq r → ‖gam ({ R := box h, Λ := ∅, two := ⋯ }.Φ 1) (loop h (fun x => E.C0) (edge E.T0 Y h h.cells 1))‖ ≤ A * (↑(#h.cells) + 1)
  obtain ⟨B, ms⟩ := Walk.mass_le
  --> B : ℕ
  --> ms : ∀ (a b : ℕ), B ≤ a → B ≤ b → |mass (box ![↑a, ↑b, 0, 0]) - (↑a + 1) * (↑b + 1) * (15 / 64 * value)| ≤ 4e-27 * ↑a * ↑b + ↑B * (↑a + ↑b)
  obtain ⟨N, l, big⟩ := ((Filter.eventually_gt_atTop (r + B + K)).and
    (tendsto_natCast_atTop_atTop.eventually_ge_atTop (1e27 * (|A| + B + |value|)))).exists
  --> N : ℕ;  l : r + B + K < N;  big : 1e27 * (|A| + ↑B + |value|) ≤ ↑N
  have N1 : (1 : ℝ) ≤ N := by norm_cast; /-> ⊢ 1 ≤ N -/ omega
  let Z (a b : ℕ) (k) := (E.lift k).ring ![a, b, 0, 0] ∅
  have lim (a b) (ha : a ∈ Icc 100 101 ∧ b ∈ Icc 100 101) : ∀ᶠ k in .atTop, ‖Z (a * N) (b * N) k - a * b * N ^ 2 * (15 / 64 * value)‖ ≤ 5e-23 * N ^ 2 := by
    simp only [mem_Icc] at ha
    --> ha : (100 ≤ a ∧ a ≤ 101) ∧ 100 ≤ b ∧ b ≤ 101
    have a1 := Nat.mul_le_mul_right N ha.1.1; have a2 := Nat.mul_le_mul_right N ha.1.2
    --> a1 : 100 * N ≤ a * N;  a2 : a * N ≤ 101 * N
    have b1 := Nat.mul_le_mul_right N ha.2.1; have b2 := Nat.mul_le_mul_right N ha.2.2
    --> b1 : 100 * N ≤ b * N;  b2 : b * N ≤ 101 * N
    rw [show (a * b * N ^ 2 : ℂ) = (a * N : ℕ) * (b * N : ℕ) by push_cast; /-> ⊢ ↑a * ↑b * ↑N ^ 2 = ↑a * ↑N * (↑b * ↑N) -/ ring]
    --> ⊢ ∀ᶠ (k : ℕ) in Filter.atTop, ‖Z (a * N) (b * N) k - ↑(a * N) * ↑(b * N) * (15 / 64 * ↑value)‖ ≤ 5e-23 * ↑N ^ 2
    generalize a * N = a, b * N = b at *
    --> ha : (100 ≤ a✝ ∧ a✝ ≤ 101) ∧ 100 ≤ b✝ ∧ b✝ ≤ 101;  a1 : 100 * N ≤ a;  a2 : a ≤ 101 * N
    --> b1 : 100 * N ≤ b;  b2 : b ≤ 101 * N
    --> ⊢ ∀ᶠ (k : ℕ) in Filter.atTop, ‖Z a b k - ↑a * ↑b * (15 / 64 * ↑value)‖ ≤ 5e-23 * ↑N ^ 2
    have q : Box.Sq ![a, b, 0, 0] r := by simp [Box.Sq, all4]; /-> ⊢ (r ≤ a ∧ 100 * ↑a ≤ 101 * ↑b) ∧ (r ≤ b ∧ 100 * ↑b ≤ 101 * ↑a) ∧ (r ≤ a ∧ 100 * ↑a ≤ 101 * ↑b) ∧ r ≤ b ∧ 100 * ↑b ≤ 101 * ↑a -/ omega
    refine ((ring_lim st fun s => le_trans pos (q s).1).sub_const _).norm.eventually_le_const ?_
    --> ⊢ ‖gam ({ R := box ![↑a, ↑b, 0, 0], Λ := ∅, two := ⋯ }.Φ 1) (loop ![↑a, ↑b, 0, 0] (fun x => E.C0) (edge E.T0 Y ![↑a, ↑b, 0, 0] (Box.cells ![↑a, ↑b, 0, 0]) 1)) + ↑(mass (box ![↑a, ↑b, 0, 0])) - ↑a * ↑b * (15 / 64 * ↑value)‖ < 5e-23 * ↑N ^ 2
    have e := ms a b (by omega) (by omega)
    --> e : |mass (box ![↑a, ↑b, 0, 0]) - (↑a + 1) * (↑b + 1) * (15 / 64 * value)| ≤ 4e-27 * ↑a * ↑b + ↑B * (↑a + ↑b)
    grw [add_sub_assoc, norm_add_le, lin _ q, le_abs_self A, show (a * b * (15 / 64 * value) : ℂ) = (a * b * (15 / 64 * value) : ℝ) by simp,
      ← Complex.ofReal_sub, Complex.norm_real, Real.norm_eq_abs, (abs_sub_le ..).trans (add_le_add_left e _), ← sub_mul, abs_mul, abs_mul,
      show ((a + 1) * (b + 1) - a * b : ℝ) = a + b + 1 by ring, abs_of_nonneg (a := _ + (1 : ℝ)) pos]
    --> ⊢ |A| * (↑(#(Box.cells ![↑a, ↑b, 0, 0])) + 1) + (4e-27 * ↑a * ↑b + ↑B * (↑a + ↑b) + (↑a + ↑b + 1) * (|15 / 64| * |value|)) < 5e-23 * ↑N ^ 2
    norm_num [Box.cells, Fin.sum_univ_four, Box.pos']; simp [add_comm (1 : ℤ)]
    --> ⊢ |A| * (↑b + 1 + (↑a + 1) + (↑b + 1) + (↑a + 1) + 1) + (250000000000000000000000000⁻¹ * ↑a * ↑b + ↑B * (↑a + ↑b) + (↑a + ↑b + 1) * (15 / 64 * |value|)) < 20000000000000000000000⁻¹ * ↑N ^ 2
    grw [a2, b2]; push_cast; /-> ⊢ |A| * (101 * ↑N + 1 + (101 * ↑N + 1) + (101 * ↑N + 1) + (101 * ↑N + 1) + 1) + (250000000000000000000000000⁻¹ * (101 * ↑N) * (101 * ↑N) + ↑B * (101 * ↑N + 101 * ↑N) + (101 * ↑N + 101 * ↑N + 1) * (15 / 64 * |value|)) < 20000000000000000000000⁻¹ * ↑N ^ 2 -/ nlinarith only [big, N1, abs_nonneg A, abs_nonneg value, (pos : (0 : ℝ) ≤ B)]
  obtain ⟨k, f, ⟨a, b⟩, a', b'⟩ := (((Filter.tendsto_add_atTop_nat E.n).eventually ((Icc (-(101 * N : ℕ) : Box) (101 * N : ℕ)).eventually_all.2 fun h _ => fine h)).and <|
    ((lim 101 101 (by simp)).and (lim 101 100 (by simp))).and ((lim 100 101 (by simp)).and (lim 100 100 (by simp)))).exists
  --> st : Stable E.T0 Y s t p r ρ d f✝;  k : ℕ;  f : ∀ i ∈ Icc (-↑(101 * N)) ↑(101 * N), Fine (k + E.n) i
  --> a : ‖Z (101 * N) (101 * N) k - ↑101 * ↑101 * ↑N ^ 2 * (15 / 64 * ↑value)‖ ≤ 5e-23 * ↑N ^ 2
  --> b : ‖Z (101 * N) (100 * N) k - ↑101 * ↑100 * ↑N ^ 2 * (15 / 64 * ↑value)‖ ≤ 5e-23 * ↑N ^ 2
  --> a' : ‖Z (100 * N) (101 * N) k - ↑100 * ↑101 * ↑N ^ 2 * (15 / 64 * ↑value)‖ ≤ 5e-23 * ↑N ^ 2
  --> b' : ‖Z (100 * N) (100 * N) k - ↑100 * ↑100 * ↑N ^ 2 * (15 / 64 * ↑value)‖ ≤ 5e-23 * ↑N ^ 2
  have e (a ha) := norm_sum_le_of_le (Ico (100 * N) (101 * N)) fun b hb => er k _ (by rwa [add_comm] at f) a
    (Ico_subset_Ico_left (show K ≤ 100 * N by omega) ha) b (Ico_subset_Ico_left (by omega) hb)
  --> e : ∀ a ∈ Ico (100 * N) (101 * N), ‖∑ b ∈ Ico (100 * N) (101 * N), ((E.lift k).ring ![↑a, ↑b, 0, 0] {0, 1} - D)‖ ≤ ∑ b ∈ Ico (100 * N) (101 * N), c
  replace e := norm_sum_le_of_le _ e
  --> e : ‖∑ b ∈ Ico (100 * N) (101 * N), ∑ b_1 ∈ Ico (100 * N) (101 * N), ((E.lift k).ring ![↑b, ↑b_1, 0, 0] {0, 1} - D)‖ ≤ ∑ b ∈ Ico (100 * N) (101 * N), ∑ b ∈ Ico (100 * N) (101 * N), c
  have (a b : ℕ) : (E.lift k).ring ![a, b, 0, 0] {0, 1} = Z (a + 1) (b + 1) k - Z a (b + 1) k - (Z (a + 1) b k - Z a b k) := by
    have g (a b : ℤ) : ![a + 1, b, 0, 0] = grow ![a, b, 0, 0] 0 ∧ ![a, b + 1, 0, 0] = grow ![a, b, 0, 0] 1 := by simp [funext_iff, all4]
    have o : Box.OK ![a, b, 0, 0] := by simp [Box.OK, all4]
    simp [Z, g, Sys.ring_grow, o, o.grow, Finset.pair_comm (1 : Fin 4)]
  have l : 100 * N ≤ 101 * N := by omega
  simp only [sum_sub_distrib (g := fun _ => D), this, fun a => sum_Ico_sub (fun b => Z (a + 1) b k - Z a b k) l, sum_const] at e
  --> e : ‖∑ x ∈ Ico (100 * N) (101 * N), (Z (x + 1) (101 * N) k - Z x (101 * N) k - (Z (x + 1) (100 * N) k - Z x (100 * N) k) - #(Ico (100 * N) (101 * N)) • D)‖ ≤ #(Ico (100 * N) (101 * N)) • #(Ico (100 * N) (101 * N)) • c
  rw [sum_sub_distrib, sum_congr rfl fun _ _ => sub_sub_sub_comm .., sum_Ico_sub (fun a => Z a (101 * N) k - Z a (100 * N) k) l] at e
  --> e : ‖Z (101 * N) (101 * N) k - Z (101 * N) (100 * N) k - (Z (100 * N) (101 * N) k - Z (100 * N) (100 * N) k) - ∑ x ∈ Ico (100 * N) (101 * N), #(Ico (100 * N) (101 * N)) • D‖ ≤ …
  simp [← Nat.sub_mul] at e
  --> e : ‖… - ↑N * (↑N * D)‖ ≤ ↑N * (↑N * c)
  have := norm_sub_le_of_le e (norm_sub_le_of_le (norm_sub_le_of_le a b) (norm_sub_le_of_le a' b'))
  rw [show (_ : ℂ) - _ = N ^ 2 * (15 / 64 * value - D) from ?_] at this
  --> this : ‖↑N ^ 2 * (15 / 64 * ↑value - D)‖ ≤ ↑N * (↑N * c) + (5e-23 * ↑N ^ 2 + 5e-23 * ↑N ^ 2 + (5e-23 * ↑N ^ 2 + 5e-23 * ↑N ^ 2))
  · simp at this; /-> this : ↑N ^ 2 * ‖15 / 64 * ↑value - D‖ ≤ … -/ nlinarith only [this, one_le_pow₀ (n := 2) N1]
  ring

end
end RW
end
section -- T.Main
skip_all "" "… (561 characters of data)"




/-! The result. -/
namespace RW
setup
open Numerics

theorem close_to [hB : Basis] [Runs] [JobFacts] [CellFacts] [WinFacts] [AutFacts] [PlanFacts] (P : Likely {d | Passes d}) :
    |15 / 64 * value - (dValue 0 + dValue 1)| ≤ dTail 1 + (dTail 0 + dValue 2) + 2e-22 := by
  obtain ⟨n, h⟩ := (ev_ap (G := .id) T₀ ev_cutoff).exists; rw [ap_id] at h; have S {n} (h) := sound (n := n) h P fun _ => And.left
  --> n : ℕ;  h : (ap (cutoff n)) T₀ = T₀;  S : ∀ {n : ℕ} (h : (ap (cutoff n)) T₀ = T₀), (sys h).Sound
  have := S h; obtain ⟨Y, s, t, p, ρ, f, st⟩ := Sys.half_ok (E := sys h)
  --> this : (sys h).Sound;  Y : JM (sys h).B;  s t : St (sys h).B;  p : LP;  ρ : ℝ;  f : Fin 4 → ℝ
  --> st : Stable (sys h).T0 Y s t p 999 ρ 1 f
  refine le_of_eq_of_le (by rw [← Real.norm_eq_abs, ← Complex.norm_real]; push_cast; rfl) (ident (K := 999) (D := dValue 0 + dValue 1) st fun k L f a ha b hb => ?_)
  --> st : Stable (sys h).T0 Y s t p 999 ρ 1 f✝;  k L : ℕ
  --> f : ∀ h_1 ∈ Icc (-↑L) ↑L, Fine ((sys h).lift k).n h_1;  a : ℕ;  ha : a ∈ Ico 999 L;  b : ℕ
  --> hb : b ∈ Ico 999 L
  --> ⊢ ‖((sys h).lift k).ring ![↑a, ↑b, 0, 0] {0, 1} - (↑(dValue 0) + ↑(dValue 1))‖ ≤ dTail 1 + (dTail 0 + dValue 2)
  have g : ap (cutoff (n + k)) T₀ = T₀ := ((sys h).lift k).cut; have := S g
  --> this : (sys g).Sound
  refine le_trans (norm_sub_le_norm_sub_add_norm_sub ..) (add_le_add (err_ok (E := sys g) L f a ha b hb) ?_)
  --> ⊢ ‖val0 ((sys g).r2 * (sys g).r2) + val0 ((sys g).C * ((sys g).L' * (sys g).M * (sys g).L) - (sys g).L' * (sys g).L * ((sys g).L' * (sys g).L)) - (↑(dValue 0) + ↑(dValue 1))‖ ≤ dTail 0 + dValue 2
  rw [add_sub_assoc, Sys.val_eq, ← Complex.ofReal_add]; /-> ⊢ ‖val0 ((sys g).r2 * (sys g).r2) + (val0 ((sys g).C0 * (ap (outOp 6 0 0)) ((ap (ht ↑(zVar 2))) (sys g).T0 * (sys g).C0 * ((sys g).mid * ((sys g).C0 * (ap (ht ↑(zVar 2))) (sys g).T0))) - (sys g).sq0 * (sys g).sq0) - ↑(dValue 0 + dValue 1))‖ ≤ dTail 0 + dValue 2 -/ exact norm_add_le_of_le Sys.square_le value_ok
theorem bounds : Facts → EndFacts ∧ |15 / 64 * value - (dValue 0 + dValue 1)| ≤ dTail 1 + (dTail 0 + dValue 2) + 2e-22 := facts_ok fun P =>
  have : Basis := {}; have : Sl := {}; have := Fact.mk SqFacts.ok; have := Fact.mk ValFacts.ok; have : Runs := {}; ⟨‹_›, close_to P⟩

end RW
end
section -- H.Lower


theorem main : Facts → Lower (4.292525669335416732) := fun h => by
  --> ⊢ Lower 4.292525669335416732
  obtain ⟨e, h⟩ := RW.bounds h; have := e.1; rw [abs_le] at h; norm_num at this h; unfold Lower; linarith only [this, h.1]

end
```

## Numerical facts for the upper bound

The proof assumes some finite numerical facts, as the proposition `Facts`, with their definitions in the namespace `Numerics`. They were checked in ball arithmetic by a generated program, which isn't shown.

Some assertions are random. `Passes d` says that those hold for a draw `d` of independent uniform numbers, whose law is `Chance.law`. Of them, `Facts` says only that they hold with probability above 10⁻⁹.

## Proof for the upper bound

What is the same as in the lower bound's proof, or nearly so, is left out.

```lean
-- Left out here: 2869 repetitive declarations (_aux_Proof___elabRules_RW_commandSimp_eqns___1, «tacticMem[_,,]», instAddHomClassLinearMapComplexId_proof, …, bounds).
section


theorem main : Facts → Upper (4.292525713795542310) := fun h => by
  --> ⊢ Upper 4.292525713795542310
  obtain ⟨e, h⟩ := RW.bounds h; have := e.2; rw [abs_le] at h; norm_num at this h; unfold Upper; linarith only [this, h.2]

end
```
